# Effective conductivity of a random resistor network: bounds proved in Lean

## Problem

Each bond of the square lattice independently has conductance 4 with probability 1/3, and conductance 1 otherwise. Apply a mean field of 1 along the first axis of an L by L torus: the voltage at x is its first coordinate plus a periodic function u(x). The power is the least value, over u, of the sum over bonds of the conductance times the square of the voltage difference. The number is the effective conductivity: the limit of the expected power divided by L².

## Result

The exact value is between 1.562236394269798 and 1.562236394270835. The gap is 6.6e-13 of its size. This result is probabilistic: some of the numerical facts use random numbers, and the proof shows that the chance of a false bound passing is at most 10⁻⁹.

## The claim in Lean 4

```lean
import Mathlib

namespace Problem

noncomputable section

/-- A torus of side `n + 1`. -/
abbrev Site (n : ℕ) := ZMod (n + 1) × ZMod (n + 1)

/-- The bond `(x, 0)` joins `x` to `x + (1, 0)`, and the bond `(x, 1)` joins it to `x + (0, 1)`. -/
abbrev Network (n : ℕ) := Site n × Fin 2 → Fin 3

def conductance (k : Fin 3) : ℝ := if k = 0 then 4 else 1

def power {n : ℕ} (ω : Network n) (u : Site n → ℝ) : ℝ :=
  ∑ x, (conductance (ω (x, 0)) * (1 + u (x + (1, 0)) - u x) ^ 2 +
    conductance (ω (x, 1)) * (u (x + (0, 1)) - u x) ^ 2)

def meanPower (n : ℕ) : ℝ := (∑ ω : Network n, ⨅ u, power ω u) / Fintype.card (Network n)

end

end Problem

noncomputable def value : ℝ :=
  Filter.limsup (fun n : ℕ => Problem.meanPower n / ((n : ℝ) + 1) ^ 2) Filter.atTop

def Lower (b : ℝ) : Prop := b ≤ value

def Upper (b : ℝ) : Prop := value ≤ b
```

## Numerical facts

The proof assumes some finite numerical facts, as the proposition `Facts`, with their definitions in the namespace `Numerics`. They were checked in ball arithmetic by a generated program, which isn't shown.

Some assertions are random. `Passes d` says that those hold for a draw `d` of independent uniform numbers, whose law is `Chance.law`. Of them, `Facts` says only that they hold with probability above 10⁻⁹.

## Proof

These are the proof's source modules, each compiled separately. Generated modules, and some other modules and declarations, are left out, often including the final theorem. Some of these lemmas weren't needed in the end, and some belong to baselines or tests with numerical facts of their own. Only the facts behind the result above were checked. Comments that start with `-->` or `/->` are Lean's own output: what is new in the first goal and its hypotheses before the next tactic, apart from very long entries. In them, … is a subterm that hasn't changed since that goal or hypothesis was last shown.

```lean
section -- Alg.Dual
/-! Dual numbers `a + ε b`, with `ε² = 0`. -/

set_option autoImplicit false

namespace Alg

@[ext] structure Dual (R : Type) where
  a : R
  b : R

namespace Dual
variable {R S ι : Type}

@[simps] instance [Zero R] : Zero (Dual R) := ⟨⟨0, 0⟩⟩
@[simps] instance [Zero R] [One R] : One (Dual R) := ⟨⟨1, 0⟩⟩
@[simps] instance [Add R] : Add (Dual R) := ⟨fun x y => ⟨x.a + y.a, x.b + y.b⟩⟩
@[simps] instance [Neg R] : Neg (Dual R) := ⟨fun x => ⟨-x.a, -x.b⟩⟩
@[simps] instance [Sub R] : Sub (Dual R) := ⟨fun x y => ⟨x.a - y.a, x.b - y.b⟩⟩
@[simps] instance [Add R] [Mul R] : Mul (Dual R) := ⟨fun x y => ⟨x.a * y.a, x.a * y.b + x.b * y.a⟩⟩

local macro "dual_ring" : tactic => `(tactic| (intros; ext <;> simp <;> ring))

instance [CommSemiring R] : CommSemiring (Dual R) where
  nsmul := nsmulRec
  natCast n := ⟨n, 0⟩
  natCast_zero := by dual_ring
  natCast_succ := by dual_ring
  add_assoc := by dual_ring
  zero_add := by dual_ring
  add_zero := by dual_ring
  add_comm := by dual_ring
  left_distrib := by dual_ring
  right_distrib := by dual_ring
  zero_mul := by dual_ring
  mul_zero := by dual_ring
  mul_assoc := by dual_ring
  one_mul := by dual_ring
  mul_one := by dual_ring
  mul_comm := by dual_ring

instance [CommRing R] : CommRing (Dual R) where
  zsmul := zsmulRec
  sub_eq_add_neg _ _ := by ext <;> simp [sub_eq_add_neg]
  neg_add_cancel _ := by ext <;> simp

variable [CommSemiring R] [CommSemiring S] (s : Finset ι) (f : ι → Dual R)

@[simp] theorem sum_a : (∑ i ∈ s, f i).a = ∑ i ∈ s, (f i).a := by induction s using Finset.cons_induction <;> simp [*]
@[simp] theorem sum_b : (∑ i ∈ s, f i).b = ∑ i ∈ s, (f i).b := by induction s using Finset.cons_induction <;> simp [*]
@[simp] theorem prod_a : (∏ i ∈ s, f i).a = ∏ i ∈ s, (f i).a := by induction s using Finset.cons_induction <;> simp [*]

/-- Apply `φ` to both parts and replace `ε` by `c ε`. -/
@[simps] def map (φ : R →+* S) (c : S := 1) : Dual R →+* Dual S := by
  refine' { toFun := fun x => ⟨φ x.a, c * φ x.b⟩, .. } <;> intros <;> ext <;> simp <;> ring

@[simps] def const : R →+* Dual R := by refine' { toFun := fun x => ⟨x, 0⟩, .. } <;> intros <;> ext <;> simp

end Dual

end Alg
end

section -- Fock.Defs
/-! Basic definitions (see docs/MATH.md and docs/fock.md). This file is stable. -/

set_option autoImplicit false

noncomputable section

namespace Fock

/-- Bonds, as points of the medial lattice. Horizontal bonds are those with `i + j` even. -/
abbrev V := ℤ × ℤ

/-- The indicator of the origin. -/
def delta (r : V) : ℝ := if r = 0 then 1 else 0

/-- `1` on even points and `-1` on odd points. -/
def sgn (r : V) : ℝ := if (r.1 + r.2) % 2 = 0 then 1 else -1

/-- The divergence, for `i + j` even. -/
def div (F : V → ℝ) (i j : ℤ) : ℝ := F (i, j) + F (i, j - 1) - F (i - 1, j) - F (i - 1, j - 1)

/-- The curl, for `i + j` even. -/
def curl (F : V → ℝ) (i j : ℤ) : ℝ := F (i, j) + F (i + 1, j) - F (i + 1, j - 1) - F (i, j - 1)

/-- `h` is square summable, `δ + h` is divergence free and `δ - h` is curl free.
There is exactly one such function, `kern`. Its symmetries are proved in `Fock.Kernel`. -/
structure IsKernel (h : V → ℝ) : Prop where
  div_eq : ∀ i j : ℤ, (i + j) % 2 = 0 → div h i j = -div delta i j
  curl_eq : ∀ i j : ℤ, (i + j) % 2 = 0 → curl h i j = curl delta i j
  summable_sq : Summable fun r => h r ^ 2

/-- The kernel `h` of MATH.md. -/
irreducible_def kern : V → ℝ := Classical.epsilon IsKernel

/-- Amplitudes: coordinates of a 2×2 matrix on the basis `1, A, B, AB`. -/
abbrev E := EuclideanSpace ℝ (Fin 4)

/-- Left multiplication by `A`. -/
def gA : E →L[ℝ] E := LinearMap.toContinuousLinearMap
  { toFun := fun c => !₂[c 1, c 0, c 3, c 2]
    map_add' := fun a b => by ext i; /-> i : Fin 4  ⊢ !₂[(a + b).ofLp 1, (a + b).ofLp 0, (a + b).ofLp 3, (a + b).ofLp 2].ofLp i = (!₂[a.ofLp 1, a.ofLp 0, a.ofLp 3, a.ofLp 2] + !₂[b.ofLp 1, b.ofLp 0, b.ofLp 3, b.ofLp 2]).ofLp i -/ fin_cases i <;> rfl
    map_smul' := fun a b => by ext i; fin_cases i <;> rfl }

/-- Left multiplication by `B`. -/
def gB : E →L[ℝ] E := LinearMap.toContinuousLinearMap
  { toFun := fun c => !₂[c 2, -c 3, c 0, -c 1]
    map_add' := fun a b => by ext i; /-> i : Fin 4  ⊢ !₂[(a + b).ofLp 2, -(a + b).ofLp 3, (a + b).ofLp 0, -(a + b).ofLp 1].ofLp i = (!₂[a.ofLp 2, -a.ofLp 3, a.ofLp 0, -a.ofLp 1] + !₂[b.ofLp 2, -b.ofLp 3, b.ofLp 0, -b.ofLp 1]).ofLp i -/ fin_cases i <;> simp [add_comm]
    map_smul' := fun a b => by ext i; fin_cases i <;> simp }

def γ (r : V) : E →L[ℝ] E := if (r.1 + r.2) % 2 = 0 then gA else gB

/-- The matrix kernel `k` of MATH.md. -/
def kk (r : V) : E →L[ℝ] E := kern r • γ r

/-- The reference conductivity. -/
def c0 : ℝ := (√17 - 1) / 2

def w : ℝ := (5 - √17) / 4

def v : ℝ := 2 * w ^ 2

/-- `√v`. -/
def sv : ℝ := √2 * w

end Fock

end
end

section -- Fock.Amp
/-! Amplitudes in coordinates, and the constants. -/

set_option autoImplicit false

noncomputable section

namespace Fock

open scoped RealInnerProductSpace

theorem E.ext4 {p q : E} (h0 : p 0 = q 0) (h1 : p 1 = q 1) (h2 : p 2 = q 2) (h3 : p 3 = q 3) :
    p = q := by
  ext i; /-> i : Fin 4  ⊢ p.ofLp i = q.ofLp i -/ fin_cases i <;> assumption

theorem E.inner_eq (p q : E) : ⟪p, q⟫ = p 0 * q 0 + p 1 * q 1 + p 2 * q 2 + p 3 * q 3 := by
  simp [PiLp.inner_apply, Fin.sum_univ_four, mul_comm]

theorem E.norm_sq_eq (p : E) : ‖p‖ ^ 2 = p 0 ^ 2 + p 1 ^ 2 + p 2 ^ 2 + p 3 ^ 2 := by
  rw [← real_inner_self_eq_norm_sq, E.inner_eq]; /-> ⊢ p.ofLp 0 * p.ofLp 0 + p.ofLp 1 * p.ofLp 1 + p.ofLp 2 * p.ofLp 2 + p.ofLp 3 * p.ofLp 3 = … -/ ring

theorem E.abs_apply_le (p : E) (i : Fin 4) : |p i| ≤ ‖p‖ := by
  simpa using PiLp.norm_apply_le p i

/-- The identity matrix `(1, 0, 0, 0)`. -/
def e0 : E := !₂[1, 0, 0, 0]

@[simp] theorem e0_0 : e0 0 = 1 := rfl
@[simp] theorem e0_1 : e0 1 = 0 := rfl
@[simp] theorem e0_2 : e0 2 = 0 := rfl
@[simp] theorem e0_3 : e0 3 = 0 := rfl

@[simp] theorem inner_e0 (p : E) : ⟪e0, p⟫ = p 0 := by simp [E.inner_eq]

@[simp] theorem norm_e0 : ‖e0‖ = 1 := by
  rw [norm_eq_sqrt_real_inner, inner_e0]; /-> ⊢ √(e0.ofLp 0) = 1 -/ simp

@[simp] theorem gA_0 (p : E) : gA p 0 = p 1 := rfl
@[simp] theorem gA_1 (p : E) : gA p 1 = p 0 := rfl
@[simp] theorem gA_2 (p : E) : gA p 2 = p 3 := rfl
@[simp] theorem gA_3 (p : E) : gA p 3 = p 2 := rfl
@[simp] theorem gB_0 (p : E) : gB p 0 = p 2 := rfl
@[simp] theorem gB_1 (p : E) : gB p 1 = -p 3 := rfl
@[simp] theorem gB_2 (p : E) : gB p 2 = p 0 := rfl
@[simp] theorem gB_3 (p : E) : gB p 3 = -p 1 := rfl

@[simp] theorem gA_gA (p : E) : gA (gA p) = p := by apply E.ext4 <;> simp

@[simp] theorem gB_gB (p : E) : gB (gB p) = p := by apply E.ext4 <;> simp

theorem gB_gA (p : E) : gB (gA p) = -gA (gB p) := by apply E.ext4 <;> simp

theorem inner_gA (p q : E) : ⟪gA p, q⟫ = ⟪p, gA q⟫ := by simp [E.inner_eq]; /-> ⊢ p.ofLp 1 * q.ofLp 0 + p.ofLp 0 * q.ofLp 1 + p.ofLp 3 * q.ofLp 2 + p.ofLp 2 * q.ofLp 3 = p.ofLp 0 * q.ofLp 1 + p.ofLp 1 * q.ofLp 0 + p.ofLp 2 * q.ofLp 3 + p.ofLp 3 * q.ofLp 2 -/ ring

theorem inner_gB (p q : E) : ⟪gB p, q⟫ = ⟪p, gB q⟫ := by simp [E.inner_eq]; /-> ⊢ p.ofLp 2 * q.ofLp 0 + -(p.ofLp 3 * q.ofLp 1) + p.ofLp 0 * q.ofLp 2 + -(p.ofLp 1 * q.ofLp 3) = p.ofLp 0 * q.ofLp 2 + -(p.ofLp 1 * q.ofLp 3) + p.ofLp 2 * q.ofLp 0 + -(p.ofLp 3 * q.ofLp 1) -/ ring

theorem sgn_even {i j : ℤ} (h : (i + j) % 2 = 0) : sgn (i, j) = 1 := if_pos h

theorem sgn_odd {i j : ℤ} (h : (i + j) % 2 = 1) : sgn (i, j) = -1 := if_neg (by simp [h])

theorem sgn_congr {i j k l : ℤ} (h : (i + j) % 2 = (k + l) % 2) : sgn (i, j) = sgn (k, l) := by
  simp only [sgn, h]

@[simp] theorem sgn_sq (r : V) : sgn r ^ 2 = 1 := by unfold sgn; /-> ⊢ (if (r.1 + r.2) % 2 = 0 then 1 else -1) ^ 2 = 1 -/ split <;> norm_num

theorem γ_even {i j : ℤ} (h : (i + j) % 2 = 0) : γ (i, j) = gA := if_pos h

theorem γ_odd {i j : ℤ} (h : (i + j) % 2 = 1) : γ (i, j) = gB := if_neg (by simp [h])

theorem γ_congr {r s : V} (h : (r.1 + r.2) % 2 = (s.1 + s.2) % 2) : γ r = γ s := by
  simp only [γ, h]

@[simp] theorem γ_neg (r : V) : γ (-r) = γ r := γ_congr (by simp only [Prod.fst_neg, Prod.snd_neg]; /-> ⊢ (-r.1 + -r.2) % 2 = (r.1 + r.2) % 2 -/ omega)

@[simp] theorem γ_γ (r : V) (p : E) : γ r (γ r p) = p := by unfold γ; /-> ⊢ (if (r.1 + r.2) % 2 = 0 then gA else gB) ((if (r.1 + r.2) % 2 = 0 then gA else gB) p) = p -/ split <;> simp

theorem inner_γ (r : V) (p q : E) : ⟪γ r p, q⟫ = ⟪p, γ r q⟫ := by
  unfold γ; split
  --> h✝ : (r.1 + r.2) % 2 = 0  ⊢ ⟪gA p, q⟫ = ⟪p, gA q⟫
  · exact inner_gA p q
  --> h✝ : ¬(r.1 + r.2) % 2 = 0  ⊢ ⟪gB p, q⟫ = ⟪p, gB q⟫
  · exact inner_gB p q

@[simp] theorem norm_γ (r : V) (p : E) : ‖γ r p‖ = ‖p‖ := by
  rw [norm_eq_sqrt_real_inner, inner_γ, γ_γ, ← norm_eq_sqrt_real_inner]

@[simp] theorem norm_gA (p : E) : ‖gA p‖ = ‖p‖ := by rw [← γ_even (i := 0) (j := 0) rfl, norm_γ]

@[simp] theorem norm_gB (p : E) : ‖gB p‖ = ‖p‖ := by rw [← γ_odd (i := 1) (j := 0) rfl, norm_γ]

theorem kk_apply (r : V) (p : E) : kk r p = kern r • γ r p := rfl

theorem inner_kk (r : V) (p q : E) : ⟪kk r p, q⟫ = ⟪p, kk r q⟫ := by
  rw [kk_apply, kk_apply, real_inner_smul_left, real_inner_smul_right, inner_γ]

theorem norm_kk (r : V) (p : E) : ‖kk r p‖ = |kern r| * ‖p‖ := by
  rw [kk_apply, norm_smul, norm_γ, Real.norm_eq_abs]

theorem norm_kk_sq (r : V) (p : E) : ‖kk r p‖ ^ 2 = kern r ^ 2 * ‖p‖ ^ 2 := by
  rw [norm_kk, mul_pow, sq_abs]

theorem kk_kk (r : V) (p : E) : kk r (kk r p) = kern r ^ 2 • p := by
  rw [kk_apply, kk_apply, map_smul, γ_γ, smul_smul, sq]

/-! ### The constants -/

theorem sqrt17_bounds : 4.123105625617660549821409855974 < √17 ∧ √17 < 4.123105625617660549821409855975 :=
  ⟨Real.lt_sqrt_of_sq_lt (by norm_num), (Real.sqrt_lt' (by norm_num)).2 (by norm_num)⟩

theorem w_bounds : 0.219223593595584862544647536006 < w ∧ w < 0.219223593595584862544647536007 := by
  have := sqrt17_bounds
  --> this : 4.123105625617660549821409855974 < √17 ∧ √17 < 4.123105625617660549821409855975
  unfold w; /-> ⊢ 0.219223593595584862544647536006 < (5 - √17) / 4 ∧ (5 - √17) / 4 < 0.219223593595584862544647536007 -/ constructor <;> linarith [this.1, this.2]

theorem w_pos : 0 < w := by linarith [w_bounds.1]

theorem w_lt : w < 0.22 := by linarith [w_bounds.2]

theorem w_sq : 2 * w ^ 2 = 5 * w - 1 := by
  unfold w; /-> ⊢ 2 * ((5 - √17) / 4) ^ 2 = 5 * ((5 - √17) / 4) - 1 -/ linear_combination (1 / 8) * Real.sq_sqrt (x := 17) (by norm_num)

theorem v_eq : v = 5 * w - 1 := w_sq

theorem c0_eq : c0 = 2 - 2 * w := by unfold c0 w; /-> ⊢ (√17 - 1) / 2 = 2 - 2 * ((5 - √17) / 4) -/ ring

theorem v_bounds : 0.09611796797792431272323768003 < v ∧ v < 0.09611796797792431272323768004 := by
  rw [v_eq]; /-> ⊢ 9611796797792431272323768003e-29 < 5 * w - 1 ∧ 5 * w - 1 < 9611796797792431272323768004e-29 -/ constructor <;> linarith [w_bounds.1, w_bounds.2]

theorem c0_bounds : 1.56155281280883027491070492798 < c0 ∧ c0 < 1.56155281280883027491070492799 := by
  rw [c0_eq]; /-> ⊢ 1.56155281280883027491070492798 < 2 - 2 * w ∧ 2 - 2 * w < 1.56155281280883027491070492799 -/ constructor <;> linarith [w_bounds.1, w_bounds.2]

theorem v_pos : 0 < v := by linarith [v_bounds.1]

theorem c0_pos : 0 < c0 := by linarith [c0_bounds.1]

theorem sv_pos : 0 < sv := mul_pos (by positivity) w_pos

theorem sv_sq : sv ^ 2 = v := by rw [sv, mul_pow, Real.sq_sqrt (by norm_num), v]

theorem sv_eq : sv = √v := by rw [← sv_sq, Real.sqrt_sq sv_pos.le]

theorem sv_bounds : 0.310028979255043693283572685 < sv ∧ sv < 0.310028979255043693283572686 := by
  rw [sv_eq]
  --> ⊢ 0.310028979255043693283572685 < √v ∧ √v < 0.310028979255043693283572686
  exact ⟨Real.lt_sqrt_of_sq_lt (lt_trans (by norm_num) v_bounds.1),
    (Real.sqrt_lt' (by norm_num)).2 (v_bounds.2.trans (by norm_num))⟩

end Fock

end
end

section -- Fock.L2
/-! `L2 X = ℓ²(X; E)`, sealed so that instance search and unification stay fast.
The generic `add_apply`, `sub_apply`, `neg_apply`, `zero_apply`, `smul_apply`, `sum_apply` work on it. -/

set_option autoImplicit false

noncomputable section

namespace Fock

open scoped RealInnerProductSpace

/-- All that is known about `L2 X`. -/
structure L2Spec (X : Type) where
  H : Type
  [group : NormedAddCommGroup H]
  [space : InnerProductSpace ℝ H]
  [complete : CompleteSpace H]
  toFun : H → X → E
  injective : toFun.Injective
  linear : IsLinearMap ℝ toFun
  exists_eq (f : X → E) : (Summable fun x => ‖f x‖ ^ 2) → ∃ F, toFun F = f
  hasSum_inner (F G : H) : HasSum (fun x => ⟪toFun F x, toFun G x⟫) ⟪F, G⟫
  single : X → E →L[ℝ] H
  single_self (x : X) (p : E) : toFun (single x p) x = p
  single_of_ne (x y : X) (p : E) : y ≠ x → toFun (single x p) y = 0
  hasSum_single (F : H) : HasSum (fun x => single x (toFun F x)) F

theorem nonempty_l2Spec (X : Type) : Nonempty (L2Spec X) := by
  classical exact ⟨
  { H := lp (fun _ : X => E) 2
    toFun := fun F => F
    injective := fun _ _ h => lp.ext h
    linear := ⟨fun _ _ => rfl, fun _ _ => rfl⟩
    exists_eq := fun f hf => ⟨⟨f, memℓp_gen (by simpa using hf)⟩, rfl⟩
    hasSum_inner := lp.hasSum_inner
    single := lp.singleContinuousLinearMap ℝ (fun _ : X => E) 2
    single_self := lp.single_apply_self (E := fun _ : X => E) 2
    single_of_ne := fun x _ p => lp.single_apply_ne (E := fun _ : X => E) 2 x p
    hasSum_single := lp.hasSum_single (by simp) }⟩

@[irreducible] def l2Spec (X : Type) : L2Spec X := Classical.choice (nonempty_l2Spec X)

def L2 (X : Type) : Type := (l2Spec X).H

namespace L2

variable {X Y : Type}

instance : NormedAddCommGroup (L2 X) := (l2Spec X).group
instance : InnerProductSpace ℝ (L2 X) := (l2Spec X).space
instance : CompleteSpace (L2 X) := (l2Spec X).complete
instance : FunLike (L2 X) X E := ⟨(l2Spec X).toFun, (l2Spec X).injective⟩

theorem isLinearMap_coe : IsLinearMap ℝ fun F : L2 X => (F : X → E) := (l2Spec X).linear

instance : IsZeroApply (L2 X) X E := ⟨congrFun isLinearMap_coe.map_zero⟩
instance : IsAddApply (L2 X) X E := ⟨fun F G => congrFun (isLinearMap_coe.map_add F G)⟩
instance : IsSubApply (L2 X) X E := ⟨fun F G => congrFun (isLinearMap_coe.map_sub F G)⟩
instance : IsNegApply (L2 X) X E := ⟨fun F => congrFun (isLinearMap_coe.map_neg F)⟩
instance : IsSMulApply ℝ (L2 X) X E := ⟨fun F a => congrFun (isLinearMap_coe.map_smul a F)⟩

@[ext] theorem ext {F G : L2 X} (h : ∀ x, F x = G x) : F = G := DFunLike.ext F G h

@[irreducible] def mk (f : X → E) (hf : Summable fun x => ‖f x‖ ^ 2) : L2 X :=
  ((l2Spec X).exists_eq f hf).choose

@[simp] theorem mk_apply (f : X → E) (hf : Summable fun x => ‖f x‖ ^ 2) (x : X) : mk f hf x = f x := by
  unfold mk; /-> ⊢ ⋯.choose x = f x -/ exact congrFun ((l2Spec X).exists_eq f hf).choose_spec x

theorem hasSum_inner (F G : L2 X) : HasSum (fun x => ⟪F x, G x⟫) ⟪F, G⟫ := (l2Spec X).hasSum_inner F G

/-- The field that is `p` at `x` and `0` elsewhere. -/
def single (x : X) : E →L[ℝ] L2 X := (l2Spec X).single x

@[simp] theorem single_self (x : X) (p : E) : single x p x = p := (l2Spec X).single_self x p

@[simp] theorem single_of_ne {x y : X} (h : y ≠ x) (p : E) : single x p y = 0 :=
  (l2Spec X).single_of_ne x y p h

theorem single_apply [DecidableEq X] (x y : X) (p : E) : single x p y = if y = x then p else 0 := by
  by_cases h : y = x <;> simp [h]

theorem hasSum_single (F : L2 X) : HasSum (fun x => single x (F x)) F := (l2Spec X).hasSum_single F

theorem inner_eq_tsum (F G : L2 X) : ⟪F, G⟫ = ∑' x, ⟪F x, G x⟫ := (hasSum_inner F G).tsum_eq.symm

theorem hasSum_norm_sq (F : L2 X) : HasSum (fun x => ‖F x‖ ^ 2) (‖F‖ ^ 2) := by
  simpa only [real_inner_self_eq_norm_sq] using hasSum_inner F F

theorem summable_norm_sq (F : L2 X) : Summable fun x => ‖F x‖ ^ 2 := (hasSum_norm_sq F).summable

theorem norm_sq_eq_tsum (F : L2 X) : ‖F‖ ^ 2 = ∑' x, ‖F x‖ ^ 2 := (hasSum_norm_sq F).tsum_eq.symm

theorem sum_norm_sq_le (F : L2 X) (s : Finset X) : ∑ x ∈ s, ‖F x‖ ^ 2 ≤ ‖F‖ ^ 2 :=
  sum_le_hasSum s (fun _ _ => sq_nonneg _) (hasSum_norm_sq F)

theorem norm_apply_le (F : L2 X) (x : X) : ‖F x‖ ≤ ‖F‖ :=
  le_of_sq_le_sq (by simpa using sum_norm_sq_le F {x}) (norm_nonneg _)

@[simp] theorem inner_single_left (x : X) (p : E) (F : L2 X) : ⟪single x p, F⟫ = ⟪p, F x⟫ := by
  rw [inner_eq_tsum, tsum_eq_single x fun y h => by simp [h], single_self]

@[simp] theorem inner_single_right (x : X) (p : E) (F : L2 X) : ⟪F, single x p⟫ = ⟪F x, p⟫ := by
  rw [real_inner_comm, inner_single_left, real_inner_comm]

@[simp] theorem norm_single (x : X) (p : E) : ‖single x p‖ = ‖p‖ := by
  rw [norm_eq_sqrt_real_inner, inner_single_left, single_self, ← norm_eq_sqrt_real_inner]

/-- Evaluation at a point. -/
def eval (x : X) : L2 X →L[ℝ] E :=
  LinearMap.mkContinuous ⟨⟨fun F => F x, by simp⟩, by simp⟩ 1 fun F => by simpa using norm_apply_le F x

@[simp] theorem eval_apply (x : X) (F : L2 X) : eval x F = F x := rfl

/-- Comparison of norms along an injection. -/
theorem norm_le_of_inj {σ : X → Y} (hσ : σ.Injective) {F : L2 X} {G : L2 Y} {C : ℝ} (hC : 0 ≤ C)
    (h : ∀ x, ‖F x‖ ≤ C * ‖G (σ x)‖) : ‖F‖ ≤ C * ‖G‖ := by
  refine le_of_sq_le_sq ?_ (by positivity)
  --> ⊢ ‖F‖ ^ 2 ≤ (C * ‖G‖) ^ 2
  rw [mul_pow]
  --> ⊢ ‖F‖ ^ 2 ≤ C ^ 2 * ‖G‖ ^ 2
  refine hasSum_le_inj σ hσ (fun _ _ => by positivity) (fun x => ?_) (hasSum_norm_sq F)
    ((hasSum_norm_sq G).mul_left _)
  --> x : X  ⊢ ‖F x‖ ^ 2 ≤ C ^ 2 * ‖G (σ x)‖ ^ 2
  rw [← mul_pow]; gcongr; /-> ⊢ ‖F x‖ ≤ C * ‖G (σ x)‖ -/ exact h x

theorem norm_le_of_le {F G : L2 X} (h : ∀ x, ‖F x‖ ≤ ‖G x‖) : ‖F‖ ≤ ‖G‖ := by
  simpa using norm_le_of_inj Function.injective_id zero_le_one (F := F) (G := G) (by simpa using h)

/-- The operator `F ↦ fun x => L x (F (σ x))`. -/
def op (σ : X → Y) (hσ : σ.Injective) (L : X → E →L[ℝ] E) (hL : ∃ C, ∀ x, ‖L x‖ ≤ C) :
    L2 Y →L[ℝ] L2 X :=
  LinearMap.mkContinuousOfExistsBound
    { toFun := fun F => mk (fun x => L x (F (σ x))) <| by
        --> ⊢ Summable fun x => ‖(L x) (F (σ x))‖ ^ 2
        obtain ⟨C, hC⟩ := hL
        --> C : ℝ;  hC : ∀ (x : X), ‖L x‖ ≤ C
        refine .of_nonneg_of_le (fun _ => sq_nonneg _) (fun x => ?_)
          (((summable_norm_sq F).comp_injective hσ).mul_left (C ^ 2))
        --> x : X  ⊢ ‖(L x) (F (σ x))‖ ^ 2 ≤ C ^ 2 * ((fun x => ‖F x‖ ^ 2) ∘ σ) x
        rw [Function.comp_apply, ← mul_pow]; gcongr; /-> ⊢ ‖(L x) (F (σ x))‖ ≤ C * ‖F (σ x)‖ -/ exact (L x).le_of_opNorm_le (hC x) _
      map_add' := fun F G => ext fun x => by simp
      map_smul' := fun a F => ext fun x => by simp } <| by
    --> ⊢ ∃ C, ∀ (x : L2 Y), ‖{ toFun := fun F => mk (fun x => (L x) (F (σ x))) ⋯, map_add' := ⋯, map_smul' := ⋯ } x‖ ≤ C * ‖x‖
    obtain ⟨C, hC⟩ := hL
    --> C : ℝ;  hC : ∀ (x : X), ‖L x‖ ≤ C  ⊢ ∃ C_1, ∀ (x : L2 Y), … ≤ C_1 * ‖x‖
    refine ⟨|C|, fun F => norm_le_of_inj hσ (abs_nonneg C) fun x => ?_⟩
    --> F : L2 Y;  x : X
    --> ⊢ ‖({ toFun := fun F => mk (fun x => (L x) (F (σ x))) ⋯, map_add' := ⋯, map_smul' := ⋯ } F) x‖ ≤ |C| * ‖F (σ x)‖
    simpa using (L x).le_of_opNorm_le ((hC x).trans (le_abs_self C)) _

@[simp] theorem op_apply (σ : X → Y) (hσ : σ.Injective) (L : X → E →L[ℝ] E) (hL : ∃ C, ∀ x, ‖L x‖ ≤ C)
    (F : L2 Y) (x : X) : op σ hσ L hL F x = L x (F (σ x)) := by simp [op]

/-- Pulling back along an injection. -/
def comap (σ : X → Y) (hσ : σ.Injective) : L2 Y →L[ℝ] L2 X := op σ hσ (fun _ => 1) ⟨_, fun _ => le_rfl⟩

@[simp] theorem comap_apply (σ : X → Y) (hσ : σ.Injective) (F : L2 Y) (x : X) :
    comap σ hσ F x = F (σ x) := by simp [comap]

/-- Applying a matrix at each point. -/
def map (L : E →L[ℝ] E) : L2 X →L[ℝ] L2 X := op id Function.injective_id (fun _ => L) ⟨_, fun _ => le_rfl⟩

@[simp] theorem map_apply (L : E →L[ℝ] E) (F : L2 X) (x : X) : map L F x = L (F x) := by simp [map]

open Classical in
/-- Keeping only the points where `s` holds. -/
def restrict (s : X → Prop) : L2 X →L[ℝ] L2 X :=
  op id Function.injective_id (fun x => if s x then 1 else 0) ⟨1, fun x => by split <;> simp⟩

@[simp] theorem restrict_apply (s : X → Prop) (F : L2 X) (x : X) [Decidable (s x)] :
    restrict s F x = if s x then F x else 0 := by
  by_cases h : s x <;> simp [restrict, h]

/-- Extension by zero along an injection. -/
def extend (σ : X → Y) (hσ : σ.Injective) : L2 X →L[ℝ] L2 Y := (comap σ hσ).adjoint

theorem inner_extend (σ : X → Y) (hσ : σ.Injective) (F : L2 X) (G : L2 Y) :
    ⟪extend σ hσ F, G⟫ = ⟪F, comap σ hσ G⟫ := ContinuousLinearMap.adjoint_inner_left _ _ _

attribute [irreducible] eval op comap map restrict extend

@[simp] theorem extend_apply (σ : X → Y) (hσ : σ.Injective) (F : L2 X) (x : X) :
    extend σ hσ F (σ x) = F x := by
  classical
  refine ext_inner_right ℝ fun p => ?_
  --> p : E  ⊢ ⟪((extend σ hσ) F) (σ x), p⟫ = ⟪F x, p⟫
  rw [← inner_single_right, ← inner_single_right, inner_extend]
  --> ⊢ ⟪F, (comap σ hσ) ((single (σ x)) p)⟫ = ⟪F, (single x) p⟫
  congr 1
  --> ⊢ (comap σ hσ) ((single (σ x)) p) = (single x) p
  exact ext fun y => by simp [single_apply, hσ.eq_iff]

theorem extend_apply_of_ne (σ : X → Y) (hσ : σ.Injective) (F : L2 X) {y : Y} (h : ∀ x, σ x ≠ y) :
    extend σ hσ F y = 0 := by
  refine ext_inner_right ℝ fun p => ?_
  --> p : E  ⊢ ⟪((extend σ hσ) F) y, p⟫ = ⟪0, p⟫
  rw [← inner_single_right, inner_extend, inner_eq_tsum]
  --> ⊢ ∑' (x : X), ⟪F x, ((comap σ hσ) ((single y) p)) x⟫ = ⟪0, p⟫
  simp [h]

@[simp] theorem comap_extend (σ : X → Y) (hσ : σ.Injective) (F : L2 X) :
    comap σ hσ (extend σ hσ F) = F := ext fun x => by simp

@[simp] theorem norm_extend (σ : X → Y) (hσ : σ.Injective) (F : L2 X) : ‖extend σ hσ F‖ = ‖F‖ := by
  rw [norm_eq_sqrt_real_inner, inner_extend, comap_extend, ← norm_eq_sqrt_real_inner]

theorem norm_comap_le (σ : X → Y) (hσ : σ.Injective) (F : L2 Y) : ‖comap σ hσ F‖ ≤ ‖F‖ := by
  simpa using norm_le_of_inj hσ zero_le_one (F := comap σ hσ F) (G := F) (by simp)

theorem norm_restrict_le (s : X → Prop) (F : L2 X) : ‖restrict s F‖ ≤ ‖F‖ := by
  classical exact norm_le_of_le fun x => by by_cases h : s x <;> simp [h]

/-- Two inner products are equal if their terms are, up to a bijection. -/
theorem inner_congr_equiv (σ : X ≃ Y) {F G : L2 X} {F' G' : L2 Y}
    (h : ∀ x, ⟪F x, G x⟫ = ⟪F' (σ x), G' (σ x)⟫) : ⟪F, G⟫ = ⟪F', G'⟫ := by
  rw [inner_eq_tsum, inner_eq_tsum, ← σ.tsum_eq]; /-> ⊢ ∑' (x : X), ⟪F x, G x⟫ = ∑' (c : X), ⟪F' (σ c), G' (σ c)⟫ -/ exact tsum_congr h

theorem inner_congr {F G F' G' : L2 X} (h : ∀ x, ⟪F x, G x⟫ = ⟪F' x, G' x⟫) : ⟪F, G⟫ = ⟪F', G'⟫ :=
  inner_congr_equiv (Equiv.refl X) h

theorem inner_restrict (s : X → Prop) (F G : L2 X) : ⟪restrict s F, G⟫ = ⟪F, restrict s G⟫ := by
  classical exact inner_congr fun x => by by_cases h : s x <;> simp [h]

theorem restrict_add_restrict_not (s : X → Prop) (F : L2 X) :
    restrict s F + restrict (fun x => ¬s x) F = F := by
  classical exact ext fun x => by by_cases h : s x <;> simp [h]

/-- The field that is `f` on `s` and `0` elsewhere. -/
def ofFinset (s : Finset X) (f : X → E) : L2 X := ∑ x ∈ s, single x (f x)

theorem ofFinset_apply [DecidableEq X] (s : Finset X) (f : X → E) (x : X) :
    ofFinset s f x = if x ∈ s then f x else 0 := by
  simp [ofFinset, single_apply]

theorem inner_ofFinset (s : Finset X) (f : X → E) (G : L2 X) :
    ⟪ofFinset s f, G⟫ = ∑ x ∈ s, ⟪f x, G x⟫ := by
  simp [ofFinset, sum_inner]

theorem norm_ofFinset_sq (s : Finset X) (f : X → E) : ‖ofFinset s f‖ ^ 2 = ∑ x ∈ s, ‖f x‖ ^ 2 := by
  classical
  rw [← real_inner_self_eq_norm_sq, inner_ofFinset]
  --> ⊢ ∑ x ∈ s, ⟪f x, (ofFinset s f) x⟫ = ∑ x ∈ s, ‖f x‖ ^ 2
  exact Finset.sum_congr rfl fun x h => by simp [ofFinset_apply, h]

/-- A closed condition that holds for finitely supported fields holds for all. -/
theorem closed_induction {p : L2 X → Prop} (hp : IsClosed {F | p F}) (h : ∀ s f, p (ofFinset s f))
    (F : L2 X) : p F :=
  hp.mem_of_tendsto (hasSum_single F) (.of_forall fun s => h s F)

end L2

end Fock

end
end

section -- Fock.Dirac
/-! The lattice Dirac operator on `L2 X`, for any set `X` on which `V` acts, and the reflection `beurling`
that is `-1` on gradients and `1` on curls. -/

set_option autoImplicit false

noncomputable section

namespace Fock

open scoped RealInnerProductSpace

theorem exists_reflection {H : Type} [NormedAddCommGroup H] [InnerProductSpace ℝ H] [CompleteSpace H]
    (D A : H →L[ℝ] H) (hA : ∀ x, A (A x) = x) (h : ∀ x y, ⟪D (A x), D y⟫ = ⟪D x, D (A y)⟫) :
    ∃ R : H →L[ℝ] H, (∀ x y, ⟪R x, y⟫ = ⟪x, R y⟫) ∧ (∀ x, ‖R x‖ ≤ ‖x‖) ∧
      (∀ x, R (D x) = -D (A x)) ∧ ∀ x, R x ∈ closure (Set.range D) := by
  have sub (B : H →L[ℝ] H) {x : H} (hx : x ∈ (D ∘L B).range.topologicalClosure) :
      x ∈ closure (Set.range D) :=
    closure_mono (s := ((D ∘L B).range : Set H)) (by rintro _ ⟨y, rfl⟩; exact ⟨B y, rfl⟩) hx
  have mem (B : H →L[ℝ] H) (x : H) :
      (D ∘L B).range.topologicalClosure.starProjection (D (B x)) = D (B x) :=
    Submodule.starProjection_eq_self_iff.2 (Submodule.le_topologicalClosure _ ⟨x, rfl⟩)
  let G := (D ∘L (1 + A)).range.topologicalClosure
  let C := (D ∘L (1 - A)).range.topologicalClosure
  have orth : C ⟂ G := by
    rw [Submodule.isOrtho_iff_le, Submodule.orthogonal_closure]
    --> ⊢ C ≤ (↑(D ∘SL (1 + A))).rangeᗮ
    refine Submodule.topologicalClosure_minimal _ ?_ (Submodule.isClosed_orthogonal _)
    --> ⊢ (↑(D ∘SL (1 - A))).range ≤ (↑(D ∘SL (1 + A))).rangeᗮ
    rintro _ ⟨x, rfl⟩ _ ⟨y, rfl⟩
    --> x y : H  ⊢ ⟪↑(D ∘SL (1 + A)) y, ↑(D ∘SL (1 - A)) x⟫ = 0
    simp [inner_add_left, inner_sub_right, h, hA, add_comm]
  refine ⟨C.starProjection - G.starProjection, fun x y => ?_, fun x => ?_, fun x => ?_, fun x => ?_⟩
  --> x y : H
  --> ⊢ ⟪(C.starProjection - G.starProjection) x, y⟫ = ⟪x, (C.starProjection - G.starProjection) y⟫
  · simp only [sub_apply, inner_sub_left, inner_sub_right, Submodule.inner_starProjection_left_eq_right]
  --> x : H  ⊢ ‖(C.starProjection - G.starProjection) x‖ ≤ ‖x‖
  · have h0 := orth.inner_eq (C.starProjection_apply_mem x) (G.starProjection_apply_mem x)
    --> h0 : ⟪C.starProjection x, G.starProjection x⟫ = 0
    have h1 := C.starProjection_inner_eq_zero x _ (C.starProjection_apply_mem x)
    --> h1 : ⟪x - C.starProjection x, C.starProjection x⟫ = 0
    have h2 := G.starProjection_inner_eq_zero x _ (G.starProjection_apply_mem x)
    --> h2 : ⟪x - G.starProjection x, G.starProjection x⟫ = 0
    have h3 := sq_nonneg ‖x - C.starProjection x - G.starProjection x‖
    --> h3 : 0 ≤ ‖x - C.starProjection x - G.starProjection x‖ ^ 2
    refine le_of_sq_le_sq ?_ (norm_nonneg _)
    --> ⊢ ‖(C.starProjection - G.starProjection) x‖ ^ 2 ≤ ‖x‖ ^ 2
    simp only [sub_apply, norm_sub_sq_real, inner_sub_left, real_inner_self_eq_norm_sq] at h1 h2 h3 ⊢
    --> h1 : ⟪x, C.starProjection x⟫ - ‖C.starProjection x‖ ^ 2 = 0
    --> h2 : ⟪x, G.starProjection x⟫ - ‖G.starProjection x‖ ^ 2 = 0
    --> h3 : 0 ≤ ‖x‖ ^ 2 - 2 * ⟪x, C.starProjection x⟫ + ‖C.starProjection x‖ ^ 2 - 2 * (⟪x, G.starProjection x⟫ - ⟪C.starProjection x, G.starProjection x⟫) + ‖G.starProjection x‖ ^ 2
    --> ⊢ ‖C.starProjection x‖ ^ 2 - 2 * ⟪C.starProjection x, G.starProjection x⟫ + ‖G.starProjection x‖ ^ 2 ≤ ‖x‖ ^ 2
    linarith
  --> x : H  ⊢ (C.starProjection - G.starProjection) (D x) = -D (A x)
  · have g1 : G.starProjection _ = _ := mem (1 + A) x
    --> g1 : G.starProjection (D ((1 + A) x)) = D ((1 + A) x)
    have c1 : C.starProjection _ = _ := mem (1 - A) x
    --> c1 : C.starProjection (D ((1 - A) x)) = D ((1 - A) x)
    have g0 := G.starProjection_apply_eq_zero_iff.2 (orth.le (Submodule.starProjection_eq_self_iff.1 c1))
    --> g0 : G.starProjection (D ((1 - A) x)) = 0
    have c0 := C.starProjection_apply_eq_zero_iff.2 (orth.ge (Submodule.starProjection_eq_self_iff.1 g1))
    --> c0 : C.starProjection (D ((1 + A) x)) = 0
    simp only [add_apply, sub_apply, one_apply_eq_self, map_add, map_sub] at g1 c1 g0 c0 ⊢
    --> g1 : G.starProjection (D x) + G.starProjection (D (A x)) = D x + D (A x)
    --> c1 : C.starProjection (D x) - C.starProjection (D (A x)) = D x - D (A x)
    --> g0 : G.starProjection (D x) - G.starProjection (D (A x)) = 0
    --> c0 : C.starProjection (D x) + C.starProjection (D (A x)) = 0
    --> ⊢ C.starProjection (D x) - G.starProjection (D x) = -D (A x)
    linear_combination (norm := module) (1 / 2 : ℝ) • (c1 + c0 - g1 - g0)
  --> x : H  ⊢ (C.starProjection - G.starProjection) x ∈ closure (Set.range ⇑D)
  · refine map_mem_closure₂ (f := (· - ·)) continuous_sub (sub _ (C.starProjection_apply_mem x))
      (sub _ (G.starProjection_apply_mem x)) ?_
    --> ⊢ ∀ a ∈ Set.range ⇑D, ∀ b ∈ Set.range ⇑D, a - b ∈ Set.range ⇑D
    rintro _ ⟨a, rfl⟩ _ ⟨b, rfl⟩
    --> a b : H  ⊢ D a - D b ∈ Set.range ⇑D
    exact ⟨a - b, map_sub D a b⟩

variable {X Y : Type}

theorem inner_map_gA (F G : L2 X) : ⟪L2.map gA F, G⟫ = ⟪F, L2.map gA G⟫ :=
  L2.inner_congr fun x => by simp [inner_gA]

theorem inner_map_gB (F G : L2 X) : ⟪L2.map gB F, G⟫ = ⟪F, L2.map gB G⟫ :=
  L2.inner_congr fun x => by simp [inner_gB]

@[simp] theorem map_gA_gA (F : L2 X) : L2.map gA (L2.map gA F) = F := L2.ext fun x => by simp

variable [AddAction V X] [AddAction V Y]

def shift (t : V) : L2 X →L[ℝ] L2 X := L2.comap (t +ᵥ ·) (AddAction.injective t)

@[simp] theorem shift_apply (t : V) (F : L2 X) (x : X) : shift t F x = F (t +ᵥ x) := by simp [shift]

theorem shift_shift (s t : V) (F : L2 X) : shift s (shift t F) = shift (s + t) F :=
  L2.ext fun x => by simp [vadd_vadd, add_comm]

@[simp] theorem shift_zero (F : L2 X) : shift 0 F = F := L2.ext fun x => by simp

@[simp] theorem inner_shift (t : V) (F G : L2 X) : ⟪shift t F, shift t G⟫ = ⟪F, G⟫ :=
  L2.inner_congr_equiv (AddAction.toPerm t) fun x => by simp

@[simp] theorem norm_shift (t : V) (F : L2 X) : ‖shift t F‖ = ‖F‖ := by
  rw [norm_eq_sqrt_real_inner, inner_shift, ← norm_eq_sqrt_real_inner]

/-- A difference operator. -/
def dif (s t : V) : L2 X →L[ℝ] L2 X := shift s - shift t

theorem inner_dif (s t : V) (F G : L2 X) : ⟪dif s t F, G⟫ = -⟪shift (s + t) F, dif s t G⟫ := by
  have h1 := inner_shift s (shift t F) G
  --> h1 : ⟪(shift s) ((shift t) F), (shift s) G⟫ = ⟪(shift t) F, G⟫
  have h2 := inner_shift t (shift s F) G
  --> h2 : ⟪(shift t) ((shift s) F), (shift t) G⟫ = ⟪(shift s) F, G⟫
  rw [shift_shift] at h1 h2
  --> h1 : ⟪(shift (s + t)) F, (shift s) G⟫ = ⟪(shift t) F, G⟫
  --> h2 : ⟪(shift (t + s)) F, (shift t) G⟫ = ⟪(shift s) F, G⟫
  rw [add_comm] at h2
  --> h2 : ⟪(shift (s + t)) F, (shift t) G⟫ = ⟪(shift s) F, G⟫
  simp only [dif, sub_apply, inner_sub_left, inner_sub_right, h1, h2, neg_sub]

/-- `A ∂₁ + B ∂₂`. It is the gradient of row 0 plus the curl of row 1. -/
def dirac : L2 X →L[ℝ] L2 X := L2.map gA ∘L dif (1, 1) 0 + L2.map gB ∘L dif (1, 0) (0, 1)

theorem dirac_apply (F : L2 X) (x : X) : dirac F x =
    gA (F (((1, 1) : V) +ᵥ x) - F x) + gB (F (((1, 0) : V) +ᵥ x) - F (((0, 1) : V) +ᵥ x)) := by
  simp [dirac, dif]

theorem inner_dirac (F G : L2 X) : ⟪dirac F, G⟫ = -⟪shift (1, 1) F, dirac G⟫ := by
  have comm (L : E →L[ℝ] E) (s t : V) : dif s t (L2.map L G) = L2.map L (dif s t G) :=
    L2.ext fun x => by simp [dif]
  simp only [dirac, add_apply, ContinuousLinearMap.comp_apply, inner_add_left, inner_add_right,
    inner_map_gA, inner_map_gB, inner_dif, comm, neg_add]
  --> ⊢ -⟪(shift ((1, 1) + 0)) F, (L2.map gA) ((dif (1, 1) 0) G)⟫ + -⟪(shift ((1, 0) + (0, 1))) F, (L2.map gB) ((dif (1, 0) (0, 1)) G)⟫ = -⟪(shift (1, 1)) F, (L2.map gA) ((dif (1, 1) 0) G)⟫ + -⟪(shift (1, 1)) F, (L2.map gB) ((dif (1, 0) (0, 1)) G)⟫
  rfl

theorem dirac_dirac (F : L2 X) :
    dirac (dirac F) = dif (1, 1) 0 (dif (1, 1) 0 F) + dif (1, 0) (0, 1) (dif (1, 0) (0, 1) F) := by
  refine L2.ext fun x => ?_
  --> x : X
  --> ⊢ (dirac (dirac F)) x = ((dif (1, 1) 0) ((dif (1, 1) 0) F) + (dif (1, 0) (0, 1)) ((dif (1, 0) (0, 1)) F)) x
  simp only [dirac_apply, dif, add_apply, sub_apply, shift_apply, map_add, map_sub, gA_gA, gB_gB, gB_gA,
    vadd_vadd, zero_vadd, Prod.mk_add_mk, add_zero, zero_add]
  abel

theorem inner_dirac_dirac (F G : L2 X) : ⟪dirac F, dirac G⟫ =
    ⟪dif (1, 1) 0 F, dif (1, 1) 0 G⟫ + ⟪dif (1, 0) (0, 1) F, dif (1, 0) (0, 1) G⟫ := by
  rw [inner_dirac, dirac_dirac, inner_dif, inner_dif, inner_add_right, neg_add]
  --> ⊢ -⟪(shift (1, 1)) F, (dif (1, 1) 0) ((dif (1, 1) 0) G)⟫ + -⟪(shift (1, 1)) F, (dif (1, 0) (0, 1)) ((dif (1, 0) (0, 1)) G)⟫ = -⟪(shift ((1, 1) + 0)) F, (dif (1, 1) 0) ((dif (1, 1) 0) G)⟫ + -⟪(shift ((1, 0) + (0, 1))) F, (dif (1, 0) (0, 1)) ((dif (1, 0) (0, 1)) G)⟫
  rfl

theorem exists_beurling (X : Type) [AddAction V X] :
    ∃ R : L2 X →L[ℝ] L2 X, (∀ F G, ⟪R F, G⟫ = ⟪F, R G⟫) ∧ (∀ F, ‖R F‖ ≤ ‖F‖) ∧
      (∀ F, R (dirac F) = -dirac (L2.map gA F)) ∧ ∀ F, R F ∈ closure (Set.range (dirac (X := X))) := by
  refine exists_reflection dirac (L2.map gA) map_gA_gA fun F G => ?_
  --> F G : L2 X  ⊢ ⟪dirac ((L2.map gA) F), dirac G⟫ = ⟪dirac F, dirac ((L2.map gA) G)⟫
  have comm (G : L2 X) (s t : V) : dif s t (L2.map gA G) = L2.map gA (dif s t G) :=
    L2.ext fun x => by simp [dif]
  simp only [inner_dirac_dirac, comm, inner_map_gA]

/-- Convolution with `kk`. It is `conv` on `L2 V` and `K` on the Fock space. -/
@[irreducible] def beurling : L2 X →L[ℝ] L2 X := (exists_beurling X).choose

theorem inner_beurling (F G : L2 X) : ⟪beurling F, G⟫ = ⟪F, beurling G⟫ := by
  unfold beurling; /-> ⊢ ⟪⋯.choose F, G⟫ = ⟪F, ⋯.choose G⟫ -/ exact (exists_beurling X).choose_spec.1 F G

theorem norm_beurling_le (F : L2 X) : ‖beurling F‖ ≤ ‖F‖ := by
  unfold beurling; /-> ⊢ ‖⋯.choose F‖ ≤ ‖F‖ -/ exact (exists_beurling X).choose_spec.2.1 F

theorem beurling_dirac (F : L2 X) : beurling (dirac F) = -dirac (L2.map gA F) := by
  unfold beurling; /-> ⊢ ⋯.choose (dirac F) = -dirac ((L2.map gA) F) -/ exact (exists_beurling X).choose_spec.2.2.1 F

theorem beurling_mem (F : L2 X) : beurling F ∈ closure (Set.range (dirac (X := X))) := by
  unfold beurling; /-> ⊢ ⋯.choose F ∈ closure (Set.range ⇑dirac) -/ exact (exists_beurling X).choose_spec.2.2.2 F

theorem dirac_beurling (F : L2 X) : dirac (beurling F) = -L2.map gA (dirac F) := by
  refine ext_inner_left ℝ fun G => ?_
  --> G : L2 X  ⊢ ⟪G, dirac (beurling F)⟫ = ⟪G, -(L2.map gA) (dirac F)⟫
  obtain ⟨G, rfl⟩ : ∃ G', shift (1, 1) G' = G :=
    ⟨shift (-(1, 1)) G, by rw [shift_shift, add_neg_cancel, shift_zero]⟩
  --> ⊢ ⟪(shift (1, 1)) G, dirac (beurling F)⟫ = ⟪(shift (1, 1)) G, -(L2.map gA) (dirac F)⟫
  have h := inner_beurling (dirac G) F
  --> h : ⟪beurling (dirac G), F⟫ = ⟪dirac G, beurling F⟫
  have comm : shift (1, 1) (L2.map gA G) = L2.map gA (shift (1, 1) G) := L2.ext fun x => by simp
  rw [beurling_dirac, inner_neg_left, inner_dirac, inner_dirac, comm, inner_map_gA] at h
  --> h : - -⟪(shift (1, 1)) G, (L2.map gA) (dirac F)⟫ = -⟪(shift (1, 1)) G, dirac (beurling F)⟫
  rw [inner_neg_right]
  --> ⊢ ⟪(shift (1, 1)) G, dirac (beurling F)⟫ = -⟪(shift (1, 1)) G, (L2.map gA) (dirac F)⟫
  linarith

theorem beurling_apply_fixed {x : X} (hx : ∀ t : V, t +ᵥ x = x) (F : L2 X) : beurling F x = 0 := by
  rw [← L2.eval_apply]
  --> ⊢ (L2.eval x) (beurling F) = 0
  refine closure_minimal (t := {G | L2.eval x G = 0}) ?_ (isClosed_eq (by fun_prop) continuous_const)
    (beurling_mem F)
  --> ⊢ Set.range ⇑dirac ⊆ {G | (L2.eval x) G = 0}
  rintro _ ⟨G, rfl⟩
  --> G : L2 X  ⊢ dirac G ∈ {G | (L2.eval x) G = 0}
  simp [dirac_apply, hx]

/-- Liouville's theorem. -/
theorem dirac_injective : Function.Injective (dirac (X := V)) := by
  refine (injective_iff_map_eq_zero _).2 fun F hF => L2.ext fun x => ?_
  --> F : L2 V;  hF : dirac F = 0;  x : V  ⊢ F x = 0 x
  have h := inner_dirac_dirac F F
  --> h : ⟪dirac F, dirac F⟫ = ⟪(dif (1, 1) 0) F, (dif (1, 1) 0) F⟫ + ⟪(dif (1, 0) (0, 1)) F, (dif (1, 0) (0, 1)) F⟫
  rw [hF, inner_zero_left] at h
  --> h : 0 = ⟪(dif (1, 1) 0) F, (dif (1, 1) 0) F⟫ + ⟪(dif (1, 0) (0, 1)) F, (dif (1, 0) (0, 1)) F⟫
  have h1 : dif (1, 1) 0 F = 0 :=
    real_inner_self_nonpos.1 (by linarith [real_inner_self_nonneg (x := dif (1, 0) (0, 1) F)])
  have h2 (n : ℕ) : F (((n, n) : V) + x) = F x := by
    induction n with
    --> ⊢ F ((↑0, ↑0) + x) = F x
    | zero => exact congrArg F (zero_add x)
    | succ n ih =>
      --> ih : F ((↑n, ↑n) + x) = F x  ⊢ F ((↑(n + 1), ↑(n + 1)) + x) = F x
      have := DFunLike.congr_fun h1 (((n, n) : V) + x)
      --> this : ((dif (1, 1) 0) F) ((↑n, ↑n) + x) = 0 ((↑n, ↑n) + x)
      simp only [dif, sub_apply, shift_apply, zero_vadd, zero_apply, sub_eq_zero, ih] at this
      --> this : F ((1, 1) +ᵥ (↑n, ↑n) + x) = F x
      rw [← this, vadd_eq_add, ← add_assoc]
      --> ⊢ F ((↑(n + 1), ↑(n + 1)) + x) = F ((1, 1) + (↑n, ↑n) + x)
      simp [add_comm]
  have h3 := (L2.summable_norm_sq F).comp_injective (i := fun n : ℕ => ((n, n) : V) + x)
    fun a b hab => by simpa using hab
  --> h3 : Summable ((fun x => ‖F x‖ ^ 2) ∘ fun n => (↑n, ↑n) + x)
  simpa [Function.comp_def, h2, summable_const_iff] using h3

/-- Convolution with `kk`. -/
def conv : L2 V →L[ℝ] L2 V := beurling

theorem conv_eq_iff {F G : L2 V} : conv F = G ↔ dirac G = -L2.map gA (dirac F) := by
  rw [← dirac_injective.eq_iff, conv, dirac_beurling, eq_comm]

theorem inner_conv (F G : L2 V) : ⟪conv F, G⟫ = ⟪F, conv G⟫ := inner_beurling F G

@[simp] theorem conv_conv (F : L2 V) : conv (conv F) = F := by
  rw [conv_eq_iff, conv, dirac_beurling]; /-> ⊢ dirac F = -(L2.map gA) (-(L2.map gA) (dirac F)) -/ simp

@[simp] theorem inner_conv_conv (F G : L2 V) : ⟪conv F, conv G⟫ = ⟪F, G⟫ := by
  rw [inner_conv, conv_conv]

@[simp] theorem norm_conv (F : L2 V) : ‖conv F‖ = ‖F‖ := by
  rw [norm_eq_sqrt_real_inner, inner_conv_conv, ← norm_eq_sqrt_real_inner]

/-- On a free orbit, `beurling` is `conv`. -/
theorem conv_comap (σ : V → X) (hσ : σ.Injective) (h : ∀ t x, σ (t + x) = t +ᵥ σ x) (F : L2 X) :
    conv (L2.comap σ hσ F) = L2.comap σ hσ (beurling F) := by
  have comm (F : L2 X) : dirac (L2.comap σ hσ F) = L2.comap σ hσ (dirac F) :=
    L2.ext fun x => by simp only [dirac_apply, L2.comap_apply, vadd_eq_add, h]
  rw [conv_eq_iff, comm, comm, dirac_beurling]
  --> ⊢ (L2.comap σ hσ) (-(L2.map gA) (dirac F)) = -(L2.map gA) ((L2.comap σ hσ) (dirac F))
  exact L2.ext fun x => by simp

theorem conv_shift (t : V) (F : L2 V) : conv (shift t F) = shift t (conv F) :=
  conv_comap _ _ (fun s x => add_left_comm t s x) F

attribute [irreducible] shift dirac conv

end Fock

end
end

section -- Fock.Kernel
/-! Existence, uniqueness and symmetries of the kernel, and the formula for `conv`. -/

set_option autoImplicit false

noncomputable section

namespace Fock

open scoped RealInnerProductSpace

theorem delta_odd {i j : ℤ} (h : (i + j) % 2 = 1) : delta (i, j) = 0 :=
  if_neg (by rw [Prod.mk_eq_zero]; /-> ⊢ ¬(i = 0 ∧ j = 0) -/ omega)

theorem delta_congr {i j k l : ℤ} (h : i = 0 ∧ j = 0 ↔ k = 0 ∧ l = 0) : delta (i, j) = delta (k, l) := by
  simp only [delta, Prod.mk_eq_zero, h]

theorem single_zero_apply (p : E) (r : V) : L2.single (0 : V) p r = delta r • p := by
  simp [L2.single_apply, delta]

/-- The two equations as one, on the unit square with lower left corner `(i, j)`. -/
theorem isKernel_iff {h : V → ℝ} : IsKernel h ↔ (∀ i j : ℤ,
    h (i + 1, j + 1) - h (i, j) + sgn (i, j) * (h (i + 1, j) - h (i, j + 1)) =
      delta (i, j) - delta (i + 1, j + 1) - delta (i + 1, j) + delta (i, j + 1)) ∧
    Summable fun r => h r ^ 2 := by
  refine ⟨fun hh => ⟨fun i j => ?_, hh.summable_sq⟩, fun hh => ⟨fun i j e => ?_, fun i j e => ?_, hh.2⟩⟩
  --> hh : IsKernel h;  i j : ℤ
  --> ⊢ h (i + 1, j + 1) - h (i, j) + sgn (i, j) * (h (i + 1, j) - h (i, j + 1)) = delta (i, j) - delta (i + 1, j + 1) - delta (i + 1, j) + delta (i, j + 1)
  · rcases Int.emod_two_eq (i + j) with e | e
    --> e : (i + j) % 2 = 0
    · have := hh.div_eq (i + 1) (j + 1) (by omega)
      --> this : div h (i + 1) (j + 1) = -div delta (i + 1) (j + 1)
      simp only [div, add_sub_cancel_right] at this
      --> this : h (i + 1, j + 1) + h (i + 1, j) - h (i, j + 1) - h (i, j) = -(delta (i + 1, j + 1) + delta (i + 1, j) - delta (i, j + 1) - delta (i, j))
      rw [sgn_even e]; /-> ⊢ h (i + 1, j + 1) - h (i, j) + 1 * (h (i + 1, j) - h (i, j + 1)) = … -/ linarith
    --> e : (i + j) % 2 = 1
    · have := hh.curl_eq i (j + 1) (by omega)
      --> this : curl h i (j + 1) = curl delta i (j + 1)
      simp (disch := omega) only [curl, add_sub_cancel_right, sgn_odd, delta_odd] at this ⊢
      --> this : h (i, j + 1) + h (i + 1, j + 1) - h (i + 1, j) - h (i, j) = delta (i, j + 1) + 0 - delta (i + 1, j) - 0
      --> ⊢ h (i + 1, j + 1) - h (i, j) + -1 * (h (i + 1, j) - h (i, j + 1)) = 0 - 0 - delta (i + 1, j) + delta (i, j + 1)
      linarith
  --> hh : (∀ (i j : ℤ), h (i + 1, j + 1) - h (i, j) + sgn (i, j) * (h (i + 1, j) - h (i, j + 1)) = delta (i, j) - delta (i + 1, j + 1) - delta (i + 1, j) + delta (i, j + 1)) ∧ Summable fun r => h r ^ 2
  --> i j : ℤ;  e : (i + j) % 2 = 0  ⊢ div h i j = -div delta i j
  · have := hh.1 (i - 1) (j - 1)
    --> this : h (i - 1 + 1, j - 1 + 1) - h (i - 1, j - 1) + sgn (i - 1, j - 1) * (h (i - 1 + 1, j - 1) - h (i - 1, j - 1 + 1)) = delta (i - 1, j - 1) - delta (i - 1 + 1, j - 1 + 1) - delta (i - 1 + 1, j - 1) + delta (i - 1, j - 1 + 1)
    simp (disch := omega) only [div, sub_add_cancel, sgn_even] at this ⊢
    --> this : h (i, j) - h (i - 1, j - 1) + 1 * (h (i, j - 1) - h (i - 1, j)) = delta (i - 1, j - 1) - delta (i, j) - delta (i, j - 1) + delta (i - 1, j)
    --> ⊢ h (i, j) + h (i, j - 1) - h (i - 1, j) - h (i - 1, j - 1) = -(delta (i, j) + delta (i, j - 1) - delta (i - 1, j) - delta (i - 1, j - 1))
    linarith
  --> hh : (∀ (i j : ℤ), h (i + 1, j + 1) - h (i, j) + sgn (i, j) * (h (i + 1, j) - h (i, j + 1)) = delta (i, j) - delta (i + 1, j + 1) - delta (i + 1, j) + delta (i, j + 1)) ∧ Summable fun r => h r ^ 2
  --> i j : ℤ;  e : (i + j) % 2 = 0  ⊢ curl h i j = curl delta i j
  · have := hh.1 i (j - 1)
    --> this : h (i + 1, j - 1 + 1) - h (i, j - 1) + sgn (i, j - 1) * (h (i + 1, j - 1) - h (i, j - 1 + 1)) = delta (i, j - 1) - delta (i + 1, j - 1 + 1) - delta (i + 1, j - 1) + delta (i, j - 1 + 1)
    simp (disch := omega) only [curl, sub_add_cancel, sgn_odd, delta_odd] at this ⊢
    --> this : h (i + 1, j) - h (i, j - 1) + -1 * (h (i + 1, j - 1) - h (i, j)) = 0 - 0 - delta (i + 1, j - 1) + delta (i, j)
    --> ⊢ h (i, j) + h (i + 1, j) - h (i + 1, j - 1) - h (i, j - 1) = delta (i, j) + 0 - delta (i + 1, j - 1) - 0
    linarith

theorem dirac_apply_mk (F : L2 V) (i j : ℤ) :
    dirac F (i, j) = gA (F (i + 1, j + 1) - F (i, j)) + gB (F (i + 1, j) - F (i, j + 1)) := by
  simp only [dirac_apply, vadd_eq_add, Prod.mk_add_mk, zero_add, add_comm (1 : ℤ)]

theorem exists_isKernel : ∃ h, IsKernel h := by
  have eq := conv_eq_iff.1 (rfl : conv (L2.single 0 e0) = _)
  --> eq : dirac (conv ((L2.single 0) e0)) = -(L2.map gA) (dirac ((L2.single 0) e0))
  generalize conv (L2.single 0 e0) = κ at eq
  --> κ : L2 V;  eq : dirac κ = -(L2.map gA) (dirac ((L2.single 0) e0))
  refine ⟨fun r => γ r (κ r) 0, isKernel_iff.2 ⟨fun i j => ?_, ?_⟩⟩
  --> i j : ℤ
  --> ⊢ ((γ (i + 1, j + 1)) (κ (i + 1, j + 1))).ofLp 0 - ((γ (i, j)) (κ (i, j))).ofLp 0 + sgn (i, j) * (((γ (i + 1, j)) (κ (i + 1, j))).ofLp 0 - ((γ (i, j + 1)) (κ (i, j + 1))).ofLp 0) = delta (i, j) - delta (i + 1, j + 1) - delta (i + 1, j) + delta (i, j + 1)
  · have h := DFunLike.congr_fun eq (i, j)
    --> h : (dirac κ) (i, j) = (-(L2.map gA) (dirac ((L2.single 0) e0))) (i, j)
    simp only [neg_apply, L2.map_apply, dirac_apply_mk, single_zero_apply] at h
    --> h : gA (κ (i + 1, j + 1) - κ (i, j)) + gB (κ (i + 1, j) - κ (i, j + 1)) = -gA (gA (delta (i + 1, j + 1) • e0 - delta (i, j) • e0) + gB (delta (i + 1, j) • e0 - delta (i, j + 1) • e0))
    rcases Int.emod_two_eq (i + j) with e | e
    --> e : (i + j) % 2 = 0
    · simp (disch := omega) only [sgn_even, γ_even, γ_odd, delta_odd] at h ⊢
      --> h : … = -gA (… + gB (0 • e0 - 0 • e0))
      --> ⊢ (gA (κ (i + 1, j + 1))).ofLp 0 - (gA (κ (i, j))).ofLp 0 + 1 * ((gB (κ (i + 1, j))).ofLp 0 - (gB (κ (i, j + 1))).ofLp 0) = delta (i, j) - delta (i + 1, j + 1) - 0 + 0
      have := congrArg (· 0) h
      --> this : (gA (κ (i + 1, j + 1) - κ (i, j)) + gB (κ (i + 1, j) - κ (i, j + 1))).ofLp 0 = (-gA (gA (delta (i + 1, j + 1) • e0 - delta (i, j) • e0) + gB (0 • e0 - 0 • e0))).ofLp 0
      simp at this ⊢
      --> this : (κ (i + 1, j + 1)).ofLp 1 - (κ (i, j)).ofLp 1 + ((κ (i + 1, j)).ofLp 2 - (κ (i, j + 1)).ofLp 2) = delta (i, j) - delta (i + 1, j + 1)
      --> ⊢ (κ (i + 1, j + 1)).ofLp 1 - (κ (i, j)).ofLp 1 + ((κ (i + 1, j)).ofLp 2 - (κ (i, j + 1)).ofLp 2) = delta (i, j) - delta (i + 1, j + 1)
      linarith
    --> e : (i + j) % 2 = 1
    · simp (disch := omega) only [sgn_odd, γ_even, γ_odd, delta_odd] at h ⊢
      --> h : … = -gA (gA (0 • e0 - 0 • e0) + …)
      --> ⊢ (gB (κ (i + 1, j + 1))).ofLp 0 - (gB (κ (i, j))).ofLp 0 + -1 * ((gA (κ (i + 1, j))).ofLp 0 - (gA (κ (i, j + 1))).ofLp 0) = 0 - 0 - delta (i + 1, j) + delta (i, j + 1)
      have := congrArg (· 3) h
      --> this : (gA (κ (i + 1, j + 1) - κ (i, j)) + gB (κ (i + 1, j) - κ (i, j + 1))).ofLp 3 = (-gA (gA (0 • e0 - 0 • e0) + gB (delta (i + 1, j) • e0 - delta (i, j + 1) • e0))).ofLp 3
      simp at this ⊢
      --> this : (κ (i + 1, j + 1)).ofLp 2 - (κ (i, j)).ofLp 2 + (-(κ (i + 1, j)).ofLp 1 + (κ (i, j + 1)).ofLp 1) = delta (i, j + 1) - delta (i + 1, j)
      --> ⊢ (κ (i + 1, j + 1)).ofLp 2 - (κ (i, j)).ofLp 2 + ((κ (i, j + 1)).ofLp 1 - (κ (i + 1, j)).ofLp 1) = -delta (i + 1, j) + delta (i, j + 1)
      linarith
  --> ⊢ Summable fun r => ((γ r) (κ r)).ofLp 0 ^ 2
  · refine .of_nonneg_of_le (fun _ => sq_nonneg _) (fun r => ?_) (L2.summable_norm_sq κ)
    --> r : V  ⊢ ((γ r) (κ r)).ofLp 0 ^ 2 ≤ ‖κ r‖ ^ 2
    rw [← sq_abs, ← norm_γ r]; gcongr; /-> ⊢ |((γ r) (κ r)).ofLp 0| ≤ ‖(γ r) (κ r)‖ -/ exact E.abs_apply_le _ _

theorem isKernel_kern : IsKernel kern := by
  rw [kern_def]; /-> ⊢ IsKernel (Classical.epsilon IsKernel) -/ exact Classical.epsilon_spec exists_isKernel

theorem IsKernel.conv_single {h : V → ℝ} (hh : IsKernel h) (p : E) (r : V) :
    conv (L2.single 0 p) r = h r • γ r p := by
  have hs : Summable fun r => ‖h r • γ r p‖ ^ 2 := by
    simpa [norm_smul, mul_pow] using hh.summable_sq.mul_right (‖p‖ ^ 2)
  rw [conv_eq_iff (G := L2.mk _ hs) |>.2, L2.mk_apply]
  --> ⊢ dirac (L2.mk (fun x => h x • (γ x) p) hs) = -(L2.map gA) (dirac ((L2.single 0) p))
  refine L2.ext fun ⟨i, j⟩ => ?_
  --> i j : ℤ
  --> ⊢ (dirac (L2.mk (fun x => h x • (γ x) p) hs)) (i, j) = (-(L2.map gA) (dirac ((L2.single 0) p))) (i, j)
  have cr := (isKernel_iff.1 hh).1 i j
  --> cr : h (i + 1, j + 1) - h (i, j) + sgn (i, j) * (h (i + 1, j) - h (i, j + 1)) = delta (i, j) - delta (i + 1, j + 1) - delta (i + 1, j) + delta (i, j + 1)
  simp only [neg_apply, L2.map_apply, dirac_apply_mk, single_zero_apply, L2.mk_apply]
  --> ⊢ gA (h (i + 1, j + 1) • (γ (i + 1, j + 1)) p - h (i, j) • (γ (i, j)) p) + gB (h (i + 1, j) • (γ (i + 1, j)) p - h (i, j + 1) • (γ (i, j + 1)) p) = -gA (gA (delta (i + 1, j + 1) • p - delta (i, j) • p) + gB (delta (i + 1, j) • p - delta (i, j + 1) • p))
  rcases Int.emod_two_eq (i + j) with e | e
  --> e : (i + j) % 2 = 0
  · simp (disch := omega) only [sgn_even, γ_even, γ_odd, delta_odd] at cr ⊢
    --> cr : h (i + 1, j + 1) - h (i, j) + 1 * (h (i + 1, j) - h (i, j + 1)) = delta (i, j) - delta (i + 1, j + 1) - 0 + 0
    --> ⊢ gA (h (i + 1, j + 1) • gA p - h (i, j) • gA p) + gB (h (i + 1, j) • gB p - h (i, j + 1) • gB p) = -gA (… + gB (0 • p - 0 • p))
    simp only [map_add, map_sub, map_smul, gA_gA, gB_gB]
    --> ⊢ h (i + 1, j + 1) • p - h (i, j) • p + (h (i + 1, j) • p - h (i, j + 1) • p) = -(delta (i + 1, j + 1) • p - delta (i, j) • p + (0 • gA (gB p) - 0 • gA (gB p)))
    linear_combination (norm := module) cr • p
  --> e : (i + j) % 2 = 1
  · simp (disch := omega) only [sgn_odd, γ_even, γ_odd, delta_odd] at cr ⊢
    --> cr : h (i + 1, j + 1) - h (i, j) + -1 * (h (i + 1, j) - h (i, j + 1)) = 0 - 0 - delta (i + 1, j) + delta (i, j + 1)
    --> ⊢ gA (h (i + 1, j + 1) • gB p - h (i, j) • gB p) + gB (h (i + 1, j) • gA p - h (i, j + 1) • gA p) = -gA (gA (0 • p - 0 • p) + …)
    simp only [map_add, map_sub, map_smul, gA_gA, gB_gA]
    --> ⊢ h (i + 1, j + 1) • gA (gB p) - h (i, j) • gA (gB p) + (h (i + 1, j) • -gA (gB p) - h (i, j + 1) • -gA (gB p)) = -(0 • p - 0 • p + (delta (i + 1, j) • gA (gB p) - delta (i, j + 1) • gA (gB p)))
    linear_combination (norm := module) cr • gA (gB p)

theorem IsKernel.eq_kern {h : V → ℝ} (hh : IsKernel h) : h = kern := by
  funext r
  --> r : V  ⊢ h r = kern r
  have := (hh.conv_single e0 r).symm.trans (isKernel_kern.conv_single e0 r)
  --> this : h r • (γ r) e0 = kern r • (γ r) e0
  simpa using congrArg (γ r · 0) this

theorem kern_cr (i j : ℤ) :
    kern (i + 1, j + 1) - kern (i, j) + sgn (i, j) * (kern (i + 1, j) - kern (i, j + 1)) =
      delta (i, j) - delta (i + 1, j + 1) - delta (i + 1, j) + delta (i, j + 1) :=
  (isKernel_iff.1 isKernel_kern).1 i j

theorem kern_swap (i j : ℤ) : kern (j, i) = sgn (i, j) * kern (i, j) := by
  suffices IsKernel fun r => sgn (r.2, r.1) * kern (r.2, r.1) from (congrFun this.eq_kern (j, i)).symm
  refine isKernel_iff.2 ⟨fun i j => ?_, ?_⟩
  --> ⊢ sgn ((i + 1, j + 1).2, (i + 1, j + 1).1) * kern ((i + 1, j + 1).2, (i + 1, j + 1).1) - sgn ((i, j).2, (i, j).1) * kern ((i, j).2, (i, j).1) + sgn (i, j) * (sgn ((i + 1, j).2, (i + 1, j).1) * kern ((i + 1, j).2, (i + 1, j).1) - sgn ((i, j + 1).2, (i, j + 1).1) * kern ((i, j + 1).2, (i, j + 1).1)) = delta (i, j) - delta (i + 1, j + 1) - delta (i + 1, j) + delta (i, j + 1)
  · have cr := kern_cr j i
    --> cr : kern (j + 1, i + 1) - kern (j, i) + sgn (j, i) * (kern (j + 1, i) - kern (j, i + 1)) = delta (j, i) - delta (j + 1, i + 1) - delta (j + 1, i) + delta (j, i + 1)
    have d (i j : ℤ) : delta (j, i) = delta (i, j) := delta_congr and_comm
    rw [d i j, d (i + 1) j, d i (j + 1), d (i + 1) (j + 1)] at cr
    --> cr : … = delta (i, j) - delta (i + 1, j + 1) - delta (i, j + 1) + delta (i + 1, j)
    rcases Int.emod_two_eq (i + j) with e | e <;>
    · simp (disch := omega) only [sgn_even, sgn_odd, delta_odd] at cr ⊢
      linarith
  --> ⊢ Summable fun r => (sgn (r.2, r.1) * kern (r.2, r.1)) ^ 2
  · simp only [mul_pow, sgn_sq, one_mul]
    --> ⊢ Summable fun r => kern (r.2, r.1) ^ 2
    exact isKernel_kern.summable_sq.prod_symm

theorem kern_neg_fst (i j : ℤ) : kern (-i, j) = -sgn (i, j) * kern (i, j) := by
  suffices IsKernel fun r => -sgn (-r.1, r.2) * kern (-r.1, r.2) by
    --> this : IsKernel fun r => -sgn (-r.1, r.2) * kern (-r.1, r.2)
    simpa using (congrFun this.eq_kern (-i, j)).symm
  refine isKernel_iff.2 ⟨fun i j => ?_, ?_⟩
  --> ⊢ -sgn (-(i + 1, j + 1).1, (i + 1, j + 1).2) * kern (-(i + 1, j + 1).1, (i + 1, j + 1).2) - -sgn (-(i, j).1, (i, j).2) * kern (-(i, j).1, (i, j).2) + sgn (i, j) * (-sgn (-(i + 1, j).1, (i + 1, j).2) * kern (-(i + 1, j).1, (i + 1, j).2) - -sgn (-(i, j + 1).1, (i, j + 1).2) * kern (-(i, j + 1).1, (i, j + 1).2)) = delta (i, j) - delta (i + 1, j + 1) - delta (i + 1, j) + delta (i, j + 1)
  · have cr := kern_cr (-(i + 1)) j
    --> cr : kern (-(i + 1) + 1, j + 1) - kern (-(i + 1), j) + sgn (-(i + 1), j) * (kern (-(i + 1) + 1, j) - kern (-(i + 1), j + 1)) = delta (-(i + 1), j) - delta (-(i + 1) + 1, j + 1) - delta (-(i + 1) + 1, j) + delta (-(i + 1), j + 1)
    have d (i j : ℤ) : delta (-i, j) = delta (i, j) := delta_congr (by omega)
    simp only [show -(i + 1) + 1 = -i by ring, d] at cr
    --> cr : kern (-i, j + 1) - kern (-(i + 1), j) + sgn (-(i + 1), j) * (kern (-i, j) - kern (-(i + 1), j + 1)) = delta (i + 1, j) - delta (i, j + 1) - delta (i, j) + delta (i + 1, j + 1)
    rcases Int.emod_two_eq (i + j) with e | e <;>
    · simp (disch := omega) only [sgn_even, sgn_odd, delta_odd] at cr ⊢
      linarith
  --> ⊢ Summable fun r => (-sgn (-r.1, r.2) * kern (-r.1, r.2)) ^ 2
  · simp only [mul_pow, neg_sq, sgn_sq, one_mul]
    --> ⊢ Summable fun r => kern (-r.1, r.2) ^ 2
    exact isKernel_kern.summable_sq.comp_injective (neg_injective.prodMap Function.injective_id)

theorem kern_neg_snd (i j : ℤ) : kern (i, -j) = -sgn (i, j) * kern (i, j) := by
  rw [kern_swap (-j) i, kern_neg_fst, kern_swap i j]
  --> ⊢ sgn (-j, i) * (-sgn (j, i) * (sgn (i, j) * kern (i, j))) = -sgn (i, j) * kern (i, j)
  rcases Int.emod_two_eq (i + j) with e | e <;>
  · simp (disch := omega) only [sgn_even, sgn_odd]
    ring

@[simp] theorem kern_neg (r : V) : kern (-r) = kern r := by
  obtain ⟨i, j⟩ := r
  --> i j : ℤ  ⊢ kern (-(i, j)) = kern (i, j)
  rw [Prod.neg_mk, kern_neg_fst, kern_neg_snd, sgn_congr (k := i) (l := j) (by omega)]
  --> ⊢ -sgn (i, j) * (-sgn (i, j) * kern (i, j)) = kern (i, j)
  linear_combination kern (i, j) * sgn_sq (i, j)

@[simp] theorem kern_zero : kern 0 = 0 := by
  have := kern_neg_fst 0 0
  --> this : kern (-0, 0) = -sgn (0, 0) * kern (0, 0)
  rw [sgn_even rfl, neg_zero, Prod.mk_zero_zero] at this
  --> this : kern 0 = -1 * kern 0
  linarith

@[simp] theorem kk_neg (r : V) : kk (-r) = kk r := by simp [kk]

theorem kk_sub_comm (x y : V) : kk (x - y) = kk (y - x) := by rw [← neg_sub, kk_neg]

theorem kern_sub_comm (x y : V) : kern (x - y) = kern (y - x) := by rw [← neg_sub, kern_neg]

@[simp] theorem kk_zero : kk 0 = 0 := ContinuousLinearMap.ext fun p => by simp [kk_apply]

theorem conv_single (y : V) (p : E) (x : V) : conv (L2.single y p) x = kk (x - y) p := by
  have : L2.single y p = shift (-y) (L2.single 0 p) :=
    L2.ext fun x => by simp only [shift_apply, L2.single_apply, vadd_eq_add, neg_add_eq_sub, sub_eq_zero]
  rw [this, conv_shift, shift_apply, isKernel_kern.conv_single, vadd_eq_add, neg_add_eq_sub, kk_apply]

theorem hasSum_conv (F : L2 V) (x : V) : HasSum (fun y => kk (x - y) (F y)) (conv F x) := by
  simpa [conv_single] using (L2.hasSum_single F).mapL (L2.eval x ∘L conv)

theorem conv_apply_of_support {F : L2 V} {s : Finset V} (h : ∀ y ∉ s, F y = 0) (x : V) :
    conv F x = ∑ y ∈ s, kk (x - y) (F y) :=
  (hasSum_conv F x).unique (hasSum_sum_of_ne_finset_zero fun y hy => by simp [h y hy])

theorem conv_ofFinset (s : Finset V) (p : V → E) (x : V) :
    conv (L2.ofFinset s p) x = ∑ y ∈ s, kk (x - y) (p y) := by
  simp [L2.ofFinset, conv_single]

/-- `k ∗ k = δ`. -/
theorem hasSum_kk_kk (x z : V) (p : E) :
    HasSum (fun y => kk (x - y) (kk (y - z) p)) (if x = z then p else 0) := by
  simpa only [conv_conv, conv_single, L2.single_apply] using hasSum_conv (conv (L2.single z p)) x

theorem hasSum_inner_kk (y z : V) (p q : E) :
    HasSum (fun x => ⟪kk (x - y) p, kk (x - z) q⟫) (if y = z then ⟪p, q⟫ else 0) := by
  simpa only [conv_single, inner_conv_conv, L2.inner_single_left, L2.single_apply, apply_ite (⟪p, ·⟫),
    inner_zero_right] using L2.hasSum_inner (conv (L2.single y p)) (conv (L2.single z q))

/-- Unitarity, for sources `p i` at distinct points `y i`. -/
theorem hasSum_inner_sum_kk {ι : Type} (s : Finset ι) {y : ι → V} (hy : Set.InjOn y s) (p q : ι → E) :
    HasSum (fun x => ⟪∑ i ∈ s, kk (x - y i) (p i), ∑ i ∈ s, kk (x - y i) (q i)⟫)
      (∑ i ∈ s, ⟪p i, q i⟫) := by
  simp only [sum_inner]
  --> ⊢ HasSum (fun x => ∑ i ∈ s, ⟪(kk (x - y i)) (p i), ∑ i ∈ s, (kk (x - y i)) (q i)⟫) (∑ i ∈ s, ⟪p i, q i⟫)
  refine hasSum_sum fun i hi => ?_
  --> i : ι;  hi : i ∈ s
  --> ⊢ HasSum (fun x => ⟪(kk (x - y i)) (p i), ∑ i ∈ s, (kk (x - y i)) (q i)⟫) ⟪p i, q i⟫
  have := hasSum_sum (s := s) fun j _ => hasSum_inner_kk (y i) (y j) (p i) (q j)
  --> this : HasSum (fun b => ∑ i_1 ∈ s, ⟪(kk (b - y i)) (p i), (kk (b - y i_1)) (q i_1)⟫) (∑ i_1 ∈ s, if y i = y i_1 then ⟪p i, q i_1⟫ else 0)
  rw [Finset.sum_eq_single_of_mem i hi fun j hj h => if_neg (hy.ne hi hj h.symm), if_pos rfl] at this
  --> this : HasSum (fun b => ∑ i_1 ∈ s, ⟪(kk (b - y i)) (p i), (kk (b - y i_1)) (q i_1)⟫) ⟪p i, q i⟫
  simpa only [inner_sum] using this

theorem hasSum_norm_sq_sum_kk {ι : Type} (s : Finset ι) {y : ι → V} (hy : Set.InjOn y s) (p : ι → E) :
    HasSum (fun x => ‖∑ i ∈ s, kk (x - y i) (p i)‖ ^ 2) (∑ i ∈ s, ‖p i‖ ^ 2) := by
  simpa only [real_inner_self_eq_norm_sq] using hasSum_inner_sum_kk s hy p p

theorem hasSum_norm_sq_sum_kk' (s : Finset V) (p : V → E) :
    HasSum (fun x => ‖∑ y ∈ s, kk (x - y) (p y)‖ ^ 2) (∑ y ∈ s, ‖p y‖ ^ 2) :=
  hasSum_norm_sq_sum_kk s (Set.injOn_id _) p

theorem hasSum_kern_sq : HasSum (fun r => kern r ^ 2) 1 := by
  simpa [norm_kk_sq] using hasSum_inner_kk 0 0 e0 e0

theorem hasSum_kern_sub_sq (y : V) : HasSum (fun x => kern (x - y) ^ 2) 1 := by
  simpa [norm_kk_sq] using hasSum_inner_kk y y e0 e0

end Fock

end
end

section -- Fock.Ops
/-! The Fock space `𝓗`, the operators `K`, `Z`, `M`, and the number `T`. -/

set_option autoImplicit false

noncomputable section

namespace Fock

open scoped RealInnerProductSpace Pointwise

/-- The Fock space, with the walker at `0`. -/
abbrev 𝓗 := L2 (Finset V)

/-! ### Ports -/

/-- The shape `S` as seen from a walker at `x`. So MATH.md's `P(S, x)` is `P (port S x)`. -/
def port (S : Finset V) (x : V) : Finset V := -x +ᵥ S

theorem port_eq_vadd (S : Finset V) (x : V) : port S x = -x +ᵥ S := rfl

@[simp] theorem mem_port {S : Finset V} {x y : V} : y ∈ port S x ↔ x + y ∈ S :=
  Finset.mem_neg_vadd_finset_iff

theorem port_eq_image (S : Finset V) (x : V) : port S x = S.image (· - x) := by
  simp only [port, Finset.vadd_finset_def, vadd_eq_add, neg_add_eq_sub]

@[simp] theorem card_port (S : Finset V) (x : V) : (port S x).card = S.card := Finset.card_vadd_finset _ _

attribute [irreducible] port

@[simp] theorem port_zero (S : Finset V) : port S 0 = S := Finset.ext fun y => by simp

@[simp] theorem port_port (S : Finset V) (x y : V) : port (port S x) y = port S (x + y) :=
  Finset.ext fun z => by simp [add_assoc]

@[simp] theorem port_empty (x : V) : port ∅ x = ∅ := Finset.ext fun y => by simp

@[simp] theorem port_eq_empty {S : Finset V} {x : V} : port S x = ∅ ↔ S = ∅ := by
  rw [← Finset.card_eq_zero, card_port, Finset.card_eq_zero]

@[simp] theorem port_nonempty {S : Finset V} {x : V} : (port S x).Nonempty ↔ S.Nonempty := by
  rw [← Finset.card_pos, card_port, Finset.card_pos]

theorem port_insert (S : Finset V) (x y : V) : port (insert y S) x = insert (y - x) (port S x) :=
  Finset.ext fun z => by simp [eq_sub_iff_add_eq']

theorem port_erase (S : Finset V) (x y : V) : port (S.erase y) x = (port S x).erase (y - x) :=
  Finset.ext fun z => by simp [eq_sub_iff_add_eq']

theorem port_singleton (x y : V) : port {y} x = {y - x} := Finset.ext fun z => by simp [eq_sub_iff_add_eq']

theorem sum_port {A : Type} [AddCommMonoid A] (S : Finset V) (x : V) (f : V → A) :
    ∑ y ∈ port S x, f y = ∑ y ∈ S, f (y - x) := by
  rw [port_eq_image, Finset.sum_image sub_left_injective.injOn]

theorem port_left_injective (x : V) : Function.Injective (port · x) := fun S S' h => by
  --> ⊢ S = S'
  simpa using congrArg (port · (-x)) h

theorem port_injective {S : Finset V} (hS : S.Nonempty) : Function.Injective (port S) := fun x y h => by
  --> ⊢ x = y
  have := congrArg (∑ z ∈ ·, z) h
  --> this : ∑ z ∈ port S x, z = ∑ z ∈ port S y, z
  simp only [sum_port, Finset.sum_sub_distrib, Finset.sum_const, sub_right_inj] at this
  --> this : S.card • x = S.card • y
  exact nsmul_right_injective hS.card_ne_zero this

/-! ### K -/

def K : 𝓗 →L[ℝ] 𝓗 := beurling

/-- The amplitudes of one shape, as a function of the walker (zero for the empty shape). -/
def fiber (S : Finset V) : 𝓗 →L[ℝ] L2 V :=
  if h : S.Nonempty then L2.comap (port S) (port_injective h) else 0

/-- The element of `𝓗` that lives on the translates of one shape (zero for the empty shape). -/
def embed (S : Finset V) : L2 V →L[ℝ] 𝓗 :=
  if h : S.Nonempty then L2.extend (port S) (port_injective h) else 0

theorem fiber_apply {S : Finset V} (hS : S.Nonempty) (P : 𝓗) (x : V) : fiber S P x = P (port S x) := by
  simp [fiber, hS]

theorem embed_apply {S : Finset V} (hS : S.Nonempty) (F : L2 V) (x : V) : embed S F (port S x) = F x := by
  simp [embed, hS]

theorem embed_apply_of_ne {S S' : Finset V} (h : ∀ x, port S x ≠ S') (F : L2 V) : embed S F S' = 0 := by
  unfold embed; split
  --> h✝ : S.Nonempty  ⊢ ((L2.extend (port S) ⋯) F) S' = 0
  · exact L2.extend_apply_of_ne _ _ _ h
  --> h✝ : ¬S.Nonempty  ⊢ (0 F) S' = 0
  · simp

@[simp] theorem fiber_empty : fiber ∅ = 0 := by simp [fiber]

@[simp] theorem embed_empty : embed ∅ = 0 := by simp [embed]

theorem inner_embed (S : Finset V) (F : L2 V) (P : 𝓗) : ⟪embed S F, P⟫ = ⟪F, fiber S P⟫ := by
  unfold embed fiber; /-> ⊢ ⟪(if h : S.Nonempty then L2.extend (port S) ⋯ else 0) F, P⟫ = ⟪F, (if h : S.Nonempty then L2.comap (port S) ⋯ else 0) P⟫ -/ split <;> simp [L2.inner_extend]

theorem fiber_embed {S : Finset V} (hS : S.Nonempty) (F : L2 V) : fiber S (embed S F) = F := by
  simp [fiber, embed, hS]

theorem norm_embed {S : Finset V} (hS : S.Nonempty) (F : L2 V) : ‖embed S F‖ = ‖F‖ := by
  simp [embed, hS]

theorem inner_K (P Q : 𝓗) : ⟪K P, Q⟫ = ⟪P, K Q⟫ := inner_beurling P Q

theorem norm_K_le (P : 𝓗) : ‖K P‖ ≤ ‖P‖ := norm_beurling_le P

@[simp] theorem K_apply_empty (P : 𝓗) : K P ∅ = 0 := beurling_apply_fixed (by simp) P

theorem fiber_K (S : Finset V) (P : 𝓗) : fiber S (K P) = conv (fiber S P) := by
  unfold fiber; split
  --> h✝ : S.Nonempty  ⊢ (L2.comap (port S) ⋯) (K P) = conv ((L2.comap (port S) ⋯) P)
  next hS =>
    --> hS : S.Nonempty
    refine L2.ext fun x => HasSum.unique ?_ (hasSum_conv _ x)
    --> x : V
    --> ⊢ HasSum (fun y => (kk (x - y)) (((L2.comap (port S) ⋯) P) y)) (((L2.comap (port S) ⋯) (K P)) x)
    have hσ := (port_injective hS).comp neg_injective
    --> hσ : Function.Injective (port S ∘ Neg.neg)
    have h := (Equiv.neg V).hasSum_iff.2 (hasSum_conv (L2.comap _ hσ P) (-x))
    --> h : HasSum ((fun y => (kk (-x - y)) (((L2.comap (port S ∘ Neg.neg) hσ) P) y)) ∘ ⇑(Equiv.neg V)) ((conv ((L2.comap (port S ∘ Neg.neg) hσ) P)) (-x))
    rw [conv_comap _ hσ fun t x => by simp only [Function.comp, port_eq_vadd, neg_neg, vadd_vadd]] at h
    --> h : HasSum … (((L2.comap (port S ∘ Neg.neg) hσ) (beurling P)) (-x))
    simpa only [Function.comp_def, Equiv.neg_apply, L2.comap_apply, neg_neg, neg_sub_neg, K,
      kk_sub_comm x] using h
  --> h✝ : ¬S.Nonempty  ⊢ 0 (K P) = conv (0 P)
  next => simp

theorem K_dirac (P : 𝓗) : K (dirac P) = -dirac (L2.map gA P) := beurling_dirac P

theorem K_mem (P : 𝓗) : K P ∈ closure (Set.range (dirac (X := Finset V))) := beurling_mem P

attribute [irreducible] K fiber embed

theorem K_embed (S : Finset V) (F : L2 V) : K (embed S F) = embed S (conv F) :=
  ext_inner_right ℝ fun P => by rw [inner_K, inner_embed, inner_embed, fiber_K, inner_conv]

theorem hasSum_K {S : Finset V} (hS : S.Nonempty) (P : 𝓗) (x : V) :
    HasSum (fun y => kk (x - y) (P (port S y))) (K P (port S x)) := by
  simpa only [← fiber_K, fiber_apply hS] using hasSum_conv (fiber S P) x

theorem hasSum_K_zero {S : Finset V} (hS : S.Nonempty) (P : 𝓗) :
    HasSum (fun y => kk y (P (port S y))) (K P S) := by
  simpa using hasSum_K hS P 0

theorem K_apply_of_support {S : Finset V} (hS : S.Nonempty) {P : 𝓗} {s : Finset V}
    (h : ∀ y ∉ s, P (port S y) = 0) (x : V) : K P (port S x) = ∑ y ∈ s, kk (x - y) (P (port S y)) :=
  (hasSum_K hS P x).unique (hasSum_sum_of_ne_finset_zero fun y hy => by simp [h y hy])

/-- `K` is unitary on each shape. -/
theorem tsum_inner_K {S : Finset V} (hS : S.Nonempty) (P Q : 𝓗) :
    ∑' x, ⟪K P (port S x), K Q (port S x)⟫ = ∑' x, ⟪P (port S x), Q (port S x)⟫ := by
  simpa only [← fiber_K, L2.inner_eq_tsum, fiber_apply hS] using inner_conv_conv (fiber S P) (fiber S Q)

theorem K_K (P : 𝓗) : K (K P) = P - L2.single ∅ (P ∅) := by
  refine L2.ext fun S => ?_
  --> S : Finset V  ⊢ (K (K P)) S = (P - (L2.single ∅) (P ∅)) S
  rcases S.eq_empty_or_nonempty with rfl | hS
  --> ⊢ (K (K P)) ∅ = (P - (L2.single ∅) (P ∅)) ∅
  · simp
  --> hS : S.Nonempty
  · have := fiber_apply hS (K (K P)) 0
    --> this : ((fiber S) (K (K P))) 0 = (K (K P)) (port S 0)
    rw [fiber_K, fiber_K, conv_conv, fiber_apply hS, port_zero] at this
    --> this : P S = (K (K P)) S
    simp [← this, hS.ne_empty]

@[simp] theorem K_single_empty (p : E) : K (L2.single ∅ p) = 0 :=
  ext_inner_right ℝ fun P => by simp [inner_K]

theorem inner_K_K (P Q : 𝓗) : ⟪K P, K Q⟫ = ⟪P, Q⟫ - ⟪P ∅, Q ∅⟫ := by
  rw [inner_K, K_K, inner_sub_right, L2.inner_single_right]

theorem norm_K_sq (P : 𝓗) : ‖K P‖ ^ 2 = ‖P‖ ^ 2 - ‖P ∅‖ ^ 2 := by
  simpa only [real_inner_self_eq_norm_sq] using inner_K_K P P

/-- `K` commutes with restriction to a set of shapes. -/
theorem K_restrict {s : Finset V → Prop} (hs : ∀ S x, s (port S x) ↔ s S) (P : 𝓗) :
    K (L2.restrict s P) = L2.restrict s (K P) := by
  classical
  refine L2.ext fun S => ?_
  --> S : Finset V  ⊢ (K ((L2.restrict s) P)) S = ((L2.restrict s) (K P)) S
  rcases S.eq_empty_or_nonempty with rfl | hS
  --> ⊢ (K ((L2.restrict s) P)) ∅ = ((L2.restrict s) (K P)) ∅
  · simp
  --> hS : S.Nonempty
  · refine (hasSum_K_zero hS _).unique ?_
    --> ⊢ HasSum (fun y => (kk y) (((L2.restrict s) P) (port S y))) (((L2.restrict s) (K P)) S)
    by_cases h : s S <;> simp [hs, h, hasSum_K_zero hS]

/-! ### Z -/

/-- The other port of the gate. -/
def toggle (S : Finset V) : Finset V := if 0 ∈ S then S.erase 0 else insert 0 S

theorem toggle_involutive : Function.Involutive toggle := fun S => by
  --> ⊢ toggle (toggle S) = S
  by_cases h : 0 ∈ S <;> simp [toggle, h]

/-- The projection on occupied ports. -/
def occ : 𝓗 →L[ℝ] 𝓗 := L2.restrict (0 ∈ ·)

/-- Creation: moves the amplitude of each empty port to the occupied port of its gate. -/
def cre : 𝓗 →L[ℝ] 𝓗 := occ ∘L L2.comap toggle toggle_involutive.injective

/-- Annihilation: moves the amplitude of each occupied port to the empty port of its gate. -/
def ann : 𝓗 →L[ℝ] 𝓗 := L2.comap toggle toggle_involutive.injective ∘L occ

@[simp] theorem occ_apply (P : 𝓗) (S : Finset V) : occ P S = if 0 ∈ S then P S else 0 := by simp [occ]

@[simp] theorem cre_apply (P : 𝓗) (S : Finset V) : cre P S = if 0 ∈ S then P (S.erase 0) else 0 := by
  by_cases h : 0 ∈ S <;> simp [cre, toggle, h]

@[simp] theorem ann_apply (P : 𝓗) (S : Finset V) : ann P S = if 0 ∈ S then 0 else P (insert 0 S) := by
  by_cases h : 0 ∈ S <;> simp [ann, toggle, h]

attribute [irreducible] occ cre ann

theorem inner_occ (P Q : 𝓗) : ⟪occ P, Q⟫ = ⟪P, occ Q⟫ :=
  L2.inner_congr fun S => by by_cases h : 0 ∈ S <;> simp [h]

theorem inner_cre (P Q : 𝓗) : ⟪cre P, Q⟫ = ⟪P, ann Q⟫ :=
  L2.inner_congr_equiv toggle_involutive.toPerm fun S => by by_cases h : 0 ∈ S <;> simp [toggle, h]

theorem inner_ann (P Q : 𝓗) : ⟪ann P, Q⟫ = ⟪P, cre Q⟫ := by
  rw [real_inner_comm, ← inner_cre, real_inner_comm]

@[simp] theorem cre_ann (P : 𝓗) : cre (ann P) = occ P := L2.ext fun S => by by_cases h : 0 ∈ S <;> simp [h]
@[simp] theorem ann_cre (P : 𝓗) : ann (cre P) = P - occ P := L2.ext fun S => by by_cases h : 0 ∈ S <;> simp [h]
@[simp] theorem cre_cre (P : 𝓗) : cre (cre P) = 0 := L2.ext fun S => by simp
@[simp] theorem ann_ann (P : 𝓗) : ann (ann P) = 0 := L2.ext fun S => by simp
@[simp] theorem occ_occ (P : 𝓗) : occ (occ P) = occ P := L2.ext fun S => by simp +contextual
@[simp] theorem occ_cre (P : 𝓗) : occ (cre P) = cre P := L2.ext fun S => by simp +contextual
@[simp] theorem occ_ann (P : 𝓗) : occ (ann P) = 0 := L2.ext fun S => by simp +contextual
@[simp] theorem cre_occ (P : 𝓗) : cre (occ P) = 0 := L2.ext fun S => by simp
@[simp] theorem ann_occ (P : 𝓗) : ann (occ P) = ann P := L2.ext fun S => by simp

def Z : 𝓗 →L[ℝ] 𝓗 := sv • cre + w • occ + sv • ann

/-- The moves U, F and D. -/
theorem Z_eq (P : 𝓗) : Z P = sv • cre P + w • occ P + sv • ann P := rfl

attribute [irreducible] Z

theorem Z_apply (P : 𝓗) (S : Finset V) :
    Z P S = if 0 ∈ S then sv • P (S.erase 0) + w • P S else sv • P (insert 0 S) := by
  by_cases h : 0 ∈ S <;> simp [Z_eq, h]

theorem Z_apply_mem {S : Finset V} {x : V} (h : x ∈ S) (P : 𝓗) :
    Z P (port S x) = sv • P (port (S.erase x) x) + w • P (port S x) := by
  simp [Z_apply, h, port_erase]

theorem Z_apply_notMem {S : Finset V} {x : V} (h : x ∉ S) (P : 𝓗) :
    Z P (port S x) = sv • P (port (insert x S) x) := by
  simp [Z_apply, h, port_insert]

theorem inner_Z (P Q : 𝓗) : ⟪Z P, Q⟫ = ⟪P, Z Q⟫ := by
  simp only [Z_eq, inner_add_left, inner_add_right, real_inner_smul_left, real_inner_smul_right,
    inner_cre, inner_ann, inner_occ]
  --> ⊢ sv * ⟪P, ann Q⟫ + w * ⟪P, occ Q⟫ + sv * ⟪P, cre Q⟫ = sv * ⟪P, cre Q⟫ + w * ⟪P, occ Q⟫ + sv * ⟪P, ann Q⟫
  ring

theorem Z_Z (P : 𝓗) : Z (Z P) = w • Z P + v • P := by
  simp only [Z_eq, map_add, map_smul, cre_ann, ann_cre, cre_cre, ann_ann, occ_occ, occ_cre, occ_ann,
    cre_occ, ann_occ, ← sv_sq]
  --> ⊢ sv • (sv • 0 + w • cre P + sv • (P - occ P)) + w • (sv • 0 + w • occ P + sv • ann P) + sv • (sv • occ P + w • 0 + sv • 0) = w • (sv • cre P + w • occ P + sv • ann P) + sv ^ 2 • P
  module

theorem norm_Z_sq (P : 𝓗) : ‖Z P‖ ^ 2 = w * ⟪P, Z P⟫ + v * ‖P‖ ^ 2 := by
  rw [← real_inner_self_eq_norm_sq, inner_Z, Z_Z, inner_add_right, real_inner_smul_right,
    real_inner_smul_right, real_inner_self_eq_norm_sq]

theorem norm_Z_add_smul_sq (P : 𝓗) (t : ℝ) :
    ‖Z P + t • P‖ ^ 2 = (w + 2 * t) * ⟪P, Z P⟫ + (v + t ^ 2) * ‖P‖ ^ 2 := by
  rw [norm_add_sq_real, norm_Z_sq, real_inner_smul_right, inner_Z, norm_smul, mul_pow, Real.norm_eq_abs,
    sq_abs]
  --> ⊢ w * ⟪P, Z P⟫ + v * ‖P‖ ^ 2 + 2 * (t * ⟪P, Z P⟫) + t ^ 2 * ‖P‖ ^ 2 = …
  ring

theorem inner_Z_le (P : 𝓗) : ⟪P, Z P⟫ ≤ 2 * w * ‖P‖ ^ 2 := by
  have := sq_nonneg ‖Z P + (-2 * w) • P‖
  --> this : 0 ≤ ‖Z P + (-2 * w) • P‖ ^ 2
  rw [norm_Z_add_smul_sq, v] at this
  --> this : 0 ≤ (w + 2 * (-2 * w)) * ⟪P, Z P⟫ + (2 * w ^ 2 + (-2 * w) ^ 2) * ‖P‖ ^ 2
  exact le_of_mul_le_mul_left (by linarith) w_pos

theorem le_inner_Z (P : 𝓗) : -w * ‖P‖ ^ 2 ≤ ⟪P, Z P⟫ := by
  have := sq_nonneg ‖Z P + w • P‖
  --> this : 0 ≤ ‖Z P + w • P‖ ^ 2
  rw [norm_Z_add_smul_sq, v] at this
  --> this : 0 ≤ (w + 2 * w) * ⟪P, Z P⟫ + (2 * w ^ 2 + w ^ 2) * ‖P‖ ^ 2
  exact le_of_mul_le_mul_left (by linarith) w_pos

/-- `a Z + b` is positive if it is at the two eigenvalues. -/
theorem Z_affine_nonneg {a b : ℝ} (h1 : 0 ≤ a * (2 * w) + b) (h2 : 0 ≤ a * -w + b) (P : 𝓗) :
    0 ≤ a * ⟪P, Z P⟫ + b * ‖P‖ ^ 2 := by
  have h3 := mul_nonneg h1 (sub_nonneg.2 (le_inner_Z P))
  --> h3 : 0 ≤ (a * (2 * w) + b) * (⟪P, Z P⟫ - -w * ‖P‖ ^ 2)
  have h4 := mul_nonneg h2 (sub_nonneg.2 (inner_Z_le P))
  --> h4 : 0 ≤ (a * -w + b) * (2 * w * ‖P‖ ^ 2 - ⟪P, Z P⟫)
  exact le_of_mul_le_mul_left (by linarith) w_pos

theorem norm_Z_le (P : 𝓗) : ‖Z P‖ ≤ 2 * w * ‖P‖ := by
  have hw := w_pos
  --> hw : 0 < w
  refine le_of_sq_le_sq ?_ (by positivity)
  --> ⊢ ‖Z P‖ ^ 2 ≤ (2 * w * ‖P‖) ^ 2
  rw [norm_Z_sq, v]
  --> ⊢ w * ⟪P, Z P⟫ + 2 * w ^ 2 * ‖P‖ ^ 2 ≤ (2 * w * ‖P‖) ^ 2
  linarith [mul_le_mul_of_nonneg_left (inner_Z_le P) hw.le]

def Zinv : 𝓗 →L[ℝ] 𝓗 := v⁻¹ • (Z - w • 1)

theorem Zinv_eq (P : 𝓗) : Zinv P = v⁻¹ • (Z P - w • P) := rfl

attribute [irreducible] Zinv

@[simp] theorem Zinv_Z (P : 𝓗) : Zinv (Z P) = P := by simp [Zinv_eq, Z_Z, v_pos.ne']

@[simp] theorem Z_Zinv (P : 𝓗) : Z (Zinv P) = P := by simp [Zinv_eq, Z_Z, v_pos.ne']

theorem inner_Zinv (P Q : 𝓗) : ⟪Zinv P, Q⟫ = ⟪P, Zinv Q⟫ := by
  simpa using (inner_Z (Zinv P) (Zinv Q)).symm

theorem Zinv_apply (P : 𝓗) (S : Finset V) :
    Zinv P S = if 0 ∈ S then sv⁻¹ • P (S.erase 0) else sv⁻¹ • P (insert 0 S) - (w / v) • P S := by
  have := sv_pos.ne'
  --> this : sv ≠ 0
  simp only [Zinv_eq, smul_apply, sub_apply, Z_apply, ← sv_sq]
  --> ⊢ (sv ^ 2)⁻¹ • ((if 0 ∈ S then sv • P (S.erase 0) + w • P S else sv • P (insert 0 S)) - w • P S) = if 0 ∈ S then sv⁻¹ • P (S.erase 0) else sv⁻¹ • P (insert 0 S) - (w / sv ^ 2) • P S
  split <;> match_scalars <;> field

/-! ### M and T -/

theorem exists_M : ∃ M : 𝓗 →L[ℝ] 𝓗, ∀ s P, M s = P ↔ P = Z (s + K P) := by
  have hw := w_pos
  --> hw : 0 < w
  have h : ‖Z * K‖ ≤ 2 * w := ContinuousLinearMap.opNorm_le_bound _ (by positivity) fun P =>
    (norm_Z_le _).trans (by gcongr; /-> P : 𝓗  ⊢ ‖↑K P‖ ≤ ‖P‖ -/ exact norm_K_le P)
  obtain ⟨u, hu⟩ := isUnit_one_sub_of_norm_lt_one (h.trans_lt (by linarith [w_lt]))
  --> u : (𝓗 →L[ℝ] 𝓗)ˣ;  hu : ↑u = 1 - Z * K
  let U := ContinuousLinearEquiv.ofUnit u
  have hU (P : 𝓗) : U P = P - Z (K P) := DFunLike.congr_fun hu P
  refine ⟨U.symm ∘L Z, fun s P => U.symm_apply_eq.trans ?_⟩
  --> s P : 𝓗  ⊢ ↑Z s = U P ↔ P = Z (s + K P)
  rw [hU, map_add, eq_comm, sub_eq_iff_eq_add]
  --> ⊢ P = ↑Z s + Z (K P) ↔ P = Z s + Z (K P)
  rfl

/-- `M = Z (1 - K Z)⁻¹ = (Z⁻¹ - K)⁻¹`. -/
def M : 𝓗 →L[ℝ] 𝓗 := exists_M.choose

theorem M_eq_iff {s P : 𝓗} : M s = P ↔ P = Z (s + K P) := exists_M.choose_spec s P

attribute [irreducible] M

/-- The vacuum, MATH.md's `e`. -/
def vac : 𝓗 := L2.single ∅ e0

def T : ℝ := ⟪vac, M vac⟫

theorem vac_apply (S : Finset V) : vac S = if S = ∅ then e0 else 0 := L2.single_apply _ _ _

theorem inner_vac (P : 𝓗) : ⟪vac, P⟫ = P ∅ 0 := by simp [vac]

@[simp] theorem norm_vac : ‖vac‖ = 1 := by simp [vac]

@[simp] theorem K_vac : K vac = 0 := K_single_empty _

/-- `M = Z + Z K M`. -/
theorem M_eq_left (s : 𝓗) : M s = Z s + Z (K (M s)) := by
  rw [← map_add]; /-> ⊢ M s = Z (s + K (M s)) -/ exact M_eq_iff.1 rfl

theorem Zinv_M (s : 𝓗) : Zinv (M s) = s + K (M s) := by
  rw [← Zinv_Z (s + _), map_add, ← M_eq_left]

theorem M_Zinv (P : 𝓗) : M (Zinv P) = P + M (K P) := by
  rw [← sub_eq_iff_eq_add, ← map_sub, M_eq_iff]; /-> ⊢ P = Z (Zinv P - K P + K P) -/ simp

/-- `M = Z + M K Z`. -/
theorem M_eq_right (s : 𝓗) : M s = Z s + M (K (Z s)) := by rw [← M_Zinv, Zinv_Z]

theorem inner_M (s t : 𝓗) : ⟪M s, t⟫ = ⟪s, M t⟫ := by
  have := inner_Zinv (M s) (M t)
  --> this : ⟪Zinv (M s), M t⟫ = ⟪M s, Zinv (M t)⟫
  rw [Zinv_M, Zinv_M, inner_add_left, inner_add_right, inner_K] at this
  --> this : ⟪s, M t⟫ + ⟪M s, K (M t)⟫ = ⟪M s, t⟫ + ⟪M s, K (M t)⟫
  linarith

theorem norm_M_le (s : 𝓗) : ‖M s‖ ≤ (1 - w) * ‖s‖ := by
  have hw := w_pos
  --> hw : 0 < w
  have h : ‖M s‖ ≤ 2 * w * (‖s‖ + ‖M s‖) := by
    nth_grw 1 [M_eq_left, ← map_add, norm_Z_le, norm_add_le, norm_K_le]
  refine le_of_mul_le_mul_left ?_ (show 0 < 1 - 2 * w by linarith [w_lt])
  --> ⊢ (1 - 2 * w) * ‖M s‖ ≤ (1 - 2 * w) * ((1 - w) * ‖s‖)
  linear_combination h - ‖s‖ * w_sq

/-- The residual of the approximation `P` to `M s`. -/
def resid (s P : 𝓗) : 𝓗 := s + K P - Zinv P

theorem resid_Z (s f : 𝓗) : resid s (Z f) = s + K (Z f) - f := by rw [resid, Zinv_Z]

theorem M_eq_add_resid (s P : 𝓗) : M s = P + M (resid s P) := by
  rw [resid, map_sub, map_add, M_Zinv]; /-> ⊢ M s = P + (M s + M (K P) - (P + M (K P))) -/ abel

theorem inner_M_eq_resid (s t P Q : 𝓗) :
    ⟪s, M t⟫ = ⟪s, Q⟫ + ⟪P, resid t Q⟫ + ⟪resid s P, M (resid t Q)⟫ := by
  rw [M_eq_add_resid t Q, inner_add_right, ← inner_M, M_eq_add_resid s P, inner_add_left, inner_M, add_assoc]

theorem T_eq_resid (P : 𝓗) : T = ⟪vac, P⟫ + ⟪P, resid vac P⟫ + ⟪resid vac P, M (resid vac P)⟫ :=
  inner_M_eq_resid vac vac P P

/-- One Neumann step on both sides: `M = Z + Z K Z + Z K M K Z`. -/
theorem inner_M_step (s t : 𝓗) : ⟪s, M t⟫ = ⟪s, Z t⟫ + ⟪Z s, K (Z t)⟫ + ⟪K (Z s), M (K (Z t))⟫ := by
  simpa only [resid_Z, add_sub_cancel_left] using inner_M_eq_resid s t (Z s) (Z t)

/-- `t (Z / (1 - t Z) - M) ≥ 0` for `t = ±1`, where `Z / (1 - t Z) = (Z + t v) / (1 - t w - v)`. -/
theorem M_bound_aux {t : ℝ} (ht : t = 1 ∨ t = -1) (s : 𝓗) :
    t * (1 - t * w - v) * ⟪s, M s⟫ ≤ t * ⟪s, Z s⟫ + v * ‖s‖ ^ 2 := by
  have h1 := M_eq_left s
  --> h1 : M s = Z s + Z (K (M s))
  generalize M s = P at h1
  --> P : 𝓗;  h1 : P = Z s + Z (K P)  ⊢ t * (1 - t * w - v) * ⟪s, P⟫ ≤ t * ⟪s, Z s⟫ + v * ‖s‖ ^ 2
  have h2 := congrArg Z h1
  --> h2 : Z P = Z (Z s + Z (K P))
  rw [map_add, Z_Z, Z_Z] at h2
  --> h2 : Z P = w • Z s + v • s + (w • Z (K P) + v • K P)
  have t2 : t ^ 2 = 1 := by rcases ht with rfl | rfl <;> norm_num
  obtain ⟨q, hq⟩ : ∃ q, q = t • P - K P := ⟨_, rfl⟩
  have key : Z s + (t * v) • s = (1 - t * w - v) • P + Z q + (t * v) • q := by
    rw [hq, map_sub, map_smul]
    --> ⊢ Z s + (t * v) • s = (1 - t * w - v) • P + (t • Z P - Z (K P)) + (t * v) • (t • P - K P)
    linear_combination (norm := module) (t * w - 1) • h1 - t • h2 - (v * t2) • P
  have e1 := congrArg (⟪s, ·⟫) key
  --> e1 : ⟪s, Z s + (t * v) • s⟫ = ⟪s, (1 - t * w - v) • P + Z q + (t * v) • q⟫
  have e2 := congrArg (⟪·, q⟫) key
  --> e2 : ⟪Z s + (t * v) • s, q⟫ = ⟪(1 - t * w - v) • P + Z q + (t * v) • q, q⟫
  simp only [inner_add_left, inner_add_right, real_inner_smul_left, real_inner_smul_right, inner_Z,
    real_inner_self_eq_norm_sq] at e1 e2
  --> e1 : ⟪s, Z s⟫ + t * v * ‖s‖ ^ 2 = (1 - t * w - v) * ⟪s, P⟫ + ⟪s, Z q⟫ + t * v * ⟪s, q⟫
  --> e2 : ⟪s, Z q⟫ + t * v * ⟪s, q⟫ = (1 - t * w - v) * ⟪P, q⟫ + ⟪q, Z q⟫ + t * v * ‖q‖ ^ 2
  have e3 : 0 ≤ 2 * t * ⟪P, q⟫ - ‖q‖ ^ 2 := by
    rw [hq, norm_sub_sq_real, inner_sub_right, real_inner_smul_left, real_inner_smul_right, norm_smul,
      mul_pow, Real.norm_eq_abs, sq_abs, real_inner_self_eq_norm_sq, norm_K_sq]
    --> ⊢ 0 ≤ 2 * t * (t * ‖P‖ ^ 2 - ⟪P, K P⟫) - (t ^ 2 * ‖P‖ ^ 2 - 2 * (t * ⟪P, K P⟫) + (‖P‖ ^ 2 - ‖P ∅‖ ^ 2))
    linear_combination sq_nonneg ‖P ∅‖ - ‖P‖ ^ 2 * t2
  have hw := w_bounds
  --> hw : 0.219223593595584862544647536006 < w ∧ w < 0.219223593595584862544647536007
  have hv := v_eq
  --> hv : v = 5 * w - 1
  have e4 := mul_nonneg (show 0 ≤ 1 - t * w - v by rcases ht with rfl | rfl <;> linarith [hw.2]) e3
  --> e4 : 0 ≤ (1 - t * w - v) * (2 * t * ⟪P, q⟫ - ‖q‖ ^ 2)
  have e5 := Z_affine_nonneg (a := t) (b := v + (1 - t * w - v) / 2)
    (by rcases ht with rfl | rfl <;> linarith [hw.1, hw.2])
    (by rcases ht with rfl | rfl <;> linarith [hw.1, hw.2]) q
  --> e5 : 0 ≤ t * ⟪q, Z q⟫ + (v + (1 - t * w - v) / 2) * ‖q‖ ^ 2
  linear_combination e5 + e4 / 2 - t * e1 - t * e2 + v * (‖s‖ ^ 2 - ‖q‖ ^ 2) * t2

/-- `M ≤ Z / (1 - Z)`. -/
theorem inner_M_le (s : 𝓗) : ⟪s, M s⟫ ≤ (⟪s, Z s⟫ + v * ‖s‖ ^ 2) / (1 - w - v) := by
  rw [le_div_iff₀ (by linarith [w_lt, v_eq])]
  --> ⊢ ⟪s, M s⟫ * (1 - w - v) ≤ ⟪s, Z s⟫ + v * ‖s‖ ^ 2
  linarith [M_bound_aux (.inl rfl) s]

/-- `Z / (1 + Z) ≤ M`. -/
theorem le_inner_M (s : 𝓗) : (⟪s, Z s⟫ - v * ‖s‖ ^ 2) / (1 + w - v) ≤ ⟪s, M s⟫ := by
  rw [div_le_iff₀ (by linarith [w_lt, v_eq])]
  --> ⊢ ⟪s, Z s⟫ - v * ‖s‖ ^ 2 ≤ ⟪s, M s⟫ * (1 + w - v)
  linarith [M_bound_aux (.inr rfl) s]

theorem T_bounds : -0.09 < T ∧ T < 0.15 := by
  have h0 : ⟪vac, Z vac⟫ = 0 := by simp [inner_vac, Z_apply, vac_apply]
  have h1 := le_inner_M vac
  --> h1 : (⟪vac, Z vac⟫ - v * ‖vac‖ ^ 2) / (1 + w - v) ≤ ⟪vac, M vac⟫
  have h2 := inner_M_le vac
  --> h2 : ⟪vac, M vac⟫ ≤ (⟪vac, Z vac⟫ + v * ‖vac‖ ^ 2) / (1 - w - v)
  rw [h0, norm_vac] at h1 h2
  --> h1 : (0 - v * 1 ^ 2) / (1 + w - v) ≤ ⟪vac, M vac⟫;  h2 : ⟪vac, M vac⟫ ≤ (0 + v * 1 ^ 2) / (1 - w - v)
  refine ⟨lt_of_lt_of_le ?_ h1, h2.trans_lt ?_⟩
  --> ⊢ -9e-2 < (0 - v * 1 ^ 2) / (1 + w - v)
  · rw [lt_div_iff₀] <;> linarith [w_lt, v_eq]
  --> ⊢ (0 + v * 1 ^ 2) / (1 - w - v) < 0.15
  · rw [div_lt_iff₀] <;> linarith [w_lt, v_eq]

end Fock

end
end

section -- Fock.Symm
/-! The point group `D4`, the space group `Iso`, and their actions. -/

set_option autoImplicit false

noncomputable section

namespace Fock

open scoped RealInnerProductSpace Pointwise

/-- First swap the coordinates if `sw`, then negate the first if `nx` and the second if `ny`. -/
@[ext] structure D4 where
  sw : Bool
  nx : Bool
  ny : Bool
  deriving DecidableEq

namespace D4

def equiv : Bool × Bool × Bool ≃ D4 :=
  ⟨fun b => ⟨b.1, b.2.1, b.2.2⟩, fun g => (g.sw, g.nx, g.ny), fun _ => rfl, fun _ => rfl⟩

instance : Fintype D4 := .ofEquiv _ equiv

@[simp] theorem card_eq : Fintype.card D4 = 8 := rfl

theorem sum_eq {A : Type} [AddCommMonoid A] (f : D4 → A) : ∑ g, f g = ∑ a, ∑ b, ∑ c, f ⟨a, b, c⟩ := by
  simp only [← equiv.sum_comp, Fintype.sum_prod_type]; /-> ⊢ ∑ x, ∑ x_1, ∑ y, f (equiv (x, x_1, y)) = ∑ a, ∑ b, ∑ c, f { sw := a, nx := b, ny := c } -/ rfl

instance : One D4 := ⟨⟨false, false, false⟩⟩

instance : Mul D4 :=
  ⟨fun g h => ⟨g.sw ^^ h.sw, g.nx ^^ cond g.sw h.ny h.nx, g.ny ^^ cond g.sw h.nx h.ny⟩⟩

instance : Inv D4 := ⟨fun g => ⟨g.sw, cond g.sw g.ny g.nx, cond g.sw g.nx g.ny⟩⟩

theorem one_def : (1 : D4) = ⟨false, false, false⟩ := rfl

theorem mul_def (g h : D4) :
    g * h = ⟨g.sw ^^ h.sw, g.nx ^^ cond g.sw h.ny h.nx, g.ny ^^ cond g.sw h.nx h.ny⟩ := rfl

theorem inv_def (g : D4) : g⁻¹ = ⟨g.sw, cond g.sw g.ny g.nx, cond g.sw g.nx g.ny⟩ := rfl

instance : Group D4 where
  mul_assoc := by decide +kernel
  one_mul := by decide +kernel
  mul_one := by decide +kernel
  inv_mul_cancel := by decide +kernel

instance : SMul D4 V := ⟨fun g x =>
  (cond g.nx (-cond g.sw x.2 x.1) (cond g.sw x.2 x.1), cond g.ny (-cond g.sw x.1 x.2) (cond g.sw x.1 x.2))⟩

theorem smul_def (g : D4) (x : V) : g • x =
    (cond g.nx (-cond g.sw x.2 x.1) (cond g.sw x.2 x.1), cond g.ny (-cond g.sw x.1 x.2) (cond g.sw x.1 x.2)) :=
  rfl

instance : DistribMulAction D4 V where
  one_smul _ := rfl
  mul_smul := by rintro ⟨_ | _, _ | _, _ | _⟩ ⟨_ | _, _ | _, _ | _⟩ x <;> simp [smul_def, mul_def]
  smul_zero := by decide +kernel
  smul_add := by rintro ⟨_ | _, _ | _, _ | _⟩ x y <;> simp [smul_def, add_comm, Prod.ext_iff]

/-- The sign of `A`. -/
def α (g : D4) : ℝ := cond (g.nx ^^ g.ny) (-1) 1

/-- The sign of `B`. -/
def β (g : D4) : ℝ := cond g.sw (-1) 1

@[simp] theorem α_one : α 1 = 1 := rfl

@[simp] theorem β_one : β 1 = 1 := rfl

theorem sign_xor (a b : Bool) : (cond (a ^^ b) (-1) 1 : ℝ) = cond a (-1) 1 * cond b (-1) 1 := by
  cases a <;> cases b <;> simp

@[simp] theorem α_mul (g h : D4) : α (g * h) = α g * α h := by
  rw [α, α, α, ← sign_xor]
  --> ⊢ (bif (g * h).nx ^^ (g * h).ny then -1 else 1) = bif g.nx ^^ g.ny ^^ (h.nx ^^ h.ny) then -1 else 1
  congr 1; revert g h; /-> ⊢ ∀ (g h : D4), ((g * h).nx ^^ (g * h).ny) = (g.nx ^^ g.ny ^^ (h.nx ^^ h.ny)) -/ decide +kernel

@[simp] theorem β_mul (g h : D4) : β (g * h) = β g * β h := sign_xor _ _

@[simp] theorem α_inv (g : D4) : α g⁻¹ = α g := by
  rw [α, α]; congr 1; revert g; /-> ⊢ ∀ (g : D4), (g⁻¹.nx ^^ g⁻¹.ny) = (g.nx ^^ g.ny) -/ decide +kernel

@[simp] theorem β_inv (g : D4) : β g⁻¹ = β g := rfl

@[simp] theorem α_sq (g : D4) : α g ^ 2 = 1 := by rw [sq, α, ← sign_xor, Bool.xor_self, cond_false]

@[simp] theorem β_sq (g : D4) : β g ^ 2 = 1 := by rw [sq, β, ← sign_xor, Bool.xor_self, cond_false]

instance : SMul D4 E := ⟨fun g p => !₂[p 0, α g * p 1, β g * p 2, α g * β g * p 3]⟩

@[simp] theorem smul_0 (g : D4) (p : E) : (g • p) 0 = p 0 := rfl
@[simp] theorem smul_1 (g : D4) (p : E) : (g • p) 1 = α g * p 1 := rfl
@[simp] theorem smul_2 (g : D4) (p : E) : (g • p) 2 = β g * p 2 := rfl
@[simp] theorem smul_3 (g : D4) (p : E) : (g • p) 3 = α g * β g * p 3 := rfl

instance : DistribMulAction D4 E where
  one_smul _ := by apply E.ext4 <;> simp
  mul_smul _ _ _ := by apply E.ext4 <;> simp <;> ring
  smul_zero _ := by apply E.ext4 <;> simp
  smul_add _ _ _ := by apply E.ext4 <;> simp [mul_add]

theorem smul_real (g : D4) (a : ℝ) (p : E) : g • a • p = a • g • p := by
  apply E.ext4 <;> simp <;> ring

instance : SMulCommClass D4 ℝ E := ⟨smul_real⟩

@[simp] theorem inner_smul (g : D4) (p q : E) : ⟪g • p, g • q⟫ = ⟪p, q⟫ := by
  simp only [E.inner_eq, smul_0, smul_1, smul_2, smul_3]
  --> ⊢ p.ofLp 0 * q.ofLp 0 + g.α * p.ofLp 1 * (g.α * q.ofLp 1) + g.β * p.ofLp 2 * (g.β * q.ofLp 2) + g.α * g.β * p.ofLp 3 * (g.α * g.β * q.ofLp 3) = p.ofLp 0 * q.ofLp 0 + p.ofLp 1 * q.ofLp 1 + p.ofLp 2 * q.ofLp 2 + p.ofLp 3 * q.ofLp 3
  ring_nf; simp only [α_sq, β_sq]; /-> ⊢ p.ofLp 0 * q.ofLp 0 + 1 * p.ofLp 1 * q.ofLp 1 + 1 * 1 * p.ofLp 3 * q.ofLp 3 + 1 * p.ofLp 2 * q.ofLp 2 = … -/ ring

theorem inner_smul_eq_inv (g : D4) (p q : E) : ⟪g • p, q⟫ = ⟪p, g⁻¹ • q⟫ := by
  rw [← inner_smul g p, smul_inv_smul]

@[simp] theorem norm_smul_eq (g : D4) (p : E) : ‖g • p‖ = ‖p‖ := by
  rw [norm_eq_sqrt_real_inner, inner_smul, ← norm_eq_sqrt_real_inner]

@[simp] theorem smul_e0 (g : D4) : g • e0 = e0 := by apply E.ext4 <;> simp

def clm (g : D4) : E →L[ℝ] E := LinearMap.toContinuousLinearMap ⟨⟨(g • ·), smul_add g⟩, smul_real g⟩

@[simp] theorem clm_apply (g : D4) (p : E) : g.clm p = g • p := rfl

theorem smul_gA (g : D4) (p : E) : g • gA p = α g • gA (g • p) := by
  apply E.ext4 <;> simp [← mul_assoc, ← sq]

theorem smul_gB (g : D4) (p : E) : g • gB p = β g • gB (g • p) := by
  apply E.ext4 <;> simp [← mul_assoc, ← sq, mul_comm (α g) (β g)]

theorem parity_smul (g : D4) (r : V) : ((g • r).1 + (g • r).2) % 2 = (r.1 + r.2) % 2 := by
  rcases g with ⟨_ | _, _ | _, _ | _⟩ <;> simp only [smul_def, cond_true, cond_false] <;> omega

end D4

@[simp] theorem γ_smul (g : D4) (r : V) : γ (g • r) = γ r := γ_congr (g.parity_smul r)

theorem kern_smul (g : D4) (r : V) : kern (g • r) = (if (r.1 + r.2) % 2 = 0 then g.α else g.β) * kern r := by
  obtain ⟨i, j⟩ := r
  --> i j : ℤ  ⊢ kern (g • (i, j)) = (if ((i, j).1 + (i, j).2) % 2 = 0 then g.α else g.β) * kern (i, j)
  have h1 (i j : ℤ) : sgn (-i, j) = sgn (i, j) := sgn_congr (by omega)
  have h2 : sgn (j, i) = sgn (i, j) := sgn_congr (by omega)
  rcases g with ⟨_ | _, _ | _, _ | _⟩ <;>
    simp only [D4.smul_def, cond_true, cond_false, kern_neg_fst, kern_neg_snd, kern_swap i j, h1, h2] <;>
    by_cases h : (i + j) % 2 = 0 <;> simp [sgn, D4.α, D4.β, h]

@[simp] theorem kern_smul_sq (g : D4) (r : V) : kern (g • r) ^ 2 = kern r ^ 2 := by
  rw [kern_smul, mul_pow]; /-> ⊢ (if (r.1 + r.2) % 2 = 0 then g.α else g.β) ^ 2 * kern r ^ 2 = kern r ^ 2 -/ simp

@[simp] theorem abs_kern_smul (g : D4) (r : V) : |kern (g • r)| = |kern r| :=
  (sq_eq_sq_iff_abs_eq_abs _ _).1 (kern_smul_sq g r)

theorem kk_smul (g : D4) (r : V) (p : E) : kk (g • r) (g • p) = g • kk r p := by
  rw [kk_apply, kk_apply, γ_smul, kern_smul, D4.smul_real, mul_comm, mul_smul, γ]
  --> ⊢ kern r • (if (r.1 + r.2) % 2 = 0 then g.α else g.β) • (if (r.1 + r.2) % 2 = 0 then gA else gB) (g • p) = kern r • g • (if (r.1 + r.2) % 2 = 0 then gA else gB) p
  split
  --> h✝ : (r.1 + r.2) % 2 = 0  ⊢ kern r • g.α • gA (g • p) = kern r • g • gA p
  · rw [D4.smul_gA]
  --> h✝ : ¬(r.1 + r.2) % 2 = 0  ⊢ kern r • g.β • gB (g • p) = kern r • g • gB p
  · rw [D4.smul_gB]

/-- The isometry `x ↦ lin • x + tr` of `V`. -/
@[ext] structure Iso where
  lin : D4
  tr : V
  deriving DecidableEq

namespace Iso

def equiv : D4 × V ≃ Iso := ⟨fun b => ⟨b.1, b.2⟩, fun g => (g.lin, g.tr), fun _ => rfl, fun _ => rfl⟩

instance : One Iso := ⟨⟨1, 0⟩⟩
instance : Mul Iso := ⟨fun g h => ⟨g.lin * h.lin, g.lin • h.tr + g.tr⟩⟩
instance : Inv Iso := ⟨fun g => ⟨g.lin⁻¹, -(g.lin⁻¹ • g.tr)⟩⟩
instance : SMul Iso V := ⟨fun g x => g.lin • x + g.tr⟩

@[simp] theorem one_lin : (1 : Iso).lin = 1 := rfl
@[simp] theorem one_tr : (1 : Iso).tr = 0 := rfl
@[simp] theorem mul_lin (g h : Iso) : (g * h).lin = g.lin * h.lin := rfl
@[simp] theorem mul_tr (g h : Iso) : (g * h).tr = g.lin • h.tr + g.tr := rfl
@[simp] theorem inv_lin (g : Iso) : g⁻¹.lin = g.lin⁻¹ := rfl
@[simp] theorem inv_tr (g : Iso) : g⁻¹.tr = -(g.lin⁻¹ • g.tr) := rfl

theorem smul_def (g : Iso) (x : V) : g • x = g.lin • x + g.tr := rfl

instance : Group Iso where
  mul_assoc _ _ _ := Iso.ext (mul_assoc _ _ _) (by simp [mul_smul, add_assoc])
  one_mul _ := Iso.ext (by simp) (by simp)
  mul_one _ := Iso.ext (by simp) (by simp)
  inv_mul_cancel _ := Iso.ext (by simp) (by simp)

instance : MulAction Iso V where
  one_smul _ := by simp [smul_def]
  mul_smul _ _ _ := by simp [smul_def, mul_smul, add_assoc]

theorem smul_sub_smul (g : Iso) (x y : V) : g • x - g • y = g.lin • (x - y) := by
  simp [smul_def, smul_sub]

theorem smul_add_eq (g : Iso) (x y : V) : g • (x + y) = g • x + g.lin • y := by
  simp [smul_def, add_right_comm]

end Iso

theorem kk_iso (g : Iso) (x y : V) (p : E) : kk (g • x - g • y) (g.lin • p) = g.lin • kk (x - y) p := by
  rw [Iso.smul_sub_smul, kk_smul]

theorem port_iso (g : Iso) (S : Finset V) (x : V) : port (g • S) (g • x) = g.lin • port S x := by
  simp only [port_eq_image, Finset.smul_finset_def, Finset.image_image, Function.comp_def, Iso.smul_sub_smul]

theorem port_smul (g : D4) (S : Finset V) (x : V) : port (g • S) (g • x) = g • port S x := by
  simp only [port_eq_image, Finset.smul_finset_def, Finset.image_image, Function.comp_def, smul_sub]

theorem iso_smul_finset (g : Iso) (S : Finset V) : g • S = port (g.lin • S) (-g.tr) := by
  simp only [port_eq_image, Finset.smul_finset_def, Finset.image_image, Function.comp_def, Iso.smul_def,
    sub_neg_eq_add]

theorem smul_erase {G : Type} [Group G] [MulAction G V] (g : G) (S : Finset V) (x : V) :
    g • S.erase x = (g • S).erase (g • x) := Finset.image_erase (MulAction.injective g) S x

@[simp] theorem zero_mem_smul (g : D4) (S : Finset V) : 0 ∈ g • S ↔ 0 ∈ S := by
  rw [← Finset.inv_smul_mem_iff, smul_zero]

/-! ### The action on the Fock space -/

def rot (g : D4) : 𝓗 →L[ℝ] 𝓗 := L2.map g.clm ∘L L2.comap (g⁻¹ • ·) (MulAction.injective g⁻¹)

@[simp] theorem rot_apply (g : D4) (P : 𝓗) (S : Finset V) : rot g P S = g • P (g⁻¹ • S) := by simp [rot]

attribute [irreducible] rot

theorem rot_apply_port (g : Iso) (P : 𝓗) (S : Finset V) (x : V) :
    rot g.lin P (port (g • S) (g • x)) = g.lin • P (port S x) := by simp [port_iso]

@[simp] theorem rot_one (P : 𝓗) : rot 1 P = P := L2.ext fun S => by simp

@[simp] theorem rot_rot (g h : D4) (P : 𝓗) : rot g (rot h P) = rot (g * h) P :=
  L2.ext fun S => by simp [mul_smul]

@[simp] theorem inner_rot_rot (g : D4) (P Q : 𝓗) : ⟪rot g P, rot g Q⟫ = ⟪P, Q⟫ :=
  L2.inner_congr_equiv (MulAction.toPerm g⁻¹) fun S => by simp

theorem inner_rot (g : D4) (P Q : 𝓗) : ⟪rot g P, Q⟫ = ⟪P, rot g⁻¹ Q⟫ := by
  rw [← inner_rot_rot g P, rot_rot, mul_inv_cancel, rot_one]

@[simp] theorem norm_rot (g : D4) (P : 𝓗) : ‖rot g P‖ = ‖P‖ := by
  rw [norm_eq_sqrt_real_inner, inner_rot_rot, ← norm_eq_sqrt_real_inner]

theorem rot_single (g : D4) (S : Finset V) (p : E) : rot g (L2.single S p) = L2.single (g • S) (g • p) :=
  L2.ext fun S' => by simp [L2.single_apply, inv_smul_eq_iff]

@[simp] theorem rot_vac (g : D4) : rot g vac = vac := by simp [vac, rot_single]

theorem rot_K (g : D4) (P : 𝓗) : rot g (K P) = K (rot g P) := by
  refine L2.ext fun S => ?_
  --> S : Finset V  ⊢ ((rot g) (K P)) S = (K ((rot g) P)) S
  obtain ⟨S, rfl⟩ := MulAction.surjective g S
  --> ⊢ ((rot g) (K P)) ((fun x => g • x) S) = (K ((rot g) P)) ((fun x => g • x) S)
  rcases S.eq_empty_or_nonempty with rfl | hS
  --> ⊢ ((rot g) (K P)) ((fun x => g • x) ∅) = (K ((rot g) P)) ((fun x => g • x) ∅)
  · simp
  --> hS : S.Nonempty
  · refine HasSum.unique ?_ ((MulAction.toPerm g).hasSum_iff.2 (hasSum_K_zero hS.smul_finset _))
    --> ⊢ HasSum ((fun y => (kk y) (((rot g) P) (port (g • S) y))) ∘ ⇑(MulAction.toPerm g)) (((rot g) (K P)) ((fun x => g • x) S))
    simpa [Function.comp_def, port_smul, kk_smul] using (hasSum_K_zero hS P).mapL g.clm

theorem rot_occ (g : D4) (P : 𝓗) : rot g (occ P) = occ (rot g P) := L2.ext fun S => by simp

theorem rot_cre (g : D4) (P : 𝓗) : rot g (cre P) = cre (rot g P) := L2.ext fun S => by simp [smul_erase]

theorem rot_ann (g : D4) (P : 𝓗) : rot g (ann P) = ann (rot g P) :=
  L2.ext fun S => by simp [Finset.smul_finset_insert]

theorem rot_Z (g : D4) (P : 𝓗) : rot g (Z P) = Z (rot g P) := by simp [Z_eq, rot_occ, rot_cre, rot_ann]

theorem rot_Zinv (g : D4) (P : 𝓗) : rot g (Zinv P) = Zinv (rot g P) := by simp [Zinv_eq, rot_Z]

theorem rot_M (g : D4) (P : 𝓗) : rot g (M P) = M (rot g P) := by
  rw [eq_comm, M_eq_iff, ← rot_K, ← map_add, ← rot_Z, ← M_eq_iff.1 rfl]

theorem rot_restrict (g : D4) {s : Finset V → Prop} (hs : ∀ (g : D4) S, s (g • S) ↔ s S) (P : 𝓗) :
    rot g (L2.restrict s P) = L2.restrict s (rot g P) := by
  classical exact L2.ext fun S => by simp [hs]

/-- Invariance under `D4`. -/
def Symm (P : 𝓗) : Prop := ∀ g : D4, rot g P = P

theorem symm_iff {P : 𝓗} : Symm P ↔ ∀ (g : D4) (S : Finset V), P (g • S) = g • P S :=
  ⟨fun h g S => by simpa using (DFunLike.congr_fun (h g) (g • S)).symm, fun h g => L2.ext fun S => by simp [h]⟩

namespace Symm

variable {P Q : 𝓗}

theorem apply_smul (h : Symm P) (g : D4) (S : Finset V) : P (g • S) = g • P S := symm_iff.1 h g S

theorem apply_port (h : Symm P) (g : Iso) (S : Finset V) (x : V) :
    P (port (g • S) (g • x)) = g.lin • P (port S x) := by rw [port_iso, h.apply_smul]

theorem apply_empty (h : Symm P) : P ∅ = ⟪vac, P⟫ • e0 := by
  have e (g : D4) (i : Fin 4) := congrArg (· i) (h.apply_smul g ∅)
  --> e : ∀ (g : D4) (i : Fin 4), (P (g • ∅)).ofLp i = (g • P ∅).ofLp i
  have h1 := e ⟨false, true, false⟩ 1
  --> h1 : (P ({ sw := false, nx := true, ny := false } • ∅)).ofLp 1 = ({ sw := false, nx := true, ny := false } • P ∅).ofLp 1
  have h2 := e ⟨true, false, false⟩ 2
  --> h2 : (P ({ sw := true, nx := false, ny := false } • ∅)).ofLp 2 = ({ sw := true, nx := false, ny := false } • P ∅).ofLp 2
  have h3 := e ⟨true, false, false⟩ 3
  --> h3 : (P ({ sw := true, nx := false, ny := false } • ∅)).ofLp 3 = ({ sw := true, nx := false, ny := false } • P ∅).ofLp 3
  simp [D4.α, D4.β] at h1 h2 h3
  --> h1 : (P ∅).ofLp 1 = -(P ∅).ofLp 1;  h2 : (P ∅).ofLp 2 = -(P ∅).ofLp 2
  --> h3 : (P ∅).ofLp 3 = -(P ∅).ofLp 3
  apply E.ext4 <;> simp [inner_vac] <;> linarith

protected theorem vac : Symm vac := rot_vac
protected theorem zero : Symm 0 := fun _ => map_zero _
protected theorem add (h : Symm P) (h' : Symm Q) : Symm (P + Q) := fun g => by rw [map_add, h, h']
protected theorem sub (h : Symm P) (h' : Symm Q) : Symm (P - Q) := fun g => by rw [map_sub, h, h']
protected theorem neg (h : Symm P) : Symm (-P) := fun g => by rw [map_neg, h]
protected theorem smul (a : ℝ) (h : Symm P) : Symm (a • P) := fun g => by rw [map_smul, h]
protected theorem K (h : Symm P) : Symm (K P) := fun g => by rw [rot_K, h]
protected theorem occ (h : Symm P) : Symm (occ P) := fun g => by rw [rot_occ, h]
protected theorem cre (h : Symm P) : Symm (cre P) := fun g => by rw [rot_cre, h]
protected theorem ann (h : Symm P) : Symm (ann P) := fun g => by rw [rot_ann, h]
protected theorem Z (h : Symm P) : Symm (Z P) := fun g => by rw [rot_Z, h]
protected theorem Zinv (h : Symm P) : Symm (Zinv P) := fun g => by rw [rot_Zinv, h]
protected theorem M (h : Symm P) : Symm (M P) := fun g => by rw [rot_M, h]
protected theorem resid (h : Symm P) (h' : Symm Q) : Symm (resid P Q) := (h.add h'.K).sub h'.Zinv

protected theorem sum {ι : Type} {s : Finset ι} {P : ι → 𝓗} (h : ∀ i ∈ s, Symm (P i)) :
    Symm (∑ i ∈ s, P i) := Finset.sum_induction _ _ (fun _ _ => .add) .zero h

protected theorem restrict {s : Finset V → Prop} (hs : ∀ (g : D4) S, s (g • S) ↔ s S) (h : Symm P) :
    Symm (L2.restrict s P) := fun g => by rw [rot_restrict g hs, h]

end Symm

theorem M_vac_empty : M vac ∅ = T • e0 := Symm.vac.M.apply_empty

/-- The orthogonal projection on invariant vectors. -/
def symmetrize : 𝓗 →L[ℝ] 𝓗 := (8 : ℝ)⁻¹ • ∑ g, rot g

theorem symmetrize_eq (P : 𝓗) : symmetrize P = (8 : ℝ)⁻¹ • ∑ g, rot g P := by simp [symmetrize]

attribute [irreducible] symmetrize

theorem symm_symmetrize (P : 𝓗) : Symm (symmetrize P) := fun g => by
  --> ⊢ (rot g) (symmetrize P) = symmetrize P
  simpa [symmetrize_eq] using Equiv.sum_comp (Equiv.mulLeft g) (rot · P)

@[simp] theorem symmetrize_rot (g : D4) (P : 𝓗) : symmetrize (rot g P) = symmetrize P := by
  simpa [symmetrize_eq] using Equiv.sum_comp (Equiv.mulRight g) (rot · P)

theorem Symm.symmetrize_eq_self {P : 𝓗} (h : Symm P) : symmetrize P = P := by
  simp [symmetrize_eq, h _, ← Nat.cast_smul_eq_nsmul ℝ]

theorem inner_symmetrize (P Q : 𝓗) : ⟪symmetrize P, Q⟫ = ⟪P, symmetrize Q⟫ := by
  simpa [symmetrize_eq, real_inner_smul_left, real_inner_smul_right, sum_inner, inner_sum, inner_rot]
    using Equiv.sum_comp (Equiv.inv D4) (⟪P, rot · Q⟫)

theorem norm_symmetrize_le (P : 𝓗) : ‖symmetrize P‖ ≤ ‖P‖ := by
  grw [symmetrize_eq, norm_smul, norm_sum_le]; /-> ⊢ ‖8⁻¹‖ * ∑ i, ‖(rot i) P‖ ≤ ‖P‖ -/ simp

/-- Use with `rot_K`, `rot_Z`, `rot_M`, … -/
theorem symmetrize_comm {L : 𝓗 →L[ℝ] 𝓗} (h : ∀ g P, rot g (L P) = L (rot g P)) (P : 𝓗) :
    symmetrize (L P) = L (symmetrize P) := by simp [symmetrize_eq, h]

end Fock

end
end

section -- Kern.Op
/-! Bounded operators on real `ℓ²(V)` as matrices, their symmetries, and the reflection `refl`. -/

set_option autoImplicit false

noncomputable section

namespace Kern

open Fock
open scoped RealInnerProductSpace

abbrev Ell := lp (fun _ : V => ℝ) 2

abbrev Op := Ell →L[ℝ] Ell

/-- `1` on even points and `s` on odd points. -/
def ch (s : ℝ) (r : V) : ℝ := if (r.1 + r.2) % 2 = 0 then 1 else s

@[simp] theorem ch_one (r : V) : ch 1 r = 1 := ite_self _

@[simp] theorem ch_zero (s : ℝ) : ch s 0 = 1 := rfl

@[simp] theorem ch_neg_one : ch (-1) = sgn := rfl

@[simp] theorem sgn_zero : sgn 0 = 1 := rfl

theorem ch_mul (s t : ℝ) (r : V) : ch (s * t) r = ch s r * ch t r := by unfold ch; /-> ⊢ (if (r.1 + r.2) % 2 = 0 then 1 else s * t) = (if (r.1 + r.2) % 2 = 0 then 1 else s) * if (r.1 + r.2) % 2 = 0 then 1 else t -/ split <;> simp

theorem ch_eq (s : ℝ) (r : V) : ch s r = (1 + s + (1 - s) * sgn r) / 2 := by unfold ch sgn; /-> ⊢ (if (r.1 + r.2) % 2 = 0 then 1 else s) = (1 + s + (1 - s) * if (r.1 + r.2) % 2 = 0 then 1 else -1) / 2 -/ split <;> ring

theorem sgn_cases (r : V) : sgn r = 1 ∨ sgn r = -1 := ite_eq_or_eq ..

theorem sgn_add (x y : V) : sgn (x + y) = sgn x * sgn y := by
  simp only [sgn, Prod.fst_add, Prod.snd_add]; /-> ⊢ (if (x.1 + y.1 + (x.2 + y.2)) % 2 = 0 then 1 else -1) = (if (x.1 + x.2) % 2 = 0 then 1 else -1) * if (y.1 + y.2) % 2 = 0 then 1 else -1 -/ grind

@[simp] theorem sgn_neg (x : V) : sgn (-x) = sgn x := sgn_congr (by omega)

theorem sgn_sub (x y : V) : sgn (x - y) = sgn x * sgn y := by rw [sub_eq_add_neg, sgn_add, sgn_neg]

@[simp] theorem abs_sgn (x : V) : |sgn x| = 1 := (abs_eq zero_le_one).2 (sgn_cases x)

@[simp] theorem sgn_mul_self (x : V) : sgn x * sgn x = 1 := by rw [← sq, sgn_sq]

/-- The matrix entries. -/
def ent (T : Op) (x y : V) : ℝ := T (lp.single 2 y 1) x

variable {S T S' T' : Op} {s t : ℝ}

theorem hasSum_apply (T : Op) (f : Ell) (x : V) : HasSum (fun y => ent T x y * f y) (T f x) := by
  refine ((lp.hasSum_single (by simp) f).mapL (lp.evalCLM ℝ _ 2 x ∘L T)).congr_fun fun y => ?_
  --> y : V  ⊢ ent T x y * ↑f y = (lp.evalCLM ℝ (fun x => ℝ) 2 x ∘SL T) (lp.single 2 y (↑f y))
  change _ = T (lp.single 2 y (f y)) x
  --> ⊢ ent T x y * ↑f y = ↑(T (lp.single 2 y (↑f y))) x
  nth_rw 2 [← mul_one (f y)]
  --> ⊢ ent T x y * ↑f y = ↑(T (lp.single 2 y (↑f y * 1))) x
  rw [← smul_eq_mul (f y), lp.single_smul, map_smul, mul_comm]; /-> ⊢ ↑f y * ent T x y = ↑(↑f y • T (lp.single 2 y 1)) x -/ rfl

theorem hasSum_ent (S T : Op) (x z : V) : HasSum (fun y => ent S x y * ent T y z) (ent (S * T) x z) :=
  hasSum_apply ..

theorem ent_ext (h : ∀ x y, ent S x y = ent T x y) : S = T := by
  ext f x
  --> f : ↥Ell;  x : V  ⊢ ↑(S f) x = ↑(T f) x
  exact (hasSum_apply S f x).unique (by simpa only [h] using hasSum_apply T f x)

@[simp] theorem ent_one (x y : V) : ent 1 x y = if x = y then 1 else 0 := by simp [ent, Pi.single_apply]

theorem ent_eq_inner (T : Op) (x y : V) : ent T x y = ⟪lp.single 2 x 1, T (lp.single 2 y 1)⟫ := by
  simp [lp.inner_single_left, ent]

@[simp] theorem ent_star (T : Op) (x y : V) : ent (star T) x y = ent T y x := by
  rw [ent_eq_inner, ent_eq_inner, T.star_eq_adjoint, T.adjoint_inner_right, real_inner_comm]

theorem abs_ent_le (T : Op) (x y : V) : |ent T x y| ≤ ‖T‖ :=
  (lp.norm_apply_le_norm (by simp) (T _) x).trans (T.unit_le_opNorm _ (by simp))

/-- Multiplication by a bounded function. -/
def diag (f : V → ℝ) {C : ℝ} (h : ∀ x, |f x| ≤ C) : Op :=
  lp.mapCLM 2 (fun x => f x • 1) ((abs_nonneg _).trans (h 0)) (by simpa [norm_smul] using h)

section
variable (f : V → ℝ) {C : ℝ} (h : ∀ x, |f x| ≤ C) (T : Op) (x y : V)

theorem norm_diag_le : ‖diag f h‖ ≤ C := lp.norm_mapCLM_le ..

@[simp] theorem diag_apply (g : Ell) : diag f h g x = f x * g x := rfl

@[simp] theorem ent_diag_mul : ent (diag f h * T) x y = f x * ent T x y := rfl

@[simp] theorem ent_diag : ent (diag f h) x y = if x = y then f y else 0 := by
  simp +contextual [ent, Pi.single_apply]

@[simp] theorem ent_mul_diag : ent (T * diag f h) x y = ent T x y * f y := by
  simp [← (hasSum_ent ..).tsum_eq]

@[simp] theorem star_diag : star (diag f h) = diag f h := ent_ext fun x y => by simp; /-> ⊢ (if y = x then f x else 0) = if x = y then f y else 0 -/ grind

end

/-- The parity sign. -/
def sig : Op := diag sgn fun x => (abs_sgn x).le

@[simp] theorem ent_sig (x y : V) : ent sig x y = if x = y then sgn y else 0 := ent_diag ..

@[simp] theorem ent_sig_mul (T : Op) (x y : V) : ent (sig * T) x y = sgn x * ent T x y := rfl

@[simp] theorem ent_mul_sig (T : Op) (x y : V) : ent (T * sig) x y = ent T x y * sgn y := ent_mul_diag ..

@[simp] theorem star_sig : star sig = sig := star_diag ..

@[simp] theorem sig_mul_sig : sig * sig = 1 := ent_ext (by simp +contextual [-Prod.forall])

/-- The matrix with first column `f` that is built like `K`: the sign changes if both points are odd. -/
def vec (f : V → ℝ) (x y : V) : ℝ := ch (sgn y) x * f (x - y)

theorem exists_emb (p : E) : ∃ ι : Ell →L[ℝ] L2 V, ∀ x, ι (lp.single 2 x 1) = L2.single x (γ x p) := by
  have h (f : Ell) : HasSum (fun x => ‖f x • γ x p‖ ^ 2) ((‖p‖ * ‖f‖) ^ 2) := by
    simpa [norm_smul, mul_pow, mul_comm] using (lp.hasSum_inner (𝕜 := ℝ) f f).mul_left (‖p‖ ^ 2)
  refine ⟨LinearMap.mkContinuous ⟨⟨fun f => L2.mk _ (h f).summable, fun _ _ => L2.ext ?_⟩, fun _ _ => L2.ext ?_⟩ ‖p‖
    fun f => le_of_sq_le_sq ((L2.hasSum_norm_sq _).unique (by simpa using h f)).le (by positivity),
    fun x => L2.ext fun y => ?_⟩
  --> x✝¹ x✝ : ↥Ell
  --> ⊢ ∀ (x : V), (L2.mk (fun x => ↑(x✝¹ + x✝) x • (γ x) p) ⋯) x = (L2.mk (fun x => ↑x✝¹ x • (γ x) p) ⋯ + L2.mk (fun x => ↑x✝ x • (γ x) p) ⋯) x
  · intro x; simp only [L2.mk_apply, add_apply]; /-> x : V  ⊢ ↑(x✝¹ + x✝) x • (γ x) p = ↑x✝¹ x • (γ x) p + ↑x✝ x • (γ x) p -/ exact add_smul ..
  --> x✝¹ : ℝ;  x✝ : ↥Ell
  --> ⊢ ∀ (x : V), ({ toFun := fun f => L2.mk (fun x => ↑f x • (γ x) p) ⋯, map_add' := ⋯ }.toFun (x✝¹ • x✝)) x = ((RingHom.id ℝ) x✝¹ • { toFun := fun f => L2.mk (fun x => ↑f x • (γ x) p) ⋯, map_add' := ⋯ }.toFun x✝) x
  · simp [mul_smul]
  --> x y : V
  --> ⊢ (({ toFun := fun f => L2.mk (fun x => ↑f x • (γ x) p) ⋯, map_add' := ⋯, map_smul' := ⋯ }.mkContinuous ‖p‖ ⋯) (lp.single 2 x 1)) y = ((L2.single x) ((γ x) p)) y
  · by_cases e : y = x <;> simp [e]

theorem exists_refl : ∃ T, ∀ x y, ent T x y = vec kern x y := by
  choose ι h using exists_emb
  --> ι : E → ↥Ell →L[ℝ] L2 V;  h : ∀ (p : E) (x : V), (ι p) (lp.single 2 x 1) = (L2.single x) ((γ x) p)
  refine ⟨(ι e0).adjoint ∘L conv ∘L ι (e0 + gA e0), fun ⟨a, b⟩ ⟨c, d⟩ => ?_⟩
  --> x✝¹ x✝ : V;  a b c d : ℤ
  --> ⊢ ent (ContinuousLinearMap.adjoint (ι e0) ∘SL conv ∘SL ι (e0 + gA e0)) (a, b) (c, d) = vec kern (a, b) (c, d)
  simp only [ent_eq_inner, ContinuousLinearMap.comp_apply, ContinuousLinearMap.adjoint_inner_right, h,
    L2.inner_single_left, conv_single, kk_apply, vec, ch, sgn, Prod.mk_sub_mk]
  --> ⊢ ⟪(γ (a, b)) e0, kern (a - c, b - d) • (γ (a - c, b - d)) ((γ (c, d)) (e0 + gA e0))⟫ = (if (a + b) % 2 = 0 then 1 else if (c + d) % 2 = 0 then 1 else -1) * kern (a - c, b - d)
  rcases Int.emod_two_eq (c + d) with e | e <;> split_ifs <;> simp (disch := omega) only [γ_even, γ_odd] <;> simp [E.inner_eq]

/-- The operator `K`. -/
@[irreducible] def refl : Op := exists_refl.choose

theorem ent_refl : ∀ x y, ent refl x y = vec kern x y := by unfold refl; /-> ⊢ ∀ (x y : V), ent exists_refl.choose x y = vec kern x y -/ exact exists_refl.choose_spec

theorem ch_comm (x y : V) : ch (sgn y) x = ch (sgn x) y := by simp only [ch_eq]; /-> ⊢ (1 + sgn y + (1 - sgn y) * sgn x) / 2 = (1 + sgn x + (1 - sgn x) * sgn y) / 2 -/ ring

@[simp] theorem star_refl : star refl = refl := ent_ext fun x y => by
  --> ⊢ ent (star refl) x y = ent refl x y
  simp only [ent_star, ent_refl, vec, ch_comm x, kern_sub_comm x]

@[simp] theorem refl_mul_refl : refl * refl = 1 := by
  refine ent_ext fun x z => (hasSum_ent ..).unique ?_
  --> x z : V  ⊢ HasSum (fun y => ent refl x y * ent refl y z) (ent 1 x z)
  convert hasSum_inner_kk x z (γ x e0) (γ z (e0 + gA e0)) using 1
  --> ⊢ … = fun x_1 => ⟪(kk (x_1 - x)) ((γ x) e0), (kk (x_1 - z)) ((γ z) (e0 + gA e0))⟫
  · funext y
    --> y : V  ⊢ ent refl x y * ent refl y z = ⟪(kk (y - x)) ((γ x) e0), (kk (y - z)) ((γ z) (e0 + gA e0))⟫
    simp only [ent_refl, vec, kern_sub_comm x, kk_apply, ch_eq, sgn]
    --> ⊢ ((1 + if (y.1 + y.2) % 2 = 0 then 1 else -1) + (1 - if (y.1 + y.2) % 2 = 0 then 1 else -1) * if (x.1 + x.2) % 2 = 0 then 1 else -1) / 2 * kern (y - x) * (((1 + if (z.1 + z.2) % 2 = 0 then 1 else -1) + (1 - if (z.1 + z.2) % 2 = 0 then 1 else -1) * if (y.1 + y.2) % 2 = 0 then 1 else -1) / 2 * kern (y - z)) = ⟪kern (y - x) • (γ (y - x)) ((γ x) e0), kern (y - z) • (γ (y - z)) ((γ z) (e0 + gA e0))⟫
    cases x; cases y; cases z
    --> fst✝² snd✝² fst✝¹ snd✝¹ fst✝ snd✝ : ℤ  ⊢ (long)
    split_ifs <;> simp (disch := omega) only [Prod.mk_sub_mk, γ_even, γ_odd] <;> norm_num [E.inner_eq]
  --> ⊢ ent 1 x z = if x = z then ⟪(γ x) e0, (γ z) (e0 + gA e0)⟫ else 0
  · simp +contextual [inner_γ]

/-- `T` is covariant under `e`: its even part is multiplied by `a`, and its odd part by `a * b`. -/
def Tw (e : V → V) (a b : ℝ) (T : Op) : Prop := ∀ x y, ent T (e x) (e y) = a * ch b (x - y) * ent T x y

namespace Tw
variable {e : V → V} {a a' b : ℝ}

theorem mul (he : e.Bijective) (hb : b ^ 2 = 1) (h : Tw e a b S) (k : Tw e a' b T) : Tw e (a * a') b (S * T) := by
  refine fun x z => ((Equiv.ofBijective e he).hasSum_iff.2 (hasSum_ent ..)).unique
    (((hasSum_ent ..).mul_left _).congr_fun fun y => ?_)
  --> x z y : V
  --> ⊢ ((fun y => ent S (e x) y * ent T y (e z)) ∘ ⇑(Equiv.ofBijective e he)) y = a * a' * ch b (x - z) * (ent S x y * ent T y z)
  have : ch b (x - z) = ch b (x - y) * ch b (y - z) := by simp only [ch, Prod.fst_sub, Prod.snd_sub]; /-> ⊢ (if (x.1 - z.1 + (x.2 - z.2)) % 2 = 0 then 1 else b) = (if (x.1 - y.1 + (x.2 - y.2)) % 2 = 0 then 1 else b) * if (y.1 - z.1 + (y.2 - z.2)) % 2 = 0 then 1 else b -/ grind
  rw [Function.comp_apply, Equiv.ofBijective_apply, h, k, this]; /-> ⊢ a * ch b (x - y) * ent S x y * (a' * ch b (y - z) * ent T y z) = a * a' * (ch b (x - y) * ch b (y - z)) * (ent S x y * ent T y z) -/ ring

end Tw

theorem sgn_iso (g : Iso) (x : V) : sgn (g • x) = sgn g.tr * sgn x := by
  rw [Iso.smul_def, sgn_add, mul_comm]; /-> ⊢ sgn g.tr * sgn (g.lin • x) = sgn g.tr * sgn x -/ exact congrArg _ (sgn_congr (g.lin.parity_smul x))

theorem tw_sig (g : Iso) (b : ℝ) : Tw (g • ·) (sgn g.tr) b sig := fun x y => by simp +contextual [sgn_iso]

theorem tw_refl (g : Iso) : Tw (g • ·) (g.lin.α * sgn g.tr) (g.lin.α * g.lin.β * sgn g.tr) refl := fun x y => by
  --> ⊢ ent refl ((fun x => g • x) x) ((fun x => g • x) y) = g.lin.α * sgn g.tr * ch (g.lin.α * g.lin.β * sgn g.tr) (x - y) * ent refl x y
  have : (if ((x - y).1 + (x - y).2) % 2 = 0 then g.lin.α else g.lin.β) = g.lin.α * ch (g.lin.α * g.lin.β) (x - y) := by
    simp [ch, ← mul_assoc, ← sq]
  simp only [ent_refl, vec, Iso.smul_sub_smul, kern_smul, this, ch_eq, sgn_iso, sgn_sub]
  --> ⊢ (1 + sgn g.tr * sgn y + (1 - sgn g.tr * sgn y) * (sgn g.tr * sgn x)) / 2 * (g.lin.α * ((1 + g.lin.α * g.lin.β + (1 - g.lin.α * g.lin.β) * (sgn x * sgn y)) / 2) * kern (x - y)) = g.lin.α * sgn g.tr * ((1 + g.lin.α * g.lin.β * sgn g.tr + (1 - g.lin.α * g.lin.β * sgn g.tr) * (sgn x * sgn y)) / 2) * ((1 + sgn y + (1 - sgn y) * sgn x) / 2 * kern (x - y))
  rcases sgn_cases g.tr with a | a <;> rcases sgn_cases x with b | b <;> rcases sgn_cases y with c | c <;>
    rw [a, b, c] <;> ring

/-- Covariance under translations. Vectors, such as `refl` and `sig`, have `s = -1`. -/
def Cov (s : ℝ) (T : Op) : Prop := ∀ t, Tw (· + t) (ch s t) (sgn t) T

namespace Cov

protected theorem sig : Cov (-1) sig := fun t => tw_sig ⟨1, t⟩ _

protected theorem refl : Cov (-1) refl := fun t => by simpa [Iso.smul_def] using tw_refl ⟨1, t⟩

theorem mul (h : Cov s S) (k : Cov t T) : Cov (s * t) (S * T) := fun u =>
  ch_mul s t u ▸ (h u).mul (AddGroup.addRight_bijective u) (sgn_sq u) (k u)

theorem ent_eq (h : Cov s T) (x y : V) : ent T x y = ch s y * ch (sgn y) (x - y) * ent T (x - y) 0 := by
  simpa using h y (x - y) 0

theorem ent_eq_vec (h : Cov (-1) T) (x y : V) : ent T x y = vec (ent T · 0) x y := by
  rw [h.ent_eq, vec]
  --> ⊢ ch (-1) y * ch (sgn y) (x - y) * ent T (x - y) 0 = ch (sgn y) x * ent T (x - y) 0
  rcases sgn_cases y with e | e <;> simp only [ch_eq, sgn_sub, e] <;> ring

theorem ext (h : Cov s S) (k : Cov s T) (e : ∀ r, ent S r 0 = ent T r 0) : S = T :=
  ent_ext fun x y => by rw [h.ent_eq, k.ent_eq x, e]

theorem conj (h : Cov s T) : Cov s (sig * T * sig) := by simpa using (Cov.sig.mul h).mul .sig

theorem mul_eq (h : Cov s S) (k : Cov t T) (h' : Cov s S') (k' : Cov t T')
    (e : ∀ x y, ch s y * ent S x 0 * ent T y 0 = ch t x * ent T' y 0 * ent S' x 0) : S * T = T' * S' := by
  refine (h.mul k).ext (mul_comm s t ▸ k'.mul h') fun r => (hasSum_ent ..).unique
    (((Equiv.subLeft r).hasSum_iff.2 (hasSum_ent ..)).congr_fun fun y => ?_)
  --> r y : V  ⊢ ent S r y * ent T y 0 = ((fun y => ent T' r y * ent S' y 0) ∘ ⇑(Equiv.subLeft r)) y
  rw [Function.comp_apply, Equiv.subLeft_apply, h.ent_eq, k'.ent_eq, sub_sub_cancel, ch_comm y]
  --> ⊢ ch s y * ch (sgn y) (r - y) * ent S (r - y) 0 * ent T y 0 = ch t (r - y) * ch (sgn y) (r - y) * ent T' y 0 * ent S' (r - y) 0
  linear_combination ch (sgn y) (r - y) * e (r - y) y

theorem mul_vec (h : Cov 1 S) (k : Cov (-1) T) : S * T = T * (sig * S * sig) :=
  h.mul_eq k h.conj k fun _ _ => by simp; ring_nf; /-> ⊢ ent S x✝¹ 0 * ent T x✝ 0 = ent S x✝¹ 0 * ent T x✝ 0 * sgn x✝¹ ^ 2 -/ simp

/-- A product of three vectors is its own reverse. -/
theorem reverse {X Y Z : Op} (hX : Cov (-1) X) (hY : Cov (-1) Y) (hZ : Cov (-1) Z) : X * Y * Z = Z * Y * X := by
  rw [mul_vec (by simpa using hX.mul hY) hZ, hX.mul_eq hY hX.conj hY.conj fun x _ => ?_]
  --> ⊢ Z * (sig * (sig * Y * sig * (sig * X * sig)) * sig) = Z * Y * X
  · simp [mul_assoc, ← mul_assoc sig sig]
  --> x x✝ : V
  --> ⊢ ch (-1) x✝ * ent X x 0 * ent Y x✝ 0 = ch (-1) x * ent (sig * Y * sig) x✝ 0 * ent (sig * X * sig) x 0
  · rcases sgn_cases x with e | e <;> simp [e] <;> ring

end Cov

end Kern

end
end

section -- Kern.Hq
/-! The reflections `Kq q = (K σ) ^ q σ`, their kernels `hq q` and their entries `kq q`. -/

set_option autoImplicit false

noncomputable section

namespace Kern

open Fock

def Kq : ℕ → Op
  | 0 => sig
  | q + 1 => refl * sig * Kq q

theorem Kq_induction {P : ℕ → Op → Prop} (h0 : P 0 sig) (h1 : P 1 refl)
    (h : ∀ {q X Y Z}, P 1 X → P 0 Y → P q Z → P (q + 1) (X * Y * Z)) : ∀ q, P q (Kq q)
  | 0 => h0
  | q + 1 => h h1 h0 (Kq_induction h0 h1 h q)

theorem cov_Kq_and (q : ℕ) : Cov (-1) (Kq q) ∧ star (Kq q) = Kq q ∧ Kq q ∈ unitary Op := by
  refine Kq_induction (P := fun _ T => Cov (-1) T ∧ star T = T ∧ T ∈ unitary Op)
    ⟨.sig, by simp [Unitary.mem_iff]⟩ ⟨.refl, by simp [Unitary.mem_iff]⟩
    (fun x y z => ⟨by simpa using (x.1.mul y.1).mul z.1, ?_, mul_mem (mul_mem x.2.2 y.2.2) z.2.2⟩) q
  --> X✝ Y✝ Z✝ : Op;  x : Cov (-1) X✝ ∧ star X✝ = X✝ ∧ X✝ ∈ unitary Op
  --> y : Cov (-1) Y✝ ∧ star Y✝ = Y✝ ∧ Y✝ ∈ unitary Op;  z : Cov (-1) Z✝ ∧ star Z✝ = Z✝ ∧ Z✝ ∈ unitary Op
  --> ⊢ star (X✝ * Y✝ * Z✝) = X✝ * Y✝ * Z✝
  rw [star_mul, star_mul, x.2.1, y.2.1, z.2.1, x.1.reverse y.1 z.1, mul_assoc]

theorem cov_Kq (q : ℕ) : Cov (-1) (Kq q) := (cov_Kq_and q).1

@[simp] theorem star_Kq (q : ℕ) : star (Kq q) = Kq q := (cov_Kq_and q).2.1

@[simp] theorem Kq_mul_self (q : ℕ) : Kq q * Kq q = 1 := by simpa using (cov_Kq_and q).2.2.1

@[simp] theorem norm_Kq_apply (q : ℕ) (f : Ell) : ‖Kq q f‖ = ‖f‖ :=
  ContinuousLinearMap.norm_map_of_mem_unitary (cov_Kq_and q).2.2 f

theorem norm_Kq_le (q : ℕ) : ‖Kq q‖ ≤ 1 := (Kq q).opNorm_le_bound zero_le_one fun f => by simp

/-- `Tw`, for the whole space group. -/
theorem ent_Kq_iso (g : Iso) (q : ℕ) : ∀ x y, ent (Kq q) (g • x) (g • y) =
    g.lin.α ^ q * sgn g.tr * ch (g.lin.α * g.lin.β * sgn g.tr) (x - y) * ent (Kq q) x y := by
  refine Kq_induction (P := fun q => Tw (g • ·) (g.lin.α ^ q * sgn g.tr) (g.lin.α * g.lin.β * sgn g.tr))
    (by simpa using tw_sig g _) (by simpa using tw_refl g) (fun x y z => ?_) q
  --> X✝ Y✝ Z✝ : Op;  x : Tw (fun x => g • x) (g.lin.α ^ 1 * sgn g.tr) (g.lin.α * g.lin.β * sgn g.tr) X✝
  --> y : Tw (fun x => g • x) (g.lin.α ^ 0 * sgn g.tr) (g.lin.α * g.lin.β * sgn g.tr) Y✝
  --> z : Tw (fun x => g • x) (g.lin.α ^ q✝ * sgn g.tr) (g.lin.α * g.lin.β * sgn g.tr) Z✝
  --> ⊢ Tw (fun x => g • x) (g.lin.α ^ (q✝ + 1) * sgn g.tr) (g.lin.α * g.lin.β * sgn g.tr) (X✝ * Y✝ * Z✝)
  have hb : (g.lin.α * g.lin.β * sgn g.tr) ^ 2 = 1 := by simp [mul_pow]
  convert (x.mul (MulAction.bijective g) hb y).mul (MulAction.bijective g) hb z using 1
  --> ⊢ g.lin.α ^ (q✝ + 1) * sgn g.tr = g.lin.α ^ 1 * sgn g.tr * (g.lin.α ^ 0 * sgn g.tr) * (g.lin.α ^ q✝ * sgn g.tr)
  rcases sgn_cases g.tr with e | e <;> rw [e] <;> ring

@[simp] theorem ent_Kq_neg_neg (q : ℕ) (x y : V) : ent (Kq q) (-x) (-y) = ent (Kq q) x y := by
  cases x; cases y
  --> fst✝¹ snd✝¹ fst✝ snd✝ : ℤ
  --> ⊢ ent (Kq q) (-(fst✝¹, snd✝¹)) (-(fst✝, snd✝)) = ent (Kq q) (fst✝¹, snd✝¹) (fst✝, snd✝)
  simpa [Iso.smul_def, D4.smul_def, D4.α, D4.β] using ent_Kq_iso ⟨⟨false, true, true⟩, 0⟩ q (_, _) (_, _)

theorem ent_Kq_comm (q : ℕ) (x y : V) : ent (Kq q) x y = ent (Kq q) y x := by rw [← ent_star, star_Kq]

/-- The kernel of `Kq q`. -/
def hq (q : ℕ) (r : V) : ℝ := ent (Kq q) r 0

/-- The entries of `Kq q`. -/
def kq (q : ℕ) (x y : V) : ℝ := if (x.1 + x.2) % 2 = 1 ∧ (y.1 + y.2) % 2 = 1 then -hq q (x - y) else hq q (x - y)

theorem kq_eq (q : ℕ) (x y : V) : kq q x y = ch (sgn y) x * hq q (x - y) := by unfold kq ch sgn; /-> ⊢ (if (x.1 + x.2) % 2 = 1 ∧ (y.1 + y.2) % 2 = 1 then -hq q (x - y) else hq q (x - y)) = (if (x.1 + x.2) % 2 = 0 then 1 else if (y.1 + y.2) % 2 = 0 then 1 else -1) * hq q (x - y) -/ grind

theorem kq_eq_ent (q : ℕ) (x y : V) : kq q x y = ent (Kq q) x y := (kq_eq ..).trans ((cov_Kq q).ent_eq_vec x y).symm

@[simp] theorem abs_kq (q : ℕ) (x y : V) : |kq q x y| = |hq q (x - y)| := by unfold kq; /-> ⊢ |if (x.1 + x.2) % 2 = 1 ∧ (y.1 + y.2) % 2 = 1 then -hq q (x - y) else hq q (x - y)| = |hq q (x - y)| -/ split <;> simp

theorem kq_comm (q : ℕ) (x y : V) : kq q x y = kq q y x := by simp only [kq_eq_ent, ent_Kq_comm q x]

theorem kq_zero (x y : V) : kq 0 x y = if x = y then sgn y else 0 := by simp [kq_eq_ent, Kq]

theorem ch_sub {s : ℝ} (h : s ^ 2 = 1) (x y : V) : ch s (x - y) = ch s x * ch s y := by
  rcases sq_eq_one_iff.1 h with rfl | rfl <;> simp [sgn_sub]

/-- Use `ch_sub` to split the last sign between `x` and `y`. -/
theorem kq_iso (g : Iso) (q : ℕ) (x y : V) :
    kq q (g • x) (g • y) = g.lin.α ^ q * sgn g.tr * ch (g.lin.α * g.lin.β * sgn g.tr) (x - y) * kq q x y := by
  simp only [kq_eq_ent, ent_Kq_iso]

theorem hasSum_kq_kq (q : ℕ) (x z : V) : HasSum (fun y => kq q x y * kq q y z) (if x = z then 1 else 0) := by
  simpa [kq_eq_ent] using hasSum_ent (Kq q) (Kq q) x z

theorem hasSum_kq_succ (q : ℕ) (x z : V) : HasSum (fun y => kq 1 x y * sgn y * kq q y z) (kq (q + 1) x z) := by
  simpa [kq_eq_ent, Kq, mul_assoc refl sig sig] using hasSum_ent (refl * sig) (Kq q) x z

/-- `kq q` is an isometry of `ℓ²`. -/
theorem hasSum_kq_sq (q : ℕ) {f : V → ℝ} {a : ℝ} (h : HasSum (fun y => f y ^ 2) a) :
    (∀ x, Summable fun y => kq q x y * f y) ∧ HasSum (fun x => (∑' y, kq q x y * f y) ^ 2) a := by
  obtain ⟨f, rfl⟩ : ∃ F : Ell, ⇑F = f := ⟨⟨f, memℓp_gen (by simpa using h.summable)⟩, rfl⟩
  --> ⊢ (∀ (x : V), Summable fun y => kq q x y * ↑f y) ∧ HasSum (fun x => (∑' (y : V), kq q x y * ↑f y) ^ 2) a
  have n (f : Ell) : HasSum (fun y => f y ^ 2) (‖f‖ ^ 2) := by simpa using lp.hasSum_inner (𝕜 := ℝ) f f
  simp only [kq_eq_ent, (hasSum_apply ..).tsum_eq, h.unique (n f), ← norm_Kq_apply q f]
  --> ⊢ (∀ (x : V), Summable fun y => ent (Kq q) x y * ↑f y) ∧ HasSum (fun x => ↑((Kq q) f) x ^ 2) (‖(Kq q) f‖ ^ 2)
  exact ⟨fun x => (hasSum_apply ..).summable, n _⟩

theorem hasSum_sum_kq_sq (q : ℕ) (B : Finset V) (f : V → ℝ) :
    HasSum (fun x => (∑ y ∈ B, kq q x y * f y) ^ 2) (∑ y ∈ B, f y ^ 2) := by
  have h := (hasSum_kq_sq q (f := fun y => if y ∈ B then f y else 0)
    (hasSum_sum_of_ne_finset_zero (s := B) (by simp +contextual))).2
  --> h : HasSum (fun x => (∑' (y : V), kq q x y * if y ∈ B then f y else 0) ^ 2) (∑ b ∈ B, (if b ∈ B then f b else 0) ^ 2)
  simpa +contextual [tsum_eq_sum (s := B)] using h

theorem sum_sum_kq_sq_le (q : ℕ) (A B : Finset V) (f : V → ℝ) :
    ∑ x ∈ A, (∑ y ∈ B, kq q x y * f y) ^ 2 ≤ ∑ y ∈ B, f y ^ 2 :=
  sum_le_hasSum A (fun _ _ => sq_nonneg _) (hasSum_sum_kq_sq q B f)

@[simp] theorem hq_zero : hq 0 = delta := by ext; /-> x✝ : V  ⊢ hq 0 x✝ = delta x✝ -/ simp [hq, Kq, delta]

@[simp] theorem hq_one : hq 1 = kern := by ext; /-> x✝ : V  ⊢ hq 1 x✝ = kern x✝ -/ simp [hq, Kq, ent_refl, vec]

@[simp] theorem hq_neg (q : ℕ) (r : V) : hq q (-r) = hq q r := ent_Kq_neg_neg q r 0

theorem hq_smul (g : D4) (q : ℕ) (r : V) : hq q (g • r) = g.α ^ q * ch (g.α * g.β) r * hq q r := by
  simpa [Iso.smul_def, hq] using ent_Kq_iso ⟨g, 0⟩ q r 0

theorem hq_swap (q : ℕ) (i j : ℤ) : hq q (j, i) = sgn (i, j) * hq q (i, j) := by
  simpa [D4.smul_def, D4.α, D4.β] using hq_smul ⟨true, false, false⟩ q (i, j)

theorem hq_neg_fst (q : ℕ) (i j : ℤ) : hq q (-i, j) = (-1) ^ q * sgn (i, j) * hq q (i, j) := by
  simpa [D4.smul_def, D4.α, D4.β] using hq_smul ⟨false, true, false⟩ q (i, j)

theorem hq_neg_snd (q : ℕ) (i j : ℤ) : hq q (i, -j) = (-1) ^ q * sgn (i, j) * hq q (i, j) := by
  rw [← hq_neg_fst, ← hq_neg]; /-> ⊢ hq q (-(i, -j)) = hq q (-i, j) -/ simp

theorem hasSum_hq_sq (q : ℕ) : HasSum (fun r => hq q r ^ 2) 1 := by
  simpa [ent_Kq_comm q 0, sq, hq] using hasSum_ent (Kq q) (Kq q) 0 0

theorem abs_hq_le_one (q : ℕ) (r : V) : |hq q r| ≤ 1 := (abs_ent_le ..).trans (norm_Kq_le q)

/-- This vanishes everywhere if `g = K σ f`. -/
def lad (f g : V → ℝ) (i j : ℤ) : ℝ :=
  g (i + 1, j + 1) - g (i, j) + (f (i + 1, j + 1) - f (i, j)) +
    sgn (i, j) * (g (i + 1, j) - g (i, j + 1) - (f (i + 1, j) - f (i, j + 1)))

theorem lad_hq (q : ℕ) (i j : ℤ) : lad (hq q) (hq (q + 1)) i j = 0 := by
  have f (x : V) : HasSum _ (hq q x) := hasSum_ent 1 (Kq q) x 0
  --> f : ∀ (x : V), HasSum (fun y => ent 1 x y * ent (Kq q) y 0) (hq q x)
  have g (x : V) : HasSum (fun y => ent (refl * sig) x y * hq q y) (hq (q + 1) x) := hasSum_ent ..
  refine ((((g _).sub (g _)).add ((f _).sub (f _))).add
    ((((g _).sub (g _)).sub ((f _).sub (f _))).mul_left _)).unique (hasSum_zero.congr_fun fun ⟨a, b⟩ => ?_)
  --> x✝ : V;  a b : ℤ
  --> ⊢ ent (refl * sig) (i + 1, j + 1) (a, b) * hq q (a, b) - ent (refl * sig) (i, j) (a, b) * hq q (a, b) + (ent 1 (i + 1, j + 1) (a, b) * ent (Kq q) (a, b) 0 - ent 1 (i, j) (a, b) * ent (Kq q) (a, b) 0) + sgn (i, j) * (ent (refl * sig) (i + 1, j) (a, b) * hq q (a, b) - ent (refl * sig) (i, j + 1) (a, b) * hq q (a, b) - (ent 1 (i + 1, j) (a, b) * ent (Kq q) (a, b) 0 - ent 1 (i, j + 1) (a, b) * ent (Kq q) (a, b) 0)) = 0
  have d (x y : V) : ent 1 x y = delta (x - y) := by simp [delta, sub_eq_zero]
  have c := congrArg (· * hq q (a, b)) (kern_cr (i - a) (j - b))
  --> c : (kern (i - a + 1, j - b + 1) - kern (i - a, j - b) + sgn (i - a, j - b) * (kern (i - a + 1, j - b) - kern (i - a, j - b + 1))) * hq q (a, b) = (delta (i - a, j - b) - delta (i - a + 1, j - b + 1) - delta (i - a + 1, j - b) + delta (i - a, j - b + 1)) * hq q (a, b)
  simp only [ent_mul_sig, ent_refl, vec, d, ch_eq, hq, Prod.mk_sub_mk, add_sub_right_comm] at c ⊢
  --> c : … * ent (Kq q) (a, b) 0 = … * ent (Kq q) (a, b) 0  ⊢ (long)
  rcases Int.emod_two_eq (i + j) with e | e <;> rcases Int.emod_two_eq (a + b) with e' | e' <;>
    simp (disch := omega) only [sgn_even, sgn_odd, delta_odd] at c ⊢ <;> linarith only [c]

attribute [irreducible] hq

def kvec : ℕ → E → L2 V
  | 0, p => L2.single 0 (gA p)
  | q + 1, p => conv (L2.map gA (kvec q p))

theorem kvec_apply (q : ℕ) (p : E) (r : V) : kvec q p r = hq q r • γ r p := by
  induction q generalizing r with
  --> ⊢ (kvec 0 p) r = hq 0 r • (γ r) p
  | zero => simp +contextual [kvec, L2.single_apply, delta, γ]
  | succ q ih =>
    --> ih : ∀ (r : V), (kvec q p) r = hq q r • (γ r) p  ⊢ (kvec (q + 1) p) r = hq (q + 1) r • (γ r) p
    have hs : Summable fun r => ‖hq (q + 1) r • γ r p‖ ^ 2 := by
      simpa [norm_smul, mul_pow] using (hasSum_hq_sq _).summable.mul_right (‖p‖ ^ 2)
    rw [kvec, conv_eq_iff (G := L2.mk _ hs) |>.2, L2.mk_apply]
    --> ⊢ dirac (L2.mk (fun x => hq (q + 1) x • (γ x) p) hs) = -(L2.map gA) (dirac ((L2.map gA) (kvec q p)))
    refine L2.ext fun ⟨i, j⟩ => ?_
    --> i j : ℤ  ⊢ (dirac …) (i, j) = (-…) (i, j)
    have cr := lad_hq q i j
    --> cr : lad (hq q) (hq (q + 1)) i j = 0
    simp only [neg_apply, L2.map_apply, dirac_apply_mk, ih, L2.mk_apply]
    --> ⊢ gA (hq (q + 1) (i + 1, j + 1) • (γ (i + 1, j + 1)) p - hq (q + 1) (i, j) • (γ (i, j)) p) + gB (hq (q + 1) (i + 1, j) • (γ (i + 1, j)) p - hq (q + 1) (i, j + 1) • (γ (i, j + 1)) p) = -gA (gA (gA (hq q (i + 1, j + 1) • (γ (i + 1, j + 1)) p) - gA (hq q (i, j) • (γ (i, j)) p)) + gB (gA (hq q (i + 1, j) • (γ (i + 1, j)) p) - gA (hq q (i, j + 1) • (γ (i, j + 1)) p)))
    rcases Int.emod_two_eq (i + j) with e | e <;>
      simp (disch := omega) only [lad, sgn_even, sgn_odd, γ_even, γ_odd] at cr ⊢ <;>
      simp only [map_add, map_sub, map_smul, map_neg, gA_gA, gB_gB, gB_gA]
    --> e : (i + j) % 2 = 0
    --> cr : hq (q + 1) (i + 1, j + 1) - hq (q + 1) (i, j) + (hq q (i + 1, j + 1) - hq q (i, j)) + 1 * (hq (q + 1) (i + 1, j) - hq (q + 1) (i, j + 1) - (hq q (i + 1, j) - hq q (i, j + 1))) = 0
    --> ⊢ hq (q + 1) (i + 1, j + 1) • p - hq (q + 1) (i, j) • p + (hq (q + 1) (i + 1, j) • p - hq (q + 1) (i, j + 1) • p) = -(hq q (i + 1, j + 1) • p - hq q (i, j) • p + (hq q (i + 1, j) • -p - hq q (i, j + 1) • -p))
    · linear_combination (norm := module) cr • p
    --> e : (i + j) % 2 = 1
    --> cr : hq (q + 1) (i + 1, j + 1) - hq (q + 1) (i, j) + (hq q (i + 1, j + 1) - hq q (i, j)) + -1 * (hq (q + 1) (i + 1, j) - hq (q + 1) (i, j + 1) - (hq q (i + 1, j) - hq q (i, j + 1))) = 0
    --> ⊢ hq (q + 1) (i + 1, j + 1) • gA (gB p) - hq (q + 1) (i, j) • gA (gB p) + (hq (q + 1) (i + 1, j) • -gA (gB p) - hq (q + 1) (i, j + 1) • -gA (gB p)) = -(hq q (i + 1, j + 1) • gA (gB p) - hq q (i, j) • gA (gB p) + (hq q (i + 1, j) • gA (gB p) - hq q (i, j + 1) • gA (gB p)))
    · linear_combination (norm := module) cr • gA (gB p)

end Kern

end
end

section -- Alg.Syntax
/-! Forest circuits and their values (docs/algebra.md). -/

set_option autoImplicit false

noncomputable section

namespace Alg
open Fock (V sgn)
open scoped ENNReal

/-- Elementary lines from `x` to `y`: `K + εJ`, `K_q`, `εJ`, and the three factors `ε`, `σ x`, `σ y`, which have width 0. -/
inductive Elem
  | dual | kq (q : ℕ) | epsJ | eps | sigL | sigR
  deriving DecidableEq

/-- A pointwise product. The empty list is `1`. -/
abbrev Line := List Elem

/-- A rooted tree of free vertices, given `j` fixed points. -/
inductive Node (j : ℕ)
  /-- One vertex, with the line `m i` from fixed point `i` to it. If `mask`, it avoids the fixed points. -/
  | mono (mask : Bool) (m : Fin j → Line)
  /-- `t` with one more child `c`. The line `e` goes from the root of `t` to the root of `c`. -/
  | graft (t : Node j) (e : Line) (c : Node j)

structure Top (j : ℕ) where
  /-- From fixed point `a` to fixed point `b`. Only `a < b` is read. -/
  lines (a b : Fin j) : Line
  trees : List (Node j)

structure Term where
  coef : ℤ
  order : ℕ
  /-- A constant factor `hq q 0` for each `q` in the list. -/
  loops : List ℕ
  j : ℕ
  top : Top j

abbrev Circuit := List Term

/-! ### Values -/

structure Model (α R : Type) where
  K : ℕ → α → α → R
  J : α → α → R
  sig : α → R
  sum : (α → R) → R

section
variable {α R : Type} [CommSemiring R] (M : Model α R) {j : ℕ}

@[simps] def Model.dsum (f : α → Dual R) : Dual R := ⟨M.sum fun y => (f y).a, M.sum fun y => (f y).b⟩

@[simp] def Elem.eval (x y : α) : Elem → Dual R
  | dual => ⟨M.K 1 x y, M.J x y⟩
  | kq q => ⟨M.K q x y, 0⟩
  | epsJ => ⟨0, M.J x y⟩
  | eps => ⟨0, 1⟩
  | sigL => ⟨M.sig x, 0⟩
  | sigR => ⟨M.sig y, 0⟩

def Line.eval (l : Line) (x y : α) : Dual R := (l.map (Elem.eval M x y)).prod

variable [DecidableEq α] (x : Fin j → α)

/-- The vector of a tree: its root is at `y`, and the other vertices are summed. -/
def Node.eval : Node j → α → Dual R
  | mono mask m, y => if mask → ∀ i, x i ≠ y then ∏ i, (m i).eval M (x i) y else 0
  | graft t e c, y => eval t y * M.dsum fun z => e.eval M y z * eval c z

def Top.eval (t : Top j) : Dual R :=
  if x.Injective then
    (∏ b, ∏ a with a < b, (t.lines a b).eval M (x a) (x b)) * (t.trees.map fun s => M.dsum (s.eval M x)).prod
  else 0

end

def Jline (x y : V) : ℝ := if x ≠ y ∧ ((x - y).1 + (x - y).2) % 2 = 0 then 1 else 0

@[simps] def plane : Model V ℝ := ⟨Kern.kq, Jline, sgn, fun f => ∑' y, f y⟩

@[simps] def absPlane : Model V ℝ≥0∞ :=
  ⟨fun q x y => ‖Kern.hq q (x - y)‖ₑ, fun x y => ‖Jline x y‖ₑ, fun _ => 1, fun f => ∑' y, f y⟩

variable {j : ℕ}

/-- The first point is the origin. -/
def Pinned (x : Fin j → V) : Prop := ∀ h, x ⟨0, h⟩ = 0

theorem pinned_iff [NeZero j] {x : Fin j → V} : Pinned x ↔ x 0 = 0 := ⟨fun h => h (NeZero.pos j), fun h _ => h⟩

def Top.value (t : Top j) : ℝ := ∑' x : {x // Pinned x}, (t.eval plane x.1).b

def Top.absValue (t : Top j) : ℝ≥0∞ := ∑' x : {x // Pinned x}, (t.eval absPlane x.1).b

def Term.scalar (t : Term) : ℝ := t.coef * (t.loops.map (Kern.hq · 0)).prod

/-- The output, with weight `lam n` on order `n`. It is `∑ n, lam n * n * τ_n`. -/
def Circuit.output (C : Circuit) (lam : ℕ → ℝ) : ℝ := (C.map fun t => lam t.order * t.scalar * t.top.value).sum

/-! ### Syntactic conditions -/

namespace Elem

@[simp] def width : Elem → ℕ
  | dual | kq _ | epsJ => 1
  | _ => 0

/-- The exponent of the sign under a reflection. -/
@[simp] def spin : Elem → ℕ
  | kq q => q
  | sigL | sigR => 0
  | _ => 1

end Elem

def Line.total (w : Elem → ℕ) (l : Line) : ℕ := (l.map w).sum

def GoodDeg (d : ℕ) : Prop := d % 2 = 0 ∧ d ≠ 0

namespace Node

@[simp] def size : Node j → ℕ
  | mono _ _ => 1
  | graft t _ c => t.size + c.size

@[simp] def total (w : Elem → ℕ) : Node j → ℕ
  | mono _ m => ∑ i, (m i).total w
  | graft t e c => t.total w + (e.total w + c.total w)

/-- The number of lines to fixed point `i`. -/
@[simp] def legs (i : Fin j) : Node j → ℕ
  | mono _ m => (m i).total Elem.width
  | graft t _ c => t.legs i + c.legs i

/-- The degree of the root, without the line from its parent. -/
@[simp] def deg : Node j → ℕ
  | mono _ m => ∑ i, (m i).total Elem.width
  | graft t e _ => t.deg + e.total Elem.width

@[simp] def Ok : Node j → Prop
  | mono _ _ => True
  | graft t e c => t.Ok ∧ c.Ok ∧ GoodDeg (e.total Elem.width + c.deg)

end Node

namespace Top
variable (t : Top j)

def size : ℕ := j + (t.trees.map Node.size).sum

def total (w : Elem → ℕ) : ℕ := ∑ b, ∑ a with a < b, (t.lines a b).total w + (t.trees.map (Node.total w)).sum

def deg (i : Fin j) : ℕ := ∑ b with i < b, (t.lines i b).total Elem.width +
  ∑ a with a < i, (t.lines a i).total Elem.width + (t.trees.map (Node.legs i)).sum

/-- This makes `(t.eval plane x).b` invariant under `Fock.Iso`. -/
structure Ok : Prop where
  pos : 0 < j
  size : t.size ≤ 10
  deg : ∀ i, GoodDeg (t.deg i)
  trees : ∀ s ∈ t.trees, s.Ok ∧ GoodDeg s.deg
  spin : t.total Elem.spin % 2 = 1
  length : t.total 1 % 2 = 1

end Top

end Alg

end
end

section -- Alg.Eval
/-! Changes of model, invariance under `Iso`, and the plane as a limit of finite sets. -/

set_option autoImplicit false

noncomputable section

namespace Alg
open Fock (V sgn Iso)
open Finset Filter
open scoped ENNReal Topology

variable {α β R S : Type} [CommSemiring R] [CommSemiring S] {j : ℕ}

/-- Sum over `A` only. -/
@[simps] def Model.on (M : Model α R) (A : Finset α) : Model α R := { M with sum := fun f => ∑ y ∈ A, f y }

structure Gauge (M : Model α R) (M' : Model β S) (f : α → β) (φ : R →+* S) (a s : S) (u : α → S) : Prop where
  inj : f.Injective
  sq : (a * s) ^ 2 = 1
  K (q x y) : M'.K q (f x) (f y) = a ^ q * s * (u x * u y) * φ (M.K q x y)
  J (x y) : M'.J (f x) (f y) = u x * u y * φ (M.J x y)
  sig (x) : M'.sig (f x) = s * φ (M.sig x)
  sum {d c g g'} : GoodDeg d → (∀ y, g' (f y) = c * u y ^ d * φ (g y)) → M'.sum g' = c * φ (M.sum g)

namespace Gauge
variable {M : Model α R} {M' : Model β S} {f : α → β} {φ : R →+* S} {a s : S} {u : α → S} (h : Gauge M M' f φ a s u)
include h

theorem line (l : Line) (x y : α) : l.eval M' (f x) (f y) = Dual.const (a ^ l.total Elem.spin * s ^ l.total 1 *
    (u x * u y) ^ l.total Elem.width) * Dual.map φ (a * s) (l.eval M x y) := by
  have (e : Elem) : e.eval M' (f x) (f y) =
      Dual.const (a ^ e.spin * s * (u x * u y) ^ e.width) * Dual.map φ (a * s) (e.eval M x y) := by
    have (z w : S) (e : (a * s) ^ 2 * z = w) : z = w := by simpa [h.sq] using e
    cases e <;> ext <;> simp [h.K, h.J, h.sig, -map_mul] <;> apply this <;> ring
  unfold Line.eval Line.total
  --> ⊢ (List.map (Elem.eval M' (f x) (f y)) l).prod = Dual.const (a ^ (List.map Elem.spin l).sum * s ^ (List.map 1 l).sum * (u x * u y) ^ (List.map Elem.width l).sum) * (Dual.map φ (a * s)) (List.map (Elem.eval M x y) l).prod
  induction l with
  --> ⊢ (List.map (Elem.eval M' (f x) (f y)) []).prod = Dual.const (a ^ (List.map Elem.spin []).sum * s ^ (List.map 1 []).sum * (u x * u y) ^ (List.map Elem.width []).sum) * (Dual.map φ (a * s)) (List.map (Elem.eval M x y) []).prod
  | nil => simp
  --> e : Elem;  l : List Elem
  --> ih : (List.map (Elem.eval M' (f x) (f y)) l).prod = Dual.const (a ^ (List.map Elem.spin l).sum * s ^ (List.map 1 l).sum * (u x * u y) ^ (List.map Elem.width l).sum) * (Dual.map φ (a * s)) (List.map (Elem.eval M x y) l).prod
  --> ⊢ (List.map (Elem.eval M' (f x) (f y)) (e :: l)).prod = Dual.const (a ^ (List.map Elem.spin (e :: l)).sum * s ^ (List.map 1 (e :: l)).sum * (u x * u y) ^ (List.map Elem.width (e :: l)).sum) * (Dual.map φ (a * s)) (List.map (Elem.eval M x y) (e :: l)).prod
  | cons e l ih => simp only [List.map_cons, List.prod_cons, List.sum_cons, ih, this e, map_mul, map_pow, Pi.one_apply]; ring

theorem dsum {d : ℕ} (c : S) {g : α → Dual R} {g' : β → Dual S} (hd : GoodDeg d)
    (e : ∀ y, g' (f y) = Dual.const (c * u y ^ d) * Dual.map φ (a * s) (g y)) :
    M'.dsum g' = Dual.const c * Dual.map φ (a * s) (M.dsum g) := by
  ext
  --> ⊢ (M'.dsum g').a = (Dual.const c * (Dual.map φ (a * s)) (M.dsum g)).a
  · exact h.sum hd fun y => congrArg Dual.a (e y)
  --> ⊢ (M'.dsum g').b = (Dual.const c * (Dual.map φ (a * s)) (M.dsum g)).b
  · refine (h.sum (c := c * (a * s)) (g := fun y => (g y).b) hd fun y => ?_).trans ?_ <;>
      simp [e, -map_mul] <;> ring

variable [DecidableEq α] [DecidableEq β] (x : Fin j → α)

theorem node {t : Node j} (ok : t.Ok) (y : α) : t.eval M' (f ∘ x) (f y) = Dual.const (a ^ t.total Elem.spin *
    s ^ t.total 1 * (∏ i, u (x i) ^ t.legs i) * u y ^ t.deg) * Dual.map φ (a * s) (t.eval M x y) := by
  induction t generalizing y with
  | mono _ m =>
    --> mask✝ : Bool;  m : Fin j → Line;  ok : (Node.mono mask✝ m).Ok
    --> ⊢ Node.eval M' (f ∘ x) (Node.mono mask✝ m) (f y) = Dual.const ((a ^ Node.total Elem.spin (Node.mono mask✝ m) * s ^ Node.total 1 (Node.mono mask✝ m) * ∏ i, u (x i) ^ Node.legs i (Node.mono mask✝ m)) * u y ^ (Node.mono mask✝ m).deg) * (Dual.map φ (a * s)) (Node.eval M x (Node.mono mask✝ m) y)
    simp only [Node.eval, Function.comp, h.inj.ne_iff, h.line]
    --> ⊢ (if mask✝ = true → ∀ (i : Fin j), x i ≠ y then ∏ x_1, Dual.const (a ^ Line.total Elem.spin (m x_1) * s ^ Line.total 1 (m x_1) * (u (x x_1) * u y) ^ Line.total Elem.width (m x_1)) * (Dual.map φ (a * s)) (Line.eval M (m x_1) (x x_1) y) else 0) = … * (Dual.map φ (a * s)) (if mask✝ = true → ∀ (i : Fin j), x i ≠ y then ∏ i, Line.eval M (m i) (x i) y else 0)
    split <;> simp [prod_mul_distrib, prod_pow_eq_pow_sum, mul_pow, mul_assoc]
  | graft t e c ht hc =>
    --> e : Line;  c : Node j
    --> ht : t.Ok → ∀ (y : α), Node.eval M' (f ∘ x) t (f y) = Dual.const ((a ^ Node.total Elem.spin t * s ^ Node.total 1 t * ∏ i, u (x i) ^ Node.legs i t) * u y ^ t.deg) * (Dual.map φ (a * s)) (Node.eval M x t y)
    --> hc : c.Ok → ∀ (y : α), Node.eval M' (f ∘ x) c (f y) = Dual.const ((a ^ Node.total Elem.spin c * s ^ Node.total 1 c * ∏ i, u (x i) ^ Node.legs i c) * u y ^ c.deg) * (Dual.map φ (a * s)) (Node.eval M x c y)
    --> ok : (t.graft e c).Ok
    --> ⊢ Node.eval M' (f ∘ x) (t.graft e c) (f y) = Dual.const ((a ^ Node.total Elem.spin (t.graft e c) * s ^ Node.total 1 (t.graft e c) * ∏ i, u (x i) ^ Node.legs i (t.graft e c)) * u y ^ (t.graft e c).deg) * (Dual.map φ (a * s)) (Node.eval M x (t.graft e c) y)
    rw [Node.eval, Node.eval, ht ok.1, h.dsum (g := fun z => e.eval M y z * c.eval M x z) (a ^ (e.total Elem.spin +
      c.total Elem.spin) * s ^ (e.total 1 + c.total 1) * (∏ i, u (x i) ^ c.legs i) * u y ^ e.total Elem.width) ok.2.2]
    · simp [pow_add, prod_mul_distrib]; ring
    --> ⊢ ∀ (y_1 : α), Line.eval M' e (f y) (f y_1) * Node.eval M' (f ∘ x) c (f y_1) = Dual.const ((a ^ (Line.total Elem.spin e + Node.total Elem.spin c) * s ^ (Line.total 1 e + Node.total 1 c) * ∏ i, u (x i) ^ Node.legs i c) * u y ^ Line.total Elem.width e * u y_1 ^ (Line.total Elem.width e + c.deg)) * (Dual.map φ (a * s)) (Line.eval M e y y_1 * Node.eval M x c y_1)
    · intro z; simp [hc ok.2.1, h.line]; /-> z : α  ⊢ (long) -/ ring

theorem top {t : Top j} (ok : t.Ok) : t.eval M' (f ∘ x) = Dual.const (a ^ t.total Elem.spin *
    s ^ t.total 1 * ∏ i, u (x i) ^ t.deg i) * Dual.map φ (a * s) (t.eval M x) := by
  simp only [Top.eval, h.inj.of_comp_iff]
  --> ⊢ (if Function.Injective x then (∏ b, ∏ a with a < b, Line.eval M' (t.lines a b) ((f ∘ x) a) ((f ∘ x) b)) * (List.map (fun s => M'.dsum (Node.eval M' (f ∘ x) s)) t.trees).prod else 0) = … * (Dual.map φ (a * s)) (if Function.Injective x then (∏ b, ∏ a with a < b, Line.eval M (t.lines a b) (x a) (x b)) * (List.map (fun s => M.dsum (Node.eval M x s)) t.trees).prod else 0)
  split; swap; /-> h✝ : ¬Function.Injective x  ⊢ 0 = Dual.const (a ^ t.total Elem.spin * s ^ t.total 1 * ∏ i, u (x i) ^ t.deg i) * (Dual.map φ (a * s)) 0 -/ simp
  --> h✝ : Function.Injective x  ⊢ … = … * (Dual.map φ (a * s)) (… * …)
  have ok := ok.trees
  --> ok : ∀ s ∈ t.trees, s.Ok ∧ GoodDeg s.deg
  unfold Top.total Top.deg
  --> ⊢ … = Dual.const (a ^ (∑ b, ∑ a with a < b, Line.total Elem.spin (t.lines a b) + (List.map (Node.total Elem.spin) t.trees).sum) * s ^ (∑ b, ∑ a with a < b, Line.total 1 (t.lines a b) + (List.map (Node.total 1) t.trees).sum) * ∏ i, u (x i) ^ (∑ b with i < b, Line.total Elem.width (t.lines i b) + ∑ a with a < i, Line.total Elem.width (t.lines a i) + (List.map (Node.legs i) t.trees).sum)) * …
  generalize t.trees = l at ok
  --> l : List (Node j);  ok : ∀ s ∈ l, s.Ok ∧ GoodDeg s.deg
  --> ⊢ … * (List.map … l).prod = Dual.const (a ^ (… + (List.map (Node.total Elem.spin) l).sum) * s ^ (… + (List.map (Node.total 1) l).sum) * ∏ i, u (x i) ^ (… + (List.map (Node.legs i) l).sum)) * (Dual.map φ (a * s)) (… * (List.map (fun s => M.dsum (Node.eval M x s)) l).prod)
  induction l with
  | nil =>
    --> ok : ∀ s ∈ [], s.Ok ∧ GoodDeg s.deg
    --> ⊢ … * (List.map … []).prod = Dual.const (a ^ (… + (List.map (Node.total Elem.spin) []).sum) * s ^ (… + (List.map (Node.total 1) []).sum) * ∏ i, u (x i) ^ (… + (List.map (Node.legs i) []).sum)) * (Dual.map φ (a * s)) (… * (List.map (fun s => M.dsum (Node.eval M x s)) []).prod)
    simp [h.line, pow_add, mul_pow, prod_mul_distrib, ← prod_pow_eq_pow_sum]
    congr 3
    --> ⊢ ∏ x_1, ∏ x_2 with x_2 < x_1, Dual.const (u (x x_2)) ^ Line.total Elem.width (t.lines x_2 x_1) = ∏ x_1, ∏ x_2 with x_1 < x_2, Dual.const (u (x x_1)) ^ Line.total Elem.width (t.lines x_1 x_2)
    exact prod_comm' (by simp)
  | cons c l ih =>
    --> c : Node j;  ok : ∀ s ∈ c :: l, s.Ok ∧ GoodDeg s.deg
    --> ⊢ … * (List.map … (c :: l)).prod = Dual.const (a ^ (… + (List.map (Node.total Elem.spin) (c :: l)).sum) * s ^ (… + (List.map (Node.total 1) (c :: l)).sum) * ∏ i, u (x i) ^ (… + (List.map (Node.legs i) (c :: l)).sum)) * (Dual.map φ (a * s)) (… * (List.map (fun s => M.dsum (Node.eval M x s)) (c :: l)).prod)
    rw [List.forall_mem_cons] at ok
    --> ok : (c.Ok ∧ GoodDeg c.deg) ∧ ∀ x ∈ l, x.Ok ∧ GoodDeg x.deg
    rw [List.map_cons, List.prod_cons, mul_left_comm, ih ok.2, h.dsum _ ok.1.2 (h.node x ok.1.1)]
    simp only [List.map_cons, List.prod_cons, List.sum_cons, pow_add, prod_mul_distrib, map_mul]; ring

end Gauge

theorem GoodDeg.pow_eq_one {d : ℕ} (h : GoodDeg d) {u : R} (hu : u ^ 2 = 1) : u ^ d = 1 := by
  rw [pow_eq_pow_mod d hu, h.1, pow_zero]

/-! ### Symmetry -/

theorem Top.eval_iso_aux {t : Top j} (ok : t.Ok) (g : Iso) {σ σ' : (V → ℝ) → ℝ}
    (h : ∀ c f f', (∀ y, f' (g • y) = c * f y) → σ' f' = c * σ f) (x : Fin j → V) :
    (t.eval { plane with sum := σ' } (g • x)).b = (t.eval { plane with sum := σ } x).b := by
  have h1 : (g.lin.α * g.lin.β * sgn g.tr) ^ 2 = 1 := by simp [mul_pow]
  have h2 (y : V) : Kern.ch (g.lin.α * g.lin.β * sgn g.tr) y ^ 2 = 1 := by simp [Kern.ch, h1]
  have G : Gauge { plane with sum := σ } { plane with sum := σ' } (g • ·) (.id ℝ) g.lin.α (sgn g.tr)
      (Kern.ch (g.lin.α * g.lin.β * sgn g.tr)) := by
    refine ⟨MulAction.injective g, by simp [mul_pow], fun q x y => ?_, fun x y => ?_, Kern.sgn_iso g,
      fun hd e => h _ _ _ fun y => by simp [e, hd.pow_eq_one (h2 y)]⟩ <;> rw [← Kern.ch_sub h1]
    --> q : ℕ;  x y : V
    --> ⊢ ….K q (g • x) (g • y) = g.lin.α ^ q * sgn g.tr * Kern.ch (g.lin.α * g.lin.β * sgn g.tr) (x - y) * (RingHom.id ℝ) ((let __src := plane; { K := __src.K, J := __src.J, sig := __src.sig, sum := σ }).K q x y)
    · exact Kern.kq_iso ..
    --> x y : V
    --> ⊢ ….J (g • x) (g • y) = Kern.ch (g.lin.α * g.lin.β * sgn g.tr) (x - y) * (RingHom.id ℝ) ((let __src := plane; { K := __src.K, J := __src.J, sig := __src.sig, sum := σ }).J x y)
    · simp only [plane, Jline, Iso.smul_sub_smul, Fock.D4.parity_smul, Kern.ch]
      --> ⊢ (if g • x ≠ g • y ∧ ((x - y).1 + (x - y).2) % 2 = 0 then 1 else 0) = (if ((x - y).1 + (x - y).2) % 2 = 0 then 1 else g.lin.α * g.lin.β * sgn g.tr) * (RingHom.id ℝ) (if x ≠ y ∧ ((x - y).1 + (x - y).2) % 2 = 0 then 1 else 0)
      simp +contextual
  refine (congrArg Dual.b (G.top x ok)).trans ?_
  --> ⊢ (Dual.const (g.lin.α ^ t.total Elem.spin * sgn g.tr ^ t.total 1 * ∏ i, Kern.ch (g.lin.α * g.lin.β * sgn g.tr) (x i) ^ t.deg i) * (Dual.map (RingHom.id ℝ) (g.lin.α * sgn g.tr)) …).b = (eval (let __src := plane; { K := __src.K, J := __src.J, sig := __src.sig, sum := σ }) x t).b
  rw [pow_eq_pow_mod _ g.lin.α_sq, pow_eq_pow_mod _ (Fock.sgn_sq _), ok.spin, ok.length]
  --> ⊢ (Dual.const (g.lin.α ^ 1 * sgn g.tr ^ 1 * …) * …).b = …
  simp [(ok.deg _).pow_eq_one (h2 _), -map_mul]
  --> ⊢ g.lin.α * sgn g.tr * (g.lin.α * sgn g.tr * (eval { K := plane.K, J := plane.J, sig := plane.sig, sum := σ } x t).b) = (eval { K := plane.K, J := plane.J, sig := plane.sig, sum := σ } x t).b
  ring_nf; /-> ⊢ g.lin.α ^ 2 * sgn g.tr ^ 2 * … = … -/ simp

theorem Top.Ok.eval_iso {t : Top j} (ok : t.Ok) (g : Iso) (x : Fin j → V) :
    (t.eval plane (g • x)).b = (t.eval plane x).b :=
  Top.eval_iso_aux ok g (fun c f f' e => by
    --> ⊢ ∑' (y : V), f' y = c * ∑' (y : V), f y
    rw [← (MulAction.toPerm g).tsum_eq, ← tsum_mul_left]; exact tsum_congr e) x

/-! ### Dominated convergence -/

structure Dom (f : Finset V → ℝ) (a : ℝ) (b : ℝ≥0∞) : Prop where
  le (A) : ‖f A‖ₑ ≤ b
  lim : b ≠ ⊤ → Tendsto f atTop (𝓝 a)

namespace Dom
variable {f g : Finset V → ℝ} {a c : ℝ} {b d : ℝ≥0∞}

theorem enorm_le (h : Dom f a b) : ‖a‖ₑ ≤ b :=
  if e : b = ⊤ then e ▸ le_top else le_of_tendsto' (h.lim e).enorm h.le

theorem const (h : ‖a‖ₑ ≤ b) (e : f = fun _ => a := by rfl) : Dom f a b := e ▸ ⟨fun _ => h, fun _ => tendsto_const_nhds⟩

theorem add (h : Dom f a b) (k : Dom g c d) : Dom (fun A => f A + g A) (a + c) (b + d) :=
  ⟨fun A => by grw [enorm_add_le, h.le, k.le], fun e => (h.lim (by simp_all)).add (k.lim (by simp_all))⟩

theorem mul (h : Dom f a b) (k : Dom g c d) : Dom (fun A => f A * g A) (a * c) (b * d) := by
  have h1 (A) : ‖f A * g A‖ₑ ≤ b * d := by grw [enorm_mul, h.le, k.le]
  have h2 : ‖a * c‖ₑ ≤ b * d := by grw [enorm_mul, h.enorm_le, k.enorm_le]
  refine ⟨h1, fun e => ?_⟩
  --> e : b * d ≠ ∞  ⊢ Tendsto (fun A => f A * g A) atTop (𝓝 (a * c))
  by_cases z : b * d = 0
  --> z : b * d = 0
  · simp only [z, nonpos_iff_eq_zero, enorm_eq_zero] at h1 h2
    --> h1 : ∀ (A : Finset V), f A * g A = 0;  h2 : a * c = 0
    simp [h1, h2]
  --> z : ¬b * d = 0
  · rw [Ne, ENNReal.mul_eq_top] at e
    --> e : ¬(b ≠ 0 ∧ d = ∞ ∨ b = ∞ ∧ d ≠ 0)
    rw [mul_eq_zero] at z
    --> z : ¬(b = 0 ∨ d = 0)
    exact (h.lim (by tauto)).mul (k.lim (by tauto))

theorem sum {f : α → Finset V → ℝ} {a : α → ℝ} {b : α → ℝ≥0∞} {s : Finset V → Finset α}
    (hs : ∀ i, ∀ᶠ A in atTop, i ∈ s A) (h : ∀ i, Dom (f i) (a i) (b i)) :
    Dom (fun A => ∑ i ∈ s A, f i A) (∑' i, a i) (∑' i, b i) := by
  classical
  refine ⟨fun A => (enorm_sum_le ..).trans ((sum_le_sum fun i _ => (h i).le A).trans (ENNReal.sum_le_tsum _)), fun e => ?_⟩
  --> e : ∑' (i : α), b i ≠ ∞  ⊢ Tendsto (fun A => ∑ i ∈ s A, f i A) atTop (𝓝 (∑' (i : α), a i))
  have ne := ENNReal.ne_top_of_tsum_ne_top e
  --> ne : ∀ (a : α), b a ≠ ∞
  simp only [fun A => sum_eq_tsum_indicator (f · A) (s A) (L := .unconditional _)]
  --> ⊢ Tendsto (fun A => ∑' (x : α), (↑(s A)).indicator (fun i => f i A) x) atTop (𝓝 (∑' (i : α), a i))
  refine tendsto_tsum_of_dominated_convergence (ENNReal.summable_toReal e)
    (fun i => ((h i).lim (ne i)).congr' ((hs i).mono fun A m => by simp [m])) (.of_forall fun A i => ?_)
  --> A : Finset V;  i : α  ⊢ ‖(↑(s A)).indicator (fun i => f i A) i‖ ≤ (b i).toReal
  grw [norm_indicator_le_norm_self]
  --> ⊢ ‖f i A‖ ≤ (b i).toReal
  simpa using ENNReal.toReal_mono (ne i) ((h i).le A)

end Dom

structure DDom (f : Finset V → Dual ℝ) (a : Dual ℝ) (b : Dual ℝ≥0∞) : Prop where
  fst : Dom (fun A => (f A).a) a.a b.a
  snd : Dom (fun A => (f A).b) a.b b.b

namespace DDom
variable {f g : Finset V → Dual ℝ} {a c : Dual ℝ} {b d : Dual ℝ≥0∞}

theorem mul (h : DDom f a b) (k : DDom g c d) : DDom (fun A => f A * g A) (a * c) (b * d) :=
  ⟨h.1.mul k.1, (h.1.mul k.2).add (h.2.mul k.1)⟩

theorem ite {p : Prop} [Decidable p] (h : DDom f a b) :
    DDom (fun A => if p then f A else 0) (if p then a else 0) (if p then b else 0) := by
  split; /-> h✝ : p  ⊢ DDom (fun A => f A) a b -/ exacts [h, ⟨.const (by simp), .const (by simp)⟩]

variable {f : α → Finset V → Dual ℝ} {a : α → Dual ℝ} {b : α → Dual ℝ≥0∞}

theorem list (l : List α) (h : ∀ i, DDom (f i) (a i) (b i)) :
    DDom (fun A => (l.map (f · A)).prod) (l.map a).prod (l.map b).prod := by
  induction l with
  --> ⊢ DDom (fun A => (List.map (fun x => f x A) []).prod) (List.map a []).prod (List.map b []).prod
  | nil => exact ⟨.const (by simp), .const (by simp)⟩
  --> i : α
  --> ih : DDom (fun A => (List.map (fun x => f x A) l).prod) (List.map a l).prod (List.map b l).prod
  --> ⊢ DDom (fun A => (List.map (fun x => f x A) (i :: l)).prod) (List.map a (i :: l)).prod (List.map b (i :: l)).prod
  | cons i l ih => exact (h i).mul ih

theorem prod (s : Finset α) (h : ∀ i, DDom (f i) (a i) (b i)) :
    DDom (fun A => ∏ i ∈ s, f i A) (∏ i ∈ s, a i) (∏ i ∈ s, b i) := by simpa using list s.toList h

theorem dsum {f : V → Finset V → Dual ℝ} {a : V → Dual ℝ} {b : V → Dual ℝ≥0∞} (h : ∀ i, DDom (f i) (a i) (b i)) :
    DDom (fun A => (plane.on A).dsum (f · A)) (plane.dsum a) (absPlane.dsum b) :=
  have m (y : V) : ∀ᶠ A : Finset V in atTop, y ∈ A := by simpa using eventually_ge_atTop ({y} : Finset V)
  ⟨.sum m fun i => (h i).1, .sum m fun i => (h i).2⟩

end DDom

theorem Line.dom (l : Line) (x y : V) : DDom (fun A => l.eval (plane.on A) x y) (l.eval plane x y) (l.eval absPlane x y) :=
  .list l fun e => by cases e <;> constructor <;> exact .const (by simp [Real.enorm_eq_ofReal_abs])

theorem Node.dom (x : Fin j → V) : ∀ (t : Node j) (y : V),
    DDom (fun A => t.eval (plane.on A) x y) (t.eval plane x y) (t.eval absPlane x y)
  | mono _ _, _ => .ite (.prod _ fun _ => Line.dom ..)
  | graft t e c, y => (dom x t y).mul (.dsum fun z => (e.dom y z).mul (dom x c z))

theorem Top.dom (t : Top j) (x : Fin j → V) : DDom (fun A => t.eval (plane.on A) x) (t.eval plane x) (t.eval absPlane x) :=
  .ite (.mul (.prod _ fun _ => .prod _ fun _ => Line.dom ..) (.list _ fun s => .dsum (Node.dom x s)))

theorem Top.hasSum_value {t : Top j} (h : t.absValue ≠ ⊤) :
    HasSum (fun x : {x // Pinned x} => (t.eval plane x.1).b) t.value :=
  (Summable.of_enorm (ne_top_of_le_ne_top h (ENNReal.tsum_le_tsum fun _ => (t.dom _).2.enorm_le))).hasSum

end Alg

end
end

section -- Alg.Identity
/-! The polynomial identity that a circuit has to satisfy on ten points. -/

set_option autoImplicit false

namespace Alg
open Matrix

@[ext] structure Vars (α R : Type) [CommRing R] where
  K : ℕ → Matrix α α R
  J : Matrix α α R
  sig : α → R
  kap : ℕ → R
  half : R
  K_comm : ∀ q x y, K q x y = K q y x
  J_comm : ∀ x y, J x y = J y x
  K_self : ∀ q x, K q x x = kap q * sig x
  J_self : ∀ x, J x x = 0
  kap_odd : ∀ q, q % 2 = 1 → kap q = 0
  two_half : 2 * half = 1

/-- `(q, true)` stands for `K_q = (K σ) ^ q σ`, and `(q, false)` for `(K σ) ^ q`. -/
abbrev Word := ℤ × Bool

/-- On the plane, `K Σ_{m+1} g = next m g · Σ_{m+1} · twist m g`. -/
def next (m : ℕ) (g : Word) : Word := if m % 2 = 0 then (1 - g.1, !g.2) else (g.1 + 1, true)

variable {α Y R : Type} [CommRing R] [Fintype α] [DecidableEq α]

/-- Multiplication of row `x` by `ζ_x ∈ {2, -1}`. `F S` is the coefficient of `∏ y ∈ S, ζ_y`. -/
def mulZ (F : Finset α → Matrix α Y R) (S : Finset α) : Matrix α Y R :=
  of fun x z => if x ∈ S then F (S.erase x) x z + F S x z else 2 * F (insert x S) x z

namespace Vars
variable (D : Vars α R)

@[simps] def model : Model α R := ⟨fun q x y => D.K q x y, fun x y => D.J x y, D.sig, fun f => ∑ y, f y⟩

def sigIf (b : Bool) : Matrix α α R := diagonal fun x => if b then D.sig x else 1

def word (g : Word) : Matrix α α R :=
  if g.1 = 0 then D.sigIf g.2 else D.sigIf (g.1 < 0) * D.K g.1.natAbs * D.sigIf (g.1 < 0 ↔ g.2)

def twist (m : ℕ) (g : Word) : Matrix α α R := D.sigIf (m % 2 = 1 ∧ g.2)

def sym (X : Matrix α α R) : Matrix α α R := D.half • (X + Xᵀ)

mutual

/-- Order `n` of `(1 - bare (1 - E) Z)⁻¹`. -/
def field : ℕ → Finset α → Matrix α α R
  | 0 => fun S => if S = ∅ then 1 else 0
  | n + 1 => fun S => if S = ∅ then 0 else ∑ m : Fin (n + 1), bare m * mulZ (field (n - m)) S
termination_by n => 2 * n

/-- Order `n` of `(1 - K Σ)⁻¹ g`, with all the lines moved to the left. -/
def slid : ℕ → Word → Matrix α α R
  | 0 => D.word
  | n + 1 => fun g => ∑ m : Fin (n + 1), slid (n - m) (next m g) * mulZ (field m) ∅ * D.twist m g
termination_by n => 2 * n

/-- The line that `Σ` dresses to `sym (slid K)`. On the plane it is `K`. -/
def bare (n : ℕ) : Matrix α α R := D.sym (slid n (1, true)) -
  ∑ c : Fin n, ∑ m : Fin (n - c), D.sym (slid (n - c - 1 - m) (1, true)) * mulZ (field m) ∅ * bare c
termination_by 2 * n + 1

end

/-- The self-energy `Σ_{n+1}`. -/
def self (n : ℕ) : Matrix α α R := mulZ (D.field n) ∅

def rhs (n : ℕ) : R := n * ((D.J + 1) * D.self (n - 1)).trace

def top {j : ℕ} (t : Top j) : R := ∑ x, (t.eval D.model x).b

def lhs (C : Circuit) (n : ℕ) : R :=
  (C.map fun t => (if t.order = n then 1 else 0) * (t.coef * (t.loops.map D.kap).prod) * D.top t.top).sum

end Vars

def Circuit.Holds (C : Circuit) (n : ℕ) : Prop := ∀ D : Vars (Fin 10) ℝ, D.lhs C n = D.rhs n

/-- `C` computes `τ_n` for the odd `n` from 5 to `2 K + 1`. -/
structure Circuit.Valid (C : Circuit) (K : ℕ) : Prop where
  ok : ∀ t ∈ C, t.top.Ok
  finite : ∀ t ∈ C, t.top.absValue ≠ ⊤
  holds : ∀ k, 2 ≤ k → k ≤ K → C.Holds (2 * k + 1)

end Alg
end

section -- Alg.Lift
/-! An identity that holds on ten points holds on any finite set. -/

set_option autoImplicit false

noncomputable section

namespace Alg
open Finset Matrix

variable {α β : Type} [DecidableEq α] [DecidableEq β] {j : ℕ}

/-- `F` is a combination of functions `A ↦ [U ⊆ A]`, each with `p U Q` for some `Q` of size at most `n / 2`. -/
inductive Deg (n : ℤ) (p : Finset α → Finset α → Prop) : (Finset α → ℝ) → Prop
  | zero : Deg n p fun _ => 0
  | ind (U Q : Finset α) (c : ℝ) : 2 * #Q ≤ n → p U Q → Deg n p fun A => if U ⊆ A then c else 0
  | add {F G} : Deg n p F → Deg n p G → Deg n p fun A => F A + G A

/-- The points of `T` are free, and those of `W` are paid for. -/
abbrev Inv (n : ℤ) (T W : Finset α) := Deg n fun U Q => ∀ x, x ∈ U ∨ x ∈ W → x ∈ Q ∨ x ∈ T

namespace Deg
variable {n m k : ℤ} {p q r : Finset α → Finset α → Prop} {F G : Finset α → ℝ}

theorem const (c : ℝ) (h : p ∅ ∅ := by simp) (hn : 0 ≤ n := by omega) : Deg n p fun _ => c := by
  simpa using ind ∅ ∅ c hn h

theorem mul (h : Deg n p F) (h' : Deg m q G) (hk : n + m ≤ k := by omega)
    (hr : ∀ U Q U' Q', p U Q → q U' Q' → r (U ∪ U') (Q ∪ Q') := by intros; grind) : Deg k r fun A => F A * G A := by
  induction h with
  --> ⊢ Deg k r fun A => (fun x => 0) A * G A
  | zero => simpa using zero
  --> a✝¹ : Deg n p F✝;  a✝ : Deg n p G✝;  a : Deg k r fun A => F✝ A * G A;  b : Deg k r fun A => G✝ A * G A
  --> ⊢ Deg k r fun A => (fun A => F✝ A + G✝ A) A * G A
  | add _ _ a b => simpa [add_mul] using a.add b
  | ind U Q c hn hp =>
    --> U Q : Finset α;  c : ℝ;  hn : 2 * ↑(#Q) ≤ n;  hp : p U Q
    --> ⊢ Deg k r fun A => (fun A => if U ⊆ A then c else 0) A * G A
    induction h' with
    --> ⊢ Deg k r fun A => (fun A => if U ⊆ A then c else 0) A * (fun x => 0) A
    | zero => simpa using zero
    --> a✝¹ : Deg m q F✝;  a✝ : Deg m q G✝;  a : Deg k r fun A => (fun A => if U ⊆ A then c else 0) A * F✝ A
    --> b : Deg k r fun A => (fun A => if U ⊆ A then c else 0) A * G✝ A
    --> ⊢ Deg k r fun A => (fun A => if U ⊆ A then c else 0) A * (fun A => F✝ A + G✝ A) A
    | add _ _ a b => simpa only [mul_add] using a.add b
    | ind U' Q' c' hm hq =>
      --> U' Q' : Finset α;  c' : ℝ;  hm : 2 * ↑(#Q') ≤ m;  hq : q U' Q'
      --> ⊢ Deg k r fun A => (fun A => if U ⊆ A then c else 0) A * (fun A => if U' ⊆ A then c' else 0) A
      simpa only [ite_zero_mul_ite_zero, union_subset_iff] using
        ind _ _ (c * c') (by have := card_union_le Q Q'; omega) (hr _ _ _ _ hp hq)

theorem pay (h : Deg n p F) (P : Finset α) (hk : n + 2 * #P ≤ k := by grind)
    (hr : ∀ U Q, p U Q → r U (Q ∪ P) := by intros; grind) : Deg k r F := by
  simpa using h.mul (ind (p := fun U Q => U = ∅ ∧ Q = P) ∅ P 1 le_rfl ⟨rfl, rfl⟩) hk (by simp +contextual [hr])

theorem sum {ι : Type} {s : Finset ι} {F : ι → Finset α → ℝ} (h : ∀ i, Deg n p (F i)) : Deg n p fun A => ∑ i ∈ s, F i A := by
  induction s using Finset.cons_induction with
  --> ⊢ Deg n p fun A => ∑ i ∈ ∅, F i A
  | empty => exact zero
  --> i : ι;  h✝ : i ∉ s✝;  ih : Deg n p fun A => ∑ i ∈ s✝, F i A
  --> ⊢ Deg n p fun A => ∑ i ∈ cons i s✝ h✝, F i A
  | cons i _ _ ih => simpa using (h i).add ih

theorem ite {c : Prop} [Decidable c] (h : c → Deg n p F) (h' : ¬c → Deg n p G) : Deg n p fun A => if c then F A else G A := by
  by_cases c <;> simp [*]

theorem mem (x : α) : Inv 0 {x} ∅ fun A => if x ∈ A then 1 else 0 := by
  simp only [← singleton_subset_iff (a := x)]; /-> ⊢ Inv 0 {x} ∅ fun A => if {x} ⊆ A then 1 else 0 -/ exact ind _ ∅ 1 le_rfl (by simp)

theorem eq_zero (h : Inv 21 ∅ ∅ F) (h0 : ∀ A, #A ≤ 10 → F A = 0) (A : Finset α) : F A = 0 := by
  induction A using Finset.strongInduction with | H A ih => ?_
  --> ih : ∀ t ⊂ A, F t = 0
  refine (le_or_gt #A 10).elim (h0 A) fun hA => ?_
  --> hA : 10 < #A
  suffices ∑ B ∈ A.powerset, (-1) ^ #B * F B = 0 by
    --> this : ∑ B ∈ A.powerset, (-1) ^ #B * F B = 0
    rw [sum_eq_single_of_mem A (by simp) fun B m e => by simp [ih B (by grind)]] at this
    --> this : (-1) ^ #A * F A = 0
    simpa using this
  clear ih h0
  induction h with
  --> ⊢ ∑ B ∈ A.powerset, (-1) ^ #B * (fun x => 0) B = 0
  | zero => simp
  --> a✝¹ : Deg 21 (fun U Q => ∀ (x : α), x ∈ U ∨ x ∈ ∅ → x ∈ Q ∨ x ∈ ∅) F✝
  --> a✝ : Deg 21 (fun U Q => ∀ (x : α), x ∈ U ∨ x ∈ ∅ → x ∈ Q ∨ x ∈ ∅) G✝
  --> a_ih✝¹ : ∑ B ∈ A.powerset, (-1) ^ #B * F✝ B = 0;  a_ih✝ : ∑ B ∈ A.powerset, (-1) ^ #B * G✝ B = 0
  --> ⊢ ∑ B ∈ A.powerset, (-1) ^ #B * (fun A => F✝ A + G✝ A) B = 0
  | add => simp [mul_add, sum_add_distrib, *]
  | ind U Q c hn hp =>
    --> U Q : Finset α;  c : ℝ;  hn : 2 * ↑(#Q) ≤ 21;  hp : ∀ (x : α), x ∈ U ∨ x ∈ ∅ → x ∈ Q ∨ x ∈ ∅
    --> ⊢ ∑ B ∈ A.powerset, (-1) ^ #B * (fun A => if U ⊆ A then c else 0) B = 0
    obtain ⟨x, h1, h2⟩ := exists_mem_notMem_of_card_lt_card (show #Q < #A by omega)
    --> x : α;  h1 : x ∈ A;  h2 : x ∉ Q
    rw [← insert_erase h1, sum_powerset_insert (by simp), ← sum_add_distrib]
    --> ⊢ ∑ x_1 ∈ (A.erase x).powerset, ((-1) ^ #x_1 * (fun A => if U ⊆ A then c else 0) x_1 + (-1) ^ #(insert x x_1) * (fun A => if U ⊆ A then c else 0) (insert x x_1)) = 0
    refine sum_eq_zero fun B hB => ?_
    --> B : Finset α;  hB : B ∈ (A.erase x).powerset
    --> ⊢ (-1) ^ #B * (fun A => if U ⊆ A then c else 0) B + (-1) ^ #(insert x B) * (fun A => if U ⊆ A then c else 0) (insert x B) = 0
    simp only [subset_insert_iff_of_notMem (show x ∉ U by grind), card_insert_of_notMem (show x ∉ B by grind)]
    --> ⊢ (((-1) ^ #B * if U ⊆ B then c else 0) + (-1) ^ (#B + 1) * if U ⊆ B then c else 0) = 0
    ring

theorem sum_on [Fintype α] {T : Finset α} {F : α → Finset α → ℝ} (h : ∀ y, Inv n (insert y T) ∅ (F y)) :
    Inv (n + 2) T ∅ fun A => ∑ y ∈ A, F y A := by
  have (y : α) : Inv (n + 2) T ∅ _ := pay (show Inv n (insert y T) ∅ _ from (h y).mul (mem y)) {y}
  --> this : ∀ (y : α), Inv (n + 2) T ∅ fun A => F y A * if y ∈ A then 1 else 0
  simpa only [mul_boole, Fintype.sum_ite_mem] using sum (s := univ) this

end Deg

/-! ### The circuit has degree ten -/

structure DInv (n : ℤ) (T : Finset α) (F : Finset α → Dual ℝ) : Prop where
  fst : Inv n T ∅ fun A => (F A).a
  snd : Inv n T ∅ fun A => (F A).b

namespace DInv
variable {n m k : ℤ} {T : Finset α} {F G : Finset α → Dual ℝ}

theorem const (h : ∀ A, F A = F ∅) : DInv 0 T F := funext h ▸ ⟨.const _, .const _⟩

theorem mul (h : DInv n T F) (g : DInv m T G) (e : n + m ≤ k) : DInv k T fun A => F A * G A :=
  ⟨h.1.mul g.1, .add (h.1.mul g.2) (h.2.mul g.1)⟩

theorem dsum [Fintype α] (M : Model α ℝ) {F : α → Finset α → Dual ℝ} (h : ∀ y, DInv n (insert y T) (F y)) :
    DInv (n + 2) T fun A => (M.on A).dsum (F · A) := ⟨.sum_on fun y => (h y).1, .sum_on fun y => (h y).2⟩

end DInv

def Top.on (t : Top j) (M : Model α ℝ) (A : Finset α) : ℝ := ∑ x ∈ Fintype.piFinset fun _ => A, (t.eval (M.on A) x).b

theorem Node.dinv [Fintype α] (M : Model α ℝ) (x : Fin j → α) : ∀ (t : Node j) (y : α),
    DInv (2 * t.size - 2) (insert y (univ.image x)) fun A => t.eval (M.on A) x y
  | mono _ _, _ => .const fun _ => rfl
  | graft t e c, y => (dinv M x t y).mul (.dsum M fun z => .mul (F := fun A => e.eval (M.on A) y z) (m := 2 * c.size - 2)
      (.const fun _ => rfl) ⟨(dinv M x c z).1.pay ∅, (dinv M x c z).2.pay ∅⟩ le_rfl) (by simp; /-> ⊢ 2 * ↑t.size - 2 + 2 * ↑c.size ≤ 2 * (↑t.size + ↑c.size) - 2 -/ omega)

theorem Top.inv [Fintype α] (M : Model α ℝ) {t : Top j} (ok : t.Ok) : Inv 21 ∅ ∅ (t.on M) := by
  have e (A) : t.on M A = ∑ x : Fin j → α, (if univ.image x ⊆ A then 1 else 0) * (t.eval (M.on A) x).b := by
    rw [Top.on, ← Fintype.sum_ite_mem]; simp only [Fintype.mem_piFinset, image_subset_iff]; /-> ⊢ (∑ x, if ∀ (a : Fin j), x a ∈ A then (eval (M.on A) x t).b else 0) = ∑ x, (if ∀ x_1 ∈ univ, x x_1 ∈ A then 1 else 0) * (eval (M.on A) x t).b -/ simp
  rw [funext e]
  --> ⊢ Inv 21 ∅ ∅ fun x => ∑ x_1, (if image x_1 univ ⊆ x then 1 else 0) * (eval (M.on x) x_1 t).b
  refine .sum fun x => .mul (.ind (n := 2 * j) (p := fun U Q => U = Q ∧ Q = univ.image x) _ _ 1
    (by grw [card_image_le]; simp) ⟨rfl, rfl⟩) (DInv.snd (n := 21 - 2 * j) (T := univ.image x) ?_)
  --> x : Fin j → α  ⊢ DInv (21 - 2 * ↑j) (image x univ) fun x_1 => eval (M.on x_1) x t
  have (l : List (Node j)) : DInv (2 * (l.map Node.size).sum) (univ.image x)
      fun A => (l.map fun s => (M.on A).dsum (s.eval (M.on A) x)).prod := by
    induction l with
    --> ⊢ DInv (2 * ↑(List.map Node.size []).sum) (image x univ) fun A => (List.map … []).prod
    | nil => exact .const fun _ => rfl
    --> s : Node j
    --> ih : DInv (2 * ↑(List.map Node.size l).sum) (image x univ) fun A => (List.map (fun s => (M.on A).dsum (Node.eval (M.on A) x s)) l).prod
    --> ⊢ DInv (2 * ↑(List.map Node.size (s :: l)).sum) (image x univ) fun A => (List.map … (s :: l)).prod
    | cons s l ih => exact .mul (.dsum M (s.dinv M x)) ih (by grind)
  unfold Top.eval; split
  --> h✝ : Function.Injective x
  --> ⊢ DInv (21 - 2 * ↑j) (image x univ) fun x_1 => (∏ b, ∏ a with a < b, Line.eval (M.on x_1) (t.lines a b) (x a) (x b)) * (List.map (fun s => (M.on x_1).dsum (Node.eval (M.on x_1) x s)) t.trees).prod
  · exact .mul (.const fun _ => rfl) (this _) (by have := ok.size; unfold Top.size at this; /-> this : j + (List.map Node.size t.trees).sum ≤ 10  ⊢ 0 + 2 * ↑(List.map Node.size t.trees).sum ≤ 21 - 2 * ↑j -/ omega)
  --> h✝ : ¬Function.Injective x  ⊢ DInv (21 - 2 * ↑j) (image x univ) fun x => 0
  · exact ⟨.zero, .zero⟩

namespace Vars

@[simps] def comap {R : Type} [CommRing R] (D : Vars α R) (f : β → α) : Vars β R :=
  { D with
    K q := (D.K q).submatrix f f, J := D.J.submatrix f f, sig := D.sig ∘ f, K_comm _ _ _ := D.K_comm ..,
    J_comm _ _ := D.J_comm .., K_self _ _ := D.K_self .., J_self _ := D.J_self _ }

variable (D : Vars α ℝ)

@[simps] def mask (A : Finset α) : Vars α ℝ :=
  { D with
    K q := of fun x y => (if x ∈ A then 1 else 0) * (if y ∈ A then 1 else 0) * D.K q x y
    J := of fun x y => (if x ∈ A then 1 else 0) * (if y ∈ A then 1 else 0) * D.J x y
    sig x := (if x ∈ A then 1 else 0) * D.sig x
    K_comm q x y := by simp only [of_apply, D.K_comm q x]; /-> ⊢ ((if x ∈ A then 1 else 0) * if y ∈ A then 1 else 0) * D.K q y x = ((if y ∈ A then 1 else 0) * if x ∈ A then 1 else 0) * D.K q y x -/ ring
    J_comm x y := by simp only [of_apply, D.J_comm x]; /-> ⊢ ((if x ∈ A then 1 else 0) * if y ∈ A then 1 else 0) * D.J y x = ((if y ∈ A then 1 else 0) * if x ∈ A then 1 else 0) * D.J y x -/ ring
    K_self := by simp +contextual [D.K_self]
    J_self := by simp [D.J_self] }

variable [Fintype β]

abbrev lines : Model α ℝ := ⟨fun q x y => D.K q x y, fun x y => D.J x y, D.sig, 0⟩

theorem top_comap (f : β ↪ α) {t : Top j} (ok : t.Ok) : (D.comap f).top t = t.on D.lines (univ.map f) := by
  have G : Gauge (D.comap f).model (D.lines.on (univ.map f)) f (.id ℝ) 1 1 1 := by
    constructor <;> simp +contextual [f.injective, mul_sum]
  rw [Top.on]
  --> ⊢ (D.comap ⇑f).top t = ∑ x ∈ Fintype.piFinset fun x => Finset.map f univ, (Top.eval (D.lines.on (Finset.map f univ)) x t).b
  conv_rhs => arg 1; rw [map_eq_image, Fintype.piFinset_image]
  --> ⊢ (D.comap ⇑f).top t = ∑ x ∈ image (fun b a => f (b a)) (Fintype.piFinset fun x => univ), …
  exact ((sum_image f.injective.comp_left.injOn).trans (by simp [G.top _ ok, top])).symm

variable [Fintype α]

theorem top_mask (f : β ↪ α) {t : Top j} (ok : t.Ok) : (D.mask (univ.map f)).top t = (D.comap f).top t := by
  rw [show D.comap f = (D.mask (univ.map f)).comap f by ext <;> simp, top_comap _ f ok]
  --> ⊢ (D.mask (Finset.map f univ)).top t = t.on (D.mask (Finset.map f univ)).lines (Finset.map f univ)
  generalize univ.map f = A
  --> A : Finset α  ⊢ (D.mask A).top t = t.on (D.mask A).lines A
  have G : Gauge ((D.mask A).model.on A) (D.mask A).model id (.id ℝ) 1 1 fun x => if x ∈ A then 1 else 0 := by
    constructor <;> simp +contextual [Function.injective_id, GoodDeg, mul_sum]
  rw [Top.on, ← Fintype.sum_ite_mem]
  --> ⊢ (D.mask A).top t = ∑ i, if i ∈ Fintype.piFinset fun x => A then (Top.eval ((D.mask A).lines.on A) i t).b else 0
  refine sum_congr rfl fun x _ => (congrArg Dual.b (G.top x ok)).trans ?_
  --> x : Fin j → α;  x✝ : x ∈ univ
  --> ⊢ (Dual.const (1 ^ t.total Elem.spin * 1 ^ t.total 1 * ∏ i, (if x i ∈ A then 1 else 0) ^ t.deg i) * (Dual.map (RingHom.id ℝ) (1 * 1)) (Top.eval ((D.mask A).model.on A) x t)).b = if x ∈ Fintype.piFinset fun x => A then (Top.eval ((D.mask A).lines.on A) x t).b else 0
  simp [(ok.deg _).2, Fintype.prod_boole, -MonoidWithZeroHom.map_ite_one_zero]; /-> ⊢ (if ∀ (i : Fin j), x i ∈ A then ….b else 0) = if ∀ (i : Fin j), x i ∈ A then … else 0 -/ rfl

/-! ### The right side has degree ten -/

theorem word_apply {R : Type} [CommRing R] (D : Vars α R) (g : Word) (x y : α) :
    D.word g x y = if g.1 = 0 then D.sigIf g.2 x y else
    D.sigIf (g.1 < 0) x x * D.K g.1.natAbs x y * D.sigIf (g.1 < 0 ↔ g.2) y y := by
  unfold word sigIf; split <;> simp only [mul_diagonal, diagonal_mul, diagonal_apply_eq]

theorem inv_sigIf (b : Bool) (x y : α) : Inv 0 {x} ∅ fun A => (D.mask A).sigIf b x y :=
  .ite (fun _ => .ite (fun _ => (Deg.mem x).mul (show Inv 0 ∅ ∅ _ from .const _)) fun _ => .const _) fun _ => .zero

theorem inv_line (x y : α) (c : ℝ) : Inv 0 {x, y} ∅ fun A => (if x ∈ A then 1 else 0) * (if y ∈ A then 1 else 0) * c :=
  .mul (show Inv 0 {x, y} ∅ _ from (Deg.mem x).mul (.mem y)) (show Inv 0 ∅ ∅ _ from .const _)

theorem induct {F H B : ℕ → Prop} (F0 : F 0) (H0 : H 0) (hF : ∀ n, (∀ m ≤ n, F m) → (∀ m ≤ n, B m) → F (n + 1))
    (hH : ∀ n, (∀ m ≤ n, F m) → (∀ m ≤ n, H m) → H (n + 1))
    (hB : ∀ n, (∀ m < n, F m) → (∀ m ≤ n, H m) → (∀ m < n, B m) → B n) (n : ℕ) : F n ∧ H n ∧ B n := by
  induction n using Nat.case_strong_induction_on with
  --> ⊢ F 0 ∧ H 0 ∧ B 0
  | hz => exact ⟨F0, H0, hB 0 (by simp) (by simpa) (by simp)⟩
  | hi n ih =>
    --> ih : ∀ m ≤ n, F m ∧ H m ∧ B m  ⊢ F (n + 1) ∧ H (n + 1) ∧ B (n + 1)
    have := hH n (by grind) (by grind)
    --> this : H (n + 1)
    exact ⟨hF n (by grind) (by grind), this, hB _ (by grind) (by clear hH hB hF; grind) (by grind)⟩

theorem inv_self (n : ℕ) (x z : α) : Inv (n + 1) ∅ {x, z} fun A => (D.mask A).self n x z := by
  have Z {n : ℕ} {F : Finset α → Finset α → Matrix α α ℝ} (h : ∀ S x z, Inv (n - #S) (insert x S) {z} (F · S x z)) (S x z) :
      Inv (n + 1 - #S) S {x, z} fun A => mulZ (F A) S x z :=
    .ite (fun m => .add ((h _ x z).pay ∅ (by have := card_erase_add_one m; grind)) ((h _ x z).pay ∅))
      fun m => .mul (show Inv 0 ∅ ∅ _ from .const _) (show Inv (n + 1 - #S) S {x, z} _ from (h _ x z).pay {x})
  refine ((induct (F := fun n => ∀ S x z, Inv (n + 1 - #S) S {x, z} fun A => mulZ ((D.mask A).field n) S x z)
    (H := fun n => ∀ g x z, Inv n {x, z} ∅ fun A => (D.mask A).slid n g x z)
    (B := fun n => ∀ x z, Inv n {x, z} ∅ fun A => (D.mask A).bare n x z) (Z fun S x z => ?_) (fun g x z => ?_)
    (fun n F B => Z fun S x z => ?_) (fun n F H g x z => ?_) (fun n F H B x z => ?_) n).1 ∅ x z).pay ∅ <;> clear Z
  --> S : Finset α  ⊢ Inv (↑0 - ↑(#S)) (insert x S) {z} fun x_1 => (D.mask x_1).field 0 S x z
  · simp only [field, apply_ite fun M : Matrix α α ℝ => M x z]
    --> ⊢ Inv (↑0 - ↑(#S)) (insert x S) {z} fun x_1 => if S = ∅ then 1 x z else 0 x z
    exact .ite (fun e => .ite (fun e' => .const _ (by simp [e']) (by simp [e])) fun _ => .zero) fun _ => .zero
  --> g : Word  ⊢ Inv ↑0 {x, z} ∅ fun A => (D.mask A).slid 0 g x z
  · simp only [slid, word_apply]
    --> ⊢ Inv ↑0 {x, z} ∅ fun A => if g.1 = 0 then (D.mask A).sigIf g.2 x z else (D.mask A).sigIf (decide (g.1 < 0)) x x * (D.mask A).K g.1.natAbs x z * (D.mask A).sigIf (decide (g.1 < 0 ↔ g.2 = true)) z z
    exact .ite (fun _ => (D.inv_sigIf _ x z).pay ∅) fun _ =>
      .mul (show Inv 0 {x, z} ∅ _ from (D.inv_sigIf _ x x).mul (inv_line x z _)) (D.inv_sigIf _ z z)
  --> F : ∀ m ≤ n, ∀ (S : Finset α) (x z : α), Inv (↑m + 1 - ↑(#S)) S {x, z} fun A => mulZ ((D.mask A).field m) S x z
  --> B : ∀ m ≤ n, ∀ (x z : α), Inv ↑m {x, z} ∅ fun A => (D.mask A).bare m x z;  S : Finset α
  --> ⊢ Inv (↑(n + 1) - ↑(#S)) (insert x S) {z} fun x_1 => (D.mask x_1).field (n + 1) S x z
  · simp only [field, apply_ite fun M : Matrix α α ℝ => M x z, Matrix.sum_apply]
    --> ⊢ Inv (↑(n + 1) - ↑(#S)) (insert x S) {z} fun x_1 => if S = ∅ then 0 x z else ∑ c, ((D.mask x_1).bare ↑c * mulZ ((D.mask x_1).field (n - ↑c)) S) x z
    exact .ite (fun _ => .zero) fun _ => .sum fun m => .sum fun y => (B m m.is_le x y).mul (F (n - m) (by omega) S y z)
  --> F : ∀ m ≤ n, ∀ (S : Finset α) (x z : α), Inv (↑m + 1 - ↑(#S)) S {x, z} fun A => mulZ ((D.mask A).field m) S x z
  --> H : ∀ m ≤ n, ∀ (g : Word) (x z : α), Inv ↑m {x, z} ∅ fun A => (D.mask A).slid m g x z;  g : Word
  --> ⊢ Inv ↑(n + 1) {x, z} ∅ fun A => (D.mask A).slid (n + 1) g x z
  · have e (D : Vars α ℝ) (M : Matrix α α ℝ) (b) : (M * D.sigIf b) x z = M x z * D.sigIf b z z := by simp [sigIf]
    simp only [slid, Matrix.sum_apply, twist, e]
    --> ⊢ Inv ↑(n + 1) {x, z} ∅ fun A => ∑ x_1, ((D.mask A).slid (n - ↑x_1) (next (↑x_1) g) * mulZ ((D.mask A).field ↑x_1) ∅) x z * (D.mask A).sigIf (decide (↑x_1 % 2 = 1 ∧ g.2 = true)) z z
    exact .sum fun m => .mul (show Inv (n + 1) {x, z} ∅ _ from
      .sum fun y => (H (n - m) (by omega) _ x y).mul (F m m.is_le ∅ y z)) (D.inv_sigIf _ z z)
  --> F : ∀ m < n, ∀ (S : Finset α) (x z : α), Inv (↑m + 1 - ↑(#S)) S {x, z} fun A => mulZ ((D.mask A).field m) S x z
  --> H : ∀ m ≤ n, ∀ (g : Word) (x z : α), Inv ↑m {x, z} ∅ fun A => (D.mask A).slid m g x z
  --> B : ∀ m < n, ∀ (x z : α), Inv ↑m {x, z} ∅ fun A => (D.mask A).bare m x z
  --> ⊢ Inv ↑n {x, z} ∅ fun A => (D.mask A).bare n x z
  · have G (m) (h : m ≤ n) (x z) : Inv m {x, z} ∅ fun A => (D.mask A).sym ((D.mask A).slid m (1, true)) x z :=
      .mul (show Inv 0 ∅ ∅ _ from .const D.half) (show Inv m {x, z} ∅ _ from .add (H m h _ x z) ((H m h _ z x).pay ∅))
    unfold bare
    --> ⊢ Inv ↑n {x, z} ∅ fun A => ((D.mask A).sym ((D.mask A).slid n (1, true)) - ∑ c, ∑ m, (D.mask A).sym ((D.mask A).slid (n - ↑c - 1 - ↑m) (1, true)) * mulZ ((D.mask A).field ↑m) ∅ * (D.mask A).bare ↑c) x z
    simp only [Matrix.sub_apply, Matrix.sum_apply, show ∀ a b : ℝ, a - b = a + -1 * b by grind]
    --> ⊢ Inv ↑n {x, z} ∅ fun A => (D.mask A).sym ((D.mask A).slid n (1, true)) x z + -1 * ∑ x_1, ∑ c, ((D.mask A).sym ((D.mask A).slid (n - ↑x_1 - 1 - ↑c) (1, true)) * mulZ ((D.mask A).field ↑c) ∅ * (D.mask A).bare ↑x_1) x z
    exact .add (G n le_rfl x z) <| .mul (show Inv 0 ∅ ∅ _ from .const _) <| show Inv n {x, z} ∅ _ from
      .sum fun c => .sum fun m => .sum fun y => .mul (show Inv (n - c) {x} {y} _ from
        .sum fun w => (G (n - c - 1 - m) (by omega) x w).mul (F m (by omega) ∅ w y)) (B c c.2 y z)

theorem inv_rhs {n : ℕ} (h : n ≤ 21) : Inv 21 ∅ ∅ fun A => (D.mask A).rhs n :=
  .mul (show Inv 0 ∅ ∅ _ from .const _) <| show Inv 21 ∅ ∅ _ from
    .sum fun x => .sum fun y => .mul (.add (inv_line x y _) (.const _)) (D.inv_self (n - 1) y x)

/-! ### Points with zero rows don't count -/

theorem self_eq_zero (h : D.K 1 = 0) (n : ℕ) : D.self n = 0 := by
  refine (induct (F := fun n => mulZ (D.field n) ∅ = 0) (H := (D.slid · (1, true) = 0)) (B := (D.bare · = 0))
    ?_ ?_ (fun n _ B => ?_) (fun n F _ => ?_) (fun n _ H B => ?_) n).1
  --> ⊢ mulZ (D.field 0) ∅ = 0
  · ext; /-> i✝ j✝ : α  ⊢ mulZ (D.field 0) ∅ i✝ j✝ = 0 i✝ j✝ -/ simp [field, mulZ]
  --> ⊢ D.slid 0 (1, true) = 0
  · simp [slid, word, h]
  --> x✝ : ∀ m ≤ n, mulZ (D.field m) ∅ = 0;  B : ∀ m ≤ n, D.bare m = 0  ⊢ mulZ (D.field (n + 1)) ∅ = 0
  · ext; rw [mulZ]; /-> i✝ j✝ : α  ⊢ of (fun x z => if x ∈ ∅ then D.field (n + 1) (∅.erase x) x z + D.field (n + 1) ∅ x z else 2 * D.field (n + 1) (insert x ∅) x z) i✝ j✝ = 0 i✝ j✝ -/ simp [field, B, Fin.is_le]
  --> F : ∀ m ≤ n, mulZ (D.field m) ∅ = 0;  x✝ : ∀ m ≤ n, D.slid m (1, true) = 0
  --> ⊢ D.slid (n + 1) (1, true) = 0
  · simp [slid, F, Fin.is_le]
  --> x✝ : ∀ m < n, mulZ (D.field m) ∅ = 0;  H : ∀ m ≤ n, D.slid m (1, true) = 0;  B : ∀ m < n, D.bare m = 0
  --> ⊢ D.bare n = 0
  · rw [bare]; /-> ⊢ D.sym (D.slid n (1, true)) - ∑ c, ∑ m, D.sym (D.slid (n - ↑c - 1 - ↑m) (1, true)) * mulZ (D.field ↑m) ∅ * D.bare ↑c = 0 -/ simp [B, H, sym]

theorem self_comap (f : β ↪ α) (h : ∀ q x y, y ∉ Set.range f → D.K q (f x) y = 0) (n : ℕ) (x z : β) :
    D.self n (f x) (f z) = (D.comap f).self n x z := by
  let P : Matrix α β ℝ := of fun y x => if y = f x then 1 else 0
  let E (M : Matrix α α ℝ) (m : Matrix β β ℝ) := M * P = P * m ∧ Pᵀ * M = m * Pᵀ
  have ent {M : Matrix α α ℝ} {m : Matrix β β ℝ} :
      M * P = P * m ↔ (∀ x z, M (f x) (f z) = m x z) ∧ ∀ y z, (∀ x, y ≠ f x) → M y (f z) = 0 := by
    have (y : α) (z) : (M * P) y z = M y (f z) := by simp [P, mul_apply]
    simp only [← Matrix.ext_iff, this]
    --> ⊢ (∀ (i : α) (j : β), M i (f j) = (P * m) i j) ↔ …
    refine ⟨by simp +contextual [P, mul_apply], fun h y z => ?_⟩
    --> h : (∀ (x z : β), M (f x) (f z) = m x z) ∧ ∀ (y : α) (z : β), (∀ (x : β), y ≠ f x) → M y (f z) = 0
    --> y : α  ⊢ M y (f z) = (P * m) y z
    by_cases! e : ∃ x, y = f x
    --> e : ∃ x, y = f x
    · obtain ⟨x, rfl⟩ := e; /-> ⊢ M (f x) (f z) = (P * m) (f x) z -/ simp [P, mul_apply, h]
    --> e : ∀ (x : β), y ≠ f x
    · simp [P, mul_apply, h, e]
  have tr {M m} (a : E M m) : E Mᵀ mᵀ := ⟨by simpa using congrArg transpose a.2, by simpa using congrArg transpose a.1⟩
  have mul {M m N n} (a : E M m) (b : E N n) : E (M * N) (m * n) :=
    ⟨by rw [Matrix.mul_assoc, b.1, ← Matrix.mul_assoc, a.1, Matrix.mul_assoc],
      by rw [← Matrix.mul_assoc, a.2, Matrix.mul_assoc, b.2, Matrix.mul_assoc]⟩
  have sum {k} {M m : Fin k → _} (a : ∀ i, E (M i) (m i)) : E (∑ i, M i) (∑ i, m i) := by
    simp [E, Matrix.sum_mul, Matrix.mul_sum, (a _).1, (a _).2]
  have base {M : Matrix α α ℝ} {m} (a : m = M.submatrix f f)
      (b : ∀ y z, (∀ x, y ≠ f x) → M y (f z) = 0 ∧ M (f z) y = 0) : E M m := by
    refine ⟨?_, transpose_injective ?_⟩ <;> simp +contextual [ent, a, b]
  have sig (b) : E (D.sigIf b) ((D.comap f).sigIf b) :=
    base (by simp [sigIf]) fun y z e => by simp [sigIf, e z, (e z).symm]
  let X (F : Finset α → Matrix α α ℝ) (G : Finset β → Matrix β β ℝ) :=
    ∃ m : Finset α → _, (∀ S, E (F S) (m S)) ∧ ∀ S, G S = m (S.map f)
  have Z {F G} (a : X F G) : X (mulZ F) (mulZ G) := by
    obtain ⟨m, a, e⟩ := a
    --> m : Finset α → Matrix β β ℝ;  a : ∀ (S : Finset α), E (F S) (m S)
    --> e : ∀ (S : Finset β), G S = m (Finset.map f S)
    have b (S) := ent.1 (a S).1
    --> b : ∀ (S : Finset α), (∀ (x z : β), F S (f x) (f z) = m S x z) ∧ ∀ (y : α) (z : β), (∀ (x : β), y ≠ f x) → F S y (f z) = 0
    have c (S) := (ent.1 (tr (a S)).1).2
    --> c : ∀ (S : Finset α) (y : α) (z : β), (∀ (x : β), y ≠ f x) → (F S)ᵀ y (f z) = 0
    refine ⟨fun S => (mulZ F S).submatrix f f, fun S => base rfl fun y z h => ?_, fun S => ?_⟩
    --> S : Finset α;  y : α;  h : ∀ (x : β), y ≠ f x  ⊢ mulZ F S y (f z) = 0 ∧ mulZ F S (f z) y = 0
    · simp only [transpose_apply] at c; /-> c : ∀ (S : Finset α) (y : α) (z : β), (∀ (x : β), y ≠ f x) → F S (f z) y = 0 -/ simp [mulZ, b, c, h]
    --> S : Finset β  ⊢ mulZ G S = (fun S => (mulZ F S).submatrix ⇑f ⇑f) (Finset.map f S)
    · ext; /-> ⊢ mulZ G S i✝ j✝ = (fun S => (mulZ F S).submatrix ⇑f ⇑f) (Finset.map f S) i✝ j✝ -/ simp [mulZ, b, e]
  have Z0 {F G} : X F G → E (F ∅) (G ∅) := fun ⟨m, a, e⟩ => e ∅ ▸ a ∅
  refine (ent.1 (Z0 (induct (F := fun n => X (mulZ (D.field n)) (mulZ ((D.comap f).field n)))
    (H := fun n => ∀ g, E (D.slid n g) ((D.comap f).slid n g)) (B := fun n => E (D.bare n) ((D.comap f).bare n))
    (Z ?_) (fun g => ?_) (fun n F B => Z ?_) (fun n F H g => ?_) (fun n F H B => ?_) n).1).1).1 x z
  --> ⊢ X (D.field 0) ((D.comap ⇑f).field 0)
  · exact ⟨fun S => if S = ∅ then 1 else 0, fun S => by by_cases e : S = ∅ <;> simp [E, field, e], by simp [field]⟩
  --> g : Word  ⊢ E (D.slid 0 g) ((D.comap ⇑f).slid 0 g)
  · simp only [slid, word]; split
    --> h✝ : g.1 = 0  ⊢ E (D.sigIf g.2) ((D.comap ⇑f).sigIf g.2)
    exacts [sig _, mul (mul (sig _) (base rfl fun y z e => by simp [D.K_comm _ y, h _ z y (by grind)])) (sig _)]
  --> F : ∀ m ≤ n, X (mulZ (D.field m)) (mulZ ((D.comap ⇑f).field m))
  --> B : ∀ m ≤ n, E (D.bare m) ((D.comap ⇑f).bare m)  ⊢ X (D.field (n + 1)) ((D.comap ⇑f).field (n + 1))
  · choose! G a e using F
    --> G : ℕ → Finset α → Matrix β β ℝ;  a : ∀ m ≤ n, ∀ (S : Finset α), E (mulZ (D.field m) S) (G m S)
    --> e : ∀ m ≤ n, ∀ (S : Finset β), mulZ ((D.comap ⇑f).field m) S = G m (Finset.map f S)
    refine ⟨fun S => if S = ∅ then 0 else ∑ m : Fin (n + 1), (D.comap f).bare m * G (n - m) S, fun S => ?_, by simp [field, e]⟩
    --> S : Finset α
    --> ⊢ E (D.field (n + 1) S) ((fun S => if S = ∅ then 0 else ∑ m, (D.comap ⇑f).bare ↑m * G (n - ↑m) S) S)
    simp only [field]; split
    --> h✝ : S = ∅  ⊢ E 0 0
    exacts [by simp [E], sum fun m => mul (B m m.is_le) (a _ (by omega) S)]
  --> F : ∀ m ≤ n, X (mulZ (D.field m)) (mulZ ((D.comap ⇑f).field m))
  --> H : ∀ m ≤ n, ∀ (g : Word), E (D.slid m g) ((D.comap ⇑f).slid m g);  g : Word
  --> ⊢ E (D.slid (n + 1) g) ((D.comap ⇑f).slid (n + 1) g)
  · simp only [slid]; /-> ⊢ E (∑ m, D.slid (n - ↑m) (next (↑m) g) * mulZ (D.field ↑m) ∅ * D.twist (↑m) g) (∑ m, (D.comap ⇑f).slid (n - ↑m) (next (↑m) g) * mulZ ((D.comap ⇑f).field ↑m) ∅ * (D.comap ⇑f).twist (↑m) g) -/ exact sum fun m => mul (mul (H _ (by omega) _) (Z0 (F m m.is_le))) (sig _)
  --> F : ∀ m < n, X (mulZ (D.field m)) (mulZ ((D.comap ⇑f).field m))
  --> H : ∀ m ≤ n, ∀ (g : Word), E (D.slid m g) ((D.comap ⇑f).slid m g)
  --> B : ∀ m < n, E (D.bare m) ((D.comap ⇑f).bare m)  ⊢ E (D.bare n) ((D.comap ⇑f).bare n)
  · have G (m) (h : m ≤ n) (g) : E (D.sym (D.slid m g)) ((D.comap f).sym ((D.comap f).slid m g)) := by
      have a := H m h g
      --> a : E (D.slid m g) ((D.comap ⇑f).slid m g)
      simp [E, sym, Matrix.add_mul, Matrix.mul_add, a.1, a.2, (tr a).1, (tr a).2]
    have sub {M m N n} (a : E M m) (b : E N n) : E (M - N) (m - n) := by
      simp [E, Matrix.sub_mul, Matrix.mul_sub, a.1, a.2, b.1, b.2]
    unfold bare
    --> ⊢ E (D.sym (D.slid n (1, true)) - ∑ c, ∑ m, D.sym (D.slid (n - ↑c - 1 - ↑m) (1, true)) * mulZ (D.field ↑m) ∅ * D.bare ↑c) ((D.comap ⇑f).sym ((D.comap ⇑f).slid n (1, true)) - ∑ c, ∑ m, (D.comap ⇑f).sym ((D.comap ⇑f).slid (n - ↑c - 1 - ↑m) (1, true)) * mulZ ((D.comap ⇑f).field ↑m) ∅ * (D.comap ⇑f).bare ↑c)
    exact sub (G n le_rfl _) (sum fun c => sum fun m => mul (mul (G _ (by omega) _) (Z0 (F m (by omega)))) (B c c.2))

theorem rhs_mask (f : β ↪ α) (n : ℕ) : (D.mask (univ.map f)).rhs n = (D.comap f).rhs n := by
  have e := (D.mask (univ.map f)).self_comap f (by simp +contextual) (n - 1)
  --> e : ∀ (x z : β), (D.mask (Finset.map f univ)).self (n - 1) (f x) (f z) = ((D.mask (Finset.map f univ)).comap ⇑f).self (n - 1) x z
  rw [← show D.comap f = (D.mask (univ.map f)).comap f by ext <;> simp] at e
  --> e : ∀ (x z : β), (D.mask (Finset.map f univ)).self (n - 1) (f x) (f z) = (D.comap ⇑f).self (n - 1) x z
  simp only [rhs, add_mul, one_mul, trace_add]
  --> ⊢ ↑n * (((D.mask (Finset.map f univ)).J * (D.mask (Finset.map f univ)).self (n - 1)).trace + ((D.mask (Finset.map f univ)).self (n - 1)).trace) = ↑n * (((D.comap ⇑f).J * (D.comap ⇑f).self (n - 1)).trace + ((D.comap ⇑f).self (n - 1)).trace)
  symm; congr 2 <;> refine Fintype.sum_of_injective f f.injective _ _ (fun y h => ?_) fun x => ?_
  --> y : α;  h : y ∉ Set.range ⇑f
  --> ⊢ ((D.mask (Finset.map f univ)).J * (D.mask (Finset.map f univ)).self (n - 1)).diag y = 0
  · simp_all [mul_apply]
  --> x : β
  --> ⊢ ….diag x = ((D.mask (Finset.map f univ)).J * (D.mask (Finset.map f univ)).self (n - 1)).diag (f x)
  · apply Fintype.sum_of_injective f f.injective <;> simp +contextual [e]
  --> y : α;  h : y ∉ Set.range ⇑f  ⊢ ((D.mask (Finset.map f univ)).self (n - 1)).diag y = 0
  · refine (self_comap _ (.punit y) (by simp_all [Function.Embedding.punit]) _ () ()).trans ?_
    --> ⊢ ((D.mask (Finset.map f univ)).comap ⇑(Function.Embedding.punit y)).self (n - 1) () () = 0
    rw [self_eq_zero _ (by ext; simp_all [Function.Embedding.punit])]; /-> ⊢ 0 () () = 0 -/ rfl
  --> x : β  ⊢ ((D.comap ⇑f).self (n - 1)).diag x = ((D.mask (Finset.map f univ)).self (n - 1)).diag (f x)
  · exact (e x x).symm

end Vars

theorem Circuit.Holds.lift {C : Circuit} {n : ℕ} (h : C.Holds n) (hn : n ≤ 21) (ok : ∀ t ∈ C, t.top.Ok)
    [Fintype α] [Nonempty α] (D : Vars α ℝ) : D.lhs C n = D.rhs n := by
  have e {α β} [Fintype α] [Fintype β] [DecidableEq α] [DecidableEq β] (D : Vars α ℝ) (f : β ↪ α) :
      (D.mask (univ.map f)).lhs C n = (D.comap f).lhs C n :=
    congrArg _ (List.map_congr_left fun t m => by rw [D.top_mask f (ok t m)]; /-> D✝ : Vars α✝ ℝ;  β : Type;  f : β ↪ α;  t : Term;  m : t ∈ C  ⊢ (if t.order = n then 1 else 0) * (↑t.coef * (List.map (D.mask (Finset.map f univ)).kap t.loops).prod) * (D.comap ⇑f).top t.top = (if t.order = n then 1 else 0) * (↑t.coef * (List.map (D.comap ⇑f).kap t.loops).prod) * (D.comap ⇑f).top t.top -/ rfl)
  have sub (A : Finset α) : univ.map (.subtype (· ∈ A)) = A := by ext; /-> a✝ : α  ⊢ a✝ ∈ Finset.map (Function.Embedding.subtype fun x => x ∈ A) univ ↔ a✝ ∈ A -/ simp
  have d : Inv 21 ∅ ∅ fun A => (D.mask A).lhs C n := by
    clear h e
    induction C with
    --> ok : ∀ t ∈ [], t.top.Ok  ⊢ Inv 21 ∅ ∅ fun A => (D.mask A).lhs [] n
    | nil => exact .zero
    | cons t C ih =>
      --> t : Term;  C : List Term;  ih : (∀ t ∈ C, t.top.Ok) → Inv 21 ∅ ∅ fun A => (D.mask A).lhs C n
      --> ok : ∀ t_1 ∈ t :: C, t_1.top.Ok  ⊢ Inv 21 ∅ ∅ fun A => (D.mask A).lhs (t :: C) n
      rw [List.forall_mem_cons] at ok
      --> ok : t.top.Ok ∧ ∀ x ∈ C, x.top.Ok
      refine .add (.mul (show Inv 0 ∅ ∅ _ from .const (_ * (_ * (t.loops.map D.kap).prod))) (show Inv 21 ∅ ∅ _ from ?_)) (ih ok.2)
      --> ⊢ Inv 21 ∅ ∅ fun A => (D.mask A).top t.top
      convert Top.inv D.lines ok.1 with A
      --> A : Finset α  ⊢ (D.mask A).top t.top = t.top.on D.lines A
      rw [← sub A, D.top_mask _ ok.1, D.top_comap _ ok.1]
  have := Deg.eq_zero (d.add (.mul (show Inv 0 ∅ ∅ _ from .const (-1)) (D.inv_rhs hn))) (fun A hA => ?_) univ
  --> this : (D.mask univ).lhs C n + -1 * (D.mask univ).rhs n = 0
  · rw [show D.mask univ = D by ext <;> simp] at this; /-> this : D.lhs C n + -1 * D.rhs n = 0 -/ linarith
  --> A : Finset α;  hA : #A ≤ 10  ⊢ (D.mask A).lhs C n + -1 * (D.mask A).rhs n = 0
  obtain ⟨f⟩ : Nonempty (A ↪ Fin 10) := Function.Embedding.nonempty_of_card_le (by simpa)
  obtain ⟨g, hg⟩ := f.injective.surjective_comp_right (Function.Embedding.subtype (· ∈ A))
  --> g : Fin 10 → α;  hg : (fun g => g ∘ ⇑f) g = ⇑(Function.Embedding.subtype fun x => x ∈ A)
  have := h ((D.comap g).mask (univ.map f))
  --> this : ((D.comap g).mask (Finset.map f univ)).lhs C n = ((D.comap g).mask (Finset.map f univ)).rhs n
  rw [← sub A]
  --> ⊢ (D.mask (Finset.map (Function.Embedding.subtype fun x => x ∈ A) univ)).lhs C n + -1 * (D.mask (Finset.map (Function.Embedding.subtype fun x => x ∈ A) univ)).rhs n = 0
  simp only [e, Vars.rhs_mask, ← hg, neg_one_mul, add_neg_eq_zero] at this ⊢
  --> this : ((D.comap g).comap ⇑f).lhs C n = ((D.comap g).comap ⇑f).rhs n
  --> ⊢ (D.comap (g ∘ ⇑f)).lhs C n = (D.comap (g ∘ ⇑f)).rhs n
  exact this

end Alg

end
end

section -- Alg.Box
/-! Large boxes. On them, the circuit tends to its value on the plane. -/

set_option autoImplicit false

noncomputable section

namespace Alg
open Fock (V sgn port)
open Finset Filter
open scoped Topology

def square (N : ℕ) : Finset V := Icc (-N : ℤ) N ×ˢ Icc (-N : ℤ) N

def area (N : ℕ) : ℝ := #(square N)

theorem area_eq (N : ℕ) : area N = (2 * N + 1) ^ 2 := by
  simp [area, square, sq, show (N + 1 + N : ℤ).toNat = 2 * N + 1 by omega]

theorem area_pos (N : ℕ) : 0 < area N := by rw [area_eq]; /-> ⊢ 0 < (2 * ↑N + 1) ^ 2 -/ positivity

theorem mem_square {N : ℕ} {x : V} : x ∈ square N ↔ max x.1.natAbs x.2.natAbs ≤ N := by
  simp only [square, mem_product, mem_Icc]; /-> ⊢ (-↑N ≤ x.1 ∧ x.1 ≤ ↑N) ∧ -↑N ≤ x.2 ∧ x.2 ≤ ↑N ↔ max x.1.natAbs x.2.natAbs ≤ N -/ omega

attribute [irreducible] square

theorem folner {φ : Finset V → ℝ} {a : ℝ} {b : ENNReal} (h : Dom φ a b) (hb : b ≠ ⊤) :
    Tendsto (fun N => (∑ x ∈ square N, φ (port (square N) x)) / area N) atTop (𝓝 a) := by
  refine Metric.tendsto_nhds.2 fun ε hε => ?_
  --> ε : ℝ;  hε : ε > 0
  --> ⊢ ∀ᶠ (x : ℕ) in atTop, dist ((∑ x_1 ∈ square x, φ (port (square x) x_1)) / area x) a < ε
  obtain ⟨U, hU⟩ := Metric.tendsto_atTop.1 (h.lim hb) _ (half_pos hε)
  --> U : Finset V;  hU : ∀ n ⊇ U, dist (φ n) a < ε / 2
  obtain ⟨R, hR⟩ := (U.image fun x => max x.1.natAbs x.2.natAbs).exists_le
  --> R : ℕ;  hR : ∀ i ∈ image (fun x => max x.1.natAbs x.2.natAbs) U, i ≤ R
  obtain ⟨C, hC⟩ : ∃ C, ∀ A, |φ A - a| ≤ C :=
    ⟨b.toReal + |a|, fun A => (abs_sub ..).trans (by simpa using ENNReal.toReal_mono hb (h.le A))⟩
  have l : Tendsto (fun N => area N / area (N + R)) atTop (𝓝 1) := by
    convert (tendsto_add_mul_div_add_mul_atTop_nhds (1 : ℝ) (2 * R + 1) 2 two_ne_zero).pow 2 using 2 <;>
      simp [area_eq, div_pow]
    --> ⊢ (2 * ↑x✝ + 1) ^ 2 / (2 * (↑x✝ + ↑R) + 1) ^ 2 = (1 + 2 * ↑x✝) ^ 2 / (2 * ↑R + 1 + 2 * ↑x✝) ^ 2
    ring
  rw [← map_add_atTop_eq_nat R, eventually_map]
  --> ⊢ ∀ᶠ (a_1 : ℕ) in atTop, dist ((∑ x ∈ square (a_1 + R), φ (port (square (a_1 + R)) x)) / area (a_1 + R)) a < ε
  filter_upwards [((l.const_sub 1).mul_const C).eventually_lt_const (u := ε / 2) (by simpa)] with N hN
  --> N : ℕ;  hN : (1 - area N / area (N + R)) * C < ε / 2
  --> ⊢ dist ((∑ x ∈ square (N + R), φ (port (square (N + R)) x)) / area (N + R)) a < ε
  have s : square N ⊆ square (N + R) := fun x => by simp only [mem_square]; /-> x : V  ⊢ max x.1.natAbs x.2.natAbs ≤ N → max x.1.natAbs x.2.natAbs ≤ N + R -/ omega
  have (x : V) : |φ (port (square (N + R)) x) - a| ≤ ε / 2 + C - if x ∈ square N then C else 0 := by
    split_ifs with m
    --> m : x ∈ square N  ⊢ |φ (port (square (N + R)) x) - a| ≤ ε / 2 + C - C
    · refine (hU _ fun y hy => ?_).le.trans (by simp)
      --> y : V;  hy : y ∈ U  ⊢ y ∈ port (square (N + R)) x
      have := hR _ (mem_image_of_mem _ hy)
      --> this : max y.1.natAbs y.2.natAbs ≤ R
      simp only [Fock.mem_port, mem_square, Prod.fst_add, Prod.snd_add] at m ⊢; /-> m : max x.1.natAbs x.2.natAbs ≤ N  ⊢ max (x.1 + y.1).natAbs (x.2 + y.2).natAbs ≤ N + R -/ omega
    --> m : x ∉ square N  ⊢ |φ (port (square (N + R)) x) - a| ≤ ε / 2 + C - 0
    · grw [hC]; /-> ⊢ C ≤ ε / 2 + C - 0 -/ linarith
  replace this := (abs_sum_le_sum_abs _ (square (N + R))).trans (sum_le_sum fun x _ => this x)
  --> this : |∑ i ∈ square (N + R), (φ (port (square (N + R)) i) - a)| ≤ ∑ i ∈ square (N + R), (ε / 2 + C - if i ∈ square N then C else 0)
  simp only [sum_sub_distrib, sum_ite_mem, inter_eq_right.2 s, sum_const, nsmul_eq_mul, ← area.eq_1] at this
  --> this : |∑ x ∈ square (N + R), φ (port (square (N + R)) x) - area (N + R) * a| ≤ area (N + R) * (ε / 2 + C) - area N * C
  have p := area_pos (N + R)
  --> p : 0 < area (N + R)
  rw [Real.dist_eq, div_sub' p.ne', abs_div, abs_of_pos p, div_lt_iff₀ p]
  --> ⊢ |∑ x ∈ square (N + R), φ (port (square (N + R)) x) - area (N + R) * a| < ε * area (N + R)
  field_simp at hN
  --> hN : (area (N + R) - area N) * C * 2 < area (N + R) * ε
  linarith

theorem Top.tendsto_on {j : ℕ} {t : Top j} (ok : t.Ok) (h : t.absValue ≠ ⊤) :
    Tendsto (fun N => t.on plane (square N) / area N) atTop (𝓝 t.value) := by
  classical
  have : NeZero j := ⟨ok.pos.ne'⟩
  refine (folner (.sum (s := fun A => (Fintype.piFinset fun _ => A).subtype Pinned)
    (fun x => (eventually_ge_atTop (univ.image x.1)).mono (by simp [image_subset_iff]))
    fun x => (t.dom x.1).2) h).congr fun N => congrArg (· / _) ?_
  --> N : ℕ
  --> ⊢ ∑ x ∈ square N, ∑ i ∈ Finset.subtype Pinned (Fintype.piFinset fun x_1 => port (square N) x), (eval (plane.on (port (square N) x)) (↑i) t).b = t.on plane (square N)
  generalize square N = A
  --> A : Finset V
  --> ⊢ ∑ x ∈ A, ∑ i ∈ Finset.subtype Pinned (Fintype.piFinset fun x_1 => port A x), (eval (plane.on (port A x)) (↑i) t).b = t.on plane A
  rw [Top.on, ← sum_fiberwise_of_maps_to (g := fun x : Fin j → V => x 0) (t := A) (by simp +contextual)]
  --> ⊢ … = ∑ j_1 ∈ A, ∑ i ∈ Fintype.piFinset fun x => A with i 0 = j_1, (eval (plane.on A) i t).b
  refine sum_congr rfl fun z _ => ?_
  --> z : V;  x✝ : z ∈ A
  --> ⊢ ∑ i ∈ Finset.subtype Pinned (Fintype.piFinset fun x => port A z), (eval (plane.on (port A z)) (↑i) t).b = ∑ i ∈ Fintype.piFinset fun x => A with i 0 = z, (eval (plane.on A) i t).b
  rw [sum_subtype_eq_sum_filter fun x => (t.eval (plane.on (port A z)) x).b]
  --> ⊢ ∑ x ∈ Fintype.piFinset fun x => port A z with Pinned x, (eval (plane.on (port A z)) x t).b = …
  refine sum_equiv (MulAction.toPerm (Fock.Iso.mk 1 z)) (by simp [pinned_iff, Fock.Iso.smul_def, add_comm z])
    fun x _ => (Top.eval_iso_aux ok _ (fun c f f' e => ?_) x).symm
  --> x : Fin j → V;  x✝ : x ∈ {x ∈ Fintype.piFinset fun x => port A z | Pinned x};  c : ℝ;  f f' : V → ℝ
  --> e : ∀ (y : V), f' ({ lin := 1, tr := z } • y) = c * f y  ⊢ ∑ y ∈ A, f' y = c * ∑ y ∈ port A z, f y
  rw [mul_sum]
  --> ⊢ ∑ y ∈ A, f' y = ∑ i ∈ port A z, c * f i
  exact (sum_equiv (MulAction.toPerm (Fock.Iso.mk 1 z)) (by simp [Fock.Iso.smul_def, add_comm z]) fun y _ => (e y).symm).symm

@[simps] def lattice : Vars V ℝ where
  K q := .of (Kern.kq q)
  J := .of Jline
  sig := sgn
  kap q := Kern.hq q 0
  half := 2⁻¹
  K_comm := Kern.kq_comm
  J_comm x y := if_congr (by simp; grind) rfl rfl
  K_self q x := by simp [Kern.kq, sgn]; /-> ⊢ (if (x.1 + x.2) % 2 = 1 then -Kern.hq q 0 else Kern.hq q 0) = if 2 ∣ x.1 + x.2 then Kern.hq q 0 else -Kern.hq q 0 -/ grind
  J_self := by simp [Jline]
  kap_odd q h := CharZero.eq_neg_self_iff.1 (by simpa [(Nat.odd_iff.2 h).neg_one_pow, Prod.mk_zero_zero] using Kern.hq_neg_fst q 0 0)
  two_half := by simp

def boxVars (N : ℕ) : Vars (square N) ℝ := lattice.comap (↑)

theorem Circuit.Holds.tendsto {C : Circuit} {n : ℕ} (h : C.Holds n) (hn : n ≤ 21) (ok : ∀ t ∈ C, t.top.Ok)
    (fin : ∀ t ∈ C, t.top.absValue ≠ ⊤) :
    Tendsto (fun N => (boxVars N).rhs n / area N) atTop (𝓝 (C.output fun m => if m = n then 1 else 0)) := by
  have (N : ℕ) : Nonempty (square N) := ⟨0, by simp [mem_square]⟩
  simp only [← h.lift hn ok, Vars.lhs, div_eq_mul_inv, ← List.sum_map_mul_right]
  --> ⊢ Tendsto (fun N => (List.map (fun b => (if b.order = n then 1 else 0) * (↑b.coef * (List.map (boxVars N).kap b.loops).prod) * (boxVars N).top b.top * (area N)⁻¹) C).sum) atTop …
  refine tendsto_list_sum _ fun t m => ((Top.tendsto_on (ok t m) (fin t m)).const_mul _).congr fun N => ?_
  --> t : Term;  m : t ∈ C;  N : ℕ
  --> ⊢ (fun m => if m = n then 1 else 0) t.order * t.scalar * (t.top.on plane (square N) / area N) = (if t.order = n then 1 else 0) * (↑t.coef * (List.map (boxVars N).kap t.loops).prod) * (boxVars N).top t.top * (area N)⁻¹
  rw [show (boxVars N).top t.top = _ from lattice.top_comap (.subtype _) (ok t m), univ_eq_attach, attach_map_val]
  --> ⊢ … = … * t.top.on lattice.lines (square N) * (area N)⁻¹
  exact (mul_assoc ..).symm

end Alg

end
end

section -- Alg.Near
/-! Sequences of matrices on the boxes, up to errors that are small in mean square. -/

set_option autoImplicit false

noncomputable section

namespace Alg
open Finset Filter Matrix
open scoped Topology

variable {α β ι : Type} [Fintype α] [Fintype β]

def Small (f : ℕ → ℝ) : Prop := ∀ ε > 0, ∀ᶠ N in atTop, f N ≤ ε * area N

namespace Small
variable {f g : ℕ → ℝ}

theorem of_tendsto (h : Tendsto (fun N => f N / area N) atTop (𝓝 0)) : Small f := fun _ e =>
  (h.eventually_le_const e).mono fun N => (div_le_iff₀ (area_pos N)).1

@[simp] theorem zero : Small fun _ => 0 := of_tendsto (by simp)

theorem add (h : Small f) (k : Small g) : Small fun N => f N + g N := fun ε e => by
  --> ⊢ ∀ᶠ (N : ℕ) in atTop, (fun N => f N + g N) N ≤ ε * area N
  filter_upwards [h _ (half_pos e), k _ (half_pos e)]; intros; /-> a✝² : ℕ;  a✝¹ : f a✝² ≤ ε / 2 * area a✝²;  a✝ : g a✝² ≤ ε / 2 * area a✝²  ⊢ f a✝² + g a✝² ≤ ε * area a✝² -/ linarith

theorem sum (s : Finset ι) {f : ι → ℕ → ℝ} (h : ∀ i, Small (f i)) : Small fun N => ∑ i ∈ s, f i N := by
  induction s using Finset.cons_induction <;> simp [add, *]

theorem mono (h : Small f) (C : ℝ) (k : ∀ N, g N ≤ C * f N) (hC : 0 ≤ C := by positivity) : Small g := fun ε e => by
  --> ⊢ ∀ᶠ (N : ℕ) in atTop, g N ≤ ε * area N
  obtain ⟨δ, d, l⟩ := exists_pos_mul_lt e C
  --> δ : ℝ;  d : 0 < δ;  l : C * δ < ε
  filter_upwards [h δ d] with N h
  --> N : ℕ;  h : f N ≤ δ * area N
  have := area_pos N
  --> this : 0 < area N
  grw [k, h, ← l, mul_assoc]

end Small

def hs (a : Matrix α β ℝ) : ℝ := ∑ x, ∑ y, a x y ^ 2

section
variable (a b : Matrix α β ℝ)

theorem hs_nonneg : 0 ≤ hs a := by unfold hs; positivity

theorem hs_transpose : hs aᵀ = hs a := sum_comm

theorem hs_eq : hs a = (aᵀ * a).trace := by rw [← hs_transpose]; simp only [hs, sq]; rfl

theorem hs_sum (s : Finset ι) (f : ι → Matrix α β ℝ) : hs (∑ i ∈ s, f i) ≤ #s * ∑ i ∈ s, hs (f i) := by
  simp only [hs, Matrix.sum_apply, ← sum_comm (t := s) (s := (univ : Finset α)),
    ← sum_comm (t := s) (s := (univ : Finset β)), Finset.mul_sum univ]
  --> ⊢ ∑ x, ∑ x_1, (∑ c ∈ s, f c x x_1) ^ 2 ≤ ∑ x, ∑ i, ↑(#s) * ∑ y ∈ s, f y x i ^ 2
  gcongr; /-> x✝ : α;  a✝¹ : x✝ ∈ univ;  x : β;  a✝ : x ∈ univ  ⊢ (∑ c ∈ s, f c x✝ x) ^ 2 ≤ ↑(#s) * ∑ y ∈ s, f y x✝ x ^ 2 -/ exact sq_sum_le_card_mul_sum_sq

theorem hs_add : hs (a + b) ≤ 2 * (hs a + hs b) := by simpa using hs_sum univ ![a, b]

theorem hs_smul (c : ℝ) : hs (c • a) = c ^ 2 * hs a := by simp [hs, mul_pow, Finset.mul_sum]

@[simp] theorem hs_zero : hs (0 : Matrix α β ℝ) = 0 := by simp [hs]

@[simp] theorem hs_neg : hs (-a) = hs a := by simp [hs]

end

abbrev Sq (I : ℕ → Type) := ∀ N, Matrix (square N) (I N) ℝ

abbrev Mat := ∀ N, Matrix (square N) (square N) ℝ

def Bdd (a : Mat) : Prop := ∃ C > 0, ∀ N (Y : Type) [Fintype Y] (v : Matrix (square N) Y ℝ), hs (a N * v) ≤ C * hs v

variable {a b : Mat}

namespace Bdd

@[simp] theorem zero : Bdd fun _ => 0 := ⟨1, by simp [hs_nonneg]⟩

@[simp] theorem one : Bdd fun _ => 1 := ⟨1, by simp⟩

@[simp] theorem add : Bdd a → Bdd b → Bdd fun N => a N + b N := fun ⟨C, _, h⟩ ⟨D, _, k⟩ =>
  ⟨2 * (C + D), by positivity, fun _ _ _ _ => by grw [Matrix.add_mul, hs_add, h, k]; /-> ⊢ 2 * (C * hs x✝ + D * hs x✝) ≤ 2 * (C + D) * hs x✝ -/ linarith⟩

@[simp] theorem mul : Bdd a → Bdd b → Bdd fun N => a N * b N := fun ⟨C, _, h⟩ ⟨D, _, k⟩ =>
  ⟨C * D, by positivity, fun _ _ _ _ => by grw [Matrix.mul_assoc, h, k, mul_assoc]⟩

theorem smul (c : ℝ) : Bdd a → Bdd fun N => c • a N := fun ⟨C, _, h⟩ =>
  ⟨c ^ 2 * C + 1, by positivity, fun _ _ _ v => by grw [Matrix.smul_mul, hs_smul, h]; /-> ⊢ c ^ 2 * (C * hs v) ≤ (c ^ 2 * C + 1) * hs v -/ linarith [hs_nonneg v]⟩

theorem neg (h : Bdd a) : Bdd fun N => -a N := by simpa using h.smul (-1)

@[simp] theorem sub (h : Bdd a) (k : Bdd b) : Bdd fun N => a N - b N := h.add k.neg

@[simp] theorem sum (s : Finset ι) {f : ι → Mat} (h : ∀ i, Bdd (f i)) : Bdd fun N => ∑ i ∈ s, f i N := by
  induction s using Finset.cons_induction <;> simp [*]

@[simp] theorem transpose : Bdd a → Bdd fun N => (a N)ᵀ := fun ⟨C, p, h⟩ => ⟨C, p, fun N Y _ v => by
  --> ⊢ hs ((fun N => (a N)ᵀ) N * v) ≤ C * hs v
  have h1 := h N Y ((a N)ᵀ * v)
  --> h1 : hs (a N * ((a N)ᵀ * v)) ≤ C * hs ((a N)ᵀ * v)
  have h2 := hs_nonneg (a N * (a N)ᵀ * v - C • v)
  --> h2 : 0 ≤ hs (a N * (a N)ᵀ * v - C • v)
  simp [hs_eq, Matrix.mul_sub, Matrix.sub_mul, Matrix.mul_assoc] at h1 h2 ⊢
  --> h1 : (vᵀ * (a N * ((a N)ᵀ * (a N * ((a N)ᵀ * v))))).trace ≤ C * (vᵀ * (a N * ((a N)ᵀ * v))).trace
  --> h2 : C * ((vᵀ * (a N * ((a N)ᵀ * v))).trace - C * (vᵀ * v).trace) ≤ (vᵀ * (a N * ((a N)ᵀ * (a N * ((a N)ᵀ * v))))).trace - C * (vᵀ * (a N * ((a N)ᵀ * v))).trace
  --> ⊢ (vᵀ * (a N * ((a N)ᵀ * v))).trace ≤ C * (vᵀ * v).trace
  exact le_of_mul_le_mul_left (by linarith) p⟩

@[simp] theorem sym (h : Bdd a) : Bdd fun N => (boxVars N).sym (a N) := (h.add h.transpose).smul 2⁻¹

@[simp] theorem sigIf (b : Bool) : Bdd fun N => (boxVars N).sigIf b :=
  ⟨1, by simp [hs, Vars.sigIf, boxVars, mul_pow]⟩

@[simp] theorem K (q : ℕ) : Bdd fun N => (boxVars N).K q := ⟨1, one_pos, fun N Y _ v => by
  --> ⊢ hs ((fun N => (boxVars N).K q) N * v) ≤ 1 * hs v
  rw [one_mul, ← hs_transpose, ← hs_transpose v]
  --> ⊢ hs ((fun N => (boxVars N).K q) N * v)ᵀ ≤ hs vᵀ
  refine sum_le_sum fun i _ => ?_
  --> i : Y;  x✝ : i ∈ univ  ⊢ ∑ y, ((fun N => (boxVars N).K q) N * v)ᵀ i y ^ 2 ≤ ∑ y, vᵀ i y ^ 2
  have := Kern.sum_sum_kq_sq_le q (square N) (square N) (Subtype.val.extend (v · i) 0)
  --> this : ∑ x ∈ square N, (∑ y ∈ square N, Kern.kq q x y * Function.extend Subtype.val (fun x => v x i) 0 y) ^ 2 ≤ ∑ y ∈ square N, Function.extend Subtype.val (fun x => v x i) 0 y ^ 2
  simp only [← sum_coe_sort (square N), Subtype.val_injective.extend_apply] at this
  --> this : ∑ i_1, (∑ x, Kern.kq q ↑i_1 ↑x * v x i) ^ 2 ≤ ∑ x, v x i ^ 2
  exact this⟩

end Bdd

variable {I : ℕ → Type} [∀ N, Fintype (I N)] {f g f' g' : Sq I}

def Near (f g : Sq I) : Prop := Small fun N => hs (f N - g N)

theorem Bdd.near : Bdd a → Near f g → Near (fun N => a N * f N) fun N => a N * g N := fun ⟨C, _, h⟩ k =>
  k.mono C fun N => by grw [← Matrix.mul_sub, h]

namespace Near

theorem of_eq (h : ∀ N, f N = g N) : Near f g := by simp [Near, h]

theorem symm (h : Near f g) : Near g f := h.mono 1 fun N => by rw [← hs_neg, neg_sub, one_mul]

theorem add (h : Near f g) (k : Near f' g') : Near (f + f') (g + g') :=
  (Small.add h k).mono 2 fun N => by simpa [add_sub_add_comm] using hs_add ..

theorem trans (h : Near f g) (k : Near g g') : Near f g' :=
  (Small.add h k).mono 2 fun N => by grw [← hs_add, sub_add_sub_cancel]

theorem sum (s : Finset ι) {f g : ι → Sq I} (h : ∀ i, Near (f i) (g i)) :
    Near (fun N => ∑ i ∈ s, f i N) fun N => ∑ i ∈ s, g i N :=
  (Small.sum s h).mono #s fun N => by grw [← sum_sub_distrib, hs_sum]

theorem transpose (h : Near a b) : Near (fun N => (a N)ᵀ) fun N => (b N)ᵀ := by
  simpa only [Near, ← transpose_sub, hs_transpose] using h

end Near

def bdd : Subring Mat where
  carrier := {a | Bdd a}
  zero_mem' := Bdd.zero
  one_mem' := Bdd.one
  add_mem' := Bdd.add
  mul_mem' := Bdd.mul
  neg_mem' := Bdd.neg

def nearCon : RingCon bdd where
  r a b := Near a.1 b.1
  iseqv := ⟨fun _ => .of_eq fun _ => rfl, .symm, .trans⟩
  add' := Near.add
  mul' {a _ _ d} h k := (Bdd.near a.2 k).trans (by simpa [Pi.mul_def] using ((Bdd.transpose d.2).near h.transpose).transpose)

def Lim : Type := nearCon.Quotient deriving Ring

instance : StarRing Lim where
  star := Quotient.map' (fun a : bdd => ⟨_, Bdd.transpose a.2⟩) fun _ _ => Near.transpose
  star_involutive := by rintro ⟨a⟩; /-> x✝ : Lim;  a : ↥bdd  ⊢ Quotient.map' (fun a => ⟨fun N => (↑a N)ᵀ, ⋯⟩) ⋯ (Quotient.map' (fun a => ⟨fun N => (↑a N)ᵀ, ⋯⟩) ⋯ (Quot.mk (⇑nearCon.toSetoid) a)) = Quot.mk (⇑nearCon.toSetoid) a -/ rfl
  star_mul := by rintro ⟨a⟩ ⟨b⟩; /-> r✝ : Lim;  a : ↥bdd;  s✝ : Lim;  b : ↥bdd  ⊢ Quotient.map' (fun a => ⟨fun N => (↑a N)ᵀ, ⋯⟩) ⋯ (Quot.mk (⇑nearCon.toSetoid) a * Quot.mk (⇑nearCon.toSetoid) b) = Quotient.map' (fun a => ⟨fun N => (↑a N)ᵀ, ⋯⟩) ⋯ (Quot.mk (⇑nearCon.toSetoid) b) * Quotient.map' (fun a => ⟨fun N => (↑a N)ᵀ, ⋯⟩) ⋯ (Quot.mk (⇑nearCon.toSetoid) a) -/ exact Quotient.sound (Near.of_eq fun _ => transpose_mul ..)
  star_add := by rintro ⟨a⟩ ⟨b⟩; /-> r✝ : Lim;  a : ↥bdd;  s✝ : Lim;  b : ↥bdd  ⊢ Quotient.map' (fun a => ⟨fun N => (↑a N)ᵀ, ⋯⟩) ⋯ (Quot.mk (⇑nearCon.toSetoid) a + Quot.mk (⇑nearCon.toSetoid) b) = Quotient.map' (fun a => ⟨fun N => (↑a N)ᵀ, ⋯⟩) ⋯ (Quot.mk (⇑nearCon.toSetoid) a) + Quotient.map' (fun a => ⟨fun N => (↑a N)ᵀ, ⋯⟩) ⋯ (Quot.mk (⇑nearCon.toSetoid) b) -/ rfl

def Bdd.toLim (h : Bdd a) : Lim := nearCon.mk' ⟨a, h⟩

open Classical in
def cls (a : Mat) : Lim := if h : Bdd a then h.toLim else 0

@[simp] theorem cls_zero : cls (fun _ => 0) = 0 := dif_pos Bdd.zero

@[simp] theorem cls_one : cls (fun _ => 1) = 1 := dif_pos Bdd.one

theorem star_cls (h : Bdd a) : star (cls a) = cls fun N => (a N)ᵀ := by rw [cls, cls, dif_pos h, dif_pos h.transpose]; /-> ⊢ star h.toLim = ⋯.toLim -/ rfl

theorem cls_ops (h : Bdd a) (k : Bdd b) : cls (fun N => a N + b N) = cls a + cls b ∧
    cls (fun N => a N - b N) = cls a - cls b ∧ cls (fun N => a N * b N) = cls a * cls b := by
  unfold cls; rw [dif_pos h, dif_pos k]; /-> ⊢ (if h : Bdd fun N => a N + b N then h.toLim else 0) = h.toLim + k.toLim ∧ (if h : Bdd fun N => a N - b N then h.toLim else 0) = h.toLim - k.toLim ∧ (if h : Bdd fun N => a N * b N then h.toLim else 0) = h.toLim * k.toLim -/ exact ⟨dif_pos (h.add k), dif_pos (h.sub k), dif_pos (h.mul k)⟩

theorem cls_eq (h : Bdd a) (k : Bdd b) : cls a = cls b ↔ Near a b := by
  unfold cls; rw [dif_pos h, dif_pos k]; /-> ⊢ h.toLim = k.toLim ↔ Near a b -/ exact nearCon.eq

attribute [irreducible] cls

theorem cls_sum (s : Finset ι) {f : ι → Mat} (h : ∀ i, Bdd (f i)) : cls (fun N => ∑ i ∈ s, f i N) = ∑ i ∈ s, cls (f i) := by
  induction s using Finset.cons_induction <;> simp (maxDischargeDepth := 3) [cls_ops, *]

theorem cls_sym (h : Bdd a) (e : star (cls a) = cls a) : cls (fun N => (boxVars N).sym (a N)) = cls a := by
  rw [star_cls h, cls_eq h.transpose h] at e
  --> e : Near (fun N => (a N)ᵀ) a
  refine (cls_eq h.sym h).2 (e.mono (2⁻¹ ^ 2) fun N => ?_)
  --> N : ℕ  ⊢ hs ((fun N => (boxVars N).sym (a N)) N - a N) ≤ 2⁻¹ ^ 2 * hs ((fun N => (a N)ᵀ) N - a N)
  rw [← hs_smul]
  --> ⊢ hs ((fun N => (boxVars N).sym (a N)) N - a N) ≤ hs (2⁻¹ • ((fun N => (a N)ᵀ) N - a N))
  exact (congrArg hs (by simp only [Vars.sym, show (boxVars N).half = 2⁻¹ from rfl]; module)).le

end Alg

end
end

section -- Alg.Rep
/-! Sequences of matrices that are represented by a stationary field. -/

set_option autoImplicit false

noncomputable section

namespace Alg
open Fock Finset Filter
open Kern (kq hq)
open scoped Topology

@[simps -isSimp] def cpt (x z : V) : E →ₗ[ℝ] ℝ where
  toFun p := if sgn x = sgn z then p 0 + sgn x * p 1 else p 2 + sgn x * p 3
  map_add' _ _ := by split <;> simp <;> ring
  map_smul' _ _ := by split <;> simp <;> ring

theorem cpt_γ (q : ℕ) (x y z : V) (p : E) : cpt x z (hq q (-x + y) • γ (-x + y) p) = kq q x y * cpt y z p := by
  rw [neg_add_eq_sub, ← neg_sub, Kern.hq_neg, γ_neg, map_smul, Kern.kq_eq, Kern.ch_eq]
  --> ⊢ hq q (x - y) • (cpt x z) ((γ (x - y)) p) = (1 + sgn y + (1 - sgn y) * sgn x) / 2 * hq q (x - y) * (cpt y z) p
  obtain ⟨a, b⟩ := x
  --> a b : ℤ
  --> ⊢ hq q ((a, b) - y) • (cpt (a, b) z) ((γ ((a, b) - y)) p) = (1 + sgn y + (1 - sgn y) * sgn (a, b)) / 2 * hq q ((a, b) - y) * (cpt y z) p
  obtain ⟨c, d⟩ := y
  --> c d : ℤ
  --> ⊢ hq q ((a, b) - (c, d)) • (cpt (a, b) z) ((γ ((a, b) - (c, d))) p) = (1 + sgn (c, d) + (1 - sgn (c, d)) * sgn (a, b)) / 2 * hq q ((a, b) - (c, d)) * (cpt (c, d) z) p
  rcases Int.emod_two_eq (a + b) with e | e <;> rcases Int.emod_two_eq (c + d) with e' | e' <;>
    simp (disch := omega) only [cpt_apply, Prod.mk_sub_mk, sgn_even, sgn_odd, γ_even, γ_odd] <;>
    rcases Kern.sgn_cases z with s | s <;> norm_num [s, -mul_eq_mul_left_iff] <;> ring

theorem cpt_gA (x z : V) (p : E) : cpt x z (gA p) = sgn x * cpt x z p := by
  simpa [Kern.kq_zero, delta, γ] using cpt_γ 0 x x z p

theorem cpt_sq (x z : V) (p : E) : cpt x z p ^ 2 ≤ 2 * ‖p‖ ^ 2 := by
  rw [cpt_apply, E.norm_sq_eq]; /-> ⊢ (if sgn x = sgn z then p.ofLp 0 + sgn x * p.ofLp 1 else p.ofLp 2 + sgn x * p.ofLp 3) ^ 2 ≤ 2 * (p.ofLp 0 ^ 2 + p.ofLp 1 ^ 2 + p.ofLp 2 ^ 2 + p.ofLp 3 ^ 2) -/ split <;> grw [add_sq_le, mul_pow, sgn_sq] <;> nlinarith

variable {X : Type} [AddAction V X] {I : ℕ → Type} {P : L2 X} {ξ : X}

abbrev Free (ξ : X) : Prop := Function.Injective fun t : V => t +ᵥ ξ

theorem Free.single (h : Free ξ) (p : E) : beurling (L2.single ξ p) = L2.extend _ h (conv (L2.single 0 p)) :=
  ext_inner_right ℝ fun P => by simp [inner_beurling, L2.inner_extend, inner_conv, conv_comap _ h (add_vadd · · ξ)]

theorem Free.hasSum (h : Free ξ) (P : L2 X) : HasSum (fun y => kk y (P (y +ᵥ ξ))) (beurling P ξ) := by
  simpa [conv_comap _ h (add_vadd · · ξ)] using hasSum_conv (L2.comap _ h P) 0

variable (lab : ∀ N, I N ↪ X) (src : X → V)

@[simps] def res (N : ℕ) : L2 X →ₗ[ℝ] Matrix (square N) (I N) ℝ where
  toFun P := .of fun x i => cpt x (src (lab N i)) (P (-x.1 +ᵥ lab N i))
  map_add' _ _ := by ext; /-> i✝ : ↥(square N);  j✝ : I N  ⊢ Matrix.of (fun x i => (cpt (↑x) (src ((lab N) i))) ((x✝¹ + x✝) (-↑x +ᵥ (lab N) i))) i✝ j✝ = ((Matrix.of fun x i => (cpt (↑x) (src ((lab N) i))) (x✝¹ (-↑x +ᵥ (lab N) i))) + Matrix.of fun x i => (cpt (↑x) (src ((lab N) i))) (x✝ (-↑x +ᵥ (lab N) i))) i✝ j✝ -/ simp
  map_smul' _ _ := by ext; /-> i✝ : ↥(square N);  j✝ : I N  ⊢ Matrix.of (fun x i => (cpt (↑x) (src ((lab N) i))) ((x✝¹ • x✝) (-↑x +ᵥ (lab N) i))) i✝ j✝ = ((RingHom.id ℝ) x✝¹ • Matrix.of fun x i => (cpt (↑x) (src ((lab N) i))) (x✝ (-↑x +ᵥ (lab N) i))) i✝ j✝ -/ simp

variable [∀ N, Fintype (I N)]

theorem hs_res (N : ℕ) (P : L2 X) : hs (res lab src N P) ≤ area N * (2 * ‖P‖ ^ 2) := by
  rw [area, ← card_attach, ← nsmul_eq_mul, hs]
  --> ⊢ ∑ x, ∑ y, (res lab src N) P x y ^ 2 ≤ #(square N).attach • (2 * ‖P‖ ^ 2)
  exact sum_le_card_nsmul univ _ _ fun (x : square N) _ => hasSum_le_inj _ ((AddAction.injective (-x.1)).comp (lab N).injective)
    (fun _ _ => by positivity) (fun _ => by exact cpt_sq ..) (hasSum_fintype _) ((L2.hasSum_norm_sq P).mul_left 2)

theorem Free.hs_le (h : Free ξ) (N : ℕ) (B : Matrix (square N) (square N) ℝ) (c : ℝ) (p : E) :
    hs (B * res lab src N (L2.single ξ p) - res lab src N (c • beurling (L2.single ξ p))) ≤
      2 * ‖p‖ ^ 2 * (hs (B - c • (boxVars N).K 1) + c ^ 2 * ∑ x ∈ square N, (1 - ∑ y ∈ square N, kq 1 x y ^ 2)) := by
  simp only [← sum_coe_sort (square N), hs]
  --> ⊢ ∑ x, ∑ y, … x y ^ 2 ≤ 2 * ‖p‖ ^ 2 * (∑ x, ∑ y, (B - c • (boxVars N).K 1) x y ^ 2 + c ^ 2 * ∑ i, (1 - ∑ i_1, kq 1 ↑i ↑i_1 ^ 2))
  rw [mul_sum, ← sum_add_distrib, mul_sum]
  --> ⊢ … ≤ ∑ i, 2 * ‖p‖ ^ 2 * (∑ y, (B - c • (boxVars N).K 1) i y ^ 2 + c ^ 2 * (1 - ∑ i_1, kq 1 ↑i ↑i_1 ^ 2))
  refine sum_le_sum fun x _ => ?_
  --> x : ↥(square N);  x✝ : x ∈ univ
  --> ⊢ … ≤ 2 * ‖p‖ ^ 2 * (∑ y, (B - c • (boxVars N).K 1) x y ^ 2 + c ^ 2 * (1 - ∑ i, kq 1 ↑x ↑i ^ 2))
  let d (y : V) := ∑ z, (if y = z.1 then B x z else 0) - c * kq 1 x y
  have S (f : square N → ℝ) := hasSum_sum (s := univ) fun y _ => hasSum_ite_eq y.1 (f y)
  --> S : ∀ (f : ↥(square N) → ℝ), HasSum (fun b => ∑ i, if b = ↑i then f i else 0) (∑ i, f i)
  have H := ((S fun y => (B x y - c * kq 1 x y) ^ 2).add
    (((Kern.hasSum_kq_kq 1 x x).sub (S fun y => kq 1 x y ^ 2)).mul_left (c ^ 2))).congr_fun (g := (d · ^ 2)) fun y => by
      --> y : V
      --> ⊢ d y ^ 2 = (∑ i, if y = ↑i then (fun y => (B x y - c * kq 1 ↑x ↑y) ^ 2) i else 0) + c ^ 2 * (kq 1 (↑x) y * kq 1 y ↑x - ∑ i, if y = ↑i then (fun y => kq 1 ↑x ↑y ^ 2) i else 0)
      rw [Kern.kq_comm 1 y]
      --> ⊢ d y ^ 2 = … + c ^ 2 * (kq 1 (↑x) y * kq 1 (↑x) y - …)
      by_cases! e : ∃ z : square N, y = z
      --> e : ∃ z, y = ↑z
      · obtain ⟨z, rfl⟩ := e; /-> z : ↥(square N)  ⊢ d ↑z ^ 2 = (∑ i, if ↑z = ↑i then … else 0) + c ^ 2 * (kq 1 ↑x ↑z * kq 1 ↑x ↑z - ∑ i, if ↑z = ↑i then (fun y => kq 1 ↑x ↑y ^ 2) i else 0) -/ simp [d, sq]
      --> e : ∀ (z : ↥(square N)), y ≠ ↑z
      · simp [d, e]; /-> ⊢ (c * kq 1 (↑x) y) ^ 2 = c ^ 2 * (kq 1 (↑x) y * kq 1 (↑x) y) -/ ring
  --> H : HasSum (fun x => d x ^ 2) (∑ i, (fun y => (B x y - c * kq 1 ↑x ↑y) ^ 2) i + c ^ 2 * ((if ↑x = ↑x then 1 else 0) - ∑ i, (fun y => kq 1 ↑x ↑y ^ 2) i))
  rw [if_pos rfl] at H
  --> H : HasSum (fun x => d x ^ 2) (… + c ^ 2 * (1 - ∑ i, (fun y => kq 1 ↑x ↑y ^ 2) i))
  refine hasSum_le_inj _ (lab N).injective (fun η _ => Function.extend_nonneg (fun _ => by positivity) le_rfl η)
    (fun i => ?_) (hasSum_fintype _) ((hasSum_extend_zero h).2 (H.mul_left _))
  --> i : I N
  --> ⊢ … x i ^ 2 ≤ Function.extend (fun t => t +ᵥ ξ) (fun i => 2 * ‖p‖ ^ 2 * d i ^ 2) 0 ((lab N) i)
  classical
  simp only [Matrix.sub_apply, Matrix.mul_apply, res_apply, Matrix.of_apply, h.single, L2.single_apply, neg_vadd_eq_iff,
    Matrix.smul_apply, map_smul, smul_eq_mul]
  --> ⊢ (∑ j, B x j * (cpt (↑j) (src ((lab N) i))) (if (lab N) i = ↑j +ᵥ ξ then p else 0) - c * (cpt (↑x) (src ((lab N) i))) (((L2.extend (fun t => t +ᵥ ξ) h) (conv ((L2.single 0) p))) (-↑x +ᵥ (lab N) i))) ^ 2 ≤ …
  generalize lab N i = η
  --> η : X
  --> ⊢ (∑ j, B x j * (cpt (↑j) (src η)) (if η = ↑j +ᵥ ξ then p else 0) - c * (cpt (↑x) (src η)) (… (-↑x +ᵥ η))) ^ 2 ≤ Function.extend (fun t => t +ᵥ ξ) (fun i => 2 * ‖p‖ ^ 2 * d i ^ 2) 0 η
  by_cases! e : ∃ y : V, η = y +ᵥ ξ
  --> e : ∃ y, η = y +ᵥ ξ
  · obtain ⟨y, rfl⟩ := e
    --> y : V
    --> ⊢ (∑ j, B x j * (cpt (↑j) (src (y +ᵥ ξ))) (if y +ᵥ ξ = ↑j +ᵥ ξ then p else 0) - c * (cpt (↑x) (src (y +ᵥ ξ))) (… (-↑x +ᵥ y +ᵥ ξ))) ^ 2 ≤ Function.extend (fun t => t +ᵥ ξ) (fun i => 2 * ‖p‖ ^ 2 * d i ^ 2) 0 (y +ᵥ ξ)
    grw [h.extend_apply, vadd_vadd, L2.extend_apply _ h, conv_single, sub_zero, kk_apply, ← Kern.hq_one, cpt_γ,
      ← cpt_sq y (src (y +ᵥ ξ)), ← mul_pow, mul_comm _ (d y), sub_mul, sum_mul, mul_assoc]
    --> ⊢ (… - c * (kq 1 (↑x) y * (cpt y (src (y +ᵥ ξ))) p)) ^ 2 ≤ (∑ i, (if y = ↑i then B x i else 0) * (cpt y (src (y +ᵥ ξ))) p - c * (kq 1 (↑x) y * (cpt y (src (y +ᵥ ξ))) p)) ^ 2
    apply le_of_eq; congr! 3 with z; simp only [h.eq_iff]; /-> z : ↥(square N);  a✝ : z ∈ univ  ⊢ B x z * (cpt (↑z) (src (y +ᵥ ξ))) (if y = ↑z then p else 0) = (if y = ↑z then B x z else 0) * (cpt y (src (y +ᵥ ξ))) p -/ split <;> simp [*]
  --> e : ∀ (y : V), η ≠ y +ᵥ ξ
  · rw [L2.extend_apply_of_ne (y := -x.1 +ᵥ η) _ h _ fun y => by simp [eq_neg_vadd_iff, vadd_vadd, (e _).symm],
      Function.extend_apply' _ _ _ (by grind)]
    --> ⊢ (∑ j, B x j * (cpt (↑j) (src η)) (if η = ↑j +ᵥ ξ then p else 0) - c * (cpt (↑x) (src η)) 0) ^ 2 ≤ 0 η
    simp [e]

theorem small_boundary : Small fun N => ∑ x ∈ square N, (1 - ∑ y ∈ square N, kq 1 x y ^ 2) := by
  have h := Kern.hasSum_hq_sq 1
  --> h : HasSum (fun r => hq 1 r ^ 2) 1
  have e (x y : V) : kq 1 x y ^ 2 = hq 1 (y - x) ^ 2 := by rw [Kern.kq_comm, ← sq_abs, Kern.abs_kq, sq_abs]
  have := folner (φ := fun A => 1 - ∑ y ∈ A, hq 1 y ^ 2) (b := ‖(1 : ℝ)‖ₑ) ⟨fun A => ?_, fun _ => Tendsto.const_sub 1 h⟩ (by simp)
  --> this : Tendsto (fun N => (∑ x ∈ square N, (1 - ∑ y ∈ port (square N) x, hq 1 y ^ 2)) / area N) atTop (𝓝 (1 - 1))
  · exact .of_tendsto (by simpa only [sum_port, sub_self, e] using this)
  --> A : Finset V  ⊢ ‖1 - ∑ y ∈ A, hq 1 y ^ 2‖ₑ ≤ ‖1‖ₑ
  · rw [enorm_le_iff_norm_le, norm_one]
    --> ⊢ ‖1 - ∑ y ∈ A, hq 1 y ^ 2‖ ≤ 1
    exact abs_sub_le_of_nonneg_of_le zero_le_one le_rfl (by positivity) (sum_le_hasSum A (fun _ _ => sq_nonneg _) h)

omit [AddAction V X] in
theorem small_of_single (L : ∀ N, L2 X →+ Matrix (square N) (I N) ℝ) (C : ℝ) (b : ∀ N P, hs (L N P) ≤ C * ‖P‖ ^ 2 * area N)
    (h : ∀ ξ, Small fun N => hs (L N (L2.single ξ (P ξ)))) : Small fun N => hs (L N P) := fun ε e => by
  --> ⊢ ∀ᶠ (N : ℕ) in atTop, (fun N => hs ((L N) P)) N ≤ ε * area N
  obtain ⟨s, l⟩ := ((((Tendsto.const_sub P (L2.hasSum_single P)).norm.pow 2).const_mul C).eventually_le_const
    (u := ε / 4) (by simpa)).exists
  --> s : Finset X;  l : C * ‖P - ∑ b ∈ s, (fun x => (L2.single x) (P x)) b‖ ^ 2 ≤ ε / 4
  filter_upwards [(Small.sum s h).mono #s (fun N => hs_sum s _) (by simp) (ε / 4) (by simpa)] with N hN
  --> N : ℕ;  hN : hs (∑ i ∈ s, (L N) ((L2.single i) (P i))) ≤ ε / 4 * area N  ⊢ hs ((L N) P) ≤ ε * area N
  rw [← map_sum] at hN
  --> hN : hs ((L N) (∑ x ∈ s, (L2.single x) (P x))) ≤ ε / 4 * area N
  have := area_pos N
  --> this : 0 < area N
  grw [← sub_add_cancel P, map_add, hs_add, hN, b, l]; /-> ⊢ 2 * (ε / 4 * area N + ε / 4 * area N) ≤ ε * area N -/ linarith

def Rep (f : Sq I) (P : L2 X) : Prop := Near f fun N => res lab src N P

namespace Rep
variable {lab src} {f : Sq I}

theorem mul {B : Mat} {c : ℝ} (r : Rep lab src f P) (free : ∀ ξ, P ξ = 0 ∨ Free ξ) (b : Bdd B)
    (h : Near B fun N => c • (boxVars N).K 1) : Rep lab src (fun N => B N * f N) (c • beurling P) := by
  have ⟨C, _, l⟩ := b
  --> C : ℝ;  left✝ : C > 0
  --> l : ∀ (N : ℕ) (Y : Type) [inst : Fintype Y] (v : Matrix (↥(square N)) Y ℝ), hs (B N * v) ≤ C * hs v
  refine (b.near r).trans <| small_of_single (fun N => .mk' (fun P => B N * res lab src N P - res lab src N (c • beurling P))
    fun _ _ => by simp only [map_add, smul_add, Matrix.mul_add]; abel) (4 * (C + c ^ 2)) (fun N P => ?_) fun ξ => ?_
  --> r : Rep lab src f P✝;  free : ∀ (ξ : X), P✝ ξ = 0 ∨ Free ξ;  N : ℕ
  --> ⊢ hs ((AddMonoidHom.mk' (fun P => B N * (res lab src N) P - (res lab src N) (c • beurling P)) ⋯) P) ≤ 4 * (C + c ^ 2) * ‖P‖ ^ 2 * area N
  · have := area_pos N
    --> this : 0 < area N
    grw [AddMonoidHom.mk'_apply, sub_eq_add_neg, hs_add, hs_neg, map_smul, hs_smul, l, hs_res, hs_res, norm_beurling_le]
    --> ⊢ 2 * (C * (area N * (2 * ‖P‖ ^ 2)) + c ^ 2 * (area N * (2 * ‖P‖ ^ 2))) ≤ 4 * (C + c ^ 2) * ‖P‖ ^ 2 * area N
    linarith
  --> ξ : X
  --> ⊢ Small fun N => hs ((AddMonoidHom.mk' (fun P => B N * (res lab src N) P - (res lab src N) (c • beurling P)) ⋯) ((L2.single ξ) (P ξ)))
  rcases free ξ with e | e
  --> e : P ξ = 0
  · simp only [e, map_zero, hs_zero, Small.zero]
  --> e : Free ξ
  · exact (Small.add h (small_boundary.mono (c ^ 2) fun _ => le_rfl)).mono _ fun N => e.hs_le ..

theorem K (r : Rep lab src f P) (free : ∀ ξ, P ξ = 0 ∨ Free ξ) : Rep lab src (fun N => (boxVars N).K 1 * f N) (beurling P) := by
  simpa using r.mul (c := 1) free (.K 1) (.of_eq (by simp))

theorem sig (r : Rep lab src f P) : Rep lab src (fun N => (boxVars N).sigIf true * f N) (L2.map gA P) :=
  ((Bdd.sigIf _).near r).trans (.of_eq fun N => by ext; /-> i✝ : ↥(square N);  j✝ : I N  ⊢ ((boxVars N).sigIf true * (res lab src N) P) i✝ j✝ = (res lab src N) ((L2.map gA) P) i✝ j✝ -/ simp [Vars.sigIf, boxVars, cpt_gA])

theorem sum {n : ℕ} {f : Fin n → Sq I} {P : Fin n → L2 X} (h : ∀ i, Rep lab src (f i) (P i)) :
    Rep lab src (fun N => ∑ i, f i N) (∑ i, P i) := by simpa only [Rep, map_sum] using Near.sum univ h

end Rep

def turn : E →L[ℝ] E := D4.clm ⟨true, true, false⟩

/-- `P` is an even function, with values in the even (`s = 1`) or odd (`s = -1`) part of the Clifford algebra. -/
def Graded [Neg X] (s : ℝ) (P : L2 X) : Prop := ∀ ξ, P (-ξ) = P ξ ∧ turn (P ξ) = s • P ξ

theorem turn_γ (r : V) (p : E) : turn (γ r p) = -γ r (turn p) := by
  unfold γ; /-> ⊢ turn ((if (r.1 + r.2) % 2 = 0 then gA else gB) p) = -(if (r.1 + r.2) % 2 = 0 then gA else gB) (turn p) -/ split <;> simp [turn, D4.smul_gA, D4.smul_gB, D4.α, D4.β]

theorem Graded.beurling [Neg X] {s : ℝ} (h : Graded s P) (free : ∀ ξ : X, Free ξ)
    (e : ∀ (t : V) (ξ : X), -t +ᵥ -ξ = -(t +ᵥ ξ)) : Graded (-s) (beurling P) := fun ξ =>
  ⟨((Equiv.neg V).hasSum_iff.2 ((free _).hasSum P)).unique (((free ξ).hasSum P).congr_fun fun _ => by simp [e, h _]),
    (((free ξ).hasSum P).mapL turn).unique
      ((((free ξ).hasSum P).const_smul _).congr_fun fun _ => by simp [kk_apply, turn_γ, h _, smul_comm s])⟩

end Alg

end
end

section -- Alg.Flat
/-! The fields of `Alg.Identity` in an orthonormal basis. They are bounded, and close to stationary fields. -/

set_option autoImplicit false

noncomputable section

namespace Alg
open Fock Finset Matrix
open scoped Pointwise

section
variable {α Y : Type} [DecidableEq α] (M : Matrix α (Finset α × Y) ℝ) (F : Finset α → Matrix α α ℝ) (v : Matrix α Y ℝ)

def onEmpty : Matrix α (Finset α × Y) ℝ := of fun x i => if i.1 = ∅ then v x i.2 else 0

def atEmpty : Matrix α Y ℝ := of fun x z => M x (∅, z)

def offEmpty : Matrix α (Finset α × Y) ℝ := of fun x i => if i.1 = ∅ then 0 else M x i

def flatZ : Matrix α (Finset α × Y) ℝ :=
  of fun x i => if x ∈ i.1 then √2 * M x (i.1.erase x, i.2) + M x i else √2 * M x (insert x i.1, i.2)

variable [Fintype α]

def flat : Matrix α (Finset α × Y) ℝ := of fun x i => √2 ^ #i.1 * (F i.1 * v) x i.2

theorem flatZ_flat : flatZ (flat F v) = flat (mulZ F) v := by
  ext x ⟨S, z⟩
  --> x : α;  S : Finset α;  z : Y  ⊢ flatZ (flat F v) x (S, z) = flat (mulZ F) v x (S, z)
  simp only [flatZ, flat, mulZ, of_apply, Matrix.mul_apply, Finset.mul_sum, ← sum_add_distrib]
  --> ⊢ (if x ∈ S then ∑ x_1, (√2 * (√2 ^ #(S.erase x) * (F (S.erase x) x x_1 * v x_1 z)) + √2 ^ #S * (F S x x_1 * v x_1 z)) else ∑ x_1, √2 * (√2 ^ #(insert x S) * (F (insert x S) x x_1 * v x_1 z))) = ∑ x_1, √2 ^ #S * ((if x ∈ S then F (S.erase x) x x_1 + F S x x_1 else 2 * F (insert x S) x x_1) * v x_1 z)
  split_ifs with h <;> refine sum_congr rfl fun y _ => ?_
  --> h : x ∈ S;  y : α;  x✝ : y ∈ univ
  --> ⊢ √2 * (√2 ^ #(S.erase x) * (F (S.erase x) x y * v y z)) + √2 ^ #S * (F S x y * v y z) = √2 ^ #S * ((F (S.erase x) x y + F S x y) * v y z)
  · rw [← card_erase_add_one h]; /-> ⊢ … + √2 ^ (#(S.erase x) + 1) * (F S x y * v y z) = √2 ^ (#(S.erase x) + 1) * … -/ ring
  --> h : x ∉ S;  y : α;  x✝ : y ∈ univ
  --> ⊢ √2 * (√2 ^ #(insert x S) * (F (insert x S) x y * v y z)) = √2 ^ #S * (2 * F (insert x S) x y * v y z)
  · rw [card_insert_of_notMem h]; ring_nf; simp; /-> ⊢ 2 * √2 ^ #S * F (insert x S) x y * v y z = √2 ^ #S * F (insert x S) x y * v y z * 2 -/ ring

theorem flat_zero (D : Vars α ℝ) : flat (D.field 0) v = onEmpty v := by
  ext x i; /-> x : α;  i : Finset α × Y  ⊢ flat (D.field 0) v x i = onEmpty v x i -/ by_cases h : i.1 = ∅ <;> simp [flat, onEmpty, Vars.field, h]

theorem flat_succ (D : Vars α ℝ) (n : ℕ) :
    flat (D.field (n + 1)) v = ∑ m : Fin (n + 1), D.bare m * offEmpty (flatZ (flat (D.field (n - m)) v)) := by
  ext x i
  --> x : α;  i : Finset α × Y
  --> ⊢ flat (D.field (n + 1)) v x i = (∑ m, D.bare ↑m * offEmpty (flatZ (flat (D.field (n - ↑m)) v))) x i
  simp only [flatZ_flat]
  --> ⊢ flat (D.field (n + 1)) v x i = (∑ x, D.bare ↑x * offEmpty (flat (mulZ (D.field (n - ↑x))) v)) x i
  by_cases h : i.1 = ∅ <;> simp [flat, offEmpty, Vars.field, h, Matrix.sum_mul, Matrix.sum_apply, Matrix.mul_assoc,
    Matrix.mul_apply (M := D.bare _), Finset.mul_sum, mul_left_comm]

theorem self_mul (D : Vars α ℝ) (n : ℕ) : D.self n * v = atEmpty (flatZ (flat (D.field n) v)) := by
  ext; rw [flatZ_flat]; /-> i✝ : α;  j✝ : Y  ⊢ (D.self n * v) i✝ j✝ = atEmpty (flat (mulZ (D.field n)) v) i✝ j✝ -/ simp [atEmpty, flat, Vars.self]

theorem sum_gate (x : α) (f : Finset α → ℝ) : ∑ S, f S = ∑ S : {S : Finset α // x ∉ S}, (f S + f (insert x S)) := by
  rw [← powerset_univ, ← insert_erase (mem_univ x), sum_powerset_insert (by simp), ← sum_add_distrib]
  --> ⊢ ∑ x_1 ∈ (univ.erase x).powerset, (f x_1 + f (insert x x_1)) = ∑ S, (f ↑S + f (insert x ↑S))
  exact sum_subtype _ (by simp [subset_erase]) _

def chain (D : Vars α ℝ) : ℕ → Matrix α (Finset α × α) ℝ
  | 0 => onEmpty 1
  | n + 1 => D.K 1 * offEmpty (flatZ (chain D n))

theorem chain_symm (D : Vars α ℝ) (n : ℕ) : (atEmpty (flatZ (chain D n)))ᵀ = atEmpty (flatZ (chain D n)) := by
  let ip (M N : Matrix α (Finset α × α) ℝ) (y z) := ∑ x, ∑ S, M x (S, y) * N x (S, z)
  have Z (M N y z) : ip M (flatZ N) y z = ip N (flatZ M) z y := sum_congr rfl fun x _ => by
    --> M N : Matrix α (Finset α × α) ℝ;  y z x : α;  x✝ : x ∈ univ
    --> ⊢ ∑ S, M x (S, y) * flatZ N x (S, z) = ∑ S, N x (S, z) * flatZ M x (S, y)
    simp only [sum_gate x]; /-> ⊢ ∑ S, (M x (↑S, y) * flatZ N x (↑S, z) + M x (insert x ↑S, y) * flatZ N x (insert x ↑S, z)) = ∑ S, (N x (↑S, z) * flatZ M x (↑S, y) + N x (insert x ↑S, z) * flatZ M x (insert x ↑S, y)) -/ exact sum_congr rfl fun S _ => by simp [flatZ, S.2]; /-> S : { S // x ∉ S };  x✝ : S ∈ univ  ⊢ M x (↑S, y) * (√2 * N x (insert x ↑S, z)) + M x (insert x ↑S, y) * (√2 * N x (↑S, z) + N x (insert x ↑S, z)) = N x (↑S, z) * (√2 * M x (insert x ↑S, y)) + N x (insert x ↑S, z) * (√2 * M x (↑S, y) + M x (insert x ↑S, y)) -/ ring
  have K (M N y z) : ip (D.K 1 * offEmpty (α := α) (Y := α) M) N y z = ip (D.K 1 * offEmpty N) M z y := by
    simp only [ip, Matrix.mul_apply, Finset.sum_mul]
    --> ⊢ ∑ x, ∑ S, ∑ i, D.K 1 x i * offEmpty M i (S, y) * N x (S, z) = ∑ x, ∑ S, ∑ i, D.K 1 x i * offEmpty N i (S, z) * M x (S, y)
    rw [sum_comm, sum_comm (γ := α)]
    --> ⊢ ∑ y_1, ∑ x, ∑ i, D.K 1 x i * offEmpty M i (y_1, y) * N x (y_1, z) = ∑ y_1, ∑ x, ∑ i, D.K 1 x i * offEmpty N i (y_1, z) * M x (y_1, y)
    exact sum_congr rfl fun S _ => sum_comm.trans (by
      --> S : Finset α;  x✝ : S ∈ univ
      --> ⊢ ∑ y_1, ∑ x, D.K 1 x y_1 * offEmpty M y_1 (S, y) * N x (S, z) = ∑ x, ∑ i, D.K 1 x i * offEmpty N i (S, z) * M x (S, y)
      congr! 2 with a _ b; simp only [offEmpty, of_apply, D.K_comm 1 a]; /-> a : α;  a✝¹ : a ∈ univ;  b : α;  a✝ : b ∈ univ  ⊢ (D.K 1 b a * if S = ∅ then 0 else M a (S, y)) * N b (S, z) = (D.K 1 b a * if S = ∅ then 0 else N b (S, z)) * M a (S, y) -/ split <;> ring)
  have h (i j y z) : ip (chain D i) (flatZ (chain D j)) y z = flatZ (chain D (i + j)) y (∅, z) := by
    induction i generalizing j with
    --> ⊢ ip (chain D 0) (flatZ (chain D j)) y z = flatZ (chain D (0 + j)) y (∅, z)
    | zero => simp [ip, chain, onEmpty, Matrix.one_apply]
    --> ih : ∀ (j : ℕ), ip (chain D i) (flatZ (chain D j)) y z = flatZ (chain D (i + j)) y (∅, z)
    --> ⊢ ip (chain D (i + 1)) (flatZ (chain D j)) y z = flatZ (chain D (i + 1 + j)) y (∅, z)
    | succ i ih => rw [chain, K, ← chain, Z, ih, add_right_comm]; /-> ⊢ flatZ (chain D (i + j.succ)) y (∅, z) = flatZ (chain D (i + j + 1)) y (∅, z) -/ rfl
  ext y z
  --> y z : α  ⊢ (atEmpty (flatZ (chain D n)))ᵀ y z = atEmpty (flatZ (chain D n)) y z
  simpa [h, atEmpty] using Z (chain D 0) (chain D n) z y

variable [Fintype Y]

theorem hs_flatZ : hs (flatZ M) ≤ 4 * hs M := by
  simp only [hs, Fintype.sum_prod_type_right, Finset.mul_sum]
  --> ⊢ ∑ x, ∑ y, ∑ x_1, flatZ M x (x_1, y) ^ 2 ≤ ∑ x, ∑ x_1, ∑ i, 4 * M x (i, x_1) ^ 2
  gcongr 2 with x _ z
  --> x : α;  a✝¹ : x ∈ univ;  z : Y;  a✝ : z ∈ univ
  --> ⊢ ∑ x_1, flatZ M x (x_1, z) ^ 2 ≤ ∑ i, 4 * M x (i, z) ^ 2
  simp only [sum_gate x]
  --> ⊢ ∑ S, (flatZ M x (↑S, z) ^ 2 + flatZ M x (insert x ↑S, z) ^ 2) ≤ ∑ S, (4 * M x (↑S, z) ^ 2 + 4 * M x (insert x ↑S, z) ^ 2)
  refine sum_le_sum fun S _ => ?_
  --> S : { S // x ∉ S };  x✝ : S ∈ univ
  --> ⊢ flatZ M x (↑S, z) ^ 2 + flatZ M x (insert x ↑S, z) ^ 2 ≤ 4 * M x (↑S, z) ^ 2 + 4 * M x (insert x ↑S, z) ^ 2
  have := sq_nonneg (√2 * M x (S, z) - M x (insert x S, z))
  --> this : 0 ≤ (√2 * M x (↑S, z) - M x (insert x ↑S, z)) ^ 2
  simp [flatZ, S.2, add_sq, sub_sq, mul_pow] at this ⊢
  --> this : 0 ≤ 2 * M x (↑S, z) ^ 2 - 2 * (√2 * M x (↑S, z)) * M x (insert x ↑S, z) + M x (insert x ↑S, z) ^ 2
  --> ⊢ 2 * M x (insert x ↑S, z) ^ 2 + (2 * M x (↑S, z) ^ 2 + 2 * (√2 * M x (↑S, z)) * M x (insert x ↑S, z) + M x (insert x ↑S, z) ^ 2) ≤ …
  linarith

theorem hs_offEmpty : hs (offEmpty M) ≤ hs M :=
  sum_le_sum fun x _ => sum_le_sum fun i _ => by simp only [offEmpty, of_apply]; /-> ⊢ (if i.1 = ∅ then 0 else M x i) ^ 2 ≤ M x i ^ 2 -/ split <;> simp [sq_nonneg]

theorem hs_atEmpty : hs (atEmpty M) ≤ hs M := sum_le_sum fun x _ => by
  --> ⊢ ∑ y, atEmpty M x y ^ 2 ≤ ∑ y, M x y ^ 2
  grw [Fintype.sum_prod_type, ← single_le_sum (fun _ _ => by positivity) (mem_univ (∅ : Finset α))]; /-> ⊢ ∑ y, atEmpty M x y ^ 2 ≤ ∑ y, M x (∅, y) ^ 2 -/ rfl

end

theorem bdd_all (n : ℕ) : (Bdd fun N => (boxVars N).self n) ∧ (∀ g, Bdd fun N => (boxVars N).slid n g) ∧
    Bdd fun N => (boxVars N).bare n := by
  let F (n) := ∃ C > 0, ∀ N (Y : Type) [Fintype Y] (v : Matrix _ Y ℝ), hs (flat ((boxVars N).field n) v) ≤ C * hs v
  have S {n} : F n → Bdd fun N => (boxVars N).self n := fun ⟨C, _, h⟩ =>
    ⟨4 * C, by positivity, fun _ _ _ _ => by grw [self_mul, hs_atEmpty, hs_flatZ, h, mul_assoc]⟩
  refine (Vars.induct (F := F) (H := fun n => ∀ g, Bdd fun N => (boxVars N).slid n g) (B := fun n => Bdd fun N => (boxVars N).bare n)
    ⟨1, by simp [flat_zero, hs, onEmpty, Fintype.sum_prod_type]⟩ (fun g => ?_) (fun n F B => ?_) (fun n F H g => ?_)
    (fun n F H B => ?_) n).imp_left S
  --> g : Word  ⊢ Bdd fun N => (boxVars N).slid 0 g
  · by_cases h : g.1 = 0 <;> simp (maxDischargeDepth := 3) [Vars.slid, Vars.word, h]
  --> S : ∀ {n : ℕ}, F✝ n → Bdd fun N => (boxVars N).self n;  F : ∀ m ≤ n, F✝ m
  --> B : ∀ m ≤ n, Bdd fun N => (boxVars N).bare m  ⊢ F✝ (n + 1)
  · choose C hC c using fun m : Fin (n + 1) => F (n - m) (by omega)
    --> C : Fin (n + 1) → ℝ;  hC : ∀ (m : Fin (n + 1)), C m > 0
    --> c : ∀ (m : Fin (n + 1)) (N : ℕ) (Y : Type) [inst : Fintype Y] (v : Matrix (↥(square N)) Y ℝ), hs (flat ((boxVars N).field (n - ↑m)) v) ≤ C m * hs v
    choose D hD d using fun m : Fin (n + 1) => B m m.is_le
    --> D : Fin (n + 1) → ℝ;  hD : ∀ (m : Fin (n + 1)), D m > 0
    --> d : ∀ (m : Fin (n + 1)) (N : ℕ) (Y : Type) [inst : Fintype Y] (v : Matrix (↥(square N)) Y ℝ), hs ((fun N => (boxVars N).bare ↑m) N * v) ≤ D m * hs v
    refine ⟨(n + 1) * ∑ m, D m * (4 * C m), mul_pos (by positivity) (sum_pos (by simp [hC, hD]) univ_nonempty), fun _ _ _ _ => ?_⟩
    --> x✝² : Type;  x✝¹ : Fintype x✝²;  x✝ : Matrix (↥(square x✝³)) x✝² ℝ
    --> ⊢ hs (flat ((boxVars x✝³).field (n + 1)) x✝) ≤ ((↑n + 1) * ∑ m, D m * (4 * C m)) * hs x✝
    grw [flat_succ, hs_sum, card_fin, Nat.cast_succ, mul_assoc, Finset.sum_mul]
    --> ⊢ (↑n + 1) * ∑ i, hs ((boxVars x✝³).bare ↑i * offEmpty (flatZ (flat ((boxVars x✝³).field (n - ↑i)) x✝))) ≤ (↑n + 1) * ∑ i, D i * (4 * C i) * hs x✝
    gcongr with m
    --> m : Fin (n + 1);  a✝ : m ∈ univ
    --> ⊢ hs ((boxVars x✝³).bare ↑m * offEmpty (flatZ (flat ((boxVars x✝³).field (n - ↑m)) x✝))) ≤ D m * (4 * C m) * hs x✝
    have := hD m
    --> this : D m > 0
    grw [d, hs_offEmpty, hs_flatZ, c]; /-> ⊢ D m * (4 * (C m * hs x✝)) ≤ D m * (4 * C m) * hs x✝ -/ linarith
  --> S : ∀ {n : ℕ}, F✝ n → Bdd fun N => (boxVars N).self n;  F : ∀ m ≤ n, F✝ m
  --> H : ∀ m ≤ n, ∀ (g : Word), Bdd fun N => (boxVars N).slid m g;  g : Word
  --> ⊢ Bdd fun N => (boxVars N).slid (n + 1) g
  · simp only [Vars.slid]; /-> ⊢ Bdd fun N => ∑ m, (boxVars N).slid (n - ↑m) (next (↑m) g) * mulZ ((boxVars N).field ↑m) ∅ * (boxVars N).twist (↑m) g -/ exact .sum _ fun m => ((H _ (by omega) _).mul (S (F m m.is_le))).mul (.sigIf _)
  --> S : ∀ {n : ℕ}, F✝ n → Bdd fun N => (boxVars N).self n;  F : ∀ m < n, F✝ m
  --> H : ∀ m ≤ n, ∀ (g : Word), Bdd fun N => (boxVars N).slid m g
  --> B : ∀ m < n, Bdd fun N => (boxVars N).bare m  ⊢ Bdd fun N => (boxVars N).bare n
  · unfold Vars.bare
    --> ⊢ Bdd fun N => (boxVars N).sym ((boxVars N).slid n (1, true)) - ∑ c, ∑ m, (boxVars N).sym ((boxVars N).slid (n - ↑c - 1 - ↑m) (1, true)) * mulZ ((boxVars N).field ↑m) ∅ * (boxVars N).bare ↑c
    exact (H n le_rfl _).sym.sub (.sum _ fun c => .sum _ fun m => ((H _ (by omega) _).sym.mul (S (F m (by omega)))).mul (B c c.2))

variable {W : Type} [AddAction V W] {Y : ℕ → Type} [∀ N, Fintype (Y N)]

def waveZ (P : L2 (Finset V × W)) : L2 (Finset V × W) :=
  √2 • L2.comap _ (toggle_involutive.injective.prodMap Function.injective_id) P + L2.restrict (0 ∈ ·.1) P

omit [AddAction V W] in
theorem waveZ_apply (P : L2 (Finset V × W)) (ξ) :
    waveZ P ξ = if 0 ∈ ξ.1 then √2 • P (ξ.1.erase 0, ξ.2) + P ξ else √2 • P (insert 0 ξ.1, ξ.2) := by
  split <;> simp [waveZ, toggle, Prod.map, *]

def wave (o : W) : ℕ → L2 (Finset V × W)
  | 0 => L2.single (∅, o) e0
  | n + 1 => beurling (L2.restrict (·.1 ≠ ∅) (waveZ (wave o n)))

def echo (o : W) (n : ℕ) : L2 W := L2.comap _ (Prod.mk_right_injective ∅) (waveZ (wave o n))

theorem vadd_pair (t : V) (S : Finset V) (u : W) : t +ᵥ (S, u) = (port S (-t), t +ᵥ u) := by simp [port_eq_vadd]

theorem free_pair {S : Finset V} (h : S ≠ ∅) (u : W) : Free (S, u) := fun _ _ e => by
  --> ⊢ x✝¹ = x✝
  simp_all [-Prod.vadd_mk, vadd_pair, (port_injective (nonempty_of_ne_empty h)).eq_iff]

variable (l : ∀ N, Y N ↪ W) (s : W → V)

def RepF := Rep (I := fun N => Finset (square N) × Y N)
  (fun N => ⟨fun i => (i.1.map (.subtype _), l N i.2), (Finset.map_injective _).prodMap (l N).injective⟩) (s ·.2)

namespace RepF

theorem base (o : W) : RepF l s (fun N => onEmpty (res l s N (L2.single o e0))) (wave o 0) := .of_eq fun N => by
  --> ⊢ onEmpty ((res l s N) ((L2.single o) e0)) = (res (fun N => { toFun := fun i => (Finset.map (Function.Embedding.subtype fun x => x ∈ square N) i.1, (l N) i.2), inj' := ⋯ }) (fun x => s x.2) N) (wave o 0)
  classical
  ext x i; /-> x : ↥(square N);  i : Finset ↥(square N) × Y N  ⊢ onEmpty ((res l s N) ((L2.single o) e0)) x i = … (wave o 0) x i -/ by_cases h : i.1 = ∅ <;> simp [onEmpty, wave, L2.single_apply, h]

variable {l s} {f : Sq fun N => Finset (square N) × Y N} {P : L2 (Finset V × W)} (h : RepF l s f P)
include h

theorem Z : RepF l s (fun N => flatZ (f N)) (waveZ P) := Small.mono h 4 fun N => by
  --> ⊢ hs ((fun N => flatZ (f N)) N - (fun N => (res (fun N => { toFun := fun i => (Finset.map (Function.Embedding.subtype fun x => x ∈ square N) i.1, (l N) i.2), inj' := ⋯ }) (fun x => s x.2) N) (waveZ P)) N) ≤ 4 * hs (f N - (fun N => (res (fun N => { toFun := fun i => (Finset.map (Function.Embedding.subtype fun x => x ∈ square N) i.1, (l N) i.2), inj' := ⋯ }) (fun x => s x.2) N) P) N)
  refine le_of_eq_of_le (congrArg hs ?_) (hs_flatZ _)
  --> ⊢ (fun N => flatZ (f N)) N - … = flatZ …
  ext x i
  --> x : ↥(square N);  i : (fun N => Finset ↥(square N) × Y N) N
  --> ⊢ ((fun N => flatZ (f N)) N - …) x i = flatZ … x i
  by_cases h : x ∈ i.1 <;> simp [flatZ, waveZ_apply, ← port_eq_vadd, port_erase, port_insert, h] <;> ring

theorem off : RepF l s (fun N => offEmpty (f N)) (L2.restrict (·.1 ≠ ∅) P) := Small.mono h 1 fun N => by
  --> ⊢ hs ((fun N => offEmpty (f N)) N - (fun N => (res (fun N => { toFun := fun i => (Finset.map (Function.Embedding.subtype fun x => x ∈ square N) i.1, (l N) i.2), inj' := ⋯ }) (fun x => s x.2) N) ((L2.restrict fun x => x.1 ≠ ∅) P)) N) ≤ 1 * hs (f N - (fun N => (res (fun N => { toFun := fun i => (Finset.map (Function.Embedding.subtype fun x => x ∈ square N) i.1, (l N) i.2), inj' := ⋯ }) (fun x => s x.2) N) P) N)
  refine le_of_eq_of_le (congrArg hs ?_) ((hs_offEmpty _).trans (one_mul _).ge)
  --> ⊢ (fun N => offEmpty (f N)) N - … = offEmpty …
  ext x i
  --> x : ↥(square N);  i : (fun N => Finset ↥(square N) × Y N) N
  --> ⊢ ((fun N => offEmpty (f N)) N - …) x i = offEmpty … x i
  by_cases h : i.1 = ∅ <;> simp [offEmpty, h]

theorem empty : Rep l s (fun N => atEmpty (f N)) (L2.comap _ (Prod.mk_right_injective ∅) P) := Small.mono h 1 fun N =>
  le_of_eq_of_le (congrArg hs (by ext; simp [atEmpty])) ((hs_atEmpty _).trans (one_mul _).ge)

end RepF

theorem free_off (P : L2 (Finset V × W)) (ξ) : L2.restrict (·.1 ≠ ∅) P ξ = 0 ∨ Free ξ :=
  (em (ξ.1 = ∅)).imp (by simp +contextual) (free_pair · _)

def BareOk (n : ℕ) : Prop := Near (fun N => (boxVars N).bare n) fun N => (if n = 0 then 1 else 0 : ℝ) • (boxVars N).K 1

theorem rep_self (o : W) {n : ℕ} (h : ∀ m < n, BareOk m) :
    Rep l s (fun N => (boxVars N).self n * res l s N (L2.single o e0)) (echo o n) := by
  simp only [self_mul]
  --> ⊢ Rep l s (fun N => atEmpty (flatZ (flat ((boxVars N).field n) ((res l s N) ((L2.single o) e0))))) (echo o n)
  refine RepF.empty (.Z ?_)
  --> ⊢ RepF l s (fun N => flat ((boxVars N).field n) ((res l s N) ((L2.single o) e0))) (wave o n)
  induction n using Nat.case_strong_induction_on with
  --> h : ∀ m < 0, BareOk m
  --> ⊢ RepF l s (fun N => flat ((boxVars N).field 0) ((res l s N) ((L2.single o) e0))) (wave o 0)
  | hz => simp only [flat_zero, RepF.base]
  | hi n ih =>
    --> ih : ∀ m ≤ n, (∀ m_1 < m, BareOk m_1) → RepF l s (fun N => flat ((boxVars N).field m) ((res l s N) ((L2.single o) e0))) (wave o m)
    --> h : ∀ m < n + 1, BareOk m
    --> ⊢ RepF l s (fun N => flat ((boxVars N).field (n + 1)) ((res l s N) ((L2.single o) e0))) (wave o (n + 1))
    simpa [RepF, flat_succ, wave] using Rep.sum fun m : Fin (n + 1) =>
      Rep.mul (ih (n - m) (by omega) fun _ _ => h _ (by omega)).Z.off (free_off _) (bdd_all m).2.2 (h m m.2)

end Alg

end
end

section -- Alg.Slide
/-! The lines commute with the self-energy in the limit, so that the bare line is `K`. -/

set_option autoImplicit false

noncomputable section

namespace Alg
open Fock Finset
open scoped Pointwise Matrix

open PowerSeries in
theorem exists_dyson {Q : Type} [Ring Q] [StarRing Q] {k : Q} {x : ℕ → Q} (hk : star k = k) (hx : ∀ n, star (x n) = x n) :
    ∃ R : ℕ → Q, R 0 = 1 ∧ (∀ n, R (n + 1) = ∑ m : Fin (n + 1), R (n - m) * (k * x m)) ∧ ∀ n, star (R n * k) = R n * k := by
  obtain ⟨u, h, h'⟩ := isUnit_iff_exists.1 (isUnit_iff_constantCoeff (φ := 1 - X * PowerSeries.mk (k * x ·)) |>.2 (by simp))
  --> u : Q⟦X⟧;  h : (1 - X * PowerSeries.mk fun x_1 => k * x x_1) * u = 1
  --> h' : u * (1 - X * PowerSeries.mk fun x_1 => k * x x_1) = 1
  rw [sub_mul, one_mul, sub_eq_iff_eq_add, mul_assoc] at h
  --> h : u = 1 + X * ((PowerSeries.mk fun x_1 => k * x x_1) * u)
  rw [mul_sub, mul_one, sub_eq_iff_eq_add, (commute_X u).left_comm] at h'
  --> h' : u = 1 + X * (u * PowerSeries.mk fun x_1 => k * x x_1)
  have a : coeff 0 u = 1 := by rw [h]; /-> ⊢ (coeff 0) (1 + X * ((PowerSeries.mk fun x_1 => k * x x_1) * u)) = 1 -/ simp
  have b (n) : coeff (n + 1) u = ∑ m : Fin (n + 1), coeff (n - m) u * (k * x m) := by
    nth_rw 1 [h', map_add, coeff_succ_X_mul, coeff_mul, ← Nat.sum_antidiagonal_swap]
    --> ⊢ (coeff (n + 1)) 1 + ∑ p ∈ HasAntidiagonal.antidiagonal n, (coeff p.swap.1) u * (coeff p.swap.2) (PowerSeries.mk fun x_1 => k * x x_1) = …
    simp [Nat.sum_antidiagonal_eq_sum_range_succ_mk, sum_range]
  refine ⟨(coeff · u), a, b, fun n => ?_⟩
  --> n : ℕ  ⊢ star ((fun x => (coeff x) u) n * k) = (fun x => (coeff x) u) n * k
  induction n using Nat.case_strong_induction_on with | hz => simpa only [a, one_mul] | hi n ih => ?_
  --> ih : ∀ m ≤ n, star ((fun x => (coeff x) u) m * k) = (fun x => (coeff x) u) m * k
  --> ⊢ star ((fun x => (coeff x) u) (n + 1) * k) = (fun x => (coeff x) u) (n + 1) * k
  beta_reduce at ih ⊢
  --> ih : ∀ m ≤ n, star ((coeff m) u * k) = (coeff m) u * k
  --> ⊢ star ((coeff (n + 1)) u * k) = (coeff (n + 1)) u * k
  nth_rw 2 [h]
  --> ⊢ star ((coeff (n + 1)) u * k) = (coeff (n + 1)) (1 + X * ((PowerSeries.mk fun x_1 => k * x x_1) * u)) * k
  rw [b, map_add, coeff_succ_X_mul]
  --> ⊢ star ((∑ m, (coeff (n - ↑m)) u * (k * x ↑m)) * k) = ((coeff (n + 1)) 1 + (coeff n) …) * k
  simp [hk] at ih
  --> ih : ∀ m ≤ n, k * star ((coeff m) u) = (coeff m) u * k
  simp [coeff_mul, Nat.sum_antidiagonal_eq_sum_range_succ_mk, sum_range, sum_mul, mul_assoc, hk, hx, ih]

abbrev pts (N : ℕ) : square N ↪ V := .subtype _

theorem res_kvec (N q : ℕ) : res pts id N (Kern.kvec q e0) = (boxVars N).K q := by
  ext; simp [Kern.kvec_apply, cpt_γ, -map_smul, -LinearMap.map_smul_of_tower, -LinearMap.map_smulₛₗ]; /-> i✝ j✝ : ↥(square N)  ⊢ Kern.kq q ↑i✝ ↑j✝ * (cpt ↑j✝ ↑j✝) e0 = (boxVars N).K q i✝ j✝ -/ simp [cpt_apply, boxVars]

theorem res_one (N : ℕ) : res pts id N (L2.single 0 e0) = (1 : Matrix (square N) (square N) ℝ) := by
  ext x y; /-> x y : ↥(square N)  ⊢ (res pts id N) ((L2.single 0) e0) x y = 1 x y -/ by_cases h : x = y <;> simp [cpt_apply, neg_add_eq_zero, h, Matrix.one_apply (n := square N)]

attribute [-simp] res_apply

theorem free_pt (x : V) : Free x := add_left_injective x

theorem beurling_eq : beurling = conv := by unfold conv; /-> ⊢ beurling = beurling -/ rfl

def limK : Lim := cls fun N => (boxVars N).K 1

def limS : Lim := cls fun N => (boxVars N).sigIf true

def limX (n : ℕ) : Lim := cls fun N => (boxVars N).self n

theorem cls_mul {a b : Mat} (h : Bdd a) (k : Bdd b) : cls (fun N => a N * b N) = cls a * cls b := (cls_ops h k).2.2

inductive Ker (P : L2 V) : Lim → Prop
  | mk {a} : Bdd a → Rep pts id a P → Ker P (cls a)

namespace Ker
variable {P : L2 V} {x y : Lim}

theorem unique : Ker P x → Ker P y → x = y | ⟨a, b⟩, ⟨c, d⟩ => (cls_eq a c).2 (Near.trans b (Near.symm d))

theorem K : Ker P x → Ker (conv P) (limK * x) := fun ⟨a, b⟩ => by
  --> ⊢ Ker (conv P) (limK * cls a✝)
  rw [limK, ← cls_mul (.K 1) a, ← beurling_eq]; /-> ⊢ Ker (beurling P) (cls fun N => (boxVars N).K 1 * a✝ N) -/ exact ⟨.mul (.K 1) a, b.K fun _ => .inr (free_pt _)⟩

theorem S : Ker P x → Ker (L2.map gA P) (limS * x) := fun ⟨a, b⟩ => by
  --> ⊢ Ker ((L2.map gA) P) (limS * cls a✝)
  rw [limS, ← cls_mul (.sigIf _) a]; /-> ⊢ Ker ((L2.map gA) P) (cls fun N => (boxVars N).sigIf true * a✝ N) -/ exact ⟨.mul (.sigIf _) a, b.sig⟩

theorem one : Ker (L2.single 0 e0) 1 := cls_one ▸ ⟨.one, .of_eq (by simp [res_one])⟩

theorem kvec (q : ℕ) : Ker (Kern.kvec q e0) (cls fun N => (boxVars N).K q) := ⟨.K q, .of_eq (by simp [res_kvec])⟩

end Ker

@[simp] theorem limK_sq : limK * limK = 1 := Ker.unique (by simpa using Ker.one.K.K) .one

@[simp] theorem limS_sq : limS * limS = 1 := Ker.unique (by simpa using Ker.one.S.S) .one

@[simp] theorem limS_limS (x : Lim) : limS * (limS * x) = x := by simp [← mul_assoc]

@[simp] theorem star_limK : star limK = limK :=
  (star_cls (.K 1)).trans (congrArg cls (by ext N; /-> N : ℕ;  i✝ j✝ : ↥(square N)  ⊢ ((boxVars N).K 1)ᵀ i✝ j✝ = (boxVars N).K 1 i✝ j✝ -/ exact (boxVars N).K_comm ..))

@[simp] theorem star_limS : star limS = limS := (star_cls (.sigIf _)).trans (by simp [limS, Vars.sigIf])

def Gr (s : ℝ) (x : Lim) : Prop := ∃ P, Ker P x ∧ Graded s P

def limU : Limˣ := .mk _ _ limK_sq limK_sq * .mk _ _ limS_sq limS_sq

namespace Gr
variable {s : ℝ} {x : Lim}

theorem K : Gr s x → Gr (-s) (limK * x) := fun ⟨_, a, b⟩ => ⟨_, a.K, beurling_eq ▸ b.beurling free_pt fun _ _ => (neg_add ..).symm⟩

theorem S : Gr s x → Gr (-s) (limS * x) := fun ⟨P, a, b⟩ => ⟨_, a.S, fun r => by simpa [b r, γ] using turn_γ 0 (P r)⟩

theorem star_eq : Gr (-1) x → star x = x := by
  rintro ⟨P, ⟨a, b⟩, c⟩
  --> P : L2 V;  c : Graded (-1) P;  a✝ : Mat;  a : Bdd a✝;  b : Rep pts id a✝ P  ⊢ star (cls a✝) = cls a✝
  refine (star_cls a).trans (Ker.unique ⟨a.transpose, (Near.transpose b).trans (.of_eq fun N => ?_)⟩ ⟨a, b⟩)
  --> N : ℕ  ⊢ ((res pts id N) P)ᵀ = (res pts id N) P
  ext x y
  --> x y : ↥(square N)  ⊢ ((res pts id N) P)ᵀ x y = (res pts id N) P x y
  obtain ⟨c, d⟩ := c (-x.1 + y)
  --> c : P (-(-↑x + ↑y)) = P (-↑x + ↑y);  d : turn (P (-↑x + ↑y)) = -1 • P (-↑x + ↑y)
  have d0 := congrArg (· 0) d
  --> d0 : (turn (P (-↑x + ↑y))).ofLp 0 = (-1 • P (-↑x + ↑y)).ofLp 0
  have d3 := congrArg (· 3) d
  --> d3 : (turn (P (-↑x + ↑y))).ofLp 3 = (-1 • P (-↑x + ↑y)).ofLp 3
  simp [turn, D4.α, D4.β, CharZero.eq_neg_self_iff] at c d0 d3
  --> c : P (-↑y + ↑x) = P (-↑x + ↑y);  d0 : (P (-↑x + ↑y)).ofLp 0 = 0;  d3 : (P (-↑x + ↑y)).ofLp 3 = 0
  simp +contextual [res_apply, cpt_apply, c, d0, d3, eq_comm (a := sgn x)]

theorem semiconj (h : Gr (-1) x) : SemiconjBy x limU ↑limU⁻¹ := by
  simpa [SemiconjBy, limU, h.star_eq, mul_assoc] using star_eq (x := limS * (limK * x)) (by simpa using h.K.S)

end Gr

def limW (g : Word) : Lim := ↑(limU ^ g.1) * if g.2 then limS else 1

theorem limS_zpow (q : ℤ) (x : Lim) : limS * (↑(limU ^ q) * x) = ↑(limU ^ (-q)) * (limS * x) := by
  have : SemiconjBy limS limU ↑limU⁻¹ := (mul_assoc ..).symm
  rw [← mul_assoc, this.units_zpow_right q, inv_zpow', mul_assoc]

theorem limK_zpow (q : ℤ) (x : Lim) : limK * (↑(limU ^ q) * x) = ↑(limU ^ (1 - q)) * (limS * x) := by
  rw [sub_eq_add_neg, zpow_one_add, Units.val_mul, mul_assoc, ← limS_zpow]; /-> ⊢ limK * (↑(limU ^ q) * x) = ↑limU * (limS * (↑(limU ^ q) * x)) -/ simp [limU, mul_assoc]

theorem cls_sigIf (b : Bool) : cls (fun N => (boxVars N).sigIf b) = if b then limS else 1 := by
  cases b <;> simp [limS, Vars.sigIf]

theorem cls_word (g : Word) : cls (fun N => (boxVars N).word g) = limW g := by
  have (q : ℕ) : Ker (Kern.kvec q e0) (↑(limU ^ (q : ℤ)) * limS) := by
    rw [zpow_natCast]
    --> ⊢ Ker (Kern.kvec q e0) (↑(limU ^ q) * limS)
    induction q with
    --> ⊢ Ker (Kern.kvec 0 e0) (↑(limU ^ 0) * limS)
    | zero => convert Ker.one.S using 1; /-> ⊢ Kern.kvec 0 e0 = (L2.map gA) ((L2.single 0) e0) -/ exacts [L2.ext (by simp [Kern.kvec, L2.single_apply, apply_ite gA]), by simp]
    --> ih : Ker (Kern.kvec q e0) (↑(limU ^ q) * limS)
    --> ⊢ Ker (Kern.kvec (q + 1) e0) (↑(limU ^ (q + 1)) * limS)
    | succ q ih => simpa [Kern.kvec, pow_succ', mul_assoc, limU] using ih.S.K
  obtain ⟨q, b⟩ := g
  --> q : ℤ;  b : Bool  ⊢ (cls fun N => (boxVars N).word (q, b)) = limW (q, b)
  unfold Vars.word; split
  --> h✝ : (q, b).1 = 0  ⊢ (cls fun N => (boxVars N).sigIf (q, b).2) = limW (q, b)
  · simp_all [limW, cls_sigIf]
  --> h✝ : ¬(q, b).1 = 0
  --> ⊢ (cls fun N => (boxVars N).sigIf (decide ((q, b).1 < 0)) * (boxVars N).K (q, b).1.natAbs * (boxVars N).sigIf (decide ((q, b).1 < 0 ↔ (q, b).2 = true))) = limW (q, b)
  rw [cls_mul (by simp) (by simp), cls_mul (by simp) (by simp), (Ker.kvec _).unique (this _), cls_sigIf, cls_sigIf]
  --> ⊢ ((if decide ((q, b).1 < 0) = true then limS else 1) * (↑(limU ^ ↑(q, b).1.natAbs) * limS) * if decide ((q, b).1 < 0 ↔ (q, b).2 = true) = true then limS else 1) = limW (q, b)
  rcases lt_or_ge q 0 with h | h <;> cases b <;>
    simp [limW, h, not_lt_of_ge, abs_of_neg, abs_of_nonneg, limS_zpow, mul_assoc, -zpow_neg]

theorem graded_echo (n : ℕ) : Graded ((-1) ^ n) (echo (0 : V) n) := by
  have e (S : Finset V) : (-S).erase 0 = -S.erase 0 := by ext; /-> a✝ : V  ⊢ a✝ ∈ (-S).erase 0 ↔ a✝ ∈ -S.erase 0 -/ simp
  have Z {s} {P : L2 (Finset V × V)} (h : Graded s P) : Graded s (waveZ P) := fun ξ => by
    --> s : ℝ;  P : L2 (Finset V × V);  h : Graded s P;  ξ : Finset V × V
    --> ⊢ (waveZ P) (-ξ) = (waveZ P) ξ ∧ turn ((waveZ P) ξ) = s • (waveZ P) ξ
    have a := h (ξ.1.erase 0, ξ.2)
    --> a : P (-(ξ.1.erase 0, ξ.2)) = P (ξ.1.erase 0, ξ.2) ∧ turn (P (ξ.1.erase 0, ξ.2)) = s • P (ξ.1.erase 0, ξ.2)
    have b := h (insert 0 ξ.1, ξ.2)
    --> b : P (-(insert 0 ξ.1, ξ.2)) = P (insert 0 ξ.1, ξ.2) ∧ turn (P (insert 0 ξ.1, ξ.2)) = s • P (insert 0 ξ.1, ξ.2)
    simp at a b
    --> a : P (-ξ.1.erase 0, -ξ.2) = P (ξ.1.erase 0, ξ.2) ∧ turn (P (ξ.1.erase 0, ξ.2)) = s • P (ξ.1.erase 0, ξ.2)
    --> b : P (insert 0 (-ξ.1), -ξ.2) = P (insert 0 ξ.1, ξ.2) ∧ turn (P (insert 0 ξ.1, ξ.2)) = s • P (insert 0 ξ.1, ξ.2)
    by_cases m : 0 ∈ ξ.1 <;> simp [waveZ_apply, m, e, a, b, h ξ, smul_comm s]
  have : Graded ((-1) ^ n) (wave (0 : V) n) := by
    induction n with
    --> ⊢ Graded ((-1) ^ 0) (wave 0 0)
    | zero => exact fun ξ => by simp [wave, L2.single_apply, neg_eq_iff_eq_neg, turn]
    | succ n ih =>
      --> ih : Graded ((-1) ^ n) (wave 0 n)  ⊢ Graded ((-1) ^ (n + 1)) (wave 0 (n + 1))
      rw [pow_succ, mul_neg_one]
      --> ⊢ Graded (-(-1) ^ n) (wave 0 (n + 1))
      exact .beurling (fun ξ => by simp [Z ih ξ, apply_ite turn]) (fun ξ _ _ e => free_pt ξ.2 (congrArg Prod.snd e))
        fun _ ξ => Prod.ext (by ext; simp [← neg_vadd_mem_iff, add_comm]) (neg_add ..).symm
  exact fun r => by simpa [echo] using Z this (∅, r)

section
variable {n : ℕ} (h : ∀ m < n, BareOk m)
include h

theorem ker_limX : Ker (echo 0 n) (limX n) := ⟨(bdd_all n).1, by simpa [res_one] using rep_self pts id 0 h⟩

theorem star_limX : star (limX n) = limX n := by
  have (n : ℕ) : RepF pts id (fun N => chain (boxVars N) n) (wave 0 n) := by
    induction n with
    --> h : ∀ m < n, BareOk m  ⊢ RepF pts id (fun N => chain (boxVars N) 0) (wave 0 0)
    | zero => simpa [res_one, chain] using RepF.base pts id 0
    --> ih : RepF pts id (fun N => chain (boxVars N) n) (wave 0 n)
    --> ⊢ RepF pts id (fun N => chain (boxVars N) (n + 1)) (wave 0 (n + 1))
    | succ n ih => exact Rep.K ih.Z.off (free_off _)
  have a := Near.trans (rep_self pts id 0 h) (Near.symm (this n).Z.empty)
  --> a : Near (fun N => (boxVars N).self n * (res pts id N) ((L2.single 0) e0)) fun N => atEmpty (flatZ (chain (boxVars N) n))
  have b := a.transpose
  --> b : Near (fun N => ((boxVars N).self n * (res pts id N) ((L2.single 0) e0))ᵀ) fun N => (atEmpty (flatZ (chain (boxVars N) n)))ᵀ
  simp only [res_one, mul_one, chain_symm] at a b
  --> a : Near (fun N => (boxVars N).self n) fun N => atEmpty (flatZ (chain (boxVars N) n))
  --> b : Near (fun N => ((boxVars N).self n)ᵀ) fun N => atEmpty (flatZ (chain (boxVars N) n))
  have c := (bdd_all n).1
  --> c : Bdd fun N => (boxVars N).self n
  exact (star_cls c).trans ((cls_eq c.transpose c).2 (b.trans a.symm))

theorem slide (g : Word) : limW (next n g) * (limX n * cls fun N => (boxVars N).twist n g) = limK * (limX n * limW g) := by
  have G : Gr _ _ := ⟨_, ker_limX h, graded_echo n⟩
  --> G : Gr ((-1) ^ n) (limX n)
  obtain ⟨q, b⟩ := g
  --> q : ℤ;  b : Bool
  --> ⊢ limW (next n (q, b)) * (limX n * cls fun N => (boxVars N).twist n (q, b)) = limK * (limX n * limW (q, b))
  rw [neg_one_pow_eq_pow_mod_two] at G
  --> G : Gr ((-1) ^ (n % 2)) (limX n)
  simp only [Vars.twist, cls_sigIf, limW, next, ← mul_assoc (limX n)]
  --> ⊢ (↑(limU ^ (if n % 2 = 0 then (1 - q, !b) else (q + 1, true)).1) * if (if n % 2 = 0 then (1 - q, !b) else (q + 1, true)).2 = true then limS else 1) * (limX n * if decide (n % 2 = 1 ∧ b = true) = true then limS else 1) = limK * (limX n * ↑(limU ^ q) * if b = true then limS else 1)
  rcases n.mod_two_eq_zero_or_one with e | e <;> simp only [e, pow_zero, pow_one] at G ⊢
  --> e : n % 2 = 0;  G : Gr 1 (limX n)
  --> ⊢ (↑(limU ^ (if True then (1 - q, !b) else (q + 1, true)).1) * if (if True then (1 - q, !b) else (q + 1, true)).2 = true then limS else 1) * (limX n * if decide (0 = 1 ∧ b = true) = true then limS else 1) = …
  · have k := G.K.star_eq
    --> k : star (limK * limX n) = limK * limX n
    have s := G.S.star_eq
    --> s : star (limS * limX n) = limS * limX n
    simp [star_limX h] at k s
    --> k : limX n * limK = limK * limX n;  s : limX n * limS = limS * limX n
    rw [Commute.units_zpow_right (u := limU) (Commute.mul_right k s)]
    --> ⊢ … = limK * (↑(limU ^ q) * limX n * if b = true then limS else 1)
    cases b <;> simp [mul_assoc, limK_zpow, s]
  --> e : n % 2 = 1;  G : Gr (-1) (limX n)
  --> ⊢ (↑(limU ^ (if 1 = 0 then (1 - q, !b) else (q + 1, true)).1) * if (if 1 = 0 then (1 - q, !b) else (q + 1, true)).2 = true then limS else 1) * (limX n * if decide (True ∧ b = true) = true then limS else 1) = …
  · rw [G.semiconj.units_zpow_right q, inv_zpow']
    --> ⊢ … = limK * (↑(limU ^ (-q)) * limX n * if b = true then limS else 1)
    cases b <;> simp [mul_assoc, limK_zpow, add_comm, -zpow_neg]

end

theorem bareOk (n : ℕ) : BareOk n := by
  classical
  obtain ⟨R, r0, r, sym⟩ := exists_dyson (x := fun n => if ∀ m < n, BareOk m then limX n else 0) star_limK
    fun n => by split; /-> h✝ : ∀ m < n, BareOk m  ⊢ star (limX n) = limX n -/ exacts [star_limX ‹_›, star_zero _]
  --> R : ℕ → Lim;  r0 : R 0 = 1
  --> r : ∀ (n : ℕ), R (n + 1) = ∑ m, R (n - ↑m) * (limK * if ∀ m_1 < ↑m, BareOk m_1 then limX ↑m else 0)
  --> sym : ∀ (n : ℕ), star (R n * limK) = R n * limK
  have e (n) : BareOk n ↔ cls (fun N => (boxVars N).bare n) = if n = 0 then limK else 0 := by
    rw [BareOk, ← cls_eq (bdd_all n).2.2 ((Bdd.K 1).smul _)]; /-> ⊢ ((cls fun N => (boxVars N).bare n) = cls fun N => (if n = 0 then 1 else 0) • (boxVars N).K 1) ↔ … -/ split <;> simp [limK]
  induction n using Nat.strong_induction_on with | h n ih => ?_
  --> ih : ∀ m < n, BareOk m
  have ok {m} (h : m ≤ n) : ∀ c < m, BareOk c := fun c _ => ih c (by omega)
  have H (m) : m ≤ n → ∀ g, cls (fun N => (boxVars N).slid m g) = R m * limW g := by
    induction m using Nat.case_strong_induction_on with | hz => simp [Vars.slid, cls_word, r0] | hi m H => ?_
    --> H : ∀ m_1 ≤ m, m_1 ≤ n → ∀ (g : Word), (cls fun N => (boxVars N).slid m_1 g) = R m_1 * limW g
    --> ⊢ m + 1 ≤ n → ∀ (g : Word), (cls fun N => (boxVars N).slid (m + 1) g) = R (m + 1) * limW g
    intro l g
    --> l : m + 1 ≤ n;  g : Word
    have B (a g c) := ((bdd_all a).2.1 g).mul (bdd_all c).1
    --> B : ∀ (a : ℕ) (g : Word) (c : ℕ), Bdd fun N => (boxVars N).slid a g * (boxVars N).self c
    simp only [Vars.slid, r, sum_mul]
    --> ⊢ (cls fun N => ∑ m_1, (boxVars N).slid (m - ↑m_1) (next (↑m_1) g) * mulZ ((boxVars N).field ↑m_1) ∅ * (boxVars N).twist (↑m_1) g) = ∑ i, R (m - ↑i) * (limK * if ∀ m_1 < ↑i, BareOk m_1 then limX ↑i else 0) * limW g
    refine (cls_sum _ fun _ => (B ..).mul (.sigIf _)).trans (sum_congr rfl fun c _ => ?_)
    --> c : Fin (m + 1);  x✝ : c ∈ univ
    --> ⊢ (cls fun N => (boxVars N).slid (m - ↑c) (next (↑c) g) * (boxVars N).self ↑c * (boxVars N).sigIf (decide (↑c % 2 = 1 ∧ g.2 = true))) = R (m - ↑c) * (limK * if ∀ m_1 < ↑c, BareOk m_1 then limX ↑c else 0) * limW g
    rw [cls_mul (B ..) (.sigIf _), cls_mul ((bdd_all _).2.1 _) (bdd_all c).1, H _ (by omega) (by omega), if_pos (ok (by omega))]
    --> ⊢ ((R (m - ↑c) * limW (next (↑c) g) * cls fun N => (boxVars N).self ↑c) * cls fun N => …) = R (m - ↑c) * (limK * limX ↑c) * limW g
    simp only [mul_assoc]
    --> ⊢ R (m - ↑c) * (limW (next (↑c) g) * ((cls fun N => (boxVars N).self ↑c) * …)) = R (m - ↑c) * (limK * (limX ↑c * limW g))
    exact congrArg _ (slide (ok (by omega)) g)
  have G (m) (l : m ≤ n) : cls (fun N => (boxVars N).sym ((boxVars N).slid m (1, true))) = R m * limK := by
    have := H m l (1, true)
    --> this : (cls fun N => (boxVars N).slid m (1, true)) = R m * limW (1, true)
    simp [limW, limU, mul_assoc] at this
    --> this : (cls fun N => (boxVars N).slid m (1, true)) = R m * limK
    rw [cls_sym ((bdd_all m).2.1 _)] <;> simp only [this, sym]
  rw [e]; unfold Vars.bare
  --> ⊢ (cls fun N => (boxVars N).sym ((boxVars N).slid n (1, true)) - ∑ c, ∑ m, (boxVars N).sym ((boxVars N).slid (n - ↑c - 1 - ↑m) (1, true)) * mulZ ((boxVars N).field ↑m) ∅ * (boxVars N).bare ↑c) = if n = 0 then limK else 0
  simp (maxDischargeDepth := 9) only [← Vars.self.eq_1, cls_ops, cls_sum, Bdd.sum, Bdd.mul, Bdd.sym, bdd_all, implies_true,
    fun c : Fin n => (e c).1 (ih c c.2), G n le_rfl]
  --> ⊢ (R n * limK - ∑ x, ∑ x_1, ((cls fun N => (boxVars N).sym ((boxVars N).slid (n - ↑x - 1 - ↑x_1) (1, true))) * cls fun N => (boxVars N).self ↑x_1) * if ↑x = 0 then limK else 0) = if n = 0 then limK else 0
  rcases n with _ | n
  --> ih : ∀ m < 0, BareOk m;  ok : ∀ {m : ℕ}, m ≤ 0 → ∀ c < m, BareOk c
  --> H : ∀ m ≤ 0, ∀ (g : Word), (cls fun N => (boxVars N).slid m g) = R m * limW g
  --> G : ∀ m ≤ 0, (cls fun N => (boxVars N).sym ((boxVars N).slid m (1, true))) = R m * limK
  --> ⊢ (R 0 * limK - ∑ x, ∑ x_1, ((cls fun N => (boxVars N).sym ((boxVars N).slid (0 - ↑x - 1 - ↑x_1) (1, true))) * cls fun N => (boxVars N).self ↑x_1) * if ↑x = 0 then limK else 0) = if 0 = 0 then limK else 0
  · simp [r0]
  --> ih : ∀ m < n + 1, BareOk m;  ok : ∀ {m : ℕ}, m ≤ n + 1 → ∀ c < m, BareOk c
  --> H : ∀ m ≤ n + 1, ∀ (g : Word), (cls fun N => (boxVars N).slid m g) = R m * limW g
  --> G : ∀ m ≤ n + 1, (cls fun N => (boxVars N).sym ((boxVars N).slid m (1, true))) = R m * limK
  --> ⊢ (R (n + 1) * limK - ∑ x, ∑ x_1, ((cls fun N => (boxVars N).sym ((boxVars N).slid (n + 1 - ↑x - 1 - ↑x_1) (1, true))) * cls fun N => (boxVars N).self ↑x_1) * if ↑x = 0 then limK else 0) = if n + 1 = 0 then limK else 0
  simp [r, sum_mul, sub_eq_zero]
  --> ⊢ (∑ x, if ∀ m < ↑x, BareOk m then R (n - ↑x) * (limK * limX ↑x) * limK else 0) = ∑ x, ((cls fun N => (boxVars N).sym ((boxVars N).slid (n - ↑x) (1, true))) * cls fun N => (boxVars N).self ↑x) * limK
  exact sum_congr rfl fun m _ => by rw [G _ (by omega), if_pos (ok m.2.le), ← mul_assoc]; /-> m : Fin (n + 1);  x✝ : m ∈ univ  ⊢ R (n - ↑m) * limK * limX ↑m * limK = (R (n - ↑m) * limK * cls fun N => (boxVars N).self ↑m) * limK -/ rfl

end Alg

end
end

section -- Alg.Tau
/-! The moments `τ_n`, and the limit of the right side of the identity. -/

set_option autoImplicit false

noncomputable section

namespace Alg
open Fock Finset Filter
open scoped Pointwise RealInnerProductSpace Topology

def Zh : 𝓗 →L[ℝ] 𝓗 := w⁻¹ • Z

def phi : ℕ → 𝓗
  | 0 => vac
  | n + 1 => K (Zh (phi n))

/-- `T = ∑ tau n * w ^ n`. -/
def tau : ℕ → ℝ
  | 0 => 0
  | n + 1 => ⟪vac, Zh (phi n)⟫

theorem Zh_apply (P : 𝓗) (S : Finset V) : Zh P S = if 0 ∈ S then √2 • P (S.erase 0) + P S else √2 • P (insert 0 S) := by
  simp [Zh, Z_apply, sv, smul_smul, mul_comm _ w, w_pos.ne']

theorem symm_phi : ∀ n, Symm (Zh (phi n))
  | 0 => Symm.vac.Z.smul _
  | n + 1 => (symm_phi n).K.Z.smul _

theorem phi_empty (n : ℕ) : Zh (phi n) ∅ = tau (n + 1) • e0 := (symm_phi n).apply_empty

theorem abs_tau_le : ∀ n, |tau n| ≤ 2 ^ n
  | 0 => by simp [tau]
  | n + 1 => by
    --> ⊢ |tau (n + 1)| ≤ 2 ^ (n + 1)
    have h (P : 𝓗) : ‖Zh P‖ ≤ 2 * ‖P‖ := by
      have := w_pos
      --> this : 0 < w
      grw [Zh, smul_apply, norm_smul_of_nonneg (by positivity), norm_Z_le]; field_simp; /-> ⊢ ‖P‖ ≤ ‖P‖ -/ rfl
    grw [tau, abs_real_inner_le_norm, norm_vac, one_mul]
    --> ⊢ ‖Zh (phi n)‖ ≤ 2 ^ (n + 1)
    induction n with
    --> ⊢ ‖Zh (phi 0)‖ ≤ 2 ^ (0 + 1)
    | zero => simpa [phi] using h vac
    --> ih : ‖Zh (phi n)‖ ≤ 2 ^ (n + 1)  ⊢ ‖Zh (phi (n + 1))‖ ≤ 2 ^ (n + 1 + 1)
    | succ n ih => grw [h, phi, norm_K_le, ih, ← pow_succ']

theorem tau_even (k : ℕ) : tau (2 * k) = 0 := by
  have Z {P : 𝓗} {s : ℝ} (h : ∀ S, turn (P S) = s • P S) (S) : turn (Zh P S) = s • Zh P S := by
    simp [Zh_apply, apply_ite turn, h, smul_comm s]
  have h (n : ℕ) (S) : turn (phi n S) = (-1 : ℝ) ^ n • phi n S := by
    induction n generalizing S with
    --> ⊢ turn ((phi 0) S) = (-1) ^ 0 • (phi 0) S
    | zero => simp [phi, vac_apply, turn]
    | succ n ih =>
      --> ih : ∀ (S : Finset V), turn ((phi n) S) = (-1) ^ n • (phi n) S
      --> ⊢ turn ((phi (n + 1)) S) = (-1) ^ (n + 1) • (phi (n + 1)) S
      rcases S.eq_empty_or_nonempty with rfl | e
      --> ⊢ turn ((phi (n + 1)) ∅) = (-1) ^ (n + 1) • (phi (n + 1)) ∅
      · simp [phi]
      --> e : S.Nonempty
      exact ((hasSum_K_zero e _).mapL turn).unique (((hasSum_K_zero e _).const_smul _).congr_fun fun _ => by
        --> x✝ : V
        --> ⊢ turn ((kk x✝) ((Zh (phi n)) (port S x✝))) = (-1) ^ (n + 1) • (kk x✝) ((Zh (phi n)) (port S x✝))
        simp only [kk_apply, turn_γ, Z ih, map_smul]; /-> ⊢ kern x✝ • -((-1) ^ n • (γ x✝) ((Zh (phi n)) (port S x✝))) = (-1) ^ (n + 1) • kern x✝ • (γ x✝) ((Zh (phi n)) (port S x✝)) -/ module)
  rcases k with _ | k
  --> ⊢ tau (2 * 0) = 0
  · rfl
  --> ⊢ tau (2 * (k + 1)) = 0
  have := congrArg (· 0) (Z (h (2 * k + 1)) ∅)
  --> this : (turn ((Zh (phi (2 * k + 1))) ∅)).ofLp 0 = ((-1) ^ (2 * k + 1) • (Zh (phi (2 * k + 1))) ∅).ofLp 0
  simpa [phi_empty, turn, pow_succ, CharZero.eq_neg_self_iff, mul_add] using this

theorem tau_one : tau 1 = 0 := by simp [tau, phi, inner_vac, Zh_apply, vac_apply]

theorem tau_three : tau 3 = 0 := by
  have h (S : Finset V) (h : #S = 2) : phi 1 S = 0 := by
    have (y : V) : port S y ≠ ∅ ∧ (port S y).erase 0 ≠ ∅ := by
      simp only [← nonempty_iff_ne_empty, ← card_pos]; grw [← pred_card_le_card_erase]; /-> ⊢ 0 < #(port S y) ∧ 0 < #(port S y) - 1 -/ simp [h]
    simp [phi, ← (hasSum_K_zero (S := S) (card_pos.1 (by omega)) _).tsum_eq, Zh_apply, vac_apply, this, -port_eq_empty]
  have : phi 2 {0} = 0 := (hasSum_K_zero (by simp) (Zh (phi 1))).unique (hasSum_zero.congr_fun fun y => by
    --> y : V  ⊢ (kk y) ((Zh (phi 1)) (port {0} y)) = 0
    by_cases e : y = 0 <;> simp (maxDischargeDepth := 3) [e, Zh_apply, h])
  simp [tau, inner_vac, Zh_apply, this]

local instance unitAction : AddAction V Unit where
  vadd _ u := u
  zero_vadd _ := rfl
  add_vadd _ _ _ := rfl

theorem echo_unit (n : ℕ) (u : Unit) : echo () n u = tau (n + 1) • e0 := by
  have (S : Finset V) (u : Unit) : wave () n (S, u) = phi n S := by
    induction n generalizing S u with
    --> ⊢ (wave () 0) (S, u) = (phi 0) S
    | zero => simp [wave, phi, vac, L2.single_apply]
    | succ n ih =>
      --> ih : ∀ (S : Finset V) (u : Unit), (wave () n) (S, u) = (phi n) S
      --> ⊢ (wave () (n + 1)) (S, u) = (phi (n + 1)) S
      rcases S.eq_empty_or_nonempty with rfl | e
      --> ⊢ (wave () (n + 1)) (∅, u) = (phi (n + 1)) ∅
      · exact (beurling_apply_fixed (by simp) _).trans (K_apply_empty _).symm
      --> e : S.Nonempty
      exact ((Equiv.neg V).hasSum_iff.2 ((free_pair e.ne_empty u).hasSum _)).unique
        ((hasSum_K_zero e _).congr_fun fun y => by simp [← port_eq_vadd, e.ne_empty, waveZ_apply, Zh_apply, ih])
  simp [← phi_empty, echo, waveZ_apply, Zh_apply, this]

theorem Small.tendsto {d : ∀ N, square N → ℝ} {a : ℝ} (h : Small fun N => ∑ x, (d N x - a) ^ 2) :
    Tendsto (fun N => (∑ x, d N x) / area N) atTop (𝓝 a) := Metric.nhds_basis_closedBall.tendsto_right_iff.2 fun ε e => by
  --> ⊢ ∀ᶠ (x : ℕ) in atTop, (∑ x_1, d x x_1) / area x ∈ Metric.closedBall a ε
  filter_upwards [h _ (pow_pos e 2)] with N h
  --> N : ℕ;  h : ∑ x, (d N x - a) ^ 2 ≤ ε ^ 2 * area N  ⊢ (∑ x, d N x) / area N ∈ Metric.closedBall a ε
  have p := area_pos N
  --> p : 0 < area N
  have := sum_div_card_sq_le_sum_sq_div_card (s := univ) (f := (d N · - a))
  --> this : ((∑ i, (d N i - a)) / ↑(#univ)) ^ 2 ≤ (∑ i, (d N i - a) ^ 2) / ↑(#univ)
  grw [h] at this
  --> this : ((∑ i, (d N i - a)) / ↑(#univ)) ^ 2 ≤ ε ^ 2 * area N / ↑(#univ)
  exact abs_le_of_sq_le_sq (by simpa [← area.eq_1, sub_div, p.ne'] using this) e.le

theorem tendsto_rhs (n : ℕ) : Tendsto (fun N => (boxVars N).rhs n / area N) atTop (𝓝 (n * tau n)) := by
  rcases n with _ | n
  --> ⊢ Tendsto (fun N => (boxVars N).rhs 0 / area N) atTop (𝓝 (↑0 * tau 0))
  · simp [Vars.rhs]
  --> ⊢ Tendsto (fun N => (boxVars N).rhs (n + 1) / area N) atTop (𝓝 (↑(n + 1) * tau (n + 1)))
  have r (b : V) := rep_self (fun _ => .refl Unit) (fun _ => b) () (n := n) fun m _ => bareOk m
  --> r : ∀ (b : V), Rep (fun x => Function.Embedding.refl Unit) (fun x => b) (fun N => (boxVars N).self n * (res (fun x => Function.Embedding.refl Unit) (fun x => b) N) ((L2.single ()) e0)) (echo () n)
  simp only [Vars.rhs, fun N => Matrix.trace_mul_comm ((boxVars N).J + 1), mul_div_assoc]
  --> ⊢ Tendsto (fun N => ↑(n + 1) * (((boxVars N).self (n + 1 - 1) * ((boxVars N).J + 1)).trace / area N)) atTop (𝓝 (↑(n + 1) * tau (n + 1)))
  refine ((Small.add (r 0) (r (1, 0))).mono 1 fun N => ?_).tendsto.const_mul _
  --> N : ℕ  ⊢ (long)
  have J (x y) : ((boxVars N).J + 1) x y = if sgn x = sgn y then 1 else 0 := by
    simp [boxVars, Matrix.one_apply, Jline, sgn]; /-> ⊢ ((if ¬x = y ∧ 2 ∣ (↑x).1 - (↑y).1 + ((↑x).2 - (↑y).2) then 1 else 0) + if x = y then 1 else 0) = if (if 2 ∣ (↑x).1 + (↑x).2 then 1 else -1) = if 2 ∣ (↑y).1 + (↑y).2 then 1 else -1 then 1 else 0 -/ grind
  rw [one_mul, hs, hs, ← sum_add_distrib]
  refine sum_le_sum fun x _ => ?_
  --> x : ↥(square N);  x✝ : x ∈ univ  ⊢ (long)
  rcases Kern.sgn_cases x with e | e <;>
    simp [-Matrix.add_apply, Matrix.mul_apply, J, res_apply, cpt_apply, echo_unit, L2.single_apply, e, sgn_odd, sq_nonneg]

theorem Circuit.Valid.output_eq {C : Circuit} {K : ℕ} (h : C.Valid K) (hK : K ≤ 10) {lam : ℕ → ℝ}
    (hl : ∀ n, n % 2 = 0 ∨ n < 5 ∨ 2 * K + 1 < n → lam n = 0) : C.output lam = ∑ n ∈ range 22, lam n * (n * tau n) := by
  trans ∑ n ∈ range 22, lam n * C.output fun m => if m = n then 1 else 0
  --> ⊢ C.output lam = ∑ n ∈ range 22, lam n * C.output fun m => if m = n then 1 else 0
  · clear h
    unfold output
    --> ⊢ (List.map (fun t => lam t.order * t.scalar * t.top.value) C).sum = ∑ n ∈ range 22, lam n * (List.map (fun t => (fun m => if m = n then 1 else 0) t.order * t.scalar * t.top.value) C).sum
    induction C with
    --> ⊢ (List.map … []).sum = ∑ n ∈ range 22, lam n * (List.map … []).sum
    | nil => simp
    | cons t C ih =>
      --> t : Term;  C : List Term
      --> ih : (List.map (fun t => lam t.order * t.scalar * t.top.value) C).sum = ∑ n ∈ range 22, lam n * (List.map (fun t => (fun m => if m = n then 1 else 0) t.order * t.scalar * t.top.value) C).sum
      --> ⊢ (List.map … (t :: C)).sum = ∑ n ∈ range 22, lam n * (List.map … (t :: C)).sum
      simp only [List.map_cons, List.sum_cons, ih, mul_add, sum_add_distrib, add_left_inj]
      --> ⊢ … = ∑ x ∈ range 22, lam x * ((if t.order = x then 1 else 0) * t.scalar * t.top.value)
      simp; /-> ⊢ lam t.order * t.scalar * t.top.value = if t.order < 22 then lam t.order * (t.scalar * t.top.value) else 0 -/ grind
  --> ⊢ (∑ n ∈ range 22, lam n * C.output fun m => if m = n then 1 else 0) = ∑ n ∈ range 22, lam n * (↑n * tau n)
  refine sum_congr rfl fun n _ => ?_
  --> n : ℕ;  x✝ : n ∈ range 22
  --> ⊢ (lam n * C.output fun m => if m = n then 1 else 0) = lam n * (↑n * tau n)
  by_cases e : lam n = 0
  --> e : lam n = 0
  · simp [e]
  --> e : ¬lam n = 0
  have := mt (hl n) e
  --> this : ¬(n % 2 = 0 ∨ n < 5 ∨ 2 * K + 1 < n)
  rw [tendsto_nhds_unique (tendsto_rhs n) (Holds.tendsto _ (by omega) h.ok h.finite)]
  --> ⊢ C.Holds n
  convert h.holds (n / 2) _ _ <;> omega

theorem Circuit.Valid.output_single {C : Circuit} {K : ℕ} (h : C.Valid K) (n : ℕ) (c : ℝ)
    (hn : n % 2 = 1 ∧ 5 ≤ n ∧ n ≤ 2 * K + 1 ∧ K ≤ 10 := by omega) :
    C.output (fun m => if m = n then c else 0) = c * (n * tau n) := by
  rw [h.output_eq (by omega) (by grind)]; simp; /-> ⊢ 22 ≤ n → c = 0 ∨ n = 0 ∨ tau n = 0 -/ omega

end Alg

end
end

section -- Kern.Integral
/-! The integrals `J n i j = ∫₀¹ tⁿ ((1-t)/(1+t))^i ((1-It)/(1+It))^j / (1-t⁴) dt`, for `1 ≤ i`. -/

set_option autoImplicit false

noncomputable section

namespace Kern

open Complex Set MeasureTheory

/-- `f` has integral `v` over `[0, 1]`. -/
def HasInt (f : ℝ → ℂ) (v : ℂ) : Prop :=
  IntervalIntegrable f volume 0 1 ∧ ∫ t in (0 : ℝ)..1, f t = v

namespace HasInt

variable {f g : ℝ → ℂ} {u v : ℂ}

theorem add (hf : HasInt f u) (hg : HasInt g v) : HasInt (fun t => f t + g t) (u + v) :=
  ⟨hf.1.add hg.1, by rw [intervalIntegral.integral_add hf.1 hg.1, hf.2, hg.2]⟩

theorem sub (hf : HasInt f u) (hg : HasInt g v) : HasInt (fun t => f t - g t) (u - v) :=
  ⟨hf.1.sub hg.1, by rw [intervalIntegral.integral_sub hf.1 hg.1, hf.2, hg.2]⟩

theorem mul (hf : HasInt f u) (c : ℂ) : HasInt (fun t => c * f t) (c * u) :=
  ⟨hf.1.const_mul c, by rw [intervalIntegral.integral_const_mul, hf.2]⟩

theorem unique (hf : HasInt f u) (hg : HasInt g v) (h : ∀ t, 0 ≤ t → f t = g t) : u = v := by
  rw [← hf.2, ← hg.2]
  --> ⊢ ∫ (t : ℝ) in 0..1, f t = ∫ (t : ℝ) in 0..1, g t
  exact intervalIntegral.integral_congr fun t ht => h t (by simpa using ht.1)

theorem ftc (hf : HasInt f u) (F : ℂ → ℂ) (h : ∀ t : ℝ, 0 ≤ t → HasDerivAt F (f t) t) :
    u = F 1 - F 0 := by
  rw [← hf.2]
  --> ⊢ ∫ (t : ℝ) in 0..1, f t = F 1 - F 0
  exact intervalIntegral.integral_eq_sub_of_hasDerivAt (f := fun t : ℝ => F t)
    (fun t ht => (h t (by simpa using ht.1)).comp_ofReal) hf.1

end HasInt

def ea (t : ℂ) : ℂ := (1 - t) / (1 + t)

def eb (t : ℂ) : ℂ := (1 - I * t) / (1 + I * t)

def wt (i j : ℕ) (t : ℂ) : ℂ := ea t ^ (i - 1) * eb t ^ j / ((1 + t) ^ 2 * (1 + t ^ 2))

def J (n i j : ℕ) : ℂ := ∫ t in (0 : ℝ)..1, (t : ℂ) ^ n * wt i j t

theorem den_a {t : ℝ} (ht : 0 ≤ t) : (1 + t : ℂ) ≠ 0 := by norm_cast; /-> ⊢ ¬1 + t = 0 -/ positivity

theorem den_b (t : ℝ) : (1 + I * t : ℂ) ≠ 0 := fun h => by simpa using congrArg re h

theorem den_c (t : ℝ) : (1 + t ^ 2 : ℂ) ≠ 0 := by norm_cast; /-> ⊢ ¬1 + t ^ 2 = 0 -/ positivity

theorem hasInt_J (n i j : ℕ) : HasInt (fun t => (t : ℂ) ^ n * wt i j t) (J n i j) := by
  refine ⟨ContinuousOn.intervalIntegrable fun t ht => ContinuousAt.continuousWithinAt ?_, rfl⟩
  --> t : ℝ;  ht : t ∈ uIcc 0 1  ⊢ ContinuousAt (fun t => ↑t ^ n * wt i j ↑t) t
  have h1 := den_a (t := t) (by simpa using ht.1)
  --> h1 : 1 + ↑t ≠ 0
  have h2 := den_b t
  --> h2 : 1 + I * ↑t ≠ 0
  have h3 := mul_ne_zero (pow_ne_zero 2 h1) (den_c t)
  --> h3 : (1 + ↑t) ^ 2 * (1 + ↑t ^ 2) ≠ 0
  unfold wt ea eb
  --> ⊢ ContinuousAt (fun t => ↑t ^ n * (((1 - ↑t) / (1 + ↑t)) ^ (i - 1) * ((1 - I * ↑t) / (1 + I * ↑t)) ^ j / ((1 + ↑t) ^ 2 * (1 + ↑t ^ 2)))) t
  fun_prop (disch := assumption)

theorem J_succ_i (n : ℕ) {i : ℕ} (hi : 1 ≤ i) (j : ℕ) :
    J n (i + 1) j + J (n + 1) (i + 1) j = J n i j - J (n + 1) i j := by
  obtain ⟨m, rfl⟩ := Nat.exists_eq_add_of_le' hi
  --> m : ℕ;  hi : 1 ≤ m + 1
  --> ⊢ J n (m + 1 + 1) j + J (n + 1) (m + 1 + 1) j = J n (m + 1) j - J (n + 1) (m + 1) j
  refine ((hasInt_J _ _ _).add (hasInt_J _ _ _)).unique
    ((hasInt_J _ _ _).sub (hasInt_J _ _ _)) fun t ht => ?_
  --> t : ℝ;  ht : 0 ≤ t
  --> ⊢ ↑t ^ n * wt (m + 1 + 1) j ↑t + ↑t ^ (n + 1) * wt (m + 1 + 1) j ↑t = ↑t ^ n * wt (m + 1) j ↑t - ↑t ^ (n + 1) * wt (m + 1) j ↑t
  have h : ea t * (1 + t) = 1 - t := div_mul_cancel₀ _ (den_a ht)
  have e : wt (m + 1 + 1) j t = ea t * wt (m + 1) j t := by simp only [wt, Nat.add_sub_cancel]; /-> ⊢ ea ↑t ^ (m + 1) * eb ↑t ^ j / ((1 + ↑t) ^ 2 * (1 + ↑t ^ 2)) = ea ↑t * (ea ↑t ^ m * eb ↑t ^ j / ((1 + ↑t) ^ 2 * (1 + ↑t ^ 2))) -/ ring
  rw [e]
  --> ⊢ ↑t ^ n * (ea ↑t * wt (m + 1) j ↑t) + ↑t ^ (n + 1) * (ea ↑t * wt (m + 1) j ↑t) = …
  linear_combination t ^ n * wt (m + 1) j t * h

theorem J_succ_j (n i j : ℕ) :
    J n i (j + 1) + I * J (n + 1) i (j + 1) = J n i j - I * J (n + 1) i j := by
  refine ((hasInt_J _ _ _).add ((hasInt_J _ _ _).mul I)).unique
    ((hasInt_J _ _ _).sub ((hasInt_J _ _ _).mul I)) fun t ht => ?_
  --> t : ℝ;  ht : 0 ≤ t
  --> ⊢ ↑t ^ n * wt i (j + 1) ↑t + I * (↑t ^ (n + 1) * wt i (j + 1) ↑t) = ↑t ^ n * wt i j ↑t - I * (↑t ^ (n + 1) * wt i j ↑t)
  have h : eb t * (1 + I * t) = 1 - I * t := div_mul_cancel₀ _ (den_b t)
  have e : wt i (j + 1) t = eb t * wt i j t := by simp only [wt]; /-> ⊢ ea ↑t ^ (i - 1) * eb ↑t ^ (j + 1) / ((1 + ↑t) ^ 2 * (1 + ↑t ^ 2)) = eb ↑t * (ea ↑t ^ (i - 1) * eb ↑t ^ j / ((1 + ↑t) ^ 2 * (1 + ↑t ^ 2))) -/ ring
  rw [e]
  --> ⊢ ↑t ^ n * (eb ↑t * wt i j ↑t) + I * (↑t ^ (n + 1) * (eb ↑t * wt i j ↑t)) = …
  linear_combination t ^ n * wt i j t * h

theorem hasDerivAt_ea {t : ℝ} (ht : 0 ≤ t) : HasDerivAt ea (-2 / (1 + t) ^ 2) t :=
  (((hasDerivAt_id' (t : ℂ)).const_sub 1).fun_div ((hasDerivAt_id' (t : ℂ)).const_add 1)
    (den_a ht)).congr_deriv (by ring)

theorem hasDerivAt_eb (t : ℝ) (j : ℕ) :
    HasDerivAt (fun z => eb z ^ j) (-2 * I * j / (1 + t ^ 2) * eb t ^ j) t := by
  have h0 := (hasDerivAt_id' (t : ℂ)).const_mul I
  --> h0 : HasDerivAt (fun y => I * y) (I * 1) ↑t
  have h : HasDerivAt eb (-2 * I / (1 + t ^ 2) * eb t) t := by
    refine ((h0.const_sub 1).fun_div (h0.const_add 1) (den_b t)).congr_deriv ?_
    --> ⊢ (-(I * 1) * (1 + I * ↑t) - (1 - I * ↑t) * (I * 1)) / (1 + I * ↑t) ^ 2 = -2 * I / (1 + ↑t ^ 2) * eb ↑t
    have h2 := den_b t
    --> h2 : 1 + I * ↑t ≠ 0
    have h3 := den_c t
    --> h3 : 1 + ↑t ^ 2 ≠ 0
    unfold eb
    --> ⊢ … = -2 * I / (1 + ↑t ^ 2) * ((1 - I * ↑t) / (1 + I * ↑t))
    field_simp
    --> ⊢ (-(1 + I * ↑t) - (1 - I * ↑t)) * (1 + ↑t ^ 2) = -((1 + I * ↑t) * (1 - I * ↑t) * 2)
    linear_combination (-2 * t ^ 2 : ℂ) * I_sq
  refine (h.fun_pow j).congr_deriv ?_
  --> ⊢ ↑j * eb ↑t ^ (j - 1) * (-2 * I / (1 + ↑t ^ 2) * eb ↑t) = -2 * I * ↑j / (1 + ↑t ^ 2) * eb ↑t ^ j
  cases j
  --> ⊢ ↑0 * eb ↑t ^ (0 - 1) * (-2 * I / (1 + ↑t ^ 2) * eb ↑t) = -2 * I * ↑0 / (1 + ↑t ^ 2) * eb ↑t ^ 0
  · simp
  --> ⊢ ↑(n✝ + 1) * eb ↑t ^ (n✝ + 1 - 1) * (-2 * I / (1 + ↑t ^ 2) * eb ↑t) = -2 * I * ↑(n✝ + 1) / (1 + ↑t ^ 2) * eb ↑t ^ (n✝ + 1)
  · rw [Nat.add_sub_cancel]; /-> ⊢ ↑(n✝ + 1) * eb ↑t ^ n✝ * (-2 * I / (1 + ↑t ^ 2) * eb ↑t) = … -/ ring

theorem hasDerivAt_eab {t : ℝ} (ht : 0 ≤ t) {i : ℕ} (hi : 1 ≤ i) (j : ℕ) :
    HasDerivAt (fun z => ea z ^ i * eb z ^ j)
      (-2 * (i + I * j + (i - I * j) * t ^ 2) * wt i j t) t := by
  obtain ⟨m, rfl⟩ := Nat.exists_eq_add_of_le' hi
  --> m : ℕ;  hi : 1 ≤ m + 1
  --> ⊢ HasDerivAt (fun z => ea z ^ (m + 1) * eb z ^ j) (-2 * (↑(m + 1) + I * ↑j + (↑(m + 1) - I * ↑j) * ↑t ^ 2) * wt (m + 1) j ↑t) ↑t
  refine (((hasDerivAt_ea ht).fun_pow _).fun_mul (hasDerivAt_eb t j)).congr_deriv ?_
  --> ⊢ ↑(m + 1) * ea ↑t ^ (m + 1 - 1) * (-2 / (1 + ↑t) ^ 2) * eb ↑t ^ j + ea ↑t ^ (m + 1) * (-2 * I * ↑j / (1 + ↑t ^ 2) * eb ↑t ^ j) = … * wt (m + 1) j ↑t
  have h1 := den_a ht
  --> h1 : 1 + ↑t ≠ 0
  have h3 := den_c t
  --> h3 : 1 + ↑t ^ 2 ≠ 0
  have e : ea t ^ (m + 1) = ea t ^ m * ((1 - t) / (1 + t)) := pow_succ _ _
  rw [e, wt, Nat.add_sub_cancel]
  --> ⊢ ↑(m + 1) * ea ↑t ^ m * (-2 / (1 + ↑t) ^ 2) * eb ↑t ^ j + ea ↑t ^ m * ((1 - ↑t) / (1 + ↑t)) * … = … * (ea ↑t ^ m * eb ↑t ^ j / ((1 + ↑t) ^ 2 * (1 + ↑t ^ 2)))
  field_simp
  --> ⊢ ea ↑t ^ m * eb ↑t ^ j * (-(↑(m + 1) * (1 + ↑t ^ 2)) + -((1 + ↑t) * (1 - ↑t) * I * ↑j)) = -(ea ↑t ^ m * eb ↑t ^ j * (↑(m + 1) + I * ↑j + ↑t ^ 2 * (↑(m + 1) - I * ↑j)))
  ring

theorem eab_eq {t : ℝ} (ht : 0 ≤ t) {i : ℕ} (hi : 1 ≤ i) (j : ℕ) :
    ea t ^ i * eb t ^ j = (1 - t ^ 4) * wt i j t := by
  obtain ⟨m, rfl⟩ := Nat.exists_eq_add_of_le' hi
  --> m : ℕ;  hi : 1 ≤ m + 1  ⊢ ea ↑t ^ (m + 1) * eb ↑t ^ j = (1 - ↑t ^ 4) * wt (m + 1) j ↑t
  have h1 := den_a ht
  --> h1 : 1 + ↑t ≠ 0
  have h3 := den_c t
  --> h3 : 1 + ↑t ^ 2 ≠ 0
  have e : ea t ^ (m + 1) = ea t ^ m * ((1 - t) / (1 + t)) := pow_succ _ _
  rw [e, wt, Nat.add_sub_cancel]
  --> ⊢ ea ↑t ^ m * ((1 - ↑t) / (1 + ↑t)) * eb ↑t ^ j = (1 - ↑t ^ 4) * (ea ↑t ^ m * eb ↑t ^ j / ((1 + ↑t) ^ 2 * (1 + ↑t ^ 2)))
  field_simp
  --> ⊢ ea ↑t ^ m * (1 - ↑t) * (1 + ↑t) * eb ↑t ^ j * (1 + ↑t ^ 2) = ea ↑t ^ m * eb ↑t ^ j * (1 - ↑t ^ 4)
  ring

theorem J_rec_zero {i : ℕ} (hi : 1 ≤ i) (j : ℕ) :
    2 * (i + I * j) * J 0 i j + 2 * (i - I * j) * J 2 i j = 1 := by
  rw [(((hasInt_J _ _ _).mul _).add ((hasInt_J _ _ _).mul _)).ftc
    (fun z => -(ea z ^ i * eb z ^ j)) fun t ht =>
      (hasDerivAt_eab ht hi j).fun_neg.congr_deriv (by ring)]
  --> ⊢ -(ea 1 ^ i * eb 1 ^ j) - -(ea 0 ^ i * eb 0 ^ j) = 1
  simp [ea, eb, zero_pow (Nat.one_le_iff_ne_zero.1 hi)]

theorem J_rec_succ (n : ℕ) {i : ℕ} (hi : 1 ≤ i) (j : ℕ) :
    2 * (i + I * j) * J (n + 1) i j + 2 * (i - I * j) * J (n + 3) i j
      - (n + 1) * (J n i j - J (n + 4) i j) = 0 := by
  rw [((((hasInt_J _ _ _).mul _).add ((hasInt_J _ _ _).mul _)).sub
    (((hasInt_J _ _ _).sub (hasInt_J _ _ _)).mul _)).ftc
    (fun z => z ^ (n + 1) * -(ea z ^ i * eb z ^ j)) fun t ht =>
      ((hasDerivAt_pow _ _).fun_mul (hasDerivAt_eab ht hi j).fun_neg).congr_deriv
        (by rw [Nat.add_sub_cancel, eab_eq ht hi]; push_cast; /-> t : ℝ;  ht : 0 ≤ t  ⊢ (↑n + 1) * ↑t ^ n * -((1 - ↑t ^ 4) * wt i j ↑t) + ↑t ^ (n + 1) * -(-2 * (↑i + I * ↑j + (↑i - I * ↑j) * ↑t ^ 2) * wt i j ↑t) = 2 * (↑i + I * ↑j) * (↑t ^ (n + 1) * wt i j ↑t) + 2 * (↑i - I * ↑j) * (↑t ^ (n + 3) * wt i j ↑t) - (↑n + 1) * (↑t ^ n * wt i j ↑t - ↑t ^ (n + 4) * wt i j ↑t) -/ ring)]
  --> ⊢ 1 ^ (n + 1) * -(ea 1 ^ i * eb 1 ^ j) - 0 ^ (n + 1) * -(ea 0 ^ i * eb 0 ^ j) = 0
  simp [ea, zero_pow (Nat.one_le_iff_ne_zero.1 hi)]

theorem J_axis (n i : ℕ) : J n i 0 =
    (∫ t in (0 : ℝ)..1, t ^ n * (((1 - t) / (1 + t)) ^ (i - 1) / ((1 + t) ^ 2 * (1 + t ^ 2))) : ℝ) := by
  rw [← intervalIntegral.integral_ofReal]
  --> ⊢ J n i 0 = ∫ (x : ℝ) in 0..1, ↑(x ^ n * (((1 - x) / (1 + x)) ^ (i - 1) / ((1 + x) ^ 2 * (1 + x ^ 2))))
  simp [J, wt, ea]

theorem J_axis_im (n i : ℕ) : (J n i 0).im = 0 := by rw [J_axis, ofReal_im]

theorem norm_J_le_axis (n i j : ℕ) : ‖J n i j‖ ≤ (J n i 0).re := by
  rw [J_axis, ofReal_re]
  --> ⊢ ‖J n i j‖ ≤ ∫ (t : ℝ) in 0..1, t ^ n * (((1 - t) / (1 + t)) ^ (i - 1) / ((1 + t) ^ 2 * (1 + t ^ 2)))
  refine (intervalIntegral.norm_integral_le_integral_norm zero_le_one).trans_eq
    (intervalIntegral.integral_congr fun t ht => ?_)
  --> t : ℝ;  ht : t ∈ uIcc 0 1
  --> ⊢ ‖↑t ^ n * wt i j ↑t‖ = t ^ n * (((1 - t) / (1 + t)) ^ (i - 1) / ((1 + t) ^ 2 * (1 + t ^ 2)))
  obtain ⟨h0, h1⟩ : 0 ≤ t ∧ 0 ≤ 1 - t := by simpa using ht
  have hb : ‖eb t‖ = 1 := by
    rw [eb, norm_div, div_eq_one_iff_eq (norm_ne_zero_iff.2 (den_b t)), ← norm_conj]
    --> ⊢ ‖(starRingEnd ℂ) (1 - I * ↑t)‖ = ‖1 + I * ↑t‖
    simp
  have e : (t : ℂ) ^ n * wt i j t =
      (t ^ n * (((1 - t) / (1 + t)) ^ (i - 1) / ((1 + t) ^ 2 * (1 + t ^ 2))) : ℝ) * eb t ^ j := by
    rw [wt, ea]; push_cast; /-> ⊢ ↑t ^ n * (((1 - ↑t) / (1 + ↑t)) ^ (i - 1) * eb ↑t ^ j / ((1 + ↑t) ^ 2 * (1 + ↑t ^ 2))) = ↑t ^ n * (((1 - ↑t) / (1 + ↑t)) ^ (i - 1) / ((1 + ↑t) ^ 2 * (1 + ↑t ^ 2))) * eb ↑t ^ j -/ ring
  simp only [e, norm_mul (_ : ℂ), norm_pow, hb, one_pow, mul_one]
  --> ⊢ ‖↑(t ^ n * …)‖ = t ^ n * (((1 - t) / (1 + t)) ^ (i - 1) / ((1 + t) ^ 2 * (1 + t ^ 2)))
  exact Complex.norm_of_nonneg (by positivity)

theorem norm_J_le (n : ℕ) {i : ℕ} (hi : 1 ≤ i) (j : ℕ) :
    ‖J n i j‖ ≤ n.factorial * (1 / (2 * i)) ^ (n + 1) := by
  refine (norm_J_le_axis n i j).trans ?_
  --> ⊢ (J n i 0).re ≤ ↑n.factorial * (1 / (2 * ↑i)) ^ (n + 1)
  have p (n : ℕ) : 0 ≤ (J n i 0).re := (norm_nonneg _).trans (norm_J_le_axis n i 0)
  have hi' : (0 : ℝ) < 2 * i := by positivity
  induction n with
  | zero =>
    --> ⊢ (J 0 i 0).re ≤ ↑(Nat.factorial 0) * (1 / (2 * ↑i)) ^ (0 + 1)
    have h := congrArg re (J_rec_zero hi 0)
    --> h : (2 * (↑i + I * ↑0) * J 0 i 0 + 2 * (↑i - I * ↑0) * J 2 i 0).re = re 1
    simp at h
    --> h : 2 * ↑i * (J 0 i 0).re + 2 * ↑i * (J 2 i 0).re = 1
    rw [Nat.factorial_zero, Nat.cast_one, one_mul, zero_add, pow_one, le_div_iff₀ hi']
    --> ⊢ (J 0 i 0).re * (2 * ↑i) ≤ 1
    linarith [mul_nonneg hi'.le (p 2)]
  | succ n ih =>
    --> ih : (J n i 0).re ≤ ↑n.factorial * (1 / (2 * ↑i)) ^ (n + 1)
    --> ⊢ (J (n + 1) i 0).re ≤ ↑(n + 1).factorial * (1 / (2 * ↑i)) ^ (n + 1 + 1)
    have h := congrArg re (J_rec_succ n hi 0)
    --> h : (2 * (↑i + I * ↑0) * J (n + 1) i 0 + 2 * (↑i - I * ↑0) * J (n + 3) i 0 - (↑n + 1) * (J n i 0 - J (n + 4) i 0)).re = re 0
    simp at h
    --> h : 2 * ↑i * (J (n + 1) i 0).re + 2 * ↑i * (J (n + 3) i 0).re - (↑n + 1) * ((J n i 0).re - (J (n + 4) i 0).re) = 0
    calc _ ≤ (n + 1) * (J n i 0).re / (2 * i) := by
          rw [le_div_iff₀ hi']
          --> ⊢ (J (n + 1) i 0).re * (2 * ↑i) ≤ (↑n + 1) * (J n i 0).re
          linarith [mul_nonneg hi'.le (p (n + 3)), mul_nonneg n.cast_add_one_pos.le (p (n + 4))]
      _ ≤ (n + 1) * (n.factorial * (1 / (2 * i)) ^ (n + 1)) / (2 * i) := by gcongr
      _ = _ := by rw [Nat.factorial_succ]; push_cast; /-> ⊢ … = (↑n + 1) * ↑n.factorial * (1 / (2 * ↑i)) ^ (n + 1 + 1) -/ ring

theorem J_one_one_zero : (J 1 1 0).re = Real.pi / 8 - 1 / 4 := by
  rw [J_axis, ofReal_re, intervalIntegral.integral_eq_sub_of_hasDerivAt
    (f := fun t => (Real.arctan t + (1 + t)⁻¹) / 2)]
  --> ⊢ (Real.arctan 1 + (1 + 1)⁻¹) / 2 - (Real.arctan 0 + (1 + 0)⁻¹) / 2 = Real.pi / 8 - 1 / 4
  · simp only [Real.arctan_one, Real.arctan_zero]; /-> ⊢ (Real.pi / 4 + (1 + 1)⁻¹) / 2 - (0 + (1 + 0)⁻¹) / 2 = Real.pi / 8 - 1 / 4 -/ ring
  --> ⊢ ∀ x ∈ uIcc 0 1, HasDerivAt (fun t => (Real.arctan t + (1 + t)⁻¹) / 2) (x ^ 1 * (((1 - x) / (1 + x)) ^ (1 - 1) / ((1 + x) ^ 2 * (1 + x ^ 2)))) x
  · intro t ht
    --> t : ℝ;  ht : t ∈ uIcc 0 1
    --> ⊢ HasDerivAt … (t ^ 1 * (((1 - t) / (1 + t)) ^ (1 - 1) / ((1 + t) ^ 2 * (1 + t ^ 2)))) t
    have h0 : 0 ≤ t := by simpa using ht.1
    refine (((Real.hasDerivAt_arctan t).fun_add
      (((hasDerivAt_id' t).const_add 1).fun_inv (by positivity))).div_const 2).congr_deriv ?_
    --> ⊢ (1 / (1 + t ^ 2) + -1 / (1 + t) ^ 2) / 2 = t ^ 1 * …
    rw [Nat.sub_self, pow_zero]
    --> ⊢ (1 / (1 + t ^ 2) + -1 / (1 + t) ^ 2) / 2 = t ^ 1 * (1 / ((1 + t) ^ 2 * (1 + t ^ 2)))
    field_simp
    --> ⊢ (1 + t) ^ 2 + -(1 + t ^ 2) = t * 2
    ring
  --> ⊢ IntervalIntegrable (fun t => t ^ 1 * (((1 - t) / (1 + t)) ^ (1 - 1) / ((1 + t) ^ 2 * (1 + t ^ 2)))) volume 0 1
  · refine ContinuousOn.intervalIntegrable fun t ht => ContinuousAt.continuousWithinAt ?_
    --> t : ℝ;  ht : t ∈ uIcc 0 1
    --> ⊢ ContinuousAt (fun t => t ^ 1 * (((1 - t) / (1 + t)) ^ (1 - 1) / ((1 + t) ^ 2 * (1 + t ^ 2)))) t
    have h0 : 0 ≤ t := by simpa using ht.1
    fun_prop (disch := positivity)

attribute [irreducible] J

end Kern

end
end

section -- Kern.Exist
/-! Construction of the kernel. -/

set_option autoImplicit false

noncomputable section

namespace Kern

open Complex

/-- `(-1) ^ n`. -/
def par (n : ℕ) : ℝ := if n % 2 = 0 then 1 else -1

/-- The kernel at `(i, j)`, for `j ≤ i`. -/
def oct (i j : ℕ) : ℝ := 8 / Real.pi * if (i + j) % 2 = 0 then -(J 1 i j).im else (J 1 i j).re

theorem par_even {n : ℕ} (h : n % 2 = 0) : par n = 1 := if_pos h

theorem par_odd {n : ℕ} (h : ¬n % 2 = 0) : par n = -1 := if_neg h

theorem oct_even {i j : ℕ} (h : (i + j) % 2 = 0) : oct i j = 8 / Real.pi * -(J 1 i j).im := by
  rw [oct, if_pos h]

theorem oct_odd {i j : ℕ} (h : ¬(i + j) % 2 = 0) : oct i j = 8 / Real.pi * (J 1 i j).re := by
  rw [oct, if_neg h]

theorem oct_axis_even {i : ℕ} (h : i % 2 = 0) : oct i 0 = 0 := by simp [oct, h, J_axis_im]

theorem J_cr {i : ℕ} (hi : 1 ≤ i) (j : ℕ) :
    J 1 i (j + 1) - J 1 (i + 1) j = I * (J 1 (i + 1) (j + 1) - J 1 i j) := by
  have a := J_succ_i 1 hi j
  --> a : J 1 (i + 1) j + J (1 + 1) (i + 1) j = J 1 i j - J (1 + 1) i j
  have b := J_succ_i 1 hi (j + 1)
  --> b : J 1 (i + 1) (j + 1) + J (1 + 1) (i + 1) (j + 1) = J 1 i (j + 1) - J (1 + 1) i (j + 1)
  have c := J_succ_j 1 i j
  --> c : J 1 i (j + 1) + I * J (1 + 1) i (j + 1) = J 1 i j - I * J (1 + 1) i j
  have d := J_succ_j 1 (i + 1) j
  --> d : J 1 (i + 1) (j + 1) + I * J (1 + 1) (i + 1) (j + 1) = J 1 (i + 1) j - I * J (1 + 1) (i + 1) j
  refine mul_left_cancel₀ (den_b 1) ?_
  --> ⊢ (1 + I * ↑1) * (J 1 i (j + 1) - J 1 (i + 1) j) = (1 + I * ↑1) * (I * (J 1 (i + 1) (j + 1) - J 1 i j))
  push_cast
  --> ⊢ (1 + I * 1) * (J 1 i (j + 1) - J 1 (i + 1) j) = (1 + I * 1) * (I * (J 1 (i + 1) (j + 1) - J 1 i j))
  linear_combination c + d - I * (a + b) - (J 1 (i + 1) (j + 1) - J 1 i j) * I_sq

theorem oct_cr {i : ℕ} (hi : 1 ≤ i) (j : ℕ) :
    oct (i + 1) (j + 1) - oct i j = par (i + j) * (oct i (j + 1) - oct (i + 1) j) := by
  have h := J_cr hi j
  --> h : J 1 i (j + 1) - J 1 (i + 1) j = I * (J 1 (i + 1) (j + 1) - J 1 i j)
  simp [Complex.ext_iff] at h
  --> h : (J 1 i (j + 1)).re - (J 1 (i + 1) j).re = (J 1 i j).im - (J 1 (i + 1) (j + 1)).im ∧ (J 1 i (j + 1)).im - (J 1 (i + 1) j).im = (J 1 (i + 1) (j + 1)).re - (J 1 i j).re
  by_cases e : (i + j) % 2 = 0 <;> simp (disch := omega) only [oct_even, oct_odd, par_even, par_odd]
  --> e : (i + j) % 2 = 0
  --> ⊢ 8 / Real.pi * -(J 1 (i + 1) (j + 1)).im - 8 / Real.pi * -(J 1 i j).im = 1 * (8 / Real.pi * (J 1 i (j + 1)).re - 8 / Real.pi * (J 1 (i + 1) j).re)
  · linear_combination -8 / Real.pi * h.1
  --> e : ¬(i + j) % 2 = 0
  --> ⊢ 8 / Real.pi * (J 1 (i + 1) (j + 1)).re - 8 / Real.pi * (J 1 i j).re = -1 * (8 / Real.pi * -(J 1 i (j + 1)).im - 8 / Real.pi * -(J 1 (i + 1) j).im)
  · linear_combination -8 / Real.pi * h.2

theorem oct_diag {i : ℕ} (hi : 1 ≤ i) : oct i (i + 1) = -oct (i + 1) i := by
  have h {i : ℕ} (hi : 1 ≤ i) : (J 0 i i).im + (J 0 i i).re + (J 2 i i).im - (J 2 i i).re = 0 := by
    have h := congrArg im (J_rec_zero hi i)
    --> h : (2 * (↑i + I * ↑i) * J 0 i i + 2 * (↑i - I * ↑i) * J 2 i i).im = im 1
    simp at h
    --> h : 2 * ↑i * (J 0 i i).im + 2 * ↑i * (J 0 i i).re + (2 * ↑i * (J 2 i i).im + -(2 * ↑i * (J 2 i i).re)) = 0
    refine mul_left_cancel₀ (by positivity : (i : ℝ) ≠ 0) ?_
    --> ⊢ ↑i * ((J 0 i i).im + (J 0 i i).re + (J 2 i i).im - (J 2 i i).re) = ↑i * 0
    linarith
  have h0 := h hi
  --> h0 : (J 0 i i).im + (J 0 i i).re + (J 2 i i).im - (J 2 i i).re = 0
  have h1 := h (Nat.le_add_left 1 i)
  --> h1 : (J 0 (i + 1) (i + 1)).im + (J 0 (i + 1) (i + 1)).re + (J 2 (i + 1) (i + 1)).im - (J 2 (i + 1) (i + 1)).re = 0
  have a := J_succ_i 0 hi i
  --> a : J 0 (i + 1) i + J (0 + 1) (i + 1) i = J 0 i i - J (0 + 1) i i
  have b := J_succ_i 1 hi i
  --> b : J 1 (i + 1) i + J (1 + 1) (i + 1) i = J 1 i i - J (1 + 1) i i
  have c := J_succ_j 0 (i + 1) i
  --> c : J 0 (i + 1) (i + 1) + I * J (0 + 1) (i + 1) (i + 1) = J 0 (i + 1) i - I * J (0 + 1) (i + 1) i
  have d := J_succ_j 1 (i + 1) i
  --> d : J 1 (i + 1) (i + 1) + I * J (1 + 1) (i + 1) (i + 1) = J 1 (i + 1) i - I * J (1 + 1) (i + 1) i
  have e := J_cr hi i
  --> e : J 1 i (i + 1) - J 1 (i + 1) i = I * (J 1 (i + 1) (i + 1) - J 1 i i)
  simp [Complex.ext_iff] at a b c d e
  --> a : (J 0 (i + 1) i).re + (J 1 (i + 1) i).re = (J 0 i i).re - (J 1 i i).re ∧ (J 0 (i + 1) i).im + (J 1 (i + 1) i).im = (J 0 i i).im - (J 1 i i).im
  --> b : (J 1 (i + 1) i).re + (J 2 (i + 1) i).re = (J 1 i i).re - (J 2 i i).re ∧ (J 1 (i + 1) i).im + (J 2 (i + 1) i).im = (J 1 i i).im - (J 2 i i).im
  --> c : (J 0 (i + 1) (i + 1)).re + -(J 1 (i + 1) (i + 1)).im = (J 0 (i + 1) i).re + (J 1 (i + 1) i).im ∧ (J 0 (i + 1) (i + 1)).im + (J 1 (i + 1) (i + 1)).re = (J 0 (i + 1) i).im - (J 1 (i + 1) i).re
  --> d : (J 1 (i + 1) (i + 1)).re + -(J 2 (i + 1) (i + 1)).im = (J 1 (i + 1) i).re + (J 2 (i + 1) i).im ∧ (J 1 (i + 1) (i + 1)).im + (J 2 (i + 1) (i + 1)).re = (J 1 (i + 1) i).im - (J 2 (i + 1) i).re
  --> e : (J 1 i (i + 1)).re - (J 1 (i + 1) i).re = (J 1 i i).im - (J 1 (i + 1) (i + 1)).im ∧ (J 1 i (i + 1)).im - (J 1 (i + 1) i).im = (J 1 (i + 1) (i + 1)).re - (J 1 i i).re
  rw [oct_odd (by omega), oct_odd (by omega), ← mul_neg]
  --> ⊢ 8 / Real.pi * (J 1 i (i + 1)).re = 8 / Real.pi * -(J 1 (i + 1) i).re
  congr 1
  --> ⊢ (J 1 i (i + 1)).re = -(J 1 (i + 1) i).re
  linarith [a.1, a.2, b.1, b.2, c.1, c.2, d.1, d.2, e.1]

theorem oct_axis_odd {i : ℕ} (h : i % 2 = 1) : i * (i * oct i 0 + oct i 1) = 2 / Real.pi := by
  have hi : 1 ≤ i := by omega
  have a := congrArg re (J_rec_zero hi 0)
  --> a : (2 * (↑i + I * ↑0) * J 0 i 0 + 2 * (↑i - I * ↑0) * J 2 i 0).re = re 1
  have b := congrArg im (J_rec_zero hi 1)
  --> b : (2 * (↑i + I * ↑1) * J 0 i 1 + 2 * (↑i - I * ↑1) * J 2 i 1).im = im 1
  have c := J_succ_j 0 i 0
  --> c : J 0 i (0 + 1) + I * J (0 + 1) i (0 + 1) = J 0 i 0 - I * J (0 + 1) i 0
  have d := J_succ_j 1 i 0
  --> d : J 1 i (0 + 1) + I * J (1 + 1) i (0 + 1) = J 1 i 0 - I * J (1 + 1) i 0
  simp [Complex.ext_iff, J_axis_im] at a b c d
  --> a : 2 * ↑i * (J 0 i 0).re + 2 * ↑i * (J 2 i 0).re = 1
  --> b : 2 * ↑i * (J 0 i 1).im + 2 * (J 0 i 1).re + (2 * ↑i * (J 2 i 1).im + -(2 * (J 2 i 1).re)) = 0
  --> c : (J 0 i 1).re + -(J 1 i 1).im = (J 0 i 0).re ∧ (J 0 i 1).im + (J 1 i 1).re = -(J 1 i 0).re
  --> d : (J 1 i 1).re + -(J 2 i 1).im = (J 1 i 0).re ∧ (J 1 i 1).im + (J 2 i 1).re = -(J 2 i 0).re
  rw [oct_odd (by omega), oct_even (by omega)]
  --> ⊢ ↑i * (↑i * (8 / Real.pi * (J 1 i 0).re) + 8 / Real.pi * -(J 1 i 1).im) = 2 / Real.pi
  linear_combination 2 / Real.pi * (a - i * b + 2 * i * (c.1 - d.2) + 2 * i ^ 2 * (c.2 - d.1))

theorem oct_one_zero : oct 1 0 = 1 - 2 / Real.pi := by
  rw [oct_odd (by omega), J_one_one_zero]
  --> ⊢ 8 / Real.pi * (Real.pi / 8 - 1 / 4) = 1 - 2 / Real.pi
  field_simp
  --> ⊢ Real.pi * 4 - 8 = 4 * (Real.pi - 2)
  ring

theorem oct_one_one : oct 1 1 = 4 / Real.pi - 1 := by
  have h := oct_axis_odd (i := 1) rfl
  --> h : ↑1 * (↑1 * oct 1 0 + oct 1 1) = 2 / Real.pi
  push_cast at h
  --> h : 1 * (1 * oct 1 0 + oct 1 1) = 2 / Real.pi
  linear_combination h - oct_one_zero

/-- The kernel on the first quadrant. -/
def quad (i j : ℕ) : ℝ := if j ≤ i then oct i j else par (i + j) * oct j i

theorem quad_of_le {i j : ℕ} (h : j ≤ i) : quad i j = oct i j := if_pos h

theorem quad_of_ge {i j : ℕ} (h : i ≤ j) : quad i j = par (i + j) * oct j i := by
  rcases h.eq_or_lt with rfl | h
  --> h : i ≤ i  ⊢ quad i i = par (i + i) * oct i i
  · rw [quad_of_le h, par_even (by omega), one_mul]
  --> h : i < j
  · exact if_neg (by omega)

theorem quad_axis {i j : ℕ} (h : i = 0 ∨ j = 0) (e : (i + j) % 2 = 0) : quad i j = 0 := by
  rcases h with rfl | rfl
  --> e : (0 + j) % 2 = 0  ⊢ quad 0 j = 0
  · rw [quad_of_ge (by omega), oct_axis_even (by omega), mul_zero]
  --> e : (i + 0) % 2 = 0  ⊢ quad i 0 = 0
  · rw [quad_of_le (by omega), oct_axis_even (by omega)]

theorem quad_cr (i j : ℕ) : quad (i + 1) (j + 1) - quad i j =
    par (i + j) * (quad i (j + 1) - quad (i + 1) j) + if i = 0 ∧ j = 0 then 1 else 0 := by
  split_ifs with h0
  --> h0 : i = 0 ∧ j = 0
  --> ⊢ quad (i + 1) (j + 1) - quad i j = par (i + j) * (quad i (j + 1) - quad (i + 1) j) + 1
  · obtain ⟨rfl, rfl⟩ := h0
    --> ⊢ quad (0 + 1) (0 + 1) - quad 0 0 = par (0 + 0) * (quad 0 (0 + 1) - quad (0 + 1) 0) + 1
    simp [quad, par, oct_one_one, oct_one_zero, oct_axis_even]
    --> ⊢ 4 / Real.pi - 1 = 2 / Real.pi - 1 - (1 - 2 / Real.pi) + 1
    ring
  --> h0 : ¬(i = 0 ∧ j = 0)
  --> ⊢ quad (i + 1) (j + 1) - quad i j = par (i + j) * (quad i (j + 1) - quad (i + 1) j) + 0
  rcases lt_trichotomy i j with h | rfl | h
  --> h : i < j
  · have c := oct_cr (i := j) (by omega) i
    --> c : oct (j + 1) (i + 1) - oct j i = par (j + i) * (oct j (i + 1) - oct (j + 1) i)
    simp (disch := omega) only [quad_of_ge]
    --> ⊢ par (i + 1 + (j + 1)) * oct (j + 1) (i + 1) - par (i + j) * oct j i = par (i + j) * (par (i + (j + 1)) * oct (j + 1) i - par (i + 1 + j) * oct j (i + 1)) + 0
    by_cases e : (i + j) % 2 = 0 <;> simp (disch := omega) only [par_even, par_odd] at c ⊢ <;> linarith
  --> h0 : ¬(i = 0 ∧ i = 0)
  --> ⊢ quad (i + 1) (i + 1) - quad i i = par (i + i) * (quad i (i + 1) - quad (i + 1) i) + 0
  · have c := oct_cr (i := i) (by omega) i
    --> c : oct (i + 1) (i + 1) - oct i i = par (i + i) * (oct i (i + 1) - oct (i + 1) i)
    rw [oct_diag (by omega)] at c
    --> c : oct (i + 1) (i + 1) - oct i i = par (i + i) * (-oct (i + 1) i - oct (i + 1) i)
    rw [quad_of_ge (Nat.le_add_right i 1)]
    --> ⊢ quad (i + 1) (i + 1) - quad i i = par (i + i) * (par (i + (i + 1)) * oct (i + 1) i - quad (i + 1) i) + 0
    simp (disch := omega) only [quad_of_le, par_even, par_odd] at c ⊢
    --> c : oct (i + 1) (i + 1) - oct i i = 1 * (-oct (i + 1) i - oct (i + 1) i)
    --> ⊢ oct (i + 1) (i + 1) - oct i i = 1 * (-1 * oct (i + 1) i - oct (i + 1) i) + 0
    linarith
  --> h : j < i
  · simp (disch := omega) only [quad_of_le, oct_cr, add_zero]

/-- The kernel. -/
def full (r : Fock.V) : ℝ :=
  (if (r.1 + r.2) % 2 = 0 ∧ (r.1 < 0 ∧ 0 < r.2 ∨ 0 < r.1 ∧ r.2 < 0) then -1 else 1) *
    quad r.1.natAbs r.2.natAbs

theorem full_same {a b : ℤ} (i j : ℕ) (h : a = i ∧ b = j ∨ a = -i ∧ b = -j) :
    full (a, b) = quad i j := by
  simp only [full]
  --> ⊢ (if (a + b) % 2 = 0 ∧ (a < 0 ∧ 0 < b ∨ 0 < a ∧ b < 0) then -1 else 1) * quad a.natAbs b.natAbs = quad i j
  rw [if_neg (by omega), one_mul]
  --> ⊢ quad a.natAbs b.natAbs = quad i j
  congr 1 <;> omega

theorem full_opp {a b : ℤ} (i j : ℕ) (h : a = i ∧ b = -j ∨ a = -i ∧ b = j) :
    full (a, b) = -par (i + j) * quad i j := by
  simp only [full, show a.natAbs = i by omega, show b.natAbs = j by omega]
  --> ⊢ (if (a + b) % 2 = 0 ∧ (a < 0 ∧ 0 < b ∨ 0 < a ∧ b < 0) then -1 else 1) * quad i j = -par (i + j) * quad i j
  by_cases e : (i + j) % 2 = 0
  --> e : (i + j) % 2 = 0
  · by_cases z : i = 0 ∨ j = 0
    --> z : i = 0 ∨ j = 0
    · simp [quad_axis z e]
    --> z : ¬(i = 0 ∨ j = 0)
    · rw [if_pos (by omega), par_even e]
  --> e : ¬(i + j) % 2 = 0
  · rw [if_neg (by omega), par_odd e, neg_neg]

/-- The Cauchy-Riemann equation on the square with lower left corner `(a, b)`. -/
theorem full_cr (a b : ℤ) : full (a + 1, b + 1) - full (a, b) =
    Fock.sgn (a, b) * (full (a, b + 1) - full (a + 1, b)) +
      (if 0 ≤ a then 1 else -1) * if (a = 0 ∨ a = -1) ∧ (b = 0 ∨ b = -1) then 1 else 0 := by
  have s (a : ℤ) : ∃ i : ℕ, a = i ∨ a = -i - 1 := ⟨(max a (-a - 1)).toNat, by omega⟩
  obtain ⟨i, ha⟩ := s a
  --> i : ℕ;  ha : a = ↑i ∨ a = -↑i - 1
  obtain ⟨j, hb⟩ := s b
  --> j : ℕ;  hb : b = ↑j ∨ b = -↑j - 1
  have c := quad_cr i j
  --> c : quad (i + 1) (j + 1) - quad i j = par (i + j) * (quad i (j + 1) - quad (i + 1) j) + if i = 0 ∧ j = 0 then 1 else 0
  simp only [show (a = 0 ∨ a = -1) ∧ (b = 0 ∨ b = -1) ↔ i = 0 ∧ j = 0 by omega, Fock.sgn]
  --> ⊢ full (a + 1, b + 1) - full (a, b) = (if (a + b) % 2 = 0 then 1 else -1) * (full (a, b + 1) - full (a + 1, b)) + (if 0 ≤ a then 1 else -1) * if i = 0 ∧ j = 0 then 1 else 0
  generalize (if i = 0 ∧ j = 0 then (1 : ℝ) else 0) = d at c ⊢
  --> d : ℝ;  c : quad (i + 1) (j + 1) - quad i j = par (i + j) * (quad i (j + 1) - quad (i + 1) j) + d
  --> ⊢ full (a + 1, b + 1) - full (a, b) = … + (if 0 ≤ a then 1 else -1) * d
  rcases ha with ha | ha <;> rcases hb with hb | hb <;>
  [rw [full_same (i + 1) (j + 1) (by omega), full_same i j (by omega),
      full_same i (j + 1) (by omega), full_same (i + 1) j (by omega)];
    rw [full_opp (i + 1) j (by omega), full_opp i (j + 1) (by omega),
      full_opp i j (by omega), full_opp (i + 1) (j + 1) (by omega)];
    rw [full_opp i (j + 1) (by omega), full_opp (i + 1) j (by omega),
      full_opp (i + 1) (j + 1) (by omega), full_opp i j (by omega)];
    rw [full_same i j (by omega), full_same (i + 1) (j + 1) (by omega),
      full_same (i + 1) j (by omega), full_same i (j + 1) (by omega)]] <;>
  by_cases e : (i + j) % 2 = 0 <;>
  simp (disch := omega) only [par_even, par_odd, if_pos, if_neg] at c ⊢ <;> linarith only [c]

theorem abs_oct_le {i j : ℕ} (h : j ≤ i) : |oct i j| ≤ 2 / (i + 1) * (2 / (j + 1)) := by
  rcases i.eq_zero_or_pos with rfl | hi
  --> h : j ≤ 0  ⊢ |oct 0 j| ≤ 2 / (↑0 + 1) * (2 / (↑j + 1))
  · simp [Nat.le_zero.1 h, oct_axis_even]
  --> hi : i > 0
  have h1 : |if (i + j) % 2 = 0 then -(J 1 i j).im else (J 1 i j).re| ≤ ‖J 1 i j‖ := by
    split_ifs <;> simp [abs_im_le_norm, abs_re_le_norm]
  have h2 := h1.trans (norm_J_le 1 hi j)
  --> h2 : |if (i + j) % 2 = 0 then -(J 1 i j).im else (J 1 i j).re| ≤ ↑(Nat.factorial 1) * (1 / (2 * ↑i)) ^ (1 + 1)
  rw [Nat.factorial_one, Nat.cast_one, one_mul, pow_succ, pow_one] at h2
  --> h2 : |if (i + j) % 2 = 0 then -(J 1 i j).im else (J 1 i j).re| ≤ 1 / (2 * ↑i) * (1 / (2 * ↑i))
  rw [oct, abs_mul, abs_of_pos (by positivity)]
  --> ⊢ 8 / Real.pi * |if (i + j) % 2 = 0 then -(J 1 i j).im else (J 1 i j).re| ≤ 2 / (↑i + 1) * (2 / (↑j + 1))
  calc _ ≤ 8 / 2 * (1 / (i + 1) * (1 / (j + 1)) : ℝ) := by
        gcongr 8 / ?_ * ?_
        --> ⊢ 2 ≤ Real.pi
        · exact Real.two_le_pi
        --> ⊢ |if (i + j) % 2 = 0 then -(J 1 i j).im else (J 1 i j).re| ≤ 1 / (↑i + 1) * (1 / (↑j + 1))
        · refine h2.trans ?_
          --> ⊢ 1 / (2 * ↑i) * (1 / (2 * ↑i)) ≤ 1 / (↑i + 1) * (1 / (↑j + 1))
          gcongr 1 / ?_ * (1 / ?_) <;> norm_cast <;> omega
    _ = _ := by ring

theorem abs_full_le (r : Fock.V) : |full r| ≤ 2 / (r.1.natAbs + 1) * (2 / (r.2.natAbs + 1)) := by
  have h (i j : ℕ) : |quad i j| ≤ 2 / (i + 1) * (2 / (j + 1)) := by
    rcases le_total i j with h | h
    --> h : i ≤ j
    · rw [quad_of_ge h, mul_comm (2 / _), par]
      --> ⊢ |(if (i + j) % 2 = 0 then 1 else -1) * oct j i| ≤ 2 / (↑j + 1) * (2 / (↑i + 1))
      split_ifs <;> simpa using abs_oct_le h
    --> h : j ≤ i
    · exact quad_of_le h ▸ abs_oct_le h
  refine le_trans ?_ (h _ _)
  --> ⊢ |full r| ≤ |quad r.1.natAbs r.2.natAbs|
  unfold full
  --> ⊢ |(if (r.1 + r.2) % 2 = 0 ∧ (r.1 < 0 ∧ 0 < r.2 ∨ 0 < r.1 ∧ r.2 < 0) then -1 else 1) * quad r.1.natAbs r.2.natAbs| ≤ |quad r.1.natAbs r.2.natAbs|
  split_ifs <;> simp

theorem isKernel_full : Fock.IsKernel full where
  div_eq i j e := by
    --> ⊢ Fock.div full i j = -Fock.div Fock.delta i j
    have c := full_cr (i - 1) (j - 1)
    --> c : full (i - 1 + 1, j - 1 + 1) - full (i - 1, j - 1) = Fock.sgn (i - 1, j - 1) * (full (i - 1, j - 1 + 1) - full (i - 1 + 1, j - 1)) + (if 0 ≤ i - 1 then 1 else -1) * if (i - 1 = 0 ∨ i - 1 = -1) ∧ (j - 1 = 0 ∨ j - 1 = -1) then 1 else 0
    rw [Fock.sgn, if_pos (by simp only; omega), sub_add_cancel, sub_add_cancel] at c
    --> c : full (i, j) - full (i - 1, j - 1) = 1 * (full (i - 1, j) - full (i, j - 1)) + …
    simp only [Fock.div, Fock.delta, Prod.mk_eq_zero]
    --> ⊢ full (i, j) + full (i, j - 1) - full (i - 1, j) - full (i - 1, j - 1) = -((((if i = 0 ∧ j = 0 then 1 else 0) + if i = 0 ∧ j - 1 = 0 then 1 else 0) - if i - 1 = 0 ∧ j = 0 then 1 else 0) - if i - 1 = 0 ∧ j - 1 = 0 then 1 else 0)
    grind
  curl_eq i j e := by
    --> ⊢ Fock.curl full i j = Fock.curl Fock.delta i j
    have c := full_cr i (j - 1)
    --> c : full (i + 1, j - 1 + 1) - full (i, j - 1) = Fock.sgn (i, j - 1) * (full (i, j - 1 + 1) - full (i + 1, j - 1)) + (if 0 ≤ i then 1 else -1) * if (i = 0 ∨ i = -1) ∧ (j - 1 = 0 ∨ j - 1 = -1) then 1 else 0
    rw [Fock.sgn, if_neg (by simp only; omega), sub_add_cancel] at c
    --> c : full (i + 1, j) - full (i, j - 1) = -1 * (full (i, j) - full (i + 1, j - 1)) + …
    simp only [Fock.curl, Fock.delta, Prod.mk_eq_zero]
    --> ⊢ full (i, j) + full (i + 1, j) - full (i + 1, j - 1) - full (i, j - 1) = (((if i = 0 ∧ j = 0 then 1 else 0) + if i + 1 = 0 ∧ j = 0 then 1 else 0) - if i + 1 = 0 ∧ j - 1 = 0 then 1 else 0) - if i = 0 ∧ j - 1 = 0 then 1 else 0
    grind
  summable_sq := by
    --> ⊢ Summable fun r => full r ^ 2
    have h1 : Summable fun n : ℕ => (2 / (n + 1) : ℝ) ^ 2 := by
      simpa [div_eq_mul_inv, mul_pow] using
        ((summable_nat_add_iff 1).2 (Real.summable_nat_pow_inv.2 one_lt_two)).mul_left (2 ^ 2)
    have h2 : Summable fun a : ℤ => (2 / (a.natAbs + 1) : ℝ) ^ 2 :=
      .of_nat_of_neg (by simpa using h1) (by simpa using h1)
    refine (h2.mul_of_nonneg h2 (fun _ => sq_nonneg _) fun _ => sq_nonneg _).of_nonneg_of_le
      (fun _ => sq_nonneg _) fun r => ?_
    --> r : Fock.V  ⊢ full r ^ 2 ≤ (2 / (↑r.1.natAbs + 1)) ^ 2 * (2 / (↑r.2.natAbs + 1)) ^ 2
    rw [← mul_pow, ← sq_abs]
    --> ⊢ |full r| ^ 2 ≤ (2 / (↑r.1.natAbs + 1) * (2 / (↑r.2.natAbs + 1))) ^ 2
    gcongr
    --> ⊢ |full r| ≤ 2 / (↑r.1.natAbs + 1) * (2 / (↑r.2.natAbs + 1))
    exact abs_full_le r

theorem exists_isKernel : ∃ h, Fock.IsKernel h := ⟨full, isKernel_full⟩

end Kern

end
end

section -- Kern.Asymp
/-! The asymptotic expansion of the kernel, to any order. -/

set_option autoImplicit false

noncomputable section

namespace Kern

open Complex

/-- The first `k` terms of the expansion of `J n`, with `u = 1 / (2 ζ)` and `w = conj ζ / ζ`. -/
def asy (u w : ℂ) : ℕ → ℕ → ℂ
  | 0, _ => 0
  | k + 1, 0 => u - w * asy u w k 2
  | k + 1, n + 1 =>
    (n + 1 : ℕ) * u * (asy u w (k + 1) n - asy u w (k - 1) (n + 4)) - w * asy u w k (n + 3)

def asyC : ℕ → ℕ → ℝ
  | 0, n => n.factorial
  | k + 1, 0 => asyC k 2
  | k + 1, n + 1 =>
    (n + 1 : ℕ) * (asyC (k + 1) n + (if k = 0 then 1 / 256 else 1) * asyC (k - 1) (n + 4)) +
      asyC k (n + 3)

theorem norm_sub_asy_le {x : ℕ → ℂ} {u w : ℂ} {s : ℝ} (hu : ‖u‖ ≤ s) (hs : s ≤ 1 / 16)
    (hw : ‖w‖ = 1) (h0 : x 0 = u - w * x 2)
    (h1 : ∀ n, x (n + 1) = (n + 1 : ℕ) * u * (x n - x (n + 4)) - w * x (n + 3))
    (hx : ∀ n, ‖x n‖ ≤ n.factorial * s ^ (n + 1)) (k n : ℕ) :
    ‖x n - asy u w k n‖ ≤ asyC k n * s ^ (n + 1 + 2 * k) := by
  have s0 := (norm_nonneg _).trans hu
  --> s0 : 0 ≤ s
  induction k, n using asy.induct with
  --> ⊢ ‖x n - asy u w 0 n‖ ≤ asyC 0 n * s ^ (n + 1 + 2 * 0)
  | case1 n => simpa [asy, asyC] using hx n
  | case2 k ih =>
    --> ih : ‖x 2 - asy u w k 2‖ ≤ asyC k 2 * s ^ (2 + 1 + 2 * k)
    --> ⊢ ‖x 0 - asy u w k.succ 0‖ ≤ asyC k.succ 0 * s ^ (0 + 1 + 2 * k.succ)
    rw [asy, asyC, h0, sub_sub_sub_cancel_left, ← mul_sub, norm_mul, hw, one_mul, norm_sub_rev]
    --> ⊢ ‖x 2 - asy u w k 2‖ ≤ asyC k 2 * s ^ (0 + 1 + 2 * k.succ)
    exact ih.trans_eq (by rw [Nat.succ_eq_add_one]; /-> ⊢ asyC k 2 * s ^ (2 + 1 + 2 * k) = asyC k 2 * s ^ (0 + 1 + 2 * (k + 1)) -/ ring)
  | case3 k n a b c =>
    --> a : ‖x n - asy u w (k + 1) n‖ ≤ asyC (k + 1) n * s ^ (n + 1 + 2 * (k + 1))
    --> b : ‖x (n + 4) - asy u w (k - 1) (n + 4)‖ ≤ asyC (k - 1) (n + 4) * s ^ (n + 4 + 1 + 2 * (k - 1))
    --> c : ‖x (n + 3) - asy u w k (n + 3)‖ ≤ asyC k (n + 3) * s ^ (n + 3 + 1 + 2 * k)
    --> ⊢ ‖x n.succ - asy u w k.succ n.succ‖ ≤ asyC k.succ n.succ * s ^ (n.succ + 1 + 2 * k.succ)
    have b' : ‖x (n + 4) - asy u w (k - 1) (n + 4)‖ ≤
        (if k = 0 then 1 / 256 else 1) * asyC (k - 1) (n + 4) * s ^ (n + 3 + 2 * k) := by
      refine b.trans ?_
      --> ⊢ asyC (k - 1) (n + 4) * s ^ (n + 4 + 1 + 2 * (k - 1)) ≤ …
      cases k with
      | zero =>
        --> a : ‖x n - asy u w (0 + 1) n‖ ≤ asyC (0 + 1) n * s ^ (n + 1 + 2 * (0 + 1))
        --> b : ‖x (n + 4) - asy u w (0 - 1) (n + 4)‖ ≤ asyC (0 - 1) (n + 4) * s ^ (n + 4 + 1 + 2 * (0 - 1))
        --> c : ‖x (n + 3) - asy u w 0 (n + 3)‖ ≤ asyC 0 (n + 3) * s ^ (n + 3 + 1 + 2 * 0)
        --> ⊢ asyC (0 - 1) (n + 4) * s ^ (n + 4 + 1 + 2 * (0 - 1)) ≤ (if 0 = 0 then 1 / 256 else 1) * asyC (0 - 1) (n + 4) * s ^ (n + 3 + 2 * 0)
        rw [if_pos rfl, Nat.zero_sub, asyC]
        --> ⊢ ↑(n + 4).factorial * s ^ (n + 4 + 1 + 2 * 0) ≤ 1 / 256 * ↑(n + 4).factorial * s ^ (n + 3 + 2 * 0)
        calc _ = s ^ 2 * (n + 4).factorial * s ^ (n + 3) := by ring
          _ ≤ (1 / 16) ^ 2 * (n + 4).factorial * s ^ (n + 3) := by gcongr
          _ = _ := by ring
      --> a : ‖x n - asy u w (k + 1 + 1) n‖ ≤ asyC (k + 1 + 1) n * s ^ (n + 1 + 2 * (k + 1 + 1))
      --> b : ‖x (n + 4) - asy u w (k + 1 - 1) (n + 4)‖ ≤ asyC (k + 1 - 1) (n + 4) * s ^ (n + 4 + 1 + 2 * (k + 1 - 1))
      --> c : ‖x (n + 3) - asy u w (k + 1) (n + 3)‖ ≤ asyC (k + 1) (n + 3) * s ^ (n + 3 + 1 + 2 * (k + 1))
      --> ⊢ asyC (k + 1 - 1) (n + 4) * s ^ (n + 4 + 1 + 2 * (k + 1 - 1)) ≤ (if k + 1 = 0 then 1 / 256 else 1) * asyC (k + 1 - 1) (n + 4) * s ^ (n + 3 + 2 * (k + 1))
      | succ k => rw [if_neg k.succ_ne_zero, Nat.add_sub_cancel]; /-> ⊢ asyC k (n + 4) * s ^ (n + 4 + 1 + 2 * k) ≤ 1 * asyC k (n + 4) * s ^ (n + 3 + 2 * (k + 1)) -/ exact le_of_eq (by ring)
    have := norm_sub_le_of_le (norm_mul_le_of_le (norm_mul_le_of_le (Complex.norm_natCast (n + 1)).le hu)
      (norm_sub_le_of_le a b')) (norm_mul_le_of_le hw.le c)
    --> this : ‖↑(n + 1) * u * (x n - asy u w (k + 1) n - (x (n + 4) - asy u w (k - 1) (n + 4))) - w * (x (n + 3) - asy u w k (n + 3))‖ ≤ ↑(n + 1) * s * (asyC (k + 1) n * s ^ (n + 1 + 2 * (k + 1)) + (if k = 0 then 1 / 256 else 1) * asyC (k - 1) (n + 4) * s ^ (n + 3 + 2 * k)) + 1 * (asyC k (n + 3) * s ^ (n + 3 + 1 + 2 * k))
    rw [asy, asyC, h1]
    --> ⊢ ‖↑(n + 1) * u * (x n - x (n + 4)) - w * x (n + 3) - (↑(n + 1) * u * (asy u w (k + 1) n - asy u w (k - 1) (n + 4)) - w * asy u w k (n + 3))‖ ≤ (↑(n + 1) * (asyC (k + 1) n + (if k = 0 then 1 / 256 else 1) * asyC (k - 1) (n + 4)) + asyC k (n + 3)) * s ^ (n.succ + 1 + 2 * k.succ)
    refine le_trans (le_of_eq (congrArg norm (by ring))) (this.trans_eq ?_)
    --> ⊢ ↑(n + 1) * s * (asyC (k + 1) n * s ^ (n + 1 + 2 * (k + 1)) + … * s ^ (n + 3 + 2 * k)) + 1 * (asyC k (n + 3) * s ^ (n + 3 + 1 + 2 * k)) = (↑(n + 1) * (asyC (k + 1) n + (if k = 0 then 1 / 256 else 1) * asyC (k - 1) (n + 4)) + asyC k (n + 3)) * s ^ (n.succ + 1 + 2 * k.succ)
    simp only [Nat.succ_eq_add_one]
    --> ⊢ … = … * s ^ (n + 1 + 1 + 2 * (k + 1))
    ring

theorem norm_zeta_sq (i j : ℕ) : ‖(i + I * j : ℂ)‖ ^ 2 = i ^ 2 + j ^ 2 := by
  rw [Complex.sq_norm]; /-> ⊢ normSq (↑i + I * ↑j) = ↑i ^ 2 + ↑j ^ 2 -/ simp [normSq_apply, sq]

theorem zeta_ne {i : ℕ} (hi : 1 ≤ i) (j : ℕ) : (i + I * j : ℂ) ≠ 0 := fun h => by
  --> ⊢ False
  have := congrArg re h
  --> this : (↑i + I * ↑j).re = re 0
  simp at this
  --> this : i = 0
  omega

theorem norm_phase {i : ℕ} (hi : 1 ≤ i) (j : ℕ) : ‖((i - I * j) / (i + I * j) : ℂ)‖ = 1 := by
  rw [norm_div, div_eq_one_iff_eq (norm_ne_zero_iff.2 (zeta_ne hi j)), ← norm_conj]
  --> ⊢ ‖(starRingEnd ℂ) (↑i - I * ↑j)‖ = ‖↑i + I * ↑j‖
  simp

theorem norm_J_sub_asy_le {i : ℕ} (hi : 8 ≤ i) (j k n : ℕ) :
    ‖J n i j - asy (1 / (2 * (i + I * j))) ((i - I * j) / (i + I * j)) k n‖ ≤
      asyC k n * (1 / (2 * i)) ^ (n + 1 + 2 * k) := by
  have h1 : 1 ≤ i := by omega
  have hz := zeta_ne h1 j
  --> hz : ↑i + I * ↑j ≠ 0
  refine norm_sub_asy_le (x := fun n => J n i j) ?_ ?_ (norm_phase h1 j) ?_ (fun n => ?_)
    (fun n => norm_J_le n h1 j) k n
  --> ⊢ ‖1 / (2 * (↑i + I * ↑j))‖ ≤ 1 / (2 * ↑i)
  · rw [norm_div, norm_mul, norm_one, Complex.norm_ofNat]
    --> ⊢ 1 / (2 * ‖↑i + I * ↑j‖) ≤ 1 / (2 * ↑i)
    gcongr
    --> ⊢ ↑i ≤ ‖↑i + I * ↑j‖
    simpa using re_le_norm (i + I * j)
  --> ⊢ 1 / (2 * ↑i) ≤ 1 / 16
  · gcongr
    --> ⊢ 16 ≤ 2 * ↑i
    norm_cast
    --> ⊢ 16 ≤ 2 * i
    omega
  --> ⊢ J 0 i j = 1 / (2 * (↑i + I * ↑j)) - (↑i - I * ↑j) / (↑i + I * ↑j) * J 2 i j
  · field_simp
    --> ⊢ J 0 i j * 2 * (↑i + I * ↑j) = 1 - 2 * (↑i - I * ↑j) * J 2 i j
    linear_combination J_rec_zero h1 j
  --> ⊢ J (n + 1) i j = ↑(n + 1) * (1 / (2 * (↑i + I * ↑j))) * (J n i j - J (n + 4) i j) - (↑i - I * ↑j) / (↑i + I * ↑j) * J (n + 3) i j
  · push_cast
    --> ⊢ J (n + 1) i j = (↑n + 1) * (1 / (2 * (↑i + I * ↑j))) * (J n i j - J (n + 4) i j) - …
    field_simp
    --> ⊢ J (n + 1) i j * 2 * (↑i + I * ↑j) = (↑n + 1) * (J n i j - J (n + 4) i j) - 2 * (↑i - I * ↑j) * J (n + 3) i j
    linear_combination J_rec_succ n h1 j

theorem asy_four (u w : ℂ) : asy u w 4 1 =
    u ^ 2 - 8 * w * (u ^ 2) ^ 2 + (280 * w ^ 2 - 24) * (u ^ 2) ^ 3 +
      (4992 * w - 22400 * w ^ 3) * (u ^ 2) ^ 4 := by
  simp only [asy, Nat.reduceAdd, Nat.reduceSub, Nat.cast_ofNat, Nat.cast_one]
  ring

theorem asyC_four : asyC 4 1 = 4982194 := by
  norm_num [asyC, Nat.factorial]

section

variable {K : Type*} [Field K]

/-- The coefficients of the expansion. `p` is the parity sign, and `x` is `sin 2φ` or `cos 2φ`. -/
def t2 (p x : K) : K := 2 * p * (4 * x ^ 3 - 3 * x)

def t3 (p x : K) : K := 35 / 2 * (16 * x ^ 5 - 20 * x ^ 3 + 5 * x) + 3 / 2 * p * (4 * x ^ 3 - 3 * x)

def t4 (p x : K) : K :=
  350 * p * (64 * x ^ 7 - 112 * x ^ 5 + 56 * x ^ 3 - 7 * x) + 78 * (16 * x ^ 5 - 20 * x ^ 3 + 5 * x)

def ser (p x n : K) : K := x / n + t2 p x / n ^ 2 + t3 p x / n ^ 3 + t4 p x / n ^ 4

end

theorem re_pow_odd {z : ℂ} (h : ‖z‖ = 1) : (z ^ 3).re = 4 * z.re ^ 3 - 3 * z.re ∧
    (z ^ 5).re = 16 * z.re ^ 5 - 20 * z.re ^ 3 + 5 * z.re ∧
    (z ^ 7).re = 64 * z.re ^ 7 - 112 * z.re ^ 5 + 56 * z.re ^ 3 - 7 * z.re := by
  have h1 : z.re * z.re + z.im * z.im = 1 := by rw [← normSq_apply, ← Complex.sq_norm, h, one_pow]
  have r (n : ℕ) : (z ^ (n + 2)).re = 2 * z.re * (z ^ (n + 1)).re - (z ^ n).re := by
    simp only [pow_succ, mul_re, mul_im]
    --> ⊢ ((z ^ n).re * z.re - (z ^ n).im * z.im) * z.re - ((z ^ n).re * z.im + (z ^ n).im * z.re) * z.im = 2 * z.re * ((z ^ n).re * z.re - (z ^ n).im * z.im) - (z ^ n).re
    linear_combination -(z ^ n).re * h1
  simp only [r, Nat.reduceAdd, pow_one, pow_zero, one_re]
  refine ⟨?_, ?_, ?_⟩ <;> ring

theorem abs_t_le {p x : ℝ} (hp : p = 1 ∨ p = -1) (hx : |x| ≤ 1) :
    |t2 p x| ≤ 2 ∧ |t3 p x| ≤ 19 ∧ |t4 p x| ≤ 428 := by
  obtain ⟨z, hz, rfl⟩ : ∃ z : ℂ, ‖z‖ = 1 ∧ z.re = x :=
    ⟨exp (Real.arccos x * I), norm_exp_ofReal_mul_I _, by
      --> ⊢ (cexp (↑(Real.arccos x) * I)).re = x
      rw [exp_ofReal_mul_I_re, Real.cos_arccos (abs_le.1 hx).1 (abs_le.1 hx).2]⟩
  --> ⊢ |t2 p z.re| ≤ 2 ∧ |t3 p z.re| ≤ 19 ∧ |t4 p z.re| ≤ 428
  have b (n : ℕ) := abs_le.1 ((abs_re_le_norm (z ^ n)).trans_eq (by rw [norm_pow, hz, one_pow]))
  --> b : ∀ (n : ℕ), -1 ≤ (z ^ n).re ∧ (z ^ n).re ≤ 1
  obtain ⟨e3, e5, e7⟩ := re_pow_odd hz
  --> e3 : (z ^ 3).re = 4 * z.re ^ 3 - 3 * z.re;  e5 : (z ^ 5).re = 16 * z.re ^ 5 - 20 * z.re ^ 3 + 5 * z.re
  --> e7 : (z ^ 7).re = 64 * z.re ^ 7 - 112 * z.re ^ 5 + 56 * z.re ^ 3 - 7 * z.re
  simp only [t2, t3, t4, ← e3, ← e5, ← e7, abs_le]
  --> ⊢ (-2 ≤ 2 * p * (z ^ 3).re ∧ 2 * p * (z ^ 3).re ≤ 2) ∧ (-19 ≤ 35 / 2 * (z ^ 5).re + 3 / 2 * p * (z ^ 3).re ∧ 35 / 2 * (z ^ 5).re + 3 / 2 * p * (z ^ 3).re ≤ 19) ∧ -428 ≤ 350 * p * (z ^ 7).re + 78 * (z ^ 5).re ∧ 350 * p * (z ^ 7).re + 78 * (z ^ 5).re ≤ 428
  rcases hp with rfl | rfl <;> refine ⟨⟨?_, ?_⟩, ⟨?_, ?_⟩, ?_, ?_⟩ <;>
    linarith only [(b 3).1, (b 3).2, (b 5).1, (b 5).2, (b 7).1, (b 7).2]

/-- The numerator of the leading term, for `j ≤ i`. -/
def om (i j : ℕ) : ℕ := if (i + j) % 2 = 0 then 2 * i * j else i * i - j * j

def osq (i j : ℕ) : ℕ := i * i + j * j

theorem om_le (i j : ℕ) : om i j ≤ osq i j := by
  unfold om osq
  --> ⊢ (if (i + j) % 2 = 0 then 2 * i * j else i * i - j * j) ≤ i * i + j * j
  split_ifs
  --> h✝ : (i + j) % 2 = 0  ⊢ 2 * i * j ≤ i * i + j * j
  · simpa [sq] using two_mul_le_add_sq i j
  --> h✝ : ¬(i + j) % 2 = 0  ⊢ i * i - j * j ≤ i * i + j * j
  · omega

theorem oct_asymp {i j : ℕ} (hi : 8 ≤ i) (hj : j ≤ i) :
    |Real.pi / 2 * oct i j - ser (par (i + j)) (om i j / osq i j) (osq i j)| ≤ 19462 / i ^ 10 := by
  have h := norm_J_sub_asy_le hi j 4 1
  --> h : ‖J 1 i j - asy (1 / (2 * (↑i + I * ↑j))) ((↑i - I * ↑j) / (↑i + I * ↑j)) 4 1‖ ≤ asyC 4 1 * (1 / (2 * ↑i)) ^ (1 + 1 + 2 * 4)
  have h1 : 1 ≤ i := by omega
  have hz := zeta_ne h1 j
  --> hz : ↑i + I * ↑j ≠ 0
  have hw := norm_phase h1 j
  --> hw : ‖(↑i - I * ↑j) / (↑i + I * ↑j)‖ = 1
  have hn : (osq i j : ℂ) ≠ 0 := by unfold osq; norm_cast; /-> ⊢ ¬i * i + j * j = 0 -/ positivity
  have e : (1 / (2 * (i + I * j)) : ℂ) ^ 2 = (i - I * j) / (i + I * j) / (4 * osq i j) := by
    field_simp
    --> ⊢ 4 * ↑(osq i j) = 2 ^ 2 * (↑i + I * ↑j) * (↑i - I * ↑j)
    push_cast [osq]
    --> ⊢ 4 * (↑i * ↑i + ↑j * ↑j) = 2 ^ 2 * (↑i + I * ↑j) * (↑i - I * ↑j)
    linear_combination 4 * (j : ℂ) ^ 2 * I_sq
  rw [asy_four, asyC_four, e] at h
  obtain ⟨κ, hκ, ho, hx⟩ : ∃ κ : ℂ, (κ = I ∧ par (i + j) = 1 ∨ κ = 1 ∧ par (i + j) = -1) ∧
      oct i j = 8 / Real.pi * (κ * J 1 i j).re ∧
      om i j / osq i j = (κ * ((i - I * j) / (i + I * j))).re := by
    by_cases e : (i + j) % 2 = 0
    --> e : (i + j) % 2 = 0
    · refine ⟨I, .inl ⟨rfl, par_even e⟩, by simp [oct_even e], ?_⟩
      --> ⊢ ↑(om i j) / ↑(osq i j) = (I * ((↑i - I * ↑j) / (↑i + I * ↑j))).re
      simp [om, e, osq, div_im, normSq_apply]
      --> ⊢ 2 * ↑i * ↑j / (↑i * ↑i + ↑j * ↑j) = ↑i * ↑j / (↑i * ↑i + ↑j * ↑j) - -(↑j * ↑i) / (↑i * ↑i + ↑j * ↑j)
      ring
    --> e : ¬(i + j) % 2 = 0
    · refine ⟨1, .inr ⟨rfl, par_odd e⟩, by simp [oct_odd e], ?_⟩
      --> ⊢ ↑(om i j) / ↑(osq i j) = (1 * ((↑i - I * ↑j) / (↑i + I * ↑j))).re
      simp [om, e, osq, div_re, normSq_apply, Nat.cast_sub (Nat.mul_le_mul hj hj)]
      --> ⊢ (↑i * ↑i - ↑j * ↑j) / (↑i * ↑i + ↑j * ↑j) = ↑i * ↑i / (↑i * ↑i + ↑j * ↑j) + -(↑j * ↑j) / (↑i * ↑i + ↑j * ↑j)
      ring
  rw [ho, hx, ← mul_assoc, show Real.pi / 2 * (8 / Real.pi) = 4 by field_simp; /-> ⊢ 8 = 2 * 4 -/ ring]
  --> ⊢ |4 * (κ * J 1 i j).re - ser (par (i + j)) (κ * ((↑i - I * ↑j) / (↑i + I * ↑j))).re ↑(osq i j)| ≤ 19462 / ↑i ^ 10
  generalize ((i - I * j) / (i + I * j) : ℂ) = w at h hw ⊢
  --> w : ℂ
  --> h : ‖J 1 i j - (w / (4 * ↑(osq i j)) - 8 * w * (w / (4 * ↑(osq i j))) ^ 2 + (280 * w ^ 2 - 24) * (w / (4 * ↑(osq i j))) ^ 3 + (4992 * w - 22400 * w ^ 3) * (w / (4 * ↑(osq i j))) ^ 4)‖ ≤ 4982194 * (1 / (2 * ↑i)) ^ (1 + 1 + 2 * 4)
  --> hw : ‖w‖ = 1  ⊢ |4 * (κ * J 1 i j).re - ser (par (i + j)) (κ * w).re ↑(osq i j)| ≤ 19462 / ↑i ^ 10
  generalize osq i j = n at h ⊢
  --> n : ℕ
  --> h : ‖J 1 i j - (w / (4 * ↑n) - 8 * w * (w / (4 * ↑n)) ^ 2 + (280 * w ^ 2 - 24) * (w / (4 * ↑n)) ^ 3 + (4992 * w - 22400 * w ^ 3) * (w / (4 * ↑n)) ^ 4)‖ ≤ …
  --> ⊢ |4 * (κ * J 1 i j).re - ser (par (i + j)) (κ * w).re ↑n| ≤ 19462 / ↑i ^ 10
  generalize par (i + j) = p at hκ ⊢
  --> p : ℝ;  hκ : κ = I ∧ p = 1 ∨ κ = 1 ∧ p = -1
  --> ⊢ |4 * (κ * J 1 i j).re - ser p (κ * w).re ↑n| ≤ 19462 / ↑i ^ 10
  have k1 : ‖κ‖ = 1 := by rcases hκ with ⟨rfl, -⟩ | ⟨rfl, -⟩ <;> simp
  obtain ⟨e3, e5, e7⟩ := re_pow_odd (z := κ * w) (by rw [norm_mul, k1, hw, one_mul])
  --> e3 : ((κ * w) ^ 3).re = 4 * (κ * w).re ^ 3 - 3 * (κ * w).re
  --> e5 : ((κ * w) ^ 5).re = 16 * (κ * w).re ^ 5 - 20 * (κ * w).re ^ 3 + 5 * (κ * w).re
  --> e7 : ((κ * w) ^ 7).re = 64 * (κ * w).re ^ 7 - 112 * (κ * w).re ^ 5 + 56 * (κ * w).re ^ 3 - 7 * (κ * w).re
  have h2 : ‖κ * J 1 i j - ((1 / 4 / n : ℝ) * (κ * w) + (p / 2 / n ^ 2 + 3 / 8 * p / n ^ 3 : ℝ) * (κ * w) ^ 3 +
      (35 / 8 / n ^ 3 + 78 / 4 / n ^ 4 : ℝ) * (κ * w) ^ 5 + (350 / 4 * p / n ^ 4 : ℝ) * (κ * w) ^ 7)‖ ≤
      1 * (4982194 * (1 / (2 * i)) ^ 10) := by
    refine le_trans (le_of_eq (congrArg norm ?_)) (norm_mul_le_of_le k1.le h)
    --> ⊢ … = κ * (J 1 i j - (w / (4 * ↑n) - 8 * w * (w / (4 * ↑n)) ^ 2 + (280 * w ^ 2 - 24) * (w / (4 * ↑n)) ^ 3 + (4992 * w - 22400 * w ^ 3) * (w / (4 * ↑n)) ^ 4))
    rcases hκ with ⟨rfl, rfl⟩ | ⟨rfl, rfl⟩ <;> push_cast
    --> ho : oct i j = 8 / Real.pi * (I * J 1 i j).re
    --> hx : ↑(om i j) / ↑(osq i j) = (I * ((↑i - I * ↑j) / (↑i + I * ↑j))).re;  k1 : ‖I‖ = 1
    --> e3 : ((I * w) ^ 3).re = 4 * (I * w).re ^ 3 - 3 * (I * w).re
    --> e5 : ((I * w) ^ 5).re = 16 * (I * w).re ^ 5 - 20 * (I * w).re ^ 3 + 5 * (I * w).re
    --> e7 : ((I * w) ^ 7).re = 64 * (I * w).re ^ 7 - 112 * (I * w).re ^ 5 + 56 * (I * w).re ^ 3 - 7 * (I * w).re
    --> ⊢ I * J 1 i j - (1 / 4 / ↑n * (I * w) + (1 / 2 / ↑n ^ 2 + 3 / 8 * 1 / ↑n ^ 3) * (I * w) ^ 3 + (35 / 8 / ↑n ^ 3 + 78 / 4 / ↑n ^ 4) * (I * w) ^ 5 + 350 / 4 * 1 / ↑n ^ 4 * (I * w) ^ 7) = I * …
    · simp only [mul_pow I, I_pow_eq_pow_mod 5, I_pow_eq_pow_mod 7, Nat.reduceMod, I_pow_three]
      --> ⊢ I * J 1 i j - (1 / 4 / ↑n * (I * w) + … * (-I * w ^ 3) + (35 / 8 / ↑n ^ 3 + 78 / 4 / ↑n ^ 4) * (I ^ 1 * w ^ 5) + 350 / 4 * 1 / ↑n ^ 4 * (-I * w ^ 7)) = …
      ring
    --> ho : oct i j = 8 / Real.pi * (1 * J 1 i j).re
    --> hx : ↑(om i j) / ↑(osq i j) = (1 * ((↑i - I * ↑j) / (↑i + I * ↑j))).re;  k1 : ‖1‖ = 1
    --> e3 : ((1 * w) ^ 3).re = 4 * (1 * w).re ^ 3 - 3 * (1 * w).re
    --> e5 : ((1 * w) ^ 5).re = 16 * (1 * w).re ^ 5 - 20 * (1 * w).re ^ 3 + 5 * (1 * w).re
    --> e7 : ((1 * w) ^ 7).re = 64 * (1 * w).re ^ 7 - 112 * (1 * w).re ^ 5 + 56 * (1 * w).re ^ 3 - 7 * (1 * w).re
    --> ⊢ 1 * J 1 i j - (1 / 4 / ↑n * (1 * w) + (-1 / 2 / ↑n ^ 2 + 3 / 8 * -1 / ↑n ^ 3) * (1 * w) ^ 3 + (35 / 8 / ↑n ^ 3 + 78 / 4 / ↑n ^ 4) * (1 * w) ^ 5 + 350 / 4 * -1 / ↑n ^ 4 * (1 * w) ^ 7) = 1 * …
    · ring
  have h3 := (abs_re_le_norm _).trans h2
  --> h3 : |(κ * J 1 i j - (↑(1 / 4 / ↑n) * (κ * w) + ↑(p / 2 / ↑n ^ 2 + 3 / 8 * p / ↑n ^ 3) * (κ * w) ^ 3 + ↑(35 / 8 / ↑n ^ 3 + 78 / 4 / ↑n ^ 4) * (κ * w) ^ 5 + ↑(350 / 4 * p / ↑n ^ 4) * (κ * w) ^ 7)).re| ≤ 1 * (4982194 * (1 / (2 * ↑i)) ^ 10)
  simp only [sub_re, add_re, re_ofReal_mul, e3, e5, e7] at h3
  --> h3 : |(κ * J 1 i j).re - (1 / 4 / ↑n * (κ * w).re + … * (4 * (κ * w).re ^ 3 - 3 * (κ * w).re) + (35 / 8 / ↑n ^ 3 + 78 / 4 / ↑n ^ 4) * (16 * (κ * w).re ^ 5 - 20 * (κ * w).re ^ 3 + 5 * (κ * w).re) + 350 / 4 * p / ↑n ^ 4 * (64 * (κ * w).re ^ 7 - 112 * (κ * w).re ^ 5 + 56 * (κ * w).re ^ 3 - 7 * (κ * w).re))| ≤ 1 * (4982194 * (1 / (2 * ↑i)) ^ 10)
  calc _ ≤ |4| * (1 * (4982194 * (1 / (2 * i)) ^ 10) : ℝ) := by
        refine le_trans (le_of_eq ?_) (mul_le_mul_of_nonneg_left h3 (abs_nonneg _))
        --> ⊢ … = |4| * |(κ * J 1 i j).re - (1 / 4 / ↑n * (κ * w).re + (p / 2 / ↑n ^ 2 + 3 / 8 * p / ↑n ^ 3) * (4 * (κ * w).re ^ 3 - 3 * (κ * w).re) + (35 / 8 / ↑n ^ 3 + 78 / 4 / ↑n ^ 4) * (16 * (κ * w).re ^ 5 - 20 * (κ * w).re ^ 3 + 5 * (κ * w).re) + 350 / 4 * p / ↑n ^ 4 * (64 * (κ * w).re ^ 7 - 112 * (κ * w).re ^ 5 + 56 * (κ * w).re ^ 3 - 7 * (κ * w).re))|
        rw [← abs_mul, ser, t2, t3, t4]
        exact congrArg abs (by ring)
    _ = 4982194 / 256 / i ^ 10 := by rw [Nat.abs_ofNat]; /-> ⊢ 4 * (1 * (4982194 * (1 / (2 * ↑i)) ^ 10)) = 4982194 / 256 / ↑i ^ 10 -/ ring
    _ ≤ _ := by gcongr; /-> ⊢ 4982194 / 256 ≤ 19462 -/ norm_num

end Kern

end
end

section -- Kern.Small
/-! Exact values for `i < 12`, and bounds that hold on the whole octant. -/

set_option autoImplicit false

noncomputable section

namespace Kern

def exactP (i j : ℕ) : ℤ :=
  (([[0],
    [1, -1],
    [0, 2, -5],
    [-1, 3, 10, -25],
    [0, -4, 17, 52, -129],
    [1, -5, -26, 95, 276… (a table of numbers)

def exactQ (i j : ℕ) : ℤ :=
  (([[0],
    [-3465, 6930],
    [0, -10395, 27720],
    [5775, -16170, -54285, 136290],
    [0, 21945, -92400, … (a table of numbers)

/-- The equations that give column `i + 1` from column `i`. -/
abbrev NextColumn {R : Type*} [CommRing R] (c : R) (f : ℕ → ℕ → R) (i : ℕ) : Prop :=
  (i % 2 = 1 → f (i + 1) 0 = 0) ∧ (i % 2 = 0 → (i + 1) * (i * f (i + 1) 0 + f i 1) = c) ∧
  (∀ j < i, f (i + 1) (j + 1) = f i j + (-1) ^ (i + j) * (f i (j + 1) - f (i + 1) j)) ∧
  f (i + 1) (i + 1) = f i i - 2 * f (i + 1) i

theorem par_eq (n : ℕ) : par n = (-1) ^ n := by simp only [par, neg_one_pow_eq_ite, Nat.even_iff]

theorem par_cases (n : ℕ) : par n = 1 ∨ par n = -1 := ite_eq_or_eq _ _ _

theorem nextColumn_oct {i : ℕ} (hi : 1 ≤ i) : NextColumn (2 / Real.pi) oct i := by
  refine ⟨fun h => oct_axis_even (by omega), fun h => ?_, fun j _ => ?_, ?_⟩
  --> h : i % 2 = 0  ⊢ (↑i + 1) * (↑i * oct (i + 1) 0 + oct i 1) = 2 / Real.pi
  · have a := oct_axis_odd (i := i + 1) (by omega)
    --> a : ↑(i + 1) * (↑(i + 1) * oct (i + 1) 0 + oct (i + 1) 1) = 2 / Real.pi
    have b := oct_cr hi 0
    --> b : oct (i + 1) (0 + 1) - oct i 0 = par (i + 0) * (oct i (0 + 1) - oct (i + 1) 0)
    rw [par_even (by omega), oct_axis_even h] at b
    --> b : oct (i + 1) (0 + 1) - 0 = 1 * (oct i (0 + 1) - oct (i + 1) 0)
    push_cast at a
    --> a : (↑i + 1) * ((↑i + 1) * oct (i + 1) 0 + oct (i + 1) 1) = 2 / Real.pi
    linear_combination a - (i + 1) * b
  --> j : ℕ;  x✝ : j < i
  --> ⊢ oct (i + 1) (j + 1) = oct i j + (-1) ^ (i + j) * (oct i (j + 1) - oct (i + 1) j)
  · rw [← par_eq, ← oct_cr hi]; /-> ⊢ oct (i + 1) (j + 1) = oct i j + (oct (i + 1) (j + 1) - oct i j) -/ ring
  --> ⊢ oct (i + 1) (i + 1) = oct i i - 2 * oct (i + 1) i
  · have b := oct_cr hi i
    --> b : oct (i + 1) (i + 1) - oct i i = par (i + i) * (oct i (i + 1) - oct (i + 1) i)
    rw [par_even (by omega), oct_diag hi] at b
    --> b : oct (i + 1) (i + 1) - oct i i = 1 * (-oct (i + 1) i - oct (i + 1) i)
    linarith

theorem nextColumn_exact : ∀ i < 11, 1 ≤ i → NextColumn 0 exactP i ∧ NextColumn 3465 exactQ i := by
  have a : ∀ i < 11, 1 ≤ i → NextColumn 0 exactP i := by decide +kernel
  have b : ∀ i < 11, 1 ≤ i → NextColumn 3465 exactQ i := by decide +kernel
  exact fun i h h' => ⟨a i h h', b i h h'⟩

theorem NextColumn.cast {c : ℤ} {f : ℕ → ℕ → ℤ} {i : ℕ} (h : NextColumn c f i) :
    NextColumn (c : ℝ) (fun i j => f i j) i := by
  simp only [NextColumn]
  --> ⊢ (i % 2 = 1 → ↑(f (i + 1) 0) = 0) ∧ (i % 2 = 0 → (↑i + 1) * (↑i * ↑(f (i + 1) 0) + ↑(f i 1)) = ↑c) ∧ (∀ j < i, ↑(f (i + 1) (j + 1)) = ↑(f i j) + (-1) ^ (i + j) * (↑(f i (j + 1)) - ↑(f (i + 1) j))) ∧ ↑(f (i + 1) (i + 1)) = ↑(f i i) - 2 * ↑(f (i + 1) i)
  exact_mod_cast h

theorem oct_exact {i j : ℕ} (hi : i < 12) (hj : j ≤ i) :
    oct i j = exactP i j + exactQ i j / 3465 * (2 / Real.pi) := by
  induction i generalizing j with
  --> hi : 0 < 12;  hj : j ≤ 0  ⊢ oct 0 j = ↑(exactP 0 j) + ↑(exactQ 0 j) / 3465 * (2 / Real.pi)
  | zero => simp [Nat.le_zero.1 hj, oct_axis_even, exactP, exactQ]
  | succ i ih =>
    --> ih : ∀ {j : ℕ}, i < 12 → j ≤ i → oct i j = ↑(exactP i j) + ↑(exactQ i j) / 3465 * (2 / Real.pi)
    --> hi : i + 1 < 12;  hj : j ≤ i + 1
    --> ⊢ oct (i + 1) j = ↑(exactP (i + 1) j) + ↑(exactQ (i + 1) j) / 3465 * (2 / Real.pi)
    rcases i.eq_zero_or_pos with rfl | h1
    --> ih : ∀ {j : ℕ}, 0 < 12 → j ≤ 0 → oct 0 j = ↑(exactP 0 j) + ↑(exactQ 0 j) / 3465 * (2 / Real.pi)
    --> hi : 0 + 1 < 12;  hj : j ≤ 0 + 1
    --> ⊢ oct (0 + 1) j = ↑(exactP (0 + 1) j) + ↑(exactQ (0 + 1) j) / 3465 * (2 / Real.pi)
    · obtain rfl | rfl : j = 0 ∨ j = 1 := by omega
      --> ⊢ oct (0 + 1) 0 = ↑(exactP (0 + 1) 0) + ↑(exactQ (0 + 1) 0) / 3465 * (2 / Real.pi)
      all_goals simp [oct_one_zero, oct_one_one, exactP, exactQ]; ring
    --> h1 : i > 0
    obtain ⟨o1, o2, o3, o4⟩ := nextColumn_oct h1
    --> o1 : i % 2 = 1 → oct (i + 1) 0 = 0
    --> o2 : i % 2 = 0 → (↑i + 1) * (↑i * oct (i + 1) 0 + oct i 1) = 2 / Real.pi
    --> o3 : ∀ j < i, oct (i + 1) (j + 1) = oct i j + (-1) ^ (i + j) * (oct i (j + 1) - oct (i + 1) j)
    --> o4 : oct (i + 1) (i + 1) = oct i i - 2 * oct (i + 1) i
    obtain ⟨p1, p2, p3, p4⟩ := (nextColumn_exact i (by omega) h1).1.cast
    --> p1 : i % 2 = 1 → (fun i j => ↑(exactP i j)) (i + 1) 0 = 0
    --> p2 : i % 2 = 0 → (↑i + 1) * (↑i * (fun i j => ↑(exactP i j)) (i + 1) 0 + (fun i j => ↑(exactP i j)) i 1) = ↑0
    --> p3 : ∀ j < i, (fun i j => ↑(exactP i j)) (i + 1) (j + 1) = (fun i j => ↑(exactP i j)) i j + (-1) ^ (i + j) * ((fun i j => ↑(exactP i j)) i (j + 1) - (fun i j => ↑(exactP i j)) (i + 1) j)
    --> p4 : (fun i j => ↑(exactP i j)) (i + 1) (i + 1) = (fun i j => ↑(exactP i j)) i i - 2 * (fun i j => ↑(exactP i j)) (i + 1) i
    obtain ⟨q1, q2, q3, q4⟩ := (nextColumn_exact i (by omega) h1).2.cast
    --> q1 : i % 2 = 1 → (fun i j => ↑(exactQ i j)) (i + 1) 0 = 0
    --> q2 : i % 2 = 0 → (↑i + 1) * (↑i * (fun i j => ↑(exactQ i j)) (i + 1) 0 + (fun i j => ↑(exactQ i j)) i 1) = ↑3465
    --> q3 : ∀ j < i, (fun i j => ↑(exactQ i j)) (i + 1) (j + 1) = (fun i j => ↑(exactQ i j)) i j + (-1) ^ (i + j) * ((fun i j => ↑(exactQ i j)) i (j + 1) - (fun i j => ↑(exactQ i j)) (i + 1) j)
    --> q4 : (fun i j => ↑(exactQ i j)) (i + 1) (i + 1) = (fun i j => ↑(exactQ i j)) i i - 2 * (fun i j => ↑(exactQ i j)) (i + 1) i
    simp only [Int.cast_zero, Int.cast_ofNat] at p1 p2 p3 p4 q1 q2 q3 q4
    --> p1 : i % 2 = 1 → ↑(exactP (i + 1) 0) = 0
    --> p3 : ∀ j < i, ↑(exactP (i + 1) (j + 1)) = ↑(exactP i j) + (-1) ^ (i + j) * (↑(exactP i (j + 1)) - ↑(exactP (i + 1) j))
    --> p4 : ↑(exactP (i + 1) (i + 1)) = ↑(exactP i i) - 2 * ↑(exactP (i + 1) i)
    --> q1 : i % 2 = 1 → ↑(exactQ (i + 1) 0) = 0
    --> q3 : ∀ j < i, ↑(exactQ (i + 1) (j + 1)) = ↑(exactQ i j) + (-1) ^ (i + j) * (↑(exactQ i (j + 1)) - ↑(exactQ (i + 1) j))
    --> q4 : ↑(exactQ (i + 1) (i + 1)) = ↑(exactQ i i) - 2 * ↑(exactQ (i + 1) i)
    --> p2 : i % 2 = 0 → (↑i + 1) * (↑i * ↑(exactP (i + 1) 0) + ↑(exactP i 1)) = 0
    --> q2 : i % 2 = 0 → (↑i + 1) * (↑i * ↑(exactQ (i + 1) 0) + ↑(exactQ i 1)) = 3465
    induction j with
    | zero =>
      --> hj : 0 ≤ i + 1  ⊢ oct (i + 1) 0 = ↑(exactP (i + 1) 0) + ↑(exactQ (i + 1) 0) / 3465 * (2 / Real.pi)
      rcases i.mod_two_eq_zero_or_one with e | e
      --> e : i % 2 = 0
      · refine mul_left_cancel₀ (by positivity : ((i + 1) * i : ℝ) ≠ 0) ?_
        --> ⊢ (↑i + 1) * ↑i * oct (i + 1) 0 = (↑i + 1) * ↑i * (↑(exactP (i + 1) 0) + …)
        linear_combination o2 e - p2 e - 2 / Real.pi / 3465 * q2 e - (i + 1) * ih (j := 1) (by omega) h1
      --> e : i % 2 = 1
      · rw [o1 e, p1 e, q1 e]; /-> ⊢ 0 = 0 + 0 / 3465 * (2 / Real.pi) -/ ring
    | succ j jh =>
      --> jh : j ≤ i + 1 → oct (i + 1) j = ↑(exactP (i + 1) j) + ↑(exactQ (i + 1) j) / 3465 * (2 / Real.pi)
      --> hj : j + 1 ≤ i + 1
      --> ⊢ oct (i + 1) (j + 1) = ↑(exactP (i + 1) (j + 1)) + ↑(exactQ (i + 1) (j + 1)) / 3465 * (2 / Real.pi)
      obtain h | rfl : j < i ∨ j = i := by omega
      · rw [o3 j h, p3 j h, q3 j h, jh (by omega), ih (by omega) (by omega), ih (by omega) (by omega)]
        --> ⊢ ↑(exactP i j) + ↑(exactQ i j) / 3465 * (2 / Real.pi) + (-1) ^ (i + j) * (↑(exactP i (j + 1)) + ↑(exactQ i (j + 1)) / 3465 * (2 / Real.pi) - (↑(exactP (i + 1) j) + ↑(exactQ (i + 1) j) / 3465 * (2 / Real.pi))) = ↑(exactP i j) + (-1) ^ (i + j) * (↑(exactP i (j + 1)) - ↑(exactP (i + 1) j)) + (↑(exactQ i j) + (-1) ^ (i + j) * (↑(exactQ i (j + 1)) - ↑(exactQ (i + 1) j))) / 3465 * (2 / Real.pi)
        ring
      --> ⊢ oct (j + 1) (j + 1) = ↑(exactP (j + 1) (j + 1)) + ↑(exactQ (j + 1) (j + 1)) / 3465 * (2 / Real.pi)
      · rw [o4, p4, q4, jh (by omega), ih (by omega) le_rfl]
        --> ⊢ ↑(exactP j j) + ↑(exactQ j j) / 3465 * (2 / Real.pi) - 2 * (↑(exactP (j + 1) j) + ↑(exactQ (j + 1) j) / 3465 * (2 / Real.pi)) = ↑(exactP j j) - 2 * ↑(exactP (j + 1) j) + (↑(exactQ j j) - 2 * ↑(exactQ (j + 1) j)) / 3465 * (2 / Real.pi)
        ring

/-- The bounds that `g = π / 2 * oct i j` satisfies. -/
abbrev Near {K : Type*} [Field K] [LinearOrder K] (p x n lo hi : K) : Prop :=
  (0 ≤ lo ∧ hi ≤ 11686 / 10000 / n) ∧ (x / n - 276 / 100 / n ^ 2 ≤ lo ∧ hi ≤ x / n + 276 / 100 / n ^ 2) ∧
    x / n + t2 p x / n ^ 2 - 59 / 2 / n ^ 3 ≤ lo ∧ hi ≤ x / n + t2 p x / n ^ 2 + 59 / 2 / n ^ 3

theorem near_small : ∀ i < 12, ∀ j < i + 1, Near (K := ℚ) ((-1) ^ (i + j)) (om i j / osq i j) (osq i j)
    (exactP i j * (157079632679489661923 / 10 ^ 20) + exactQ i j / 3465 - |(exactP i j : ℚ)| / 10 ^ 20)
    (exactP i j * (157079632679489661923 / 10 ^ 20) + exactQ i j / 3465 + |(exactP i j : ℚ)| / 10 ^ 20) := by
  decide +kernel

theorem near_large {p x n g : ℝ} (hp : p = 1 ∨ p = -1) (x0 : 0 ≤ x) (x1 : x ≤ 1) (hn : 144 ≤ n)
    (h : |g - ser p x n| ≤ 7.52 / n ^ 3) (h0 : g = 0 ∨ 1 ≤ x * n) : Near p x n g g := by
  obtain ⟨a2, a3, a4⟩ := abs_t_le hp (abs_le.2 ⟨by linarith, x1⟩)
  --> a2 : |t2 p x| ≤ 2;  a3 : |t3 p x| ≤ 19;  a4 : |t4 p x| ≤ 428
  have n0 : 0 < n := by positivity
  have s (c : ℝ) (hc : 0 ≤ c) (k : ℕ) : 0 ≤ c / n ^ (k + 1) ∧ c / n ^ (k + 1) ≤ c / n ^ k / 144 :=
    ⟨by positivity, by rw [pow_succ, ← div_div]; /-> c : ℝ;  hc : 0 ≤ c;  k : ℕ  ⊢ c / n ^ k / n ≤ c / n ^ k / 144 -/ gcongr⟩
  have d {t c : ℝ} (h : |t| ≤ c) (k : ℕ) : -(c / n ^ k) ≤ t / n ^ k ∧ t / n ^ k ≤ c / n ^ k := by
    rw [← abs_le, abs_div, abs_of_pos (pow_pos n0 k)]; /-> ⊢ |t| / n ^ k ≤ c / n ^ k -/ gcongr
  have b2 := d a2 2
  --> b2 : -(2 / n ^ 2) ≤ t2 p x / n ^ 2 ∧ t2 p x / n ^ 2 ≤ 2 / n ^ 2
  have b3 := d a3 3
  --> b3 : -(19 / n ^ 3) ≤ t3 p x / n ^ 3 ∧ t3 p x / n ^ 3 ≤ 19 / n ^ 3
  have b4 := d a4 4
  --> b4 : -(428 / n ^ 4) ≤ t4 p x / n ^ 4 ∧ t4 p x / n ^ 4 ≤ 428 / n ^ 4
  have s1 := s 1 zero_le_one 1
  --> s1 : 0 ≤ 1 / n ^ (1 + 1) ∧ 1 / n ^ (1 + 1) ≤ 1 / n ^ 1 / 144
  have s2 := s 1 zero_le_one 2
  --> s2 : 0 ≤ 1 / n ^ (2 + 1) ∧ 1 / n ^ (2 + 1) ≤ 1 / n ^ 2 / 144
  have s3 := s 1 zero_le_one 3
  --> s3 : 0 ≤ 1 / n ^ (3 + 1) ∧ 1 / n ^ (3 + 1) ≤ 1 / n ^ 3 / 144
  have sx := s x x0 1
  --> sx : 0 ≤ x / n ^ (1 + 1) ∧ x / n ^ (1 + 1) ≤ x / n ^ 1 / 144
  have c2 : -6 * x / n ^ 2 ≤ t2 p x / n ^ 2 := by
    gcongr
    --> ⊢ -6 * x ≤ t2 p x
    have : x ^ 3 ≤ x := pow_le_of_le_one x0 x1 (by omega)
    rcases hp with rfl | rfl <;> unfold t2 <;> linarith only [this, pow_nonneg x0 3]
  have h0 : g = 0 ∨ 1 / n ^ 2 ≤ x / n := h0.imp_right fun h => by field_simp; /-> h : 1 ≤ x * n  ⊢ 1 ≤ n * x -/ linarith only [h]
  rw [abs_le, ser] at h
  --> h : -(7.52 / n ^ 3) ≤ g - (x / n + t2 p x / n ^ 2 + t3 p x / n ^ 3 + t4 p x / n ^ 4) ∧ g - (x / n + t2 p x / n ^ 2 + t3 p x / n ^ 3 + t4 p x / n ^ 4) ≤ 7.52 / n ^ 3
  simp only [Near, div_eq_mul_inv _ n, div_eq_mul_inv _ (n ^ _), Nat.reduceAdd, pow_one]
    at h h0 b2 b3 b4 s1 s2 s3 sx c2 ⊢
  --> h : -(7.52 * (n ^ 3)⁻¹) ≤ g - (x * n⁻¹ + t2 p x * (n ^ 2)⁻¹ + t3 p x * (n ^ 3)⁻¹ + t4 p x * (n ^ 4)⁻¹) ∧ g - (x * n⁻¹ + t2 p x * (n ^ 2)⁻¹ + t3 p x * (n ^ 3)⁻¹ + t4 p x * (n ^ 4)⁻¹) ≤ 7.52 * (n ^ 3)⁻¹
  --> h0 : g = 0 ∨ 1 * (n ^ 2)⁻¹ ≤ x * n⁻¹
  --> b2 : -(2 * (n ^ 2)⁻¹) ≤ t2 p x * (n ^ 2)⁻¹ ∧ t2 p x * (n ^ 2)⁻¹ ≤ 2 * (n ^ 2)⁻¹
  --> b3 : -(19 * (n ^ 3)⁻¹) ≤ t3 p x * (n ^ 3)⁻¹ ∧ t3 p x * (n ^ 3)⁻¹ ≤ 19 * (n ^ 3)⁻¹
  --> b4 : -(428 * (n ^ 4)⁻¹) ≤ t4 p x * (n ^ 4)⁻¹ ∧ t4 p x * (n ^ 4)⁻¹ ≤ 428 * (n ^ 4)⁻¹
  --> s1 : 0 ≤ 1 * (n ^ 2)⁻¹ ∧ 1 * (n ^ 2)⁻¹ ≤ 1 * n⁻¹ / 144
  --> s2 : 0 ≤ 1 * (n ^ 3)⁻¹ ∧ 1 * (n ^ 3)⁻¹ ≤ 1 * (n ^ 2)⁻¹ / 144
  --> s3 : 0 ≤ 1 * (n ^ 4)⁻¹ ∧ 1 * (n ^ 4)⁻¹ ≤ 1 * (n ^ 3)⁻¹ / 144
  --> sx : 0 ≤ x * (n ^ 2)⁻¹ ∧ x * (n ^ 2)⁻¹ ≤ x * n⁻¹ / 144;  c2 : -6 * x * (n ^ 2)⁻¹ ≤ t2 p x * (n ^ 2)⁻¹
  --> ⊢ (0 ≤ g ∧ g ≤ 11686 / 10000 * n⁻¹) ∧ (x * n⁻¹ - 276 / 100 * (n ^ 2)⁻¹ ≤ g ∧ g ≤ x * n⁻¹ + 276 / 100 * (n ^ 2)⁻¹) ∧ x * n⁻¹ + t2 p x * (n ^ 2)⁻¹ - 59 / 2 * (n ^ 3)⁻¹ ≤ g ∧ g ≤ x * n⁻¹ + t2 p x * (n ^ 2)⁻¹ + 59 / 2 * (n ^ 3)⁻¹
  refine ⟨⟨?_, ?_⟩, ⟨?_, ?_⟩, ?_, ?_⟩
  --> ⊢ 0 ≤ g
  · rcases h0 with h0 | h0
    --> h0 : g = 0
    · exact h0.ge
    --> h0 : 1 * (n ^ 2)⁻¹ ≤ x * n⁻¹
    · linarith only [h.1, h0, c2, sx.2, b3.1, b4.1, s2.2, s3.2, s3.1]
  --> ⊢ g ≤ 11686 / 10000 * n⁻¹
  all_goals linarith only [h.1, h.2, b2.1, b2.2, b3.1, b3.2, b4.1, b4.2, s1.2, s2.2, s3.2, s3.1,
    mul_le_mul_of_nonneg_right x1 (inv_nonneg.2 n0.le)]

theorem near_oct {i j : ℕ} (hj : j ≤ i) :
    Near (par (i + j)) (om i j / osq i j) (osq i j) (Real.pi / 2 * oct i j) (Real.pi / 2 * oct i j) := by
  rcases lt_or_ge i 12 with hi | hi
  --> hi : i < 12
  · have h := near_small i hi j (by omega)
    --> h : Near ((-1) ^ (i + j)) (↑(om i j) / ↑(osq i j)) (↑(osq i j)) (↑(exactP i j) * (157079632679489661923 / 10 ^ 20) + ↑(exactQ i j) / 3465 - |↑(exactP i j)| / 10 ^ 20) (↑(exactP i j) * (157079632679489661923 / 10 ^ 20) + ↑(exactQ i j) / 3465 + |↑(exactP i j)| / 10 ^ 20)
    simp only [Near, t2, ← Rat.cast_le (K := ℝ), par_eq] at h ⊢
    push_cast at h
    have e : Real.pi / 2 * oct i j = exactP i j * (Real.pi / 2) + exactQ i j / 3465 := by
      rw [oct_exact hi hj]; /-> ⊢ Real.pi / 2 * (↑(exactP i j) + ↑(exactQ i j) / 3465 * (2 / Real.pi)) = … -/ field_simp
    have b : |exactP i j * (Real.pi / 2 - 157079632679489661923 / 10 ^ 20)| ≤
        |(exactP i j : ℝ)| * (1 / 10 ^ 20) := by
      rw [abs_mul]
      --> ⊢ |↑(exactP i j)| * |Real.pi / 2 - 157079632679489661923 / 10 ^ 20| ≤ |↑(exactP i j)| * (1 / 10 ^ 20)
      gcongr
      --> ⊢ |Real.pi / 2 - 157079632679489661923 / 10 ^ 20| ≤ 1 / 10 ^ 20
      exact abs_le.2 ⟨by linarith only [Real.pi_gt_d20], by linarith only [Real.pi_lt_d20]⟩
    rw [abs_le] at b
    --> b : -(|↑(exactP i j)| * (1 / 10 ^ 20)) ≤ … ∧ ↑(exactP i j) * (Real.pi / 2 - 157079632679489661923 / 10 ^ 20) ≤ |↑(exactP i j)| * (1 / 10 ^ 20)
    --> ⊢ (long)
    refine ⟨⟨h.1.1.trans ?_, le_trans ?_ h.1.2⟩, ⟨h.2.1.1.trans ?_, le_trans ?_ h.2.1.2⟩,
      h.2.2.1.trans ?_, le_trans ?_ h.2.2.2⟩ <;> linarith only [e, b.1, b.2]
  --> hi : 12 ≤ i
  have h1 := Nat.mul_le_mul hi hi
  --> h1 : 12 * 12 ≤ i * i
  have h2 := Nat.mul_le_mul hj hj
  --> h2 : j * j ≤ i * i
  have hn : (144 : ℝ) ≤ osq i j := by unfold osq; norm_cast; /-> ⊢ 144 ≤ i * i + j * j -/ omega
  have hn' : (osq i j : ℝ) ≤ 2 * (i * i) := by unfold osq; norm_cast; /-> ⊢ i * i + j * j ≤ 2 * (i * i) -/ omega
  have hi' : (12 : ℝ) ≤ i := by exact_mod_cast hi
  refine near_large (par_cases _) (by positivity)
    (div_le_one_of_le₀ (by exact_mod_cast om_le i j) (by positivity)) hn
    ((oct_asymp (by omega) hj).trans ?_) ?_
  --> ⊢ 19462 / ↑i ^ 10 ≤ 7.52 / ↑(osq i j) ^ 3
  · rw [le_div_iff₀ (by positivity)]
    --> ⊢ 19462 / ↑i ^ 10 * ↑(osq i j) ^ 3 ≤ 7.52
    calc _ ≤ (19462 / i ^ 10 * (2 * (i * i)) ^ 3 : ℝ) := by gcongr
      _ = 155696 / i ^ 4 := by field_simp; /-> ⊢ 19462 * 2 ^ 3 = 155696 -/ ring
      _ ≤ 155696 / 12 ^ 4 := by gcongr
      _ ≤ _ := by norm_num
  --> ⊢ Real.pi / 2 * oct i j = 0 ∨ 1 ≤ ↑(om i j) / ↑(osq i j) * ↑(osq i j)
  · rw [div_mul_cancel₀ _ (by positivity), Nat.one_le_cast, om]
    --> ⊢ Real.pi / 2 * oct i j = 0 ∨ 1 ≤ if (i + j) % 2 = 0 then 2 * i * j else i * i - j * j
    split_ifs with e
    --> e : (i + j) % 2 = 0  ⊢ Real.pi / 2 * oct i j = 0 ∨ 1 ≤ 2 * i * j
    · rcases j.eq_zero_or_pos with rfl | h
      --> hj : 0 ≤ i;  h2 : 0 * 0 ≤ i * i;  hn : 144 ≤ ↑(osq i 0);  hn' : ↑(osq i 0) ≤ 2 * (↑i * ↑i)
      --> e : (i + 0) % 2 = 0  ⊢ Real.pi / 2 * oct i 0 = 0 ∨ 1 ≤ 2 * i * 0
      · rw [oct_axis_even (i := i) e, mul_zero]; /-> ⊢ 0 = 0 ∨ 1 ≤ 2 * i * 0 -/ exact .inl rfl
      --> h : j > 0
      · exact .inr (show 0 < _ by positivity)
    --> e : ¬(i + j) % 2 = 0  ⊢ Real.pi / 2 * oct i j = 0 ∨ 1 ≤ i * i - j * j
    · have := Nat.mul_self_lt_mul_self (show j < i by omega)
      --> this : j * j < i * i
      exact .inr (by omega)

end Kern

end
end

section -- Kern.Bounds
/-! Signs, bounds and asymptotics of `Fock.kern`. They all hold at `r = 0` too, as `x / 0 = 0`. -/

set_option autoImplicit false

noncomputable section

namespace Kern

open Fock (V kern sgn)

/-- `|r|²`. -/
def nsq (r : V) : ℝ := r.1 ^ 2 + r.2 ^ 2

/-- The leading term of `kern r` is `2 / π * num r / nsq r ^ 2`. -/
def num (r : V) : ℝ := if (r.1 + r.2) % 2 = 0 then 2 * r.1 * r.2 else r.1 ^ 2 - r.2 ^ 2

/-- The points where `kern` is negative. -/
abbrev IsNeg (r : V) : Prop :=
  (r.1 + r.2) % 2 = 0 ∧ (r.1 < 0 ∧ 0 < r.2 ∨ 0 < r.1 ∧ r.2 < 0) ∨
    (r.1 + r.2) % 2 = 1 ∧ r.1.natAbs < r.2.natAbs

/-- The sign of `kern r` and of `num r`. -/
def ksign (r : V) : ℝ := if IsNeg r then -1 else 1

/-- `|r|∞`. -/
def rmax (r : V) : ℕ := max r.1.natAbs r.2.natAbs

def rmin (r : V) : ℕ := min r.1.natAbs r.2.natAbs

theorem rmin_le (r : V) : rmin r ≤ rmax r := min_le_max

@[simp] theorem abs_ksign (r : V) : |ksign r| = 1 := by unfold ksign; /-> ⊢ |if IsNeg r then -1 else 1| = 1 -/ split_ifs <;> simp

theorem kern_eq_oct (r : V) : kern r = ksign r * oct (rmax r) (rmin r) := by
  rw [← isKernel_full.eq_kern]
  --> ⊢ full r = ksign r * oct (rmax r) (rmin r)
  unfold full quad ksign par rmax rmin
  --> ⊢ ((if (r.1 + r.2) % 2 = 0 ∧ (r.1 < 0 ∧ 0 < r.2 ∨ 0 < r.1 ∧ r.2 < 0) then -1 else 1) * if r.2.natAbs ≤ r.1.natAbs then oct r.1.natAbs r.2.natAbs else (if (r.1.natAbs + r.2.natAbs) % 2 = 0 then 1 else -1) * oct r.2.natAbs r.1.natAbs) = (if IsNeg r then -1 else 1) * oct (max r.1.natAbs r.2.natAbs) (min r.1.natAbs r.2.natAbs)
  rcases le_or_gt r.2.natAbs r.1.natAbs with h | h
  --> h : r.2.natAbs ≤ r.1.natAbs
  · rw [if_pos h, max_eq_left h, min_eq_right h]
    --> ⊢ … * oct r.1.natAbs r.2.natAbs = (if IsNeg r then -1 else 1) * oct r.1.natAbs r.2.natAbs
    split_ifs <;> first | rfl | (unfold IsNeg at *; omega)
  --> h : r.1.natAbs < r.2.natAbs
  · rw [if_neg h.not_ge, max_eq_right h.le, min_eq_left h.le]
    --> ⊢ … * (… * oct r.2.natAbs r.1.natAbs) = (if IsNeg r then -1 else 1) * oct r.2.natAbs r.1.natAbs
    split_ifs <;> first | ring1 | (unfold IsNeg at *; omega)

theorem kern_natCast {i j : ℕ} (h : j ≤ i) : kern (i, j) = oct i j := by
  rw [← isKernel_full.eq_kern, full_same i j (by omega), quad_of_le h]

theorem sgn_eq_par (r : V) : sgn r = par (rmax r + rmin r) := by
  unfold sgn par rmax rmin
  --> ⊢ (if (r.1 + r.2) % 2 = 0 then 1 else -1) = if (max r.1.natAbs r.2.natAbs + min r.1.natAbs r.2.natAbs) % 2 = 0 then 1 else -1
  exact if_congr (by omega) rfl rfl

theorem nsq_eq_osq (r : V) : nsq r = osq (rmax r) (rmin r) := by
  unfold nsq osq rmax rmin
  --> ⊢ ↑r.1 ^ 2 + ↑r.2 ^ 2 = ↑(max r.1.natAbs r.2.natAbs * max r.1.natAbs r.2.natAbs + min r.1.natAbs r.2.natAbs * min r.1.natAbs r.2.natAbs)
  rcases le_total r.2.natAbs r.1.natAbs with h | h <;> simp [h, sq, add_comm]

theorem num_eq_om (r : V) : num r = ksign r * om (rmax r) (rmin r) := by
  have h := Nat.mul_le_mul (rmin_le r) (rmin_le r)
  --> h : rmin r * rmin r ≤ rmax r * rmax r
  obtain ⟨a, b⟩ := r
  --> a b : ℤ;  h : rmin (a, b) * rmin (a, b) ≤ rmax (a, b) * rmax (a, b)
  --> ⊢ num (a, b) = ksign (a, b) * ↑(om (rmax (a, b)) (rmin (a, b)))
  simp only [num, ksign, IsNeg, om, Nat.cast_ite, Nat.cast_sub h]
  --> ⊢ (if (a + b) % 2 = 0 then 2 * ↑a * ↑b else ↑a ^ 2 - ↑b ^ 2) = (if (a + b) % 2 = 0 ∧ (a < 0 ∧ 0 < b ∨ 0 < a ∧ b < 0) ∨ (a + b) % 2 = 1 ∧ a.natAbs < b.natAbs then -1 else 1) * if (rmax (a, b) + rmin (a, b)) % 2 = 0 then ↑(2 * rmax (a, b) * rmin (a, b)) else ↑(rmax (a, b) * rmax (a, b)) - ↑(rmin (a, b) * rmin (a, b))
  simp only [rmax, rmin]
  --> ⊢ … = … * if (max a.natAbs b.natAbs + min a.natAbs b.natAbs) % 2 = 0 then ↑(2 * max a.natAbs b.natAbs * min a.natAbs b.natAbs) else ↑(max a.natAbs b.natAbs * max a.natAbs b.natAbs) - ↑(min a.natAbs b.natAbs * min a.natAbs b.natAbs)
  clear h
  obtain ⟨i, rfl | rfl⟩ := a.eq_nat_or_neg <;> obtain ⟨j, rfl | rfl⟩ := b.eq_nat_or_neg <;>
    rcases le_total i j with h | h <;>
    simp only [Int.natAbs_neg, Int.natAbs_natCast, h, max_eq_left, max_eq_right, min_eq_left,
      min_eq_right] <;> push_cast <;> split_ifs <;>
    first
    | ring1
    | omega
    | (obtain rfl | rfl : i = 0 ∨ j = 0 := (by omega) <;> simp)

theorem nsq_nonneg (r : V) : 0 ≤ nsq r := by unfold nsq; /-> ⊢ 0 ≤ ↑r.1 ^ 2 + ↑r.2 ^ 2 -/ positivity

theorem abs_num_le (r : V) : |num r| ≤ nsq r := by
  simpa [num_eq_om, nsq_eq_osq] using om_le _ _

theorem rmax_sq_le (r : V) : (rmax r : ℝ) ^ 2 ≤ nsq r := by
  rw [nsq_eq_osq, osq, sq]; norm_cast; /-> ⊢ rmax r * rmax r ≤ rmax r * rmax r + rmin r * rmin r -/ omega

theorem oct_nonneg {i j : ℕ} (h : j ≤ i) : 0 ≤ oct i j :=
  nonneg_of_mul_nonneg_right (near_oct h).1.1 (by positivity)

theorem abs_kern_eq_oct (r : V) : |kern r| = oct (rmax r) (rmin r) := by
  rw [kern_eq_oct, abs_mul, abs_ksign, one_mul, abs_of_nonneg (oct_nonneg (rmin_le r))]

theorem kern_eq_ksign_mul (r : V) : kern r = ksign r * |kern r| := by
  rw [abs_kern_eq_oct, kern_eq_oct]

theorem abs_kern_sub_le {r : V} {A B C C' d : ℝ} (hd : 0 ≤ d) (hC : 0 ≤ C' ∧ C ≤ 1.57075 * C')
    (h : |Real.pi / 2 * oct (rmax r) (rmin r) - A| ≤ C / d) (e : B = 2 / Real.pi * (ksign r * A)) :
    |kern r - B| ≤ C' / d :=
  calc _ = |ksign r * (Real.pi / 2 * oct (rmax r) (rmin r) - A) / (Real.pi / 2)| := by
        rw [e, kern_eq_oct]; congr 1; /-> ⊢ ksign r * oct (rmax r) (rmin r) - 2 / Real.pi * (ksign r * A) = … -/ field_simp
    _ ≤ 1.57075 * C' / d / 1.57075 := by
      rw [abs_div, abs_mul, abs_ksign, one_mul, abs_of_pos Real.pi_div_two_pos]
      --> ⊢ |Real.pi / 2 * oct (rmax r) (rmin r) - A| / (Real.pi / 2) ≤ 1.57075 * C' / d / 1.57075
      obtain ⟨h0, h1⟩ := hC
      --> h0 : 0 ≤ C';  h1 : C ≤ 1.57075 * C'
      gcongr
      --> ⊢ |Real.pi / 2 * oct (rmax r) (rmin r) - A| ≤ 1.57075 * C' / d
      · exact h.trans (by gcongr)
      --> ⊢ 1.57075 ≤ Real.pi / 2
      · linarith only [Real.pi_gt_d4]
    _ = _ := by ring

/-- Sharp: `kern (2, 2) = 0.7437 / 8`. -/
theorem abs_kern_le (r : V) : |kern r| ≤ 0.744 / nsq r := by
  have h := (near_oct (rmin_le r)).1
  --> h : 0 ≤ Real.pi / 2 * oct (rmax r) (rmin r) ∧ Real.pi / 2 * oct (rmax r) (rmin r) ≤ 11686 / 10000 / ↑(osq (rmax r) (rmin r))
  rw [← sub_zero (kern r)]
  --> ⊢ |kern r - 0| ≤ 0.744 / nsq r
  refine abs_kern_sub_le (A := 0) (C := 11686 / 10000) (nsq_nonneg r) (by norm_num) ?_ (by simp)
  --> ⊢ |Real.pi / 2 * oct (rmax r) (rmin r) - 0| ≤ 11686 / 10000 / nsq r
  rw [sub_zero, abs_of_nonneg h.1, nsq_eq_osq]
  --> ⊢ Real.pi / 2 * oct (rmax r) (rmin r) ≤ 11686 / 10000 / ↑(osq (rmax r) (rmin r))
  exact h.2

/-- Sharp: `1.754` at `(4, 4)`. -/
theorem kern_asymp1 (r : V) : |kern r - 2 / Real.pi * num r / nsq r ^ 2| ≤ 1.76 / nsq r ^ 2 := by
  have h := (near_oct (rmin_le r)).2.1
  --> h : ↑(om (rmax r) (rmin r)) / ↑(osq (rmax r) (rmin r)) / ↑(osq (rmax r) (rmin r)) - 276 / 100 / ↑(osq (rmax r) (rmin r)) ^ 2 ≤ Real.pi / 2 * oct (rmax r) (rmin r) ∧ Real.pi / 2 * oct (rmax r) (rmin r) ≤ ↑(om (rmax r) (rmin r)) / ↑(osq (rmax r) (rmin r)) / ↑(osq (rmax r) (rmin r)) + 276 / 100 / ↑(osq (rmax r) (rmin r)) ^ 2
  rw [nsq_eq_osq, num_eq_om]
  --> ⊢ |kern r - 2 / Real.pi * (ksign r * ↑(om (rmax r) (rmin r))) / ↑(osq (rmax r) (rmin r)) ^ 2| ≤ 1.76 / ↑(osq (rmax r) (rmin r)) ^ 2
  exact abs_kern_sub_le (by positivity) (by norm_num)
    (abs_sub_le_iff.2 ⟨sub_le_iff_le_add'.2 h.2, sub_le_comm.1 h.1⟩) (by ring)

/-- Sharp: `18.68` at `(5, 5)`. -/
theorem kern_asymp2 (r : V) :
    |kern r - 2 / Real.pi * (num r + t2 (sgn r) (num r / nsq r)) / nsq r ^ 2| ≤ 19 / nsq r ^ 3 := by
  have h := (near_oct (rmin_le r)).2.2
  rw [nsq_eq_osq, num_eq_om, sgn_eq_par]
  --> ⊢ |kern r - 2 / Real.pi * (ksign r * ↑(om (rmax r) (rmin r)) + t2 (par (rmax r + rmin r)) (ksign r * ↑(om (rmax r) (rmin r)) / ↑(osq (rmax r) (rmin r)))) / ↑(osq (rmax r) (rmin r)) ^ 2| ≤ 19 / ↑(osq (rmax r) (rmin r)) ^ 3
  exact abs_kern_sub_le (by positivity) (by norm_num)
    (abs_sub_le_iff.2 ⟨sub_le_iff_le_add'.2 h.2, sub_le_comm.1 h.1⟩)
    (by unfold ksign t2; split_ifs <;> ring)

theorem kern_asymp4 {r : V} (h : 8 ≤ rmax r) :
    |kern r - 2 / Real.pi * ser (sgn r) (num r / nsq r) (nsq r)| ≤ 12400 / rmax r ^ 10 := by
  rw [nsq_eq_osq, num_eq_om, sgn_eq_par]
  --> ⊢ |kern r - 2 / Real.pi * ser (par (rmax r + rmin r)) (ksign r * ↑(om (rmax r) (rmin r)) / ↑(osq (rmax r) (rmin r))) ↑(osq (rmax r) (rmin r))| ≤ 12400 / ↑(rmax r) ^ 10
  exact abs_kern_sub_le (by positivity) (by norm_num) (oct_asymp h (rmin_le r))
    (by unfold ksign ser t2 t3 t4; split_ifs <;> ring)

end Kern

end
end

section -- ZC.Hints
/-! Annotations for the compiler tools/zc (see docs/zc.md). All but `memoRec` disappear under `simp`. -/

namespace ZC

/-- Treat a constant as a run-time value, e.g. to keep a loop rolled. -/
@[simp] def dyn (n : ℕ) : ℕ := n

/-- Compute the numbers in `x` here, outside the branches, loops and inner functions of `y`. -/
@[simp] def seq {α : Type} (_x : α) (y : ℤ) : ℤ := y

/-- Like `seq`, even if `y` doesn't use `x` (a prefetch). -/
@[simp] def touch (_x y : ℤ) : ℤ := y

/-- Print `x`. -/
@[simp] def trace (_x y : ℤ) : ℤ := y

/-- Compute both values and choose without a branch. -/
@[simp] def sel (c : Prop) [Decidable c] (a b : ℤ) : ℤ := if c then a else b

/-- An inner table of `f 0, …, f (n - 1)`. -/
@[simp] def memo (_n : ℕ) (f : ℕ → ℤ) : ℕ → ℤ := f

/-- An inner function: one copy of the code, however many uses. -/
@[simp] def share {α : Type} (f : α) : α := f

/-- An inner table of size `n`, with values in `[lo, hi]`, whose entries use earlier ones. -/
def memoRec (n : ℕ) (lo hi : ℤ) (F : (ℕ → ℤ) → ℕ → ℤ) (i : ℕ) : ℤ :=
  F (fun j => if j < i then memoRec n lo hi F j else lo) i

theorem memoRec_induction {n : ℕ} {lo hi : ℤ} {F : (ℕ → ℤ) → ℕ → ℤ} (P : ℕ → ℤ → Prop)
    (h : ∀ i t, (∀ j < i, P j (t j)) → P i (F t i)) (i : ℕ) : P i (memoRec n lo hi F i) := by
  induction i using Nat.strong_induction_on with | _ i ih
  --> ih : ∀ m < i, P m (memoRec n lo hi F m)
  rw [memoRec]
  --> ⊢ P i (F (fun j => if j < i then memoRec n lo hi F j else lo) i)
  exact h _ _ fun j hj => by simpa [hj] using ih j hj

end ZC
end

section -- Kern.Spec
/-! The kernels `hq 1, …, hq 5` in fixed point, as a program for zc. See docs/kern.md. -/

set_option autoImplicit false

namespace Kern

open ZC

/-- The coefficients of the harmonics `q + 2 l, q + 2 l - 2, …` in term `l` of the expansion of `hq q`. -/
def coef (q l : ℕ) : List ℤ :=
  … (a table of numbers)

def harm {R : Type} [Ring R] (z : ℕ → R) : ℕ → List ℤ → R
  | _, [] => 0
  | m, c :: cs => c * z m + harm z (m - 2) cs

def clip (m z : ℤ) : ℤ := max (-m) (min m z)

/-- `a * b / 2 ^ 58`. -/
def fmul (a b : ℤ) : ℤ :=
  a / 2 ^ 29 * (b / 2 ^ 29) + (a / 2 ^ 29 * (b % 2 ^ 29) + a % 2 ^ 29 * (b / 2 ^ 29)) / 2 ^ 29

/-- `2 ^ 58 * a / n`, for `0 ≤ a ≤ n`. -/
def fdiv (a n : ℤ) : ℤ :=
  let b := a * 2 ^ 20 % n * 2 ^ 19
  min (a * 2 ^ 20 / n) (2 ^ 20) * 2 ^ 38 + min (b / n) (2 ^ 19) * 2 ^ 19 + min (b % n * 2 ^ 19 / n) (2 ^ 19)

/-- Two successive terms of Chebyshev's recurrence. -/
def cheb (A : ℤ) (z : ℤ × ℤ) : ℕ → ℤ × ℤ
  | 0 => z
  | m + 1 => let y := cheb A z m; (y.2, clip (2 ^ 58) (2 * fmul A y.2 - y.1))

/-- The real part of `I ^ e * (a - I * b)`, for `0 ≤ e < 4`. -/
def phase (e a b : ℤ) : ℤ := let c := sel (e % 2 = 0) a b; sel (e < 2) c (-c)

/-- `2 π * hRel`, for `320 ≤ i`, `0 ≤ j ≤ i` and `q' = q`. All five copies share the calls of `cheb`. -/
def hFar (q : ℕ) (q' i j : ℤ) : ℤ :=
  let n := i * i + j * j
  let A := fdiv (max (i * i - j * j) 0) n
  let e := (q' - (i + j) % 2) % 4
  let z := (phase e (2 ^ 58) 0, phase e A (fdiv (2 * i * j) n))
  let t (l : ℕ) (d : ℤ) := harm (fun m => (cheb A z (m - 1)).2 / d) (q + 2 * l) (coef q l)
  let a := t 3 (2 ^ 31) + t 4 (2 ^ 31) / (4 * n)
  let b := t 1 (2 ^ 14) + (t 2 (2 ^ 14) + a / (4 * n) * 2 ^ 17) / (4 * n)
  t 0 (2 ^ 0) + b * 2 ^ 7 / (4 * n) * 2 ^ 7

/-- `2 ^ 56 * max 1 (i² + j²) * hq q (i, j)`, for `1 ≤ q ≤ 5`. `near` is `kern_near` from Kern/Num.py. -/
def hRel (near : ℕ → ℕ) (q i j : ℤ) : ℤ :=
  let a := max |i| |j|
  let b := min |i| |j|
  let h := if a < 320 then clip (2 ^ 60) (near (5 * (320 * a + b) + q - 1).toNat - 2 ^ 60) else fmul 45873289113781269 <|
    if q = 1 then hFar 1 q a b else if q = 2 then hFar 2 q a b else if q = 3 then hFar 3 q a b else
    if q = 4 then hFar 4 q a b else hFar 5 q a b
  sel ((sel (i * j < 0) (q + i + j) 0 + sel (|i| < |j|) (i + j) 0) % 2 = 0) h (-h)

/-- `2 ^ 56 * s * hq q (i, j)`, from `h = hRel near q i j`, for `0 ≤ s ≤ max 1 (i² + j²)`. -/
def hScale (h i j s : ℤ) : ℤ := fmul (fdiv s (max 1 (|i| * |i| + |j| * |j|))) h

end Kern
end

section -- Kern.Higher
/-! Combinations `G q` of the integrals `J`: their recurrence in `q`, and their expansion. See exp/helper2/higher.py. -/

set_option autoImplicit false

noncomputable section

namespace Kern

open Complex Finset

def Jz (i : ℕ) (j : ℤ) (n : ℕ) : ℂ := if 0 ≤ j then J n i j.natAbs else starRingEnd ℂ (J n i j.natAbs)

theorem Jz_pos {j : ℤ} (k : ℕ) (h : j = k) (i n : ℕ) : Jz i j n = J n i k := by simp [Jz, h]

theorem Jz_neg {j : ℤ} (k : ℕ) (h : j = -k) (i n : ℕ) : Jz i j n = starRingEnd ℂ (J n i k) := by
  simp +contextual [Jz, h, Complex.ext_iff, J_axis_im]

theorem Jz_rec {i : ℕ} (hi : 1 ≤ i) (j : ℤ) : 2 * (i + I * j) * Jz i j 0 + 2 * (i - I * j) * Jz i j 2 = 1 := by
  obtain ⟨k, rfl | rfl⟩ := j.eq_nat_or_neg
  --> k : ℕ  ⊢ 2 * (↑i + I * ↑↑k) * Jz i (↑k) 0 + 2 * (↑i - I * ↑↑k) * Jz i (↑k) 2 = 1
  · simpa [Jz_pos k rfl] using J_rec_zero hi k
  --> k : ℕ  ⊢ 2 * (↑i + I * ↑(-↑k)) * Jz i (-↑k) 0 + 2 * (↑i - I * ↑(-↑k)) * Jz i (-↑k) 2 = 1
  · simpa [Jz_neg k rfl, map_ofNat] using congrArg (starRingEnd ℂ) (J_rec_zero hi k)

theorem Jz_succ (i n : ℕ) (j : ℤ) : Jz i (j + 1) n + I * Jz i (j + 1) (n + 1) = Jz i j n - I * Jz i j (n + 1) := by
  obtain ⟨k, h | h⟩ : ∃ k : ℕ, j = k ∨ j + 1 = -k := ⟨(max j (-j - 1)).toNat, by omega⟩
  · simp only [Jz_pos k h, Jz_pos (j := j + 1) (k + 1) (by omega), J_succ_j]
  · simpa [Jz_neg k h, Jz_neg (j := j) (k + 1) (by omega), sub_eq_add_neg] using
      congrArg (starRingEnd ℂ) (J_succ_j n i k).symm

def G (Z Y : ℂ) (x : ℕ → ℂ) : ℕ → ℂ
  | 0 => 0
  | 1 => x 1
  | 2 => Y * x 2
  | 3 => (Y * x 0 - (Y * Z + 2) * x 1 + Z * x 2) / 2
  | 4 => (2 * Z * x 0 + 2 * (Y ^ 2 - Z ^ 2) * x 1 - Y * (Y * Z + 6) * x 2) / 6
  | _ => (-Y * (Y * Z + 12) * x 0 + (Y * Z * (Y * Z + 20) + 24) * x 1 + (3 * Y ^ 3 - 4 * Z * (Y * Z + 3)) * x 2) / 24

def Gz (q i : ℕ) (j : ℤ) : ℂ := G (2 * (i + I * j)) (2 * (i - I * j)) (Jz i j) q

/-- `(j + 1) * Jz i (j + 1)` in terms of `x = Jz i j`, with `s = I`. -/
def moved (s i j : ℂ) (x : ℕ → ℂ) : ℕ → ℂ
  | 0 => j * (x 0 - x 2) + (x 0 - x 2) / 2 + (i - s * j - s) * x 1 - s * i * x 2
  | 1 => s * i * x 1 + (i - s * j) * x 2 - s * (x 0 + x 2) / 2
  | _ => s * i * x 2 + (x 0 - x 2) / 2 - (i + s * j + s) * x 1

theorem powers {s : ℂ} (hs : s ^ 2 = -1) : s ^ 2 = -1 ∧ s ^ 3 = -s ∧ s ^ 4 = 1 := by simp [pow_succ s 2, pow_add s 2 2, hs]

theorem G_moved {s i j : ℂ} {x y : ℕ → ℂ} (hs : s ^ 2 = -1) (h : ∀ n, y n + s * y (n + 1) = x n - s * x (n + 1))
    (e : (i + s * (j + 1)) * y 0 + (i - s * (j + 1)) * y 2 = (i + s * j) * x 0 + (i - s * j) * x 2) (Z Y : ℂ) (q : ℕ) :
    (j + 1) * G Z Y y q = G Z Y (moved s i j x) q := by
  have a := h 0
  --> a : y 0 + s * y (0 + 1) = x 0 - s * x (0 + 1)
  have b := h 1
  --> b : y 1 + s * y (1 + 1) = x 1 - s * x (1 + 1)
  have : moved s i j x 0 = (j + 1) * y 0 ∧ moved s i j x 1 = (j + 1) * y 1 ∧ moved s i j x 2 = (j + 1) * y 2 := by
    simp only [moved]
    --> ⊢ j * (x 0 - x 2) + (x 0 - x 2) / 2 + (i - s * j - s) * x 1 - s * i * x 2 = (j + 1) * y 0 ∧ s * i * x 1 + (i - s * j) * x 2 - s * (x 0 + x 2) / 2 = (j + 1) * y 1 ∧ s * i * x 2 + (x 0 - x 2) / 2 - (i + s * j + s) * x 1 = (j + 1) * y 2
    refine ⟨?_, ?_, ?_⟩
    --> ⊢ j * (x 0 - x 2) + (x 0 - x 2) / 2 + (i - s * j - s) * x 1 - s * i * x 2 = (j + 1) * y 0
    on_goal 1 => linear_combination (norm := skip) (s * e - (j + 1 + s * i) * (a - s * b)) / 2
    on_goal 2 => linear_combination (norm := skip) s * (s * e + (j + 1 - s * i) * (a - s * b)) / 2 - (j + 1) * b
    on_goal 3 => linear_combination (norm := skip) -(s * e + (j + 1 - s * i) * (a - s * b)) / 2
    --> ⊢ … + (s * ((i + s * j) * x 0 + (i - s * j) * x 2) + (j + 1 + s * i) * (y 0 + s * y (0 + 1) + s * (x 1 - s * x (1 + 1)))) / 2 - ((j + 1) * y 0 + (s * ((i + s * (j + 1)) * y 0 + (i - s * (j + 1)) * y 2) + (j + 1 + s * i) * (x 0 - s * x (0 + 1) + s * (y 1 + s * y (1 + 1)))) / 2) = 0
    all_goals ring_nf; simp only [powers hs]; ring
  unfold G; split <;> (try simp only [this]) <;> ring

theorem Gz_rec {q i : ℕ} (hq : q < 4) (hi : 1 ≤ i) (j : ℤ) :
    (q + 1) * (Gz (q + 1 + 1) i j - Gz q i j) = (j + 1) * Gz (q + 1) i (j + 1) + (-j + 1) * Gz (q + 1) i (j - 1) := by
  have a := Jz_rec hi (j + 1)
  --> a : 2 * (↑i + I * ↑(j + 1)) * Jz i (j + 1) 0 + 2 * (↑i - I * ↑(j + 1)) * Jz i (j + 1) 2 = 1
  have b := Jz_rec hi (j - 1)
  --> b : 2 * (↑i + I * ↑(j - 1)) * Jz i (j - 1) 0 + 2 * (↑i - I * ↑(j - 1)) * Jz i (j - 1) 2 = 1
  push_cast [Gz] at a b ⊢
  --> a : 2 * (↑i + I * (↑j + 1)) * Jz i (j + 1) 0 + 2 * (↑i - I * (↑j + 1)) * Jz i (j + 1) 2 = 1
  --> b : 2 * (↑i + I * (↑j - 1)) * Jz i (j - 1) 0 + 2 * (↑i - I * (↑j - 1)) * Jz i (j - 1) 2 = 1
  --> ⊢ (↑q + 1) * (G (2 * (↑i + I * ↑j)) (2 * (↑i - I * ↑j)) (Jz i j) (q + 1 + 1) - G (2 * (↑i + I * ↑j)) (2 * (↑i - I * ↑j)) (Jz i j) q) = (↑j + 1) * G (2 * (↑i + I * (↑j + 1))) (2 * (↑i - I * (↑j + 1))) (Jz i (j + 1)) (q + 1) + (-↑j + 1) * G (2 * (↑i + I * (↑j - 1))) (2 * (↑i - I * (↑j - 1))) (Jz i (j - 1)) (q + 1)
  rw [G_moved (i := i) (j := j) I_sq (Jz_succ i · j) (by linear_combination (a - Jz_rec hi j) / 2),
    G_moved (s := -I) (i := i) (j := -j) (x := Jz i j) (by simp)
      (fun n => by simpa [sub_eq_add_neg] using (Jz_succ i n (j - 1)).symm) (by linear_combination (b - Jz_rec hi j) / 2)]
  --> ⊢ … = G (2 * (↑i + I * (↑j + 1))) (2 * (↑i - I * (↑j + 1))) (moved I (↑i) (↑j) (Jz i j)) (q + 1) + G (2 * (↑i + I * (↑j - 1))) (2 * (↑i - I * (↑j - 1))) (moved (-I) (↑i) (-↑j) (Jz i j)) (q + 1)
  interval_cases q <;> push_cast [G, moved] <;> rw [← sub_eq_zero] <;> ring_nf <;>
    simp only [powers I_sq] <;> ring

/-- `G q` without cancellation: `(c, a, b, d)` stands for `c * Y ^ a * Z ^ b * x (a + b + 2 * d + 1)`. -/
def terms : ℕ → List (ℝ × ℕ × ℕ × ℕ)
  | 0 => []
  | 1 => [(1, 0, 0, 0)]
  | 2 => [(1, 1, 0, 0)]
  | 3 => [(1 / 2, 2, 0, 0), (-1, 0, 0, 2)]
  | 4 => [(1 / 6, 3, 0, 0), (1 / 3, 0, 1, 1), (-1, 1, 0, 2)]
  | _ => [(1 / 24, 4, 0, 0), (1 / 3, 1, 1, 1), (1, 0, 0, 2), (-1 / 2, 2, 0, 2)]

def comb (Z Y : ℂ) (x : ℕ → ℕ → ℂ) : List (ℝ × ℕ × ℕ × ℕ) → ℂ
  | [] => 0
  | (c, a, b, d) :: l => c * Y ^ a * Z ^ b * x d (a + b + 2 * d + 1) + comb Z Y x l

def combC (k : ℕ) : List (ℝ × ℕ × ℕ × ℕ) → ℝ
  | [] => 0
  | (c, a, b, d) :: l => |c| * (17 / 12) ^ (a + b + 2) * asyC (k - d) (a + b + 2 * d + 1) + combC k l

theorem G_eq_comb {Z Y : ℂ} {x : ℕ → ℂ} (h : ∀ n, Z * x (n + 1) + Y * x (n + 3) - (n + 1) * (x n - x (n + 4)) = 0)
    {q : ℕ} (hq : q ≤ 5) : G Z Y x q = comb Z Y (fun _ => x) (terms q) := by
  interval_cases q <;> push_cast [G, comb, terms]
  --> hq : 0 ≤ 5  ⊢ 0 = 0
  · rfl
  --> hq : 1 ≤ 5  ⊢ x 1 = 1 * Y ^ 0 * Z ^ 0 * x 1 + 0
  · ring
  --> hq : 2 ≤ 5  ⊢ Y * x 2 = 1 * Y ^ 1 * Z ^ 0 * x 2 + 0
  · ring
  --> hq : 3 ≤ 5
  --> ⊢ (Y * x 0 - (Y * Z + 2) * x 1 + Z * x 2) / 2 = 1 / 2 * Y ^ 2 * Z ^ 0 * x 3 + (-1 * Y ^ 0 * Z ^ 0 * x 5 + 0)
  · linear_combination -Y / 2 * h 0 + h 1 / 2
  --> hq : 4 ≤ 5
  --> ⊢ (2 * Z * x 0 + 2 * (Y ^ 2 - Z ^ 2) * x 1 - Y * (Y * Z + 6) * x 2) / 6 = 1 / 6 * Y ^ 3 * Z ^ 0 * x 4 + (1 / 3 * Y ^ 0 * Z ^ 1 * x 4 + (-1 * Y ^ 1 * Z ^ 0 * x 6 + 0))
  · linear_combination -Z / 3 * h 0 - Y ^ 2 / 6 * h 1 + Y / 3 * h 2
  --> hq : 5 ≤ 5
  --> ⊢ (-Y * (Y * Z + 12) * x 0 + (Y * Z * (Y * Z + 20) + 24) * x 1 + (3 * Y ^ 3 - 4 * Z * (Y * Z + 3)) * x 2) / 24 = 1 / 24 * Y ^ 4 * Z ^ 0 * x 5 + (1 / 3 * Y ^ 1 * Z ^ 1 * x 5 + (1 * Y ^ 0 * Z ^ 0 * x 5 + (-1 / 2 * Y ^ 2 * Z ^ 0 * x 7 + 0)))
  · linear_combination (Y ^ 2 * Z / 24 + Y / 2) * h 0 - (Y * Z / 6 + 1 / 2) * h 1 - Y ^ 3 / 24 * h 2 + Y ^ 2 / 8 * h 3

theorem norm_comb_sub_le {Z Y : ℂ} {x : ℕ → ℂ} {y : ℕ → ℕ → ℂ} {s : ℝ} (hs : 0 < s) (hZ : ‖Z‖ ≤ 17 / 12 / s)
    (hY : ‖Y‖ ≤ 17 / 12 / s) (h : ∀ k n, ‖x n - y k n‖ ≤ asyC k n * s ^ (n + 1 + 2 * k)) {k : ℕ} :
    ∀ l, (∀ t ∈ l, t.2.2.2 ≤ k) →
      ‖Z * Y * (comb Z Y (fun _ => x) l - comb Z Y (fun d => y (k - d)) l)‖ ≤ combC k l * s ^ (2 * k)
  | [], _ => by simp [comb, combC]
  | (c, a, b, d) :: l, hl => by
    --> ⊢ ‖Z * Y * (comb Z Y (fun x_1 => x) ((c, a, b, d) :: l) - comb Z Y (fun d => y (k - d)) ((c, a, b, d) :: l))‖ ≤ combC k ((c, a, b, d) :: l) * s ^ (2 * k)
    obtain ⟨hd, hl⟩ := List.forall_mem_cons.1 hl
    --> hd : (c, a, b, d).2.2.2 ≤ k;  hl : ∀ x ∈ l, x.2.2.2 ≤ k
    rw [comb, comb, combC, add_sub_add_comm, mul_add, add_mul, ← mul_sub]
    --> ⊢ ‖Z * Y * (↑c * Y ^ a * Z ^ b * (x (a + b + 2 * d + 1) - y (k - d) (a + b + 2 * d + 1))) + Z * Y * (comb Z Y (fun x_1 => x) l - comb Z Y (fun d => y (k - d)) l)‖ ≤ |c| * (17 / 12) ^ (a + b + 2) * asyC (k - d) (a + b + 2 * d + 1) * s ^ (2 * k) + combC k l * s ^ (2 * k)
    refine norm_add_le_of_le ?_ (norm_comb_sub_le hs hZ hY h l hl)
    --> ⊢ ‖Z * Y * (↑c * Y ^ a * Z ^ b * (x (a + b + 2 * d + 1) - y (k - d) (a + b + 2 * d + 1)))‖ ≤ |c| * (17 / 12) ^ (a + b + 2) * asyC (k - d) (a + b + 2 * d + 1) * s ^ (2 * k)
    obtain ⟨k, rfl⟩ := Nat.exists_eq_add_of_le' hd
    --> hl✝ : ∀ t ∈ (c, a, b, d) :: l, t.2.2.2 ≤ k + (c, a, b, d).2.2.2
    --> hd : (c, a, b, d).2.2.2 ≤ k + (c, a, b, d).2.2.2;  hl : ∀ x ∈ l, x.2.2.2 ≤ k + (c, a, b, d).2.2.2
    --> ⊢ ‖Z * Y * (↑c * Y ^ a * Z ^ b * (x (a + b + 2 * d + 1) - y (k + (c, a, b, d).2.2.2 - d) (a + b + 2 * d + 1)))‖ ≤ |c| * (17 / 12) ^ (a + b + 2) * asyC (k + (c, a, b, d).2.2.2 - d) (a + b + 2 * d + 1) * s ^ (2 * (k + (c, a, b, d).2.2.2))
    simp only [Complex.norm_mul, Complex.norm_pow, norm_real, Real.norm_eq_abs, Nat.add_sub_cancel]
    --> ⊢ ‖Z‖ * ‖Y‖ * (|c| * ‖Y‖ ^ a * ‖Z‖ ^ b * ‖x (a + b + 2 * d + 1) - y k (a + b + 2 * d + 1)‖) ≤ |c| * (17 / 12) ^ (a + b + 2) * asyC k (a + b + 2 * d + 1) * s ^ (2 * (k + d))
    grw [pow_le_pow_left₀ (norm_nonneg Z) hZ, pow_le_pow_left₀ (norm_nonneg Y) hY, hZ, hY, h k, div_pow _ s, div_pow _ s]
    --> ⊢ 17 / 12 / s * (17 / 12 / s) * (|c| * ((17 / 12) ^ a / s ^ a) * ((17 / 12) ^ b / s ^ b) * (asyC k (a + b + 2 * d + 1) * s ^ (a + b + 2 * d + 1 + 1 + 2 * k))) ≤ …
    exact le_of_eq (by field)

/-- Term `l` of the expansion of `J n`. -/
def asyT (w : ℂ) (n l : ℕ) : ℂ :=
  let F (m : ℕ) : ℂ := (n + m).factorial
  match l with
  | 0 => F 0
  | 1 => -w * F 3 / 3
  | 2 => F 4 - F 5 / 5 + w ^ 2 * F 6 / 18
  | 3 => w * (F 8 / 15 - 10 * F 7 / 21) - w ^ 3 * F 9 / 162
  | _ => F 8 - 14 * F 9 / 45 + F 10 / 50 + w ^ 2 * (13 * F 10 / 126 - F 11 / 90) + w ^ 4 * F 12 / 1944

theorem asyT_rec (w : ℂ) {l : ℕ} (hl : l < 4) : asyT w 0 (l + 1) = -w * asyT w 2 l ∧ ∀ n, asyT w (n + 1) (l + 1) =
    (n + 1) * (asyT w n (l + 1) - if l = 0 then 0 else asyT w (n + 4) (l - 1)) - w * asyT w (n + 3) l := by
  refine ⟨by interval_cases l <;> norm_num [asyT, Nat.factorial] <;> ring, fun n => ?_⟩
  --> n : ℕ
  have f (m : ℕ) (_ : 2 * l + 2 ≤ m) : ((n + (m + 1)).factorial : ℂ) = (n + m + 1) * (n + m).factorial := by
    rw [← add_assoc, Nat.factorial_succ]; /-> ⊢ ↑((n + m + 1) * (n + m).factorial) = (↑n + ↑m + 1) * ↑(n + m).factorial -/ simp
  interval_cases l <;> simp (disch := decide) only [asyT, Nat.add_assoc, Nat.reduceAdd, f] <;> push_cast <;> ring

theorem asy_succ (u w : ℂ) {k : ℕ} (hk : k < 5) (n : ℕ) :
    asy u w (k + 1) n = asy u w k n + asyT w n k * u ^ (n + 1 + 2 * k) := by
  induction k using Nat.strong_induction_on generalizing n with | _ k kh =>
  --> kh : ∀ m < k, m < 5 → ∀ (n : ℕ), asy u w (m + 1) n = asy u w m n + asyT w n m * u ^ (n + 1 + 2 * m)
  have h0 (k) := asy.eq_2 u w k
  --> h0 : ∀ (k : ℕ), asy u w k.succ 0 = u - w * asy u w k 2
  have h1 (k n) := asy.eq_3 u w k n
  --> h1 : ∀ (k n : ℕ), asy u w k.succ n.succ = ↑(n + 1) * u * (asy u w (k + 1) n - asy u w (k - 1) (n + 4)) - w * asy u w k (n + 3)
  simp only [Nat.succ_eq_add_one] at h0 h1
  --> h0 : ∀ (k : ℕ), asy u w (k + 1) 0 = u - w * asy u w k 2
  --> h1 : ∀ (k n : ℕ), asy u w (k + 1) (n + 1) = …
  rcases k with _ | k
  --> kh : ∀ m < 0, m < 5 → ∀ (n : ℕ), asy u w (m + 1) n = asy u w m n + asyT w n m * u ^ (n + 1 + 2 * m)
  --> hk : 0 < 5  ⊢ asy u w (0 + 1) n = asy u w 0 n + asyT w n 0 * u ^ (n + 1 + 2 * 0)
  · induction n with
    --> ⊢ asy u w (0 + 1) 0 = asy u w 0 0 + asyT w 0 0 * u ^ (0 + 1 + 2 * 0)
    | zero => simp [asy, asyT]
    --> ih : asy u w (0 + 1) n = asy u w 0 n + asyT w n 0 * u ^ (n + 1 + 2 * 0)
    --> ⊢ asy u w (0 + 1) (n + 1) = asy u w 0 (n + 1) + asyT w (n + 1) 0 * u ^ (n + 1 + 1 + 2 * 0)
    | succ n ih => rw [h1, ih]; simp [asy, asyT, Nat.factorial]; /-> ⊢ (↑n + 1) * u * (↑n.factorial * u ^ (n + 1)) = (↑n + 1) * ↑n.factorial * u ^ (n + 1 + 1) -/ ring
  --> kh : ∀ m < k + 1, m < 5 → ∀ (n : ℕ), asy u w (m + 1) n = asy u w m n + asyT w n m * u ^ (n + 1 + 2 * m)
  --> hk : k + 1 < 5
  --> ⊢ asy u w (k + 1 + 1) n = asy u w (k + 1) n + asyT w n (k + 1) * u ^ (n + 1 + 2 * (k + 1))
  obtain ⟨a, b⟩ := asyT_rec w (l := k) (by omega)
  --> a : asyT w 0 (k + 1) = -w * asyT w 2 k
  --> b : ∀ (n : ℕ), asyT w (n + 1) (k + 1) = (↑n + 1) * (asyT w n (k + 1) - if k = 0 then 0 else asyT w (n + 4) (k - 1)) - w * asyT w (n + 3) k
  induction n with
  --> ⊢ asy u w (k + 1 + 1) 0 = asy u w (k + 1) 0 + asyT w 0 (k + 1) * u ^ (0 + 1 + 2 * (k + 1))
  | zero => rw [h0, h0, kh k (by omega) (by omega), a]; /-> ⊢ u - w * (asy u w k 2 + asyT w 2 k * u ^ (2 + 1 + 2 * k)) = u - w * asy u w k 2 + -w * asyT w 2 k * u ^ (0 + 1 + 2 * (k + 1)) -/ ring
  | succ n ih =>
    --> ih : asy u w (k + 1 + 1) n = asy u w (k + 1) n + asyT w n (k + 1) * u ^ (n + 1 + 2 * (k + 1))
    --> ⊢ asy u w (k + 1 + 1) (n + 1) = asy u w (k + 1) (n + 1) + asyT w (n + 1) (k + 1) * u ^ (n + 1 + 1 + 2 * (k + 1))
    rw [h1 (k + 1), h1 k n, ih, kh k (by omega) (by omega) (n + 3), b, Nat.add_sub_cancel]
    --> ⊢ ↑(n + 1) * u * (asy u w (k + 1) n + asyT w n (k + 1) * u ^ (n + 1 + 2 * (k + 1)) - asy u w k (n + 4)) - w * (asy u w k (n + 3) + asyT w (n + 3) k * u ^ (n + 3 + 1 + 2 * k)) = ↑(n + 1) * u * (asy u w (k + 1) n - asy u w (k - 1) (n + 4)) - w * asy u w k (n + 3) + ((↑n + 1) * (asyT w n (k + 1) - if k = 0 then 0 else asyT w (n + 4) (k - 1)) - w * asyT w (n + 3) k) * u ^ (n + 1 + 1 + 2 * (k + 1))
    rcases k with _ | k
    --> kh : ∀ m < 0 + 1, m < 5 → ∀ (n : ℕ), asy u w (m + 1) n = asy u w m n + asyT w n m * u ^ (n + 1 + 2 * m)
    --> hk : 0 + 1 < 5;  a : asyT w 0 (0 + 1) = -w * asyT w 2 0
    --> b : ∀ (n : ℕ), asyT w (n + 1) (0 + 1) = (↑n + 1) * (asyT w n (0 + 1) - if 0 = 0 then 0 else asyT w (n + 4) (0 - 1)) - w * asyT w (n + 3) 0
    --> ih : asy u w (0 + 1 + 1) n = asy u w (0 + 1) n + asyT w n (0 + 1) * u ^ (n + 1 + 2 * (0 + 1))
    --> ⊢ ↑(n + 1) * u * (asy u w (0 + 1) n + asyT w n (0 + 1) * u ^ (n + 1 + 2 * (0 + 1)) - asy u w 0 (n + 4)) - w * (asy u w 0 (n + 3) + asyT w (n + 3) 0 * u ^ (n + 3 + 1 + 2 * 0)) = ↑(n + 1) * u * (asy u w (0 + 1) n - asy u w (0 - 1) (n + 4)) - w * asy u w 0 (n + 3) + ((↑n + 1) * (asyT w n (0 + 1) - if 0 = 0 then 0 else asyT w (n + 4) (0 - 1)) - w * asyT w (n + 3) 0) * u ^ (n + 1 + 1 + 2 * (0 + 1))
    · push_cast; /-> ⊢ (↑n + 1) * u * (asy u w 1 n + asyT w n 1 * u ^ (n + 1 + 2) - asy u w 0 (n + 4)) - w * (asy u w 0 (n + 3) + asyT w (n + 3) 0 * u ^ (n + 3 + 1 + 0)) = (↑n + 1) * u * (asy u w 1 n - asy u w 0 (n + 4)) - w * asy u w 0 (n + 3) + ((↑n + 1) * (asyT w n 1 - 0) - w * asyT w (n + 3) 0) * u ^ (n + 1 + 1 + 2) -/ ring
    --> kh : ∀ m < k + 1 + 1, m < 5 → ∀ (n : ℕ), asy u w (m + 1) n = asy u w m n + asyT w n m * u ^ (n + 1 + 2 * m)
    --> hk : k + 1 + 1 < 5;  a : asyT w 0 (k + 1 + 1) = -w * asyT w 2 (k + 1)
    --> b : ∀ (n : ℕ), asyT w (n + 1) (k + 1 + 1) = (↑n + 1) * (asyT w n (k + 1 + 1) - if k + 1 = 0 then 0 else asyT w (n + 4) (k + 1 - 1)) - w * asyT w (n + 3) (k + 1)
    --> ih : asy u w (k + 1 + 1 + 1) n = asy u w (k + 1 + 1) n + asyT w n (k + 1 + 1) * u ^ (n + 1 + 2 * (k + 1 + 1))
    --> ⊢ (long)
    · rw [kh k (by omega) (by omega)]; push_cast [k.succ_ne_zero]; ring

theorem comb_asy {u w : ℂ} (hu : u ≠ 0) (hw : w ≠ 0) {q k : ℕ} (hq : q ≤ 5) (hk : k = 2 ∨ k = 5) :
    1 / u * (w / u) * comb (1 / u) (w / u) (fun d => asy u w (k - d)) (terms q) =
      ∑ l ∈ range k, harm (w ^ ·) (q + 2 * l) (coef q l) / (1 / u * (w / u)) ^ l := by
  rcases hk with rfl | rfl <;> interval_cases q <;>
  · simp (disch := decide) only [comb, terms, Nat.reduceSub, asy_succ, asy.eq_1, asyT, sum_range_succ, sum_range_zero, coef,
      List.getD_cons_succ, List.getD_cons_zero, List.getD_nil, harm, Nat.reduceAdd, Nat.reduceMul]
    push_cast
    norm_num1
    field

theorem re_harm (c : ℂ) (z : ℕ → ℂ) : ∀ l m, (c * harm z m l).re = harm (fun m => (c * z m).re) m l
  | [], _ => by simp [harm]
  | a :: l, m => by rw [harm, harm, mul_add, add_re, re_harm, mul_left_comm]; /-> ⊢ (↑a * (c * z m)).re + harm (fun m => (c * z m).re) (m - 2) l = ↑a * (c * z m).re + harm (fun m => (c * z m).re) (m - 2) l -/ simp

def wph (i j : ℕ) : ℂ := (i - I * j) / (i + I * j)

theorem Gz_asymp {q k i j : ℕ} (hq : q ≤ 5) (hk : k = 2 ∨ k = 5) (hi : 8 ≤ i) (hj : j ≤ i) {c : ℂ} (hc : ‖c‖ = 1) :
    |4 * osq i j * (c * Gz q i j).re -
      ∑ l ∈ range k, harm (fun m => (c * wph i j ^ m).re) (q + 2 * l) (coef q l) / (4 * osq i j) ^ l| ≤
        combC k (terms q) * (1 / (2 * i)) ^ (2 * k) := by
  have h1 : 1 ≤ i := by omega
  have hz := zeta_ne h1 j
  --> hz : ↑i + I * ↑j ≠ 0
  have hw := norm_phase h1 j
  --> hw : ‖(↑i - I * ↑j) / (↑i + I * ↑j)‖ = 1
  have hZ : ‖2 * (i + I * j)‖ ≤ 17 / 12 / (1 / (2 * i)) := by
    refine le_of_sq_le_sq ?_ (by positivity)
    --> ⊢ ‖2 * (↑i + I * ↑j)‖ ^ 2 ≤ (17 / 12 / (1 / (2 * ↑i))) ^ 2
    grw [norm_mul, mul_pow, norm_zeta_sq, hj]
    --> ⊢ ‖2‖ ^ 2 * (↑i ^ 2 + ↑i ^ 2) ≤ (17 / 12 / (1 / (2 * ↑i))) ^ 2
    field_simp; /-> ⊢ ‖2‖ ^ 2 * (1 + 1) * 12 ^ 2 ≤ 17 ^ 2 * 2 ^ 2 -/ norm_num
  have h := norm_comb_sub_le (Y := 2 * (i - I * j)) (k := k) (by positivity) hZ
    (by rw [norm_div] at hw; rwa [norm_mul, eq_of_div_eq_one hw, ← norm_mul]) (norm_J_sub_asy_le hi j) (terms q)
    (by unfold terms; /-> ⊢ ∀ t ∈ match q with | 0 => [] | 1 => [(1, 0, 0, 0)] | 2 => [(1, 1, 0, 0)] | 3 => [(1 / 2, 2, 0, 0), (-1, 0, 0, 2)] | 4 => [(1 / 6, 3, 0, 0), (1 / 3, 0, 1, 1), (-1, 1, 0, 2)] | x => [(1 / 24, 4, 0, 0), (1 / 3, 1, 1, 1), (1, 0, 0, 2), (-1 / 2, 2, 0, 2)], t.2.2.2 ≤ k -/ split <;> simp <;> omega)
  --> h : ‖2 * (↑i + I * ↑j) * (2 * (↑i - I * ↑j)) * (comb (2 * (↑i + I * ↑j)) (2 * (↑i - I * ↑j)) (fun x n => J n i j) (terms q) - comb (2 * (↑i + I * ↑j)) (2 * (↑i - I * ↑j)) (fun d => asy (1 / (2 * (↑i + I * ↑j))) ((↑i - I * ↑j) / (↑i + I * ↑j)) (k - d)) (terms q))‖ ≤ combC k (terms q) * (1 / (2 * ↑i)) ^ (2 * k)
  have e := comb_asy (u := 1 / (2 * (i + I * j))) (by simpa) (ne_zero_of_norm_ne_zero (hw ▸ one_ne_zero)) hq hk
  rw [one_div_one_div, show (i - I * j) / (i + I * j) / (1 / (2 * (i + I * j))) = 2 * (i - I * j) by field] at e
  --> e : 2 * (↑i + I * ↑j) * (2 * (↑i - I * ↑j)) * comb (2 * (↑i + I * ↑j)) (2 * (↑i - I * ↑j)) (fun d => asy (1 / (2 * (↑i + I * ↑j))) ((↑i - I * ↑j) / (↑i + I * ↑j)) (k - d)) (terms q) = ∑ l ∈ range k, harm (fun x => ((↑i - I * ↑j) / (↑i + I * ↑j)) ^ x) (q + 2 * l) (coef q l) / (2 * (↑i + I * ↑j) * (2 * (↑i - I * ↑j))) ^ l
  rw [mul_sub, e, ← G_eq_comb (J_rec_succ · h1 j) hq,
    show 2 * (i + I * j) * (2 * (i - I * j)) = (4 * osq i j : ℝ) by push_cast [osq]; linear_combination -4 * j ^ 2 * I_sq] at h
  --> h : ‖↑(4 * ↑(osq i j)) * G (2 * (↑i + I * ↑j)) (2 * (↑i - I * ↑j)) (fun n => J n i j) q - ∑ l ∈ range k, harm (fun x => ((↑i - I * ↑j) / (↑i + I * ↑j)) ^ x) (q + 2 * l) (coef q l) / ↑(4 * ↑(osq i j)) ^ l‖ ≤ …
  refine le_trans (le_of_eq ?_) ((abs_re_le_norm _).trans ((norm_mul_le_of_le hc.le h).trans_eq (one_mul _)))
  --> ⊢ … = |(c * (↑(4 * ↑(osq i j)) * G (2 * (↑i + I * ↑j)) (2 * (↑i - I * ↑j)) (fun n => J n i j) q - ∑ l ∈ range k, harm (fun x => ((↑i - I * ↑j) / (↑i + I * ↑j)) ^ x) (q + 2 * l) (coef q l) / ↑(4 * ↑(osq i j)) ^ l)).re|
  simp only [mul_sub c, sub_re, mul_sum, re_sum, mul_left_comm c, re_ofReal_mul, ← mul_div_assoc, ← ofReal_pow,
    div_ofReal_re, re_harm, wph, Gz, funext (Jz_pos j rfl i), Int.cast_natCast]

theorem combC_le {q : ℕ} (hq : q ≤ 5) :
    combC 2 (terms q) ≤ [0, 640, 7620, 50710, 249500, 1015000].getD q 0 ∧ combC 5 (terms q) ≤ 67e12 := by
  interval_cases q <;> norm_num [combC, terms, asyC, Nat.factorial]

end Kern

end
end

section -- Kern.Decay
/-! The recurrence for `hq q` in `q`, its expansion, and its decay. The defect of the recurrence is harmonic,
so it vanishes once the previous kernel is known to decay. -/

set_option autoImplicit false

noncomputable section

namespace Kern

open Complex Filter Topology
open Fock hiding w

theorem liouville {g : V → ℝ} (h : ∀ i j, lad 0 g i j = 0) (t : Tendsto g cofinite (𝓝 0)) : g = 0 := by
  refine funext fun r => by_contra fun hr => ?_
  --> r : V;  hr : ¬g r = 0 r  ⊢ False
  obtain ⟨⟨i, j⟩, h0, h1⟩ := Set.exists_max_image _ (fun x => toLex (|g x|, x.1))
    (eventually_cofinite.1 (t.abs.eventually_lt_const (u := |g r|) (by simpa using hr))) ⟨r, lt_irrefl _⟩
  --> i j : ℤ;  h0 : (i, j) ∈ {x | ¬|g x| < |g r|}
  --> h1 : ∀ b ∈ {x | ¬|g x| < |g r|}, toLex (|g b|, b.1) ≤ toLex (|g (i, j)|, (i, j).1)
  have m (x : V) : |g x| < |g (i, j)| ∨ |g x| = |g (i, j)| ∧ x.1 ≤ i :=
    (em (|g x| < |g r|)).elim (fun e => .inl (e.trans_le (not_lt.1 h0))) fun e => Prod.Lex.le_iff.1 (h1 x e)
  have l (x : V) : |g x| ≤ |g (i, j)| := (m x).elim (·.le) (·.1.le)
  have e : 4 * g (i, j) = g (i + 1, j + 1) + (g (i - 1, j + 1) + g (i + 1, j - 1) + g (i - 1, j - 1)) := by
    linear_combination (norm := skip) h (i - 1) (j - 1) - h i j + sgn (i, j) * (h i (j - 1) - h (i - 1) j)
    --> ⊢ 4 * g (i, j) + (0 + lad 0 g i j + sgn (i, j) * (0 + lad 0 g (i - 1) j)) - (… + (lad 0 g (i - 1) (j - 1) + 0 + sgn (i, j) * (lad 0 g i (j - 1) + 0))) = 0
    rcases Int.emod_two_eq (i + j) with e | e <;>
      simp (disch := omega) only [lad, sgn_even, sgn_odd, sub_add_cancel, Pi.zero_apply] <;> ring
  replace e := (congrArg abs e).le
  --> e : |4 * g (i, j)| ≤ |g (i + 1, j + 1) + (g (i - 1, j + 1) + g (i + 1, j - 1) + g (i - 1, j - 1))|
  grw [abs_mul, Nat.abs_ofNat, abs_add_le, abs_add_three] at e
  --> e : 4 * |g (i, j)| ≤ |g (i + 1, j + 1)| + (|g (i - 1, j + 1)| + |g (i + 1, j - 1)| + |g (i - 1, j - 1)|)
  linarith only [e, (m (i + 1, j + 1)).resolve_right (by simp), l (i - 1, j + 1), l (i + 1, j - 1), l (i - 1, j - 1)]

def defect (q : ℕ) (r : V) : ℝ :=
  q * (hq (q + 1) r + hq (q - 1) r) + sgn r * ((r.2 + 1) * hq q (r.1, r.2 + 1) - (r.2 - 1) * hq q (r.1, r.2 - 1))

theorem lad_defect (q : ℕ) (i j : ℤ) : lad (defect q) (defect (q + 1)) i j = 0 := by
  have h : q * lad (hq (q - 1)) (hq q) i j = 0 := by cases q <;> simp [lad_hq]
  linear_combination (norm := skip) (q + 1) * lad_hq (q + 1) i j + h +
    sgn (i, j) * ((j + 2) * lad_hq q i (j + 1) - (j - 1) * lad_hq q i (j - 1))
  --> ⊢ lad (defect q) (defect (q + 1)) i j + ((↑q + 1) * 0 + 0 + sgn (i, j) * ((↑j + 2) * 0 + (↑j - 1) * lad (hq q) (hq (q + 1)) i (j - 1))) - (0 + ((↑q + 1) * lad (hq (q + 1)) (hq (q + 1 + 1)) i j + ↑q * lad (hq (q - 1)) (hq q) i j + sgn (i, j) * ((↑j + 2) * lad (hq q) (hq (q + 1)) i (j + 1) + (↑j - 1) * 0))) = 0
  rcases Int.emod_two_eq (i + j) with e | e <;>
  · simp (disch := omega) only [lad, defect, sgn_even, sgn_odd, sub_add_cancel, add_sub_cancel_right]
    push_cast; ring

theorem tendsto_of_sq_le {f g : V → ℝ} (t : Tendsto g cofinite (𝓝 0)) (h : ∀ r, f r ^ 2 ≤ g r) :
    Tendsto f cofinite (𝓝 0) :=
  squeeze_zero_norm (fun r => Real.abs_le_sqrt (h r)) (by simpa using t.sqrt)

theorem defect_succ {q : ℕ} {C : ℝ} (h : defect q = 0) (b : ∀ r, nsq r * |hq (q + 1) r| ≤ C) : defect (q + 1) = 0 := by
  have t (q : ℕ) := tendsto_of_sq_le (hasSum_hq_sq q).summable.tendsto_cofinite_zero fun _ => le_rfl
  --> t : ∀ (q : ℕ), Tendsto (hq q) cofinite (𝓝 0)
  have u : Tendsto (fun r : V => r.2 * hq (q + 1) r) cofinite (𝓝 0) := by
    refine tendsto_of_sq_le (g := fun r => C * |hq (q + 1) r|) (by simpa using (t _).abs.const_mul C) fun r => ?_
    --> r : V  ⊢ (↑r.2 * hq (q + 1) r) ^ 2 ≤ C * |hq (q + 1) r|
    grw [← b r, mul_assoc, abs_mul_abs_self, nsq]
    --> ⊢ (↑r.2 * hq (q + 1) r) ^ 2 ≤ (↑r.1 ^ 2 + ↑r.2 ^ 2) * (hq (q + 1) r * hq (q + 1) r)
    linarith only [sq_nonneg (r.1 * hq (q + 1) r)]
  have v (s : ℤ) := u.comp (Function.injective_id.prodMap (add_left_injective s)).tendsto_cofinite
  --> v : ∀ (s : ℤ), Tendsto ((fun r => ↑r.2 * hq (q + 1) r) ∘ Prod.map id fun x => x + s) cofinite (𝓝 0)
  refine liouville (h ▸ lad_defect q) ?_
  --> ⊢ Tendsto (defect (q + 1)) cofinite (𝓝 0)
  unfold defect
  --> ⊢ Tendsto (fun r => ↑(q + 1) * (hq (q + 1 + 1) r + hq (q + 1 - 1) r) + sgn r * ((↑r.2 + 1) * hq (q + 1) (r.1, r.2 + 1) - (↑r.2 - 1) * hq (q + 1) (r.1, r.2 - 1))) cofinite (𝓝 0)
  simpa [Prod.map, sub_eq_add_neg] using (((t _).add (t _)).const_mul _).add
    (bdd_le_mul_tendsto_zero' 1 (.of_forall fun r => (abs_sgn r).le) (((v 1).sub (v (-1))).trans (by simp)))

def ph (q : ℕ) (p : ℤ) : ℂ := I ^ q * if p % 2 = 0 then 1 else -I

def Rep (q : ℕ) : Prop := ∀ i : ℕ, 1 ≤ i → ∀ j, hq q (i, j) = 8 / Real.pi * (ph q (i + j) * Gz q i j).re

theorem sgn_natCast (i j : ℕ) : sgn (i, j) = par (i + j) := if_congr (by simp only; omega) rfl rfl

theorem rep_one : Rep 1 := by
  have h (d : ℕ) : ∀ i j : ℕ, 1 ≤ i → j ≤ i + d → kern (i, j) = oct i j := by
    induction d with
    --> ⊢ ∀ (i j : ℕ), 1 ≤ i → j ≤ i + 0 → kern (↑i, ↑j) = oct i j
    | zero => exact fun _ _ _ => kern_natCast
    | succ d ih =>
      --> ih : ∀ (i j : ℕ), 1 ≤ i → j ≤ i + d → kern (↑i, ↑j) = oct i j
      --> ⊢ ∀ (i j : ℕ), 1 ≤ i → j ≤ i + (d + 1) → kern (↑i, ↑j) = oct i j
      rintro i (_ | j) hi hj
      --> i : ℕ;  hi : 1 ≤ i;  hj : 0 ≤ i + (d + 1)  ⊢ kern (↑i, ↑0) = oct i 0
      · exact kern_natCast i.zero_le
      --> i j : ℕ;  hi : 1 ≤ i;  hj : j + 1 ≤ i + (d + 1)  ⊢ kern (↑i, ↑(j + 1)) = oct i (j + 1)
      have c := kern_cr i j
      --> c : kern (↑i + 1, ↑j + 1) - kern (↑i, ↑j) + sgn (↑i, ↑j) * (kern (↑i + 1, ↑j) - kern (↑i, ↑j + 1)) = delta (↑i, ↑j) - delta (↑i + 1, ↑j + 1) - delta (↑i + 1, ↑j) + delta (↑i, ↑j + 1)
      simp (disch := omega) only [delta, Prod.mk_eq_zero, if_neg, ← Nat.cast_add_one, ih, sgn_natCast, oct_cr] at c
      --> c : par (i + j) * (oct i (j + 1) - oct (i + 1) j) + par (i + j) * (oct (i + 1) j - kern (↑i, ↑(j + 1))) = 0 - 0 - 0 + 0
      rcases par_cases (i + j) with e | e <;> rw [e] at c <;> linarith only [c]
  intro i hi j
  --> i : ℕ;  hi : 1 ≤ i;  j : ℤ  ⊢ hq 1 (↑i, j) = 8 / Real.pi * (ph 1 (↑i + j) * Gz 1 i j).re
  obtain ⟨k, rfl | rfl⟩ := j.eq_nat_or_neg <;> by_cases e : (i + k) % 2 = 0 <;>
  · simp (disch := omega) only [hq_one, kern_neg_snd, h k, sgn_natCast, par, oct, ph, if_pos, if_neg]
    simp [Gz, G, Jz_pos k rfl, Jz_neg k rfl]

theorem rep_succ {q : ℕ} (h : q < 4) (a : Rep q) (b : Rep (q + 1)) (d : defect (q + 1) = 0) : Rep (q + 1 + 1) := by
  intro i hi j
  --> i : ℕ;  hi : 1 ≤ i;  j : ℤ
  --> ⊢ hq (q + 1 + 1) (↑i, j) = 8 / Real.pi * (ph (q + 1 + 1) (↑i + j) * Gz (q + 1 + 1) i j).re
  refine mul_left_cancel₀ q.cast_add_one_ne_zero ?_
  --> ⊢ (↑q + 1) * hq (q + 1 + 1) (↑i, j) = (↑q + 1) * (8 / Real.pi * …)
  linear_combination (norm := skip) congrFun d (i, j) -
    8 / Real.pi * congrArg (fun z => (ph (q + 1 + 1) (i + j) * z).re) (Gz_rec h hi j)
  --> ⊢ (↑q + 1) * hq (q + 1 + 1) (↑i, j) + (0 (↑i, j) + 8 / Real.pi * (ph (q + 1 + 1) (↑i + j) * ((↑q + 1) * (Gz (q + 1 + 1) i j - Gz q i j))).re) - (… + (defect (q + 1) (↑i, j) + 8 / Real.pi * (ph (q + 1 + 1) (↑i + j) * ((↑j + 1) * Gz (q + 1) i (j + 1) + (-↑j + 1) * Gz (q + 1) i (j - 1))).re)) = 0
  rcases Int.emod_two_eq (i + j) with e | e <;>
  · simp (disch := omega) only [defect, Nat.add_sub_cancel, a i hi, b i hi, ph, if_pos, if_neg, sgn_even, sgn_odd]
    simp [pow_succ]; ring

/-- The sign that relates `hq q r` to its value in the first octant. -/
abbrev Same (q i j : ℤ) : Prop := ((if i * j < 0 then q + i + j else 0) + if |i| < |j| then i + j else 0) % 2 = 0

theorem hq_oct (q : ℕ) (r : V) : hq q r = (if Same q r.1 r.2 then 1 else -1) * hq q (rmax r, rmin r) := by
  have a (i j : ℤ) : hq q (i, j) = (if i * j < 0 then par q * sgn (i, j) else 1) * hq q (|i|, |j|) := by
    have b (i j : ℤ) (h : 0 ≤ i * j) : hq q (|i|, |j|) = hq q (i, j) := by
      rcases mul_nonneg_iff.1 h with h | h
      --> h : 0 ≤ i ∧ 0 ≤ j
      · rw [abs_of_nonneg h.1, abs_of_nonneg h.2]
      --> h : i ≤ 0 ∧ j ≤ 0
      · rw [abs_of_nonpos h.1, abs_of_nonpos h.2, ← Prod.neg_mk, hq_neg]
    split_ifs with h
    --> h : i * j < 0  ⊢ hq q (i, j) = par q * sgn (i, j) * hq q (|i|, |j|)
    · rw [← abs_neg j, b _ _ (by linarith), hq_neg_snd, ← par_eq]; unfold par sgn; /-> ⊢ hq q (i, j) = ((if q % 2 = 0 then 1 else -1) * if ((i, j).1 + (i, j).2) % 2 = 0 then 1 else -1) * (((if q % 2 = 0 then 1 else -1) * if ((i, j).1 + (i, j).2) % 2 = 0 then 1 else -1) * hq q (i, j)) -/ split_ifs <;> ring
    --> h : ¬i * j < 0  ⊢ hq q (i, j) = 1 * hq q (|i|, |j|)
    · rw [b _ _ (not_lt.1 h), one_mul]
  obtain ⟨i, j⟩ := r
  --> i j : ℤ
  --> ⊢ hq q (i, j) = (if Same ↑q (i, j).1 (i, j).2 then 1 else -1) * hq q (↑(rmax (i, j)), ↑(rmin (i, j)))
  rw [a]
  --> ⊢ (if i * j < 0 then par q * sgn (i, j) else 1) * hq q (|i|, |j|) = …
  clear a
  simp only [rmax, rmin, Nat.cast_max, Nat.cast_min, Int.natCast_natAbs, Same]
  --> ⊢ … = (if ((if i * j < 0 then ↑q + i + j else 0) + if |i| < |j| then i + j else 0) % 2 = 0 then 1 else -1) * hq q (max |i| |j|, min |i| |j|)
  rcases le_or_gt |j| |i| with h | h
  --> h : |j| ≤ |i|
  · simp only [max_eq_left h, min_eq_right h, par, sgn]; /-> ⊢ (if i * j < 0 then (if q % 2 = 0 then 1 else -1) * if (i + j) % 2 = 0 then 1 else -1 else 1) * hq q (|i|, |j|) = … * hq q (|i|, |j|) -/ grind
  --> h : |i| < |j|
  · simp only [max_eq_right h.le, min_eq_left h.le, hq_swap q |i| |j|, par, sgn]; /-> ⊢ (if i * j < 0 then (if q % 2 = 0 then 1 else -1) * if (i + j) % 2 = 0 then 1 else -1 else 1) * hq q (|i|, |j|) = … * ((if (|i| + |j|) % 2 = 0 then 1 else -1) * hq q (|i|, |j|)) -/ grind

theorem Rep.asymp {q k i j : ℕ} (h : Rep q) (hq5 : q ≤ 5) (hk : k = 2 ∨ k = 5) (hi : 8 ≤ i) (hj : j ≤ i) :
    |Real.pi / 2 * (osq i j * hq q (i, j)) - ∑ l ∈ .range k,
      harm (fun m => (ph q (i + j) * wph i j ^ m).re) (q + 2 * l) (coef q l) / (4 * osq i j) ^ l| ≤
        combC k (terms q) * (1 / (2 * i)) ^ (2 * k) := by
  rw [show Real.pi / 2 * (osq i j * hq q (i, j)) = 4 * osq i j * (ph q (i + j) * Gz q i j).re by
    rw [h i (by omega)]; /-> ⊢ Real.pi / 2 * (↑(osq i j) * (8 / Real.pi * (ph q (↑i + ↑j) * Gz q i ↑j).re)) = … -/ field]
  --> ⊢ |4 * ↑(osq i j) * (ph q (↑i + ↑j) * Gz q i ↑j).re - …| ≤ …
  exact Gz_asymp hq5 hk hi hj (by unfold ph; /-> ⊢ ‖I ^ q * if (↑i + ↑j) % 2 = 0 then 1 else -I‖ = 1 -/ split <;> simp)

/-- The true suprema are `1.622, 2.641, 3.774, 5.003` for `q = 2, …, 5`. -/
def decayC (q : ℕ) : ℚ := [0, 0.744, 1.63, 2.71, 5.7, 14.6].getD q 0

theorem Rep.far {q i j : ℕ} (h : Rep q) (hq5 : q ≤ 5) (hi : 8 ≤ i) (hj : j ≤ i) : osq i j * |hq q (i, j)| ≤ decayC q := by
  have a := (abs_sub_abs_le_abs_sub _ _).trans (h.asymp hq5 (.inl rfl) hi hj)
  --> a : |Real.pi / 2 * (↑(osq i j) * hq q (↑i, ↑j))| - |∑ l ∈ Finset.range 2, harm (fun m => (ph q (↑i + ↑j) * wph i j ^ m).re) (q + 2 * l) (coef q l) / (4 * ↑(osq i j)) ^ l| ≤ combC 2 (terms q) * (1 / (2 * ↑i)) ^ (2 * 2)
  have b (l : List ℤ) : ∀ m, |harm (fun m => (ph q (i + j) * wph i j ^ m).re) m l| ≤ (l.map Int.natAbs).sum := by
    induction l with
    --> ⊢ ∀ (m : ℕ), |harm (fun m => (ph q (↑i + ↑j) * wph i j ^ m).re) m []| ≤ ↑(List.map Int.natAbs []).sum
    | nil => simp [harm]
    | cons c l ih =>
      --> c : ℤ
      --> ih : ∀ (m : ℕ), |harm (fun m => (ph q (↑i + ↑j) * wph i j ^ m).re) m l| ≤ ↑(List.map Int.natAbs l).sum
      --> ⊢ ∀ (m : ℕ), |harm … m (c :: l)| ≤ ↑(List.map Int.natAbs (c :: l)).sum
      intro m
      --> m : ℕ
      grw [harm, abs_add_le, ih, abs_mul, abs_re_le_norm, norm_mul, norm_pow, wph, norm_phase (by omega), ph]
      --> ⊢ |↑c| * (‖I ^ q * if (↑i + ↑j) % 2 = 0 then 1 else -I‖ * 1 ^ m) + ↑(List.map Int.natAbs l).sum ≤ ↑(List.map Int.natAbs (c :: l)).sum
      split <;> simp
  have c : (0 : ℝ) ≤ [0, 640, 7620, 50710, 249500, 1015000].getD q 0 := by interval_cases q <;> simp
  have n : 64 ≤ osq i j := (Nat.mul_le_mul hi hi).trans le_self_add
  simp only [Finset.sum_range_succ, Finset.sum_range_zero, zero_add, pow_zero, div_one, pow_one, sub_le_iff_le_add] at a
  --> a : … ≤ … + |harm (fun m => (ph q (↑i + ↑j) * wph i j ^ m).re) (q + 2 * 0) (coef q 0) + harm (fun m => (ph q (↑i + ↑j) * wph i j ^ m).re) (q + 2 * 1) (coef q 1) / (4 * ↑(osq i j))|
  grw [(combC_le hq5).1, abs_add_le, abs_div, b, b, show (1 / (2 * i) : ℝ) ≤ 1 / (2 * (8 : ℕ)) by gcongr,
    ← show (4 * (64 : ℕ) : ℝ) ≤ |4 * (osq i j : ℝ)| by grw [← le_abs_self, n], abs_mul, abs_mul, Nat.abs_cast,
    ← le_abs_self (Real.pi / 2), ← Real.pi_gt_d2.le] at a
  --> a : 3.14 / 2 * (↑(osq i j) * |hq q (↑i, ↑j)|) ≤ [0, 640, 7620, 50710, 249500, 1015000].getD q 0 * (1 / (2 * ↑8)) ^ (2 * 2) + (↑(List.map Int.natAbs (coef q 0)).sum + ↑(List.map Int.natAbs (coef q 1)).sum / (4 * ↑64))
  clear b c h
  interval_cases q <;> norm_num [coef, decayC] at a ⊢ <;> linarith only [a]

/-- The recurrence, on column `i`, from `f = hq 1`. -/
def stepQ {K : Type} [Field K] (f : ℕ → K) (a b : ℕ → K) (q i j : ℕ) : K :=
  if q = 0 then ((if i + j = 0 then 1 else 0 : ℕ) : K) else if q = 1 then f j else
    (if (i + j) % 2 = 0 then 1 else -1) * ((if 0 < j then (j - 1 : ℕ) * a (j - 1) else
      if (i + q) % 2 = 0 then -a 1 else a 1) - (j + 1 : ℕ) * a (j + 1)) / (q - 1 : ℕ) - b j

theorem hq_step {q : ℕ} (h : defect (q + 1) = 0) (f : ℕ → ℝ) (i j : ℕ) :
    hq (q + 2) (i, j) = stepQ f (fun j => hq (q + 1) (i, j)) (fun j => hq q (i, j)) (q + 2) i j := by
  rw [stepQ, if_neg (by omega), if_neg (by omega), eq_sub_iff_add_eq, eq_div_iff (Nat.cast_ne_zero.2 (by omega))]
  --> ⊢ (hq (q + 2) (↑i, ↑j) + hq q (↑i, ↑j)) * ↑(q + 2 - 1) = (if (i + j) % 2 = 0 then 1 else -1) * ((if 0 < j then ↑(j - 1) * hq (q + 1) (↑i, ↑(j - 1)) else if (i + (q + 2)) % 2 = 0 then -hq (q + 1) (↑i, ↑1) else hq (q + 1) (↑i, ↑1)) - ↑(j + 1) * hq (q + 1) (↑i, ↑(j + 1)))
  linear_combination (norm := skip) congrFun h (i, j)
  --> ⊢ … + 0 (↑i, ↑j) - (… + defect (q + 1) (↑i, ↑j)) = 0
  rw [defect, sgn_natCast, ← par]
  --> ⊢ … - (par (i + j) * … + (↑(q + 1) * (hq (q + 1 + 1) (↑i, ↑j) + hq (q + 1 - 1) (↑i, ↑j)) + par (i + j) * ((↑(↑i, ↑j).2 + 1) * hq (q + 1) ((↑i, ↑j).1, (↑i, ↑j).2 + 1) - (↑(↑i, ↑j).2 - 1) * hq (q + 1) ((↑i, ↑j).1, (↑i, ↑j).2 - 1)))) = 0
  rcases j with _ | j
  --> ⊢ (hq (q + 2) (↑i, ↑0) + hq q (↑i, ↑0)) * ↑(q + 2 - 1) + 0 (↑i, ↑0) - (par (i + 0) * ((if 0 < 0 then ↑(0 - 1) * hq (q + 1) (↑i, ↑(0 - 1)) else …) - ↑(0 + 1) * hq (q + 1) (↑i, ↑(0 + 1))) + (↑(q + 1) * (hq (q + 1 + 1) (↑i, ↑0) + hq (q + 1 - 1) (↑i, ↑0)) + par (i + 0) * ((↑(↑i, ↑0).2 + 1) * hq (q + 1) ((↑i, ↑0).1, (↑i, ↑0).2 + 1) - (↑(↑i, ↑0).2 - 1) * hq (q + 1) ((↑i, ↑0).1, (↑i, ↑0).2 - 1)))) = 0
  · push_cast [hq_neg_snd, Pi.zero_apply, ← par_eq, par, sgn, lt_self_iff_false]
    split_ifs <;> first | ring1 | omega
  · simp; /-> ⊢ (hq (q + 2) (↑i, ↑j + 1) + hq q (↑i, ↑j + 1)) * (↑q + 1) - (par (i + (j + 1)) * (↑j * hq (q + 1) (↑i, ↑j) - (↑j + 1 + 1) * hq (q + 1) (↑i, ↑j + 1 + 1)) + ((↑q + 1) * (hq (q + 1 + 1) (↑i, ↑j + 1) + hq q (↑i, ↑j + 1)) + par (i + (j + 1)) * ((↑j + 1 + 1) * hq (q + 1) (↑i, ↑j + 1 + 1) - ↑j * hq (q + 1) (↑i, ↑j)))) = 0 -/ ring

theorem of_oct {q : ℕ} {C : ℝ} (h : ∀ i j, j ≤ i → osq i j * |hq q (i, j)| ≤ C) (r : V) : nsq r * |hq q r| ≤ C := by
  rw [nsq_eq_osq, hq_oct]; /-> ⊢ ↑(osq (rmax r) (rmin r)) * |(if Same (↑q) r.1 r.2 then 1 else -1) * hq q (↑(rmax r), ↑(rmin r))| ≤ C -/ split <;> simpa using h _ _ (rmin_le r)

theorem rep_all : ∀ q ≤ 4, Rep q ∧ Rep (q + 1) ∧ defect q = 0
  | 0, _ => ⟨fun i hi j => by simp [Gz, G, delta]; omega, rep_one, by
      --> ⊢ defect 0 = 0
      ext; /-> x✝ : V  ⊢ defect 0 x✝ = 0 x✝ -/ simp +contextual [defect, delta, add_eq_zero_iff_eq_neg, sub_eq_zero]⟩
  | q + 1, h => by
    --> ⊢ Rep (q + 1) ∧ Rep (q + 1 + 1) ∧ defect (q + 1) = 0
    obtain ⟨a, b, c⟩ := rep_all q (by omega)
    --> a : Rep q;  b : Rep (q + 1);  c : defect q = 0
    suffices d : defect (q + 1) = 0 from ⟨b, rep_succ h a b d, d⟩
    refine defect_succ (C := max (decayC (q + 1) : ℝ) (osq 8 8)) c (of_oct fun i j hj => ?_)
    --> i j : ℕ;  hj : j ≤ i  ⊢ ↑(osq i j) * |hq (q + 1) (↑i, ↑j)| ≤ max ↑(decayC (q + 1)) ↑(osq 8 8)
    refine le_max_iff.2 ((le_total 8 i).imp (b.far (by omega) · hj) fun hi => ?_)
    --> hi : i ≤ 8  ⊢ ↑(osq i j) * |hq (q + 1) (↑i, ↑j)| ≤ ↑(osq 8 8)
    grw [abs_hq_le_one, mul_one, osq, hj, hi, osq]

theorem rep {q : ℕ} (h : q ≤ 5) : Rep q := by
  cases q
  --> h : 0 ≤ 5  ⊢ Rep 0
  exacts [(rep_all 0 (by omega)).1, (rep_all _ (by omega)).2.1]

theorem lift_spec {f : ℕ → ℝ} {L : ℕ → ℕ → ℝ} {i B : ℕ} {ε : ℝ}
    (hL : ∀ q j, L q j = stepQ f (L (q - 1)) (L (q - 2)) q i j) (hf : ∀ j < B, |f j - kern (i, j)| ≤ ε) :
    ∀ q ≤ 5, ∀ j, j + q ≤ B → |L q j - hq q (i, j)| ≤ |ε| * (2 * B + 1) ^ (q - 1)
  | 0, _, j, _ => by rw [hL]; /-> ⊢ |stepQ f (L (0 - 1)) (L (0 - 2)) 0 i j - hq 0 (↑i, ↑j)| ≤ |ε| * (2 * ↑B + 1) ^ (0 - 1) -/ simp [stepQ, delta]
  | 1, _, j, h => by rw [hL]; /-> ⊢ |stepQ f (L (1 - 1)) (L (1 - 2)) 1 i j - hq 1 (↑i, ↑j)| ≤ |ε| * (2 * ↑B + 1) ^ (1 - 1) -/ simpa [stepQ] using (hf j h).trans (le_abs_self _)
  | q + 2, h5, j, h => by
    --> ⊢ |L (q + 2) j - hq (q + 2) (↑i, ↑j)| ≤ |ε| * (2 * ↑B + 1) ^ (q + 2 - 1)
    have a := lift_spec hL hf (q + 1) (by omega)
    --> a : ∀ (j : ℕ), j + (q + 1) ≤ B → |L (q + 1) j - hq (q + 1) (↑i, ↑j)| ≤ |ε| * (2 * ↑B + 1) ^ (q + 1 - 1)
    have b := lift_spec hL hf q (by omega) j (by omega)
    --> b : |L q j - hq q (↑i, ↑j)| ≤ |ε| * (2 * ↑B + 1) ^ (q - 1)
    grw [pow_le_pow_right₀ (by simp) (q.sub_le 1)] at b
    --> b : |L q j - hq q (↑i, ↑j)| ≤ |ε| * (2 * ↑B + 1) ^ q
    have c (m k : ℕ) (hm : m ≤ j + 1) (hk : k ≤ j + 1) :
        |m * L (q + 1) k - m * hq (q + 1) (i, k)| ≤ B * (|ε| * (2 * B + 1) ^ q) := by
      grw [← mul_sub, abs_mul, a k (by omega), Nat.abs_cast, show m ≤ B by omega, Nat.add_sub_cancel]
    rw [hL, hq_step (rep_all _ (by omega)).2.2 f]
    --> ⊢ |stepQ f (L (q + 2 - 1)) (L (q + 2 - 2)) (q + 2) i j - stepQ f (fun j => hq (q + 1) (↑i, ↑j)) (fun j => hq q (↑i, ↑j)) (q + 2) i j| ≤ |ε| * (2 * ↑B + 1) ^ (q + 2 - 1)
    simp only [stepQ, Nat.reduceEqDiff, if_false, Nat.reduceSubDiff, Nat.add_sub_cancel]
    grw [sub_sub_sub_comm, ← sub_div, ← mul_sub, sub_sub_sub_comm, abs_sub, b, abs_div, Nat.abs_cast,
      div_le_self (abs_nonneg _) (by simp), abs_mul, (abs_eq zero_le_one).2 (ite_eq_or_eq ..), abs_sub, c _ _ le_rfl le_rfl]
    --> ⊢ 1 * (|(if 0 < j then ↑(j - 1) * L (q + 1) (j - 1) else if (i + (q + 2)) % 2 = 0 then -L (q + 1) 1 else L (q + 1) 1) - if 0 < j then ↑(j - 1) * hq (q + 1) (↑i, ↑(j - 1)) else if (i + (q + 2)) % 2 = 0 then -hq (q + 1) (↑i, ↑1) else hq (q + 1) (↑i, ↑1)| + ↑B * (|ε| * (2 * ↑B + 1) ^ q)) + |ε| * (2 * ↑B + 1) ^ q ≤ |ε| * (2 * ↑B + 1) ^ (q + 1)
    have d := c 1 1 (by omega) (by omega)
    --> d : |↑1 * L (q + 1) 1 - ↑1 * hq (q + 1) (↑i, ↑1)| ≤ ↑B * (|ε| * (2 * ↑B + 1) ^ q)
    simp only [Nat.cast_one, one_mul] at d
    --> d : |L (q + 1) 1 - hq (q + 1) (↑i, 1)| ≤ ↑B * (|ε| * (2 * ↑B + 1) ^ q)
    split_ifs
    --> h✝ : 0 < j
    --> ⊢ 1 * (|↑(j - 1) * L (q + 1) (j - 1) - …| + ↑B * (|ε| * (2 * ↑B + 1) ^ q)) + |ε| * (2 * ↑B + 1) ^ q ≤ |ε| * (2 * ↑B + 1) ^ (q + 1)
    · linear_combination c (j - 1) (j - 1) (by omega) (by omega)
    --> h✝¹ : ¬0 < j;  h✝ : (i + (q + 2)) % 2 = 0
    --> ⊢ 1 * (|-L (q + 1) 1 - -hq (q + 1) (↑i, ↑1)| + ↑B * (|ε| * (2 * ↑B + 1) ^ q)) + |ε| * (2 * ↑B + 1) ^ q ≤ |ε| * (2 * ↑B + 1) ^ (q + 1)
    · rw [neg_sub_neg, abs_sub_comm]; /-> ⊢ 1 * (|L (q + 1) 1 - hq (q + 1) (↑i, ↑1)| + ↑B * (|ε| * (2 * ↑B + 1) ^ q)) + |ε| * (2 * ↑B + 1) ^ q ≤ |ε| * (2 * ↑B + 1) ^ (q + 1) -/ linear_combination d
    --> h✝¹ : ¬0 < j;  h✝ : ¬(i + (q + 2)) % 2 = 0
    --> ⊢ 1 * (|L (q + 1) 1 - hq (q + 1) (↑i, ↑1)| + ↑B * (|ε| * (2 * ↑B + 1) ^ q)) + |ε| * (2 * ↑B + 1) ^ q ≤ |ε| * (2 * ↑B + 1) ^ (q + 1)
    · linear_combination d

def oneQ (i j : ℕ) : ℚ := (if i < j ∧ (i + j) % 2 = 1 then -1 else 1) *
  (exactP (max i j) (min i j) + exactQ (max i j) (min i j) / 3465 * (45873289113781269 / 2 ^ 56))

/-- `f n`, but the kernel evaluates `n` first, and so finds the result in its cache. -/
def cached (f : ℕ → ℚ) (n : ℕ) : ℚ := (n.add 1).rec 0 fun m _ => (f m).rec @Rat.mk'

@[simp] theorem cached_eq (f : ℕ → ℚ) : cached f = f := rfl

def liftQ (i q : ℕ) : ℕ → ℚ := @Prod.fst _ (ℕ → ℚ) <| (q + 1).rec 0 fun q r => (cached (stepQ (oneQ i) r.1 r.2 q i), r.1)

theorem kern_quadrant (i j : ℕ) : kern (i, j) = (if i < j ∧ (i + j) % 2 = 1 then -1 else 1) * oct (max i j) (min i j) :=
  (kern_eq_oct _).trans (congrArg (· * _) (if_congr (by simp only [IsNeg]; omega) rfl rfl))

theorem two_div_pi : |45873289113781269 / 2 ^ 56 - 2 / Real.pi| ≤ 1 / 2 ^ 58 := by
  rw [abs_sub_le_iff]
  --> ⊢ 45873289113781269 / 2 ^ 56 - 2 / Real.pi ≤ 1 / 2 ^ 58 ∧ 2 / Real.pi - 45873289113781269 / 2 ^ 56 ≤ 1 / 2 ^ 58
  constructor
  --> ⊢ 45873289113781269 / 2 ^ 56 - 2 / Real.pi ≤ 1 / 2 ^ 58
  · grw [Real.pi_lt_d20]; /-> ⊢ 45873289113781269 / 2 ^ 56 - 2 / 3.14159265358979323847 ≤ 1 / 2 ^ 58 -/ norm_num
  --> ⊢ 2 / Real.pi - 45873289113781269 / 2 ^ 56 ≤ 1 / 2 ^ 58
  · grw [← Real.pi_gt_d20]; /-> ⊢ 2 / 3.14159265358979323846 - 45873289113781269 / 2 ^ 56 ≤ 1 / 2 ^ 58 -/ norm_num

theorem decay_small {q i j : ℕ} (h1 : 1 ≤ q) (h5 : q ≤ 5) (hi : i < 8) (hj : j ≤ i) : osq i j * |hq q (i, j)| ≤ decayC q := by
  have a : ∀ i < 12, ∀ j < 12, |exactQ i j| ≤ 2 ^ 37 := by decide +kernel
  have b : ∀ i < 8, ∀ j < i + 1, ∀ q ∈ [1, 2, 3, 4, 5],
      osq i j * (|liftQ i q j| + |1 / 2 ^ 32| * (2 * 12 + 1) ^ (q - 1)) ≤ decayC q := by decide +kernel
  have e (q) : liftQ i q = stepQ (oneQ i) (liftQ i (q - 1)) (liftQ i (q - 2)) q i := by obtain _ | _ | q := q <;> rfl
  have c := lift_spec (f := (oneQ i ·)) (L := (liftQ i · ·)) (i := i) (B := 12) (ε := 1 / 2 ^ 32)
    (fun q j => by rw [e q]; simp [stepQ, apply_ite Rat.cast]) (fun k hk => ?_) q h5 j (by omega)
  --> c : |↑(liftQ i q j) - hq q (↑i, ↑j)| ≤ |1 / 2 ^ 32| * (2 * ↑12 + 1) ^ (q - 1)
  · grw [← b i hi j (by omega) q (by simp; /-> ⊢ q = 1 ∨ q = 2 ∨ q = 3 ∨ q = 4 ∨ q = 5 -/ omega)]
    --> ⊢ ↑(osq i j) * |hq q (↑i, ↑j)| ≤ ↑(↑(osq i j) * (|liftQ i q j| + |1 / 2 ^ 32| * (2 * 12 + 1) ^ (q - 1)))
    push_cast at c ⊢
    --> c : |↑(liftQ i q j) - hq q (↑i, ↑j)| ≤ |1 / 2 ^ 32| * (2 * 12 + 1) ^ (q - 1)
    --> ⊢ ↑(osq i j) * |hq q (↑i, ↑j)| ≤ ↑(osq i j) * (|↑(liftQ i q j)| + |1 / 2 ^ 32| * (2 * 12 + 1) ^ (q - 1))
    gcongr
    --> ⊢ |hq q (↑i, ↑j)| ≤ |↑(liftQ i q j)| + |1 / 2 ^ 32| * (2 * 12 + 1) ^ (q - 1)
    linarith only [c, (abs_le.1 (abs_abs_sub_abs_le (liftQ i q j : ℝ) (hq q (i, j)))).1]
  --> k : ℕ;  hk : k < 12  ⊢ |↑(oneQ i k) - kern (↑i, ↑k)| ≤ 1 / 2 ^ 32
  · push_cast [kern_quadrant, oct_exact (by omega : max i k < 12) min_le_max, oneQ, apply_ite Rat.cast]
    --> ⊢ |(if i < k ∧ (i + k) % 2 = 1 then -1 else 1) * (↑(exactP (max i k) (min i k)) + ↑(exactQ (max i k) (min i k)) / 3465 * (45873289113781269 / 2 ^ 56)) - (if i < k ∧ (i + k) % 2 = 1 then -1 else 1) * (↑(exactP (max i k) (min i k)) + ↑(exactQ (max i k) (min i k)) / 3465 * (2 / Real.pi))| ≤ 1 / 2 ^ 32
    grw [← mul_sub, add_sub_add_left_eq_sub, ← mul_sub, abs_mul, abs_mul, two_div_pi,
      (abs_eq zero_le_one).2 (ite_eq_or_eq ..).symm, abs_div, ← Int.cast_abs, a _ (by omega) _ (by omega)]
    --> ⊢ 1 * (↑(2 ^ 37) / |3465| * (1 / 2 ^ 58)) ≤ 1 / 2 ^ 32
    norm_num

theorem nsq_mul_hq_le {q : ℕ} (h : q ≤ 5) (r : V) : nsq r * |hq q r| ≤ decayC q := by
  rcases q.eq_zero_or_pos with rfl | h1
  --> h : 0 ≤ 5  ⊢ nsq r * |hq 0 r| ≤ ↑(decayC 0)
  · by_cases e : r = 0 <;> simp [delta, nsq, decayC, e]
  --> h1 : q > 0
  exact of_oct (fun i j hj => (lt_or_ge i 8).elim (decay_small h1 h · hj) ((rep h).far h · hj)) r

theorem abs_hq_le {q : ℕ} (h : q ≤ 5) {r : V} (hr : r ≠ 0) : |hq q r| ≤ decayC q / nsq r :=
  (le_div_iff₀' ((nsq_nonneg r).lt_of_ne' (by simpa [nsq, sq, mul_self_add_mul_self_eq_zero, Prod.ext_iff] using hr))).2
    (nsq_mul_hq_le h r)

theorem abs_hq_le' {q : ℕ} (h : q ≤ 5) (r : V) : |hq q r| ≤ (1 + decayC q) / (1 + nsq r) := by
  grw [le_div_iff₀' (by unfold nsq; positivity), add_mul, nsq_mul_hq_le h, abs_hq_le_one, one_mul]

theorem hq_origin {q : ℕ} (h : Odd q) : hq q 0 = 0 := by
  simpa [h.neg_one_pow, CharZero.eq_neg_self_iff, Prod.mk_zero_zero] using hq_neg_fst q 0 0

end Kern

end
end

section -- Fock.Torus
/-! `value = c0 (1 + T) / (1 - T)`. Finitely supported vectors of `𝓗` are local functions of the network.
They give trial potentials and trial currents on every large torus. -/

set_option autoImplicit false

noncomputable section

namespace Fock

open scoped RealInnerProductSpace Pointwise BigOperators
open Filter Problem

namespace Torus

/-! ### Vectors of `𝓗` as functions of a configuration -/

def zval (k : Fin 3) : ℝ := if k = 0 then 2 * w else -w

theorem zval_sq (k : Fin 3) : zval k ^ 2 = w * zval k + sv ^ 2 := by
  rw [sv_sq, v, zval]; /-> ⊢ (if k = 0 then 2 * w else -w) ^ 2 = (w * if k = 0 then 2 * w else -w) + 2 * w ^ 2 -/ split <;> ring

def chi (η : V → Fin 3) (x : V) (S : Finset V) : ℝ := ∏ y ∈ S, zval (η (x - y)) / sv

structure Rep (P : 𝓗) (f : (V → Fin 3) → V → E) : Prop where
  fin : ∀ᶠ S in cofinite, P S = 0
  sum (η : V → Fin 3) (x : V) : HasSum (fun S => chi η x S • P S) (f η x)

namespace Rep

variable {P Q : 𝓗} {f g : (V → Fin 3) → V → E}

protected theorem add (h : Rep P f) (h' : Rep Q g) : Rep (P + Q) fun η x => f η x + g η x :=
  ⟨(h.fin.and h'.fin).mono fun S e => by simp [e], fun η x => by simpa using (h.sum η x).add (h'.sum η x)⟩

protected theorem sub (h : Rep P f) (h' : Rep Q g) : Rep (P - Q) fun η x => f η x - g η x :=
  ⟨(h.fin.and h'.fin).mono fun S e => by simp [e], fun η x => by
    --> ⊢ HasSum (fun S => chi η x S • (P - Q) S) (f η x - g η x)
    simpa [smul_sub] using (h.sum η x).sub (h'.sum η x)⟩

protected theorem smul (a : ℝ) (h : Rep P f) : Rep (a • P) fun η x => a • f η x :=
  ⟨h.fin.mono fun S e => by simp [e], fun η x => by simpa [smul_smul, mul_comm] using (h.sum η x).const_smul a⟩

protected theorem map (L : E →L[ℝ] E) (h : Rep P f) : Rep (L2.map L P) fun η x => L (f η x) :=
  ⟨h.fin.mono fun S e => by simp [e], fun η x => by simpa using (h.sum η x).mapL L⟩

protected theorem vac : Rep vac fun _ _ => e0 :=
  ⟨(eventually_cofinite_ne ∅).mono fun S e => by simp [vac, e], fun η x => by
    --> ⊢ HasSum (fun S => chi η x S • vac S) e0
    convert hasSum_ite_eq (∅ : Finset V) e0 using 2 with S
    --> S : Finset V  ⊢ chi η x S • vac S = if S = ∅ then e0 else 0
    by_cases h : S = ∅ <;> simp [vac, chi, h]⟩

protected theorem shift (t : V) (h : Rep P f) : Rep (shift t P) fun η x => f η (t + x) := by
  refine ⟨?_, fun η x => ?_⟩
  --> ⊢ ∀ᶠ (S : Finset V) in cofinite, ((shift t) P) S = 0
  · simpa only [shift_apply] using (AddAction.injective t).tendsto_cofinite.eventually h.fin
  --> η : V → Fin 3;  x : V  ⊢ HasSum (fun S => chi η x S • ((shift t) P) S) (f η (t + x))
  · have e (S : Finset V) : chi η (t + x) (t +ᵥ S) = chi η x S := by
      rw [chi, Finset.vadd_finset_def, Finset.prod_image (AddAction.injective t).injOn]
      --> ⊢ ∏ x_1 ∈ S, zval (η (t + x - (t +ᵥ x_1))) / sv = chi η x S
      simp only [chi, vadd_eq_add, add_sub_add_left_eq_sub]
    simpa [Function.comp_def, e] using (AddAction.toPerm t).hasSum_iff.2 (h.sum η (t + x))

protected theorem dirac (h : Rep P f) : Rep (dirac P) fun η x =>
    gA (f η ((1, 1) + x) - f η x) + gB (f η ((1, 0) + x) - f η ((0, 1) + x)) := by
  convert (((h.shift (1, 1)).sub h).map gA).add (((h.shift (1, 0)).sub (h.shift (0, 1))).map gB) using 1
  --> ⊢ dirac P = (L2.map gA) ((shift (1, 1)) P - P) + (L2.map gB) ((shift (1, 0)) P - (shift (0, 1)) P)
  exact L2.ext fun S => by simp [dirac_apply]

protected theorem Z (h : Rep P f) : Rep (Z P) fun η x => zval (η x) • f η x := by
  refine ⟨?_, fun η x => ?_⟩
  --> ⊢ ∀ᶠ (S : Finset V) in cofinite, (Z P) S = 0
  · filter_upwards [h.fin, toggle_involutive.injective.tendsto_cofinite.eventually h.fin] with S h1 h2
    --> S : Finset V;  h1 : P S = 0;  h2 : P (toggle S) = 0
    by_cases e : 0 ∈ S <;> simp_all [Z_apply, toggle]
  --> η : V → Fin 3;  x : V  ⊢ HasSum (fun S => chi η x S • (Z P) S) (zval (η x) • f η x)
  · obtain ⟨a, ha⟩ : Summable fun S => (sv * chi η x (toggle S)) • P S :=
      summable_zero.congr_cofinite (h.fin.mono fun S e => by simp [e])
    have := (((h.sum η x).const_smul (zval (η x))).add (toggle_involutive.toPerm.hasSum_iff.2 ha)).sub ha
    --> this : HasSum (fun b => zval (η x) • chi η x b • P b + ((fun S => (sv * chi η x (toggle S)) • P S) ∘ ⇑(Function.Involutive.toPerm toggle toggle_involutive)) b - (sv * chi η x (toggle b)) • P b) (zval (η x) • f η x + a - a)
    rw [add_sub_cancel_right] at this
    --> this : HasSum … (zval (η x) • f η x)
    refine this.congr_fun fun S => ?_
    --> S : Finset V
    --> ⊢ chi η x S • (Z P) S = zval (η x) • chi η x S • P S + ((fun S => (sv * chi η x (toggle S)) • P S) ∘ ⇑(Function.Involutive.toPerm toggle toggle_involutive)) S - (sv * chi η x (toggle S)) • P S
    have hs := sv_pos.ne'
    --> hs : sv ≠ 0
    have ins {S : Finset V} (e : 0 ∉ S) : chi η x (insert 0 S) = zval (η x) / sv * chi η x S := by
      rw [chi, Finset.prod_insert e, sub_zero, chi]
    simp only [Function.comp, Function.Involutive.coe_toPerm, toggle_involutive S]
    --> ⊢ chi η x S • (Z P) S = zval (η x) • chi η x S • P S + (sv * chi η x S) • P (toggle S) - (sv * chi η x (toggle S)) • P S
    by_cases e : 0 ∈ S <;> simp only [Z_apply, toggle, e, if_true, if_false]
    --> e : 0 ∈ S
    --> ⊢ chi η x S • (sv • P (S.erase 0) + w • P S) = zval (η x) • chi η x S • P S + (sv * chi η x S) • P (S.erase 0) - (sv * chi η x (S.erase 0)) • P S
    · have := ins (S.notMem_erase 0)
      --> this : chi η x (insert 0 (S.erase 0)) = zval (η x) / sv * chi η x (S.erase 0)
      rw [Finset.insert_erase e] at this
      --> this : chi η x S = zval (η x) / sv * chi η x (S.erase 0)
      rw [this]
      --> ⊢ (zval (η x) / sv * chi η x (S.erase 0)) • (sv • P (S.erase 0) + w • P S) = zval (η x) • (zval (η x) / sv * chi η x (S.erase 0)) • P S + (sv * (zval (η x) / sv * chi η x (S.erase 0))) • P (S.erase 0) - (sv * chi η x (S.erase 0)) • P S
      match_scalars <;> field_simp
      --> ⊢ zval (η x) * chi η x (S.erase 0) * w = chi η x (S.erase 0) * (zval (η x) ^ 2 - sv ^ 2)
      linear_combination -chi η x (S.erase 0) * zval_sq (η x)
    --> e : 0 ∉ S
    --> ⊢ chi η x S • sv • P (insert 0 S) = zval (η x) • chi η x S • P S + (sv * chi η x S) • P (insert 0 S) - (sv * chi η x (insert 0 S)) • P S
    · rw [ins e]
      --> ⊢ chi η x S • sv • P (insert 0 S) = … - (sv * (zval (η x) / sv * chi η x S)) • P S
      match_scalars <;> field

theorem cov (h : Rep P f) (η : V → Fin 3) (t x : V) : f (fun r => η (t + r)) x = f η (t + x) :=
  (h.sum _ _).unique (by simpa only [chi, add_sub_assoc] using h.sum η (t + x))

theorem exists_finset (h : Rep P f) : ∃ s : Finset (Finset V), ∀ S ∉ s, P S = 0 :=
  ⟨(eventually_cofinite.1 h.fin).toFinset, by simp⟩

theorem eq_sum (h : Rep P f) {s : Finset (Finset V)} (hs : ∀ S ∉ s, P S = 0) (η : V → Fin 3) (x : V) :
    f η x = ∑ S ∈ s, chi η x S • P S :=
  (h.sum η x).unique (hasSum_sum_of_ne_finset_zero fun S e => by simp [hs S e])

end Rep

theorem exists_rep (s : Finset (Finset V)) (p : Finset V → E) : ∃ f, Rep (L2.ofFinset s p) f :=
  ⟨_, s.eventually_cofinite_notMem.mono fun S e => by simp [L2.ofFinset_apply, e],
    fun η x => hasSum_sum_of_ne_finset_zero (s := s) fun S e => by simp [L2.ofFinset_apply, e]⟩

/-! ### Averages over the networks on a large torus -/

def bond {n : ℕ} (s : Site n) (r : V) : Site n × Fin 2 :=
  (s + (Int.cast ((r.1 + r.2 + 1) / 2), Int.cast ((r.1 - r.2) / 2)), if (r.1 + r.2) % 2 = 0 then 0 else 1)

/-- The network as seen from the site `s`. -/
def cfg {n : ℕ} (ω : Network n) (s : Site n) (r : V) : Fin 3 := ω (bond s r)

theorem cfg_add {n : ℕ} (ω : Network n) (s : Site n) (a b : ℤ) :
    cfg ω (s + (Int.cast a, Int.cast b)) = fun r => cfg ω s ((a + b, a - b) + r) := by
  funext ⟨i, j⟩
  --> i j : ℤ  ⊢ cfg ω (s + (↑a, ↑b)) (i, j) = cfg ω s ((a + b, a - b) + (i, j))
  have h1 : (a + b + i + (a - b + j) + 1) / 2 = a + (i + j + 1) / 2 := by omega
  have h2 : (a + b + i - (a - b + j)) / 2 = b + (i - j) / 2 := by omega
  have h3 : (a + b + i + (a - b + j)) % 2 = (i + j) % 2 := by omega
  simp only [cfg, bond, Prod.mk_add_mk, h1, h2, h3, Int.cast_add, add_assoc s]

theorem cfg_zero {n : ℕ} (ω : Network n) (s : Site n) : cfg ω s (0, 0) = ω (s, 0) := by
  simp [cfg, bond, Prod.mk_zero_zero]

theorem cfg_one {n : ℕ} (ω : Network n) (s : Site n) : cfg ω s (0, -1) = ω (s, 1) := by
  simp [cfg, bond, Prod.mk_zero_zero]

theorem eventually_cast (a b : ℤ) : ∀ᶠ n : ℕ in atTop, (a : ZMod (n + 1)) = b → a = b := by
  filter_upwards [eventually_ge_atTop (b - a).natAbs] with n hn h
  --> n : ℕ;  hn : (b - a).natAbs ≤ n;  h : ↑a = ↑b
  have := Int.eq_zero_of_dvd_of_natAbs_lt_natAbs ((ZMod.intCast_eq_intCast_iff_dvd_sub _ _ _).1 h) (by omega)
  --> this : b - a = 0
  omega

theorem eventually_bond (r q : V) : ∀ᶠ n : ℕ in atTop, ∀ s : Site n, bond s r = bond s q → r = q := by
  filter_upwards [eventually_cast ((r.1 + r.2 + 1) / 2) ((q.1 + q.2 + 1) / 2),
    eventually_cast ((r.1 - r.2) / 2) ((q.1 - q.2) / 2)] with n h1 h2 s h
  --> n : ℕ
  --> h1 : ↑((r.1 + r.2 + 1) / 2) = ↑((q.1 + q.2 + 1) / 2) → (r.1 + r.2 + 1) / 2 = (q.1 + q.2 + 1) / 2
  --> h2 : ↑((r.1 - r.2) / 2) = ↑((q.1 - q.2) / 2) → (r.1 - r.2) / 2 = (q.1 - q.2) / 2;  s : Site n
  --> h : bond s r = bond s q
  simp only [bond, Prod.mk.injEq, add_right_inj] at h
  --> h : (↑((r.1 + r.2 + 1) / 2) = ↑((q.1 + q.2 + 1) / 2) ∧ ↑((r.1 - r.2) / 2) = ↑((q.1 - q.2) / 2)) ∧ (if (r.1 + r.2) % 2 = 0 then 0 else 1) = if (q.1 + q.2) % 2 = 0 then 0 else 1
  have e1 := h1 h.1.1
  --> e1 : (r.1 + r.2 + 1) / 2 = (q.1 + q.2 + 1) / 2
  have e2 := h2 h.1.2
  --> e2 : (r.1 - r.2) / 2 = (q.1 - q.2) / 2
  have e3 := h.2
  --> e3 : (if (r.1 + r.2) % 2 = 0 then 0 else 1) = if (q.1 + q.2) % 2 = 0 then 0 else 1
  ext <;> split_ifs at e3 <;> omega

theorem expect_prod {B : Type} [Fintype B] [DecidableEq B] (A A' : Finset B) :
    𝔼 ω : B → Fin 3, (∏ b ∈ A, zval (ω b) / sv) * ∏ b ∈ A', zval (ω b) / sv = if A = A' then 1 else 0 := by
  have key (F : B → Fin 3 → ℝ) : 𝔼 ω : B → Fin 3, ∏ b, F b (ω b) = ∏ b, (∑ k, F b k) / 3 := by
    simp [Fintype.expect_eq_sum_div_card, Fintype.prod_sum]
  have := key fun b k => (if b ∈ A then zval k / sv else 1) * (if b ∈ A' then zval k / sv else 1)
  --> this : (𝔼 ω, ∏ b, (if b ∈ A then zval (ω b) / sv else 1) * if b ∈ A' then zval (ω b) / sv else 1) = ∏ b, (∑ k, (if b ∈ A then zval k / sv else 1) * if b ∈ A' then zval k / sv else 1) / 3
  simp only [Finset.prod_mul_distrib, Fintype.prod_ite_mem] at this
  --> this : 𝔼 i, (∏ i_1 ∈ A, zval (i i_1) / sv) * ∏ i_1 ∈ A', zval (i i_1) / sv = …
  rw [this, Fintype.prod_congr _ (fun b => if (b ∈ A ↔ b ∈ A') then 1 else 0), Fintype.prod_boole]
  --> ⊢ (if ∀ (i : B), i ∈ A ↔ i ∈ A' then 1 else 0) = if A = A' then 1 else 0
  · simp only [Finset.ext_iff]
  --> ⊢ ∀ (a : B), (∑ k, (if a ∈ A then zval k / sv else 1) * if a ∈ A' then zval k / sv else 1) / 3 = if a ∈ A ↔ a ∈ A' then 1 else 0
  · intro b
    --> b : B
    --> ⊢ (∑ k, (if b ∈ A then zval k / sv else 1) * if b ∈ A' then zval k / sv else 1) / 3 = if b ∈ A ↔ b ∈ A' then 1 else 0
    have hs := sv_pos.ne'
    --> hs : sv ≠ 0
    by_cases h : b ∈ A <;> by_cases h' : b ∈ A' <;> simp [h, h', Fin.sum_univ_three, zval]
    --> h : b ∈ A;  h' : b ∈ A'
    --> ⊢ (2 * w / sv * (2 * w / sv) + -w / sv * (-w / sv) + -w / sv * (-w / sv)) / 3 = 1
    · field_simp; rw [sv_sq, v]; /-> ⊢ w ^ 2 * (2 ^ 2 + 1 + 1) = 2 * w ^ 2 * 3 -/ ring
    --> h : b ∈ A;  h' : b ∉ A'  ⊢ 2 * w / sv + -w / sv + -w / sv = 0
    all_goals ring

theorem expect_chi (S S' : Finset V) (x : V) : ∀ᶠ n : ℕ in atTop, ∀ s : Site n,
    𝔼 ω : Network n, chi (cfg ω s) x S * chi (cfg ω s) x S' = if S = S' then 1 else 0 := by
  filter_upwards [(S ∪ S').eventually_all.2 fun y _ => (S ∪ S').eventually_all.2 fun y' _ =>
    eventually_bond (x - y) (x - y')] with n hn s
  --> n : ℕ
  --> hn : ∀ i ∈ S ∪ S', ∀ i_1 ∈ S ∪ S', ∀ (s : Site n), bond s (x - i) = bond s (x - i_1) → x - i = x - i_1
  --> s : Site n
  have inj : Set.InjOn (fun y => bond s (x - y)) ↑(S ∪ S') :=
    fun y hy y' hy' e => sub_right_injective (hn y hy y' hy' s e)
  have := expect_prod (S.image fun y => bond s (x - y)) (S'.image fun y => bond s (x - y))
  --> this : 𝔼 ω, (∏ b ∈ Finset.image (fun y => bond s (x - y)) S, zval (ω b) / sv) * ∏ b ∈ Finset.image (fun y => bond s (x - y)) S', zval (ω b) / sv = if Finset.image (fun y => bond s (x - y)) S = Finset.image (fun y => bond s (x - y)) S' then 1 else 0
  simp only [Finset.prod_image (inj.mono Finset.subset_union_left),
    Finset.prod_image (inj.mono Finset.subset_union_right),
    Finset.image_eq_image_iff_of_injOn inj Finset.subset_union_left Finset.subset_union_right] at this
  --> this : 𝔼 i, (∏ x_1 ∈ S, zval (i (bond s (x - x_1))) / sv) * ∏ x_1 ∈ S', zval (i (bond s (x - x_1))) / sv = if S = S' then 1 else 0
  exact this

variable {P Q : 𝓗} {f g : (V → Fin 3) → V → E}

theorem Rep.expect_inner (h : Rep P f) (h' : Rep Q g) (x : V) :
    ∀ᶠ n : ℕ in atTop, ∀ s : Site n, 𝔼 ω : Network n, ⟪f (cfg ω s) x, g (cfg ω s) x⟫ = ⟪P, Q⟫ := by
  obtain ⟨u, hP, hQ⟩ : ∃ u : Finset (Finset V), (∀ S ∉ u, P S = 0) ∧ ∀ S ∉ u, Q S = 0 := by
    obtain ⟨a, ha⟩ := h.exists_finset
    --> a : Finset (Finset V);  ha : ∀ S ∉ a, P S = 0
    obtain ⟨b, hb⟩ := h'.exists_finset
    --> b : Finset (Finset V);  hb : ∀ S ∉ b, Q S = 0
    exact ⟨a ∪ b, by simp +contextual [ha, hb]⟩
  filter_upwards [u.eventually_all.2 fun S _ => u.eventually_all.2 fun S' _ => expect_chi S S' x] with n hn s
  --> n : ℕ
  --> hn : ∀ i ∈ u, ∀ i_1 ∈ u, ∀ (s : Site n), 𝔼 ω, chi (cfg ω s) x i * chi (cfg ω s) x i_1 = if i = i_1 then 1 else 0
  --> s : Site n
  rw [L2.inner_eq_tsum, tsum_eq_sum (s := u) fun S e => by simp [hP S e]]
  --> ⊢ 𝔼 ω, ⟪f (cfg ω s) x, g (cfg ω s) x⟫ = ∑ b ∈ u, ⟪P b, Q b⟫
  simp only [h.eq_sum hP, sum_inner, real_inner_smul_left, Finset.expect_sum_comm]
  --> ⊢ ∑ j ∈ u, 𝔼 i, chi (cfg i s) x j * ⟪P j, g (cfg i s) x⟫ = ∑ b ∈ u, ⟪P b, Q b⟫
  refine Finset.sum_congr rfl fun S hS => ?_
  --> S : Finset V;  hS : S ∈ u  ⊢ 𝔼 i, chi (cfg i s) x S * ⟪P S, g (cfg i s) x⟫ = ⟪P S, Q S⟫
  simp only [h'.eq_sum hQ, inner_sum, real_inner_smul_right, Finset.mul_sum, Finset.expect_sum_comm,
    ← mul_assoc, ← Finset.expect_mul]
  --> ⊢ ∑ x_1 ∈ u, (𝔼 i, chi (cfg i s) x S * chi (cfg i s) x x_1) * ⟪P S, Q x_1⟫ = ⟪P S, Q S⟫
  simp +contextual [hn S hS, hS]

/-! ### The first column -/

def l0 (p : E) : ℝ := p 0 + p 1

def l1 (p : E) : ℝ := p 2 - p 3

def p0 : E →L[ℝ] E := InnerProductSpace.rankOne ℝ !₂[1, 1, 0, 0] !₂[1, 1, 0, 0]

def p1 : E →L[ℝ] E := InnerProductSpace.rankOne ℝ !₂[0, 0, 1, -1] !₂[0, 0, 1, -1]

theorem inner_p0 (p q : E) : ⟪p, p0 q⟫ = l0 p * l0 q := by simp [p0, l0, E.inner_eq]; /-> ⊢ p.ofLp 0 * (q.ofLp 0 + q.ofLp 1) + p.ofLp 1 * (q.ofLp 0 + q.ofLp 1) = (p.ofLp 0 + p.ofLp 1) * (q.ofLp 0 + q.ofLp 1) -/ ring

theorem inner_p1 (p q : E) : ⟪p, p1 q⟫ = l1 p * l1 q := by simp [p1, l1, E.inner_eq]; ring

/-- Twice the projection on the first column. -/
def col : 𝓗 →L[ℝ] 𝓗 := L2.map p0 + L2.map p1

theorem col_apply (P : 𝓗) (S : Finset V) : col P S = (p0 + p1) (P S) := by simp [col]

theorem K_col (P : 𝓗) : K (col P) = col (K P) := by
  refine L2.ext fun S => ?_
  --> S : Finset V  ⊢ (K (col P)) S = (col (K P)) S
  rcases S.eq_empty_or_nonempty with rfl | hS
  --> ⊢ (K (col P)) ∅ = (col (K P)) ∅
  · simp [col]
  --> hS : S.Nonempty
  · have e (r : V) (p : E) : (p0 + p1) (γ r p) = γ r ((p0 + p1) p) := by
      unfold γ; /-> ⊢ (p0 + p1) ((if (r.1 + r.2) % 2 = 0 then gA else gB) p) = (if (r.1 + r.2) % 2 = 0 then gA else gB) ((p0 + p1) p) -/ split <;> apply E.ext4 <;> simp [p0, p1, E.inner_eq] <;> ring
    refine (hasSum_K_zero hS _).unique ?_
    --> ⊢ HasSum (fun y => (kk y) ((col P) (port S y))) ((col (K P)) S)
    simpa only [col_apply, kk_apply, map_smul, e] using (hasSum_K_zero hS P).mapL (p0 + p1)

theorem Rep.expect_energy (h : Rep P f) {c : Fin 3 → ℝ} (h' : Rep Q fun η x => c (η x) • f η x) :
    ∀ᶠ n : ℕ in atTop, 𝔼 ω : Network n, ∑ s, (c (ω (s, 0)) * l0 (f (cfg ω s) (0, 0)) ^ 2 +
      c (ω (s, 1)) * l1 (f (cfg ω s) (0, -1)) ^ 2) = ⟪P, col Q⟫ * ((n : ℝ) + 1) ^ 2 := by
  filter_upwards [h.expect_inner (h'.map p0) (0, 0), h.expect_inner (h'.map p1) (0, -1)] with n h0 h1
  --> n : ℕ
  --> h0 : ∀ (s : Site n), 𝔼 ω, ⟪f (cfg ω s) (0, 0), p0 (c (cfg ω s (0, 0)) • f (cfg ω s) (0, 0))⟫ = ⟪P, (L2.map p0) Q⟫
  --> h1 : ∀ (s : Site n), 𝔼 ω, ⟪f (cfg ω s) (0, -1), p1 (c (cfg ω s (0, -1)) • f (cfg ω s) (0, -1))⟫ = ⟪P, (L2.map p1) Q⟫
  simp only [map_smul, real_inner_smul_right, inner_p0, inner_p1, ← sq, cfg_zero, cfg_one] at h0 h1
  --> h0 : ∀ (s : Site n), 𝔼 i, c (i (s, 0)) * l0 (f (cfg i s) (0, 0)) ^ 2 = ⟪P, (L2.map p0) Q⟫
  --> h1 : ∀ (s : Site n), 𝔼 i, c (i (s, 1)) * l1 (f (cfg i s) (0, -1)) ^ 2 = ⟪P, (L2.map p1) Q⟫
  simp only [Finset.expect_sum_comm, Finset.expect_add_distrib, h0, h1]
  --> ⊢ ∑ x, (⟪P, (L2.map p0) Q⟫ + ⟪P, (L2.map p1) Q⟫) = ⟪P, col Q⟫ * (↑n + 1) ^ 2
  simp [col, inner_add_right]; /-> ⊢ (↑n + 1) * (↑n + 1) * ⟪P, (L2.map p0) Q⟫ + (↑n + 1) * (↑n + 1) * ⟪P, (L2.map p1) Q⟫ = … * (↑n + 1) ^ 2 -/ ring

/-! ### The two variational principles -/

theorem conductance_pos (k : Fin 3) : 0 < conductance k := by unfold conductance; /-> ⊢ 0 < if k = 0 then 4 else 1 -/ split <;> norm_num

theorem iInf_power_le {n : ℕ} (ω : Network n) (u : Site n → ℝ) : ⨅ u, power ω u ≤ power ω u := by
  refine ciInf_le ⟨0, Set.forall_mem_range.2 fun u => Finset.sum_nonneg fun s _ => ?_⟩ u
  --> s : Site n;  x✝ : s ∈ Finset.univ
  --> ⊢ 0 ≤ conductance (ω (s, 0)) * (1 + u (s + (1, 0)) - u s) ^ 2 + conductance (ω (s, 1)) * (u (s + (0, 1)) - u s) ^ 2
  have := conductance_pos (ω (s, 0))
  --> this : 0 < conductance (ω (s, 0))
  have := conductance_pos (ω (s, 1))
  --> this : 0 < conductance (ω (s, 1))
  positivity

theorem le_iInf_power {n : ℕ} (ω : Network n) (g : Site n → ℝ) (σ : ℝ) :
    2 * σ * ((n : ℝ) + 1) ^ 2 - σ ^ 2 * ∑ s,
      ((conductance (ω (s, 0)))⁻¹ * (1 + g (s + (1, 0) + (0, 1)) - g (s + (1, 0))) ^ 2 +
        (conductance (ω (s, 1)))⁻¹ * (g (s + (0, 1)) - g (s + (1, 0) + (0, 1))) ^ 2) ≤ ⨅ u, power ω u := by
  refine le_ciInf fun u => ?_
  --> u : Site n → ℝ  ⊢ … ≤ power ω u
  have young (k : Fin 3) (j e : ℝ) :
      2 * σ * (j * e) ≤ conductance k * e ^ 2 + σ ^ 2 * ((conductance k)⁻¹ * j ^ 2) := by
    have := sq_nonneg (conductance k * e - σ * j)
    --> this : 0 ≤ (conductance k * e - σ * j) ^ 2
    unfold conductance at this ⊢
    --> this : 0 ≤ ((if k = 0 then 4 else 1) * e - σ * j) ^ 2
    --> ⊢ 2 * σ * (j * e) ≤ (if k = 0 then 4 else 1) * e ^ 2 + σ ^ 2 * ((if k = 0 then 4 else 1)⁻¹ * j ^ 2)
    split_ifs at this ⊢ <;> linarith
  have tel (a : Site n → ℝ) (t : Site n) : ∑ s, (a (s + t) - a s) = 0 := by
    rw [Finset.sum_sub_distrib, sub_eq_zero]; /-> ⊢ ∑ x, a (x + t) = ∑ x, a x -/ exact Equiv.sum_comp (Equiv.addRight t) a
  have e (a b : Site n → ℝ) :
      ((n : ℝ) + 1) ^ 2 = ∑ s, (1 + (a (s + (1, 0)) - a s) + (b (s + (0, 1)) - b s)) := by
    simp only [Finset.sum_add_distrib, tel]; /-> ⊢ (↑n + 1) ^ 2 = ∑ x, 1 + 0 + 0 -/ simp [sq]
  rw [e (fun s => (1 + g (s + (0, 1)) - g s) * u s) (fun s => g (s + (1, 0)) - (g (s + (1, 0)) - g s) * u s),
    Finset.mul_sum, Finset.mul_sum, ← Finset.sum_sub_distrib]
  refine Finset.sum_le_sum fun s _ => ?_
  --> s : Site n;  x✝ : s ∈ Finset.univ
  --> ⊢ 2 * σ * (1 + (… * u (s + (1, 0)) - (1 + g (s + (0, 1)) - g s) * u s) + (g (s + (0, 1) + (1, 0)) - (g (s + (0, 1) + (1, 0)) - g (s + (0, 1))) * u (s + (0, 1)) - (g (s + (1, 0)) - (g (s + (1, 0)) - g s) * u s))) - σ ^ 2 * ((conductance (ω (s, 0)))⁻¹ * (1 + g (s + (1, 0) + (0, 1)) - g (s + (1, 0))) ^ 2 + …) ≤ conductance (ω (s, 0)) * (1 + u (s + (1, 0)) - u s) ^ 2 + conductance (ω (s, 1)) * (u (s + (0, 1)) - u s) ^ 2
  rw [add_right_comm s (0, 1)]
  --> ⊢ 2 * σ * (… + (g (s + (1, 0) + (0, 1)) - (g (s + (1, 0) + (0, 1)) - g (s + (0, 1))) * u (s + (0, 1)) - …)) - … ≤ …
  linear_combination young (ω (s, 0)) (1 + g (s + (1, 0) + (0, 1)) - g (s + (1, 0))) (1 + u (s + (1, 0)) - u s) +
    young (ω (s, 1)) (g (s + (0, 1)) - g (s + (1, 0) + (0, 1))) (u (s + (0, 1)) - u s)

theorem meanPower_eq (n : ℕ) : meanPower n = 𝔼 ω : Network n, ⨅ u, power ω u :=
  (Fintype.expect_eq_sum_div_card _).symm

/-- Multiplication by the conductance. -/
def Cond (P : 𝓗) : 𝓗 := (2 : ℝ) • P + (5 - 2 * w) • Z P

/-- Multiplication by the resistance. -/
def Res (P : 𝓗) : 𝓗 := (5 / 4 : ℝ) • P - (1 / 4 : ℝ) • Cond P

theorem Rep.cond (h : Rep P f) : Rep (Cond P) fun η x => conductance (η x) • f η x := by
  have e (k : Fin 3) : conductance k = 2 + (5 - 2 * w) * zval k := by
    unfold conductance zval; /-> ⊢ (if k = 0 then 4 else 1) = 2 + (5 - 2 * w) * if k = 0 then 2 * w else -w -/ split <;> linarith [w_sq]
  simpa only [e, add_smul, mul_smul, Cond] using (h.smul 2).add (h.Z.smul (5 - 2 * w))

theorem Rep.res (h : Rep P f) : Rep (Res P) fun η x => (conductance (η x))⁻¹ • f η x := by
  have e (k : Fin 3) : (conductance k)⁻¹ = 5 / 4 - 1 / 4 * conductance k := by
    unfold conductance; /-> ⊢ (if k = 0 then 4 else 1)⁻¹ = 5 / 4 - 1 / 4 * if k = 0 then 4 else 1 -/ split <;> norm_num
  simpa only [e, sub_smul, mul_smul, Res] using (h.smul (5 / 4)).sub (h.cond.smul (1 / 4))

theorem Rep.step (h : Rep P f) {n : ℕ} (ω : Network n) (s : Site n) (x : V) :
    f (cfg ω (s + (1, 0))) x = f (cfg ω s) ((1, 1) + x) ∧
    f (cfg ω (s + (0, 1))) x = f (cfg ω s) ((1, -1) + x) := by
  have e (a b : ℤ) := (congrArg (f · x) (cfg_add ω s a b)).trans (h.cov _ _ _)
  --> e : ∀ (a b : ℤ), f (cfg ω (s + (↑a, ↑b))) x = f (cfg ω s) ((a + b, a - b) + x)
  exact ⟨by simpa using e 1 0, by simpa using e 0 1⟩

/-- A gradient with mean `1`, if `X` is in the range of `dirac`. -/
def field (X : 𝓗) : 𝓗 := vac + X - K X

/-- A divergence free field with mean `1`, if `X` is in the range of `dirac`. -/
def current (X : 𝓗) : 𝓗 := vac + X + K X

theorem Rep.upper (h : Rep P f) : ∀ᶠ n : ℕ in atTop,
    meanPower n / ((n : ℝ) + 1) ^ 2 ≤ ⟪field (dirac P), col (Cond (field (dirac P)))⟫ := by
  have r := (Rep.vac.add h.dirac).add (h.map gA).dirac
  --> r : Rep (vac + dirac P + dirac ((L2.map gA) P)) fun η x => e0 + (gA (f η ((1, 1) + x) - f η x) + gB (f η ((1, 0) + x) - f η ((0, 1) + x))) + (gA (gA (f η ((1, 1) + x)) - gA (f η x)) + gB (gA (f η ((1, 0) + x)) - gA (f η ((0, 1) + x))))
  rw [field, K_dirac, sub_neg_eq_add]
  --> ⊢ ∀ᶠ (n : ℕ) in atTop, meanPower n / (↑n + 1) ^ 2 ≤ ⟪vac + dirac P + dirac ((L2.map gA) P), col (Cond (vac + dirac P + dirac ((L2.map gA) P)))⟫
  filter_upwards [r.expect_energy r.cond] with n hn
  --> n : ℕ
  rw [div_le_iff₀ (by positivity), ← hn, meanPower_eq]
  refine Finset.expect_le_expect fun ω _ => (iInf_power_le ω fun s => 2 * l0 (f (cfg ω s) (0, 0))).trans_eq ?_
  --> ω : Network n;  x✝ : ω ∈ Finset.univ  ⊢ (long)
  refine Finset.sum_congr rfl fun s _ => ?_
  --> s : Site n;  x✝ : s ∈ Finset.univ  ⊢ (long)
  congr 3 <;> simp [h.step, l0, l1] <;> ring

theorem Rep.lower (h : Rep P f) (σ : ℝ) : ∀ᶠ n : ℕ in atTop,
    2 * σ - σ ^ 2 * ⟪current (dirac P), col (Res (current (dirac P)))⟫ ≤ meanPower n / ((n : ℝ) + 1) ^ 2 := by
  have r := (Rep.vac.add h.dirac).sub (h.map gA).dirac
  --> r : Rep (vac + dirac P - dirac ((L2.map gA) P)) fun η x => e0 + (gA (f η ((1, 1) + x) - f η x) + gB (f η ((1, 0) + x) - f η ((0, 1) + x))) - (gA (gA (f η ((1, 1) + x)) - gA (f η x)) + gB (gA (f η ((1, 0) + x)) - gA (f η ((0, 1) + x))))
  rw [current, K_dirac, ← sub_eq_add_neg]
  --> ⊢ ∀ᶠ (n : ℕ) in atTop, 2 * σ - σ ^ 2 * ⟪vac + dirac P - dirac ((L2.map gA) P), col (Res (vac + dirac P - dirac ((L2.map gA) P)))⟫ ≤ meanPower n / (↑n + 1) ^ 2
  filter_upwards [r.expect_energy (c := fun k => (conductance k)⁻¹) r.res] with n hn
  --> n : ℕ
  rw [le_div_iff₀ (by positivity), sub_mul, mul_assoc (σ ^ 2), ← hn, meanPower_eq, Finset.mul_expect,
    ← Fintype.expect_const (ι := Network n) (2 * σ * _), ← Finset.expect_sub_distrib]
  refine Finset.expect_le_expect fun ω _ =>
    le_of_eq_of_le ?_ (le_iInf_power ω (fun s => 2 * l1 (f (cfg ω s) (-1, 0))) σ)
  --> ω : Network n;  x✝ : ω ∈ Finset.univ  ⊢ (long)
  congr 2
  refine Finset.sum_congr rfl fun s _ => ?_
  --> s : Site n;  x✝ : s ∈ Finset.univ  ⊢ (long)
  congr 3 <;> simp [h.step, l0, l1] <;> ring

theorem value_bounds (σ : ℝ) (Y : 𝓗) :
    2 * σ - σ ^ 2 * ⟪current (K Y), col (Res (current (K Y)))⟫ ≤ value ∧
      value ≤ ⟪field (K Y), col (Cond (field (K Y)))⟫ := by
  have cl : IsClosed {X | 2 * σ - σ ^ 2 * ⟪current X, col (Res (current X))⟫ ≤ value ∧
      value ≤ ⟪field X, col (Cond (field X))⟫} := by
    unfold Res Cond current field
    --> ⊢ IsClosed {X | 2 * σ - σ ^ 2 * ⟪vac + X + K X, col ((5 / 4) • (vac + X + K X) - (1 / 4) • (2 • (vac + X + K X) + (5 - 2 * w) • Z (vac + X + K X)))⟫ ≤ value ∧ value ≤ ⟪vac + X - K X, col (2 • (vac + X - K X) + (5 - 2 * w) • Z (vac + X - K X))⟫}
    exact (isClosed_le (by fun_prop) continuous_const).and (isClosed_le continuous_const (by fun_prop))
  refine closure_minimal (Set.range_subset_iff.2 ?_) cl (K_mem Y)
  --> ⊢ ∀ (y : L2 (Finset V)), dirac y ∈ {X | 2 * σ - σ ^ 2 * ⟪current X, col (Res (current X))⟫ ≤ value ∧ value ≤ ⟪field X, col (Cond (field X))⟫}
  refine L2.closed_induction (cl.preimage dirac.continuous) fun s p => ?_
  --> s : Finset (Finset V);  p : Finset V → E  ⊢ dirac (L2.ofFinset s p) ∈ …
  obtain ⟨f, h⟩ := exists_rep s p
  --> f : (V → Fin 3) → V → E;  h : Rep (L2.ofFinset s p) f
  exact ⟨le_limsup_of_frequently_le (h.lower σ).frequently (isBoundedUnder_of_eventually_le h.upper),
    limsup_le_of_le (isCoboundedUnder_le_of_eventually_le _ (h.lower σ)) h.upper⟩

theorem inner_field_current (Y Y' : 𝓗) :
    ⟪field (K Y), col (current (K Y'))⟫ = 1 ∧ ⟪current (K Y'), col (field (K Y))⟫ = 1 := by
  have h0 : ⟪vac, col vac⟫ = 1 := by simp [vac, col, p0, p1, E.inner_eq]
  have h1 (Y : 𝓗) : ⟪vac, col (K Y)⟫ = 0 := by simp [vac, col]
  have h2 (Y : 𝓗) : K (K (K Y)) = K Y := by rw [K_K]; /-> ⊢ K Y - (L2.single ∅) ((K Y) ∅) = K Y -/ simp
  simp only [field, current, map_add, map_sub, inner_add_left, inner_add_right, inner_sub_left,
    inner_sub_right, inner_K, K_col, K_vac, map_zero, inner_zero_right, h0, h1, h2]
  --> ⊢ 1 + 0 - 0 + (0 + ⟪Y, col (K (K Y'))⟫ - ⟪Y, col (K Y')⟫) + (0 + ⟪Y, col (K Y')⟫ - ⟪Y, col (K (K Y'))⟫) = 1 ∧ 1 + 0 + 0 + (0 + ⟪Y', col (K (K Y))⟫ + ⟪Y', col (K Y)⟫) - (0 + ⟪Y', col (K Y)⟫ + ⟪Y', col (K (K Y))⟫) = 1
  constructor <;> ring

theorem Res_Cond (P : 𝓗) : Res (Cond P) = P := by
  simp only [Res, Cond, map_add, map_smul, Z_Z, v]
  --> ⊢ (5 / 4) • (2 • P + (5 - 2 * w) • Z P) - (1 / 4) • (2 • (2 • P + (5 - 2 * w) • Z P) + (5 - 2 * w) • (2 • Z P + (5 - 2 * w) • (w • Z P + (2 * w ^ 2) • P))) = P
  have := w_sq
  --> this : 2 * w ^ 2 = 5 * w - 1
  match_scalars <;> grind

end Torus

open Torus in
theorem value_eq : value = c0 * (1 + T) / (1 - T) := by
  have h1 : 1 - T ≠ 0 := by linarith [T_bounds.2]
  have h2 : 1 + T ≠ 0 := by linarith [T_bounds.1]
  obtain ⟨f, hf⟩ : ∃ f, f = vac + K (M vac) := ⟨_, rfl⟩
  have hZ : Z f = M vac := by rw [hf, ← M_eq_iff.1 rfl]
  have hK : K (K (M vac)) = M vac - T • vac := by rw [K_K, M_vac_empty, map_smul, vac]
  have e1 : field (K ((1 - T)⁻¹ • M vac)) = (1 - T)⁻¹ • (f - Z f) := by
    rw [field, map_smul, map_smul, hK, hZ, hf]; /-> ⊢ vac + (1 - T)⁻¹ • K (M vac) - (1 - T)⁻¹ • (M vac - T • vac) = (1 - T)⁻¹ • (vac + K (M vac) - M vac) -/ match_scalars <;> field
  have e2 : current (K ((1 + T)⁻¹ • M vac)) = (1 + T)⁻¹ • (f + Z f) := by
    rw [current, map_smul, map_smul, hK, hZ, hf]; /-> ⊢ vac + (1 + T)⁻¹ • K (M vac) + (1 + T)⁻¹ • (M vac - T • vac) = (1 + T)⁻¹ • (vac + K (M vac) + M vac) -/ match_scalars <;> field
  have ohm : Cond ((1 - T)⁻¹ • (f - Z f)) = (c0 * (1 + T) / (1 - T)) • (1 + T)⁻¹ • (f + Z f) := by
    simp only [Cond, map_smul, map_sub, Z_Z, c0_eq, v]
    --> ⊢ 2 • (1 - T)⁻¹ • (f - Z f) + (5 - 2 * w) • (1 - T)⁻¹ • (Z f - (w • Z f + (2 * w ^ 2) • f)) = ((2 - 2 * w) * (1 + T) / (1 - T)) • (1 + T)⁻¹ • (f + Z f)
    have := w_sq
    --> this : 2 * w ^ 2 = 5 * w - 1
    match_scalars <;> field_simp <;> grind
  rw [← e1, ← e2] at ohm
  --> ohm : Cond (field (K ((1 - T)⁻¹ • M vac))) = (c0 * (1 + T) / (1 - T)) • current (K ((1 + T)⁻¹ • M vac))
  generalize c0 * (1 + T) / (1 - T) = σ at ohm ⊢
  --> σ : ℝ;  ohm : Cond (field (K ((1 - T)⁻¹ • M vac))) = σ • current (K ((1 + T)⁻¹ • M vac))  ⊢ value = σ
  generalize (1 - T)⁻¹ • M vac = Y, (1 + T)⁻¹ • M vac = Y' at ohm
  --> Y Y' : 𝓗;  ohm : Cond (field (K Y)) = σ • current (K Y')
  have ohm' : σ • Res (current (K Y')) = field (K Y) := by
    rw [← Res_Cond (field _), ohm]; simp only [Res, Cond, map_smul]; /-> ⊢ σ • ((5 / 4) • current (K Y') - (1 / 4) • (2 • current (K Y') + (5 - 2 * w) • Z (current (K Y')))) = (5 / 4) • σ • current (K Y') - (1 / 4) • (2 • σ • current (K Y') + (5 - 2 * w) • σ • Z (current (K Y'))) -/ module
  have up := (value_bounds σ Y).2
  --> up : value ≤ ⟪field (K Y), col (Cond (field (K Y)))⟫
  obtain ⟨i1, i2⟩ := inner_field_current Y Y'
  --> i1 : ⟪field (K Y), col (current (K Y'))⟫ = 1;  i2 : ⟪current (K Y'), col (field (K Y))⟫ = 1
  rw [ohm, map_smul, real_inner_smul_right, i1, mul_one] at up
  --> up : value ≤ σ
  rw [← ohm', map_smul, real_inner_smul_right] at i2
  --> i2 : σ * ⟪current (K Y'), col (Res (current (K Y')))⟫ = 1
  exact up.antisymm (by linear_combination (value_bounds σ Y').1 + σ * i2)

theorem upper_of_T_le {t b : ℝ} (h : T ≤ t) (ht : t < 1)
    (hb : 1.56155281280883027491070492799 * (1 + t) ≤ b * (1 - t)) : Upper b := by
  have h0 := c0_pos
  --> h0 : 0 < c0
  have h1 : 0 < 1 + t := by linarith [T_bounds.1]
  have h2 := sub_pos.2 ht
  --> h2 : 0 < 1 - t
  rw [Upper, value_eq]
  --> ⊢ c0 * (1 + T) / (1 - T) ≤ b
  refine le_trans ?_ ((div_le_iff₀ h2).2 hb)
  --> ⊢ c0 * (1 + T) / (1 - T) ≤ 1.56155281280883027491070492799 * (1 + t) / (1 - t)
  gcongr
  --> ⊢ 0 ≤ 1 + T
  · linarith [T_bounds.1]
  --> ⊢ c0 ≤ 1.56155281280883027491070492799
  · exact c0_bounds.2.le

theorem lower_of_le_T {t b : ℝ} (h : t ≤ T)
    (hb : b * (1 - t) ≤ 1.56155281280883027491070492798 * (1 + t)) : Lower b := by
  have h0 := c0_pos
  --> h0 : 0 < c0
  have h1 : 0 < 1 + T := by linarith [T_bounds.1]
  have h2 : 0 < 1 - T := by linarith [T_bounds.2]
  rw [Lower, value_eq]
  --> ⊢ b ≤ c0 * (1 + T) / (1 - T)
  refine ((le_div_iff₀ (by linarith)).2 hb).trans ?_
  --> ⊢ 1.56155281280883027491070492798 * (1 + t) / (1 - t) ≤ c0 * (1 + T) / (1 - T)
  gcongr ?_ / (1 - ?_)
  --> ⊢ 1.56155281280883027491070492798 * (1 + t) ≤ c0 * (1 + T)
  grw [h, c0_bounds.1]

end Fock

end
end

section -- Rem.Moments
/-! The expansion around conductivity 2: `value = 2 (1 + T2) / (1 - T2)`, `T2 = ∑ mom n / 3 ^ n`. -/

set_option autoImplicit false

noncomputable section

namespace Rem
open Fock Finset
open scoped RealInnerProductSpace

/-- Multiplication by `s`, which is `1` on bonds of conductance 4 and `-1` on the others. -/
def Sg : 𝓗 →L[ℝ] 𝓗 := (2 / 3 * (5 - 2 * w)) • Z - (1 / 3 : ℝ) • 1

theorem Sg_eq (P : 𝓗) : Sg P = (2 / 3 * (5 - 2 * w)) • Z P - (1 / 3 : ℝ) • P := rfl

attribute [irreducible] Sg

@[simp] theorem Sg_Sg (P : 𝓗) : Sg (Sg P) = P := by
  simp only [Sg_eq, map_sub, map_smul, Z_Z, v]
  --> ⊢ (2 / 3 * (5 - 2 * w)) • ((2 / 3 * (5 - 2 * w)) • (w • Z P + (2 * w ^ 2) • P) - (1 / 3) • Z P) - (1 / 3) • ((2 / 3 * (5 - 2 * w)) • Z P - (1 / 3) • P) = P
  have := w_sq
  --> this : 2 * w ^ 2 = 5 * w - 1
  match_scalars <;> grind

theorem inner_Sg (P Q : 𝓗) : ⟪Sg P, Q⟫ = ⟪P, Sg Q⟫ := by
  simp only [Sg_eq, inner_sub_left, inner_sub_right, real_inner_smul_left, real_inner_smul_right, inner_Z]

@[simp] theorem norm_Sg (P : 𝓗) : ‖Sg P‖ = ‖P‖ := by
  rw [norm_eq_sqrt_real_inner, inner_Sg, Sg_Sg, ← norm_eq_sqrt_real_inner]

theorem symm_Sg {P : 𝓗} (h : Symm P) : Symm (Sg P) := Sg_eq P ▸ (h.Z.smul _).sub (h.smul _)

theorem Sg_map (L : E →L[ℝ] E) (P : 𝓗) : Sg (L2.map L P) = L2.map L (Sg P) :=
  L2.ext fun S => by by_cases h : 0 ∈ S <;> simp [Sg_eq, Z_apply, h]

def psi : ℕ → 𝓗
  | 0 => vac
  | j + 1 => K (Sg (psi j))

/-- The moment `t_n`. -/
def mom : ℕ → ℝ
  | 0 => 0
  | n + 1 => ⟪vac, Sg (psi n)⟫

def T2 : ℝ := (value - 2) / (value + 2)

theorem symm_psi : ∀ j, Symm (psi j)
  | 0 => .vac
  | j + 1 => (symm_Sg (symm_psi j)).K

theorem inner_vac_psi (j : ℕ) : ⟪vac, psi j⟫ = if j = 0 then 1 else 0 := by
  cases j <;> simp [psi, ← inner_K]

theorem inner_psi_Sg (i j : ℕ) : ⟪psi i, Sg (psi j)⟫ = mom (i + j + 1) := by
  induction i generalizing j with
  --> ⊢ ⟪psi 0, Sg (psi j)⟫ = mom (0 + j + 1)
  | zero => rw [zero_add, psi, mom]
  --> ih : ∀ (j : ℕ), ⟪psi i, Sg (psi j)⟫ = mom (i + j + 1)
  --> ⊢ ⟪psi (i + 1), Sg (psi j)⟫ = mom (i + 1 + j + 1)
  | succ i ih => rw [psi, inner_K, inner_Sg, ← psi, ih]; congr 1; /-> ⊢ i + j.succ + 1 = i + 1 + j + 1 -/ omega

theorem inner_psi_succ (i j : ℕ) : ⟪psi (i + 1), psi (j + 1)⟫ = ⟪psi i, psi j⟫ - mom (i + 1) * mom (j + 1) := by
  simp [psi, mom, inner_K_K, (symm_Sg (symm_psi _)).apply_empty, real_inner_smul_left, inner_Sg]

theorem norm_psi_sq (j : ℕ) : ‖psi j‖ ^ 2 = 1 - ∑ k ∈ range j, mom (k + 1) ^ 2 := by
  induction j with
  --> ⊢ ‖psi 0‖ ^ 2 = 1 - ∑ k ∈ range 0, mom (k + 1) ^ 2
  | zero => simp [psi]
  --> ih : ‖psi j‖ ^ 2 = 1 - ∑ k ∈ range j, mom (k + 1) ^ 2
  --> ⊢ ‖psi (j + 1)‖ ^ 2 = 1 - ∑ k ∈ range (j + 1), mom (k + 1) ^ 2
  | succ j ih => rw [← real_inner_self_eq_norm_sq] at ih ⊢; rw [inner_psi_succ, ih, sum_range_succ]; /-> ih : ⟪psi j, psi j⟫ = 1 - ∑ k ∈ range j, mom (k + 1) ^ 2  ⊢ 1 - ∑ k ∈ range j, mom (k + 1) ^ 2 - mom (j + 1) * mom (j + 1) = 1 - (∑ x ∈ range j, mom (x + 1) ^ 2 + mom (j + 1) ^ 2) -/ ring

theorem abs_mom_le : ∀ n, |mom n| ≤ 1
  | 0 => by simp [mom]
  | n + 1 => by
    --> ⊢ |mom (n + 1)| ≤ 1
    have h := norm_psi_sq (n + 1)
    --> h : ‖psi (n + 1)‖ ^ 2 = 1 - ∑ k ∈ range (n + 1), mom (k + 1) ^ 2
    have : 0 ≤ ‖psi (n + 1)‖ ^ 2 + ∑ k ∈ range n, mom (k + 1) ^ 2 := by positivity
    rw [sum_range_succ] at h
    --> h : ‖psi (n + 1)‖ ^ 2 = 1 - (∑ x ∈ range n, mom (x + 1) ^ 2 + mom (n + 1) ^ 2)
    exact (sq_le_one_iff_abs_le_one _).1 (by linarith)

theorem mom_one : mom 1 = -1 / 3 := by
  norm_num [mom, psi, Sg_eq, inner_vac, Z_apply, vac_apply]

theorem mom_even (k : ℕ) : mom (2 * k) = 0 := by
  let C := D4.clm ⟨true, true, false⟩
  have hK (P : 𝓗) : K (L2.map C P) = -L2.map C (K P) := by
    refine L2.ext fun S => ?_
    --> S : Finset V  ⊢ (K ((L2.map C) P)) S = (-(L2.map C) (K P)) S
    rcases S.eq_empty_or_nonempty with rfl | hS
    --> ⊢ (K ((L2.map C) P)) ∅ = (-(L2.map C) (K P)) ∅
    · simp
    --> hS : S.Nonempty
    have e (r : V) (p : E) : γ r (C p) = -C (γ r p) := by
      unfold γ; /-> ⊢ (if (r.1 + r.2) % 2 = 0 then gA else gB) (C p) = -C ((if (r.1 + r.2) % 2 = 0 then gA else gB) p) -/ split <;> simp [C, D4.smul_gA, D4.smul_gB, D4.α, D4.β]
    exact (hasSum_K_zero hS _).unique (by simpa [kk_apply, e] using ((hasSum_K_zero hS P).mapL C).neg)
  have h (j : ℕ) : L2.map C (psi j) = (-1 : ℝ) ^ j • psi j := by
    induction j with
    --> ⊢ (L2.map C) (psi 0) = (-1) ^ 0 • psi 0
    | zero => exact L2.ext fun S => by simp [psi, vac_apply, C]
    --> ih : (L2.map C) (psi j) = (-1) ^ j • psi j  ⊢ (L2.map C) (psi (j + 1)) = (-1) ^ (j + 1) • psi (j + 1)
    | succ j ih => rw [psi, ← neg_inj, ← hK, ← Sg_map, ih]; /-> ⊢ K (Sg ((-1) ^ j • psi j)) = -((-1) ^ (j + 1) • K (Sg (psi j))) -/ simp [pow_succ]
  rcases k with _ | k
  --> ⊢ mom (2 * 0) = 0
  · rfl
  --> ⊢ mom (2 * (k + 1)) = 0
  have := congrArg (· ∅ 0) (Sg_map C (psi (2 * k + 1)))
  --> this : ((Sg ((L2.map C) (psi (2 * k + 1)))) ∅).ofLp 0 = (((L2.map C) (Sg (psi (2 * k + 1)))) ∅).ofLp 0
  simp [h, pow_succ] at this
  --> this : -((Sg (psi (2 * k + 1))) ∅).ofLp 0 = (C ((Sg (psi (2 * k + 1))) ∅)).ofLp 0
  exact (inner_vac _).trans (CharZero.neg_eq_self_iff.1 this)

theorem value_pos : 0 < value := by
  rw [value_eq]
  --> ⊢ 0 < c0 * (1 + T) / (1 - T)
  exact div_pos (mul_pos c0_pos (by linarith [T_bounds.1])) (by linarith [T_bounds.2])

theorem T2_den_pos : 0 < 2 - w - w * T := by nlinarith [T_bounds.2, w_pos, w_lt]

theorem T2_eq : T2 = ((2 - w) * T - w) / (2 - w - w * T) := by
  have : 1 - T ≠ 0 := by linarith [T_bounds.2]
  rw [T2, div_eq_div_iff (by linarith [value_pos]) T2_den_pos.ne', value_eq, c0_eq]
  --> ⊢ ((2 - 2 * w) * (1 + T) / (1 - T) - 2) * (2 - w - w * T) = ((2 - w) * T - w) * ((2 - 2 * w) * (1 + T) / (1 - T) + 2)
  field

theorem exists_fixed : ∃ g : 𝓗, g = vac + (1 / 3 : ℝ) • K (Sg g) ∧ ⟪vac, Sg g⟫ = 3 * T2 := by
  have hD := T2_den_pos.ne'
  --> hD : 2 - w - w * T ≠ 0
  obtain ⟨f, hf⟩ : ∃ f, f = vac + K (M vac) := ⟨_, rfl⟩
  have hZ : Z f = M vac := by rw [hf, ← M_eq_iff.1 rfl]
  have hK : K (K (M vac)) = M vac - T • vac := by rw [K_K, M_vac_empty, map_smul, vac]
  have e : Sg ((2 - w) • f - w • Z f) = (3 * (2 - w)) • Z f - (3 * w) • f := by
    simp only [Sg_eq, map_sub, map_smul, Z_Z, v]
    --> ⊢ (2 - w) • ((2 / 3 * (5 - 2 * w)) • Z f - (1 / 3) • f) - w • ((2 / 3 * (5 - 2 * w)) • (w • Z f + (2 * w ^ 2) • f) - (1 / 3) • Z f) = (3 * (2 - w)) • Z f - (3 * w) • f
    have := w_sq
    --> this : 2 * w ^ 2 = 5 * w - 1
    match_scalars <;> grind
  refine ⟨(2 - w - w * T)⁻¹ • ((2 - w) • f - w • Z f), ?_, ?_⟩ <;> rw [map_smul, e, hZ, hf]
  --> ⊢ (2 - w - w * T)⁻¹ • ((2 - w) • (vac + K (M vac)) - w • M vac) = vac + (1 / 3) • K ((2 - w - w * T)⁻¹ • ((3 * (2 - w)) • M vac - (3 * w) • (vac + K (M vac))))
  · simp only [map_smul, map_sub, map_add, hK, K_vac]
    --> ⊢ … = vac + (1 / 3) • (2 - w - w * T)⁻¹ • ((3 * (2 - w)) • K (M vac) - (3 * w) • (0 + (M vac - T • vac)))
    match_scalars <;> field
  --> ⊢ ⟪vac, (2 - w - w * T)⁻¹ • ((3 * (2 - w)) • M vac - (3 * w) • (vac + K (M vac)))⟫ = 3 * T2
  · simp [inner_vac, M_vac_empty, vac_apply, T2_eq]; /-> ⊢ (2 - w - w * T)⁻¹ * (3 * (2 - w) * T - 3 * w) = 3 * (((2 - w) * T - w) / (2 - w - w * T)) -/ field

theorem abs_T2_sub_le (n : ℕ) : |T2 - ∑ k ∈ range (n + 1), mom k / 3 ^ k| ≤ (1 / 3) ^ n / 2 := by
  obtain ⟨g, hg, hT⟩ := exists_fixed
  --> g : 𝓗;  hg : g = vac + (1 / 3) • K (Sg g);  hT : ⟪vac, Sg g⟫ = 3 * T2
  have h : T2 - ∑ k ∈ range (n + 1), mom k / 3 ^ k = ⟪psi n, Sg g⟫ / 3 ^ (n + 1) := by
    induction n with
    --> ⊢ T2 - ∑ k ∈ range (0 + 1), mom k / 3 ^ k = ⟪psi 0, Sg g⟫ / 3 ^ (0 + 1)
    | zero => simp [mom, psi, hT]
    | succ n ih =>
      --> ih : T2 - ∑ k ∈ range (n + 1), mom k / 3 ^ k = ⟪psi n, Sg g⟫ / 3 ^ (n + 1)
      --> ⊢ T2 - ∑ k ∈ range (n + 1 + 1), mom k / 3 ^ k = ⟪psi (n + 1), Sg g⟫ / 3 ^ (n + 1 + 1)
      rw [sum_range_succ, ← sub_sub, ih, mom, psi, inner_K, ← inner_Sg, real_inner_comm _ vac]
      --> ⊢ ⟪Sg (psi n), g⟫ / 3 ^ (n + 1) - ⟪Sg (psi n), vac⟫ / 3 ^ (n + 1) = ⟪Sg (psi n), K (Sg g)⟫ / 3 ^ (n + 1 + 1)
      nth_rw 1 [hg, inner_add_right, real_inner_smul_right]
      --> ⊢ (⟪Sg (psi n), vac⟫ + 1 / 3 * ⟪Sg (psi n), K (Sg g)⟫) / 3 ^ (n + 1) - ⟪Sg (psi n), vac⟫ / 3 ^ (n + 1) = …
      ring
  have h1 : ‖g‖ ≤ 1 + 1 / 3 * ‖g‖ := by nth_grw 1 [hg, norm_add_le, norm_smul, norm_K_le]; /-> ⊢ ‖vac‖ + ‖1 / 3‖ * ‖Sg g‖ ≤ 1 + 1 / 3 * ‖g‖ -/ simp
  have h2 : ‖psi n‖ ≤ 1 := le_of_sq_le_sq (by simp [norm_psi_sq]; positivity) zero_le_one
  grw [h, abs_div, abs_real_inner_le_norm, norm_Sg, h2, show ‖g‖ ≤ 3 / 2 by linarith]
  --> ⊢ 1 * (3 / 2) / |3 ^ (n + 1)| ≤ (1 / 3) ^ n / 2
  apply le_of_eq; simp; /-> ⊢ 3 / 2 / 3 ^ (n + 1) = (3 ^ n)⁻¹ / 2 -/ field

theorem hasSum_mom : HasSum (fun n => mom n / 3 ^ n) T2 := by
  have g := summable_geometric_of_lt_one (r := 1 / 3) (by norm_num) (by norm_num)
  --> g : Summable fun n => (1 / 3) ^ n
  rw [Summable.hasSum_iff_tendsto_nat (g.of_norm_bounded fun n => by simpa [field] using abs_mom_le n),
    ← Filter.tendsto_add_atTop_iff_nat 1, tendsto_iff_dist_tendsto_zero]
  --> ⊢ Filter.Tendsto (fun b => dist (∑ i ∈ range (b + 1), mom i / 3 ^ i) T2) Filter.atTop (nhds 0)
  exact squeeze_zero (fun _ => dist_nonneg) (fun n => (dist_comm ..).trans_le (abs_T2_sub_le n))
    (g.div_const 2).tendsto_atTop_zero

theorem upper_of_T2_le {b : ℝ} (h : T2 ≤ (b - 2) / (b + 2)) (hb : 0 < b := by norm_num) : Upper b := by
  have := value_pos
  --> this : 0 < value
  rw [T2, div_le_div_iff₀ (by positivity) (by positivity)] at h
  --> h : (value - 2) * (b + 2) ≤ (b - 2) * (value + 2)
  unfold Upper; /-> ⊢ value ≤ b -/ linarith

theorem lower_of_le_T2 {b : ℝ} (h : (b - 2) / (b + 2) ≤ T2) (hb : 0 < b := by norm_num) : Lower b := by
  have := value_pos
  --> this : 0 < value
  rw [T2, div_le_div_iff₀ (by positivity) (by positivity)] at h
  --> h : (b - 2) * (value + 2) ≤ (value - 2) * (b + 2)
  unfold Lower; /-> ⊢ b ≤ value -/ linarith

end Rem

end
end

section -- Alg.Series
/-! The generating series of `Rem.mom` is a Möbius transform of that of `tau`. Arithmetic modulo `X ^ 22`. -/

set_option autoImplicit false

noncomputable section

namespace Alg
open Fock Finset PowerSeries
open Rem (Sg psi mom)
open scoped RealInnerProductSpace

def momS : ℝ⟦X⟧ := .mk fun n => mom n / 3 ^ n

theorem Sg_eq_Zh (P : 𝓗) : 3 • Sg P = 2 • Zh P - P := by
  have : w⁻¹ = 5 - 2 * w := inv_eq_of_mul_eq_one_right (by linarith [w_sq])
  rw [Rem.Sg_eq, Zh, smul_apply, this]; /-> ⊢ 3 • ((2 / 3 * (5 - 2 * w)) • Z P - (1 / 3) • P) = 2 • (5 - 2 * w) • Z P - P -/ module

theorem Zh_Zh (P : 𝓗) : Zh (Zh P) = Zh P + 2 • P := by
  have := w_pos
  --> this : 0 < w
  simp only [Zh, smul_apply, map_smul, Z_Z, v]; /-> ⊢ w⁻¹ • w⁻¹ • (w • Z P + (2 * w ^ 2) • P) = w⁻¹ • Z P + 2 • P -/ match_scalars <;> field

theorem mobius {R : Type} [CommRing R] (φ : ℝ⟦X⟧ →+* R) {z u ν : R} (hz : z = φ (C 3⁻¹ * X))
    (h1 : 2 * z = 3 * u + z * u * ν) (h2 : 3 * ν = z + 4 * (z * u * ν)) (n : ℕ) :
    u ^ n ∣ φ momS + ν - (1 + ν * φ momS) * ∑ i ∈ range n, φ (C (tau i)) * u ^ i := by
  obtain ⟨f, hf⟩ : ∃ f : 𝓗 →+ R, ∀ P, f P = φ (.mk fun n => ⟪P, psi n⟫ / 3 ^ n) :=
    ⟨.mk' (fun P => φ (.mk fun n => ⟪P, psi n⟫ / 3 ^ n))
      fun _ _ => by rw [← map_add]; congr; ext; simp [inner_add_left, add_div], fun P => rfl⟩
  have a (P) : z * f (Sg P) = f (K P) + φ (C ⟪vac, P⟫) * φ momS := by
    simp only [hz, hf, ← map_mul, ← map_add]
    --> ⊢ φ (C 3⁻¹ * X * PowerSeries.mk fun n => ⟪Sg P, psi n⟫ / 3 ^ n) = φ ((PowerSeries.mk fun n => ⟪K P, psi n⟫ / 3 ^ n) + C ⟪vac, P⟫ * momS)
    refine congrArg φ (ext ?_)
    --> ⊢ ∀ (n : ℕ), (coeff n) … = (coeff n) …
    rintro (_ | n) <;> simp [mul_assoc, momS, inner_K, psi, mom]
    --> ⊢ 3⁻¹ * (⟪Sg P, psi n⟫ / 3 ^ n) = ⟪P, K (K (Sg (psi n)))⟫ / 3 ^ (n + 1) + ⟪vac, P⟫ * (⟪vac, Sg (psi n)⟫ / 3 ^ (n + 1))
    simp [K_K, inner_sub_right, (Rem.symm_Sg (Rem.symm_psi n)).apply_empty, Rem.inner_Sg, inner_smul_right, inner_vac P, E.inner_eq]
    --> ⊢ 3⁻¹ * (⟪P, Sg (psi n)⟫ / 3 ^ n) = (⟪P, Sg (psi n)⟫ - ⟪vac, Sg (psi n)⟫ * (P ∅).ofLp 0) / 3 ^ (n + 1) + (P ∅).ofLp 0 * (⟪vac, Sg (psi n)⟫ / 3 ^ (n + 1))
    ring
  have b (c : ℝ) : f (c • vac) = φ (C c) :=
    (hf _).trans (congrArg φ (by ext (_ | n) <;> simp [inner_smul_left, Rem.inner_vac_psi]))
  have c : 3 * φ (C 3⁻¹) = 1 := by rw [← map_ofNat (φ.comp C) 3, φ.comp_apply, ← map_mul, ← map_mul]; /-> ⊢ φ (C (OfNat.ofNat 3 * 3⁻¹)) = 1 -/ simp
  refine ⟨z * f (Sg (phi n)) + ν * f (phi n) + (1 + ν * φ momS) * φ (C (tau n)), ?_⟩
  --> ⊢ … = u ^ n * (z * f (Sg (phi n)) + ν * f (phi n) + (1 + ν * φ momS) * φ (C (tau n)))
  induction n with
  --> ⊢ φ momS + ν - (1 + ν * φ momS) * ∑ i ∈ range 0, φ (C (tau i)) * u ^ i = u ^ 0 * (z * f (Sg (phi 0)) + ν * f (phi 0) + (1 + ν * φ momS) * φ (C (tau 0)))
  | zero => simp [a, phi, tau, show f vac = 1 by simpa using b 1]
  | succ n ih =>
    --> ih : φ momS + ν - (1 + ν * φ momS) * ∑ i ∈ range n, φ (C (tau i)) * u ^ i = u ^ n * (z * f (Sg (phi n)) + ν * f (phi n) + (1 + ν * φ momS) * φ (C (tau n)))
    --> ⊢ φ momS + ν - (1 + ν * φ momS) * ∑ i ∈ range (n + 1), φ (C (tau i)) * u ^ i = u ^ (n + 1) * (z * f (Sg (phi (n + 1))) + ν * f (phi (n + 1)) + (1 + ν * φ momS) * φ (C (tau (n + 1))))
    have s (P) : f (Sg P) = φ (C 3⁻¹) * (2 * f (Zh P) - f P) := by
      have := congrArg f (Sg_eq_Zh P)
      --> this : f (3 • Sg P) = f (2 • Zh P - P)
      simp at this; /-> this : 3 * f (Sg P) = 2 * f (Zh P) - f P -/ linear_combination φ (C 3⁻¹) * this - f (Sg P) * c
    have d := a (Zh (phi n))
    --> d : z * f (Sg (Zh (phi n))) = f (K (Zh (phi n))) + φ (C ⟪vac, Zh (phi n)⟫) * φ momS
    rw [← tau, ← phi, s, Zh_Zh, map_add, map_nsmul] at d
    --> d : z * (φ (C 3⁻¹) * (2 * (f (Zh (phi n)) + 2 • f (phi n)) - f (Zh (phi n)))) = f (phi n.succ) + φ (C (tau n.succ)) * φ momS
    have e : z * f (Sg (phi (n + 1))) = f (Zh (phi n)) - φ (C (tau (n + 1))) := by
      simp [a, phi, K_K, phi_empty, ← inner_K, ← vac.eq_1, b]
    rw [sum_range_succ, e]; rw [s] at ih
    --> ih : … = u ^ n * (z * (φ (C 3⁻¹) * (2 * f (Zh (phi n)) - f (phi n))) + ν * f (phi n) + (1 + ν * φ momS) * φ (C (tau n)))
    --> ⊢ φ momS + ν - (1 + ν * φ momS) * (∑ x ∈ range n, φ (C (tau x)) * u ^ x + φ (C (tau n)) * u ^ n) = u ^ (n + 1) * (f (Zh (phi n)) - φ (C (tau (n + 1))) + ν * f (phi (n + 1)) + …)
    linear_combination ih + u ^ n * (u * ν * d + φ (C 3⁻¹) * (f (Zh (phi n)) * h1 + f (phi n) * h2) +
      (u * f (Zh (phi n)) - ν * f (phi n)) * c)

def Trunc : Type := ℝ⟦X⟧ ⧸ Ideal.span {(X : ℝ⟦X⟧) ^ 22} deriving CommRing

def tr : ℝ⟦X⟧ →+* Trunc := Ideal.Quotient.mk _

variable {f g : ℝ⟦X⟧} {N M : ℕ}

theorem tr_eq : tr f = tr g ↔ ∀ n < 22, coeff n f = coeff n g :=
  Ideal.Quotient.eq.trans (by simp [Ideal.mem_span_singleton, X_pow_dvd_iff, sub_eq_zero])

attribute [irreducible] tr

/-- The outer absolute value is for `positivity`. -/
notation "nrm(" N ", " f ")" => |∑ n ∈ range N, (|coeff (R := ℝ) n f|)|

theorem nrm_eq : nrm(N, f) = ∑ n ∈ range N, |coeff n f| := abs_of_nonneg (by positivity)

theorem nrm_mono (h : N ≤ M) : nrm(N, f) ≤ nrm(M, f) := by simp only [nrm_eq]; /-> ⊢ ∑ n ∈ range N, |(coeff n) f| ≤ ∑ n ∈ range M, |(coeff n) f| -/ gcongr

theorem nrm_congr (h : tr f = tr g) (l : N ≤ 22 := by omega) : nrm(N, f) = nrm(N, g) := by
  congr! 3 with n; /-> n : ℕ;  a✝ : n ∈ range N  ⊢ (coeff n) f = (coeff n) g -/ exact tr_eq.1 h n (by grind)

theorem nrm_add : nrm(N, f + g) ≤ nrm(N, f) + nrm(N, g) := by
  simp only [nrm_eq, ← sum_add_distrib]; gcongr; /-> a✝ : n✝ ∈ range N  ⊢ |(coeff n✝) (f + g)| ≤ |(coeff n✝) f| + |(coeff n✝) g| -/ exact abs_add_le ..

theorem nrm_mul' : nrm(N, f * g) ≤ ∑ i ∈ range N, |coeff i f| * nrm(N - i, g) := by
  simp only [nrm_eq, mul_sum, ← sum_range_diag_flip]
  --> ⊢ ∑ n ∈ range N, |(coeff n) (f * g)| ≤ ∑ m ∈ range N, ∑ k ∈ range (m + 1), |(coeff k) f| * |(coeff (m - k)) g|
  gcongr
  --> a✝ : n✝ ∈ range N
  --> ⊢ |(coeff n✝) (f * g)| ≤ ∑ k ∈ range (n✝ + 1), |(coeff k) f| * |(coeff (n✝ - k)) g|
  grw [coeff_mul, abs_sum_le_sum_abs]; /-> ⊢ ∑ i ∈ HasAntidiagonal.antidiagonal n✝, |(coeff i.1) f * (coeff i.2) g| ≤ … -/ simp [Nat.sum_antidiagonal_eq_sum_range_succ_mk]

theorem nrm_mul : nrm(N, f * g) ≤ nrm(N, f) * nrm(N, g) := by
  grw [nrm_mul', nrm_eq (f := f), sum_mul]; gcongr 2; /-> i : ℕ;  a✝ : i ∈ range N  ⊢ |∑ n ∈ range (N - i), |(coeff n) g|| ≤ |∑ n ∈ range N, |(coeff n) g|| -/ exact nrm_mono (by omega)

theorem nrm_sq : nrm(22, f * f) ≤ 2 * (nrm(11, f) * nrm(22, f)) := by
  grw [nrm_mul', sum_range_add _ 11 11, two_mul]
  --> ⊢ ∑ x ∈ range 11, |(coeff x) f| * |∑ n ∈ range (22 - x), |(coeff n) f|| + ∑ x ∈ range 11, |(coeff (11 + x)) f| * |∑ n ∈ range (22 - (11 + x)), |(coeff n) f|| ≤ |∑ n ∈ range 11, |(coeff n) f|| * |∑ n ∈ range 22, |(coeff n) f|| + |∑ n ∈ range 11, |(coeff n) f|| * |∑ n ∈ range 22, |(coeff n) f||
  gcongr 1
  --> ⊢ ∑ x ∈ range 11, |(coeff x) f| * |∑ n ∈ range (22 - x), |(coeff n) f|| ≤ |∑ n ∈ range 11, |(coeff n) f|| * |∑ n ∈ range 22, |(coeff n) f||
  · rw [nrm_eq, sum_mul]; gcongr 2; /-> x : ℕ;  a✝ : x ∈ range 11  ⊢ |∑ n ∈ range (22 - x), |(coeff n) f|| ≤ |∑ n ∈ range 22, |(coeff n) f|| -/ exact nrm_mono (by omega)
  --> ⊢ ∑ x ∈ range 11, |(coeff (11 + x)) f| * |∑ n ∈ range (22 - (11 + x)), |(coeff n) f|| ≤ |∑ n ∈ range 11, |(coeff n) f|| * |∑ n ∈ range 22, |(coeff n) f||
  · rw [mul_comm, nrm_eq, sum_range_add _ 11 11, add_mul, sum_mul, sum_mul]
    --> ⊢ … ≤ ∑ i ∈ range 11, |(coeff i) f| * |∑ n ∈ range 11, |(coeff n) f|| + ∑ i ∈ range 11, |(coeff (11 + i)) f| * |∑ n ∈ range 11, |(coeff n) f||
    refine le_add_of_nonneg_of_le (by positivity) ?_
    --> ⊢ ∑ x ∈ range 11, |(coeff (11 + x)) f| * |∑ n ∈ range (22 - (11 + x)), |(coeff n) f|| ≤ ∑ i ∈ range 11, |(coeff (11 + i)) f| * |∑ n ∈ range 11, |(coeff n) f||
    gcongr 2; /-> x : ℕ;  a✝ : x ∈ range 11  ⊢ |∑ n ∈ range (22 - (11 + x)), |(coeff n) f|| ≤ |∑ n ∈ range 11, |(coeff n) f|| -/ exact nrm_mono (by omega)

inductive Ex
  | c (a : ℚ) | z | odd (l : List ℤ) | add (a b : Ex) | sub (a b : Ex) | mul (a b : Ex)

namespace Ex

instance : Add Ex := ⟨add⟩
instance : Sub Ex := ⟨sub⟩
instance : Mul Ex := ⟨mul⟩

/-- Quicker in the kernel than an `if`. -/
def ifZero (q a b : ℚ) : ℚ := q.rec fun k _ _ _ => k.rec (·.rec a fun _ _ => b) fun _ => b

theorem ifZero_eq (q a b : ℚ) : ifZero q a b = if q.num = 0 then a else b := by obtain ⟨(_ | _) | _, _⟩ := q <;> rfl

def dot (f g : ℕ → ℚ) (n : ℕ) : ℚ := n.rec 0 fun i s => ifZero (f i) s (ifZero (g i) s (s + f i * g i))

@[simp] theorem dot_eq (f g : ℕ → ℚ) (n : ℕ) : dot f g n = ∑ i ∈ range n, f i * g i := by
  induction n; /-> ⊢ dot f g 0 = ∑ i ∈ range 0, f i * g i -/ rfl
  --> a✝ : dot f g n✝ = ∑ i ∈ range n✝, f i * g i  ⊢ dot f g (n✝ + 1) = ∑ i ∈ range (n✝ + 1), f i * g i
  simp only [dot, sum_range_succ, ifZero_eq, Rat.num_eq_zero] at *; grind

open Kern (cached)

def co : Ex → ℕ → ℚ
  | c a, n => if n = 0 then a else 0
  | z, n => if n = 1 then 3⁻¹ else 0
  | odd l, n => if n % 2 = 1 then mkRat (l.getD (n / 2) 0) (9 ^ n) else 0
  | add a b, n => a.co n + b.co n
  | sub a b, n => a.co n - b.co n
  | mul a b, n => cached (fun n => dot (cached a.co) (fun i => cached b.co (n.sub i)) (n + 1)) n

def val : Ex → ℝ⟦X⟧
  | c a => C (a : ℝ)
  | z => C 3⁻¹ * X
  | odd l => .mk ((odd l).co ·)
  | add a b => a.val + b.val
  | sub a b => a.val - b.val
  | mul a b => a.val * b.val

variable (a b : Ex)

@[simp] theorem val_c (q : ℚ) : (c q).val = C (q : ℝ) := rfl
@[simp] theorem val_add : (a + b).val = a.val + b.val := rfl
@[simp] theorem val_sub : (a - b).val = a.val - b.val := rfl
@[simp] theorem val_mul : (a * b).val = a.val * b.val := rfl

theorem coeff_val (h : N < 22) : coeff N a.val = a.co N := by
  induction a generalizing N <;> simp [val, co, coeff_C, coeff_X, apply_ite Rat.cast, *]
  --> a_ih✝ : ∀ {N : ℕ}, N < 22 → (coeff N) a✝.val = ↑(a✝.co N)
  --> b_ih✝ : ∀ {N : ℕ}, N < 22 → (coeff N) b✝.val = ↑(b✝.co N)
  --> ⊢ (coeff N) (a✝.val * b✝.val) = ∑ x ∈ range (N + 1), ↑(a✝.co x) * ↑(b✝.co (N - x))
  rw [coeff_mul, Nat.sum_antidiagonal_eq_sum_range_succ_mk]
  --> ⊢ ∑ k ∈ range N.succ, (coeff (k, N - k).1) a✝.val * (coeff (k, N - k).2) b✝.val = …
  next a b ha hb => exact sum_congr rfl fun i _ => by rw [ha (by grind), hb (by grind)]

theorem tr_val {a b : Ex} (h : ∀ n < 22, a.co n = b.co n) : tr a.val = tr b.val := tr_eq.2 (by simp +contextual [coeff_val, h])

def norm (N : ℕ) : ℚ := ∑ n ∈ range N, |a.co n|

theorem nrm_le {a : Ex} {q : ℚ} (h : a.norm N ≤ q) (l : N ≤ 22 := by omega) : nrm(N, a.val) ≤ q := by
  grw [← h, nrm_eq, norm]; push_cast
  --> ⊢ ∑ n ∈ range N, |(coeff n) a.val| ≤ ∑ x ∈ range N, |↑(a.co x)|
  exact sum_le_sum fun n _ => by rw [coeff_val _ (by grind)]

end Ex

end Alg

end
end

section -- Alg.Linear
/-! The sum of the first moments, as a linear function of the output of a circuit. The numbers come from exp/alg/lam.py. -/

set_option autoImplicit false

noncomputable section

namespace Alg
open Finset PowerSeries

def guess (n : ℕ) : ℚ := if n = 5 then 0.3718327157 else if n = 7 then 1.10817074 else if n = 9 then 2.6446005 else 0

def eta : ℝ := |tau 5 - 0.3718327157| / 4 ^ 5 + |tau 7 - 1.10817074| / 4 ^ 7 + |tau 9 - 2.6446005| / 4 ^ 9

theorem tau_eq_zero {n : ℕ} (h : n % 2 = 0 ∨ n < 5) : tau n = 0 := by
  obtain e | rfl | rfl : 2 * (n / 2) = n ∨ n = 1 ∨ n = 3 := by omega
  exacts [e ▸ tau_even _, tau_one, tau_three]

namespace Ex

def w : Ex := odd [2, -2, -14, -82, -350, -354, 12306, 157902, 1177666, 5061182, -8180942]

def nu : Ex := c 3 * z - c 4 * w

def pow (a : Ex) : ℕ → Ex
  | 0 => a
  | n + 1 => pow a n * w

@[simp] theorem val_pow (a : Ex) (n : ℕ) : (a.pow n).val = a.val * w.val ^ n := by
  induction n <;> simp [pow, pow_succ, mul_assoc, *]

def T : Ex := (c (guess 5) + (c (guess 7) + (c (guess 9)).pow 2).pow 2).pow 5

def D : Ex := (c 1 + T * nu * (T * nu)) * (c 1 + T * nu)

def t : Ex := D * (T - nu)

def L : Ex := D * (c 1 + nu * t)

end Ex

/-- `Numerics.momTable` of table.txt is equal to this by `rfl`. -/
def tangent (p : ℕ) : ℕ :=
  if p = 0 then 768614336404564651 else
  if p = 11 then 811315132871484909 else
  if p = 22 then 887227659923787591 else
  if p = 24 then 1183286515427768049 else
  if p = 33 then 980009637432157535 else
  if p = 35 then 1132678164059566261 else
  … (49 more lines like those above)
  if p = 120 then 1152932511481099676 else
  0

def base (i : ℕ) : ℚ := tangent (11 * i) / 2 ^ 60 - 1

/-- `mom (2 * i + 1)` is nearly `base i + ∑ n, lin i n * (n * tau n)`. -/
def lin (i n : ℕ) : ℚ := if n % 2 = 1 ∧ 5 ≤ n ∧ n ≤ 2 * i + 1 then tangent (11 * i + n / 2) / 2 ^ 60 - 1 else 0

def Ex.slack (i : ℕ) : ℚ := |(t - T * L).co (2 * i + 1) - base i / 3 ^ (2 * i + 1)| +
  ∑ k ∈ range 22, if k % 2 = 0 ∨ k < 5 then 0 else 2 ^ k * |(L.pow k).co (2 * i + 1) - lin i k * k / 3 ^ (2 * i + 1)|

open Ex in
theorem checks : (∀ n < 22, (c 2 * z).co n = (c 3 * w + z * w * nu).co n) ∧ (∀ n < 22, (D * (c 1 - T * nu)).co n = (c 1).co n) ∧
    nu.norm 22 ≤ 1 / 7 ∧ D.norm 11 ≤ 1.01 ∧ (∀ n < 22, ((c 1).pow n).norm 11 ≤ if n < 11 then 1 / 4 ^ n else 0) ∧
    ∑ n ∈ range 11, (1 / 3 ^ (11 + n) + |t.co (11 + n)|) ≤ 1e-5 ∧ ∑ i ∈ range 11, slack i ≤ 1e-18 := by
  decide +kernel

open Ex in
theorem nrm_linear : nrm(22, momS - (t - T * L).val - ∑ k ∈ range 22, C (tau k) * (L.pow k).val) ≤ eta * (eta + 5e-6) := by
  obtain ⟨c1, c2, c3, c4, c5, c6, -⟩ := checks
  --> c1 : ∀ n < 22, (c 2 * z).co n = (c 3 * w + z * w * nu).co n
  --> c2 : ∀ n < 22, (D * (c 1 - T * nu)).co n = (c 1).co n;  c3 : nu.norm 22 ≤ 1 / 7
  --> c4 : D.norm 11 ≤ 1.01;  c5 : ∀ n < 22, ((c 1).pow n).norm 11 ≤ if n < 11 then 1 / 4 ^ n else 0
  --> c6 : ∑ n ∈ range 11, (1 / 3 ^ (11 + n) + |t.co (11 + n)|) ≤ 1e-5
  obtain ⟨δ, hδ⟩ : ∃ δ, δ = ∑ k ∈ range 22, C (tau k - guess k) * ((c 1).pow k).val := ⟨_, rfl⟩
  obtain ⟨d, hd⟩ : ∃ d, d = momS - t.val := ⟨_, rfl⟩
  generalize hρ : momS - _ - _ = ρ
  --> ρ : ℝ⟦X⟧;  hρ : momS - (t - T * L).val - ∑ k ∈ range 22, C (tau k) * (L.pow k).val = ρ
  --> ⊢ |∑ n ∈ range 22, |(coeff n) ρ|| ≤ eta * (eta + 5e-6)
  obtain ⟨e1, e2⟩ : tr d = tr (D.val * (δ + nu.val * momS * δ)) ∧ tr ρ = tr (nu.val * (d * d + momS * -ρ)) := by
    replace c1 := tr_val c1
    --> c1 : tr (c 2 * z).val = tr (c 3 * w + z * w * nu).val
    replace c2 := tr_val c2
    --> c2 : tr (D * (c 1 - T * nu)).val = tr (c 1).val
    have hν : tr nu.val = 3 * tr z.val - 4 * tr w.val := by simp [nu, map_ofNat]
    simp [map_ofNat] at c1 c2
    --> c1 : 2 * tr z.val = 3 * tr w.val + tr z.val * tr w.val * tr nu.val
    --> c2 : tr D.val * (1 - tr T.val * tr nu.val) = 1
    have m := mobius tr (z := tr z.val) rfl c1 (by linear_combination 4 * c1 + 3 * hν) 22
    --> m : tr w.val ^ 22 ∣ tr momS + tr nu.val - (1 + tr nu.val * tr momS) * ∑ i ∈ range 22, tr (C (tau i)) * tr w.val ^ i
    rw [← map_pow, (tr_eq (g := 0)).2 (X_pow_dvd_iff.1 (pow_dvd_pow_of_dvd (X_dvd_iff.2 (by simp [w, Ex.val, co])) _)),
      map_zero, zero_dvd_iff] at m
    --> m : tr momS + tr nu.val - (1 + tr nu.val * tr momS) * ∑ i ∈ range 22, tr (C (tau i)) * tr w.val ^ i = 0
    replace hδ : tr δ = ∑ i ∈ range 22, tr (C (tau i)) * tr w.val ^ i - tr T.val := by
      simp [hδ, sub_mul]; simp [sum_range_succ, guess, T]; /-> ⊢ tr (C 0.3718327157) * tr w.val ^ 5 + tr (C 1.10817074) * tr w.val ^ 7 + tr (C 2.6446005) * tr w.val ^ 9 = (tr (C 0.3718327157) + (tr (C 1.10817074) + tr (C 2.6446005) * tr w.val ^ 2) * tr w.val ^ 2) * tr w.val ^ 5 -/ ring
    simp only [← hρ, hd, val_pow, val_sub, val_mul, map_add, map_sub, map_mul, map_neg, map_sum, map_pow,
      mul_left_comm (tr (C _)), ← mul_sum]
    --> ⊢ tr momS - tr t.val = tr D.val * (tr δ + tr nu.val * tr momS * tr δ) ∧ tr momS - (tr t.val - tr T.val * tr L.val) - tr L.val * ∑ i ∈ range 22, tr (C (tau i)) * tr w.val ^ i = tr nu.val * ((tr momS - tr t.val) * (tr momS - tr t.val) + tr momS * -(tr momS - (tr t.val - tr T.val * tr L.val) - tr L.val * ∑ i ∈ range 22, tr (C (tau i)) * tr w.val ^ i))
    generalize ∑ i ∈ range 22, tr (C (tau i)) * tr w.val ^ i = S at m hδ
    --> S : Trunc;  m : tr momS + tr nu.val - (1 + tr nu.val * tr momS) * S = 0;  hδ : tr δ = S - tr T.val
    --> ⊢ … ∧ … - tr L.val * S = tr nu.val * (… + tr momS * -(… - tr L.val * S))
    have ht : tr t.val = tr D.val * (tr T.val - tr nu.val) := by simp [t]
    have hL : tr L.val = tr D.val * (1 + tr nu.val * tr t.val) := by simp [L]
    rw [hδ, hL, and_iff_left_of_imp fun e => by linear_combination (1 + tr nu.val * tr t.val) * e]
    --> ⊢ tr momS - tr t.val = tr D.val * (S - tr T.val + tr nu.val * tr momS * (S - tr T.val))
    linear_combination tr D.val * m - tr momS * c2 - ht
  have m (n) : |coeff n momS| ≤ 1 / 3 ^ n := by grw [momS, coeff_mk, abs_div, Rem.abs_mom_le]; /-> ⊢ 1 / |3 ^ n| ≤ 1 / 3 ^ n -/ simp
  have b0 : nrm(22, momS) ≤ 3 / 2 := by grw [nrm_eq, sum_le_sum fun n _ => m n]; /-> ⊢ ∑ i ∈ range 22, 1 / 3 ^ i ≤ 3 / 2 -/ norm_num [sum_range_succ]
  have b1 : nrm(11, δ) ≤ eta := by
    trans ∑ k ∈ range 22, |tau k - guess k| * nrm(11, ((c 1).pow k).val)
    --> ⊢ |∑ n ∈ range 11, |(coeff n) δ|| ≤ ∑ k ∈ range 22, |tau k - ↑(guess k)| * |∑ n ∈ range 11, |(coeff n) ((c 1).pow k).val||
    · simp only [nrm_eq, mul_sum]; rw [sum_comm]; gcongr
      --> n✝ : ℕ;  a✝ : n✝ ∈ range 11
      --> ⊢ |(coeff n✝) δ| ≤ ∑ x ∈ range 22, |tau x - ↑(guess x)| * |(coeff n✝) ((c 1).pow x).val|
      grw [hδ, map_sum, abs_sum_le_sum_abs]; /-> ⊢ ∑ i ∈ range 22, |(coeff n✝) (C (tau i - ↑(guess i)) * ((c 1).pow i).val)| ≤ … -/ simp only [coeff_C_mul, abs_mul, le_rfl]
    --> ⊢ ∑ k ∈ range 22, |tau k - ↑(guess k)| * |∑ n ∈ range 11, |(coeff n) ((c 1).pow k).val|| ≤ eta
    grw [sum_le_sum fun k h => mul_le_mul_of_nonneg_left (nrm_le (c5 k (mem_range.1 h))) (abs_nonneg _)]
    --> ⊢ ∑ i ∈ range 22, |tau i - ↑(guess i)| * ↑(if i < 11 then 1 / 4 ^ i else 0) ≤ eta
    simp [sum_range_succ, guess, tau_eq_zero, eta, div_eq_mul_inv]
  have p : 0 ≤ eta := (abs_nonneg _).trans b1
  have l : 11 ≤ 22 := by omega
  have b2 : nrm(11, d) ≤ 1.23 * eta := by
    grw [nrm_congr e1, nrm_mul, nrm_add, nrm_mul, nrm_mul, b1, nrm_le c4, nrm_mono l, nrm_le c3, nrm_mono l, b0]
    --> ⊢ ↑1.01 * (eta + ↑(1 / 7) * (3 / 2) * eta) ≤ 1.23 * eta
    norm_num; /-> ⊢ 101 / 100 * (eta + 3 / 14 * eta) ≤ 123 / 100 * eta -/ linarith
  have b3 : nrm(22, d) ≤ 1.23 * eta + (1e-5 : ℚ) := by
    grw [nrm_eq, sum_range_add _ 11 11, ← nrm_eq, b2, ← c6]; push_cast; gcongr with n h
    --> n : ℕ;  h : n ∈ range 11  ⊢ |(coeff (11 + n)) d| ≤ 1 / 3 ^ (11 + n) + |↑(t.co (11 + n))|
    grw [hd, map_sub, abs_sub, m, coeff_val _ (by simp at h; /-> h : n < 11  ⊢ 11 + n < 22 -/ omega)]
  have b4 := (nrm_congr e2 le_rfl).le
  --> b4 : |∑ n ∈ range 22, |(coeff n) ρ|| ≤ |∑ n ∈ range 22, |(coeff n) (nu.val * (d * d + momS * -ρ))||
  grw [nrm_mul, nrm_add, nrm_sq, nrm_mul, nrm_le c3, b0, b2, b3] at b4
  --> b4 : |∑ n ∈ range 22, |(coeff n) ρ|| ≤ ↑(1 / 7) * (2 * (1.23 * eta * (1.23 * eta + ↑1e-5)) + 3 / 2 * |∑ n ∈ range 22, |(coeff n) (-ρ)||)
  norm_num at b4 ⊢
  --> b4 : |∑ n ∈ range 22, |(coeff n) ρ|| ≤ 1 / 7 * (2 * (123 / 100 * eta * (123 / 100 * eta + 1 / 100000)) + 3 / 2 * |∑ n ∈ range 22, |(coeff n) ρ||)
  --> ⊢ |∑ n ∈ range 22, |(coeff n) ρ|| ≤ eta * (eta + 1 / 200000)
  linarith [sq_nonneg eta]

theorem sum_abs_mom : ∑ i ∈ range 11, |(Rem.mom (2 * i + 1) - base i - ∑ k ∈ range 22, lin i k * (k * tau k)) / 3 ^ (2 * i + 1)| ≤
    eta * (eta + 5e-6) + (1e-18 : ℚ) := by
  grw [← nrm_linear, nrm_eq, ← checks.2.2.2.2.2.2, Rat.cast_sum, ← sum_le_sum_of_subset_of_nonneg
    (show (range 11).image (2 * · + 1) ⊆ range 22 by decide) (f := (|coeff · _|)) (by simp), sum_image (by simp [Set.InjOn]), ← sum_add_distrib]
  --> ⊢ … ≤ ∑ x ∈ range 11, (|(coeff (2 * x + 1)) (momS - (Ex.t - Ex.T * Ex.L).val - ∑ k ∈ range 22, C (tau k) * (Ex.L.pow k).val)| + ↑(Ex.slack x))
  gcongr with i m
  --> i : ℕ;  m : i ∈ range 11  ⊢ … ≤ |(coeff (2 * i + 1)) …| + ↑(Ex.slack i)
  have h : 2 * i + 1 < 22 := by grind
  have s : |((Ex.t - .T * .L).co (2 * i + 1) : ℝ) - base i / 3 ^ (2 * i + 1) +
      ∑ k ∈ range 22, tau k * ((Ex.L.pow k).co (2 * i + 1) - lin i k * k / 3 ^ (2 * i + 1))| ≤ Ex.slack i := by
    grw [abs_add_le, abs_sum_le_sum_abs, Ex.slack]; push_cast; gcongr with k
    --> k : ℕ;  a✝ : k ∈ range 22
    --> ⊢ |…| ≤ ↑(if k % 2 = 0 ∨ k < 5 then 0 else 2 ^ k * |(Ex.L.pow k).co (2 * i + 1) - lin i k * ↑k / 3 ^ (2 * i + 1)|)
    split
    --> h✝ : k % 2 = 0 ∨ k < 5
    --> ⊢ |tau k * (↑((Ex.L.pow k).co (2 * i + 1)) - ↑(lin i k) * ↑k / 3 ^ (2 * i + 1))| ≤ ↑0
    · simp [tau_eq_zero ‹_›]
    --> h✝ : ¬(k % 2 = 0 ∨ k < 5)  ⊢ … ≤ ↑(2 ^ k * …)
    · grw [abs_mul, abs_tau_le]; /-> ⊢ 2 ^ k * |↑((Ex.L.pow k).co (2 * i + 1)) - ↑(lin i k) * ↑k / 3 ^ (2 * i + 1)| ≤ … -/ simp
  grw [← s, ← abs_add_le]
  --> ⊢ … ≤ |… + (↑((Ex.t - Ex.T * Ex.L).co (2 * i + 1)) - ↑(base i) / 3 ^ (2 * i + 1) + ∑ k ∈ range 22, tau k * (↑((Ex.L.pow k).co (2 * i + 1)) - ↑(lin i k) * ↑k / 3 ^ (2 * i + 1)))|
  simp only [map_sub, map_sum, coeff_C_mul, mul_sub, sum_sub_distrib, Ex.coeff_val _ h, momS, coeff_mk, ← mul_div_assoc, ← sum_div]
  --> ⊢ … ≤ |Rem.mom (2 * i + 1) / 3 ^ (2 * i + 1) - … - ∑ x ∈ range 22, tau x * ↑((Ex.L.pow x).co (2 * i + 1)) + (↑((Ex.t - Ex.T * Ex.L).co (2 * i + 1)) - ↑(base i) / 3 ^ (2 * i + 1) + (∑ x ∈ range 22, tau x * ↑((Ex.L.pow x).co (2 * i + 1)) - (∑ i_1 ∈ range 22, tau i_1 * (↑(lin i i_1) * ↑i_1)) / 3 ^ (2 * i + 1)))|
  simp only [mul_comm (tau _), mul_assoc]
  --> ⊢ … ≤ |… - ∑ x ∈ range 22, ↑((Ex.L.pow x).co (2 * i + 1)) * tau x + (… + (∑ x ∈ range 22, ↑((Ex.L.pow x).co (2 * i + 1)) * tau x - (∑ x ∈ range 22, ↑(lin i x) * (↑x * tau x)) / 3 ^ (2 * i + 1)))|
  exact (congrArg abs (by ring)).le

theorem Circuit.Valid.sum_mom {C : Circuit} {K : ℕ} (h : C.Valid K) (hK : K ≤ 10) {wt : ℕ → ℝ} {W : ℝ}
    (hw : ∀ i ≤ K, |wt i * 3 ^ (2 * i + 1)| ≤ W) :
    |∑ i ∈ range (K + 1), wt i * (Rem.mom (2 * i + 1) - base i) - C.output fun n => ∑ i ∈ range (K + 1), wt i * lin i n| ≤
      W * (eta * (eta + 5e-6) + 1e-18) := by
  have := (abs_nonneg _).trans (hw K le_rfl)
  --> this : 0 ≤ W
  rw [h.output_eq hK fun n _ => sum_eq_zero fun i m => by rw [lin, if_neg (by rw [mem_range] at m; omega)]; /-> n : ℕ;  x✝ : n % 2 = 0 ∨ n < 5 ∨ 2 * K + 1 < n;  i : ℕ;  m : i ∈ range (K + 1)  ⊢ wt i * ↑0 = 0 -/ simp]
  --> ⊢ |… - ∑ n ∈ range 22, (∑ x ∈ range (K + 1), wt x * ↑(lin x n)) * (↑n * tau n)| ≤ W * (eta * (eta + 5e-6) + 1e-18)
  simp only [sum_mul, sum_comm (s := range 22), mul_assoc, ← mul_sum, ← sum_sub_distrib, ← mul_sub]
  --> ⊢ |∑ x ∈ range (K + 1), wt x * (Rem.mom (2 * x + 1) - ↑(base x) - ∑ i ∈ range 22, ↑(lin x i) * (↑i * tau i))| ≤ W * (eta * (eta + 5e-6) + 1e-18)
  grw [← Rat.cast_ofScientific 1, ← sum_abs_mom, abs_sum_le_sum_abs, mul_sum,
    ← sum_le_sum_of_subset_of_nonneg (range_mono (show K + 1 ≤ 11 by omega)) fun _ _ _ => by positivity]
  --> ⊢ ∑ i ∈ range (K + 1), |wt i * (Rem.mom (2 * i + 1) - ↑(base i) - ∑ i_1 ∈ range 22, ↑(lin i i_1) * (↑i_1 * tau i_1))| ≤ ∑ i ∈ range (K + 1), W * |(Rem.mom (2 * i + 1) - ↑(base i) - ∑ k ∈ range 22, ↑(lin i k) * (↑k * tau k)) / 3 ^ (2 * i + 1)|
  gcongr with i m
  --> i : ℕ;  m : i ∈ range (K + 1)
  --> ⊢ |wt i * (Rem.mom (2 * i + 1) - ↑(base i) - ∑ i_1 ∈ range 22, ↑(lin i i_1) * (↑i_1 * tau i_1))| ≤ W * |(Rem.mom (2 * i + 1) - ↑(base i) - ∑ k ∈ range 22, ↑(lin i k) * (↑k * tau k)) / 3 ^ (2 * i + 1)|
  grw [← hw i (mem_range_succ_iff.1 m), ← abs_mul]
  --> ⊢ … ≤ |wt i * 3 ^ (2 * i + 1) * (… / 3 ^ (2 * i + 1))|
  exact (congrArg abs (by field)).le

end Alg

end
end

section -- DP.Defs
/-! What all parts of the DP share. See docs/DESIGN.md. -/

set_option autoImplicit false

noncomputable section

namespace DP
open Alg
open Fock (V sgn)

/-- Unverified arrays: data, or tables in hand-written numerics. Only `near` (`kern_near`) comes with a theorem. -/
class Ext where
  (near par colour top circ strand shape geo eng job : ℕ → ℕ)

abbrev D := Dual ℝ

/-- Magnitudes are logarithms in units of 1/256 bit. -/
def ex (l : ℤ) : ℝ := 2 ^ (l / 256 : ℝ)

def nrm (ρ : ℤ) (x : D) : ℝ := |x.a| + |x.b| / ex ρ

def bits (w : ℤ) (lo n : ℕ) : ℤ := w / 2 ^ lo % 2 ^ n

def clamp (lo hi z : ℤ) : ℤ := max lo (min hi z)

variable [Ext]

/-- Tuning parameters. Every theorem holds for all values. -/
def par (k : ℤ) : ℤ := Ext.par k.toNat % 2 ^ 20 - 2 ^ 19

/-- Colours up to 20 are the powers of `K + εJ`. -/
def colourWord (c : ℤ) : ℤ := if c ≤ 20 then c else Ext.colour c.toNat % 2 ^ 35

def elemOf (k : ℕ) : Elem := if k = 0 then .dual else if k = 6 then .epsJ else .kq k

def expo (c : ℤ) (k : ℕ) : ℤ := bits (colourWord c) (5 * k) 5

def colour (c : ℤ) : Line := (List.range 7).flatMap fun k => List.replicate (expo c k).toNat (elemOf k)

def width (c : ℤ) : ℤ := ∑ k ∈ Finset.range 7, expo c k

def lineVal (c : ℤ) (y z : V) : D := (colour c).eval plane y z

/-- A mono word has a colour for each fixed point, and then a power of `σ`. -/
def monoColour (M : ℤ) (i : Fin 5) : ℤ := bits M (11 * i) 11

def monoWidth (M : ℤ) : ℤ := ∑ i, width (monoColour M i)

def monoVal (x : Fin 5 → V) (M : ℤ) (z : V) : D :=
  if ∀ i, x i ≠ z then Dual.const (sgn z ^ (bits M 55 4).toNat) * ∏ i, lineVal (monoColour M i) (x i) z else 0

def convVal (c : ℤ) (G : V → D) (y : V) : D := plane.dsum fun z => lineVal c y z * G z

/-- `j` distinct fixed points, padded to five with copies of the first. -/
structure Fixed (j : ℤ) (x : Fin 5 → V) : Prop where
  card : 2 ≤ j ∧ j ≤ 5
  inj (a b : Fin 5) : (a : ℤ) < j → (b : ℤ) < j → x a = x b → a = b
  pad (a : Fin 5) : j ≤ a → x a = x 0
  small (a : Fin 5) : |(x a).1| < 2 ^ 15 ∧ |(x a).2| < 2 ^ 15

/-- The work for one shape: `n` request words, all in one sector. `logW` is a hint: the log of the shape's own weight. -/
structure Batch where
  (sec logW : ℤ)
  x : Fin 5 → V
  n : ℕ
  req : ℕ → ℤ

def reqTop (r : ℤ) : ℤ := bits r 0 23
def reqPerm (r : ℤ) : ℤ := bits r 23 7

/-- 0: empty. 1: deterministic. 2: sampled. -/
def reqKind (r : ℤ) : ℤ := bits r 30 2

/-- The item is multiplied by `ex (reqWeight r)`. -/
def reqWeight (r : ℤ) : ℤ := bits r 32 16 - 2 ^ 12

/-- After that, its absolute value is at most `ex (reqBound r)`, in units of `L`. -/
def reqBound (r : ℤ) : ℤ := bits r 48 15 - 2 ^ 14

/-- What a request with true value `u` has to be bet against. -/
def stake (r : ℤ) (u : ℝ) : ℝ := if reqKind r = 0 then 0 else if reqKind r = 1 then u else -Real.log (1 - u)

end DP

end
end

section -- Circ.Spec
/-! Reading the tables of the circuit. exp/alg/circ.h is the same in C++.

Each `j` has its own mono, conv, node and lines ids, which start at 0 and go by decreasing importance, with each orbit of `act` in one piece.
Ids are wrapped, so the only read that can fail is that of a top above `secStart nSec`. -/

set_option autoImplicit false

noncomputable section

namespace DP.Circ
open ZC

def nSec : ℤ := 10

/-- Sectors 0 to 3 make up the main sum. The others are `τ₅, -τ₅, τ₇, -τ₇, τ₉, -τ₉`, each over `4 ^ n`. -/
def secJ (s : ℤ) : ℤ := if s < 4 then s % 4 + 2 else 2

def nPerms (j : ℤ) : ℤ := if j < 3 then 2 else if j = 3 then 6 else if j = 4 then 24 else 120

def swapAt (k d a : ℤ) : ℤ := if a = k then k - d % (k + 1) else if a = k - d % (k + 1) then k else a

def permTable (i : ℕ) : ℤ := swapAt 4 (i / 120) (swapAt 3 (i / 30) (swapAt 2 (i / 10) (swapAt 1 (i / 5) (i % 5))))

def permAt (p a : ℤ) : ℤ := permTable ((5 * p + a) % 1024).toNat

/-! ### The fields of a node word -/

def nodeMono (w : ℤ) : ℤ := bits w 42 14
def arity (w : ℤ) : ℤ := bits w 56 2
def kid (w : ℤ) (i : ℕ) : ℤ := sel (i = 0) (bits w 0 14) (sel (i = 1) (bits w 14 14) (bits w 28 14))

/-- The number of vertices, unverified. -/
def sizeHint (w : ℤ) : ℤ := bits w 58 4

variable [Ext]

def cell (i : ℤ) : ℤ := Ext.circ i.toNat

def secStart (s : ℤ) : ℤ := cell (s % 16) % 2 ^ 23

/-! ### The numbers of ids in use. No theorem needs them. Only the first `nRoots` nodes occur as leaves. -/

def nMonos (j : ℤ) : ℤ := cell (16 + j % 8) % 2 ^ 14
def nConvs (j : ℤ) : ℤ := cell (24 + j % 8) % 2 ^ 14
def nNodes (j : ℤ) : ℤ := cell (32 + j % 8) % 2 ^ 20
def nLines (j : ℤ) : ℤ := cell (40 + j % 8) % 2 ^ 16
def nRoots (j : ℤ) : ℤ := cell (48 + j % 8) % 2 ^ 20

/-- A ref `r` is a node or lines id, plus `2 ^ 20` times the type of its orbit. This is the id of its image, by one read from L1. -/
def act (r p : ℤ) : ℤ := (r + cell (2 ^ 19 + 128 * bits r 20 12 + p % 128) % 2 ^ 20) % 2 ^ 20

def monoWord (j m : ℤ) : ℤ := cell (2 ^ 14 * (4 + j % 4) + m % 2 ^ 14) % 2 ^ 59

def convWord (j c : ℤ) : ℤ := cell (2 ^ 14 * (8 + j % 4) + c % 2 ^ 14) % 2 ^ 48
def convNode (j c : ℤ) : ℤ := bits (convWord j c) 0 20
def convColour (j c : ℤ) : ℤ := bits (convWord j c) 32 11
def convOrd (j c : ℤ) : ℤ := bits (convWord j c) 43 5

def nodeWord (j n : ℤ) : ℤ := cell (2 ^ 20 * (1 + j % 4) + n % 2 ^ 20) % 2 ^ 62

def linesField (j l k : ℤ) : ℤ := cell (2 ^ 20 * (5 + j % 4) + 16 * (l % 2 ^ 16) + k % 16)
def linesEps (j l : ℤ) : ℤ := linesField j l 0 % 2

/-- The colour between fixed points `a < b`, or the power of `σ` at `a = b`. -/
def linesAt (j l a b : ℤ) : ℤ := linesField j l (1 + b * (b + 1) / 2 + a) % 2 ^ 11

/-! ### Tops. Their four words can be moved anywhere within the sector. -/

def topWord (t k : ℤ) : ℤ := Ext.top (2 + 4 * t + k % 4).toNat

def coefMant (t : ℤ) : ℤ := 2 ^ 14 * bits (topWord t 0) 0 45 + 2 ^ 13 - 2 ^ 58
def coefLog (t : ℤ) : ℤ := bits (topWord t 0) 45 16 - 2 ^ 15
def nLeaves (t : ℤ) : ℤ := bits (topWord t 0) 61 2
def linesRef (t : ℤ) : ℤ := bits (topWord t 1) 32 32
def leafRef (t : ℤ) (i : ℕ) : ℤ := topWord t (1 + i) % 2 ^ 32

def linesId (t p : ℤ) : ℤ := act (linesRef t) p
def leafId (t p : ℤ) (i : ℕ) : ℤ := act (leafRef t i) p

end DP.Circ

end
end

section -- Circ.Defs
/-! What the tables mean. -/

set_option autoImplicit false

noncomputable section

namespace DP.Circ
open Alg Finset
open Fock (V)

/-- The weight of each order in the main sum. -/
class Known where
  lam : ℕ → ℝ

def perm {k : ℕ} (p : ℤ) (a : Fin k) : Fin 5 := .ofNat 5 (permAt p a).toNat

/-- `Fixed`, for points of any size and type. -/
structure Padded {α : Type} (j : ℤ) (x : Fin 5 → α) : Prop where
  inj (a b : Fin 5) : (a : ℤ) < j → (b : ℤ) < j → x a = x b → a = b
  pad (a : Fin 5) : j ≤ a → x a = x 0

def Undirected {α R : Type} (M : Model α R) : Prop := (∀ q x y, M.K q x y = M.K q y x) ∧ ∀ x y, M.J x y = M.J y x

variable [Ext]

def InSec (s t : ℤ) : Prop := 0 ≤ s ∧ s < nSec ∧ secStart s ≤ t ∧ t < secStart (s + 1)

def sector (s : ℤ) : Finset ℤ := Ico (secStart s) (secStart (s + 1))

def monoOf (j n : ℤ) : ℤ := monoWord j (nodeMono (nodeWord j n))

def nKids (j n : ℤ) : ℕ := (arity (nodeWord j n)).toNat

def kidOf (j n : ℤ) : ℕ → ℤ := kid (nodeWord j n)

def nodeOrd (j n : ℤ) : ℤ := monoWidth (monoOf j n) + ∑ i ∈ range (nKids j n), convOrd j (kidOf j n i)

/-! ### Syntax -/

section
variable (k : ℕ) (j : ℤ)

def monoLine (w : ℤ) (a : ℕ) : Line := List.replicate (if a = 0 then (bits w 55 4).toNat else 0) .sigR ++ colour (bits w (11 * a) 11)

def grow (sub : ℤ → Node k) (n : ℤ) : ℕ → Node k
  | 0 => .mono true (monoLine (monoOf j n) ·)
  | i + 1 => (grow sub n i).graft (colour (convColour j (kidOf j n i))) (sub (kidOf j n i))

def convTree (c : ℕ) : Node k :=
  grow k j (fun d => if d.toNat < c then convTree d.toNat else .mono true fun _ => []) (convNode j c) (nKids j (convNode j c))

def tree (n : ℤ) : Node k := grow k j (convTree k j ·.toNat) n (nKids j n)

/-- `ε` and the power of `σ` at point 0 go on the line from 0 to 1, and the power at `b` on the line from 0 to `b`. -/
def topLine (l : ℤ) (a b : ℕ) : Line :=
  .replicate (if b = 1 then (linesEps j l).toNat else 0) .eps ++ .replicate (if b = 1 then (linesAt j l 0 0).toNat else 0) .sigL ++
    .replicate (if a = 0 then (linesAt j l b b).toNat else 0) .sigR ++ colour (linesAt j l a b)

def topOf (t : ℤ) : Top j.toNat :=
  ⟨fun a b => topLine j (linesRef t) a b, (List.range (nLeaves t).toNat).map fun i => tree _ j (leafRef t i)⟩

end

/-! ### Values in any model -/

section
variable {α R : Type} [CommSemiring R] [DecidableEq α] (M : Model α R) (j : ℤ) (x : Fin 5 → α)

def monoIn (w : ℤ) (z : α) : Dual R :=
  if ∀ i, x i ≠ z then Dual.const (M.sig z ^ (bits w 55 4).toNat) * ∏ i, (colour (monoColour w i)).eval M (x i) z else 0

def nodeIn (n : ℤ) : α → Dual R := (tree 5 j n).eval M x

def convIn (c : ℤ) (y : α) : Dual R := M.dsum fun z => (colour (convColour j c)).eval M y z * nodeIn M j x (convNode j c) z

def linesIn (l : ℤ) : Dual R := ⟨0, 1⟩ ^ (linesEps j l).toNat * ∏ b : Fin 5 with b.1 < j,
  Dual.const (M.sig (x b) ^ (linesAt j l b b).toNat) * ∏ a : Fin 5 with a < b, (colour (linesAt j l a b)).eval M (x a) (x b)

def itemIn (t p : ℤ) : Dual R := linesIn M j x (linesId t p) * ∏ i ∈ range (nLeaves t).toNat, M.dsum (nodeIn M j x (leafId t p i))

end

abbrev nodeVal := nodeIn plane
abbrev linesVal := linesIn plane

/-! ### Coefficients -/

/-- Word 0 is exact. Word 1 is a float, and the kind of weight. -/
def dict (i k : ℤ) : ℤ := cell (cell 15 % 2 ^ 25 + 2 * i + k)

def coefId (t : ℤ) : ℤ := bits (topWord t 2) 32 20

def exactCoef (e : ℤ) : ℤ := bits e 11 49 - 2 ^ 48

def loopsOf (e : ℤ) : List ℕ := .replicate (bits e 5 3).toNat 2 ++ .replicate (bits e 8 3).toNat 4

def termOf (j t : ℤ) : Term := let e := dict (coefId t) 0; ⟨exactCoef e, (e % 32).toNat, loopsOf e, _, topOf j t⟩

def circuit : Circuit := (List.range 4).flatMap fun s : ℕ => (sector s).toList.map (termOf (secJ s))

variable [Known]

def lam (s : ℤ) (n : ℕ) : ℝ := if s < 4 then Known.lam n else (-1) ^ s / (n * 4 ^ n)

def coef (s t : ℤ) : ℝ := lam s (termOf (secJ s) t).order * (termOf (secJ s) t).scalar

def itemVal (s t p : ℤ) (x : Fin 5 → V) : ℝ := coef s t * (itemIn plane (secJ s) x t p).b

def secValue (s : ℤ) : ℝ := ∑ t ∈ sector s, coef s t * (topOf (secJ s) t).value

end DP.Circ

end
end

section -- Circ.Check
/-! The run-time checks of the tables. -/

set_option autoImplicit false

noncomputable section

namespace DP.Circ
open Finset ZC

set_option synthInstance.maxSize 1000

def count (n : ℤ) (P : ℤ → Prop) [DecidablePred P] : ℤ := ∑ i ∈ range (dyn n.toNat), if P i then 1 else 0

abbrev All (n : ℤ) (P : ℤ → Prop) [DecidablePred P] : Prop := count n (¬P ·) = 0

/-- `c → P`, without evaluating `P` in vain. -/
abbrev When (c P : Prop) [Decidable c] [Decidable P] : Prop := (if c then if P then 0 else 1 else 0 : ℤ) = 0

abbrev SameThree (f g : ℕ → ℤ) : Prop :=
  f 0 = g 0 ∧ (f 1 = g 1 ∧ f 2 = g 2 ∨ f 1 = g 2 ∧ f 2 = g 1) ∨ f 0 = g 1 ∧ (f 1 = g 0 ∧ f 2 = g 2 ∨ f 1 = g 2 ∧ f 2 = g 0) ∨
  f 0 = g 2 ∧ (f 1 = g 0 ∧ f 2 = g 1 ∨ f 1 = g 1 ∧ f 2 = g 0)

def field (w k : ℤ) (n : ℕ) : ℤ := w / pow2 (n * k.toNat) % 2 ^ n

variable [Ext]

/-! ### Statistics of a tree. 0–4: legs. 5: size. 6: length. 7: degree of the root. 8: order. 9: spin. -/

def lineStat (c q : ℤ) : ℤ := width c + if q = 9 then ∑ k ∈ range 4, (k + 1) * expo c (k + 2) else 0

/-- Of a mono if `k = 0`, and of a conv if `k = 1`. -/
def hint (k j c q : ℤ) : ℤ := field (cell (2 ^ 14 * (12 + 4 * k + j % 4) + c % 2 ^ 14)) q 5

def stat (j n q : ℤ) : ℤ := hint 0 j (nodeMono (nodeWord j n)) q + ∑ i ∈ range (nKids j n), hint 1 j (kidOf j n i) q

def topStat (j t q : ℤ) : ℤ :=
  (if 5 < q then linesEps j (linesRef t) else 0) + ∑ b ∈ range j.toNat, ((if q = 6 then linesAt j (linesRef t) b b else 0) +
    ∑ a ∈ range b, if q = a ∨ q = b ∨ 5 < q then lineStat (linesAt j (linesRef t) a b) q else 0) +
  ∑ i ∈ range (nLeaves t).toNat, stat j (leafRef t i) q

/-! ### The action -/

/-- The colour and node of kid `i`, moved by `p` unless that is negative. -/
def kidKey (j n p : ℤ) (i : ℕ) : ℤ :=
  if i < nKids j n then
    convColour j (kidOf j n i) + 2 ^ 11 * if p < 0 then convNode j (kidOf j n i) else act (convWord j (kidOf j n i)) p
  else -1

abbrev NodeMoved (j n m p : ℤ) : Prop :=
  bits (monoOf j m) 55 4 = bits (monoOf j n) 55 4 ∧ All 5 (fun a => field (monoOf j m) (permAt p a) 11 = field (monoOf j n) a 11) ∧
  SameThree (kidKey j m (-1)) (kidKey j n p)

def actFaults (j n r : ℤ) : ℤ := count (nPerms j) fun p => ¬NodeMoved j n (act r p) p

abbrev LinesMoved (j l m p : ℤ) : Prop := linesEps j m = linesEps j l ∧
  All j fun b => All (b + 1) fun a => linesAt j m (min (permAt p a) (permAt p b)) (max (permAt p a) (permAt p b)) = linesAt j l a b

/-- The refs of the roots if `k = 0`, and of the lines if `k = 1`. -/
def listed (k j i : ℤ) : ℤ := cell (cell (56 + 8 * k + j) % 2 ^ 25 + i) % 2 ^ 32

/-! ### The checks -/

abbrev MonoOk (j m : ℤ) : Prop :=
  hint 0 j m 8 ≤ 21 ∧ All 5 (fun a => a < j ∨ field (monoWord j m) a 11 = 0) ∧
  All 10 fun q => hint 0 j m q = (if q = 5 then 1 else 0) + ((if q = 6 then bits (monoWord j m) 55 4 else 0) +
    ∑ a ∈ range (dyn 5), if q = a ∨ 5 < q then lineStat (field (monoWord j m) a 11) q else 0)

abbrev ConvOk (j c n w : ℤ) : Prop :=
  (1 ≤ w ∧ 4 ≤ w + stat j n 8 ∧ convOrd j c = min w (stat j n 8)) ∧ (w + stat j n 7) % 2 = 0 ∧
  All (nKids j n) (fun i => kidOf j n i.toNat < c) ∧ actFaults j n (convWord j c) = 0 ∧
  All 10 fun q => hint 1 j c q =
    if q = 8 then convOrd j c else (if 5 < q then lineStat (convColour j c) q else 0) + if q = 7 then 0 else stat j n q

abbrev RootOk (j r : ℤ) : Prop :=
  (stat j r 7 % 2 = 0 ∧ stat j r 7 ≠ 0) ∧ actFaults j r r = 0 ∧ All (nPerms j) fun p => 4 ≤ stat j (act r p) 8 ∧ stat j (act r p) 5 = stat j r 5

def order (t : ℤ) : ℤ := dict (coefId t) 0 % 32

def copies (s t : ℤ) : ℤ := count (secStart (s + 1) - secStart s) fun i =>
  ¬When (leafRef (secStart s + i) 0 = leafRef t 0 ∧ linesRef (secStart s + i) = linesRef t)
    ¬(leafRef (secStart s + i) 1 = leafRef t 1 ∧ leafRef (secStart s + i) 2 = leafRef t 2 ∧
      nLeaves (secStart s + i) = nLeaves t ∧ dict (coefId (secStart s + i)) 0 = dict (coefId t) 0)

abbrev Listed (j t : ℤ) : Prop := (linesRef t % 2 ^ 20 < nLines j ∧ listed 1 j (linesRef t % 2 ^ 20) = linesRef t) ∧
  All (nLeaves t) fun i => leafRef t i.toNat % 2 ^ 20 < nRoots j ∧ listed 0 j (leafRef t i.toNat % 2 ^ 20) = leafRef t i.toNat

abbrev Balanced (j t : ℤ) : Prop := j + topStat j t 5 ≤ 10 ∧ topStat j t 6 ≤ 127 ∧ topStat j t 6 % 2 = 1 ∧ topStat j t 9 % 2 = 1 ∧
  All j fun q => topStat j t q % 2 = 0 ∧ topStat j t q ≠ 0

abbrev Copied (s t : ℤ) : Prop := (s = 0 ∨ s < 4 ∧ 9 < order t ∨ 4 ≤ s ∧ order t = s / 2 * 2 + 1) ∧
  When (order t ≤ 9) (All 2 fun k => copies (if s = 0 then order t - k else 0) t = 1)

def nCoefs : ℤ := cell 14 % 2 ^ 20

abbrev Weighted (s t : ℤ) : Prop := coefId t < nCoefs ∧ dict (coefId t) 1 = topWord t 0 % 2 ^ 61 + 2 ^ 61 * max (s - 3) 0

def sectorFaults (s : ℤ) : ℤ := count (secStart (s + 1) - secStart s) fun i =>
  ¬(Listed (secJ s) (secStart s + i) ∧ Balanced (secJ s) (secStart s + i) ∧ Copied s (secStart s + i) ∧ Weighted s (secStart s + i))

def poolFaults (j : ℤ) : ℤ := count (2 ^ 14) fun c => ¬(MonoOk j c ∧ ConvOk j c (convNode j c) (lineStat (convColour j c) 7))

abbrev RefsOk (j : ℤ) : Prop := All (nRoots j) (fun n => RootOk j (listed 0 j n)) ∧
  All (nLines j) fun l => All (nPerms j) fun p => LinesMoved j (listed 1 j l) (act (listed 1 j l) p) p

/-- The outer loops are short, so that the inner ones run in parallel. -/
def faults (_ : ℕ) : ℕ := if All (2 ^ 11) (lineStat · 7 ≤ 21) ∧ All 4 (fun s => poolFaults (s + 2) = 0 ∧ RefsOk (s + 2)) ∧
  All 5 fun a => All 2 fun b => sectorFaults (2 * a + b) = 0 then 0 else 1

structure Ok : Prop where
  out : faults 0 = 0

end DP.Circ

end
end

section -- Strand.Data
/-! The claims made by exp/strand/gen.cpp. No proof looks inside these definitions. -/

set_option autoImplicit false

noncomputable section

namespace DP.Strand
open Circ

variable [Ext]

def datum (i : ℤ) : ℤ := Ext.strand i.toNat

def header (k : ℤ) : ℤ := datum (20 * 2 ^ 14 + k)

def region (k i : ℤ) : ℤ := datum (header k % 2 ^ 32 + i)

def typeData (t k : ℤ) : ℤ := datum (2 ^ 14 * t + k)
def featureData (row k : ℤ) : ℤ := datum (2 ^ 19 + 40 * row + k)
def profileData (id k : ℤ) : ℤ := datum (2 ^ 20 + 40 * id + k)
def permData (u p : ℤ) : ℤ := datum (21 * 2 ^ 14 + 128 * u + p)
def variantData (j q : ℤ) : ℤ := datum (22 * 2 ^ 14 + 512 * j + q) % 2 ^ 23
def recordData (r k : ℤ) : ℤ := datum (2 ^ 21 + 3 * r + k)
def factData (f k : ℤ) : ℤ := region 33 (16 * f + k)

/-- The fact for leaf `i` of top `t`, and the permutation that takes the leaf to its node. -/
def leafData (j t r i : ℤ) : ℤ :=
  let p := bits (recordData r 2) 12 7
  let w := region (32 + j) (nRoots j * bits (recordData r 2) 19 4 + leafId t p i.toNat)
  w % 2 ^ 20 + 2 ^ 20 * (permData (bits w 20 7) p % 128)

def shellData (h k : ℤ) : ℤ := Ext.shape (4 * h + k).toNat
def nearData (i : ℤ) : ℤ := Ext.shape i.toNat

attribute [irreducible] header typeData featureData profileData variantData recordData factData leafData shellData nearData

end DP.Strand

end
end

section -- Strand.Spec
/-! Evaluating the static bounds. -/

set_option autoImplicit false

noncomputable section

namespace DP.Strand
open Circ Finset ZC
open Fock (V)

/-! ### Rows describe the offset between two points: exactly, or by a lower bound on its length. -/

def sup (r : V) : ℤ := max |r.1| |r.2|

def sqd (x y : V) : ℤ := |x.1 - y.1| ^ 2 + |x.2 - y.2| ^ 2

/-- A log of at least `1 / n`. -/
def invLog (n : ℤ) : ℤ := lg ((2 ^ 62 - 1) / n + 1) - 62 * 256

def level (n : ℤ) : ℤ := 8256 + clamp 0 240 (-invLog n / 32)

def nearRow (r : V) : ℤ := sup r * (sup r + 1) / 2 + min |r.1| |r.2|

def rowOf (r : V) : ℤ := if sup r < 128 then min (nearRow r) 8255 else level (sqd r 0)

/-! ### Edges are pairs of fixed points. -/

def edge (a b : ℤ) : ℤ := max a b * (max a b - 1) / 2 + min a b

def nEdges (j : ℤ) : ℤ := j * (j - 1) / 2

def hiEnd (e : ℤ) : ℤ := if e < 1 then 1 else if e < 3 then 2 else if e < 6 then 3 else 4

def loEnd (e : ℤ) : ℤ := (e - nEdges (hiEnd e)) % 4

def turnTable (i : ℕ) : ℤ := edge (permAt (bits i 4 7) (loEnd (i % 16))) (permAt (bits i 4 7) (hiEnd (i % 16))) % 10

def turn (p e : ℤ) : ℤ := turnTable (16 * p + e).toNat

/-- A row for each edge, and a log by which all bounds are multiplied. -/
structure Env where
  (j scale a b c : ℤ)

def Env.of (j scale : ℤ) (f : ℕ → ℕ → ℤ) : Env :=
  ⟨j, scale, f 0 1 + 2 ^ 14 * f 0 2 + 2 ^ 28 * f 1 2 + 2 ^ 42 * f 0 3, f 1 3 + 2 ^ 14 * f 2 3 + 2 ^ 28 * f 0 4 + 2 ^ 42 * f 1 4,
    f 2 4 + 2 ^ 14 * f 3 4⟩

def Env.row (E : Env) (e : ℤ) : ℤ :=
  let w := if e < 4 then E.a else if e < 8 then E.b else E.c
  let v := if e % 4 < 2 then w else w / 2 ^ 28
  (if e % 2 = 0 then v else v / 2 ^ 14) % 2 ^ 14

/-! ### A stored bound has three words: a log, a ratio `b / a`, and a profile for each edge. -/

def logAt (w : ℤ → ℤ) : ℤ := bits (w 0) 0 15 - 28672

def ratioAt (w : ℤ → ℤ) : ℤ := 4 * bits (w 0) 15 13

def idAt (pow : ℕ → ℕ) (w : ℤ → ℤ) (e : ℤ) : ℤ := w ((e + 2) / 5) / pow (52 - 12 * min e ((e + 2) % 5)).toNat % 2 ^ 10

variable [Ext]

/-- A lower bound on the number of strands in group `k`, or an upper bound for group `k - 20`. -/
def profile (id k : ℤ) : ℤ := profileData id k % 64

/-- What each of them takes from the log, or adds to the ratio. -/
def feature (row k : ℤ) : ℤ := featureData row k % 2 ^ 40

def dot (v f : ℤ → ℤ) (lo : ℤ) : ℤ := ∑ k ∈ range (dyn 20), v (k + lo) * f (k + lo)

def table (i : ℕ) : ℤ :=
  let part := dot (profile (bits i 0 10)) (feature (bits i 10 14))
  min (part 0) 50000 + 2 ^ 19 * min (part 20) (2 ^ 40)

def evalAt (E : Env) (p : ℤ) (w : ℤ → ℤ) : ℤ :=
  let f (e : ℤ) := table (2 ^ 10 * E.row (turn p e) + idAt (2 ^ ·) w e).toNat
  let S := f 0 + if E.j < 3 then 0 else f 1 + f 2 + if E.j < 4 then 0 else f 3 + f 4 + f 5 + if E.j < 5 then 0 else f 6 + f 7 + f 8 + f 9
  logAt w - S % 2 ^ 19 + lg (ratioAt w + S / 2 ^ 19)

/-! ### A *record* is a bound on one top. An item has three of them, and its *id* is the low part of a request. -/

def recordOf (j id k : ℤ) : ℤ := reqTop id + variantData j (3 * reqPerm id + k)

/-- The log of the bound, and 12 bits of advice. -/
def item (E : Env) (id k : ℤ) : ℤ :=
  let w := recordData (recordOf E.j id k)
  w 2 % 2 ^ 12 + 2 ^ 12 * (E.scale + evalAt E (reqPerm id) w)

/-- Two points can always be swapped by an isometry, so one permutation with twice the weight is enough. -/
def nTurns (j : ℤ) : ℤ := if j < 3 then 1 else nPerms j

def nTops (s : ℤ) : ℤ := max (secStart (s + 1) - secStart s) 0

def nItems (s : ℤ) : ℤ := nTops s * nTurns (secJ s)

def idOf (s i : ℤ) : ℤ := (secStart s + i / nTurns (secJ s) + 2 ^ 23 * (i % nTurns (secJ s))) % 2 ^ 30

def topScale (s : ℤ) : ℤ := par (200 + s) % 2 ^ 14 + if secJ s < 3 then 1024 else 768

end DP.Strand

end
end

section -- Line.Spec
/-! Values and bounds of lines and monos. Their theorems are in Line/Api. -/

set_option autoImplicit false

noncomputable section

namespace DP.Line
open Alg ZC Finset
open Fock (V)

def hi (r : V) : ℤ := max |r.1| |r.2|

def lo (r : V) : ℤ := min |r.1| |r.2|

def n2 (r : V) : ℤ := hi r * hi r + lo r * lo r

/-- Shows zc a bound that holds anyway. -/
def cap (n N M a : ℤ) : ℤ := if n < N then min a M else a

def flip (s a : ℤ) : ℤ := if s % 2 = 0 then a else -a

/-- `P i` for `0 ≤ i < n`, as a loop. -/
abbrev All (n : ℤ) (P : ℤ → Prop) [DecidablePred P] : Prop := ∑ i ∈ range (dyn n.toNat), sel (P i) 0 1 = 0

/-- A monotone log of at least `ex k + 1 / ex ρ`. -/
def withJ (k ρ : ℤ) : ℤ := lgAdd (4 * ((k + 3) / 4)) (4 * -(ρ / 4))

/-- In bounds, `K_q` counts as `ex (ringLog q)` times `K`. -/
def ringLog (q : ℤ) : ℤ := if q < 2 ∨ 5 < q then 0 else 256 * q + 384

def choose {α : Type} (first : α) (p : Prop) [Decidable p] (u v : Dual ℤ) : Dual ℤ :=
  ⟨seq first (if p then u.a else v.a), seq first (if p then u.b else v.b)⟩

def comp (k : ℤ) (v : Dual ℤ) : ℤ := if k = 0 then v.a else v.b

@[irreducible] def mulPowStep (f : ℕ → Dual ℤ → ℤ) (n : ℕ) (k : ℤ) (u v : Dual ℤ) : ℤ := seq (dmul u v) <| if n ≤ 1 then comp k (dmul u v) else f (n - 1) (dmul u v)

def mulPow (n : ℕ) (k : ℤ) (u v : Dual ℤ) : ℤ := mulPowStep (fun m w => if m < n then mulPow m k u w else 0) n k u v

def rough (a : ℤ) : ℤ := (unit a + 2 ^ 27) / 2 ^ 28

def roughen (v : Dual ℤ) : Dual ℤ := ⟨rough v.a, rough v.b⟩

/-- `v` and the result have unit `2 ^ 30`. -/
def rmul (u v : Dual ℤ) : Dual ℤ :=
  let f (a : ℤ) := clamp (-2 ^ 30) (2 ^ 30) ((a + 2 ^ 29) / 2 ^ 30)
  ⟨f (rough u.a * v.a), f (rough u.a * v.b + rough u.b * v.a)⟩

/-- The index in the tables. What is out of range goes to an edge, which isn't filled. -/
def place (c : ℤ) (r : V) (ρ : ℤ) : ℤ :=
  let x := (r.1 + 127) % 2 ^ 32
  let y := (r.2 + 127) % 2 ^ 32
  seq (ρ / 512) <| if c = 0 then 0 else if c < 0 ∨ ρ < 1024 ∨ ρ % 512 ≠ 0 ∨ 2 ^ 31 < hi r then 33024 else
  if x < 255 ∧ y < 255 ∧ c < 63 ∧ ρ / 512 < 12 then 33025 * (64 * (ρ / 512 - 2) + c) + |257 * (x - 127) + (y - 127)| else 33024

def atPlace (f : ℤ → V → ℤ → ℤ) (p : ℤ) : ℤ :=
  f (p / 33025 % 64) ((p % 33025 + 128) / 257, (p % 33025 + 128) % 257 - 128) (1024 + 512 * (p / 33025 / 64))

variable [Ext]

/-! ### Bounds -/

def datum (i : ℤ) : ℤ := Ext.geo i.toNat % 2 ^ 13

@[irreducible] def dropStep (f : ℕ → ℤ) (n : ℤ) : ℤ := if n < 2 ^ 14 then datum n else cap n (2 ^ 44) (2 ^ 14) (f (n / 4).toNat + 512)

def drop (n : ℕ) : ℤ := dropStep (fun m => if m < n then drop m else 0) n

/-- A log of `|K r|`, for all `r` with `n ≤ n2 r`. -/
def kbar (n : ℤ) : ℤ := -260 - dropStep drop n

def klin (r : V) : ℤ := if hi r < 128 then -260 - datum (2 ^ 14 + 136 * hi r + lo r) else kbar (n2 r)

def klog (r : V) (ρ : ℤ) : ℤ := sel ((r.1 + r.2) % 2 = 0) (withJ (klin r) ρ) (klin r)

def cst (c : ℤ) : ℤ := ∑ k ∈ range 7, expo c k * ringLog k

def quickWidth (c : ℤ) : ℤ := if 0 ≤ c ∧ c ≤ 20 then c else width c

def quickCst (c : ℤ) : ℤ := if 0 ≤ c ∧ c ≤ 20 then 0 else cst c

def lineLog (c : ℤ) (r : V) (ρ : ℤ) : ℤ := quickCst c + quickWidth c * klog r ρ

def rel (q : ℤ) (r : V) : ℤ := Kern.hRel Ext.near q r.1 r.2

abbrev GoodRadius (n : ℤ) : Prop :=
  kbar (n + 1) ≤ kbar n ∧ (n < 64 ∨ kbar (4 * n) ≤ kbar n - 512) ∧ (n < 4096 ∨ 637 * 2 ^ 58 / 1000 / n < lin (kbar n))

abbrev GoodOffset (r : V) : Prop :=
  klin r ≤ kbar (n2 r) ∧ 2 ^ 53 / max 1 (n2 r) < lin (klin r) ∧
    All 5 fun q => (|rel (q + 1) r| + 32) / max 1 (n2 r) < lin (klin r + ringLog (q + 1)) / 4

def faults : ℕ := if All (2 ^ 14) fun n => GoodRadius n ∧ GoodOffset (n / 128, n % 128) then 0 else 1

/-! ### Lines -/

/-- `hq q r / ex k`. -/
def quot (q : ℤ) (r : V) (k : ℤ) : ℤ :=
  let n := max 1 (n2 r)
  let e := cap n (2 ^ 44) 44 (max 0 (-(k / 256) - 6))
  256 * clamp (-2 ^ 50) (2 ^ 50) (Kern.fmul (max 0 <| scale (unit (Kern.fdiv (min (pow44 e.toNat) n) n)) (-k - 256 * (e + 6))) (rel q r))

def jay (r : V) (ρ : ℤ) : ℤ := if 0 < hi r ∧ (r.1 + r.2) % 2 = 0 then lin (-ρ - klog r ρ) else 0

def elem (e : ℕ) (y z : V) (ρ : ℤ) : Dual ℤ :=
  ⟨if e = 6 then 0 else flip (min ((y.1 + y.2) % 2) ((z.1 + z.2) % 2)) (quot (max e 1) (y - z) (klog (y - z) ρ + ringLog e)),
    if e % 6 = 0 then jay (y - z) ρ else 0⟩

def mulElem (c : ℤ) (y z : V) (ρ : ℤ) (e : ℕ) (v : Dual ℤ) : Dual ℤ :=
  let n := (expo c e).toNat
  let u := choose (klog (y - z) ρ, jay (y - z) ρ) (n = 0) 0 (elem e y z ρ)
  choose (u, v) (n = 0) v ⟨mulPow n 0 u v, mulPow n 1 u v⟩

def slowPart (k c : ℤ) (y z : V) (ρ : ℤ) : ℤ := comp k ((List.range 7).foldr (mulElem c y z ρ) ⟨2 ^ 58, 0⟩)

def radius (c ρ : ℤ) : ℤ := min (lin (ρ / 2 + par 170 - 58 * 256)) (par (sel (c ≤ 20) 171 172) % 4096 / max 1 (width c))

def logs (i : ℕ) : ℤ := atPlace (fun c r ρ => if c < 63 ∧ hi r < min 128 (radius c ρ) then lineLog c r ρ else 2 ^ 18) i

def parts (i : ℕ) : ℤ :=
  let p : ℤ := i / 2 % 21136000
  let y : V := (i / 2 / 21136000, 0)
  if logs p.toNat = 2 ^ 18 then 0 else atPlace (fun c r => slowPart (i % 2) c y (y - r)) p

def tableLog (c : ℤ) (y z : V) (ρ : ℤ) : ℤ := seq (y, z) <| logs (place c (y - z) ρ).toNat

def tablePart (k c : ℤ) (y z : V) (ρ : ℤ) : ℤ := parts (2 * (place c (y - z) ρ + 21136000 * ((y.1 + y.2) % 2)) + k).toNat

def keyLog (c : ℤ) (y z : V) (ρ : ℤ) : ℤ := if tableLog c y z ρ = 2 ^ 18 then lineLog c (y - z) ρ else tableLog c y z ρ

def linePart (k c : ℤ) (y z : V) (ρ : ℤ) : ℤ := if tableLog c y z ρ = 2 ^ 18 then slowPart k c y z ρ else tablePart k c y z ρ

def line (c : ℤ) (y z : V) (ρ : ℤ) : Dual ℤ := ⟨linePart 0 c y z ρ, linePart 1 c y z ρ⟩

/-- The `fast` versions only read the tables, and leave out the fifth fixed point. -/
def logFrom (fast : Bool) (i : Fin 5) (c : ℤ) (y z : V) (ρ : ℤ) : ℤ :=
  if fast then if i = 4 then 0 else tableLog c y z ρ else if c = 0 then 0 else keyLog c y z ρ

/-- `mul (line c y z ρ) v`. -/
def times (fast : Bool) (mul : Dual ℤ → Dual ℤ → Dual ℤ) (i : Fin 5) (c : ℤ) (y z : V) (ρ : ℤ) (v : Dual ℤ) : Dual ℤ :=
  if fast ∧ i = 4 then v else
  let u : Dual ℤ := if fast then ⟨tablePart 0 c y z ρ, tablePart 1 c y z ρ⟩ else choose c (c = 0) 0 (line c y z ρ)
  choose (u, v) (c = 0) v (mul u v)

/-! ### Monos -/

def monoLog (x : Fin 5 → V) (M : ℤ) (z : V) (ρ : ℤ) : ℤ := ∑ i, keyLog (monoColour M i) (x i) z ρ

abbrev Tabled (x : Fin 5 → V) (M : ℤ) (z : V) (ρ : ℤ) : Prop :=
  let l (i : Fin 5) := tableLog (monoColour M i) (x i) z ρ
  ¬(l 0 = 2 ^ 18 ∨ l 1 = 2 ^ 18 ∨ l 2 = 2 ^ 18 ∨ l 3 = 2 ^ 18) ∧ monoColour M 4 = 0

def quickMonoLog (fast : Bool) (x : Fin 5 → V) (M : ℤ) (z : V) (ρ : ℤ) : ℤ := ∑ i, logFrom fast i (monoColour M i) (x i) z ρ

def signed (M : ℤ) (z : V) (v : Dual ℤ) : Dual ℤ := let s := bits M 55 1 * ((z.1 + z.2) % 2); ⟨flip s v.a, flip s v.b⟩

def monoWith (f : Fin 5 → ℤ → V → V → ℤ → Dual ℤ → Dual ℤ) (x : Fin 5 → V) (M : ℤ) (z : V) (ρ : ℤ) (v : Dual ℤ) : Dual ℤ :=
  (List.finRange 5).foldr (fun i => f i (monoColour M i) (x i) z ρ) v

def roughMono (fast : Bool) (x : Fin 5 → V) (M : ℤ) (z : V) (ρ t : ℤ) : Dual ℤ :=
  monoWith (times fast rmul) x M z ρ (roughen (signed M z ⟨lin (quickMonoLog fast x M z ρ - t), 0⟩))

def slowMono (x : Fin 5 → V) (M : ℤ) (z : V) (ρ t : ℤ) : Dual ℤ :=
  monoWith (fun _ c y z ρ => dmul (line c y z ρ)) x M z ρ (signed M z ⟨lin (monoLog x M z ρ - t), 0⟩)

end DP.Line

end
end

section -- Strand.Check
/-! The run-time checks of the static bounds. -/

set_option autoImplicit false

noncomputable section

namespace DP.Strand
open Circ Finset ZC
open Fock (V)

set_option synthInstance.maxSize 1000

def fault (P : Prop) [Decidable P] : ℤ := if P then 0 else 1

abbrev Octant (P : V → Prop) [DecidablePred P] : Prop := All 128 fun a => All (a + 1) fun b => P (a, b)

def sumTo (n : ℤ) (f : ℤ → ℤ) : ℤ := ∑ i ∈ range (dyn n.toNat), f i

def sumToThree (n : ℤ) (f : ℤ → ℤ) : ℤ := ∑ i ∈ range 3, sel (i < n) (f i) 0

structure Bound where
  (log ratio : ℤ)
  vec : ℤ → ℤ → ℤ

namespace Bound

def add (A B : Bound) : Bound := ⟨A.log + B.log, A.ratio + B.ratio, fun e k => A.vec e k + B.vec e k⟩

def sum (S : (ℤ → ℤ) → ℤ) (B : ℤ → Bound) : Bound :=
  ⟨S fun i => (B i).log, S fun i => (B i).ratio, fun e k => S fun i => (B i).vec e k⟩

def comap (B : Bound) (p : ℤ) : Bound := ⟨B.log, B.ratio, fun e => B.vec (turn p e)⟩

abbrev Le (j : ℤ) (A B : Bound) : Prop := A.log ≤ B.log ∧ A.ratio ≤ B.ratio ∧
  All (nEdges j) fun e => All 40 fun k => (20 ≤ k ∨ B.vec e k ≤ A.vec e k) ∧ (k < 20 ∨ A.vec e k ≤ B.vec e k)

end Bound

variable [Ext]

/-! ### Types are majorants of a strand. The first 7 of the 19 are the elementary lines. -/

def entry (t k : ℤ) : ℤ := typeData t k % 2 ^ 15 - 2 ^ 14

def far (t : ℤ) : ℤ := entry t 8256
def bLog (t : ℤ) (r : V) : ℤ := entry t (8257 + (r.1 + r.2) % 2)
def bMax (t : ℤ) : ℤ := max (entry t 8257) (entry t 8258)
def unitLog (t : ℤ) : ℤ := entry t 8259
def loopLog (t : ℤ) : ℤ := entry t 8260
def loopRatio (t : ℤ) : ℤ := entry t 8261 % 2 ^ 10 + 1
def convert (s t : ℤ) : ℤ := entry s (8262 + t)

def amp (t : ℤ) (r : V) : ℤ := if sup r < 128 then entry t (rowOf r) else far t + invLog (sqd r 0)

/-- The exponent of type `t` in colour `c`. -/
def copies (c t : ℤ) : ℤ := if t < 7 then field (colourWord c) t 5 else 0

def colourLog (c : ℤ) : ℤ := entry 19 (4096 + c)

abbrev ElemOk (t q : ℤ) : Prop := (t % 6 ≠ 0 ∨ 0 ≤ entry t 8257) ∧ (t = 6 ∨ 290 * q - 399 ≤ far t ∧
  Octant fun r => |Line.rel q r| < 2 ^ 62 ∧ lg (|Line.rel q r| + 1000) + invLog (max 1 (sqd r 0)) ≤ amp t r + 56 * 256)

def misfit (t row a b : ℤ) : ℤ :=
  let w := table (2 ^ 10 * row + t).toNat
  fault (w % 2 ^ 19 < 50000 ∧ 0 < w / 2 ^ 19 ∧ max a (b + invLog (w / 2 ^ 19)) ≤ unitLog t - w % 2 ^ 19)

abbrev TypeOk (t : ℤ) : Prop := profile t 0 = 1 ∧
  (All 19 fun u => All 8259 fun k => entry t k ≤ convert t u + entry u k) ∧
  (All 241 fun l => misfit t (8256 + l) (far t - 32 * max l 112) (bMax t) = 0) ∧
  Octant fun r => (sup r ≤ 24 ∨ amp t r + lg (sqd r 0) ≤ far t) ∧ (sup r = 0 ∨ misfit t (rowOf r) (amp t r) (bLog t r) = 0 ∧
    All (lg (sqd r 0) / 32 + 1) fun l => misfit t (8256 + l) (amp t r) (bLog t r) = 0)

abbrev ColourOk (c : ℤ) : Prop := colourLog c = sumTo 7 (fun t => copies c t * unitLog t) ∧
  All 40 fun k => profile (4096 + c) k = sumTo 7 fun t => copies c t * profile t k

/-! ### A rule bounds the `ℓ^p` norm of the product of two strands, as a function of their common end. -/

/-- 0–2: types. 3: constant. 4: `p`. 5–8: the terms of the `b` part, by parity. -/
def rule (i k : ℤ) : ℤ := entry 19 (16 * i + k)

def ruleType (i k : ℤ) : ℤ := rule i k % 19
def rulePower (i : ℤ) : ℤ := rule i 4 % 2 ^ 14 + 2
def nRules : ℤ := header 38 % 64

def other (mode t : ℤ) (r : V) : ℤ :=
  if mode = 3 then bLog t r else if mode = 2 then far t + 10 * (|r.1| + |r.2|) else if mode = 1 ∧ sup r ≤ 24 then -2 ^ 15 else amp t r

def grid (i : ℕ) : ℤ := other (bits i 16 2) (bits i 18 5) (bits i 8 8 - 32, bits i 0 8 - 32)

def look (mode t : ℤ) (r : V) : ℤ := grid (2 ^ 18 * t + 2 ^ 16 * mode + 256 * (r.1 + 32) + (r.2 + 32)).toNat

def outside (mode t : ℤ) (r : V) : ℤ :=
  if mode = 3 then bMax t else far t + 512 + if mode = 2 then 0 else invLog (max (sqd r 0) 2500)

def window (i side mode l : ℤ) (r : V) : ℤ :=
  let s := ruleType i side
  let t := ruleType i (1 - side)
  up' (rulePower i * (far s + outside mode t r - l - 2377) + 2904) +
    sumTo 49 fun x => sumTo 49 fun y => up (rulePower i * (look 0 s (x - 24, y - 24) + look mode t (r - (x - 24, y - 24)) - l))

abbrev RuleOk (i t : ℤ) : Prop :=
  (Octant fun r => sumTo 2 (fun k => window i k k (rule i 3 + if sup r = 0 then loopLog t else amp t r) r) < 2 ^ 56) ∧
  sumTo 2 (window i · 2 (rule i 3 + far t) 0) < 2 ^ 56 ∧ entry t 8257 + invLog (loopRatio t) ≤ loopLog t ∧
  All 2 fun e => lgAdd (rule i (5 + 2 * e)) (rule i (6 + 2 * e)) ≤ rule i 3 + entry t (8257 + e) ∧
    All 2 fun k => window i k 3 (rule i (5 + k + 2 * e)) (e, 0) < 2 ^ 56

noncomputable def typeFaults (n : ℤ) : ℤ := fault <| (All (8497 * 2 ^ 10) fun i => table i.toNat < 2 ^ 59) ∧ (All 7 fun t => ElemOk t (max (t % 6) 1)) ∧
  All 19 TypeOk ∧ All (2 ^ 11) ColourOk ∧ All n fun i => RuleOk i (ruleType i 2)

/-! ### A fact bounds a conv, or with colour 0 a leaf, by joining the strands at its root in pairs. -/

def stored (w : ℤ → ℤ) (base : ℤ := 0) : Bound := ⟨logAt w, ratioAt w, fun e => profile (base + idAt pow2 w e)⟩

def factBound (f : ℤ) : Bound := stored (factData f) 8192

def nFacts : ℤ := header 32 % 2 ^ 20
def factNode (f : ℤ) : ℤ := bits (factData f 3) 0 20
def factColour (f : ℤ) : ℤ := bits (factData f 3) 20 11
def factJ (f : ℤ) : ℤ := bits (factData f 3) 31 2 + 2
def nPairs (f : ℤ) : ℤ := bits (factData f 3) 33 4 + 2
def kidFact (f i : ℤ) : ℤ := field (factData f 4) i 20

/-- Strands are `19 * end + type`, and end 5 is the parent. 0, 1: the inputs. 2: the output, if it goes to the parent. 3: the rule. -/
def pair (f i : ℤ) (k : ℕ) : ℤ := bits (factData f (5 + i)) (7 * k) 7

def uses (f : ℤ) (k : ℕ) (strand : ℤ) : ℤ := count (nPairs f) (pair f · k = strand)

def mismatch (f j n c : ℤ) : ℤ := fault ((0 ≤ f ∧ f < nFacts) ∧ factJ f = j ∧ factNode f = n ∧ factColour f = c)

def joinLog (f i : ℤ) : ℤ :=
  convert (pair f i 0 % 19) (ruleType (pair f i 3) 0) + convert (pair f i 1 % 19) (ruleType (pair f i 3) 1) + rule (pair f i 3) 3

def closed (a b t l : ℤ) : Bound :=
  ⟨l + if a = b then loopLog t else if a = 5 then 0 else unitLog t, if a = b then loopRatio t else 0,
    fun e k => if e = edge a b ∧ a ≠ b ∧ a ≠ 5 then profile t k else 0⟩

def pairBound (f i : ℤ) : Bound := closed (pair f i 0 / 19) (pair f i 1 / 19) (ruleType (pair f i 3) 2) (joinLog f i)

abbrev PairOk (f j c i a b : ℤ) : Prop := pair f i 3 < nRules ∧ (2 ≤ i ∨ rulePower (pair f i 3) = 2) ∧
  (a < j ∨ a = 5 ∧ c ≠ 0) ∧ (b < j ∨ a = b) ∧ pair f i 2 = if a = 5 ∧ a ≠ b then 19 * b + ruleType (pair f i 3) 2 else 127

abbrev Paired (f j n c : ℤ) : Prop := All 6 fun a => All 19 fun t => uses f 0 (19 * a + t) + uses f 1 (19 * a + t) =
  copies (if a = 5 then c else field (monoOf j n) a 11) t + sumTo (nKids j n) fun i => uses (kidFact f i) 2 (19 * a + t)

abbrev FactOk (f j n c : ℤ) : Prop :=
  (All (nKids j n) fun i => mismatch (kidFact f i) j (convNode j (kidOf j n i.toNat)) (convColour j (kidOf j n i.toNat)) = 0) ∧
  (All (nPairs f) fun i => PairOk f j c i (pair f i 0 / 19) (pair f i 1 / 19)) ∧ Paired f j n c ∧
  Bound.Le j (.add (.sum (sumToThree (nKids j n)) fun i => factBound (kidFact f i)) (.sum (sumTo (nPairs f)) (pairBound f))) (factBound f)

noncomputable def factFaults (f : ℤ) : ℤ := fault (FactOk f (factJ f) (factNode f) (factColour f))

/-! ### Records and items -/

def leafFact (j t r i : ℤ) : ℤ := bits (leafData j t r i) 0 20
def leafPerm (j t r i : ℤ) : ℤ := bits (leafData j t r i) 20 7

def linesBound (j l c : ℤ) : Bound :=
  ⟨c - 3584 * linesEps j l + sumTo (nEdges j) fun e => colourLog (linesAt j l (loEnd e) (hiEnd e)), 2 ^ 14 * linesEps j l,
    fun e => profile (4096 + linesAt j l (loEnd e) (hiEnd e))⟩

abbrev RecordOk (j t r : ℤ) : Prop :=
  (All (nLeaves t) fun i => leafPerm j t r i < nPerms j ∧ mismatch (leafFact j t r i) j (leafId t (leafPerm j t r i) i.toNat) 0 = 0) ∧
  Bound.Le j (.add (linesBound j (linesId t 0) (coefLog t))
    (.sum (sumToThree (nLeaves t)) fun i => (factBound (leafFact j t r i)).comap (leafPerm j t r i))) (stored (recordData r))

noncomputable def recordFaults (j t r : ℤ) : ℤ := fault (RecordOk j t r)

def worst (s : ℤ) : Env := .of (secJ s) (topScale s) fun _ _ => 8256

def crosses (S lo hi : ℤ) : ℤ := count hi fun i => lo ≤ i ∧ field S i 1 = 1

/-- Enough strands cross each set of gaps between consecutive points for the sum over shapes to converge. The first gap is the least. -/
abbrev Decays (j p : ℤ) (B : Bound) : Prop := All (pow2 (j - 1).toNat) fun S => crosses S 0 4 = 0 ∨ S % 2 = 1 ∧ S + 1 < pow2 (j - 1).toNat ∨
  2 * crosses S 0 4 < sumTo (nEdges j) fun e => if crosses S (loEnd (turn p e)) (hiEnd (turn p e)) = 0 then 0 else B.vec e 0

abbrev ItemOk (s id : ℤ) : Prop :=
  item (worst s) id 0 < 2 ^ 26 ∧ Decays (secJ s) (reqPerm id) (stored (recordData (recordOf (secJ s) id 0)))

abbrev SectorOk (s j : ℤ) : Prop := (par (200 + s) % 2 ^ 14 = par (200 + s) ∧ nItems s < 2 ^ 21 - 1) ∧
  (All (nItems s) fun i => ItemOk s (idOf s i)) ∧
  All (3 * nTurns j) fun q => When (All q (variantData j · ≠ variantData j q)) <|
    All (nTops s) fun i => recordFaults j (secStart s + i) (secStart s + i + variantData j q) = 0

end DP.Strand

end
end

section -- Atom.Data
/-! The data of exp/strand/gen.cpp. A *book* is the address of a set of norms, atoms and steps that suits some class of shapes. -/

set_option autoImplicit false

noncomputable section

namespace DP.Atom
open Circ

variable [Ext]

@[irreducible] def page (i : ℤ) : ℤ := Ext.shape (2 ^ 19 + i).toNat % 2 ^ 58

def nKinds : ℤ := page 0 % 256
def nBooks : ℤ := page 1 % 32 + 1
def bookAt (i : ℤ) : ℤ := page (32 + i) % 2 ^ 24
def bookJ (book : ℤ) : ℤ := book % 4 + 2
def bookSize (book k : ℤ) : ℤ := page (book + k) % 2 ^ 14

def kindData (κ l : ℤ) : ℤ := page (2 ^ 16 + 256 * κ + l) % 2 ^ 24
def termData (book i : ℤ) : ℤ := page (book + 8 + i) % 2 ^ 31
def normData (book i k : ℤ) : ℤ := page (book + 2 ^ 15 + 8 * i + k) % 2 ^ 50
def atomData (book i k : ℤ) : ℤ := page (book + 2 ^ 16 + 16 * i + k) % 2 ^ 24
def convData (book i k : ℤ) : ℤ := page (book + 2 ^ 17 + 4 * i + k)
def rootData (book i k : ℤ) : ℤ := page (book + 5 * 2 ^ 15 + 2 * i + k)

/-- A book, a flag for using the records too, the address of the sizes of the caches, a boost, and a guess at the mass. -/
def style (s cell : ℤ) : ℤ := page (page (2 + s) % 2 ^ 24 + cell)
@[irreducible] def cacheSize (style row layer : ℤ) : ℤ := page (bits style 25 24 + 8 * row + layer) % 2 ^ 20

end DP.Atom

end
end

section -- Atom.Spec
/-! Bounds on signed values, from `ℓ^p` norms. *Leg* `2 * a + t` is the majorant of a line (`t = 0`) or of a path of lines (`t = 1`)
from point `a`. A *bag* has a number of each leg. *Rank* 0, 1, 2 means `ℓ^∞`, `ℓ²`, `ℓ¹`. -/

set_option autoImplicit false

noncomputable section

namespace DP.Atom
open Circ Strand Finset ZC
open Fock (V)

def legType (i : ℤ) : ℤ := 7 * (i % 2)

/-! ### Three logs in a word. A first log of `2 ^ 22` means that nothing is known. -/

def unknown : ℤ := 2 ^ 54 + 2 ^ 49

def triple (a b c : ℤ) : ℤ :=
  let a := max a (-2 ^ 17)
  if 2 ^ 15 ≤ max a (max b c - a) then unknown else
  (2 ^ 32 * (a + 2 ^ 17) + 2 ^ 16 * max (b - a + 2048) 0 + max (c - a + 2048) 0) % 2 ^ 50

def logA (w : ℤ) : ℤ := bits w 32 23 - 2 ^ 17
def logB (w : ℤ) : ℤ := logA w + bits w 16 16 - 2048
def logC (w : ℤ) : ℤ := logA w + bits w 0 16 - 2048

def times (v w : ℤ) : ℤ := triple (logA v + logA w) (lgAdd (logA v + logB w) (logB v + logA w)) (lgAdd (logA v + logC w) (logC v + logA w))

/-- `init`, plus `f w` for the nonzero `w`. -/
def logSum (f : ℤ → ℤ) (w : ℕ → ℤ) (init : ℤ) : ℕ → ℤ
  | 0 => init
  | n + 1 => seq (logSum f w init n) <| if w n = 0 then logSum f w init n else lgAdd (logSum f w init n) (f (w n))

def kept (n : ℤ) (f : ℤ → ℤ) : ℤ → ℤ :=
  let T := memo n.toNat fun i => f (i % 2 ^ 20)
  fun id => if id < n then T id.toNat else f id

variable [Ext]

/-! ### A *kind* has a type and an exponent for each of two legs. Their product is summed over the half plane of the first. -/

def kindLeg (κ : ℤ) (k : ℕ) : ℤ := bits (kindData κ 255) k 1
def kindPower (κ : ℤ) (k : ℕ) : ℤ := bits (kindData κ 255) (2 + 8 * k) 8

/-- The claim for all offsets from level `l` on. Here level 0 is only for the zero offset. -/
def ceiling (κ l : ℤ) : ℤ := 2 ^ 11 - min (sumTo (l + 1) (kindData κ · / 32)) (2 ^ 20)

def rowOffset (row : ℤ) : V := (bits (page (2 ^ 14 + row)) 0 7, bits (page (2 ^ 14 + row)) 7 7)

def place (mode t : ℤ) (r : V) : ℤ := 2 ^ 18 * t + 2 ^ 16 * mode + 256 * (r.1 + 32) + (r.2 + 32)

/-- Points on the boundary count half. -/
def side (r z : V) : ℤ := 2 * r.2 * z.2 + (2 * r.1 * z.1 - max (sqd r 0) 1)

def fade (u : ℕ) : ℤ := up (-u)

/-- `up`, from a table. -/
def raise (l : ℤ) : ℤ := fade (min 11264 (-l)).toNat

/-- The part of a window with first coordinate `x - R`. `f` and `g` are logs, and `edge` and `slope` give `side`. -/
def column (m k R l hole edge slope : ℤ) (f g : ℤ → ℤ) : ℤ := seq (hole, edge, slope) <|
  if max (slope * (2 * R)) 0 < edge ∧ 2 * R < hole then sumTo (2 * R + 1) fun y => raise (m * f y + k * g y - l) else
  sumTo (2 * R + 1) fun y => sel (edge < slope * y ∨ y = hole) 0 (raise (m * f y + k * g y - l - sel (edge = slope * y) 256 0))

def inside (s t m k mode R l : ℤ) (r : V) : ℤ := sumTo (2 * R + 1) fun x =>
  column m k R l (sel (x = R) R 64) (-side r (x - R, -R)) (2 * r.2)
    (fun y => grid (place 0 s (x - R, -R) + y).toNat) fun y => grid (place mode t (r - (x - R, -R)) - y).toNat

def cap (t : ℤ) : ℤ := entry t 8300

def beyond (s t m k R l : ℤ) : ℤ :=
  let w := invLog ((R + 1) ^ 2)
  m * cap s + k * cap t + 512 + invLog (R * (R + 1)) + max (m - 2) 0 * w + (k - max (2 - m) 0) * min w (l + 512)

def pairSum (κ mode l dist base : ℤ) (r : V) : ℤ :=
  let R := kindData κ l % 32 % 24 + 1
  let s := legType (kindLeg κ 0)
  let t := legType (kindLeg κ 1)
  up' (beyond s t (kindPower κ 0) (kindPower κ 1) R dist - ceiling κ l) +
    inside s t (kindPower κ 0) (kindPower κ 1) mode R (ceiling κ l - kindPower κ 1 * base) r

def pairLog (κ row : ℤ) : ℤ :=
  let r := rowOffset row
  let l := clamp (min row 1) 240 (sel (row < 8256) (lg (sqd r 0) / 32) (row - 8256))
  let S := if row < 8256 then pairSum κ 0 l (invLog (max (sqd r 0) 1)) 0 r else pairSum κ 2 l (-32 * max l 112) (-32 * max l 112) 0
  if S < 2 ^ 56 then ceiling κ l + if row < 8256 then lg S - 56 * 256 else 0 else 2 ^ 12

def pairTable (i : ℕ) : ℤ := if bits i 0 8 < nKinds then pairLog (bits i 0 8) (bits i 8 14) else 0

/-! ### A *norm* of a bag is split into the Voronoi cells of some *centres*. Each has a weighted geometric mean of two-point sums. -/

def termWeight (w : ℤ) : ℤ := bits w 0 16
def termKind (w : ℤ) : ℤ := bits w 16 8
def termEdge (w : ℤ) : ℤ := bits w 24 4

def sumTerms (book w : ℤ) (f : ℤ → ℤ) : ℤ := sumTo (bits w 15 4) fun i => let t := termData book (bits w 0 15 + i); termWeight t * f t

def centre (E : Env) (book w : ℤ) : ℤ :=
  sumTerms book w (fun t => pairTable (256 * sel (termEdge t < 10) (E.row (termEdge t)) 0 + termKind t).toNat) / 60480 + 1

def normRank (book i : ℤ) : ℤ := normData book i 5 % 4
def normInit (book i : ℤ) : ℤ := -2 ^ 21 * bits (normData book i 5) 2 1

def normLog (E : Env) (book i : ℤ) : ℤ :=
  let l := logSum (centre E book) (normData book i ·) (normInit book i) 5
  sel (normRank book i = 0) (l / 32) (sel (normRank book i = 1) (l / 2) l) + 1

/-- An *atom* has norms of the two parts of a bag, and of the first part in another rank. -/
def atomVal (w norm : ℤ → ℤ) : ℤ :=
  let get := share fun word : ℤ => norm (word % 2 ^ 12) + word / 2 ^ 12
  triple (get (w 10)) (logSum get (w ·) (-2 ^ 18) 10) (get (w 11))

/-! ### A *step* bounds a conv or leaf, from an atom and the steps for its kids. Word 0 is like a node word, with the atom for the mono.
Its mode is 0 if the result is only legs, 1 if the line is used as an isometry, and 2 if a function in `ℓ²` is joined to one line. -/

def stepMode (w : ℤ) : ℤ := bits w 26 2
def stepLog (w : ℤ) : ℤ := bits w 0 14 - 2 ^ 13
def stepRatio (w : ℤ) : ℤ := bits w 14 12 - 2048

def stepB (w m k : ℤ) : ℤ :=
  let b := lgAdd (logA m + logB k) (logB m + logA k)
  if stepMode w < 2 then lgAdd b (logC m + logC k) else b

def combine (w m k : ℤ) : ℤ :=
  let a := logA m + logA k
  triple (stepLog w + a) (stepLog w + lgAdd (stepB w m k) (a + stepRatio w))
    (stepLog w + if stepMode w < 2 then sel (stepMode w = 0) (-2 ^ 20) (logC m + logA k) else lgAdd (logA m + logC k) a)

/-- `init`, or `op (… (op (f 0) (f 1)) …) (f (n - 1))`, for `n ≤ N`. -/
def foldFrom (op : ℤ → ℤ → ℤ) (f : ℕ → ℤ) (n : ℤ) : (N i : ℕ) → ℤ → ℤ
  | 0, _, a => a
  | N + 1, i, a => if i < n then seq a (foldFrom op f n N (i + 1) (if i = 0 then f 0 else op a (f i))) else a

def stepVal (w atom conv : ℤ → ℤ) : ℤ :=
  seq (w 0, w 1) <| combine (w 1) (atom (nodeMono (w 0))) (foldFrom times (conv <| kid (w 0) ·) (arity (w 0)) 3 0 (2 ^ 49))

def convStep (book : ℤ) (atom : ℤ → ℤ) : ℕ → ℤ → ℤ
  | 0 => fun _ => unknown
  | h + 1 => let kid := convStep book atom h; share fun id => stepVal (convData book id) atom kid

/-! ### Items -/

def lineWord (c row : ℤ) : ℤ :=
  let part := dot (profile (4096 + c)) (feature row)
  let a := max (colourLog c - part 0) (-2 ^ 17)
  triple a (a + lg (part 20)) (-2 ^ 20)

def lineTable (i : ℕ) : ℤ := lineWord (bits i 0 7) (bits i 7 14)

def line (E : Env) (l a b : ℤ) : ℤ :=
  let c := linesAt E.j l a b
  if c < 128 then lineTable (128 * E.row (edge a b) + c).toNat else lineWord c (E.row (edge a b))

/-- Multiplies `(a, b)` by `f i, …, f (n - 1)`, adding up their low bits. -/
def product (f : ℕ → ℤ) (n : ℤ) (k : (a b low : ℤ) → ℤ) : (fuel i : ℕ) → (a b low : ℤ) → ℤ
  | 0, _, a, b, low => k a b low
  | fuel + 1, i, a, b, low => seq (a, b, low) <| if n ≤ i then k a b low else
    product f n k fuel (i + 1) (a + logA (f i)) (lgAdd (a + logB (f i)) (b + logA (f i))) (low + f i % 2 ^ 12)

def linesWord (E : Env) (l : ℤ) : ℤ :=
  product (fun e => line E l (loEnd e) (hiEnd e)) (nEdges E.j) (fun a b _ => triple a b (-2 ^ 20)) 10 0
    (-2 ^ 14 * linesEps E.j l) (2 ^ 14 * (linesEps E.j l - 1)) 0

def leafWord (E : Env) (book : ℤ) (size : ℤ → ℤ) : ℤ → ℤ :=
  let norm := kept (size 0) (normLog E book)
  let atom := share (kept (size 1) (share fun id => atomVal (atomData book id) norm))
  let conv := share (kept (size 2) (convStep book atom 3))
  kept (size 3) <| share fun id =>
    if nRoots E.j ≤ id then unknown else stepVal (rootData book id) atom conv / 2 ^ 16 * 2 ^ 16 + 32 * bits (rootData book id 1) 32 7

/-- The log of a bound on an item. The low 12 bits are advice: 2048, minus half the log of its typical looseness. -/
def bound (E : Env) (book : ℤ) (size : ℤ → ℤ) : ℤ → ℤ :=
  let leaf := leafWord E book size
  let lines := kept (size 4) (linesWord E)
  fun item =>
    let l := lines (linesId (reqTop item) (reqPerm item))
    product (leaf <| leafId (reqTop item) (reqPerm item) ·) (nLeaves (reqTop item)) (fun _ b low => 2 ^ 12 * b + max (2048 - low) 0 % 2 ^ 12)
      3 0 (logA l) (logB l) 0 + 2 ^ 12 * (E.scale + coefLog (reqTop item))

end DP.Atom

end
end

section -- Atom.Check
/-! The run-time checks of the books. -/

set_option autoImplicit false

noncomputable section

namespace DP.Atom
open Circ hiding copies
open Strand Finset ZC

set_option synthInstance.maxSize 1000

def amount (bag i : ℤ) : ℤ := field bag i 5

/-- The total of `e` over the fibre of `g` above `i`. -/
def push (n : ℤ) (g e : ℤ → ℤ) (i : ℤ) : ℤ := sumTo n fun u => if g u = i then e u else 0

variable [Ext]

abbrev JoinOk (i : ℤ) : Prop := i < nRules ∧ rulePower i = 2 ∧ ruleType i 0 = legType (i / 2) ∧ ruleType i 1 = legType i ∧ ruleType i 2 = 7

abbrev LegOk (t : ℤ) : Prop := (far t ≤ cap t ∧ far t ≤ 3584) ∧ Octant fun r => amp t r ≤ 0 ∧ amp t r + lg (sqd r 0) ≤ cap t

noncomputable def tableFaults (n : ℤ) : ℤ := fault <| All 4 (fun i => JoinOk i ∧ LegOk (legType i)) ∧
  (Octant fun r => (rowOffset (rowOf r)).1 = r.1 ∧ (rowOffset (rowOf r)).2 = r.2) ∧
  All n fun κ => 2 ≤ kindPower κ 0 + kindPower κ 1 ∧ All 8497 fun row => pairTable (256 * row + κ).toNat < 2 ^ 12

def bagOf (book i : ℤ) : ℤ := normData book i 6

def termEnd (t : ℤ) : ℤ := bits t 28 3

abbrev TermOk (book i a t : ℤ) : Prop :=
  termKind t < nKinds ∧ termEnd t < 5 ∧ normData book i (termEnd t) ≠ 0 ∧ termEdge t = if termEnd t = a then 10 else edge a (termEnd t)

def spent (a leg t : ℤ) : ℤ :=
  sel (2 * a + kindLeg (termKind t) 0 = leg) (kindPower (termKind t) 0) 0 + sel (2 * termEnd t + kindLeg (termKind t) 1 = leg) (kindPower (termKind t) 1) 0

def exponent (rank : ℤ) : ℕ := if rank = 0 then 32 else if rank = 1 then 2 else 1

abbrev CentreOk (book i a w : ℤ) : Prop := a < bookJ book ∧ sumTerms book w (fun _ => 1) = 60480 ∧
  (All (bits w 15 4) fun k => TermOk book i a (termData book (bits w 0 15 + k))) ∧
  All 10 fun leg => sumTerms book w (spent a leg) ≤ 60480 * (exponent (normRank book i) * amount (bagOf book i) leg)

abbrev NormOk (book i : ℤ) : Prop := (¬All 5 (normData book i · = 0) ∨ normRank book i = 0 ∧ normInit book i = 0) ∧
  All 5 fun a => When (normData book i a ≠ 0) (CentreOk book i a (normData book i a))

def atomNorm (book i k : ℤ) : ℤ := atomData book i k % 2 ^ 12
def atomBag (book i : ℤ) : ℤ := bagOf book (atomNorm book i 10)
def atomRank (book i k : ℤ) : ℤ := normRank book (atomNorm book i k)

/-- Norm `k` of an atom leaves out one copy of leg `k`. -/
abbrev AtomOk (book i k : ℤ) : Prop := When (10 ≤ k ∨ amount (atomBag book i) k ≠ 0) <|
  atomNorm book i k < bookSize book 0 ∧ (k = 11 ∨ atomRank book i k = atomRank book i 10) ∧
  (10 ≤ k ∨ atomData book i k ≠ 0 ∧ lg (amount (atomBag book i) k) + bMax (legType k) ≤ atomData book i k / 2 ^ 12) ∧
  All 10 fun leg => amount (bagOf book (atomNorm book i k)) leg = amount (atomBag book i) leg - sel (leg = k) 1 0

/-! ### The legs at a vertex come from its mono and its kids. Some are *passed* on to the parent along its lines, and the rest form the atom. -/

def legOf (t : ℤ) : ℤ := if t % 6 < 2 then 0 else 1

def monoLog (M : ℤ) : ℤ := sumTo 5 fun a => sumTo 7 fun t => copies (field M a 11) t * convert t (legType (legOf t))

def monoLegs (M leg : ℤ) : ℤ := sumTo 5 fun a => push 7 (2 * a + legOf ·) (copies (field M a 11)) leg

def stars (w : ℤ) : ℤ := min (stepMode w) 1
def lineLeg (w : ℤ) : ℤ := bits w 28 1
def loops (w : ℤ) : ℤ := bits w 40 4
def eachLog (w : ℤ) : ℤ := bits w 44 12

def passLog (w pass : ℤ) : ℤ := loops w * (2 * eachLog w + rule (3 * lineLeg w) 3 + loopLog 7) +
  sumTo 10 fun i => amount pass i * (eachLog w + rule (2 * lineLeg w + i % 2) 3)

/-- There are `m` passed legs, the atom has ranks `k` and `k'`, and the kids have rank `q`. -/
abbrev RanksOk (w m k k' q : ℤ) : Prop :=
  stepMode w = 0 ∧ 2 ≤ m + loops w + min (k + q) (k' + max (q - 1) 0) ∨
  1 ≤ k + q ∧ (stepMode w = 1 ∧ m + loops w = 0 ∧ 2 ≤ k' + q ∨ 2 ≤ stepMode w ∧ 1 ≤ m + loops w)

abbrev KidOk (book f c : ℤ) : Prop := f < bookSize book 2 ∧ convData book f 3 % 2 ^ 14 = c

abbrev StepOk (book j n c v w pass : ℤ) : Prop :=
  (arity v = nKids j n ∧ All (arity v) fun i => KidOk book (kid v i.toNat) (kidOf j n i.toNat)) ∧ nodeMono v < bookSize book 1 ∧
  (All 10 fun leg => amount pass leg + amount (atomBag book (nodeMono v)) leg = monoLegs (monoOf j n) leg +
    sumTo (arity v) fun i => push 10 (· / 2 * 2 + 1) (amount (convData book (kid v i.toNat) 2)) leg) ∧
  (sumTo 7 (copies c) = stars w + (2 * loops w + sumTo 10 (amount pass)) ∧ All 7 fun t => copies c t = 0 ∨ convert t (legType (lineLeg w)) ≤ eachLog w) ∧
  (monoLog (monoOf j n) + passLog w pass ≤ stepLog w ∧ lg (256 * (loops w * loopRatio 7)) ≤ 2048 + stepRatio w) ∧
  RanksOk w (sumTo 10 (amount pass)) (atomRank book (nodeMono v) 10) (atomRank book (nodeMono v) 11)
    (sumTo (arity v) fun i => stars (convData book (kid v i.toNat) 1))

noncomputable def stepFaults (book n c v w pass : ℤ) : ℤ := fault (StepOk book (bookJ book) n c v w pass)

abbrev BookOk (book j : ℤ) : Prop := All (bookSize book 0) (NormOk book) ∧ (All (bookSize book 1) fun i => All 12 (AtomOk book i)) ∧
  (All (bookSize book 2) fun f => stepFaults book (convNode j (convData book f 3 % 2 ^ 14)) (convColour j (convData book f 3 % 2 ^ 14))
    (convData book f 0) (convData book f 1) (convData book f 2) = 0) ∧
  All (nRoots j) fun n => stepFaults book n 0 (rootData book n 0) (rootData book n 1) 0 = 0

noncomputable def bookFaults (book : ℤ) : ℤ := fault (BookOk book (bookJ book))

abbrev Suits (j book : ℤ) : Prop := bookJ book = j ∧ ¬All nBooks (bookAt · ≠ book)

end DP.Atom

end
end

section -- DP.Prim
/-! Logarithms. -/

set_option autoImplicit false

namespace DP
open Finset

variable {a b l n : ℤ}

theorem bits_nonneg (w : ℤ) (lo n : ℕ) : 0 ≤ bits w lo n := Int.emod_nonneg _ (by positivity)

theorem bits_lt (w : ℤ) (lo n : ℕ) : bits w lo n < 2 ^ n := Int.emod_lt_of_pos _ (by positivity)

@[simp] theorem ex_pos (l : ℤ) : 0 < ex l := Real.rpow_pos_of_pos two_pos _

@[simp] theorem ex_nonneg (l : ℤ) : 0 ≤ ex l := (ex_pos l).le

@[simp] theorem ex_ne (l : ℤ) : ex l ≠ 0 := (ex_pos l).ne'

open Mathlib.Meta.Positivity Qq in
@[positivity ex _] def evalEx : PositivityExt where eval {u α} _ p e :=
  match p with | none => pure .none | some _ => do
  match u, α, e with
  | 0, ~q(ℝ), ~q(ex $a) => assertInstancesCommute; pure (.positive q(ex_pos $a))
  | _, _, _ => throwError "not ex"

@[simp] theorem abs_ex (l : ℤ) : |ex l| = ex l := abs_of_pos (ex_pos l)

@[simp] theorem ex_zero : ex 0 = 1 := by simp [ex]

theorem ex_add (a b : ℤ) : ex (a + b) = ex a * ex b := by simp [ex, add_div, Real.rpow_add]

theorem ex_sub (a b : ℤ) : ex (a - b) = ex a / ex b := by simp [ex, sub_div, Real.rpow_sub]

theorem ex_neg (a : ℤ) : ex (-a) = (ex a)⁻¹ := by simpa using ex_sub 0 a

theorem ex_sum {ι : Type*} (s : Finset ι) (l : ι → ℤ) : ex (∑ i ∈ s, l i) = ∏ i ∈ s, ex (l i) := by
  induction s using Finset.cons_induction <;> simp [ex_add, *]

theorem ex_mul (k : ℕ) (a : ℤ) : ex (k * a) = ex a ^ k := by simpa using ex_sum (range k) fun _ => a

theorem ex_bits (k : ℕ) : ex (256 * k) = 2 ^ k := by simp [ex]

@[simp] theorem ex_le_ex : ex a ≤ ex b ↔ a ≤ b := by simp [ex, div_le_div_iff_of_pos_right]

@[gcongr] theorem ex_mono (h : a ≤ b) : ex a ≤ ex b := ex_le_ex.2 h

@[simp] theorem ex_le_one : ex a ≤ 1 ↔ a ≤ 0 := ex_zero ▸ ex_le_ex

@[simp] theorem one_le_ex : 1 ≤ ex a ↔ 0 ≤ a := ex_zero ▸ ex_le_ex

theorem ex_pow (l : ℤ) : ex l ^ 256 = 2 ^ l := by rw [← ex_mul]; /-> ⊢ ex (↑256 * l) = 2 ^ l -/ simp [ex]

/-- For numerals: `le_ex (by decide +kernel)`. -/
theorem le_ex {q : ℚ} (h : q ^ 256 ≤ 2 ^ l) : q ≤ ex l :=
  le_of_pow_le_pow_left₀ (n := 256) (by simp) (ex_nonneg l) (by simpa [ex_pow] using (Rat.cast_le (K := ℝ)).2 h)

theorem ex_le {q : ℚ} (h : 0 ≤ q ∧ 2 ^ l ≤ q ^ 256) : ex l ≤ q :=
  le_of_pow_le_pow_left₀ (n := 256) (by simp) (mod_cast h.1) (by simpa [ex_pow] using (Rat.cast_le (K := ℝ)).2 h.2)

theorem mul_ex_le {a b m n : ℕ} (h : a ^ 256 * 2 ^ m ≤ b ^ 256 * 2 ^ n) : a * ex m ≤ b * ex n :=
  le_of_pow_le_pow_left₀ (n := 256) (by simp) (by positivity) (by simp only [mul_pow, ex_pow]; /-> ⊢ ↑a ^ 256 * 2 ^ ↑m ≤ ↑b ^ 256 * 2 ^ ↑n -/ exact_mod_cast h)

/-- The kernel takes quadratic time to decide the conclusion itself. -/
theorem all_below {p : ℕ → Prop} [DecidablePred p] {n : ℕ} (h : n.rec true (fun i b => p i && b) = true) : ∀ i < n, p i := by
  induction n <;> simp_all [Nat.forall_lt_succ_right, -Order.lt_add_one_iff]

theorem mant_spec {i : ℕ} (h : i < 256) : mant i ≤ 2 ^ 58 * ex (-i) ∧ 2 ^ 58 * ex (-i) ≤ mant i + 1 ∧
    2 ^ 12 * ex (-i) ≤ upMant i ∧ upMant i ≤ 4098 * ex (-i) := by
  have : ∀ i < 256, mant i ^ 256 * 2 ^ i ≤ (2 ^ 58) ^ 256 * 2 ^ 0 ∧ (2 ^ 58) ^ 256 * 2 ^ 0 ≤ (mant i + 1) ^ 256 * 2 ^ i ∧
    (2 ^ 12) ^ 256 * 2 ^ 0 ≤ upMant i ^ 256 * 2 ^ i ∧ upMant i ^ 256 * 2 ^ i ≤ 4098 ^ 256 * 2 ^ 0 := all_below (by decide +kernel)
  have := (this i h).imp mul_ex_le (And.imp mul_ex_le (And.imp mul_ex_le mul_ex_le))
  --> this : ↑(mant i) * ex ↑i ≤ ↑(2 ^ 58) * ex ↑0 ∧ ↑(2 ^ 58) * ex ↑0 ≤ ↑(mant i + 1) * ex ↑i ∧ ↑(2 ^ 12) * ex ↑0 ≤ ↑(upMant i) * ex ↑i ∧ ↑(upMant i) * ex ↑i ≤ ↑4098 * ex ↑0
  simpa only [← zero_sub (i : ℤ), ex_sub, mul_div, le_div_iff₀ (ex_pos _), div_le_iff₀ (ex_pos _), push_cast, ex_zero, mul_one] using this

theorem ex_split {u : ℤ} (h : 0 ≤ u) : ex (-(u % 256).toNat) = ex (-u) * 2 ^ (u / 256).toNat := by
  rw [← ex_bits, ← ex_add]; congr 1; /-> ⊢ -↑(u % 256).toNat = -u + 256 * ↑(u / 256).toNat -/ omega

theorem lin_nonneg (l : ℤ) : 0 ≤ lin l := by unfold lin; /-> ⊢ 0 ≤ have u := clamp 0 (59 * 256) (-l); min (↑(mant (u % 256).toNat) / ↑(pow2 (u / 256).toNat)) (2 ^ 58) -/ positivity

theorem lin_le_unit (l : ℤ) : lin l ≤ 2 ^ 58 := by rw [lin]; /-> ⊢ min (↑(mant (clamp 0 (59 * 256) (-l) % 256).toNat) / ↑(pow2 (clamp 0 (59 * 256) (-l) / 256).toNat)) (2 ^ 58) ≤ 2 ^ 58 -/ exact min_le_right ..

theorem lin_spec (h : l ≤ 0) : lin l ≤ 2 ^ 58 * ex l ∧ 2 ^ 58 * ex l ≤ lin l + 1 := by
  wlog k : -(59 * 256) ≤ l
  --> this : ∀ {l : ℤ}, l ≤ 0 → -(59 * 256) ≤ l → ↑(lin l) ≤ 2 ^ 58 * ex l ∧ 2 ^ 58 * ex l ≤ ↑(lin l) + 1
  --> k : ¬-(59 * 256) ≤ l
  · have e : lin l = 0 := by rw [lin, clamp, min_eq_left (b := -l) (by omega)]; /-> ⊢ min (↑(mant (max 0 (59 * 256) % 256).toNat) / ↑(pow2 (max 0 (59 * 256) / 256).toNat)) (2 ^ 58) = 0 -/ decide +kernel
    refine e ▸ ⟨by simp, ?_⟩
    --> ⊢ 2 ^ 58 * ex l ≤ ↑0 + 1
    grw [(not_le.1 k).le]; /-> ⊢ 2 ^ 58 * ex (-(59 * 256)) ≤ ↑0 + 1 -/ norm_num [ex]
  --> k : -(59 * 256) ≤ l
  obtain ⟨a, b, -⟩ := mant_spec (i := (-l % 256).toNat) (by omega)
  --> a : ↑(mant (-l % 256).toNat) ≤ 2 ^ 58 * ex (-↑(-l % 256).toNat)
  --> b : 2 ^ 58 * ex (-↑(-l % 256).toNat) ≤ ↑(mant (-l % 256).toNat) + 1
  rw [ex_split (by omega), neg_neg, ← mul_assoc] at a b
  --> a : ↑(mant (-l % 256).toNat) ≤ 2 ^ 58 * ex l * 2 ^ (-l / 256).toNat
  --> b : 2 ^ 58 * ex l * 2 ^ (-l / 256).toNat ≤ ↑(mant (-l % 256).toNat) + 1
  simp only [lin, show clamp 0 (59 * 256) (-l) = -l by unfold clamp; omega, pow2]
  --> ⊢ ↑(min (↑(mant (-l % 256).toNat) / ↑(2 ^ (-l / 256).toNat)) (2 ^ 58)) ≤ 2 ^ 58 * ex l ∧ 2 ^ 58 * ex l ≤ ↑(min (↑(mant (-l % 256).toNat) / ↑(2 ^ (-l / 256).toNat)) (2 ^ 58)) + 1
  generalize mant _ = m, (-l / 256).toNat = s at a b
  --> m s : ℕ;  a : ↑m ≤ 2 ^ 58 * ex l * 2 ^ s;  b : 2 ^ 58 * ex l * 2 ^ s ≤ ↑m + 1
  --> ⊢ ↑(min (↑m / ↑(2 ^ s)) (2 ^ 58)) ≤ 2 ^ 58 * ex l ∧ 2 ^ 58 * ex l ≤ ↑(min (↑m / ↑(2 ^ s)) (2 ^ 58)) + 1
  have p := Int.ediv_mul_le m (b := 2 ^ s) (by positivity)
  --> p : ↑m / 2 ^ s * 2 ^ s ≤ ↑m
  have q := Int.add_one_le_of_lt (Int.lt_ediv_add_one_mul_self m (b := 2 ^ s) (by positivity))
  --> q : ↑m + 1 ≤ (↑m / 2 ^ s + 1) * 2 ^ s
  push_cast
  --> ⊢ min (↑(↑m / 2 ^ s)) 288230376151711744 ≤ 2 ^ 58 * ex l ∧ 2 ^ 58 * ex l ≤ min (↑(↑m / 2 ^ s)) 288230376151711744 + 1
  generalize (m / 2 ^ s : ℤ) = x at p q
  --> x : ℤ;  p : x * 2 ^ s ≤ ↑m;  q : ↑m + 1 ≤ (x + 1) * 2 ^ s
  --> ⊢ min (↑x) 288230376151711744 ≤ 2 ^ 58 * ex l ∧ 2 ^ 58 * ex l ≤ min (↑x) 288230376151711744 + 1
  rify at p q
  --> p : ↑x * 2 ^ s ≤ ↑m;  q : ↑m + 1 ≤ (↑x + 1) * 2 ^ s
  have a := le_of_mul_le_mul_right (p.trans a) (by positivity)
  --> a : ↑x ≤ 2 ^ 58 * ex l
  rw [min_eq_left (by linarith [ex_le_one.2 h])]
  --> ⊢ ↑x ≤ 2 ^ 58 * ex l ∧ 2 ^ 58 * ex l ≤ ↑x + 1
  exact ⟨a, le_of_mul_le_mul_right (b.trans q) (by positivity)⟩

theorem up_spec (l : ℤ) : 2 ^ 56 * ex (clamp (-11264) 0 l) ≤ up l ∧ up l ≤ 4098 * 2 ^ 44 * ex (clamp (-11264) 0 l) := by
  obtain ⟨u, e⟩ : ∃ u, min (44 * 256) (max (-l) 0) = u := ⟨_, rfl⟩
  obtain ⟨-, -, a, b⟩ := mant_spec (i := (u % 256).toNat) (by omega)
  --> a : 2 ^ 12 * ex (-↑(u % 256).toNat) ≤ ↑(upMant (u % 256).toNat)
  --> b : ↑(upMant (u % 256).toNat) ≤ 4098 * ex (-↑(u % 256).toNat)
  have : (2 : ℝ) ^ (u / 256).toNat * 2 ^ (44 - (u / 256).toNat) = 2 ^ 44 := by rw [← pow_add]; congr 1; /-> ⊢ (u / 256).toNat + (44 - (u / 256).toNat) = 44 -/ omega
  rw [ex_split (by omega)] at a b
  --> a : 2 ^ 12 * (ex (-u) * 2 ^ (u / 256).toNat) ≤ ↑(upMant (u % 256).toNat)
  --> b : ↑(upMant (u % 256).toNat) ≤ 4098 * (ex (-u) * 2 ^ (u / 256).toNat)
  simp only [up, e, fall, show clamp (-11264) 0 l = -u by unfold clamp; omega, push_cast]
  --> ⊢ 2 ^ 56 * ex (-u) ≤ ↑(upMant (u % 256).toNat) * 2 ^ (44 - (u / 256).toNat) ∧ ↑(upMant (u % 256).toNat) * 2 ^ (44 - (u / 256).toNat) ≤ 4098 * 2 ^ 44 * ex (-u)
  constructor
  --> ⊢ 2 ^ 56 * ex (-u) ≤ ↑(upMant (u % 256).toNat) * 2 ^ (44 - (u / 256).toNat)
  · grw [← a]; /-> ⊢ 2 ^ 56 * ex (-u) ≤ 2 ^ 12 * (ex (-u) * 2 ^ (u / 256).toNat) * 2 ^ (44 - (u / 256).toNat) -/ linear_combination (-2 ^ 12 * ex (-u)) * this
  --> ⊢ ↑(upMant (u % 256).toNat) * 2 ^ (44 - (u / 256).toNat) ≤ 4098 * 2 ^ 44 * ex (-u)
  · grw [b]; /-> ⊢ 4098 * (ex (-u) * 2 ^ (u / 256).toNat) * 2 ^ (44 - (u / 256).toNat) ≤ 4098 * 2 ^ 44 * ex (-u) -/ linear_combination 4098 * ex (-u) * this

theorem le_up (h : l ≤ 0) : 2 ^ 56 * ex l ≤ up l := by grw [← (up_spec l).1, clamp]; gcongr; /-> ⊢ l ≤ max (-11264) (min 0 l) -/ omega

theorem up_le (l : ℤ) : up l ≤ 4098 * 2 ^ 44 * ex l + 4098 := by
  grw [(up_spec l).2, clamp, min_le_right, Monotone.map_max @ex_mono, max_le_add_of_nonneg (by simp) (by simp)]
  --> ⊢ 4098 * 2 ^ 44 * (ex (-11264) + ex l) ≤ 4098 * 2 ^ 44 * ex l + 4098
  linarith [show ex (-11264) = 1 / 2 ^ 44 by norm_num [ex]]

theorem up_pos (l : ℤ) : 0 < up l := Int.cast_pos.1 (lt_of_lt_of_le (by positivity) (up_spec l).1)

theorem up_lt (l : ℤ) : up l < 2 ^ 57 := by
  rify; grw [(up_spec l).2, ex_le_one.2 (by simp [clamp])]; /-> ⊢ 4098 * 2 ^ 44 * 1 < 2 ^ 57 -/ norm_num

theorem neg_of_up_lt (h : up l < 2 ^ 56) : l < 0 := by
  contrapose! h
  --> h : 0 ≤ l  ⊢ 2 ^ 56 ≤ up l
  rify; grw [← (up_spec l).1, ← one_le_ex.2 (by simpa [clamp])]; /-> ⊢ 2 ^ 56 ≤ 2 ^ 56 * 1 -/ norm_num

theorem le_lgMant (h : n < 1024) : n + 1 ≤ ex (lgMant n.toNat) := by
  have : ∀ m < 1024, (m + 1) ^ 256 ≤ 2 ^ lgMant m := all_below (by decide +kernel)
  exact le_trans (by norm_cast; omega) (le_ex (q := n.toNat + 1) (mod_cast this _ (by omega)))

theorem le_ex_shift {k : ℕ} (h : (n / 2 ^ k : ℤ) + 1 ≤ ex l) : n + 1 ≤ ex (256 * k + l) := by
  grw [ex_add, ← h, ex_bits, mul_comm]
  --> ⊢ ↑n + 1 ≤ (↑(n / 2 ^ k) + 1) * 2 ^ k
  exact_mod_cast Int.lt_ediv_add_one_mul_self n (b := 2 ^ k) (by positivity)

theorem le_lgSmall (h0 : 0 ≤ n) (h : n < 2 ^ 20) : n + 1 ≤ ex (lgSmall 0 n) := by
  obtain ⟨k, e⟩ := Int.eq_ofNat_of_zero_le (a := min ((lgMant (n / 1024).toNat + 255) / 256) 10) (by positivity)
  --> k : ℕ;  e : min ((↑(lgMant (n / 1024).toNat) + 255) / 256) 10 = ↑k
  have a : n / 1024 + 1 ≤ 2 ^ k := by
    obtain rfl | _ := eq_or_ne k 10
    --> e : min ((↑(lgMant (n / 1024).toNat) + 255) / 256) 10 = ↑10  ⊢ n / 1024 + 1 ≤ 2 ^ 10
    · omega
    --> h✝ : k ≠ 10
    rify; grw [le_lgMant (by omega), ← ex_bits]; gcongr; /-> ⊢ ↑(lgMant (n / 1024).toNat) ≤ 256 * ↑k -/ omega
  have b : n / 2 ^ k < 1024 := Int.ediv_lt_of_lt_mul (by positivity) (by omega)
  have c : n * pow44 (10 - k : ℤ).toNat / 1024 = n / 2 ^ k := by
    have : k ≤ 10 := by omega
    clear e a b; interval_cases k <;> simp [pow44] <;> omega
  simp only [lgSmall, zero_add, e, c, Int.emod_eq_of_lt (by positivity) b]
  --> ⊢ ↑n + 1 ≤ ex (256 * ↑k + ↑(lgMant (n / 2 ^ k).toNat))
  exact le_ex_shift (le_lgMant b)

theorem le_lg (h : n ≤ 2 ^ 70) : n ≤ ex (lg n) := by
  obtain ⟨m, e⟩ : ∃ m, max (n - 1) 0 = m := ⟨_, rfl⟩
  have : 0 ≤ m := by omega
  have k (s : ℕ) (h : m / 2 ^ s < 2 ^ 20) : n ≤ ex (lgSmall s (m / 2 ^ s)) := by
    grw [show ∀ m, lgSmall s m = 256 * s + lgSmall 0 m by intro; simp only [lgSmall]; ring, ← le_ex_shift (le_lgSmall (by positivity) h)]
    --> ⊢ ↑n ≤ ↑m + 1
    norm_cast; /-> ⊢ n ≤ m + 1 -/ omega
  simp only [lg, e, List.foldr]
  --> ⊢ ↑n ≤ ex (if m < 2 ^ (0 + 20) then lgSmall (↑0) (m / 2 ^ 0) else if m < 2 ^ (10 + 20) then lgSmall (↑10) (m / 2 ^ 10) else if m < 2 ^ (20 + 20) then lgSmall (↑20) (m / 2 ^ 20) else if m < 2 ^ (30 + 20) then lgSmall (↑30) (m / 2 ^ 30) else if m < 2 ^ (40 + 20) then lgSmall (↑40) (m / 2 ^ 40) else lgSmall 50 (m / 2 ^ 50 % 2 ^ 20))
  rw [Int.emod_eq_of_lt (by omega) (by omega)]
  --> ⊢ ↑n ≤ ex (if m < 2 ^ (0 + 20) then lgSmall (↑0) (m / 2 ^ 0) else if m < 2 ^ (10 + 20) then lgSmall (↑10) (m / 2 ^ 10) else if m < 2 ^ (20 + 20) then lgSmall (↑20) (m / 2 ^ 20) else if m < 2 ^ (30 + 20) then lgSmall (↑30) (m / 2 ^ 30) else if m < 2 ^ (40 + 20) then lgSmall (↑40) (m / 2 ^ 40) else lgSmall 50 (m / 2 ^ 50))
  split_ifs <;> first | exact k _ (by omega) | exact k 50 (by omega)

variable {ι : Type*} {s : Finset ι} {f : ι → ℤ}

theorem sum_le_up (h : ∀ i ∈ s, f i ≤ l) : ∑ i ∈ s, ex (f i) ≤ (∑ i ∈ s, up (f i - l) : ℤ) * ex (l - 56 * 256) := by
  rw [Int.cast_sum, sum_mul]
  --> ⊢ ∑ i ∈ s, ex (f i) ≤ ∑ i ∈ s, ↑(up (f i - l)) * ex (l - 56 * 256)
  gcongr with i m
  --> i : ι;  m : i ∈ s  ⊢ ex (f i) ≤ ↑(up (f i - l)) * ex (l - 56 * 256)
  grw [← le_up (sub_nonpos.2 (h i m)), ← ex_bits, ← ex_add, ← ex_add]; gcongr; /-> ⊢ f i ≤ 256 * ↑56 + (f i - l) + (l - 56 * 256) -/ omega

/-- If the sum doesn't saturate, the reference `l` needs no proof. -/
theorem sum_le_lg (h : ∑ i ∈ s, up (f i - l) ≤ n) (hn : n < 2 ^ 56) : ∑ i ∈ s, ex (f i) ≤ ex (lg n + (l - 56 * 256)) := by
  grw [ex_add, ← le_lg (by omega), ← h]
  --> ⊢ ∑ i ∈ s, ex (f i) ≤ ↑(∑ i ∈ s, up (f i - l)) * ex (l - 56 * 256)
  exact sum_le_up fun i m => sub_nonpos.1 (neg_of_up_lt <|
    ((single_le_sum (fun i _ => (up_pos (f i - l)).le) m).trans h).trans_lt hn).le

theorem le_lgAdd (a b : ℤ) : ex a + ex b ≤ ex (lgAdd a b) := by
  wlog h : b ≤ a
  --> this : ∀ (a b : ℤ), b ≤ a → ex a + ex b ≤ ex (lgAdd a b);  h : ¬b ≤ a
  · simpa only [lgAdd, gain, abs_sub_comm a, max_comm a, add_comm (ex a)] using this b a (by omega)
  --> h : b ≤ a
  have g : ∀ i < 641, (2 ^ 58 + (mant (4 * i % 256) / 2 ^ (i / 64) + 1)) ^ 256 * 2 ^ 0 ≤ (2 ^ 58) ^ 256 * 2 ^ addGain i :=
    all_below (by decide +kernel)
  rw [lgAdd, gain, abs_of_nonneg (by omega), max_eq_left h, ex_add]
  --> ⊢ ex a + ex b ≤ ex a * ex ↑(addGain (min ((a - b) / 4) 640).toNat)
  generalize e : Int.toNat _ = i
  --> i : ℕ;  e : (min ((a - b) / 4) 640).toNat = i  ⊢ ex a + ex b ≤ ex a * ex ↑(addGain i)
  have k : 2 ^ 58 * ex (b - a) ≤ (mant (4 * i % 256) / 2 ^ (i / 64) + 1 : ℕ) := by
    grw [show b - a ≤ -(4 * i % 256 : ℕ) - 256 * (i / 64 : ℕ) by omega, ex_sub, ex_bits, mul_div, (mant_spec (by omega)).2.1,
      div_le_iff₀' (by positivity)]
    --> ⊢ ↑(mant (4 * i % 256)) + 1 ≤ 2 ^ (i / 64) * ↑(mant (4 * i % 256) / 2 ^ (i / 64) + 1)
    exact_mod_cast Nat.lt_mul_div_succ _ (Nat.two_pow_pos _)
  replace g := mul_ex_le (g i (by omega))
  --> g : ↑(2 ^ 58 + (mant (4 * i % 256) / 2 ^ (i / 64) + 1)) * ex ↑0 ≤ ↑(2 ^ 58) * ex ↑(addGain i)
  grw [Nat.cast_add, ← k] at g
  --> g : (↑(2 ^ 58) + 2 ^ 58 * ex (b - a)) * ex ↑0 ≤ ↑(2 ^ 58) * ex ↑(addGain i)
  simp only [push_cast, ex_zero] at g
  --> g : (2 ^ 58 + 2 ^ 58 * ex (b - a)) * 1 ≤ 2 ^ 58 * ex ↑(addGain i)
  grw [← show 1 + ex (b - a) ≤ ex (addGain i) by linarith only [g], mul_add, ← ex_add]; /-> ⊢ ex a + ex b ≤ ex a * 1 + ex (a + (b - a)) -/ simp

theorem Hdr.mk'_ok (V E : ℤ) : ex V + ex (max E (V - 768)) ≤ ex (Hdr.mk' V E).U := le_lgAdd ..

end DP
end

section -- Strand.Size
/-! Sizes are dual numbers with infinite parts allowed. Hölder's inequality holds for them part by part. -/

set_option autoImplicit false

noncomputable section

namespace DP.Strand
open Alg Finset
open ENNReal (ofReal_mul ofReal_add)
open scoped ENNReal
open Fock (V)

abbrev Size := Dual ℝ≥0∞

scoped instance : PartialOrder Size := .lift (fun d => (d.a, d.b)) fun _ _ => by simp [Dual.ext_iff]

scoped instance : IsOrderedMonoid Size where
  mul_le_mul_left _ _ h _ := ⟨mul_le_mul_left h.1 _, add_le_add (mul_le_mul_left h.1 _) (mul_le_mul_left h.2 _)⟩

theorem Size.zero_le (d : Size) : 0 ≤ d := ⟨bot_le, bot_le⟩

def size (a b : ℝ) : Size := ⟨.ofReal a, .ofReal b⟩

variable {a b a' b' : ℝ} {d e : Size} {v w : ℤ × ℤ} {ι : Type}

@[gcongr] theorem size_le (h : a ≤ a') (k : b ≤ b') : size a b ≤ size a' b' := ⟨ENNReal.ofReal_mono h, ENNReal.ofReal_mono k⟩

theorem size_mul (h : 0 ≤ a ∧ 0 ≤ b) (k : 0 ≤ a' ∧ 0 ≤ b') : size a b * size a' b' = size (a * a') (a * b' + b * a') := by
  simp [Dual.ext_iff, size, ofReal_add, mul_nonneg, h, k]

theorem size_add (k l : ℤ) : size (ex (k + l)) 0 = size (ex k) 0 * size (ex l) 0 := by simp [size_mul, ex_add]

/-- `w` is a log and a ratio. -/
structure Under (d : Size) (w : ℤ × ℤ) : Prop where
  nonneg : 0 ≤ w.2
  le : d ≤ size (ex w.1) (ex w.1 * w.2)

namespace Under

theorem of_le (h : Under d w) (k : e ≤ d) : Under e w := ⟨h.1, k.trans h.2⟩

theorem mono (h : Under d v) (k : v ≤ w) : Under d w := ⟨h.1.trans k.2, by have := h.1; /-> this : 0 ≤ v.2  ⊢ d ≤ size (ex w.1) (ex w.1 * ↑w.2) -/ grw [h.2, k.1, k.2]⟩

theorem mul (h : Under d v) (k : Under e w) : Under (d * e) (v + w) := by
  refine ⟨add_nonneg h.1 k.1, ?_⟩
  --> ⊢ d * e ≤ size (ex (v + w).1) (ex (v + w).1 * ↑(v + w).2)
  grw [h.2, k.2, size_mul (by simp [h.1]) (by simp [k.1]), Prod.fst_add, ex_add]
  --> ⊢ size (ex v.1 * ex w.1) (ex v.1 * (ex w.1 * ↑w.2) + ex v.1 * ↑v.2 * ex w.1) ≤ size (ex v.1 * ex w.1) (ex v.1 * ex w.1 * ↑(v + w).2)
  gcongr; simp; /-> ⊢ ex v.1 * (ex w.1 * ↑w.2) + ex v.1 * ↑v.2 * ex w.1 ≤ ex v.1 * ex w.1 * (↑v.2 + ↑w.2) -/ linarith

theorem const (l : ℤ) : Under (size (ex l) 0) (l, 0) := ⟨le_rfl, by simp⟩

theorem one : Under 1 0 := ⟨le_rfl, by constructor <;> simp [size]⟩

theorem prod {s : Finset ι} {d : ι → Size} {w : ι → ℤ × ℤ} (h : ∀ i ∈ s, Under (d i) (w i)) : Under (∏ i ∈ s, d i) (∑ i ∈ s, w i) := by
  induction s using cons_induction <;> simp_all [one, mul]

theorem pow (h : Under d w) (n : ℕ) : Under (d ^ n) (n • w) := by simpa using prod (s := range n) fun _ _ => h

end Under

def Lp (p : ℕ) (f : V → ℝ≥0∞) (B : ℝ≥0∞) : Prop := ∀ s, (∑ z ∈ s, f z ^ (p : ℝ)) ^ (1 / p : ℝ) ≤ B

namespace Lp
variable {p : ℕ} {f g : V → ℝ≥0∞} {A B : ℝ≥0∞}

theorem of_real {f : V → ℝ} (hp : 0 < p) (hf : ∀ z, 0 ≤ f z) (hb : 0 ≤ b) (h : ∀ s, ∑ z ∈ s, f z ^ p ≤ b ^ p) :
    Lp p (fun z => .ofReal (f z)) (.ofReal b) := fun s => by
  --> ⊢ (∑ z ∈ s, (fun z => ENNReal.ofReal (f z)) z ^ ↑p) ^ (1 / ↑p) ≤ ENNReal.ofReal b
  simpa [ENNReal.rpow_inv_le_iff, ENNReal.ofReal_sum_of_nonneg, ENNReal.ofReal_pow, hp, hf, hb] using ENNReal.ofReal_mono (h s)

theorem le (h : Lp p f A) (hp : 0 < p) (z : V) : f z ≤ A := by simpa [← ENNReal.rpow_natCast_mul, hp.ne'] using h {z}

theorem add (h : Lp p f A) (k : Lp p g B) (hp : 0 < p) : Lp p (fun z => f z + g z) (A + B) :=
  fun s => (ENNReal.Lp_add_le s f g (mod_cast hp)).trans (add_le_add (h s) (k s))

theorem comp (h : Lp p f A) (y : V) : Lp p (fun z => f (y - z)) A := fun s => by simpa using h (s.map (Equiv.subLeft y))

theorem mul (h : Lp 2 f A) (k : Lp 2 g B) : ∑' z, f z * g z ≤ A * B := ENNReal.summable.tsum_le_of_sum_le fun s =>
  (ENNReal.inner_le_Lp_mul_Lq s f g .two_two).trans (mul_le_mul' (h s) (k s))

end Lp

structure Lps (p : ℕ) (f : V → Size) (B : Size) : Prop where
  pos : 0 < p
  a : Lp p (f · |>.a) B.a
  b : Lp p (f · |>.b) B.b

theorem Lps.mono {p : ℕ} {f g : V → Size} (h : Lps p f d) (c : ℝ) (k : ∀ z, g z ≤ size c 0 * f z) (l : size c 0 * d ≤ e) : Lps p g e := by
  have {f g A} (H : Lp p f A) (k : ∀ z, g z ≤ .ofReal c * f z) : Lp p g (.ofReal c * A) := fun s => by
    --> h : Lps p f✝ d;  k✝ : ∀ (z : V), g✝ z ≤ size c 0 * f✝ z;  f g : V → ℝ≥0∞;  A : ℝ≥0∞;  H : Lp p f A
    --> k : ∀ (z : V), g z ≤ ENNReal.ofReal c * f z;  s : Finset V
    --> ⊢ (∑ z ∈ s, g z ^ ↑p) ^ (1 / ↑p) ≤ ENNReal.ofReal c * A
    grw [k, ← H s]
    --> ⊢ (∑ z ∈ s, (ENNReal.ofReal c * f z) ^ ↑p) ^ (1 / ↑p) ≤ ENNReal.ofReal c * (∑ z ∈ s, f z ^ ↑p) ^ (1 / ↑p)
    simp [mul_pow, ← mul_sum, ENNReal.mul_rpow_of_nonneg, ← ENNReal.rpow_natCast_mul, h.1.ne']
  exact ⟨h.1, fun s => (this h.a (k · |>.1) s).trans l.1, fun s =>
    (this h.b (fun z => by simpa [size] using (k z).2) s).trans (by simpa [size] using l.2)⟩

theorem holder {n : ℕ} {p : ℕ → ℕ} {f : ℕ → V → Size} {g : V → Size} {B : ℕ → Size} (hn : 2 ≤ n) (hp : ∀ i < 2, p i = 2)
    (h : ∀ i < n, Lps (p i) (f i) (B i)) (hg : ∀ z, g z ≤ d * ∏ i ∈ range n, f i z) : absPlane.dsum g ≤ d * ∏ i ∈ range n, B i := by
  induction n, hn using Nat.le_induction generalizing d with
  | base =>
    --> h : ∀ i < 2, Lps (p i) (f i) (B i);  hg : ∀ (z : V), g z ≤ d * ∏ i ∈ range 2, f i z
    --> ⊢ absPlane.dsum g ≤ d * ∏ i ∈ range 2, B i
    have u := hp 0 two_pos ▸ h 0 two_pos
    --> u : Lps 2 (f 0) (B 0)
    have v := hp 1 one_lt_two ▸ h 1 one_lt_two
    --> v : Lps 2 (f 1) (B 1)
    simp only [prod_range_succ _ 1, prod_range_one] at hg ⊢
    --> hg : ∀ (z : V), g z ≤ d * (f 0 z * f 1 z)  ⊢ absPlane.dsum g ≤ d * (B 0 * B 1)
    refine ⟨(ENNReal.tsum_le_tsum (hg · |>.1)).trans ?_, (ENNReal.tsum_le_tsum (hg · |>.2)).trans ?_⟩ <;>
      simp [ENNReal.tsum_add, ENNReal.tsum_mul_left] <;> gcongr
    --> ⊢ ∑' (i : V), (f 0 i).a * (f 1 i).a ≤ (B 0).a * (B 1).a
    exacts [u.a.mul v.a, u.a.mul v.b, u.b.mul v.a, u.a.mul v.a]
  | succ n _ ih =>
    --> ih : ∀ {d : Size}, (∀ i < n, Lps (p i) (f i) (B i)) → (∀ (z : V), g z ≤ d * ∏ i ∈ range n, f i z) → absPlane.dsum g ≤ d * ∏ i ∈ range n, B i
    --> h : ∀ i < n + 1, Lps (p i) (f i) (B i);  hg : ∀ (z : V), g z ≤ d * ∏ i ∈ range (n + 1), f i z
    --> ⊢ absPlane.dsum g ≤ d * ∏ i ∈ range (n + 1), B i
    have ⟨p, a, b⟩ := h n n.lt_succ_self
    --> hp : ∀ i < 2, p✝ i = 2;  ih : ∀ {d : Size}, (∀ i < n, Lps (p✝ i) (f i) (B i)) → …
    --> h : ∀ i < n + 1, Lps (p✝ i) (f i) (B i);  p : 0 < p✝ n;  a : Lp (p✝ n) (fun x => (f n x).a) (B n).a
    --> b : Lp (p✝ n) (fun x => (f n x).b) (B n).b
    simp only [prod_range_succ_comm, ← mul_assoc] at hg ⊢
    --> hg : ∀ (z : V), g z ≤ d * f n z * ∏ i ∈ range n, f i z
    --> ⊢ absPlane.dsum g ≤ d * B n * ∏ i ∈ range n, B i
    exact ih (fun i _ => h i (by omega)) fun z => by grw [hg, show f n z ≤ B n from ⟨a.le p z, b.le p z⟩]

end DP.Strand

end
end

section -- Circ.Perm
/-! The numbering of permutations, and reindexing of products. -/

set_option autoImplicit false

noncomputable section

namespace DP.Circ
open Finset Nat

variable {k : ℕ} {j p : ℤ}

theorem secJ_bounds (s : ℤ) : 2 ≤ secJ s ∧ secJ s ≤ 5 := by unfold secJ; /-> ⊢ (2 ≤ if s < 4 then s % 4 + 2 else 2) ∧ (if s < 4 then s % 4 + 2 else 2) ≤ 5 -/ omega

theorem nPerms_fact (hj : 2 ≤ j ∧ j ≤ 5) : nPerms j = j.toNat ! := by obtain ⟨_, _⟩ := hj; /-> left✝ : 2 ≤ j;  right✝ : j ≤ 5 -/ interval_cases j <;> rfl

theorem coe_perm (p : ℤ) (a : Fin k) : (perm p a : ℤ) = permAt p a := by
  have s {k d a : ℤ} (h : 0 ≤ a ∧ a < 5) (hk : 0 < k ∧ k < 5 := by omega) : 0 ≤ swapAt k d a ∧ swapAt k d a < 5 := by
    have := Int.emod_nonneg d (b := k + 1); have := Int.emod_lt_of_pos d (b := k + 1)
    --> this✝ : k + 1 ≠ 0 → 0 ≤ d % (k + 1);  this : 0 < k + 1 → d % (k + 1) < k + 1
    unfold swapAt; /-> ⊢ (0 ≤ if a = k then k - d % (k + 1) else if a = k - d % (k + 1) then k else a) ∧ (if a = k then k - d % (k + 1) else if a = k - d % (k + 1) then k else a) < 5 -/ omega
  have : 0 ≤ permAt p a ∧ permAt p a < 5 := s (s (s (s (by omega))))
  rw [perm, Fin.val_ofNat]; /-> ⊢ ↑((permAt p ↑↑a).toNat % 5) = permAt p ↑↑a -/ omega

def rank : {k : ℕ} → (Fin k → ℤ) → ℤ
  | 0, _ => 0
  | k + 1, f => (k - f (.last k)) * k ! + rank fun a => swapAt k (k - f (.last k)) (f a.castSucc)

theorem perm_facts : ∀ k ≤ 5, ∀ p < k !, rank (fun a : Fin k => perm p a) = p ∧ (@perm 5 p).Injective ∧
    ∀ a : Fin 5, (perm p a).1 < k ↔ a.1 < k := by
  unfold Function.Injective; /-> ⊢ ∀ k ≤ 5, ∀ p < k !, … ∧ (∀ ⦃a₁ a₂ : Fin 5⦄, perm (↑p) a₁ = perm (↑p) a₂ → a₁ = a₂) ∧ … -/ decide +kernel

theorem perm_moves (hj : 2 ≤ j ∧ j ≤ 5) (hp : 0 ≤ p ∧ p < nPerms j) : (@perm 5 p).Bijective ∧ ∀ a : Fin 5, (perm p a).1 < j ↔ a.1 < j := by
  lift p to ℕ using hp.1
  --> p : ℕ;  hp : 0 ≤ ↑p ∧ ↑p < nPerms j
  --> ⊢ Function.Bijective (perm ↑p) ∧ ∀ (a : Fin 5), ↑↑(perm (↑p) a) < j ↔ ↑↑a < j
  rw [← Finite.injective_iff_bijective]
  --> ⊢ Function.Injective (perm ↑p) ∧ ∀ (a : Fin 5), ↑↑(perm (↑p) a) < j ↔ ↑↑a < j
  simpa using (perm_facts j.toNat (by omega) p (by simpa [nPerms_fact hj] using hp)).2

theorem perm_equiv (hk : k ≤ 5) : ∃ e : Fin k ! ≃ Equiv.Perm (Fin k), ∀ p, perm (p.1 : ℕ) = Fin.castLE hk ∘ e p := by
  have h (p : Fin k !) := perm_facts k hk p p.2
  --> h : ∀ (p : Fin k !), (rank fun a => ↑↑(perm (↑↑p) a)) = ↑↑p ∧ Function.Injective (perm ↑↑p) ∧ ∀ (a : Fin 5), ↑(perm (↑↑p) a) < k ↔ ↑a < k
  refine ⟨.ofBijective (fun p => .ofBijective (fun a => ⟨perm p.1 a, ((h p).2.2 (a.castLE hk)).2 a.2⟩)
    (Finite.injective_iff_bijective.1 fun a b e => Fin.castLE_injective hk ((h p).2.1 (congrArg (Fin.castLE hk) e))))
    ((Fintype.bijective_iff_injective_and_card _).2 ⟨fun p q e => ?_, by simp [Fintype.card_perm]⟩), fun _ => rfl⟩
  --> p q : Fin k !
  --> e : (fun p => Equiv.ofBijective (fun a => ⟨↑(perm (↑↑p) a), ⋯⟩) ⋯) p = (fun p => Equiv.ofBijective (fun a => ⟨↑(perm (↑↑p) a), ⋯⟩) ⋯) q
  --> ⊢ p = q
  have := (h p).1.symm.trans ((congrArg (fun f : Equiv.Perm (Fin k) => rank (f ·)) e).trans (h q).1)
  --> this : ↑↑p = ↑↑q
  omega

variable {M : Type} [CommMonoid M]

@[to_additive] theorem prod_pad (hk : k ≤ 5) {f : Fin k → M} {g : Fin 5 → M} (e : ∀ a, f a = g (a.castLE hk))
    (h : ∀ a, k ≤ a.1 → g a = 1) : ∏ a, f a = ∏ a, g a :=
  Fintype.prod_of_injective _ (Fin.castLE_injective hk) f g (by simpa) e

theorem prod_pairs {π : Fin k → Fin k} (hπ : π.Injective) {F G : Fin k → Fin k → M}
    (h : ∀ a b, a < b → F a b = G (min (π a) (π b)) (max (π a) (π b))) : ∏ b, ∏ a with a < b, F a b = ∏ b, ∏ a with a < b, G a b := by
  simp only [prod_filter, ← Fintype.prod_prod_type']
  --> ⊢ (∏ x, if x.2 < x.1 then F x.2 x.1 else 1) = ∏ x, if x.2 < x.1 then G x.2 x.1 else 1
  refine Fintype.prod_bijective (fun z : Fin k × Fin k => if π z.2 < π z.1 ↔ z.2 < z.1 then (π z.1, π z.2) else (π z.2, π z.1))
    (Finite.injective_iff_bijective.1 fun (a, b) (c, d) => ?_) _ _ fun (b, a) => ?_ <;> have := @hπ a b
  --> x✝¹ x✝ : Fin k × Fin k;  a b c d : Fin k;  this : π a = π b → a = b
  --> ⊢ ((if π (a, b).2 < π (a, b).1 ↔ (a, b).2 < (a, b).1 then (π (a, b).1, π (a, b).2) else (π (a, b).2, π (a, b).1)) = if π (c, d).2 < π (c, d).1 ↔ (c, d).2 < (c, d).1 then (π (c, d).1, π (c, d).2) else (π (c, d).2, π (c, d).1)) → (a, b) = (c, d)
  · dsimp only; /-> ⊢ ((if π b < π a ↔ b < a then (π a, π b) else (π b, π a)) = if π d < π c ↔ d < c then (π c, π d) else (π d, π c)) → (a, b) = (c, d) -/ split_ifs <;> simp [hπ.eq_iff] <;> clear h hπ <;> grind
  --> x✝ : Fin k × Fin k;  b a : Fin k;  this : π a = π b → a = b  ⊢ (long)
  · specialize h a b; clear hπ; /-> h : a < b → F a b = G (min (π a) (π b)) (max (π a) (π b))  ⊢ (long) -/ grind

@[to_additive] theorem prod_topLine [Ext] (hk : 2 ≤ k) (j l : ℤ) (F : Fin k → Fin k → Alg.Elem → M) (E : M) (S : Fin k → M)
    (h : ∀ a b, F a b .eps = E ∧ F a b .sigL = S a ∧ F a b .sigR = S b) :
    ∏ b, ∏ a with a < b, ((topLine j l a.1 b.1).map (F a b)).prod = E ^ (linesEps j l).toNat *
      ∏ b, S b ^ (linesAt j l b.1 b.1).toNat * ∏ a with a < b, ((colour (linesAt j l a.1 b.1)).map (F a b)).prod := by
  obtain ⟨k, rfl⟩ := Nat.exists_eq_add_of_le' hk
  --> hk : 2 ≤ k + 2;  F : Fin (k + 2) → Fin (k + 2) → Alg.Elem → M;  S : Fin (k + 2) → M
  --> h : ∀ (a b : Fin (k + 2)), F a b Alg.Elem.eps = E ∧ F a b Alg.Elem.sigL = S a ∧ F a b Alg.Elem.sigR = S b
  simp [prod_filter, Fin.prod_univ_succ, topLine, h, mul_assoc]

end DP.Circ

end
end

section -- Circ.Tree
/-! What the checks say about trees. -/

set_option autoImplicit false

noncomputable section

namespace DP.Circ
open Alg Finset

variable {j n m c p q w s t : ℤ} {k : ℕ}

theorem count_eq (n : ℤ) (P : ℤ → Prop) [DecidablePred P] : count n P = #{i ∈ Ico 0 n | P i} := by
  simp [count, Int.Ico_eq_finset_map, filter_map]

theorem all_iff {P : ℤ → Prop} [DecidablePred P] : All n P ↔ ∀ i, 0 ≤ i ∧ i < n → P i := by simp [All, count_eq]

theorem All.at {P : ℤ → Prop} [DecidablePred P] (h : All n P) (i : ℤ) (hi : 0 ≤ i ∧ i < n := by omega) : P i := all_iff.1 h i hi

@[simp] theorem field_eq (w : ℤ) (a n : ℕ) : field w a n = bits w (n * a) n := by simp [field, pow2, bits]

theorem bits_mem (w : ℤ) (a n : ℕ) : 0 ≤ bits w a n ∧ bits w a n < 2 ^ n :=
  ⟨Int.emod_nonneg _ (by positivity), Int.emod_lt_of_pos _ (by positivity)⟩

theorem kid_mem (w : ℤ) (i : ℕ) : 0 ≤ kid w i ∧ kid w i < 2 ^ 14 := by simp only [kid, ZC.sel]; /-> ⊢ (0 ≤ if i = 0 then bits w 0 14 else if i = 1 then bits w 14 14 else bits w 28 14) ∧ (if i = 0 then bits w 0 14 else if i = 1 then bits w 14 14 else bits w 28 14) < 2 ^ 14 -/ split_ifs <;> apply bits_mem

def wrap (j : ℤ) : ℤ := (j - 2) % 4 + 2

theorem wrap_eq (hj : 2 ≤ j ∧ j ≤ 5) : wrap j = j := by unfold wrap; /-> ⊢ (j - 2) % 4 + 2 = j -/ omega

def weight (q : ℤ) : Elem → ℕ := if q = 6 then 1 else if q = 9 then Elem.spin else Elem.width

def treeStat (q : ℤ) : Node k → ℕ
  | .mono _ m => (if q = 5 then 1 else 0) + ∑ a, if q = a.1 ∨ 5 < q then (m a).total (weight q) else 0
  | .graft t e c => treeStat q t + ((if 5 < q then e.total (weight q) else 0) + if q = 7 then 0 else treeStat q c)

theorem treeStat_eq (hk : k ≤ 5) (T : Node k) : (∀ a, T.legs a = treeStat a.1 T) ∧ T.size = treeStat 5 T ∧ T.total 1 = treeStat 6 T ∧
    T.deg = treeStat 7 T ∧ T.total Elem.spin = treeStat 9 T := by
  have (a : Fin k) : (a : ℤ) ≠ 5 ∧ 5 ≠ (a : ℤ) ∧ (a : ℤ) ≠ 6 ∧ (a : ℤ) ≠ 7 ∧ (a : ℤ) ≠ 9 ∧ ¬5 < a.1 := by omega
  induction T <;> simp [treeStat, weight, Fin.val_inj, *]

variable [Ext]

theorem total_colour (c q : ℤ) : (colour c).total (weight q) = lineStat c q := by
  have (k : ℕ) : 0 ≤ expo c k := (bits_mem ..).1
  simp [Line.total, colour, List.range_succ, elemOf, lineStat, width, sum_range_succ, this, weight]
  split_ifs <;> simp <;> omega

@[simp] theorem lineStat_eq (h : q ≠ 9) : lineStat c q = width c := by simp [lineStat, h]

@[simp] theorem colour_zero : colour 0 = [] := by simp [colour, expo, colourWord, bits]

theorem wrapped (j c : ℤ) : monoWord (wrap j) (c % 2 ^ 14) = monoWord j c ∧ convWord (wrap j) (c % 2 ^ 14) = convWord j c ∧
    (∀ k, hint k (wrap j) (c % 2 ^ 14) = hint k j c) ∧ nodeWord (wrap j) = nodeWord j ∧ stat (wrap j) = stat j := by
  simp [funext_iff, monoWord, convWord, hint, nodeWord, stat, nKids, kidOf, wrap]

theorem moved (h : actFaults j n w = 0) (hp : 0 ≤ p ∧ p < nPerms j) : NodeMoved j n (act w p) p := (All.at h p :)

theorem size_grow (sub : ℤ → Node k) (i : ℕ) : (grow k j sub n i).size = 1 + ∑ i ∈ range i, (sub (kidOf j n i)).size := by
  induction i <;> simp [grow, sum_range_succ, add_assoc, *]

variable {α R : Type} [CommSemiring R] [DecidableEq α] {M : Model α R} {x : Fin 5 → α}

theorem eval_grow (hk : k ≤ 5) (h0 : k ≠ 0) (mask : ∀ y, (∀ a, x (.castLE hk a) ≠ y) ↔ ∀ a, x a ≠ y)
    (zero : ∀ a, k ≤ a.1 → monoColour (monoOf j n) a = 0) (sub : ℤ → Node k) (i : ℕ) (y : α) :
    (grow k j sub n i).eval M (x ∘ .castLE hk) y = monoIn M x (monoOf j n) y * ∏ i ∈ range i,
      M.dsum fun z => (colour (convColour j (kidOf j n i))).eval M y z * (sub (kidOf j n i)).eval M (x ∘ .castLE hk) z := by
  induction i with
  --> ih : Node.eval M (x ∘ Fin.castLE hk) (grow k j sub n i) y = monoIn M x (monoOf j n) y * ∏ i ∈ range i, M.dsum fun z => Line.eval M (colour (convColour j (kidOf j n i))) y z * Node.eval M (x ∘ Fin.castLE hk) (sub (kidOf j n i)) z
  --> ⊢ Node.eval M (x ∘ Fin.castLE hk) (grow k j sub n (i + 1)) y = monoIn M x (monoOf j n) y * ∏ i ∈ range (i + 1), …
  | succ i ih => rw [grow, Node.eval, ih, prod_range_succ, mul_assoc]
  | zero =>
    --> ⊢ Node.eval M (x ∘ Fin.castLE hk) (grow k j sub n 0) y = monoIn M x (monoOf j n) y * ∏ i ∈ range 0, …
    rw [prod_range_zero, mul_one]
    --> ⊢ Node.eval M (x ∘ Fin.castLE hk) (grow k j sub n 0) y = monoIn M x (monoOf j n) y
    refine if_congr (by simp [mask]) ?_ rfl
    --> ⊢ ∏ i, Line.eval M ((fun x => monoLine (monoOf j n) ↑x) i) ((x ∘ Fin.castLE hk) i) y = Dual.const (M.sig y ^ (bits (monoOf j n) 55 4).toNat) * ∏ i, Line.eval M (colour (monoColour (monoOf j n) i)) (x i) y
    rw [← prod_pad hk (fun _ => rfl) fun a e => by simp [zero a e, Line.eval]]
    --> ⊢ … = … * ∏ a, Line.eval M (colour (monoColour (monoOf j n) (Fin.castLE hk a))) (x (Fin.castLE hk a)) y
    obtain ⟨k, rfl⟩ := Nat.exists_eq_succ_of_ne_zero h0
    --> hk : k.succ ≤ 5;  h0 : k.succ ≠ 0
    --> mask : ∀ (y : α), (∀ (a : Fin k.succ), x (Fin.castLE hk a) ≠ y) ↔ ∀ (a : Fin 5), x a ≠ y
    --> zero : ∀ (a : Fin 5), k.succ ≤ ↑a → monoColour (monoOf j n) a = 0;  sub : ℤ → Node k.succ
    simp [monoLine, Line.eval, Fin.prod_univ_succ, mul_assoc]; rfl

namespace Ok
variable (h : Ok)
include h

theorem checks : All (2 ^ 11) (lineStat · 7 ≤ 21) ∧ (∀ j, poolFaults (wrap j) = 0 ∧ RefsOk (wrap j)) ∧
    ∀ s, 0 ≤ s → s < 10 → sectorFaults s = 0 := by
  obtain ⟨a, b, c⟩ := (Ne.ite_eq_left_iff zero_ne_one).1 h.out
  --> a : All (2 ^ 11) fun x => lineStat x 7 ≤ 21
  --> b : All 4 fun s => poolFaults (s + 2) = 0 ∧ RefsOk (s + 2)
  --> c : All 5 fun a => All 2 fun b => sectorFaults (2 * a + b) = 0
  exact ⟨a, fun j => b.at _, fun s _ _ => Int.mul_ediv_add_emod s 2 ▸ (c.at (s / 2)).at (s % 2)⟩

theorem monoOk (j m : ℤ) : hint 0 j m 8 ≤ 21 ∧ (∀ a : Fin 5, wrap j ≤ a → monoColour (monoWord j m) a = 0) ∧
    ∀ q, 0 ≤ q ∧ q < 10 → hint 0 j m q = (if q = 5 then 1 else 0) + ((if q = 6 then bits (monoWord j m) 55 4 else 0) +
      ∑ a : Fin 5, if q = a.1 ∨ 5 < q then lineStat (monoColour (monoWord j m) a) q else 0) := by
  obtain ⟨a, b, c⟩ := (All.at (h.checks.2.1 j).1 (m % 2 ^ 14)).1
  --> a : hint 0 (wrap j) (m % 2 ^ 14) 8 ≤ 21
  --> b : All 5 fun a => a < wrap j ∨ field (monoWord (wrap j) (m % 2 ^ 14)) a 11 = 0
  --> c : All 10 fun q => hint 0 (wrap j) (m % 2 ^ 14) q = (if q = 5 then 1 else 0) + ((if q = 6 then bits (monoWord (wrap j) (m % 2 ^ 14)) 55 4 else 0) + ∑ a ∈ range (ZC.dyn 5), if q = ↑a ∨ 5 < q then lineStat (field (monoWord (wrap j) (m % 2 ^ 14)) (↑a) 11) q else 0)
  rw [all_iff] at b c
  --> b : ∀ (i : ℤ), 0 ≤ i ∧ i < 5 → i < wrap j ∨ field (monoWord (wrap j) (m % 2 ^ 14)) i 11 = 0
  --> c : ∀ (i : ℤ), 0 ≤ i ∧ i < 10 → hint 0 (wrap j) (m % 2 ^ 14) i = (if i = 5 then 1 else 0) + ((if i = 6 then … else 0) + ∑ a ∈ range (ZC.dyn 5), if i = ↑a ∨ 5 < i then lineStat … i else 0)
  simp only [wrapped, ZC.dyn, sum_range, field_eq] at a b c
  --> a : hint 0 j m 8 ≤ 21;  b : ∀ (i : ℤ), 0 ≤ i ∧ i < 5 → i < wrap j ∨ field (monoWord j m) i 11 = 0
  --> c : ∀ (i : ℤ), 0 ≤ i ∧ i < 10 → hint 0 j m i = (if i = 5 then 1 else 0) + ((if i = 6 then bits (monoWord j m) 55 4 else 0) + ∑ i_1, if i = ↑↑i_1 ∨ 5 < i then lineStat (bits (monoWord j m) (11 * ↑i_1) 11) i else 0)
  exact ⟨a, fun a _ => (field_eq ..).symm.trans ((b a (by omega)).resolve_left (by omega)), c⟩

theorem convOk (j c : ℤ) : let n := convNode j c; let w := width (convColour j c)
    (1 ≤ w ∧ 4 ≤ w + stat j n 8 ∧ convOrd j c = min w (stat j n 8)) ∧ (w + stat j n 7) % 2 = 0 ∧
    (∀ i < nKids j n, kidOf j n i < c % 2 ^ 14) ∧ actFaults (wrap j) n (convWord j c) = 0 ∧ ∀ q, 0 ≤ q ∧ q < 10 → hint 1 j c q =
      if q = 8 then convOrd j c else (if 5 < q then lineStat (convColour j c) q else 0) + if q = 7 then 0 else stat j n q := by
  have := (All.at (h.checks.2.1 j).1 (c % 2 ^ 14)).2
  --> this : ConvOk (wrap j) (c % 2 ^ 14) (convNode (wrap j) (c % 2 ^ 14)) (lineStat (convColour (wrap j) (c % 2 ^ 14)) 7)
  rw [ConvOk, all_iff, all_iff, lineStat_eq (by omega)] at this
  simp only [convNode, convColour, convOrd, nKids, kidOf, wrapped j c] at this
  obtain ⟨a, b, e, d⟩ := this
  --> a : 1 ≤ width (bits (convWord j c) 32 11) ∧ 4 ≤ width (bits (convWord j c) 32 11) + stat j (bits (convWord j c) 0 20) 8 ∧ bits (convWord j c) 43 5 = min (width (bits (convWord j c) 32 11)) (stat j (bits (convWord j c) 0 20) 8)
  --> b : (width (bits (convWord j c) 32 11) + stat j (bits (convWord j c) 0 20) 7) % 2 = 0
  --> e : ∀ (i : ℤ), 0 ≤ i ∧ i < ↑(arity (nodeWord j (bits (convWord j c) 0 20))).toNat → kid (nodeWord j (bits (convWord j c) 0 20)) i.toNat < c % 2 ^ 14
  --> d : actFaults (wrap j) (bits (convWord j c) 0 20) (convWord j c) = 0 ∧ ∀ (i : ℤ), 0 ≤ i ∧ i < 10 → hint 1 j c i = if i = 8 then bits (convWord j c) 43 5 else (if 5 < i then lineStat (bits (convWord j c) 32 11) i else 0) + if i = 7 then 0 else stat j (bits (convWord j c) 0 20) i
  exact ⟨a, b, fun i l => e i ⟨by omega, Nat.cast_lt.2 l⟩, d⟩

theorem stat_ord (j n : ℤ) : hint 0 j n 8 = monoWidth (monoWord j n) ∧ stat j n 8 = nodeOrd j n := by
  simp [stat, nodeOrd, (h.monoOk ..).2.2, fun c => (h.convOk j c).2.2.2.2, monoWidth, monoOf]

theorem rec' (j : ℤ) {P : ℤ → Prop} (step : ∀ n, (∀ i < nKids j n, P (convNode j (kidOf j n i))) → P n) (n : ℤ) : P n := by
  suffices ∀ (k : ℕ) (c : ℤ), c % 2 ^ 14 < k → P (convNode j c) from step n fun _ _ => this 16384 _ (by omega)
  --> ⊢ ∀ (k : ℕ) (c : ℤ), c % 2 ^ 14 < ↑k → P (convNode j c)
  intro k
  --> k : ℕ  ⊢ ∀ (c : ℤ), c % 2 ^ 14 < ↑k → P (convNode j c)
  induction k with
  --> ⊢ ∀ (c : ℤ), c % 2 ^ 14 < ↑0 → P (convNode j c)
  | zero => omega
  | succ k ih =>
    --> ih : ∀ (c : ℤ), c % 2 ^ 14 < ↑k → P (convNode j c)
    --> ⊢ ∀ (c : ℤ), c % 2 ^ 14 < ↑(k + 1) → P (convNode j c)
    refine fun c _ => step _ fun i l => ih _ ?_
    --> c : ℤ;  x✝ : c % 2 ^ 14 < ↑(k + 1);  i : ℕ;  l : i < nKids j (convNode j c)
    --> ⊢ kidOf j (convNode j c) i % 2 ^ 14 < ↑k
    have := (h.convOk j c).2.2.1 i l; have : 0 ≤ kidOf j (convNode j c) i := (kid_mem ..).1; omega

theorem tree_grow (k : ℕ) (j n : ℤ) : tree k j n = grow k j (fun c => tree k j (convNode j c)) n (nKids j n) := by
  have g {f g : ℤ → Node k} {n : ℤ} {m : ℕ} (e : ∀ i < m, 0 ≤ kidOf j n i → f (kidOf j n i) = g (kidOf j n i)) :
      grow k j f n m = grow k j g n m := by
    induction m with
    --> e : ∀ i < 0, 0 ≤ kidOf j n i → f (kidOf j n i) = g (kidOf j n i)  ⊢ grow k j f n 0 = grow k j g n 0
    | zero => rfl
    --> ih : (∀ i < m, 0 ≤ kidOf j n i → f (kidOf j n i) = g (kidOf j n i)) → grow k j f n m = grow k j g n m
    --> e : ∀ i < m + 1, 0 ≤ kidOf j n i → f (kidOf j n i) = g (kidOf j n i)
    --> ⊢ grow k j f n (m + 1) = grow k j g n (m + 1)
    | succ m ih => rw [grow, grow, ih fun i _ => e i (by omega), e m (by omega) (kid_mem ..).1]
  refine g fun i _ e => ?_
  --> i : ℕ;  x✝ : i < nKids j n;  e : 0 ≤ kidOf j n i
  --> ⊢ convTree k j (kidOf j n i).toNat = tree k j (convNode j (kidOf j n i))
  rw [convTree, Int.toNat_of_nonneg e]
  --> ⊢ grow k j (fun d => if d.toNat < (kidOf j n i).toNat then convTree k j d.toNat else Node.mono true fun x => []) (convNode j (kidOf j n i)) (nKids j (convNode j (kidOf j n i))) = tree k j (convNode j (kidOf j n i))
  exact g fun i l _ => if_pos (by have := (h.convOk ..).2.2.1 i l; /-> x✝¹ : i✝ < nKids j n;  e : 0 ≤ kidOf j n i✝;  l : i < nKids j (convNode j (kidOf j n i✝));  x✝ : 0 ≤ kidOf j (convNode j (kidOf j n i✝)) i;  this : kidOf j (convNode j (kidOf j n i✝)) i < kidOf j n i✝ % 2 ^ 14  ⊢ (kidOf j (convNode j (kidOf j n i✝)) i).toNat < (kidOf j n i✝).toNat -/ omega)

theorem stat_eq (hj : 2 ≤ j) (hk : j ≤ k ∧ k ≤ 5) (hq : 0 ≤ q ∧ q < 10) (h8 : q ≠ 8) : ∀ n, treeStat q (tree k j n) = stat j n q :=
  h.rec' j fun n ih => by
    --> ⊢ ↑(treeStat q (tree k j n)) = stat j n q
    rw [h.tree_grow, stat]
    --> ⊢ ↑(treeStat q (grow k j (fun c => tree k j (convNode j c)) n (nKids j n))) = hint 0 j (nodeMono (nodeWord j n)) q + ∑ i ∈ range (nKids j n), hint 1 j (kidOf j n i) q
    generalize nKids j n = i at ih
    --> i : ℕ
    --> ih : ∀ i_1 < i, ↑(treeStat q (tree k j (convNode j (kidOf j n i_1)))) = stat j (convNode j (kidOf j n i_1)) q
    --> ⊢ ↑(treeStat q (grow k j (fun c => tree k j (convNode j c)) n i)) = … + ∑ i ∈ range i, hint 1 j (kidOf j n i) q
    induction i with
    | succ i e =>
      --> e : (∀ i_1 < i, ↑(treeStat q (tree k j (convNode j (kidOf j n i_1)))) = stat j (convNode j (kidOf j n i_1)) q) → ↑(treeStat q (grow k j (fun c => tree k j (convNode j c)) n i)) = hint 0 j (nodeMono (nodeWord j n)) q + ∑ i ∈ range i, hint 1 j (kidOf j n i) q
      --> ih : ∀ i_1 < i + 1, ↑(treeStat q (tree k j (convNode j (kidOf j n i_1)))) = stat j (convNode j (kidOf j n i_1)) q
      --> ⊢ ↑(treeStat q (grow k j (fun c => tree k j (convNode j c)) n (i + 1))) = … + ∑ i ∈ range (i + 1), hint 1 j (kidOf j n i) q
      rw [sum_range_succ, ← add_assoc, ← e fun i _ => ih i (by omega), (h.convOk ..).2.2.2.2 q hq]
      --> ⊢ … = ↑(treeStat q (grow k j (fun c => tree k j (convNode j c)) n i)) + if q = 8 then convOrd j (kidOf j n i) else (if 5 < q then lineStat (convColour j (kidOf j n i)) q else 0) + if q = 7 then 0 else stat j (convNode j (kidOf j n i)) q
      simp [grow, treeStat, h8, ih, total_colour]
    | zero =>
      --> ih : ∀ i < 0, ↑(treeStat q (tree k j (convNode j (kidOf j n i)))) = stat j (convNode j (kidOf j n i)) q
      --> ⊢ ↑(treeStat q (grow k j (fun c => tree k j (convNode j c)) n 0)) = … + ∑ i ∈ range 0, hint 1 j (kidOf j n i) q
      obtain ⟨-, z, e⟩ := h.monoOk j (nodeMono (nodeWord j n))
      --> z : ∀ (a : Fin 5), wrap j ≤ ↑↑a → monoColour (monoWord j (nodeMono (nodeWord j n))) a = 0
      --> e : ∀ (q : ℤ), 0 ≤ q ∧ q < 10 → hint 0 j (nodeMono (nodeWord j n)) q = (if q = 5 then 1 else 0) + ((if q = 6 then bits (monoWord j (nodeMono (nodeWord j n))) 55 4 else 0) + ∑ a, if q = ↑↑a ∨ 5 < q then lineStat (monoColour (monoWord j (nodeMono (nodeWord j n))) a) q else 0)
      rw [e q hq, ← sum_pad hk.2 (fun _ => rfl) fun a _ => by simp [z a (by unfold wrap; omega), ← total_colour, Line.total]]
      --> ⊢ … = (if q = 5 then 1 else 0) + ((if q = 6 then bits (monoWord j (nodeMono (nodeWord j n))) 55 4 else 0) + ∑ a, if q = ↑↑(Fin.castLE ⋯ a) ∨ 5 < q then lineStat (monoColour (monoWord j (nodeMono (nodeWord j n))) (Fin.castLE ⋯ a)) q else 0) + …
      obtain ⟨k, rfl⟩ := Nat.exists_eq_succ_of_ne_zero (n := k) (by omega)
      --> hk : j ≤ ↑k.succ ∧ k.succ ≤ 5
      --> ih : ∀ i < 0, ↑(treeStat q (tree k.succ j (convNode j (kidOf j n i)))) = stat j (convNode j (kidOf j n i)) q
      --> ⊢ ↑(treeStat q (grow k.succ j (fun c => tree k.succ j (convNode j c)) n 0)) = …
      simp [grow, treeStat, ← total_colour, Line.total, monoLine, Fin.sum_univ_succ, monoColour, monoOf, (bits_mem ..).1, ← add_assoc]
      --> ⊢ ((if q = 5 then 1 else 0) + if q = 0 ∨ 5 < q then … * ↑(weight q Elem.sigR) + (List.map (Nat.cast ∘ weight q) (colour (bits … 0 11))).sum else 0) = ((if q = 5 then 1 else 0) + if q = 6 then bits (monoWord j (nodeMono (nodeWord j n))) 55 4 else 0) + if q = 0 ∨ 5 < q then (List.map (Nat.cast ∘ weight q) (colour (bits (monoWord j (nodeMono (nodeWord j n))) 0 11))).sum else 0
      have : weight q .sigR = if q = 6 then 1 else 0 := by simp [weight, ite_apply]
      rw [this]; clear z e ih; /-> ⊢ ((if q = 5 then 1 else 0) + if q = 0 ∨ 5 < q then … * ↑(if q = 6 then 1 else 0) + … else 0) = … -/ split_ifs <;> omega

theorem node_eq (hk : k ≤ 5) (hj : wrap j ≤ k) (mask : ∀ y, (∀ a, x (.castLE hk a) ≠ y) ↔ ∀ a, x a ≠ y) (n : ℤ) (y : α) :
    (tree k j n).eval M (x ∘ .castLE hk) y = monoIn M x (monoOf j n) y * ∏ i ∈ range (nKids j n), M.dsum fun z =>
      (colour (convColour j (kidOf j n i))).eval M y z * (tree k j (convNode j (kidOf j n i))).eval M (x ∘ .castLE hk) z := by
  rw [h.tree_grow, eval_grow hk (by unfold wrap at hj; omega) mask fun a _ => (h.monoOk ..).2.1 a (by omega)]

theorem node_five (n : ℤ) (y : α) : nodeIn M j x n y = monoIn M x (monoOf j n) y * ∏ i ∈ range (nKids j n), convIn M j x (kidOf j n i) y :=
  h.node_eq le_rfl (by unfold wrap; omega) (by simp) n y

theorem node_cut (hk : k ≤ 5) (hj : wrap j ≤ k) (mask : ∀ y, (∀ a, x (.castLE hk a) ≠ y) ↔ ∀ a, x a ≠ y) :
    ∀ n, (tree k j n).eval M (x ∘ .castLE hk) = nodeIn M j x n := h.rec' j fun n ih => funext fun y => by
  --> ⊢ Node.eval M (x ∘ Fin.castLE hk) (tree k j n) y = nodeIn M j x n y
  rw [h.node_eq hk hj mask, h.node_five]
  --> ⊢ (monoIn M x (monoOf j n) y * ∏ i ∈ range (nKids j n), M.dsum fun z => Line.eval M (colour (convColour j (kidOf j n i))) y z * Node.eval M (x ∘ Fin.castLE hk) (tree k j (convNode j (kidOf j n i))) z) = monoIn M x (monoOf j n) y * ∏ i ∈ range (nKids j n), convIn M j x (kidOf j n i) y
  exact congrArg _ (prod_congr rfl fun i m => by rw [ih i (mem_range.1 m), convIn])

theorem node_moved (hj : 2 ≤ j ∧ j ≤ 5) (hp : 0 ≤ p ∧ p < nPerms j) :
    ∀ n m, NodeMoved j n m p → nodeIn M j x m = nodeIn M j (x ∘ perm p) n := h.rec' j fun n ih m ⟨a, b, c⟩ => funext fun y => by
  --> ⊢ nodeIn M j x m y = nodeIn M j (x ∘ perm p) n y
  have π := (perm_moves hj hp).1
  --> π : Function.Bijective (perm p)
  rw [h.node_five, h.node_five]
  --> ⊢ monoIn M x (monoOf j m) y * ∏ i ∈ range (nKids j m), convIn M j x (kidOf j m i) y = monoIn M (x ∘ perm p) (monoOf j n) y * ∏ i ∈ range (nKids j n), convIn M j (x ∘ perm p) (kidOf j n i) y
  refine congrArg₂ _ ?_ ?_
  --> ⊢ monoIn M x (monoOf j m) y = monoIn M (x ∘ perm p) (monoOf j n) y
  · refine if_congr π.2.forall (a ▸ congrArg _ (Fintype.prod_bijective _ π _ _ fun i => ?_).symm) rfl
    --> i : Fin 5
    --> ⊢ Line.eval M (colour (monoColour (monoOf j n) i)) ((x ∘ perm p) i) y = Line.eval M (colour (monoColour (monoOf j m) (perm p i))) (x (perm p i)) y
    rw [monoColour, ← field_eq, ← b.at i, ← coe_perm, field_eq]; /-> ⊢ Line.eval M (colour (bits (monoOf j m) (11 * ↑(perm p i)) 11)) ((x ∘ perm p) i) y = … -/ rfl
  --> ⊢ ∏ i ∈ range (nKids j m), convIn M j x (kidOf j m i) y = ∏ i ∈ range (nKids j n), convIn M j (x ∘ perm p) (kidOf j n i) y
  obtain ⟨F, e⟩ : ∃ F : ℤ → Dual R, ∀ n p, ∏ i ∈ range 3, F (kidKey j n p i) = ∏ i ∈ range (nKids j n), M.dsum fun z =>
      (colour (convColour j (kidOf j n i))).eval M y z * nodeIn M j x (if p < 0 then convNode j (kidOf j n i) else act (convWord j (kidOf j n i)) p) z := by
    refine ⟨fun w => if w < 0 then 1 else M.dsum fun z => (colour (w % 2 ^ 11)).eval M y z * nodeIn M j x (w / 2 ^ 11) z, fun n p =>
      (prod_subset_one_on_sdiff (range_mono (show _ ≤ 3 by unfold nKids arity bits; omega)) (by simp +contextual [kidKey, not_lt.2]) fun i m => ?_).symm⟩
    --> hp : 0 ≤ p✝ ∧ p✝ < nPerms j
    --> ih : ∀ i < nKids j n✝, ∀ (m : ℤ), NodeMoved j (convNode j (kidOf j n✝ i)) m p✝ → nodeIn M j x m = nodeIn M j (x ∘ perm p✝) (convNode j (kidOf j n✝ i))
    --> x✝ : NodeMoved j n✝ m✝ p✝;  a : bits (monoOf j m✝) 55 4 = bits (monoOf j n✝) 55 4
    --> b : All 5 fun a => field (monoOf j m✝) (permAt p✝ a) 11 = field (monoOf j n✝) a 11
    --> c : SameThree (kidKey j m✝ (-1)) (kidKey j n✝ p✝);  π : Function.Bijective (perm p✝);  i : ℕ
    --> m : i ∈ range (nKids j n)
    --> ⊢ (M.dsum …) = (fun w => if w < 0 then 1 else M.dsum fun z => Line.eval M (colour (w % 2 ^ 11)) y z * nodeIn M j x (w / 2 ^ 11) z) (kidKey j n p i)
    have (c b : ℤ) (_ : 0 ≤ b) : ¬convColour j c + 2 ^ 11 * b < 0 ∧ (convColour j c + 2 ^ 11 * b) % 2 ^ 11 = convColour j c ∧
      (convColour j c + 2 ^ 11 * b) / 2 ^ 11 = b := by unfold convColour bits; /-> ⊢ ¬convWord j c / 2 ^ 32 % 2 ^ 11 + 2 ^ 11 * b < 0 ∧ (convWord j c / 2 ^ 32 % 2 ^ 11 + 2 ^ 11 * b) % 2 ^ 11 = convWord j c / 2 ^ 32 % 2 ^ 11 ∧ (convWord j c / 2 ^ 32 % 2 ^ 11 + 2 ^ 11 * b) / 2 ^ 11 = b -/ omega
    simp (disch := unfold convNode act bits; omega) only [kidKey, mem_range.1 m, if_true, this, if_false]
  refine ((e m (-1)).trans (by simp [convIn])).symm.trans (.trans ?_ ((e n p).trans (prod_congr rfl fun i m => ?_)))
  --> ⊢ ∏ i ∈ range 3, F (kidKey j m (-1) i) = ∏ i ∈ range 3, F (kidKey j n p i)
  · clear a b e ih
    simp only [prod_range_succ, prod_range_zero]
    --> ⊢ 1 * F (kidKey j m (-1) 0) * F (kidKey j m (-1) 1) * F (kidKey j m (-1) 2) = 1 * F (kidKey j n p 0) * F (kidKey j n p 1) * F (kidKey j n p 2)
    obtain ⟨a, b | b⟩ | ⟨a, b | b⟩ | ⟨a, b | b⟩ := c <;> rw [a, b.1, b.2] <;> ring
  --> x✝ : NodeMoved j n m✝ p;  a : bits (monoOf j m✝) 55 4 = bits (monoOf j n) 55 4
  --> b : All 5 fun a => field (monoOf j m✝) (permAt p a) 11 = field (monoOf j n) a 11
  --> c : SameThree (kidKey j m✝ (-1)) (kidKey j n p);  i : ℕ;  m : i ∈ range (nKids j n)
  --> ⊢ (M.dsum fun z => Line.eval M (colour (convColour j (kidOf j n i))) y z * nodeIn M j x (if p < 0 then convNode j (kidOf j n i) else act (convWord j (kidOf j n i)) p) z) = …
  · rw [if_neg (by omega), ih i (mem_range.1 m) _ (moved (wrap_eq hj ▸ (h.convOk j (kidOf j n i)).2.2.2.1 :) hp), convIn]

theorem tree_ok (hj : 2 ≤ j) (hk : j ≤ k ∧ k ≤ 5) : ∀ n, (tree k j n).Ok := h.rec' j fun n ih => by
  --> ⊢ (tree k j n).Ok
  rw [h.tree_grow]
  --> ⊢ (grow k j (fun c => tree k j (convNode j c)) n (nKids j n)).Ok
  generalize nKids j n = i at ih
  --> i : ℕ;  ih : ∀ i_1 < i, (tree k j (convNode j (kidOf j n i_1))).Ok
  --> ⊢ (grow k j (fun c => tree k j (convNode j c)) n i).Ok
  induction i with
  --> ih : ∀ i < 0, (tree k j (convNode j (kidOf j n i))).Ok
  --> ⊢ (grow k j (fun c => tree k j (convNode j c)) n 0).Ok
  | zero => trivial
  | succ i e =>
    --> e : (∀ i_1 < i, (tree k j (convNode j (kidOf j n i_1))).Ok) → (grow k j (fun c => tree k j (convNode j c)) n i).Ok
    --> ih : ∀ i_1 < i + 1, (tree k j (convNode j (kidOf j n i_1))).Ok
    --> ⊢ (grow k j (fun c => tree k j (convNode j c)) n (i + 1)).Ok
    refine ⟨e fun i _ => ih i (by omega), ih i (by omega), ?_⟩
    --> ⊢ GoodDeg (Line.total Elem.width (colour (convColour j (kidOf j n i))) + ((fun c => tree k j (convNode j c)) (kidOf j n i)).deg)
    obtain ⟨⟨a, -⟩, b, -⟩ := h.convOk j (kidOf j n i)
    --> a : 1 ≤ width (convColour j (kidOf j n i))
    --> b : (width (convColour j (kidOf j n i)) + stat j (convNode j (kidOf j n i)) 7) % 2 = 0
    rw [← lineStat_eq (q := 7) (by omega), ← total_colour, show weight 7 = Elem.width from rfl] at a b
    --> a : 1 ≤ ↑(Line.total Elem.width (colour (convColour j (kidOf j n i))))
    --> b : (↑(Line.total Elem.width (colour (convColour j (kidOf j n i)))) + stat j (convNode j (kidOf j n i)) 7) % 2 = 0
    rw [← h.stat_eq hj hk (by omega) (by omega), ← (treeStat_eq hk.2 _).2.2.2.1] at b
    --> b : (… + ↑(tree k j (convNode j (kidOf j n i))).deg) % 2 = 0
    constructor <;> dsimp only <;> omega

end Ok

end DP.Circ

end
end

section -- Strand.Plane
/-! Elementary facts about offsets. -/

set_option autoImplicit false

noncomputable section

namespace DP.Strand
open Circ Finset
open Fock (V D4)

variable {n : ℤ} (g : D4) (r x y : V)

@[simp] theorem fault_eq {P : Prop} [Decidable P] : fault P = 0 ↔ P := Ne.ite_eq_left_iff zero_ne_one

theorem when_iff {c P : Prop} [Decidable c] [Decidable P] : When c P ↔ c → P := by simp [When]

theorem sqd_eq : sqd x y = (x.1 - y.1) ^ 2 + (x.2 - y.2) ^ 2 := by simp [sqd]

theorem sqd_nonneg : 0 ≤ sqd x y := by unfold sqd; /-> ⊢ 0 ≤ |x.1 - y.1| ^ 2 + |x.2 - y.2| ^ 2 -/ positivity

open Mathlib.Meta.Positivity Qq in
@[positivity sqd _ _] def evalSqd : PositivityExt where eval {u α} _ p e :=
  match p with | none => pure .none | some _ => do
  match u, α, e with
  | 0, ~q(ℤ), ~q(sqd $x $y) => assertInstancesCommute; pure (.nonnegative q(sqd_nonneg $x $y))
  | _, _, _ => throwError "not sqd"

@[simp] theorem sqd_sub : sqd (x - y) 0 = sqd x y := by simp [sqd]

theorem sqd_comm : sqd x y = sqd y x := by simp only [sqd, abs_sub_comm]

@[simp] theorem sqd_eq_zero : sqd x y = 0 ↔ x = y := by simp [sqd_eq, sq, mul_self_add_mul_self_eq_zero, sub_eq_zero, Prod.ext_iff]

@[simp] theorem sqd_self : sqd x x = 0 := by simp

theorem sqd_pos : 0 < sqd x y ↔ x ≠ y := by simp [(sqd_nonneg x y).lt_iff_ne']

theorem sup_eq : sup r = max r.1.natAbs r.2.natAbs := by simp [sup]

theorem sup_le_add : sup x ≤ sup (x - y) + sup y :=
  (max_le_max (norm_le x.1 y.1) (norm_le x.2 y.2)).trans max_add_add_le_max_add_max
  where norm_le (a b : ℤ) : |a| ≤ |a - b| + |b| := sub_le_iff_le_add.1 (abs_sub_abs_le_abs_sub a b)

@[simp] theorem sup_nonneg : 0 ≤ sup r := le_max_of_le_left (abs_nonneg _)

theorem sup_eq_zero : sup r = 0 ↔ r = 0 := by simp [le_antisymm_iff (a := max _ _), sup, Prod.ext_iff]

theorem sup_sq : sup r ^ 2 ≤ sqd r 0 ∧ sqd r 0 ≤ 2 * sup r ^ 2 := by
  obtain h | h := le_total |r.1| |r.2| <;> simp [sup, sqd, h, sq_nonneg, two_mul, sq_le_sq]

theorem le_sqd {r : V} (n : ℤ) (h : n ≤ sup r) (_ : 0 ≤ n := by omega) : n ^ 2 ≤ sqd r 0 := by grw [h, (sup_sq r).1]

theorem abs_smul : |(g • r).1| = |r.1| ∧ |(g • r).2| = |r.2| ∨ |(g • r).1| = |r.2| ∧ |(g • r).2| = |r.1| := by
  rcases g with ⟨_ | _, _ | _, _ | _⟩ <;> simp [D4.smul_def]

@[simp] theorem sup_smul : sup (g • r) = sup r := by have := abs_smul g r; unfold sup; /-> this : |(g • r).1| = |r.1| ∧ |(g • r).2| = |r.2| ∨ |(g • r).1| = |r.2| ∧ |(g • r).2| = |r.1|  ⊢ max |(g • r).1| |(g • r).2| = max |r.1| |r.2| -/ omega

@[simp] theorem sqd_smul : sqd (g • r) 0 = sqd r 0 := by obtain h | h := abs_smul g r <;> simp [sqd, h, add_comm]

@[simp] theorem rowOf_smul : rowOf (g • r) = rowOf r := by obtain h | h := abs_smul g r <;> simp [rowOf, nearRow, h, min_comm]

theorem neg_eq_smul : -r = D4.mk false true true • r := rfl

theorem rowOf_mem : 0 ≤ rowOf r ∧ rowOf r < 8497 := by
  have : 0 ≤ nearRow r := by unfold nearRow sup; /-> ⊢ 0 ≤ max |r.1| |r.2| * (max |r.1| |r.2| + 1) / 2 + min |r.1| |r.2| -/ positivity
  unfold rowOf level clamp; /-> ⊢ (0 ≤ if sup r < 128 then min (nearRow r) 8255 else 8256 + max 0 (min 240 (-invLog (sqd r 0) / 32))) ∧ (if sup r < 128 then min (nearRow r) 8255 else 8256 + max 0 (min 240 (-invLog (sqd r 0) / 32))) < 8497 -/ omega

theorem exists_octant : ∃ g : D4, g • r = (sup r, min |r.1| |r.2|) := by
  use if |r.1| < |r.2| then ⟨true, r.2 < 0, r.1 < 0⟩ else ⟨false, r.1 < 0, r.2 < 0⟩
  --> ⊢ (if |r.1| < |r.2| then { sw := true, nx := decide (r.2 < 0), ny := decide (r.1 < 0) } else { sw := false, nx := decide (r.1 < 0), ny := decide (r.2 < 0) }) • r = (sup r, min |r.1| |r.2|)
  split <;> simp [D4.smul_def, sup] <;> grind

theorem Octant.at {P : V → Prop} [DecidablePred P] (h : Octant P) {r : V} (k : sup r < 128) : ∃ g : D4, P (g • r) := by
  have ⟨g, e⟩ := exists_octant r
  --> g : D4;  e : g • r = (sup r, min |r.1| |r.2|)
  use g
  --> ⊢ P (g • r)
  rw [e]
  --> ⊢ P (sup r, min |r.1| |r.2|)
  exact (All.at h _ ⟨by simp [sup], k⟩).at _ (by simp [sup])

theorem le_invLog (h : 0 < n) : 1 / n ≤ ex (invLog n) := by
  grw [invLog, ex_sub, ← le_lg (by grw [Int.ediv_le_self] <;> simp), div_le_div_iff₀ (by simpa) (ex_pos _)]
  --> ⊢ 1 * ex (62 * 256) ≤ ↑((2 ^ 62 - 1) / n + 1) * ↑n
  rw [show ex (62 * 256) = _ from ex_bits 62, one_mul]
  --> ⊢ 2 ^ 62 ≤ ↑((2 ^ 62 - 1) / n + 1) * ↑n
  have := Int.le_of_sub_one_lt (Int.lt_ediv_add_one_mul_self (2 ^ 62 - 1) h)
  --> this : 2 ^ 62 ≤ ((2 ^ 62 - 1) / n + 1) * n
  rify at this; push_cast; /-> this : 2 ^ 62 ≤ (↑((2 ^ 62 - 1) / n) + 1) * ↑n  ⊢ 2 ^ 62 ≤ (↑(4611686018427387903 / n) + 1) * ↑n -/ exact this

theorem div_le_ex (l : ℤ) (h : 0 < n) : ex l / n ≤ ex (l + invLog n) := by grw [ex_add, ← le_invLog h, mul_one_div]

theorem level_spec (h : 0 < n) : ∃ l, level n = 8256 + l ∧ (0 ≤ l ∧ l < 241) ∧ ex (32 * l) ≤ n := by
  refine ⟨_, rfl, by unfold clamp; omega, ?_⟩
  --> ⊢ ex (32 * clamp 0 240 (-invLog n / 32)) ≤ ↑n
  obtain e | e : 32 * clamp 0 240 (-invLog n / 32) ≤ 0 ∨ 32 * clamp 0 240 (-invLog n / 32) ≤ -invLog n := by unfold clamp; /-> ⊢ 32 * max 0 (min 240 (-invLog n / 32)) ≤ 0 ∨ 32 * max 0 (min 240 (-invLog n / 32)) ≤ -invLog n -/ omega
  · grw [e, ex_zero]; /-> ⊢ 1 ≤ ↑n -/ norm_cast
  · grw [e, ex_neg, ← le_invLog h]; /-> ⊢ (1 / ↑n)⁻¹ ≤ ↑n -/ simp

theorem tail_le (R : ℕ) (hR : 0 < R) {s : Finset V} (h : ∀ z ∈ s, R < sup z) : ∑ z ∈ s, (1 / sqd z 0 : ℝ) ^ 2 ≤ 4 / (R * (R + 1)) := by
  obtain ⟨M, l, k⟩ : ∃ M, R ≤ M ∧ ∀ z ∈ s, (sup z).toNat ≤ M := ⟨_, le_max_left .., fun _ m => le_max_of_le_right (le_sup (f := fun z => (sup z).toNat) m)⟩
  refine le_of_add_le_of_nonneg_left (b := (4 / (M * (M + 1)) : ℝ)) ?_ (by positivity)
  --> ⊢ ∑ z ∈ s, (1 / ↑(sqd z 0)) ^ 2 + 4 / (↑M * (↑M + 1)) ≤ 4 / (↑R * (↑R + 1))
  induction M, l using Nat.le_induction generalizing s with
  --> k : ∀ z ∈ s, (sup z).toNat ≤ R
  --> ⊢ ∑ z ∈ s, (1 / ↑(sqd z 0)) ^ 2 + 4 / (↑R * (↑R + 1)) ≤ 4 / (↑R * (↑R + 1))
  | base => simp [show s = ∅ by grind]
  | succ M l ih =>
    --> ih : ∀ {s : Finset V}, (∀ z ∈ s, ↑R < sup z) → (∀ z ∈ s, (sup z).toNat ≤ M) → ∑ z ∈ s, (1 / ↑(sqd z 0)) ^ 2 + 4 / (↑M * (↑M + 1)) ≤ 4 / (↑R * (↑R + 1))
    --> k : ∀ z ∈ s, (sup z).toNat ≤ M + 1
    --> ⊢ ∑ z ∈ s, (1 / ↑(sqd z 0)) ^ 2 + 4 / (↑(M + 1) * (↑(M + 1) + 1)) ≤ 4 / (↑R * (↑R + 1))
    have : 0 < M := by omega
    grw [← ih (s := s \ box (M + 1)) (by grind) (by grind [Int.mem_box, sup_eq]), ← sum_inter_add_sum_sdiff s (box (M + 1)),
      sum_le_card_nsmul (s ∩ _) _ ((1 / (M + 1) ^ 2 : ℝ) ^ 2) fun z m => by grw [← le_sqd (M + 1) (by grind [Int.mem_box, sup_eq])]; /-> z : V;  m : z ∈ s ∩ box (M + 1)  ⊢ (1 / ↑((↑M + 1) ^ 2)) ^ 2 ≤ (1 / (↑M + 1) ^ 2) ^ 2 -/ simp,
      inter_subset_right, Int.card_box (by omega), add_rotate, add_assoc]
    --> ⊢ ∑ x ∈ s \ box (M + 1), (1 / ↑(sqd x 0)) ^ 2 + (4 / (↑(M + 1) * (↑(M + 1) + 1)) + (8 * (M + 1)) • (1 / (↑M + 1) ^ 2) ^ 2) ≤ ∑ z ∈ s \ box (M + 1), (1 / ↑(sqd z 0)) ^ 2 + 4 / (↑M * (↑M + 1))
    gcongr; simp; field_simp; /-> ⊢ ↑M * (4 * (↑M + 1) ^ 2 + (↑M + 1 + 1) * 8) ≤ 4 * (↑M + 1) ^ 2 * (↑M + 1 + 1) -/ nlinarith

end DP.Strand

end
end

section -- Kern.Table
/-! Correctness of the fragment `Kern/Num.py`. Each column of the kernel solves a diagonally
dominant tridiagonal system, and elimination contracts errors, so it can start from 0. -/

set_option autoImplicit false

noncomputable section

namespace Kern

open Complex in
theorem J_column {i : ℕ} (hi : 1 ≤ i) (j : ℕ) :
    (4 * i * (i * i + (j + 1) * (j + 1)) : ℝ) * J 1 i (j + 1) +
      2 * I * (((j + 2) * (i * i + j * (j + 1)) : ℝ) * J 1 i (j + 1 + 1) +
        (j * (i * i + (j + 1) * (j + 2)) : ℝ) * J 1 i j) = i - I * (j + 1) := by
  have e0 := J_rec_zero hi j
  --> e0 : 2 * (↑i + I * ↑j) * J 0 i j + 2 * (↑i - I * ↑j) * J 2 i j = 1
  have e1 := J_rec_zero hi (j + 1)
  --> e1 : 2 * (↑i + I * ↑(j + 1)) * J 0 i (j + 1) + 2 * (↑i - I * ↑(j + 1)) * J 2 i (j + 1) = 1
  have e2 := J_rec_zero hi (j + 1 + 1)
  --> e2 : 2 * (↑i + I * ↑(j + 1 + 1)) * J 0 i (j + 1 + 1) + 2 * (↑i - I * ↑(j + 1 + 1)) * J 2 i (j + 1 + 1) = 1
  push_cast at e1 e2 ⊢
  --> e1 : 2 * (↑i + I * (↑j + 1)) * J 0 i (j + 1) + 2 * (↑i - I * (↑j + 1)) * J 2 i (j + 1) = 1
  --> e2 : 2 * (↑i + I * (↑j + 1 + 1)) * J 0 i (j + 1 + 1) + 2 * (↑i - I * (↑j + 1 + 1)) * J 2 i (j + 1 + 1) = 1
  --> ⊢ 4 * ↑i * (↑i * ↑i + (↑j + 1) * (↑j + 1)) * J 1 i (j + 1) + 2 * I * ((↑j + 2) * (↑i * ↑i + ↑j * (↑j + 1)) * J 1 i (j + 1 + 1) + ↑j * (↑i * ↑i + (↑j + 1) * (↑j + 2)) * J 1 i j) = ↑i - I * (↑j + 1)
  linear_combination (norm := skip) i * e1 +
    (i * i + (j + 1) * (j + 2) : ℂ) * (-I / 2 * e0 - I * (i + I * j) * J_succ_j 0 i j +
      (i - I * j) * J_succ_j 1 i j) +
    (i * i + j * (j + 1) : ℂ) * (I / 2 * e2 - I * (i + I * (j + 2)) * J_succ_j 0 i (j + 1) -
      (i - I * (j + 2)) * J_succ_j 1 i (j + 1))
  ring_nf
  simp only [I_sq, I_pow_three]
  ring

theorem oct_column {i : ℕ} (hi : 1 ≤ i) (j : ℕ) :
    (2 * i * osq i (j + 1) : ℕ) * oct i (j + 1) - par (i + (j + 1)) *
      (((j + 1 + 1) * (osq i (j + 1) - (j + 1)) : ℕ) * oct i (j + 1 + 1) +
        (j * (osq i (j + 1) + (j + 1)) : ℕ) * oct i j) =
      4 / Real.pi * if (i + (j + 1)) % 2 = 0 then (j + 1 : ℝ) else i := by
  have h := J_column hi j
  --> h : ↑(4 * ↑i * (↑i * ↑i + (↑j + 1) * (↑j + 1))) * J 1 i (j + 1) + 2 * Complex.I * (↑((↑j + 2) * (↑i * ↑i + ↑j * (↑j + 1))) * J 1 i (j + 1 + 1) + ↑(↑j * (↑i * ↑i + (↑j + 1) * (↑j + 2))) * J 1 i j) = ↑i - Complex.I * (↑j + 1)
  simp [Complex.ext_iff] at h
  --> h : 4 * ↑i * (↑i * ↑i + (↑j + 1) * (↑j + 1)) * (J 1 i (j + 1)).re + -(2 * ((↑j + 2) * (↑i * ↑i + ↑j * (↑j + 1)) * (J 1 i (j + 1 + 1)).im + ↑j * (↑i * ↑i + (↑j + 1) * (↑j + 2)) * (J 1 i j).im)) = ↑i ∧ 4 * ↑i * (↑i * ↑i + (↑j + 1) * (↑j + 1)) * (J 1 i (j + 1)).im + 2 * ((↑j + 2) * (↑i * ↑i + ↑j * (↑j + 1)) * (J 1 i (j + 1 + 1)).re + ↑j * (↑i * ↑i + (↑j + 1) * (↑j + 2)) * (J 1 i j).re) = -1 + -↑j
  push_cast [osq, Nat.cast_sub ((Nat.le_mul_self (j + 1)).trans (Nat.le_add_left _ (i * i)))]
  --> ⊢ 2 * ↑i * (↑i * ↑i + (↑j + 1) * (↑j + 1)) * oct i (j + 1) - par (i + (j + 1)) * ((↑j + 1 + 1) * (↑i * ↑i + (↑j + 1) * (↑j + 1) - (↑j + 1)) * oct i (j + 1 + 1) + ↑j * (↑i * ↑i + (↑j + 1) * (↑j + 1) + (↑j + 1)) * oct i j) = …
  split_ifs with e <;> simp (disch := omega) only [oct_even, oct_odd, par_even, par_odd]
  --> e : (i + (j + 1)) % 2 = 0
  --> ⊢ … * (8 / Real.pi * -(J 1 i (j + 1)).im) - 1 * (… * (8 / Real.pi * (J 1 i (j + 1 + 1)).re) + … * (8 / Real.pi * (J 1 i j).re)) = 4 / Real.pi * (↑j + 1)
  · linear_combination -4 / Real.pi * h.2
  --> e : ¬(i + (j + 1)) % 2 = 0
  --> ⊢ … * (8 / Real.pi * (J 1 i (j + 1)).re) - -1 * (… * (8 / Real.pi * -(J 1 i (j + 1 + 1)).im) + … * (8 / Real.pi * -(J 1 i j).im)) = 4 / Real.pi * ↑i
  · linear_combination 4 / Real.pi * h.1

def stepA (a : ℕ → ℕ → ℝ) (i j : ℕ) : ℝ :=
  if i < j then 0 else if j = 0 then (if i % 2 = 0 then 0 else 1 / (i : ℝ)) else
    ((j + 1) * (osq i j - j) : ℕ) /
      ((2 * i * osq i j : ℕ) + ((j - 1) * (osq i j + j) : ℕ) * a i (j - 1))

def stepB (a b : ℕ → ℕ → ℝ) (i j : ℕ) : ℝ :=
  if i < j then 0 else if j = 0 then
    (if i % 2 = 0 then 0 else 2 / Real.pi / osq i j) else
    (if (i + j) % 2 = 0 then
      2 / Real.pi * (2 * j : ℕ) + ((j - 1) * (osq i j + j) : ℕ) * b i (j - 1) else
      2 / Real.pi * (2 * i : ℕ) - ((j - 1) * (osq i j + j) : ℕ) * b i (j - 1)) /
      ((2 * i * osq i j : ℕ) + ((j - 1) * (osq i j + j) : ℕ) * a i (j - 1))

def stepX (a b x : ℕ → ℕ → ℝ) (k l : ℕ) : ℝ :=
  if 459 < k + l then 0 else
    b (459 - k) (459 - k - l) + (if l = 0 ∨ l % 2 = 1 then -1 else 1) * a (459 - k) (459 - k - l) *
      if l = 0 then (if k = 0 then 0 else x (k - 1) 1) else x k (l - 1)

def stepOne (x : ℕ → ℕ → ℝ) (i j : ℕ) : ℝ :=
  (if i < j ∧ (i + j) % 2 = 1 then -1 else 1) * x (459 - max i j) (max i j - min i j)

def stepNear (fl : ℝ → ℕ → ℕ → ℕ) (L : ℕ → ℕ → ℕ → ℝ) (q i j : ℕ) : ℕ :=
  if i < j then 0 else
    fl ((max 1 (osq i j) : ℕ) * L q i j * 72057594037927936 + 1152921504606846976 + 0.5) 1152921504606846976 0

def stepF (fl : ℝ → ℕ → ℕ → ℕ) (x : ℝ) (step acc : ℕ) : ℕ :=
  if step = 0 then acc else fl x (step / 2) (if (acc + step : ℕ) ≤ x then acc + step else acc)

section

variable {near : ℕ → ℕ} {L : ℕ → ℕ → ℕ → ℝ} {a b x : ℕ → ℕ → ℝ} {fl : ℝ → ℕ → ℕ → ℕ}

theorem sweep_spec (ha : ∀ i j, a i j = stepA a i j) (hb : ∀ i j, b i j = stepB a b i j)
    {i j : ℕ} (hj : j ≤ i) : 0 ≤ a i j ∧ a i j * (2 * i) ≤ max 2 (j + 1) ∧
      b i j = oct i j - par (i + j) * a i j * oct i (j + 1) := by
  induction j with
  | zero =>
    --> hj : 0 ≤ i
    --> ⊢ 0 ≤ a i 0 ∧ a i 0 * (2 * ↑i) ≤ ↑(max 2 (0 + 1)) ∧ b i 0 = oct i 0 - par (i + 0) * a i 0 * oct i (0 + 1)
    rw [ha, hb]
    --> ⊢ 0 ≤ stepA a i 0 ∧ stepA a i 0 * (2 * ↑i) ≤ ↑(max 2 (0 + 1)) ∧ stepB a b i 0 = oct i 0 - par (i + 0) * stepA a i 0 * oct i (0 + 1)
    simp only [stepA, stepB, Nat.not_lt_zero, if_true, if_false, add_zero, osq, mul_zero]
    --> ⊢ (0 ≤ if i % 2 = 0 then 0 else 1 / ↑i) ∧ (if i % 2 = 0 then 0 else 1 / ↑i) * (2 * ↑i) ≤ ↑(max 2 (0 + 1)) ∧ (if i % 2 = 0 then 0 else 2 / Real.pi / ↑(i * i)) = oct i 0 - (par i * if i % 2 = 0 then 0 else 1 / ↑i) * oct i (0 + 1)
    split_ifs with e
    --> e : i % 2 = 0  ⊢ 0 ≤ 0 ∧ 0 * (2 * ↑i) ≤ ↑(max 2 (0 + 1)) ∧ 0 = oct i 0 - par i * 0 * oct i (0 + 1)
    · simp [oct_axis_even e]
    --> e : ¬i % 2 = 0
    --> ⊢ 0 ≤ 1 / ↑i ∧ 1 / ↑i * (2 * ↑i) ≤ ↑(max 2 (0 + 1)) ∧ 2 / Real.pi / ↑(i * i) = oct i 0 - par i * (1 / ↑i) * oct i (0 + 1)
    have hi : (1 : ℝ) ≤ i := by norm_cast; /-> ⊢ 1 ≤ i -/ omega
    refine ⟨by positivity, by field_simp; simp, ?_⟩
    --> ⊢ 2 / Real.pi / ↑(i * i) = oct i 0 - par i * (1 / ↑i) * oct i (0 + 1)
    rw [← oct_axis_odd (i := i) (by omega), par_odd e]
    --> ⊢ ↑i * (↑i * oct i 0 + oct i 1) / ↑(i * i) = oct i 0 - -1 * (1 / ↑i) * oct i (0 + 1)
    push_cast
    --> ⊢ ↑i * (↑i * oct i 0 + oct i 1) / (↑i * ↑i) = oct i 0 - -1 * (1 / ↑i) * oct i 1
    field_simp
    --> ⊢ ↑i * oct i 0 + oct i 1 = ↑i * oct i 0 - -oct i 1
    ring
  | succ j ih =>
    --> ih : j ≤ i → 0 ≤ a i j ∧ a i j * (2 * ↑i) ≤ ↑(max 2 (j + 1)) ∧ b i j = oct i j - par (i + j) * a i j * oct i (j + 1)
    --> hj : j + 1 ≤ i
    --> ⊢ 0 ≤ a i (j + 1) ∧ a i (j + 1) * (2 * ↑i) ≤ ↑(max 2 (j + 1 + 1)) ∧ b i (j + 1) = oct i (j + 1) - par (i + (j + 1)) * a i (j + 1) * oct i (j + 1 + 1)
    obtain ⟨a0, -, e⟩ := ih (by omega)
    --> a0 : 0 ≤ a i j;  e : b i j = oct i j - par (i + j) * a i j * oct i (j + 1)
    have hi : 1 ≤ i := by omega
    have c := oct_column hi j
    --> c : ↑(2 * i * osq i (j + 1)) * oct i (j + 1) - par (i + (j + 1)) * (↑((j + 1 + 1) * (osq i (j + 1) - (j + 1))) * oct i (j + 1 + 1) + ↑(j * (osq i (j + 1) + (j + 1))) * oct i j) = 4 / Real.pi * if (i + (j + 1)) % 2 = 0 then ↑j + 1 else ↑i
    rw [ha, hb]
    --> ⊢ 0 ≤ stepA a i (j + 1) ∧ stepA a i (j + 1) * (2 * ↑i) ≤ ↑(max 2 (j + 1 + 1)) ∧ stepB a b i (j + 1) = oct i (j + 1) - par (i + (j + 1)) * stepA a i (j + 1) * oct i (j + 1 + 1)
    simp only [stepA, stepB, if_neg hj.not_gt, if_neg j.succ_ne_zero, Nat.add_sub_cancel]
    have h1 : (j + 1 + 1) * (osq i (j + 1) - (j + 1)) * (2 * i) ≤ max 2 (j + 1 + 1) * (2 * i * osq i (j + 1)) := by
      grw [Nat.sub_le, ← le_max_right]; /-> ⊢ (j + 1 + 1) * osq i (j + 1) * (2 * i) ≤ (j + 1 + 1) * (2 * i * osq i (j + 1)) -/ exact le_of_eq (by ring)
    have h2 : 0 < 2 * i * osq i (j + 1) := by unfold osq; /-> ⊢ 0 < 2 * i * (i * i + (j + 1) * (j + 1)) -/ positivity
    generalize (j + 1 + 1) * (osq i (j + 1) - (j + 1)) = P at c h1 ⊢
    --> P : ℕ;  c : … - par (i + (j + 1)) * (↑P * oct i (j + 1 + 1) + …) = …
    --> h1 : P * (2 * i) ≤ max 2 (j + 1 + 1) * (2 * i * osq i (j + 1))  ⊢ (long)
    generalize 2 * i * osq i (j + 1) = A at c h1 h2 ⊢
    --> A : ℕ;  c : ↑A * oct i (j + 1) - … = …;  h1 : P * (2 * i) ≤ max 2 (j + 1 + 1) * A;  h2 : 0 < A
    --> ⊢ (long)
    generalize j * (osq i (j + 1) + (j + 1)) = M at c ⊢
    --> M : ℕ;  c : ↑A * oct i (j + 1) - par (i + (j + 1)) * (↑P * oct i (j + 1 + 1) + ↑M * oct i j) = …
    --> ⊢ 0 ≤ ↑P / (↑A + ↑M * a i j) ∧ ↑P / (↑A + ↑M * a i j) * (2 * ↑i) ≤ ↑(max 2 (j + 1 + 1)) ∧ (if (i + (j + 1)) % 2 = 0 then 2 / Real.pi * ↑(2 * (j + 1)) + ↑M * b i j else 2 / Real.pi * ↑(2 * i) - ↑M * b i j) / (↑A + ↑M * a i j) = oct i (j + 1) - par (i + (j + 1)) * (↑P / (↑A + ↑M * a i j)) * oct i (j + 1 + 1)
    have d : 0 < A + M * a i j := by positivity
    refine ⟨by positivity,
      by rw [div_mul_eq_mul_div, div_le_iff₀ d]; grw [← a0]; exact_mod_cast h1, ?_⟩
    --> ⊢ (if (i + (j + 1)) % 2 = 0 then 2 / Real.pi * ↑(2 * (j + 1)) + ↑M * b i j else 2 / Real.pi * ↑(2 * i) - ↑M * b i j) / (↑A + ↑M * a i j) = oct i (j + 1) - par (i + (j + 1)) * (↑P / (↑A + ↑M * a i j)) * oct i (j + 1 + 1)
    have q := div_mul_cancel₀ (P : ℝ) d.ne'
    --> q : ↑P / (↑A + ↑M * a i j) * (↑A + ↑M * a i j) = ↑P
    rw [div_eq_iff d.ne', e]
    --> ⊢ (if (i + (j + 1)) % 2 = 0 then 2 / Real.pi * ↑(2 * (j + 1)) + ↑M * (oct i j - par (i + j) * a i j * oct i (j + 1)) else 2 / Real.pi * ↑(2 * i) - ↑M * (oct i j - par (i + j) * a i j * oct i (j + 1))) = (oct i (j + 1) - …) * (↑A + ↑M * a i j)
    generalize P / (A + M * a i j) = t at q ⊢
    --> t : ℝ;  q : t * (↑A + ↑M * a i j) = ↑P
    --> ⊢ … = (oct i (j + 1) - par (i + (j + 1)) * t * oct i (j + 1 + 1)) * (↑A + ↑M * a i j)
    push_cast
    --> ⊢ (if (i + (j + 1)) % 2 = 0 then 2 / Real.pi * (2 * (↑j + 1)) + … else 2 / Real.pi * (2 * ↑i) - …) = …
    split_ifs at c ⊢ with p <;> simp (disch := omega) only [par_even, par_odd] at c ⊢
    --> p : (i + (j + 1)) % 2 = 0
    --> c : ↑A * oct i (j + 1) - 1 * (↑P * oct i (j + 1 + 1) + ↑M * oct i j) = 4 / Real.pi * (↑j + 1)
    --> ⊢ 2 / Real.pi * (2 * (↑j + 1)) + ↑M * (oct i j - -1 * a i j * oct i (j + 1)) = (oct i (j + 1) - 1 * t * oct i (j + 1 + 1)) * (↑A + ↑M * a i j)
    · linear_combination (oct i (j + 1 + 1) * q - c)
    --> p : ¬(i + (j + 1)) % 2 = 0
    --> c : ↑A * oct i (j + 1) - -1 * (↑P * oct i (j + 1 + 1) + ↑M * oct i j) = 4 / Real.pi * ↑i
    --> ⊢ 2 / Real.pi * (2 * ↑i) - ↑M * (oct i j - 1 * a i j * oct i (j + 1)) = (oct i (j + 1) - -1 * t * oct i (j + 1 + 1)) * (↑A + ↑M * a i j)
    · linear_combination -(oct i (j + 1 + 1) * q + c)

theorem back_spec (ha : ∀ i j, a i j = stepA a i j) (hb : ∀ i j, b i j = stepB a b i j)
    (hx : ∀ k l, x k l = stepX a b x k l) (k l : ℕ) {i j : ℕ} (hi : i + k = 459) (hj : j + l = i) :
    |x k l - oct i j| ≤ (3 / 4) ^ min (2 * k + min l 1) 256 := by
  have step {i j m n : ℕ} (h : j ≤ i) {s y z : ℝ} (hs : |s| = 1) (hy : |y - z| ≤ (3 / 4) ^ m)
      (e : par (i + j) * oct i (j + 1) = s * z) (hn : n ≤ m + if i < 2 then 0 else 1) :
      |b i j + s * a i j * y - oct i j| ≤ (3 / 4) ^ n := by
    obtain ⟨a0, a1, b1⟩ := sweep_spec ha hb h
    --> a0 : 0 ≤ a i j;  a1 : a i j * (2 * ↑i) ≤ ↑(max 2 (j + 1))
    --> b1 : b i j = oct i j - par (i + j) * a i j * oct i (j + 1)
    rw [show b i j + s * a i j * y - oct i j = s * (y - z) * a i j by linear_combination b1 - a i j * e]
    --> ⊢ |s * (y - z) * a i j| ≤ (3 / 4) ^ n
    grw [abs_mul, abs_mul, hs, one_mul, hy, abs_of_nonneg a0, ← pow_le_pow_of_le_one (by norm_num) (by norm_num) hn, pow_add]
    --> ⊢ (3 / 4) ^ m * a i j ≤ (3 / 4) ^ m * (3 / 4) ^ if i < 2 then 0 else 1
    gcongr
    --> ⊢ a i j ≤ (3 / 4) ^ if i < 2 then 0 else 1
    rcases i with _ | i
    --> hi : i + k = 459;  hj : j✝ + l = i;  h : j ≤ 0;  e : par (0 + j) * oct 0 (j + 1) = s * z
    --> hn : n ≤ m + if 0 < 2 then 0 else 1;  a0 : 0 ≤ a 0 j;  a1 : a 0 j * (2 * ↑0) ≤ ↑(max 2 (j + 1))
    --> b1 : b 0 j = oct 0 j - par (0 + j) * a 0 j * oct 0 (j + 1)
    --> ⊢ a 0 j ≤ (3 / 4) ^ if 0 < 2 then 0 else 1
    · rw [ha]; /-> ⊢ stepA a 0 j ≤ (3 / 4) ^ if 0 < 2 then 0 else 1 -/ simp [stepA, Nat.le_zero.1 h]
    --> h : j ≤ i + 1;  e : par (i + 1 + j) * oct (i + 1) (j + 1) = s * z
    --> hn : n ≤ m + if i + 1 < 2 then 0 else 1;  a0 : 0 ≤ a (i + 1) j
    --> a1 : a (i + 1) j * (2 * ↑(i + 1)) ≤ ↑(max 2 (j + 1))
    --> b1 : b (i + 1) j = oct (i + 1) j - par (i + 1 + j) * a (i + 1) j * oct (i + 1) (j + 1)
    --> ⊢ a (i + 1) j ≤ (3 / 4) ^ if i + 1 < 2 then 0 else 1
    grw [show max 2 (j + 1) ≤ i + 2 by omega] at a1
    --> a1 : a (i + 1) j * (2 * ↑(i + 1)) ≤ ↑(i + 2)
    rcases i with _ | i <;> simp at a1 ⊢
    --> hi : i + k = 459;  hj : j✝ + l = i;  h : j ≤ 0 + 1;  e : par (0 + 1 + j) * oct (0 + 1) (j + 1) = s * z
    --> hn : n ≤ m + if 0 + 1 < 2 then 0 else 1;  a0 : 0 ≤ a (0 + 1) j
    --> b1 : b (0 + 1) j = oct (0 + 1) j - par (0 + 1 + j) * a (0 + 1) j * oct (0 + 1) (j + 1)
    --> a1 : a 1 j ≤ 1  ⊢ a 1 j ≤ 1
    exacts [a1, by nlinarith only [a1, i.cast_nonneg (α := ℝ)]]
  induction k using Nat.strong_induction_on generalizing l i j with | _ k kh =>
  --> kh : ∀ m < k, ∀ (l : ℕ) {i j : ℕ}, i + m = 459 → j + l = i → |x m l - oct i j| ≤ (3 / 4) ^ min (2 * m + min l 1) 256
  induction l generalizing j with
  | zero =>
    --> hj : j + 0 = i  ⊢ |x k 0 - oct i j| ≤ (3 / 4) ^ min (2 * k + min 0 1) 256
    obtain rfl : j = i := hj
    --> ⊢ |x k 0 - oct j j| ≤ (3 / 4) ^ min (2 * k + min 0 1) 256
    rw [hx, stepX, if_neg (by omega), show 459 - k = j by omega, if_pos (.inl rfl), if_pos rfl, Nat.sub_zero]
    --> ⊢ |(b j j + -1 * a j j * if k = 0 then 0 else x (k - 1) 1) - oct j j| ≤ (3 / 4) ^ min (2 * k + min 0 1) 256
    rcases j.eq_zero_or_pos with rfl | h
    --> hi : 0 + k = 459
    --> ⊢ |(b 0 0 + -1 * a 0 0 * if k = 0 then 0 else x (k - 1) 1) - oct 0 0| ≤ (3 / 4) ^ min (2 * k + min 0 1) 256
    · rw [ha, hb]
      --> ⊢ |(stepB a b 0 0 + -1 * stepA a 0 0 * if k = 0 then 0 else x (k - 1) 1) - oct 0 0| ≤ (3 / 4) ^ min (2 * k + min 0 1) 256
      norm_num [stepA, stepB, oct_axis_even]
    --> h : j > 0
    refine step le_rfl (z := oct (j + 1) j) (m := min (2 * k - 1) 256) (by simp) ?_
      (by rw [par_even (by omega), oct_diag h]; ring) (by split <;> omega)
    --> ⊢ |(if k = 0 then 0 else x (k - 1) 1) - oct (j + 1) j| ≤ (3 / 4) ^ min (2 * k - 1) 256
    split_ifs with e
    --> e : k = 0  ⊢ |0 - oct (j + 1) j| ≤ (3 / 4) ^ min (2 * k - 1) 256
    · simpa [e, ← kern_natCast] using abs_hq_le_one 1 _
    --> e : ¬k = 0  ⊢ |x (k - 1) 1 - oct (j + 1) j| ≤ (3 / 4) ^ min (2 * k - 1) 256
    · exact (kh _ (by omega) _ (by omega) rfl).trans_eq (congrArg _ (by omega))
  | succ l lh =>
    --> lh : ∀ {j : ℕ}, j + l = i → |x k l - oct i j| ≤ (3 / 4) ^ min (2 * k + min l 1) 256
    --> hj : j + (l + 1) = i  ⊢ |x k (l + 1) - oct i j| ≤ (3 / 4) ^ min (2 * k + min (l + 1) 1) 256
    rw [hx, stepX, if_neg (by omega), show 459 - k = i by omega, show i - (l + 1) = j by omega, if_neg l.succ_ne_zero]
    --> ⊢ |b i j + (if l + 1 = 0 ∨ (l + 1) % 2 = 1 then -1 else 1) * a i j * x k (l + 1 - 1) - oct i j| ≤ …
    refine step (by omega) (by split_ifs <;> simp) (lh (j := j + 1) (by omega)) ?_ (by split <;> omega)
    --> ⊢ par (i + j) * oct i (j + 1) = (if l + 1 = 0 ∨ (l + 1) % 2 = 1 then -1 else 1) * oct i (j + 1)
    by_cases e : (i + j) % 2 = 0
    --> e : (i + j) % 2 = 0
    · rw [par_even e, if_neg (by omega)]
    --> e : ¬(i + j) % 2 = 0
    · rw [par_odd e, if_pos (by omega)]

theorem floor_spec (hl : ∀ x s c, fl x s c = stepF fl x s c) {y z : ℝ} (h : |y - z| ≤ 31)
    (k c : ℕ) (h1 : c - 32 ≤ z) (h2 : z ≤ c + 2 ^ k + 31) : |fl (y + 0.5) (2 ^ k / 2) c - z| ≤ 32 := by
  rw [abs_le] at h
  --> h : -31 ≤ y - z ∧ y - z ≤ 31
  induction k generalizing c with
  --> h2 : z ≤ ↑c + 2 ^ 0 + 31  ⊢ |↑(fl (y + 0.5) (2 ^ 0 / 2) c) - z| ≤ 32
  | zero => rw [hl, stepF, if_pos (by norm_num), abs_le]; /-> ⊢ -32 ≤ ↑c - z ∧ ↑c - z ≤ 32 -/ constructor <;> linarith
  | succ k ih =>
    --> ih : ∀ (c : ℕ), ↑c - 32 ≤ z → z ≤ ↑c + 2 ^ k + 31 → |↑(fl (y + 0.5) (2 ^ k / 2) c) - z| ≤ 32
    --> h2 : z ≤ ↑c + 2 ^ (k + 1) + 31  ⊢ |↑(fl (y + 0.5) (2 ^ (k + 1) / 2) c) - z| ≤ 32
    rw [pow_succ] at h2
    --> h2 : z ≤ ↑c + 2 ^ k * 2 + 31
    rw [hl, stepF, show 2 ^ (k + 1) / 2 = 2 ^ k by omega, if_neg (by positivity)]
    --> ⊢ |↑(fl (y + 0.5) (2 ^ k / 2) (if ↑(c + 2 ^ k) ≤ y + 0.5 then c + 2 ^ k else c)) - z| ≤ 32
    split_ifs with e <;> apply ih <;> push_cast at e ⊢ <;> linarith

/-- What the table `kern_near` satisfies. -/
def NearOK (near : ℕ → ℕ) : Prop := ∀ q < 5, ∀ i < 320, ∀ j ≤ i,
  |near (5 * (320 * i + j) + q) - 2 ^ 60 - 2 ^ 56 * ((max 1 (osq i j) : ℕ) * hq (q + 1) (i, j))| ≤ 32

theorem abs_rel_le {q : ℕ} (h : q ≤ 5) (r : Fock.V) : |max 1 (nsq r) * hq q r| ≤ 16 := by
  grw [abs_mul, abs_of_pos (by positivity), max_mul_of_nonneg _ _ (abs_nonneg _), nsq_mul_hq_le h, abs_hq_le_one]
  --> ⊢ max (1 * 1) ↑(decayC q) ≤ 16
  interval_cases q <;> norm_num [decayC]

theorem nsq_natCast (i j : ℕ) : nsq (i, j) = osq i j := by simp [nsq, osq, sq]

theorem nearOK_of_eqs (ha : ∀ i j, a i j = stepA a i j) (hb : ∀ i j, b i j = stepB a b i j)
    (hx : ∀ k l, x k l = stepX a b x k l) (hL : ∀ q i j, L q i j = stepQ (stepOne x i) (L (q - 1) i) (L (q - 2) i) q i j)
    (hl : ∀ x s c, fl x s c = stepF fl x s c) (hn : ∀ k, near k = stepNear fl L (k % 5 + 1) (k / 1600) (k / 5 % 320)) :
    NearOK near := by
  intro q h5 i hi j hj
  --> q : ℕ;  h5 : q < 5;  i : ℕ;  hi : i < 320;  j : ℕ;  hj : j ≤ i
  --> ⊢ |↑(near (5 * (320 * i + j) + q)) - 2 ^ 60 - 2 ^ 56 * (↑(max 1 (osq i j)) * hq (q + 1) (↑i, ↑j))| ≤ 32
  have e := lift_spec (L := (L · i)) (B := 324) (ε := (3 / 4) ^ 256) (hL · i) (fun k hk => by
    --> k : ℕ;  hk : k < 324  ⊢ |stepOne x i k - Fock.kern (↑i, ↑k)| ≤ (3 / 4) ^ 256
    grw [stepOne, kern_quadrant, ← mul_sub, abs_mul, (abs_eq zero_le_one).2 (ite_eq_or_eq ..).symm, one_mul,
      back_spec ha hb hx _ _ (by omega) (by omega), min_eq_right (by omega)]) (q + 1) h5 j (by omega)
  --> e : |L (q + 1) i j - hq (q + 1) (↑i, ↑j)| ≤ |(3 / 4) ^ 256| * (2 * ↑324 + 1) ^ (q + 1 - 1)
  grw [pow_le_pow_right₀ (by norm_num) (by omega : q + 1 - 1 ≤ 4)] at e
  --> e : |L (q + 1) i j - hq (q + 1) (↑i, ↑j)| ≤ |(3 / 4) ^ 256| * (2 * ↑324 + 1) ^ 4
  have c := abs_le.1 (abs_rel_le h5 (i, j))
  --> c : -16 ≤ max 1 (nsq (↑i, ↑j)) * hq q.succ (↑i, ↑j) ∧ max 1 (nsq (↑i, ↑j)) * hq q.succ (↑i, ↑j) ≤ 16
  rw [nsq_natCast] at c
  --> c : -16 ≤ max 1 ↑(osq i j) * hq q.succ (↑i, ↑j) ∧ max 1 ↑(osq i j) * hq q.succ (↑i, ↑j) ≤ 16
  rw [hn, show (5 * (320 * i + j) + q) % 5 = q by omega, show (5 * (320 * i + j) + q) / 1600 = i by omega,
    show (5 * (320 * i + j) + q) / 5 % 320 = j by omega, stepNear, if_neg hj.not_gt, sub_sub]
  --> ⊢ |↑(fl (↑(max 1 (osq i j)) * L (q + 1) i j * 72057594037927936 + 1152921504606846976 + 0.5) 1152921504606846976 0) - (2 ^ 60 + …)| ≤ 32
  refine floor_spec hl ?_ 61 0 (by push_cast; linarith only [c.1]) (by push_cast; /-> ⊢ 2 ^ 60 + 2 ^ 56 * (max 1 ↑(osq i j) * hq (q + 1) (↑i, ↑j)) ≤ 0 + 2 ^ 61 + 31 -/ linarith only [c.2])
  --> ⊢ |… - …| ≤ 31
  calc _ = |2 ^ 56 * ((max 1 (osq i j) : ℕ) * (L (q + 1) i j - hq (q + 1) (i, j)))| := congrArg abs (by ring)
    _ ≤ _ := by grw [abs_mul, abs_mul, e, Nat.abs_cast, osq, hj, hi.le]; /-> ⊢ |2 ^ 56| * (↑(max 1 (320 * 320 + 320 * 320)) * (|(3 / 4) ^ 256| * (2 * ↑324 + 1) ^ 4)) ≤ 31 -/ norm_num

end

end Kern

end
end

section -- Kern.Lines
/-! Correctness of Kern/Spec.lean. -/

set_option autoImplicit false

noncomputable section

namespace Kern

/-- The integer `a` is within `e` of `x`. -/
def Fix (a : ℤ) (x e : ℝ) : Prop := |a - x| ≤ e

theorem fix_div (a : ℤ) {n : ℤ} (hn : 0 ≤ n) : Fix (a / n) (a / n) 1 := by
  have := Int.floor_div_cast_of_nonneg hn (a : ℝ)
  --> this : ⌊↑a / ↑n⌋ = ⌊↑a⌋ / n
  rw [Int.floor_intCast, Int.floor_eq_iff] at this
  --> this : ↑(a / n) ≤ ↑a / ↑n ∧ ↑a / ↑n < ↑(a / n) + 1
  exact abs_le.2 ⟨by linarith [this.2], by linarith [this.1]⟩

theorem fix_fmul (a b : ℤ) : Fix (fmul a b) (a * b / 2 ^ 58) 2 := by
  have h (a : ℤ) : |a % 2 ^ 29| ≤ 2 ^ 29 := abs_le.2 (by omega)
  have : |a * b - 2 ^ 58 * fmul a b| ≤ 2 ^ 59 := by
    grw [show a * b - 2 ^ 58 * fmul a b = a % 2 ^ 29 * (b % 2 ^ 29) +
      2 ^ 29 * ((a / 2 ^ 29 * (b % 2 ^ 29) + a % 2 ^ 29 * (b / 2 ^ 29)) % 2 ^ 29) by simp only [fmul, Int.emod_def]; /-> ⊢ a * b - 2 ^ 58 * (a / 2 ^ 29 * (b / 2 ^ 29) + (a / 2 ^ 29 * (b - 2 ^ 29 * (b / 2 ^ 29)) + (a - 2 ^ 29 * (a / 2 ^ 29)) * (b / 2 ^ 29)) / 2 ^ 29) = (a - 2 ^ 29 * (a / 2 ^ 29)) * (b - 2 ^ 29 * (b / 2 ^ 29)) + 2 ^ 29 * (a / 2 ^ 29 * (b - 2 ^ 29 * (b / 2 ^ 29)) + (a - 2 ^ 29 * (a / 2 ^ 29)) * (b / 2 ^ 29) - 2 ^ 29 * ((a / 2 ^ 29 * (b - 2 ^ 29 * (b / 2 ^ 29)) + (a - 2 ^ 29 * (a / 2 ^ 29)) * (b / 2 ^ 29)) / 2 ^ 29)) -/ ring,
      abs_add_le, abs_mul, abs_mul, h, h, h]
    --> ⊢ 2 ^ 29 * 2 ^ 29 + |2 ^ 29| * 2 ^ 29 ≤ 2 ^ 59
    decide
  rify [abs_le] at this
  --> this : -2 ^ 59 ≤ ↑a * ↑b - 2 ^ 58 * ↑(fmul a b) ∧ ↑a * ↑b - 2 ^ 58 * ↑(fmul a b) ≤ 2 ^ 59
  exact abs_le.2 ⟨by linarith [this.2], by linarith [this.1]⟩

theorem fix_fdiv {a n : ℤ} (h0 : 0 ≤ a) (h1 : a ≤ n) (hn : 0 < n) :
    Fix (fdiv a n) (2 ^ 58 * (a / n)) 1 ∧ |(fdiv a n : ℝ)| ≤ 2 ^ 58 * 1 := by
  have l {a : ℤ} (h : a ≤ n) (k : ℕ) : a * 2 ^ k / n ≤ 2 ^ k := Int.ediv_le_of_le_mul hn (by grw [h, mul_comm])
  have d (a m : ℤ) : a * m / n = a % n * m / n + a / n * m := by
    rw [← Int.add_mul_ediv_left _ _ hn.ne', Int.emod_def]; congr 1; /-> ⊢ a * m = (a - n * (a / n)) * m + n * (a / n * m) -/ ring
  have e : fdiv a n = a * 2 ^ 58 / n := by
    simp only [fdiv, min_eq_left, l h1, l (Int.emod_lt_of_pos _ hn).le]
    --> ⊢ a * 2 ^ 20 / n * 2 ^ 38 + a * 2 ^ 20 % n * 2 ^ 19 / n * 2 ^ 19 + a * 2 ^ 20 % n * 2 ^ 19 % n * 2 ^ 19 / n = a * 2 ^ 58 / n
    rw [show a * 2 ^ 58 = a * 2 ^ 20 * 2 ^ 19 * 2 ^ 19 by ring, d (_ * _ * _), d (a * _), (Int.mod_modEq ..).mul_right]
    --> ⊢ … + a * 2 ^ 20 * 2 ^ 19 % n * 2 ^ 19 / n = a * 2 ^ 20 * 2 ^ 19 % n * 2 ^ 19 / n + (a * 2 ^ 20 % n * 2 ^ 19 / n + a * 2 ^ 20 / n * 2 ^ 19) * 2 ^ 19
    ring
  rw [e]
  --> ⊢ Fix (a * 2 ^ 58 / n) (2 ^ 58 * (↑a / ↑n)) 1 ∧ |↑(a * 2 ^ 58 / n)| ≤ 2 ^ 58 * 1
  exact ⟨le_of_eq_of_le (congrArg abs (by push_cast; ring)) (fix_div (a * 2 ^ 58) hn.le),
    by grw [abs_of_nonneg (by positivity), l h1]; /-> ⊢ ↑(2 ^ 58) ≤ 2 ^ 58 * 1 -/ norm_num⟩

namespace Fix

variable {a b n : ℤ} {x y e f X Y : ℝ}

theorem mono (h : Fix a x e) (hy : y = x) (hf : e ≤ f) : Fix a y f := hy ▸ le_trans h hf

theorem trans (h : Fix a x e) (k : |y - x| ≤ f) : Fix a y (e + f) :=
  (abs_sub_le _ x _).trans (add_le_add h (abs_sub_comm x y ▸ k))

theorem add (h : Fix a x e) (k : Fix b y f) : Fix (a + b) (x + y) (e + f) := by
  rw [Fix, Int.cast_add, add_sub_add_comm]; exact (abs_add_le ..).trans (add_le_add h k)

theorem mul (h : Fix a x e) (c : ℤ) : Fix (a * c) (x * c) (e * |(c : ℝ)|) := by
  rw [Fix, Int.cast_mul, ← sub_mul, abs_mul]; gcongr; /-> ⊢ |↑a - x| ≤ e -/ exact h

theorem div (h : Fix a x e) (hn : 0 < X ∧ X ≤ n) : Fix (a / n) (x / n) (1 + e / X) := by
  refine (fix_div a (mod_cast hn.1.le.trans hn.2)).trans ?_
  --> ⊢ |x / ↑n - ↑a / ↑n| ≤ e / X
  rw [← sub_div, abs_div, abs_sub_comm]
  --> ⊢ |↑a - x| / |↑n| ≤ e / X
  exact div_le_div₀ ((abs_nonneg _).trans h) h hn.1 (hn.2.trans (le_abs_self _))

theorem fmul (h : Fix a (2 ^ 58 * x) e ∧ |(a : ℝ)| ≤ 2 ^ 58 * X) (k : Fix b y f) (hy : |y| ≤ 2 ^ 58 * Y) :
    Fix (fmul a b) (x * y) (2 + (X * f + e * Y)) := by
  have := abs_le.1 (norm_add_le_of_le (E := ℝ) (norm_mul_le_of_le h.2 k) (norm_mul_le_of_le h.1 hy))
  --> this : -(2 ^ 58 * X * f + e * (2 ^ 58 * Y)) ≤ ↑a * (↑b - y) + (↑a - 2 ^ 58 * x) * y ∧ ↑a * (↑b - y) + (↑a - 2 ^ 58 * x) * y ≤ 2 ^ 58 * X * f + e * (2 ^ 58 * Y)
  exact (fix_fmul a b).trans (abs_le.2 ⟨by linarith only [this.2], by linarith only [this.1]⟩)

theorem clip (h : Fix a x e) (k : |x| ≤ n) : Fix (clip n a) x e := by
  push_cast [Fix, Kern.clip] at h ⊢
  --> h : |↑a - x| ≤ e  ⊢ |max (-↑n) (min ↑n ↑a) - x| ≤ e
  grind

theorem harm {z : ℕ → ℤ} {x e : ℕ → ℝ} : ∀ l m, (∀ k, 0 < k → Fix (z k) (x k * y) (e k)) → 2 * l.length < m + 2 →
    Fix (harm z m l) (harm x m l * y) (harm e m (l.map abs))
  | [], _, _, _ => by simp [Fix, Kern.harm]
  | c :: l, m, h, hl => by
    --> ⊢ Fix (Kern.harm z m (c :: l)) (Kern.harm x m (c :: l) * y) (Kern.harm e m (List.map abs (c :: l)))
    rw [List.length_cons] at hl
    --> hl : 2 * (l.length + 1) < m + 2
    simp only [Kern.harm, List.map_cons, Int.cast_id, mul_comm c, Int.cast_abs]
    --> ⊢ Fix (z m * c + Kern.harm z (m - 2) l) ((↑c * x m + Kern.harm x (m - 2) l) * y) (|↑c| * e m + Kern.harm e (m - 2) (List.map abs l))
    exact (((h m (by omega)).mul c).add (harm l (m - 2) h (by omega))).mono (by ring) (by rw [mul_comm])

end Fix

def chebE : ℕ → ℕ × ℕ
  | 0 => (0, 1)
  | m + 1 => let (a, b) := chebE m; (b, 2 * b + a + 6)

theorem fix_cheb {A : ℤ} {z : ℤ × ℤ} {c w : ℂ} (hc : ‖c‖ = 1) (hw : ‖w‖ = 1)
    (hA : Fix A (2 ^ 58 * w.re) 1 ∧ |(A : ℝ)| ≤ 2 ^ 58 * 1)
    (h : Fix z.1 (c.re * 2 ^ 58) 0 ∧ Fix z.2 ((c * w).re * 2 ^ 58) 1) : ∀ m,
    Fix (cheb A z m).1 ((c * w ^ m).re * 2 ^ 58) (chebE m).1 ∧ Fix (cheb A z m).2 ((c * w ^ (m + 1)).re * 2 ^ 58) (chebE m).2
  | 0 => by simpa [cheb, chebE] using h
  | m + 1 => by
    --> ⊢ Fix (cheb A z (m + 1)).1 ((c * w ^ (m + 1)).re * 2 ^ 58) ↑(chebE (m + 1)).1 ∧ Fix (cheb A z (m + 1)).2 ((c * w ^ (m + 1 + 1)).re * 2 ^ 58) ↑(chebE (m + 1)).2
    obtain ⟨a, b⟩ := fix_cheb hc hw hA h m
    --> a : Fix (cheb A z m).1 ((c * w ^ m).re * 2 ^ 58) ↑(chebE m).1
    --> b : Fix (cheb A z m).2 ((c * w ^ (m + 1)).re * 2 ^ 58) ↑(chebE m).2
    have l (m : ℕ) : |(c * w ^ m).re * 2 ^ 58| ≤ 2 ^ 58 * 1 := by grw [abs_mul, Complex.abs_re_le_norm]; /-> ⊢ ‖c * w ^ m‖ * |2 ^ 58| ≤ 2 ^ 58 * 1 -/ simp [hc, hw]
    have e := Complex.sq_norm w
    --> e : ‖w‖ ^ 2 = Complex.normSq w
    refine ⟨b, ((((b.fmul hA (l _)).mul 2).add (a.mul (-1))).mono ?_ ?_ |>.clip (n := 2 ^ 58)
      ((l (m + 2)).trans (by norm_num))).trans_eq' ?_⟩
    --> ⊢ (c * w ^ (m + 2)).re * 2 ^ 58 = w.re * ((c * w ^ (m + 1)).re * 2 ^ 58) * ↑2 + (c * w ^ m).re * 2 ^ 58 * ↑(-1)
    · simp [pow_succ w, hw, Complex.normSq_apply] at e ⊢
      --> e : 1 = w.re * w.re + w.im * w.im
      --> ⊢ (c.re * (((w ^ m).re * w.re - (w ^ m).im * w.im) * w.re - ((w ^ m).re * w.im + (w ^ m).im * w.re) * w.im) - c.im * (((w ^ m).re * w.re - (w ^ m).im * w.im) * w.im + ((w ^ m).re * w.im + (w ^ m).im * w.re) * w.re)) * 2 ^ 58 = w.re * ((c.re * ((w ^ m).re * w.re - (w ^ m).im * w.im) - c.im * ((w ^ m).re * w.im + (w ^ m).im * w.re)) * 2 ^ 58) * 2 + -((c.re * (w ^ m).re - c.im * (w ^ m).im) * 2 ^ 58)
      linear_combination 2 ^ 58 * (c.re * (w ^ m).re - c.im * (w ^ m).im) * e
    --> ⊢ (2 + (1 * ↑(chebE m).2 + 1 * 1)) * |↑2| + ↑(chebE m).1 * |↑(-1)| ≤ ↑(chebE (m + 1)).2
    · simp [chebE]; /-> ⊢ (2 + (↑(chebE m).2 + 1)) * 2 + ↑(chebE m).1 ≤ 2 * ↑(chebE m).2 + ↑(chebE m).1 + 6 -/ linarith
    --> ⊢ |↑(clip (2 ^ 58) (fmul A (cheb A z m).2 * 2 + (cheb A z m).1 * -1)) - (c * w ^ (m + 2)).re * 2 ^ 58| = |↑(cheb A z (m + 1)).2 - (c * w ^ (m + 1 + 1)).re * 2 ^ 58|
    · simp [cheb, mul_comm, sub_eq_add_neg]

theorem fix_phase {a b : ℤ} {w : ℂ} {e : ℝ} (ha : Fix a (2 ^ 58 * w.re) e) (hb : Fix b (2 ^ 58 * -w.im) e) (q : ℕ) (p : ℤ) :
    Fix (phase ((q - p % 2) % 4) a b) ((ph q p * w).re * 2 ^ 58) e := by
  rw [Fix, abs_le] at *
  --> ha : -e ≤ ↑a - 2 ^ 58 * w.re ∧ ↑a - 2 ^ 58 * w.re ≤ e
  --> hb : -e ≤ ↑b - 2 ^ 58 * -w.im ∧ ↑b - 2 ^ 58 * -w.im ≤ e
  --> ⊢ -e ≤ ↑(phase ((↑q - p % 2) % 4) a b) - (ph q p * w).re * 2 ^ 58 ∧ ↑(phase ((↑q - p % 2) % 4) a b) - (ph q p * w).re * 2 ^ 58 ≤ e
  rw [phase, ph, Complex.I_pow_eq_pow_mod, ← Int.emod_sub_emod, show (q % 4 : ℤ) = (q % 4 : ℕ) from rfl]
  have := q.mod_lt four_pos
  --> this : q % 4 < 4  ⊢ (long)
  rcases p.emod_two_eq with e | e <;> interval_cases q % 4 <;> simp [e] <;> constructor <;> linarith only [ha.1, ha.2, hb.1, hb.2]

theorem fix_hFar {q i j : ℕ} (h1 : 1 ≤ q) (h5 : q ≤ 5) (hi : 320 ≤ i) (hj : j ≤ i) :
    Fix (fmul 45873289113781269 (hFar q q i j)) (2 ^ 56 * (osq i j * hq q (i, j))) 1000 := by
  have hn : (0 : ℝ) < 409600 ∧ (409600 : ℝ) ≤ (4 * (i * i + j * j) : ℤ) := by
    have := Nat.mul_le_mul hi hi
    --> this : 320 * 320 ≤ i * i
    norm_cast; /-> ⊢ 0 < 409600 ∧ 409600 ≤ 4 * (i * i + j * j) -/ omega
  have n0 : (0 : ℤ) < i * i + j * j := by positivity
  have a0 : (0 : ℤ) ≤ i * i - j * j := sub_nonneg.2 (by gcongr)
  have hA := fix_fdiv a0 (by linarith only [mul_self_nonneg (j : ℤ)]) n0
  --> hA : Fix (fdiv (↑i * ↑i - ↑j * ↑j) (↑i * ↑i + ↑j * ↑j)) (2 ^ 58 * (↑(↑i * ↑i - ↑j * ↑j) / ↑(↑i * ↑i + ↑j * ↑j))) 1 ∧ |↑(fdiv (↑i * ↑i - ↑j * ↑j) (↑i * ↑i + ↑j * ↑j))| ≤ 2 ^ 58 * 1
  have hB := (fix_fdiv (a := 2 * i * j) (by positivity) (by linarith only [sq_nonneg (i - j : ℤ)]) n0).1.mono
    (y := 2 ^ 58 * -(wph i j).im) (by simp [wph, Complex.div_im, Complex.normSq_apply]; ring) le_rfl
  --> hB : Fix (fdiv (2 * ↑i * ↑j) (↑i * ↑i + ↑j * ↑j)) (2 ^ 58 * -(wph i j).im) 1
  replace hA := hA.imp_left (·.mono (y := 2 ^ 58 * (wph i j).re) (by simp [wph, Complex.div_re, Complex.normSq_apply]; ring) le_rfl)
  --> hA : Fix … (2 ^ 58 * (wph i j).re) 1 ∧ …
  have z := fix_cheb (z := (_, _)) (c := ph q (i + j)) (w := wph i j) (by unfold ph; split <;> simp) (norm_phase (by omega) j) hA
    ⟨(fix_phase (a := 2 ^ 58) (b := 0) (w := 1) (by norm_num [Fix]) (by simp [Fix]) q (i + j)).mono (by simp) le_rfl,
      fix_phase hA.1 hB q (i + j)⟩
  have len : ∀ q < 6, ∀ l < 5, 2 * (coef q l).length < q + 2 * l + 2 := by decide +kernel
  have t (l d : ℕ) (h : l < 5) := Fix.harm (x := fun m => (ph q (i + j) * wph i j ^ m).re) (y := 2 ^ 58 / 2 ^ d) _ _
    (fun k hk => ((z (k - 1)).2.div (n := 2 ^ d) (X := 2 ^ d) (by simp)).mono
      (by rw [Nat.sub_add_cancel hk]; push_cast; ring) le_rfl) (len q (by omega) l h)
  have a := (t 3 31 (by omega)).add ((t 4 31 (by omega)).div hn)
  have b := (t 1 14 (by omega)).add (((t 2 14 (by omega)).add ((a.div hn).mul (2 ^ 17))).div hn)
  have c := (t 0 0 (by omega)).add (((b.mul (2 ^ 7)).div hn).mul (2 ^ 7))
  have s := (rep h5).asymp h5 (.inr rfl) (by omega) hj
  --> s : |Real.pi / 2 * (↑(osq i j) * hq q (↑i, ↑j)) - ∑ l ∈ Finset.range 5, harm (fun m => (ph q (↑i + ↑j) * wph i j ^ m).re) (q + 2 * l) (coef q l) / (4 * ↑(osq i j)) ^ l| ≤ combC 5 (terms q) * (1 / (2 * ↑i)) ^ (2 * 5)
  grw [(combC_le h5).2, show (1 / (2 * i) : ℝ) ≤ 1 / (2 * (320 : ℕ)) by gcongr] at s
  --> s : … ≤ 67e12 * (1 / (2 * ↑320)) ^ (2 * 5)
  have r := abs_rel_le h5 (i, j)
  --> r : |max 1 (nsq (↑i, ↑j)) * hq q (↑i, ↑j)| ≤ 16
  rw [nsq_natCast, max_eq_right (Nat.one_le_cast.2 (mod_cast n0 : 0 < i * i + j * j) : (1 : ℝ) ≤ osq i j)] at r
  --> r : |↑(osq i j) * hq q (↑i, ↑j)| ≤ 16
  simp only [hFar, max_eq_left a0]
  refine (Fix.fmul (x := 2 / Real.pi / 4) (e := 1) (X := 0.16) (Y := 32) ⟨?_, by norm_num⟩
    (c.trans (y := 2 ^ 58 * (Real.pi / 2 * (osq i j * hq q (i, j))))
      (le_of_eq_of_le (congrArg abs ?_) (norm_mul_le_of_le (le_refl ‖(2 ^ 58 : ℝ)‖) s))) ?_).mono (by field) ?_
  --> ⊢ Fix 45873289113781269 (2 ^ 58 * (2 / Real.pi / 4)) 1
  all_goals clear s c b a t z hA hB
  · have := abs_le.1 two_div_pi
    --> this : -(1 / 2 ^ 58) ≤ 45873289113781269 / 2 ^ 56 - 2 / Real.pi ∧ 45873289113781269 / 2 ^ 56 - 2 / Real.pi ≤ 1 / 2 ^ 58
    exact abs_le.2 ⟨by push_cast; linarith only [this.1], by push_cast; /-> ⊢ 45873289113781269 - 2 ^ 58 * (2 / Real.pi / 4) ≤ 1 -/ linarith only [this.2]⟩
  · simp only [Finset.sum_range_succ, Finset.sum_range_zero, osq]
    push_cast
    generalize (4 * (i * i + j * j) : ℝ) = n
    --> n : ℝ  ⊢ (long)
    ring
  --> ⊢ |2 ^ 58 * (Real.pi / 2 * (↑(osq i j) * hq q (↑i, ↑j)))| ≤ 2 ^ 58 * 32
  · grw [abs_mul, abs_mul, r, abs_of_pos Real.pi_div_two_pos, Real.pi_le_four]; /-> ⊢ |2 ^ 58| * (4 / 2 * 16) ≤ 2 ^ 58 * 32 -/ norm_num
  · clear r len a0 n0 hn
    have e : ∀ m < 13, (chebE m).2 = [1, 8, 23, 60, 149, 364, 883, 2136, 5161, 12464, 30095, 72660, 175421].getD m 0 := by
      decide +kernel
    interval_cases q <;> norm_num [harm, coef, e]

theorem fix_hRel' {near : ℕ → ℕ} (h : NearOK near) {q : ℕ} (h1 : 1 ≤ q) (h5 : q ≤ 5) (r : Fock.V) {e : ℝ}
    (he : e = 1000 ∨ e = 32 ∧ rmax r < 320) : Fix (hRel near q r.1 r.2) (2 ^ 56 * (max 1 (nsq r) * hq q r)) e := by
  have s {a : ℤ} {x m : ℝ} (c : Prop) [Decidable c] (h : Fix a (2 ^ 56 * (m * x)) e) :
      Fix (if c then a else -a) (2 ^ 56 * (m * ((if c then 1 else -1) * x))) e := by
    split
    --> h✝ : c  ⊢ Fix a (2 ^ 56 * (m * (1 * x))) e
    exacts [by simpa, by simpa using h.mul (-1)]
  rw [hq_oct, nsq_eq_osq]
  --> ⊢ Fix (hRel near (↑q) r.1 r.2) (2 ^ 56 * (max 1 ↑(osq (rmax r) (rmin r)) * ((if Same (↑q) r.1 r.2 then 1 else -1) * hq q (↑(rmax r), ↑(rmin r))))) e
  simp only [hRel, show max |r.1| |r.2| = rmax r by simp [rmax], show min |r.1| |r.2| = rmin r by simp [rmin]]
  refine s (Same q r.1 r.2) ?_
  have hj := rmin_le r
  --> hj : rmin r ≤ rmax r  ⊢ (long)
  generalize rmax r = i, rmin r = j at hj he ⊢
  --> i j : ℕ;  hj : j ≤ i;  he : e = 1000 ∨ e = 32 ∧ i < 320
  --> ⊢ Fix (if ↑i < 320 then clip (2 ^ 60) (↑(near (5 * (320 * ↑i + ↑j) + ↑q - 1).toNat) - 2 ^ 60) else fmul 45873289113781269 (if ↑q = 1 then hFar 1 ↑q ↑i ↑j else if ↑q = 2 then hFar 2 ↑q ↑i ↑j else if ↑q = 3 then hFar 3 ↑q ↑i ↑j else if ↑q = 4 then hFar 4 ↑q ↑i ↑j else hFar 5 ↑q ↑i ↑j)) (2 ^ 56 * (max 1 ↑(osq i j) * hq q (↑i, ↑j))) e
  split
  --> h✝ : ↑i < 320  ⊢ Fix (clip (2 ^ 60) …) … e
  · refine Fix.clip (le_trans ?_ ((h (q - 1) (by omega) i (by omega) j hj).trans (by obtain rfl | ⟨rfl, -⟩ := he <;> norm_num))) ?_
    --> ⊢ |↑… - 2 ^ 56 * (max 1 ↑(osq i j) * hq q (↑i, ↑j))| ≤ |↑(near (5 * (320 * i + j) + (q - 1))) - 2 ^ 60 - 2 ^ 56 * (↑(max 1 (osq i j)) * hq (q - 1 + 1) (↑i, ↑j))|
    · rw [show (5 * (320 * i + j) + q - 1 : ℤ).toNat = 5 * (320 * i + j) + (q - 1) by omega, Nat.sub_add_cancel h1]
      --> ⊢ |↑(… - 2 ^ 60) - 2 ^ 56 * (max 1 ↑(osq i j) * hq q (↑i, ↑j))| ≤ |↑(near (5 * (320 * i + j) + (q - 1))) - 2 ^ 60 - 2 ^ 56 * (↑(max 1 (osq i j)) * hq q (↑i, ↑j))|
      norm_num
    --> ⊢ |2 ^ 56 * (max 1 ↑(osq i j) * hq q (↑i, ↑j))| ≤ ↑(2 ^ 60)
    · grw [abs_mul, ← nsq_natCast, abs_rel_le h5]; /-> ⊢ |2 ^ 56| * 16 ≤ ↑(2 ^ 60) -/ norm_num
  --> h✝ : ¬↑i < 320  ⊢ Fix (fmul 45873289113781269 …) … e
  · have hi : 320 ≤ i := by omega
    rw [max_eq_right (Nat.one_le_cast.2 (show 0 < i * i + j * j by positivity) : (1 : ℝ) ≤ osq i j)]
    --> ⊢ Fix … (2 ^ 56 * (↑(osq i j) * hq q (↑i, ↑j))) e
    obtain rfl := he.resolve_right (by omega)
    --> s : ∀ {a : ℤ} {x m : ℝ} (c : Prop) [inst : Decidable c], Fix a (2 ^ 56 * (m * x)) 1000 → Fix (if c then a else -a) … 1000
    --> he : 1000 = 1000 ∨ 1000 = 32 ∧ i < 320  ⊢ Fix … … 1000
    have := fix_hFar h1 h5 hi hj
    --> this : Fix (fmul 45873289113781269 (hFar q ↑q ↑i ↑j)) (2 ^ 56 * (↑(osq i j) * hq q (↑i, ↑j))) 1000
    interval_cases q <;> simpa

theorem fix_hRel {near : ℕ → ℕ} (h : NearOK near) {q : ℕ} (h1 : 1 ≤ q) (h5 : q ≤ 5) (r : Fock.V) :
    Fix (hRel near q r.1 r.2) (2 ^ 56 * (max 1 (nsq r) * hq q r)) 1000 := fix_hRel' h h1 h5 r (.inl rfl)

/-- The relative error is below `2 ^ -46`. -/
theorem fix_hScale {near : ℕ → ℕ} (h : NearOK near) {q : ℕ} (h1 : 1 ≤ q) (h5 : q ≤ 5) (r : Fock.V) {s : ℤ}
    (s0 : 0 ≤ s) (s1 : s ≤ max 1 (r.1 ^ 2 + r.2 ^ 2)) :
    Fix (hScale (hRel near q r.1 r.2) r.1 r.2 s) (2 ^ 56 * s * hq q r) 1006 := by
  simp only [hScale, ← sq, sq_abs]
  --> ⊢ Fix (fmul (fdiv s (max 1 (r.1 ^ 2 + r.2 ^ 2))) (hRel near (↑q) r.1 r.2)) (2 ^ 56 * ↑s * hq q r) 1006
  refine ((fix_hRel h h1 h5 r).fmul (Y := 4) (fix_fdiv s0 s1 (by positivity)) ?_).mono ?_ (by norm_num)
  --> ⊢ |2 ^ 56 * (max 1 (nsq r) * hq q r)| ≤ 2 ^ 58 * 4
  · grw [abs_mul, abs_rel_le h5]; /-> ⊢ |2 ^ 56| * 16 ≤ 2 ^ 58 * 4 -/ norm_num
  --> ⊢ 2 ^ 56 * ↑s * hq q r = ↑s / ↑(max 1 (r.1 ^ 2 + r.2 ^ 2)) * (2 ^ 56 * (max 1 (nsq r) * hq q r))
  · push_cast [nsq]; /-> ⊢ 2 ^ 56 * ↑s * hq q r = ↑s / max 1 (↑r.1 ^ 2 + ↑r.2 ^ 2) * (2 ^ 56 * (max 1 (↑r.1 ^ 2 + ↑r.2 ^ 2) * hq q r)) -/ field

end Kern

end
end

section -- Strand.Types
/-! The majorants, and how lines and features compare with them. -/

set_option autoImplicit false

noncomputable section

namespace DP.Strand
open Alg Circ Finset
open Fock (V D4)

variable {s t row a b : ℤ} {r : V} {m : ℕ} {f v : ℤ → ℤ}

def pull (v f : ℤ → ℤ) : ℤ × ℤ := (-dot v f 0, dot v f 20)

/-- The features of a squared distance that is `2 ^ m` times larger. -/
def stretch (m : ℕ) (f : ℤ → ℤ) (k : ℤ) : ℤ := if k < 20 then f k + if k = 0 then 256 * (m : ℤ) else 0 else 2 ^ m * f k

theorem pull_stretch : pull v (stretch m f) = (-(dot v f 0 + v 0 * (256 * m)), 2 ^ m * dot v f 20) := by
  simp [pull, dot, stretch, mul_add, sum_ite_of_true fun _ => mem_range.1, sum_add_distrib, mul_sum, mul_left_comm, (Int.natCast_nonneg _).not_gt]

/-- The row describes `r`, whose square is `2 ^ m` times larger than the row says. -/
structure RowOk (m : ℕ) (row : ℤ) (r : V) : Prop where
  ne : r ≠ 0
  cases : m = 0 ∧ row = rowOf r ∧ sup r < 128 ∨ ∃ n > 0, row = level n ∧ n ≤ sqd r 0 ∧ (m = 0 ∨ n ≤ 2 ^ 28 ∧ 2 ^ m * 2 ^ 28 ≤ sqd r 0)

theorem RowOk.exact (h : r ≠ 0) : RowOk 0 (rowOf r) r :=
  ⟨h, (em _).imp (⟨rfl, rfl, ·⟩) (⟨_, (sqd_pos ..).2 h, if_neg ·, le_rfl, .inl rfl⟩)⟩

theorem RowOk.mem (h : RowOk m row r) : 0 ≤ row ∧ row < 8497 := by
  obtain ⟨-, rfl, -⟩ | ⟨n, -, rfl, -⟩ := h.2
  --> h : RowOk m (rowOf r) r  ⊢ 0 ≤ rowOf r ∧ rowOf r < 8497
  exacts [rowOf_mem r, by unfold level clamp; /-> n : ℤ;  h : RowOk m (level n) r  ⊢ 0 ≤ 8256 + max 0 (min 240 (-invLog n / 32)) ∧ 8256 + max 0 (min 240 (-invLog n / 32)) < 8497 -/ omega]

variable [Ext]

def env (t : ℤ) (r : V) : ℝ := if sup r < 128 then ex (amp t r) else ex (far t) / sqd r 0

def maj (t : ℤ) (r : V) : Size := size (env t r) (ex (bLog t r))

@[simp] theorem env_nonneg : 0 ≤ env t r := by unfold env; /-> ⊢ 0 ≤ if sup r < 128 then ex (amp t r) else ex (far t) / ↑(sqd r 0) -/ positivity

@[simp] theorem amp_smul (g : D4) : amp t (g • r) = amp t r := by simp [amp]

@[simp] theorem env_smul (g : D4) : env t (g • r) = env t r := by simp [env]

@[simp] theorem bLog_smul (g : D4) : bLog t (g • r) = bLog t r := by simp [bLog, g.parity_smul]

theorem maj_comm (x y : V) : maj t (x - y) = maj t (y - x) := by rw [← neg_sub, neg_eq_smul, maj, env_smul, bLog_smul, maj]

theorem env_le_amp : env t r ≤ ex (amp t r) := by
  unfold env amp; split
  --> h✝ : sup r < 128  ⊢ ex (entry t (rowOf r)) ≤ ex (entry t (rowOf r))
  exacts [le_rfl, div_le_ex _ (by linarith [le_sqd 128 (not_lt.1 ‹_›)])]

theorem bLog_le : bLog t r ≤ bMax t := by obtain e | e := (r.1 + r.2).emod_two_eq <;> simp [bLog, bMax, e]

@[simp] theorem profile_nonneg : 0 ≤ profile a b := by unfold profile; /-> ⊢ 0 ≤ profileData a b % 64 -/ omega

theorem dot_nonneg : 0 ≤ dot (profile t) (feature row) a := sum_nonneg fun _ _ => mul_nonneg profile_nonneg (by unfold feature; /-> ⊢ 0 ≤ featureData row (↑x✝¹ + a) % 2 ^ 40 -/ omega)

@[simp] theorem copies_nonneg : 0 ≤ copies a t := by unfold copies field; /-> ⊢ 0 ≤ if t < 7 then colourWord a / ↑(pow2 (5 * t.toNat)) % 2 ^ 5 else 0 -/ omega

structure Fit (f : ℤ → ℤ) (r : V) : Prop where
  ne : r ≠ 0
  nonneg (k) : 0 ≤ f k
  under {t : ℤ} : 0 ≤ t ∧ t < 19 → Under (maj t r) ((unitLog t, 0) + pull (profile t) f)

structure Ok : Prop where
  near : Kern.NearOK Ext.near
  types : typeFaults nRules = 0
  facts : All nFacts (factFaults · = 0)
  circ : Circ.Ok

namespace Ok
variable (h : Ok)
include h

theorem type (ht : 0 ≤ t ∧ t < 19) : TypeOk t := (fault_eq.1 h.types).2.2.1.at t

theorem env_le_far (ht : 0 ≤ t ∧ t < 19) (k : 24 < sup r) : env t r ≤ ex (far t) / sqd r 0 := by
  unfold env; split_ifs with l; swap; /-> l : ¬sup r < 128  ⊢ ex (far t) / ↑(sqd r 0) ≤ ex (far t) / ↑(sqd r 0) -/ rfl
  --> l : sup r < 128  ⊢ ex (amp t r) ≤ ex (far t) / ↑(sqd r 0)
  obtain ⟨g, e, -⟩ := (h.type ht).2.2.2.at l
  --> g : D4;  e : sup (g • r) ≤ 24 ∨ amp t (g • r) + lg (sqd (g • r) 0) ≤ far t
  simp [k.not_ge] at e
  --> e : amp t r + lg (sqd r 0) ≤ far t
  grw [← e, ex_add, ← le_lg (by grw [(sup_sq r).2, l]; simp), mul_div_cancel_right₀]
  --> ⊢ ↑(sqd r 0) ≠ 0
  norm_cast; /-> ⊢ ¬sqd r 0 = 0 -/ linarith [le_sqd 25 k]

theorem convert (hs : 0 ≤ s ∧ s < 19) (ht : 0 ≤ t ∧ t < 19) : maj s r ≤ size (ex (convert s t)) 0 * maj t r := by
  have e := (h.type hs).2.1.at t
  --> e : All 8259 fun k => entry s k ≤ Strand.convert s t + entry t k
  rw [maj, maj, size_mul (by simp) (by simp), zero_mul, add_zero, ← ex_add, env, env, amp, amp]
  --> ⊢ size (if sup r < 128 then ex (if sup r < 128 then entry s (rowOf r) else far s + invLog (sqd r 0)) else ex (far s) / ↑(sqd r 0)) (ex (bLog s r)) ≤ size (ex (Strand.convert s t) * if sup r < 128 then ex (if sup r < 128 then entry t (rowOf r) else far t + invLog (sqd r 0)) else ex (far t) / ↑(sqd r 0)) (ex (Strand.convert s t + bLog t r))
  refine size_le ?_ (ex_mono (e.at _))
  --> ⊢ … ≤ ex (Strand.convert s t) * …
  split_ifs with l <;> simp only [← mul_div_assoc, ← ex_add] <;> gcongr
  --> l : sup r < 128  ⊢ entry s (rowOf r) ≤ Strand.convert s t + entry t (rowOf r)
  exacts [e.at _ ⟨(rowOf_mem r).1, by simp [rowOf, l]⟩, e.at _]

theorem kernel {q : ℕ} (hq : 1 ≤ q ∧ q ≤ 5) (e : ElemOk t q) (ht : t ≠ 6) : |Kern.hq q r| ≤ env t r := by
  obtain ⟨a, b⟩ := e.2.resolve_left ht
  --> a : 290 * ↑q - 399 ≤ far t
  --> b : Octant fun r => |Line.rel (↑q) r| < 2 ^ 62 ∧ lg (|Line.rel (↑q) r| + 1000) + invLog (max 1 (sqd r 0)) ≤ amp t r + 56 * 256
  have N (r : V) : Kern.nsq r = sqd r 0 := by simp [Kern.nsq, sqd]
  unfold env; split_ifs with l
  --> l : sup r < 128  ⊢ |Kern.hq q r| ≤ ex (amp t r)
  · obtain ⟨g, b⟩ := b.at l
    --> g : D4
    --> b : |Line.rel (↑q) (g • r)| < 2 ^ 62 ∧ lg (|Line.rel (↑q) (g • r)| + 1000) + invLog (max 1 (sqd (g • r) 0)) ≤ amp t (g • r) + 56 * 256
    have : |Kern.hq q (g • r)| = |Kern.hq q r| := by simp [← sq_eq_sq_iff_abs_eq_abs, Kern.hq_smul, mul_pow, pow_right_comm _ q, Kern.ch]
    rw [← this, ← amp_smul g]
    --> ⊢ |Kern.hq q (g • r)| ≤ ex (amp t (g • r))
    generalize g • r = r at b
    --> l : sup r✝ < 128;  this : |Kern.hq q (g • r✝)| = |Kern.hq q r✝|
    --> b : |Line.rel (↑q) r| < 2 ^ 62 ∧ lg (|Line.rel (↑q) r| + 1000) + invLog (max 1 (sqd r 0)) ≤ amp t r + 56 * 256
    --> ⊢ |Kern.hq q r| ≤ ex (amp t r)
    have f := (abs_abs_sub_abs_le ..).trans (Kern.fix_hRel h.near hq.1 hq.2 r)
    --> f : ||↑(Kern.hRel Ext.near (↑q) r.1 r.2)| - |2 ^ 56 * (max 1 (Kern.nsq r) * Kern.hq q r)|| ≤ 1000
    have p : (0 : ℝ) < max 1 ↑(sqd r 0) := by positivity
    rw [← Line.rel, N, abs_mul, abs_mul, abs_of_pos p, abs_pow, abs_two, abs_le] at f
    --> f : -1000 ≤ |↑(Line.rel (↑q) r)| - 2 ^ 56 * (max 1 ↑(sqd r 0) * |Kern.hq q r|) ∧ |↑(Line.rel (↑q) r)| - 2 ^ 56 * (max 1 ↑(sqd r 0) * |Kern.hq q r|) ≤ 1000
    grw [← sub_le_iff_le_add.2 b.2, ex_sub, ← div_le_ex _ (by omega), ← le_lg (by omega), show ex (56 * 256) = _ from ex_bits 56]
    --> ⊢ |Kern.hq q r| ≤ ↑(|Line.rel (↑q) r| + 1000) / ↑(max 1 (sqd r 0)) / 2 ^ 56
    push_cast; field_simp; /-> ⊢ |Kern.hq q r| * max 1 ↑(sqd r 0) * 2 ^ 56 ≤ |↑(Line.rel (↑q) r)| + 1000 -/ linarith
  --> l : ¬sup r < 128  ⊢ |Kern.hq q r| ≤ ex (far t) / ↑(sqd r 0)
  · have : ∀ q ≤ 5, Kern.decayC q ^ 256 ≤ 2 ^ (290 * q - 399 : ℤ) := by decide +kernel
    grw [Kern.abs_hq_le hq.2 (by rintro rfl; exact l (by decide)), N, le_ex (this q hq.2), a]

theorem elem {t : ℕ} (ht : t < 7) (x y : V) : (elemOf t).eval absPlane x y ≤ maj t (x - y) := by
  have e : ElemOk t (max (t % 6) 1 : ℕ) := by simpa using (fault_eq.1 h.types).2.1.at t
  trans size (if t = 6 then 0 else |Kern.hq (max (t % 6) 1) (x - y)|) (if t % 6 = 0 then |Jline x y| else 0)
  --> ⊢ Elem.eval absPlane x y (elemOf t) ≤ size (if t = 6 then 0 else |Kern.hq (max (t % 6) 1) (x - y)|) (if t % 6 = 0 then |Jline x y| else 0)
  · interval_cases t <;> simp [elemOf, size, Real.enorm_eq_ofReal_abs]
  --> ⊢ size (if t = 6 then 0 else |Kern.hq (max (t % 6) 1) (x - y)|) (if t % 6 = 0 then |Jline x y| else 0) ≤ maj (↑t) (x - y)
  apply size_le
  --> ⊢ (if t = 6 then 0 else |Kern.hq (max (t % 6) 1) (x - y)|) ≤ env (↑t) (x - y)
  · split
    --> h✝ : t = 6  ⊢ 0 ≤ env (↑t) (x - y)
    exacts [env_nonneg, h.kernel (by omega) e (by omega)]
  --> ⊢ (if t % 6 = 0 then |Jline x y| else 0) ≤ ex (bLog (↑t) (x - y))
  · unfold Jline; split_ifs with _ k <;> simp
    --> _ : t % 6 = 0;  k : x ≠ y ∧ ((x - y).1 + (x - y).2) % 2 = 0  ⊢ 0 ≤ bLog (↑t) (x - y)
    rw [bLog, k.2]; /-> ⊢ 0 ≤ entry (↑t) (8257 + 0) -/ exact e.1.resolve_left (by omega)

theorem colour_le (c : ℤ) (x y : V) : (colour c).eval absPlane x y ≤ ∏ t ∈ range 7, maj t (x - y) ^ (copies c t).toNat := by
  trans ∏ t ∈ range 7, (elemOf t).eval absPlane x y ^ (expo c t).toNat
  --> ⊢ Line.eval absPlane (colour c) x y ≤ ∏ t ∈ range 7, Elem.eval absPlane x y (elemOf t) ^ (expo c t).toNat
  · simp [colour, Line.eval, List.range_succ, prod_range_succ, mul_assoc, -Elem.eval]
  --> ⊢ ∏ t ∈ range 7, Elem.eval absPlane x y (elemOf t) ^ (expo c t).toNat ≤ …
  refine prod_le_prod' fun t m => ?_
  --> t : ℕ;  m : t ∈ range 7
  --> ⊢ Elem.eval absPlane x y (elemOf t) ^ (expo c t).toNat ≤ maj (↑t) (x - y) ^ (copies c ↑t).toNat
  grw [h.elem (mem_range.1 m), copies, if_pos (by grind), field_eq, expo]

theorem table_eq (hr : 0 ≤ row ∧ row < 8497) (ht : 0 ≤ t ∧ t < 2 ^ 10) :
    table (2 ^ 10 * row + t).toNat = min (dot (profile t) (feature row) 0) 50000 + 2 ^ 19 * dot (profile t) (feature row) 20 := by
  have := (fault_eq.1 h.types).1.at (2 ^ 10 * row + t)
  --> this : table (2 ^ 10 * row + t).toNat < 2 ^ 59
  have e : bits (2 ^ 10 * row + t).toNat 0 10 = t ∧ bits (2 ^ 10 * row + t).toNat 10 14 = row := by unfold bits; /-> ⊢ ↑(2 ^ 10 * row + t).toNat / 2 ^ 0 % 2 ^ 10 = t ∧ ↑(2 ^ 10 * row + t).toNat / 2 ^ 10 % 2 ^ 14 = row -/ omega
  simp only [table, e] at this ⊢
  --> this : min (dot (profile t) (feature row) 0) 50000 + 2 ^ 19 * min (dot (profile t) (feature row) 20) (2 ^ 40) < 2 ^ 59
  --> ⊢ … + 2 ^ 19 * min (dot (profile t) (feature row) 20) (2 ^ 40) = min (dot (profile t) (feature row) 0) 50000 + …
  have := @dot_nonneg t row 0 _
  --> this : 0 ≤ dot (profile t) (feature row) 0
  omega

theorem misfit_under (hr : 0 ≤ row ∧ row < 8497) (ht : 0 ≤ t ∧ t < 19) (e : misfit t row a b = 0)
    (ha : env t r ≤ ex a / 2 ^ m) (hb : bLog t r ≤ b) : Under (maj t r) ((unitLog t, 0) + pull (profile t) (stretch m (feature row))) := by
  have := @dot_nonneg t row 0 _
  --> this : 0 ≤ dot (profile t) (feature row) 0
  rw [misfit, fault_eq, h.table_eq hr (by omega)] at e
  rw [pull_stretch, (h.type ht).1]
  --> ⊢ Under (maj t r) ((unitLog t, 0) + (-(dot (profile t) (feature row) 0 + 1 * (256 * ↑m)), 2 ^ m * dot (profile t) (feature row) 20))
  generalize dot _ _ 0 = D, dot _ _ 20 = R at *
  --> D R : ℤ
  --> e : (min D 50000 + 2 ^ 19 * R) % 2 ^ 19 < 50000 ∧ 0 < (min D 50000 + 2 ^ 19 * R) / 2 ^ 19 ∧ max a (b + invLog ((min D 50000 + 2 ^ 19 * R) / 2 ^ 19)) ≤ unitLog t - (min D 50000 + 2 ^ 19 * R) % 2 ^ 19
  --> this : 0 ≤ D  ⊢ Under (maj t r) ((unitLog t, 0) + (-(D + 1 * (256 * ↑m)), 2 ^ m * R))
  rw [show (min D 50000 + 2 ^ 19 * R) / 2 ^ 19 = R by omega] at e
  --> e : … ∧ 0 < R ∧ max a (b + invLog R) ≤ …
  have p := e.2.1
  --> p : 0 < R
  refine .mono (v := (max a (b + invLog R) - 256 * m, 2 ^ m * R)) ⟨by positivity, ?_⟩ (by simp; /-> ⊢ a ≤ unitLog t + (-(256 * ↑m) + -D) + 256 * ↑m ∧ b + invLog R ≤ unitLog t + (-(256 * ↑m) + -D) + 256 * ↑m -/ omega)
  --> ⊢ maj t r ≤ size (ex (max a (b + invLog R) - 256 * ↑m, 2 ^ m * R).1) (ex (max a (b + invLog R) - 256 * ↑m, 2 ^ m * R).1 * ↑(max a (b + invLog R) - 256 * ↑m, 2 ^ m * R).2)
  rw [ex_sub, ex_bits]
  --> ⊢ maj t r ≤ size (ex (max a (b + invLog R)) / 2 ^ m) (ex (max a (b + invLog R)) / 2 ^ m * …)
  refine size_le (by grw [ha, ← le_max_left]) ?_
  --> ⊢ ex (bLog t r) ≤ ex (max a (b + invLog R)) / 2 ^ m * ↑(max a (b + invLog R) - 256 * ↑m, 2 ^ m * R).2
  grw [hb, ← le_max_right, ← div_le_ex _ p]
  --> ⊢ ex b ≤ ex b / ↑R / 2 ^ m * ↑(max a (b + invLog R) - 256 * ↑m, 2 ^ m * R).2
  apply le_of_eq; push_cast; /-> ⊢ ex b = ex b / ↑R / 2 ^ m * (2 ^ m * ↑R) -/ field

theorem fit (k : RowOk m row r) : Fit (stretch m (feature row)) r := by
  refine ⟨k.ne, fun k => by have : 0 ≤ feature row k := Int.emod_nonneg _ (by simp); unfold stretch; positivity, @fun t ht => ?_⟩
  --> t : ℤ;  ht : 0 ≤ t ∧ t < 19
  --> ⊢ Under (maj t r) ((unitLog t, 0) + pull (profile t) (stretch m (feature row)))
  have ⟨_, _, far, near⟩ := h.type ht
  --> left✝¹ : profile t 0 = 1
  --> left✝ : All 19 fun u => All 8259 fun k => entry t k ≤ Strand.convert t u + entry u k
  --> far : All 241 fun l => misfit t (8256 + l) (Strand.far t - 32 * max l 112) (bMax t) = 0
  --> near : Octant fun r => (sup r ≤ 24 ∨ amp t r + lg (sqd r 0) ≤ Strand.far t) ∧ (sup r = 0 ∨ misfit t (rowOf r) (amp t r) (bLog t r) = 0 ∧ All (lg (sqd r 0) / 32 + 1) fun l => misfit t (8256 + l) (amp t r) (bLog t r) = 0)
  have p := (sqd_pos ..).2 k.ne
  --> p : 0 < sqd r 0
  obtain c | c := lt_or_ge (sup r) 128
  --> c : sup r < 128
  · have s : sup r ≠ 0 := mt (sup_eq_zero r).1 k.ne
    have n : sqd r 0 ≤ 2 * 128 ^ 2 := by grw [(sup_sq r).2, c]; /-> ⊢ 0 ≤ sup r -/ simp
    obtain rfl : m = 0 := by clear far near; obtain _ | ⟨_, _⟩ := k.2 <;> have := @Int.pow_pos 2 m <;> omega
    --> ⊢ Under (maj t r) ((unitLog t, 0) + pull (profile t) (stretch 0 (feature row)))
    obtain ⟨g, -, e⟩ := near.at c
    --> g : D4
    --> e : sup (g • r) = 0 ∨ misfit t (rowOf (g • r)) (amp t (g • r)) (bLog t (g • r)) = 0 ∧ All (lg (sqd (g • r) 0) / 32 + 1) fun l => misfit t (8256 + l) (amp t (g • r)) (bLog t (g • r)) = 0
    simp [s] at e
    --> e : misfit t (rowOf r) (amp t r) (bLog t r) = 0 ∧ All (lg (sqd r 0) / 32 + 1) fun l => misfit t (8256 + l) (amp t r) (bLog t r) = 0
    refine h.misfit_under (a := amp t r) k.mem ht ?_ (by simp [env_le_amp]) le_rfl
    --> ⊢ misfit t row (amp t r) (bLog t r) = 0
    obtain ⟨-, rfl, -⟩ | ⟨n, n0, rfl, le, -⟩ := k.2
    --> k : RowOk 0 (rowOf r) r  ⊢ misfit t (rowOf r) (amp t r) (bLog t r) = 0
    · exact e.1
    --> n : ℤ;  n0 : n > 0;  k : RowOk 0 (level n) r;  le : n ≤ sqd r 0
    --> ⊢ misfit t (level n) (amp t r) (bLog t r) = 0
    obtain ⟨l, a, b, d⟩ := level_spec n0
    --> l : ℤ;  a : level n = 8256 + l;  b : 0 ≤ l ∧ l < 241;  d : ex (32 * l) ≤ ↑n
    grw [le, le_lg (by omega), ex_le_ex] at d
    --> d : 32 * l ≤ lg (sqd r 0)
    exact a ▸ e.2.at l
  --> c : 128 ≤ sup r
  obtain ⟨n, n0, rfl, le, big⟩ := k.2.resolve_left (by omega)
  --> n : ℤ;  n0 : n > 0;  k : RowOk m (level n) r;  le : n ≤ sqd r 0
  --> big : m = 0 ∨ n ≤ 2 ^ 28 ∧ 2 ^ m * 2 ^ 28 ≤ sqd r 0
  --> ⊢ Under (maj t r) ((unitLog t, 0) + pull (profile t) (stretch m (feature (level n))))
  obtain ⟨l, a, b, d⟩ := level_spec n0
  --> l : ℤ;  a : level n = 8256 + l;  b : 0 ≤ l ∧ l < 241;  d : ex (32 * l) ≤ ↑n
  refine h.misfit_under k.mem ht (a ▸ far.at l) ?_ bLog_le
  --> ⊢ env t r ≤ ex (Strand.far t - 32 * max l 112) / 2 ^ m
  have : ex (32 * max l 112) ≤ (max n (2 ^ 14) : ℤ) := by obtain e | e := max_choice l 112 <;> simp [e, d]; /-> e : max l 112 = 112  ⊢ ex 3584 ≤ ↑n ∨ ex 3584 ≤ 16384 -/ norm_num [ex]
  grw [env, if_neg c.not_gt, ex_sub, div_div, this]
  --> ⊢ ex (Strand.far t) / ↑(sqd r 0) ≤ ex (Strand.far t) / (↑(max n (2 ^ 14)) * 2 ^ m)
  gcongr; norm_cast
  --> ⊢ max n ↑(2 ^ 14) * ↑(2 ^ m) ≤ sqd r 0
  have := le_sqd 128 c
  --> this : 128 ^ 2 ≤ sqd r 0
  obtain rfl | ⟨a, b⟩ := big
  --> k : RowOk 0 (level n) r  ⊢ max n ↑(2 ^ 14) * ↑(2 ^ 0) ≤ sqd r 0
  · omega
  --> a : n ≤ 2 ^ 28;  b : 2 ^ m * 2 ^ 28 ≤ sqd r 0
  · grw [a]; simp; /-> ⊢ 268435456 * 2 ^ m ≤ sqd r 0 -/ omega

end Ok

end DP.Strand

end
end

section -- Strand.Rules
/-! Soundness of the rules. The sum is exact in a window around each end. Elsewhere the farther end is taken out of it. -/

set_option autoImplicit false

noncomputable section

namespace DP.Strand
open Circ Finset
open Fock (V D4)

variable {i k mode l : ℤ} {r z : V}

theorem sqd_le_near (hr : 128 ≤ sup r) (hz : sup z ≤ 24) : sqd r 0 ≤ ex (10 * (|z.1| + |z.2|)) * sqd (r - z) 0 := by
  obtain ⟨u, rfl⟩ : ∃ u, r = u + z := ⟨r - z, by simp⟩
  --> ⊢ ↑(sqd (u + z) 0) ≤ ex (10 * (|z.1| + |z.2|)) * ↑(sqd (u + z - z) 0)
  obtain ⟨m, e⟩ := Int.eq_ofNat_of_zero_le (a := |z.1| + |z.2|) (by positivity)
  --> m : ℕ;  e : |z.1| + |z.2| = ↑m
  have n := le_sqd (r := u) 104 (by have := sup_le_add (u + z) z; rw [add_sub_cancel_right] at this; /-> this : sup (u + z) ≤ sup u + sup z  ⊢ 104 ≤ sup u -/ omega)
  --> n : 104 ^ 2 ≤ sqd u 0
  have one {a b : ℤ} (h : a ^ 2 ≤ sqd u 0) (k : |b| ≤ 24) : 40 * (2 * a * b + b ^ 2) ≤ |b| * sqd u 0 := by
    have : 80 * |a| + 40 * |b| ≤ sqd u 0 := by linarith [sq_nonneg (|a| - 104), sq_abs a]
    grw [← this]; /-> ⊢ 40 * (2 * a * b + b ^ 2) ≤ |b| * (80 * |a| + 40 * |b|) -/ linarith [le_abs_self (a * b), abs_mul a b, sq_abs b]
  have := add_le_add (@one u.1 _ (by simp [sqd, sq_nonneg]) (max_le_iff.1 hz).1) (@one u.2 _ (by simp [sqd, sq_nonneg]) (max_le_iff.1 hz).2)
  --> this : 40 * (2 * u.1 * z.1 + z.1 ^ 2) + 40 * (2 * u.2 * z.2 + z.2 ^ 2) ≤ |z.1| * sqd u 0 + |z.2| * sqd u 0
  rw [← add_mul, e] at this
  --> this : 40 * (2 * u.1 * z.1 + z.1 ^ 2) + 40 * (2 * u.2 * z.2 + z.2 ^ 2) ≤ ↑m * sqd u 0
  grw [e, mul_comm 10, ex_mul, ← le_ex (q := 41 / 40) (by decide +kernel), ← one_add_mul_sub_le_pow (by norm_num)]
  --> ⊢ ↑(sqd (u + z) 0) ≤ (1 + ↑m * (↑(41 / 40) - 1)) * ↑(sqd (u + z - z) 0)
  simp [sqd_eq] at this ⊢; rify at this; /-> this : 40 * (2 * ↑u.1 * ↑z.1 + ↑z.1 ^ 2) + 40 * (2 * ↑u.2 * ↑z.2 + ↑z.2 ^ 2) ≤ ↑m * (↑u.1 ^ 2 + ↑u.2 ^ 2)  ⊢ (↑u.1 + ↑z.1) ^ 2 + (↑u.2 + ↑z.2) ^ 2 ≤ (1 + ↑m * (41 / 40 - 1)) * (↑u.1 ^ 2 + ↑u.2 ^ 2) -/ linarith

theorem sqd_le_far (h : sqd z 0 ≤ sqd (r - z) 0) : sqd r 0 ≤ 4 * sqd (r - z) 0 := by
  simp [sqd_eq] at h ⊢; /-> h : z.1 ^ 2 + z.2 ^ 2 ≤ (r.1 - z.1) ^ 2 + (r.2 - z.2) ^ 2  ⊢ r.1 ^ 2 + r.2 ^ 2 ≤ 4 * ((r.1 - z.1) ^ 2 + (r.2 - z.2) ^ 2) -/ linarith [sq_nonneg (r.1 - 2 * z.1), sq_nonneg (r.2 - 2 * z.2)]

variable [Ext]

theorem ruleType_mem : 0 ≤ ruleType i k ∧ ruleType i k < 19 := by unfold ruleType; /-> ⊢ 0 ≤ rule i k % 19 ∧ rule i k % 19 < 19 -/ omega

def power (i : ℤ) : ℕ := (rule i 4 % 2 ^ 14).toNat + 2

theorem power_eq : rulePower i = power i := by unfold rulePower power; /-> ⊢ rule i 4 % 2 ^ 14 + 2 = ↑((rule i 4 % 2 ^ 14).toNat + 2) -/ omega

theorem look_eq {t : ℤ} (ht : 0 ≤ t ∧ t < 19) (hm : 0 ≤ mode ∧ mode < 4) (h : -32 ≤ r.1 ∧ r.1 < 224 ∧ -32 ≤ r.2 ∧ r.2 < 224) :
    look mode t r = other mode t r := by
  rw [look, grid, Int.toNat_of_nonneg (by omega)]
  --> ⊢ other (bits (2 ^ 18 * t + 2 ^ 16 * mode + 256 * (r.1 + 32) + (r.2 + 32)) 16 2) (bits (2 ^ 18 * t + 2 ^ 16 * mode + 256 * (r.1 + 32) + (r.2 + 32)) 18 5) (bits (2 ^ 18 * t + 2 ^ 16 * mode + 256 * (r.1 + 32) + (r.2 + 32)) 8 8 - 32, bits (2 ^ 18 * t + 2 ^ 16 * mode + 256 * (r.1 + 32) + (r.2 + 32)) 0 8 - 32) = other mode t r
  unfold bits
  --> ⊢ other (… / 2 ^ 16 % 2 ^ 2) (… / 2 ^ 18 % 2 ^ 5) (… / 2 ^ 8 % 2 ^ 8 - 32, … / 2 ^ 0 % 2 ^ 8 - 32) = other mode t r
  congr 1 <;> try ext
  --> ⊢ (2 ^ 18 * t + 2 ^ 16 * mode + 256 * (r.1 + 32) + (r.2 + 32)) / 2 ^ 16 % 2 ^ 2 = mode
  all_goals omega

def Within (i : ℤ) (f : V → ℝ) (B : ℝ) (n : ℤ) : Prop := ∀ s, ∑ z ∈ s, f z ^ power i ≤ B ^ power i / 2 ^ 56 * n

theorem Within.lp {f : V → ℝ} {B : ℝ} (h : Within i f B k) (hk : k < 2 ^ 56) (hf : ∀ z, 0 ≤ f z := by simp [mul_nonneg]) (hB : 0 ≤ B := by positivity) :
    Lp (power i) (fun z => .ofReal (f z)) (.ofReal B) :=
  .of_real (by simp [power]) hf hB fun s => by grw [h s, hk]; /-> ⊢ B ^ power i / 2 ^ 56 * ↑(2 ^ 56) ≤ B ^ power i -/ norm_num

namespace Ok
variable (h : Ok) {g : V → ℝ} {K : ℝ} {o : V} (hK : 0 ≤ K) (ho : 0 ≤ o.1 ∧ o.1 < 128 ∧ 0 ≤ o.2 ∧ o.2 < 128)
include h

section
include hK ho

theorem within (hm : 0 ≤ mode ∧ mode < 4) (h0 : ∀ z, 0 ≤ g z)
    (near : ∀ z, sup z ≤ 24 → g z ≤ K * ex (other mode (ruleType i (1 - k)) (o - z)))
    (out : ∀ z, 24 < sup z → g z ≤ K * ex (outside mode (ruleType i (1 - k)) o)) :
    Within i (fun z => env (ruleType i k) z * g z) (K * ex l) (window i k mode l o) ∨ 2 ^ 56 ≤ window i k mode l o := by
  refine (lt_or_ge ..).imp_left fun lt s => ?_
  --> lt : window i k mode l o < 2 ^ 56;  s : Finset V
  --> ⊢ ∑ z ∈ s, … z ^ power i ≤ (K * ex l) ^ power i / 2 ^ 56 * ↑(window i k mode l o)
  have term {a b n : ℤ} (u : up (power i * (a - l) + b) ≤ n) (v : n < 2 ^ 56) :
      (K * ex a) ^ power i * ex b ≤ (K * ex l) ^ power i / 2 ^ 56 * up (power i * (a - l) + b) := by
    grw [← le_up (neg_of_up_lt (u.trans_lt v)).le, ex_add, ex_mul, ex_sub, mul_pow, mul_pow, div_pow]
    --> ⊢ K ^ power i * ex a ^ power i * ex b ≤ K ^ power i * ex l ^ power i / 2 ^ 56 * (2 ^ 56 * (ex a ^ power i / ex l ^ power i * ex b))
    apply le_of_eq; /-> ⊢ K ^ power i * ex a ^ power i * ex b = … -/ field
  have box (F : V → ℤ) : (sumTo 49 fun x => sumTo 49 fun y => F (x - 24, y - 24)) = ∑ z ∈ Icc (-24) 24 ×ˢ Icc (-24) 24, F z := by
    simp [sum_product, Int.Icc_eq_finset_map, sumTo, neg_add_eq_sub]
  simp only [window, up', power_eq, box fun z => up (power i * (look 0 (ruleType i k) z + look mode (ruleType i (1 - k)) (o - z) - l))] at lt ⊢
  --> lt : up (↑(power i) * (far (ruleType i k) + outside mode (ruleType i (1 - k)) o - l - 2377) + 2904) + ∑ z ∈ Icc (-24) 24 ×ˢ Icc (-24) 24, up (↑(power i) * (look 0 (ruleType i k) z + look mode (ruleType i (1 - k)) (o - z) - l)) < 2 ^ 56
  --> ⊢ ∑ x ∈ s, (env (ruleType i k) x * g x) ^ power i ≤ (K * ex l) ^ power i / 2 ^ 56 * ↑(up (↑(power i) * (far (ruleType i k) + outside mode (ruleType i (1 - k)) o - l - 2377) + 2904) + ∑ z ∈ Icc (-24) 24 ×ˢ Icc (-24) 24, up (↑(power i) * (look 0 (ruleType i k) z + look mode (ruleType i (1 - k)) (o - z) - l)))
  have mem (z : V) : z ∈ Icc (-24) 24 ×ˢ Icc (-24) 24 ↔ sup z ≤ 24 := by simp only [mem_product, mem_Icc, sup, max_le_iff, abs_le]
  generalize Icc (-24 : ℤ) 24 ×ˢ Icc (-24 : ℤ) 24 = W at mem lt
  --> W : Finset (ℤ × ℤ);  mem : ∀ (z : V), z ∈ W ↔ sup z ≤ 24;  lt : … + ∑ z ∈ W, … < 2 ^ 56
  --> ⊢ … ≤ (K * ex l) ^ power i / 2 ^ 56 * ↑(… + ∑ z ∈ W, …)
  rw [← sum_inter_add_sum_sdiff s W, add_comm, Int.cast_add, mul_add, Int.cast_sum, mul_sum]
  --> ⊢ ∑ x ∈ s \ W, … + ∑ x ∈ s ∩ W, (env (ruleType i k) x * g x) ^ power i ≤ (K * ex l) ^ power i / 2 ^ 56 * ↑(up …) + ∑ i_1 ∈ W, (K * ex l) ^ power i / 2 ^ 56 * ↑(up (↑(power i) * (look 0 (ruleType i k) i_1 + look mode (ruleType i (1 - k)) (o - i_1) - l)))
  refine add_le_add ?_ ?_
  --> ⊢ ∑ x ∈ s \ W, (env (ruleType i k) x * g x) ^ power i ≤ (K * ex l) ^ power i / 2 ^ 56 * ↑(up (↑(power i) * (far (ruleType i k) + outside mode (ruleType i (1 - k)) o - l - 2377) + 2904))
  · rw [sub_eq_add_neg _ 2377, mul_add, add_assoc (_ * _)] at lt ⊢
    --> lt : up (↑(power i) * (… - l) + (↑(power i) * -2377 + 2904)) + … < 2 ^ 56
    --> ⊢ … ≤ (K * ex l) ^ power i / 2 ^ 56 * ↑(up (↑(power i) * (… - l) + (↑(power i) * -2377 + 2904)))
    grw [← term (le_add_of_nonneg_right (sum_nonneg fun _ _ => (up_pos _).le)) lt,
      show (power i : ℤ) * -2377 + 2904 = (power i - 2 : ℕ) * -2377 + -1850 by unfold power; omega, ex_add (_ * _), ex_mul,
      ← (tail_le (s := s \ W) 24 (by simp) (by simp [mem])).trans (le_trans (by norm_num) (le_ex (q := 1 / 150) (l := -1850) (by decide +kernel))),
      mul_sum, mul_sum]
    --> ⊢ … ≤ ∑ i_1 ∈ s \ W, (K * ex (far (ruleType i k) + outside mode (ruleType i (1 - k)) o)) ^ power i * (ex (-2377) ^ (power i - 2) * (1 / ↑(sqd i_1 0)) ^ 2)
    gcongr with z m
    --> z : V;  m : z ∈ s \ W
    --> ⊢ (env (ruleType i k) z * g z) ^ power i ≤ … * (ex (-2377) ^ (power i - 2) * (1 / ↑(sqd z 0)) ^ 2)
    have m : 24 < sup z := by simpa [mem] using (mem_sdiff.1 m).2
    have := h0 z; have := @env_nonneg (ruleType i k) z _
    --> this✝ : 0 ≤ g z;  this : 0 ≤ env (ruleType i k) z
    grw [h.env_le_far ruleType_mem m, out z m, ex_add, ← show 1 / sqd z 0 ≤ ex (-2377) by
      grw [← le_sqd 25 m, ← le_ex (q := 1 / 625) (by decide +kernel)]; /-> ⊢ 1 / ↑(25 ^ 2) ≤ ↑(1 / 625) -/ norm_num]
    --> ⊢ (ex (far (ruleType i k)) / ↑(sqd z 0) * (K * ex (outside mode (ruleType i (1 - k)) o))) ^ power i ≤ (K * (ex (far (ruleType i k)) * ex (outside mode (ruleType i (1 - k)) o))) ^ power i * ((1 / ↑(sqd z 0)) ^ (power i - 2) * (1 / ↑(sqd z 0)) ^ 2)
    simp only [power, Nat.add_sub_cancel]; apply le_of_eq; /-> ⊢ … ^ ((rule i 4 % 2 ^ 14).toNat + 2) = … ^ ((rule i 4 % 2 ^ 14).toNat + 2) * ((1 / ↑(sqd z 0)) ^ (rule i 4 % 2 ^ 14).toNat * (1 / ↑(sqd z 0)) ^ 2) -/ ring
  --> ⊢ ∑ x ∈ s ∩ W, (env (ruleType i k) x * g x) ^ power i ≤ ∑ i_1 ∈ W, (K * ex l) ^ power i / 2 ^ 56 * ↑(up (↑(power i) * (look 0 (ruleType i k) i_1 + look mode (ruleType i (1 - k)) (o - i_1) - l)))
  refine (sum_le_sum_of_subset_of_nonneg inter_subset_right (by simp [mul_nonneg, h0])).trans (sum_le_sum fun z m => ?_)
  --> z : V;  m : z ∈ W
  --> ⊢ (env (ruleType i k) z * g z) ^ power i ≤ (K * ex l) ^ power i / 2 ^ 56 * ↑(up (↑(power i) * (look 0 (ruleType i k) z + look mode (ruleType i (1 - k)) (o - z) - l)))
  have n := (mem z).1 m
  --> n : sup z ≤ 24
  have := h0 z; have := @env_nonneg (ruleType i k) z _; have := sup_eq z
  --> this✝¹ : 0 ≤ g z;  this✝ : 0 ≤ env (ruleType i k) z;  this : sup z = ↑(max z.1.natAbs z.2.natAbs)
  rw [← add_zero (power i * _ : ℤ)]
  --> ⊢ … ≤ (K * ex l) ^ power i / 2 ^ 56 * ↑(up (↑(power i) * … + 0))
  grw [← term (le_add_of_nonneg_of_le (up_pos _).le (by exact le_trans (by simp) (single_le_sum (fun _ _ => (up_pos _).le) m))) lt,
    look_eq ruleType_mem hm (by simp; omega), look_eq ruleType_mem (by simp) (by omega), env_le_amp, near z n]
  --> ⊢ (ex (amp (ruleType i k) z) * (K * ex (other mode (ruleType i (1 - k)) (o - z)))) ^ power i ≤ (K * ex (other 0 (ruleType i k) z + other mode (ruleType i (1 - k)) (o - z))) ^ power i * ex 0
  simp [other.eq_1 0, ex_add, mul_left_comm]

theorem lp_a (m : ℤ → ℤ) (hm : m = id ∨ m = fun _ => 2) (lt : sumTo 2 (fun k => window i k (m k) l o) < 2 ^ 56)
    (near : ∀ k z, sup z ≤ 24 → k = 0 ∨ k = 1 ∧ 24 < sup (r - z) → env (ruleType i (1 - k)) (r - z) ≤ K * ex (other (m k) (ruleType i (1 - k)) (o - z)))
    (out : ∀ k t, k < 2 → ex (far t + 512) / (max (sqd r 0) 2500 : ℤ) ≤ K * ex (outside (m k) t o)) :
    Lp (power i) (fun z => .ofReal (env (ruleType i 0) z * env (ruleType i 1) (r - z))) (.ofReal (K * ex l)) := by
  let P (z : V) := sup z ≤ 24 ∨ 24 < sup (r - z) ∧ sqd z 0 ≤ sqd (r - z) 0
  have ite_le {c a b} [Decidable c] (h : c → a ≤ K * ex b) : (if c then a else 0) ≤ K * ex b := by split <;> simp [*]
  have pos (k) : 0 ≤ window i k (m k) l o := add_nonneg (up_pos _).le (sum_nonneg fun _ _ => sum_nonneg fun _ _ => (up_pos _).le)
  simp only [sumTo, ZC.dyn, Int.reduceToNat, sum_range_succ _ 1, sum_range_one, Nat.cast_zero, Nat.cast_one] at lt
  --> lt : window i 0 (m 0) l o + window i 1 (m 1) l o < 2 ^ 56
  have half (k : ℤ) (hk : k = 0 ∨ k = 1) := (h.within hK ho (i := i) (k := k) (l := l) (mode := m k)
    (g := fun z => if (if k = 0 then P z else ¬P (r - z)) then env (ruleType i (1 - k)) (r - z) else 0) (by obtain rfl | rfl := hm <;> simp; omega) (by simp [ite_nonneg])
    (fun z n => ite_le fun c => near k z n (by grind)) fun z n => ite_le fun c => by
      --> k : ℤ;  hk : k = 0 ∨ k = 1;  z : V;  n : 24 < sup z;  c : if k = 0 then P z else ¬P (r - z)
      --> ⊢ env (ruleType i (1 - k)) (r - z) ≤ K * ex (outside (m k) (ruleType i (1 - k)) o)
      have ⟨a, b⟩ : 24 < sup (r - z) ∧ sqd z 0 ≤ sqd (r - z) 0 := by simp only [P, sub_sub_cancel] at c; /-> c : if k = 0 then sup z ≤ 24 ∨ 24 < sup (r - z) ∧ sqd z 0 ≤ sqd (r - z) 0 else ¬(sup (r - z) ≤ 24 ∨ 24 < sup z ∧ sqd (r - z) 0 ≤ sqd z 0) -/ split at c <;> omega
      grw [h.env_le_far ruleType_mem a, ← out k _ (by omega), max_le (sqd_le_far b) (by linarith [le_sqd 25 a]), ex_add]
      --> ⊢ ex (far (ruleType i (1 - k))) / ↑(sqd (r - z) 0) ≤ ex (far (ruleType i (1 - k))) * ex 512 / ↑(4 * sqd (r - z) 0)
      norm_num [ex.eq_1 512, mul_comm _ (4 : ℝ), mul_div_mul_left]).resolve_right (by grind)
  --> half : ∀ (k : ℤ), k = 0 ∨ k = 1 → Within i (fun z => env (ruleType i k) z * if if k = 0 then P z else ¬P (r - z) then env (ruleType i (1 - k)) (r - z) else 0) (K * ex l) (window i k (m k) l o)
  refine Within.lp (fun s => ?_) lt
  --> s : Finset V
  --> ⊢ ∑ z ∈ s, … ^ power i ≤ (K * ex l) ^ power i / 2 ^ 56 * ↑(window i 0 (m 0) l o + window i 1 (m 1) l o)
  grw [Int.cast_add, mul_add, ← half 0 (by simp) s, ← half 1 (by simp) (s.map (Equiv.subLeft r)), sum_map, ← sum_add_distrib]
  --> ⊢ … ≤ ∑ x ∈ s, ((fun z => env (ruleType i 0) z * if if 0 = 0 then P z else ¬P (r - z) then env (ruleType i (1 - 0)) (r - z) else 0) x ^ power i + (fun z => env (ruleType i 1) z * if if 1 = 0 then P z else ¬P (r - z) then env (ruleType i (1 - 1)) (r - z) else 0) ((Equiv.subLeft r).toEmbedding x) ^ power i)
  gcongr with z
  --> z : V;  a✝ : z ∈ s  ⊢ … ≤ … z ^ power i + … ((Equiv.subLeft r).toEmbedding z) ^ power i
  by_cases c : P z <;> simp [c, power, mul_comm]

end

theorem rule_octant (hi : 0 ≤ i ∧ i < nRules) (hr : 0 ≤ r.2 ∧ r.2 ≤ r.1) :
    Lps (power i) (fun z => maj (ruleType i 0) z * maj (ruleType i 1) (r - z))
      (size (ex (rule i 3)) 0 * size (if r = 0 then ex (loopLog (ruleType i 2)) else env (ruleType i 2) r) (ex (bLog (ruleType i 2) r))) := by
  have ⟨near, far, _, par⟩ := (fault_eq.1 h.types).2.2.2.2.at i
  --> near : Octant fun r => (sumTo 2 fun k => window i k k (rule i 3 + if sup r = 0 then loopLog (ruleType i 2) else amp (ruleType i 2) r) r) < 2 ^ 56
  --> far : (sumTo 2 fun x => window i x 2 (rule i 3 + Strand.far (ruleType i 2)) 0) < 2 ^ 56
  --> left✝ : entry (ruleType i 2) 8257 + invLog (loopRatio (ruleType i 2)) ≤ loopLog (ruleType i 2)
  --> par : All 2 fun e => lgAdd (rule i (5 + 2 * e)) (rule i (6 + 2 * e)) ≤ rule i 3 + entry (ruleType i 2) (8257 + e) ∧ All 2 fun k => window i k 3 (rule i (5 + k + 2 * e)) (e, 0) < 2 ^ 56
  simp (disch := simp [ite_nonneg]) only [maj, size_mul, zero_mul, add_zero]
  --> ⊢ Lps (power i) (fun z => size (env (ruleType i 0) z * env (ruleType i 1) (r - z)) (env (ruleType i 0) z * ex (bLog (ruleType i 1) (r - z)) + ex (bLog (ruleType i 0) z) * env (ruleType i 1) (r - z))) (size (ex (rule i 3) * if r = 0 then ex (loopLog (ruleType i 2)) else env (ruleType i 2) r) (ex (rule i 3) * ex (bLog (ruleType i 2) r)))
  have s : r.1 ≤ sup r := le_max_of_le_left (le_abs_self _)
  refine ⟨by simp [power], ?_, fun s => ?_⟩
  --> ⊢ Lp (power i) (fun x => (size (env (ruleType i 0) x * env (ruleType i 1) (r - x)) (env (ruleType i 0) x * ex (bLog (ruleType i 1) (r - x)) + ex (bLog (ruleType i 0) x) * env (ruleType i 1) (r - x))).a) ….a
  · obtain c | c := lt_or_ge (sup r) 128
    --> c : sup r < 128
    · have := h.lp_a zero_le_one (o := r) (r := r) (by omega) id (.inl rfl) ((All.at near r.1).at r.2)
        (fun k z _ e => by obtain rfl | ⟨rfl, e⟩ := e <;> simp [other, env_le_amp, not_le_of_gt, *])
        fun k t e => by grw [div_le_ex _ (by omega)]; /-> k t : ℤ;  e : k < 2  ⊢ ex (Strand.far t + 512 + invLog (max (sqd r 0) 2500)) ≤ 1 * ex (outside (id k) t r) -/ simp [outside, e.ne, show k ≠ 3 by omega]
      --> this : Lp (power i) (fun z => ENNReal.ofReal (env (ruleType i 0) z * env (ruleType i 1) (r - z))) (ENNReal.ofReal (1 * ex (rule i 3 + if sup (r.1, r.2) = 0 then loopLog (ruleType i 2) else amp (ruleType i 2) (r.1, r.2))))
      simpa [size, ex_add, apply_ite ex, env.eq_1 _ r, c, sup_eq_zero] using this
    --> c : 128 ≤ sup r
    have n := le_sqd 128 c
    --> n : 128 ^ 2 ≤ sqd r 0
    have := h.lp_a (K := (sqd r 0 : ℝ)⁻¹) (o := 0) (r := r) (by positivity) (by simp) _ (.inr rfl) far (fun k z e _ => by
        --> k : ℤ;  z : V;  e : sup z ≤ 24;  x✝ : k = 0 ∨ k = 1 ∧ 24 < sup (r - z)
        --> ⊢ env (ruleType i (1 - k)) (r - z) ≤ (↑(sqd r 0))⁻¹ * ex (other 2 (ruleType i (1 - k)) (0 - z))
        have a : 24 < sup (r - z) := by have := sup_le_add r z; /-> this : sup r ≤ sup (r - z) + sup z -/ omega
        grw [h.env_le_far ruleType_mem a, inv_mul_eq_div, div_le_div_iff₀, sqd_le_near c e]
        --> ⊢ ex (Strand.far (ruleType i (1 - k))) * (ex (10 * (|z.1| + |z.2|)) * ↑(sqd (r - z) 0)) ≤ … * ↑(sqd (r - z) 0)
        · simp [other, ex_add, mul_assoc]
        --> ⊢ 0 < ↑(sqd (r - z) 0)
        all_goals norm_cast; linarith [le_sqd 25 a])
      fun k t _ => by rw [max_eq_left (by omega)]; /-> k t : ℤ;  x✝ : k < 2  ⊢ ex (Strand.far t + 512) / ↑(sqd r 0) ≤ (↑(sqd r 0))⁻¹ * ex (outside 2 t 0) -/ simp [outside, inv_mul_eq_div]
    --> this : Lp (power i) (fun z => ENNReal.ofReal (env (ruleType i 0) z * env (ruleType i 1) (r - z))) (ENNReal.ofReal ((↑(sqd r 0))⁻¹ * ex (rule i 3 + Strand.far (ruleType i 2))))
    simpa [size, ex_add, env.eq_1 _ r, c.not_gt, (sqd_pos r 0).1 (by omega), inv_mul_eq_div, mul_div_assoc] using this
  --> s : Finset V
  --> ⊢ (∑ z ∈ s, (fun x => (size (env (ruleType i 0) x * env (ruleType i 1) (r - x)) (env (ruleType i 0) x * ex (bLog (ruleType i 1) (r - x)) + ex (bLog (ruleType i 0) x) * env (ruleType i 1) (r - x))).b) z ^ ↑(power i)) ^ (1 / ↑(power i)) ≤ ….b
  have ⟨a, b⟩ := par.at ((r.1 + r.2) % 2)
  --> a : lgAdd (rule i (5 + 2 * ((r.1 + r.2) % 2))) (rule i (6 + 2 * ((r.1 + r.2) % 2))) ≤ rule i 3 + entry (ruleType i 2) (8257 + (r.1 + r.2) % 2)
  --> b : All 2 fun k => window i k 3 (rule i (5 + k + 2 * ((r.1 + r.2) % 2))) ((r.1 + r.2) % 2, 0) < 2 ^ 56
  have half (k : ℤ) (hk : 0 ≤ k ∧ k < 2) := ((h.within zero_le_one (i := i) (k := k) (mode := 3) (o := ((r.1 + r.2) % 2, 0)) (g := fun z => ex (bLog (ruleType i (1 - k)) (r - z))) (by simp; omega) (by simp) (by simp)
    (fun z _ => by simp [other, bLog]; apply le_of_eq; congr 2; omega) (by simp [outside, bLog_le])).resolve_right (b.at k).not_ge).lp (b.at k)
  --> half : ∀ (k : ℤ), 0 ≤ k ∧ k < 2 → Lp (power i) (fun z => ENNReal.ofReal (env (ruleType i k) z * ex (bLog (ruleType i (1 - k)) (r - z)))) (ENNReal.ofReal (1 * ex (rule i (5 + k + 2 * ((r.1 + r.2) % 2)))))
  refine le_trans ?_ ((((half 0 (by simp)).add ((half 1 (by simp)).comp r) (by simp [power])) s).trans ?_)
  --> ⊢ … ≤ (∑ z ∈ s, (fun z => ENNReal.ofReal (env (ruleType i 0) z * ex (bLog (ruleType i (1 - 0)) (r - z))) + ENNReal.ofReal (env (ruleType i 1) (r - z) * ex (bLog (ruleType i (1 - 1)) (r - (r - z))))) z ^ ↑(power i)) ^ (1 / ↑(power i))
  · simp [size, ENNReal.ofReal_add, mul_comm]
  --> ⊢ ENNReal.ofReal (1 * ex (rule i (5 + 0 + 2 * ((r.1 + r.2) % 2)))) + ENNReal.ofReal (1 * ex (rule i (5 + 1 + 2 * ((r.1 + r.2) % 2)))) ≤ …
  · grw [← ENNReal.ofReal_add (by simp) (by simp), one_mul, one_mul, le_lgAdd, ← ex_add]
    --> ⊢ ENNReal.ofReal (ex (lgAdd … …)) ≤ (size … (ex (rule i 3 + bLog (ruleType i 2) r))).b
    exact ENNReal.ofReal_mono (ex_mono a)

theorem rule_sound (hi : 0 ≤ i ∧ i < nRules) (x y : V) :
    Lps (power i) (fun z => maj (ruleType i 0) (x - z) * maj (ruleType i 1) (y - z))
      (size (ex (rule i 3)) 0 * if x = y then size (ex (loopLog (ruleType i 2))) (ex (bLog (ruleType i 2) 0)) else maj (ruleType i 2) (x - y)) := by
  have ⟨g, e⟩ := exists_octant (x - y)
  --> g : D4;  e : g • (x - y) = (sup (x - y), min |(x - y).1| |(x - y).2|)
  have ⟨p, a, b⟩ := h.rule_octant hi (r := g • (x - y)) (by simp [e, sup])
  --> p : 0 < power i
  --> a : Lp (power i) (fun x_1 => (maj (ruleType i 0) x_1 * maj (ruleType i 1) (g • (x - y) - x_1)).a) (size (ex (rule i 3)) 0 * size (if g • (x - y) = 0 then ex (loopLog (ruleType i 2)) else env (ruleType i 2) (g • (x - y))) (ex (bLog (ruleType i 2) (g • (x - y))))).a
  --> b : Lp (power i) (fun x_1 => (maj (ruleType i 0) x_1 * maj (ruleType i 1) (g • (x - y) - x_1)).b) (size (ex (rule i 3)) 0 * size (if g • (x - y) = 0 then ex (loopLog (ruleType i 2)) else env (ruleType i 2) (g • (x - y))) (ex (bLog (ruleType i 2) (g • (x - y))))).b
  simp only [maj_comm y]
  --> ⊢ Lps (power i) (fun z => maj (ruleType i 0) (x - z) * maj (ruleType i 1) (z - y)) …
  refine ⟨p, fun s => ?_, fun s => ?_⟩ <;> [have := a; have := b] <;> specialize this (s.map ((Equiv.subLeft x).trans (MulAction.toPerm g))) <;>
    split_ifs with c <;> simp only [sum_map, Equiv.coe_toEmbedding, Equiv.trans_apply, MulAction.toPerm_apply, ← smul_sub, maj, env_smul, bLog_smul] at this <;>
    simpa [maj, smul_eq_zero_iff_eq, sub_eq_zero, c] using this

theorem loop_under (hi : 0 ≤ i ∧ i < nRules) :
    Under (size (ex (loopLog (ruleType i 2))) (ex (bLog (ruleType i 2) 0))) (loopLog (ruleType i 2), loopRatio (ruleType i 2)) := by
  have p : 0 < loopRatio (ruleType i 2) := by unfold loopRatio; /-> ⊢ 0 < entry (ruleType i 2) 8261 % 2 ^ 10 + 1 -/ omega
  refine ⟨p.le, size_le le_rfl ?_⟩
  --> ⊢ ex (bLog (ruleType i 2) 0) ≤ ex ….1 * ↑(loopLog (ruleType i 2), loopRatio (ruleType i 2)).2
  dsimp only
  --> ⊢ ex (bLog (ruleType i 2) 0) ≤ ex (loopLog (ruleType i 2)) * ↑(loopRatio (ruleType i 2))
  grw [← ((fault_eq.1 h.types).2.2.2.2.at i).2.2.1, ← div_le_ex _ p]
  --> ⊢ ex (bLog (ruleType i 2) 0) ≤ ex (entry (ruleType i 2) 8257) / ↑(loopRatio (ruleType i 2)) * ↑(loopRatio (ruleType i 2))
  simp [bLog, p.ne']

end Ok

end DP.Strand

end
end

section -- Atom.Pairs
/-! The table of two-point sums. -/

set_option autoImplicit false

noncomputable section

namespace DP.Atom
open Circ Strand Finset
open Fock (V D4)

variable {i κ l n row mode R : ℤ} {r o z : V} {m k : ℕ}

theorem side_eq : side r z = sqd z 0 - sqd r z + sqd r 0 - max (sqd r 0) 1 := by simp only [side, sqd_eq, Prod.fst_zero, Prod.snd_zero]; /-> ⊢ 2 * r.2 * z.2 + (2 * r.1 * z.1 - max ((r.1 - 0) ^ 2 + (r.2 - 0) ^ 2) 1) = (z.1 - 0) ^ 2 + (z.2 - 0) ^ 2 - ((r.1 - z.1) ^ 2 + (r.2 - z.2) ^ 2) + ((r.1 - 0) ^ 2 + (r.2 - 0) ^ 2) - max ((r.1 - 0) ^ 2 + (r.2 - 0) ^ 2) 1 -/ ring

def half (r z : V) : ℝ := if 0 < side r z ∨ z = 0 then 0 else ex (-if side r z = 0 then 256 else 0)

theorem half_nonneg : 0 ≤ half r z := by unfold half; /-> ⊢ 0 ≤ if 0 < side r z ∨ z = 0 then 0 else ex (-if side r z = 0 then 256 else 0) -/ positivity

theorem legType_mem : 0 ≤ legType i ∧ legType i < 19 := by unfold legType; /-> ⊢ 0 ≤ 7 * (i % 2) ∧ 7 * (i % 2) < 19 -/ omega

theorem raise_eq (l : ℤ) : raise l = up l := by
  unfold raise fade up; /-> ⊢ (have u := min (44 * 256) (max (- -↑(min 11264 (-l)).toNat) 0); ↑(upMant (u % 256).toNat) * ↑(fall (u / 256).toNat)) = have u := min (44 * 256) (max (-l) 0); ↑(upMant (u % 256).toNat) * ↑(fall (u / 256).toNat) -/ rw [show min _ (max (- -(min 11264 (-l)).toNat) 0 : ℤ) = min (44 * 256) (max (-l) 0) by omega]

theorem column_eq {m k hole edge slope : ℤ} {f g} : column m k R l hole edge slope f g =
    sumTo (2 * R + 1) fun y => if edge < slope * y ∨ y = hole then 0 else up (m * f y + k * g y - l - if edge = slope * y then 256 else 0) := by
  simp only [column, raise_eq]
  --> ⊢ ZC.seq (hole, edge, slope) (if max (slope * (2 * R)) 0 < edge ∧ 2 * R < hole then sumTo (2 * R + 1) fun y => up (m * f y + k * g y - l) else sumTo (2 * R + 1) fun y => ZC.sel (edge < slope * y ∨ y = hole) 0 (up (m * f y + k * g y - l - ZC.sel (edge = slope * y) 256 0))) = …
  refine ite_eq_right_iff.2 fun h => sum_congr rfl fun y m => ?_
  --> h : max (slope * (2 * R)) 0 < edge ∧ 2 * R < hole;  y : ℕ;  m : y ∈ range (ZC.dyn (2 * R + 1).toNat)
  --> ⊢ (fun y => up (m✝ * f y + k * g y - l)) ↑y = (fun y => ZC.sel (edge < slope * y ∨ y = hole) 0 (up (m✝ * f y + k * g y - l - ZC.sel (edge = slope * y) 256 0))) ↑y
  have l : (y : ℤ) ≤ 2 * R := by rw [mem_range, ZC.dyn] at m; /-> m : y < (2 * R + 1).toNat -/ omega
  --> ⊢ (fun y => up (m✝ * f y + k * g y - l✝)) ↑y = (fun y => ZC.sel (edge < slope * y ∨ y = hole) 0 (up (m✝ * f y + k * g y - l✝ - ZC.sel (edge = slope * y) 256 0))) ↑y
  have : slope * y < edge := by grw [le_max_left slope 0, l, max_mul_of_nonneg] <;> omega
  simp [this.not_gt, this.ne', (l.trans_lt h.2).ne]

variable [Ext]

theorem env_pos : 0 < env i r := by
  unfold env; split
  --> h✝ : Strand.sup r < 128  ⊢ 0 < ex (amp i r)
  exacts [ex_pos _, div_pos (ex_pos _) (Int.cast_pos.2 (by linarith [le_sqd 128 (not_lt.1 ‹_›)]))]

theorem inside_eq {s t m k : ℤ} (hR : 0 ≤ R ∧ R ≤ 24) : inside s t m k mode R l r = ∑ z ∈ Icc (-R) R ×ˢ Icc (-R) R,
    if 0 < side r z ∨ z = 0 then 0 else up (-(if side r z = 0 then 256 else 0) + (m * look 0 s z + k * look mode t (r - z)) - l) := by
  simp only [inside, column_eq, sumTo, ZC.dyn, ZC.sel, sum_product, Int.Icc_eq_finset_map, sum_map, show R + 1 - -R = 2 * R + 1 by ring,
    Function.Embedding.trans_apply, Nat.castEmbedding_apply, addLeftEmbedding_apply, neg_add_eq_sub R]
  refine sum_congr rfl fun x _ => sum_congr rfl fun y hy => ?_
  --> x : ℕ;  x✝ : x ∈ range (2 * R + 1).toNat;  y : ℕ;  hy : y ∈ range (2 * R + 1).toNat  ⊢ (long)
  rw [mem_range] at hy
  --> hy : y < (2 * R + 1).toNat  ⊢ (long)
  rw [show side r (x - R, y - R) = side r (x - R, -R) + 2 * r.2 * y by unfold side; /-> ⊢ 2 * r.2 * (↑x - R, ↑y - R).2 + (2 * r.1 * (↑x - R, ↑y - R).1 - max (sqd r 0) 1) = 2 * r.2 * (↑x - R, -R).2 + (2 * r.1 * (↑x - R, -R).1 - max (sqd r 0) 1) + 2 * r.2 * ↑y -/ ring]
  refine if_congr (by simp only [Prod.mk_eq_zero]; omega) rfl (congrArg _ ?_)
  --> ⊢ (m * grid (place 0 s (↑x - R, -R) + ↑y).toNat + k * grid (place mode t (r - (↑x - R, -R)) - ↑y).toNat - l - if -side r (↑x - R, -R) = 2 * r.2 * ↑y then 256 else 0) = (-if side r (↑x - R, -R) + 2 * r.2 * ↑y = 0 then 256 else 0) + (m * look 0 s (↑x - R, ↑y - R) + k * look mode t (r - (↑x - R, ↑y - R))) - l
  simp only [neg_eq_iff_add_eq_zero (a := side ..), look, place, Prod.fst_sub, Prod.snd_sub]; ring_nf

theorem ceiling_anti (h : l ≤ n) : ceiling κ n ≤ ceiling κ l := by
  unfold ceiling sumTo ZC.dyn kindData; gcongr _ - min (∑ _ ∈ ?_, _) _
  --> ⊢ ∀ i ∈ range (n + 1).toNat, i ∉ range (l + 1).toNat → 0 ≤ (fun x => page (2 ^ 16 + 256 * κ + x) % 2 ^ 24 / 32) ↑i
  exacts [fun _ _ _ => by dsimp only; omega, range_mono (by omega)]

def PairLe (κ : ℤ) (r : V) (B : ℝ) : Prop :=
  ∀ S, ∑ z ∈ S, half r z * (env (legType (kindLeg κ 0)) z ^ (kindPower κ 0).toNat * env (legType (kindLeg κ 1)) (r - z) ^ (kindPower κ 1).toNat) ≤ B

theorem PairLe.of_smul {g : D4} {B : ℝ} (h : PairLe κ (g • r) B) : PairLe κ r B := fun S => by
  --> ⊢ ∑ z ∈ S, half r z * (env (legType (kindLeg κ 0)) z ^ (kindPower κ 0).toNat * env (legType (kindLeg κ 1)) (r - z) ^ (kindPower κ 1).toNat) ≤ B
  have e (z) : side (g • r) (g • z) = side r z := by simp only [side_eq, ← sqd_sub _ (g • z), ← smul_sub, sqd_smul, sqd_sub r]
  refine le_trans ?_ (h (S.map (MulAction.toPerm g).toEmbedding))
  --> ⊢ … ≤ ∑ z ∈ map (Equiv.toEmbedding (MulAction.toPerm g)) S, half (g • r) z * (env (legType (kindLeg κ 0)) z ^ (kindPower κ 0).toNat * env (legType (kindLeg κ 1)) (g • r - z) ^ (kindPower κ 1).toNat)
  simp only [sum_map, Equiv.coe_toEmbedding, MulAction.toPerm_apply, half, e, ← smul_sub, env_smul, smul_eq_zero_iff_eq, le_refl]

theorem PairLe.logs (h : PairLe κ r (ex l / 2 ^ 56 * n)) (lt : n < 2 ^ 56) : PairLe κ r (ex (l + (lg n - 56 * 256))) ∧ PairLe κ r (ex l) := by
  constructor <;> intro S <;> grw [h S]
  --> S : Finset V  ⊢ ex l / 2 ^ 56 * ↑n ≤ ex (l + (lg n - 56 * 256))
  · grw [le_lg (by omega), ex_add, ex_sub, show ex (56 * 256) = _ from ex_bits 56, mul_comm_div]
  --> S : Finset V  ⊢ ex l / 2 ^ 56 * ↑n ≤ ex l
  · grw [lt]; /-> ⊢ ex l / 2 ^ 56 * ↑(2 ^ 56) ≤ ex l -/ norm_num

structure Ok : Prop extends Strand.Ok where
  table : tableFaults nKinds = 0

namespace Ok
variable (h : Ok)
include h

theorem leg (i : ℤ) : LegOk (legType i) := by simpa only [legType, Int.emod_emod] using ((fault_eq.1 h.2).1.at (i % 2)).2

theorem env_le_one : env (legType i) r ≤ 1 := by
  unfold env; split_ifs with l
  --> l : Strand.sup r < 128  ⊢ ex (amp (legType i) r) ≤ 1
  · obtain ⟨g, e, -⟩ := (h.leg i).2.at l
    --> g : D4;  e : amp (legType i) (g • r) ≤ 0
    simpa using e
  --> l : ¬Strand.sup r < 128  ⊢ ex (far (legType i)) / ↑(sqd r 0) ≤ 1
  · grw [(h.leg i).1.2, ← le_sqd 128 (not_lt.1 l)]; /-> ⊢ ex 3584 / ↑(128 ^ 2) ≤ 1 -/ norm_num [ex]

theorem env_le_cap (p : 0 < sqd r 0) : env (legType i) r ≤ ex (cap (legType i)) * (1 / sqd r 0) := by
  rw [env, mul_one_div]; split_ifs with l
  --> l : Strand.sup r < 128  ⊢ ex (amp (legType i) r) ≤ ex (cap (legType i)) / ↑(sqd r 0)
  · obtain ⟨g, -, e⟩ := (h.leg i).2.at l
    --> g : D4;  e : amp (legType i) (g • r) + lg (sqd (g • r) 0) ≤ cap (legType i)
    grw [← e, amp_smul, sqd_smul, ex_add, ← le_lg (by grw [(sup_sq r).2, l] <;> simp), mul_div_cancel_right₀]; /-> ⊢ ↑(sqd r 0) ≠ 0 -/ positivity
  --> l : ¬Strand.sup r < 128  ⊢ ex (far (legType i)) / ↑(sqd r 0) ≤ ex (cap (legType i)) / ↑(sqd r 0)
  · grw [(h.leg i).1.1]

theorem beyond_le {s t : ℤ} {R : ℕ} (hR : 0 < R) (two : 2 ≤ m + k) (hl : 1 / (max (sqd r 0) 1 : ℤ) ≤ ex l) {S : Finset V} (hS : ∀ z ∈ S, R < sup z) :
    ∑ z ∈ S, half r z * (env (legType s) z ^ m * env (legType t) (r - z) ^ k) ≤ ex (beyond (legType s) (legType t) m k R l) := by
  rw [beyond, show max (m - 2 : ℤ) 0 = (m - 2 : ℕ) by omega, show k - max (2 - m : ℤ) 0 = (k - (2 - m) : ℕ) by omega, add_assoc _ 512]
  --> ⊢ … ≤ ex (↑m * cap (legType s) + ↑k * cap (legType t) + (512 + invLog (↑R * (↑R + 1))) + ↑(m - 2) * invLog ((↑R + 1) ^ 2) + ↑(k - (2 - m)) * min (invLog ((↑R + 1) ^ 2)) (l + 512))
  have : _ ≤ ex (512 + invLog (R * (R + 1))) := (tail_le R hR hS).trans (le_trans (by norm_num [ex]) (div_le_ex _ (by positivity)))
  --> this : ∑ z ∈ S, (1 / ↑(sqd z 0)) ^ 2 ≤ ex (512 + invLog (↑R * (↑R + 1)))
  grw [ex_add, ex_add, ex_add, ← this, mul_sum, sum_mul, sum_mul]
  --> ⊢ … ≤ ∑ i ∈ S, ex (↑m * cap (legType s) + ↑k * cap (legType t)) * (1 / ↑(sqd i 0)) ^ 2 * ex (↑(m - 2) * invLog ((↑R + 1) ^ 2)) * ex (↑(k - (2 - m)) * …)
  refine sum_le_sum fun z mem => ?_
  --> z : V;  mem : z ∈ S  ⊢ … ≤ … * (1 / ↑(sqd z 0)) ^ 2 * … * …
  unfold half; split; rw [zero_mul]; /-> h✝ : 0 < side r z ∨ z = 0  ⊢ 0 ≤ ex (↑m * cap (legType s) + ↑k * cap (legType t)) * (1 / ↑(sqd z 0)) ^ 2 * ex (↑(m - 2) * invLog ((↑R + 1) ^ 2)) * ex (↑(k - (2 - m)) * min (invLog ((↑R + 1) ^ 2)) (l + 512)) -/ positivity
  --> h✝ : ¬(0 < side r z ∨ z = 0)  ⊢ ex (-if side r z = 0 then 256 else 0) * … ≤ …
  have a := le_sqd (R + 1) (hS z mem)
  --> a : (↑R + 1) ^ 2 ≤ sqd z 0
  have p : 0 < sqd z 0 := lt_of_lt_of_le (by positivity) a
  have b : sqd z 0 ≤ sqd (r - z) 0 := by
    obtain rfl | e := eq_or_ne r 0; /-> hl : 1 / ↑(max (sqd 0 0) 1) ≤ ex l;  h✝ : ¬(0 < side 0 z ∨ z = 0)  ⊢ sqd z 0 ≤ sqd (0 - z) 0 -/ simp [sqd]
    --> e : r ≠ 0
    have := (sqd_pos ..).2 e; have := @side_eq r z; rw [sqd_sub]; /-> this✝ : 0 < sqd r 0;  this : side r z = sqd z 0 - sqd r z + sqd r 0 - max (sqd r 0) 1  ⊢ sqd z 0 ≤ sqd r z -/ omega
  have u : 1 / sqd z 0 ≤ ex (invLog ((R + 1) ^ 2)) := by grw [← le_invLog (by positivity), ← a]
  have v : 1 / sqd (r - z) 0 ≤ ex (min (invLog ((R + 1) ^ 2)) (l + 512)) := by
    refine min_rec' (_ ≤ ex ·) (by grw [← u, ← b]) ?_
    --> ⊢ 1 / ↑(sqd (r - z) 0) ≤ ex (l + 512)
    grw [ex_add, ← hl, max_le (sqd_le_far b) (by omega)]; /-> ⊢ 1 / ↑(sqd (r - z) 0) ≤ 1 / ↑(4 * sqd (r - z) 0) * ex 512 -/ norm_num [ex, mul_assoc]
  have := @env_pos (legType s) z _; have := @env_pos (legType t) (r - z) _
  --> this✝ : 0 < env (legType s) z;  this : 0 < env (legType t) (r - z)
  simp only [ex_add (_ * _), ex_mul]
  --> ⊢ … ≤ ex (cap (legType s)) ^ m * ex (cap (legType t)) ^ k * (1 / ↑(sqd z 0)) ^ 2 * ex (invLog ((↑R + 1) ^ 2)) ^ (m - 2) * ex (min (invLog ((↑R + 1) ^ 2)) (l + 512)) ^ (k - (2 - m))
  grw [ex_le_one.2 (by omega), h.env_le_cap p, h.env_le_cap (p.trans_le b), ← u, ← v]
  --> ⊢ 1 * ((ex (cap (legType s)) * (1 / ↑(sqd z 0))) ^ m * (ex (cap (legType t)) * (1 / ↑(sqd (r - z) 0))) ^ k) ≤ … * (1 / ↑(sqd z 0)) ^ (m - 2) * (1 / ↑(sqd (r - z) 0)) ^ (k - (2 - m))
  have le : (1 / sqd (r - z) 0 : ℝ) ≤ 1 / sqd z 0 := by gcongr
  have pos : 0 ≤ (1 / sqd (r - z) 0 : ℝ) := by positivity
  have := pos.trans le
  --> this : 0 ≤ 1 / ↑(sqd z 0)
  generalize (1 / sqd z 0 : ℝ) = u, (1 / sqd (r - z) 0 : ℝ) = v at le pos this
  --> u v : ℝ;  le : v ≤ u;  pos : 0 ≤ v;  this : 0 ≤ u
  --> ⊢ 1 * ((ex (cap (legType s)) * u) ^ m * (ex (cap (legType t)) * v) ^ k) ≤ … * u ^ 2 * u ^ (m - 2) * v ^ (k - (2 - m))
  grw [mul_pow, mul_pow, ← pow_sub_mul_pow v (show 2 - m ≤ k by omega), pow_le_pow_left₀ pos le (2 - m)]
  --> ⊢ 1 * (ex (cap (legType s)) ^ m * u ^ m * (ex (cap (legType t)) ^ k * (v ^ (k - (2 - m)) * u ^ (2 - m)))) ≤ …
  have : u ^ (m + (2 - m)) = u ^ (2 + (m - 2)) := by congr 1; /-> ⊢ m + (2 - m) = 2 + (m - 2) -/ omega
  linear_combination ex (cap (legType s)) ^ m * ex (cap (legType t)) ^ k * v ^ (k - (2 - m)) * this

theorem pairSum {dist base : ℤ} (hκ : 0 ≤ κ ∧ κ < nKinds) (lt : pairSum κ mode l dist base o < 2 ^ 56) (hd : 1 / (max (sqd r 0) 1 : ℤ) ≤ ex dist)
    (ho : (0 ≤ mode ∧ mode < 4) ∧ 0 ≤ o.2 ∧ o.2 ≤ o.1 ∧ o.1 < 128) (hs : ∀ z, half r z ≤ half o z)
    (near : ∀ t z, sup z ≤ 24 → env (legType t) (r - z) ≤ ex (base + other mode (legType t) (o - z))) :
    PairLe κ r (ex (ceiling κ l) / 2 ^ 56 * pairSum κ mode l dist base o) := by
  intro S
  --> S : Finset V
  --> ⊢ ∑ z ∈ S, half r z * (env (legType (kindLeg κ 0)) z ^ (kindPower κ 0).toNat * env (legType (kindLeg κ 1)) (r - z) ^ (kindPower κ 1).toNat) ≤ ex (ceiling κ l) / 2 ^ 56 * …
  have two := ((fault_eq.1 h.2).2.2.at κ).1
  --> two : 2 ≤ kindPower κ 0 + kindPower κ 1
  obtain ⟨R, e, hR⟩ : ∃ R : ℕ, kindData κ l % 32 % 24 + 1 = R ∧ 0 < R ∧ R ≤ 24 := ⟨(kindData κ l % 32 % 24).toNat + 1, by omega⟩
  rw [Atom.pairSum, e, inside_eq (by omega), up'] at lt ⊢
  --> lt : (up (beyond (legType (kindLeg κ 0)) (legType (kindLeg κ 1)) (kindPower κ 0) (kindPower κ 1) (↑R) dist - ceiling κ l) + ∑ z ∈ Icc (-↑R) ↑R ×ˢ Icc (-↑R) ↑R, if 0 < side o z ∨ z = 0 then 0 else up ((-if side o z = 0 then 256 else 0) + (kindPower κ 0 * look 0 (legType (kindLeg κ 0)) z + kindPower κ 1 * look mode (legType (kindLeg κ 1)) (o - z)) - (ceiling κ l - kindPower κ 1 * base))) < 2 ^ 56
  --> ⊢ … ≤ ex (ceiling κ l) / 2 ^ 56 * ↑(up (beyond (legType (kindLeg κ 0)) (legType (kindLeg κ 1)) (kindPower κ 0) (kindPower κ 1) (↑R) dist - ceiling κ l) + ∑ z ∈ Icc (-↑R) ↑R ×ˢ Icc (-↑R) ↑R, if 0 < side o z ∨ z = 0 then 0 else up ((-if side o z = 0 then 256 else 0) + (kindPower κ 0 * look 0 (legType (kindLeg κ 0)) z + kindPower κ 1 * look mode (legType (kindLeg κ 1)) (o - z)) - (ceiling κ l - kindPower κ 1 * base)))
  lift kindPower κ 0 to ℕ using bits_nonneg .. with m
  --> m : ℕ;  two : 2 ≤ ↑m + kindPower κ 1
  --> lt : (up (beyond (legType (kindLeg κ 0)) (legType (kindLeg κ 1)) (↑m) (kindPower κ 1) (↑R) dist - ceiling κ l) + ∑ x ∈ Icc (-↑R) ↑R ×ˢ Icc (-↑R) ↑R, if 0 < side o x ∨ x = 0 then 0 else up ((-if side o x = 0 then 256 else 0) + (↑m * look 0 (legType (kindLeg κ 0)) x + kindPower κ 1 * look mode (legType (kindLeg κ 1)) (o - x)) - …)) < 2 ^ 56
  --> ⊢ (long)
  lift kindPower κ 1 to ℕ using bits_nonneg .. with k
  --> k : ℕ;  two : 2 ≤ ↑m + ↑k
  --> lt : (up (beyond (legType (kindLeg κ 0)) (legType (kindLeg κ 1)) (↑m) (↑k) (↑R) dist - ceiling κ l) + ∑ x ∈ Icc (-↑R) ↑R ×ˢ Icc (-↑R) ↑R, if 0 < side o x ∨ x = 0 then 0 else up ((-if side o x = 0 then 256 else 0) + (… + ↑k * …) - (ceiling κ l - ↑k * base))) < 2 ^ 56
  --> ⊢ (long)
  generalize ceiling κ l = c, kindLeg κ 0 = s, kindLeg κ 1 = t at lt
  --> c s t : ℤ
  --> lt : (up (beyond (legType s) (legType t) (↑m) (↑k) (↑R) dist - c) + ∑ x ∈ Icc (-↑R) ↑R ×ˢ Icc (-↑R) ↑R, if 0 < side o x ∨ x = 0 then 0 else up ((-if side o x = 0 then 256 else 0) + (↑m * look 0 (legType s) x + ↑k * look mode (legType t) (o - x)) - (c - ↑k * base))) < 2 ^ 56
  --> ⊢ ∑ x ∈ S, half r x * (env (legType s) x ^ (↑m).toNat * env (legType t) (r - x) ^ (↑k).toNat) ≤ ex c / 2 ^ 56 * ↑(up (beyond (legType s) (legType t) (↑m) (↑k) (↑R) dist - c) + ∑ x ∈ Icc (-↑R) ↑R ×ˢ Icc (-↑R) ↑R, if 0 < side o x ∨ x = 0 then 0 else up ((-if side o x = 0 then 256 else 0) + (↑m * look 0 (legType s) x + ↑k * look mode (legType t) (o - x)) - (c - ↑k * base)))
  have mem (z : V) : z ∈ Icc (-R : ℤ) R ×ˢ Icc (-R : ℤ) R ↔ sup z ≤ R := by simp only [mem_product, mem_Icc, Strand.sup, max_le_iff, abs_le]
  generalize Icc (-R : ℤ) R ×ˢ Icc (-R : ℤ) R = W at mem lt
  --> W : Finset (ℤ × ℤ);  mem : ∀ (z : V), z ∈ W ↔ Strand.sup z ≤ ↑R;  lt : (… + ∑ x ∈ W, …) < 2 ^ 56
  --> ⊢ … ≤ ex c / 2 ^ 56 * ↑(… + ∑ x ∈ W, …)
  have term {a} (v : up (a - c) < 2 ^ 56) : ex a ≤ ex c / 2 ^ 56 * up (a - c) := by grw [← le_up (neg_of_up_lt v).le, ex_sub]; apply le_of_eq; /-> ⊢ ex a = ex c / 2 ^ 56 * (2 ^ 56 * (ex a / ex c)) -/ field
  have pos {c} [Decidable c] {l} : 0 ≤ if c then 0 else up l := ite_nonneg le_rfl (up_pos _).le
  have E (t z) := (@env_pos t z _).le
  --> E : ∀ (t : ℤ) (z : V), 0 ≤ env t z
  rw [← sum_inter_add_sum_sdiff S W, add_comm, Int.cast_add, mul_add, Int.cast_sum, mul_sum, Int.toNat_natCast, Int.toNat_natCast]
  --> ⊢ ∑ x ∈ S \ W, half r x * (env (legType s) x ^ m * env (legType t) (r - x) ^ k) + ∑ x ∈ S ∩ W, half r x * (env (legType s) x ^ m * env (legType t) (r - x) ^ k) ≤ ex c / 2 ^ 56 * ↑(up …) + ∑ i ∈ W, ex c / 2 ^ 56 * ↑(if 0 < side o i ∨ i = 0 then 0 else up ((-if side o i = 0 then 256 else 0) + (↑m * look 0 (legType s) i + ↑k * look mode (legType t) (o - i)) - (c - ↑k * base)))
  refine add_le_add ((h.beyond_le hR.1 (by omega) hd (by simp [mem])).trans (term (lt_of_add_lt_of_nonneg_left lt (sum_nonneg fun _ _ => pos))))
    ((sum_le_sum_of_subset_of_nonneg inter_subset_right fun _ _ _ => mul_nonneg half_nonneg (by simp [mul_nonneg])).trans (sum_le_sum fun z hz => ?_))
  --> z : V;  hz : z ∈ W
  --> ⊢ half r z * (env (legType s) z ^ m * env (legType t) (r - z) ^ k) ≤ ex c / 2 ^ 56 * ↑(if 0 < side o z ∨ z = 0 then 0 else up ((-if side o z = 0 then 256 else 0) + (↑m * look 0 (legType s) z + ↑k * look mode (legType t) (o - z)) - (c - ↑k * base)))
  have n := (mem z).1 hz
  --> n : Strand.sup z ≤ ↑R
  replace lt := (single_le_sum (fun _ _ => pos) hz).trans_lt (lt_of_add_lt_of_nonneg_right lt (up_pos _).le)
  --> lt : (if 0 < side o z ∨ z = 0 then 0 else up ((-if side o z = 0 then 256 else 0) + (↑m * look 0 (legType s) z + ↑k * look mode (legType t) (o - z)) - (c - ↑k * base))) < 2 ^ 56
  have := sup_eq z; have := @half_nonneg o z; have := E (legType s) z; have := E (legType t) (r - z)
  --> this✝² : Strand.sup z = ↑(max z.1.natAbs z.2.natAbs);  this✝¹ : 0 ≤ half o z
  --> this✝ : 0 ≤ env (legType s) z;  this : 0 ≤ env (legType t) (r - z)
  grw [hs, near t z (by omega), env_le_amp, half]
  --> ⊢ (if 0 < side o z ∨ z = 0 then 0 else ex (-if side o z = 0 then 256 else 0)) * (ex (amp (legType s) z) ^ m * ex (base + other mode (legType t) (o - z)) ^ k) ≤ …
  split; /-> h✝ : 0 < side o z ∨ z = 0  ⊢ 0 * (ex (amp (legType s) z) ^ m * ex (base + other mode (legType t) (o - z)) ^ k) ≤ ex c / 2 ^ 56 * ↑0 -/ simp
  --> h✝ : ¬(0 < side o z ∨ z = 0)  ⊢ … * … ≤ ex c / 2 ^ 56 * ↑(up …)
  rw [if_neg ‹_›] at lt
  --> lt : up ((-if side o z = 0 then 256 else 0) + (↑m * look 0 (legType s) z + ↑k * look mode (legType t) (o - z)) - (c - ↑k * base)) < 2 ^ 56
  rw [sub_sub_eq_add_sub] at lt ⊢
  --> lt : up (… + ↑k * base - c) < 2 ^ 56  ⊢ … ≤ ex c / 2 ^ 56 * ↑(up (… + ↑k * base - c))
  grw [← term lt, look_eq legType_mem ho.1 (by simp; omega), look_eq legType_mem (by simp) (by omega)]
  --> ⊢ … ≤ ex ((-if side o z = 0 then 256 else 0) + (↑m * other 0 (legType s) z + ↑k * other mode (legType t) (o - z)) + ↑k * base)
  simp [other.eq_1 0, ← ex_mul, ← ex_add]; /-> ⊢ ↑m * amp (legType s) z + ↑k * … ≤ (if side o z = 0 then 256 else 0) + ((-if side o z = 0 then 256 else 0) + (↑m * amp (legType s) z + ↑k * other mode (legType t) (o - z)) + ↑k * base) -/ linarith

theorem pairTable_eq (hκ : 0 ≤ κ ∧ κ < nKinds) (hr : 0 ≤ row ∧ row < 8497) :
    pairTable (256 * row + κ).toNat = pairLog κ row ∧ pairLog κ row < 2 ^ 12 := by
  have e : bits (256 * row + κ).toNat 0 8 = κ ∧ bits (256 * row + κ).toNat 8 14 = row := by unfold bits nKinds at *; /-> hκ : 0 ≤ κ ∧ κ < page 0 % 256  ⊢ ↑(256 * row + κ).toNat / 2 ^ 0 % 2 ^ 8 = κ ∧ ↑(256 * row + κ).toNat / 2 ^ 8 % 2 ^ 14 = row -/ omega
  simpa only [pairTable, e, hκ, if_true, true_and] using ((fault_eq.1 h.2).2.2.at κ).2.at row

theorem pair_near (hκ : 0 ≤ κ ∧ κ < nKinds) (l : sup r < 128) :
    PairLe κ r (ex (pairLog κ (rowOf r))) ∧ PairLe κ r (ex (ceiling κ (clamp (min (rowOf r) 1) 240 (lg (sqd r 0) / 32)))) := by
  have ⟨g, e⟩ := exists_octant r
  --> g : D4;  e : g • r = (Strand.sup r, min |r.1| |r.2|)
  have o : rowOffset (rowOf r) = g • r := by
    rw [← rowOf_smul g, e]; /-> ⊢ rowOffset (rowOf (Strand.sup r, min |r.1| |r.2|)) = (Strand.sup r, min |r.1| |r.2|) -/ exact Prod.ext_iff.2 ((All.at (fault_eq.1 h.2).2.1 _ ⟨sup_nonneg r, l⟩).at _ (by simp [Strand.sup]))
  have lt := (h.pairTable_eq hκ (rowOf_mem r)).2
  --> lt : pairLog κ (rowOf r) < 2 ^ 12
  simp only [pairLog, o, ZC.sel, show rowOf r < 8256 by simp [rowOf, l], if_true, sqd_smul] at lt ⊢
  --> lt : (if Atom.pairSum κ 0 (clamp (min (rowOf r) 1) 240 (lg (sqd r 0) / 32)) (invLog (max (sqd r 0) 1)) 0 (g • r) < 2 ^ 56 then ceiling κ (clamp (min (rowOf r) 1) 240 (lg (sqd r 0) / 32)) + (lg (Atom.pairSum κ 0 (clamp (min (rowOf r) 1) 240 (lg (sqd r 0) / 32)) (invLog (max (sqd r 0) 1)) 0 (g • r)) - 56 * 256) else 2 ^ 12) < 2 ^ 12
  --> ⊢ PairLe κ r (ex (if Atom.pairSum κ 0 … (invLog (max (sqd r 0) 1)) 0 (g • r) < 2 ^ 56 then ceiling κ (clamp (min (rowOf r) 1) 240 (lg (sqd r 0) / 32)) + (lg (Atom.pairSum κ 0 (clamp (min (rowOf r) 1) 240 (lg (sqd r 0) / 32)) (invLog (max (sqd r 0) 1)) 0 (g • r)) - 56 * 256) else 2 ^ 12)) ∧ PairLe κ r (ex (ceiling κ (clamp (min (rowOf r) 1) 240 (lg (sqd r 0) / 32))))
  split_ifs at lt ⊢ with c; swap; /-> c : ¬Atom.pairSum κ 0 (clamp (min (rowOf r) 1) 240 (lg (sqd r 0) / 32)) (invLog (max (sqd r 0) 1)) 0 (g • r) < 2 ^ 56;  lt : 2 ^ 12 < 2 ^ 12  ⊢ PairLe κ r (ex (2 ^ 12)) ∧ PairLe κ r (ex (ceiling κ (clamp (min (rowOf r) 1) 240 (lg (sqd r 0) / 32)))) -/ simp at lt
  --> c : Atom.pairSum κ 0 (clamp (min (rowOf r) 1) 240 (lg (sqd r 0) / 32)) (invLog (max (sqd r 0) 1)) 0 (g • r) < 2 ^ 56
  --> lt : ceiling κ (clamp (min (rowOf r) 1) 240 (lg (sqd r 0) / 32)) + (lg (Atom.pairSum κ 0 (clamp (min (rowOf r) 1) 240 (lg (sqd r 0) / 32)) (invLog (max (sqd r 0) 1)) 0 (g • r)) - 56 * 256) < 2 ^ 12
  --> ⊢ PairLe κ r (ex (… + …)) ∧ …
  exact (h.pairSum (r := g • r) hκ c (by grw [sqd_smul, le_invLog (by simp)]) (by simp [e, l]; simp [Strand.sup]) (by simp)
    (by simp [other, env_le_amp])).of_smul.logs c

theorem pair (hκ : 0 ≤ κ ∧ κ < nKinds) (hr : RowOk 0 row r ∨ r = 0 ∧ row = rowOf 0) : PairLe κ r (ex (pairTable (256 * row + κ).toNat)) := by
  have ⟨e, lt⟩ := h.pairTable_eq hκ (hr.elim (·.mem) (·.2 ▸ rowOf_mem _))
  --> e : pairTable (256 * row + κ).toNat = pairLog κ row;  lt : pairLog κ row < 2 ^ 12
  rw [e]
  --> ⊢ PairLe κ r (ex (pairLog κ row))
  obtain ⟨ne, ⟨-, rfl, l⟩ | ⟨n, p, rfl, le, -⟩⟩ | ⟨rfl, rfl⟩ := hr
  rotate_right
  --> e : pairTable (256 * rowOf 0 + κ).toNat = pairLog κ (rowOf 0);  lt : pairLog κ (rowOf 0) < 2 ^ 12
  --> ⊢ PairLe κ 0 (ex (pairLog κ (rowOf 0)))
  · exact (h.pair_near hκ (by decide)).1
  --> ne : r ≠ 0;  l : Strand.sup r < 128;  e : pairTable (256 * rowOf r + κ).toNat = pairLog κ (rowOf r)
  --> lt : pairLog κ (rowOf r) < 2 ^ 12  ⊢ PairLe κ r (ex (pairLog κ (rowOf r)))
  · exact (h.pair_near hκ l).1
  --> ne : r ≠ 0;  n : ℤ;  p : n > 0;  e : pairTable (256 * level n + κ).toNat = pairLog κ (level n)
  --> lt : pairLog κ (level n) < 2 ^ 12;  le : n ≤ sqd r 0  ⊢ PairLe κ r (ex (pairLog κ (level n)))
  obtain ⟨l, a, b, d⟩ := level_spec p
  --> l : ℤ;  a : level n = 8256 + l;  b : 0 ≤ l ∧ l < 241;  d : ex (32 * l) ≤ ↑n
  grw [le] at d
  --> d : ex (32 * l) ≤ ↑(sqd r 0)
  simp only [a, pairLog, ZC.sel, show ¬8256 + l < 8256 by omega, if_false, add_zero] at lt ⊢
  --> lt : (if Atom.pairSum κ 2 (clamp (min (8256 + l) 1) 240 (8256 + l - 8256)) (-32 * max (clamp (min (8256 + l) 1) 240 (8256 + l - 8256)) 112) (-32 * max (clamp (min (8256 + l) 1) 240 (8256 + l - 8256)) 112) 0 < 2 ^ 56 then ceiling κ (clamp (min (8256 + l) 1) 240 (8256 + l - 8256)) else 2 ^ 12) < 2 ^ 12
  --> ⊢ PairLe κ r (ex (if Atom.pairSum κ 2 (clamp (min (8256 + l) 1) 240 (8256 + l - 8256)) (-32 * max (clamp (min (8256 + l) 1) 240 (8256 + l - 8256)) 112) (-32 * max (clamp (min (8256 + l) 1) 240 (8256 + l - 8256)) 112) 0 < 2 ^ 56 then ceiling κ (clamp (min (8256 + l) 1) 240 (8256 + l - 8256)) else 2 ^ 12))
  rw [show clamp (min (8256 + l) 1) 240 (8256 + l - 8256) = max l 1 by unfold clamp; omega] at lt ⊢
  --> lt : (if Atom.pairSum κ 2 (max l 1) (-32 * max (max l 1) 112) (-32 * max (max l 1) 112) 0 < 2 ^ 56 then ceiling κ (max l 1) else 2 ^ 12) < 2 ^ 12
  --> ⊢ PairLe κ r (ex (if Atom.pairSum κ 2 (max l 1) (-32 * max (max l 1) 112) (-32 * max (max l 1) 112) 0 < 2 ^ 56 then ceiling κ (max l 1) else 2 ^ 12))
  split_ifs at lt ⊢ with c; swap; /-> c : ¬Atom.pairSum κ 2 (max l 1) (-32 * max (max l 1) 112) (-32 * max (max l 1) 112) 0 < 2 ^ 56;  lt : 2 ^ 12 < 2 ^ 12  ⊢ PairLe κ r (ex (2 ^ 12)) -/ simp at lt
  --> c : Atom.pairSum κ 2 (max l 1) (-32 * max (max l 1) 112) (-32 * max (max l 1) 112) 0 < 2 ^ 56
  --> lt : ceiling κ (max l 1) < 2 ^ 12  ⊢ PairLe κ r (ex (ceiling κ (max l 1)))
  obtain s | s := lt_or_ge (sup r) 128
  --> s : Strand.sup r < 128
  · grw [le_lg (by grw [(sup_sq r).2, s] <;> simp), ex_le_ex] at d
    --> d : 32 * l ≤ lg (sqd r 0)
    have : 1 ≤ sup r := (sup_nonneg r).lt_of_ne' (mt (sup_eq_zero r).1 ne)
    have : 1 ≤ nearRow r := le_add_of_le_of_nonneg (Int.le_ediv_of_mul_le two_pos (by nlinarith)) (by simp)
    exact fun S => ((h.pair_near hκ s).2 S).trans (ex_mono (ceiling_anti (by rw [rowOf, if_pos s, clamp]; /-> S : Finset V  ⊢ max l 1 ≤ max (min (min (nearRow r) 8255) 1) (min 240 (lg (sqd r 0) / 32)) -/ omega)))
  --> s : 128 ≤ Strand.sup r
  have big := le_sqd 128 s
  --> big : 128 ^ 2 ≤ sqd r 0
  replace d : 1 / sqd r 0 ≤ ex (-32 * max (max l 1) 112) := by
    rw [neg_mul, ex_neg, one_div, max_assoc]; gcongr
    --> ⊢ ex (32 * max l (max 1 112)) ≤ ↑(sqd r 0)
    exact max_rec' (fun l => ex (32 * l) ≤ _) d (by grw [← big]; /-> ⊢ ex (32 * max 1 112) ≤ ↑(128 ^ 2) -/ norm_num [ex])
  refine ((h.pairSum hκ c (by rwa [max_eq_left (by omega)]) (by simp) (fun z => ?_) fun t z e => ?_).logs c).2
  --> z : V  ⊢ half r z ≤ half 0 z
  · simp only [half, show side 0 z = -1 by simp [side]]; /-> ⊢ (if 0 < side r z ∨ z = 0 then 0 else ex (-if side r z = 0 then 256 else 0)) ≤ if 0 < -1 ∨ z = 0 then 0 else ex (-if -1 = 0 then 256 else 0) -/ split_ifs <;> simp_all
  --> t : ℤ;  z : V;  e : Strand.sup z ≤ 24
  --> ⊢ env (legType t) (r - z) ≤ ex (-32 * max (max l 1) 112 + other 2 (legType t) (0 - z))
  have a : 24 < sup (r - z) := by have := sup_le_add r z; /-> this : Strand.sup r ≤ Strand.sup (r - z) + Strand.sup z -/ omega
  grw [h.env_le_far legType_mem a, ex_add, ← d, one_div_mul_eq_div, div_le_div_iff₀, sqd_le_near s e]
  --> ⊢ ex (far (legType t)) * (ex (10 * (|z.1| + |z.2|)) * ↑(sqd (r - z) 0)) ≤ ex (other 2 (legType t) (0 - z)) * ↑(sqd (r - z) 0)
  · simp [other, ex_add, mul_assoc]
  --> ⊢ 0 < ↑(sqd (r - z) 0)
  all_goals norm_cast; linarith [le_sqd 25 a]

end Ok

end DP.Atom

end
end

section -- Atom.Rank
/-! Ranks add under products, and a single line preserves rank 1. -/

set_option autoImplicit false

noncomputable section

namespace DP.Atom
open Alg Strand Finset
open scoped ENNReal
open Fock (V)

variable {k l n : ℤ} {p : ℕ} {f g : V → ℝ≥0∞} {A B C : ℝ≥0∞} {F G : V → Size} {d e : Size} {ι : Type} {s : Finset ι}

theorem lp_iff (hp : 0 < p) : Lp p f A ↔ ∑' z, f z ^ p ≤ A ^ p := by simp [Lp, ENNReal.rpow_inv_le_iff, hp, ENNReal.tsum_eq_iSup_sum]

structure Rank (k : ℤ) (f : V → ℝ≥0∞) (A : ℝ≥0∞) : Prop where
  le (z : V) : f z ≤ A
  sum (p : ℕ) : p = 2 ∧ 1 ≤ k ∨ p = 1 ∧ 2 ≤ k → ∑' z, f z ^ p ≤ A ^ p

namespace Rank

theorem of_lp (h : Lp p f A) (hp : 0 < p ∧ min k 2 ≤ max (3 - p : ℤ) 0) : Rank k f A := by
  refine ⟨h.le hp.1, fun q _ => ?_⟩
  --> q : ℕ;  x✝ : q = 2 ∧ 1 ≤ k ∨ q = 1 ∧ 2 ≤ k  ⊢ ∑' (z : V), f z ^ q ≤ A ^ q
  have := (lp_iff hp.1).1 h
  --> this : ∑' (z : V), f z ^ p ≤ A ^ p
  obtain rfl | ⟨rfl, rfl⟩ : q = p ∨ q = 2 ∧ p = 1 := by omega
  · exact this
  --> ⊢ ∑' (z : V), f z ^ 2 ≤ A ^ 2
  grw [pow_succ A, ← this, ← ENNReal.tsum_mul_right]
  --> ⊢ ∑' (z : V), f z ^ 2 ≤ ∑' (i : V), f i ^ 1 * A
  exact ENNReal.tsum_le_tsum fun z => by grw [pow_succ, ← h.le hp.1 z]

theorem mono (h : Rank k f A) (hf : ∀ z, g z ≤ f z) (hA : A ≤ B := by rfl) (hk : l ≤ max k 0 := by omega) : Rank l g B :=
  ⟨fun z => by grw [hf, h.1, hA], fun p _ => by grw [hf, h.2 p (by omega), hA]⟩

theorem const (hk : k ≤ 0 := by omega) : Rank k (fun _ => A) A := ⟨by simp, by omega⟩

theorem zero : Rank k 0 A := ⟨by simp, fun p _ => by simp [show p ≠ 0 by omega]⟩

theorem add (a : Rank k f A) (b : Rank k g B) : Rank k (fun z => f z + g z) (A + B) :=
  ⟨fun z => add_le_add (a.1 z) (b.1 z), fun p h => have hp : 0 < p := by omega
    (lp_iff hp).1 (.add ((lp_iff hp).2 (a.2 p h)) ((lp_iff hp).2 (b.2 p h)) hp)⟩

theorem mul (a : Rank k f A) (b : Rank l g B) (h : n ≤ max k 0 + max l 0 := by omega) : Rank n (fun z => f z * g z) (A * B) := by
  refine ⟨fun z => mul_le_mul' (a.1 z) (b.1 z), fun p _ => ?_⟩
  --> p : ℕ;  x✝ : p = 2 ∧ 1 ≤ n ∨ p = 1 ∧ 2 ≤ n  ⊢ ∑' (z : V), (f z * g z) ^ p ≤ (A * B) ^ p
  obtain _ | _ | ⟨rfl, _⟩ : 3 ≤ k + p ∨ 3 ≤ l + p ∨ p = 1 ∧ k = 1 ∧ l = 1 := by omega
  · grw [b.1, mul_pow A, ← a.2 p (by omega)]; /-> ⊢ ∑' (z : V), (f z * B) ^ p ≤ (∑' (z : V), f z ^ p) * B ^ p -/ simp only [mul_pow, ENNReal.tsum_mul_right, le_refl]
  · grw [a.1, mul_pow A, ← b.2 p (by omega)]; /-> ⊢ ∑' (z : V), (A * g z) ^ p ≤ A ^ p * ∑' (z : V), g z ^ p -/ simp only [mul_pow, ENNReal.tsum_mul_left, le_refl]
  --> ⊢ ∑' (z : V), (f z * g z) ^ 1 ≤ (A * B) ^ 1
  · simpa using ((lp_iff two_pos).2 (a.2 2 (by omega))).mul ((lp_iff two_pos).2 (b.2 2 (by omega)))

theorem of_sq (h : ∑' z, f z ^ 2 ≤ A ^ 2) : Rank 1 f A := of_lp ((lp_iff two_pos).2 h) (by simp)

theorem smear (a : Rank 1 f 1) (b : Rank 1 g B) : ∃ h, Rank 1 h B ∧ ∀ y, Rank 1 (fun z => f (y - z) * g z) (h y) := by
  choose h e using fun y => (⟨_, ENNReal.rpow_inv_natCast_pow two_ne_zero _⟩ : ∃ r, r ^ 2 = ∑' z, (f (y - z) * g z) ^ 2)
  --> h : V → ℝ≥0∞;  e : ∀ (y : V), h y ^ 2 = ∑' (z : V), (f (y - z) * g z) ^ 2
  refine ⟨h, of_sq ?_, fun y => of_sq (e y).ge⟩
  --> ⊢ ∑' (z : V), h z ^ 2 ≤ B ^ 2
  grw [tsum_congr e, ENNReal.tsum_comm, ← b.2 2 (by simp)]
  --> ⊢ ∑' (b : V) (a : V), (f (a - b) * g b) ^ 2 ≤ ∑' (z : V), g z ^ 2
  simp only [mul_pow, ENNReal.tsum_mul_right]
  --> ⊢ ∑' (b : V), (∑' (i : V), f (i - b) ^ 2) * g b ^ 2 ≤ ∑' (z : V), g z ^ 2
  exact ENNReal.tsum_le_tsum fun z => mul_le_of_le_one_left' (((Equiv.subRight z).tsum_eq (f · ^ 2)).trans_le (by simpa using a.2 2))

end Rank

structure Plain (k : ℤ) (F : V → Size) (d : Size) : Prop where
  a : Rank k (F · |>.a) d.a
  b : Rank k (F · |>.b) d.b

namespace Plain

theorem mono (h : Plain k F d) (hf : ∀ z, G z ≤ F z) (hd : d ≤ e := by rfl) (hk : l ≤ max k 0 := by omega) : Plain l G e :=
  ⟨h.1.mono (hf · |>.1) hd.1, h.2.mono (hf · |>.2) hd.2⟩

theorem const : Plain 0 (fun _ => d) d := ⟨.const, .const⟩

theorem mul (a : Plain k F d) (b : Plain l G e) : Plain (k + l) (fun z => F z * G z) (d * e) := ⟨a.1.mul b.1, (a.1.mul b.2).add (a.2.mul b.1)⟩

theorem prod {k : ι → ℤ} {F : ι → V → Size} {d : ι → Size} (h : ∀ i, Plain (k i) (F i) (d i)) :
    Plain (∑ i ∈ s, k i) (∏ i ∈ s, F i ·) (∏ i ∈ s, d i) := by
  induction s using cons_induction <;> simp [const, mul, *]

theorem pow (h : Plain 1 F d) (n : ℕ) : Plain n (F · ^ n) (d ^ n) := by simpa using prod (s := range n) fun _ => h

theorem dsum (h : Plain k F d) (hk : 2 ≤ k) : absPlane.dsum F ≤ d := ⟨by simpa [hk] using h.1.2 1, by simpa [hk] using h.2.2 1⟩

end Plain

/-- The `b` part may also have a *flat* term, of rank `k - 1` and norm `C`. -/
structure Ranked (k : ℤ) (F : V → Size) (d : Size) (C : ℝ≥0∞) : Prop where
  nonneg : 0 ≤ k
  a : Rank k (F · |>.a) d.a
  b : ∃ f g, Rank k f d.b ∧ Rank (k - 1) g C ∧ (k = 0 → g = 0) ∧ ∀ z, (F z).b ≤ f z + g z

theorem Plain.ranked (h : Plain k F d) (hk : 0 ≤ k := by omega) : Ranked k F d 0 := ⟨hk, h.1, _, 0, h.2, .zero, by simp⟩

namespace Ranked

theorem mono (h : Ranked k F d A) (hd : d ≤ e) (hA : A ≤ B) (hk : l = k ∨ 0 < l ∧ l ≤ k := by omega) : Ranked l F e B :=
  have ⟨_, a, f, g, u, v, z, w⟩ := h
  ⟨by omega, a.mono (by simp) hd.1, f, g, u.mono (by simp) hd.2, v.mono (by simp) hA, fun _ => z (by omega), w⟩

theorem mul (h : Ranked k F d A) (h' : Ranked l G e B) : Ranked (k + l) (fun z => F z * G z) (d * e) (d.a * B + A * e.a) :=
  have ⟨_, a, _, _, u, v, z, w⟩ := h
  have ⟨_, a', _, _, u', v', z', w'⟩ := h'
  ⟨by omega, a.mul a', _, _, (a.mul u').add (u.mul a'), (a.mul v').add (v.mul a'), fun _ => by simp [z (by omega), z' (by omega), Pi.zero_def],
    fun y => by grw [Dual.mul_b, w, w']; apply le_of_eq; /-> ⊢ (F y).a * (w✝¹ y + w✝ y) + (w✝³ y + w✝² y) * (G y).a = (F y).a * w✝¹ y + w✝³ y * (G y).a + ((F y).a * w✝ y + w✝² y * (G y).a) -/ ring⟩

theorem absorb (h : Ranked l G e B) (m : Plain k F d) {k' : ℤ} (c : Rank k' (F · |>.a) A) (hn : n ≤ min (k + l) (k' + max (l - 1) 0)) :
    Plain n (fun z => F z * G z) ⟨(d * e).a, (d * e).b + A * B⟩ :=
  have ⟨_, a, _, _, u, v, _, w⟩ := h
  ⟨m.1.mul a, (((m.1.mul u (n := n)).add (m.2.mul a)).add (c.mul v)).mono fun z => by grw [Dual.mul_b, w, mul_add, add_right_comm]⟩

theorem le (h : Ranked 0 F d A) (z : V) : F z ≤ d :=
  have ⟨_, a, _, _, u, _, e, w⟩ := h
  ⟨a.1 z, (w z).trans (by simp [e, u.1])⟩

end Ranked

def mag (v : D) : Size := ⟨‖v.a‖ₑ, ‖v.b‖ₑ⟩

@[simp] theorem mag_one : mag 1 = 1 := by ext <;> simp [mag]

theorem mag_mul (v w : D) : mag (v * w) ≤ mag v * mag w := ⟨(enorm_mul ..).le, (enorm_add_le ..).trans (by simp [mag])⟩

theorem mag_prod (f : ι → D) : mag (∏ i ∈ s, f i) ≤ ∏ i ∈ s, mag (f i) := le_prod_of_submultiplicative mag mag_one.le mag_mul s f

theorem mag_line (l : Line) (y z : V) : mag (l.eval plane y z) ≤ l.eval absPlane y z := ⟨(l.dom y z).1.enorm_le, (l.dom y z).2.enorm_le⟩

theorem Plain.mag_dsum (h : Plain k F d) {G : V → D} (le : ∀ z, mag (G z) ≤ F z) (hk : 2 ≤ k) : mag (plane.dsum G) ≤ d :=
  le_trans ⟨enorm_tsum_le_tsum_enorm, enorm_tsum_le_tsum_enorm⟩ ((h.mono le).dsum le_rfl)

theorem tsum_sq {f : V → ℝ} {a : ℝ} (h : HasSum (f · ^ 2) a) : ∑' z, ‖f z‖ₑ ^ 2 = .ofReal a := by
  simp only [← h.tsum_eq, ENNReal.ofReal_tsum_of_nonneg (fun _ => sq_nonneg _) h.summable, ← enorm_pow, Real.enorm_of_nonneg (sq_nonneg _)]

theorem Rank.isometry {f : V → ℝ} (h : Rank 1 (‖f ·‖ₑ) A) (q : ℕ) : Rank 1 (‖∑' z, Kern.kq q · z * f z‖ₑ) A := by
  refine of_sq (le_trans (ENNReal.le_of_forall_pos_le_add fun _ _ l => le_add_right ?_) (h.2 2 (by simp)))
  --> x✝¹ : NNReal;  x✝ : 0 < x✝¹;  l : ∑' (z : V), ‖f z‖ₑ ^ 2 < ∞
  --> ⊢ ∑' (z : V), ‖∑' (z_1 : V), Kern.kq q z z_1 * f z_1‖ₑ ^ 2 ≤ ∑' (z : V), ‖f z‖ₑ ^ 2
  have := (Summable.of_enorm (f := (f · ^ 2)) (by simpa using l.ne)).hasSum
  --> this : HasSum (fun x => f x ^ 2) (∑' (b : V), f b ^ 2)
  rw [tsum_sq this, tsum_sq (Kern.hasSum_kq_sq q this).2]

def Single (L : V → V → D) : Prop := ∃ q α, ‖α‖ₑ ≤ 1 ∧ (∀ y z, (L y z).a = Kern.kq q y z * α) ∧ ∀ y z, ‖(L y z).b‖ₑ ≤ 1

theorem Single.apply {L : V → V → D} (h : Single L) {G : V → D} (p : Plain 1 (mag <| G ·) d) (c : Rank 2 (‖G · |>.a‖ₑ) C) :
    Ranked 1 (fun y => mag (plane.dsum fun z => L y z * G z)) d C := by
  have ⟨q, α, l, a, b⟩ := h
  --> q : ℕ;  α : ℝ;  l : ‖α‖ₑ ≤ 1;  a : ∀ (y z : V), (L y z).a = Kern.kq q y z * α
  --> b : ∀ (y z : V), ‖(L y z).b‖ₑ ≤ 1
  have iso {f : V → ℝ} {A} (h : Rank 1 (‖f ·‖ₑ) A) := (h.mono (g := (‖α * f ·‖ₑ)) fun _ => by grw [enorm_mul, l, one_mul]).isometry q
  --> iso : ∀ {f : V → ℝ} {A : ℝ≥0∞}, Rank 1 (fun x => ‖f x‖ₑ) A → Rank 1 (fun x => ‖∑' (z : V), Kern.kq q x z * (α * f z)‖ₑ) A
  have add (f g : V → ℝ) : ‖∑' z, (f z + g z)‖ₑ ≤ ‖∑' z, f z‖ₑ + ∑' z, ‖g z‖ₑ := by
    by_cases u : ∑' z, ‖g z‖ₑ = ⊤; /-> u : ∑' (z : V), ‖g z‖ₑ = ∞ -/ simp [u]
    --> u : ¬∑' (z : V), ‖g z‖ₑ = ∞
    by_cases v : Summable fun z => f z + g z; swap; /-> v : ¬Summable fun z => f z + g z -/ simp [tsum_eq_zero_of_not_summable v]
    --> v : Summable fun z => f z + g z
    grw [Summable.tsum_add (by simpa using v.sub (.of_enorm u)) (.of_enorm u), enorm_add_le, enorm_tsum_le_tsum_enorm (f := g)]
  refine ⟨zero_le_one, by simpa [mag, a, mul_assoc] using iso p.1, _, _, iso p.2, .const, by simp, fun y => (add ..).trans ?_⟩
  --> y : V
  --> ⊢ ‖∑' (z : V), (L y z).a * (G z).b‖ₑ + ∑' (z : V), ‖(L y z).b * (G z).a‖ₑ ≤ ‖∑' (z : V), Kern.kq q y z * (α * (G z).b)‖ₑ + C
  simp only [a, mul_assoc, enorm_mul]
  --> ⊢ … + ∑' (z : V), ‖(L y z).b‖ₑ * ‖(G z).a‖ₑ ≤ ‖∑' (z : V), Kern.kq q y z * (α * (G z).b)‖ₑ + C
  grw [b]; gcongr; /-> ⊢ ∑' (z : V), 1 * ‖(G z).a‖ₑ ≤ C -/ simpa using c.2 1

theorem Single.join {L : V → V → D} (h : Single L) (r : Ranked 1 F d C) :
    ∃ G, Ranked 1 G d (C + d.a) ∧ ∀ y, Plain 1 (fun z => mag (L y z) * F z) (G y) := by
  have ⟨q, α, l, a, b⟩ := h
  --> q : ℕ;  α : ℝ;  l : ‖α‖ₑ ≤ 1;  a : ∀ (y z : V), (L y z).a = Kern.kq q y z * α
  --> b : ∀ (y z : V), ‖(L y z).b‖ₑ ≤ 1
  have ⟨_, u, f, g, v, w, _, le⟩ := r
  --> nonneg✝ : 0 ≤ 1;  u : Rank 1 (fun x => (F x).a) d.a;  f g : V → ℝ≥0∞;  v : Rank 1 f d.b
  --> w : Rank (1 - 1) g C;  left✝ : 1 = 0 → g = 0;  le : ∀ (z : V), (F z).b ≤ f z + g z
  have K (σ : V ≃ V) : Rank 1 (‖Kern.hq q <| σ ·‖ₑ) 1 := .of_sq (by simp [tsum_sq (σ.hasSum_iff.2 (Kern.hasSum_hq_sq q))])
  replace a (y z) : (mag (L y z)).a ≤ ‖Kern.hq q (y - z)‖ₑ := by dsimp only [mag]; grw [a, enorm_mul, l]; /-> ⊢ ‖Kern.kq q y z‖ₑ * 1 ≤ ‖Kern.hq q (y - z)‖ₑ -/ simp [Real.enorm_eq_ofReal_abs]
  have ⟨A, hA, pA⟩ := (K 1).smear u
  --> A : V → ℝ≥0∞;  hA : Rank 1 A d.a
  --> pA : ∀ (y : V), Rank 1 (fun z => ‖Kern.hq q (1 (y - z))‖ₑ * (F z).a) (A y)
  have ⟨B, hB, pB⟩ := (K 1).smear v
  --> B : V → ℝ≥0∞;  hB : Rank 1 B d.b
  --> pB : ∀ (y : V), Rank 1 (fun z => ‖Kern.hq q (1 (y - z))‖ₑ * f z) (B y)
  refine ⟨fun y => ⟨A y, B y + 1 * C + 1 * d.a⟩, ⟨r.1, hA, _, _, hB, .const, by simp [add_assoc]⟩, fun y =>
    ⟨(pA y).mono fun z => mul_le_mul_left (a y z) _, (((pB y).add ((K (.subLeft y)).mul w)).add ((Rank.const le_rfl).mul u)).mono fun z => ?_⟩⟩
  --> y z : V
  --> ⊢ (mag (L y z) * F z).b ≤ ‖Kern.hq q (1 (y - z))‖ₑ * f z + ‖Kern.hq q ((Equiv.subLeft y) z)‖ₑ * g z + 1 * (F z).a
  exact add_le_add ((mul_le_mul' (a y z) (le z)).trans (mul_add ..).le) (mul_le_mul_left (b y z) _)

end DP.Atom

end
end

section -- Atom.Words
/-! Arithmetic on words of logs. -/

set_option autoImplicit false

noncomputable section

namespace DP.Atom
open Alg Circ Strand Finset
open scoped ENNReal

variable {a b c n v w : ℤ} {d : Size}

def xp (l : ℤ) : ℝ≥0∞ := .ofReal (ex l)

@[gcongr] theorem xp_mono (h : a ≤ b) : xp a ≤ xp b := ENNReal.ofReal_mono (ex_mono h)

theorem xp_add (a b : ℤ) : xp (a + b) = xp a * xp b := by simp [xp, ex_add]

theorem xp_lgAdd (a b : ℤ) : xp a + xp b ≤ xp (lgAdd a b) := by
  unfold xp; grw [← le_lgAdd]; /-> ⊢ ENNReal.ofReal (ex a) + ENNReal.ofReal (ex b) ≤ ENNReal.ofReal (ex a + ex b) -/ simp [ENNReal.ofReal_add]

def factor (l : ℤ) : Size := ⟨xp l, 0⟩

theorem factor_eq : factor a = size (ex a) 0 := by simp [factor, size, xp]

theorem factor_add (a b : ℤ) : factor (a + b) = factor a * factor b := by simp only [factor_eq, size_add]

theorem factor_sum (s : Finset ℕ) (f : ℕ → ℤ) : factor (∑ i ∈ s, f i) = ∏ i ∈ s, factor (f i) := by
  induction s using cons_induction
  --> ⊢ factor (∑ i ∈ ∅, f i) = ∏ i ∈ ∅, factor (f i)
  · ext <;> simp [factor, xp]
  --> a✝¹ : ℕ;  h✝ : a✝¹ ∉ s✝;  a✝ : factor (∑ i ∈ s✝, f i) = ∏ i ∈ s✝, factor (f i)
  --> ⊢ factor (∑ i ∈ cons a✝¹ s✝ h✝, f i) = ∏ i ∈ cons a✝¹ s✝ h✝, factor (f i)
  · simp [factor_add, *]

theorem factor_mul (h : 0 ≤ n) : factor (n * a) = factor a ^ n.toNat := by simpa [h] using factor_sum (range n.toNat) fun _ => a

def Good (w : ℤ) : Prop := logA w < 2 ^ 22

def sz (w : ℤ) : Size := ⟨xp (logA w), xp (logB w)⟩

theorem le_logA (w : ℤ) : -2 ^ 17 ≤ logA w := by unfold logA bits; /-> ⊢ -2 ^ 17 ≤ w / 2 ^ 32 % 2 ^ 23 - 2 ^ 17 -/ omega

theorem not_good : ¬Good unknown := by unfold Good; /-> ⊢ ¬logA unknown < 2 ^ 22 -/ decide

theorem Good.triple (h : Good (triple a b c)) : a < 2 ^ 15 ∧ ⟨xp a, xp b⟩ ≤ sz (triple a b c) ∧ xp c ≤ xp (logC (triple a b c)) := by
  suffices a < 2 ^ 15 ∧ (a ≤ logA _ ∧ b ≤ logB _) ∧ c ≤ logC _ from this.imp_right (.imp (.imp xp_mono xp_mono) xp_mono)
  --> ⊢ a < 2 ^ 15 ∧ (a ≤ logA (Atom.triple a b c) ∧ b ≤ logB (Atom.triple a b c)) ∧ c ≤ logC (Atom.triple a b c)
  dsimp only [Atom.triple] at h ⊢
  --> h : Good (if 2 ^ 15 ≤ max (max a (-2 ^ 17)) (max b c - max a (-2 ^ 17)) then unknown else (2 ^ 32 * (max a (-2 ^ 17) + 2 ^ 17) + 2 ^ 16 * max (b - max a (-2 ^ 17) + 2048) 0 + max (c - max a (-2 ^ 17) + 2048) 0) % 2 ^ 50)
  --> ⊢ (long)
  generalize hu : max a _ = u at h
  --> u : ℤ;  hu : max a (-2 ^ 17) = u
  --> h : Good (if 2 ^ 15 ≤ max u (max b c - u) then unknown else (2 ^ 32 * (u + 2 ^ 17) + 2 ^ 16 * max (b - u + 2048) 0 + max (c - u + 2048) 0) % 2 ^ 50)
  --> ⊢ (long)
  split_ifs at h ⊢ with l; /-> l : 2 ^ 15 ≤ max u (max b c - u);  h : Good unknown  ⊢ a < 2 ^ 15 ∧ (a ≤ logA unknown ∧ b ≤ logB unknown) ∧ c ≤ logC unknown -/ cases not_good h
  --> l : ¬2 ^ 15 ≤ max u (max b c - u)
  --> h : Good ((2 ^ 32 * (u + 2 ^ 17) + 2 ^ 16 * max (b - u + 2048) 0 + max (c - u + 2048) 0) % 2 ^ 50)
  --> ⊢ a < 2 ^ 15 ∧ (a ≤ logA ((2 ^ 32 * (u + 2 ^ 17) + 2 ^ 16 * max (b - u + 2048) 0 + max (c - u + 2048) 0) % 2 ^ 50) ∧ b ≤ logB ((2 ^ 32 * (u + 2 ^ 17) + 2 ^ 16 * max (b - u + 2048) 0 + max (c - u + 2048) 0) % 2 ^ 50)) ∧ c ≤ logC ((2 ^ 32 * (u + 2 ^ 17) + 2 ^ 16 * max (b - u + 2048) 0 + max (c - u + 2048) 0) % 2 ^ 50)
  obtain ⟨A, B, C, e, k⟩ : ∃ A B C, (u + 2 ^ 17 = A ∧ max (b - u + 2048) 0 = B ∧ max (c - u + 2048) 0 = C) ∧ (0 ≤ A ∧ 0 ≤ B ∧ 0 ≤ C) ∧
    (A < 5 * 2 ^ 15 ∧ B < 2 ^ 16 ∧ C < 2 ^ 16) ∧ a ≤ A - 2 ^ 17 ∧ b ≤ A + B - 133120 ∧ c ≤ A + C - 133120 := ⟨_, _, _, ⟨rfl, rfl, rfl⟩, by omega⟩
  simp only [e]; clear e l h hu
  --> ⊢ a < 2 ^ 15 ∧ (a ≤ logA ((2 ^ 32 * A + 2 ^ 16 * B + C) % 2 ^ 50) ∧ b ≤ logB ((2 ^ 32 * A + 2 ^ 16 * B + C) % 2 ^ 50)) ∧ c ≤ logC ((2 ^ 32 * A + 2 ^ 16 * B + C) % 2 ^ 50)
  rw [Int.emod_eq_of_lt (by omega) (by omega), logB, logC, logA, bits, show (2 ^ 32 * A + 2 ^ 16 * B + C) / 2 ^ 32 % 2 ^ 23 = A by omega]
  --> ⊢ a < 2 ^ 15 ∧ (a ≤ A - 2 ^ 17 ∧ b ≤ A - 2 ^ 17 + bits (2 ^ 32 * A + 2 ^ 16 * B + C) 16 16 - 2048) ∧ c ≤ A - 2 ^ 17 + bits (2 ^ 32 * A + 2 ^ 16 * B + C) 0 16 - 2048
  unfold bits; /-> ⊢ a < 2 ^ 15 ∧ (a ≤ A - 2 ^ 17 ∧ b ≤ A - 2 ^ 17 + (2 ^ 32 * A + 2 ^ 16 * B + C) / 2 ^ 16 % 2 ^ 16 - 2048) ∧ c ≤ A - 2 ^ 17 + (2 ^ 32 * A + 2 ^ 16 * B + C) / 2 ^ 0 % 2 ^ 16 - 2048 -/ omega

theorem Good.times (h : Good (times v w)) :
    (Good v ∧ Good w) ∧ sz v * sz w ≤ sz (times v w) ∧ (sz v).a * xp (logC w) + xp (logC v) * (sz w).a ≤ xp (logC (times v w)) := by
  have e (a b c d) : xp a * xp b + xp c * xp d ≤ xp (lgAdd (a + b) (c + d)) := by grw [← xp_lgAdd, xp_add, xp_add]
  exact h.triple.imp (by have := le_logA v; have := le_logA w; unfold Good; omega) (.imp (le_trans (by exact ⟨(xp_add ..).ge, e ..⟩)) (e ..).trans)

theorem sz_low (h : 0 ≤ n ∧ n < 2 ^ 16) : logA (w / 2 ^ 16 * 2 ^ 16 + n) = logA w ∧ sz (w / 2 ^ 16 * 2 ^ 16 + n) = sz w := by
  have : (w / 2 ^ 16 * 2 ^ 16 + n) / 2 ^ 16 = w / 2 ^ 16 ∧ (w / 2 ^ 16 * 2 ^ 16 + n) / 2 ^ 32 = w / 2 ^ 32 := by omega
  simp only [sz, logB, logA, bits, this, and_self]

theorem kept_eq {f : ℤ → ℤ} (h : 0 ≤ a ∧ a < 2 ^ 20) : kept n f a = f a := ite_eq_right_iff.2 fun _ => congrArg f (by omega)

theorem le_logSum (f : ℤ → ℤ) (w : ℕ → ℤ) (a : ℤ) (n : ℕ) : ex a + ∑ i ∈ range n with w i ≠ 0, ex (f (w i)) ≤ ex (logSum f w a n) := by
  rw [sum_filter]
  --> ⊢ (ex a + ∑ a ∈ range n, if w a ≠ 0 then ex (f (w a)) else 0) ≤ ex (logSum f w a n)
  induction n with | zero => simp [logSum] | succ n ih
  --> ih : (ex a + ∑ a ∈ range n, if w a ≠ 0 then ex (f (w a)) else 0) ≤ ex (logSum f w a n)
  --> ⊢ (ex a + ∑ a ∈ range (n + 1), if w a ≠ 0 then ex (f (w a)) else 0) ≤ ex (logSum f w a (n + 1))
  rw [logSum, ZC.seq, sum_range_succ, ite_not]
  --> ⊢ ex a + ((∑ x ∈ range n, if w x ≠ 0 then ex (f (w x)) else 0) + if w n = 0 then 0 else ex (f (w n))) ≤ ex (if w n = 0 then logSum f w a n else lgAdd (logSum f w a n) (f (w n)))
  split; rwa [add_zero]; /-> h✝ : ¬w n = 0  ⊢ ex a + (… + ex (f (w n))) ≤ ex (lgAdd (logSum f w a n) (f (w n))) -/ grw [← le_lgAdd, ← ih, add_assoc]

theorem fold_times {f : ℕ → ℤ} (P : ℕ → ℤ → Prop) {n : ℕ} (hn : n < 4) (zero : P 0 (2 ^ 49)) (one : 0 < n → P 1 (f 0))
    (step : ∀ i < n, ∀ w, P i w → P (i + 1) (times w (f i))) : P n (foldFrom times f n 3 0 (2 ^ 49)) := by
  interval_cases n <;> simp_all [foldFrom]

/-- A product of `i` words. If one of them is unknown, both logs are huge. -/
structure Partial (i : ℤ) (d : Size) (a b : ℤ) : Prop where
  low : -2 ^ 17 * (i + 1) ≤ a ∧ a ≤ b + 2 ^ 14
  le : a < 2 ^ 22 - 2 ^ 17 * i → d ≤ ⟨xp a, xp b⟩

theorem product_spec {f : ℕ → ℤ} {e : ℕ → Size} (hf : ∀ i : ℕ, i < n → Good (f i) → e i ≤ sz (f i)) (k) (fuel i : ℕ) (hn : i ≤ n ∧ n ≤ i + fuel)
    (h : Partial i (d * ∏ i ∈ range i, e i) a b) : ∃ a' b' c', product f n k fuel i a b c = k a' b' c' ∧ Partial n (d * ∏ i ∈ range n.toNat, e i) a' b' := by
  induction fuel generalizing i a b c with | zero => cases hn.1.antisymm hn.2; exact ⟨a, b, c, rfl, h⟩ | succ fuel ih
  --> ih : ∀ {a b c : ℤ} (i : ℕ), ↑i ≤ n ∧ n ≤ ↑i + ↑fuel → Partial (↑i) (d * ∏ i ∈ range i, e i) a b → ∃ a' b' c', product f n k fuel i a b c = k a' b' c' ∧ Partial n (d * ∏ i ∈ range n.toNat, e i) a' b'
  --> hn : ↑i ≤ n ∧ n ≤ ↑i + ↑(fuel + 1)
  --> ⊢ ∃ a' b' c', product f n k (fuel + 1) i a b c = k a' b' c' ∧ Partial n (d * ∏ i ∈ range n.toNat, e i) a' b'
  obtain rfl | l := hn.1.eq_or_lt; exact ⟨a, b, c, if_pos le_rfl, h⟩
  --> l : ↑i < n
  rw [product, ZC.seq, if_neg l.not_ge]
  --> ⊢ ∃ a' b' c', product f n k fuel (i + 1) (a + logA (f i)) (lgAdd (a + logB (f i)) (b + logA (f i))) (c + f i % 2 ^ 12) = k a' b' c' ∧ …
  have := le_logA (f i); have := h.1
  --> this✝ : -2 ^ 17 ≤ logA (f i);  this : -2 ^ 17 * (↑i + 1) ≤ a ∧ a ≤ b + 2 ^ 14
  have := ex_le_ex.1 (le_of_add_le_of_nonneg_right (le_lgAdd (a + logB (f i)) (b + logA (f i))) (by simp))
  --> this : b + logA (f i) ≤ lgAdd (a + logB (f i)) (b + logA (f i))
  refine ih (i + 1) (by omega) ⟨by omega, fun _ => ?_⟩
  --> x✝ : a + logA (f i) < 2 ^ 22 - 2 ^ 17 * ↑(i + 1)
  --> ⊢ d * ∏ i ∈ range (i + 1), e i ≤ { a := xp (a + logA (f i)), b := xp (lgAdd (a + logB (f i)) (b + logA (f i))) }
  grw [prod_range_succ, ← mul_assoc, h.2 (by omega), hf i l (by unfold Good; /-> ⊢ logA (f i) < 2 ^ 22 -/ omega)]
  --> ⊢ { a := xp a, b := xp b } * sz (f i) ≤ …
  exact ⟨(xp_add ..).ge, le_trans (by simp [sz, xp_add]) (xp_lgAdd ..)⟩

end DP.Atom

end
end

section -- Atom.Norms
/-! Soundness of norms and atoms. -/

set_option autoImplicit false

noncomputable section

namespace DP.Atom
open Alg Circ Strand Finset Real
open Fock (V)

variable {x : Fin 5 → V} {z : V} {S : Finset V} {s : Finset ℕ} {E : Env} {book bag i a t w : ℤ} {W : V → ℝ}

theorem jensen {θ b : ℕ → ℝ} {g : ℕ → V → ℝ} {f : V → ℝ} {N B : ℝ} (e : ∑ k ∈ s, θ k = N) (hN : 0 < N) (hθ : ∀ k, 0 ≤ θ k) (hW : ∀ z, 0 ≤ W z)
    (h : ∀ k ∈ s, ∑ z ∈ S, W z * exp (g k z) ≤ exp (b k)) (hf : ∀ z, N * f z ≤ ∑ k ∈ s, θ k * g k z) (hb : ∑ k ∈ s, θ k * b k ≤ N * B) :
    ∑ z ∈ S, W z * exp (f z) ≤ exp B := by
  have tangent z : N * exp (f z) ≤ ∑ k ∈ s, θ k * (exp (B - b k + g k z - f z) * exp (f z)) := by
    grw [← sum_le_sum fun k _ => mul_le_mul_of_nonneg_left (mul_le_mul_of_nonneg_right (add_one_le_exp _) (exp_nonneg _)) (hθ k)]
    --> ⊢ N * rexp (f z) ≤ ∑ i ∈ s, θ i * ((B - b i + g i z - f z + 1) * rexp (f z))
    simp only [← mul_assoc, mul_add, mul_sub, sum_add_distrib, sum_sub_distrib, ← sum_mul, e]
    --> ⊢ N * rexp (f z) ≤ (N * B - ∑ x ∈ s, θ x * b x + ∑ x ∈ s, θ x * g x z - N * f z + N * 1) * rexp (f z)
    gcongr; /-> ⊢ N ≤ N * B - ∑ x ∈ s, θ x * b x + ∑ x ∈ s, θ x * g x z - N * f z + N * 1 -/ linarith [hf z]
  refine le_of_mul_le_mul_left ?_ hN
  --> ⊢ N * ∑ z ∈ S, W z * rexp (f z) ≤ N * rexp B
  simp only [mul_sum, mul_left_comm N]
  --> ⊢ ∑ x ∈ S, W x * (N * rexp (f x)) ≤ N * rexp B
  grw [sum_le_sum fun z _ => mul_le_mul_of_nonneg_left (tangent z) (hW z), ← e, sum_mul]
  --> ⊢ ∑ i ∈ S, W i * ∑ k ∈ s, θ k * (rexp (B - b k + g k i - f i) * rexp (f i)) ≤ ∑ i ∈ s, θ i * rexp B
  simp only [mul_sum, sum_comm (s := S), ← exp_add, sub_add_cancel]
  --> ⊢ ∑ y ∈ s, ∑ x ∈ S, W x * (θ y * rexp (B - b y + g y x)) ≤ ∑ i ∈ s, θ i * rexp B
  simp only [exp_add, mul_left_comm (W _), ← mul_sum]
  --> ⊢ ∑ x ∈ s, θ x * (rexp (B - b x) * ∑ i ∈ S, W i * rexp (g x i)) ≤ ∑ i ∈ s, θ i * rexp B
  refine sum_le_sum fun k m => mul_le_mul_of_nonneg_left ?_ (hθ k)
  --> k : ℕ;  m : k ∈ s  ⊢ rexp (B - b k) * ∑ i ∈ S, W i * rexp (g k i) ≤ rexp B
  grw [h k m, ← exp_add, sub_add_cancel]

theorem voronoi (h : s.Nonempty) (x : ℕ → V) (z : V) :
    ∃ w : ℕ → ℝ, (∀ a, 0 ≤ w a) ∧ ∑ a ∈ s, w a = 1 ∧ ∀ a, ∀ b ∈ s, x a ≠ z → w a ≤ half (x a - x b) (x a - z) := by
  obtain ⟨M, e⟩ : ∃ M : Finset ℕ, ∀ a, a ∈ M ↔ a ∈ s ∧ ∀ b ∈ s, sqd (x a) z ≤ sqd (x b) z := ⟨_, fun _ => mem_filter⟩
  have : M.Nonempty := (exists_min_image s _ h).imp fun _ => (e _).2
  refine ⟨fun a => if a ∈ M then 1 / #M else 0, fun _ => by positivity, by simp [inter_eq_right.2 fun a m => ((e a).1 m).1, this.ne_empty], fun a b m n => ?_⟩
  --> a b : ℕ;  m : b ∈ s;  n : x a ≠ z
  --> ⊢ (fun a => if a ∈ M then 1 / ↑(#M) else 0) a ≤ half (x a - x b) (x a - z)
  dsimp only; split_ifs with k; swap; /-> k : a ∉ M  ⊢ 0 ≤ half (x a - x b) (x a - z) -/ exact half_nonneg
  --> k : a ∈ M  ⊢ 1 / ↑(#M) ≤ half (x a - x b) (x a - z)
  have ⟨_, l⟩ := (e a).1 k
  --> left✝ : a ∈ s;  l : ∀ b ∈ s, sqd (x a) z ≤ sqd (x b) z
  have u := @side_eq (x a - x b) (x a - z)
  --> u : side (x a - x b) (x a - z) = sqd (x a - z) 0 - sqd (x a - x b) (x a - z) + sqd (x a - x b) 0 - max (sqd (x a - x b) 0) 1
  rw [← sqd_sub _ (_ - z), sub_sub_sub_cancel_left, sqd_sub, sqd_sub, sqd_sub, sqd_comm z] at u
  --> u : side (x a - x b) (x a - z) = sqd (x a) z - sqd (x b) z + sqd (x a) (x b) - max (sqd (x a) (x b)) 1
  have := l b m
  --> this : sqd (x a) z ≤ sqd (x b) z
  rw [half, if_neg (not_or.2 ⟨by omega, sub_ne_zero.2 n⟩)]
  --> ⊢ 1 / ↑(#M) ≤ ex (-if side (x a - x b) (x a - z) = 0 then 256 else 0)
  split
  --> h✝ : side (x a - x b) (x a - z) = 0  ⊢ 1 / ↑(#M) ≤ ex (-256)
  · grw [← show 2 ≤ #M from one_lt_card.2 ⟨a, k, b, (e b).2 ⟨m, fun c m => le_trans (by omega) (l c m)⟩, by rintro rfl; rw [sqd_self] at u; /-> m : a ∈ s;  u : side (x a - x a) (x a - z) = sqd (x a) z - sqd (x a) z + 0 - max 0 1;  this : sqd (x a) z ≤ sqd (x a) z;  h✝ : side (x a - x a) (x a - z) = 0  ⊢ False -/ omega⟩]
    --> ⊢ 1 / ↑2 ≤ ex (-256)
    norm_num [ex]
  --> h✝ : ¬side (x a - x b) (x a - z) = 0  ⊢ 1 / ↑(#M) ≤ ex (-0)
  · simp [Nat.cast_inv_le_one]

theorem pow_eq (d : Size) (n : ℕ) : d ^ n = ⟨d.a ^ n, n * d.b * d.a ^ (n - 1)⟩ := by
  induction n with | zero => ext <;> simp | succ n ih
  --> ih : d ^ n = { a := d.a ^ n, b := ↑n * d.b * d.a ^ (n - 1) }
  --> ⊢ d ^ (n + 1) = { a := d.a ^ (n + 1), b := ↑(n + 1) * d.b * d.a ^ (n + 1 - 1) }
  rw [pow_succ, ih]; /-> ⊢ { a := d.a ^ n, b := ↑n * d.b * d.a ^ (n - 1) } * d = … -/ cases n <;> ext <;> simp <;> ring

theorem leibniz (d : ℕ → Size) (n : ℕ → ℕ) : (∏ i ∈ s, d i ^ n i).b = ∑ k ∈ s, n k * (d k).b * (∏ i ∈ s, d i ^ (n i - if i = k then 1 else 0)).a := by
  induction s using cons_induction with | empty => simp | cons a s h ih
  --> a : ℕ;  h : a ∉ s
  --> ih : (∏ i ∈ s, d i ^ n i).b = ∑ k ∈ s, ↑(n k) * (d k).b * (∏ i ∈ s, d i ^ (n i - if i = k then 1 else 0)).a
  --> ⊢ (∏ i ∈ cons a s h, d i ^ n i).b = ∑ k ∈ cons a s h, ↑(n k) * (d k).b * (∏ i ∈ cons a s h, …).a
  have : ∀ i ∈ s, i ≠ a ∧ a ≠ i := by grind
  simp only [prod_cons, sum_cons, Dual.mul_b, ih]
  --> ⊢ (d a ^ n a).a * ∑ k ∈ s, ↑(n k) * (d k).b * (∏ i ∈ s, …).a + (d a ^ n a).b * (∏ i ∈ s, d i ^ n i).a = ↑(n a) * (d a).b * (d a ^ (n a - if True then 1 else 0) * ∏ i ∈ s, d i ^ (n i - if i = a then 1 else 0)).a + ∑ x ∈ s, ↑(n x) * (d x).b * (d a ^ (n a - if a = x then 1 else 0) * ∏ i ∈ s, d i ^ (n i - if i = x then 1 else 0)).a
  simp +contextual [this, pow_eq, mul_sum, mul_left_comm ((d a).a ^ _), add_comm, mul_assoc]

theorem Rank.total {f : ℕ → V → ENNReal} {A : ℕ → ENNReal} (h : ∀ k ∈ s, Rank t (f k) (A k)) : Rank t (∑ k ∈ s, f k ·) (∑ k ∈ s, A k) := by
  induction s using cons_induction; exact zero; /-> a✝¹ : ℕ;  h✝ : a✝¹ ∉ s✝;  a✝ : (∀ k ∈ s✝, Rank t (f k) (A k)) → Rank t (fun x => ∑ k ∈ s✝, f k x) (∑ k ∈ s✝, A k);  h : ∀ k ∈ cons a✝¹ s✝ h✝, Rank t (f k) (A k)  ⊢ Rank t (fun x => ∑ k ∈ cons a✝¹ s✝ h✝, f k x) (∑ k ∈ cons a✝¹ s✝ h✝, A k) -/ simp_all [add]

@[simp] theorem amount_nonneg : 0 ≤ amount bag i := by unfold amount field; /-> ⊢ 0 ≤ bag / ↑(pow2 (5 * i.toNat)) % 2 ^ 5 -/ omega

def pt (x : Fin 5 → V) (a : ℤ) : V := x (.ofNat 5 a.toNat)

variable [Ext]

def leg (x : Fin 5 → V) (z : V) (i : ℤ) : Size := maj (legType i) (pt x (i / 2) - z)

def legLog (x : Fin 5 → V) (z : V) (i : ℤ) : ℝ := log (env (legType i) (pt x (i / 2) - z))

def powers (bag : ℤ) (f : ℤ → Size) : Size := ∏ i ∈ range 10, f i ^ (amount bag i).toNat

def legs (x : Fin 5 → V) (bag : ℤ) (z : V) : Size := if ∀ a, x a ≠ z then powers bag (leg x z) else 0

theorem legs_a : (legs x bag z).a = .ofReal (if ∀ a, x a ≠ z then exp (∑ i ∈ range 10, amount bag i * legLog x z i) else 0) := by
  unfold legs; split; swap; /-> h✝ : ¬∀ (a : Fin 5), x a ≠ z  ⊢ Dual.a 0 = ENNReal.ofReal 0 -/ simp
  --> h✝ : ∀ (a : Fin 5), x a ≠ z
  --> ⊢ (powers bag (leg x z)).a = ENNReal.ofReal (rexp (∑ i ∈ range 10, ↑(amount bag ↑i) * legLog x z ↑i))
  rw [powers, Dual.prod_a, exp_sum, ENNReal.ofReal_prod_of_nonneg fun _ _ => exp_nonneg _]
  --> ⊢ ∏ i ∈ range 10, (leg x z ↑i ^ (amount bag ↑i).toNat).a = ∏ i ∈ range 10, ENNReal.ofReal (rexp (↑(amount bag ↑i) * legLog x z ↑i))
  congr! with i
  --> i : ℕ;  a✝ : i ∈ range 10
  --> ⊢ (leg x z ↑i ^ (amount bag ↑i).toNat).a = ENNReal.ofReal (rexp (↑(amount bag ↑i) * legLog x z ↑i))
  lift amount bag i to ℕ using amount_nonneg with n
  --> n : ℕ  ⊢ (leg x z ↑i ^ (↑n).toNat).a = ENNReal.ofReal (rexp (↑↑n * legLog x z ↑i))
  simp [pow_eq, exp_nat_mul, legLog, exp_log env_pos, leg, maj, size]

abbrev atoms (E : Env) (book s t : ℤ) : ℤ → ℤ := kept s fun id => atomVal (atomData book id) (kept t (normLog E book))

structure View (E : Env) (x : Fin 5 → V) (book : ℤ) : Prop extends ok : Ok where
  card : bookJ book = E.j
  row (a b : ℤ) (_ : (0 ≤ a ∧ a < E.j) ∧ (0 ≤ b ∧ b < E.j) ∧ a ≠ b) : RowOk 0 (E.row (edge a b)) (pt x a - pt x b)
  book : BookOk book (bookJ book)

namespace View
variable (h : View E x book)
include h

theorem legLog_nonpos : legLog x z i ≤ 0 := log_nonpos env_nonneg h.env_le_one

theorem centre (k : NormOk book i) (ha : 0 ≤ a ∧ a < 5) (n : normData book i a ≠ 0) (pos : ∀ z, 0 ≤ W z)
    (le : ∀ z ∈ S, ∀ b : ℕ, b < 5 → normData book i b ≠ 0 → W z ≤ half (pt x a - pt x b) (pt x a - z)) :
    ∑ z ∈ S, W z * exp (exponent (normRank book i) * ∑ l ∈ range 10, amount (bagOf book i) l * legLog x z l) ≤ ex (centre E book (normData book i a)) := by
  have ⟨lt, unit, terms, budget⟩ := when_iff.1 (k.2.at a) n
  --> lt : a < bookJ book;  unit : (sumTerms book (normData book i a) fun x => 1) = 60480
  --> terms : All (bits (normData book i a) 15 4) fun k => TermOk book i a (termData book (bits (normData book i a) 0 15 + k))
  --> budget : All 10 fun leg => sumTerms book (normData book i a) (spent a leg) ≤ 60480 * (↑(exponent (normRank book i)) * amount (bagOf book i) leg)
  have e (l) : ex l = exp (l * (log 2 / 256)) := by rw [ex, rpow_def_of_pos two_pos]; /-> ⊢ rexp (log 2 * (↑l / 256)) = rexp (↑l * (log 2 / 256)) -/ ring_nf
  generalize normData book i a = w at unit terms budget
  --> w : ℤ;  unit : (sumTerms book w fun x => 1) = 60480
  --> terms : All (bits w 15 4) fun k => TermOk book i a (termData book (bits w 0 15 + k))
  --> budget : All 10 fun leg => sumTerms book w (spent a leg) ≤ …  ⊢ … ≤ ex (Atom.centre E book w)
  simp only [Atom.centre, sumTerms, sumTo, ZC.dyn, mul_one, e] at unit ⊢
  --> unit : ∑ i ∈ range (bits w 15 4).toNat, termWeight (termData book (bits w 0 15 + ↑i)) = 60480
  --> ⊢ … ≤ rexp (↑((∑ i ∈ range (bits w 15 4).toNat, termWeight (termData book (bits w 0 15 + ↑i)) * pairTable (256 * ZC.sel (termEdge (termData book (bits w 0 15 + ↑i)) < 10) (E.row (termEdge (termData book (bits w 0 15 + ↑i)))) 0 + termKind (termData book (bits w 0 15 + ↑i))).toNat) / 60480 + 1) * (log 2 / 256))
  set t := fun k : ℕ => termData book (bits w 0 15 + k)
  refine jensen (θ := (termWeight <| t ·)) (N := 60480) (s := range (bits w 15 4).toNat) (g := fun k z => ∑ l ∈ range 10, spent a l (t k) * legLog x z l)
    (b := fun k => pairTable (256 * ZC.sel (termEdge (t k) < 10) (E.row (termEdge (t k))) 0 + termKind (t k)).toNat * (log 2 / 256))
    (mod_cast unit) (by simp) (fun _ => Int.cast_nonneg (bits_nonneg ..)) pos (fun u m => ?_) (fun z => ?_) ?_
  --> u : ℕ;  m : u ∈ range (bits w 15 4).toNat
  --> ⊢ ∑ z ∈ S, W z * rexp (∑ l ∈ range 10, ↑(spent a (↑l) (t u)) * legLog x z ↑l) ≤ rexp (↑(pairTable (256 * ZC.sel (termEdge (t u) < 10) (E.row (termEdge (t u))) 0 + termKind (t u)).toNat) * (log 2 / 256))
  · have ok : TermOk book i a (t u) := terms.at u (by simpa using m)
    generalize t u = t at ok
    --> t : ℤ;  ok : TermOk book i a t
    --> ⊢ ∑ z ∈ S, W z * rexp (∑ l ∈ range 10, ↑(spent a (↑l) t) * legLog x z ↑l) ≤ rexp (↑(pairTable (256 * ZC.sel (termEdge t < 10) (E.row (termEdge t)) 0 + termKind t).toNat) * (log 2 / 256))
    obtain ⟨hκ, hb, nb, he⟩ := ok
    --> hκ : termKind t < nKinds;  hb : termEnd t < 5;  nb : normData book i (termEnd t) ≠ 0
    --> he : termEdge t = if termEnd t = a then 10 else edge a (termEnd t)
    obtain ⟨b, eb⟩ := Int.eq_ofNat_of_zero_le (a := termEnd t) (bits_nonneg ..)
    --> b : ℕ;  eb : termEnd t = ↑b
    have := (when_iff.1 (k.2.at (termEnd t)) nb).1; have := h.card
    --> this✝ : termEnd t < bookJ book;  this : bookJ book = E.j
    have pick (a : ℤ) (ha : 0 ≤ a ∧ a < 5) (k z) : exp (∑ l ∈ range 10, ZC.sel (2 * a + kindLeg (termKind t) k = l) (kindPower (termKind t) k) 0 * legLog x z l) =
        env (legType (kindLeg (termKind t) k)) (pt x a - z) ^ (kindPower (termKind t) k).toNat := by
      have : 0 ≤ kindLeg (termKind t) k ∧ kindLeg (termKind t) k < 2 := bits_mem ..
      lift kindPower (termKind t) k to ℕ using bits_nonneg .. with n
      --> n : ℕ
      --> ⊢ rexp (∑ x_1 ∈ range 10, ↑(ZC.sel (2 * a + kindLeg (termKind t) k = ↑x_1) (↑n) 0) * legLog x z ↑x_1) = … ^ (↑n).toNat
      rw [sum_eq_single_of_mem (2 * a + kindLeg (termKind t) k).toNat (mem_range.2 (by omega)) fun _ _ _ => by rw [ZC.sel, if_neg (by omega)]; /-> x✝¹ : x✝² ∈ range 10;  x✝ : x✝² ≠ (2 * a + kindLeg (termKind t) k).toNat  ⊢ ↑0 * legLog x z ↑x✝² = 0 -/ simp,
        ZC.sel, if_pos (by omega), Int.cast_natCast, exp_nat_mul, legLog, exp_log env_pos, legType, legType]
      --> ⊢ env (7 * (↑(2 * a + kindLeg (termKind t) k).toNat % 2)) (pt x (↑(2 * a + kindLeg (termKind t) k).toNat / 2) - z) ^ n = env (7 * (kindLeg (termKind t) k % 2)) (pt x a - z) ^ (↑n).toNat
      refine congrArg₂ (fun u v => env u (pt x v - z) ^ n) ?_ ?_ <;> omega
    refine le_trans (sum_le_sum fun z m => ?_) (((sum_map ..).ge.trans (h.pair (κ := termKind t) (r := pt x a - pt x b) ⟨bits_nonneg .., hκ⟩ ?_
      (S.map (Equiv.subLeft (pt x a)).toEmbedding))).trans_eq (e _))
    --> z : V;  m : z ∈ S
    --> ⊢ … ≤ half (pt x a - pt x ↑b) ((Equiv.subLeft (pt x a)).toEmbedding z) * (env (legType (kindLeg (termKind t) 0)) ((Equiv.subLeft (pt x a)).toEmbedding z) ^ (kindPower (termKind t) 0).toNat * env (legType (kindLeg (termKind t) 1)) (pt x a - pt x ↑b - (Equiv.subLeft (pt x a)).toEmbedding z) ^ (kindPower (termKind t) 1).toNat)
    · simp only [spent, Int.cast_add, add_mul, sum_add_distrib, exp_add]
      --> ⊢ W z * (rexp (∑ x_1 ∈ range 10, ↑(ZC.sel (2 * a + kindLeg (termKind t) 0 = ↑x_1) (kindPower (termKind t) 0) 0) * legLog x z ↑x_1) * rexp (∑ x_1 ∈ range 10, ↑(ZC.sel (2 * termEnd t + kindLeg (termKind t) 1 = ↑x_1) (kindPower (termKind t) 1) 0) * legLog x z ↑x_1)) ≤ …
      grw [le z m b (by omega) (eb ▸ nb), pick a ha, pick _ (by omega), eb]
      --> ⊢ half (pt x a - pt x ↑b) (pt x a - z) * (env (legType (kindLeg (termKind t) 0)) (pt x a - z) ^ (kindPower (termKind t) 0).toNat * env (legType (kindLeg (termKind t) 1)) (pt x ↑b - z) ^ (kindPower (termKind t) 1).toNat) ≤ …
      simp only [Equiv.coe_toEmbedding, Equiv.subLeft_apply, sub_sub_sub_cancel_left]
      --> ⊢ … ≤ half (pt x a - pt x ↑b) (pt x a - z) * (env (legType (kindLeg (termKind t) 0)) (pt x a - z) ^ (kindPower (termKind t) 0).toNat * env (legType (kindLeg (termKind t) 1)) (z - pt x ↑b) ^ (kindPower (termKind t) 1).toNat)
      rw [← neg_sub _ z, neg_eq_smul, env_smul]
    --> ⊢ RowOk 0 (ZC.sel (termEdge t < 10) (E.row (termEdge t)) 0) (pt x a - pt x ↑b) ∨ pt x a - pt x ↑b = 0 ∧ … = rowOf 0
    split_ifs at he with c
    --> c : termEnd t = a;  he : termEdge t = 10
    · exact .inr ⟨by rw [← c, eb, sub_self], by rw [he]; /-> ⊢ ZC.sel (10 < 10) (E.row 10) 0 = rowOf 0 -/ rfl⟩
    --> c : ¬termEnd t = a;  he : termEdge t = edge a (termEnd t)
    rw [ZC.sel, he, eb, if_pos]
    --> ⊢ RowOk 0 (E.row (edge a ↑b)) (pt x a - pt x ↑b) ∨ pt x a - pt x ↑b = 0 ∧ E.row (edge a ↑b) = rowOf 0
    · exact .inl (h.row a b (by omega))
    --> ⊢ edge a ↑b < 10
    have : max a b * (max a b - 1) ≤ 4 * 3 := by gcongr <;> omega
    unfold edge; /-> ⊢ max a ↑b * (max a ↑b - 1) / 2 + min a ↑b < 10 -/ omega
  --> z : V
  --> ⊢ 60480 * … ≤ ∑ k ∈ range (bits w 15 4).toNat, ↑(termWeight (t k)) * ∑ l ∈ range 10, ↑(spent a (↑l) (t k)) * legLog x z ↑l
  · simp only [mul_sum, sum_comm (t := range 10), ← mul_assoc, ← sum_mul]
    --> ⊢ ∑ x_1 ∈ range 10, 60480 * ↑(exponent (normRank book i)) * ↑(amount (bagOf book i) ↑x_1) * legLog x z ↑x_1 ≤ ∑ x_1 ∈ range 10, (∑ i ∈ range (bits w 15 4).toNat, ↑(termWeight (t i)) * ↑(spent a (↑x_1) (t i))) * legLog x z ↑x_1
    refine sum_le_sum fun l m => mul_le_mul_of_nonpos_right ?_ h.legLog_nonpos
    --> l : ℕ;  m : l ∈ range 10
    --> ⊢ ∑ i ∈ range (bits w 15 4).toNat, ↑(termWeight (t i)) * ↑(spent a (↑l) (t i)) ≤ … * ↑(amount (bagOf book i) ↑l)
    have := budget.at l (by simp_all only [mem_range]; /-> m : l < 10  ⊢ 0 ≤ ↑l ∧ ↑l < 10 -/ omega)
    --> this : sumTerms book w (spent a ↑l) ≤ 60480 * (↑(exponent (normRank book i)) * amount (bagOf book i) ↑l)
    rw [mul_assoc]; /-> ⊢ … ≤ 60480 * (↑(exponent (normRank book i)) * ↑(amount (bagOf book i) ↑l)) -/ norm_cast
  --> ⊢ ∑ k ∈ range (bits w 15 4).toNat, ↑(termWeight (t k)) * (↑(pairTable (256 * ZC.sel (termEdge (t k) < 10) (E.row (termEdge (t k))) 0 + termKind (t k)).toNat) * (log 2 / 256)) ≤ 60480 * …
  · simp only [← mul_assoc, ← sum_mul]
    --> ⊢ (∑ i ∈ range (bits w 15 4).toNat, ↑(termWeight (t i)) * ↑(pairTable (256 * ZC.sel (termEdge (t i) < 10) (E.row (termEdge (t i))) 0 + termKind (t i)).toNat)) * (log 2 / 256) ≤ 60480 * … * (log 2 / 256)
    gcongr; norm_cast; simp only [t]; omega

theorem norm (hi : 0 ≤ i ∧ i < bookSize book 0) : Rank (normRank book i) (legs x (bagOf book i) · |>.a) (xp (normLog E book i)) := by
  have k := h.book.1.at i
  --> k : NormOk book i
  have le := le_logSum (Atom.centre E book) (normData book i ·) (normInit book i) 5
  --> le : ex (normInit book i) + ∑ i_1 ∈ range 5 with normData book i ↑i_1 ≠ 0, ex (Atom.centre E book (normData book i ↑i_1)) ≤ ex (logSum (Atom.centre E book) (fun x => normData book i ↑x) (normInit book i) 5)
  have ⟨p, l⟩ : (0 < exponent (normRank book i) ∧ min (normRank book i) 2 ≤ max (3 - exponent (normRank book i) : ℤ) 0) ∧
      logSum (Atom.centre E book) (normData book i ·) (normInit book i) 5 ≤ exponent (normRank book i) * normLog E book i := by
    simp only [exponent, normLog, ZC.sel]; split_ifs <;> omega
  grw [l, ex_mul] at le
  --> le : … ≤ ex (normLog E book i) ^ exponent (normRank book i)
  simp only [legs_a]
  --> ⊢ Rank (normRank book i) (fun x_1 => ENNReal.ofReal (if ∀ (a : Fin 5), x a ≠ x_1 then rexp (∑ i_1 ∈ range 10, ↑(amount (bagOf book i) ↑i_1) * legLog x x_1 ↑i_1) else 0)) (xp (normLog E book i))
  obtain c | c := k.1; swap
  --> c : normRank book i = 0 ∧ normInit book i = 0
  · refine ⟨fun z => ENNReal.ofReal_mono ((ite_le_one (exp_le_one_iff.2 (sum_nonpos fun _ _ =>
      mul_nonpos_of_nonneg_of_nonpos (by simp) h.legLog_nonpos)) zero_le_one).trans ?_), by omega⟩
    --> z : V  ⊢ 1 ≤ ex (normLog E book i)
    grw [← one_le_pow_iff_of_nonneg (by simp) p.1.ne', ← le]; /-> ⊢ 1 ≤ ex (normInit book i) + ∑ i_1 ∈ range 5 with normData book i ↑i_1 ≠ 0, ex (Atom.centre E book (normData book i ↑i_1)) -/ simp [c, sum_nonneg]
  --> c : ¬All 5 fun x => normData book i x = 0
  set C := {a ∈ range 5 | normData book i (a : ℕ) ≠ 0}
  choose w pos one hw using voronoi (s := C) (by simpa [All, count, C, Finset.Nonempty, sum_eq_zero_iff_of_nonneg, ite_nonneg] using c) (pt x ·)
  --> w : V → ℕ → ℝ;  pos : ∀ (z : V) (a : ℕ), 0 ≤ w z a;  one : ∀ (z : V), ∑ a ∈ C, w z a = 1
  --> hw : ∀ (z : V) (a b : ℕ), b ∈ C → pt x ↑a ≠ z → w z a ≤ half (pt x ↑a - pt x ↑b) (pt x ↑a - z)
  refine .of_lp (.of_real p.1 (fun _ => by positivity) (by simp) fun S => ?_) p
  --> S : Finset V
  --> ⊢ ∑ z ∈ S, (if ∀ (a : Fin 5), x a ≠ z then rexp (∑ i_1 ∈ range 10, ↑(amount (bagOf book i) ↑i_1) * legLog x z ↑i_1) else 0) ^ exponent (normRank book i) ≤ ex (normLog E book i) ^ exponent (normRank book i)
  simp only [ite_pow, zero_pow p.1.ne', ← sum_filter, ← exp_nat_mul]
  --> ⊢ ∑ a ∈ S with ∀ (a_1 : Fin 5), x a_1 ≠ a, rexp (↑(exponent (normRank book i)) * ∑ i_1 ∈ range 10, ↑(amount (bagOf book i) ↑i_1) * legLog x a ↑i_1) ≤ …
  grw [← le, ← ex_nonneg, ← sum_le_sum fun a (m : a ∈ C) => h.centre (S := {z ∈ S | ∀ a, x a ≠ z}) k (by grind) (mem_filter.1 m).2 (pos · a)
    fun z m b l n => hw z a b (by simp [C, l, n]) ((mem_filter.1 m).2 _), sum_comm]
  --> ⊢ … ≤ 0 + ∑ y ∈ S with ∀ (a : Fin 5), x a ≠ y, ∑ x_1 ∈ C, w y x_1 * rexp (↑(exponent (normRank book i)) * ∑ l ∈ range 10, ↑(amount (bagOf book i) ↑l) * legLog x y ↑l)
  simp only [← sum_mul, one, one_mul, zero_add, le_refl]

theorem atom (hi : 0 ≤ i ∧ i < bookSize book 1) (e : w = atoms E book a t i) (g : Good w) :
    Plain (atomRank book i 10) (legs x (atomBag book i)) (sz w) ∧ Rank (atomRank book i 11) (legs x (atomBag book i) · |>.a) (xp (logC w)) := by
  have ok := h.book.2.1.at i
  --> ok : All 12 (AtomOk book i)
  let f (k : ℕ) (z) := if ∀ a, x a ≠ z then ∏ l ∈ range 10, leg x z l ^ ((amount (atomBag book i) l).toNat - if l = k then 1 else 0) else 0
  have R (k : ℕ) (l : k < 12) {c} (hc : c ≤ xp (atomData book i k / 2 ^ 12)) :
      Rank (atomRank book i k) (fun z => c * (f k z).a) (xp (kept t (normLog E book) (atomNorm book i k) + atomData book i k / 2 ^ 12)) ∨
        k < 10 ∧ amount (atomBag book i) k = 0 := by
    refine or_iff_not_imp_right.2 fun n => ?_
    --> n : ¬(k < 10 ∧ amount (atomBag book i) ↑k = 0)
    --> ⊢ Rank (atomRank book i ↑k) (fun z => c * (f k z).a) (xp (kept t (normLog E book) (atomNorm book i ↑k) + atomData book i ↑k / 2 ^ 12))
    have ⟨a, _, _, b⟩ := when_iff.1 (ok.at k) (by omega)
    --> e : w = atoms E book a✝ t i;  a : atomNorm book i ↑k < bookSize book 0
    --> left✝¹ : ↑k = 11 ∨ atomRank book i ↑k = atomRank book i 10
    --> left✝ : 10 ≤ ↑k ∨ atomData book i ↑k ≠ 0 ∧ lg (amount (atomBag book i) ↑k) + bMax (legType ↑k) ≤ atomData book i ↑k / 2 ^ 12
    --> b : All 10 fun leg => amount (bagOf book (atomNorm book i ↑k)) leg = amount (atomBag book i) leg - ZC.sel (leg = ↑k) 1 0
    rw [kept_eq (by unfold atomNorm; omega), add_comm, xp_add]
    --> ⊢ Rank (atomRank book i ↑k) (fun z => c * (f k z).a) (xp (atomData book i ↑k / 2 ^ 12) * xp (normLog E book (atomNorm book i ↑k)))
    refine ((Rank.const le_rfl).mul (n := atomRank book i k) (h.norm ⟨by unfold atomNorm; omega, a⟩) (by simp [atomRank])).mono fun z => mul_le_mul' hc (le_of_eq ?_)
    --> z : V  ⊢ (f k z).a = (legs x (bagOf book (atomNorm book i ↑k)) z).a
    exact congrArg _ (if_congr .rfl (prod_congr rfl fun l m => congrArg _ (by rw [mem_range] at m; rw [b.at l, ZC.sel]; split_ifs <;> omega)) rfl)
  have top (k : ℕ) (l : k = 10 ∨ k = 11) := ((R k (by omega) (c := 1) (by simp [xp, atomData]; omega)).resolve_right (by omega)).mono
    (g := (legs x (atomBag book i) · |>.a)) (fun z => by simp +contextual only [f, legs, powers, show ∀ l ∈ range 10, l ≠ k by grind, if_false, Nat.sub_zero, one_mul, le_refl]) le_rfl (le_max_left ..)
  --> top : ∀ (k : ℕ), k = 10 ∨ k = 11 → Rank (atomRank book i ↑k) (fun x_1 => (legs x (atomBag book i) x_1).a) (xp (kept t (normLog E book) (atomNorm book i ↑k) + atomData book i ↑k / 2 ^ 12))
  rw [atoms, kept_eq (by unfold bookSize at hi; omega)] at e; subst e
  --> g : Good (atomVal (atomData book i) (kept t (normLog E book)))
  --> ⊢ Plain (atomRank book i 10) (legs x (atomBag book i)) (sz (atomVal (atomData book i) (kept t (normLog E book)))) ∧ Rank (atomRank book i 11) … (xp (logC (atomVal (atomData book i) (kept t (normLog E book)))))
  have ⟨_, a, b⟩ := g.triple
  --> left✝ : ZC.share (fun word => kept t (normLog E book) (word % 2 ^ 12) + word / 2 ^ 12) (atomData book i 10) < 2 ^ 15
  refine ⟨.mono ⟨top 10 (by simp), ?_⟩ (fun _ => le_rfl) a (le_max_left ..), (top 11 (by simp)).mono (by simp) b (le_max_left ..)⟩
  --> ⊢ Rank (atomRank book i 10) (fun x_1 => (legs x (atomBag book i) x_1).b) { a := xp (ZC.share (fun word => kept t (normLog E book) (word % 2 ^ 12) + word / 2 ^ 12) (atomData book i 10)), b := xp (logSum (ZC.share fun word => kept t (normLog E book) (word % 2 ^ 12) + word / 2 ^ 12) (fun x => atomData book i ↑x) (-2 ^ 18) 10) }.b
  let C := {k ∈ range 10 | amount (atomBag book i) (k : ℕ) ≠ 0}
  have c (k) (m : k ∈ C) : k < 10 ∧ amount (atomBag book i) k ≠ 0 := by simpa [C] using m
  refine (Rank.total (s := C) (f := fun k z => (amount (atomBag book i) k).toNat * xp (bMax (legType k)) * (f k z).a) fun k m => ?_).mono (fun z => ?_)
    ((ENNReal.ofReal_sum_of_nonneg fun _ _ => ex_nonneg _).ge.trans (ENNReal.ofReal_mono (le_trans (le_add_of_nonneg_of_le (by simp)
      (sum_le_sum_of_subset_of_nonneg (fun k m => ?_) (by simp))) (le_logSum ..)))) (le_max_left ..)
  --> k : ℕ;  m : k ∈ C
  --> ⊢ Rank (atomRank book i 10) (fun z => ↑(amount (atomBag book i) ↑k).toNat * xp (bMax (legType ↑k)) * (f k z).a) (ENNReal.ofReal (ex (ZC.share … (atomData book i ↑k))))
  · have := c k m
    --> this : k < 10 ∧ amount (atomBag book i) ↑k ≠ 0
    have ⟨_, r, l, _⟩ := when_iff.1 (ok.at k) (by omega)
    --> left✝ : atomNorm book i ↑k < bookSize book 0;  r : ↑k = 11 ∨ atomRank book i ↑k = atomRank book i 10
    --> l : 10 ≤ ↑k ∨ atomData book i ↑k ≠ 0 ∧ lg (amount (atomBag book i) ↑k) + bMax (legType ↑k) ≤ atomData book i ↑k / 2 ^ 12
    --> right✝ : All 10 fun leg => amount (bagOf book (atomNorm book i ↑k)) leg = amount (atomBag book i) leg - ZC.sel (leg = ↑k) 1 0
    rw [← r.resolve_left (by omega)]
    --> ⊢ Rank (atomRank book i ↑k) … …
    refine (R k (by omega) ?_).resolve_right (by omega)
    --> ⊢ ↑(amount (atomBag book i) ↑k).toNat * xp (bMax (legType ↑k)) ≤ xp (atomData book i ↑k / 2 ^ 12)
    grw [← (l.resolve_left (by omega)).2, xp_add, xp.eq_1 (lg _), ← le_lg (by unfold amount field; /-> ⊢ atomBag book i / ↑(pow2 (5 * (↑k).toNat)) % 2 ^ 5 ≤ 2 ^ 70 -/ omega)]
    --> ⊢ … ≤ ENNReal.ofReal ↑(amount (atomBag book i) ↑k) * xp (bMax (legType ↑k))
    lift amount (atomBag book i) k to ℕ using amount_nonneg with n; /-> n : ℕ;  this : k < 10 ∧ ↑n ≠ 0;  l : 10 ≤ ↑k ∨ atomData book i ↑k ≠ 0 ∧ lg ↑n + bMax (legType ↑k) ≤ atomData book i ↑k / 2 ^ 12  ⊢ ↑(↑n).toNat * xp (bMax (legType ↑k)) ≤ ENNReal.ofReal ↑↑n * xp (bMax (legType ↑k)) -/ simp
  --> z : V
  --> ⊢ (legs x (atomBag book i) z).b ≤ ∑ k ∈ C, ↑(amount (atomBag book i) ↑k).toNat * xp (bMax (legType ↑k)) * (f k z).a
  · unfold legs f; split; swap; /-> h✝ : ¬∀ (a : Fin 5), x a ≠ z  ⊢ Dual.b 0 ≤ ∑ x ∈ C, ↑(amount (atomBag book i) ↑x).toNat * xp (bMax (legType ↑x)) * Dual.a 0 -/ simp
    --> h✝ : ∀ (a : Fin 5), x a ≠ z
    --> ⊢ (powers (atomBag book i) (leg x z)).b ≤ ∑ x_1 ∈ C, ↑(amount (atomBag book i) ↑x_1).toNat * xp (bMax (legType ↑x_1)) * (∏ l ∈ range 10, leg x z ↑l ^ ((amount (atomBag book i) ↑l).toNat - if l = x_1 then 1 else 0)).a
    rw [powers, leibniz, sum_filter_of_ne (by simp +contextual [ne_of_gt])]
    --> ⊢ ∑ k ∈ range 10, ↑(amount (atomBag book i) ↑k).toNat * (leg x z ↑k).b * (∏ i_1 ∈ range 10, leg x z ↑i_1 ^ ((amount (atomBag book i) ↑i_1).toNat - if i_1 = k then 1 else 0)).a ≤ ∑ x_1 ∈ range 10, …
    gcongr; /-> k : ℕ;  a✝ : k ∈ range 10  ⊢ (leg x z ↑k).b ≤ xp (bMax (legType ↑k)) -/ exact xp_mono bLog_le
  --> k : ℕ;  m : k ∈ C  ⊢ k ∈ {i_1 ∈ range 10 | atomData book i ↑i_1 ≠ 0}
  · have := c k m
    --> this : k < 10 ∧ amount (atomBag book i) ↑k ≠ 0
    have := (when_iff.1 (ok.at k) (by omega)).2.2.1
    --> this : 10 ≤ ↑k ∨ atomData book i ↑k ≠ 0 ∧ lg (amount (atomBag book i) ↑k) + bMax (legType ↑k) ≤ atomData book i ↑k / 2 ^ 12
    simp only [mem_filter, mem_range]; /-> ⊢ k < 10 ∧ atomData book i ↑k ≠ 0 -/ omega

end View

end DP.Atom

end
end

section -- Circ.Top
/-! What the checks say about tops. -/

set_option autoImplicit false

noncomputable section

namespace DP.Circ
open Alg Finset

variable [Ext] {α R : Type} [CommSemiring R] {M : Model α R} {x : Fin 5 → α} {j l m p q s t : ℤ} {i : ℕ}

theorem Undirected.colour (h : Undirected M) (c : ℤ) (y z : α) : (colour c).eval M y z = (colour c).eval M z y := by
  simp [Line.eval, DP.colour, List.range_succ, elemOf, h.1 _ y z, h.2 y z]

theorem LinesMoved.eq (h : LinesMoved j l m p) (hj : 2 ≤ j ∧ j ≤ 5) (hp : 0 ≤ p ∧ p < nPerms j) (hM : Undirected M) :
    linesIn M j (x ∘ perm p) l = linesIn M j x m := by
  obtain ⟨π, lt⟩ := perm_moves hj hp
  --> π : Function.Bijective (perm p);  lt : ∀ (a : Fin 5), ↑↑(perm p a) < j ↔ ↑↑a < j
  have e (a b : Fin 5) (_ : a ≤ b) (_ : b.1 < j) := ((h.2.at b).at a).symm
  --> e : ∀ (a b : Fin 5), a ≤ b → ↑↑b < j → linesAt j l ↑↑a ↑↑b = linesAt j m (min (permAt p ↑↑a) (permAt p ↑↑b)) (max (permAt p ↑↑a) (permAt p ↑↑b))
  simp only [← coe_perm] at e
  --> e : ∀ (a b : Fin 5), a ≤ b → ↑↑b < j → linesAt j l ↑↑a ↑↑b = linesAt j m (min ↑↑(perm p a) ↑↑(perm p b)) (max ↑↑(perm p a) ↑↑(perm p b))
  rw [linesIn, linesIn, h.1, prod_mul_distrib, prod_mul_distrib, prod_filter, prod_filter, prod_filter, prod_filter]
  generalize @perm 5 p = f at *
  --> f : Fin 5 → Fin 5;  π : Function.Bijective f;  lt : ∀ (a : Fin 5), ↑↑(f a) < j ↔ ↑↑a < j
  --> e : ∀ (a b : Fin 5), a ≤ b → ↑↑b < j → linesAt j l ↑↑a ↑↑b = linesAt j m (min ↑↑(f a) ↑↑(f b)) (max ↑↑(f a) ↑↑(f b))
  --> ⊢ (long)
  clear h
  refine congrArg _ (congrArg₂ _ ?_ ?_)
  --> ⊢ (∏ a, if ↑↑a < j then Dual.const (M.sig ((x ∘ f) a) ^ (linesAt j l ↑↑a ↑↑a).toNat) else 1) = ∏ a, if ↑↑a < j then Dual.const (M.sig (x a) ^ (linesAt j m ↑↑a ↑↑a).toNat) else 1
  · exact Fintype.prod_bijective f π _ _ fun a => by simp +contextual [lt, e]
  --> ⊢ (∏ a, if ↑↑a < j then ∏ a_1 with a_1 < a, Line.eval M (colour (linesAt j l ↑↑a_1 ↑↑a)) ((x ∘ f) a_1) ((x ∘ f) a) else 1) = ∏ a, if ↑↑a < j then ∏ a_1 with a_1 < a, Line.eval M (colour (linesAt j m ↑↑a_1 ↑↑a)) (x a_1) (x a) else 1
  refine Eq.trans ?_ (.trans (prod_pairs π.1 (F := fun a b => if b.1 < j then (colour (linesAt j l a b)).eval M (x (f a)) (x (f b)) else 1)
    (G := fun a b => if b.1 < j then (colour (linesAt j m a b)).eval M (x a) (x b) else 1) fun a b h => ?_) ?_) <;> try simp only [prod_ite_irrel, prod_const_one, Function.comp]
  --> a b : Fin 5;  h : a < b
  --> ⊢ (if ↑↑b < j then Line.eval M (colour (linesAt j l ↑↑a ↑↑b)) (x (f a)) (x (f b)) else 1) = if ↑↑(max (f a) (f b)) < j then Line.eval M (colour (linesAt j m ↑↑(min (f a) (f b)) ↑↑(max (f a) (f b)))) (x (min (f a) (f b))) (x (max (f a) (f b))) else 1
  refine if_ctx_congr (by have := lt a; have := lt b; rw [Fin.coe_max]; omega) (fun k => ?_) fun _ => rfl
  --> k : ↑↑(max (f a) (f b)) < j
  --> ⊢ Line.eval M (colour (linesAt j l ↑↑a ↑↑b)) (x (f a)) (x (f b)) = Line.eval M (colour (linesAt j m ↑↑(min (f a) (f b)) ↑↑(max (f a) (f b)))) (x (min (f a) (f b))) (x (max (f a) (f b)))
  rw [e a b h.le ((lt b).1 (by rw [Fin.coe_max] at k; /-> k : ↑(max ↑(f a) ↑(f b)) < j  ⊢ ↑↑(f b) < j -/ omega))]
  --> ⊢ Line.eval M (colour (linesAt j m (min ↑↑(f a) ↑↑(f b)) (max ↑↑(f a) ↑↑(f b)))) (x (f a)) (x (f b)) = …
  obtain h | h := le_total (f a) (f b) <;> simp [h, hM.colour _ (x (f a))]

theorem topOf_trees {S : Type} [AddCommMonoid S] (f : Node j.toNat → S) :
    ((topOf j t).trees.map f).sum = ∑ i ∈ range (nLeaves t).toNat, f (tree _ j (leafRef t i)) := by
  rw [topOf, List.map_map]; /-> ⊢ (List.map (f ∘ fun i => tree j.toNat j (leafRef t i)) (List.range (nLeaves t).toNat)).sum = … -/ rfl

theorem sum_circuit {S : Type} [AddCommMonoid S] (f : Term → S) :
    (circuit.map f).sum = ∑ s ∈ range 4, ∑ t ∈ sector s, f (termOf (secJ s) t) := by
  simp [circuit, List.range_succ, sum_range_succ, add_assoc]

theorem inSec {s : ℕ} (m : t ∈ sector s) (l : s < 10 := by omega) : InSec s t := ⟨by omega, Nat.cast_lt.2 l, mem_Ico.1 m⟩

theorem forall_circuit {P : Term → Prop} (h : ∀ s t, InSec s t → P (termOf (secJ s) t)) : ∀ t ∈ circuit, P t := by
  simp only [circuit, List.forall_mem_flatMap, List.forall_mem_map, List.mem_range, mem_toList]
  --> ⊢ ∀ a < 4, ∀ j ∈ sector ↑a, P (termOf (secJ ↑a) j)
  exact fun s _ t m => h s t (inSec m)

namespace Ok
variable (h : Ok) (ht : InSec s t)
include h

theorem topStat_eq (hj : 2 ≤ j ∧ j ≤ 5) (hq : 0 ≤ q ∧ q < 7 ∨ q = 9) : topStat j t q = (∑ b, ∑ a with a < b,
    (if q = a.1 ∨ q = b.1 ∨ 5 < q then ((topOf j t).lines a b).total (weight q) else 0) + ((topOf j t).trees.map (treeStat q)).sum : ℕ) := by
  have e (c : Prop) [Decidable c] (l : Line) : (l.map (if c then weight q else 0)).sum = if c then l.total (weight q) else 0 := by
    split <;> simp [Line.total, Pi.zero_def]
  have := sum_topLine (k := j.toNat) (by omega) j (linesRef t) (fun a b => if q = a.1 ∨ q = b.1 ∨ 5 < q then weight q else 0)
    (if 5 < q then 1 else 0) (fun _ => if q = 6 then 1 else 0) fun a b => by simp [weight, ite_apply]; /-> a b : Fin j.toNat  ⊢ ((if q = ↑↑a ∨ q = ↑↑b ∨ 5 < q then if q = 6 then 1 else if q = 9 then 1 else 0 else 0) = if 5 < q then 1 else 0) ∧ (¬q = ↑↑a → ¬q = ↑↑b → q ≤ 5 → ¬q = 6) -/ grind
  --> this : ∑ b, ∑ a with a < b, (List.map (if q = ↑↑a ∨ q = ↑↑b ∨ 5 < q then weight q else 0) (topLine j (linesRef t) ↑a ↑b)).sum = ((linesEps j (linesRef t)).toNat • if 5 < q then 1 else 0) + ∑ b, (((linesAt j (linesRef t) ↑↑b ↑↑b).toNat • if q = 6 then 1 else 0) + ∑ a with a < b, (List.map (if q = ↑↑a ∨ q = ↑↑b ∨ 5 < q then weight q else 0) (colour (linesAt j (linesRef t) ↑↑a ↑↑b))).sum)
  simp only [e] at this
  --> this : (∑ x, ∑ x_1 with x_1 < x, if q = ↑↑x_1 ∨ q = ↑↑x ∨ 5 < q then Line.total (weight q) (topLine j (linesRef t) ↑x_1 ↑x) else 0) = … + ∑ x, (((linesAt j (linesRef t) ↑↑x ↑↑x).toNat • if q = 6 then 1 else 0) + ∑ x_1 with x_1 < x, if q = ↑↑x_1 ∨ q = ↑↑x ∨ 5 < q then Line.total (weight q) (colour (linesAt j (linesRef t) ↑↑x_1 ↑↑x)) else 0)
  rw [topOf_trees, topOf, this]
  --> ⊢ topStat j t q = ↑(((linesEps j (linesRef t)).toNat • if 5 < q then 1 else 0) + ∑ x, (((linesAt j (linesRef t) ↑↑x ↑↑x).toNat • if q = 6 then 1 else 0) + ∑ x_1 with x_1 < x, if q = ↑↑x_1 ∨ q = ↑↑x ∨ 5 < q then Line.total (weight q) (colour (linesAt j (linesRef t) ↑↑x_1 ↑↑x)) else 0) + ∑ i ∈ range (nLeaves t).toNat, treeStat q (tree j.toNat j (leafRef t i)))
  simp [topStat, h.stat_eq (k := j.toNat) (q := q) hj.1 (by omega) (by omega) (by omega), total_colour, sum_range (n := j.toNat),
    show ∀ l a b, 0 ≤ linesAt j l a b by simp [linesAt, Int.emod_nonneg], linesEps, Int.emod_nonneg, filter_gt_eq_Iio]
  --> ⊢ ∑ i, ((if q = 6 then linesAt j (linesRef t) ↑↑i ↑↑i else 0) + ∑ a ∈ range ↑i, if q = ↑a ∨ q = ↑↑i ∨ 5 < q then lineStat (linesAt j (linesRef t) ↑a ↑↑i) q else 0) = ∑ x, ((if q = 6 then linesAt j (linesRef t) ↑↑x ↑↑x else 0) + ∑ x_1 < x, if q = ↑↑x_1 ∨ q = ↑↑x ∨ 5 < q then lineStat (linesAt j (linesRef t) ↑↑x_1 ↑↑x) q else 0)
  simp only [← Nat.Iio_eq_range, ← Fin.map_valEmbedding_Iio, sum_map]; /-> ⊢ ∑ x, (… + ∑ x_1 < x, if q = ↑(Fin.valEmbedding x_1) ∨ q = ↑↑x ∨ 5 < q then lineStat (linesAt j (linesRef t) ↑(Fin.valEmbedding x_1) ↑↑x) q else 0) = ∑ x, ((if q = 6 then linesAt j (linesRef t) ↑↑x ↑↑x else 0) + …) -/ rfl

theorem refs (s : ℤ) : RefsOk (secJ s) := wrap_eq (secJ_bounds s) ▸ (h.checks.2.1 _).2

include ht

theorem top : Listed (secJ s) t ∧ Balanced (secJ s) t ∧ Copied s t ∧ Weighted s t :=
  have ⟨a, b, _, _⟩ := ht
  (add_sub_cancel (secStart s) t ▸ (All.at (h.checks.2.2 s a b) (t - secStart s) :) :)

theorem root (hi : i < nLeaves t) : RootOk (secJ s) (leafRef t i) :=
  have ⟨_, e⟩ := (h.top ht).1.2.at i
  (e ▸ (h.refs s).1.at _ :)

theorem top_good : (topOf (secJ s) t).Ok ∧ (topOf (secJ s) t).total 1 ≤ 127 := by
  obtain ⟨a, b, c, d, e⟩ := (h.top ht).2.1
  --> a : secJ s + topStat (secJ s) t 5 ≤ 10;  b : topStat (secJ s) t 6 ≤ 127
  --> c : topStat (secJ s) t 6 % 2 = 1;  d : topStat (secJ s) t 9 % 2 = 1
  --> e : All (secJ s) fun q => topStat (secJ s) t q % 2 = 0 ∧ topStat (secJ s) t q ≠ 0
  have hj := secJ_bounds s
  --> hj : 2 ≤ secJ s ∧ secJ s ≤ 5
  have root (i : ℕ) (l) := (h.root ht (i := i) l).1
  --> root : ∀ (i : ℕ), ↑i < nLeaves t → stat (secJ s) (leafRef t i) 7 % 2 = 0 ∧ stat (secJ s) (leafRef t i) 7 ≠ 0
  generalize secJ s = j at *
  --> j : ℤ;  a : j + topStat j t 5 ≤ 10;  b : topStat j t 6 ≤ 127;  c : topStat j t 6 % 2 = 1
  --> d : topStat j t 9 % 2 = 1;  e : All j fun q => topStat j t q % 2 = 0 ∧ topStat j t q ≠ 0
  --> hj : 2 ≤ j ∧ j ≤ 5
  --> root : ∀ (i : ℕ), ↑i < nLeaves t → stat j (leafRef t i) 7 % 2 = 0 ∧ stat j (leafRef t i) 7 ≠ 0
  --> ⊢ (topOf j t).Ok ∧ (topOf j t).total 1 ≤ 127
  have f := treeStat_eq (k := j.toNat) (by omega)
  --> f : ∀ (T : Node j.toNat), (∀ (a : Fin j.toNat), Node.legs a T = treeStat (↑↑a) T) ∧ T.size = treeStat 5 T ∧ Node.total 1 T = treeStat 6 T ∧ T.deg = treeStat 7 T ∧ Node.total Elem.spin T = treeStat 9 T
  simp only [forall_and, ← funext_iff] at f
  --> f : ((fun x x_1 => Node.legs x_1 x) = fun x x_1 => treeStat (↑↑x_1) x) ∧ Node.size = treeStat 5 ∧ Node.total 1 = treeStat 6 ∧ Node.deg = treeStat 7 ∧ Node.total Elem.spin = treeStat 9
  rw [h.topStat_eq hj (by omega)] at a b c d
  --> a : j + ↑((∑ b, ∑ a with a < b, if 5 = ↑↑a ∨ 5 = ↑↑b ∨ 5 < 5 then Line.total (weight 5) ((topOf j t).lines a b) else 0) + (List.map (treeStat 5) (topOf j t).trees).sum) ≤ 10
  --> b : ↑((∑ b, ∑ a with a < b, if 6 = ↑↑a ∨ 6 = ↑↑b ∨ 5 < 6 then Line.total (weight 6) ((topOf j t).lines a b) else 0) + (List.map (treeStat 6) (topOf j t).trees).sum) ≤ 127
  --> c : ↑((∑ b, ∑ a with a < b, if 6 = ↑↑a ∨ 6 = ↑↑b ∨ 5 < 6 then Line.total (weight 6) ((topOf j t).lines a b) else 0) + (List.map (treeStat 6) (topOf j t).trees).sum) % 2 = 1
  --> d : ↑((∑ b, ∑ a with a < b, if 9 = ↑↑a ∨ 9 = ↑↑b ∨ 5 < 9 then Line.total (weight 9) ((topOf j t).lines a b) else 0) + (List.map (treeStat 9) (topOf j t).trees).sum) % 2 = 1
  have (a : Fin j.toNat) : 5 ≠ a.1 ∧ ¬5 < a.1 := by omega
  norm_cast at a b c d
  --> a : j + ↑((∑ x, ∑ x_1 with x_1 < x, if 5 = ↑x_1 ∨ 5 = ↑x ∨ 5 < 5 then Line.total (weight 5) ((topOf j t).lines x_1 x) else 0) + …) ≤ 10
  --> b : (∑ x, ∑ x_1 with x_1 < x, if 6 = ↑x_1 ∨ 6 = ↑x ∨ 5 < 6 then Line.total (weight 6) ((topOf j t).lines x_1 x) else 0) + … ≤ 127
  --> c : ((∑ x, ∑ x_1 with x_1 < x, if 6 = ↑x_1 ∨ 6 = ↑x ∨ 5 < 6 then Line.total (weight 6) ((topOf j t).lines x_1 x) else 0) + …) % 2 = 1
  --> d : ((∑ x, ∑ x_1 with x_1 < x, if 9 = ↑x_1 ∨ 9 = ↑x ∨ 5 < 9 then Line.total (weight 9) ((topOf j t).lines x_1 x) else 0) + …) % 2 = 1
  simp [this, ← f.2.1, ← f.2.2.1, ← f.2.2.2.2, weight, -Nat.cast_list_sum] at a b c d
  --> a : j + ↑(List.map Node.size (topOf j t).trees).sum ≤ 10
  --> b : ∑ x, ∑ x_1 with x_1 < x, Line.total 1 ((topOf j t).lines x_1 x) + (List.map (Node.total 1) (topOf j t).trees).sum ≤ 127
  --> c : (∑ x, ∑ x_1 with x_1 < x, Line.total 1 ((topOf j t).lines x_1 x) + (List.map (Node.total 1) (topOf j t).trees).sum) % 2 = 1
  --> d : (∑ x, ∑ x_1 with x_1 < x, Line.total Elem.spin ((topOf j t).lines x_1 x) + (List.map (Node.total Elem.spin) (topOf j t).trees).sum) % 2 = 1
  refine ⟨⟨by omega, by unfold Top.size; omega, fun i => ?_, fun T m => ?_, d, c⟩, b⟩
  --> i : Fin j.toNat  ⊢ GoodDeg ((topOf j t).deg i)
  · have e := e.at i
    --> e : topStat j t ↑↑i % 2 = 0 ∧ topStat j t ↑↑i ≠ 0
    rw [h.topStat_eq hj (by omega)] at e
    --> e : ↑((∑ b, ∑ a with a < b, if ↑↑i = ↑↑a ∨ ↑↑i = ↑↑b ∨ 5 < ↑↑i then Line.total (weight ↑↑i) ((topOf j t).lines a b) else 0) + (List.map (treeStat ↑↑i) (topOf j t).trees).sum) % 2 = 0 ∧ ↑((∑ b, ∑ a with a < b, if ↑↑i = ↑↑a ∨ ↑↑i = ↑↑b ∨ 5 < ↑↑i then Line.total (weight ↑↑i) ((topOf j t).lines a b) else 0) + (List.map (treeStat ↑↑i) (topOf j t).trees).sum) ≠ 0
    norm_cast at e
    --> e : ((∑ x, ∑ x_1 with x_1 < x, if ↑i = ↑x_1 ∨ ↑i = ↑x ∨ 5 < ↑i then Line.total (weight ↑↑i) ((topOf j t).lines x_1 x) else 0) + …) % 2 = 0 ∧ ¬(∑ x, ∑ x_1 with x_1 < x, if ↑i = ↑x_1 ∨ ↑i = ↑x ∨ 5 < ↑i then Line.total (weight ↑↑i) ((topOf j t).lines x_1 x) else 0) + … = 0
    refine (congrArg GoodDeg ?_).mp e
    --> ⊢ (∑ x, ∑ x_1 with x_1 < x, if ↑i = ↑x_1 ∨ ↑i = ↑x ∨ 5 < ↑i then Line.total (weight ↑↑i) ((topOf j t).lines x_1 x) else 0) + (List.map (treeStat ↑↑i) (topOf j t).trees).sum = (topOf j t).deg i
    rw [Top.deg, funext (congrFun₂ f.1 · i), sum_congr rfl fun b _ => sum_congr rfl fun a m => show _ =
      (if i = a then ((topOf j t).lines a b).total Elem.width else 0) + if i = b then ((topOf j t).lines a b).total Elem.width else 0 from ?_]
    --> ⊢ ∑ b, ∑ a with a < b, ((if i = a then Line.total Elem.width ((topOf j t).lines a b) else 0) + if i = b then Line.total Elem.width ((topOf j t).lines a b) else 0) + … = ∑ b with i < b, Line.total Elem.width ((topOf j t).lines i b) + ∑ a with a < i, Line.total Elem.width ((topOf j t).lines a i) + (List.map (treeStat ↑↑i) (topOf j t).trees).sum
    · simp [sum_add_distrib, -mem_filter, mem_filter_univ, ← sum_filter]
    --> b : Fin j.toNat;  x✝ : b ∈ univ;  a : Fin j.toNat;  m : a ∈ {a | a < b}
    --> ⊢ (if ↑i = ↑a ∨ ↑i = ↑b ∨ 5 < ↑i then Line.total (weight ↑↑i) ((topOf j t).lines a b) else 0) = (if i = a then Line.total Elem.width ((topOf j t).lines a b) else 0) + if i = b then Line.total Elem.width ((topOf j t).lines a b) else 0
    · rw [mem_filter_univ] at m
      --> m : a < b
      rw [weight, if_neg (c := _ = _) (by omega), if_neg (c := _ = _) (by omega)]; /-> ⊢ (if ↑i = ↑a ∨ ↑i = ↑b ∨ 5 < ↑i then … else 0) = (if i = a then … else 0) + if i = b then Line.total Elem.width ((topOf j t).lines a b) else 0 -/ split_ifs <;> omega
  --> T : Node j.toNat;  m : T ∈ (topOf j t).trees  ⊢ T.Ok ∧ GoodDeg T.deg
  · obtain ⟨i, l, rfl⟩ := List.mem_map.1 m
    --> i : ℕ;  l : i ∈ List.range (nLeaves t).toNat;  m : tree j.toNat j (leafRef t i) ∈ (topOf j t).trees
    --> ⊢ (tree j.toNat j (leafRef t i)).Ok ∧ GoodDeg (tree j.toNat j (leafRef t i)).deg
    have := root i (by simpa using l)
    --> this : stat j (leafRef t i) 7 % 2 = 0 ∧ stat j (leafRef t i) 7 ≠ 0
    rw [← h.stat_eq (k := j.toNat) hj.1 (by omega) (by omega) (by omega), ← f.2.2.2.1] at this
    --> this : ↑(tree j.toNat j (leafRef t i)).deg % 2 = 0 ∧ ↑(tree j.toNat j (leafRef t i)).deg ≠ 0
    exact ⟨h.tree_ok hj.1 (by omega) _, by constructor <;> omega⟩

variable (hp : 0 ≤ p ∧ p < nPerms (secJ s)) [DecidableEq α]
include hp

theorem leaf_moved (hi : i < nLeaves t) : nodeIn M (secJ s) x (leafId t p i) = nodeIn M (secJ s) (x ∘ perm p) (leafRef t i) :=
  h.node_moved (secJ_bounds s) hp _ _ (moved (h.root ht hi).2.1 hp)

theorem top_item (hM : Undirected M) (hx : Padded (secJ s) x) : (topOf (secJ s) t).eval M (x ∘ perm p) = itemIn M (secJ s) x t p := by
  have hj := secJ_bounds s
  --> hj : 2 ≤ secJ s ∧ secJ s ≤ 5
  obtain ⟨_, e⟩ := (h.top ht).1.1
  --> left✝ : linesRef t % 2 ^ 20 < nLines (secJ s)
  --> e : listed 1 (secJ s) (linesRef t % 2 ^ 20) = linesRef t
  have l := ((h.refs s).2.at (linesRef t % 2 ^ 20)).at p
  --> l : LinesMoved (secJ s) (listed 1 (secJ s) (linesRef t % 2 ^ 20)) (act (listed 1 (secJ s) (linesRef t % 2 ^ 20)) p) p
  rw [e] at l
  --> l : LinesMoved (secJ s) (linesRef t) (act (linesRef t) p) p
  rw [itemIn, linesId, ← l.eq hj hp hM, prod_congr rfl fun i m => congrArg _ (h.leaf_moved ht hp (by simpa using m))]
  --> ⊢ … = linesIn M (secJ s) (x ∘ perm p) (linesRef t) * ∏ i ∈ range (nLeaves t).toNat, M.dsum (nodeIn M (secJ s) (x ∘ perm p) (leafRef t i))
  clear l e
  generalize secJ s = j at *
  --> j : ℤ;  hp : 0 ≤ p ∧ p < nPerms j;  hx : Padded j x;  hj : 2 ≤ j ∧ j ≤ 5
  --> left✝ : linesRef t % 2 ^ 20 < nLines j
  --> ⊢ Top.eval M (x ∘ perm p) (topOf j t) = linesIn M j (x ∘ perm p) (linesRef t) * ∏ i ∈ range (nLeaves t).toNat, M.dsum (nodeIn M j (x ∘ perm p) (leafRef t i))
  have hk : j.toNat ≤ 5 := by omega
  obtain ⟨π, e⟩ : ∃ π : Equiv.Perm _, perm p = Fin.castLE hk ∘ π := by
    lift p to ℕ using hp.1
    --> p : ℕ;  hp : 0 ≤ ↑p ∧ ↑p < nPerms j  ⊢ ∃ π, perm ↑p = Fin.castLE hk ∘ ⇑π
    exact ⟨_, (perm_equiv hk).choose_spec ⟨p, by simpa [nPerms_fact hj] using hp⟩⟩
  --> π : Equiv.Perm (Fin j.toNat);  e : perm p = Fin.castLE hk ∘ ⇑π
  rw [Top.eval, if_pos (e ▸ fun a b e => π.injective (Fin.castLE_injective hk (hx.inj _ _ (Int.lt_toNat.1 (π a).2) (Int.lt_toNat.1 (π b).2) e)))]
  --> ⊢ (∏ b, ∏ a with a < b, Line.eval M ((topOf j t).lines a b) ((x ∘ perm p) a) ((x ∘ perm p) b)) * (List.map (fun s => M.dsum (Node.eval M (x ∘ perm p) s)) (topOf j t).trees).prod = …
  refine congrArg₂ _ ?_ ?_
  --> ⊢ ∏ b, ∏ a with a < b, Line.eval M ((topOf j t).lines a b) ((x ∘ perm p) a) ((x ∘ perm p) b) = linesIn M j (x ∘ perm p) (linesRef t)
  · refine (prod_topLine (by omega) _ _ _ _ (fun a => .const (M.sig (x (perm p a)))) fun _ _ => ⟨rfl, rfl, rfl⟩).trans (congrArg _ ?_)
    --> ⊢ ∏ b, Dual.const (M.sig (x (perm p b))) ^ (linesAt j (linesRef t) ↑↑b ↑↑b).toNat * ∏ a with a < b, (List.map (Elem.eval M ((x ∘ perm p) a) ((x ∘ perm p) b)) (colour (linesAt j (linesRef t) ↑↑a ↑↑b))).prod = ∏ b with ↑↑b < j, Dual.const (M.sig ((x ∘ perm p) b) ^ (linesAt j (linesRef t) ↑↑b ↑↑b).toNat) * ∏ a with a < b, Line.eval M (colour (linesAt j (linesRef t) ↑↑a ↑↑b)) ((x ∘ perm p) a) ((x ∘ perm p) b)
    rw [prod_filter]
    --> ⊢ … = ∏ a, if ↑↑a < j then Dual.const (M.sig ((x ∘ perm p) a) ^ (linesAt j (linesRef t) ↑↑a ↑↑a).toNat) * ∏ a_1 with a_1 < a, Line.eval M (colour (linesAt j (linesRef t) ↑↑a_1 ↑↑a)) ((x ∘ perm p) a_1) ((x ∘ perm p) a) else 1
    exact prod_pad hk (fun a => by rw [if_pos (by exact Int.lt_toNat.1 a.2), map_pow, filter_gt_eq_Iio, filter_gt_eq_Iio, Fin.prod_Iio_castLE]; rfl)
      fun a _ => if_neg (by omega)
  --> ⊢ (List.map (fun s => M.dsum (Node.eval M (x ∘ perm p) s)) (topOf j t).trees).prod = ∏ i ∈ range (nLeaves t).toNat, M.dsum (nodeIn M j (x ∘ perm p) (leafRef t i))
  · rw [topOf, List.map_map]
    --> ⊢ (List.map (… ∘ fun i => tree j.toNat j (leafRef t i)) (List.range (nLeaves t).toNat)).prod = …
    refine prod_congr (s₁ := range _) rfl fun i _ => congrArg M.dsum (h.node_cut (x := x ∘ perm p) hk (by rw [wrap_eq hj]; /-> i : ℕ;  x✝ : i ∈ range (nLeaves t).toNat  ⊢ j ≤ ↑j.toNat -/ omega)
      (fun y => ⟨fun k a => ?_, fun k _ => k _⟩) _)
    --> i : ℕ;  x✝ : i ∈ range (nLeaves t).toNat;  y : α
    --> k : ∀ (a : Fin j.toNat), (x ∘ perm p) (Fin.castLE hk a) ≠ y;  a : Fin 5  ⊢ (x ∘ perm p) a ≠ y
    replace k (a : Fin 5) (l : a.1 < j) : x a ≠ y := by
      have : x (perm p (π.symm ⟨a, by omega⟩)) ≠ y := k _
      simpa [e] using this
    exact (lt_or_ge _ j).elim (k _) fun l => (hx.pad _ l).trans_ne (k 0 (by simp; /-> l : j ≤ ↑↑(perm p a)  ⊢ 0 < j -/ omega))

end Ok

end DP.Circ

end
end

section -- Circ.Coef
/-! The float coefficients. The definitions mirror reals.txt. -/

set_option autoImplicit false

noncomputable section

namespace DP.Circ
open Alg Kern Real

theorem hq_loops : hq 2 0 = 1 - 4 / π ∧ hq 4 0 = 1 - 8 / 3 / π := by
  have s (q j : ℕ) (h : q < 3 := by omega) := hq_step (rep_all (q + 1) (by omega)).2.2 0 0 j
  --> s : ∀ (q j : ℕ), autoParam (q < 3) hq_loops._auto_1_1 → hq (q + 2) (↑0, ↑j) = stepQ 0 (fun j => hq (q + 1) (↑0, ↑j)) (fun j => hq q (↑0, ↑j)) (q + 2) 0 j
  have k (j : ℕ) := kern_quadrant 0 j
  --> k : ∀ (j : ℕ), Fock.kern (↑0, ↑j) = (if 0 < j ∧ (0 + j) % 2 = 1 then -1 else 1) * oct (max 0 j) (min 0 j)
  have := And.intro (s 0 0) <| And.intro (s 1 1) <| And.intro (s 0 2) <| And.intro (s 2 0) <| And.intro (k 1) (k 3)
  norm_num [stepQ, oct_exact, exactP, exactQ, Fock.delta, Prod.mk_zero_zero] at this
  --> this : hq 2 0 = -Fock.kern (0, 1) - Fock.kern (0, 1) - 1 ∧ hq 3 (0, 1) = hq 2 (0, 2) - Fock.kern (0, 1) ∧ hq 2 (0, 2) = Fock.kern (0, 1) - 3 * Fock.kern (0, 3) ∧ hq 4 0 = (-hq 3 (0, 1) - hq 3 (0, 1)) / 3 - hq 2 0 ∧ Fock.kern (0, 1) = 2 / π + -1 ∧ Fock.kern (0, 3) = -(5 / 3 * (2 / π)) + 1
  simp only [this]
  --> ⊢ -(2 / π + -1) - (2 / π + -1) - 1 = 1 - 4 / π ∧ (-(2 / π + -1 - 3 * (-(5 / 3 * (2 / π)) + 1) - (2 / π + -1)) - (2 / π + -1 - 3 * (-(5 / 3 * (2 / π)) + 1) - (2 / π + -1))) / 3 - (-(2 / π + -1) - (2 / π + -1) - 1) = 1 - 8 / 3 / π
  constructor <;> ring

variable [Ext] [Known]

def realCoef (k e : ℕ) : ℝ := (if k = 0 then Known.lam (e % 32) else (-1) ^ (k + 3) / ((e % 32 : ℕ) * 4 ^ (e % 32))) *
  (((e / 2048 % 562949953421312 : ℕ) - 281474976710656) * ((1 - 4 / π) ^ (e / 32 % 8) * (1 - 8 / 3 / π) ^ (e / 256 % 8)))

def ratio (e f : ℕ) : ℝ := realCoef (f / 2305843009213693952) e / exp (log 2 * (((f / 35184372088832 % 65536 : ℕ) - 32768) / 256))

def coefError (e f : ℕ) : ℝ := max |ratio e f| |17592186044416 * (ratio e f + 1) - (f % 35184372088832 : ℕ) - 0.5|

structure CoefOk : Prop where
  out : ∀ i < Ext.circ 14, let a := Ext.circ 15 % 33554432 + 2 * i; coefError (Ext.circ a) (Ext.circ (a + 1)) ≤ 1

theorem CoefOk.close (hc : CoefOk) (h : Ok) {s t : ℤ} (ht : InSec s t) :
    |coef s t| ≤ ex (coefLog t) ∧ |coefMant t - 2 ^ 58 * (coef s t / ex (coefLog t))| ≤ 2 ^ 14 := by
  obtain ⟨l, hf⟩ := (h.top ht).2.2.2
  --> l : coefId t < nCoefs;  hf : dict (coefId t) 1 = topWord t 0 % 2 ^ 61 + 2 ^ 61 * max (s - 3) 0
  have p : 0 ≤ coefId t := (bits_mem ..).1
  have c := hc.out (coefId t).toNat (by simp [nCoefs, cell] at l; /-> l : coefId t < ↑(Ext.circ 14) % 1048576  ⊢ (coefId t).toNat < Ext.circ 14 -/ omega)
  --> c : let a := Ext.circ 15 % 33554432 + 2 * (coefId t).toNat; coefError (Ext.circ a) (Ext.circ (a + 1)) ≤ 1
  have d (k : ℕ) : dict (coefId t) k = Ext.circ (Ext.circ 15 % 33554432 + 2 * (coefId t).toNat + k) :=
    congrArg (fun i => (Ext.circ i : ℤ)) (by simp [cell]; /-> k : ℕ  ⊢ (↑(Ext.circ 15) % 33554432 + 2 * coefId t + ↑k).toNat = Ext.circ 15 % 33554432 + 2 * (coefId t).toNat + k -/ omega)
  have he := d 0
  --> he : dict (coefId t) ↑0 = ↑(Ext.circ (Ext.circ 15 % 33554432 + 2 * (coefId t).toNat + 0))
  rw [← Nat.cast_one, d] at hf
  --> hf : ↑(Ext.circ (Ext.circ 15 % 33554432 + 2 * (coefId t).toNat + 1)) = …
  dsimp only [Nat.add_zero, Int.cast_ofNat_Int] at c he
  --> c : coefError (Ext.circ (Ext.circ 15 % 33554432 + 2 * (coefId t).toNat)) (Ext.circ (… + 1)) ≤ 1
  --> he : dict (coefId t) 0 = ↑(Ext.circ (Ext.circ 15 % 33554432 + 2 * (coefId t).toNat))
  generalize Ext.circ 15 % _ + _ = a at c he hf
  --> a : ℕ;  c : coefError (Ext.circ a) (Ext.circ (a + 1)) ≤ 1;  he : dict (coefId t) 0 = ↑(Ext.circ a)
  --> hf : ↑(Ext.circ (a + 1)) = topWord t 0 % 2 ^ 61 + 2 ^ 61 * max (s - 3) 0
  generalize Ext.circ (a + 1) = f, Ext.circ a = e at c he hf
  --> f e : ℕ;  c : coefError e f ≤ 1;  he : dict (coefId t) 0 = ↑e
  --> hf : ↑f = topWord t 0 % 2 ^ 61 + 2 ^ 61 * max (s - 3) 0
  clear d l p
  lift s to ℕ using ht.1
  --> s : ℕ;  ht : InSec (↑s) t;  hf : ↑f = topWord t 0 % 2 ^ 61 + 2 ^ 61 * max (↑s - 3) 0
  --> ⊢ |coef (↑s) t| ≤ ex (coefLog t) ∧ |↑(coefMant t) - 2 ^ 58 * (coef (↑s) t / ex (coefLog t))| ≤ 2 ^ 14
  have a : coefLog t = (f / 2 ^ 45 % 65536 : ℕ) - 32768 ∧ bits (topWord t 0) 0 45 = (f % 2 ^ 45 : ℕ) ∧ f / 2 ^ 61 = s - 3 := by
    unfold coefLog bits; /-> ⊢ topWord t 0 / 2 ^ 45 % 2 ^ 16 - 2 ^ 15 = ↑(f / 2 ^ 45 % 65536) - 32768 ∧ topWord t 0 / 2 ^ 0 % 2 ^ 45 = ↑(f % 2 ^ 45) ∧ f / 2 ^ 61 = s - 3 -/ omega
  simp only [Nat.reducePow] at a
  --> a : coefLog t = ↑(f / 35184372088832 % 65536) - 32768 ∧ bits (topWord t 0) 0 45 = ↑(f % 35184372088832) ∧ f / 2305843009213693952 = s - 3
  have b (a n : ℕ) : bits e a n = (e / 2 ^ a % 2 ^ n : ℕ) := by simp [bits]
  have : ratio e f = coef s t / ex (coefLog t) := by
    simp only [ratio, realCoef, coef, termOf, he, a, ex, rpow_def_of_pos two_pos, Term.scalar, exactCoef, loopsOf, b, Int.toNat_natCast, lam,
      show (e % 32 : ℤ).toNat = e % 32 by omega]
    refine congrArg₂ _ (congrArg₂ _ (if_ctx_congr (by omega) (fun _ => rfl) fun _ => ?_) ?_) ?_
    --> x✝ : ¬↑s < 4
    --> ⊢ (-1) ^ (s - 3 + 3) / (↑(e % 32) * 4 ^ (e % 32)) = (-1) ^ ↑s / (↑(e % 32) * 4 ^ (e % 32))
    · rw [Nat.sub_add_cancel (by omega), zpow_natCast]
    --> ⊢ (↑(e / 2048 % 562949953421312) - 281474976710656) * ((1 - 4 / π) ^ (e / 32 % 8) * (1 - 8 / 3 / π) ^ (e / 256 % 8)) = ↑(↑(e / 2 ^ 11 % 2 ^ 49) - 2 ^ 48) * (List.map (fun x => hq x 0) (List.replicate (e / 2 ^ 5 % 2 ^ 3) 2 ++ List.replicate (e / 2 ^ 8 % 2 ^ 3) 4)).prod
    all_goals rw [Int.cast_sub, Int.cast_natCast]; norm_num [hq_loops]
  have p : 0 < ex (coefLog t) := rpow_pos_of_pos two_pos _
  rw [coefError, this, max_le_iff, abs_div, abs_of_pos p, div_le_one p, abs_le (b := 1)] at c
  --> c : |coef (↑s) t| ≤ ex (coefLog t) ∧ -1 ≤ 17592186044416 * (coef (↑s) t / ex (coefLog t) + 1) - ↑(f % 35184372088832) - 0.5 ∧ 17592186044416 * (coef (↑s) t / ex (coefLog t) + 1) - ↑(f % 35184372088832) - 0.5 ≤ 1
  refine ⟨c.1, abs_le.2 ?_⟩
  --> ⊢ -2 ^ 14 ≤ … ∧ ↑(coefMant t) - 2 ^ 58 * (coef (↑s) t / ex (coefLog t)) ≤ 2 ^ 14
  rw [coefMant, a.2.1]
  --> ⊢ -2 ^ 14 ≤ ↑(2 ^ 14 * ↑(f % 35184372088832) + 2 ^ 13 - 2 ^ 58) - … ∧ ↑(2 ^ 14 * ↑(f % 35184372088832) + 2 ^ 13 - 2 ^ 58) - … ≤ 2 ^ 14
  generalize f % 35184372088832 = m at c
  --> m : ℕ;  c : |coef (↑s) t| ≤ ex (coefLog t) ∧ -1 ≤ … - ↑m - 0.5 ∧ … - ↑m - 0.5 ≤ 1
  --> ⊢ -2 ^ 14 ≤ ↑(2 ^ 14 * ↑m + 2 ^ 13 - 2 ^ 58) - … ∧ ↑(2 ^ 14 * ↑m + 2 ^ 13 - 2 ^ 58) - … ≤ 2 ^ 14
  constructor <;> push_cast <;> linarith only [c.2.1, c.2.2]

end DP.Circ

end
end

section -- Circ.Api
/-! The theorems about the tables. Those about ids hold for all integers. Circ/Glue gets `Ok` and `CoefOk` from `Facts`. -/

set_option autoImplicit false

noncomputable section

namespace DP.Circ
open Alg Finset
open Fock (V)

theorem secJ_mem (s : ℤ) : 2 ≤ secJ s ∧ secJ s ≤ 5 := secJ_bounds s

theorem nPerms_eq {j : ℤ} (hj : 2 ≤ j ∧ j ≤ 5) : nPerms j = j.toNat.factorial := nPerms_fact hj

theorem perm_val {k : ℕ} (p : ℤ) (a : Fin k) : (perm p a : ℤ) = permAt p a := coe_perm p a

theorem exists_perm {k : ℕ} (hk : k ≤ 5) : ∃ e : Fin k.factorial ≃ Equiv.Perm (Fin k), ∀ p, perm (p.1 : ℕ) = Fin.castLE hk ∘ e p := perm_equiv hk

theorem _root_.DP.Fixed.padded {j : ℤ} {x : Fin 5 → V} (h : Fixed j x) : Padded j x := ⟨h.inj, h.pad⟩

theorem undirected_plane : Undirected plane := ⟨Kern.kq_comm, fun x y => if_congr (and_congr ne_comm (by simp; omega)) rfl rfl⟩

theorem undirected_absPlane : Undirected absPlane :=
  ⟨fun q x y => congrArg enorm (neg_sub y x ▸ Kern.hq_neg q _), fun x y => congrArg enorm (undirected_plane.2 x y)⟩

variable [Ext]

variable {α R : Type} [CommSemiring R] [DecidableEq α] {s t p : ℤ}

namespace Ok
variable (h : Ok)
include h

theorem width_le {c : ℤ} (hc : 0 ≤ c ∧ c < 2 ^ 11) : width c ≤ 21 := by simpa using h.checks.1.at c

theorem monoWidth_le (j m : ℤ) : monoWidth (monoWord j m) ≤ 21 := (h.stat_ord j m).1 ▸ (h.monoOk j m).1

theorem monoColour_eq {j : ℤ} (hj : 2 ≤ j) (m : ℤ) {a : Fin 5} (ha : j ≤ a) : monoColour (monoWord j m) a = 0 :=
  (h.monoOk j m).2.1 a (by unfold wrap; /-> ⊢ (j - 2) % 4 + 2 ≤ ↑↑a -/ omega)

theorem conv (j c : ℤ) : 1 ≤ width (convColour j c) ∧ 4 ≤ width (convColour j c) + nodeOrd j (convNode j c) ∧
    convOrd j c = min (width (convColour j c)) (nodeOrd j (convNode j c)) := (h.stat_ord ..).2 ▸ (h.convOk j c).1

theorem kid_lt {j c : ℤ} {i : ℕ} (hi : i < nKids j (convNode j c)) : kidOf j (convNode j c) i < c % 2 ^ 14 := (h.convOk j c).2.2.1 i hi

theorem induction (j : ℤ) {P : ℤ → Prop} (step : ∀ n, (∀ i < nKids j n, P (convNode j (kidOf j n i))) → P n) (n : ℤ) : P n :=
  h.rec' j step n

theorem tree_eq (k : ℕ) (j n : ℤ) : tree k j n = grow k j (fun c => tree k j (convNode j c)) n (nKids j n) := h.tree_grow k j n

theorem size_eq (k : ℕ) (j n : ℤ) : (tree k j n).size = 1 + ∑ i ∈ range (nKids j n), (tree k j (convNode j (kidOf j n i))).size := by
  rw [h.tree_grow, size_grow]

theorem nodeIn_eq (M : Model α R) (j : ℤ) (x : Fin 5 → α) (n : ℤ) (y : α) :
    nodeIn M j x n y = monoIn M x (monoOf j n) y * ∏ i ∈ range (nKids j n), convIn M j x (kidOf j n i) y := h.node_five n y

theorem nodeVal_eq (j : ℤ) (x : Fin 5 → V) (n : ℤ) (y : V) : nodeVal j x n y = monoVal x (monoOf j n) y *
    ∏ i ∈ range (nKids j n), convVal (convColour j (kidOf j n i)) (nodeVal j x (convNode j (kidOf j n i))) y := h.nodeIn_eq ..

variable (ht : InSec s t)
include ht

theorem top_ok : (topOf (secJ s) t).Ok := (h.top_good ht).1

variable (hp : 0 ≤ p ∧ p < nPerms (secJ s))
include hp

theorem leaf_ord {i : ℕ} (hi : i < nLeaves t) : 4 ≤ nodeOrd (secJ s) (leafId t p i) := (h.stat_ord ..).2 ▸ ((h.root ht hi).2.2.at p).1

theorem leaf_sizes : secJ s + ∑ i ∈ range (nLeaves t).toNat, (tree 5 (secJ s) (leafId t p i)).size ≤ 10 := by
  have hj := secJ_bounds s
  --> hj : 2 ≤ secJ s ∧ secJ s ≤ 5
  have e (k : ℕ) (n : ℤ) (hk : secJ s ≤ k ∧ k ≤ 5 := by omega) : (tree k (secJ s) n).size = stat (secJ s) n 5 := by
    rw [(treeStat_eq hk.2 _).2.1, h.stat_eq hj.1 hk] <;> omega
  have := (h.top_ok ht).size
  --> this : (topOf (secJ s) t).size ≤ 10
  rw [Top.size, topOf_trees, ← sum_congr rfl fun i m => Nat.cast_injective <|
    (e 5 (leafId t p i)).trans <| ((h.root ht (by simpa using m)).2.2.at p).2.trans (e (secJ s).toNat (leafRef t i)).symm] at this
  --> this : (secJ s).toNat + ∑ i ∈ range (nLeaves t).toNat, (tree 5 (secJ s) (leafId t p i)).size ≤ 10
  omega

theorem leaf_act (M : Model α R) (x : Fin 5 → α) {i : ℕ} (hi : i < nLeaves t) :
    nodeIn M (secJ s) x (leafId t p i) = nodeIn M (secJ s) (x ∘ perm p) (leafRef t i) := h.leaf_moved ht hp hi

theorem top_eval {M : Model α R} (hM : Undirected M) {x : Fin 5 → α} (hx : Padded (secJ s) x) :
    (topOf (secJ s) t).eval M (x ∘ perm p) = itemIn M (secJ s) x t p := h.top_item ht hp hM hx

end Ok

variable [Known]

theorem CoefOk.coef (hc : CoefOk) (h : Ok) (ht : InSec s t) :
    |coef s t| ≤ ex (coefLog t) ∧ |coefMant t - 2 ^ 58 * (coef s t / ex (coefLog t))| ≤ 2 ^ 14 := hc.close h ht

end DP.Circ

end
end

section -- Atom.Steps
/-! Soundness of steps. The magnitude of a conv is at most the legs it passes on, times a function of known rank. -/

set_option autoImplicit false

noncomputable section

namespace DP.Atom
open Alg Circ Strand Finset
open Fock (V)

variable {x : Fin 5 → V} {y z : V} {E : Env} {book bag pass j n c s t w M : ℤ} {m : ℕ}

theorem exists_off (x : Fin 5 → V) : ∃ y, ∀ a, x a ≠ y := (Set.finite_range x).exists_notMem.imp fun _ => not_exists.1

def Sound (x : Fin 5 → V) (q : ℤ) (O : V → Size) (F : V → D) (w : ℤ) : Prop :=
  Good w → ∃ Ψ, Ranked q Ψ (sz w) (xp (logC w)) ∧ ∀ y, (∀ a, x a ≠ y) → mag (F y) ≤ O y * Ψ y

theorem Sound.fold {q f : ℕ → ℤ} {O : ℕ → V → Size} {F : ℕ → V → D} (hm : m < 4) (h : ∀ i < m, Sound x (q i) (O i) (F i) (f i)) :
    Sound x (∑ i ∈ range m, q i) (∏ i ∈ range m, O i ·) (∏ i ∈ range m, F i ·) (foldFrom times f m 3 0 (2 ^ 49)) := by
  refine fold_times (fun m => Sound x (∑ i ∈ range m, q i) (∏ i ∈ range m, O i ·) (∏ i ∈ range m, F i ·)) hm
    (fun _ => ⟨_, Plain.const.ranked.mono le_rfl bot_le (.inl rfl), fun _ _ => ?_⟩) (by simpa using h 0) fun i l w k g => ?_
  --> x✝² : Good (2 ^ 49);  x✝¹ : V;  x✝ : ∀ (a : Fin 5), x a ≠ x✝¹
  --> ⊢ mag ((fun x => ∏ i ∈ range 0, F i x) x✝¹) ≤ (fun x => ∏ i ∈ range 0, O i x) x✝¹ * sz (2 ^ 49)
  · constructor <;> simp [sz, xp, logA, bits]
  --> i : ℕ;  l : i < m;  w : ℤ
  --> k : Sound x (∑ i ∈ range i, q i) (fun x => ∏ i ∈ range i, O i x) (fun x => ∏ i ∈ range i, F i x) w
  --> g : Good (times w (f i))
  --> ⊢ ∃ Ψ, Ranked (∑ i ∈ range (i + 1), q i) Ψ (sz (times w (f i))) (xp (logC (times w (f i)))) ∧ ∀ (y : V), (∀ (a : Fin 5), x a ≠ y) → mag ((fun x => ∏ i ∈ range (i + 1), F i x) y) ≤ (fun x => ∏ i ∈ range (i + 1), O i x) y * Ψ y
  have ⟨g, a, b⟩ := g.times
  --> g : Good w ∧ Good (f i);  a : sz w * sz (f i) ≤ sz (times w (f i))
  --> b : (sz w).a * xp (logC (f i)) + xp (logC w) * (sz (f i)).a ≤ xp (logC (times w (f i)))
  have ⟨_, r, u⟩ := k g.1
  --> w✝ : V → Size;  r : Ranked (∑ i ∈ range i, q i) w✝ (sz w) (xp (logC w))
  --> u : ∀ (y : V), (∀ (a : Fin 5), x a ≠ y) → mag ((fun x => ∏ i ∈ range i, F i x) y) ≤ (fun x => ∏ i ∈ range i, O i x) y * w✝ y
  have ⟨_, s, v⟩ := h i l g.2
  --> r : Ranked (∑ i ∈ range i, q i) w✝¹ (sz w) (xp (logC w))
  --> u : ∀ (y : V), (∀ (a : Fin 5), x a ≠ y) → … ≤ (fun x => ∏ i ∈ range i, O i x) y * w✝¹ y
  --> s : Ranked (q i) w✝ (sz (f i)) (xp (logC (f i)))
  --> v : ∀ (y : V), (∀ (a : Fin 5), x a ≠ y) → mag (F i y) ≤ O i y * w✝ y
  simp only [sum_range_succ, prod_range_succ]
  --> ⊢ ∃ Ψ, Ranked (∑ i ∈ range i, q i + q i) Ψ (sz (times w (f i))) (xp (logC (times w (f i)))) ∧ ∀ (y : V), (∀ (a : Fin 5), x a ≠ y) → mag ((∏ i ∈ range i, F i y) * F i y) ≤ (∏ i ∈ range i, O i y) * O i y * Ψ y
  exact ⟨_, (r.mul s).mono a b, fun y m => by grw [mag_mul, u y m, v y m, mul_mul_mul_comm]⟩

theorem mag_sig : mag (.const (plane.sig z ^ m)) = 1 := by ext <;> simp [mag, Real.enorm_eq_ofReal_abs, -map_pow]

theorem single (t : ℕ) : Single ((elemOf t).eval plane) := by
  have _ y z : ‖Jline y z‖ₑ ≤ 1 := by unfold Jline; /-> ⊢ ‖if y ≠ z ∧ ((y - z).1 + (y - z).2) % 2 = 0 then 1 else 0‖ₑ ≤ 1 -/ split <;> simp
  use max t 1, if t = 6 then 0 else 1
  --> ⊢ ‖if t = 6 then 0 else 1‖ₑ ≤ 1 ∧ (∀ (y z : V), ((fun x y => Elem.eval plane x y (elemOf t)) y z).a = Kern.kq (max t 1) y z * if t = 6 then 0 else 1) ∧ ∀ (y z : V), ‖((fun x y => Elem.eval plane x y (elemOf t)) y z).b‖ₑ ≤ 1
  unfold elemOf; /-> ⊢ ‖if t = 6 then 0 else 1‖ₑ ≤ 1 ∧ (∀ (y z : V), ((fun x y => Elem.eval plane x y (if t = 0 then Elem.dual else if t = 6 then Elem.epsJ else Elem.kq t)) y z).a = …) ∧ ∀ (y z : V), ‖((fun x y => Elem.eval plane x y (if t = 0 then Elem.dual else if t = 6 then Elem.epsJ else Elem.kq t)) y z).b‖ₑ ≤ 1 -/ split_ifs <;> simp_all [Nat.one_le_iff_ne_zero]

def toll (w : ℤ) : Size := ⟨xp (stepLog w), xp (stepLog w + stepRatio w)⟩

variable [Ext]

theorem length_colour (c : ℤ) : (colour c).length = sumTo 7 (Strand.copies c) := by
  trans ((∑ t ∈ range 7, (expo c t).toNat : ℕ) : ℤ)
  --> ⊢ ↑(List.length (colour c)) = ↑(∑ t ∈ range 7, (expo c t).toNat)
  · simp only [colour, List.length_flatMap, List.length_replicate]; /-> ⊢ ↑(List.map (fun a => (expo c a).toNat) (List.range 7)).sum = ↑(∑ a ∈ range 7, (expo c a).toNat) -/ rfl
  --> ⊢ ↑(∑ t ∈ range 7, (expo c t).toNat) = sumTo 7 (Strand.copies c)
  simp +contextual [sumTo, Strand.copies, expo, bits_nonneg, sum_ite_of_true fun _ => mem_range.1]

def out (x : Fin 5 → V) (pass : ℤ) (y : V) : Size := powers pass fun i => leg x y (i / 2 * 2 + 1)

def wire (w : ℤ) (y z : V) : Size := factor (eachLog w) * maj (legType (lineLeg w)) (y - z)

def monoSize (x : Fin 5 → V) (M : ℤ) (z : V) : Size :=
  ∏ a ∈ range 5, ∏ t ∈ range 7, leg x z (2 * a + legOf t) ^ (Strand.copies (field M a 11) t).toNat

theorem regroup {P : ℕ → ℤ} (h : All 10 fun l => amount pass l + amount bag l = monoLegs M l + sumTo n fun i => push 10 (· / 2 * 2 + 1) (amount (P i.toNat)) l) :
    monoSize x M z * ∏ i ∈ range n.toNat, out x (P i) z = powers pass (leg x z) * powers bag (leg x z) := by
  have key (n) (g : ℕ → ℤ) (h : ∀ u < n, 0 ≤ g u ∧ g u < 10) (e : ℕ → ℕ) :
      ∏ u ∈ range n, leg x z (g u) ^ e u = ∏ i ∈ range 10, leg x z i ^ ∑ u ∈ range n, if g u = i then e u else 0 := by
    simp only [← prod_pow_eq_pow_sum, prod_comm (s := range 10), pow_ite, pow_zero]
    --> ⊢ ∏ u ∈ range n, leg x z (g u) ^ e u = ∏ y ∈ range n, ∏ x_1 ∈ range 10, if g y = ↑x_1 then leg x z ↑x_1 ^ e y else 1
    refine prod_congr rfl fun u m => ?_
    --> u : ℕ;  m : u ∈ range n
    --> ⊢ leg x z (g u) ^ e u = ∏ x_1 ∈ range 10, if g u = ↑x_1 then leg x z ↑x_1 ^ e u else 1
    have ⟨a, b⟩ := h u (mem_range.1 m)
    --> a : 0 ≤ g u;  b : g u < 10
    lift g u to ℕ using a with i; /-> i : ℕ;  b : ↑i < 10  ⊢ leg x z ↑i ^ e u = ∏ x_1 ∈ range 10, if ↑i = ↑x_1 then leg x z ↑x_1 ^ e u else 1 -/ simp_all
  rw [monoSize, prod_congr rfl fun a m => key 7 _ (by grind [legOf]) _]
  --> ⊢ (∏ a ∈ range 5, ∏ i ∈ range 10, leg x z ↑i ^ ∑ u ∈ range 7, if 2 * ↑a + legOf ↑u = ↑i then (Strand.copies (field M (↑a) 11) ↑u).toNat else 0) * ∏ i ∈ range n.toNat, out x (P i) z = …
  simp only [out, powers, key 10 (· / 2 * 2 + 1) (by omega), prod_comm (s := range 5), prod_comm (s := range n.toNat), prod_pow_eq_pow_sum,
    ← prod_mul_distrib, ← pow_add]
  --> ⊢ ∏ x_1 ∈ range 10, leg x z ↑x_1 ^ ((∑ i ∈ range 5, ∑ u ∈ range 7, if 2 * ↑i + legOf ↑u = ↑x_1 then (Strand.copies (field M (↑i) 11) ↑u).toNat else 0) + ∑ i ∈ range n.toNat, ∑ u ∈ range 10, if ↑u / 2 * 2 + 1 = ↑x_1 then (amount (P i) ↑u).toNat else 0) = ∏ x_1 ∈ range 10, leg x z ↑x_1 ^ ((amount pass ↑x_1).toNat + (amount bag ↑x_1).toNat)
  refine prod_congr rfl fun l m => congrArg _ (Nat.cast_injective (R := ℤ) ?_)
  --> l : ℕ;  m : l ∈ range 10
  --> ⊢ ↑((∑ i ∈ range 5, ∑ u ∈ range 7, if 2 * ↑i + legOf ↑u = ↑l then … else 0) + ∑ i ∈ range n.toNat, ∑ u ∈ range 10, if ↑u / 2 * 2 + 1 = ↑l then (amount (P i) ↑u).toNat else 0) = ↑((amount pass ↑l).toNat + (amount bag ↑l).toNat)
  simpa [monoLegs, push, sumTo] using (h.at l (by simpa using m)).symm

namespace Ok
variable (h : Ok)
include h

theorem line_le (k : All 7 fun t => Strand.copies c t = 0 ∨ convert t (legType (lineLeg w)) ≤ eachLog w) {l : Line} (hl : l ⊆ colour c) (y z) :
    mag (l.eval plane y z) ≤ wire w y z ^ l.length := by
  grw [mag_line, Line.eval, List.prod_le_pow_card _ (wire w y z), List.length_map]
  --> ⊢ ∀ x ∈ List.map (Elem.eval absPlane y z) l, x ≤ wire w y z
  refine List.forall_mem_map.2 fun e m => ?_
  --> e : Elem;  m : e ∈ l  ⊢ Elem.eval absPlane y z e ≤ wire w y z
  obtain ⟨t, l, n, rfl⟩ : ∃ t < 7, 0 < expo c t ∧ e = elemOf t := by simpa [colour] using hl m
  --> ⊢ Elem.eval absPlane y z (elemOf t) ≤ wire w y z
  grw [h.elem l, wire, factor_eq, ← (k.at t).resolve_left (by simpa [Strand.copies, l, expo] using n.ne'), ← h.convert (by omega) legType_mem]

theorem mono_le (hz : ∀ a, x a ≠ z) : mag (monoIn plane x M z) ≤ factor (monoLog M) * monoSize x M z := by
  grw [monoIn, if_pos hz, mag_mul, mag_prod, mag_line, h.colour_le, mag_sig, one_mul]
  --> ⊢ ∏ i, ∏ t ∈ range 7, maj (↑t) (x i - z) ^ (Strand.copies (monoColour M i) ↑t).toNat ≤ factor (monoLog M) * monoSize x M z
  simp only [monoLog, monoSize, sumTo, ZC.dyn, Int.reduceToNat, factor_sum, factor_mul copies_nonneg, ← prod_mul_distrib, ← mul_pow, prod_range (n := 5),
    field_eq, monoColour]
  --> ⊢ ∏ i, ∏ t ∈ range 7, maj (↑t) (x i - z) ^ (Strand.copies (bits M (11 * ↑i) 11) ↑t).toNat ≤ ∏ x_1, ∏ x_2 ∈ range 7, (factor (convert (↑x_2) (legType (legOf ↑x_2))) * Atom.leg x z (2 * ↑↑x_1 + legOf ↑x_2)) ^ (Strand.copies (bits M (11 * ↑x_1) 11) ↑x_2).toNat
  gcongr with a _ t m
  --> a : Fin 5;  a✝ : a ∈ univ;  t : ℕ;  m : t ∈ range 7
  --> ⊢ maj (↑t) (x a - z) ≤ factor (convert (↑t) (legType (legOf ↑t))) * Atom.leg x z (2 * ↑↑a + legOf ↑t)
  have : (2 * a + legOf t) / 2 = a := by unfold legOf; /-> ⊢ (2 * ↑↑a + if ↑t % 6 < 2 then 0 else 1) / 2 = ↑↑a -/ omega
  grw [h.convert (t := legType (legOf t)) (by grind) legType_mem]
  --> ⊢ size (ex (convert (↑t) (legType (legOf ↑t)))) 0 * maj (legType (legOf ↑t)) (x a - z) ≤ …
  simp [Atom.leg, this, pt, legType, factor_eq]

theorem join (w i : ℤ) (y p : V) : Plain 1 (fun z => maj (legType (lineLeg w)) (y - z) * maj (legType i) (p - z))
    (factor (rule (2 * lineLeg w + i % 2) 3) * if y = p then size (ex (loopLog 7)) (ex (bLog 7 0)) else maj 7 (y - p)) := by
  have : 0 ≤ lineLeg w ∧ lineLeg w < 2 := bits_mem ..
  have ⟨l, e, a, b, c⟩ := ((fault_eq.1 h.2).1.at (2 * lineLeg w + i % 2)).1
  --> l : 2 * lineLeg w + i % 2 < nRules;  e : rulePower (2 * lineLeg w + i % 2) = 2
  --> a : ruleType (2 * lineLeg w + i % 2) 0 = legType ((2 * lineLeg w + i % 2) / 2)
  --> b : ruleType (2 * lineLeg w + i % 2) 1 = legType (2 * lineLeg w + i % 2)
  --> c : ruleType (2 * lineLeg w + i % 2) 2 = 7
  have ⟨_, u, v⟩ := h.rule_sound ⟨by omega, l⟩ y p
  --> pos✝ : 0 < power (2 * lineLeg w + i % 2)
  --> u : Lp (power (2 * lineLeg w + i % 2)) (fun x => (maj (ruleType (2 * lineLeg w + i % 2) 0) (y - x) * maj (ruleType (2 * lineLeg w + i % 2) 1) (p - x)).a) (size (ex (rule (2 * lineLeg w + i % 2) 3)) 0 * if y = p then size (ex (loopLog (ruleType (2 * lineLeg w + i % 2) 2))) (ex (bLog (ruleType (2 * lineLeg w + i % 2) 2) 0)) else maj (ruleType (2 * lineLeg w + i % 2) 2) (y - p)).a
  --> v : Lp (power (2 * lineLeg w + i % 2)) (fun x => (maj (ruleType (2 * lineLeg w + i % 2) 0) (y - x) * maj (ruleType (2 * lineLeg w + i % 2) 1) (p - x)).b) (size (ex (rule (2 * lineLeg w + i % 2) 3)) 0 * if y = p then size (ex (loopLog (ruleType (2 * lineLeg w + i % 2) 2))) (ex (bLog (ruleType (2 * lineLeg w + i % 2) 2) 0)) else maj (ruleType (2 * lineLeg w + i % 2) 2) (y - p)).b
  rw [power_eq] at e
  --> e : ↑(power (2 * lineLeg w + i % 2)) = 2
  simp only [a, b, c, ← factor_eq, show legType ((2 * lineLeg w + i % 2) / 2) = legType (lineLeg w) ∧ legType (2 * lineLeg w + i % 2) = legType i by
    unfold legType; omega] at u v
  --> u : Lp (power (2 * lineLeg w + i % 2)) (fun x => (maj (legType (lineLeg w)) (y - x) * maj (legType i) (p - x)).a) (factor (rule (2 * lineLeg w + i % 2) 3) * if y = p then size (ex (loopLog 7)) (ex (bLog 7 0)) else maj 7 (y - p)).a
  --> v : Lp (power (2 * lineLeg w + i % 2)) (fun x => (maj (legType (lineLeg w)) (y - x) * maj (legType i) (p - x)).b) (factor (rule (2 * lineLeg w + i % 2) 3) * if y = p then size (ex (loopLog 7)) (ex (bLog 7 0)) else maj 7 (y - p)).b
  exact ⟨.of_lp u (by omega), .of_lp v (by omega)⟩

theorem passed (k : M + passLog w pass ≤ stepLog w ∧ lg (256 * (loops w * loopRatio 7)) ≤ 2048 + stepRatio w) (hy : ∀ a, x a ≠ y)
    (e : m = 2 * loops w + sumTo 10 (amount pass)) :
    Plain (sumTo 10 (amount pass) + loops w) (fun z => wire w y z ^ m * (factor M * powers pass (Atom.leg x z))) (out x pass y * toll w) := by
  have l : 0 ≤ loops w ∧ loops w < 16 := bits_mem ..
  have r : 0 < loopRatio 7 ∧ loopRatio 7 ≤ 1024 := by unfold loopRatio; /-> ⊢ 0 < entry 7 8261 % 2 ^ 10 + 1 ∧ entry 7 8261 % 2 ^ 10 + 1 ≤ 1024 -/ omega
  unfold passLog at k
  --> k : M + (loops w * (2 * eachLog w + rule (3 * lineLeg w) 3 + loopLog 7) + sumTo 10 fun i => amount pass i * (eachLog w + rule (2 * lineLeg w + i % 2) 3)) ≤ stepLog w ∧ …
  generalize loops w = n at *
  --> n : ℤ;  k : M + (n * … + …) ≤ stepLog w ∧ lg (256 * (n * loopRatio 7)) ≤ 2048 + stepRatio w
  --> e : ↑m = 2 * n + sumTo 10 (amount pass);  l : 0 ≤ n ∧ n < 16
  --> ⊢ Plain (sumTo 10 (amount pass) + n) … (out x pass y * toll w)
  obtain ⟨n, rfl⟩ := n.eq_ofNat_of_zero_le l.1
  --> n : ℕ;  k : M + (↑n * … + …) ≤ stepLog w ∧ lg (256 * (↑n * loopRatio 7)) ≤ 2048 + stepRatio w
  --> e : ↑m = 2 * ↑n + sumTo 10 (amount pass);  l : 0 ≤ ↑n ∧ ↑n < 16
  --> ⊢ Plain (sumTo 10 (amount pass) + ↑n) … (out x pass y * toll w)
  obtain rfl : m = 2 * n + ∑ i ∈ range 10, (amount pass i).toNat := by zify; /-> ⊢ ↑m = 2 * ↑n + ∑ x ∈ range 10, ↑(amount pass ↑x).toNat -/ simpa [sumTo] using e
  --> ⊢ Plain (sumTo 10 (amount pass) + ↑n) (fun z => wire w y z ^ (2 * n + ∑ i ∈ range 10, (amount pass ↑i).toNat) * …) (out x pass y * toll w)
  have ⟨lt, _, _, _, e⟩ := ((fault_eq.1 h.2).1.at 0).1
  --> lt : 0 < nRules;  left✝² : rulePower 0 = 2;  left✝¹ : ruleType 0 0 = legType (0 / 2)
  --> left✝ : ruleType 0 1 = legType 0;  e : ruleType 0 2 = 7
  have U := ((Under.const (M + sumTo 10 fun i => amount pass i * (eachLog w + rule (2 * lineLeg w + i % 2) 3))).mul
    (((Under.const (2 * eachLog w + rule (3 * lineLeg w) 3)).mul (e ▸ h.loop_under ⟨le_rfl, lt⟩)).pow n)).mono (w := (stepLog w, n * loopRatio 7)) (by simp; /-> ⊢ (M + sumTo 10 fun i => amount pass i * (eachLog w + rule (2 * lineLeg w + i % 2) 3)) + ↑n * (2 * eachLog w + rule (3 * lineLeg w) 3 + loopLog 7) ≤ stepLog w -/ linarith)
  --> U : Under (size (ex (M + sumTo 10 fun i => amount pass i * (eachLog w + rule (2 * lineLeg w + i % 2) 3))) 0 * (size (ex (2 * eachLog w + rule (3 * lineLeg w) 3)) 0 * size (ex (loopLog 7)) (ex (bLog 7 0))) ^ n) (stepLog w, ↑n * loopRatio 7)
  replace U : _ ≤ toll w := U.2.trans <| size_le le_rfl <| by
    --> ⊢ ex (stepLog w, ↑n * loopRatio 7).1 * ↑(stepLog w, ↑n * loopRatio 7).2 ≤ ex (stepLog w + stepRatio w)
    grw [ex_add, ← sub_le_iff_le_add'.2 k.2, ex_sub, ← le_lg (by grw [r.2, l.2]; simp)]; /-> ⊢ … ≤ ex (stepLog w) * (↑(256 * (↑n * loopRatio 7)) / ex 2048) -/ norm_num [ex.eq_1 2048]
  --> U : … * … ≤ toll w
  refine ((Plain.const (d := factor M)).mul ((Plain.prod (s := range 10) fun i : ℕ =>
    ((Plain.const (d := factor (eachLog w))).mul (h.join w i y (pt x (i / 2)))).pow (amount pass i).toNat).mul
    (((Plain.const (d := factor (2 * eachLog w))).mul (h.join w (lineLeg w) y y)).pow n))).mono (fun z => le_of_eq ?_)
    (le_trans (le_of_eq ?_) (mul_le_mul_right U _)) (by simp [sumTo])
  --> z : V
  --> ⊢ … = factor M * ((∏ i ∈ range 10, (factor (eachLog w) * (maj (legType (lineLeg w)) (y - z) * maj (legType ↑i) (pt x (↑i / 2) - z))) ^ (amount pass ↑i).toNat) * (factor (2 * eachLog w) * (maj (legType (lineLeg w)) (y - z) * maj (legType (lineLeg w)) (y - z))) ^ n)
  · simp only [wire, powers, Atom.leg, two_mul, factor_add, mul_pow, prod_mul_distrib, prod_pow_eq_pow_sum]; ring
  have (i : ℤ) : (i / 2 * 2 + 1) / 2 = i / 2 ∧ legType (i / 2 * 2 + 1) = 7 ∧ y ≠ pt x i := ⟨by omega, by simp [legType], (hy _).symm⟩
  simp only [out, powers, Atom.leg, this, ↓reduceIte, ← factor_eq, factor_add, sumTo, factor_sum, factor_mul amount_nonneg, mul_pow, prod_mul_distrib,
    maj_comm y, ZC.dyn, Int.reduceToNat, show 2 * lineLeg w + lineLeg w % 2 = 3 * lineLeg w by unfold lineLeg bits; /-> ⊢ 2 * (w / 2 ^ 28 % 2 ^ 1) + w / 2 ^ 28 % 2 ^ 1 % 2 = 3 * (w / 2 ^ 28 % 2 ^ 1) -/ omega]
  ac_rfl

theorem vertex {F Ψ : V → Size} {G : V → D} {k k' q a b : ℤ} (g : Good (combine w a b))
    (atom : Plain k F (sz a) ∧ Rank k' (F · |>.a) (xp (logC a))) (kids : Ranked q Ψ (sz b) (xp (logC b))) (hk : 0 ≤ k)
    (line : sumTo 7 (Strand.copies c) = stars w + (2 * loops w + sumTo 10 (amount pass)) ∧
      All 7 fun t => Strand.copies c t = 0 ∨ convert t (legType (lineLeg w)) ≤ eachLog w)
    (logs : M + passLog w pass ≤ stepLog w ∧ lg (256 * (loops w * loopRatio 7)) ≤ 2048 + stepRatio w) (ranks : RanksOk w (sumTo 10 (amount pass)) k k' q)
    (le : ∀ z, mag (G z) ≤ factor M * powers pass (Atom.leg x z) * (F z * Ψ z)) :
    ∃ Ψ, Ranked (stars w) Ψ (sz (combine w a b)) (xp (logC (combine w a b))) ∧ ∀ y, (∀ a, x a ≠ y) → mag (convVal c G y) ≤ out x pass y * Ψ y := by
  obtain ⟨-, u, v⟩ := g.triple
  --> u : { a := xp (stepLog w + (logA a + logA b)), b := xp (stepLog w + lgAdd (stepB w a b) (logA a + logA b + stepRatio w)) } ≤ sz (triple (stepLog w + (logA a + logA b)) (stepLog w + lgAdd (stepB w a b) (logA a + logA b + stepRatio w)) (stepLog w + if stepMode w < 2 then ZC.sel (stepMode w = 0) (-2 ^ 20) (logC a + logA b) else lgAdd (logA a + logC b) (logA a + logA b)))
  --> v : xp (stepLog w + if stepMode w < 2 then ZC.sel (stepMode w = 0) (-2 ^ 20) (logC a + logA b) else lgAdd (logA a + logC b) (logA a + logA b)) ≤ xp (logC (triple (stepLog w + (logA a + logA b)) (stepLog w + lgAdd (stepB w a b) (logA a + logA b + stepRatio w)) (stepLog w + if stepMode w < 2 then ZC.sel (stepMode w = 0) (-2 ^ 20) (logC a + logA b) else lgAdd (logA a + logC b) (logA a + logA b))))
  have T {d} (k : d ≤ xp (stepB w a b)) : toll w * ⟨(sz a * sz b).a, d⟩ ≤ sz (combine w a b) := by
    refine le_trans ⟨?_, ?_⟩ u <;> simp [toll, sz, xp_add]
    --> ⊢ xp (stepLog w) * d + xp (stepLog w) * xp (stepRatio w) * (xp (logA a) * xp (logA b)) ≤ xp (stepLog w) * xp (lgAdd (stepB w a b) (logA a + logA b + stepRatio w))
    grw [k, ← xp_lgAdd, xp_add, xp_add]; apply le_of_eq; /-> ⊢ xp (stepLog w) * xp (stepB w a b) + … = xp (stepLog w) * (xp (stepB w a b) + xp (logA a) * xp (logA b) * xp (stepRatio w)) -/ ring
  have T' (l : stepMode w < 2) := @T ((sz a * sz b).b + xp (logC a) * xp (logC b)) (by grw [stepB, if_pos l, ← xp_lgAdd, ← xp_lgAdd]; /-> l : stepMode w < 2  ⊢ (sz a * sz b).b + xp (logC a) * xp (logC b) ≤ xp (logA a + logB b) + xp (logB a + logA b) + xp (logC a + logC b) -/ simp [sz, xp_add])
  --> T' : stepMode w < 2 → toll w * { a := (sz a * sz b).a, b := (sz a * sz b).b + xp (logC a) * xp (logC b) } ≤ sz (combine w a b)
  have : 0 ≤ loops w ∧ 0 ≤ sumTo 10 (amount pass) := ⟨bits_nonneg .., sum_nonneg (by simp)⟩
  have e := (length_colour c).trans line.1
  --> e : ↑(List.length (colour c)) = stars w + (2 * loops w + sumTo 10 (amount pass))
  have wire := @h.line_le _ _ _ line.2
  --> wire : ∀ {l : Line}, l ⊆ colour c → ∀ (y z : V), mag (Line.eval plane l y z) ≤ Atom.wire w y z ^ List.length l
  have S : ∀ L ∈ colour c, Single (L.eval plane) := by simp +contextual [colour, single, -Elem.eval]
  unfold stars at e ⊢
  --> e : ↑(List.length (colour c)) = min (stepMode w) 1 + (2 * loops w + sumTo 10 (amount pass))
  --> ⊢ ∃ Ψ, Ranked (min (stepMode w) 1) Ψ (sz (combine w a b)) (xp (logC (combine w a b))) ∧ …
  unfold convVal lineVal
  --> ⊢ ∃ Ψ, … ∧ ∀ (y : V), (∀ (a : Fin 5), x a ≠ y) → mag (plane.dsum fun z => Line.eval plane (colour c) y z * G z) ≤ out x pass y * Ψ y
  generalize colour c = l at e wire S
  --> l : Line;  e : ↑(List.length l) = min (stepMode w) 1 + (2 * loops w + sumTo 10 (amount pass))
  --> wire : ∀ {l_1 : Line}, l_1 ⊆ l → ∀ (y z : V), mag (Line.eval plane l_1 y z) ≤ Atom.wire w y z ^ List.length l_1
  --> S : ∀ L ∈ l, Single fun x y => Elem.eval plane x y L
  --> ⊢ ∃ Ψ, … ∧ ∀ (y : V), (∀ (a : Fin 5), x a ≠ y) → mag (plane.dsum fun z => Line.eval plane l y z * G z) ≤ out x pass y * Ψ y
  clear line u
  obtain ⟨m, r⟩ | ⟨_, ranks⟩ := ranks
  --> m : stepMode w = 0;  r : 2 ≤ sumTo 10 (amount pass) + loops w + min (k + q) (k' + max (q - 1) 0)
  · refine ⟨_, Plain.const.ranked.mono (T' (by omega)) bot_le, fun y hy => ?_⟩
    --> y : V;  hy : ∀ (a : Fin 5), x a ≠ y
    --> ⊢ … ≤ out x pass y * (toll w * { a := (sz a * sz b).a, b := (sz a * sz b).b + xp (logC a) * xp (logC b) })
    rw [← mul_assoc]
    --> ⊢ … ≤ out x pass y * toll w * …
    exact ((h.passed (m := l.length) logs hy (by omega)).mul (kids.absorb atom.1 atom.2 le_rfl)).mag_dsum
      (fun z => by grw [mag_mul, wire (.refl _), le, ← mul_assoc]) r
  --> left✝ : 1 ≤ k + q
  --> ranks : stepMode w = 1 ∧ sumTo 10 (amount pass) + loops w = 0 ∧ 2 ≤ k' + q ∨ 2 ≤ stepMode w ∧ 1 ≤ sumTo 10 (amount pass) + loops w
  obtain _ | ⟨L, l⟩ := l <;> simp only [List.length] at e; /-> e : ↑0 = min (stepMode w) 1 + (2 * loops w + sumTo 10 (amount pass));  wire : ∀ {l : Line}, l ⊆ [] → ∀ (y z : V), mag (Line.eval plane l y z) ≤ Atom.wire w y z ^ List.length l;  S : ∀ L ∈ [], Single fun x y => Elem.eval plane x y L  ⊢ ∃ Ψ, … ∧ ∀ (y : V), (∀ (a : Fin 5), x a ≠ y) → mag (plane.dsum fun z => Line.eval plane [] y z * G z) ≤ out x pass y * Ψ y -/ omega
  --> L : Elem;  l : List Elem
  --> e : ↑(l.length + 1) = min (stepMode w) 1 + (2 * loops w + sumTo 10 (amount pass))
  --> wire : ∀ {l_1 : Line}, l_1 ⊆ L :: l → ∀ (y z : V), mag (Line.eval plane l_1 y z) ≤ Atom.wire w y z ^ List.length l_1
  --> S : ∀ L_1 ∈ L :: l, Single fun x y => Elem.eval plane x y L_1
  --> ⊢ ∃ Ψ, … ∧ ∀ (y : V), (∀ (a : Fin 5), x a ≠ y) → mag (plane.dsum fun z => Line.eval plane (L :: l) y z * G z) ≤ out x pass y * Ψ y
  specialize S L (by simp)
  --> S : Single fun x y => Elem.eval plane x y L
  obtain ⟨m, _⟩ | ⟨m, _⟩ := ranks
  --> m : stepMode w = 1;  right✝ : sumTo 10 (amount pass) + loops w = 0 ∧ 2 ≤ k' + q
  · obtain rfl : l = [] := List.eq_nil_of_length_eq_zero (by omega)
    --> ⊢ ∃ Ψ, … ∧ ∀ (y : V), (∀ (a : Fin 5), x a ≠ y) → mag (plane.dsum fun z => Line.eval plane [L] y z * G z) ≤ out x pass y * Ψ y
    have one y : out x pass y = 1 := by
      have := (sum_eq_zero_iff_of_nonneg (by simp)).1 (show sumTo 10 (amount pass) = 0 by omega)
      --> this : ∀ i ∈ range (ZC.dyn (Int.toNat 10)), amount pass ↑i = 0
      rw [out, powers, prod_eq_one fun i m => by rw [this i m]; /-> i : ℕ;  m : i ∈ range 10  ⊢ Atom.leg x y (↑i / 2 * 2 + 1) ^ Int.toNat 0 = 1 -/ rfl]
    have ⟨y, hy⟩ := exists_off x
    --> y : V;  hy : ∀ (a : Fin 5), x a ≠ y
    have p := h.passed (m := 0) logs hy (by omega)
    --> p : Plain (sumTo 10 (amount pass) + loops w) (fun z => Atom.wire w y z ^ 0 * (factor M * powers pass (Atom.leg x z))) (out x pass y * toll w)
    simp only [one, pow_zero, one_mul] at p
    --> p : Plain (sumTo 10 (amount pass) + loops w) (fun z => factor M * powers pass (Atom.leg x z)) (toll w)
    replace le z := (le z).trans (mul_le_mul_left (show _ * _ ≤ toll w from ⟨p.1.1 z, p.2.1 z⟩) _)
    --> le : ∀ (z : V), mag (G z) ≤ toll w * (F z * Ψ z)
    exact ⟨_, (S.apply ((Plain.const.mul (kids.absorb (n := 1) atom.1 atom.2 (by omega))).mono le)
      (((Rank.const le_rfl).mul (n := 2) (atom.2.mul (n := 2) kids.a)).mono (le · |>.1))).mono (T' (by omega)) (le_trans (by simp [m, xp_add, toll, sz]) v),
      fun y _ => by simp [one, Line.eval, -Elem.eval]⟩
  --> m : 2 ≤ stepMode w;  right✝ : 1 ≤ sumTo 10 (amount pass) + loops w
  have ⟨_, r, p⟩ := S.join ((atom.1.ranked.mul kids).mono le_rfl le_rfl)
  --> r : Ranked 1 w✝ (sz a * sz b) ((sz a).a * xp (logC b) + 0 * (sz b).a + (sz a * sz b).a)
  --> p : ∀ (y : V), Plain 1 (fun z => mag (Elem.eval plane y z L) * (F z * Ψ z)) (w✝ y)
  refine ⟨_, (Plain.const.ranked.mul r).mono (T ?_) (le_trans ?_ v), fun y hy => ?_⟩
  --> ⊢ (sz a).a * (sz b).b + (sz a).b * (sz b).a ≤ xp (stepB w a b)
  · grw [stepB, if_neg m.not_gt, ← xp_lgAdd]; /-> ⊢ (sz a).a * (sz b).b + (sz a).b * (sz b).a ≤ xp (logA a + logB b) + xp (logB a + logA b) -/ simp [sz, xp_add]
  --> ⊢ (toll w).a * ((sz a).a * xp (logC b) + 0 * (sz b).a + (sz a * sz b).a) + 0 * (sz a * sz b).a ≤ xp (stepLog w + if stepMode w < 2 then ZC.sel (stepMode w = 0) (-2 ^ 20) (logC a + logA b) else lgAdd (logA a + logC b) (logA a + logA b))
  · grw [if_neg m.not_gt, xp_add, ← xp_lgAdd]; /-> ⊢ … ≤ xp (stepLog w) * (xp (logA a + logC b) + xp (logA a + logA b)) -/ simp [sz, xp_add, toll]
  --> y : V;  hy : ∀ (a : Fin 5), x a ≠ y
  --> ⊢ mag (plane.dsum fun z => Line.eval plane (L :: l) y z * G z) ≤ out x pass y * (toll w * w✝ y)
  rw [← mul_assoc]
  --> ⊢ mag (plane.dsum fun z => Line.eval plane (L :: l) y z * G z) ≤ out x pass y * toll w * w✝ y
  refine ((h.passed (m := l.length) logs hy (by omega)).mul (p y)).mag_dsum (fun z => ?_) (by omega)
  --> z : V
  --> ⊢ mag (Line.eval plane (L :: l) y z * G z) ≤ Atom.wire w y z ^ l.length * (factor M * powers pass (Atom.leg x z)) * (mag (Elem.eval plane y z L) * (F z * Ψ z))
  grw [Line.eval, List.map_cons, List.prod_cons, mag_mul, mag_mul, ← Line.eval, wire (by simp), le]
  --> ⊢ mag (Elem.eval plane y z L) * Atom.wire w y z ^ l.length * (factor M * powers pass (Atom.leg x z) * (F z * Ψ z)) ≤ …
  apply le_of_eq; /-> ⊢ mag (Elem.eval plane y z L) * Atom.wire w y z ^ l.length * (factor M * powers pass (Atom.leg x z) * (F z * Ψ z)) = Atom.wire w y z ^ l.length * (factor M * powers pass (Atom.leg x z)) * (mag (Elem.eval plane y z L) * (F z * Ψ z)) -/ ac_rfl

end Ok

def Convs (x : Fin 5 → V) (book : ℤ) (conv : ℤ → ℤ) : Prop := ∀ f, 0 ≤ f ∧ f < bookSize book 2 →
  Sound x (stars (convData book f 1)) (out x (convData book f 2)) (convIn plane (bookJ book) x (convData book f 3 % 2 ^ 14)) (conv f)

theorem View.step (h : View E x book) {w conv : ℤ → ℤ} (ih : Convs x book conv) (k : stepFaults book n c (w 0) (w 1) pass = 0) :
    Sound x (stars (w 1)) (out x pass) (convVal c (nodeVal (bookJ book) x n)) (stepVal w (atoms E book s t) conv) := by
  obtain ⟨⟨e, kids⟩, atom, count, line, logs, ranks⟩ := (@fault_eq _ (_)).1 k
  --> e : arity (w 0) = ↑(nKids (bookJ book) n)
  --> kids : All (arity (w 0)) fun i => KidOk book (kid (w 0) i.toNat) (kidOf (bookJ book) n i.toNat)
  --> atom : nodeMono (w 0) < bookSize book 1
  --> count : All 10 fun leg => amount pass leg + amount (atomBag book (nodeMono (w 0))) leg = monoLegs (monoOf (bookJ book) n) leg + sumTo (arity (w 0)) fun i => push 10 (fun x => x / 2 * 2 + 1) (amount (convData book (kid (w 0) i.toNat) 2)) leg
  --> line : sumTo 7 (Strand.copies c) = stars (w 1) + (2 * loops (w 1) + sumTo 10 (amount pass)) ∧ All 7 fun t => Strand.copies c t = 0 ∨ convert t (legType (lineLeg (w 1))) ≤ eachLog (w 1)
  --> logs : monoLog (monoOf (bookJ book) n) + passLog (w 1) pass ≤ stepLog (w 1) ∧ lg (256 * (loops (w 1) * loopRatio 7)) ≤ 2048 + stepRatio (w 1)
  --> ranks : RanksOk (w 1) (sumTo 10 (amount pass)) (atomRank book (nodeMono (w 0)) 10) (atomRank book (nodeMono (w 0)) 11) (sumTo (arity (w 0)) fun i => stars (convData book (kid (w 0) i.toNat) 1))
  have ar : 0 ≤ arity (w 0) ∧ arity (w 0) < 4 := bits_mem ..
  replace kids (i) (l : i < (arity (w 0)).toNat) : KidOk book (kid (w 0) i) (kidOf (bookJ book) n i) := kids.at i
  have K := Sound.fold (by omega) fun i l => ih (kid (w 0) i) ⟨by simp [kid, ite_nonneg, bits_nonneg], (kids i l).1⟩
  --> K : Sound x (∑ i ∈ range (arity (w 0)).toNat, stars (convData book (kid (w 0) i) 1)) (fun x_1 => ∏ i ∈ range (arity (w 0)).toNat, out x (convData book (kid (w 0) i) 2) x_1) (fun x_1 => ∏ i ∈ range (arity (w 0)).toNat, convIn plane (bookJ book) x (convData book (kid (w 0) i) 3 % 2 ^ 14) x_1) (foldFrom times (fun i => conv (kid (w 0) i)) (↑(arity (w 0)).toNat) 3 0 (2 ^ 49))
  rw [Int.toNat_of_nonneg ar.1] at K
  --> K : Sound x … … … (foldFrom times (fun i => conv (kid (w 0) i)) (arity (w 0)) 3 0 (2 ^ 49))
  intro g
  --> g : Good (stepVal w (atoms E book s t) conv)
  --> ⊢ ∃ Ψ, Ranked (stars (w 1)) Ψ (sz (stepVal w (atoms E book s t) conv)) (xp (logC (stepVal w (atoms E book s t) conv))) ∧ ∀ (y : V), (∀ (a : Fin 5), x a ≠ y) → mag (convVal c (nodeVal (bookJ book) x n) y) ≤ out x pass y * Ψ y
  have good {w a b} (g : Good (combine w a b)) : Good a ∧ Good b := by
    have := le_logA a; have := le_logA b; have := g.triple.1; unfold stepLog bits at this; unfold Good; /-> this✝¹ : -2 ^ 17 ≤ logA a;  this✝ : -2 ^ 17 ≤ logA b;  this : w / 2 ^ 0 % 2 ^ 14 - 2 ^ 13 + (logA a + logA b) < 2 ^ 15  ⊢ logA a < 2 ^ 22 ∧ logA b < 2 ^ 22 -/ omega
  have ⟨_, r, le⟩ := K (good g).2
  --> w✝ : V → Size
  --> r : Ranked (∑ i ∈ range (arity (w 0)).toNat, stars (convData book (kid (w 0) i) 1)) w✝ (sz (foldFrom times (fun i => conv (kid (w 0) i)) (arity (w 0)) 3 0 (2 ^ 49))) (xp (logC (foldFrom times (fun i => conv (kid (w 0) i)) (arity (w 0)) 3 0 (2 ^ 49))))
  --> le : ∀ (y : V), (∀ (a : Fin 5), x a ≠ y) → mag ((fun x_1 => ∏ i ∈ range (arity (w 0)).toNat, convIn plane (bookJ book) x (convData book (kid (w 0) i) 3 % 2 ^ 14) x_1) y) ≤ (fun x_1 => ∏ i ∈ range (arity (w 0)).toNat, out x (convData book (kid (w 0) i) 2) x_1) y * w✝ y
  refine h.vertex g (h.atom ⟨bits_nonneg .., atom⟩ rfl (good g).1) r (Int.emod_nonneg _ (by simp)) line logs ranks fun z => ?_
  --> z : V
  --> ⊢ mag (nodeVal (bookJ book) x n z) ≤ factor (monoLog (monoOf (bookJ book) n)) * powers pass (leg x z) * (legs x (atomBag book (bits (w 0) 42 14)) z * w✝ z)
  rw [nodeVal, h.circ.nodeIn_eq, legs]
  --> ⊢ mag (monoIn plane x (monoOf (bookJ book) n) z * ∏ i ∈ range (nKids (bookJ book) n), convIn plane (bookJ book) x (kidOf (bookJ book) n i) z) ≤ … * ((if ∀ (a : Fin 5), x a ≠ z then powers (atomBag book (bits (w 0) 42 14)) (leg x z) else 0) * w✝ z)
  split_ifs with m; swap
  --> m : ¬∀ (a : Fin 5), x a ≠ z  ⊢ … ≤ … * (0 * w✝ z)
  · constructor <;> simp [monoIn, m, mag]
  --> m : ∀ (a : Fin 5), x a ≠ z  ⊢ … ≤ … * (… * w✝ z)
  simp +contextual only [fun i l => (kids i (mem_range.1 l)).2] at le
  --> le : ∀ (y : V), (∀ (a : Fin 5), x a ≠ y) → mag (∏ x_1 ∈ range (arity (w 0)).toNat, convIn plane (bookJ book) x (kidOf (bookJ book) n x_1) y) ≤ (∏ i ∈ range (arity (w 0)).toNat, out x (convData book (kid (w 0) i) 2) y) * w✝ y
  rw [show nKids _ n = (arity (w 0)).toNat by omega]
  --> ⊢ mag (… * ∏ i ∈ range (arity (w 0)).toNat, …) ≤ …
  grw [mag_mul, h.mono_le m, le z m, mul_assoc, ← mul_assoc (monoSize ..), regroup (P := fun i => convData book (kid (w 0) i) 2) count]
  --> ⊢ … * (powers pass (leg x z) * powers (atomBag book (nodeMono (w 0))) (leg x z) * w✝ z) ≤ factor (monoLog (monoOf (bookJ book) n)) * powers pass (leg x z) * …
  simp only [mul_assoc]; /-> ⊢ … * (powers pass (leg x z) * (… * w✝ z)) ≤ … * (powers pass (leg x z) * …) -/ rfl

theorem View.convs (h : View E x book) : ∀ m, Convs x book (convStep book (atoms E book s t) m)
  | 0, _, _, g => (not_good g).elim
  | m + 1, f, _, g => h.step (h.convs m) (h.book.2.2.1.at f) g

theorem View.leaf (h : View E x book) {size} (hn : 0 ≤ n ∧ n < 2 ^ 20) (e : w = leafWord E book size n) (g : Good w) :
    mag (plane.dsum (nodeVal E.j x n)) ≤ sz w := by
  simp only [leafWord, kept_eq hn, ZC.share, ← h.card] at e
  --> e : w = if nRoots (bookJ book) ≤ n then unknown else stepVal (rootData book n) (kept (size 1) fun id => atomVal (atomData book id) (kept (size 0) (normLog E book))) (kept (size 2) (convStep book (kept (size 1) fun id => atomVal (atomData book id) (kept (size 0) (normLog E book))) 3)) / 2 ^ 16 * 2 ^ 16 + 32 * bits (rootData book n 1) 32 7
  split_ifs at e with l <;> subst e; /-> l : nRoots (bookJ book) ≤ n;  g : Good unknown  ⊢ mag (plane.dsum (nodeVal E.j x n)) ≤ sz unknown -/ cases not_good g
  --> l : ¬nRoots (bookJ book) ≤ n
  --> g : Good (stepVal (rootData book n) (kept (size 1) fun id => atomVal (atomData book id) (kept (size 0) (normLog E book))) (kept (size 2) (convStep book (kept (size 1) fun id => atomVal (atomData book id) (kept (size 0) (normLog E book))) 3)) / 2 ^ 16 * 2 ^ 16 + 32 * bits (rootData book n 1) 32 7)
  --> ⊢ mag (plane.dsum (nodeVal E.j x n)) ≤ sz (stepVal (rootData book n) (kept (size 1) fun id => atomVal (atomData book id) (kept (size 0) (normLog E book))) (kept (size 2) (convStep book (kept (size 1) fun id => atomVal (atomData book id) (kept (size 0) (normLog E book))) 3)) / 2 ^ 16 * 2 ^ 16 + 32 * bits (rootData book n 1) 32 7)
  have low {w v} := @sz_low (32 * bits v 32 7) w (by unfold bits; /-> v : ℤ  ⊢ 0 ≤ 32 * (v / 2 ^ 32 % 2 ^ 7) ∧ 32 * (v / 2 ^ 32 % 2 ^ 7) < 2 ^ 16 -/ omega)
  --> low : ∀ {w v : ℤ}, logA (w / 2 ^ 16 * 2 ^ 16 + 32 * bits v 32 7) = logA w ∧ sz (w / 2 ^ 16 * 2 ^ 16 + 32 * bits v 32 7) = sz w
  have k := h.book.2.2.2.at n
  --> k : stepFaults book n 0 (rootData book n 0) (rootData book n 1) 0 = 0
  have ⟨_, r, le⟩ := h.step (w := rootData book n) (fun f l => by
    --> f : ℤ;  l : 0 ≤ f ∧ f < bookSize book 2
    --> ⊢ Sound x (stars (convData book f 1)) (out x (convData book f 2)) (convIn plane (bookJ book) x (convData book f 3 % 2 ^ 14)) (kept (size 2) … f)
    rw [kept_eq (by unfold bookSize at l; omega)]; exact h.convs 3 f l) k (low.1.symm.trans_lt g)
  --> w✝ : V → Size
  --> r : Ranked (stars (rootData book n 1)) w✝ (sz (stepVal (rootData book n) (atoms E book (size 1) (size 0)) (kept (size 2) (convStep book (kept (size 1) fun id => atomVal (atomData book id) (kept (size 0) (normLog E book))) 3)))) (xp (logC (stepVal (rootData book n) (atoms E book (size 1) (size 0)) (kept (size 2) (convStep book (kept (size 1) fun id => atomVal (atomData book id) (kept (size 0) (normLog E book))) 3)))))
  --> le : ∀ (y : V), (∀ (a : Fin 5), x a ≠ y) → mag (convVal 0 (nodeVal (bookJ book) x n) y) ≤ out x 0 y * w✝ y
  have e := (length_colour 0).trans ((@fault_eq _ (_)).1 k).2.2.2.1.1
  --> e : ↑(List.length (colour 0)) = stars (rootData book n 1) + (2 * loops (rootData book n 1) + sumTo 10 (amount 0))
  simp [sumTo, amount, bits, loops] at e
  --> e : 0 = stars (rootData book n 1) + 2 * (rootData book n 1 / 1099511627776 % 16)
  rw [show stars (rootData book n 1) = 0 by unfold stars stepMode bits at e ⊢; omega] at r
  --> r : Ranked 0 w✝ … …
  have ⟨y, m⟩ := exists_off x
  --> y : V;  m : ∀ (a : Fin 5), x a ≠ y
  grw [low.2, ← r.le y]
  --> ⊢ mag (plane.dsum (nodeVal E.j x n)) ≤ w✝ y
  simpa [convVal, lineVal, Line.eval, out, powers, amount, bits, h.card] using le y m

end DP.Atom

end
end

section -- Strand.Scene
/-! The value of a `Bound`, given features for each pair of points. -/

set_option autoImplicit false

noncomputable section

namespace DP.Strand
open Circ Finset
open Fock (V)

variable {j n p : ℤ} {a b : Fin 5} {x y : Fin 5 → V} {F : Fin 5 → Fin 5 → ℤ → ℤ} {A B : Bound} {f : ℤ → ℤ} {M : Type} [AddCommMonoid M]

theorem edge_comm (a b : ℤ) : edge a b = edge b a := by simp only [edge, max_comm, min_comm]

theorem edge_ends (h : a ≠ b) : (0 ≤ edge a b ∧ edge a b < 10) ∧ loEnd (edge a b) = min a.1 b.1 ∧ hiEnd (edge a b) = max a.1 b.1 := by
  decide +kernel +revert

def pairs (j : ℤ) : Finset (Fin 5 × Fin 5) := {p | p.1 < p.2 ∧ p.2.1 < j}

@[simp] theorem mem_pairs {p : Fin 5 × Fin 5} : p ∈ pairs j ↔ p.1 < p.2 ∧ p.2.1 < j := mem_filter_univ _

theorem pair_ends (j : ℤ) {p : Fin 5 × Fin 5} (m : p ∈ pairs j) : loEnd (edge p.1 p.2) = p.1 ∧ hiEnd (edge p.1 p.2) = p.2 := by
  have l := (mem_pairs.1 m).1
  --> l : p.1 < p.2
  simp [edge_ends l.ne, l.le]

theorem nPerms_le : 2 ≤ nPerms j ∧ nPerms j ≤ 120 := by unfold nPerms; /-> ⊢ (2 ≤ if j < 3 then 2 else if j = 3 then 6 else if j = 4 then 24 else 120) ∧ (if j < 3 then 2 else if j = 3 then 6 else if j = 4 then 24 else 120) ≤ 120 -/ omega

section
variable (hj : 2 ≤ j ∧ j ≤ 5)
include hj

theorem map_edge : (pairs j).1.map (fun p => edge p.1 p.2) = (range (nEdges j).toNat).1.map Nat.cast := by
  obtain ⟨_, _⟩ := hj; interval_cases j <;> decide +kernel

theorem sum_edges : sumTo (nEdges j) f = ∑ p ∈ pairs j, f (edge p.1 p.2) := by
  simpa [sumTo, -range_val] using congrArg (·.map f |>.sum) (map_edge hj).symm

theorem sum_perm (hp : 0 ≤ p ∧ p < nPerms j) (f : Fin 5 → Fin 5 → M) (h : ∀ a b, f a b = f b a) :
    ∑ e ∈ pairs j, f (perm p e.1) (perm p e.2) = ∑ e ∈ pairs j, f e.1 e.2 := by
  have ⟨bij, lt⟩ := perm_moves hj hp
  --> bij : Function.Bijective (perm p);  lt : ∀ (a : Fin 5), ↑↑(perm p a) < j ↔ ↑↑a < j
  have (f : Fin 5 × Fin 5 → M) : ∑ e ∈ pairs j, f e = ∑ b, ∑ a with a < b, if b.1 < j then f (a, b) else 0 := by
    simp only [pairs, sum_filter, Fintype.sum_prod_type_right, ite_and]
  rw [this, this]
  --> ⊢ (∑ b, ∑ a with a < b, if ↑↑b < j then f (perm p (a, b).1) (perm p (a, b).2) else 0) = ∑ b, ∑ a with a < b, if ↑↑b < j then f (a, b).1 (a, b).2 else 0
  refine prod_pairs (M := Multiplicative M) bij.1 fun a b l => if_congr (by have := lt a; have := lt b; simp; omega) ?_ rfl
  --> a b : Fin 5;  l : a < b
  --> ⊢ … = f (min (perm p a) (perm p b), max (perm p a) (perm p b)).1 (min (perm p a) (perm p b), max (perm p a) (perm p b)).2
  obtain l | l := le_total (perm p a) (perm p b) <;> simp [l, h] <;> rfl

theorem turn_edge (hp : 0 ≤ p ∧ p < nPerms j) {e : Fin 5 × Fin 5} (m : e ∈ pairs j) : turn p (edge e.1 e.2) = edge (perm p e.1) (perm p e.2) := by
  have h := (mem_pairs.1 m).1
  --> h : e.1 < e.2
  generalize e.1 = a, e.2 = b at h
  --> a b : Fin 5;  h : a < b  ⊢ turn p (edge ↑↑a ↑↑b) = edge ↑↑(perm p a) ↑↑(perm p b)
  have := @nPerms_le j
  --> this : 2 ≤ nPerms j ∧ nPerms j ≤ 120
  have e := edge_ends h.ne
  --> m : e✝ ∈ pairs j
  --> e : (0 ≤ edge ↑↑a ↑↑b ∧ edge ↑↑a ↑↑b < 10) ∧ loEnd (edge ↑↑a ↑↑b) = ↑(min ↑a ↑b) ∧ hiEnd (edge ↑↑a ↑↑b) = ↑(max ↑a ↑b)
  have ⟨⟨u, v⟩, _⟩ := edge_ends ((perm_moves hj hp).1.1.ne h.ne)
  --> u : 0 ≤ edge ↑↑(perm p a) ↑↑(perm p b);  v : edge ↑↑(perm p a) ↑↑(perm p b) < 10
  --> right✝ : loEnd (edge ↑↑(perm p a) ↑↑(perm p b)) = ↑(min ↑(perm p a) ↑(perm p b)) ∧ hiEnd (edge ↑↑(perm p a) ↑↑(perm p b)) = ↑(max ↑(perm p a) ↑(perm p b))
  rw [turn, turnTable, Int.toNat_of_nonneg (by omega), show bits _ 4 7 = p by unfold bits; /-> ⊢ (16 * p + edge ↑↑a ↑↑b) / 2 ^ 4 % 2 ^ 7 = p -/ omega,
    show (16 * p + edge a b) % 16 = edge a b by omega, ← Int.emod_eq_of_lt u v]
  --> ⊢ edge (permAt p (loEnd (edge ↑↑a ↑↑b))) (permAt p (hiEnd (edge ↑↑a ↑↑b))) % 10 = edge ↑↑(perm p a) ↑↑(perm p b) % 10
  simp [e, h.le, coe_perm]

end

theorem Env.row_of {f : ℕ → ℕ → ℤ} (h : ∀ a b, 0 ≤ f a b ∧ f a b < 8497) (l : a < b) : (Env.of j n f).row (edge a b) = f a b := by
  have key {a b c d : ℤ} (_ : 0 ≤ a ∧ a < 8497) (_ : 0 ≤ b ∧ b < 8497) (_ : 0 ≤ c ∧ c < 8497) (_ : 0 ≤ d ∧ d < 8497) :
      let w := a + 16384 * b + 268435456 * c + 4398046511104 * d
      w % 16384 = a ∧ w / 16384 % 16384 = b ∧ w / 268435456 % 16384 = c ∧ w / 268435456 / 16384 % 16384 = d := by dsimp only; /-> ⊢ (a + 16384 * b + 268435456 * c + 4398046511104 * d) % 16384 = a ∧ (a + 16384 * b + 268435456 * c + 4398046511104 * d) / 16384 % 16384 = b ∧ (a + 16384 * b + 268435456 * c + 4398046511104 * d) / 268435456 % 16384 = c ∧ (a + 16384 * b + 268435456 * c + 4398046511104 * d) / 268435456 / 16384 % 16384 = d -/ omega
  have := key (h 2 4) (h 3 4) (c := 0) (d := 0) (by simp) (by simp)
  --> this : let w := f 2 4 + 16384 * f 3 4 + 268435456 * 0 + 4398046511104 * 0; w % 16384 = f 2 4 ∧ w / 16384 % 16384 = f 3 4 ∧ w / 268435456 % 16384 = 0 ∧ w / 268435456 / 16384 % 16384 = 0
  simp only [mul_zero, add_zero] at this
  --> this : (f 2 4 + 16384 * f 3 4) % 16384 = f 2 4 ∧ (f 2 4 + 16384 * f 3 4) / 16384 % 16384 = f 3 4 ∧ (f 2 4 + 16384 * f 3 4) / 268435456 % 16384 = 0 ∧ (f 2 4 + 16384 * f 3 4) / 268435456 / 16384 % 16384 = 0
  have u := key (h 0 1) (h 0 2) (h 1 2) (h 0 3); have v := key (h 1 3) (h 2 3) (h 0 4) (h 1 4)
  --> u : let w := f 0 1 + 16384 * f 0 2 + 268435456 * f 1 2 + 4398046511104 * f 0 3; w % 16384 = f 0 1 ∧ w / 16384 % 16384 = f 0 2 ∧ w / 268435456 % 16384 = f 1 2 ∧ w / 268435456 / 16384 % 16384 = f 0 3
  --> v : let w := f 1 3 + 16384 * f 2 3 + 268435456 * f 0 4 + 4398046511104 * f 1 4; w % 16384 = f 1 3 ∧ w / 16384 % 16384 = f 2 3 ∧ w / 268435456 % 16384 = f 0 4 ∧ w / 268435456 / 16384 % 16384 = f 1 4
  suffices ∀ e, 0 ≤ e ∧ e < 10 → (Env.of j n f).row e = f (loEnd e).toNat (hiEnd e).toNat by simpa [edge_ends l.ne, l.le] using this _ (edge_ends l.ne).1
  intro e ⟨_, _⟩
  --> e : ℤ;  left✝ : 0 ≤ e;  right✝ : e < 10
  interval_cases e
  --> left✝ : 0 ≤ 0;  right✝ : 0 < 10  ⊢ (of j n f).row 0 = f (loEnd 0).toNat (hiEnd 0).toNat
  exacts [u.1, u.2.1, u.2.2.1, u.2.2.2, v.1, v.2.1, v.2.2.1, v.2.2.2, this.1, this.2.1]

theorem sumToThree_eq (h : n < 4) : sumToThree n = sumTo n := funext fun _ => by
  --> ⊢ sumToThree n x✝ = sumTo n x✝
  simp only [sumToThree, sumTo, ZC.sel, ← sum_filter]; congr 1; ext; simp; /-> a✝ : ℕ  ⊢ ↑a✝ < n → a✝ < 3 -/ omega

theorem pull_sum {v : ℤ → ℤ → ℤ} : pull (fun k => sumTo n (v · k)) f = ∑ i ∈ range n.toNat, pull (v i) f := by
  simp [pull, dot, sumTo, ← prod_mk_sum, sum_mul, sum_comm (s := range 20)]

namespace Bound

def val (B : Bound) (j : ℤ) (F : Fin 5 → Fin 5 → ℤ → ℤ) : ℤ × ℤ := (B.log, B.ratio) + ∑ p ∈ pairs j, pull (B.vec (edge p.1 p.2)) (F p.1 p.2)

theorem val_add : (A.add B).val j F = A.val j F + B.val j F := by
  rw [val, val, val, add_add_add_comm, ← sum_add_distrib]
  --> ⊢ ((A.add B).log, (A.add B).ratio) + ∑ p ∈ pairs j, pull ((A.add B).vec (edge ↑↑p.1 ↑↑p.2)) (F p.1 p.2) = (A.log, A.ratio) + (B.log, B.ratio) + ∑ x ∈ pairs j, (pull (A.vec (edge ↑↑x.1 ↑↑x.2)) (F x.1 x.2) + pull (B.vec (edge ↑↑x.1 ↑↑x.2)) (F x.1 x.2))
  simp [add, pull, dot, add_mul, sum_add_distrib, neg_add, -neg_add_rev]

theorem val_sum {B : ℤ → Bound} : (sum (sumTo n) B).val j F = ∑ i ∈ range n.toNat, (B i).val j F := by
  simp only [val, sum, pull_sum, sum_add_distrib, ← prod_mk_sum, sum_comm (s := pairs j)]; rfl

end Bound

variable [Ext]

structure Scene (j : ℤ) (x : Fin 5 → V) (F : Fin 5 → Fin 5 → ℤ → ℤ) : Prop where
  card : 2 ≤ j ∧ j ≤ 5
  symm (a b : Fin 5) : F a b = F b a
  fit_pair {p : Fin 5 × Fin 5} : p ∈ pairs j → Fit (F p.1 p.2) (x p.1 - x p.2)

namespace Scene
variable (h : Scene j x F)
include h

theorem fit (k : a.1 < j ∧ b.1 < j ∧ a ≠ b) : Fit (F a b) (x a - x b) := by
  obtain l | l := k.2.2.lt_or_gt
  --> l : a < b
  · exact h.fit_pair (p := (a, b)) (by simp [*])
  --> l : b < a
  have ⟨u, v, w⟩ := h.fit_pair (p := (b, a)) (by simp [*])
  --> u : x (b, a).1 - x (b, a).2 ≠ 0;  v : ∀ (k : ℤ), 0 ≤ F (b, a).1 (b, a).2 k
  --> w : ∀ {t : ℤ}, 0 ≤ t ∧ t < 19 → Under (maj t (x (b, a).1 - x (b, a).2)) ((unitLog t, 0) + pull (profile t) (F (b, a).1 (b, a).2))
  exact h.symm b a ▸ ⟨sub_ne_zero.2 (sub_ne_zero.1 u).symm, v, fun m => maj_comm .. ▸ w m⟩

theorem comp {π : Fin 5 → Fin 5} (inj : π.Injective) (k : ∀ a, a.1 < j → (π a).1 < j ∧ y a = x (π a)) : Scene j y fun a b => F (π a) (π b) := by
  refine ⟨h.1, fun _ _ => h.symm .., @fun p m => ?_⟩
  --> p : Fin 5 × Fin 5;  m : p ∈ pairs j  ⊢ Fit (F (π p.1) (π p.2)) (y p.1 - y p.2)
  rw [mem_pairs] at m
  --> m : p.1 < p.2 ∧ ↑↑p.2 < j
  have a := k p.1 (by omega); have b := k p.2 m.2
  --> a : ↑↑(π p.1) < j ∧ y p.1 = x (π p.1);  b : ↑↑(π p.2) < j ∧ y p.2 = x (π p.2)
  exact a.2 ▸ b.2 ▸ h.fit ⟨a.1, b.1, inj.ne m.1.ne⟩

theorem val_le (k : A.Le j B) : A.val j F ≤ B.val j F := by
  refine add_le_add ⟨k.1, k.2.1⟩ (sum_le_sum fun p m => ?_)
  --> p : Fin 5 × Fin 5;  m : p ∈ pairs j
  --> ⊢ pull (A.vec (edge ↑↑p.1 ↑↑p.2)) (F p.1 p.2) ≤ pull (B.vec (edge ↑↑p.1 ↑↑p.2)) (F p.1 p.2)
  have ⟨i, l, e⟩ := Multiset.mem_map.1 (map_edge h.1 ▸ Multiset.mem_map_of_mem _ m)
  --> i : ℕ;  l : i ∈ (range (nEdges j).toNat).val;  e : ↑i = edge ↑↑p.1 ↑↑p.2
  have k := k.2.2.at i (by simpa using l)
  --> k : All 40 fun k => (20 ≤ k ∨ B.vec (↑i) k ≤ A.vec (↑i) k) ∧ (k < 20 ∨ A.vec (↑i) k ≤ B.vec (↑i) k)
  refine e ▸ ⟨neg_le_neg (α := ℤ) ?_, show dot .. ≤ dot .. from ?_⟩ <;>
    refine sum_le_sum (N := ℤ) fun i l => mul_le_mul_of_nonneg_right ?_ ((h.fit_pair m).2 _) <;> rw [mem_range, ZC.dyn] at l
  --> l✝ : i✝ ∈ (range (nEdges j).toNat).val;  e : ↑i✝ = edge ↑↑p.1 ↑↑p.2
  --> k : All 40 fun k => (20 ≤ k ∨ B.vec (↑i✝) k ≤ A.vec (↑i✝) k) ∧ (k < 20 ∨ A.vec (↑i✝) k ≤ B.vec (↑i✝) k)
  --> l : i < 20  ⊢ B.vec (↑i✝) (↑i + 0) ≤ A.vec (↑i✝) (↑i + 0)
  exacts [(k.at _).1.resolve_left (by omega), (k.at _).2.resolve_left (by omega)]

theorem val_comap (hp : 0 ≤ p ∧ p < nPerms j) : (B.comap p).val j (fun a b => F (perm p a) (perm p b)) = B.val j F := by
  rw [Bound.val.eq_1 B, ← sum_perm h.1 hp (fun a b => pull (B.vec (edge a b)) (F a b)) fun a b => by rw [edge_comm, h.symm]]
  --> ⊢ … = (B.log, B.ratio) + ∑ e ∈ pairs j, pull (B.vec (edge ↑↑(perm p e.1) ↑↑(perm p e.2))) (F (perm p e.1) (perm p e.2))
  simp +contextual [Bound.val, Bound.comap, turn_edge h.1 hp, -mem_pairs]

theorem val_closed {t : ℤ} (k : a.1 < j ∧ b.1 < j ∧ a ≠ b) : (closed a b t n).val j F = (n, 0) + ((unitLog t, 0) + pull (profile t) (F a b)) := by
  have n : (a : ℤ) ≠ b ∧ (a : ℤ) ≠ 5 := by omega
  --> ⊢ (closed (↑↑a) (↑↑b) t n✝).val j F = (n✝, 0) + ((unitLog t, 0) + pull (profile t) (F a b))
  rw [Bound.val, sum_eq_single_of_mem (min a b, max a b) (by simp [k, Ne.symm]) fun p m e => ?_]
  --> ⊢ ((closed (↑↑a) (↑↑b) t n✝).log, (closed (↑↑a) (↑↑b) t n✝).ratio) + pull ((closed (↑↑a) (↑↑b) t n✝).vec (edge ↑↑(min a b, max a b).1 ↑↑(min a b, max a b).2)) (F (min a b, max a b).1 (min a b, max a b).2) = …
  · obtain l | l := le_total a b <;> simp [closed, n, l, edge_comm, h.symm, ← add_assoc]
  --> p : Fin 5 × Fin 5;  m : p ∈ pairs j;  e : p ≠ (min a b, max a b)
  --> ⊢ pull ((closed (↑↑a) (↑↑b) t n✝).vec (edge ↑↑p.1 ↑↑p.2)) (F p.1 p.2) = 0
  suffices edge p.1 p.2 ≠ edge a b by simp [closed, this, pull, dot]
  rw [mem_pairs] at m
  --> m : p.1 < p.2 ∧ ↑↑p.2 < j
  intro q
  --> q : edge ↑↑p.1 ↑↑p.2 = edge ↑↑a ↑↑b  ⊢ False
  have := (edge_ends k.2.2).2; have := q ▸ (edge_ends m.1.ne).2
  --> this✝ : loEnd (edge ↑↑a ↑↑b) = ↑(min ↑a ↑b) ∧ hiEnd (edge ↑↑a ↑↑b) = ↑(max ↑a ↑b)
  --> this : loEnd (edge ↑↑a ↑↑b) = ↑(min ↑p.1 ↑p.2) ∧ hiEnd (edge ↑↑a ↑↑b) = ↑(max ↑p.1 ↑p.2)
  exact e (by ext <;> simp <;> omega)

end Scene

end DP.Strand

end
end

section -- Strand.Facts
/-! Soundness of facts and records. -/

set_option autoImplicit false

noncomputable section

namespace DP.Strand
open Alg Circ Finset
open Fock (V)

variable [Ext] {j n c f i s t r p : ℤ} {x : Fin 5 → V} {y z : V} {F : Fin 5 → Fin 5 → ℤ → ℤ}

def endAt (x : Fin 5 → V) (y : V) (a : ℤ) : V := if a = 5 then y else x (.ofNat 5 a.toNat)

omit [Ext] in
@[simp] theorem endAt_fin (a : Fin 5) : endAt x y a = x a := by simp [endAt, show (a : ℤ) ≠ 5 by omega]

def strand (x : Fin 5 → V) (y z : V) (σ : ℤ) : Size := if σ < 114 then maj (σ % 19) (endAt x y (σ / 19) - z) else 1

def strands (x : Fin 5 → V) (y z : V) (f : ℤ) (k : ℕ) : Size := ∏ i ∈ range (nPairs f).toNat, strand x y z (pair f i k)

theorem strands_eq {k : ℕ} :
    strands x y z f k = ∏ a ∈ range 6, ∏ t ∈ range 19, maj t (endAt x y a - z) ^ #{i ∈ range (nPairs f).toNat | pair f (i : ℕ) k = 19 * a + t} := by
  simp only [card_filter, ← prod_pow_eq_pow_sum, prod_comm (t := range (Int.toNat _)), pow_boole]
  --> ⊢ strands x y z f k = ∏ y_1 ∈ range (nPairs f).toNat, ∏ x_1 ∈ range 6, ∏ x_2 ∈ range 19, if pair f (↑y_1) k = 19 * ↑x_1 + ↑x_2 then maj (↑x_2) (endAt x y ↑x_1 - z) else 1
  refine prod_congr rfl fun i _ => ?_
  --> i : ℕ;  x✝ : i ∈ range (nPairs f).toNat
  --> ⊢ strand x y z (pair f (↑i) k) = ∏ x_1 ∈ range 6, ∏ x_2 ∈ range 19, if pair f (↑i) k = 19 * ↑x_1 + ↑x_2 then maj (↑x_2) (endAt x y ↑x_1 - z) else 1
  lift pair f i k to ℕ using bits_nonneg .. with σ
  --> σ : ℕ
  --> ⊢ strand x y z ↑σ = ∏ x_1 ∈ range 6, ∏ x_2 ∈ range 19, if ↑σ = 19 * ↑x_1 + ↑x_2 then maj (↑x_2) (endAt x y ↑x_1 - z) else 1
  rw [← prod_product', prod_eq_ite (σ / 19, σ % 19) fun p m n => if_neg (by grind)]
  --> ⊢ strand x y z ↑σ = if (σ / 19, σ % 19) ∈ range 6 ×ˢ range 19 then if ↑σ = 19 * ↑(σ / 19, σ % 19).1 + ↑(σ / 19, σ % 19).2 then maj (↑(σ / 19, σ % 19).2) (endAt x y ↑(σ / 19, σ % 19).1 - z) else 1 else 1
  exact if_congr (by simp; omega) (by simp [Int.mul_ediv_add_emod]) rfl

namespace Ok
variable (h : Ok) (hx : Scene j x F)
include h

theorem colour_le' : (colour c).eval absPlane y z ≤ ∏ t ∈ range 19, maj t (y - z) ^ (copies c t).toNat :=
  (h.colour_le ..).trans_eq (prod_subset (by simp) (by simp +contextual [copies, not_lt_of_ge]))

theorem colour_under {f : ℤ → ℤ} (hf : Fit f (y - z)) (hc : 0 ≤ c ∧ c < 2 ^ 11) :
    Under ((colour c).eval absPlane y z) ((colourLog c, 0) + pull (profile (4096 + c)) f) := by
  have ⟨a, b⟩ := (fault_eq.1 h.types).2.2.2.1.at c
  --> a : colourLog c = sumTo 7 fun t => copies c t * unitLog t
  --> b : All 40 fun k => profile (4096 + c) k = sumTo 7 fun t => copies c t * profile t k
  have e (l) (hl : 0 ≤ l ∧ l ≤ 20 := by omega) : dot (profile (4096 + c)) f l = dot (fun k => sumTo 7 fun t => copies c t * profile t k) f l :=
    sum_congr rfl fun k m => by simp at m; /-> l : ℤ;  hl : 0 ≤ l ∧ l ≤ 20;  k : ℕ;  m : k < 20  ⊢ profile (4096 + c) (↑k + l) * f (↑k + l) = (fun k => sumTo 7 fun t => copies c t * profile t k) (↑k + l) * f (↑k + l) -/ rw [b.at (k + l)]
  refine ((Under.prod fun t m => (hf.under (by simp at m; omega)).pow _).of_le (h.colour_le ..)).mono ?_
  --> ⊢ ∑ i ∈ range 7, (copies c ↑i).toNat • ((unitLog ↑i, 0) + pull (profile ↑i) f) ≤ (colourLog c, 0) + pull (profile (4096 + c)) f
  rw [pull, e 0, e 20, ← pull, pull_sum, a]
  --> ⊢ … ≤ (sumTo 7 fun t => copies c t * unitLog t, 0) + ∑ i ∈ range (Int.toNat 7), pull (fun k => copies c ↑i * profile (↑i) k) f
  simp [pull, dot, sumTo, ← prod_mk_sum, sum_add_distrib, mul_add, mul_sum, mul_assoc]

include hx

theorem pair_sound (k : PairOk f j c i (pair f i 0 / 19) (pair f i 1 / 19)) : ∃ d, Under d ((pairBound f i).val j F) ∧
    ∀ y y', (c = 0 ∨ ∀ a, x a ≠ y) →
      Lps (power (pair f i 3)) (fun z => strand x y z (pair f i 0) * strand x y z (pair f i 1)) (d * strand x y' y (pair f i 2)) := by
  have hj := hx.card
  --> hj : 2 ≤ j ∧ j ≤ 5
  have pos (k) : 0 ≤ pair f i k := bits_nonneg ..
  obtain ⟨hi, -, ha, hb, e⟩ := k
  --> hi : pair f i 3 < nRules;  ha : pair f i 0 / 19 < j ∨ pair f i 0 / 19 = 5 ∧ c ≠ 0
  --> hb : pair f i 1 / 19 < j ∨ pair f i 0 / 19 = pair f i 1 / 19
  --> e : pair f i 2 = if pair f i 0 / 19 = 5 ∧ pair f i 0 / 19 ≠ pair f i 1 / 19 then 19 * (pair f i 1 / 19) + ruleType (pair f i 3) 2 else 127
  have hi := And.intro (pos 3) hi
  --> hi : 0 ≤ pair f i 3 ∧ pair f i 3 < nRules
  set t := ruleType (pair f i 3) 2
  suffices ∀ a b, 0 ≤ a → 0 ≤ b → (a < j ∨ a = 5 ∧ c ≠ 0) → (b < j ∨ a = b) → ∃ d w, Under d w ∧ (∀ l, (closed a b t l).val j F = (l, 0) + w) ∧
      ∀ y y', (c = 0 ∨ ∀ a, x a ≠ y) → (if endAt x y a = endAt x y b then size (ex (loopLog t)) (ex (bLog t 0)) else maj t (endAt x y a - endAt x y b)) =
        d * strand x y' y (if a = 5 ∧ a ≠ b then 19 * b + t else 127) by
    --> this : ∀ (a b : ℤ), 0 ≤ a → 0 ≤ b → a < j ∨ a = 5 ∧ c ≠ 0 → b < j ∨ a = b → ∃ d w, Under d w ∧ (∀ (l : ℤ), (closed a b t l).val j F = (l, 0) + w) ∧ ∀ (y y' : V), (c = 0 ∨ ∀ (a : Fin 5), x a ≠ y) → (if endAt x y a = endAt x y b then size (ex (loopLog t)) (ex (bLog t 0)) else maj t (endAt x y a - endAt x y b)) = d * strand x y' y (if a = 5 ∧ a ≠ b then 19 * b + t else 127)
    have ⟨d, w, u, v, k⟩ := this _ _ (Int.ediv_nonneg (pos _) (by simp)) (Int.ediv_nonneg (pos _) (by simp)) ha hb
    --> d : Size;  w : ℤ × ℤ;  u : Under d w
    --> v : ∀ (l : ℤ), (closed (pair f i 0 / 19) (pair f i 1 / 19) t l).val j F = (l, 0) + w
    --> k : ∀ (y y' : V), (c = 0 ∨ ∀ (a : Fin 5), x a ≠ y) → (if endAt x y (pair f i 0 / 19) = endAt x y (pair f i 1 / 19) then size (ex (loopLog t)) (ex (bLog t 0)) else maj t (endAt x y (pair f i 0 / 19) - endAt x y (pair f i 1 / 19))) = d * strand x y' y (if pair f i 0 / 19 = 5 ∧ pair f i 0 / 19 ≠ pair f i 1 / 19 then 19 * (pair f i 1 / 19) + t else 127)
    refine ⟨_, ((Under.const (joinLog f i)).mul u).mono (v _).ge, fun y y' m =>
      (h.rule_sound hi _ _).mono (ex (Strand.convert (pair f i 0 % 19) (ruleType (pair f i 3) 0) + Strand.convert (pair f i 1 % 19) (ruleType (pair f i 3) 1)))
        (fun z => ?_) (by rw [k y y' m, e]; /-> y y' : V;  m : c = 0 ∨ ∀ (a : Fin 5), x a ≠ y  ⊢ (long) -/ simp only [joinLog, size_add, mul_assoc, le_refl])⟩
    --> y y' : V;  m : c = 0 ∨ ∀ (a : Fin 5), x a ≠ y;  z : V
    --> ⊢ … ≤ size (ex (Strand.convert (pair f i 0 % 19) (ruleType (pair f i 3) 0) + Strand.convert (pair f i 1 % 19) (ruleType (pair f i 3) 1))) 0 * (maj (ruleType (pair f i 3) 0) (endAt x y (pair f i 0 / 19) - z) * maj (ruleType (pair f i 3) 1) (endAt x y (pair f i 1 / 19) - z))
    grw [strand, strand, if_pos (by omega), if_pos (by omega), size_add, mul_mul_mul_comm,
      ← h.convert (by omega) ruleType_mem, ← h.convert (by omega) ruleType_mem]
  have ht : 0 ≤ t ∧ t < 19 := ruleType_mem
  clear ha hb e
  intro a b a0 b0 ha hb
  --> a b : ℤ;  a0 : 0 ≤ a;  b0 : 0 ≤ b;  ha : a < j ∨ a = 5 ∧ c ≠ 0;  hb : b < j ∨ a = b
  have fin (a : ℤ) (_ : 0 ≤ a ∧ a < 5) : ∃ b : Fin 5, a = b := ⟨⟨a.toNat, by omega⟩, by simp [*]⟩
  obtain rfl | n := eq_or_ne a b
  --> b0 : 0 ≤ a;  hb : a < j ∨ a = a
  --> ⊢ ∃ d w, Under d w ∧ (∀ (l : ℤ), (closed a a t l).val j F = (l, 0) + w) ∧ ∀ (y y' : V), (c = 0 ∨ ∀ (a : Fin 5), x a ≠ y) → (if endAt x y a = endAt x y a then … else maj t (endAt x y a - endAt x y a)) = d * strand x y' y (if a = 5 ∧ a ≠ a then 19 * a + t else 127)
  · exact ⟨_, _, h.loop_under hi, by simp [closed, Bound.val, pull, dot, t], by simp [strand, t]⟩
  --> n : a ≠ b
  obtain ⟨b, rfl⟩ := fin b (by omega)
  --> b : Fin 5;  b0 : 0 ≤ ↑↑b;  hb : ↑↑b < j ∨ a = ↑↑b;  n : a ≠ ↑↑b
  --> ⊢ ∃ d w, Under d w ∧ (∀ (l : ℤ), (closed a (↑↑b) t l).val j F = (l, 0) + w) ∧ ∀ (y y' : V), (c = 0 ∨ ∀ (a : Fin 5), x a ≠ y) → (if endAt x y a = endAt x y ↑↑b then … else maj t (endAt x y a - endAt x y ↑↑b)) = d * strand x y' y (if a = 5 ∧ a ≠ ↑↑b then 19 * ↑↑b + t else 127)
  obtain ha | ⟨rfl, c⟩ := ha
  --> ha : a < j
  · obtain ⟨a, rfl⟩ := fin a (by omega)
    --> a : Fin 5;  a0 : 0 ≤ ↑↑a;  hb : ↑↑b < j ∨ ↑↑a = ↑↑b;  n : ↑↑a ≠ ↑↑b;  ha : ↑↑a < j
    --> ⊢ ∃ d w, Under d w ∧ (∀ (l : ℤ), (closed (↑↑a) (↑↑b) t l).val j F = (l, 0) + w) ∧ ∀ (y y' : V), (c = 0 ∨ ∀ (a : Fin 5), x a ≠ y) → (if endAt x y ↑↑a = endAt x y ↑↑b then … else maj t (endAt x y ↑↑a - endAt x y ↑↑b)) = d * strand x y' y (if ↑↑a = 5 ∧ ↑↑a ≠ ↑↑b then 19 * ↑↑b + t else 127)
    have f := hx.fit (a := a) (b := b) (by omega)
    --> pos : ∀ (k : ℕ), 0 ≤ pair f✝ i k;  hi✝ : pair f✝ i 3 < nRules
    --> hi : 0 ≤ pair f✝ i 3 ∧ pair f✝ i 3 < nRules;  f : Fit (F a b) (x a - x b)
    exact ⟨_, _, f.under ht, fun _ => hx.val_closed (by omega), by simp [strand, sub_ne_zero.1 f.ne, show (a : ℤ) ≠ 5 by omega]⟩
  --> c : c✝ ≠ 0;  a0 : 0 ≤ 5;  hb : ↑↑b < j ∨ 5 = ↑↑b;  n : 5 ≠ ↑↑b
  --> ⊢ ∃ d w, Under d w ∧ (∀ (l : ℤ), (closed 5 (↑↑b) t l).val j F = (l, 0) + w) ∧ ∀ (y y' : V), (c✝ = 0 ∨ ∀ (a : Fin 5), x a ≠ y) → (if endAt x y 5 = endAt x y ↑↑b then … else maj t (endAt x y 5 - endAt x y ↑↑b)) = d * strand x y' y (if 5 = 5 ∧ 5 ≠ ↑↑b then 19 * ↑↑b + t else 127)
  refine ⟨1, 0, .one, by simp [closed, Bound.val, pull, dot, n], fun y y' m => ?_⟩
  --> y y' : V;  m : c✝ = 0 ∨ ∀ (a : Fin 5), x a ≠ y
  --> ⊢ (if endAt x y 5 = endAt x y ↑↑b then size (ex (loopLog t)) (ex (bLog t 0)) else maj t (endAt x y 5 - endAt x y ↑↑b)) = 1 * strand x y' y (if 5 = 5 ∧ 5 ≠ ↑↑b then 19 * ↑↑b + t else 127)
  have : 19 * b + t < 114 ∧ (19 * b + t) / 19 = b ∧ t % 19 = t := by omega
  simp [strand, n, this, endAt.eq_1 x y 5, (m.resolve_left c b).symm, maj_comm y]

theorem fact_sound (e : mismatch f j n c = 0) : ∃ d, Under d ((factBound f).val j F) ∧ ∀ y y', (c = 0 ∨ ∀ a, x a ≠ y) →
    absPlane.dsum (fun z => (colour c).eval absPlane y z * nodeIn absPlane j x n z) ≤ d * strands x y' y f 2 := by
  induction n using h.circ.induction j generalizing f c with | _ n ih
  --> ih : ∀ i < nKids j n, ∀ {c f : ℤ}, mismatch f j (convNode j (kidOf j n i)) c = 0 → ∃ d, Under d ((factBound f).val j F) ∧ ∀ (y y' : V), (c = 0 ∨ ∀ (a : Fin 5), x a ≠ y) → (absPlane.dsum fun z => Line.eval absPlane (colour c) y z * nodeIn absPlane j x (convNode j (kidOf j n i)) z) ≤ d * strands x y' y f 2
  have ⟨kids, pairs, paired, le⟩ : FactOk f j n c := by
    obtain ⟨l, rfl, rfl, rfl⟩ := fault_eq.1 e
    --> l : 0 ≤ f ∧ f < nFacts;  hx : Scene (factJ f) x F
    --> ih : ∀ i < nKids (factJ f) (factNode f), ∀ {c f_1 : ℤ}, mismatch f_1 (factJ f) (convNode (factJ f) (kidOf (factJ f) (factNode f) i)) c = 0 → ∃ d, Under d ((factBound f_1).val (factJ f) F) ∧ ∀ (y y' : V), (c = 0 ∨ ∀ (a : Fin 5), x a ≠ y) → (absPlane.dsum fun z => Line.eval absPlane (colour c) y z * nodeIn absPlane (factJ f) x (convNode (factJ f) (kidOf (factJ f) (factNode f) i)) z) ≤ d * strands x y' y f_1 2
    --> e : mismatch f (factJ f) (factNode f) (factColour f) = 0
    --> ⊢ FactOk f (factJ f) (factNode f) (factColour f)
    exact fault_eq.1 (h.facts.at f)
  choose! d u hd using fun i (l : i < nKids j n) => ih i l (kids.at i)
  --> d : ℕ → Size;  u : ∀ i < nKids j n, Under (d i) ((factBound (kidFact f ↑i)).val j F)
  --> hd : ∀ i < nKids j n, ∀ (y y' : V), (convColour j (kidOf j n (↑i).toNat) = 0 ∨ ∀ (a : Fin 5), x a ≠ y) → (absPlane.dsum fun z => Line.eval absPlane (colour (convColour j (kidOf j n (↑i).toNat))) y z * nodeIn absPlane j x (convNode j (kidOf j n i)) z) ≤ d i * strands x y' y (kidFact f ↑i) 2
  choose! e v he using fun i (l : i < (nPairs f).toNat) => h.pair_sound hx (pairs.at i)
  --> e : ℕ → Size;  v : ∀ i < (nPairs f).toNat, Under (e i) ((pairBound f ↑i).val j F)
  --> he : ∀ i < (nPairs f).toNat, ∀ (y y' : V), (c = 0 ∨ ∀ (a : Fin 5), x a ≠ y) → Lps (power (pair f (↑i) 3)) (fun z => strand x y z (pair f (↑i) 0) * strand x y z (pair f (↑i) 1)) (e i * strand x y' y (pair f (↑i) 2))
  have le := hx.val_le le
  --> le : ….val j F ≤ (factBound f).val j F
  rw [Bound.val_add, sumToThree_eq (by unfold nKids arity bits; omega), Bound.val_sum, Bound.val_sum] at le
  --> le : ∑ i ∈ range (↑(nKids j n)).toNat, (factBound (kidFact f ↑i)).val j F + ∑ i ∈ range (nPairs f).toNat, (pairBound f ↑i).val j F ≤ (factBound f).val j F
  refine ⟨_, ((Under.prod fun i m => u i (mem_range.1 m)).mul (.prod fun i m => v i (mem_range.1 m))).mono le, fun y y' m => ?_⟩
  --> y y' : V;  m : c = 0 ∨ ∀ (a : Fin 5), x a ≠ y
  --> ⊢ … ≤ ((∏ i ∈ range (nKids j n), d i) * ∏ i ∈ range (nPairs f).toNat, e i) * strands x y' y f 2
  have two : 2 ≤ nPairs f := le_add_of_nonneg_left (bits_nonneg ..)
  rw [mul_assoc, strands, ← prod_mul_distrib]
  --> ⊢ … ≤ (∏ i ∈ range (nKids j n), d i) * ∏ x_1 ∈ range (nPairs f).toNat, e x_1 * strand x y' y (pair f (↑x_1) 2)
  refine holder (by omega) (fun i _ => ?_) (he · · y y' m) fun z => ?_
  --> i : ℕ;  x✝ : i < 2  ⊢ power (pair f (↑i) 3) = 2
  · have := (pairs.at i).2.1; rw [power_eq] at this; /-> this : 2 ≤ ↑i ∨ ↑(power (pair f (↑i) 3)) = 2 -/ omega
  --> z : V
  --> ⊢ … ≤ (∏ i ∈ range (nKids j n), d i) * ∏ i ∈ range (nPairs f).toNat, strand x y z (pair f (↑i) 0) * strand x y z (pair f (↑i) 1)
  rw [h.circ.nodeIn_eq, monoIn, prod_mul_distrib, ← strands, ← strands]
  --> ⊢ Line.eval absPlane (colour c) y z * ((if ∀ (i : Fin 5), x i ≠ z then Dual.const (absPlane.sig z ^ (bits (monoOf j n) 55 4).toNat) * ∏ i, Line.eval absPlane (colour (monoColour (monoOf j n) i)) (x i) z else 0) * ∏ i ∈ range (nKids j n), convIn absPlane j x (kidOf j n i) z) ≤ (∏ i ∈ range (nKids j n), d i) * (strands x y z f 0 * strands x y z f 1)
  split_ifs with m; swap
  --> m : ¬∀ (i : Fin 5), x i ≠ z  ⊢ Line.eval absPlane (colour c) y z * (0 * …) ≤ …
  · simp [Size.zero_le]
  --> m : ∀ (i : Fin 5), x i ≠ z  ⊢ Line.eval absPlane (colour c) y z * ((… * …) * …) ≤ …
  grw [prod_le_prod' (f := fun i => convIn absPlane j x (kidOf j n i) z) fun i l => hd i (mem_range.1 l) z y (.inr m), prod_mul_distrib,
    ← mul_assoc, mul_left_comm]
  --> ⊢ (∏ x ∈ range (nKids j n), d x) * (Line.eval absPlane (colour c) y z * … * ∏ x_1 ∈ range (nKids j n), strands x y z (kidFact f ↑x_1) 2) ≤ …
  gcongr _ * ?_
  --> ⊢ … * … ≤ strands x y z f 0 * strands x y z f 1
  trans (∏ a ∈ range 6, (colour (if (a : ℤ) = 5 then c else field (monoOf j n) a 11)).eval absPlane (endAt x y a) z) *
    ∏ i ∈ range (nKids j n), strands x y z (kidFact f i) 2
  --> ⊢ … ≤ (∏ a ∈ range 6, Line.eval absPlane (colour (if ↑a = 5 then c else field (monoOf j n) (↑a) 11)) (endAt x y ↑a) z) * ∏ i ∈ range (nKids j n), strands x y z (kidFact f ↑i) 2
  · rw [prod_range_succ_comm, prod_range (n := 5)]
    --> ⊢ … ≤ (Line.eval absPlane (colour (if ↑5 = 5 then c else field (monoOf j n) (↑5) 11)) (endAt x y ↑5) z * ∏ i, Line.eval absPlane (colour (if ↑↑i = 5 then c else field (monoOf j n) (↑↑i) 11)) (endAt x y ↑↑i) z) * …
    simp [show ∀ a : Fin 5, (a : ℤ) ≠ 5 by omega, endAt.eq_1 x y 5, monoColour]
  --> ⊢ (∏ a ∈ range 6, Line.eval absPlane (colour (if ↑a = 5 then c else field (monoOf j n) (↑a) 11)) (endAt x y ↑a) z) * ∏ i ∈ range (nKids j n), strands x y z (kidFact f ↑i) 2 ≤ …
  grw [h.colour_le']
  --> ⊢ (∏ a ∈ range 6, ∏ t ∈ range 19, maj (↑t) (endAt x y ↑a - z) ^ (copies … ↑t).toNat) * … ≤ …
  simp only [strands_eq, prod_comm (s := range (nKids j n)), ← prod_mul_distrib, prod_pow_eq_pow_sum, ← pow_add]
  refine le_of_eq (prod_congr rfl fun a ha => prod_congr rfl fun t ht => congrArg _ (Nat.cast_injective (R := ℤ) ?_))
  --> a : ℕ;  ha : a ∈ range 6;  t : ℕ;  ht : t ∈ range 19
  --> ⊢ ↑(… + ∑ i ∈ range (nKids j n), #({i_1 ∈ range (nPairs (kidFact f ↑i)).toNat | pair (kidFact f ↑i) (↑i_1) 2 = 19 * ↑a + ↑t})) = ↑(#({i ∈ range (nPairs f).toNat | pair f (↑i) 0 = 19 * ↑a + ↑t}) + #({i ∈ range (nPairs f).toNat | pair f (↑i) 1 = 19 * ↑a + ↑t}))
  simpa [uses, count, sumTo] using ((paired.at a (by simpa using ha)).at t (by simpa using ht)).symm

theorem leaf_under (ht : InSec s t) (hj : j = secJ s) {i : ℕ} (hi : i < nLeaves t) (hp : 0 ≤ p ∧ p < nPerms j) (e : mismatch f j (leafId t p i) 0 = 0) :
    Under (absPlane.dsum (nodeIn absPlane j x (leafId t 0 i))) (((factBound f).comap p).val j F) := by
  subst hj
  --> hx : Scene (secJ s) x F;  hp : 0 ≤ p ∧ p < nPerms (secJ s)
  --> e : mismatch f (secJ s) (leafId t p i) 0 = 0
  --> ⊢ Under (absPlane.dsum (nodeIn absPlane (secJ s) x (leafId t 0 i))) (((factBound f).comap p).val (secJ s) F)
  have ⟨bij, lt⟩ := perm_moves hx.1 hp
  --> bij : Function.Bijective (perm p);  lt : ∀ (a : Fin 5), ↑↑(perm p a) < secJ s ↔ ↑↑a < secJ s
  have ⟨σ, l, r⟩ := Function.bijective_iff_has_inverse.1 bij
  --> σ : Fin 5 → Fin 5;  l : Function.LeftInverse σ (perm p);  r : Function.RightInverse σ (perm p)
  have hy := hx.comp (y := x ∘ σ) r.injective fun a m => ⟨by rwa [← lt, r], rfl⟩
  --> hy : Scene (secJ s) (x ∘ σ) fun a b => F (σ a) (σ b)
  have ⟨d, u, le⟩ := h.fact_sound hy e
  --> d : Size;  u : Under d ((factBound f).val (secJ s) fun a b => F (σ a) (σ b))
  --> le : ∀ (y y' : V), (0 = 0 ∨ ∀ (a : Fin 5), (x ∘ σ) a ≠ y) → (absPlane.dsum fun z => Line.eval absPlane (colour 0) y z * nodeIn absPlane (secJ s) (x ∘ σ) (leafId t p i) z) ≤ d * strands (x ∘ σ) y' y f 2
  simp only [← hy.val_comap hp, l _] at u
  --> u : Under d (((factBound f).comap p).val (secJ s) fun a b => F a b)
  apply u.of_le
  --> ⊢ absPlane.dsum (nodeIn absPlane (secJ s) x (leafId t 0 i)) ≤ d
  have ⟨l', _, _, c⟩ := fault_eq.1 e
  --> l' : 0 ≤ f ∧ f < nFacts;  left✝¹ : factJ f = secJ s;  left✝ : factNode f = leafId t p i
  --> c : factColour f = 0
  have : strands (x ∘ σ) 0 0 f 2 = 1 := prod_eq_one fun i m => if_neg <| by
    --> hi : ↑i✝ < nLeaves t;  e : mismatch f (secJ s) (leafId t p i✝) 0 = 0
    --> le : ∀ (y y' : V), … → (absPlane.dsum fun z => Line.eval absPlane (colour 0) y z * nodeIn absPlane (secJ s) (x ∘ σ) (leafId t p i✝) z) ≤ d * strands (x ∘ σ) y' y f 2
    --> left✝ : factNode f = leafId t p i✝;  m : i ∈ range (nPairs f).toNat  ⊢ ¬pair f (↑i) 2 < 114
    have := hx.1; have := ((fault_eq.1 (h.facts.at f)).2.1.at i (by simpa using m)).2.2; /-> this✝ : 2 ≤ secJ s ∧ secJ s ≤ 5;  this : (pair f (↑i) 0 / 19 < factJ f ∨ pair f (↑i) 0 / 19 = 5 ∧ factColour f ≠ 0) ∧ (pair f (↑i) 1 / 19 < factJ f ∨ pair f (↑i) 0 / 19 = pair f (↑i) 1 / 19) ∧ pair f (↑i) 2 = if pair f (↑i) 0 / 19 = 5 ∧ pair f (↑i) 0 / 19 ≠ pair f (↑i) 1 / 19 then 19 * (pair f (↑i) 1 / 19) + ruleType (pair f (↑i) 3) 2 else 127 -/ omega
  simpa [this, Line.eval, h.circ.leaf_act ht hp _ _ hi, h.circ.leaf_act ht (p := 0) (by omega) _ _ hi, Function.comp_assoc, l.id,
    show @perm 5 0 = id by decide +kernel] using le 0 0 (.inl rfl)

theorem record_sound (ht : InSec s t) (hj : j = secJ s) (k : RecordOk j t r) :
    Under (size (ex (coefLog t)) 0 * itemIn absPlane j x t 0) ((stored (recordData r)).val j F) := by
  refine .mono ?_ (hx.val_le k.2)
  --> ⊢ Under … (((linesBound j (linesId t 0) (coefLog t)).add (Bound.sum (sumToThree (nLeaves t)) fun i => (factBound (leafFact j t r i)).comap (leafPerm j t r i))).val j F)
  rw [Bound.val_add, sumToThree_eq (n := nLeaves t) (bits_lt ..), Bound.val_sum, itemIn, ← mul_assoc]
  --> ⊢ Under (size (ex (coefLog t)) 0 * linesIn absPlane j x (linesId t 0) * ∏ i ∈ range (nLeaves t).toNat, absPlane.dsum (nodeIn absPlane j x (leafId t 0 i))) (….val j F + ∑ i ∈ range (nLeaves t).toNat, ((factBound (leafFact j t r ↑i)).comap (leafPerm j t r ↑i)).val j F)
  refine .mul ?_ (.prod fun i m => have m : i < nLeaves t := (by simpa using m); h.leaf_under hx ht hj m ⟨bits_nonneg .., (k.1.at i).1⟩ (k.1.at i).2)
  --> ⊢ Under (size (ex (coefLog t)) 0 * linesIn absPlane j x (linesId t 0)) (… j F)
  generalize linesId t 0 = l
  --> l : ℤ
  --> ⊢ Under (size (ex (coefLog t)) 0 * linesIn absPlane j x l) ((linesBound j l (coefLog t)).val j F)
  have eps : Under ⟨0, 1⟩ (-3584, 2 ^ 14) := ⟨by simp, bot_le, by norm_num [size, ex]⟩
  refine ((((Under.const (coefLog t)).mul (eps.pow (linesEps j l).toNat)).mul (.prod fun p m =>
    h.colour_under (c := linesAt j l p.1 p.2) (hx.fit_pair m) (by unfold linesAt; omega))).of_le (le_of_eq ?_)).mono (le_of_eq ?_)
  --> ⊢ size (ex (coefLog t)) 0 * linesIn absPlane j x l = size (ex (coefLog t)) 0 * { a := 0, b := 1 } ^ (linesEps j l).toNat * ∏ i ∈ pairs j, Line.eval absPlane (colour (linesAt j l ↑↑i.1 ↑↑i.2)) (x i.1) (x i.2)
  · simp [linesIn, pairs, prod_filter, Fintype.prod_prod_type_right, and_comm (b := (_ : ℤ) < j), ite_and, mul_assoc]
  --> ⊢ (coefLog t, 0) + (linesEps j l).toNat • (-3584, 2 ^ 14) + ∑ i ∈ pairs j, ((colourLog (linesAt j l ↑↑i.1 ↑↑i.2), 0) + pull (profile (4096 + linesAt j l ↑↑i.1 ↑↑i.2)) (F i.1 i.2)) = (linesBound j l (coefLog t)).val j F
  · simp +contextual [Bound.val, linesBound, sum_edges hx.1, sum_add_distrib, pair_ends j, -mem_pairs, ← prod_mk_sum, ← add_assoc,
      show 0 ≤ linesEps j l by unfold linesEps; omega, mul_comm, sub_eq_add_neg]

end Ok

end DP.Strand

end
end

section -- Strand.Items
/-! `item` is a bound on the absolute value of an item. -/

set_option autoImplicit false

noncomputable section

namespace DP.Strand
open Alg Circ Finset
open Fock (V)
open scoped ENNReal

variable {j i k s t r p id : ℤ} {x : Fin 5 → V} {F : Fin 5 → Fin 5 → ℤ → ℤ} {E : Env} {μ : ℕ → ℕ}

def span (μ : ℕ → ℕ) (a b : Fin 5) : ℕ := (Ico (min a.1 b) (max a.1 b)).sup μ

/-- `E` describes `x`, except that the gap after point `i` is `2 ^ μ i` times larger. -/
structure Sees (j : ℤ) (E : Env) (μ : ℕ → ℕ) (x : Fin 5 → V) : Prop where
  card : E.j = j
  pad (i : ℕ) : j ≤ i + 1 → μ i = 0
  first (i : ℕ) : i + 1 < j → μ 0 ≤ μ i
  row {a b : Fin 5} : a < b → b.1 < j → RowOk (span μ a b) (E.row (edge a b)) (x a - x b)

theorem Sees.of {f : ℕ → ℕ → ℤ} (pad : ∀ i : ℕ, j ≤ i + 1 → μ i = 0) (first : ∀ i : ℕ, i + 1 < j → μ 0 ≤ μ i) (hf : ∀ a b, 0 ≤ f a b ∧ f a b < 8497)
    (h : ∀ a b : Fin 5, a < b → b.1 < j → RowOk ((Ico a.1 b).sup μ) (f a b) (x a - x b)) : Sees j (.of j k f) μ x :=
  ⟨rfl, pad, first, fun l m => by simpa [Env.row_of hf l, span, l.le] using h _ _ l m⟩

theorem encode : ∀ n ≤ 4, ∀ T ∈ (range n).powerset, let S := ∑ i ∈ T, (2 : ℤ) ^ i
    (0 ≤ S ∧ S < pow2 n) ∧ (S % 2 = 1 ∧ S + 1 < pow2 n → 0 ∈ T ∧ ∃ i < n, i ∉ T) ∧ ∀ a b : Fin 5, crosses S a b = #(Ico a.1 b ∩ T) := by
  decide +kernel

theorem Sees.decays {B : Bound} (h : Sees j E μ x) (hj : 2 ≤ j ∧ j ≤ 5) (hp : 0 ≤ p ∧ p < nPerms j) (d : Decays j p B) :
    (2 * ∑ i ∈ range 4, μ i + (range 4).sup μ : ℕ) ≤ ∑ e ∈ pairs j, B.vec (edge e.1 e.2) 0 * span μ (perm p e.1) (perm p e.2) := by
  have cake {n} (h : n ≤ (range 4).sup μ) : n = ∑ k ∈ range ((range 4).sup μ), if k < n then 1 else 0 := by
    simp [range_eq_Ico (Finset.sup ..), h, -Nat.Ico_zero_eq_range]
  have sub (a b : Fin 5) : Ico (min a.1 b) (max a.1 b) ⊆ range 4 := by grind
  rw [sum_congr rfl fun _ m => cake (le_sup m)]
  --> ⊢ ↑((2 * ∑ x ∈ range 4, ∑ k ∈ range ((range 4).sup μ), if k < μ x then 1 else 0) + (range 4).sup μ) ≤ …
  nth_rw 2 [cake le_rfl]
  --> ⊢ ↑(… + ∑ k ∈ range ((range 4).sup μ), if k < (range 4).sup μ then 1 else 0) ≤ …
  simp +singlePass only [cake (n := span ..) (sup_mono (sub ..))]
  --> ⊢ … ≤ ∑ x ∈ pairs j, B.vec (edge ↑↑x.1 ↑↑x.2) 0 * ↑(∑ k ∈ range ((range 4).sup μ), if k < span μ (perm p x.1) (perm p x.2) then 1 else 0)
  simp only [Nat.cast_sum, Nat.cast_add, mul_sum, sum_comm (t := range (Finset.sup ..)), ← sum_add_distrib]
  --> ⊢ ∑ x ∈ range ((range 4).sup μ), (∑ x_1 ∈ range 4, ↑(2 * if x < μ x_1 then 1 else 0) + ↑(if x < (range 4).sup μ then 1 else 0)) ≤ ∑ y ∈ range ((range 4).sup μ), ∑ x ∈ pairs j, B.vec (edge ↑↑x.1 ↑↑x.2) 0 * ↑(if y < span μ (perm p x.1) (perm p x.2) then 1 else 0)
  gcongr with k m
  --> k : ℕ;  m : k ∈ range ((range 4).sup μ)
  --> ⊢ ∑ x ∈ range 4, ↑(2 * if k < μ x then 1 else 0) + ↑(if k < (range 4).sup μ then 1 else 0) ≤ ∑ x ∈ pairs j, B.vec (edge ↑↑x.1 ↑↑x.2) 0 * ↑(if k < span μ (perm p x.1) (perm p x.2) then 1 else 0)
  obtain ⟨i, hi, l⟩ := Finset.lt_sup_iff.1 (mem_range.1 m)
  --> i : ℕ;  hi : i ∈ range 4;  l : k < μ i
  have ⟨a, b, c⟩ := encode (j - 1).toNat (by omega) {i ∈ range 4 | k < μ i} (by have := h.pad; /-> this : ∀ (i : ℕ), j ≤ ↑i + 1 → μ i = 0  ⊢ {i ∈ range 4 | k < μ i} ∈ (range (j - 1).toNat).powerset -/ grind)
  --> a : 0 ≤ ∑ i ∈ range 4 with k < μ i, 2 ^ i ∧ ∑ i ∈ range 4 with k < μ i, 2 ^ i < ↑(pow2 (j - 1).toNat)
  --> b : (∑ i ∈ range 4 with k < μ i, 2 ^ i) % 2 = 1 ∧ ∑ i ∈ range 4 with k < μ i, 2 ^ i + 1 < ↑(pow2 (j - 1).toNat) → 0 ∈ {i ∈ range 4 | k < μ i} ∧ ∃ i < (j - 1).toNat, i ∉ {i ∈ range 4 | k < μ i}
  --> c : ∀ (a b : Fin 5), crosses (∑ i ∈ range 4 with k < μ i, 2 ^ i) ↑↑a ↑↑b = ↑(#(Ico ↑a ↑b ∩ {i ∈ range 4 | k < μ i}))
  have all := c 0 4
  --> all : crosses (∑ i ∈ range 4 with k < μ i, 2 ^ i) ↑↑0 ↑↑4 = ↑(#(Ico ↑0 ↑4 ∩ {i ∈ range 4 | k < μ i}))
  rw [inter_eq_right.2 (by grind)] at all
  --> all : crosses (∑ i ∈ range 4 with k < μ i, 2 ^ i) ↑↑0 ↑↑4 = ↑(#({i ∈ range 4 | k < μ i}))
  obtain e | e | e := d.at _ a
  --> e : crosses (∑ i ∈ range 4 with k < μ i, 2 ^ i) 0 4 = 0
  · exact (card_ne_zero_of_mem (mem_filter.2 ⟨hi, l⟩) (Nat.cast_eq_zero.1 (all.symm.trans e))).elim
  --> e : (∑ i ∈ range 4 with k < μ i, 2 ^ i) % 2 = 1 ∧ ∑ i ∈ range 4 with k < μ i, 2 ^ i + 1 < ↑(pow2 (j - 1).toNat)
  · have ⟨_, i, _⟩ := b e; have := h.first i; /-> hi : i✝ ∈ range 4;  l : k < μ i✝;  left✝ : 0 ∈ {i ∈ range 4 | k < μ i};  h✝ : i < (j - 1).toNat ∧ i ∉ {i ∈ range 4 | k < μ i};  this : ↑i + 1 < j → μ 0 ≤ μ i -/ grind
  --> e : 2 * crosses (∑ i ∈ range 4 with k < μ i, 2 ^ i) 0 4 < sumTo (nEdges j) fun e => if crosses (∑ i ∈ range 4 with k < μ i, 2 ^ i) (loEnd (turn p e)) (hiEnd (turn p e)) = 0 then 0 else B.vec e 0
  rw [sum_edges hj] at e
  --> e : … < ∑ p_1 ∈ pairs j, if crosses (∑ i ∈ range 4 with k < μ i, 2 ^ i) (loEnd (turn p (edge ↑↑p_1.1 ↑↑p_1.2))) (hiEnd (turn p (edge ↑↑p_1.1 ↑↑p_1.2))) = 0 then 0 else B.vec (edge ↑↑p_1.1 ↑↑p_1.2) 0
  refine le_trans (by simp [← mul_sum, ← all, mem_range.1 m, -mul_ite]) ((Int.add_one_le_of_lt e).trans_eq (sum_congr rfl fun e m => ?_))
  --> e : Fin 5 × Fin 5;  m : e ∈ pairs j
  --> ⊢ (if crosses (∑ i ∈ range 4 with k < μ i, 2 ^ i) (loEnd (turn p (edge ↑↑e.1 ↑↑e.2))) (hiEnd (turn p (edge ↑↑e.1 ↑↑e.2))) = 0 then 0 else B.vec (edge ↑↑e.1 ↑↑e.2) 0) = B.vec (edge ↑↑e.1 ↑↑e.2) 0 * ↑(if k < span μ (perm p e.1) (perm p e.2) then 1 else 0)
  have l := (mem_pairs.1 m).1
  --> l : e.1 < e.2
  simp only [turn_edge hj hp m, edge_ends ((perm_moves hj hp).1.1.ne l.ne), ← Fin.coe_min, ← Fin.coe_max, c]
  --> ⊢ (if ↑(#(Ico ↑(min (perm p e.1) (perm p e.2)) ↑(max (perm p e.1) (perm p e.2)) ∩ {i ∈ range 4 | k < μ i})) = 0 then 0 else B.vec (edge ↑↑e.1 ↑↑e.2) 0) = …
  simp only [Fin.coe_min, Fin.coe_max, inter_filter, inter_eq_left.2 (sub ..), ← not_le, ite_not]
  --> ⊢ (if ↑(#({x ∈ Ico (min ↑(perm p e.1) ↑(perm p e.2)) (max ↑(perm p e.1) ↑(perm p e.2)) | ¬μ x ≤ k})) = 0 then 0 else B.vec (edge ↑↑e.1 ↑↑e.2) 0) = B.vec (edge ↑↑e.1 ↑↑e.2) 0 * ↑(if span μ (perm p e.1) (perm p e.2) ≤ k then 0 else 1)
  simp only [Nat.cast_ite, mul_ite]
  --> ⊢ … = if … then B.vec (edge ↑↑e.1 ↑↑e.2) 0 * ↑0 else B.vec (edge ↑↑e.1 ↑↑e.2) 0 * ↑1
  exact if_congr (by simp [span, -not_le]) (by simp) (by simp)

variable [Ext]

theorem le_evalAt (w : ℤ → ℤ) (hj : 2 ≤ E.j ∧ E.j ≤ 5) (h : Ok) (hr : ∀ e ∈ pairs E.j, E.row (turn p (edge e.1 e.2)) ∈ Set.Ico 0 8497) :
    let S (k) := ∑ e ∈ pairs E.j, dot ((stored w).vec (edge e.1 e.2)) (feature (E.row (turn p (edge e.1 e.2)))) k
    ex (logAt w - S 0) * (ratioAt w + S 20 : ℤ) ≤ ex (evalAt E p w) := by
  unfold evalAt
  --> ⊢ let S := …; … ≤ ex (have f := fun e => table (2 ^ 10 * E.row (turn p e) + idAt (fun x => 2 ^ x) w e).toNat; have S := f 0 + if E.j < 3 then 0 else f 1 + f 2 + if E.j < 4 then 0 else f 3 + f 4 + f 5 + if E.j < 5 then 0 else f 6 + f 7 + f 8 + f 9; logAt w - S % 2 ^ 19 + lg (ratioAt w + S / 2 ^ 19))
  extract_lets S f T
  --> S f : ℤ → ℤ;  T : ℤ
  --> ⊢ ex (logAt w - S 0) * ↑(ratioAt w + S 20) ≤ ex (logAt w - T % 2 ^ 19 + lg (ratioAt w + T / 2 ^ 19))
  have e : T = sumTo (nEdges E.j) f := by
    unfold T; clear_value f; obtain ⟨_, _⟩ := hj
    --> left✝ : 2 ≤ E.j;  right✝ : E.j ≤ 5
    --> ⊢ (f 0 + if E.j < 3 then 0 else f 1 + f 2 + if E.j < 4 then 0 else f 3 + f 4 + f 5 + if E.j < 5 then 0 else f 6 + f 7 + f 8 + f 9) = sumTo (nEdges E.j) f
    interval_cases E.j <;> simp [sumTo, nEdges, sum_range_succ, add_assoc]
  rw [sum_edges hj] at e
  --> e : T = ∑ p ∈ pairs E.j, f (edge ↑↑p.1 ↑↑p.2)
  have big : T ≤ 25 * 2 ^ 60 := by grw [e, sum_le_card_nsmul _ _ (2 ^ 60) fun _ _ => by simp only [f, table]; omega, card_le_univ]; /-> ⊢ Fintype.card (Fin 5 × Fin 5) • 2 ^ 60 ≤ 25 * 2 ^ 60 -/ rfl
  obtain ⟨D, a, b, e⟩ : ∃ D, 0 ≤ D ∧ D ≤ S 0 ∧ T = D + 2 ^ 19 * S 20 := by
    simp only [S, stored, zero_add]
    --> ⊢ ∃ D, 0 ≤ D ∧ D ≤ ∑ x ∈ pairs E.j, dot (profile (idAt pow2 w (edge ↑↑x.1 ↑↑x.2))) (feature (E.row (turn p (edge ↑↑x.1 ↑↑x.2)))) 0 ∧ T = D + 2 ^ 19 * ∑ x ∈ pairs E.j, dot (profile (idAt pow2 w (edge ↑↑x.1 ↑↑x.2))) (feature (E.row (turn p (edge ↑↑x.1 ↑↑x.2)))) 20
    rw [e, sum_congr rfl fun e m => h.table_eq (hr e m) (by unfold idAt; omega), sum_add_distrib, mul_sum]
    --> ⊢ ∃ D, 0 ≤ D ∧ … ∧ ∑ x ∈ pairs E.j, min (dot (profile (idAt (fun x => 2 ^ x) w (edge ↑↑x.1 ↑↑x.2))) … 0) 50000 + ∑ x ∈ pairs E.j, 2 ^ 19 * dot (profile (idAt (fun x => 2 ^ x) w (edge ↑↑x.1 ↑↑x.2))) (feature (E.row (turn p (edge ↑↑x.1 ↑↑x.2)))) 20 = D + ∑ i ∈ pairs E.j, 2 ^ 19 * dot (profile (idAt pow2 w (edge ↑↑i.1 ↑↑i.2))) (feature (E.row (turn p (edge ↑↑i.1 ↑↑i.2)))) 20
    exact ⟨_, sum_nonneg (by simp [dot_nonneg]), sum_le_sum fun _ _ => min_le_left .., rfl⟩
  have : ratioAt w < 2 ^ 15 ∧ 0 ≤ ratioAt w := by unfold ratioAt bits; /-> ⊢ 4 * (w 0 / 2 ^ 15 % 2 ^ 13) < 2 ^ 15 ∧ 0 ≤ 4 * (w 0 / 2 ^ 15 % 2 ^ 13) -/ omega
  have : 0 ≤ S 20 := sum_nonneg fun _ _ => dot_nonneg
  clear_value T S
  grw [ex_add, ← le_lg (by omega)]
  --> ⊢ ex (logAt w - S 0) * ↑(ratioAt w + S 20) ≤ ex (logAt w - T % 2 ^ 19) * ↑(ratioAt w + T / 2 ^ 19)
  refine mul_le_mul (ex_mono ?_) (Int.cast_mono ?_) (Int.cast_nonneg ?_) (ex_nonneg _) <;> omega

structure IsItem (s id : ℤ) : Prop where
  mem : 0 ≤ id ∧ id < 2 ^ 30
  top : InSec s (reqTop id)
  turn : 0 ≤ reqPerm id ∧ reqPerm id < nTurns (secJ s)

theorem IsItem.perm (h : IsItem s id) : 0 ≤ reqPerm id ∧ reqPerm id < nPerms (secJ s) := by
  have := h.turn; unfold nTurns nPerms at *; /-> this : 0 ≤ reqPerm id ∧ reqPerm id < if secJ s < 3 then 1 else if secJ s < 3 then 2 else if secJ s = 3 then 6 else if secJ s = 4 then 24 else 120  ⊢ 0 ≤ reqPerm id ∧ reqPerm id < if secJ s < 3 then 2 else if secJ s = 3 then 6 else if secJ s = 4 then 24 else 120 -/ omega

theorem idOf_eq (hi : 0 ≤ t ∧ t < nTops s) (hp : 0 ≤ p ∧ p < nTurns (secJ s)) :
    reqTop (idOf s (p + nTurns (secJ s) * t)) = secStart s + t ∧ reqPerm (idOf s (p + nTurns (secJ s) * t)) = p := by
  have ⟨a, b⟩ := (Int.ediv_emod_unique (q := t) (by omega)).2 ⟨rfl, hp⟩
  --> a : (p + nTurns (secJ s) * t) / nTurns (secJ s) = t
  --> b : (p + nTurns (secJ s) * t) % nTurns (secJ s) = p
  have := @nPerms_le (secJ s)
  --> this : 2 ≤ nPerms (secJ s) ∧ nPerms (secJ s) ≤ 120
  rw [idOf, a, b]; clear a b
  --> ⊢ reqTop ((secStart s + t + 2 ^ 23 * p) % 2 ^ 30) = secStart s + t ∧ reqPerm ((secStart s + t + 2 ^ 23 * p) % 2 ^ 30) = p
  unfold reqTop reqPerm bits nTops secStart nTurns at *; /-> hi : 0 ≤ t ∧ t < max (cell ((s + 1) % 16) % 2 ^ 23 - cell (s % 16) % 2 ^ 23) 0;  hp : 0 ≤ p ∧ p < if secJ s < 3 then 1 else nPerms (secJ s)  ⊢ (cell (s % 16) % 2 ^ 23 + t + 2 ^ 23 * p) % 2 ^ 30 / 2 ^ 0 % 2 ^ 23 = cell (s % 16) % 2 ^ 23 + t ∧ (cell (s % 16) % 2 ^ 23 + t + 2 ^ 23 * p) % 2 ^ 30 / 2 ^ 23 % 2 ^ 7 = p -/ omega

theorem isItem (hs : 0 ≤ s ∧ s < nSec) (hi : 0 ≤ i ∧ i < nItems s) : IsItem s (idOf s i) := by
  have n : 0 < nTurns (secJ s) := by unfold nTurns nPerms; /-> ⊢ 0 < if secJ s < 3 then 1 else if secJ s < 3 then 2 else if secJ s = 3 then 6 else if secJ s = 4 then 24 else 120 -/ omega
  have a := And.intro (Int.ediv_nonneg hi.1 n.le) (Int.ediv_lt_of_lt_mul n hi.2)
  --> a : 0 ≤ i / nTurns (secJ s) ∧ i / nTurns (secJ s) < nTops s
  have b := And.intro (i.emod_nonneg n.ne') (i.emod_lt_of_pos n)
  --> b : 0 ≤ i % nTurns (secJ s) ∧ i % nTurns (secJ s) < nTurns (secJ s)
  have e := idOf_eq a b
  --> e : reqTop (idOf s (i % nTurns (secJ s) + nTurns (secJ s) * (i / nTurns (secJ s)))) = secStart s + i / nTurns (secJ s) ∧ reqPerm (idOf s (i % nTurns (secJ s) + nTurns (secJ s) * (i / nTurns (secJ s)))) = i % nTurns (secJ s)
  rw [Int.emod_add_mul_ediv] at e
  --> e : reqTop (idOf s i) = secStart s + i / nTurns (secJ s) ∧ reqPerm (idOf s i) = i % nTurns (secJ s)
  exact ⟨by unfold idOf; omega, by unfold InSec nTops at *; omega, by omega⟩

theorem SectorOk.record (h : SectorOk s (secJ s)) (hi : IsItem s id) (hk : 0 ≤ k ∧ k < 3) : RecordOk (secJ s) (reqTop id) (recordOf (secJ s) id k) := by
  have ⟨_, ⟨_, _⟩, _⟩ := hi
  --> mem✝ : 0 ≤ id ∧ id < 2 ^ 30;  left✝ : 0 ≤ s
  --> right✝ : s < nSec ∧ secStart s ≤ reqTop id ∧ reqTop id < secStart (s + 1)
  --> turn✝ : 0 ≤ reqPerm id ∧ reqPerm id < nTurns (secJ s)
  have ⟨q, ⟨_, e⟩, l⟩ := Int.exists_least_of_bdd (P := fun q => 0 ≤ q ∧ variantData (secJ s) q = variantData (secJ s) (3 * reqPerm id + k))
    ⟨0, fun _ => And.left⟩ ⟨_, by omega, rfl⟩
  --> q : ℤ;  left✝ : 0 ≤ q;  e : variantData (secJ s) q = variantData (secJ s) (3 * reqPerm id + k)
  --> l : ∀ (z : ℤ), 0 ≤ z ∧ variantData (secJ s) z = variantData (secJ s) (3 * reqPerm id + k) → q ≤ z
  have := l _ ⟨by omega, rfl⟩
  --> this : q ≤ 3 * reqPerm id + k
  have := (when_iff.1 (h.2.2.at q) (all_iff.2 fun i m n => m.2.not_ge (l i ⟨m.1, n.trans e⟩))).at (reqTop id - secStart s) (by unfold nTops; /-> ⊢ 0 ≤ reqTop id - secStart s ∧ reqTop id - secStart s < max (secStart (s + 1) - secStart s) 0 -/ omega)
  --> this : recordFaults (secJ s) (secStart s + (reqTop id - secStart s)) (secStart s + (reqTop id - secStart s) + variantData (secJ s) q) = 0
  rwa [add_sub_cancel, e, recordFaults, fault_eq] at this

def absTop (s t : ℤ) (x : Fin (secJ s).toNat → V) : ℝ≥0∞ := .ofReal (ex (coefLog t)) * ((topOf (secJ s) t).eval absPlane x).b

theorem Ok.top_le (h : Ok) (hx : Scene (secJ s) x F) (ht : InSec s t) (hp : 0 ≤ p ∧ p < nPerms (secJ s)) (k : RecordOk (secJ s) t r)
    {w : ℤ × ℤ} (e : w = (stored (recordData r)).val (secJ s) fun a b => F (perm p a) (perm p b)) :
    absTop s t (x ∘ perm p) ≤ .ofReal (ex w.1 * w.2) := by
  have ⟨bij, lt⟩ := perm_moves hx.1 hp
  --> bij : Function.Bijective (perm p);  lt : ∀ (a : Fin 5), ↑↑(perm p a) < secJ s ↔ ↑↑a < secJ s
  have hy := hx.comp (y := fun a => x (perm p (if a.1 < secJ s then a else 0))) bij.1 (by simp +contextual [lt])
  --> hy : Scene (secJ s) (fun a => x (perm p (if ↑↑a < secJ s then a else 0))) fun a b => F (perm p a) (perm p b)
  refine le_trans ?_ (e ▸ h.record_sound hy ht rfl k).2.2
  --> ⊢ absTop s t (x ∘ perm p) ≤ ((fun d => (d.a, d.b)) (size (ex (coefLog t)) 0 * itemIn absPlane (secJ s) (fun a => x (perm p (if ↑↑a < secJ s then a else 0))) t 0)).2
  rw [← h.circ.top_eval ht (by omega) undirected_absPlane
    ⟨fun a b u v e => by_contra fun n => (hy.fit ⟨u, v, n⟩).ne (sub_eq_zero.2 e), by simp +contextual [not_lt_of_ge]⟩]
  --> ⊢ absTop s t (x ∘ perm p) ≤ ((fun d => (d.a, d.b)) (size (ex (coefLog t)) 0 * Top.eval absPlane (… ∘ perm 0) (topOf (secJ s) t))).2
  have (a : Fin (secJ s).toNat) : perm 0 a = a.castLE (by have := hx.1; omega) := (by decide +kernel : ∀ a : Fin 5, perm 0 a = a) (a.castLE _)
  simp [size, Function.comp_def, this, ← Int.lt_toNat]; /-> ⊢ (absTop s t fun x_1 => x (perm p x_1)) ≤ ENNReal.ofReal (ex (coefLog t)) * (Top.eval absPlane (fun x_1 => x (perm p (Fin.castLE ⋯ x_1))) (topOf (secJ s) t)).b -/ rfl

theorem Ok.item_le (h : Ok) (hs : SectorOk s (secJ s)) (hi : IsItem s id) (hk : 0 ≤ k ∧ k < 3) (hE : Sees (secJ s) E μ x) (hμ : μ = 0 ∨ k = 0 ∧ ItemOk s id) :
    absTop s (reqTop id) (x ∘ perm (reqPerm id)) ≤ .ofReal (ex (item E id k / 2 ^ 12 - E.scale - 512 * ∑ i ∈ range 4, μ i)) := by
  have hj := secJ_mem s
  --> hj : 2 ≤ secJ s ∧ secJ s ≤ 5
  have hp := hi.perm
  --> hp : 0 ≤ reqPerm id ∧ reqPerm id < nPerms (secJ s)
  have ⟨bij, lt⟩ := perm_moves hj hp
  --> bij : Function.Bijective (perm (reqPerm id))
  --> lt : ∀ (a : Fin 5), ↑↑(perm (reqPerm id) a) < secJ s ↔ ↑↑a < secJ s
  have d := hμ.symm.elim (fun e => hE.decays (B := stored (recordData (recordOf (secJ s) id k))) hj hp (by obtain ⟨rfl, _, e⟩ := e; /-> hk : 0 ≤ 0 ∧ 0 < 3;  hμ : μ = 0 ∨ 0 = 0 ∧ ItemOk s id;  left✝ : item (worst s) id 0 < 2 ^ 26;  e : Decays (secJ s) (reqPerm id) (stored (recordData (recordOf (secJ s) id 0)))  ⊢ Decays (secJ s) (reqPerm id) (stored (recordData (recordOf (secJ s) id 0))) -/ exact e))
    (by rintro rfl; /-> hE : Sees (secJ s) E 0 x;  hμ : 0 = 0 ∨ k = 0 ∧ ItemOk s id  ⊢ ↑(2 * ∑ i ∈ range 4, 0 i + (range 4).sup 0) ≤ ∑ e ∈ pairs (secJ s), (stored (recordData (recordOf (secJ s) id k))).vec (edge ↑↑e.1 ↑↑e.2) 0 * ↑(span 0 (perm (reqPerm id) e.1) (perm (reqPerm id) e.2)) -/ simp [span, show ∀ s : Finset ℕ, s.sup 0 = 0 from sup_bot])
  --> d : ↑(2 * ∑ i ∈ range 4, μ i + (range 4).sup μ) ≤ ∑ e ∈ pairs (secJ s), (stored (recordData (recordOf (secJ s) id k))).vec (edge ↑↑e.1 ↑↑e.2) 0 * ↑(span μ (perm (reqPerm id) e.1) (perm (reqPerm id) e.2))
  have e := le_evalAt (p := reqPerm id) (recordData (recordOf (secJ s) id k)) (hE.card ▸ hj) h fun e m => by
    --> e : Fin 5 × Fin 5;  m : e ∈ pairs E.j
    --> ⊢ E.row (turn (reqPerm id) (edge ↑↑e.1 ↑↑e.2)) ∈ Set.Ico 0 8497
    rw [turn_edge hj hp (hE.card ▸ m)]
    --> ⊢ E.row (edge ↑↑(perm (reqPerm id) e.1) ↑↑(perm (reqPerm id) e.2)) ∈ Set.Ico 0 8497
    rw [mem_pairs, hE.card] at m
    --> m : e.1 < e.2 ∧ ↑↑e.2 < secJ s
    obtain l | l := (bij.1.ne m.1.ne).lt_or_gt
    --> l : perm (reqPerm id) e.1 < perm (reqPerm id) e.2
    exacts [(hE.row l ((lt _).2 m.2)).mem, edge_comm .. ▸ (hE.row l ((lt _).2 (by omega))).mem]
  --> e : have S := fun k_1 => ∑ e ∈ pairs E.j, dot ((stored (recordData (recordOf (secJ s) id k))).vec (edge ↑↑e.1 ↑↑e.2)) (feature (E.row (turn (reqPerm id) (edge ↑↑e.1 ↑↑e.2)))) k_1; ex (logAt (recordData (recordOf (secJ s) id k)) - S 0) * ↑(ratioAt (recordData (recordOf (secJ s) id k)) + S 20) ≤ ex (evalAt E (reqPerm id) (recordData (recordOf (secJ s) id k)))
  dsimp only at e
  --> e : ex (… - ∑ e ∈ pairs E.j, dot ((stored …).vec (edge ↑↑e.1 ↑↑e.2)) (feature (E.row (turn (reqPerm id) (edge ↑↑e.1 ↑↑e.2)))) 0) * ↑(ratioAt … + ∑ e ∈ pairs E.j, dot ((stored (recordData (recordOf (secJ s) id k))).vec (edge ↑↑e.1 ↑↑e.2)) (feature (E.row (turn (reqPerm id) (edge ↑↑e.1 ↑↑e.2)))) 20) ≤ ex (evalAt E (reqPerm id) (recordData (recordOf (secJ s) id k)))
  grw [h.top_le (F := fun a b => stretch (span μ a b) (feature (E.row (edge a b))))
    ⟨hj, fun a b => by simp only [span, edge_comm, min_comm, max_comm], fun m => h.fit ((mem_pairs.1 m).elim hE.row)⟩ hi.top hp (hs.record hi hk) rfl,
    show item E id k / 2 ^ 12 - E.scale = evalAt E (reqPerm id) (recordData (recordOf E.j id k)) by simp only [item]; omega, hE.card, ex_sub, ← e,
    mul_div_right_comm, ← ex_sub]
  clear e
  generalize recordData _ = w at d
  --> w : ℤ → ℤ;  d : … ≤ ∑ e ∈ pairs (secJ s), (stored w).vec (edge ↑↑e.1 ↑↑e.2) 0 * …  ⊢ (long)
  simp +contextual only [Bound.val, pull_stretch, ← prod_mk_sum, Prod.mk_add_mk, turn_edge hj hp, hE.card]
  have : 0 ≤ ratioAt w := by unfold ratioAt bits; /-> ⊢ 0 ≤ 4 * (w 0 / 2 ^ 15 % 2 ^ 13) -/ omega
  have pos (e row) : 0 ≤ dot ((stored w).vec e) (feature row) 20 := dot_nonneg
  have key {a b c d : ℤ} (M : ℕ) (h : a + 256 * M ≤ c) (k : b ≤ 2 ^ M * d) (l : 0 ≤ d) : ex a * b ≤ ex c * d := by
    grw [k, ← h, ex_add, ex_bits]; /-> ⊢ ex a * ↑(2 ^ M * d) ≤ ex a * 2 ^ M * ↑d -/ simp [mul_assoc]
  refine ENNReal.ofReal_le_ofReal (key ((range 4).sup μ) ?_ ?_ (add_nonneg this (sum_nonneg fun _ _ => pos _ _)))
  · simp only [sum_neg_distrib, sum_add_distrib, mul_left_comm _ (256 : ℤ), ← mul_sum, show (stored w).log = logAt w from rfl]; omega
  --> ⊢ (stored w).ratio + ∑ x ∈ pairs (secJ s), 2 ^ span μ (perm (reqPerm id) x.1) (perm (reqPerm id) x.2) * dot ((stored w).vec (edge ↑↑x.1 ↑↑x.2)) (feature (E.row (edge ↑↑(perm (reqPerm id) x.1) ↑↑(perm (reqPerm id) x.2)))) 20 ≤ 2 ^ (range 4).sup μ * (ratioAt w + ∑ x ∈ pairs (secJ s), dot ((stored w).vec (edge ↑↑x.1 ↑↑x.2)) (feature (E.row (edge ↑↑(perm (reqPerm id) x.1) ↑↑(perm (reqPerm id) x.2)))) 20)
  · rw [mul_add, mul_sum]
    --> ⊢ … ≤ 2 ^ (range 4).sup μ * ratioAt w + ∑ i ∈ pairs (secJ s), 2 ^ (range 4).sup μ * dot ((stored w).vec (edge ↑↑i.1 ↑↑i.2)) (feature (E.row (edge ↑↑(perm (reqPerm id) i.1) ↑↑(perm (reqPerm id) i.2)))) 20
    exact add_le_add (le_mul_of_one_le_left this (one_le_pow₀ (by simp))) (sum_le_sum fun e _ =>
      mul_le_mul_of_nonneg_right (pow_le_pow_right₀ (by simp) (sup_mono fun _ => by simp; omega)) (pos ..))

end DP.Strand

end
end

section -- Atom.Items
/-! `bound` is a bound on the value of an item. -/

set_option autoImplicit false

noncomputable section

namespace DP.Atom
open Alg Circ Strand Finset
open Fock (V)

variable [Ext] {x : Fin 5 → V} {E : Env} {book j l w id : ℤ} {μ : ℕ → ℕ}

theorem Ok.view (h : Ok) (k : Sees j E μ x) (books : All nBooks fun i => bookFaults (bookAt i) = 0) (s : Suits j book) : View E x book := by
  obtain ⟨i, m, e⟩ : ∃ i, (0 ≤ i ∧ i < nBooks) ∧ bookAt i = book := by simpa [and_assoc] using mt all_iff.2 s.2
  refine ⟨h, s.1.trans k.card.symm, fun a b r => ?_, (@fault_eq _ (_)).1 (e ▸ books.at i)⟩
  --> a b : ℤ;  r : (0 ≤ a ∧ a < E.j) ∧ (0 ≤ b ∧ b < E.j) ∧ a ≠ b
  --> ⊢ RowOk 0 (E.row (edge a b)) (pt x a - pt x b)
  wlog l : a < b generalizing a b
  --> this : ∀ (a b : ℤ), (0 ≤ a ∧ a < E.j) ∧ (0 ≤ b ∧ b < E.j) ∧ a ≠ b → a < b → RowOk 0 (E.row (edge a b)) (pt x a - pt x b)
  --> l : ¬a < b
  · have ⟨u, v⟩ := this b a (by omega) (by omega)
    --> u : pt x b - pt x a ≠ 0
    --> v : 0 = 0 ∧ E.row (edge b a) = rowOf (pt x b - pt x a) ∧ Strand.sup (pt x b - pt x a) < 128 ∨ ∃ n > 0, E.row (edge b a) = level n ∧ n ≤ sqd (pt x b - pt x a) 0 ∧ (0 = 0 ∨ n ≤ 2 ^ 28 ∧ 2 ^ 0 * 2 ^ 28 ≤ sqd (pt x b - pt x a) 0)
    rw [← neg_sub, neg_eq_smul, rowOf_smul, sup_smul, sqd_smul, edge_comm] at v
    --> v : 0 = 0 ∧ E.row (edge a b) = rowOf (pt x a - pt x b) ∧ Strand.sup (pt x a - pt x b) < 128 ∨ ∃ n > 0, E.row (edge a b) = level n ∧ n ≤ sqd (pt x a - pt x b) 0 ∧ (0 = 0 ∨ n ≤ 2 ^ 28 ∧ 2 ^ 0 * 2 ^ 28 ≤ sqd (pt x a - pt x b) 0)
    exact ⟨sub_ne_zero.2 (sub_ne_zero.1 u).symm, v⟩
  --> l : a < b
  have fin (a : ℤ) (_ : 0 ≤ a ∧ a < E.j) : ∃ b : Fin 5, a = b := ⟨⟨a.toNat, by have := s.1; have := k.card; unfold bookJ at *; omega⟩, by simp [*]⟩
  obtain ⟨a, rfl⟩ := fin a r.1
  --> a : Fin 5;  r : (0 ≤ ↑↑a ∧ ↑↑a < E.j) ∧ (0 ≤ b ∧ b < E.j) ∧ ↑↑a ≠ b;  l : ↑↑a < b
  --> ⊢ RowOk 0 (E.row (edge (↑↑a) b)) (pt x ↑↑a - pt x b)
  obtain ⟨b, rfl⟩ := fin b r.2.1
  --> b : Fin 5;  r : (0 ≤ ↑↑a ∧ ↑↑a < E.j) ∧ (0 ≤ ↑↑b ∧ ↑↑b < E.j) ∧ ↑↑a ≠ ↑↑b;  l : ↑↑a < ↑↑b
  --> ⊢ RowOk 0 (E.row (edge ↑↑a ↑↑b)) (pt x ↑↑a - pt x ↑↑b)
  have ⟨u, v⟩ := @k.row a b (by omega) (k.card ▸ r.2.1.2)
  --> u : x a - x b ≠ 0
  --> v : span μ a b = 0 ∧ E.row (edge ↑↑a ↑↑b) = rowOf (x a - x b) ∧ Strand.sup (x a - x b) < 128 ∨ ∃ n > 0, E.row (edge ↑↑a ↑↑b) = level n ∧ n ≤ sqd (x a - x b) 0 ∧ (span μ a b = 0 ∨ n ≤ 2 ^ 28 ∧ 2 ^ span μ a b * 2 ^ 28 ≤ sqd (x a - x b) 0)
  simpa [pt] using RowOk.mk (m := 0) u (v.imp (⟨rfl, ·.2⟩) (.imp fun _ h => ⟨h.1, h.2.1, h.2.2.1, .inl rfl⟩))

namespace View
variable (h : View E x book)
include h

theorem line {p} (m : p ∈ pairs E.j) (e : w = line E l p.1 p.2) (g : Good w) : mag (lineVal (linesAt E.j l p.1 p.2) (x p.1) (x p.2)) ≤ sz w := by
  have r := h.row p.1 p.2 (by rw [mem_pairs] at m; /-> m : p.1 < p.2 ∧ ↑↑p.2 < E.j  ⊢ (0 ≤ ↑↑p.1 ∧ ↑↑p.1 < E.j) ∧ (0 ≤ ↑↑p.2 ∧ ↑↑p.2 < E.j) ∧ ↑↑p.1 ≠ ↑↑p.2 -/ omega)
  --> r : RowOk 0 (E.row (edge ↑↑p.1 ↑↑p.2)) (pt x ↑↑p.1 - pt x ↑↑p.2)
  have hc : 0 ≤ linesAt E.j l p.1 p.2 ∧ linesAt E.j l p.1 p.2 < 2 ^ 11 := by unfold linesAt; /-> ⊢ 0 ≤ linesField E.j l (1 + ↑↑p.2 * (↑↑p.2 + 1) / 2 + ↑↑p.1) % 2 ^ 11 ∧ linesField E.j l (1 + ↑↑p.2 * (↑↑p.2 + 1) / 2 + ↑↑p.1) % 2 ^ 11 < 2 ^ 11 -/ omega
  rw [Atom.line] at e
  --> e : w = if linesAt E.j l ↑↑p.1 ↑↑p.2 < 128 then lineTable (128 * E.row (edge ↑↑p.1 ↑↑p.2) + linesAt E.j l ↑↑p.1 ↑↑p.2).toNat else lineWord (linesAt E.j l ↑↑p.1 ↑↑p.2) (E.row (edge ↑↑p.1 ↑↑p.2))
  generalize linesAt E.j l p.1 p.2 = c, E.row _ = row at hc e r
  --> c row : ℤ;  hc : 0 ≤ c ∧ c < 2 ^ 11
  --> e : w = if c < 128 then lineTable (128 * row + c).toNat else lineWord c row
  --> r : RowOk 0 row (pt x ↑↑p.1 - pt x ↑↑p.2)  ⊢ mag (lineVal c (x p.1) (x p.2)) ≤ sz w
  rw [ite_eq_right_iff.2 fun _ => by have := r.mem; unfold lineTable bits; congr 1 <;> omega] at e
  --> e : w = lineWord c row
  subst e
  --> g : Good (lineWord c row)  ⊢ mag (lineVal c (x p.1) (x p.2)) ≤ sz (lineWord c row)
  have u := (h.colour_under (h.fit r) hc).2
  --> u : Line.eval absPlane (colour c) (pt x ↑↑p.1) (pt x ↑↑p.2) ≤ size (ex ((colourLog c, 0) + pull (profile (4096 + c)) (stretch 0 (feature row))).1) (ex ((colourLog c, 0) + pull (profile (4096 + c)) (stretch 0 (feature row))).1 * ↑((colourLog c, 0) + pull (profile (4096 + c)) (stretch 0 (feature row))).2)
  simp [pull_stretch, pt] at u
  --> u : Line.eval absPlane (colour c) (x p.1) (x p.2) ≤ size (ex (colourLog c + -dot (profile (4096 + c)) (feature row) 0)) (ex (colourLog c + -dot (profile (4096 + c)) (feature row) 0) * ↑(dot (profile (4096 + c)) (feature row) 20))
  refine (mag_line ..).trans (u.trans (le_trans (size_le (ex_mono (le_max_left ..)) ?_) g.triple.2.1))
  --> ⊢ ex (colourLog c + -dot (profile (4096 + c)) (feature row) 0) * ↑(dot (profile (4096 + c)) (feature row) 20) ≤ ex (max (colourLog c - dot (profile (4096 + c)) (feature row) 0) (-2 ^ 17) + lg (dot (profile (4096 + c)) (feature row) 20))
  have := @dot_nonneg (4096 + c) row 20 _
  --> this : 0 ≤ dot (profile (4096 + c)) (feature row) 20
  grw [ex_add (max ..), ← le_lg, ← le_max_left, sub_eq_add_neg]
  --> ⊢ dot (profile (4096 + c)) (feature row) 20 ≤ 2 ^ 70
  refine (sum_le_card_nsmul _ _ (64 * 2 ^ 40) fun _ _ => ?_).trans (by simp)
  --> x✝¹ : ℕ;  x✝ : x✝¹ ∈ range (ZC.dyn 20)
  --> ⊢ profile (4096 + c) (↑x✝¹ + 20) * feature row (↑x✝¹ + 20) ≤ 64 * 2 ^ 40
  unfold profile feature; /-> ⊢ profileData (4096 + c) (↑x✝¹ + 20) % 64 * (featureData row (↑x✝¹ + 20) % 2 ^ 40) ≤ 64 * 2 ^ 40 -/ apply mul_le_mul <;> omega

theorem lines (e : w = linesWord E l) (g : Good w) : mag (linesVal E.j x l) ≤ sz w := by
  have hj : 2 ≤ E.j ∧ E.j ≤ 5 := by rw [← h.card, bookJ]; /-> ⊢ 2 ≤ book % 4 + 2 ∧ book % 4 + 2 ≤ 5 -/ omega
  have n : 0 ≤ nEdges E.j ∧ nEdges E.j ≤ 10 := by obtain ⟨_, _⟩ := hj; /-> left✝ : 2 ≤ E.j;  right✝ : E.j ≤ 5 -/ interval_cases E.j <;> decide
  let f (e : ℤ) := mag (lineVal (linesAt E.j l (loEnd e) (hiEnd e)) (pt x (loEnd e)) (pt x (hiEnd e)))
  obtain ⟨a, b, _, k, p⟩ : ∃ a b _, linesWord E l = triple a b _ ∧ _ :=
    product_spec (d := mag (⟨0, 1⟩ ^ (linesEps E.j l).toNat)) (e := (f ·)) (fun i lt => by
      --> i : ℕ;  lt : ↑i < nEdges E.j
      --> ⊢ Good (Atom.line E l (loEnd ↑i) (hiEnd ↑i)) → f ↑i ≤ sz (Atom.line E l (loEnd ↑i) (hiEnd ↑i))
      have ⟨p, m, e⟩ := Multiset.mem_map.1 ((map_edge hj).symm ▸ Multiset.mem_map_of_mem _ (a := i) (by simpa))
      --> p : Fin 5 × Fin 5;  m : p ∈ (pairs E.j).val;  e : edge ↑↑p.1 ↑↑p.2 = ↑i
      simpa [f, ← e, pair_ends _ m, pt] using h.line m rfl) _ 10 0 n <| by
      --> ⊢ Partial (↑0) (mag ({ a := 0, b := 1 } ^ (linesEps E.j l).toNat) * ∏ i ∈ range 0, f ↑i) (-2 ^ 14 * linesEps E.j l) (2 ^ 14 * (linesEps E.j l - 1))
      obtain e | e : linesEps E.j l = 0 ∨ linesEps E.j l = 1 := Int.emod_two_eq _
      all_goals refine ⟨?_, fun _ => ⟨?_, ?_⟩⟩ <;> simp [e, mag, xp]
  --> a b : ℤ;  k : linesWord E l = triple a b (-2 ^ 20)
  --> p : Partial (nEdges E.j) (mag ({ a := 0, b := 1 } ^ (linesEps E.j l).toNat) * ∏ i ∈ range (nEdges E.j).toNat, f ↑i) a b
  rw [e, k] at g ⊢
  --> g : Good (triple a b (-2 ^ 20))  ⊢ mag (linesVal E.j x l) ≤ sz (triple a b (-2 ^ 20))
  grw [← g.triple.2.1, ← p.2 (by have := g.triple.1; omega), linesVal, linesIn, mag_mul, mag_prod, mag_mul, mag_prod]
  --> ⊢ mag ({ a := 0, b := 1 } ^ (linesEps E.j l).toNat) * ∏ i with ↑↑i < E.j, mag (Dual.const (plane.sig (x i) ^ (linesAt E.j l ↑↑i ↑↑i).toNat)) * ∏ i_1 with i_1 < i, mag (Line.eval plane (colour (linesAt E.j l ↑↑i_1 ↑↑i)) (x i_1) (x i)) ≤ mag ({ a := 0, b := 1 } ^ (linesEps E.j l).toNat) * ∏ i ∈ range (nEdges E.j).toNat, f ↑i
  rw [show ∏ i ∈ range _, f i = ∏ p ∈ pairs E.j, f (edge p.1 p.2) by simpa [-range_val] using congrArg (·.map f |>.prod) (map_edge hj).symm]
  --> ⊢ … ≤ … * ∏ p ∈ pairs E.j, f (edge ↑↑p.1 ↑↑p.2)
  simp +contextual only [f, pair_ends E.j, mag_sig]
  --> ⊢ … * ∏ x_1 with ↑↑x_1 < E.j, 1 * ∏ i with i < x_1, mag (Line.eval plane (colour (linesAt E.j l ↑↑i ↑↑x_1)) (x i) (x x_1)) ≤ … * ∏ x_1 ∈ pairs E.j, mag (lineVal (linesAt E.j l ↑↑x_1.1 ↑↑x_1.2) (pt x ↑↑x_1.1) (pt x ↑↑x_1.2))
  simp [pt, lineVal, pairs, prod_filter, Fintype.prod_prod_type_right, and_comm (b := (_ : ℤ) < E.j), ite_and]

theorem bound {size} (hs : -2 ^ 16 ≤ E.scale) (e : w = bound E book size id) (lt : w < 2 ^ 27) :
    |(itemIn plane E.j x (reqTop id) (reqPerm id)).b| ≤ ex (w / 2 ^ 12 - E.scale - coefLog (reqTop id)) := by
  dsimp only [Atom.bound] at e
  --> e : w = product (fun x => leafWord E book size (leafId (reqTop id) (reqPerm id) x)) (nLeaves (reqTop id)) (fun x b low => 2 ^ 12 * b + max (2048 - low) 0 % 2 ^ 12) 3 0 (logA (kept (size 4) (linesWord E) (linesId (reqTop id) (reqPerm id)))) (logB (kept (size 4) (linesWord E) (linesId (reqTop id) (reqPerm id)))) 0 + 2 ^ 12 * (E.scale + coefLog (reqTop id))
  rw [kept_eq (by unfold linesId act; omega)] at e
  --> e : w = product … (nLeaves (reqTop id)) … 3 0 (logA (linesWord E (linesId (reqTop id) (reqPerm id)))) (logB (linesWord E (linesId (reqTop id) (reqPerm id)))) 0 + …
  generalize reqTop id = t, reqPerm id = p at e
  --> t p : ℤ
  --> e : w = product (fun x => leafWord E book size (leafId t p x)) (nLeaves t) … 3 0 (logA (linesWord E (linesId t p))) (logB (linesWord E (linesId t p))) 0 + 2 ^ 12 * (E.scale + coefLog t)
  --> ⊢ |(itemIn plane E.j x t p).b| ≤ ex (w / 2 ^ 12 - E.scale - coefLog t)
  have L := h.lines (l := linesId t p) rfl
  --> L : Good (linesWord E (linesId t p)) → mag (linesVal E.j x (linesId t p)) ≤ sz (linesWord E (linesId t p))
  generalize linesWord .. = l at L e
  --> l : ℤ;  L : Good l → mag (linesVal E.j x (linesId t p)) ≤ sz l
  --> e : w = product … (nLeaves t) … 3 0 (logA l) (logB l) 0 + 2 ^ 12 * (E.scale + coefLog t)
  have n : 0 ≤ nLeaves t ∧ nLeaves t < 4 := bits_mem ..
  obtain ⟨a, b, c, k, u, v⟩ := product_spec (n := nLeaves t) (d := mag (linesVal E.j x (linesId t p))) (a := logA l) (b := logB l) (c := 0)
    (fun i _ => h.leaf (size := size) (n := leafId t p i) (by unfold leafId act; omega) rfl) (fun _ b low => 2 ^ 12 * b + max (2048 - low) 0 % 2 ^ 12) 3 0
    (by omega) ⟨by have := le_logA l; unfold logB bits; omega, fun g => (mul_one _).trans_le (L g)⟩
  --> a b c : ℤ
  --> k : product (fun i => leafWord E book size (leafId t p i)) (nLeaves t) (fun x b low => 2 ^ 12 * b + max (2048 - low) 0 % 2 ^ 12) 3 0 (logA l) (logB l) 0 = 2 ^ 12 * b + max (2048 - c) 0 % 2 ^ 12
  --> u : -2 ^ 17 * (nLeaves t + 1) ≤ a ∧ a ≤ b + 2 ^ 14
  --> v : a < 2 ^ 22 - 2 ^ 17 * nLeaves t → mag (linesVal E.j x (linesId t p)) * ∏ i ∈ range (nLeaves t).toNat, mag (plane.dsum (nodeVal E.j x (leafId t p i))) ≤ { a := xp a, b := xp b }
  rw [k] at e; clear k
  --> e : w = 2 ^ 12 * b + max (2048 - c) 0 % 2 ^ 12 + 2 ^ 12 * (E.scale + coefLog t)
  have : -2 ^ 15 ≤ coefLog t := by unfold coefLog bits; /-> ⊢ -2 ^ 15 ≤ topWord t 0 / 2 ^ 45 % 2 ^ 16 - 2 ^ 15 -/ omega
  specialize v (by omega)
  --> v : mag (linesVal E.j x (linesId t p)) * ∏ i ∈ range (nLeaves t).toNat, mag (plane.dsum (nodeVal E.j x (leafId t p i))) ≤ { a := xp a, b := xp b }
  grw [← mag_prod, ← mag_mul] at v
  --> v : mag (linesVal E.j x (linesId t p) * ∏ i ∈ range (nLeaves t).toNat, plane.dsum (nodeVal E.j x (leafId t p i))) ≤ { a := xp a, b := xp b }
  rw [← ENNReal.ofReal_le_ofReal_iff (ex_nonneg _), ← Real.enorm_eq_ofReal_abs]
  --> ⊢ ‖(itemIn plane E.j x t p).b‖ₑ ≤ ENNReal.ofReal (ex (w / 2 ^ 12 - E.scale - coefLog t))
  exact v.2.trans (xp_mono (by omega))

end View

end DP.Atom

end
end

section -- Pit.Spec
/-! The identity test, apart from its left side, as a program for zc. -/

set_option autoImplicit false

noncomputable section

namespace Pit
open ZC Finset Chance

section
variable (p : ℤ) (d : Draw) (t : ℕ → ℤ)

def rvar (q x y : ℕ) : ℤ := randint d (100 * q + 10 * x + y) p.toNat

def rkap (q : ℕ) : ℤ := if q % 2 = 0 then rvar p d q 0 0 else 0

def rK (q x y : ℕ) : ℤ := if x = y then rkap p d q * rvar p d x 1 1 % p else rvar p d q (min x y) (max x y)

def rJ (x y : ℕ) : ℤ := if x = y then 0 else rvar p d 0 (max x y) (min x y)

def rsig (b x : ℕ) : ℤ := if b % 2 = 1 then rvar p d x 1 1 else 1

def rrho (K n : ℕ) : ℤ := if n % 2 = 1 ∧ n ≤ 2 * K + 1 then rvar p d n 2 2 else 0

/-- The word `(q, b)` has the number `2 q + 64 + b`. -/
def rword (s x y : ℕ) : ℤ :=
  if s / 2 = 32 then (if x = y then rsig p d s x else 0) else
  if s < 64 then rsig p d 1 x * rK p d (32 - s / 2) x y % p * rsig p d s y else rK p d (s / 2 - 32) x y * rsig p d (s + 1) y

def twoPow (x : ℕ) : ℕ := 2 ^ x

def pos (n c s : ℕ) : ℕ := dyn 1024 * (3 * n + c) + s

def cell (a x z : ℕ) : ℤ := t (dyn 100 * a + 10 * x + z)

def mmul (a b x z : ℕ) : ℤ := (∑ y ∈ range (dyn 10), cell t a x y * cell t b y z) % p

/-- `c = 1`: `field`. `c = 2`: `mulZ field`. `c = 0`: `slid`, its symmetric part `G`, `G Σ` and `bare`. -/
def rstep (n c s x z : ℕ) : ℤ :=
  if c = 1 then
    if n = 0 then (if s = 0 ∧ x = z then 1 else 0) else
    if s = 0 then 0 else ∑ m ∈ range n, mmul p t (pos m 0 130) (pos (n - 1 - m) 2 s) x z
  else if c = 2 then
    if s / twoPow x % 2 = 1 then cell t (pos n 1 (s - twoPow x)) x z + cell t (pos n 1 s) x z
    else 2 * cell t (pos n 1 (s + twoPow x)) x z
  else if s < 128 then
    if n = 0 then rword p d s x z else ∑ m ∈ range n,
      mmul p t (pos (n - 1 - m) 0 (if m % 2 = 0 then 131 - s else s / 2 * 2 + 3)) (pos m 2 0) x z * rsig p d (m * s) z
  else if s = 128 then (p + 1) / 2 * (cell t (pos n 0 67) x z + cell t (pos n 0 67) z x)
  else if s = 129 then ∑ m ∈ range n, mmul p t (pos (n - 1 - m) 0 128) (pos m 2 0) x z
  else if s = 130 then cell t (pos n 0 128) x z + (p - 1) * ∑ m ∈ range n, mmul p t (pos (n - m) 0 129) (pos m 0 130) x z
  else 0

def rtable (K : ℕ) : ℕ → ℤ := memoRec (dyn 307200 * (2 * K + 1)) 0 (2 ^ 28 - 1) fun t i =>
  rstep p d t (min (i / 307200) 20) (i / 102400 % 3) (i / 100 % 1024) (i / 10 % 10) (i % 10) % p

def rhs (K : ℕ) : ℤ := seq (rtable p d K 0) <| (∑ k ∈ range (K + 1), rvar p d (2 * k + 1) 2 2 * ((2 * k + 1) *
  ((∑ x ∈ range (dyn 10), ∑ y ∈ range (dyn 10), (rJ p d x y + if x = y then 1 else 0) * cell (rtable p d K) (pos (2 * k) 2 0) y x) % p))) % p

def factors : ℤ := ∑ i ∈ range (dyn 16384), if p % (i + 2) = 0 then 1 else 0

end

/-- The first prime from `2 ^ 27 + r`, nearly always. -/
def pick (r : ℕ) : ℤ :=
  let t := memo 200 fun i => if factors (2 ^ 27 + r + i % 256) = 0 then 1 else 0
  min (2 ^ 28 - 1) (2 ^ 27 + r + seq (t 0) (∑ i ∈ range (dyn 199), if ∑ j ∈ range (i + 1), t j = 0 then 1 else 0) % 200)

/-- Zero if `lhs p d 0 + … + lhs p d (B - 1)` is `rhs p d K` in both trials. The `2 B + 2` calls run in parallel. -/
def test (lhs : ℤ → Draw → ℕ → ℤ) (B K : ℕ) (d : Draw) : ℕ :=
  let p := memo 2 fun k => pick (randint (part d k) 0 (2 ^ 27))
  let t := memo (2 * B + 2) fun i =>
    if i < 2 then rhs (p (i % 2)) (part (part d (i % 2)) 1) K else lhs (p (i % 2)) (part (part d (i % 2)) 1) (min (i / 2 - 1) (B - 1))
  ∑ k ∈ range 2, if factors (p k) = 0 ∧ (∑ i ∈ range (dyn B), t (2 * i + 2 + k)) % p k = t k then 0 else 1

end Pit

end
end

section -- Circ.Lhs
/-! The left side of the identity test. A word holds a dual number modulo `p`, times `2 ^ 32`; and `p q = -1` modulo `2 ^ 32`. -/

set_option autoImplicit false

noncomputable section

namespace DP.Circ
open Finset ZC Pit Chance

def newton (p : ℤ) : ℕ → ℤ
  | 0 => 1
  | k + 1 => newton p k * ((2 + p * newton p k) % 2 ^ 32) % 2 ^ 32

def lo (w : ℤ) : ℤ := w % 2 ^ 29
def hi (w : ℤ) : ℤ := w / 2 ^ 32
def cross (v w : ℤ) : ℤ := lo v * hi w + hi v * lo w

/-- `a * f 0 * … * f (min n N - 1)`. -/
def times (op : ℤ → ℤ → ℤ) (a : ℤ) (f : ℕ → ℤ) (n : ℕ) : (N : ℕ) → ℤ
  | 0 => a
  | k + 1 => if k < n then op (times op a f n k) (f k) else times op a f n k

def nSets (s : ℕ) : ℕ := if s = 0 then 100 else if s = 1 then 1000 else if s = 2 then 10000 else 100000

def digit (j : ℤ) (u a : ℕ) : ℕ := (if a < j then u / 10 ^ a else u) % 10

abbrev Sorted (j : ℤ) (x : ℕ → ℕ) : Prop := x 0 < x 1 ∧ (j ≤ 2 ∨ x 1 < x 2) ∧ (j ≤ 3 ∨ x 2 < x 3) ∧ (j ≤ 4 ∨ x 3 < x 4)

def owner (x : ℕ → ℕ) : ℕ := (x 0 + x 1 * (x 1 - 1) / 2 + x 2 * (x 2 - 1) * (x 2 - 2) / 6 * min 1 (x 2 - x 1) + (x 3 - x 0)) % 15

section
variable (p q : ℤ) (d : Draw)

def mont (z : ℤ) : ℤ := (z + z % 2 ^ 32 * q % 2 ^ 32 * p) / 2 ^ 32

def embed (a b : ℤ) : ℤ := a * 2 ^ 32 % p + 2 ^ 32 * (b * 2 ^ 32 % p)

def pmul (v w : ℤ) : ℤ := mont p q (lo v * lo w) + 2 ^ 32 * mont p q (cross v w)

def psum (f : ℕ → ℤ) : ℤ := let w := ∑ y ∈ range (dyn 10), f y; w % 2 ^ 32 % p + 2 ^ 32 * (w / 2 ^ 32 % p)

/-- `k < 7`: `elemOf k`. 7: `σ y`. 8: `ε`. 9: `κ y`. -/
def element (k x y : ℕ) : ℤ :=
  embed p (if k < 6 then rK p d (max k 1) x y else if k = 7 then rsig p d 1 y else if k = 9 then rkap p d y else 0)
    (if k % 6 = 0 then rJ p d x y else if k = 8 then 1 else 0)

def powers : ℕ → ℤ := memoRec 32000 0 (2 ^ 61 - 1) fun T i =>
  if i / 1000 = 0 then embed p 1 0 else pmul p q (T (i - dyn 1000)) (element p d (i / 100 % 10) (i / 10 % 10) (i % 10))

variable [Ext] (P C W : ℕ → ℤ) (j : ℤ) (x : ℕ → ℕ) (M F : ℕ → ℤ)

def power (n : ℤ) (i : ℕ) : ℤ := P (1000 * n + i).toNat

def colours : ℕ → ℤ := memo 204800 fun i =>
  times (pmul p q) (P 0) (fun k => power P (expo (i / 100 : ℕ) k) (dyn 100 * k + i % 100)) 7 7

def lineAt (c : ℤ) (y z : ℕ) : ℤ := C (100 * c.toNat + (10 * y + z))

def weights (K : ℕ) : ℕ → ℤ := memo nCoefs.toNat fun i =>
  let e := dict (i % 2 ^ 20) 0
  pmul p q (embed p (rrho p d K (e % 32).toNat * (exactCoef e % p) % p) 0) (pmul p q (power P (bits e 5 3) 902) (power P (bits e 8 3) 904))

def monos : ℕ → ℤ := memo (10 * nMonos j).toNat fun i =>
  let w := monoWord j (i / 10 : ℕ)
  let y := i % 10
  if x 0 ≠ y ∧ x 1 ≠ y ∧ x 2 ≠ y ∧ x 3 ≠ y ∧ x 4 ≠ y then
    times (pmul p q) (power P (bits w 55 4) (dyn 700 + y)) (fun a => lineAt C (bits w (11 * a) 11) (x a) y) 5 5
  else 0

def nodeAt (n : ℤ) (y : ℕ) : ℤ :=
  let m := M (10 * (nodeMono (nodeWord j n)).toNat + y)
  if m = 0 then 0 else times (pmul p q) m (fun k => F (20 * (kidOf j n k).toNat + 10 + y)) (nKids j n) 3

/-- Ten values of the node, and then ten of the conv. -/
def convs : ℕ → ℤ := memoRec (20 * nConvs j).toNat 0 (2 ^ 61 - 1) fun F i =>
  let c : ℕ := i / 20 % 2 ^ 14
  if i % 20 < 10 then nodeAt p q j M F (convNode j c) (i % 10)
  else psum p fun z => pmul p q (lineAt C (convColour j c) (i % 10) z) (F (20 * c + z))

def roots : ℕ → ℤ := memo (nRoots j).toNat fun n => psum p (nodeAt p q j M F n)

def lines : ℕ → ℤ := memo (nLines j).toNat fun l => times (pmul p q) (power P (linesEps j l) 800)
  (fun b => times (pmul p q) (power P (linesAt j l b b) (dyn 700 + x b)) (fun a => lineAt C (linesAt j l a b) (x a) (x b)) b b) j.toNat 5

def topSum (L S : ℕ → ℤ) (t : ℤ) : ℤ := let k := (nLeaves t).toNat; ∑ g ∈ range (nPerms j).toNat,
  cross (L (linesId t g).toNat)
    (if k = 0 then P 0 else times (pmul p q) (S (leafId t g 0).toNat) (fun i => S (leafId t g (i + 1)).toNat) (k - 1) 2)

def setSum (s : ℤ) : ℤ :=
  let M := monos p q P C j x
  let F := convs p q C j M
  let S := roots p q j M F
  let L := lines p q P C j x
  mont p q <| ∑ i ∈ range (secStart (s + 1) - secStart s).toNat,
    mont p q (lo (W (coefId (secStart s + i)).toNat) * mont p q (topSum p q P j L S (secStart s + i)))

end

variable [Ext]

def lhs (K : ℕ) (p : ℤ) (d : Draw) (i : ℕ) : ℤ :=
  let q := newton p 5
  let P := powers p q d
  let C := colours p q P
  let W := weights p q d P K
  (∑ s ∈ range (dyn 4), ∑ u ∈ range (nSets s),
    let x := digit (s + 2) u
    if Sorted (s + 2) x ∧ owner x = i then setSum p q P C W (s + 2) x s else 0) % p

def testFaults (d : Draw) (K : ℕ) : ℕ := test (lhs (min K 10)) 15 (min K 10) d

end DP.Circ

end
end

section -- ZC.Linear
/-! Certificates of linear arithmetic that the kernel checks quickly: it holds a linear form as the digits of one number. -/

namespace ZC.Lin
noncomputable section

inductive D | d0 | d1 | d2 | d3 | d4 | d5 | d6 | d7
deriving DecidableEq

def D.place (i j : D) : ℕ := ((i.ctorIdx.mul (nat_lit 8)).add j.ctorIdx).succ

inductive E
  | num (k : ℤ)
  | var (i j : D)
  | neg (a : E)
  | add (a b : E)
  | sub (a b : E)
  | lmul (k : ℤ) (a : E)
  | rmul (a : E) (k : ℤ)

/-- Hypotheses, each with a multiplier. -/
inductive Hyps
  | nil
  | le (a b : E) (k : ℕ) (s : Hyps)
  | lt (a b : E) (k : ℕ) (s : Hyps)
  | eq (a b : E) (k : ℤ) (s : Hyps)

/-- Not a definition: the kernel must reach an atom without unfolding anything, or it unfolds the atom that it compares with. -/
local notation "val" ρ:max => @E.rec (fun _ => ℤ) (·) ρ (fun _ x => -x) (fun _ _ x y => x + y) (fun _ _ x y => x - y) (fun k _ x => k * x) fun _ k x => x * k

def scale (neg : ℕ → ℕ) (k : ℤ) (x : ℕ) : ℕ := k.rec x.mul fun k => neg (x.mul k.succ)

def E.code (neg : ℕ → ℕ) (w : D → D → ℕ) (e : E) : ℕ :=
  e.rec (scale neg · (nat_lit 1)) w (fun _ => neg) (fun _ _ => .add) (fun _ _ x y => x.add (neg y)) (fun k _ => scale neg k) fun _ => scale neg

def E.zero (e : E) : Bool :=
  let B := (e.code (·) fun _ _ => nat_lit 1).succ
  let M := B.pow (nat_lit 65)
  ((e.code (fun x => M.sub (x.mod M)) fun i j => B.pow (i.place j)).mod M).beq (nat_lit 0)

open Finset

theorem E.coefs (e : E) : ∃ c : ℕ → ℤ, (∀ j, (c j).natAbs ≤ e.code (·) fun _ _ => 1) ∧
    ∀ σ : ℕ → ℤ, σ 0 = 1 → (val (σ <| D.place · ·)) e = ∑ j ∈ range 65, c j * σ j := by
  have h (k x) : scale (·) k x = x * k.natAbs := by cases k <;> rfl
  induction e with unfold code at *
  --> k : ℤ  ⊢ (long)
  | num k => exact ⟨fun j => if j = 0 then k else 0, by grind, by simp +contextual⟩
  | var i k =>
    --> i k : D  ⊢ (long)
    have : i.place k < 65 := by cases i <;> cases k <;> decide
    exact ⟨fun j => if j = i.place k then 1 else 0, by grind, by simp [this]⟩
  | neg _ a => obtain ⟨c, l, e⟩ := a; exact ⟨-c, by simpa using l, by simpa using e⟩
  | add _ _ a b =>
    obtain ⟨⟨c, l, e⟩, d, m, f⟩ := And.intro a b
    --> c : ℕ → ℤ
    --> l : ∀ (j : ℕ), (c j).natAbs ≤ rec (fun x => scale (fun x => x) x 1) (fun x x_1 => 1) (fun x x_1 => x_1) (fun x x_1 => Nat.add) (fun x x_1 x_2 y => x_2.add ((fun x => x) y)) (fun k x => scale (fun x => x) k) (fun x => scale fun x => x) a✝
    --> e : ∀ (σ : ℕ → ℤ), σ 0 = 1 → rec (fun x => x) (fun x1 x2 => σ (x1.place x2)) (fun x x_1 => -x_1) (fun x x_1 x_2 y => x_2 + y) (fun x x_1 x_2 y => x_2 - y) (fun k x x_1 => k * x_1) (fun x k x_1 => x_1 * k) a✝ = ∑ j ∈ range 65, c j * σ j
    --> d : ℕ → ℤ
    --> m : ∀ (j : ℕ), (d j).natAbs ≤ rec (fun x => scale (fun x => x) x 1) (fun x x_1 => 1) (fun x x_1 => x_1) (fun x x_1 => Nat.add) (fun x x_1 x_2 y => x_2.add ((fun x => x) y)) (fun k x => scale (fun x => x) k) (fun x => scale fun x => x) b✝
    --> f : ∀ (σ : ℕ → ℤ), σ 0 = 1 → rec (fun x => x) (fun x1 x2 => σ (x1.place x2)) (fun x x_1 => -x_1) (fun x x_1 x_2 y => x_2 + y) (fun x x_1 x_2 y => x_2 - y) (fun k x x_1 => k * x_1) (fun x k x_1 => x_1 * k) b✝ = ∑ j ∈ range 65, d j * σ j
    --> ⊢ (long)
    exact ⟨c + d, fun j => (Int.natAbs_add_le ..).trans (add_le_add (l j) (m j)), fun σ h => by simp only [e σ h, f σ h]; /-> σ : ℕ → ℤ;  h : σ 0 = 1  ⊢ ∑ j ∈ range 65, c j * σ j + ∑ j ∈ range 65, d j * σ j = ∑ j ∈ range 65, (c + d) j * σ j -/ simp [add_mul, sum_add_distrib]⟩
  | sub _ _ a b =>
    obtain ⟨⟨c, l, e⟩, d, m, f⟩ := And.intro a b
    --> c : ℕ → ℤ
    --> l : ∀ (j : ℕ), (c j).natAbs ≤ rec (fun x => scale (fun x => x) x 1) (fun x x_1 => 1) (fun x x_1 => x_1) (fun x x_1 => Nat.add) (fun x x_1 x_2 y => x_2.add ((fun x => x) y)) (fun k x => scale (fun x => x) k) (fun x => scale fun x => x) a✝
    --> e : ∀ (σ : ℕ → ℤ), σ 0 = 1 → rec (fun x => x) (fun x1 x2 => σ (x1.place x2)) (fun x x_1 => -x_1) (fun x x_1 x_2 y => x_2 + y) (fun x x_1 x_2 y => x_2 - y) (fun k x x_1 => k * x_1) (fun x k x_1 => x_1 * k) a✝ = ∑ j ∈ range 65, c j * σ j
    --> d : ℕ → ℤ
    --> m : ∀ (j : ℕ), (d j).natAbs ≤ rec (fun x => scale (fun x => x) x 1) (fun x x_1 => 1) (fun x x_1 => x_1) (fun x x_1 => Nat.add) (fun x x_1 x_2 y => x_2.add ((fun x => x) y)) (fun k x => scale (fun x => x) k) (fun x => scale fun x => x) b✝
    --> f : ∀ (σ : ℕ → ℤ), σ 0 = 1 → rec (fun x => x) (fun x1 x2 => σ (x1.place x2)) (fun x x_1 => -x_1) (fun x x_1 x_2 y => x_2 + y) (fun x x_1 x_2 y => x_2 - y) (fun k x x_1 => k * x_1) (fun x k x_1 => x_1 * k) b✝ = ∑ j ∈ range 65, d j * σ j
    --> ⊢ (long)
    exact ⟨c - d, fun j => (Int.natAbs_sub_le ..).trans (add_le_add (l j) (m j)), fun σ h => by simp only [e σ h, f σ h]; /-> σ : ℕ → ℤ;  h : σ 0 = 1  ⊢ ∑ j ∈ range 65, c j * σ j - ∑ j ∈ range 65, d j * σ j = ∑ j ∈ range 65, (c - d) j * σ j -/ simp [sub_mul]⟩
  | lmul k _ a | rmul _ k a =>
    obtain ⟨c, l, e⟩ := a
    refine ⟨(c · * k), fun j => (Int.natAbs_mul ..).trans_le ((Nat.mul_le_mul_right _ (l j)).trans (h ..).ge), fun σ h => ?_⟩
    simpa only [e σ h, mul_sum, sum_mul] using sum_congr rfl fun _ _ => by ring

theorem digits {n B : ℕ} {c : ℕ → ℤ} (hc : ∀ j, (c j).natAbs < B) (h : (B : ℤ) ^ n ∣ ∑ j ∈ range n, c j * B ^ j) : ∀ j ∈ range n, c j = 0 := by
  induction n with
  --> h : ↑B ^ 0 ∣ ∑ j ∈ range 0, c j * ↑B ^ j  ⊢ ∀ j ∈ range 0, c j = 0
  | zero => simp
  | succ n ih =>
    --> ih : ↑B ^ n ∣ ∑ j ∈ range n, c j * ↑B ^ j → ∀ j ∈ range n, c j = 0
    --> h : ↑B ^ (n + 1) ∣ ∑ j ∈ range (n + 1), c j * ↑B ^ j  ⊢ ∀ j ∈ range (n + 1), c j = 0
    rw [sum_range_succ, pow_succ'] at h
    --> h : ↑B * ↑B ^ n ∣ ∑ x ∈ range n, c x * ↑B ^ x + c n * ↑B ^ n
    replace ih := ih ((dvd_add_left (dvd_mul_left ..)).1 ((dvd_mul_left ..).trans h))
    --> ih : ∀ j ∈ range n, c j = 0
    have := hc n
    --> this : (c n).natAbs < B
    rw [sum_eq_zero fun j hj => by simp [ih j hj], zero_add, mul_dvd_mul_iff_right (pow_ne_zero _ (by omega))] at h
    --> h : ↑B ∣ c n
    grind [Int.eq_zero_of_dvd_of_natAbs_lt_natAbs h this]

theorem E.cast_code (M : ℕ) (hM : 0 < M) (w : D → D → ℕ) (e : E) : (e.code (fun x => M - x % M) w : ZMod M) = Int.cast ((val (w · ·)) e) := by
  have h (x) : ((M - x % M : ℕ) : ZMod M) = -x := by simp [(x.mod_lt hM).le]
  have s (k x) : (scale (fun x => M - x % M) k x : ZMod M) = x * k := by cases k <;> simp [scale, h]; /-> ⊢ -(↑x * (↑a✝ + 1)) = ↑x * (-1 + -↑a✝) -/ ring
  generalize hn : (fun x => M - x % M) = neg at s ⊢
  --> neg : ℕ → ℕ;  hn : (fun x => M - x % M) = neg;  s : ∀ (k : ℤ) (x : ℕ), ↑(scale neg k x) = ↑x * ↑k
  --> ⊢ ↑(code neg w e) = …
  replace h (x) : (neg x : ZMod M) = -x := hn ▸ h x
  induction e with dsimp only [code] at *
  | num | var => simp [s]
  | neg _ a | lmul _ _ a | rmul _ _ a => simp only [h, s, a, Int.cast_neg, Int.cast_mul] <;> exact mul_comm ..
  | add _ _ a b | sub _ _ a b => rw [Nat.add_eq]; simp only [Nat.cast_add, h, a, b, Int.cast_add, Int.cast_sub, ← sub_eq_add_neg]

theorem E.eq_zero {e : E} (h : e.zero = true) (ρ) : (val ρ) e = 0 := by
  obtain ⟨c, l, hc⟩ := e.coefs
  --> c : ℕ → ℤ;  l : ∀ (j : ℕ), (c j).natAbs ≤ code (fun x => x) (fun x x_1 => 1) e
  --> hc : ∀ (σ : ℕ → ℤ), σ 0 = 1 → rec (fun x => x) (fun x1 x2 => σ (x1.place x2)) (fun x x_1 => -x_1) (fun x x_1 x_2 y => x_2 + y) (fun x x_1 x_2 y => x_2 - y) (fun k x x_1 => k * x_1) (fun x k x_1 => x_1 * k) e = ∑ j ∈ range 65, c j * σ j
  obtain ⟨σ, h1, rfl⟩ : ∃ σ : ℕ → ℤ, σ 0 = 1 ∧ ρ = (σ <| D.place · ·) :=
    ⟨(·.casesOn 1 fun k => ρ (.ofNat (k / 8)) (.ofNat (k % 8))), rfl, by ext i j; /-> i j : D  ⊢ ρ i j = (fun x => Nat.casesOn x 1 fun k => ρ (D.ofNat (k / 8)) (D.ofNat (k % 8))) (i.place j) -/ cases i <;> cases j <;> rfl⟩
  --> ⊢ rec (fun x => x) (fun x1 x2 => σ (x1.place x2)) (fun x x_1 => -x_1) (fun x x_1 x_2 y => x_2 + y) (fun x x_1 x_2 y => x_2 - y) (fun k x x_1 => k * x_1) (fun x k x_1 => x_1 * k) e = 0
  simp only [zero, Nat.beq_eq, Nat.pow_eq, Nat.sub_eq, show ∀ a b : ℕ, a.mod b = a % b from fun _ _ => rfl] at h
  --> h : code (fun x => (code (fun x => x) (fun x x_1 => 1) e).succ ^ 65 - x % (code (fun x => x) (fun x x_1 => 1) e).succ ^ 65) (fun i j => (code (fun x => x) (fun x x_1 => 1) e).succ ^ i.place j) e % (code (fun x => x) (fun x x_1 => 1) e).succ ^ 65 = 0
  generalize hB : Nat.succ _ = B at h
  --> B : ℕ;  hB : (code (fun x => x) (fun x x_1 => 1) e).succ = B
  --> h : code (fun x => B ^ 65 - x % B ^ 65) (fun i j => B ^ i.place j) e % B ^ 65 = 0
  replace l (j) : (c j).natAbs < B := hB ▸ Nat.lt_succ_of_le (l j)
  replace h := (ZMod.natCast_eq_zero_iff ..).2 (Nat.dvd_of_mod_eq_zero h)
  --> h : ↑(code (fun x => B ^ 65 - x % B ^ 65) (fun i j => B ^ i.place j) e) = 0
  rw [e.cast_code _ (Nat.pow_pos (l 0).pos), ZMod.intCast_zmod_eq_zero_iff_dvd, hc (fun j => (B ^ j : ℕ)) rfl] at h
  --> h : ↑(B ^ 65) ∣ ∑ j ∈ range 65, c j * ↑(B ^ j)
  have := digits (n := 65) l (by simpa using h)
  --> this : ∀ j ∈ range 65, c j = 0
  exact (hc σ h1).trans (sum_eq_zero fun j hj => by simp [this j hj])

def Hyps.sum (w : ℕ) (e : E) (s : Hyps) : E :=
  s.rec e (fun a b k _ => ((b.sub a).rmul (.ofNat (w.mul k))).add)
    (fun a b k _ => ((b.sub (a.add (.num (.ofNat (nat_lit 1))))).rmul (.ofNat (w.mul k))).add) fun a b k _ => ((b.sub a).rmul k).add

def Hyps.Imply (v : E → ℤ) (s : Hyps) (p : Prop) : Prop :=
  s.rec p (fun a b _ _ p => v a ≤ v b → p) (fun a b _ _ p => v a < v b → p) fun a b _ _ p => v a = v b → p

theorem Hyps.imply {p w e} {s : Hyps} (z : (s.sum w e).zero = true) (ρ) (h : ∀ t ≥ 0, (val ρ) e + w * t = 0 → p) : s.Imply (val ρ) p := by
  replace h (t ht) (f : (val ρ) (s.sum w e) = (val ρ) e + w * t) := h t ht (f ▸ E.eq_zero z ρ)
  --> h : ∀ t ≥ 0, E.rec (fun x => x) ρ (fun x x_1 => -x_1) (fun x x_1 x_2 y => x_2 + y) (fun x x_1 x_2 y => x_2 - y) (fun k x x_1 => k * x_1) (fun x k x_1 => x_1 * k) (sum w e s) = … → p
  clear z
  induction s with
  --> h : ∀ t ≥ 0, E.rec (fun x => x) ρ (fun x x_1 => -x_1) (fun x x_1 x_2 y => x_2 + y) (fun x x_1 x_2 y => x_2 - y) (fun k x x_1 => k * x_1) (fun x k x_1 => x_1 * k) (sum w e nil) = … → p
  --> ⊢ Imply … nil p
  | nil => exact h 0 le_rfl (by simp [sum])
  --> a b : E;  k : ℕ
  --> h : ∀ t ≥ 0, E.rec (fun x => x) ρ (fun x x_1 => -x_1) (fun x x_1 x_2 y => x_2 + y) (fun x x_1 x_2 y => x_2 - y) (fun k x x_1 => k * x_1) (fun x k x_1 => x_1 * k) (sum w e (le a b k s)) = … → p
  --> ⊢ Imply … (le a b k s) p
  | le a b k s ih => exact fun l => ih fun t ht f => h (t + ((val ρ) b - (val ρ) a) * k) (by nlinarith) (by simp [sum] at f ⊢; /-> l : E.rec (fun x => x) ρ (fun x x_1 => -x_1) (fun x x_1 x_2 y => x_2 + y) (fun x x_1 x_2 y => x_2 - y) (fun k x x_1 => k * x_1) (fun x k x_1 => x_1 * k) a ≤ E.rec (fun x => x) ρ (fun x x_1 => -x_1) (fun x x_1 x_2 y => x_2 + y) (fun x x_1 x_2 y => x_2 - y) (fun k x x_1 => k * x_1) (fun x k x_1 => x_1 * k) b;  t : ℤ;  ht : t ≥ 0  ⊢ (long) -/ linarith)
  --> a b : E;  k : ℕ
  --> h : ∀ t ≥ 0, E.rec (fun x => x) ρ (fun x x_1 => -x_1) (fun x x_1 x_2 y => x_2 + y) (fun x x_1 x_2 y => x_2 - y) (fun k x x_1 => k * x_1) (fun x k x_1 => x_1 * k) (sum w e (lt a b k s)) = … → p
  --> ⊢ Imply … (lt a b k s) p
  | lt a b k s ih => exact fun l => ih fun t ht f => h (t + ((val ρ) b - (val ρ) a - 1) * k) (by nlinarith) (by simp [sum] at f ⊢; /-> l : E.rec (fun x => x) ρ (fun x x_1 => -x_1) (fun x x_1 x_2 y => x_2 + y) (fun x x_1 x_2 y => x_2 - y) (fun k x x_1 => k * x_1) (fun x k x_1 => x_1 * k) a < E.rec (fun x => x) ρ (fun x x_1 => -x_1) (fun x x_1 x_2 y => x_2 + y) (fun x x_1 x_2 y => x_2 - y) (fun k x x_1 => k * x_1) (fun x k x_1 => x_1 * k) b;  t : ℤ;  ht : t ≥ 0  ⊢ (long) -/ linarith)
  --> a b : E;  k : ℤ
  --> h : ∀ t ≥ 0, E.rec (fun x => x) ρ (fun x x_1 => -x_1) (fun x x_1 x_2 y => x_2 + y) (fun x x_1 x_2 y => x_2 - y) (fun k x x_1 => k * x_1) (fun x k x_1 => x_1 * k) (sum w e (eq a b k s)) = … → p
  --> ⊢ Imply … (eq a b k s) p
  | eq a b k s ih => exact fun l => ih fun t ht f => h t ht (by simpa [sum, l] using f)

theorem refute (c : ℕ) (s : Hyps) (h : (s.sum (nat_lit 1) (.num (.ofNat c.succ))).zero = true) (ρ) : s.Imply (val ρ) False :=
  s.imply h ρ fun _ _ => by simp; /-> ⊢ ¬↑c + 1 + x✝¹ = 0 -/ omega

theorem cut (g c : ℕ) (f : E) (s : Hyps) (h : (s.sum (nat_lit 1) (.sub (.num (.ofNat c.succ)) ((f.add (.num 1)).rmul (.ofNat g)))).zero = true) (ρ) :
    s.Imply (val ρ) (0 ≤ (val ρ) f) := s.imply h ρ fun _ _ e => by simp at e; /-> e : ↑c + 1 - (E.rec (fun x => x) ρ (fun x x_1 => -x_1) (fun x x_1 x_2 y => x_2 + y) (fun x x_1 x_2 y => x_2 - y) (fun k x x_1 => k * x_1) (fun x k x_1 => x_1 * k) f + 1) * ↑g + x✝¹ = 0  ⊢ 0 ≤ E.rec (fun x => x) ρ (fun x x_1 => -x_1) (fun x x_1 x_2 y => x_2 + y) (fun x x_1 x_2 y => x_2 - y) (fun k x x_1 => k * x_1) (fun x k x_1 => x_1 * k) f -/ nlinarith

theorem equal (a b : E) (s : Hyps) (h : (s.sum (nat_lit 0) (a.sub b)).zero = true) (ρ) : s.Imply (val ρ) ((val ρ) a = (val ρ) b) :=
  s.imply h ρ fun _ _ => by simp [sub_eq_zero]

end
end ZC.Lin
end

section -- ZC.Rules
/-! The inference rules that tools/zc uses. It passes every argument by position. -/

namespace ZC.R
noncomputable section

opaque sealed {α : Type} (a : α) : {x // x = a} := ⟨a, rfl⟩

/-- A copy of `a` that the kernel can't unfold. -/
def op {α : Type} (a : α) : α := (sealed a).1

theorem op_eq {α : Type} (a : α) : op a = a := (sealed a).2

abbrev op' {α : Type} (a : α) : α := op a

/-- The kernel compares `a` only once: it looks in its cache only after unfolding something, here `op'`. -/
abbrev shared {α : Type} (a : α) : α := op (op' a)
abbrev table (_n : ℕ) (f : ℕ → ℤ) : ℕ → ℤ := shared f
abbrev tableRec (n : ℕ) (lo hi : ℤ) (F : (ℕ → ℤ) → ℕ → ℤ) : ℕ → ℤ := shared (op memoRec n lo hi F)

theorem shared_eq {α : Type} (a : α) : shared a = a := (op_eq _).trans (op_eq a)

theorem shared.eq : @share = @shared := by funext α a; /-> α : Type;  a : α  ⊢ share a = shared a -/ exact (shared_eq a).symm
theorem table.eq : memo = table := by funext n f; /-> n : ℕ;  f : ℕ → ℤ  ⊢ memo n f = table n f -/ exact (shared_eq f).symm
theorem tableRec.eq : memoRec = tableRec := by funext n lo hi F; /-> n : ℕ;  lo hi : ℤ;  F : (ℕ → ℤ) → ℕ → ℤ  ⊢ memoRec n lo hi F = tableRec n lo hi F -/ rw [tableRec, shared_eq, op_eq]

theorem fold {α : Type} (P : α → Prop) (a b : α) (e : a = b) (h : P b) : P a := e ▸ h

theorem const (p q : Prop) (h : q) (_ : p) : q := h
theorem comp (p q : Prop) (h : p → q) (r : Prop) (k : q → r) (a : p) : r := k (h a)
theorem curry (p q r : Prop) (h : p ∧ q → r) (b : q) (a : p) : r := h ⟨a, b⟩

abbrev Let := ∀ α : Type, α → (α → ℕ) → ℕ

theorem relet (L : Let) (P Q : Let → Prop) (e : P = Q) (h : P L) : Q L := e ▸ h

theorem reshare (P : (∀ {α : Type}, α → α) → Let → Prop) (L : Let) (h : P @share L) : P @shared L := shared.eq ▸ h

def nz (n : ℕ) : ℤ := @Nat.cast ℤ (op instNatCastInt) n

@[simp, grind =] theorem nz_eq (n : ℕ) : nz n = n := by rw [nz, op_eq]

/-! ### Intervals -/

structure Iv where
  lo : Option ℤ
  hi : Option ℤ

@[mk_iff] structure Mem (I : Iv) (z : ℤ) : Prop where
  lo : ∀ l, I.lo = some l → l ≤ z
  hi : ∀ h, I.hi = some h → z ≤ h

attribute [simp] mem_iff

@[simp] def both (f : ℤ → ℤ → ℤ) : Option ℤ → Option ℤ → Option ℤ
  | some a, some b => some (f a b)
  | _, _ => none

@[simp] def either (f : ℤ → ℤ → ℤ) : Option ℤ → Option ℤ → Option ℤ
  | some a, some b => some (f a b)
  | none, b => b
  | a, none => a

@[simp] def Iv.meet (I J : Iv) : Iv := ⟨either max I.1 J.1, either min I.2 J.2⟩

@[simp] def Iv.add (I J : Iv) : Iv := ⟨both .add I.1 J.1, both .add I.2 J.2⟩
@[simp] def Iv.neg (I : Iv) : Iv := ⟨I.2.map (-·), I.1.map (-·)⟩
@[simp] def Iv.inf (I J : Iv) : Iv := ⟨both min I.1 J.1, either min I.2 J.2⟩
@[simp] def Iv.sup (I J : Iv) : Iv := ⟨either max I.1 J.1, both max I.2 J.2⟩
@[simp] def Iv.div (I : Iv) (m : ℤ) : Iv := ⟨I.1.map (· / m), I.2.map (· / m)⟩
@[simp] def Iv.lit (a : ℤ) : Iv := ⟨a, a⟩
@[simp] def Iv.from (I : Iv) (c : ℤ) : Iv := ⟨some 0, I.2.map (· - c)⟩

def Iv.le (I : Iv) (h : ℤ) : Bool := I.2.any (· ≤ h)
def Iv.ge (I : Iv) (l : ℤ) : Bool := I.1.any (l ≤ ·)
def Iv.sub (I J : Iv) : Bool := J.1.all I.ge && J.2.all I.le

theorem Mem.le {I : Iv} {a b : ℤ} (h : Mem I a) (k : I.le b = true) : a ≤ b := by
  obtain ⟨c, e, k⟩ := (Option.any_eq_true ..).1 k
  --> c : ℤ;  e : I.hi = some c;  k : decide (c ≤ b) = true
  exact (h.2 c e).trans (of_decide_eq_true k)
theorem Mem.ge {I : Iv} {a b : ℤ} (h : Mem I a) (k : I.ge b = true) : b ≤ a := by
  obtain ⟨c, e, k⟩ := (Option.any_eq_true ..).1 k
  --> c : ℤ;  e : I.lo = some c;  k : decide (b ≤ c) = true
  exact (of_decide_eq_true k).trans (h.1 c e)

def Iv.mul : Iv → Iv → Iv
  | ⟨some a, some b⟩, ⟨some c, some d⟩ =>
    ⟨some (min (min (a * c) (a * d)) (min (b * c) (b * d))), some (max (max (a * c) (a * d)) (max (b * c) (b * d)))⟩
  | ⟨some a, _⟩, ⟨some c, _⟩ => ⟨if 0 ≤ a ∧ 0 ≤ c then some (a * c) else none, none⟩
  | _, _ => ⟨none, none⟩

section
variable (I J : Iv) (a b : ℤ)

local macro "iv" I:term:max J:term:max : tactic =>
  `(tactic| rcases ($I) with ⟨_ | _, _ | _⟩ <;> rcases ($J) with ⟨_ | _, _ | _⟩ <;>
    simp only [mem_iff, both, either, Iv.meet, Iv.add, Iv.inf, Iv.sup, Int.add_def, Option.some.injEq, forall_eq', reduceCtorEq, false_imp_iff, implies_true,
      and_true, true_and, true_imp_iff] <;> omega)

theorem m_add : Mem I a → Mem J b → Mem (I.add J) (a + b) := by iv I J
theorem m_min : Mem I a → Mem J b → Mem (I.inf J) (min a b) := by iv I J
theorem m_max : Mem I a → Mem J b → Mem (I.sup J) (max a b) := by iv I J
theorem m_meet : Mem I a → Mem J a → Mem (I.meet J) a := by iv I J
theorem m_weak (k : I.sub J = true) (a : ℤ) (h : Mem I a) : Mem J a := by
  simp only [Iv.sub, Bool.and_eq_true, Option.all_eq_true] at k
  --> k : (∀ (y : ℤ), J.lo = some y → I.ge y = true) ∧ ∀ (y : ℤ), J.hi = some y → I.le y = true
  exact ⟨fun l e => h.ge (k.1 l e), fun l e => h.le (k.2 l e)⟩
theorem m_eq (e : a = b) (h : Mem I b) : Mem I a := e ▸ h
theorem m_lit : Mem (.lit a) a := by simp
theorem m_point (h : Mem ⟨some b, some b⟩ a) : a = b := by simp at h; /-> h : b ≤ a ∧ a ≤ b -/ omega
theorem m_neg : Mem I a → Mem I.neg (-a) := by
  rcases I with ⟨_ | _, _ | _⟩ <;> simp +contextual
theorem m_div (m : ℕ) : Mem I a → Mem (I.div (.ofNat m)) (a / .ofNat m) := by
  have (x y : ℤ) (h : x ≤ y) : x / m ≤ y / m := by
    rcases m.eq_zero_or_pos with rfl | hm
    --> ⊢ x / ↑0 ≤ y / ↑0
    exacts [by simp, Int.ediv_le_ediv (by omega) h]
  rcases I with ⟨_ | _, _ | _⟩ <;> simp +contextual [this]
theorem m_sq : Mem ⟨some 0, none⟩ (a * a) := by simp [mul_self_nonneg]
theorem m_abs (h : a + b = 0) : Mem ⟨some 0, none⟩ (max a b) := by simp; /-> ⊢ 0 ≤ a ∨ 0 ≤ b -/ omega

theorem m_mul : Mem I a → Mem J b → Mem (I.mul J) (a * b) := by
  have key (x : ℤ) {l y h : ℤ} (h1 : l ≤ y) (h2 : y ≤ h) :
      min (x * l) (x * h) ≤ x * y ∧ x * y ≤ max (x * l) (x * h) := by
    rcases le_total 0 x with hx | hx
    --> hx : 0 ≤ x
    · have := mul_le_mul_of_nonneg_left h1 hx; have := mul_le_mul_of_nonneg_left h2 hx; /-> this✝ : x * l ≤ x * y;  this : x * y ≤ x * h -/ omega
    --> hx : x ≤ 0
    · have := mul_le_mul_of_nonpos_left h1 hx; have := mul_le_mul_of_nonpos_left h2 hx; /-> this✝ : x * y ≤ x * l;  this : x * h ≤ x * y -/ omega
  intro ha hb
  --> ha : Mem I a;  hb : Mem J b
  unfold Iv.mul
  --> ⊢ Mem (match I, J with | { lo := some a, hi := some b }, { lo := some c, hi := some d } => { lo := some (min (min (a * c) (a * d)) (min (b * c) (b * d))), hi := some (max (max (a * c) (a * d)) (max (b * c) (b * d))) } | { lo := some a, hi := hi }, { lo := some c, hi := hi_1 } => { lo := if 0 ≤ a ∧ 0 ≤ c then some (a * c) else none, hi := none } | x, x_1 => { lo := none, hi := none }) (a * b)
  split
  --> ha : Mem { lo := some a✝, hi := some b✝ } a;  hb : Mem { lo := some c✝, hi := some d✝ } b
  --> ⊢ Mem { lo := some (min (min (a✝ * c✝) (a✝ * d✝)) (min (b✝ * c✝) (b✝ * d✝))), hi := some (max (max (a✝ * c✝) (a✝ * d✝)) (max (b✝ * c✝) (b✝ * d✝))) } (a * b)
  next p q r s =>
    --> p q r s : ℤ;  ha : Mem { lo := some p, hi := some q } a;  hb : Mem { lo := some r, hi := some s } b
    --> ⊢ Mem { lo := some (min (min (p * r) (p * s)) (min (q * r) (q * s))), hi := some (max (max (p * r) (p * s)) (max (q * r) (q * s))) } (a * b)
    have h1 := key p (hb.1 _ rfl) (hb.2 _ rfl)
    --> h1 : min (p * r) (p * s) ≤ p * b ∧ p * b ≤ max (p * r) (p * s)
    have h2 := key q (hb.1 _ rfl) (hb.2 _ rfl)
    --> h2 : min (q * r) (q * s) ≤ q * b ∧ q * b ≤ max (q * r) (q * s)
    have h3 := key b (ha.1 _ rfl) (ha.2 _ rfl)
    --> h3 : min (b * p) (b * q) ≤ b * a ∧ b * a ≤ max (b * p) (b * q)
    simp only [mul_comm b] at h3
    --> h3 : min (p * b) (q * b) ≤ a * b ∧ a * b ≤ max (p * b) (q * b)
    simp only [mem_iff, Option.some.injEq, forall_eq']
    --> ⊢ min (min (p * r) (p * s)) (min (q * r) (q * s)) ≤ a * b ∧ a * b ≤ max (max (p * r) (p * s)) (max (q * r) (q * s))
    exact ⟨(min_le_min h1.1 h2.1).trans h3.1, h3.2.trans (max_le_max h1.2 h2.2)⟩
  --> hi✝¹ hi✝ : Option ℤ;  x✝ : ∀ (b d : ℤ), hi✝¹ = some b → hi✝ = some d → False
  --> ha : Mem { lo := some a✝, hi := hi✝¹ } a;  hb : Mem { lo := some c✝, hi := hi✝ } b
  --> ⊢ Mem { lo := if 0 ≤ a✝ ∧ 0 ≤ c✝ then some (a✝ * c✝) else none, hi := none } (a * b)
  next =>
    have h1 := ha.1 _ rfl
    --> h1 : a✝ ≤ a
    have h2 := hb.1 _ rfl
    --> h2 : c✝ ≤ b
    split <;> simp
    --> h✝ : 0 ≤ a✝ ∧ 0 ≤ c✝  ⊢ a✝ * c✝ ≤ a * b
    next h => exact mul_le_mul h1 h2 h.2 (h.1.trans h1)
  --> x✝¹ : ∀ (a b c d : ℤ), I = { lo := some a, hi := some b } → J = { lo := some c, hi := some d } → False
  --> x✝ : ∀ (a : ℤ) (hi : Option ℤ) (c : ℤ) (hi_1 : Option ℤ), I = { lo := some a, hi := hi } → J = { lo := some c, hi := hi_1 } → False
  --> ⊢ Mem { lo := none, hi := none } (a * b)
  next => simp

/-! ### Conditions -/

theorem c_le : a ≤ b ↔ Mem ⟨some 0, none⟩ (b + -a) := by simp
theorem c_lt : a < b ↔ Mem ⟨some 1, none⟩ (b + -a) := by simp; /-> ⊢ a < b ↔ 1 + a ≤ b -/ omega
theorem c_eq : a = b ↔ Mem ⟨some 0, some 0⟩ (b + -a) := by simp; /-> ⊢ a = b ↔ a ≤ b ∧ b ≤ a -/ omega
theorem cn_le (a b : ℕ) : a ≤ b ↔ Mem ⟨some 0, none⟩ (nz b + -nz a) := by rw [← c_le]; /-> ⊢ a ≤ b ↔ nz a ≤ nz b -/ simp
theorem cn_lt (a b : ℕ) : a < b ↔ Mem ⟨some 1, none⟩ (nz b + -nz a) := by rw [← c_lt]; /-> ⊢ a < b ↔ nz a < nz b -/ simp
theorem cn_eq (a b : ℕ) : a = b ↔ Mem ⟨some 0, some 0⟩ (nz b + -nz a) := by rw [← c_eq]; /-> ⊢ a = b ↔ nz a = nz b -/ simp
theorem c_not (p q : Prop) (h : p ↔ q) (k : ¬p) : ¬q := h.not.1 k
theorem not_ge (h : ¬Mem ⟨some b, none⟩ a) : Mem ⟨none, some (b - 1)⟩ a := by simp at *; /-> h : a < b  ⊢ a < b -/ omega
theorem ne_lo (h : ¬Mem ⟨some 0, some 0⟩ a) (k : Mem ⟨some 0, none⟩ a) : Mem ⟨some 1, none⟩ a := by
  simp at *; /-> h : 0 ≤ a → 0 < a;  k : 0 ≤ a  ⊢ 1 ≤ a -/ omega
theorem ne_hi (h : ¬Mem ⟨some 0, some 0⟩ a) (k : Mem ⟨none, some 0⟩ a) : Mem ⟨none, some (-1)⟩ a := by
  simp at *; /-> h : 0 ≤ a → 0 < a;  k : a ≤ 0  ⊢ a ≤ -1 -/ omega
theorem c_false (c : ℤ) (p : Prop) (h : p ↔ Mem J a) (k : Mem I a) (e : I.meet J = ⟨some b, some c⟩)
    (l : decide (c < b) = true) : ¬p := fun hp => by
  --> ⊢ False
  have := e ▸ m_meet _ _ _ k (h.1 hp)
  --> this : Mem { lo := some b, hi := some c } a
  simp at this l; /-> this : b ≤ a ∧ a ≤ c;  l : c < b -/ omega

theorem and_t (p q : Prop) (a : p) (b : q) : p ∧ q := ⟨a, b⟩
theorem or_t (p q : Prop) (a : ¬p) (b : ¬q) : ¬(p ∨ q) := (·.elim a b)
theorem and_f0 (p q : Prop) (a : ¬p) : ¬(p ∧ q) := (a ·.1)
theorem and_f1 (p q : Prop) (a : ¬q) : ¬(p ∧ q) := (a ·.2)
theorem or_f0 (p q : Prop) (a : p) : p ∨ q := .inl a
theorem or_f1 (p q : Prop) (a : q) : p ∨ q := .inr a
theorem and_e0 (p q : Prop) (a : p ∧ q) : p := a.1
theorem and_e1 (p q : Prop) (a : p ∧ q) : q := a.2
theorem or_e0 (p q : Prop) (a : ¬(p ∨ q)) : ¬p := (a <| .inl ·)
theorem or_e1 (p q : Prop) (a : ¬(p ∨ q)) : ¬q := (a <| .inr ·)

/-! ### Equations in ℤ -/

theorem max_pos : max a b = max (a + -b) 0 + b := by omega
theorem max_pos' : max a b = max (b + -a) 0 + a := by omega
theorem min_pos : min a b = b + -max (b + -a) 0 := by omega
theorem pos_neg : a = max a 0 + -max (-a) 0 := by omega
theorem z_pow1 : a ^ 1 = a := pow_one a
theorem z_pow (n : ℕ) : a ^ (n + 1) = a ^ n * a := pow_succ ..
theorem max_r (h : Mem ⟨some 0, none⟩ (b + -a)) : max a b = b := by simpa using h
theorem max_l (h : Mem ⟨none, some 0⟩ (b + -a)) : max a b = a := by simpa using h
theorem min_l (h : Mem ⟨some 0, none⟩ (b + -a)) : min a b = a := by simpa using h
theorem min_r (h : Mem ⟨none, some 0⟩ (b + -a)) : min a b = b := by simpa using h
theorem mod_id (h : Mem ⟨some 0, some (b - 1)⟩ a) : a = a % b := by
  simp at h; /-> h : 0 ≤ a ∧ a < b -/ rw [Int.emod_eq_of_lt] <;> omega
theorem mod_drop (r q : ℤ) (h : a = r + q * b) : a % b = r % b := by simp [h]
theorem div_drop (k : decide (b ≠ 0) = true) (r q : ℤ) (h : a = r + q * b) : a / b = r / b + q :=
  h ▸ Int.add_mul_ediv_right _ _ (of_decide_eq_true k)
theorem mod_def : a % b = a + -(b * (a / b)) := by rw [Int.emod_def]; /-> ⊢ a - b * (a / b) = a + -(b * (a / b)) -/ ring
theorem m_mod (hi : Option ℤ) (h : Mem ⟨some 1, hi⟩ b) : Mem ⟨some 0, hi.map (· - 1)⟩ (a % b) := by
  have hb := h.1 _ rfl
  --> hb : 1 ≤ b
  have := Int.emod_nonneg a (b := b) (by omega)
  --> this : 0 ≤ a % b
  have := Int.emod_lt_of_pos a hb
  --> this : a % b < b
  cases hi <;> simp at h ⊢ <;> omega
theorem div_split (h : Mem ⟨some 0, none⟩ b) : a / b = max a 0 / b + -((max (-a) 0 + max (b + -1) 0) / b) := by
  simp at h
  --> h : 0 ≤ b
  rcases h.eq_or_lt with rfl | h
  --> h : 0 ≤ 0  ⊢ a / 0 = max a 0 / 0 + -((max (-a) 0 + max (0 + -1) 0) / 0)
  · simp
  --> h : 0 < b
  rw [max_eq_left (a := b + -1) (by omega)]
  --> ⊢ a / b = max a 0 / b + -((max (-a) 0 + (b + -1)) / b)
  rcases le_total 0 a with ha | ha
  --> ha : 0 ≤ a
  · simp [ha, Int.ediv_eq_zero_of_lt (a := b + -1) (b := b) (by omega) (by omega)]
  --> ha : a ≤ 0
  · rw [max_eq_right ha, max_eq_left (by omega), Int.zero_ediv, zero_add, ← neg_eq_iff_eq_neg, eq_comm,
      Int.ediv_eq_iff_of_pos h]
    --> ⊢ -(a / b) * b ≤ -a + (b + -1) ∧ -a + (b + -1) < -(a / b) * b + b
    have := Int.ediv_mul_le a h.ne'
    --> this : a / b * b ≤ a
    have := Int.lt_ediv_add_one_mul_self a h
    --> this : a < (a / b + 1) * b
    constructor <;> linarith

end

section
open Lean.Grind.CommRing
variable (ρ : Lean.RArray ℤ)

/-- Equations `l = r`, each with a multiplier `k`. -/
inductive Eqs
  | nil
  | cons (k l r : Expr) (s : Eqs)

def Eqs.sum (s : Eqs) (b : Expr) : Expr := s.rec b fun k l r _ e => .add (.mul (.sub l r) k) e

def Eqs.Imply (s : Eqs) (p : Prop) : Prop := s.rec p fun _ l r _ p => l.denote ρ = r.denote ρ → p

theorem e_ring (a b : Expr) (s : Eqs) (h : a.toPoly_k.beq' (s.sum b).toPoly_k = true) : s.Imply ρ (a.denote ρ = b.denote ρ) := by
  replace h := Expr.eq_of_toPoly_eq ρ a (s.sum b) (by simp at h; /-> h : a.toPoly = (s.sum b).toPoly  ⊢ (a.toPoly == (s.sum b).toPoly) = true -/ simp [h])
  --> h : Expr.denote ρ a = Expr.denote ρ (s.sum b)
  revert h
  --> ⊢ Expr.denote ρ a = Expr.denote ρ (s.sum b) → Eqs.Imply ρ s (Expr.denote ρ a = Expr.denote ρ b)
  suffices ∀ p : Prop, ((s.sum b).denote ρ = b.denote ρ → p) → s.Imply ρ p from fun h => this _ h.trans
  --> ⊢ ∀ (p : Prop), (Expr.denote ρ (s.sum b) = Expr.denote ρ b → p) → Eqs.Imply ρ s p
  induction s with
  --> ⊢ ∀ (p : Prop), (Expr.denote ρ (Eqs.nil.sum b) = Expr.denote ρ b → p) → Eqs.Imply ρ Eqs.nil p
  | nil => exact fun p h => h rfl
  --> k l r : Expr;  ih : ∀ (p : Prop), (Expr.denote ρ (s.sum b) = Expr.denote ρ b → p) → Eqs.Imply ρ s p
  --> ⊢ ∀ (p : Prop), (Expr.denote ρ ((Eqs.cons k l r s).sum b) = Expr.denote ρ b → p) → Eqs.Imply ρ (Eqs.cons k l r s) p
  | cons k l r s ih => exact fun p h e => ih p fun f => h (show (l.denote ρ - r.denote ρ) * k.denote ρ + (s.sum b).denote ρ = _ by simp [e, f])

end

/-! ### Casts -/

theorem z_lit (a : ℕ) : nz a = .ofNat a := by simp
theorem z_dyn (a : ℕ) : nz (op dyn a) = nz a := by simp [op_eq]
theorem z_add (a b : ℕ) : nz (a + b) = nz a + nz b := by simp
theorem z_mul (a b : ℕ) : nz (a * b) = nz a * nz b := by simp
theorem z_div (a b : ℕ) : nz (a / b) = nz a / nz b := by simp
theorem z_mod (a b : ℕ) : nz (a % b) = nz a % nz b := by simp
theorem z_min (a b : ℕ) : nz (min a b) = min (nz a) (nz b) := by simp
theorem z_max (a b : ℕ) : nz (max a b) = max (nz a) (nz b) := by simp
theorem z_sub (a b : ℕ) : nz (a - b) = max (nz a + -nz b) 0 := by simp only [nz_eq]; /-> ⊢ ↑(a - b) = max (↑a + -↑b) 0 -/ omega
theorem z_toNat (a : ℤ) : nz a.toNat = max a 0 := by simp
theorem z_natAbs (a : ℤ) : nz a.natAbs = max a (-a) := by simp only [nz_eq]; /-> ⊢ ↑a.natAbs = max a (-a) -/ omega
theorem z_ite (p : Prop) (_ : Decidable p) (a b : ℕ) : nz (if p then a else b) = if p then nz a else nz b :=
  apply_ite ..

/-! ### Machine words -/

/-- The word `n` stands for `z`. -/
structure Rep (c : ℤ) (I : Iv) (n : ℕ) (z : ℤ) : Prop where
  eq : z = nz n + c
  mem : Mem I z

section
variable {c d e z : ℤ} {I J K : Iv} {n : ℕ}

theorem Rep.cast (h : Rep 0 I n z) : z = n := by simpa using h.1

theorem Rep.of (e : z = n) (h : Mem I z) : Rep 0 I n z := ⟨by simpa, h⟩

theorem Rep.op {f : ℕ → ℕ → ℕ} {g : ℤ → ℤ → ℤ} (hK : ∀ x y, Mem I x → Mem J y → Mem K (g x y))
    (h : ∀ a b : ℕ, Mem I a → Mem J b → g a b = f a b) (b y) (hb : Rep 0 J b y) (a x) (ha : Rep 0 I a x) : Rep 0 K (f a b) (g x y) := by
  cases ha.cast; cases hb.cast
  --> ha : Rep 0 I a ↑a;  hb : Rep 0 J b ↑b  ⊢ Rep 0 K (f a b) (g ↑a ↑b)
  exact .of (h _ _ ha.2 hb.2) (hK _ _ ha.2 hb.2)

end

section
variable (c : ℤ) (I J : Iv)

theorem r_lit (a : ℕ) : Rep 0 (.lit (.ofNat a)) (OfNat.ofNat a) (.ofNat a) := .of rfl (m_lit _)
theorem r_self (a : ℕ) (h : Mem I (nz a)) : Rep 0 I a (nz a) := .of (by simp) h
theorem r_nat (a : ℕ) : Rep 0 ⟨some 0, none⟩ a (nz a) := r_self _ _ (by simp)
theorem r_le {a A : ℕ} (h : a ≤ A) : Rep 0 ⟨some 0, some (.ofNat A)⟩ a (nz a) := r_self _ _ (by simpa)
theorem r_atom (a x) (h : Rep c I a x) : Rep 0 (I.from c) a (nz a) :=
  r_self _ _ (by have := h.1 ▸ h.2.2; simp at this ⊢; /-> this : ∀ (h : ℤ), I.hi = some h → ↑a + c ≤ h  ⊢ ∀ (a_1 : ℤ), I.hi = some a_1 → ↑a ≤ a_1 - c -/ exact fun u e => by have := this u e; /-> u : ℤ;  e : I.hi = some u;  this : ↑a + c ≤ u  ⊢ ↑a ≤ u - c -/ omega)
theorem r_index (b : ℕ) (k : Mem I (nz b)) (a : ℕ) (h : a < b) : Rep 0 (I.from 1) a (nz a) :=
  r_self _ _ (by have := k.2; simp at this ⊢; /-> this : ∀ (h : ℤ), I.hi = some h → ↑b ≤ h  ⊢ ∀ (a_1 : ℤ), I.hi = some a_1 → ↑a < a_1 -/ exact fun u e => by have := this u e; /-> u : ℤ;  e : I.hi = some u;  this : ↑b ≤ u  ⊢ ↑a < u -/ omega)
theorem r_rand (A : ℕ) (k : I.le (.ofNat (A + 1)) = true) (d a b y) (h : Rep 0 I b y) : Chance.randint d a b ≤ A := by
  replace k := h.cast ▸ h.2.le k
  --> k : ↑b ≤ Int.ofNat (A + 1)
  rcases b.eq_zero_or_pos with rfl | hb
  --> h : Rep 0 I 0 y;  k : ↑0 ≤ Int.ofNat (A + 1)  ⊢ Chance.randint d a 0 ≤ A
  · simp [Chance.randint]
  --> hb : b > 0
  · have := Chance.randint_lt d a hb; simp at k; /-> this : Chance.randint d a b < b;  k : ↑b ≤ ↑A + 1 -/ omega
theorem r_mem (a x) (h : Rep 0 I a x) (z) (e : z = x + c) (m : Mem J z) : Rep c J a z := ⟨by simp [e, h.cast], m⟩
theorem r_fit (k : (I.add (.lit c)).sub J = true) (a x) (h : Rep 0 I a x) (z) (e : z = x + c) : Rep c J a z :=
  r_mem c I J a x h z e (e ▸ m_weak _ _ k _ (m_add _ _ _ _ h.2 (m_lit c)))
theorem r_word (a x) (h : Rep c I a x) (b) (e : b = a) : Rep c I b x := e ▸ h
theorem r_value (a x) (h : Rep c I a x) (y) (e : y = x) : Rep c I a y := e ▸ h
theorem r_toNat (a x) (h : Rep 0 I a x) : Rep 0 I a (nz x.toNat) := r_value _ _ _ _ h _ (by simp [h.cast])
theorem r_extern (a b : ℕ) (h : Rep 0 I a (nz a)) (e : a = b) : Rep 0 I a (nz b) := e ▸ h
theorem r_inj (a b : ℕ) (h : Rep 0 I a (nz b)) : a = b := by simpa using h.1.symm
theorem r_lt (a x) (h : Rep c I a x) (b y) (k : Rep c I b y) (l : Mem ⟨some 1, none⟩ (y + -x)) : a < b := by
  simp [h.1, k.1] at l; /-> l : 1 + ↑a ≤ ↑b -/ omega
theorem c_iff (K : Iv) (R : ℕ → ℕ → Prop) (hR : ∀ a b, R a b ↔ Mem K (nz b + -nz a)) (b y) (hb : Rep 0 J b y) (a x) (ha : Rep 0 I a x)
    (p z) (h : p ↔ Mem K z) (e : z = y + -x) : p ↔ R a b := by rw [h, hR, e, ha.cast, hb.cast, nz_eq, nz_eq]

section
variable (m : ℕ) (k : decide (0 < m ∧ c % .ofNat m = 0) = true) (a : ℕ) (x : ℤ) (h : Rep c I a x)
include k h

theorem r_div : Rep (c / .ofNat m) (I.div (.ofNat m)) (a / OfNat.ofNat m) (x / .ofNat m) :=
  ⟨by rw [h.1, Int.add_ediv_of_dvd_right (Int.dvd_of_emod_eq_zero (of_decide_eq_true k).2), z_div, z_lit (OfNat.ofNat m)]; rfl, m_div _ _ _ h.2⟩
theorem r_mod : Rep 0 ⟨some 0, some (.ofNat m - 1)⟩ (a % OfNat.ofNat m) (x % .ofNat m) :=
  have ⟨k, e⟩ := of_decide_eq_true k
  .of (by rw [h.1, Int.add_emod, e]; simp; rfl) (m_mod _ _ (some (.ofNat m)) (by simpa))

end

theorem r_hint (m : ℕ) (k : I.le (.ofNat m - 1) = true) (a x) (h : Rep 0 I a x) : Rep 0 I (a % OfNat.ofNat m) x :=
  r_word _ _ _ _ h _ (Nat.mod_eq_of_lt (b := m) (by have := h.cast ▸ h.2.le k; simp at this; /-> this : a < m  ⊢ a < m -/ omega))
theorem r_wrap (k : J.sub ⟨some 0, some (c - 1)⟩ = true) (a x) (h : Rep 0 I a (x % c)) (m : Mem J x) : Rep 0 J a x :=
  ⟨(mod_id _ _ (m_weak _ _ k _ m)).trans h.1, m⟩

section
variable (p q : Prop) [Decidable p] [Decidable q]

theorem m_ite (x y) (h : Mem I x) (k : Mem I y) : Mem I (if p then x else y) := by split <;> assumption
theorem r_flag : Rep 0 ⟨some 0, some 1⟩ (if q then 1 else 0) (nz (if q then 1 else 0)) := r_le (by split <;> omega)

variable (e : p ↔ q) (x y : ℤ)
include e

theorem r_ite (a b : ℕ) (h : p → Rep c I a x) (k : ¬p → Rep c I b y) : Rep c I (if q then a else b) (if p then x else y) := by
  by_cases q <;> simp_all
theorem sel_lin : (if p then x else y) = y + (x + -y) * nz (if q then 1 else 0) := by by_cases q <;> simp_all
theorem sel_min (h : Mem ⟨some (-c), c⟩ (x + -y)) :
    (if p then x else y) = min (x + (c + -(nz (if q then 1 else 0) * c))) (y + nz (if q then 1 else 0) * c) := by
  by_cases q <;> simp_all <;> omega
theorem sel_max (l : ℤ) (h : Mem ⟨l, c + l⟩ x) (k : Mem ⟨l, c + l⟩ y) :
    (if p then x else y) = max (min x (nz (if q then 1 else 0) * c + l)) (min y (c + -(nz (if q then 1 else 0) * c) + l)) := by
  by_cases q <;> simp_all

end

variable (f : ℕ → ℕ) (g : ℕ → ℤ)
open Finset

theorem r_read (h : ∀ i, Rep c I (f i) (g i)) (a b : ℕ) (k : Rep 0 ⟨some 0, none⟩ a (nz b)) : Rep c I (f a) (g b) := r_inj _ _ _ k ▸ h a

theorem m_sum (hi : Option ℤ) (k : Mem ⟨c, hi⟩ c) (b : ℕ) (hb : Mem J (nz b)) (h : ∀ j < b, Mem ⟨c, hi⟩ (g j)) :
    Mem (J.mul ⟨c, hi⟩) ((range b).sum g) := by
  refine ⟨fun l e => ((m_mul _ _ _ _ hb k).1 l e).trans ?_, fun u e => ?_⟩
  --> l : ℤ;  e : (J.mul { lo := some c, hi := hi }).lo = some l  ⊢ nz b * c ≤ (range b).sum g
  · simpa using card_nsmul_le_sum (range b) g c fun j hj => (h j (mem_range.1 hj)).1 _ rfl
  --> u : ℤ;  e : (J.mul { lo := some c, hi := hi }).hi = some u  ⊢ (range b).sum g ≤ u
  rcases hi with _ | y
  --> k : Mem { lo := some c, hi := none } c;  h : ∀ j < b, Mem { lo := some c, hi := none } (g j)
  --> e : (J.mul { lo := some c, hi := none }).hi = some u
  · rcases J with ⟨_ | _, _ | _⟩ <;> cases e
  --> y : ℤ;  k : Mem { lo := some c, hi := some y } c
  --> h : ∀ j < b, Mem { lo := some c, hi := some y } (g j)
  --> e : (J.mul { lo := some c, hi := some y }).hi = some u
  refine le_trans ?_ ((m_mul _ _ _ y hb (by simpa using k)).2 u e)
  --> ⊢ (range b).sum g ≤ nz b * y
  simpa using sum_le_card_nsmul (range b) g y fun j hj => (h j (mem_range.1 hj)).2 _ rfl

theorem r_sum (l : ℤ) (hi : Option ℤ) (k : Mem ⟨l, hi⟩ l) (k' : Mem (.from ⟨l, hi⟩ c) 0) (a b : ℕ) (hb : Rep 0 J a (nz b))
    (h : ∀ j < b, Rep c ⟨l, hi⟩ (f j) (g j)) : Mem (J.mul ⟨l, hi⟩) ((range b).sum g) ∧
      (range b).sum g = nz ((range a).sum f) + nz b * c ∧ Mem (J.mul (.from ⟨l, hi⟩ c)) (nz ((range a).sum f)) := by
  cases r_inj _ _ _ hb
  --> hb : Rep 0 J a (nz a);  h : ∀ j < a, Rep c { lo := some l, hi := hi } (f j) (g j)
  --> ⊢ Mem (J.mul { lo := some l, hi := hi }) ((range a).sum g) ∧ (range a).sum g = nz ((range a).sum f) + nz a * c ∧ …
  refine ⟨m_sum _ _ _ _ k _ hb.2 fun j hj => (h j hj).2, ?_, ?_⟩
  --> ⊢ (range a).sum g = nz ((range a).sum f) + nz a * c
  · rw [sum_congr rfl fun j hj => (h j (mem_range.1 hj)).1]; /-> ⊢ ∑ j ∈ range a, (nz (f j) + c) = nz ((range a).sum f) + nz a * c -/ simp [sum_add_distrib]
  --> ⊢ Mem (J.mul ({ lo := some l, hi := hi }.from c)) (nz ((range a).sum f))
  · simpa only [nz_eq, Nat.cast_sum, Iv.from] using m_sum _ _ (nz <| f ·) _ k' _ hb.2 fun j hj => (r_atom _ _ _ _ (h j hj)).2

theorem r_short (a b) : (if b = a then (range b).sum f else (range a).sum f) = (range a).sum f := by grind

theorem r_memoRec (y : ℤ) (hx : Mem ⟨c, y⟩ c) (n : ℕ) (F : (ℕ → ℤ) → ℕ → ℤ)
    (h : ∀ i (t : ℕ → ℤ), (∀ j, Rep c ⟨c, y⟩ (if j < i then f j else 0) (t j)) → Rep c ⟨c, y⟩ (f i) (F t i)) (i : ℕ) :
    Rep c ⟨c, y⟩ (f i) (tableRec n c y F i) := by
  rw [← tableRec.eq]
  --> ⊢ Rep c { lo := some c, hi := some y } (f i) (memoRec n c y F i)
  induction i using Nat.strong_induction_on with | _ i ih
  --> ih : ∀ m < i, Rep c { lo := some c, hi := some y } (f m) (memoRec n c y F m)
  rw [memoRec]
  --> ⊢ Rep c { lo := some c, hi := some y } (f i) (F (fun j => if j < i then memoRec n c y F j else c) i)
  refine h _ _ fun j => ?_
  --> j : ℕ
  --> ⊢ Rep c { lo := some c, hi := some y } (if j < i then f j else 0) (if j < i then memoRec n c y F j else c)
  split
  --> h✝ : j < i  ⊢ Rep c { lo := some c, hi := some y } (f j) (memoRec n c y F j)
  exacts [ih j ‹_›, ⟨by simp, hx⟩]

theorem r_ind (P : ℕ → Prop) (h : ∀ n, (∀ m, m < n → P m) → P n) (n : ℕ) : P n := Nat.strong_induction_on n h

theorem r_twice (i : ℕ) (h : ∀ a, Rep c I (if a < i then f a else 0) (g a)) (a : ℕ) : Rep c I (if a < i then if a < i then f a else 2 else 0) (g a) :=
  r_word _ _ _ _ (h a) _ (by split <;> rfl)

theorem r_lut (n : ℕ) (k : Nat.rec true (fun m ok => (Iv.lit (g (n - m))).sub I && ok) (n + 1) = true) (hc : I.ge c = true)
    (a b : ℕ) (h : Rep 0 ⟨some 0, some (.ofNat n)⟩ a (nz b)) :
    Rep c I (Nat.rec 0 (fun m rest => if a = n - m then (g (n - m) - c).toNat else rest) (n + 1)) (g b) := by
  cases r_inj _ _ _ h
  --> h : Rep 0 { lo := some 0, hi := some (Int.ofNat n) } a (nz a)
  --> ⊢ Rep c I (Nat.rec 0 (fun m rest => if a = n - m then (g (n - m) - c).toNat else rest) (n + 1)) (g a)
  replace h : a ≤ n := by simpa using h.2.2
  have : n - a < n + 1 := by omega
  generalize n + 1 = m at *
  --> m : ℕ;  k : Nat.rec true (fun m ok => (Iv.lit (g (n - m))).sub I && ok) m = true;  this : n - a < m
  --> ⊢ Rep c I (Nat.rec 0 (fun m rest => if a = n - m then (g (n - m) - c).toNat else rest) m) (g a)
  induction m with
  --> k : Nat.rec true (fun m ok => (Iv.lit (g (n - m))).sub I && ok) 0 = true;  this : n - a < 0
  --> ⊢ Rep c I (Nat.rec 0 (fun m rest => if a = n - m then (g (n - m) - c).toNat else rest) 0) (g a)
  | zero => omega
  | succ m ih =>
    --> ih : Nat.rec true (fun m ok => (Iv.lit (g (n - m))).sub I && ok) m = true → n - a < m → Rep c I (Nat.rec 0 (fun m rest => if a = n - m then (g (n - m) - c).toNat else rest) m) (g a)
    --> k : Nat.rec true (fun m ok => (Iv.lit (g (n - m))).sub I && ok) (m + 1) = true;  this : n - a < m + 1
    --> ⊢ Rep c I (Nat.rec 0 (fun m rest => if a = n - m then (g (n - m) - c).toNat else rest) (m + 1)) (g a)
    rw [Bool.and_eq_true] at k
    --> k : (Iv.lit (g (n - m))).sub I = true ∧ Nat.rec true (fun m ok => (Iv.lit (g (n - m))).sub I && ok) m = true
    have mem := m_weak _ _ k.1 _ (m_lit _)
    --> mem : Mem I (g (n - m))
    dsimp only
    --> ⊢ Rep c I (if a = n - m then (g (n - m) - c).toNat else Nat.rec 0 … m) (g a)
    split
    --> h✝ : a = n - m  ⊢ Rep c I (g (n - m) - c).toNat (g a)
    next e => subst e; /-> h : n - m ≤ n;  ih : … → n - (n - m) < m → Rep c I (Nat.rec 0 (fun m_1 rest => if n - m = n - m_1 then (g (n - m_1) - c).toNat else rest) m) (g (n - m));  this : n - (n - m) < m + 1  ⊢ Rep c I (g (n - m) - c).toNat (g (n - m)) -/ exact ⟨by have := mem.ge hc; rw [nz_eq]; omega, mem⟩
    --> h✝ : ¬a = n - m
    --> ⊢ Rep c I (Nat.rec 0 (fun m rest => if a = n - m then (g (n - m) - c).toNat else rest) m) (g a)
    next => exact ih k.2 (by omega)

end

/-! ### The helpers in front of each program. `k` is an identity function on which the kernel gets stuck. -/

section
variable (k : ℕ → ℕ) (hk : k = id) (I J : Iv)
include hk

local notation "M" => 18446744073709551615
local notation "H" => 9223372036854775808

def zmin (a b : ℕ) : ℕ := k (if a < b then k a else b)
def zmax (a b : ℕ) : ℕ := k (if b < a then k a else b)

theorem w_zk (c a x) (h : Rep c I a x) : Rep c I (k a) x := hk ▸ h
theorem w_add : ∀ b y, Rep 0 J b y → ∀ a x, Rep 0 I a x → Rep 0 (I.add J) (k (a + k b)) (x + y) := Rep.op (m_add I J) (by simp [hk])
theorem w_mul : ∀ b y, Rep 0 J b y → ∀ a x, Rep 0 I a x → Rep 0 (I.mul J) (k (a * k b)) (x * y) := Rep.op (m_mul I J) (by simp [hk])
theorem w_zup (f : ℕ → ℕ) (hf : f = fun a => k (zmax k (k (M - (M - k 0 % 256 - k 0 % 256 - (256 - k 0 % 256) - (256 - k 0 % 256))) % 512) a)) (a : ℕ) : Rep 0 (.lit (.ofNat a)) (f (OfNat.ofNat a)) (.ofNat a) := by
  simpa [hf, hk, zmax] using r_lit a

variable (f : ℕ → ℕ → ℕ)

theorem w_zad (hf : f = fun a b => k (M - (M - a % H - b % H))) (hI : I.le (H - 1) = true) (hJ : J.le (H - 1) = true) :
    ∀ b y, Rep 0 J b y → ∀ a x, Rep 0 I a x → Rep 0 (I.add J) (f a b) (x + y) :=
  Rep.op (m_add I J) fun a b ha hb => by have := ha.le hI; have := hb.le hJ; rewrite [hf, hk, Function.id_def]; beta_reduce; /-> this✝ : ↑a ≤ 9223372036854775808 - 1;  this : ↑b ≤ 9223372036854775808 - 1  ⊢ ↑a + ↑b = ↑(18446744073709551615 - (18446744073709551615 - a % 9223372036854775808 - b % 9223372036854775808)) -/ omega
theorem w_zaw (hf : f = fun a b => k (M - (M - a - b))) (h : (I.add J).le M = true) :
    ∀ b y, Rep 0 J b y → ∀ a x, Rep 0 I a x → Rep 0 (I.add J) (f a b) (x + y) :=
  Rep.op (m_add I J) fun a b ha hb => by have := (m_add _ _ _ _ ha hb).le h; rewrite [hf, hk, Function.id_def]; beta_reduce; /-> this : ↑a + ↑b ≤ 18446744073709551615  ⊢ ↑a + ↑b = ↑(18446744073709551615 - (18446744073709551615 - a - b)) -/ omega
theorem w_zmu (A B : ℕ) (hf : f = fun a b => k (a % A * zmin k b B)) (hI : I.le (.ofNat A - 1) = true) (hJ : J.le (.ofNat B) = true) :
    ∀ b y, Rep 0 J b y → ∀ a x, Rep 0 I a x → Rep 0 (I.mul J) (f a b) (x * y) :=
  Rep.op (m_mul I J) fun a b ha hb => by
    --> ⊢ ↑a * ↑b = ↑(f a b)
    have : a < A ∧ b ≤ B := by have := ha.le hI; have := hb.le hJ; /-> this✝ : ↑a ≤ Int.ofNat A - 1;  this : ↑b ≤ Int.ofNat B -/ grind
    simp [hf, hk, zmin, Nat.mod_eq_of_lt this.1]; /-> ⊢ B ≤ b → b = B ∨ a = 0 -/ grind
theorem w_zsb (hf : f = fun a b => k (a - b)) (K : Iv) (h : K.ge 0 = true) (b y) (hb : Rep 0 J b y) (a x) (ha : Rep 0 I a x)
    (z) (e : z = x + -y) (m : Mem K z) : Rep 0 K (f a b) z :=
  .of (by have := m.ge h; simp only [hf, hk, id, e, ha.cast, hb.cast] at this ⊢; omega) m
theorem w_sub (hf : f = fun a b => k (a - b)) (h : (I.add J.neg).ge 0 = true) (b y) (hb : Rep 0 J b y) (a x) (ha : Rep 0 I a x) :
    Rep 0 (I.add J.neg) (f a b) (x + -y) := w_zsb k hk I J f hf _ h b y hb a x ha _ rfl (m_add _ _ _ _ ha.2 (m_neg _ _ hb.2))
theorem w_zts (hf : f = fun a b => k (zmax k a b - b)) (b y) (hb : Rep 0 J b y) (a x) (ha : Rep 0 I a x) (z) (e : z = x + -y) :
    Rep 0 ((I.add J.neg).sup (.lit 0)) (f a b) (max z (.ofNat (nat_lit 0))) :=
  .of (by simp only [hf, hk, id, zmax, e, ha.cast, hb.cast]; grind) (e ▸ m_max _ _ _ _ (m_add _ _ _ _ ha.2 (m_neg _ _ hb.2)) (m_lit 0))
theorem w_zmin (hf : f = zmin k) (c b y) (hb : Rep c J b y) (a x) (ha : Rep c I a x) : Rep c (I.inf J) (f a b) (min x y) :=
  ⟨by simp only [hf, hk, id, zmin, ha.1, hb.1, nz_eq]; split <;> omega, m_min _ _ _ _ ha.2 hb.2⟩
theorem w_zmax (hf : f = zmax k) (c b y) (hb : Rep c J b y) (a x) (ha : Rep c I a x) : Rep c (I.sup J) (f a b) (max x y) :=
  ⟨by simp only [hf, hk, id, zmax, ha.1, hb.1, nz_eq]; split <;> omega, m_max _ _ _ _ ha.2 hb.2⟩
theorem w_zdiv (hf : f = fun a b => k (a / b)) (B : ℕ) (h : J.ge (.ofNat B) = true) (b y) (hb : Rep 0 J b y) (a x) (ha : Rep 0 I a x) :
    Rep 0 ⟨some 0, (I.div (.ofNat (max B 1))).2⟩ (f a b) (x / y) := by
  cases ha.cast; cases hb.cast
  --> ha : Rep 0 I a ↑a;  hb : Rep 0 J b ↑b
  --> ⊢ Rep 0 { lo := some 0, hi := (I.div (Int.ofNat (max B 1))).hi } (f a b) (↑a / ↑b)
  refine .of (by simp [hf, hk]) ⟨by simp; positivity, fun u e => le_trans ?_ ((m_div _ _ _ ha.2).2 u e)⟩
  --> u : ℤ;  e : { lo := some 0, hi := (I.div (Int.ofNat (max B 1))).hi }.hi = some u
  --> ⊢ ↑a / ↑b ≤ ↑a / Int.ofNat (max B 1)
  have : B ≤ b := by simpa using hb.2.ge h
  rcases b.eq_zero_or_pos with rfl | hb
  --> hb : Rep 0 J 0 ↑0;  this : B ≤ 0  ⊢ ↑a / ↑0 ≤ ↑a / Int.ofNat (max B 1)
  exacts [by simp; positivity, Int.ofNat_le.2 (Nat.div_le_div_left (c := max B 1) (by omega) (by omega))]
theorem w_zmod (hf : f = fun a b => k (a % b)) (b y) (hb : Rep 0 J b y) (a x) (ha : Rep 0 I a x) :
    Rep 0 (.meet ⟨some 0, I.2⟩ (bif J.ge 1 then J.from 1 else ⟨none, none⟩)) (f a b) (x % y) := by
  cases ha.cast; cases hb.cast
  --> ha : Rep 0 I a ↑a;  hb : Rep 0 J b ↑b  ⊢ Rep 0 … (f a b) (↑a % ↑b)
  refine .of (by simp [hf, hk]) (m_meet _ _ _ ⟨by simp; omega, fun u e => (Int.ofNat_le.2 (a.mod_le b)).trans (ha.2.2 u e)⟩ ?_)
  --> ⊢ Mem (bif J.ge 1 then J.from 1 else { lo := none, hi := none }) (↑a % ↑b)
  cases h : J.ge 1
  --> h : J.ge 1 = false  ⊢ Mem (bif false then J.from 1 else { lo := none, hi := none }) (↑a % ↑b)
  exacts [by simp, m_mod _ _ _ ⟨by simpa using hb.2.ge h, hb.2.2⟩]

end

/-! ### The constants of a translated program, as the elaborator writes them. The redexes make the kernel look in its cache. -/

def t_let : Let := fun _ v f => f v
noncomputable def t_cases (p : Prop) (d : Decidable p) (a b : ℕ) : ℕ := d.rec (fun _ => b) fun _ => a
def t_add := (HAdd.hAdd : ℤ → ℤ → ℤ)
def t_sub := (HSub.hSub : ℤ → ℤ → ℤ)
def t_mul := (HMul.hMul : ℤ → ℤ → ℤ)
def t_div := (HDiv.hDiv : ℤ → ℤ → ℤ)
def t_mod := (HMod.hMod : ℤ → ℤ → ℤ)
def t_neg := (Neg.neg : ℤ → ℤ)
def t_min := (min : ℤ → ℤ → ℤ)
def t_max := (max : ℤ → ℤ → ℤ)
def t_le := (LE.le : ℤ → ℤ → Prop)
def t_lt := (LT.lt : ℤ → ℤ → Prop)
def t_eq := (Eq : ℤ → ℤ → Prop)
def t_sum := ((fun f => f) Finset.sum : Finset ℕ → (ℕ → ℤ) → ℤ)
def t_nadd := (HAdd.hAdd : ℕ → ℕ → ℕ)
def t_nsub := (HSub.hSub : ℕ → ℕ → ℕ)
def t_nmul := (HMul.hMul : ℕ → ℕ → ℕ)
def t_ndiv := (HDiv.hDiv : ℕ → ℕ → ℕ)
def t_nmod := (HMod.hMod : ℕ → ℕ → ℕ)
def t_nmin := (min : ℕ → ℕ → ℕ)
def t_nmax := (max : ℕ → ℕ → ℕ)
def t_nle := (LE.le : ℕ → ℕ → Prop)
def t_nlt := (LT.lt : ℕ → ℕ → Prop)
def t_neq := (Eq : ℕ → ℕ → Prop)
def t_nsum := ((fun f => f) Finset.sum : Finset ℕ → (ℕ → ℕ) → ℕ)

end
end ZC.R
end

section -- ZC.Meta
/-! Builds the proof terms that tools/zc writes. Nothing here is trusted: the kernel checks each declaration. -/

namespace ZC.Meta
open Lean Meta

def ours (env : Environment) (c : Name) : Bool :=
  match env.getModuleIdxFor? c with
  | none => true
  | some i => not <| [`Mathlib, `Init, `Std, `Lean, `Batteries].contains env.header.modules[i.toNat]!.module.getRoot

structure Config where
  sealed : List Name
  unfold : List (Name × Name)

/-- Unfolds our predicates and their decision procedures, whose types would otherwise depend on what gets replaced. -/
def inlineProps (e : Expr) : MetaM Expr := do
  let env ← getEnv
  Core.transform e (pre := fun e => do
    let .const c ls := e.getAppFn | return .continue
    let some (.defnInfo d) := env.find? c | return .continue
    let r := d.type.getForallBody
    unless ours env c && (r.isProp || [``Decidable, ``DecidablePred, ``DecidableRel].any r.isAppOf) do return .continue
    return .visit ((d.value.instantiateLevelParams d.levelParams ls).beta e.getAppArgs))

/-- Turns `∀ xs, c xs = b` into `c = fun xs => b`. -/
def pointFree (h : Expr) : MetaM Expr := do
  forallTelescope (← inferType h) fun xs t => do
    let proof ← xs.foldrM (fun x p => do
      let_expr Eq β a b := ← inferType p | throwError "{h} isn't an equation"
      let α ← inferType x
      return mkAppN (mkConst ``funext [← getLevel α, ← getLevel β]) (#[α] ++ (← #[β, a, b, p].mapM (mkLambdaFVars #[x])))) (mkAppN h xs)
    return mkExpectedPropHint proof (← mkEq t.appFn!.appArg!.getAppFn (← mkLambdaFVars xs t.appArg!))

/-- Defines `c.zc`, which is `c` with `op` around each sealed constant that it can reach, and `c.zc_eq : c = c.zc`. -/
partial def shadow (cfg : Config) (c : Name) : StateRefT (NameMap Bool) MetaM Bool := do
  if let some b := (← get).find? c then return b
  modify (·.insert c false)
  let .defnInfo d ← getConstInfo c | return false
  let ls := d.levelParams.map mkLevelParam
  let recursive := cfg.sealed.contains c && (← isRecursiveDefinition c)
  let eq ← (cfg.unfold.lookup c <|> if recursive then some (c ++ `eq_def) else none).mapM fun n => do
    pointFree (mkConst (← realizeGlobalConstNoOverloadCore n) ls)
  unless ours (← getEnv) c || eq.isSome do return false
  let value ← inlineProps (← eq.elim (pure d.value) fun e => return (← inferType e).appArg!)
  let found ← IO.mkRef (#[] : Array Expr)
  value.forEach fun e => do if e.isConst then found.modify fun a => if a.contains e then a else a.push e
  let mut deps := #[]
  for e in ← found.get do
    let .const n us := e | continue
    if cfg.sealed.contains n then
      let t ← inferType e
      deps := deps.push (e, mkApp2 (mkConst ``R.op) t e, ← mkEqSymm (mkApp2 (mkConst ``R.op_eq) t e))
    else if let some m := [(``share, ``R.shared), (``memo, ``R.table), (``memoRec, ``R.tableRec)].lookup n then
      deps := deps.push (e, mkConst m, mkConst (m ++ `eq))
    else if ← shadow cfg n then
      deps := deps.push (e, mkConst (n ++ `zc) us, mkConst (n ++ `zc_eq) us)
  unless deps.size > 0 || eq.isSome || cfg.sealed.contains c do return false
  let put (xs : Array Expr) := value.replace fun e => if e.isConst then (deps.findIdx? (·.1 == e)).map (xs[·]!) else none
  let motive ← withLocalDeclsD (deps.map fun x => (`x, fun _ => inferType x.1)) fun xs => mkLambdaFVars xs (put xs)
  let mut proof ← mkEqRefl motive
  for x in deps do proof ← mkCongr proof x.2.2
  if let some e := eq then proof ← mkEqTrans e proof
  let value := put (deps.map (·.2.1))
  addDecl <| .defnDecl { d with name := c ++ `zc, all := [c ++ `zc], value, hints := .regular (getMaxHeight (← getEnv) value + 100) }
  addDecl <| .thmDecl { name := c ++ `zc_eq, levelParams := d.levelParams, value := proof, type := ← mkEq (mkConst c ls) (mkConst (c ++ `zc) ls) }
  modify (·.insert c true)
  return true

def shadows (cfg : Config) (roots : List Name) : MetaM Unit := discard <| (roots.mapM (shadow cfg)).run' {}

/-- Wraps the inner functions that have `_` in their names in `o`, and writes the `let`s around them with `Ls`, one for each depth. -/
partial def relet (o : Expr → Expr → Expr) (Ls : List Expr) (e : Expr) : Expr × ℕ :=
  match e with
  | .mdata m b => (relet o Ls b).map (.mdata m) id
  | .lam n t b i => (relet o Ls b).map (.lam n t · i) id
  | .forallE n t b i => (relet o Ls b).map (.forallE n t · i) id
  | .app f b => if f.isAppOfArity ``Eq 2 then (relet o Ls b).map (.app f) id else (e, 0)
  | .letE n t v b i =>
    let (w, p) := relet o Ls.tail v
    let (b, q) := relet o Ls b
    let marked := v.isLambda && n.toString.contains '_'
    if p == 0 && !marked then (.letE n t v b i, q) else
    (Ls.head?.elim (.letE n t v b i) (mkApp3 · t (if marked then o t w else w) (mkLambda n .default t b)), max (p + 1) q)
  | _ => (e, 0)

/-- The equation of `c`, with its inner functions sealed. Comparing the two directly would unfold every call.
Going one depth at a time, each function is either a variable or identical on both sides. -/
def equation (c : Name) (recursive : Bool) : MetaM Expr := do
  let h ← if recursive then mkConst <$> realizeGlobalConstNoOverloadCore (c ++ `eq_def) else
    lambdaTelescope (← getConstInfo c).value! fun xs b => do
      let a := mkAppN (mkConst c) xs
      return mkExpectedPropHint (← mkLambdaFVars xs (← mkEqRefl a)) (← mkForallFVars xs (← mkEq a b))
  let t ← inferType h
  let app := (← getConstInfo ``R.t_let).value!
  let depth := (relet default [] t).2
  if depth == 0 then return h
  withLocalDeclD `o (← inferType (mkConst ``share)) fun o => withLocalDeclD `L (mkConst ``R.Let) fun L => do
    let form (Ls : List Expr) := mkLambdaFVars #[L] (relet (fun _ v => v) Ls t).1
    let step (P Q h : Expr) : MetaM Expr := return mkApp5 (mkConst ``R.relet) app P Q (← mkEqRefl P) h
    let (P, h) ← depth.foldM (init := (← form [], h)) fun d _ (P, h) =>
      return (← form (.replicate (d + 1) L), ← step P (← form (.replicate d L ++ [app])) h)
    -- The kernel reduces a recursor, unlike an `if`, before it unfolds the other side. Gates need that.
    let cases := (← getConstInfo ``R.t_cases).value!
    let wrap (t v : Expr) := if v.bindingName! == `z then v.replace (if ·.isAppOfArity ``ite 1 then cases else none) else mkApp2 o t v
    let Q ← mkLambdaFVars #[o, L] (relet wrap (.replicate depth L) t).1
    let value := mkApp3 (mkConst ``R.reshare) Q app (← step P (Q.app (mkConst ``share)) h)
    addDecl <| .thmDecl { name := c ++ `zc_eq, levelParams := [], value, type := Q.beta #[mkConst ``R.shared, app] }
    return mkConst (c ++ `zc_eq)

/-- Takes `n` arguments of `f`, with a proposition `p` after the first `k`. The proofs after that, and the result, assume `p`. -/
def conditional (f : Expr) (k n : ℕ) : MetaM Expr := do
  forallBoundedTelescope (← inferType f) n fun xs _ => withLocalDeclD `p (mkSort 0) fun p => withLocalDeclD `h p fun h => do
    let proofs ← (xs.drop k).filterM isProof
    let lctx := proofs.foldl (fun l x => l.modifyLocalDecl x.fvarId! fun d => d.setType (mkForall `h .default p d.type)) (← getLCtx)
    return lctx.mkLambda (xs.take k ++ #[p] ++ xs.drop k ++ #[h]) (mkAppN f (xs.map fun x => if proofs.contains x then x.app h else x))

/-- Each line makes one term, and refers to earlier terms by how far back they are. -/
def run (script : String) : MetaM Unit := do
  let mut ts : Array Expr := #[]
  let mut lctx : LocalContext := {}
  for line in script.splitOn "\n" do
    let k :: w :: rest := line.splitOn " " | continue
    let xs := rest.toArray.map fun s => ts.getD (ts.size - s.toNat!) default
    let x := ts.getD (ts.size - w.toNat?.getD 0) default
    let mut e := x
    match k with
    | "a" => e := mkAppN x xs
    | "n" => e := mkRawNatLit w.toNat!
    | "c" => e := mkConst w.toName (rest.map (Level.ofNat ·.toNat!))
    | "e" | "r" => e ← equation w.toName (k == "r")
    | "d" => e := (← getConstInfo w.toName).value!
    | "j" => e := .proj w.toName xs[0]!.rawNatLit?.get! xs[1]!
    | "t" => e ← withLCtx' lctx (inferType x)
    | "b" => e := (← withLCtx' lctx (inferType x)).bindingBody!
    | "g" => e ← withLCtx' lctx (conditional x xs[0]!.rawNatLit?.get! xs[1]!.rawNatLit?.get!)
    | "v" =>
      e := mkFVar ⟨.num `zc ts.size⟩
      lctx := lctx.mkLocalDecl e.fvarId! `x x
    | "T" | "D" =>
      let d : TheoremVal := { name := w.toName, levelParams := [], type := xs[0]!, value := xs[1]! }
      addDecl <| if k == "T" then .thmDecl d else .defnDecl { d with hints := .abbrev, safety := .safe }
      e := mkConst d.name
    | _ =>
      e := x.abstract xs
      for i in (List.range xs.size).reverse do
        e := (if k == "l" then mkLambda else mkForall) `x .default ((lctx.getFVar! xs[i]!).type.abstractRange i xs) e
    ts := ts.push e

end ZC.Meta
end

section -- Pit.Env
/-! The identity as a function of a sequence of variables. -/

set_option autoImplicit false

noncomputable section

namespace Pit
open Alg Finset

structure Env where
  R : Type
  [ring : CommRing R]
  v : ℕ → R
  half : R
  two_half : 2 * half = 1

attribute [instance] Env.ring

namespace Env
variable (e : Env)

def u (q x y : ℕ) : e.R := e.v (100 * q + 10 * x + y)

def kap (q : ℕ) : e.R := if q % 2 = 0 then e.u q 0 0 else 0

@[simps] def vars : Vars (Fin 10) e.R := by
  refine' {
    K q := .of fun x y => if x = y then e.kap q * e.u x 1 1 else e.u q (min x.1 y) (max x.1 y)
    J := .of fun x y => if x = y then 0 else e.u 0 (max x.1 y) (min x.1 y)
    sig x := e.u x 1 1, kap := e.kap, half := e.half, two_half := e.two_half, .. } <;> simp [kap] <;> grind

/-- The weight of order `n`. -/
def rho (K n : ℕ) : e.R := if n % 2 = 1 ∧ n ≤ 2 * K + 1 then e.u n 2 2 else 0

def lhs (C : Circuit) (K : ℕ) : e.R :=
  (C.map fun t => e.rho K t.order * (t.coef * (t.loops.map e.kap).prod) * e.vars.top t.top).sum

def rhs (K : ℕ) : e.R := ∑ k ∈ range (K + 1), e.u (2 * k + 1) 2 2 * e.vars.rhs (2 * k + 1)

end Env

theorem holds_of_eq {C : Circuit} {K k : ℕ} (h : ∀ e : Env, e.lhs C K = e.rhs K) (hk : k ≤ K) : C.Holds (2 * k + 1) := fun D => by
  --> ⊢ D.lhs C (2 * k + 1) = D.rhs (2 * k + 1)
  let u (q : ℕ) (x y : Fin 10) := if x < y then D.K q x y else if y < x then D.J x y else
    if x = 0 then D.kap q else if x = 1 then D.sig (.ofNat _ q) else if q = 2 * k + 1 then 1 else 0
  obtain ⟨v, hv⟩ : ∃ v, ∀ q, ∀ x < 10, ∀ y < 10, Env.u ⟨ℝ, v, _, D.two_half⟩ q x y = u q (.ofNat _ x) (.ofNat _ y) :=
    ⟨fun i => u (i / 100) (.ofNat _ (i / 10 % 10)) (.ofNat _ (i % 10)), fun _ _ _ _ _ => by dsimp only [Env.u]; /-> x✝² : x✝³ < 10;  x✝ : x✝¹ < 10  ⊢ u ((100 * x✝⁴ + 10 * x✝³ + x✝¹) / 100) (Fin.ofNat 10 ((100 * x✝⁴ + 10 * x✝³ + x✝¹) / 10 % 10)) (Fin.ofNat 10 ((100 * x✝⁴ + 10 * x✝³ + x✝¹) % 10)) = u x✝⁴ (Fin.ofNat 10 x✝³) (Fin.ofNat 10 x✝¹) -/ congr 2 <;> omega⟩
  --> v : ℕ → ℝ
  --> hv : ∀ (q x : ℕ), x < 10 → ∀ y < 10, { R := ℝ, ring := Real.commRing, v := v, half := D.half, two_half := ⋯ }.u q x y = u q (Fin.ofNat 10 x) (Fin.ofNat 10 y)
  have a : Env.vars ⟨ℝ, v, _, D.two_half⟩ = D := by
    have (q : ℕ) : Env.kap ⟨ℝ, v, _, D.two_half⟩ q = D.kap q := by simp +contextual [Env.kap, hv, u, D.kap_odd]
    --> this : ∀ (q : ℕ), { R := ℝ, ring := Real.commRing, v := v, half := D.half, two_half := ⋯ }.kap q = D.kap q
    ext <;> simp [this, hv, u, -Fin.coe_min, -Fin.coe_max, ← Fin.coe_min, ← Fin.coe_max] <;>
      clear hv this <;> cases D <;> grind
  --> a : { R := ℝ, ring := Real.commRing, v := v, half := D.half, two_half := ⋯ }.vars = D
  have b (n) : Env.rho ⟨ℝ, v, _, D.two_half⟩ K n = if n = 2 * k + 1 then 1 else 0 := by simp [Env.rho, hv, u]; /-> ⊢ (n % 2 = 1 → 2 * K + 1 < n) → ¬n = 2 * k + 1 -/ grind
  --> b : ∀ (n : ℕ), { R := ℝ, ring := Real.commRing, v := v, half := D.half, two_half := ⋯ }.rho K n = if n = 2 * k + 1 then 1 else 0
  rw [← a]
  --> ⊢ { R := ℝ, ring := Real.commRing, v := v, half := D.half, two_half := ⋯ }.vars.lhs C (2 * k + 1) = { R := ℝ, ring := Real.commRing, v := v, half := D.half, two_half := ⋯ }.vars.rhs (2 * k + 1)
  simpa [Env.lhs, Env.rhs, Vars.lhs, b, hv, u, hk, -Env.vars_kap, show ∀ e : Env, e.vars.kap = e.kap from fun _ => rfl]
    using h ⟨ℝ, v, _, D.two_half⟩

/-- Crude bounds on the size of a circuit. -/
def Tame (C : Circuit) : Prop :=
  C.length ≤ 2 ^ 32 ∧ ∀ t ∈ C, t.top.size ≤ 10 ∧ t.top.total 1 ≤ 127 ∧ |t.coef| ≤ 2 ^ 64 ∧ t.loops.length ≤ 16

end Pit

end
end

section -- Pit.Size
/-! The identity is an integer polynomial of bounded size. -/

set_option autoImplicit false

noncomputable section

namespace Pit
open Alg Finset MvPolynomial

/-- `F` is an integer polynomial. With its coefficients made positive, it is at most `s` when all the variables are 2. -/
def Size (s : ℝ) (F : ∀ e : Env, e.R) : Prop := ∃ (P : MvPolynomial ℕ ℤ) (Q : MvPolynomial ℕ ℕ),
  (∀ m, (P.coeff m).natAbs ≤ Q.coeff m) ∧ (eval 2 Q : ℕ) ≤ s ∧ ∀ e, F e = aeval e.v P

variable {a b c : ℝ} {n : ℕ}

namespace Size
variable {F G : ∀ e : Env, e.R}

theorem nonneg : Size a F → 0 ≤ a := fun ⟨_, _, _, h, _⟩ => (Nat.cast_nonneg _).trans h

theorem mono : Size a F → a ≤ b → Size b F := fun ⟨P, Q, h, k, e⟩ l => ⟨P, Q, h, k.trans l, e⟩

theorem congr (h : Size a F) (e : ∀ e, G e = F e) : Size a G := funext e ▸ h

theorem int (k : ℤ) : Size |k| fun _ => k := ⟨C k, C k.natAbs, fun _ => by simp only [coeff_C]; split <;> simp, by simp, by simp⟩

theorem zero (h : 0 ≤ a := by positivity) : Size a fun _ => 0 := mono (by simpa using int 0) h

theorem one (h : 1 ≤ a := by norm_num) : Size a fun _ => 1 := mono (by simpa using int 1) h

theorem var {i : ℕ} (h : 2 ≤ a := by norm_num) : Size a (·.v i) :=
  ⟨X i, X i, fun _ => by simp only [coeff_X]; split <;> simp, by simpa, by simp⟩

theorem add : Size a F → Size b G → Size (a + b) fun e => F e + G e := fun ⟨P, Q, h, k, e⟩ ⟨P', Q', h', k', e'⟩ =>
  ⟨P + P', Q + Q', fun m => (Int.natAbs_add_le ..).trans (add_le_add (h m) (h' m)), by simpa using add_le_add k k', by simp [e, e']⟩

theorem mul : Size a F → Size b G → Size (a * b) fun e => F e * G e := fun s@⟨P, Q, h, k, e⟩ ⟨P', Q', h', k', e'⟩ =>
  ⟨P * P', Q * Q', fun m => by grw [coeff_mul, coeff_mul, Int.natAbs_sum_le]; gcongr; /-> i : (ℕ →₀ ℕ) × (ℕ →₀ ℕ);  a✝ : i ∈ HasAntidiagonal.antidiagonal m  ⊢ (coeff i.1 P * coeff i.2 P').natAbs ≤ coeff i.1 Q * coeff i.2 Q' -/ grw [Int.natAbs_mul, h, h'],
    by simpa using mul_le_mul k k' (by simp) (nonneg s), by simp [e, e']⟩

theorem sub (h : Size a F) (k : Size b G) : Size (a + b) fun e => F e - G e := by
  simpa [sub_eq_add_neg] using h.add ((int (-1)).mul k)

theorem ite {p : Prop} [Decidable p] (h : Size a F) (k : Size a G) : Size a fun e => if p then F e else G e := by
  by_cases p <;> simp [*]

variable {ι : Type} {F : ι → ∀ e : Env, e.R}

theorem list {l : List ι} (h : ∀ i ∈ l, Size a (F i)) : Size (l.length * a) fun e => (l.map (F · e)).sum := by
  induction l with
  --> h : ∀ i ∈ [], Size a (F i)  ⊢ Size (↑[].length * a) fun e => (List.map (fun x => F x e) []).sum
  | nil => exact zero (by simp)
  --> i : ι;  ih : (∀ i ∈ l, Size a (F i)) → Size (↑l.length * a) fun e => (List.map (fun x => F x e) l).sum
  --> h : ∀ i_1 ∈ i :: l, Size a (F i_1)
  --> ⊢ Size (↑(i :: l).length * a) fun e => (List.map (fun x => F x e) (i :: l)).sum
  | cons i l ih => rw [List.forall_mem_cons] at h; /-> h : Size a (F i) ∧ ∀ x ∈ l, Size a (F x) -/ exact (h.1.add (ih h.2)).mono (by simp; /-> ⊢ a + ↑l.length * a ≤ (↑l.length + 1) * a -/ linarith)

theorem sum {s : Finset ι} (n : ℕ) (h : ∀ i ∈ s, Size a (F i)) (l : #s ≤ n := by simp <;> omega) (p : 0 ≤ a := by positivity) :
    Size (n * a) fun e => ∑ i ∈ s, F i e :=
  mono (a := #s * a) (by simpa using list (l := s.toList) (F := F) (a := a) (by simpa)) (by gcongr)

end Size

theorem size_kap : Size 2 (·.kap n) := .ite .var .zero

theorem size_K (x y : Fin 10) : Size 4 (·.vars.K n x y) := .ite ((size_kap.mul (.var le_rfl)).mono (by norm_num)) .var

theorem size_J (x y : Fin 10) : Size 2 (·.vars.J x y) := .ite .zero .var

def DSize (s : ℝ) (F : ∀ e : Env, Dual e.R) : Prop := ∃ a b, Size a (F · |>.a) ∧ Size b (F · |>.b) ∧ a + b ≤ s

namespace DSize
variable {F G : ∀ e : Env, Dual e.R} {ι : Type} {j : ℕ}

theorem mk (h : Size a (F · |>.a)) (k : Size b (F · |>.b)) (l : a + b ≤ c := by norm_num) : DSize c F := ⟨a, b, h, k, l⟩

theorem one (h : 1 ≤ a) : DSize a fun _ => 1 := mk (.one le_rfl) (.zero le_rfl) (by simpa)

theorem mul : DSize a F → DSize b G → a * b = c → DSize c fun e => F e * G e := fun ⟨_, _, p, q, h⟩ ⟨_, _, r, s, k⟩ e =>
  mk (p.mul r) ((p.mul s).add (q.mul r)) (by
    --> ⊢ w✝³ * w✝¹ + (w✝³ * w✝ + w✝² * w✝¹) ≤ c
    linarith [mul_le_mul h k (r.add s).nonneg ((p.add q).nonneg.trans h), (q.mul s).nonneg])

theorem ite {p : Prop} [Decidable p] (h : DSize a F) : DSize a fun e => if p then F e else 0 := by
  by_cases e : p <;> simp only [e, if_true, if_false, h]
  --> e : ¬p  ⊢ DSize a fun e => 0
  obtain ⟨_, _, p, q, h⟩ := h
  --> e : ¬p✝;  p : Size w✝¹ fun x => (F x).a;  q : Size w✝ fun x => (F x).b;  h : w✝¹ + w✝ ≤ a
  exact mk (.zero p.nonneg) (.zero q.nonneg) h

theorem prod {F : ι → ∀ e : Env, Dual e.R} {n : ι → ℕ} (s : Finset ι) (h : ∀ i, DSize (6 ^ n i) (F i)) :
    DSize (6 ^ ∑ i ∈ s, n i) fun e => ∏ i ∈ s, F i e := by
  induction s using Finset.cons_induction with
  --> ⊢ DSize (6 ^ ∑ i ∈ ∅, n i) fun e => ∏ i ∈ ∅, F i e
  | empty => exact one (by simp)
  --> i : ι;  h✝ : i ∉ s✝;  ih : DSize (6 ^ ∑ i ∈ s✝, n i) fun e => ∏ i ∈ s✝, F i e
  --> ⊢ DSize (6 ^ ∑ i ∈ cons i s✝ h✝, n i) fun e => ∏ i ∈ cons i s✝ h✝, F i e
  | cons i _ _ ih => simpa [pow_add] using (h i).mul ih rfl

theorem dsum {F : Fin 10 → ∀ e : Env, Dual e.R} (h : ∀ i, DSize a (F i)) : DSize (10 * a) fun e => e.vars.model.dsum (F · e) := by
  choose x y p q l using h
  --> x y : Fin 10 → ℝ;  p : ∀ (i : Fin 10), Size (x i) fun x => (F i x).a
  --> q : ∀ (i : Fin 10), Size (y i) fun x => (F i x).b;  l : ∀ (i : Fin 10), x i + y i ≤ a
  have S {x : Fin 10 → ℝ} {F : Fin 10 → _} (h : ∀ i, Size (x i) (F i)) (s) : Size (∑ i ∈ s, x i) fun e => ∑ i ∈ s, F i e := by
    induction s using Finset.cons_induction <;> simp [Size.zero le_rfl, Size.add, *]
  exact mk (S p univ) (S q univ) (by grw [← sum_add_distrib, sum_le_sum fun i _ => l i]; /-> ⊢ ∑ i, a ≤ 10 * a -/ simp)

theorem line (l : Line) (x y : Fin 10) : DSize (6 ^ l.total 1) fun e => l.eval e.vars.model x y := by
  induction l with
  --> ⊢ DSize (6 ^ Line.total 1 []) fun e => Line.eval e.vars.model [] x y
  | nil => exact one (by simp [Line.total])
  | cons a l ih =>
    --> a : Elem;  l : List Elem;  ih : DSize (6 ^ Line.total 1 l) fun e => Line.eval e.vars.model l x y
    --> ⊢ DSize (6 ^ Line.total 1 (a :: l)) fun e => Line.eval e.vars.model (a :: l) x y
    refine mul (a := 6) (F := fun e => a.eval e.vars.model x y) (mk (a := 4) (b := 2) ?_ ?_) ih (pow_succ' .. |>.symm.trans
      (by simp [Line.total, add_comm])) <;> cases a <;>
      first | exact size_K x y | exact size_J x y | exact .zero | exact .one | exact .var

theorem node (x : Fin j → Fin 10) : ∀ (t : Node j) (y : Fin 10), DSize (6 ^ t.total 1 * 10 ^ t.size / 10) (t.eval ·.vars.model x y)
  | .mono _ m, y => ite (by simpa using prod univ fun i => line (m i) (x i) y)
  | .graft t l c, y => (node x t y).mul (dsum fun z => (line l y z).mul (node x c z) rfl) (by simp; /-> ⊢ 6 ^ Node.total 1 t * 10 ^ t.size / 10 * (10 * (6 ^ Line.total 1 l * (6 ^ Node.total 1 c * 10 ^ c.size / 10))) = 6 ^ (Node.total 1 t + (Line.total 1 l + Node.total 1 c)) * 10 ^ (t.size + c.size) / 10 -/ ring)

theorem top (x : Fin j → Fin 10) (t : Top j) : DSize (6 ^ t.total 1 * 10 ^ (t.trees.map Node.size).sum) (t.eval ·.vars.model x) := by
  refine ite (mul (prod _ fun _ => prod _ fun _ => line ..) ?_ (by rw [Top.total, pow_add, mul_assoc]))
  --> ⊢ DSize (6 ^ (List.map (Node.total 1) t.trees).sum * …) fun x_1 => (List.map (fun s => x_1.vars.model.dsum (Node.eval x_1.vars.model x s)) t.trees).prod
  induction t.trees with
  --> ⊢ DSize (6 ^ (List.map (Node.total 1) []).sum * 10 ^ (List.map Node.size []).sum) fun x_1 => (List.map … []).prod
  | nil => exact one (by simp)
  --> s : Node j;  l : List (Node j)
  --> ih : DSize (6 ^ (List.map (Node.total 1) l).sum * 10 ^ (List.map Node.size l).sum) fun x_1 => (List.map (fun s => x_1.vars.model.dsum (Node.eval x_1.vars.model x s)) l).prod
  --> ⊢ DSize (6 ^ (List.map (Node.total 1) (s :: l)).sum * 10 ^ (List.map Node.size (s :: l)).sum) fun x_1 => (List.map … (s :: l)).prod
  | cons s l ih => exact (dsum (node x s)).mul ih (by simp; /-> ⊢ 10 * (6 ^ Node.total 1 s * 10 ^ s.size / 10) * (6 ^ (List.map (Node.total 1) l).sum * 10 ^ (List.map Node.size l).sum) = 6 ^ (Node.total 1 s + (List.map (Node.total 1) l).sum) * 10 ^ (s.size + (List.map Node.size l).sum) -/ ring)

end DSize

theorem size_lhs {C : Circuit} (h : Tame C) : Size (2 ^ 480) (·.lhs C n) := by
  have L (l : List ℕ) : Size (2 ^ l.length) fun e => (l.map e.kap).prod := by
    induction l <;> simp [Size.one le_rfl, pow_succ', Size.mul, size_kap, *]
  refine (Size.list (a := 2 * (2 ^ 64 * 2 ^ 16) * (6 ^ 127 * 10 ^ 10)) fun t m => ?_).mono (by
    --> ⊢ ↑(List.length C) * (2 * (2 ^ 64 * 2 ^ 16) * (6 ^ 127 * 10 ^ 10)) ≤ 2 ^ 480
    grw [h.1, pow_mul _ 240 2]; /-> ⊢ ↑(2 ^ 32) * (2 * (2 ^ 64 * 2 ^ 16) * (6 ^ 127 * 10 ^ 10)) ≤ (2 ^ 240) ^ 2 -/ norm_num)
  --> t : Term;  m : t ∈ C
  --> ⊢ Size (2 * (2 ^ 64 * 2 ^ 16) * (6 ^ 127 * 10 ^ 10)) fun x => x.rho n t.order * (↑t.coef * (List.map x.kap t.loops).prod) * x.vars.top t.top
  obtain ⟨a, b, c, d⟩ := h.2 t m
  --> a : t.top.size ≤ 10;  b : t.top.total 1 ≤ 127;  c : |t.coef| ≤ 2 ^ 64;  d : t.loops.length ≤ 16
  refine (((Size.ite (.var le_rfl) .zero).mul ((Size.int _).mul (L _))).mul
    (.sum (a := 6 ^ t.top.total 1 * 10 ^ (t.top.trees.map Node.size).sum) (10 ^ t.j) fun x _ => ?_)).mono ?_
  --> x : Fin t.j → Fin 10;  x✝ : x ∈ univ
  --> ⊢ Size (6 ^ t.top.total 1 * 10 ^ (List.map Node.size t.top.trees).sum) fun x_1 => (Top.eval x_1.vars.model x t.top).b
  · obtain ⟨_, _, p, q, l⟩ := DSize.top x t.top
    --> w✝¹ w✝ : ℝ;  p : Size w✝¹ fun x_1 => ((fun x_2 => Top.eval x_2.vars.model x t.top) x_1).a
    --> q : Size w✝ fun x_1 => ((fun x_2 => Top.eval x_2.vars.model x t.top) x_1).b
    --> l : w✝¹ + w✝ ≤ 6 ^ t.top.total 1 * 10 ^ (List.map Node.size t.top.trees).sum
    exact q.mono (by linarith [p.nonneg])
  --> ⊢ 2 * (|↑t.coef| * 2 ^ t.loops.length) * (↑(10 ^ t.j) * (6 ^ t.top.total 1 * 10 ^ (List.map Node.size t.top.trees).sum)) ≤ 2 * (2 ^ 64 * 2 ^ 16) * (6 ^ 127 * 10 ^ 10)
  · gcongr 1
    --> ⊢ 2 * (|↑t.coef| * 2 ^ t.loops.length) ≤ 2 * (2 ^ 64 * 2 ^ 16)
    · grw [← Int.cast_abs, c, d] <;> norm_num
    --> ⊢ ↑(10 ^ t.j) * (6 ^ t.top.total 1 * 10 ^ (List.map Node.size t.top.trees).sum) ≤ 6 ^ 127 * 10 ^ 10
    · push_cast; rw [mul_left_comm, ← pow_add]; /-> ⊢ 6 ^ t.top.total 1 * 10 ^ (t.j + (List.map Node.size t.top.trees).sum) ≤ 6 ^ 127 * 10 ^ 10 -/ gcongr <;> first | assumption | norm_num

def MSize (s : ℝ) (F : ∀ e : Env, Matrix (Fin 10) (Fin 10) e.R) : Prop := ∀ x y, Size s (F · x y)

namespace MSize
variable {F G : ∀ e : Env, Matrix (Fin 10) (Fin 10) e.R}

theorem mul (h : MSize a F) (k : MSize b G) (l : 10 * (a * b) ≤ c) : MSize c fun e => F e * G e := fun x z =>
  (Size.sum (s := univ) 10 (fun y _ => (h x y).mul (k y z)) le_rfl ((h x x).mul (k x x)).nonneg).mono l

theorem sum {F : Fin n → _} (h : ∀ i, MSize (a / 20) (F i)) (l : n ≤ 20 := by omega) (p : 0 ≤ a := by positivity) :
    MSize a fun e => ∑ i, F i e := fun x y =>
  ((Size.sum 20 fun i _ => h i x y).congr fun _ => Matrix.sum_apply ..).mono (by push_cast; /-> ⊢ 20 * (a / 20) ≤ a -/ linarith)

theorem sigIf (b : Bool) : MSize 2 (·.vars.sigIf b) := fun _ _ => .ite (.ite .var .one) .zero

theorem mul_sig (h : MSize (a / 2) F) (b : Bool) : MSize a fun e => F e * e.vars.sigIf b := fun x y => by
  --> ⊢ Size a fun x_1 => (fun e => F e * e.vars.sigIf b) x_1 x y
  simpa [Vars.sigIf] using (h x y).mul (sigIf b y y)

theorem Z {F : ∀ e : Env, Finset (Fin 10) → _} (h : ∀ S, MSize a (F · S)) (S) : MSize (a + a) fun e => mulZ (F e) S := fun x y =>
  .ite ((h _ x y).add (h _ x y)) (((h _ x y).add (h _ x y)).congr fun _ => two_mul _)

end MSize

section
local notation "A" => (5120000 : ℝ)

theorem size_field : n ≤ 20 → ∀ S, MSize (A ^ n) (·.vars.field n S) := by
  refine (Vars.induct (F := fun n => n ≤ 20 → ∀ S, MSize (A ^ n) (·.vars.field n S))
    (H := fun n => n ≤ 20 → (∀ g, MSize (16 * A ^ n) (·.vars.slid n g)) ∧ MSize (16 * A ^ n) fun e => e.vars.sym (e.vars.slid n (1, true)))
    (B := fun n => n ≤ 20 → MSize (16 * A ^ n + 16 * A ^ n) (·.vars.bare n))
    (fun _ S x y => ?_) (fun _ => ⟨fun g x y => ?_, fun x y => ?_⟩) (fun n F B l S => ?_) (fun n F H l => ?_) (fun n F H B l => ?_) n).1
  --> x✝ : 0 ≤ 20;  S : Finset (Fin 10);  x y : Fin 10
  --> ⊢ Size (5120000 ^ 0) fun x_1 => (fun x => x.vars.field 0 S) x_1 x y
  · by_cases h : S = ∅ <;> simp only [Vars.field, h, if_true, if_false]
    --> h : S = ∅  ⊢ Size (5120000 ^ 0) fun x_1 => 1 x y
    exacts [.ite .one .zero, .zero]
  --> x✝ : 0 ≤ 20;  g : Word;  x y : Fin 10
  --> ⊢ Size (16 * 5120000 ^ 0) fun x_1 => (fun x => x.vars.slid 0 g) x_1 x y
  · simp only [Vars.slid, Vars.word_apply]
    --> ⊢ Size (16 * 5120000 ^ 0) fun x_1 => if g.1 = 0 then x_1.vars.sigIf g.2 x y else x_1.vars.sigIf (decide (g.1 < 0)) x x * x_1.vars.K g.1.natAbs x y * x_1.vars.sigIf (decide (g.1 < 0 ↔ g.2 = true)) y y
    exact .ite ((MSize.sigIf _ x y).mono (by norm_num)) ((((MSize.sigIf _ x x).mul (size_K x y)).mul (MSize.sigIf _ y y)).mono (by norm_num))
  --> x✝ : 0 ≤ 20;  x y : Fin 10
  --> ⊢ Size (16 * 5120000 ^ 0) fun x_1 => (fun e => e.vars.sym (e.vars.slid 0 (1, true))) x_1 x y
  · refine ((size_K (n := 1) x y).congr fun e => ?_).mono (by norm_num)
    --> e : Env  ⊢ (fun e => e.vars.sym (e.vars.slid 0 (1, true))) e x y = e.vars.K 1 x y
    simp [Vars.slid, Vars.sym, Vars.word, Vars.sigIf, -Env.vars_K, e.vars.K_comm 1 y, mul_add, ← add_mul, ← two_mul e.half, e.two_half]
  --> F : ∀ m ≤ n, m ≤ 20 → ∀ (S : Finset (Fin 10)), MSize (5120000 ^ m) fun x => x.vars.field m S
  --> B : ∀ m ≤ n, m ≤ 20 → MSize (16 * 5120000 ^ m + 16 * 5120000 ^ m) fun x => x.vars.bare m
  --> l : n + 1 ≤ 20;  S : Finset (Fin 10)  ⊢ MSize (5120000 ^ (n + 1)) fun x => x.vars.field (n + 1) S
  · by_cases h : S = ∅ <;> simp only [Vars.field, h, if_true, if_false]
    --> h : S = ∅  ⊢ MSize (5120000 ^ (n + 1)) fun x => 0
    · exact fun _ _ => .zero
    --> h : ¬S = ∅  ⊢ MSize (5120000 ^ (n + 1)) fun x => ∑ m, x.vars.bare ↑m * mulZ (x.vars.field (n - ↑m)) S
    exact .sum fun m => (B m m.is_le (by omega)).mul (.Z (F (n - m) (by omega) (by omega)) S)
      (by linarith [pow_sub_mul_pow A m.is_le, pow_succ A n, show 0 ≤ A ^ n by positivity])
  --> F : ∀ m ≤ n, m ≤ 20 → ∀ (S : Finset (Fin 10)), MSize (5120000 ^ m) fun x => x.vars.field m S
  --> H : ∀ m ≤ n, m ≤ 20 → (∀ (g : Word), MSize (16 * 5120000 ^ m) fun x => x.vars.slid m g) ∧ MSize (16 * 5120000 ^ m) fun e => e.vars.sym (e.vars.slid m (1, true))
  --> l : n + 1 ≤ 20
  --> ⊢ (∀ (g : Word), MSize (16 * 5120000 ^ (n + 1)) fun x => x.vars.slid (n + 1) g) ∧ MSize (16 * 5120000 ^ (n + 1)) fun e => e.vars.sym (e.vars.slid (n + 1) (1, true))
  · have (g : Word) : MSize (8 * A ^ (n + 1)) fun e => e.half • e.vars.slid (n + 1) g := by
      simp only [Vars.slid, smul_sum, show ∀ (e : Env) (a b c : Matrix (Fin 10) (Fin 10) e.R), e.half • (a * b * c) = a * (e.half • b) * c by simp]
      --> ⊢ MSize (8 * 5120000 ^ (n + 1)) fun e => ∑ x, e.vars.slid (n - ↑x) (next (↑x) g) * e.half • mulZ (e.vars.field ↑x) ∅ * e.vars.twist (↑x) g
      refine .sum fun m => .mul_sig (((H (n - m) (by omega) (by omega)).1 _).mul
        (fun x y => (F m m.is_le (by omega) {x} x y).congr fun e => ?_) ?_) _
      --> m : Fin (n + 1);  x y : Fin 10;  e : Env
      --> ⊢ (e.half • mulZ (e.vars.field ↑m) ∅) x y = (fun x_1 => x_1.vars.field ↑m {x}) e x y
      · simp [mulZ, ← mul_assoc, mul_comm e.half 2, e.two_half]
      --> m : Fin (n + 1)  ⊢ 10 * (16 * 5120000 ^ (n - ↑m) * 5120000 ^ ↑m) ≤ 8 * 5120000 ^ (n + 1) / 20 / 2
      · linarith [pow_sub_mul_pow A m.is_le, pow_succ A n, show 0 ≤ A ^ n by positivity]
    refine ⟨fun g x y => (((this g x y).add (this g x y)).congr fun e => ?_).mono (by linarith),
      fun x y => (((this _ x y).add (this _ y x)).congr fun e => mul_add ..).mono (by linarith)⟩
    --> g : Word;  x y : Fin 10;  e : Env
    --> ⊢ (fun x => x.vars.slid (n + 1) g) e x y = (fun e => e.half • e.vars.slid (n + 1) g) e x y + (fun e => e.half • e.vars.slid (n + 1) g) e x y
    simp [← add_mul, ← two_mul e.half, e.two_half]
  --> F : ∀ m < n, m ≤ 20 → ∀ (S : Finset (Fin 10)), MSize (5120000 ^ m) fun x => x.vars.field m S
  --> H : ∀ m ≤ n, m ≤ 20 → (∀ (g : Word), MSize (16 * 5120000 ^ m) fun x => x.vars.slid m g) ∧ MSize (16 * 5120000 ^ m) fun e => e.vars.sym (e.vars.slid m (1, true))
  --> B : ∀ m < n, m ≤ 20 → MSize (16 * 5120000 ^ m + 16 * 5120000 ^ m) fun x => x.vars.bare m;  l : n ≤ 20
  --> ⊢ MSize (16 * 5120000 ^ n + 16 * 5120000 ^ n) fun x => x.vars.bare n
  · unfold Vars.bare
    --> ⊢ MSize … fun x => x.vars.sym (x.vars.slid n (1, true)) - ∑ c, ∑ m, x.vars.sym (x.vars.slid (n - ↑c - 1 - ↑m) (1, true)) * mulZ (x.vars.field ↑m) ∅ * x.vars.bare ↑c
    refine fun x y => ((H n le_rfl l).2 x y).sub (MSize.sum (fun c => .sum fun m => ?_) l (by positivity) x y)
    --> x y : Fin 10;  c : Fin n;  m : Fin (n - ↑c)  ⊢ MSize (16 * 5120000 ^ n / 20 / 20) fun x => …
    refine ((H (n - c - 1 - m) (by omega) (by omega)).2.mul (.Z (F m (by omega) (by omega)) ∅) le_rfl).mul (B c c.2 (by omega)) ?_
    --> ⊢ 10 * (10 * (16 * 5120000 ^ (n - ↑c - 1 - ↑m) * (5120000 ^ ↑m + 5120000 ^ ↑m)) * (16 * 5120000 ^ ↑c + 16 * 5120000 ^ ↑c)) ≤ 16 * 5120000 ^ n / 20 / 20
    rw [congrArg (A ^ ·) (show n = n - c - 1 - m + m + c + 1 by omega)]
    --> ⊢ … ≤ 16 * 5120000 ^ (n - ↑c - 1 - ↑m + ↑m + ↑c + 1) / 20 / 20
    ring_nf; gcongr; /-> ⊢ 102400 ≤ 204800 -/ norm_num

theorem size_err {C : Circuit} (h : Tame C) (l : n ≤ 10) : Size (2 ^ 481) fun e => e.lhs C n - e.rhs n := by
  refine ((size_lhs h).sub (.sum (a := 2 * (21 * ((10 : ℕ) * (10 * ((2 + 1) * (A ^ 20 + A ^ 20)))))) 11
    fun k m => .mul .var (.mul ?_ (.sum 10 fun x _ => ?_)))).mono (by rw [pow_succ _ 480, pow_mul _ 240 2]; norm_num) <;>
    rw [mem_range] at m
  --> k : ℕ;  m : k < n + 1  ⊢ Size 21 fun e => ↑(2 * k + 1)
  · exact ((Size.int (2 * k + 1)).congr (by simp)).mono (by norm_cast; /-> ⊢ 2 * k + 1 ≤ 21 -/ omega)
  --> k : ℕ;  m : k < n + 1;  x : Fin 10;  x✝ : x ∈ univ
  --> ⊢ Size (10 * ((2 + 1) * (5120000 ^ 20 + 5120000 ^ 20))) ((fun i e => ((e.vars.J + 1) * e.vars.self (2 * k + 1 - 1)).diag i) x)
  · refine MSize.mul (F := (·.vars.J + 1)) (fun x y => (size_J x y).add (.ite (.one le_rfl) .zero)) (.Z (size_field (by omega)) ∅) ?_ x x
    --> ⊢ 10 * ((2 + 1) * (5120000 ^ (2 * k + 1 - 1) + 5120000 ^ (2 * k + 1 - 1))) ≤ 10 * …
    gcongr <;> first | omega | norm_num

end

end Pit

end
end

section -- Prob.Avg
/-! Averages over a uniform word `r < n`. Only finite sums here. -/

namespace Prob
open Finset

/-- The mean of `F r` for `r` uniform on `0, …, n - 1`. -/
noncomputable def avg (n : ℕ) (F : ℕ → ℝ) : ℝ := (∑ r ∈ range n, F r) / n

variable {n a b p k : ℕ} {F G : ℕ → ℝ} {c v : ℝ}

theorem sum_eq_mul_avg (n : ℕ) (F : ℕ → ℝ) : ∑ r ∈ range n, F r = n * avg n F := by
  rcases n.eq_zero_or_pos with rfl | h
  --> ⊢ ∑ r ∈ range 0, F r = ↑0 * avg 0 F
  · simp
  --> h : n > 0
  · unfold avg; /-> ⊢ ∑ r ∈ range n, F r = ↑n * ((∑ r ∈ range n, F r) / ↑n) -/ field_simp

theorem avg_congr (h : ∀ r < n, F r = G r) : avg n F = avg n G := by
  unfold avg; rw [sum_congr rfl fun r hr => h r (mem_range.1 hr)]

@[gcongr] theorem avg_mono (h : ∀ r < n, F r ≤ G r) : avg n F ≤ avg n G :=
  div_le_div_of_nonneg_right (sum_le_sum fun r hr => h r (mem_range.1 hr)) n.cast_nonneg

@[simp] theorem avg_const (hn : 0 < n) (c : ℝ) : avg n (fun _ => c) = c := by
  simp [avg, hn.ne']

@[simp] theorem avg_zero (n : ℕ) : avg n (fun _ => 0) = 0 := by simp [avg]

@[simp] theorem avg_one (F : ℕ → ℝ) : avg 1 F = F 0 := by simp [avg]

@[simp] theorem avg_empty (F : ℕ → ℝ) : avg 0 F = 0 := by simp [avg]

theorem avg_add (n : ℕ) (F G : ℕ → ℝ) : avg n (fun r => F r + G r) = avg n F + avg n G := by
  simp only [avg, sum_add_distrib, add_div]

theorem avg_sub (n : ℕ) (F G : ℕ → ℝ) : avg n (fun r => F r - G r) = avg n F - avg n G := by
  simp only [avg, sum_sub_distrib, sub_div]

theorem avg_neg (n : ℕ) (F : ℕ → ℝ) : avg n (fun r => -F r) = -avg n F := by
  simp only [avg, sum_neg_distrib, neg_div]

theorem avg_const_mul (n : ℕ) (c : ℝ) (F : ℕ → ℝ) : avg n (fun r => c * F r) = c * avg n F := by
  simp only [avg, ← mul_sum, mul_div_assoc]

theorem avg_mul_const (n : ℕ) (F : ℕ → ℝ) (c : ℝ) : avg n (fun r => F r * c) = avg n F * c := by
  simp only [mul_comm _ c, avg_const_mul]

theorem avg_div_const (n : ℕ) (F : ℕ → ℝ) (c : ℝ) : avg n (fun r => F r / c) = avg n F / c :=
  avg_mul_const n F c⁻¹

theorem avg_const_add (hn : 0 < n) (c : ℝ) (F : ℕ → ℝ) : avg n (fun r => c + F r) = c + avg n F := by
  rw [avg_add, avg_const hn]

theorem avg_add_const (hn : 0 < n) (F : ℕ → ℝ) (c : ℝ) : avg n (fun r => F r + c) = avg n F + c := by
  rw [avg_add, avg_const hn]

theorem avg_sum {ι : Type*} (n : ℕ) (s : Finset ι) (F : ι → ℕ → ℝ) :
    avg n (fun r => ∑ i ∈ s, F i r) = ∑ i ∈ s, avg n (F i) := by
  simp only [avg, ← sum_div, sum_comm (s := s)]

theorem avg_comm (a b : ℕ) (F : ℕ → ℕ → ℝ) :
    (avg a fun x => avg b fun y => F x y) = avg b fun y => avg a fun x => F x y := by
  simp only [avg, ← sum_div]
  --> ⊢ (∑ i ∈ range a, ∑ x ∈ range b, F i x) / ↑b / ↑a = (∑ i ∈ range b, ∑ x ∈ range a, F x i) / ↑a / ↑b
  rw [sum_comm, div_right_comm]

theorem avg_le (hn : 0 < n) (h : ∀ r < n, F r ≤ c) : avg n F ≤ c := (avg_mono h).trans_eq (avg_const hn c)

theorem le_avg (hn : 0 < n) (h : ∀ r < n, c ≤ F r) : c ≤ avg n F := (avg_const hn c).ge.trans (avg_mono h)

theorem avg_nonneg (h : ∀ r < n, 0 ≤ F r) : 0 ≤ avg n F := (avg_zero n).ge.trans (avg_mono h)

/-! ### Digits -/

theorem sum_range_mul {M : Type*} [AddCommMonoid M] (a b : ℕ) (F : ℕ → M) :
    ∑ r ∈ range (a * b), F r = ∑ y ∈ range b, ∑ x ∈ range a, F (x + a * y) := by
  induction b with
  | zero => simp
  | succ b ih => rw [Nat.mul_succ, sum_range_add, ih, sum_range_succ]; simp only [add_comm]

theorem avg_mul (a b : ℕ) (F : ℕ → ℝ) : avg (a * b) F = avg a fun x => avg b fun y => F (x + a * y) := by
  rw [avg_comm]
  --> ⊢ avg (a * b) F = avg b fun y => avg a fun x => F (x + a * y)
  simp only [avg, sum_range_mul, ← sum_div, Nat.cast_mul, div_div]

/-- `r % a` and `r / a` are independent and uniform. -/
theorem avg_split (h : n = a * b) (F : ℕ → ℕ → ℝ) :
    avg n (fun r => F (r % a) (r / a)) = avg a fun x => avg b fun y => F x y := by
  rw [h, avg_mul]
  --> ⊢ (avg a fun x => avg b fun y => F ((x + a * y) % a) ((x + a * y) / a)) = avg a fun x => avg b fun y => F x y
  refine avg_congr fun x hx => avg_congr fun y _ => ?_
  --> x : ℕ;  hx : x < a;  y : ℕ;  x✝ : y < b  ⊢ F ((x + a * y) % a) ((x + a * y) / a) = F x y
  rw [Nat.add_mul_mod_self_left, Nat.mod_eq_of_lt hx, Nat.add_mul_div_left _ _ (by omega),
    Nat.div_eq_of_lt hx, zero_add]

theorem avg_mod (h : a ∣ n) (hn : 0 < n) (F : ℕ → ℝ) : avg n (fun r => F (r % a)) = avg a F := by
  obtain ⟨b, h⟩ := h
  --> b : ℕ;  h : n = a * b
  rw [avg_split h fun x _ => F x]
  --> ⊢ (avg a fun x => avg b fun y => F x) = avg a F
  exact avg_congr fun x _ => avg_const (Nat.pos_of_mul_pos_left (h ▸ hn)) _

theorem avg_div (h : n = a * b) (ha : 0 < a) (F : ℕ → ℝ) : avg n (fun r => F (r / a)) = avg b F := by
  rw [avg_split h fun _ y => F y, avg_const ha]

theorem avg_div_mod (h : a * b ∣ n) (hn : 0 < n) (F : ℕ → ℝ) : avg n (fun r => F (r / a % b)) = avg b F := by
  obtain ⟨e, h⟩ := h
  --> e : ℕ;  h : n = a * b * e
  rw [mul_assoc] at h
  --> h : n = a * (b * e)
  rw [avg_div h (Nat.pos_of_mul_pos_right (h ▸ hn)) fun y => F (y % b),
    avg_mod (dvd_mul_right _ _) (Nat.pos_of_mul_pos_left (h ▸ hn))]

/-! ### Permutations of the word: antithetic and systematic sampling -/

theorem avg_perm {σ : ℕ → ℕ} (hσ : ∀ r < n, σ r < n) (inj : ∀ r < n, ∀ s < n, σ r = σ s → r = s) (F : ℕ → ℝ) :
    avg n (fun r => F (σ r)) = avg n F := by
  have hi : Set.InjOn σ (range n) := fun r hr s hs => inj r (mem_range.1 hr) s (mem_range.1 hs)
  have : (range n).image σ = range n :=
    eq_of_subset_of_card_le (image_subset_iff.2 fun r hr => mem_range.2 (hσ r (mem_range.1 hr)))
      (card_image_of_injOn hi).ge
  unfold avg
  --> ⊢ (∑ r ∈ range n, (fun r => F (σ r)) r) / ↑n = (∑ r ∈ range n, F r) / ↑n
  rw [← sum_image hi, this]

theorem avg_reflect (n : ℕ) (F : ℕ → ℝ) : avg n (fun r => F (n - 1 - r)) = avg n F :=
  avg_perm (by omega) (by omega) F

theorem avg_mul_add_mod (h : Nat.Coprime n a) (b : ℕ) (F : ℕ → ℝ) :
    avg n (fun r => F ((a * r + b) % n)) = avg n F :=
  avg_perm (fun _ _ => Nat.mod_lt _ (by omega)) (fun _ hr _ hs e =>
    (Nat.ModEq.cancel_left_of_coprime h (Nat.ModEq.add_right_cancel' b e)).eq_of_lt_of_lt hr hs) F

theorem avg_shift (n b : ℕ) (F : ℕ → ℝ) : avg n (fun r => F ((r + b) % n)) = avg n F := by
  simpa only [one_mul] using avg_mul_add_mod n.coprime_one_right b F

/-- Visiting every `n`-th item below `W`, from a random start. -/
theorem avg_stride (n W : ℕ) (F : ℕ → ℝ) :
    avg n (fun r => ∑ t ∈ range ((W + n - 1 - r) / n), F (r + n * t)) = (∑ i ∈ range W, F i) / n := by
  rcases n.eq_zero_or_pos with rfl | hn
  --> ⊢ (avg 0 fun r => ∑ t ∈ range ((W + 0 - 1 - r) / 0), F (r + 0 * t)) = (∑ i ∈ range W, F i) / ↑0
  · simp
  --> hn : n > 0
  have key (r t : ℕ) : t < (W + n - 1 - r) / n ↔ r + n * t < W := by
    rw [← Nat.succ_le_iff, Nat.le_div_iff_mul_le hn, Nat.succ_mul, mul_comm]; /-> ⊢ n * t + n ≤ W + n - 1 - r ↔ r + n * t < W -/ omega
  unfold avg
  --> ⊢ (∑ r ∈ range n, (fun r => …) r) / ↑n = (∑ i ∈ range W, F i) / ↑n
  rw [sum_sigma']
  --> ⊢ (∑ x ∈ (range n).sigma fun r => range ((W + n - 1 - r) / n), F (x.fst + n * x.snd)) / ↑n = (∑ i ∈ range W, F i) / ↑n
  congr 1
  --> ⊢ ∑ x ∈ (range n).sigma fun r => range ((W + n - 1 - r) / n), F (x.fst + n * x.snd) = ∑ i ∈ range W, F i
  refine sum_nbij' (fun x => x.1 + n * x.2) (fun i => ⟨i % n, i / n⟩) ?_ ?_ ?_ ?_ fun _ _ => rfl
  --> ⊢ ∀ a ∈ (range n).sigma fun r => range ((W + n - 1 - r) / n), a.fst + n * a.snd ∈ range W
  · simp [key]
  --> ⊢ ∀ a ∈ range W, ⟨a % n, a / n⟩ ∈ (range n).sigma fun r => range ((W + n - 1 - r) / n)
  · simp [key, Nat.mod_add_div, Nat.mod_lt _ hn]
  --> ⊢ ∀ a ∈ …, ⟨(a.fst + n * a.snd) % n, (a.fst + n * a.snd) / n⟩ = a
  · rintro ⟨r, t⟩ h
    --> r t : ℕ;  h : ⟨r, t⟩ ∈ (range n).sigma fun r => range ((W + n - 1 - r) / n)
    --> ⊢ ⟨(⟨r, t⟩.fst + n * ⟨r, t⟩.snd) % n, (⟨r, t⟩.fst + n * ⟨r, t⟩.snd) / n⟩ = ⟨r, t⟩
    have hr : r < n := mem_range.1 (mem_sigma.1 h).1
    simp [Nat.mod_eq_of_lt hr, Nat.add_mul_div_left _ _ hn, hr]
  --> ⊢ ∀ a ∈ range W, ⟨a % n, a / n⟩.fst + n * ⟨a % n, a / n⟩.snd = a
  · simp [Nat.mod_add_div]

/-! ### Roulette and stochastic rounding -/

theorem avg_ite_lt (hp : p ≤ n) (F G : ℕ → ℝ) : avg n (fun r => if r < p then F r else G r) =
    (p * avg p F + (n - p) * avg (n - p) fun r => G (p + r)) / n := by
  obtain ⟨q, rfl⟩ := Nat.exists_eq_add_of_le hp
  --> q : ℕ;  hp : p ≤ p + q
  --> ⊢ (avg (p + q) fun r => if r < p then F r else G r) = (↑p * avg p F + (↑(p + q) - ↑p) * avg (p + q - p) fun r => G (p + r)) / ↑(p + q)
  rw [← Nat.cast_sub hp, ← sum_eq_mul_avg, ← sum_eq_mul_avg, avg, sum_range_add, Nat.add_sub_cancel_left,
    sum_ite_of_true fun _ => mem_range.1, sum_ite_of_false (by simp)]

theorem avg_coin (hp : p ≤ n) (u v : ℝ) :
    avg n (fun r => if r < p then u else v) = (p * u + (n - p) * v) / n := by
  rw [avg_ite_lt hp, ← Nat.cast_sub hp, ← sum_eq_mul_avg, ← sum_eq_mul_avg]; /-> ⊢ (∑ r ∈ range p, u + ∑ r ∈ range (n - p), v) / ↑n = (↑p * u + ↑(n - p) * v) / ↑n -/ simp

/-- After surviving, `r` is still uniform below `p`. -/
theorem avg_ite_zero (hp : p ≤ n) (F : ℕ → ℝ) : avg n (fun r => if r < p then F r else 0) = p / n * avg p F := by
  rw [avg_ite_lt hp, avg_zero]; /-> ⊢ (↑p * avg p F + (↑n - ↑p) * 0) / ↑n = ↑p / ↑n * avg p F -/ ring

theorem avg_roulette (h0 : 0 < p) (hp : p ≤ n) (v : ℝ) :
    avg n (fun r => if r < p then n / p * v else 0) = v := by
  have : 0 < n := by omega
  rw [avg_ite_zero hp, avg_const h0]; /-> ⊢ ↑p / ↑n * (↑n / ↑p * v) = v -/ field_simp

theorem avg_round (n x : ℕ) : avg n (fun r => ((x + r) / n : ℕ)) = x / n := by
  have := avg_stride n x fun _ => 1
  --> this : (avg n fun r => ∑ t ∈ range ((x + n - 1 - r) / n), 1) = (∑ i ∈ range x, 1) / ↑n
  simp only [sum_const, card_range, nsmul_eq_mul, mul_one] at this
  --> this : (avg n fun r => ↑((x + n - 1 - r) / n)) = ↑x / ↑n
  rw [← this, ← avg_reflect]
  --> ⊢ (avg n fun r => ↑((x + (n - 1 - r)) / n)) = avg n fun r => ↑((x + n - 1 - r) / n)
  exact avg_congr fun r hr => by congr 2; /-> r : ℕ;  hr : r < n  ⊢ x + (n - 1 - r) = x + n - 1 - r -/ omega

/-! ### Choice by cumulative weights -/

theorem sum_range_cum {M : Type*} [AddCommMonoid M] {C w : ℕ → ℕ} (h0 : C 0 = 0)
    (hs : ∀ i < k, C (i + 1) = C i + w i) (F : ℕ → M) :
    ∑ r ∈ range (C k), F r = ∑ i ∈ range k, ∑ r ∈ range (w i), F (C i + r) := by
  induction k with
  --> hs : ∀ i < 0, C (i + 1) = C i + w i
  --> ⊢ ∑ r ∈ range (C 0), F r = ∑ i ∈ range 0, ∑ r ∈ range (w i), F (C i + r)
  | zero => simp [h0]
  --> ih : (∀ i < k, C (i + 1) = C i + w i) → ∑ r ∈ range (C k), F r = ∑ i ∈ range k, ∑ r ∈ range (w i), F (C i + r)
  --> hs : ∀ i < k + 1, C (i + 1) = C i + w i
  --> ⊢ ∑ r ∈ range (C (k + 1)), F r = ∑ i ∈ range (k + 1), ∑ r ∈ range (w i), F (C i + r)
  | succ k ih => rw [hs k (by omega), sum_range_add, ih fun i _ => hs i (by omega), sum_range_succ]

theorem cum_mono {C w : ℕ → ℕ} (hs : ∀ i < k, C (i + 1) = C i + w i) {i j : ℕ} (hij : i ≤ j) (hj : j ≤ k) :
    C i ≤ C j := by
  induction j, hij using Nat.le_induction with
  --> hj : i ≤ k  ⊢ C i ≤ C i
  | base => rfl
  --> ih : j ≤ k → C i ≤ C j;  hj : j + 1 ≤ k  ⊢ C i ≤ C (j + 1)
  | succ j _ ih => have := hs j hj; have := ih (by omega); /-> this✝ : C (j + 1) = C j + w j;  this : C i ≤ C j -/ omega

/-- `pick r` is the block of `r` among the cumulative weights `C`. The rest `r - C (pick r)` is uniform. -/
theorem avg_pick_rest {C w pick : ℕ → ℕ} (h0 : C 0 = 0) (hs : ∀ i < k, C (i + 1) = C i + w i) (hn : C k = n)
    (hp : ∀ r < n, pick r < k ∧ C (pick r) ≤ r ∧ r < C (pick r + 1)) (F : ℕ → ℕ → ℝ) :
    avg n (fun r => F (pick r) (r - C (pick r))) = (∑ i ∈ range k, w i * avg (w i) (F i)) / n := by
  subst hn
  --> hp : ∀ r < C k, pick r < k ∧ C (pick r) ≤ r ∧ r < C (pick r + 1)
  --> ⊢ (avg (C k) fun r => F (pick r) (r - C (pick r))) = (∑ i ∈ range k, ↑(w i) * avg (w i) (F i)) / ↑(C k)
  rw [avg, sum_range_cum h0 hs]
  --> ⊢ (∑ i ∈ range k, ∑ r ∈ range (w i), F (pick (C i + r)) (C i + r - C (pick (C i + r)))) / ↑(C k) = …
  congr 1
  --> ⊢ ∑ i ∈ range k, … = ∑ i ∈ range k, ↑(w i) * avg (w i) (F i)
  refine sum_congr rfl fun i hi => (sum_congr rfl fun r hr => ?_).trans (sum_eq_mul_avg _ _)
  --> i : ℕ;  hi : i ∈ range k;  r : ℕ;  hr : r ∈ range (w i)
  --> ⊢ F (pick (C i + r)) (C i + r - C (pick (C i + r))) = F i r
  rw [mem_range] at hi hr
  --> hi : i < k;  hr : r < w i
  have e := hs i hi
  --> e : C (i + 1) = C i + w i
  obtain ⟨h1, h2, h3⟩ := hp (C i + r) (by have := cum_mono hs (i := i + 1) hi le_rfl; /-> this : C (i + 1) ≤ C k  ⊢ C i + r < C k -/ omega)
  --> h1 : pick (C i + r) < k;  h2 : C (pick (C i + r)) ≤ C i + r;  h3 : C i + r < C (pick (C i + r) + 1)
  have := @cum_mono _ _ _ hs (pick (C i + r) + 1) i
  --> this : pick (C i + r) + 1 ≤ i → i ≤ k → C (pick (C i + r) + 1) ≤ C i
  have := @cum_mono _ _ _ hs (i + 1) (pick (C i + r))
  --> this : i + 1 ≤ pick (C i + r) → pick (C i + r) ≤ k → C (i + 1) ≤ C (pick (C i + r))
  rw [show pick (C i + r) = i by omega, Nat.add_sub_cancel_left]

theorem avg_pick {C w pick : ℕ → ℕ} (h0 : C 0 = 0) (hs : ∀ i < k, C (i + 1) = C i + w i) (hn : C k = n)
    (hp : ∀ r < n, pick r < k ∧ C (pick r) ≤ r ∧ r < C (pick r + 1)) (F : ℕ → ℝ) :
    avg n (fun r => F (pick r)) = (∑ i ∈ range k, w i * F i) / n := by
  simpa [← sum_eq_mul_avg] using avg_pick_rest h0 hs hn hp fun i _ => F i

/-- The branch-free search: count the cumulative weights that `r` has reached. -/
theorem count_pick {C w : ℕ → ℕ} (h0 : C 0 = 0) (hs : ∀ i < k + 1, C (i + 1) = C i + w i) {r i : ℕ}
    (hr : r < C (k + 1)) (hi : i = ∑ j ∈ range k, if C (j + 1) ≤ r then 1 else 0) :
    i < k + 1 ∧ C i ≤ r ∧ r < C (i + 1) := by
  induction k with
  --> hs : ∀ i < 0 + 1, C (i + 1) = C i + w i;  hr : r < C (0 + 1)
  --> hi : i = ∑ j ∈ range 0, if C (j + 1) ≤ r then 1 else 0  ⊢ i < 0 + 1 ∧ C i ≤ r ∧ r < C (i + 1)
  | zero => simp_all
  | succ k ih =>
    --> ih : (∀ i < k + 1, C (i + 1) = C i + w i) → r < C (k + 1) → (i = ∑ j ∈ range k, if C (j + 1) ≤ r then 1 else 0) → i < k + 1 ∧ C i ≤ r ∧ r < C (i + 1)
    --> hs : ∀ i < k + 1 + 1, C (i + 1) = C i + w i;  hr : r < C (k + 1 + 1)
    --> hi : i = ∑ j ∈ range (k + 1), if C (j + 1) ≤ r then 1 else 0
    --> ⊢ i < k + 1 + 1 ∧ C i ≤ r ∧ r < C (i + 1)
    by_cases h : C (k + 1) ≤ r
    --> h : C (k + 1) ≤ r
    · rw [sum_ite_of_true fun j hj => (cum_mono hs (mem_range.1 hj) (by omega)).trans h] at hi
      --> hi : i = ∑ x ∈ range (k + 1), 1
      obtain rfl : i = k + 1 := by simpa using hi
      --> ⊢ k + 1 < k + 1 + 1 ∧ C (k + 1) ≤ r ∧ r < C (k + 1 + 1)
      omega
    --> h : ¬C (k + 1) ≤ r
    · rw [sum_range_succ, if_neg h] at hi
      --> hi : i = (∑ x ∈ range k, if C (x + 1) ≤ r then 1 else 0) + 0
      have := ih (fun i _ => hs i (by omega)) (by omega) hi
      --> this : i < k + 1 ∧ C i ≤ r ∧ r < C (i + 1)
      omega

/-! ### Importance sampling -/

section
variable {α : Type*}

open Classical in
/-- The probability that `x r = y`. -/
noncomputable def pmf (n : ℕ) (x : ℕ → α) (y : α) : ℝ := avg n fun r => if x r = y then 1 else 0

theorem pmf_def [DecidableEq α] (n : ℕ) (x : ℕ → α) (y : α) :
    pmf n x y = avg n fun r => if x r = y then 1 else 0 := by
  unfold pmf; /-> ⊢ (avg n fun r => if x r = y then 1 else 0) = avg n fun r => if x r = y then 1 else 0 -/ congr!

theorem pmf_eq_card [DecidableEq α] (n : ℕ) (x : ℕ → α) (y : α) :
    pmf n x y = #{r ∈ range n | x r = y} / n := by
  rw [pmf_def, avg, sum_boole]

theorem pmf_nonneg (n : ℕ) (x : ℕ → α) (y : α) : 0 ≤ pmf n x y :=
  avg_nonneg fun _ _ => by positivity

theorem pmf_pos (x : ℕ → α) {r : ℕ} (hr : r < n) : 0 < pmf n x (x r) := by
  classical
  rw [pmf_eq_card]
  --> ⊢ 0 < ↑(#({r_1 ∈ range n | x r_1 = x r})) / ↑n
  exact div_pos (Nat.cast_pos.2 (card_pos.2 ⟨r, by simpa⟩)) (Nat.cast_pos.2 (by omega))

theorem hasSum_avg {V : ℕ → α → ℝ} (h : ∀ r < n, HasSum (V r) (F r)) :
    HasSum (fun y => avg n fun r => V r y) (avg n F) :=
  (hasSum_sum fun r hr => h r (mem_range.1 hr)).div_const _

theorem hasSum_pmf (n : ℕ) (x : ℕ → α) (F : α → ℝ) :
    HasSum (fun y => pmf n x y * F y) (avg n fun r => F (x r)) := by
  simp only [pmf, ← avg_mul_const]
  --> ⊢ HasSum (fun y => avg n fun r => (if x r = y then 1 else 0) * F y) (avg n fun r => F (x r))
  refine hasSum_avg fun r _ => ?_
  --> r : ℕ;  x✝ : r < n  ⊢ HasSum (fun y => (if x r = y then 1 else 0) * F y) (F (x r))
  convert hasSum_single (L := .unconditional α) (x r) _ <;> grind

/-- Importance sampling of a series `V`, where `t` pays for what is missed: the tail and the rounding. -/
theorem le_avg_importance {x : ℕ → α} {V t F : α → ℝ} (hV : HasSum V v) (ht : HasSum t c)
    (h : ∀ y, V y ≤ pmf n x y * F y + t y) : v ≤ (avg n fun r => F (x r)) + c :=
  hasSum_le h hV ((hasSum_pmf n x F).add ht)

theorem avg_importance {x : ℕ → α} {V : α → ℝ} (h : ∀ y, pmf n x y = 0 → V y = 0) :
    HasSum V (avg n fun r => V (x r) / pmf n x (x r)) := by
  simpa only [mul_div_cancel_of_imp' (h _)] using hasSum_pmf n x fun y => V y / pmf n x y

end

end Prob
end

section -- Prob.Uses
/-! All the measure theory: `Uses A f`, and the expectation `Ex f`. -/

namespace Prob
open Chance MeasureTheory ProbabilityTheory

/-- The events decided by the slots in `A`. Slot `j` of `d` is its `j`-th number together with its `j`-th part. -/
@[reducible] noncomputable def slots (A : Set ℕ) : MeasurableSpace Draw :=
  ⨆ k ∈ {k : List ℕ × ℕ | k.1.headD k.2 ∈ A}, MeasurableSpace.comap (fun d : Draw => d k) inferInstance

/-- `f` takes finitely many values, and looks only at the slots in `A`. -/
structure Uses {α : Type*} (A : Set ℕ) (f : Draw → α) : Prop where
  finite : (Set.range f).Finite
  fiber : ∀ a, MeasurableSet[slots A] {d | f d = a}

noncomputable def Ex (f : Draw → ℝ) : ℝ := ∫ d, f d ∂law

variable {α β γ : Type*} {A B : Set ℕ}

theorem slots_mono (h : A ⊆ B) : slots A ≤ slots B := biSup_mono fun _ hk => h hk

theorem slots_le (A : Set ℕ) : slots A ≤ MeasurableSpace.pi :=
  iSup₂_le fun k _ => (measurable_pi_apply k).comap_le

theorem measurable_slot {k : List ℕ × ℕ} (h : k.1.headD k.2 ∈ A) : Measurable[slots A] fun d : Draw => d k :=
  measurable_iff_comap_le.2 (le_iSup₂_of_le k h le_rfl)

theorem indep_slots (h : Disjoint A B) : Indep (slots A) (slots B) law :=
  indep_iSup_of_disjoint (fun k => (measurable_pi_apply k).comap_le)
    (iIndepFun_infinitePi (X := … (left out)
    (h.preimage fun k : List ℕ × ℕ => k.1.headD k.2)

namespace Uses
variable {f : Draw → α} {g : Draw → β}

theorem mono (hf : Uses A f) (h : A ⊆ B) : Uses B f := ⟨hf.1, fun a => slots_mono h _ (hf.2 a)⟩

theorem univ (hf : Uses A f) : Uses .univ f := hf.mono A.subset_univ

theorem congr {f' : Draw → α} (hf : Uses A f) (h : ∀ d, f' d = f d) : Uses A f' := funext h ▸ hf

theorem const (A : Set ℕ) (a : α) : Uses A fun _ => a := ⟨Set.finite_range_const, fun _ => .const _⟩

theorem measurableSet_bind (hf : Uses A f) {P : α → Draw → Prop}
    (h : ∀ e, MeasurableSet[slots A] {d | P (f e) d}) : MeasurableSet[slots A] {d | P (f d) d} := by
  have : {d | P (f d) d} = ⋃ a ∈ Set.range f, {d | f d = a} ∩ {d | P a d} := by
    ext d; simp only [Set.mem_iUnion]; /-> d : Draw  ⊢ d ∈ {d | P (f d) d} ↔ ∃ i, ∃ (_ : i ∈ Set.range f), d ∈ {d | f d = i} ∩ {d | P i d} -/ grind
  rw [this]
  --> ⊢ MeasurableSet (⋃ a ∈ Set.range f, {d | f d = a} ∩ {d | P a d})
  exact hf.1.measurableSet_biUnion fun a ⟨e, he⟩ => (hf.2 a).inter (he ▸ h e)

theorem bind {F : α → Draw → β} (hf : Uses A f) (h : ∀ e, Uses A (F (f e))) : Uses A fun d => F (f d) d := by
  refine ⟨?_, fun b => hf.measurableSet_bind (P := fun a d => F a d = b) fun e => (h e).2 b⟩
  --> ⊢ (Set.range fun d => F (f d) d).Finite
  refine (hf.1.biUnion (t := fun a => Set.range (F a)) fun a ⟨e, he⟩ => he ▸ (h e).1).subset ?_
  --> ⊢ (Set.range fun d => F (f d) d) ⊆ ⋃ i ∈ Set.range f, Set.range (F i)
  rintro _ ⟨d, rfl⟩
  --> d : Draw  ⊢ (fun d => F (f d) d) d ∈ ⋃ i ∈ Set.range f, Set.range (F i)
  exact Set.mem_biUnion ⟨d, rfl⟩ ⟨d, rfl⟩

theorem map (hf : Uses A f) (F : α → β) : Uses A fun d => F (f d) :=
  hf.bind (F := fun a _ => F a) fun _ => const _ _

theorem map₂ (hf : Uses A f) (hg : Uses A g) (F : α → β → γ) : Uses A fun d => F (f d) (g d) :=
  hf.bind (F := fun a d => F a (g d)) fun _ => hg.map _

theorem sum {ι M : Type*} [AddCommMonoid M] {s : Finset ι} {f : ι → Draw → M} (h : ∀ i ∈ s, Uses A (f i)) :
    Uses A fun d => ∑ i ∈ s, f i d := by
  simpa only [Finset.sum_fn] using Finset.sum_induction f (Uses A) (fun _ _ a b => a.map₂ b (· + ·)) (const A 0) h

theorem prod {ι M : Type*} [CommMonoid M] {s : Finset ι} {f : ι → Draw → M} (h : ∀ i ∈ s, Uses A (f i)) :
    Uses A fun d => ∏ i ∈ s, f i d := sum (M := Additive M) h

theorem randint {j : ℕ} (hj : j ∈ A) (n : ℕ) : Uses A fun d => randint d j n := by
  refine ⟨(Set.finite_Iic n).subset ?_, fun a => ?_⟩
  --> ⊢ (Set.range fun d => Chance.randint d j n) ⊆ Set.Iic n
  · rintro _ ⟨d, rfl⟩
    --> d : Draw  ⊢ (fun d => Chance.randint d j n) d ∈ Set.Iic n
    rcases n.eq_zero_or_pos with rfl | h
    --> ⊢ (fun d => Chance.randint d j 0) d ∈ Set.Iic 0
    · simp [Chance.randint]
    --> h : n > 0
    · exact (randint_lt d j h).le
  --> a : ℕ  ⊢ MeasurableSet {d | Chance.randint d j n = a}
  · have : Measurable fun u : unitInterval => ⌊(n : ℝ) * u⌋₊ % n :=
      (measurable_from_nat (f := … (left out)
    exact this.comp (measurable_slot (k := ([], j)) hj) (measurableSet_singleton a)

theorem part {i : ℕ} (hf : Uses B f) (hi : i ∈ A) : Uses A fun d => f (part d i) := by
  refine ⟨hf.1.subset (Set.range_comp_subset_range _ f), fun a => ?_⟩
  --> a : α  ⊢ MeasurableSet {d | f (Chance.part d i) = a}
  have : Measurable[slots A, MeasurableSpace.pi] fun d => Chance.part d i :=
    @measurable_pi_lambda _ _ _ (slots A) _ _ fun k => measurable_slot (k := (i :: k.1, k.2)) hi
  exact this (slots_le B _ (hf.2 a))

theorem measurable_slots [MeasurableSpace α] (hf : Uses A f) : Measurable[slots A] f :=
  fun s _ => hf.measurableSet_bind (P := fun a _ => a ∈ s) fun _ => .const _

theorem measurable [MeasurableSpace α] (hf : Uses A f) : Measurable f :=
  hf.measurable_slots.mono (slots_le A) le_rfl

theorem integrable {f : Draw → ℝ} (hf : Uses A f) : Integrable f law :=
  SimpleFunc.integrable_of_isFiniteMeasure ⟨f, fun a => slots_le A _ (hf.2 a), hf.1⟩

end Uses

variable {f g : Draw → ℝ}

@[simp] theorem Ex_const (c : ℝ) : Ex (fun _ => c) = c := by simp [Ex]

theorem Ex_const_mul (c : ℝ) (f : Draw → ℝ) : Ex (fun d => c * f d) = c * Ex f := integral_const_mul c f

theorem Ex_mul_const (f : Draw → ℝ) (c : ℝ) : Ex (fun d => f d * c) = Ex f * c := integral_mul_const c f

theorem Ex_neg (f : Draw → ℝ) : Ex (fun d => -f d) = -Ex f := integral_neg f

theorem Ex_add (hf : Uses A f) (hg : Uses B g) : Ex (fun d => f d + g d) = Ex f + Ex g :=
  integral_add hf.integrable hg.integrable

theorem Ex_sum {ι : Type*} {s : Finset ι} {f : ι → Draw → ℝ} (h : ∀ i ∈ s, Uses A (f i)) :
    Ex (fun d => ∑ i ∈ s, f i d) = ∑ i ∈ s, Ex (f i) :=
  integral_finsetSum s fun i hi => (h i hi).integrable

theorem Ex_mono (hf : Uses A f) (hg : Uses B g) (h : ∀ d, f d ≤ g d) : Ex f ≤ Ex g :=
  integral_mono hf.integrable hg.integrable h

theorem Ex_nonneg (h : ∀ d, 0 ≤ f d) : 0 ≤ Ex f := integral_nonneg h

theorem Ex_mul (hf : Uses A f) (hg : Uses B g) (h : Disjoint A B) : Ex (fun d => f d * g d) = Ex f * Ex g :=
  IndepFun.integral_fun_mul_eq_mul_integral
    (indep_of_indep_of_le (indep_slots h) hf.measurable_slots.comap_le hg.measurable_slots.comap_le)
    hf.integrable.1 hg.integrable.1

theorem Ex_part (hf : Uses A f) (i : ℕ) : Ex (fun d => f (part d i)) = Ex f := by
  … (left out)

theorem Ex_bind_sum {x : Draw → α} {F : α → Draw → ℝ} {s : Finset α} (hx : Uses A x) (hs : ∀ d, x d ∈ s)
    (hF : ∀ a ∈ s, Uses B (F a)) (h : Disjoint A B) :
    Ex (fun d => F (x d) d) = ∑ a ∈ s, law.real {d | x d = a} * Ex (F a) := by
  classical
  have u (a : α) := hx.map fun y => if y = a then (1 : ℝ) else 0
  --> u : ∀ (a : α), Uses A fun d => if x d = a then 1 else 0
  have e (d : Draw) : F (x d) d = ∑ a ∈ s, (if x d = a then 1 else 0) * F a d := by simp [hs]
  rw [funext e, Ex_sum fun a ha => (u a).univ.map₂ (hF a ha).univ (· * ·)]
  --> ⊢ (∑ i ∈ s, Ex fun d => (if x d = i then 1 else 0) * F i d) = ∑ a ∈ s, law.real {d | x d = a} * Ex (F a)
  refine Finset.sum_congr rfl fun a ha => ?_
  --> a : α;  ha : a ∈ s
  --> ⊢ (Ex fun d => (if x d = a then 1 else 0) * F a d) = law.real {d | x d = a} * Ex (F a)
  rw [Ex_mul (u a) (hF a ha) h, ← integral_indicator_one (slots_le A _ (hx.2 a))]
  --> ⊢ (Ex fun d => if x d = a then 1 else 0) * Ex (F a) = (∫ (x_1 : Draw), {d | x d = a}.indicator 1 x_1 ∂law) * Ex (F a)
  rfl

/-- The tower rule. -/
theorem Ex_bind {x : Draw → α} {F : α → Draw → ℝ} (hx : Uses A x) (hF : ∀ e, Uses B (F (x e)))
    (h : Disjoint A B) : Ex (fun d => F (x d) d) = Ex fun d => Ex (F (x d)) := by
  have hs (d : Draw) : x d ∈ hx.1.toFinset := by simp
  rw [Ex_bind_sum hx hs (by simpa using hF) h,
    Ex_bind_sum (F := fun a _ => Ex (F a)) hx hs (fun _ _ => .const B _) h]
  --> ⊢ ∑ a ∈ ⋯.toFinset, law.real {d | x d = a} * Ex (F a) = ∑ a ∈ ⋯.toFinset, law.real {d | x d = a} * Ex fun x => Ex (F a)
  simp only [Ex_const]

theorem Ex_randint {j n : ℕ} {F : ℕ → Draw → ℝ} (hn : 0 < n) (hF : ∀ r < n, Uses B (F r)) (hj : j ∉ B) :
    Ex (fun d => F (randint d j n) d) = avg n fun r => Ex (F r) := by
  rw [Ex_bind_sum (s := .range n) (.randint (Set.mem_singleton j) n) (by simp [randint_lt _ _ hn])
    (by simpa using hF) (Set.disjoint_singleton_left.2 hj), avg, Finset.sum_div]
  --> ⊢ ∑ a ∈ Finset.range n, law.real {d | randint d j n = a} * Ex (F a) = ∑ i ∈ Finset.range n, Ex (F i) / ↑n
  refine Finset.sum_congr rfl fun r hr => ?_
  --> r : ℕ;  hr : r ∈ Finset.range n  ⊢ law.real {d | randint d j n = r} * Ex (F r) = Ex (F r) / ↑n
  rw [law_randint j (Finset.mem_range.1 hr)]; /-> ⊢ 1 / ↑n * Ex (F r) = Ex (F r) / ↑n -/ ring

theorem markov (hf : Uses A f) (h0 : ∀ d, 0 ≤ f d) {P : Draw → Prop} {t : ℝ} (ht : 0 < t)
    (h : ∀ d, P d → t ≤ f d) : law.real {d | P d} ≤ Ex f / t :=
  (measureReal_mono (s₂ := {d | t ≤ f d}) h).trans <| (le_div_iff₀' ht).2 <|
    mul_meas_ge_le_integral_of_nonneg (.of_forall h0) hf.integrable t

attribute [irreducible] Ex

end Prob
end

section -- Pit.Zippel
/-! The Schwartz–Zippel lemma modulo a random prime. -/

set_option autoImplicit false

noncomputable section

namespace Pit
open Finset MvPolynomial Chance Prob MeasureTheory

variable {n p : ℕ} {f : Fin n → ℕ}

def drawn (f : Fin n → ℕ) (p : ℕ) (d : Draw) (i : Fin n) : ZMod p := randint d (f i) p

theorem uses_drawn : Uses .univ (drawn f p) :=
  (Uses.sum (s := univ) fun i _ => (Uses.randint (Set.mem_univ (f i)) p).map fun r : ℕ => Pi.single (M := fun _ => ZMod p) i (r : ZMod p)).congr
    fun d => (univ_sum_single (drawn f p d)).symm

theorem law_drawn [NeZero p] (h : f.Injective) (z : Fin n → ZMod p) : law.real {d | drawn f p d = z} = 1 / p ^ n := by
  have := congrArg ENNReal.toReal <| ((indep_uniform.precomp h).comp (fun _ u => ⌊p * u⌋₊ % p) fun _ =>
    (measurable_from_nat (f := … (left out)
      (s := fun i => {d | randint d (f i) p = (z i).val}) fun i => ⟨{(z i).val}, trivial, rfl⟩
  --> this : (law (⋂ i, {d | randint d (f i) p = (z i).val})).toReal = (∏ i, law {d | randint d (f i) p = (z i).val}).toReal
  simp [← measureReal_def, law_randint _ (ZMod.val_lt _)] at this
  --> this : law.real (⋂ i, {d | randint d (f i) p = (z i).val}) = (↑p ^ n)⁻¹
  rw [one_div, ← this]
  --> ⊢ law.real {d | drawn f p d = z} = law.real (⋂ i, {d | randint d (f i) p = (z i).val})
  congr 1; ext d
  --> d : Draw  ⊢ d ∈ {d | drawn f p d = z} ↔ d ∈ ⋂ i, {d | randint d (f i) p = (z i).val}
  simp [funext_iff, drawn, ← (ZMod.val_injective p).eq_iff, Nat.mod_eq_of_lt (randint_lt d _ (NeZero.pos p))]

theorem zippel [Fact p.Prime] (h : f.Injective) {P : MvPolynomial (Fin n) (ZMod p)} (h0 : P ≠ 0) :
    Ex (fun d => if eval (drawn f p d) P = 0 then 1 else 0) ≤ P.totalDegree / p := by
  rw [Ex_bind_sum (F := fun z _ => if eval z P = 0 then 1 else 0) uses_drawn (fun _ => mem_univ _) (fun _ _ => .const ∅ _) (by simp)]
  --> ⊢ (∑ a, law.real {d | drawn f p d = a} * Ex fun x => if (eval a) P = 0 then 1 else 0) ≤ ↑P.totalDegree / ↑p
  simp only [law_drawn h, ← mul_sum]
  --> ⊢ (1 / ↑p ^ n * ∑ i, Ex fun x => if (eval i) P = 0 then 1 else 0) ≤ ↑P.totalDegree / ↑p
  simpa [Ex, inv_mul_eq_div] using (NNRat.cast_le (K := ℝ)).2 (schwartz_zippel_totalDegree h0 univ)

theorem Size.exists {F : ∀ e : Env, e.R} {H : ℕ} : Size (2 ^ H) F → ∃ (n : ℕ) (f : Fin n → ℕ) (P : MvPolynomial (Fin n) ℤ),
    f.Injective ∧ (∀ m, (P.coeff m).natAbs * 2 ^ m.degree ≤ 2 ^ H) ∧ ∀ e, F e = aeval (e.v ∘ f) P := fun ⟨P, Q, a, b, c⟩ => by
  --> ⊢ ∃ n f P, Function.Injective f ∧ (∀ (m : Fin n →₀ ℕ), (coeff m P).natAbs * 2 ^ Finsupp.degree m ≤ 2 ^ H) ∧ ∀ (e : Env), F e = (aeval (e.v ∘ f)) P
  obtain ⟨n, f, h, P, rfl⟩ := exists_fin_rename P
  --> n : ℕ;  f : Fin n → ℕ;  h : Function.Injective f;  P : MvPolynomial (Fin n) ℤ
  --> a : ∀ (m : ℕ →₀ ℕ), (coeff m ((rename f) P)).natAbs ≤ coeff m Q
  --> c : ∀ (e : Env), F e = (aeval e.v) ((rename f) P)
  refine ⟨n, f, P, h, fun m => ?_, by simp [c, aeval_rename]⟩
  --> m : Fin n →₀ ℕ  ⊢ (coeff m P).natAbs * 2 ^ Finsupp.degree m ≤ 2 ^ H
  norm_cast at b
  --> b : (eval 2) Q ≤ 2 ^ H
  grw [← coeff_rename_mapDomain f h, a, ← b, eval_eq, ← m.degree_mapDomain f]
  --> ⊢ coeff (Finsupp.mapDomain f m) Q * 2 ^ Finsupp.degree (Finsupp.mapDomain f m) ≤ ∑ d ∈ Q.support, coeff d Q * ∏ i ∈ d.support, 2 i ^ d i
  generalize m.mapDomain f = m
  --> m : ℕ →₀ ℕ
  --> ⊢ coeff m Q * 2 ^ Finsupp.degree m ≤ ∑ d ∈ Q.support, coeff d Q * ∏ i ∈ d.support, 2 i ^ d i
  by_cases e : Q.coeff m = 0
  --> e : coeff m Q = 0
  · simp [e]
  --> e : ¬coeff m Q = 0
  · grw [← single_le_sum (by simp) (mem_support_iff.2 e)]; /-> ⊢ coeff m Q * 2 ^ Finsupp.degree m ≤ coeff m Q * ∏ i ∈ m.support, 2 i ^ m i -/ simp [prod_pow_eq_pow_sum, Finsupp.degree_apply]

/-- `F` vanishes at the random point modulo `p`. -/
def Hit (F : ∀ e : Env, e.R) (p : ℕ) (d : Draw) : Prop := p.Prime ∧ ∃ a h, F ⟨ZMod p, (randint d · p), a, h⟩ = 0

theorem card_bad {c : ℕ} (h0 : c ≠ 0) (h : c < (2 ^ 27) ^ 18) : #{p ∈ c.primeFactors | 2 ^ 27 ≤ p} < 18 := by
  rw [← Nat.pow_lt_pow_iff_right (a := 2 ^ 27) (by simp)]
  --> ⊢ (2 ^ 27) ^ #({p ∈ c.primeFactors | 2 ^ 27 ≤ p}) < (2 ^ 27) ^ 18
  exact (pow_card_le_prod _ id _ (by simp)).trans_lt <| h.trans_le' <| Nat.le_of_dvd (by omega) <|
    (prod_dvd_prod_of_subset _ _ _ (filter_subset ..)).trans c.prod_primeFactors_dvd

theorem Size.eq_zero {F : ∀ e : Env, e.R} (h : Size (2 ^ 481) F) {pick : ℕ → ℕ} {Q : Draw → Prop} {s : ℕ}
    (hp : ∀ r < 2 ^ 27, 2 ^ 27 + r ≤ pick r ∧ pick r < 2 ^ 27 + r + 200) (hQ : 1 / 10 ^ 9 < law.real {d | Q d})
    (H : ∀ d, Q d → ∀ k < 2, Hit F (pick (randint (part (part d s) k) 0 (2 ^ 27))) (part (part (part d s) k) 1)) (e : Env) : F e = 0 := by
  obtain ⟨n, f, P, inj, b, hF⟩ := h.exists
  --> n : ℕ;  f : Fin n → ℕ;  P : MvPolynomial (Fin n) ℤ;  inj : Function.Injective f
  --> b : ∀ (m : Fin n →₀ ℕ), (coeff m P).natAbs * 2 ^ Finsupp.degree m ≤ 2 ^ 481
  --> hF : ∀ (e : Env), F e = (aeval (e.v ∘ f)) P
  by_contra ne
  --> ne : ¬F e = 0  ⊢ False
  obtain ⟨m, hm⟩ := ne_zero_iff.1 (show P ≠ 0 by rintro rfl; /-> b : ∀ (m : Fin n →₀ ℕ), (coeff m 0).natAbs * 2 ^ Finsupp.degree m ≤ 2 ^ 481;  hF : ∀ (e : Env), F e = (aeval (e.v ∘ f)) 0  ⊢ False -/ simp [hF] at ne)
  --> m : Fin n →₀ ℕ;  hm : coeff m P ≠ 0
  have bad := card_bad (Int.natAbs_ne_zero.2 hm) (((Nat.le_mul_of_pos_right _ (by simp)).trans (b m)).trans_lt (by decide +kernel))
  --> bad : #({p ∈ (coeff m P).natAbs.primeFactors | 2 ^ 27 ≤ p}) < 18
  generalize hB : {p ∈ (P.coeff m).natAbs.primeFactors | 2 ^ 27 ≤ p} = B at bad
  --> B : Finset ℕ;  hB : {p ∈ (coeff m P).natAbs.primeFactors | 2 ^ 27 ≤ p} = B;  bad : #B < 18
  let X (p : ℕ) (d : Draw) : ℝ := if p.Prime ∧ aeval (drawn f p d) P = 0 then 1 else 0
  have u (p) : Uses .univ (X p) := uses_drawn.map fun z => if p.Prime ∧ aeval z P = 0 then 1 else 0
  have h1 (r) (l : r < 2 ^ 27) : Ex (X (pick r)) ≤ 481 / 2 ^ 27 + if r ∈ image₂ (· - 2 ^ 27 - ·) B (range 200) then 1 else 0 := by
    obtain ⟨lo, hi⟩ := hp r l
    --> lo : 2 ^ 27 + r ≤ pick r;  hi : pick r < 2 ^ 27 + r + 200
    generalize pick r = p at lo hi
    --> p : ℕ;  lo : 2 ^ 27 + r ≤ p;  hi : p < 2 ^ 27 + r + 200
    --> ⊢ Ex (X p) ≤ 481 / 2 ^ 27 + if r ∈ image₂ (fun x1 x2 => x1 - 2 ^ 27 - x2) B (range 200) then 1 else 0
    split_ifs with c
    --> c : r ∈ image₂ (fun x1 x2 => x1 - 2 ^ 27 - x2) B (range 200)  ⊢ Ex (X p) ≤ 481 / 2 ^ 27 + 1
    · grw [Ex_mono (u p) (.const ∅ 1) fun d => by grind]; /-> ⊢ (Ex fun x => 1) ≤ 481 / 2 ^ 27 + 1 -/ norm_num [Ex]
    --> c : r ∉ image₂ (fun x1 x2 => x1 - 2 ^ 27 - x2) B (range 200)  ⊢ Ex (X p) ≤ 481 / 2 ^ 27 + 0
    by_cases pr : p.Prime; swap; /-> pr : ¬Nat.Prime p -/ norm_num [X, pr, Ex]
    --> pr : Nat.Prime p
    have := Fact.mk pr
    --> this : Fact (Nat.Prime p)
    have z := zippel inj (P := P.map (algebraMap ℤ (ZMod p))) fun z => c (mem_image₂.2 ⟨p, by
      --> z : (MvPolynomial.map (algebraMap ℤ (ZMod p))) P = 0  ⊢ p ∈ B
      simpa [← hB, pr, hm, coeff_map, ZMod.intCast_zmod_eq_zero_iff_dvd, Int.natCast_dvd] using
        And.intro (congrArg (coeff m) z) (le_of_add_le_left lo), p - 2 ^ 27 - r, mem_range.2 (by omega), by omega⟩)
    --> z : (Ex fun d => if (eval (drawn f p d)) ((MvPolynomial.map (algebraMap ℤ (ZMod p))) P) = 0 then 1 else 0) ≤ ↑((MvPolynomial.map (algebraMap ℤ (ZMod p))) P).totalDegree / ↑p
    have deg : (P.map (algebraMap ℤ (ZMod p))).totalDegree ≤ 481 := Finset.sup_le fun m h =>
      (Nat.pow_le_pow_iff_right one_lt_two).1 ((Nat.le_mul_of_pos_left _ (by simpa using support_map_subset _ _ h)).trans (b m))
    simp only [X, pr, true_and, aeval_def, ← eval_map]
    --> ⊢ (Ex fun d => if (eval (drawn f p d)) ((MvPolynomial.map (algebraMap ℤ (ZMod p))) P) = 0 then 1 else 0) ≤ 481 / 2 ^ 27 + 0
    grw [z, deg, ← le_of_add_le_left lo]; /-> ⊢ ↑481 / ↑(2 ^ 27) ≤ 481 / 2 ^ 27 + 0 -/ norm_num
  let Y (d : Draw) := X (pick (randint d 0 (2 ^ 27))) (part d 1)
  have v : Uses .univ Y := (Uses.randint (Set.mem_univ 0) _).bind (F := fun r d => X (pick r) (part d 1)) fun _ => (u _).part trivial
  have h2 : Ex Y ≤ 3e-5 := by
    rw [Ex_randint (B := {1}) (F := fun r d => X (pick r) (part d 1)) (by simp) (fun _ _ => (u _).part rfl) (by simp), avg]
    --> ⊢ (∑ r ∈ range (2 ^ 27), Ex fun d => X (pick r) (part d 1)) / ↑(2 ^ 27) ≤ 3e-5
    grw [sum_le_sum fun r m => (Ex_part (u _) 1).trans_le (h1 r (mem_range.1 m)), sum_add_distrib, sum_ite_mem, sum_const, sum_const,
      inter_subset_right, card_image₂_le, Nat.le_of_lt_succ bad]
    --> ⊢ (#(range (2 ^ 27)) • (481 / 2 ^ 27) + (17 * #(range 200)) • 1) / ↑(2 ^ 27) ≤ 3e-5
    norm_num
  have w (k) : Uses {k} fun d => Y (part d k) := v.part rfl
  have t := (w 0).univ.map₂ (w 1).univ (· * ·)
  --> t : Uses Set.univ fun d => Y (part d 0) * Y (part d 1)
  have := hQ.trans_le <| markov (t.part (Set.mem_univ s)) (fun _ => by positivity) one_pos fun d q => by
    --> d : Draw;  q : Q d  ⊢ 1 ≤ Y (part (part d s) 0) * Y (part (part d s) 1)
    have (k : ℕ) (l : k < 2) : Y (part (part d s) k) = 1 := have ⟨a, _, _, b⟩ := H d q k l; if_pos ⟨a, (hF _).symm.trans b⟩
    simp [this]
  --> this : 1 / 10 ^ 9 < (Ex fun d => Y (part (part d s) 0) * Y (part (part d s) 1)) / 1
  rw [Ex_part t, Ex_mul (w 0) (w 1) (by simp), Ex_part v, Ex_part v] at this
  --> this : 1 / 10 ^ 9 < Ex Y * Ex Y / 1
  nlinarith [Ex_nonneg (f := Y) fun _ => by positivity]

end Pit

end
end

section -- Pit.Test
/-! The test is sound, given a correct program for the left side. -/

set_option autoImplicit false

noncomputable section

namespace Pit
open Alg Finset Chance

structure Fits (e : Env) (p : ℤ) (d : Draw) : Prop where
  zero : (p : e.R) = 0
  odd : p % 2 = 1
  mem : 2 ^ 27 ≤ p ∧ p < 2 ^ 28
  v (i) : e.v i = randint d i p.toNat

def toWord (s : ℕ) : Word := (s / 2 - 32, s % 2 = 1)

def code (S : Finset (Fin 10)) : ℕ := ∑ x ∈ S, twoPow x

theorem code_mem (S : Finset (Fin 10)) (x : Fin 10) : code S / twoPow x % 2 = 1 ↔ x ∈ S := by
  simpa [code, twoPow, Nat.testBit_eq_decide_div_mod_eq, Fin.val_inj] using
    Finset.ext_iff.1 (equivBitIndices.apply_symm_apply (S.map Fin.valEmbedding)) x

inductive Stored {R : Type} [CommRing R] (D : Vars (Fin 10) R) (n : ℕ) : ℕ → ℕ → Matrix (Fin 10) (Fin 10) R → Prop
  | field {S} : Stored D n 1 (code S) (D.field n S)
  | flux {S} : Stored D n 2 (code S) (mulZ (D.field n) S)
  | slid {s} : 2 * n + 4 ≤ s ∧ s + 2 * n < 128 → Stored D n 0 s (D.slid n (toWord s))
  | sym : Stored D n 0 128 (D.sym (D.slid n (1, true)))
  | prod : Stored D n 0 129 (∑ m : Fin n, D.sym (D.slid (n - 1 - m) (1, true)) * mulZ (D.field m) ∅)
  | bare : Stored D n 0 130 (D.bare n)

variable {e : Env} {p : ℤ} {d : Draw} {n c s : ℕ} {M : Matrix (Fin 10) (Fin 10) e.R}

theorem Stored.lt (h : Stored e.vars n c s M) : c < 3 ∧ s < 1024 := by
  have l (S) : code S ≤ 1023 := sum_le_sum_of_subset (subset_univ S)
  cases h <;> grind

namespace Fits
variable (h : Fits e p d) (x z : Fin 10)
include h

theorem mod (a : ℤ) : ((a % p : ℤ) : e.R) = a := by simp [Int.emod_def, h.zero]

theorem var : (rvar p d n c s : e.R) = e.u n c s := by simp [rvar, Env.u, h.v]

theorem kap : (rkap p d n : e.R) = e.kap n := by simp [rkap, Env.kap, h.var]

theorem rho : (rrho p d c n : e.R) = e.rho c n := by simp [rrho, Env.rho, h.var]

theorem K : (rK p d n x z : e.R) = e.vars.K n x z := by simp [rK, h.mod, h.var, h.kap, Fin.val_inj]

theorem J : (rJ p d x z : e.R) = e.vars.J x z := by simp [rJ, h.var, Fin.val_inj]

theorem sig : (rsig p d s x : e.R) = e.vars.sigIf (s % 2 = 1) x x := by simp [rsig, Vars.sigIf, h.var]

theorem word : (rword p d s x z : e.R) = e.vars.word (toWord s) x z := by
  simp only [rword, Vars.word_apply, toWord, push_cast, h.mod, h.sig, h.K, Fin.val_inj]
  refine if_congr (by omega) (by simp [Vars.sigIf, Matrix.diagonal_apply]) ?_
  --> ⊢ (if s < 64 then e.vars.sigIf (decide True) x x * e.vars.K (32 - s / 2) x z * e.vars.sigIf (decide (s % 2 = 1)) z z else e.vars.K (s / 2 - 32) x z * e.vars.sigIf (decide ((s + 1) % 2 = 1)) z z) = e.vars.sigIf (decide (↑s / 2 - 32 < 0)) x x * e.vars.K (↑s / 2 - 32).natAbs x z * e.vars.sigIf (decide (↑s / 2 - 32 < 0 ↔ decide (s % 2 = 1) = true)) z z
  simp only [show (s / 2 - 32 : ℤ) < 0 ↔ s < 64 by omega, Nat.succ_mod_two_eq_one_iff,
    show (s / 2 - 32 : ℤ).natAbs = if s < 64 then 32 - s / 2 else s / 2 - 32 by split <;> omega]
  --> ⊢ (if s < 64 then … else e.vars.K (s / 2 - 32) x z * e.vars.sigIf (decide (s % 2 = 0)) z z) = e.vars.sigIf (decide (s < 64)) x x * e.vars.K (if s < 64 then 32 - s / 2 else s / 2 - 32) x z * e.vars.sigIf (decide (s < 64 ↔ decide (s % 2 = 1) = true)) z z
  split <;> simp [*, Vars.sigIf, -Env.vars_K]

theorem step {t : ℕ → ℤ} (_ : n ≤ 20) (st : Stored e.vars n c s M) (ih : ∀ {m b r M}, Stored e.vars m b r M →
    3 * m + b < 3 * n + c ∨ 3 * m + b = 3 * n + c ∧ r < s → ∀ x z : Fin 10, (cell t (pos m b r) x z : e.R) = M x z) :
    (rstep p d t n c s x z : e.R) = M x z := by
  have mm {a b} {A B : Matrix _ _ e.R} (u : ∀ x z : Fin 10, cell t a x z = A x z) (v : ∀ x z : Fin 10, cell t b x z = B x z) :
      mmul p t a b x z = (A * B) x z := by simp only [mmul, ZC.dyn, h.mod, push_cast, sum_range (n := 10), u, v, Matrix.mul_apply]
  have S {f : ℕ → e.R} {A : Fin n → Matrix _ _ e.R} (u : ∀ m : Fin n, f m = A m x z) : ∑ m ∈ range n, f m = (∑ m, A m) x z := by
    simp [sum_range, Matrix.sum_apply, u]
  cases st <;> simp [rstep, code_mem, h.zero]
  --> S✝ : Finset (Fin 10)
  --> ih : ∀ {m b r : ℕ} {M : Matrix (Fin 10) (Fin 10) e.R}, Stored e.vars m b r M → 3 * m + b < 3 * n + 1 ∨ 3 * m + b = 3 * n + 1 ∧ r < code S✝ → …
  --> ⊢ (if n = 0 then if code S✝ = 0 ∧ ↑x = ↑z then 1 else 0 else if code S✝ = 0 then 0 else ∑ x_1 ∈ range n, ↑(mmul p t (pos x_1 0 130) (pos (n - 1 - x_1) 2 (code S✝)) ↑x ↑z)) = e.vars.field n S✝ x z
  case field T =>
    --> T : Finset (Fin 10)
    --> ih : ∀ {m b r : ℕ} {M : Matrix (Fin 10) (Fin 10) e.R}, Stored e.vars m b r M → 3 * m + b < 3 * n + 1 ∨ 3 * m + b = 3 * n + 1 ∧ r < code T → …
    --> ⊢ (if n = 0 then if code T = 0 ∧ ↑x = ↑z then 1 else 0 else if code T = 0 then 0 else ∑ x_1 ∈ range n, ↑(mmul p t (pos x_1 0 130) (pos (n - 1 - x_1) 2 (code T)) ↑x ↑z)) = e.vars.field n T x z
    simp only [show code T = 0 ↔ T = ∅ by simp [code, twoPow, eq_empty_iff_forall_notMem]]
    --> ⊢ (if n = 0 then if T = ∅ ∧ ↑x = ↑z then 1 else 0 else if T = ∅ then 0 else …) = e.vars.field n T x z
    cases n <;> by_cases e : T = ∅ <;> simp [e, Vars.field, Matrix.one_apply, Fin.val_inj]
    --> h : Fits e✝ p d;  mm : ∀ {a b : ℕ} {A B : Matrix (Fin 10) (Fin 10) e✝.R}, …;  x✝ : n✝ + 1 ≤ 20
    --> S : ∀ {f : ℕ → e✝.R} {A : Fin (n✝ + 1) → Matrix (Fin 10) (Fin 10) e✝.R}, (∀ (m : Fin (n✝ + 1)), f ↑m = A m x z) → ∑ m ∈ range (n✝ + 1), f m = (∑ m, A m) x z
    --> ih : ∀ {m b r : ℕ} {M : Matrix (Fin 10) (Fin 10) e✝.R}, Stored e✝.vars m b r M → 3 * m + b < 3 * (n✝ + 1) + 1 ∨ 3 * m + b = 3 * (n✝ + 1) + 1 ∧ r < code T → …
    --> e : ¬T = ∅
    --> ⊢ ∑ x_1 ∈ range (n✝ + 1), ↑(mmul p t (pos x_1 0 130) (pos (n✝ - x_1) 2 (code T)) ↑x ↑z) = (∑ m, e✝.vars.bare ↑m * mulZ (e✝.vars.field (n✝ - ↑m)) T) x z
    exact S fun m => mm (ih .bare (by omega)) (ih .flux (by omega))
  --> S✝ : Finset (Fin 10)
  --> ih : ∀ {m b r : ℕ} {M : Matrix (Fin 10) (Fin 10) e.R}, Stored e.vars m b r M → 3 * m + b < 3 * n + 2 ∨ 3 * m + b = 3 * n + 2 ∧ r < code S✝ → …
  --> ⊢ (if x ∈ S✝ then ↑(cell t (pos n 1 (code S✝ - twoPow ↑x)) ↑x ↑z) + ↑(cell t (pos n 1 (code S✝)) ↑x ↑z) else 2 * ↑(cell t (pos n 1 (code S✝ + twoPow ↑x)) ↑x ↑z)) = mulZ (e.vars.field n) S✝ x z
  case flux T =>
    --> T : Finset (Fin 10)
    --> ih : ∀ {m b r : ℕ} {M : Matrix (Fin 10) (Fin 10) e.R}, Stored e.vars m b r M → 3 * m + b < 3 * n + 2 ∨ 3 * m + b = 3 * n + 2 ∧ r < code T → …
    --> ⊢ (if x ∈ T then ↑(cell t (pos n 1 (code T - twoPow ↑x)) ↑x ↑z) + ↑(cell t (pos n 1 (code T)) ↑x ↑z) else 2 * ↑(cell t (pos n 1 (code T + twoPow ↑x)) ↑x ↑z)) = mulZ (e.vars.field n) T x z
    simp only [mulZ, Matrix.of_apply, ← fun S => ih (m := n) (.field (S := S)) (by omega)]
    --> ⊢ … = if x ∈ T then ↑(cell t (pos n 1 (code (T.erase x))) ↑x ↑z) + ↑(cell t (pos n 1 (code T)) ↑x ↑z) else 2 * ↑(cell t (pos n 1 (code (insert x T))) ↑x ↑z)
    split_ifs with e
    --> h : Fits e✝ p d;  mm : ∀ {a b : ℕ} {A B : Matrix (Fin 10) (Fin 10) e✝.R}, …
    --> S : ∀ {f : ℕ → e✝.R} {A : Fin n → Matrix (Fin 10) (Fin 10) e✝.R}, …
    --> ih : ∀ {m b r : ℕ} {M : Matrix (Fin 10) (Fin 10) e✝.R}, Stored e✝.vars m b r M → …;  e : x ∈ T
    --> ⊢ ↑(cell t (pos n 1 (code T - twoPow ↑x)) ↑x ↑z) + ↑(cell t (pos n 1 (code T)) ↑x ↑z) = ↑(cell t (pos n 1 (code (T.erase x))) ↑x ↑z) + ↑(cell t (pos n 1 (code T)) ↑x ↑z)
    exacts [by simp [code, ← sum_erase_add _ _ e], by simp [code, e, add_comm]]
  --> ih : ∀ {m b r : ℕ} {M : Matrix (Fin 10) (Fin 10) e.R}, Stored e.vars m b r M → 3 * m + b < 3 * n + 0 ∨ 3 * m + b = 3 * n + 0 ∧ r < s → …
  --> a✝ : 2 * n + 4 ≤ s ∧ s + 2 * n < 128  ⊢ (long)
  case slid l =>
    --> l : 2 * n + 4 ≤ s ∧ s + 2 * n < 128  ⊢ (long)
    rw [if_pos (by omega)]
    --> ⊢ (if n = 0 then ↑(rword p d s ↑x ↑z) else ∑ x_1 ∈ range n, ↑(mmul p t (pos (n - 1 - x_1) 0 (if x_1 % 2 = 0 then 131 - s else s / 2 * 2 + 3)) (pos x_1 2 0) ↑x ↑z) * ↑(rsig p d (x_1 * s) ↑z)) = e.vars.slid n (toWord s) x z
    cases n <;> simp [Vars.slid, h.word]
    --> x✝ : n✝ + 1 ≤ 20
    --> S : ∀ {f : ℕ → e.R} {A : Fin (n✝ + 1) → Matrix (Fin 10) (Fin 10) e.R}, (∀ (m : Fin (n✝ + 1)), f ↑m = A m x z) → ∑ m ∈ range (n✝ + 1), f m = (∑ m, A m) x z
    --> ih : ∀ {m b r : ℕ} {M : Matrix (Fin 10) (Fin 10) e.R}, Stored e.vars m b r M → 3 * m + b < 3 * (n✝ + 1) + 0 ∨ 3 * m + b = 3 * (n✝ + 1) + 0 ∧ r < s → …
    --> l : 2 * (n✝ + 1) + 4 ≤ s ∧ s + 2 * (n✝ + 1) < 128
    --> ⊢ ∑ x_1 ∈ range (n✝ + 1), ↑(mmul p t (pos (n✝ - x_1) 0 …) (pos x_1 2 0) ↑x ↑z) * ↑(rsig p d (x_1 * s) ↑z) = (∑ m, e.vars.slid (n✝ - ↑m) (next (↑m) (toWord s)) * mulZ (e.vars.field ↑m) ∅ * e.vars.twist (↑m) (toWord s)) x z
    refine S fun m => ?_
    --> m : Fin (n✝ + 1)
    --> ⊢ ↑(mmul p t (pos (n✝ - ↑m) 0 (if ↑m % 2 = 0 then 131 - s else s / 2 * 2 + 3)) (pos (↑m) 2 0) ↑x ↑z) * ↑(rsig p d (↑m * s) ↑z) = (… * e.vars.twist (↑m) (toWord s)) x z
    rw [Vars.twist, Vars.sigIf, Matrix.mul_diagonal, h.sig]
    --> ⊢ … * e.vars.sigIf (decide (↑m * s % 2 = 1)) z z = (… * mulZ (e.vars.field ↑m) ∅) x z * if decide (↑m % 2 = 1 ∧ (toWord s).2 = true) = true then e.vars.sig z else 1
    congr 1
    --> ⊢ ↑(mmul p t (pos (n✝ - ↑m) 0 (if ↑m % 2 = 0 then 131 - s else s / 2 * 2 + 3)) (pos (↑m) 2 0) ↑x ↑z) = (e.vars.slid (n✝ - ↑m) (next (↑m) (toWord s)) * mulZ (e.vars.field ↑m) ∅) x z
    · refine (mm (ih (.slid ?_) (by omega)) (ih (.flux (S := ∅)) (by omega))).trans ?_
      --> ⊢ (2 * (n✝ - ↑m) + 4 ≤ if ↑m % 2 = 0 then 131 - s else s / 2 * 2 + 3) ∧ … + 2 * (n✝ - ↑m) < 128
      · split <;> omega
      --> ⊢ (e.vars.slid (n✝ - ↑m) (toWord …) * mulZ (e.vars.field ↑m) ∅) x z = …
      refine congrArg (fun g => (e.vars.slid _ g * mulZ (e.vars.field m) ∅) x z) ?_
      --> ⊢ toWord (if ↑m % 2 = 0 then 131 - s else s / 2 * 2 + 3) = next (↑m) (toWord s)
      unfold next toWord; clear ih mm S; /-> ⊢ (↑… / 2 - 32, decide ((if ↑m % 2 = 0 then 131 - s else s / 2 * 2 + 3) % 2 = 1)) = if ↑m % 2 = 0 then (1 - (↑s / 2 - 32, decide (s % 2 = 1)).1, !(↑s / 2 - 32, decide (s % 2 = 1)).2) else ((↑s / 2 - 32, decide (s % 2 = 1)).1 + 1, true) -/ split <;> ext <;> grind
    --> ⊢ e.vars.sigIf (decide (↑m * s % 2 = 1)) z z = if decide (↑m % 2 = 1 ∧ (toWord s).2 = true) = true then e.vars.sig z else 1
    · simp [Vars.sigIf, toWord, ← Nat.odd_iff, Nat.odd_mul]
  --> ih : ∀ {m b r : ℕ} {M : Matrix (Fin 10) (Fin 10) e.R}, Stored e.vars m b r M → 3 * m + b < 3 * n + 0 ∨ 3 * m + b = 3 * n + 0 ∧ r < 128 → …
  --> ⊢ ↑((p + 1) / 2) * (↑(cell t (pos n 0 67) ↑x ↑z) + ↑(cell t (pos n 0 67) ↑z ↑x)) = e.vars.sym (e.vars.slid n (1, true)) x z
  case sym =>
    have := congrArg (Int.cast (R := e.R)) (show 2 * ((p + 1) / 2) = p + 1 by have := h.odd; /-> this : p % 2 = 1 -/ omega)
    --> this : ↑(2 * ((p + 1) / 2)) = ↑(p + 1)
    simp [h.zero] at this
    --> this : 2 * ↑((p + 1) / 2) = 1
    simp only [ih (m := n) (r := 67) (.slid (by omega)) (by omega)]
    --> ⊢ ↑((p + 1) / 2) * (e.vars.slid n (toWord 67) x z + e.vars.slid n (toWord 67) z x) = …
    exact congrArg (· * _) (by linear_combination e.half * this - ↑((p + 1) / 2) * e.two_half : _ = e.half)
  --> ih : ∀ {m b r : ℕ} {M : Matrix (Fin 10) (Fin 10) e.R}, Stored e.vars m b r M → 3 * m + b < 3 * n + 0 ∨ 3 * m + b = 3 * n + 0 ∧ r < 129 → …
  --> ⊢ ∑ x_1 ∈ range n, ↑(mmul p t (pos (n - 1 - x_1) 0 128) (pos x_1 2 0) ↑x ↑z) = (∑ m, e.vars.sym (e.vars.slid (n - 1 - ↑m) (1, true)) * mulZ (e.vars.field ↑m) ∅) x z
  case prod => exact S fun m => mm (ih .sym (by omega)) (ih (.flux (S := ∅)) (by omega))
  --> ih : ∀ {m b r : ℕ} {M : Matrix (Fin 10) (Fin 10) e.R}, Stored e.vars m b r M → 3 * m + b < 3 * n + 0 ∨ 3 * m + b = 3 * n + 0 ∧ r < 130 → …
  --> ⊢ ↑(cell t (pos n 0 128) ↑x ↑z) + -∑ x_1 ∈ range n, ↑(mmul p t (pos (n - x_1) 0 129) (pos x_1 0 130) ↑x ↑z) = e.vars.bare n x z
  case bare =>
    rw [ih .sym (by omega), S fun m => mm (ih .prod (by omega)) (ih .bare (by omega)), ← sub_eq_add_neg, Vars.bare]
    --> ⊢ e.vars.sym (e.vars.slid n (1, true)) x z - (∑ m, (∑ m_1, e.vars.sym (e.vars.slid (n - ↑m - 1 - ↑m_1) (1, true)) * mulZ (e.vars.field ↑m_1) ∅) * e.vars.bare ↑m) x z = (e.vars.sym (e.vars.slid n (1, true)) - ∑ c, ∑ m, e.vars.sym (e.vars.slid (n - ↑c - 1 - ↑m) (1, true)) * mulZ (e.vars.field ↑m) ∅ * e.vars.bare ↑c) x z
    simp only [sum_mul]; /-> ⊢ … - (∑ x, ∑ i, e.vars.sym (e.vars.slid (n - ↑x - 1 - ↑i) (1, true)) * mulZ (e.vars.field ↑i) ∅ * e.vars.bare ↑x) x z = … -/ rfl

theorem table {K : ℕ} (l : n ≤ 20) (st : Stored e.vars n c s M) : (cell (rtable p d K) (pos n c s) x z : e.R) = M x z := by
  refine ZC.memoRec_induction (fun i v => ∀ {n c s M} (x z : Fin 10), n ≤ 20 → Stored e.vars n c s M →
    i = 100 * (1024 * (3 * n + c) + s) + 10 * x + z → v = M x z) (fun i t ih n c s M x z l st e => ?_) _ x z l st rfl
  --> M✝ : Matrix (Fin 10) (Fin 10) e✝.R;  h : Fits e✝ p d;  l✝ : n✝ ≤ 20;  st✝ : Stored e✝.vars n✝ c✝ s✝ M✝
  --> i : ℕ;  t : ℕ → ℤ
  --> ih : ∀ j < i, ∀ {n c s : ℕ} {M : Matrix (Fin 10) (Fin 10) e✝.R} (x z : Fin 10), n ≤ 20 → Stored e✝.vars n c s M → j = 100 * (1024 * (3 * n + c) + s) + 10 * ↑x + ↑z → ↑(t j) = M x z
  --> M : Matrix (Fin 10) (Fin 10) e✝.R;  st : Stored e✝.vars n c s M
  --> e : i = 100 * (1024 * (3 * n + c) + s) + 10 * ↑x + ↑z
  --> ⊢ ↑(rstep p d t (min (i / 307200) 20) (i / 102400 % 3) (i / 100 % 1024) (i / 10 % 10) (i % 10) % p) = M x z
  have := st.lt
  --> this : c < 3 ∧ s < 1024
  rw [h.mod, ← h.step x z l st fun st _ x z => have := st.lt; ih _ (by simp [pos]; omega) x z (by omega) st rfl]
  --> ⊢ ↑(rstep p d t (min (i / 307200) 20) (i / 102400 % 3) (i / 100 % 1024) (i / 10 % 10) (i % 10)) = ↑(rstep p d t n c s ↑x ↑z)
  congr 2 <;> omega

theorem rhs {K : ℕ} (l : K ≤ 10) : (rhs p d K : e.R) = e.rhs K := by
  simp only [Pit.rhs, ZC.seq, ZC.dyn, h.mod, h.var, push_cast, sum_range (n := 10), h.J, Fin.val_inj, Env.rhs, Vars.rhs]
  --> ⊢ ∑ x ∈ range (K + 1), e.u (2 * x + 1) 2 2 * ((2 * ↑x + 1) * ∑ x_1, ∑ x_2, (e.vars.J x_1 x_2 + if x_1 = x_2 then 1 else 0) * ↑(cell (rtable p d K) (pos (2 * x) 2 0) ↑x_2 ↑x_1)) = ∑ x ∈ range (K + 1), e.u (2 * x + 1) 2 2 * ((2 * ↑x + 1) * ((e.vars.J + 1) * e.vars.self (2 * x + 1 - 1)).trace)
  exact sum_congr rfl fun k m => congrArg _ <| congrArg _ <| sum_congr rfl fun x _ => sum_congr rfl fun y _ =>
    congrArg _ (h.table y x (by grind) (.flux (S := ∅)))

end Fits

theorem pick_mem {r : ℕ} (h : r < 2 ^ 27) : 2 ^ 27 + r ≤ pick r ∧ pick r < 2 ^ 27 + r + 200 ∧ pick r < 2 ^ 28 := by
  simp only [pick]; omega

theorem prime_of_factors (h : factors n = 0) (lo : 2 ≤ n) (hi : n < 2 ^ 28) : n.Prime := Nat.prime_def_le_sqrt.2 ⟨lo, fun m a b e => by
  --> ⊢ False
  rw [factors] at h
  --> h : (∑ i ∈ range (ZC.dyn 16384), if ↑n % (↑i + 2) = 0 then 1 else 0) = 0
  generalize N : ZC.dyn 16384 = k at h
  --> k : ℕ;  N : ZC.dyn 16384 = k;  h : (∑ i ∈ range k, if ↑n % (↑i + 2) = 0 then 1 else 0) = 0
  rw [sum_eq_zero_iff_of_nonneg fun _ _ => by positivity] at h
  --> h : ∀ i ∈ range k, (if ↑n % (↑i + 2) = 0 then 1 else 0) = 0
  have := h (m - 2) (mem_range.2 (by have := Nat.sqrt_lt'.2 (show n < 16384 ^ 2 by omega); rw [ZC.dyn] at N; /-> N : 16384 = k;  this : n.sqrt < 16384  ⊢ m - 2 < k -/ omega))
  --> this : (if ↑n % (↑(m - 2) + 2) = 0 then 1 else 0) = 0
  simp [a, Int.natCast_dvd_natCast, e] at this⟩

theorem holds_of_test {C : Circuit} {B K : ℕ} {lhs : ℤ → Draw → ℕ → ℤ} {Q : Draw → Prop} (tame : Tame C) (hK : K ≤ 10)
    (hl : ∀ e p d, Fits e p d → ∑ i ∈ range B, (lhs p d i : e.R) = e.lhs C K) (hQ : 1 / 10 ^ 9 < law.real {d | Q d})
    (H : ∀ d, Q d → test lhs B K (part d s) = 0) {k : ℕ} (hk : k ≤ K) : C.Holds (2 * k + 1) := by
  refine holds_of_eq (fun e => sub_eq_zero.1 <| (size_err tame hK).eq_zero (pick := fun r => (pick r).toNat) (s := s)
    (fun r h => by have := pick_mem h; omega) hQ (fun d q k l => ?_) e) hk
  --> hk : k✝ ≤ K;  e : Env;  d : Draw;  q : Q d;  l : k < 2
  --> ⊢ Hit (fun e => e.lhs C K - e.rhs K) (pick (randint (part (part d s) k) 0 (2 ^ 27))).toNat (part (part (part d s) k) 1)
  have h := sum_eq_zero_iff.1 (H d q) k (mem_range.2 l)
  generalize part d s = d at h
  --> q : Q d✝
  --> ⊢ Hit (fun e => e.lhs C K - e.rhs K) (pick (randint (part d k) 0 (2 ^ 27))).toNat (part (part d k) 1)
  have m := pick_mem (randint_lt (part d k) 0 (by simp))
  --> m : 2 ^ 27 + ↑(randint (part d k) 0 (2 ^ 27)) ≤ pick (randint (part d k) 0 (2 ^ 27)) ∧ pick (randint (part d k) 0 (2 ^ 27)) < 2 ^ 27 + ↑(randint (part d k) 0 (2 ^ 27)) + 200 ∧ pick (randint (part d k) 0 (2 ^ 27)) < 2 ^ 28
  simp only [ZC.memo, ZC.dyn, Nat.mod_eq_of_lt l, l, if_true, show ∀ i, (2 * i + 2 + k) % 2 = k by omega,
    ite_eq_left_iff, one_ne_zero, imp_false, not_not] at h
  --> h : factors (pick (randint (part d k) 0 (2 ^ 27))) = 0 ∧ (∑ i ∈ range B, if 2 * i + 2 + k < 2 then rhs (pick (randint (part d k) 0 (2 ^ 27))) (part (part d k) 1) K else lhs (pick (randint (part d k) 0 (2 ^ 27))) (part (part d k) 1) (min ((2 * i + 2 + k) / 2 - 1) (B - 1))) % pick (randint (part d k) 0 (2 ^ 27)) = rhs (pick (randint (part d k) 0 (2 ^ 27))) (part (part d k) 1) K
  generalize pick _ = p at h m
  --> p : ℤ
  --> h : factors p = 0 ∧ (∑ i ∈ range B, if 2 * i + 2 + k < 2 then rhs p (part (part d k) 1) K else lhs p (part (part d k) 1) …) % p = rhs p (part (part d k) 1) K
  --> m : … ≤ p ∧ p < … ∧ p < 2 ^ 28  ⊢ Hit (fun e => e.lhs C K - e.rhs K) p.toNat (part (part d k) 1)
  lift p to ℕ using by omega
  --> p : ℕ
  --> h : factors ↑p = 0 ∧ (∑ i ∈ range B, if 2 * i + 2 + k < 2 then rhs (↑p) (part (part d k) 1) K else lhs (↑p) (part (part d k) 1) …) % ↑p = rhs (↑p) (part (part d k) 1) K
  --> m : … ≤ ↑p ∧ ↑p < … ∧ ↑p < 2 ^ 28
  --> ⊢ Hit (fun e => e.lhs C K - e.rhs K) (↑p).toNat (part (part d k) 1)
  have pr := prime_of_factors h.1 (by omega) (by omega)
  --> pr : Nat.Prime p
  have odd := pr.eq_two_or_odd
  --> odd : p = 2 ∨ p % 2 = 1
  have t : (2 * (p / 2 + 1 : ℕ) : ZMod p) = 1 := by norm_cast; /-> ⊢ ↑(2 * (p / 2 + 1)) = 1 -/ simp [show 2 * (p / 2 + 1) = p + 1 by omega]
  have f : Fits ⟨ZMod p, _, _, t⟩ p (part (part d k) 1) := ⟨by simp, by omega, by omega, fun _ => rfl⟩
  --> f : Fits { R := ZMod p, ring := ZMod.commRing p, v := fun x => Nat.rec (motive := fun x => ℕ → ZMod x) Nat.cast (fun n n_ih => (fun n => Nat.cast) n) p (randint (part (part d k) 1) x (↑p).toNat), half := ↑(p / 2 + 1), two_half := t } (↑p) (part (part d k) 1)
  refine ⟨pr, _, t, sub_eq_zero.2 ((hl _ _ _ f).symm.trans (.trans ?_ (f.rhs hK)))⟩
  --> ⊢ ∑ i ∈ range B, ↑(lhs (↑p) (part (part d k) 1) i) = ↑(rhs (↑p) (part (part d k) 1) K)
  rw [← h.2, f.mod, Int.cast_sum]
  --> ⊢ … = ∑ x ∈ range B, ↑(if 2 * x + 2 + k < 2 then rhs (↑p) (part (part d k) 1) K else lhs (↑p) (part (part d k) 1) (min ((2 * x + 2 + k) / 2 - 1) (B - 1)))
  exact sum_congr rfl fun i m => by rw [mem_range] at m; rw [if_neg (by omega)]; congr 2; /-> i : ℕ;  m : i < B  ⊢ i = min ((2 * i + 2 + k) / 2 - 1) (B - 1) -/ omega

end Pit

end
end

section -- Circ.Mont
/-! Dual numbers in Montgomery form. -/

set_option autoImplicit false

noncomputable section

namespace DP.Circ
open Alg Finset Pit

variable {e : Env} {p q a b v w : ℤ} {d : Chance.Draw} {x y : Dual e.R}

theorem newton_dvd (h : p % 2 = 1) : ∀ k ≤ 5, 2 ^ 2 ^ k ∣ 1 + p * newton p k
  | 0, _ => by simp [newton]; /-> ⊢ 2 ∣ 1 + p -/ omega
  | k + 1, l => by
    --> ⊢ 2 ^ 2 ^ (k + 1) ∣ 1 + p * newton p (k + 1)
    have : 1 + p * newton p (k + 1) ≡ 1 + p * (newton p k * (2 + p * newton p k)) [ZMOD 2 ^ 2 ^ 5] :=
      (((Int.mod_modEq ..).trans ((Int.mod_modEq ..).mul_left _)).mul_left _).add_left _
    rw [(this.of_dvd (by gcongr <;> simp)).dvd_iff, pow_succ, pow_mul]
    --> ⊢ (2 ^ 2 ^ k) ^ 2 ∣ 1 + p * (newton p k * (2 + p * newton p k))
    exact (pow_dvd_pow_of_dvd (newton_dvd h k (by omega)) 2).trans ⟨1, by ring⟩

structure Modulus (e : Env) (p q : ℤ) (d : Chance.Draw) : Prop extends Fits e p d where
  inv : 2 ^ 32 ∣ 1 + p * q

def Lane (a : ℤ) : Prop := 0 ≤ a ∧ a ≤ 3 * 2 ^ 27

def Codes (w : ℤ) (x : Dual e.R) : Prop := ∃ a b, w = a + 2 ^ 32 * b ∧ Lane a ∧ Lane b ∧ x = ⟨a * e.half ^ 32, b * e.half ^ 32⟩

theorem Lane.split (h : Lane a) : lo (a + 2 ^ 32 * b) = a ∧ hi (a + 2 ^ 32 * b) = b := by unfold Lane lo hi at *; /-> h : 0 ≤ a ∧ a ≤ 3 * 2 ^ 27  ⊢ (a + 2 ^ 32 * b) % 2 ^ 29 = a ∧ (a + 2 ^ 32 * b) / 2 ^ 32 = b -/ omega

theorem Codes.eq : Codes w x → x = ⟨lo w * e.half ^ 32, hi w * e.half ^ 32⟩ := fun ⟨_, _, a, b, _, c⟩ => by simp only [a, b.split, c]

theorem Codes.zero : Codes 0 (0 : Dual e.R) := ⟨0, 0, by simp [Lane]; /-> ⊢ 0 = { a := 0, b := 0 } -/ rfl⟩

theorem Codes.to (h : Codes w x) (e : x = y) : Codes w y := e ▸ h

namespace Modulus
variable (h : Modulus e p q d)
include h

theorem mont_eq (z : ℤ) : (mont p q z : e.R) = z * e.half ^ 32 := by
  have : z + z % 2 ^ 32 * q % 2 ^ 32 * p ≡ z + z * q * p [ZMOD 2 ^ 32] :=
    (((Int.mod_modEq ..).trans ((Int.mod_modEq ..).mul_right _)).mul_right _).add_left _
  have := congrArg (Int.cast · * e.half ^ 32) (Int.ediv_mul_cancel (this.dvd_iff.2 (h.inv.trans ⟨z, by ring⟩)))
  --> this : ↑((z + z % 2 ^ 32 * q % 2 ^ 32 * p) / 2 ^ 32 * 2 ^ 32) * e.half ^ 32 = ↑(z + z % 2 ^ 32 * q % 2 ^ 32 * p) * e.half ^ 32
  simpa [-Int.reducePow, mul_assoc, ← mul_pow, e.two_half, h.zero, mont] using this

theorem mont_lane {z : ℤ} (hz : 0 ≤ z ∧ z ≤ 2 ^ 59) : Lane (mont p q z) := by
  have := h.mem
  --> this : 2 ^ 27 ≤ p ∧ p < 2 ^ 28
  have := Int.mul_nonneg (a := z % 2 ^ 32 * q % 2 ^ 32) (b := p)
  --> this : 0 ≤ z % 2 ^ 32 * q % 2 ^ 32 → 0 ≤ p → 0 ≤ z % 2 ^ 32 * q % 2 ^ 32 * p
  have := @Int.mul_le_mul (z % 2 ^ 32 * q % 2 ^ 32) p (2 ^ 32) (2 ^ 28)
  --> this : z % 2 ^ 32 * q % 2 ^ 32 ≤ 2 ^ 32 → p ≤ 2 ^ 28 → 0 ≤ p → 0 ≤ 2 ^ 32 → z % 2 ^ 32 * q % 2 ^ 32 * p ≤ 2 ^ 32 * 2 ^ 28
  unfold Lane mont; /-> ⊢ 0 ≤ (z + z % 2 ^ 32 * q % 2 ^ 32 * p) / 2 ^ 32 ∧ (z + z % 2 ^ 32 * q % 2 ^ 32 * p) / 2 ^ 32 ≤ 3 * 2 ^ 27 -/ omega

theorem reduce (a b : ℤ) : Codes (e := e) (a % p + 2 ^ 32 * (b % p)) ⟨a * e.half ^ 32, b * e.half ^ 32⟩ :=
  have l (a : ℤ) : Lane (a % p) := by have := h.mem; have := @Int.emod_nonneg a p; have := @Int.emod_lt_of_pos a p; unfold Lane; /-> this✝¹ : 2 ^ 27 ≤ p ∧ p < 2 ^ 28;  this✝ : p ≠ 0 → 0 ≤ a % p;  this : 0 < p → a % p < p  ⊢ 0 ≤ a % p ∧ a % p ≤ 3 * 2 ^ 27 -/ omega
  ⟨_, _, rfl, l a, l b, by rw [h.mod, h.mod]⟩

theorem embed (ha : a = x.a) (hb : b = x.b) : Codes (embed p a b) x :=
  (h.reduce ..).to (by simp [-Int.reducePow, mul_assoc, ← mul_pow, e.two_half, ha, hb])

theorem mul : Codes v x → Codes w y → Codes (pmul p q v w) (x * y) := by
  rintro ⟨a, b, rfl, ha, hb, rfl⟩ ⟨c, d, rfl, hc, hd, rfl⟩
  --> h : Modulus e p q d✝;  a b : ℤ;  ha : Lane a;  hb : Lane b;  c d : ℤ;  hc : Lane c;  hd : Lane d
  --> ⊢ Codes (pmul p q (a + 2 ^ 32 * b) (c + 2 ^ 32 * d)) ({ a := ↑a * e.half ^ 32, b := ↑b * e.half ^ 32 } * { a := ↑c * e.half ^ 32, b := ↑d * e.half ^ 32 })
  have m {a b} (h : Lane a) (k : Lane b) := And.intro (mul_nonneg h.1 k.1) (mul_le_mul h.2 k.2 k.1 (by simp))
  --> m : ∀ {a b : ℤ}, Lane a → Lane b → 0 ≤ a * b ∧ a * b ≤ 3 * 2 ^ 27 * (3 * 2 ^ 27)
  have := m ha hc; have := m ha hd; have := m hb hc
  --> this✝¹ : 0 ≤ a * c ∧ a * c ≤ 3 * 2 ^ 27 * (3 * 2 ^ 27)
  --> this✝ : 0 ≤ a * d ∧ a * d ≤ 3 * 2 ^ 27 * (3 * 2 ^ 27)
  --> this : 0 ≤ b * c ∧ b * c ≤ 3 * 2 ^ 27 * (3 * 2 ^ 27)
  simp only [pmul, cross, ha.split, hc.split]
  --> ⊢ Codes (mont p q (a * c) + 2 ^ 32 * mont p q (a * d + b * c)) …
  exact ⟨_, _, rfl, h.mont_lane (by omega), h.mont_lane (by omega), by ext <;> simp [h.mont_eq] <;> ring⟩

theorem sum {f : ℕ → ℤ} {g : Fin 10 → Dual e.R} (k : ∀ y : Fin 10, Codes (f y) (g y)) : Codes (psum p f) (e.vars.model.dsum g) := by
  choose a b hf ha _ hg using k
  --> a b : Fin 10 → ℤ;  hf : ∀ (y : Fin 10), f ↑y = a y + 2 ^ 32 * b y;  ha : ∀ (y : Fin 10), Lane (a y)
  --> h✝ : ∀ (y : Fin 10), Lane (b y)
  --> hg : ∀ (y : Fin 10), g y = { a := ↑(a y) * e.half ^ 32, b := ↑(b y) * e.half ^ 32 }
  have := sum_nonneg (s := univ) fun y _ => (ha y).1
  --> this : 0 ≤ ∑ i, a i
  have : ∑ y, a y ≤ 10 * (3 * 2 ^ 27) := sum_le_sum fun y _ => (ha y).2
  refine (h.reduce ..).to ?_
  --> ⊢ { a := ↑((∑ y ∈ range (ZC.dyn 10), f y) % 2 ^ 32) * e.half ^ 32, b := ↑((∑ y ∈ range (ZC.dyn 10), f y) / 2 ^ 32) * e.half ^ 32 } = e.vars.model.dsum g
  simp only [ZC.dyn, sum_range, hf, sum_add_distrib, ← mul_sum]
  --> ⊢ { a := ↑((∑ x, a x + 2 ^ 32 * ∑ i, b i) % 2 ^ 32) * e.half ^ 32, b := ↑((∑ x, a x + 2 ^ 32 * ∑ i, b i) / 2 ^ 32) * e.half ^ 32 } = e.vars.model.dsum g
  rw [show _ % _ = ∑ y, a y by omega, show _ / _ = ∑ y, b y by omega]
  --> ⊢ { a := ↑(∑ y, a y) * e.half ^ 32, b := ↑(∑ y, b y) * e.half ^ 32 } = e.vars.model.dsum g
  simp [Model.dsum, hg, sum_mul]

theorem times {f : ℕ → ℤ} {g : ℕ → Dual e.R} {n N : ℕ} (ha : Codes a x) (hf : ∀ k < n, Codes (f k) (g k)) (l : n ≤ N := by omega) :
    Codes (times (pmul p q) a f n N) (x * ∏ k ∈ range n, g k) := by
  rw [← congrArg range (min_eq_left l)]
  --> ⊢ Codes (Circ.times (pmul p q) a f n N) (x * ∏ k ∈ range (min n N), g k)
  clear l
  induction N with
  --> ⊢ Codes (Circ.times (pmul p q) a f n 0) (x * ∏ k ∈ range (min n 0), g k)
  | zero => simpa [Circ.times]
  | succ N ih =>
    --> ih : Codes (Circ.times (pmul p q) a f n N) (x * ∏ k ∈ range (min n N), g k)
    --> ⊢ Codes (Circ.times (pmul p q) a f n (N + 1)) (x * ∏ k ∈ range (min n (N + 1)), g k)
    rw [Circ.times]
    --> ⊢ Codes (if N < n then pmul p q (Circ.times (pmul p q) a f n N) (f N) else Circ.times (pmul p q) a f n N) …
    split_ifs with l
    --> l : N < n
    --> ⊢ Codes (pmul p q (Circ.times (pmul p q) a f n N) (f N)) (x * ∏ k ∈ range (min n (N + 1)), g k)
    · simpa [l, l.le, prod_range_succ, mul_assoc] using h.mul ih (hf N l)
    --> l : ¬N < n  ⊢ Codes (Circ.times (pmul p q) a f n N) (x * ∏ k ∈ range (min n (N + 1)), g k)
    · rwa [min_eq_left (by omega)] at ih ⊢

end Modulus

end DP.Circ

end
end

section -- Circ.Test
/-! `lhs` computes the left side of the identity. -/

set_option autoImplicit false

noncomputable section

namespace DP.Circ
open Alg Finset Pit Chance

theorem nSets_eq {s : ℕ} (h : s < 4) : nSets s = 10 ^ (s + 2) := by interval_cases s <;> rfl

theorem prod_lt {M : Type} [CommMonoid M] {n : ℕ} (h : n ≤ 5) (f : ℕ → M) : ∏ b ∈ range n, f b = ∏ b : Fin 5 with b.1 < n, f b := by
  rw [prod_filter, ← prod_range fun b => if b < n then f b else 1, ← prod_filter]
  --> ⊢ ∏ b ∈ range n, f b = ∏ a ∈ range 5 with a < n, f a
  exact prod_congr (by ext; simp; omega) fun _ _ => rfl

open Classical in
theorem sum_sorted {R : Type} [AddCommMonoid R] {k n : ℕ} {F : (Fin k → Fin n) → R} (h : ∀ x, ¬x.Injective → F x = 0) :
    ∑ x, F x = ∑ x, ∑ π : Equiv.Perm _, if StrictMono x then F (x ∘ π) else 0 := by
  rw [sum_comm, eq_comm, sum_congr rfl fun π _ => ((Equiv.arrowCongr π (.refl _)).sum_comp _).symm, sum_comm]
  --> ⊢ (∑ y, ∑ x, if StrictMono ((x.arrowCongr (Equiv.refl (Fin n))) y) then F ((x.arrowCongr (Equiv.refl (Fin n))) y ∘ ⇑x) else 0) = ∑ x, F x
  refine sum_congr rfl fun x _ => ?_
  --> x : Fin k → Fin n;  x✝ : x ∈ univ
  --> ⊢ (∑ x_1, if StrictMono ((x_1.arrowCongr (Equiv.refl (Fin n))) x) then F ((x_1.arrowCongr (Equiv.refl (Fin n))) x ∘ ⇑x_1) else 0) = F x
  by_cases i : x.Injective
  --> i : Function.Injective x
  · have (π : Equiv.Perm _) : StrictMono (x ∘ π) ↔ π = Tuple.sort x := by
      rw [Tuple.eq_sort_iff, and_iff_left fun _ _ l e => (l.ne (π.injective (i e))).elim]
      --> ⊢ StrictMono (x ∘ ⇑π) ↔ Monotone (x ∘ ⇑π)
      exact ⟨(·.monotone), (·.strictMono_of_injective (i.comp π.injective))⟩
    simp [Equiv.arrowCongr, Function.comp_assoc, this, Function.Involutive.eq_iff Equiv.symm_symm]
  --> i : ¬Function.Injective x
  · simp [Equiv.arrowCongr, Function.comp_assoc, h x i]

def point (j : ℤ) (u a : ℕ) : Fin 10 := .ofNat _ (if a < j then u / 10 ^ a else u)

theorem point_eq {k : ℕ} (u : Fin (10 ^ k)) : finFunctionFinEquiv.symm u = fun a => point k u a.1 := by ext; /-> x✝ : Fin k  ⊢ ↑(finFunctionFinEquiv.symm u x✝) = ↑(point ↑k ↑u ↑x✝) -/ simp [point]

theorem sorted_iff {s : ℕ} (h : s < 4) (x : ℕ → Fin 10) : Sorted (s + 2) (x ·) ↔ StrictMono fun a : Fin (s + 2) => x a := by
  rw [Fin.strictMono_iff_lt_succ]; /-> ⊢ (Sorted (↑s + 2) fun x_1 => ↑(x x_1)) ↔ ∀ (i : Fin (s + 1)), x ↑i.castSucc < x ↑i.succ -/ interval_cases s <;> simp [Sorted, Fin.forall_fin_succ]

variable {e : Env} {p q j n v w : ℤ} {d : Draw} {i k : ℕ} {M F : ℕ → ℤ} {X : Fin 5 → Fin 10}

def elemIn (e : Env) (k : ℕ) (x y : Fin 10) : Dual e.R :=
  if k < 7 then (elemOf k).eval e.vars.model x y else if k = 8 then ⟨0, 1⟩ else .const (if k = 7 then e.vars.sig y else e.kap y)

def scalarIn (e : Env) (K : ℕ) (T : Term) : e.R := e.rho K T.order * (T.coef * (T.loops.map e.kap).prod)

theorem Codes.cross {x y : Dual e.R} (h : Codes v x) (k : Codes w y) : cross v w * e.half ^ 64 = (x * y).b := by
  simp [h.eq, k.eq, Circ.cross]; /-> ⊢ (↑(lo v) * ↑(hi w) + ↑(hi v) * ↑(lo w)) * e.half ^ 64 = ↑(lo v) * e.half ^ 32 * (↑(hi w) * e.half ^ 32) + ↑(hi v) * e.half ^ 32 * (↑(lo w) * e.half ^ 32) -/ ring

namespace Modulus
variable (h : Modulus e p q d) (x : ℕ → Fin 10) (y z : Fin 10)
include h

theorem element (l : k < 10) : Codes (element p d k y z) (elemIn e k y z) := by
  apply h.embed <;> simp only [push_cast, h.K, h.J, h.sig, h.kap, Vars.sigIf, Matrix.diagonal_apply_eq] <;> interval_cases k <;> rfl

theorem power (k : ℕ) (hn : 0 ≤ n := by first | apply (bits_mem ..).1 | rfl | exact Int.emod_nonneg _ (by simp))
    (l : k < 10 ∧ i = 100 * k + 10 * y + z := by simp) : Codes (power (powers p q d) n i) (elemIn e k y z ^ n.toNat) := by
  refine ZC.memoRec_induction (fun a v => ∀ n, a = 1000 * n + i → Codes v (elemIn e k y z ^ n)) (fun a T ih n _ => ?_) _ _ (by omega)
  --> hn : 0 ≤ n✝;  a : ℕ;  T : ℕ → ℤ
  --> ih : ∀ j < a, ∀ (n : ℕ), j = 1000 * n + i → Codes (T j) (elemIn e k y z ^ n);  n : ℕ
  --> x✝ : a = 1000 * n + i
  --> ⊢ Codes (if a / 1000 = 0 then Circ.embed p 1 0 else pmul p q (T (a - ZC.dyn 1000)) (Circ.element p d (a / 100 % 10) (a / 10 % 10) (a % 10))) (elemIn e k y z ^ n)
  obtain _ | n := n
  --> n : ℤ;  hn : 0 ≤ n;  x✝ : a = 1000 * 0 + i  ⊢ Codes … (elemIn e k y z ^ 0)
  · rw [if_pos (by omega)]; /-> ⊢ Codes (Circ.embed p 1 0) (elemIn e k y z ^ 0) -/ exact h.embed (by simp) (by simp)
  --> x✝ : a = 1000 * (n + 1) + i  ⊢ Codes … (elemIn e k y z ^ (n + 1))
  rw [if_neg (by omega), show a / 100 % 10 = k by omega, show a / 10 % 10 = y by omega, show a % 10 = z by omega]
  --> ⊢ Codes (pmul p q (T (a - ZC.dyn 1000)) (Circ.element p d k ↑y ↑z)) (elemIn e k y z ^ (n + 1))
  exact h.mul (ih (a - 1000) (by omega) n (by omega)) (h.element y z l.1)

variable [Ext]

theorem line (hn : 0 ≤ n) : Codes (lineAt (colours p q (powers p q d)) n y z) ((colour n).eval e.vars.model y z) := by
  rw [lineAt, colours, ZC.memo, show ((_ / 100 : ℕ) : ℤ) = n by omega]
  --> ⊢ Codes (Circ.times (pmul p q) (powers p q d 0) (fun k => Circ.power (powers p q d) (expo n k) (ZC.dyn 100 * k + (100 * n.toNat + (10 * ↑y + ↑z)) % 100)) 7 7) …
  refine (h.times (h.power (n := 0) (i := 0) 0 0 0) fun k _ => h.power y z k (l := by rw [ZC.dyn]; omega)).to ?_
  --> ⊢ elemIn e 0 0 0 ^ Int.toNat 0 * ∏ k ∈ range 7, elemIn e k y z ^ (expo n k).toNat = Line.eval e.vars.model (colour n) y z
  simp [-Elem.eval, Line.eval, colour, List.range_succ, prod_range_succ, elemIn, mul_assoc]

theorem weight (K : ℕ) (j t : ℤ) : Codes (weights p q d (powers p q d) K (coefId t).toNat) (.const (scalarIn e K (termOf j t))) := by
  rw [weights, ZC.memo, show ((coefId t).toNat % 2 ^ 20 : ℤ) = coefId t by unfold coefId bits; /-> ⊢ ↑(topWord t 2 / 2 ^ 32 % 2 ^ 20).toNat % 2 ^ 20 = topWord t 2 / 2 ^ 32 % 2 ^ 20 -/ omega]
  --> ⊢ Codes (have e := dict (coefId t) 0; pmul p q (Circ.embed p (rrho p d K (e % 32).toNat * (exactCoef e % p) % p) 0) (pmul p q (Circ.power (powers p q d) (bits e 5 3) 902) (Circ.power (powers p q d) (bits e 8 3) 904))) …
  refine (h.mul (h.embed (x := .const _) rfl Int.cast_zero) (h.mul (h.power 0 2 9 (i := 902)) (h.power 0 4 9 (i := 904)))).to ?_
  --> ⊢ Dual.const (IntCast.intCast (rrho p d K (dict (coefId t) 0 % 32).toNat * (exactCoef (dict (coefId t) 0) % p) % p)) * (elemIn e 9 0 2 ^ (bits (dict (coefId t) 0) 5 3).toNat * elemIn e 9 0 4 ^ (bits (dict (coefId t) 0) 8 3).toNat) = Dual.const (scalarIn e K (termOf j t))
  simp [scalarIn, h.mod, h.rho, elemIn, termOf, loopsOf, mul_assoc]

theorem mono (j : ℤ) (m : ℕ) :
    Codes (monos p q (powers p q d) (colours p q (powers p q d)) j (x ·) (10 * m + y)) (monoIn e.vars.model (x ·) (monoWord j m) y) := by
  simp only [monos, ZC.memo, show (10 * m + y) / 10 = m by omega, show (10 * m + y) % 10 = y by omega, monoIn]
  rw [if_congr (Q := ∀ i : Fin 5, x i ≠ y) (by simp [Fin.forall_fin_succ, Fin.val_inj]) rfl rfl]
  split
  --> h✝ : ∀ (i : Fin 5), x ↑i ≠ y
  --> ⊢ Codes (Circ.times (pmul p q) (Circ.power (powers p q d) (bits (monoWord j ↑m) 55 4) (ZC.dyn 700 + ↑y)) (fun a => lineAt (colours p q (powers p q d)) (bits (monoWord j ↑m) (11 * a) 11) ↑(x a) ↑y) 5 5) (Dual.const (e.vars.model.sig y ^ (bits (monoWord j ↑m) 55 4).toNat) * ∏ x_1, Line.eval e.vars.model (colour (monoColour (monoWord j ↑m) x_1)) (x ↑x_1) y)
  exacts [(h.times (h.power 0 y 7) fun a _ => h.line (x a) y (bits_mem ..).1).to (congrArg₂ _ (map_pow Dual.const ..).symm (prod_range _)), .zero]

theorem lines (hj : j ≤ 5) (l : ℕ) : Codes (lines p q (powers p q d) (colours p q (powers p q d)) j (x ·) l) (linesIn e.vars.model j (x ·) l) := by
  refine (h.times (h.power 0 0 8) fun b _ => h.times (h.power 0 (x b) 7) fun a _ => h.line (x a) (x b) (Int.emod_nonneg _ (by simp))).to (congrArg _ ?_)
  --> ⊢ ∏ k ∈ range j.toNat, elemIn e 7 0 (x k) ^ (linesAt j ↑l ↑k ↑k).toNat * ∏ k_1 ∈ range k, Line.eval e.vars.model (colour (linesField j (↑l) (1 + ↑k * (↑k + 1) / 2 + ↑k_1) % 2 ^ 11)) (x k_1) (x k) = ∏ b with ↑↑b < j, Dual.const (e.vars.model.sig ((fun x_1 => x ↑x_1) b) ^ (linesAt j ↑l ↑↑b ↑↑b).toNat) * ∏ a with a < b, Line.eval e.vars.model (colour (linesAt j ↑l ↑↑a ↑↑b)) ((fun x_1 => x ↑x_1) a) ((fun x_1 => x ↑x_1) b)
  rw [prod_lt (by omega)]
  --> ⊢ ∏ b with ↑b < j.toNat, elemIn e 7 0 (x ↑b) ^ (linesAt j ↑l ↑↑b ↑↑b).toNat * ∏ k ∈ range ↑b, Line.eval e.vars.model (colour (linesField j (↑l) (1 + ↑↑b * (↑↑b + 1) / 2 + ↑k) % 2 ^ 11)) (x k) (x ↑b) = …
  exact prod_congr (by simp) fun b _ => congrArg₂ _ (map_pow Dual.const ..).symm (prod_lt b.2.le _)

theorem top {L S : ℕ → ℤ} (hL : ∀ l, Codes (L l) (linesIn e.vars.model j X l)) (hS : ∀ n, Codes (S n) (e.vars.model.dsum (nodeIn e.vars.model j X n)))
    (t : ℤ) : topSum p q (powers p q d) j L S t * e.half ^ 64 = ∑ g ∈ range (nPerms j).toNat, (itemIn e.vars.model j X t g).b := by
  have a {f : ℕ → ℤ} {g : ℤ → Dual e.R} (h : ∀ n, Codes (f n) (g n)) {r p : ℤ} : Codes (f (act r p).toNat) (g (act r p)) :=
    (h _).to (congrArg g (by unfold act; /-> h✝ : Modulus e p✝ q d;  f : ℕ → ℤ;  g : ℤ → Dual e.R;  h : ∀ (n : ℕ), Codes (f n) (g ↑n);  r : ℤ  ⊢ ↑((r + cell (2 ^ 19 + 128 * bits r 20 12 + p % 128) % 2 ^ 20) % 2 ^ 20).toNat = (r + cell (2 ^ 19 + 128 * bits r 20 12 + p % 128) % 2 ^ 20) % 2 ^ 20 -/ omega))
  replace hS := @a _ (e.vars.model.dsum <| nodeIn e.vars.model j X ·) hS
  --> hS : ∀ {r p : ℤ}, Codes (S (act r p).toNat) (e.vars.model.dsum (nodeIn e.vars.model j X (act r p)))
  rw [topSum, Int.cast_sum, sum_mul]
  --> ⊢ ∑ i ∈ range (nPerms j).toNat, ↑(cross (L (linesId t ↑i).toNat) (if (nLeaves t).toNat = 0 then powers p q d 0 else Circ.times (pmul p q) (S (leafId t (↑i) 0).toNat) (fun i_1 => S (leafId t (↑i) (i_1 + 1)).toNat) ((nLeaves t).toNat - 1) 2)) * e.half ^ 64 = …
  refine sum_congr rfl fun g _ => (a hL).cross ?_
  --> g : ℕ;  x✝ : g ∈ range (nPerms j).toNat
  --> ⊢ Codes (if (nLeaves t).toNat = 0 then powers p q d 0 else Circ.times (pmul p q) (S (leafId t (↑g) 0).toNat) (fun i => S (leafId t (↑g) (i + 1)).toNat) ((nLeaves t).toNat - 1) 2) (∏ i ∈ range (nLeaves t).toNat, e.vars.model.dsum (nodeIn e.vars.model j X (leafId t (↑g) i)))
  have : (nLeaves t).toNat ≤ 3 := by unfold nLeaves bits; /-> ⊢ (topWord t 0 / 2 ^ 61 % 2 ^ 2).toNat ≤ 3 -/ omega
  cases _e : (nLeaves t).toNat
  --> _e : (nLeaves t).toNat = 0
  --> ⊢ Codes (if 0 = 0 then powers p q d 0 else Circ.times (pmul p q) (S (leafId t (↑g) 0).toNat) … (0 - 1) 2) (∏ i ∈ range 0, …)
  exacts [h.power (n := 0) (i := 0) 0 0 0, (h.times hS fun _ _ => hS).to ((mul_comm ..).trans (prod_range_succ' (e.vars.model.dsum <| nodeIn _ j X <| leafId t g ·) _).symm)]

variable (ok : Ok) (hM : ∀ (y : Fin 10) (m : ℕ), Codes (M (10 * m + y)) (monoIn e.vars.model X (monoWord j m) y))
include ok hM

theorem node (hF : ∀ i < nKids j n, Codes (F (20 * (kidOf j n i).toNat + 10 + y)) (convIn e.vars.model j X (kidOf j n i) y)) :
    Codes (nodeAt p q j M F n y) (nodeIn e.vars.model j X n y) := by
  have m := hM y (nodeMono (nodeWord j n)).toNat
  --> m : Codes (M (10 * (nodeMono (nodeWord j n)).toNat + ↑y)) (monoIn e.vars.model X (monoWord j ↑(nodeMono (nodeWord j n)).toNat) y)
  rw [Int.toNat_of_nonneg (a := nodeMono _) (bits_mem ..).1] at m
  --> m : Codes … (monoIn e.vars.model X (monoWord j (nodeMono (nodeWord j n))) y)
  rw [ok.node_five, nodeAt]
  --> ⊢ Codes (if M (10 * (nodeMono (nodeWord j n)).toNat + ↑y) = 0 then 0 else Circ.times (pmul p q) (M (10 * (nodeMono (nodeWord j n)).toNat + ↑y)) (fun k => F (20 * (kidOf j n k).toNat + 10 + ↑y)) (nKids j n) 3) (monoIn e.vars.model X (monoOf j n) y * ∏ i ∈ range (nKids j n), convIn e.vars.model j X (kidOf j n i) y)
  split_ifs with z
  --> z : M (10 * (nodeMono (nodeWord j n)).toNat + ↑y) = 0  ⊢ Codes 0 …
  exacts [Codes.zero.to (by ext <;> simp [monoOf, m.eq, z, lo, hi]), h.times m hF (by unfold nKids arity bits; /-> z : ¬M (10 * (nodeMono (nodeWord j n)).toNat + ↑y) = 0  ⊢ (nodeWord j n / 2 ^ 56 % 2 ^ 2).toNat ≤ 3 -/ omega)]

theorem conv {c : ℤ} (hc : 0 ≤ c ∧ c < 2 ^ 14) :
    Codes (convs p q (colours p q (powers p q d)) j M (20 * c.toNat + 10 + y)) (convIn e.vars.model j X c y) := by
  refine (ZC.memoRec_induction (fun i v => ∀ (c : ℤ) (y : Fin 10), 0 ≤ c ∧ c < 2 ^ 14 → (i = 20 * c.toNat + y →
    Codes v (nodeIn e.vars.model j X (convNode j c) y)) ∧ (i = 20 * c.toNat + 10 + y → Codes v (convIn e.vars.model j X c y)))
    (fun i F ih c y hc => ?_) _ c y hc).2 rfl
  --> hc✝ : 0 ≤ c✝ ∧ c✝ < 2 ^ 14;  i : ℕ;  F : ℕ → ℤ
  --> ih : ∀ j_1 < i, ∀ (c : ℤ) (y : Fin 10), 0 ≤ c ∧ c < 2 ^ 14 → (j_1 = 20 * c.toNat + ↑y → Codes (F j_1) (nodeIn e.vars.model j X (convNode j c) y)) ∧ (j_1 = 20 * c.toNat + 10 + ↑y → Codes (F j_1) (convIn e.vars.model j X c y))
  --> ⊢ (long)
  lift c to ℕ using hc.1
  --> c : ℕ;  hc : 0 ≤ ↑c ∧ ↑c < 2 ^ 14  ⊢ (long)
  constructor <;> intro <;> simp only [show i / 20 % 2 ^ 14 = c by omega, show i % 10 = y by omega]
  --> a✝ : i = 20 * (↑c).toNat + ↑y
  --> ⊢ Codes (if i % 20 < 10 then nodeAt p q j M F (convNode j ↑c) ↑y else psum p fun z => pmul p q (lineAt (colours p q (powers p q d)) (convColour j ↑c) (↑y) z) (F (20 * c + z))) (nodeIn e.vars.model j X (convNode j ↑c) y)
  · rw [if_pos (by omega)]
    --> ⊢ Codes (nodeAt p q j M F (convNode j ↑c) ↑y) (nodeIn e.vars.model j X (convNode j ↑c) y)
    refine h.node y ok hM fun a l => (ih _ ?_ _ y (kid_mem ..)).2 rfl
    --> a : ℕ;  l : a < nKids j (convNode j ↑c)  ⊢ 20 * (kidOf j (convNode j ↑c) a).toNat + 10 + ↑y < i
    have := (ok.convOk j c).2.2.1 a l; have : 0 ≤ kidOf j (convNode j c) a := (kid_mem ..).1; omega
  --> a✝ : i = 20 * (↑c).toNat + 10 + ↑y
  --> ⊢ Codes (if i % 20 < 10 then nodeAt p q j M F (convNode j ↑c) ↑y else psum p fun z => pmul p q (lineAt (colours p q (powers p q d)) (convColour j ↑c) (↑y) z) (F (20 * c + z))) (convIn e.vars.model j X (↑c) y)
  · rw [if_neg (by omega)]
    --> ⊢ Codes (psum p …) (convIn e.vars.model j X (↑c) y)
    exact h.sum fun z => h.mul (h.line y z (bits_mem ..).1) ((ih _ (by omega) c z hc).1 rfl)

theorem root (n : ℕ) : Codes (roots p q j M (convs p q (colours p q (powers p q d)) j M) n) (e.vars.model.dsum (nodeIn e.vars.model j X n)) := 
  h.sum fun y => h.node y ok hM fun _ _ => h.conv y ok hM (kid_mem ..)

omit hM

theorem set (hj : j ≤ 5) (K : ℕ) (s : ℤ) : let P := powers p q d
    setSum p q P (colours p q P) (weights p q d P K) j (x ·) s = ∑ t ∈ sector s,
      scalarIn e K (termOf j t) * ∑ g ∈ range (nPerms j).toNat, (itemIn e.vars.model j (x ·) t g).b := by
  simp only [setSum, h.mont_eq, push_cast, sum_mul, sector, Int.Ico_eq_finset_map, sum_map, ← h.top (h.lines x hj) (h.root ok (h.mono x · j))]
  refine sum_congr rfl fun i _ => .trans ?_ (congrArg (Dual.a · * _) (h.weight K j (secStart s + i)).eq.symm)
  --> i : ℕ;  x✝ : i ∈ range (secStart (s + 1) - secStart s).toNat  ⊢ (long)
  simp; ring

theorem lhs (K : ℕ) : ∑ i ∈ range 15, (lhs K p d i : e.R) = e.lhs circuit K := by
  classical
  replace h : Modulus e p (newton p 5) d := ⟨h.1, newton_dvd h.odd 5 le_rfl⟩
  simp only [Circ.lhs, h.mod, Int.cast_sum, Int.cast_ite, Int.cast_zero, and_comm (b := owner _ = _), ite_and (_ = _)]
  --> ⊢ (∑ x ∈ range 15, ∑ x_1 ∈ range (ZC.dyn 4), ∑ x_2 ∈ range (nSets x_1), if owner (digit (↑x_1 + 2) x_2) = x then if Sorted (↑x_1 + 2) (digit (↑x_1 + 2) x_2) then ↑(setSum p (newton p 5) (powers p (newton p 5) d) (colours p (newton p 5) (powers p (newton p 5) d)) (weights p (newton p 5) d (powers p (newton p 5) d) K) (↑x_1 + 2) (digit (↑x_1 + 2) x_2) ↑x_1) else 0 else 0) = e.lhs circuit K
  rw [Env.lhs, sum_circuit, sum_comm]
  refine sum_congr rfl fun s l => ?_
  --> s : ℕ;  l : s ∈ range 4
  --> ⊢ (∑ x ∈ range 15, ∑ x_1 ∈ range (nSets s), if owner (digit (↑s + 2) x_1) = x then if Sorted (↑s + 2) (digit (↑s + 2) x_1) then ↑(setSum p (newton p 5) (powers p (newton p 5) d) … … (↑s + 2) (digit (↑s + 2) x_1) ↑s) else 0 else 0) = ∑ t ∈ sector ↑s, e.rho K (termOf (secJ ↑s) t).order * (↑(termOf (secJ ↑s) t).coef * (List.map e.kap (termOf (secJ ↑s) t).loops).prod) * e.vars.top (termOf (secJ ↑s) t).top
  replace l : s < 4 := mem_range.1 l
  have hj : secJ s = s + 2 := by unfold secJ; /-> ⊢ (if ↑s < 4 then ↑s % 4 + 2 else 2) = ↑s + 2 -/ omega
  obtain ⟨π, hπ⟩ := @perm_equiv (s + 2) (by omega)
  --> π : Fin (s + 2).factorial ≃ Equiv.Perm (Fin (s + 2))
  --> hπ : ∀ (p : Fin (s + 2).factorial), perm ↑↑p = Fin.castLE ⋯ ∘ ⇑(π p)
  have := fun u => h.set (j := s + 2) (point (s + 2) u) ok (by omega) K s
  --> this : ∀ (u : ℕ), have P := powers p (newton p 5) d; ↑(setSum p (newton p 5) P (colours p (newton p 5) P) (weights p (newton p 5) d P K) (↑s + 2) (fun x => ↑(point (↑s + 2) u x)) ↑s) = ∑ t ∈ sector ↑s, scalarIn e K (termOf (↑s + 2) t) * ∑ g ∈ range (nPerms (↑s + 2)).toNat, (itemIn e.vars.model (↑s + 2) (fun x => point (↑s + 2) u ↑x) t ↑g).b
  rw [sum_comm, nSets_eq l]
  --> ⊢ (∑ y ∈ range (10 ^ (s + 2)), ∑ x ∈ range 15, if owner (digit (↑s + 2) y) = x then if Sorted (↑s + 2) (digit (↑s + 2) y) then ↑(setSum p (newton p 5) (powers p (newton p 5) d) … … (↑s + 2) (digit (↑s + 2) y) ↑s) else 0 else 0) = …
  simp only [sum_ite_eq, mem_range, owner, Nat.mod_lt, Nat.ofNat_pos, if_true, show digit = (point · · · |>.1) from rfl, this, ← sum_filter]
  --> ⊢ ∑ a ∈ range (10 ^ (s + 2)) with Sorted (↑s + 2) fun x3 => ↑(point (↑s + 2) a x3), ∑ t ∈ sector ↑s, scalarIn e K (termOf (↑s + 2) t) * ∑ g ∈ range (nPerms (↑s + 2)).toNat, (itemIn e.vars.model (↑s + 2) (fun x => point (↑s + 2) a ↑x) t ↑g).b = …
  rw [sum_comm]
  --> ⊢ ∑ y ∈ sector ↑s, ∑ x ∈ range (10 ^ (s + 2)) with Sorted (↑s + 2) fun x3 => ↑(point (↑s + 2) x x3), scalarIn e K (termOf (↑s + 2) y) * ∑ g ∈ range (nPerms (↑s + 2)).toNat, (itemIn e.vars.model (↑s + 2) (fun x_1 => point (↑s + 2) x ↑x_1) y ↑g).b = …
  refine sum_congr rfl fun t m => (mul_sum ..).symm.trans (congrArg _ ?_)
  --> t : ℤ;  m : t ∈ sector ↑s
  --> ⊢ ∑ i ∈ range (10 ^ (s + 2)) with Sorted (↑s + 2) fun x3 => ↑(point (↑s + 2) i x3), ∑ g ∈ range (nPerms (↑s + 2)).toNat, (itemIn e.vars.model (↑s + 2) (fun x => point (↑s + 2) i ↑x) t ↑g).b = e.vars.top (termOf (secJ ↑s) t).top
  have item (x g hg) := ok.top_item (M := e.vars.model) (x := x) (p := g) (inSec m) hg ⟨e.vars.K_comm, e.vars.J_comm⟩
  --> item : ∀ (x : Fin 5 → Fin 10) (g : ℤ), 0 ≤ g ∧ g < nPerms (secJ ↑s) → Padded (secJ ↑s) x → Top.eval e.vars.model (x ∘ perm g) (topOf (secJ ↑s) t) = itemIn e.vars.model (secJ ↑s) x t g
  rw [hj, nPerms_fact (by omega)] at item ⊢
  --> item : ∀ (x : Fin 5 → Fin 10) (g : ℤ), 0 ≤ g ∧ g < ↑(↑s + 2).toNat.factorial → Padded (↑s + 2) x → Top.eval e.vars.model (x ∘ perm g) (topOf (↑s + 2) t) = itemIn e.vars.model (↑s + 2) x t g
  --> ⊢ ∑ i ∈ range (10 ^ (s + 2)) with …, ∑ g ∈ range (↑(↑s + 2).toNat.factorial).toNat, … = e.vars.top (termOf (↑s + 2) t).top
  refine .trans ?_ (sum_sorted (k := s + 2) fun x n => congrArg Dual.b (if_neg n)).symm
  --> ⊢ … = ∑ x, ∑ π, if StrictMono x then (Top.eval e.vars.model (x ∘ ⇑π) (termOf (↑s + 2) t).top).b else 0
  rw [sum_filter, sum_range, ← finFunctionFinEquiv.symm.sum_comp]
  --> ⊢ (∑ i, if Sorted (↑s + 2) fun x3 => ↑(point (↑s + 2) (↑i) x3) then ∑ g ∈ …, (itemIn e.vars.model (↑s + 2) (fun x => point (↑s + 2) ↑i ↑x) t ↑g).b else 0) = ∑ i, ∑ π, if StrictMono (finFunctionFinEquiv.symm i) then (Top.eval e.vars.model (finFunctionFinEquiv.symm i ∘ ⇑π) (termOf (↑s + 2) t).top).b else 0
  refine sum_congr rfl fun u _ => ?_
  --> u : Fin (10 ^ (s + 2));  x✝ : u ∈ univ
  --> ⊢ (if Sorted (↑s + 2) fun x3 => ↑(point (↑s + 2) (↑u) x3) then ∑ g ∈ …, (itemIn e.vars.model (↑s + 2) (fun x => point (↑s + 2) ↑u ↑x) t ↑g).b else 0) = ∑ π, if StrictMono (finFunctionFinEquiv.symm u) then (Top.eval e.vars.model (finFunctionFinEquiv.symm u ∘ ⇑π) (termOf (↑s + 2) t).top).b else 0
  rw [sum_ite_irrel, sum_const_zero, point_eq, Nat.cast_add, Nat.cast_ofNat, sum_range, ← π.sum_comp]
  --> ⊢ (if … then ∑ i, (itemIn e.vars.model (↑s + 2) (fun x => point (↑s + 2) ↑u ↑x) t ↑↑i).b else 0) = if StrictMono fun a => point (↑s + 2) ↑u ↑a then ∑ i, (Top.eval e.vars.model ((fun a => point (↑s + 2) ↑u ↑a) ∘ ⇑(π i)) (termOf (↑s + 2) t).top).b else 0
  refine if_ctx_congr (sorted_iff l _) (fun o => sum_congr rfl fun g _ => ?_) fun _ => rfl
  --> o : StrictMono fun a => point (↑s + 2) ↑u ↑a;  g : Fin (↑(↑s + 2).toNat.factorial).toNat
  --> x✝ : g ∈ univ
  --> ⊢ (itemIn e.vars.model (↑s + 2) (fun x => point (↑s + 2) ↑u ↑x) t ↑↑g).b = (Top.eval e.vars.model ((fun a => point (↑s + 2) ↑u ↑a) ∘ ⇑(π g)) (termOf (↑s + 2) t).top).b
  rw [← item (point (s + 2) u ·) g ⟨by omega, Nat.cast_lt.2 g.2⟩ ⟨fun a b _ _ e => Fin.ext (Fin.mk.inj (o.injective (a₁ := ⟨a, by omega⟩) (a₂ := ⟨b, by omega⟩) e)),
    fun a l => by simp [point, l.not_gt]⟩]
  --> ⊢ (Top.eval e.vars.model ((fun x => point (↑s + 2) ↑u ↑x) ∘ perm ↑↑g) (topOf (↑s + 2) t)).b = …
  rw [show @perm (s + 2 : ℤ).toNat g = _ from hπ g]
  --> ⊢ (Top.eval e.vars.model ((fun x => point (↑s + 2) ↑u ↑x) ∘ Fin.castLE ⋯ ∘ ⇑(π g)) (topOf (↑s + 2) t)).b = …
  exact congrArg Dual.b (congrArg _ rfl)

end Modulus

variable [Ext]

theorem Ok.tame (h : Ok) : Tame circuit := by
  refine ⟨?_, forall_circuit fun s t m => ⟨(h.top_good m).1.size, (h.top_good m).2, ?_⟩⟩
  --> ⊢ List.length circuit ≤ 2 ^ 32
  · simp [circuit, List.range_succ, sector, secStart]; /-> ⊢ (cell 1 % 8388608 - cell 0 % 8388608).toNat + ((cell 2 % 8388608 - cell 1 % 8388608).toNat + ((cell 3 % 8388608 - cell 2 % 8388608).toNat + (cell 4 % 8388608 - cell 3 % 8388608).toNat)) ≤ 4294967296 -/ omega
  --> s t : ℤ;  m : InSec s t
  --> ⊢ |(termOf (secJ s) t).coef| ≤ 2 ^ 64 ∧ (termOf (secJ s) t).loops.length ≤ 16
  · simp [termOf, exactCoef, loopsOf, bits, abs_le]; /-> ⊢ (281474976710656 ≤ dict (coefId t) 0 / 2048 % 562949953421312 + 18446744073709551616 ∧ dict (coefId t) 0 / 2048 % 562949953421312 ≤ 18447025548686262272) ∧ (dict (coefId t) 0 / 32 % 8).toNat + (dict (coefId t) 0 / 256 % 8).toNat ≤ 16 -/ omega

theorem Ok.holds (h : Ok) {K s : ℕ} {Q : Draw → Prop} (hK : K ≤ 10) (hQ : 1 / 10 ^ 9 < law.real {d | Q d})
    (H : ∀ d, Q d → testFaults (part d s) K = 0) (hk : k ≤ K) : circuit.Holds (2 * k + 1) :=
  holds_of_test h.tame hK (fun _ _ _ f => Modulus.lhs ⟨f, newton_dvd f.odd 5 le_rfl⟩ h K) hQ (by simpa only [testFaults, min_eq_left hK] using H) hk

end DP.Circ

end
end

section -- Circ.Sum
/-! From the sectors to the moments. Circ/Demo/Main.lean shows how to get the hypotheses from `Facts`. -/

set_option autoImplicit false

noncomputable section

namespace DP.Circ
open Alg Finset

/-- Nearly `secValue s`, for `4 ≤ s`. -/
def target (s : ℕ) : ℝ := (-1) ^ s * guess (s / 2 * 2 + 1) / 4 ^ (s / 2 * 2 + 1)

theorem target_eq (s : ℕ) : target s =
    let n := s / 2 * 2 + 1; (-1) ^ s * (if n = 5 then 0.3718327157 else if n = 7 then 1.10817074 else if n = 9 then 2.6446005 else 0) / 4 ^ n := by
  simp only [target, guess, apply_ite Rat.cast, push_cast]

theorem base_eq (k : ℕ) : (base k : ℝ) = tangent (11 * k) / 1152921504606846976 - 1 := by norm_num [base]

abbrev known (K : ℕ) (wt : ℕ → ℝ) : Known := ⟨fun n => ∑ i ∈ range (K + 1),
  wt i * if n % 2 = 1 ∧ 5 ≤ n ∧ n ≤ 2 * i + 1 then (tangent (11 * i + n / 2) : ℝ) / 1152921504606846976 - 1 else 0⟩

variable [Ext]

/-- The assertion of reals.txt. -/
def Checked (K : ℕ) (wt : ℕ → ℝ) : Prop := (4 ≤ K ∧ K ≤ 10) ∧ (∀ i < K + 1, |wt i * 3 ^ (2 * i + 1)| ≤ 2) ∧
  ∀ i < Ext.circ 14, letI a := Ext.circ 15 % 33554432 + 2 * i; @coefError (known K wt) (Ext.circ a) (Ext.circ (a + 1)) ≤ 1

def content (t : ℤ) := (leafRef t 0, linesRef t, leafRef t 1, leafRef t 2, nLeaves t, dict (coefId t) 0)

theorem copies_eq (s t : ℤ) : copies s t = #{u ∈ sector s | content u = content t} := by
  simp [copies, count, sector, Int.Ico_eq_finset_map, filter_map, When, content, Function.comp_def, and_assoc, -not_and]

theorem termOf_congr {t u : ℤ} (h : content u = content t) : termOf 2 u = termOf 2 t ∧ order u = order t := by
  simp only [content, Prod.mk.injEq] at h
  --> h : leafRef u 0 = leafRef t 0 ∧ linesRef u = linesRef t ∧ leafRef u 1 = leafRef t 1 ∧ leafRef u 2 = leafRef t 2 ∧ nLeaves u = nLeaves t ∧ dict (coefId u) 0 = dict (coefId t) 0
  simp only [termOf, topOf, order, h, and_true]
  rw [List.map_congr_left fun i m => ?_]
  --> i : ℕ;  m : i ∈ List.range (nLeaves t).toNat
  --> ⊢ tree (Int.toNat 2) 2 (leafRef u i) = tree (Int.toNat 2) 2 (leafRef t i)
  obtain rfl | rfl | rfl : i = 0 ∨ i = 1 ∨ i = 2 := by rw [List.mem_range, nLeaves, bits] at m; /-> m : i < (topWord t 0 / 2 ^ 61 % 2 ^ 2).toNat -/ omega
  --> ⊢ tree (Int.toNat 2) 2 (leafRef u 0) = tree (Int.toNat 2) 2 (leafRef t 0)
  all_goals simp only [h]

theorem Ok.sum_copies (h : Ok) {s : ℕ} (hs : 4 ≤ s ∧ s < 10) (f : ℕ → Term → ℝ) : ∑ t ∈ sector s, f (termOf 2 t).order (termOf 2 t) =
    (circuit.map fun T => if T.order = s / 2 * 2 + 1 then f (s / 2 * 2 + 1) T else 0).sum := by
  have c {s : ℕ} {t : ℤ} (m : t ∈ sector s) (l : s < 10 := by omega) := (h.top (inSec m)).2.2.1
  --> c : ∀ {s : ℕ} {t : ℤ}, t ∈ sector ↑s → autoParam (s < 10) sum_copies._auto_1_1 → Copied (↑s) t
  simp only [Copied, When, ite_eq_right_iff, ite_eq_left_iff, one_ne_zero, imp_false, not_not, all_iff, copies_eq, Nat.cast_eq_one] at c
  --> c : ∀ {s : ℕ} {t : ℤ}, t ∈ sector ↑s → … → (↑s = 0 ∨ ↑s < 4 ∧ 9 < order t ∨ 4 ≤ ↑s ∧ order t = ↑s / 2 * 2 + 1) ∧ (order t ≤ 9 → ∀ (i : ℤ), 0 ≤ i ∧ i < 2 → #({u ∈ sector (if ↑s = 0 then order t - i else 0) | content u = content t}) = 1)
  have o (j t : ℤ) : (termOf j t).order = order t := by simp [termOf, order, Int.emod_nonneg]
  rw [sum_circuit, sum_eq_single_of_mem 0 (by simp) fun r l _ => sum_eq_zero fun t m => if_neg <| by
    --> r : ℕ;  l : r ∈ range 4;  x✝ : r ≠ 0;  t : ℤ;  m : t ∈ sector ↑r
    --> ⊢ ¬(termOf (secJ ↑r) t).order = s / 2 * 2 + 1
    rw [mem_range] at l; have := (c m (by omega)).1; have := o (secJ r) t; /-> l : r < 4;  this✝ : ↑r = 0 ∨ ↑r < 4 ∧ 9 < order t ∨ 4 ≤ ↑r ∧ order t = ↑r / 2 * 2 + 1;  this : ↑(termOf (secJ ↑r) t).order = order t -/ omega]
  --> ⊢ … = ∑ x ∈ sector ↑0, if (termOf (secJ ↑0) x).order = s / 2 * 2 + 1 then f (s / 2 * 2 + 1) (termOf (secJ ↑0) x) else 0
  trans ∑ t ∈ sector s, ∑ u ∈ sector 0 with content u = content t, f (termOf 2 t).order (termOf 2 t)
  --> ⊢ … = ∑ t ∈ sector ↑s, ∑ u ∈ sector 0 with content u = content t, f (termOf 2 t).order (termOf 2 t)
  · refine sum_congr rfl fun t m => ?_
    --> t : ℤ;  m : t ∈ sector ↑s  ⊢ f (termOf 2 t).order (termOf 2 t) = …
    obtain ⟨a, b⟩ := c m hs.2
    --> a : ↑s = 0 ∨ ↑s < 4 ∧ 9 < order t ∨ 4 ≤ ↑s ∧ order t = ↑s / 2 * 2 + 1
    --> b : order t ≤ 9 → ∀ (i : ℤ), 0 ≤ i ∧ i < 2 → #({u ∈ sector (if ↑s = 0 then order t - i else 0) | content u = content t}) = 1
    specialize b (by omega) 0 (by omega)
    --> b : #({u ∈ sector (if ↑s = 0 then order t - 0 else 0) | content u = content t}) = 1
    rw [if_neg (by omega)] at b
    --> b : #({u ∈ sector 0 | content u = content t}) = 1
    rw [sum_const, b, one_smul]
  --> ⊢ ∑ t ∈ sector ↑s, ∑ u ∈ sector 0 with content u = content t, f (termOf 2 t).order (termOf 2 t) = …
  rw [sum_comm' (t' := sector (0 : ℕ)) (s' := fun u => {t ∈ sector s | content t = content u}) (by simp; /-> ⊢ ∀ (x y : ℤ), x ∈ sector ↑s ∧ y ∈ sector 0 ∧ content y = content x ↔ (x ∈ sector ↑s ∧ content x = content y) ∧ y ∈ sector 0 -/ tauto)]
  --> ⊢ ∑ y ∈ sector ↑0, ∑ x ∈ sector ↑s with content x = content y, f (termOf 2 x).order (termOf 2 x) = …
  refine sum_congr rfl fun u m => ?_
  --> u : ℤ;  m : u ∈ sector ↑0
  --> ⊢ ∑ x ∈ sector ↑s with content x = content u, f (termOf 2 x).order (termOf 2 x) = if (termOf (secJ ↑0) u).order = s / 2 * 2 + 1 then f (s / 2 * 2 + 1) (termOf (secJ ↑0) u) else 0
  rw [sum_congr rfl fun t m => by rw [(termOf_congr (mem_filter.1 m).2).1], sum_const, show secJ (0 : ℕ) = 2 from rfl]
  --> ⊢ #({t ∈ sector ↑s | content t = content u}) • f (termOf 2 u).order (termOf 2 u) = if (termOf 2 u).order = s / 2 * 2 + 1 then f (s / 2 * 2 + 1) (termOf 2 u) else 0
  have := o 2 u
  --> this : ↑(termOf 2 u).order = order u
  split_ifs with e
  --> e : (termOf 2 u).order = s / 2 * 2 + 1  ⊢ … = f (s / 2 * 2 + 1) (termOf 2 u)
  · have b := (c m (by omega)).2 (by omega) (order u - s) (by omega)
    --> b : #({u_1 ∈ sector (if ↑0 = 0 then order u - (order u - ↑s) else 0) | content u_1 = content u}) = 1
    simp at b; /-> b : #({u_1 ∈ sector ↑s | content u_1 = content u}) = 1 -/ rw [b, e, one_smul]
  --> e : ¬(termOf 2 u).order = s / 2 * 2 + 1
  --> ⊢ #({t ∈ sector ↑s | content t = content u}) • f (termOf 2 u).order (termOf 2 u) = 0
  · rw [filter_false_of_mem fun t m e => by have := (termOf_congr e).2; have := (c m hs.2).1; omega]; /-> ⊢ #∅ • f (termOf 2 u).order (termOf 2 u) = 0 -/ simp

variable [Known]

structure Holds (K : ℕ) (wt : ℕ → ℝ) : Prop where
  le : 4 ≤ K ∧ K ≤ 10
  small : ∀ i ≤ K, |wt i * 3 ^ (2 * i + 1)| ≤ 2
  lam : Known.lam = fun n => ∑ i ∈ range (K + 1), wt i * Alg.lin i n
  holds : ∀ k ≤ K, circuit.Holds (2 * k + 1)

omit [Known] in
theorem Checked.holds {K s : ℕ} {wt : ℕ → ℝ} {Q : Chance.Draw → Prop} (c : Checked K wt) (h : Ok) (hQ : 1 / 10 ^ 9 < Chance.law.real {d | Q d})
    (H : ∀ d, Q d → testFaults (Chance.part d s) K = 0) : @CoefOk _ (known K wt) ∧ @Holds _ (known K wt) K wt :=
  letI := known K wt
  ⟨⟨c.2.2⟩, c.1, fun i _ => c.2.1 i (by omega), funext fun _ => sum_congr rfl (by norm_num [Alg.lin, apply_ite Rat.cast]), fun _ => h.holds c.1.2 hQ H⟩

/-- `η = 1e-12` costs `0.02 L`. -/
theorem sum_mom_le {K : ℕ} {wt : ℕ → ℝ} (h : Ok) (hc : CoefOk) (hh : Holds K wt)
    (fin : ∀ s t, InSec s t → (topOf (secJ s) t).absValue ≠ ⊤) {η : ℝ} (hη : ∀ s : ℕ, 4 ≤ s → s < 10 → secValue s ≤ target s + η) :
    ∑ k ∈ range (K + 1), wt k * Rem.mom (2 * k + 1) ≤
      ∑ k ∈ range (K + 1), wt k * base k + (3e-5 * η + 18 * η ^ 2 + 2e-18) + ∑ s ∈ range 4, secValue s := by
  have v : circuit.Valid K := ⟨forall_circuit fun _ _ => h.top_ok, forall_circuit fin, fun k _ => hh.holds k⟩
  have l := hh.le
  --> l : 4 ≤ K ∧ K ≤ 10
  have a (s : ℕ) (hs : 4 ≤ s ∧ s < 10 := by omega) : (-1) ^ s * (tau (s / 2 * 2 + 1) - guess (s / 2 * 2 + 1)) ≤ η * 4 ^ (s / 2 * 2 + 1) := by
    have e := h.sum_copies hs fun n T => lam s n * T.scalar * T.top.value
    --> e : ∑ t ∈ sector ↑s, lam (↑s) (termOf 2 t).order * (termOf 2 t).scalar * (termOf 2 t).top.value = (List.map (fun T => if T.order = s / 2 * 2 + 1 then lam (↑s) (s / 2 * 2 + 1) * T.scalar * T.top.value else 0) circuit).sum
    have o := v.output_single (s / 2 * 2 + 1) (lam s (s / 2 * 2 + 1))
    --> o : (circuit.output fun m => if m = s / 2 * 2 + 1 then lam (↑s) (s / 2 * 2 + 1) else 0) = lam (↑s) (s / 2 * 2 + 1) * (↑(s / 2 * 2 + 1) * tau (s / 2 * 2 + 1))
    simp only [Circuit.output, ite_mul, zero_mul] at o
    --> o : (List.map (fun t => if t.order = s / 2 * 2 + 1 then lam (↑s) (s / 2 * 2 + 1) * t.scalar * t.top.value else 0) circuit).sum = …
    have := hη s hs.1 hs.2
    --> this : secValue ↑s ≤ target s + η
    unfold secValue coef at this
    --> this : ∑ t ∈ sector ↑s, lam (↑s) (termOf (secJ ↑s) t).order * (termOf (secJ ↑s) t).scalar * (topOf (secJ ↑s) t).value ≤ target s + η
    rw [show secJ s = 2 from if_neg (by omega)] at this
    --> this : ∑ t ∈ sector ↑s, lam (↑s) (termOf 2 t).order * (termOf 2 t).scalar * (topOf 2 t).value ≤ target s + η
    replace := (e.trans o).ge.trans this
    --> this : lam (↑s) (s / 2 * 2 + 1) * (↑(s / 2 * 2 + 1) * tau (s / 2 * 2 + 1)) ≤ target s + η
    rw [lam, if_neg (by omega), target, zpow_natCast] at this
    --> this : (-1) ^ s / (↑(s / 2 * 2 + 1) * 4 ^ (s / 2 * 2 + 1)) * … ≤ (-1) ^ s * ↑(guess (s / 2 * 2 + 1)) / 4 ^ (s / 2 * 2 + 1) + η
    field_simp at this
    --> this : (-1) ^ s * tau (s / 2 * 2 + 1) ≤ (-1) ^ s * ↑(guess (s / 2 * 2 + 1)) + 4 ^ (s / 2 * 2 + 1) * η
    linarith
  have b : eta ≤ 3 * η := by
    have (k : ℕ) (_ : 2 ≤ k ∧ k < 5 := by omega) : |tau (k * 2 + 1) - guess (k * 2 + 1)| / 4 ^ (k * 2 + 1) ≤ η :=
      (div_le_iff₀ (by positivity)).2 <| abs_le'.2 ⟨by simpa using a (2 * k), by simpa [Nat.mul_add_div, pow_add] using a (2 * k + 1)⟩
    have := add_le_add_three (this 2) (this 3) (this 4)
    --> this : |tau (2 * 2 + 1) - ↑(guess (2 * 2 + 1))| / 4 ^ (2 * 2 + 1) + |tau (3 * 2 + 1) - ↑(guess (3 * 2 + 1))| / 4 ^ (3 * 2 + 1) + |tau (4 * 2 + 1) - ↑(guess (4 * 2 + 1))| / 4 ^ (4 * 2 + 1) ≤ η + η + η
    norm_num [guess, eta] at this ⊢
    --> this : |tau 5 - 3718327157 / 10000000000| / 1024 + |tau 7 - 55408537 / 50000000| / 16384 + |tau 9 - 5289201 / 2000000| / 262144 ≤ η + η + η
    --> ⊢ |tau 5 - 3718327157 / 10000000000| / 1024 + |tau 7 - 55408537 / 50000000| / 16384 + |tau 9 - 5289201 / 2000000| / 262144 ≤ 3 * η
    linarith
  have p : 0 ≤ eta := by unfold eta; /-> ⊢ 0 ≤ |tau 5 - 0.3718327157| / 4 ^ 5 + |tau 7 - 1.10817074| / 4 ^ 7 + |tau 9 - 2.6446005| / 4 ^ 9 -/ positivity
  have m := le_of_abs_le (v.sum_mom l.2 hh.small)
  --> m : (∑ i ∈ range (K + 1), wt i * (Rem.mom (2 * i + 1) - ↑(base i)) - circuit.output fun n => ∑ i ∈ range (K + 1), wt i * ↑(Alg.lin i n)) ≤ 2 * (eta * (eta + 5e-6) + 1e-18)
  rw [← hh.lam, show circuit.output Known.lam = ∑ s ∈ range 4, secValue s from (sum_circuit _).trans <|
    sum_congr rfl fun s m => sum_congr rfl fun t _ => by rw [coef, lam, if_pos (by simpa using m)]; rfl] at m
  --> m : … - ∑ s ∈ range 4, secValue ↑s ≤ 2 * (eta * (eta + 5e-6) + 1e-18)
  simp only [mul_sub, sum_sub_distrib] at m
  --> m : ∑ x ∈ range (K + 1), wt x * Rem.mom (2 * x + 1) - ∑ x ∈ range (K + 1), wt x * ↑(base x) - ∑ s ∈ range 4, secValue ↑s ≤ 2 * (eta * (eta + 5e-6) + 1e-18)
  linarith [mul_self_le_mul_self p b]

end DP.Circ

end
end

section -- DP.Norm
/-! `nrm`, and `D` as a Banach algebra with the norm `nrm 0`. -/

set_option autoImplicit false

noncomputable section

namespace DP
open Alg Finset

instance : Algebra ℝ D := Dual.const.toAlgebra

variable {ι : Type*} {ρ σ : ℤ} (x y : D) (c : ℝ)

theorem const_mul : Dual.const c * x = c • x := rfl

@[simp] theorem smul_a : (c • x).a = c * x.a := rfl

@[simp] theorem smul_b : (c • x).b = c * x.b := by simp [← const_mul]

@[simp] theorem nrm_nonneg : 0 ≤ nrm ρ x := by unfold nrm; /-> ⊢ 0 ≤ |x.a| + |x.b| / ex ρ -/ positivity

open Mathlib.Meta.Positivity Qq in
@[positivity nrm _ _] def evalNrm : PositivityExt where eval {u α} _ p e :=
  match p with | none => pure .none | some _ => do
  match u, α, e with
  | 0, ~q(ℝ), ~q(nrm $r $a) => assertInstancesCommute; pure (.nonnegative q(@nrm_nonneg $r $a))
  | _, _, _ => throwError "not nrm"

@[simp] theorem nrm_zero : nrm ρ 0 = 0 := by simp [nrm]

@[simp] theorem nrm_one : nrm ρ 1 = 1 := by simp [nrm]

@[simp] theorem nrm_const : nrm ρ (Dual.const c) = |c| := by simp [nrm]

@[simp] theorem nrm_neg : nrm ρ (-x) = nrm ρ x := by simp [nrm]

@[simp] theorem nrm_smul : nrm ρ (c • x) = |c| * nrm ρ x := by simp [nrm]; /-> ⊢ |c| * |x.a| + |c| * |x.b| / ex ρ = |c| * (|x.a| + |x.b| / ex ρ) -/ ring

theorem nrm_sub_comm : nrm ρ (x - y) = nrm ρ (y - x) := by rw [← nrm_neg, neg_sub]

theorem nrm_add_le : nrm ρ (x + y) ≤ nrm ρ x + nrm ρ y := by
  simp only [nrm, Dual.add_a, Dual.add_b]; grw [abs_add_le, abs_add_le]; apply le_of_eq; /-> ⊢ |x.a| + |y.a| + (|x.b| + |y.b|) / ex ρ = |x.a| + |x.b| / ex ρ + (|y.a| + |y.b| / ex ρ) -/ ring

theorem nrm_sub_le : nrm ρ (x - y) ≤ nrm ρ x + nrm ρ y := by simpa [sub_eq_add_neg] using nrm_add_le x (-y)

theorem nrm_trans (z : D) : nrm ρ (x - z) ≤ nrm ρ (x - y) + nrm ρ (y - z) := by simpa using nrm_add_le (x - y) (y - z)

theorem nrm_mul_le : nrm ρ (x * y) ≤ nrm ρ x * nrm ρ y := by
  simp only [nrm, Dual.mul_a, Dual.mul_b]; grw [abs_add_le]; simp only [abs_mul]
  --> ⊢ |x.a| * |y.a| + (|x.a| * |y.b| + |x.b| * |y.a|) / ex ρ ≤ (|x.a| + |x.b| / ex ρ) * (|y.a| + |y.b| / ex ρ)
  linear_combination (by positivity : 0 ≤ |x.b| / ex ρ * (|y.b| / ex ρ))

theorem nrm_sum_le (s : Finset ι) (f : ι → D) : nrm ρ (∑ i ∈ s, f i) ≤ ∑ i ∈ s, nrm ρ (f i) :=
  le_sum_of_subadditive _ nrm_zero.le nrm_add_le ..

theorem nrm_prod_le (s : Finset ι) (f : ι → D) : nrm ρ (∏ i ∈ s, f i) ≤ ∏ i ∈ s, nrm ρ (f i) :=
  le_prod_of_submultiplicative_of_nonneg _ nrm_nonneg nrm_one.le nrm_mul_le ..

theorem nrm_pow_le (k : ℕ) : nrm ρ (x ^ k) ≤ nrm ρ x ^ k := by simpa using nrm_prod_le (range k) fun _ => x

theorem abs_a_le : |x.a| ≤ nrm ρ x := le_add_of_nonneg_right (by positivity)

theorem abs_b_le : |x.b| ≤ nrm ρ x * ex ρ := (div_le_iff₀ (ex_pos ρ)).1 (le_add_of_nonneg_left (abs_nonneg _))

theorem nrm_le_mul {k : ℤ} (h0 : 0 ≤ k) (h : ρ ≤ σ + k) : nrm σ x ≤ ex k * nrm ρ x := by
  grw [nrm, nrm, mul_add, h, ex_add]
  --> ⊢ |x.a| + |x.b| / ex σ ≤ ex k * |x.a| + ex k * (|x.b| / (ex σ * ex k))
  exact add_le_add (le_mul_of_one_le_left (abs_nonneg _) (one_le_ex.2 h0)) (le_of_eq (by field))

theorem nrm_anti (h : ρ ≤ σ) : nrm σ x ≤ nrm ρ x := by simpa using nrm_le_mul x le_rfl (by simpa)

instance : NormedCommRing D where
  __ := (inferInstance : CommRing D)
  __ := AddGroupNorm.toNormedAddCommGroup ⟨⟨nrm 0, nrm_zero, nrm_add_le, nrm_neg⟩, fun x h => Dual.ext
    (by simpa using (abs_a_le x).trans h.le) (by simpa [show nrm 0 x = 0 from h] using @abs_b_le 0 x)⟩
  norm_mul_le := nrm_mul_le

theorem norm_eq : ‖x‖ = nrm 0 x := rfl

instance : NormedAlgebra ℝ D := ⟨fun c x => (nrm_smul x c).le⟩

def parts : D ≃ₗ[ℝ] ℝ × ℝ := ⟨⟨⟨fun x => (x.a, x.b), fun _ _ => rfl⟩, by simp⟩, fun p => ⟨p.1, p.2⟩, fun _ => rfl, fun _ => rfl⟩

instance : FiniteDimensional ℝ D := parts.symm.finiteDimensional

instance : CompleteSpace D := FiniteDimensional.complete ℝ D

variable {f : ι → D} {x c}

theorem hasSum_parts : HasSum f x ↔ HasSum (fun i => (f i).a) x.a ∧ HasSum (fun i => (f i).b) x.b :=
  parts.toContinuousLinearEquiv.hasSum'.symm.trans
    ⟨fun h => ⟨h.mapL (.fst ℝ ℝ ℝ), h.mapL (.snd ℝ ℝ ℝ)⟩, fun h => h.1.prodMk h.2⟩

theorem dsum_eq {f : Fock.V → D} (h : HasSum f x) : plane.dsum f = x :=
  Dual.ext (hasSum_parts.1 h).1.tsum_eq (hasSum_parts.1 h).2.tsum_eq

theorem nrm_hasSum_le (h : HasSum f x) (b : ∀ s, ∑ i ∈ s, nrm ρ (f i) ≤ c) : nrm ρ x ≤ c :=
  have k := parts.toContinuousLinearEquiv.continuous
  le_of_tendsto' (((k.fst.abs.add (k.snd.abs.div_const _)).tendsto x).comp h) fun s => (nrm_sum_le s f).trans (b s)

theorem summable_of_nrm (b : ∀ s, ∑ i ∈ s, nrm ρ (f i) ≤ c) : Summable f :=
  .of_norm_bounded ((summable_of_sum_le (fun _ => nrm_nonneg _) b).mul_left (ex |ρ|))
    fun _ => nrm_le_mul _ (abs_nonneg _) (by simp [le_abs_self])

end DP

end
end

section -- DP.Apx
/-! Fixed-point duals and words. Errors are in ulps of `2 ^ -58`, and simply add. -/

set_option autoImplicit false

noncomputable section

namespace DP
open Alg Finset

/-- The dual that `v` stands for at scale `t`. -/
@[simps!] def val (t ρ : ℤ) : Dual ℤ →+ D :=
  .mk' (fun v => ⟨v.a / 2 ^ 58 * ex t, v.b / 2 ^ 58 * (ex t * ex ρ)⟩) (by intros; /-> a✝ b✝ : Dual ℤ  ⊢ { a := ↑(a✝ + b✝).a / 2 ^ 58 * ex t, b := ↑(a✝ + b✝).b / 2 ^ 58 * (ex t * ex ρ) } = { a := ↑a✝.a / 2 ^ 58 * ex t, b := ↑a✝.b / 2 ^ 58 * (ex t * ex ρ) } + { a := ↑b✝.a / 2 ^ 58 * ex t, b := ↑b✝.b / 2 ^ 58 * (ex t * ex ρ) } -/ ext <;> simp <;> ring)

def eps (n : ℝ) : ℝ := Real.exp (n / 2 ^ 58) - 1

structure Apx (v : Dual ℤ) (x : D) (t ρ : ℤ) (n : ℝ) : Prop where
  le : nrm ρ x ≤ ex t
  err : nrm ρ (val t ρ v - x) ≤ eps n * ex t

/-- The word `w` is FAIL, or approximates `x`. -/
structure Rep (w : ℤ) (x : D) (t ρ : ℤ) (n : ℝ) : Prop where
  le : nrm ρ x ≤ ex t
  apx : w ≠ 0 → Apx (unpack w) x t ρ n

variable {u v : Dual ℤ} {x y : D} {s t T ρ σ k l w w' : ℤ} {n m c e : ℝ}

theorem eps_add (n m : ℝ) : eps (n + m) = eps n + eps m + eps n * eps m := by simp only [eps, add_div, Real.exp_add]; /-> ⊢ Real.exp (n / 2 ^ 58) * Real.exp (m / 2 ^ 58) - 1 = Real.exp (n / 2 ^ 58) - 1 + (Real.exp (m / 2 ^ 58) - 1) + (Real.exp (n / 2 ^ 58) - 1) * (Real.exp (m / 2 ^ 58) - 1) -/ ring

@[simp] theorem eps_zero : eps 0 = 0 := by simp [eps]

@[gcongr] theorem eps_mono (h : n ≤ m) : eps n ≤ eps m := by unfold eps; /-> ⊢ Real.exp (n / 2 ^ 58) - 1 ≤ Real.exp (m / 2 ^ 58) - 1 -/ gcongr

theorem le_eps (n : ℝ) : n / 2 ^ 58 ≤ eps n := le_sub_iff_add_le.2 (Real.add_one_le_exp _)

theorem eps_le (h0 : 0 ≤ n) (h : n ≤ 2 ^ 50) : eps n ≤ 257 / 256 * n / 2 ^ 58 := by
  have := le_of_abs_le (Real.abs_exp_sub_one_sub_id_le (x := n / 2 ^ 58) (abs_le.2 ⟨by linarith, by linarith⟩))
  --> this : Real.exp (n / 2 ^ 58) - 1 - n / 2 ^ 58 ≤ (n / 2 ^ 58) ^ 2
  unfold eps; /-> ⊢ Real.exp (n / 2 ^ 58) - 1 ≤ 257 / 256 * n / 2 ^ 58 -/ nlinarith

theorem val_sub (v : Dual ℤ) (x : D) (t ρ : ℤ) : nrm ρ (val t ρ v - x) =
    (|v.a - 2 ^ 58 * (x.a / ex t)| + |v.b - 2 ^ 58 * (x.b / (ex t * ex ρ))|) / 2 ^ 58 * ex t := by
  have (a x e : ℝ) (h : 0 < e) : |a / 2 ^ 58 * e - x| = |a - 2 ^ 58 * (x / e)| * (e / 2 ^ 58) := by
    rw [← abs_of_pos (a := e / 2 ^ 58) (by positivity), ← abs_mul]; congr 1; /-> ⊢ a / 2 ^ 58 * e - x = (a - 2 ^ 58 * (x / e)) * (e / 2 ^ 58) -/ field
  simp [nrm, this]; /-> ⊢ |↑v.a - 2 ^ 58 * (x.a / ex t)| * (ex t / 2 ^ 58) + … * (ex t * ex ρ / 2 ^ 58) / ex ρ = (|↑v.a - 2 ^ 58 * (x.a / ex t)| + |↑v.b - 2 ^ 58 * (x.b / (ex t * ex ρ))|) / 2 ^ 58 * ex t -/ field

theorem nrm_val (v : Dual ℤ) (t ρ : ℤ) : nrm ρ (val t ρ v) = (|(v.a : ℝ)| + |(v.b : ℝ)|) / 2 ^ 58 * ex t := by
  simpa using val_sub v 0 t ρ

theorem abs_le_of_eq (h : |n| ≤ e) (k : m = n) : |m| ≤ e := k ▸ h

theorem abs_unit_le (a : ℤ) : |(unit a : ℝ)| ≤ 2 ^ 58 := by norm_cast; rw [abs_le, unit, clamp]; /-> ⊢ -↑(2 ^ 58) ≤ max (-2 ^ 58) (min (2 ^ 58) a) ∧ max (-2 ^ 58) (min (2 ^ 58) a) ≤ ↑(2 ^ 58) -/ omega

theorem unit_err (a : ℤ) (h : |c| ≤ 2 ^ 58) : |unit a - c| ≤ |a - c| := by simp only [unit, clamp, push_cast]; /-> ⊢ |max (-2 ^ 58) (min (2 ^ 58) ↑a) - c| ≤ |↑a - c| -/ grind

theorem fmul_err (a b : ℤ) : |fmul a b - (unit a * unit b / 2 ^ 58 : ℝ)| ≤ 2 := by
  rw [fmul]
  --> ⊢ |↑(unit (Kern.fmul (unit a) (unit b))) - ↑(unit a) * ↑(unit b) / 2 ^ 58| ≤ 2
  exact (unit_err _ (by grw [abs_div, abs_mul, abs_unit_le, abs_unit_le]; norm_num)).trans (Kern.fix_fmul ..)

theorem scale_err (a : ℤ) (h : l ≤ 0) : |scale a l - unit a * ex l| ≤ 3 := by
  have e := fmul_err a (lin l)
  --> e : |↑(fmul a (lin l)) - ↑(unit a) * ↑(unit (lin l)) / 2 ^ 58| ≤ 2
  rw [show unit (lin l) = lin l by have := lin_nonneg l; have := lin_le_unit l; unfold unit clamp; omega] at e
  --> e : |↑(fmul a (lin l)) - ↑(unit a) * ↑(lin l) / 2 ^ 58| ≤ 2
  grw [scale, abs_sub_le, e, mul_div_assoc, ← mul_sub, abs_mul, abs_unit_le]
  --> ⊢ 2 + 2 ^ 58 * |↑(lin l) / 2 ^ 58 - ex l| ≤ 3
  have := lin_spec h
  --> this : ↑(lin l) ≤ 2 ^ 58 * ex l ∧ 2 ^ 58 * ex l ≤ ↑(lin l) + 1
  rw [abs_of_nonpos] <;> linarith [this.1, this.2]

namespace Apx

theorem nonneg (h : Apx v x t ρ n) : 0 ≤ eps n := nonneg_of_mul_nonneg_left ((nrm_nonneg _).trans h.2) (ex_pos t)

theorem mono (h : Apx v x t ρ n) (e : n ≤ m := by linarith) : Apx v x t ρ m := ⟨h.1, by grw [h.2, e]⟩

theorem zero (h : 0 ≤ n := by positivity) : Apx 0 0 t ρ n := mono ⟨by simp, by simp⟩ h

theorem one (h : 0 ≤ n := by positivity) : Apx ⟨2 ^ 58, 0⟩ 1 0 ρ n := mono ⟨by simp, by norm_num [nrm]⟩ h

theorem self (h : |v.a| + |v.b| ≤ 2 ^ 58) : Apx v (val t ρ v) t ρ 0 :=
  ⟨by rify at h; grw [nrm_val, h]; norm_num, by simp⟩

theorem neg (h : Apx v x t ρ n) : Apx (-v) (-x) t ρ n :=
  ⟨by simpa using h.1, by rw [map_neg, neg_sub_neg, nrm_sub_comm]; /-> ⊢ nrm ρ ((val t ρ) v - x) ≤ eps n * ex t -/ exact h.2⟩

/-- The same mantissa at another scale. -/
theorem shift (h : Apx v x t ρ n) (s : ℤ) : Apx v (ex (s - t) • x) s ρ n := by
  have : val s ρ v = ex (s - t) • val t ρ v := by ext <;> simp [ex_sub] <;> field
  constructor
  --> ⊢ nrm ρ (ex (s - t) • x) ≤ ex s
  · grw [nrm_smul, abs_ex, h.1, ← ex_add, sub_add_cancel]
  --> ⊢ nrm ρ ((val s ρ) v - ex (s - t) • x) ≤ eps n * ex s
  · grw [this, ← smul_sub, nrm_smul, abs_ex, h.2, mul_left_comm, ← ex_add, sub_add_cancel]

theorem of_err (h : nrm ρ x ≤ ex t) (e : nrm ρ (val t ρ v - x) ≤ (eps n + m / 2 ^ 58) * ex t) (hn : 0 ≤ eps n)
    (hm : 0 ≤ m := by positivity) : Apx v x t ρ (n + m) :=
  ⟨h, by grw [e, eps_add, ← le_eps m]; gcongr ?_ * _; /-> ⊢ eps n + m / 2 ^ 58 ≤ eps n + m / 2 ^ 58 + eps n * (m / 2 ^ 58) -/ exact le_add_of_nonneg_right (by positivity)⟩

theorem near (h : Apx v x t ρ n) (e : |u.a - v.a| + |u.b - v.b| ≤ k) : Apx u x t ρ (n + k) := by
  rify at e
  --> e : |↑u.a - ↑v.a| + |↑u.b - ↑v.b| ≤ ↑k
  refine of_err h.1 ?_ h.nonneg (le_trans (by positivity) e)
  --> ⊢ nrm ρ ((val t ρ) u - x) ≤ (eps n + ↑k / 2 ^ 58) * ex t
  grw [nrm_trans _ (val t ρ v), h.2, ← map_sub, nrm_val, ← e]
  --> ⊢ (|↑(u - v).a| + |↑(u - v).b|) / 2 ^ 58 * ex t + eps n * ex t ≤ (eps n + (|↑u.a - ↑v.a| + |↑u.b - ↑v.b|) / 2 ^ 58) * ex t
  simp; /-> ⊢ … * ex t + eps n * ex t ≤ (eps n + (|↑u.a - ↑v.a| + |↑u.b - ↑v.b|) / 2 ^ 58) * ex t -/ linarith

theorem clip (h : Apx v x t ρ n) : Apx (dclip v) x t ρ n := by
  refine ⟨h.1, le_trans ?_ h.2⟩
  --> ⊢ nrm ρ ((val t ρ) (dclip v) - x) ≤ nrm ρ ((val t ρ) v - x)
  rw [val_sub, val_sub]
  --> ⊢ (|↑(dclip v).a - 2 ^ 58 * (x.a / ex t)| + |↑(dclip v).b - 2 ^ 58 * (x.b / (ex t * ex ρ))|) / 2 ^ 58 * ex t ≤ (|↑v.a - 2 ^ 58 * (x.a / ex t)| + |↑v.b - 2 ^ 58 * (x.b / (ex t * ex ρ))|) / 2 ^ 58 * ex t
  gcongr (?_ + ?_) / _ * _ <;> apply unit_err <;> simp [abs_div, div_le_one]
  --> ⊢ |x.a| ≤ ex t
  · grw [abs_a_le, h.1]
  --> ⊢ |x.b| ≤ ex t * ex ρ
  · grw [abs_b_le, h.1]

theorem mul_near {p : Dual ℤ} (h : Apx u x s ρ n) (k : Apx v y t ρ m) (a : |p.a - (u.a * v.a / 2 ^ 58 : ℝ)| ≤ c)
    (b : |p.b - ((u.a * v.b + u.b * v.a) / 2 ^ 58 : ℝ)| ≤ e) : Apx p (x * y) (s + t) ρ (n + m + (c + e)) := by
  have := (abs_nonneg _).trans a
  --> this : 0 ≤ c
  have := (abs_nonneg _).trans b
  --> this : 0 ≤ e
  have := h.nonneg
  --> this : 0 ≤ eps n
  have := k.nonneg
  --> this : 0 ≤ eps m
  refine of_err (by grw [nrm_mul_le, h.1, k.1, ex_add]) ?_ (by rw [eps_add]; /-> ⊢ 0 ≤ eps n + eps m + eps n * eps m -/ positivity)
  --> ⊢ nrm ρ ((val (s + t) ρ) p - x * y) ≤ (eps (n + m) + (c + e) / 2 ^ 58) * ex (s + t)
  grw [nrm_trans _ (val s ρ u * val t ρ v), add_comm, add_mul]
  --> ⊢ nrm ρ ((val s ρ) u * (val t ρ) v - x * y) + nrm ρ ((val (s + t) ρ) p - (val s ρ) u * (val t ρ) v) ≤ eps (n + m) * ex (s + t) + (c + e) / 2 ^ 58 * ex (s + t)
  gcongr ?_ + ?_
  --> ⊢ nrm ρ ((val s ρ) u * (val t ρ) v - x * y) ≤ eps (n + m) * ex (s + t)
  · grw [show ∀ a b : D, a * b - x * y = (a - x) * y + x * (b - y) + (a - x) * (b - y) by intros; ring, nrm_add_le,
      nrm_add_le, nrm_mul_le, nrm_mul_le, nrm_mul_le, h.2, k.2, h.1, k.1, eps_add, ex_add]
    --> ⊢ eps n * ex s * ex t + ex s * (eps m * ex t) + eps n * ex s * (eps m * ex t) ≤ (eps n + eps m + eps n * eps m) * (ex s * ex t)
    apply le_of_eq; /-> ⊢ eps n * ex s * ex t + ex s * (eps m * ex t) + eps n * ex s * (eps m * ex t) = (eps n + eps m + eps n * eps m) * (ex s * ex t) -/ ring
  --> ⊢ nrm ρ ((val (s + t) ρ) p - (val s ρ) u * (val t ρ) v) ≤ (c + e) / 2 ^ 58 * ex (s + t)
  · rw [val_sub]
    --> ⊢ (|↑p.a - 2 ^ 58 * (((val s ρ) u * (val t ρ) v).a / ex (s + t))| + |↑p.b - 2 ^ 58 * (((val s ρ) u * (val t ρ) v).b / (ex (s + t) * ex ρ))|) / 2 ^ 58 * ex (s + t) ≤ (c + e) / 2 ^ 58 * ex (s + t)
    gcongr
    --> ⊢ |↑p.a - 2 ^ 58 * (((val s ρ) u * (val t ρ) v).a / ex (s + t))| ≤ c
    exacts [abs_le_of_eq a (by simp [ex_add]; field), abs_le_of_eq b (by simp [ex_add]; /-> ⊢ 2 ^ 58 * ((↑u.a / 2 ^ 58 * ex s * (↑v.b / 2 ^ 58 * (ex t * ex ρ)) + ↑u.b / 2 ^ 58 * (ex s * ex ρ) * (↑v.a / 2 ^ 58 * ex t)) / (ex s * ex t * ex ρ)) = (↑u.a * ↑v.b + ↑u.b * ↑v.a) / 2 ^ 58 -/ field)]

theorem mul (h : Apx u x s ρ n) (k : Apx v y t ρ m) : Apx (dmul u v) (x * y) (s + t) ρ (n + m + 6) := by
  have e (a b : ℤ) := Kern.fix_fmul (unit a) (unit b)
  --> e : ∀ (a b : ℤ), Kern.Fix (Kern.fmul (unit a) (unit b)) (↑(unit a) * ↑(unit b) / 2 ^ 58) 2
  rw [dmul, fmul, dmulB]
  --> ⊢ Apx { a := unit (Kern.fmul (unit u.a) (unit v.a)), b := unit (Kern.fmul (unit u.a) (unit v.b) + Kern.fmul (unit u.b) (unit v.a)) } (x * y) (s + t) ρ (n + m + 6)
  exact (h.clip.mul_near (p := ⟨_, _⟩) k.clip (e ..) (abs_le_of_eq ((abs_add_le ..).trans (add_le_add (e u.a v.b) (e u.b v.a)))
    (by simp [dclip]; ring))).clip.mono

/-- For sums of many terms: the old error counts only at the old scale `t`. -/
theorem dscale_err (h : Apx v x t ρ n) (hk : k = t - T ∧ k ≤ 0) (hl : l = t + ρ - T - σ ∧ l ≤ 0) :
    nrm σ x ≤ ex (max k l) * ex T ∧ nrm σ (val T σ (dscale v k l) - x) ≤ (eps n * ex (max k l) + 6 / 2 ^ 58) * ex T := by
  have c (x) := @nrm_le_mul ρ σ x (max k l + T - t) (by omega) (by omega)
  --> c : ∀ (x : D), nrm σ x ≤ ex (max k l + T - t) * nrm ρ x
  rw [ex_sub, ex_add] at c
  --> c : ∀ (x : D), nrm σ x ≤ ex (max k l) * ex T / ex t * nrm ρ x
  refine ⟨by grw [c, h.1]; simp, ?_⟩
  --> ⊢ nrm σ ((val T σ) (dscale v k l) - x) ≤ (eps n * ex (max k l) + 6 / 2 ^ 58) * ex T
  grw [nrm_trans _ (val t ρ (dclip v)), add_comm, add_mul, c, h.clip.2, val_sub, show (6 : ℝ) = 3 + 3 by norm_num]
  --> ⊢ ex (max k l) * ex T / ex t * (eps n * ex t) + (|↑(dscale v k l).a - 2 ^ 58 * (((val t ρ) (dclip v)).a / ex T)| + |↑(dscale v k l).b - 2 ^ 58 * (((val t ρ) (dclip v)).b / (ex T * ex σ))|) / 2 ^ 58 * ex T ≤ eps n * ex (max k l) * ex T + (3 + 3) / 2 ^ 58 * ex T
  gcongr ?_ + (?_ + ?_) / _ * _
  --> ⊢ ex (max k l) * ex T / ex t * (eps n * ex t) ≤ eps n * ex (max k l) * ex T
  · apply le_of_eq; /-> ⊢ ex (max k l) * ex T / ex t * (eps n * ex t) = eps n * ex (max k l) * ex T -/ field
  --> ⊢ |↑(dscale v k l).a - 2 ^ 58 * (((val t ρ) (dclip v)).a / ex T)| ≤ 3
  · exact abs_le_of_eq (scale_err v.a hk.2) (by simp [dclip, dscale, hk.1, ex_sub]; /-> ⊢ 2 ^ 58 * (↑(unit v.a) / 2 ^ 58 * ex t / ex T) = ↑(unit v.a) * (ex t / ex T) -/ field)
  --> ⊢ |↑(dscale v k l).b - 2 ^ 58 * (((val t ρ) (dclip v)).b / (ex T * ex σ))| ≤ 3
  · exact abs_le_of_eq (scale_err v.b hl.2) (by simp [dclip, dscale, hl.1, ex_sub, ex_add]; /-> ⊢ 2 ^ 58 * (↑(unit v.b) / 2 ^ 58 * (ex t * ex ρ) / (ex T * ex σ)) = ↑(unit v.b) * (ex t * ex ρ / ex T / ex σ) -/ field)

theorem dscale (h : Apx v x t ρ n) (hk : k = t - T ∧ k ≤ 0 := by omega) (hl : l = t + ρ - T - σ ∧ l ≤ 0 := by omega) :
    Apx (dscale v k l) x T σ (n + 6) := by
  have ⟨a, b⟩ := h.dscale_err hk hl
  --> a : nrm σ x ≤ ex (max k l) * ex T
  --> b : nrm σ ((val T σ) (DP.dscale v k l) - x) ≤ (eps n * ex (max k l) + 6 / 2 ^ 58) * ex T
  have := h.nonneg
  --> this : 0 ≤ eps n
  grw [ex_le_one.2 (max_le hk.2 hl.2)] at a b
  --> a : nrm σ x ≤ 1 * ex T;  b : nrm σ ((val T σ) (DP.dscale v k l) - x) ≤ (eps n * 1 + 6 / 2 ^ 58) * ex T
  exact of_err (by simpa using a) (by simpa using b) this

theorem add (h : Apx u x s ρ n) (k : Apx v y t ρ n) (e : ex s + ex t ≤ ex T) :
    Apx (dadd u (s - T) v (t - T)) (x + y) T ρ (n + 12) := by
  have hs : s ≤ T := ex_le_ex.1 (by linarith [ex_pos t])
  have ht : t ≤ T := ex_le_ex.1 (by linarith [ex_pos s])
  have ⟨a, b⟩ := h.dscale_err (T := T) (σ := ρ) (l := s - T) ⟨rfl, by omega⟩ (by omega)
  --> a : nrm ρ x ≤ ex (max (s - T) (s - T)) * ex T
  --> b : nrm ρ ((val T ρ) (DP.dscale u (s - T) (s - T)) - x) ≤ (eps n * ex (max (s - T) (s - T)) + 6 / 2 ^ 58) * ex T
  have ⟨c, d⟩ := k.dscale_err (T := T) (σ := ρ) (l := t - T) ⟨rfl, by omega⟩ (by omega)
  --> c : nrm ρ y ≤ ex (max (t - T) (t - T)) * ex T
  --> d : nrm ρ ((val T ρ) (DP.dscale v (t - T) (t - T)) - y) ≤ (eps n * ex (max (t - T) (t - T)) + 6 / 2 ^ 58) * ex T
  simp only [max_self, add_mul, mul_assoc, ← ex_add, sub_add_cancel] at a b c d
  --> a : nrm ρ x ≤ ex s
  --> b : nrm ρ ((val T ρ) (DP.dscale u (s - T) (s - T)) - x) ≤ eps n * ex s + 6 / 2 ^ 58 * ex T
  --> c : nrm ρ y ≤ ex t
  --> d : nrm ρ ((val T ρ) (DP.dscale v (t - T) (t - T)) - y) ≤ eps n * ex t + 6 / 2 ^ 58 * ex T
  refine clip (of_err (by grw [nrm_add_le, a, c, e]) ?_ h.nonneg)
  --> ⊢ nrm ρ ((val T ρ) (DP.dscale u (s - T) (s - T) + DP.dscale v (t - T) (t - T)) - (x + y)) ≤ (eps n + 12 / 2 ^ 58) * ex T
  grw [map_add, add_sub_add_comm, nrm_add_le, b, d]
  --> ⊢ eps n * ex s + 6 / 2 ^ 58 * ex T + (eps n * ex t + 6 / 2 ^ 58 * ex T) ≤ (eps n + 12 / 2 ^ 58) * ex T
  linear_combination mul_le_mul_of_nonneg_left e h.nonneg

theorem pack (h : Apx v x t ρ n) : Apx (unpack (pack v)) x t ρ (n + 2 ^ 27) := by
  have p (a) : 0 ≤ lane a ∧ lane a < 2 ^ 32 ∧ |unlane (lane a) - unit a| ≤ 2 ^ 26 := by
    have := abs_unit_le a
    --> this : |↑(unit a)| ≤ 2 ^ 58
    norm_cast at this
    --> this : |unit a| ≤ ↑(2 ^ 58)
    simp only [abs_le, lane, unlane] at this ⊢; /-> this : -↑(2 ^ 58) ≤ unit a ∧ unit a ≤ ↑(2 ^ 58)  ⊢ 0 ≤ min (unit a / 2 ^ 27 + 2 ^ 31) (2 ^ 32 - 1) ∧ min (unit a / 2 ^ 27 + 2 ^ 31) (2 ^ 32 - 1) < 2 ^ 32 ∧ -2 ^ 26 ≤ 2 ^ 27 * min (unit a / 2 ^ 27 + 2 ^ 31) (2 ^ 32 - 1) + 2 ^ 26 - 2 ^ 58 - unit a ∧ 2 ^ 27 * min (unit a / 2 ^ 27 + 2 ^ 31) (2 ^ 32 - 1) + 2 ^ 26 - 2 ^ 58 - unit a ≤ 2 ^ 26 -/ omega
  have a := p v.a
  --> a : 0 ≤ lane v.a ∧ lane v.a < 2 ^ 32 ∧ |unlane (lane v.a) - unit v.a| ≤ 2 ^ 26
  have b := p v.b
  --> b : 0 ≤ lane v.b ∧ lane v.b < 2 ^ 32 ∧ |unlane (lane v.b) - unit v.b| ≤ 2 ^ 26
  rw [show unpack (DP.pack v) = ⟨unlane (lane v.a), unlane (lane v.b)⟩ by rw [unpack, DP.pack]; /-> ⊢ { a := unlane ((lane v.a + 2 ^ 32 * lane v.b) % 2 ^ 32), b := unlane ((lane v.a + 2 ^ 32 * lane v.b) / 2 ^ 32) } = … -/ congr 2 <;> omega]
  --> ⊢ Apx { a := unlane (lane v.a), b := unlane (lane v.b) } x t ρ (n + 2 ^ 27)
  exact (h.clip.near (add_le_add a.2.2 b.2.2)).mono (by norm_num)

theorem rep (h : Apx v x t ρ n) : Rep (DP.pack v) x t ρ (n + 2 ^ 27) := ⟨h.1, fun _ => h.pack⟩

end Apx

namespace Rep

theorem mono (h : Rep w x t ρ n) (e : n ≤ m := by linarith) : Rep w x t ρ m := ⟨h.1, fun z => (h.2 z).mono e⟩

theorem fail (h : nrm ρ x ≤ ex t) : Rep 0 x t ρ n := ⟨h, by simp⟩

theorem zero (h : 2 ^ 27 ≤ n := by linarith) : Rep wZero 0 t ρ n :=
  (by decide +kernel : pack 0 = wZero) ▸ (Apx.zero le_rfl).rep.mono

theorem one (h : 2 ^ 27 ≤ n := by linarith) : Rep wOne 1 0 ρ n :=
  (by decide +kernel : pack ⟨2 ^ 58, 0⟩ = wOne) ▸ (Apx.one le_rfl).rep.mono

theorem shift (h : Rep w x t ρ n) (s : ℤ) : Rep w (ex (s - t) • x) s ρ n :=
  ⟨by grw [nrm_smul, abs_ex, h.1, ← ex_add, sub_add_cancel], fun z => (h.2 z).shift s⟩

end Rep

end DP

end
end

section -- Prob.Tac
/-! The tactics that fill in the rules' side conditions. -/

namespace Prob
open Chance

/-- Proves `j ∈ A`, `A ⊆ B` or `Disjoint A B` for sets of naturals made of intervals. -/
macro "slot_tac" : tactic => `(tactic| first
  | with_reducible assumption
  | with_reducible exact Set.Subset.refl _
  | with_reducible exact Set.subset_univ _
  | with_reducible exact Set.mem_univ _
  | (simp +zetaDelta only [Set.subset_def, Set.disjoint_left, Set.mem_Ico, Set.mem_Icc, Set.mem_Ici, Set.mem_Ioi,
      Set.mem_Iio, Set.mem_Iic, Set.mem_sdiff, Set.mem_union, Set.mem_insert_iff, Set.mem_singleton_iff,
      Set.mem_univ, Set.mem_empty_iff_false, true_and, false_imp_iff, implies_true] <;> omega)
  | grind)

/-- Proves `0 < n`. -/
macro "pos_tac" : tactic => `(tactic| first | assumption | omega | positivity | norm_num)

/-- `f` reads `randint d j n` and goes on as `F`. -/
def Reads {α : Type*} (f : Draw → α) (j n : ℕ) (F : ℕ → Draw → α) : Prop := f = fun d => F (randint d j n) d

open Lean Meta Elab Tactic in
/-- Solves `Reads (fun d => body) ?j ?n ?F` by abstracting the first `randint d j n` in `body` for which `j` and
`n` mention no bound variable. Use `extract_lets` beforehand if they do. -/
elab "find_randint" : tactic => withMainContext do
  let goal ← getMainGoal
  let_expr Reads _ f j n F := (← instantiateMVars (← goal.getType)).cleanupAnnotations
    | throwError "find_randint: the goal is not `Reads`"
  let (j', n', F') ← withLocalDeclD `d (mkConst ``Draw) fun d => do
    let body := f.beta #[d]
    let ok (e : Expr) := e.isAppOfArity ``randint 3 && !e.hasLooseBVars && e.getArg! 0 == d &&
      !(e.getArg! 1).containsFVar d.fvarId! && !(e.getArg! 2).containsFVar d.fvarId! &&
      (j.getAppFn.isMVar || e.getArg! 1 == j)
    let some e := body.find? ok | throwError "find_randint: no closed `randint d j n` in{indentExpr body}"
    withLocalDeclD `r (mkConst ``Nat) fun r => do
      let body := body.replace fun
        | .letE _ _ v b _ => if v == e then b.instantiate1 r else none
        | _ => none
      return (e.getArg! 1, e.getArg! 2, ← mkLambdaFVars #[r, d] (body.replace fun x => if x == e then r else none))
  unless ← isDefEq j j' <&&> isDefEq n n' <&&> isDefEq F F' do
    throwError "find_randint: found `randint d {j'} {n'}`, which doesn't fit"
  goal.assign (← mkEqRefl f)

end Prob
end

section -- Prob.Mean
/-! The expectation calculus: `HasMean` (exact), `Est` (one-sided, with a range), `EstW` (with a spare word). -/

namespace Prob
open Chance Finset

/-- `f` uses only the slots in `A`, and has mean `μ`. -/
structure HasMean (A : Set ℕ) (f : Draw → ℝ) (μ : ℝ) : Prop where
  uses : Uses A f
  mean : Ex f = μ

/-- `f` is an upper estimate of `μ` with range `b`: it is at least some `g ≤ b` that uses only the slots in `A`
and has mean at least `μ`. In short, `μ ≤ E min(f, b)`. -/
def Est (A : Set ℕ) (f : Draw → ℝ) (μ b : ℝ) : Prop :=
  ∃ g, Uses A g ∧ (∀ d, g d ≤ f d) ∧ (∀ d, g d ≤ b) ∧ μ ≤ Ex g

/-- `Est` for a function that also gets a word `r`, uniform below `n` and independent of the slots in `A`. -/
def EstW (n : ℕ) (A : Set ℕ) (F : ℕ → Draw → ℝ) (μ b : ℝ) : Prop :=
  0 < n ∧ ∃ m : ℕ → ℝ, (∀ r < n, Est A (F r) (m r) b) ∧ μ ≤ avg n m

variable {α ι : Type*} {A B C : Set ℕ} {f g : Draw → ℝ} {F G : ℕ → Draw → ℝ} {μ ν b c : ℝ} {i j n : ℕ}

theorem Uses.read {F : ℕ → Draw → α} (hn : 0 < n) (hj : j ∈ A) (h : ∀ r < n, Uses A (F r)) :
    Uses A fun d => F (Chance.randint d j n) d :=
  (Uses.randint hj n).bind fun e => h _ (randint_lt e j hn)

namespace HasMean

theorem const (A : Set ℕ) (c : ℝ) : HasMean A (fun _ => c) c := ⟨.const A c, Ex_const c⟩

theorem congr (h : HasMean B g ν) (hf : ∀ d, f d = g d) (hμ : μ = ν) (hA : B ⊆ A := by slot_tac) :
    HasMean A f μ := funext hf ▸ hμ ▸ ⟨h.1.mono hA, h.2⟩

theorem slots (h : HasMean B f μ) (hA : B ⊆ A := by slot_tac) : HasMean A f μ := ⟨h.1.mono hA, h.2⟩

theorem add (hf : HasMean A f μ) (hg : HasMean A g ν) : HasMean A (fun d => f d + g d) (μ + ν) :=
  ⟨hf.1.map₂ hg.1 _, by rw [Ex_add hf.1 hg.1, hf.2, hg.2]⟩

theorem const_mul (hf : HasMean A f μ) (c : ℝ) : HasMean A (fun d => c * f d) (c * μ) :=
  ⟨hf.1.map _, by rw [Ex_const_mul, hf.2]⟩

theorem mul_const (hf : HasMean A f μ) (c : ℝ) : HasMean A (fun d => f d * c) (μ * c) :=
  ⟨hf.1.map (· * c), by rw [Ex_mul_const, hf.2]⟩

theorem div_const (hf : HasMean A f μ) (c : ℝ) : HasMean A (fun d => f d / c) (μ / c) := hf.mul_const c⁻¹

theorem neg (hf : HasMean A f μ) : HasMean A (fun d => -f d) (-μ) := ⟨hf.1.map _, by rw [Ex_neg, hf.2]⟩

theorem sub (hf : HasMean A f μ) (hg : HasMean A g ν) : HasMean A (fun d => f d - g d) (μ - ν) := hf.add hg.neg

theorem const_add (hf : HasMean A f μ) (c : ℝ) : HasMean A (fun d => c + f d) (c + μ) := (const A c).add hf

theorem add_const (hf : HasMean A f μ) (c : ℝ) : HasMean A (fun d => f d + c) (μ + c) := hf.add (const A c)

theorem sub_const (hf : HasMean A f μ) (c : ℝ) : HasMean A (fun d => f d - c) (μ - c) := hf.sub (const A c)

theorem affine (h : HasMean B g ν) (a k : ℝ) (hf : ∀ d, f d = a + k * g d) (hμ : μ = a + k * ν)
    (hA : B ⊆ A := by slot_tac) : HasMean A f μ := ((h.const_mul k).const_add a).congr hf hμ

theorem sum {s : Finset ι} {f : ι → Draw → ℝ} {m : ι → ℝ} (h : ∀ i ∈ s, HasMean A (f i) (m i)) :
    HasMean A (fun d => ∑ i ∈ s, f i d) (∑ i ∈ s, m i) :=
  ⟨.sum fun i hi => (h i hi).1, (Ex_sum fun i hi => (h i hi).1).trans (sum_congr rfl fun i hi => (h i hi).2)⟩

theorem mul (hf : HasMean B f μ) (hg : HasMean C g ν) (hd : Disjoint B C := by slot_tac)
    (hB : B ⊆ A := by slot_tac) (hC : C ⊆ A := by slot_tac) : HasMean A (fun d => f d * g d) (μ * ν) :=
  ⟨(hf.1.mono hB).map₂ (hg.1.mono hC) _, by rw [Ex_mul hf.1 hg.1 hd, hf.2, hg.2]⟩

theorem ite {p : Prop} [Decidable p] (hf : p → HasMean A f μ) (hg : ¬p → HasMean A g μ) :
    HasMean A (fun d => if p then f d else g d) μ := by
  split_ifs with h
  --> h : p  ⊢ HasMean A (fun d => f d) μ
  exacts [hf h, hg h]

theorem part (hf : HasMean B f μ) (hi : i ∈ A := by slot_tac) : HasMean A (fun d => f (part d i)) μ :=
  ⟨hf.1.part hi, (Ex_part hf.1 i).trans hf.2⟩

/-- Condition on the first `randint d j n` in `f`. `m r` is the mean given that it is `r`. -/
theorem randint (m : ℕ → ℝ) (h : ∀ r < n, HasMean (A \ {j}) (F r) (m r)) (hμ : μ = avg n m)
    (hf : Reads f j n F := by find_randint) (hn : 0 < n := by pos_tac) (hj : j ∈ A := by slot_tac) :
    HasMean A f μ := by
  rw [hf, hμ]
  --> ⊢ HasMean A (fun d => F (Chance.randint d j n) d) (avg n m)
  exact ⟨.read hn hj fun r hr => (h r hr).1.mono Set.sdiff_subset,
    (Ex_randint hn (fun r hr => (h r hr).1) (by simp)).trans (avg_congr fun r hr => (h r hr).2)⟩

theorem word (m : ℕ → ℝ) (hn : 0 < n := by pos_tac) (hj : j ∈ A := by slot_tac) :
    HasMean A (fun d => m (Chance.randint d j n)) (avg n m) := randint m (fun _ _ => const _ _) rfl

/-- Condition on the result `x d` of any subroutine. -/
theorem bind {x : Draw → α} (hx : Uses B x) (F : α → Draw → ℝ) (m : α → ℝ)
    (h : ∀ e, HasMean C (F (x e)) (m (x e))) (hm : HasMean B (fun d => m (x d)) μ)
    (hd : Disjoint B C := by slot_tac) (hB : B ⊆ A := by slot_tac) (hC : C ⊆ A := by slot_tac) :
    HasMean A (fun d => F (x d) d) μ :=
  ⟨(hx.mono hB).bind fun e => (h e).1.mono hC, by
    --> ⊢ (Ex fun d => F (x d) d) = μ
    rw [Ex_bind hx (fun e => (h e).1) hd, funext fun e => (h e).2, hm.2]⟩

end HasMean

/-- The mean of any function of `x`, from the probabilities `q` of its values. -/
theorem Uses.hasSum [DecidableEq α] {x : Draw → α} {q : α → ℝ} (hx : Uses A x)
    (hq : ∀ a, HasMean A (fun d => if x d = a then 1 else 0) (q a)) (m : α → ℝ) :
    ∃ μ, HasMean A (fun d => m (x d)) μ ∧ HasSum (fun a => q a * m a) μ := by
  refine ⟨_, (HasMean.sum (s := hx.1.toFinset) fun a _ => (hq a).mul_const (m a)).congr (by simp) rfl,
    hasSum_sum_of_ne_finset_zero fun a ha => ?_⟩
  --> a : α;  ha : a ∉ ⋯.toFinset  ⊢ q a * m a = 0
  have : ∀ d, x d ≠ a := by simpa using ha
  simp [← (hq a).2, this]

theorem HasMean.est (h : HasMean B g ν) (hf : ∀ d, g d ≤ f d) (hμ : μ ≤ ν) (hb : ∀ d, g d ≤ b)
    (hA : B ⊆ A := by slot_tac) : Est A f μ b := ⟨g, h.1.mono hA, hf, hb, h.2 ▸ hμ⟩

namespace Est

theorem const (hf : ∀ d, μ ≤ f d) (hb : μ ≤ b) : Est A f μ b := (HasMean.const A μ).est hf le_rfl fun _ => hb

theorem pure (A : Set ℕ) (c : ℝ) : Est A (fun _ => c) c c := const (fun _ => le_rfl) le_rfl

theorem le (h : Est A f μ b) : μ ≤ b := by
  obtain ⟨g, u, -, hb, hm⟩ := h
  --> g : Draw → ℝ;  u : Uses A g;  hb : ∀ (d : Draw), g d ≤ b;  hm : μ ≤ Ex g
  exact hm.trans ((Ex_mono u (.const A b) hb).trans_eq (Ex_const b))

/-- The most general weakening. `x` is the ideal value of `g d`. -/
theorem weaken (h : Est B g ν c) (a k : ℝ) (hk : 0 ≤ k)
    (hf : ∀ d, ∀ x ≤ g d, x ≤ c → a + k * x ≤ f d ∧ a + k * x ≤ b) (hμ : μ ≤ a + k * ν)
    (hA : B ⊆ A := by slot_tac) : Est A f μ b := by
  obtain ⟨g, u, hg, hb, hm⟩ := h
  --> hf : ∀ (d : Draw), ∀ x ≤ g✝ d, x ≤ c → a + k * x ≤ f d ∧ a + k * x ≤ b;  u : Uses B g
  --> hg : ∀ (d : Draw), g d ≤ g✝ d;  hb : ∀ (d : Draw), g d ≤ c;  hm : ν ≤ Ex g
  exact (((HasMean.mk u rfl).const_mul k).const_add a).est (fun d => (hf d _ (hg d) (hb d)).1)
    (hμ.trans (by gcongr)) fun d => (hf d _ (hg d) (hb d)).2

/-- The usual last step: `f` is at least `a + k * g`. -/
theorem affine (h : Est B g ν c) (a k : ℝ) (hf : ∀ d, a + k * g d ≤ f d) (hμ : μ ≤ a + k * ν)
    (hb : a + k * c ≤ b) (hk : 0 ≤ k := by positivity) (hA : B ⊆ A := by slot_tac) : Est A f μ b :=
  h.weaken a k hk (fun d x _ _ => ⟨le_trans (by gcongr) (hf d), le_trans (by gcongr) hb⟩) hμ

theorem mono (h : Est B g ν c) (hf : ∀ d, g d ≤ f d) (hμ : μ ≤ ν) (hb : c ≤ b) (hA : B ⊆ A := by slot_tac) :
    Est A f μ b := h.affine 0 1 (by simpa) (by simpa) (by simpa)

theorem slots (h : Est B f μ b) (hA : B ⊆ A := by slot_tac) : Est A f μ b := h.mono (fun _ => le_rfl) le_rfl le_rfl

theorem mono_fun (h : Est A g μ b) (hf : ∀ d, g d ≤ f d) : Est A f μ b := h.mono hf le_rfl le_rfl

theorem mono_mean (h : Est A f ν b) (hμ : μ ≤ ν) : Est A f μ b := h.mono (fun _ => le_rfl) hμ le_rfl

theorem mono_range (h : Est A f μ c) (hb : c ≤ b) : Est A f μ b := h.mono (fun _ => le_rfl) le_rfl hb

/-- Clamping at the range is free. -/
theorem clamp (h : Est A f μ b) : Est A (fun d => min (f d) b) μ b :=
  h.weaken 0 1 zero_le_one (by simp +contextual) (by simp)

/-- The range may also be proved separately, for the program itself. -/
theorem tighten (h : Est A f μ c) (hb : ∀ d, f d ≤ b) : Est A f μ b :=
  h.weaken 0 1 zero_le_one (by grind) (by simp)

theorem add (hf : Est A f μ b) (hg : Est A g ν c) : Est A (fun d => f d + g d) (μ + ν) (b + c) := by
  obtain ⟨f, u, h1, h2, h3⟩ := hf
  --> u : Uses A f;  h1 : ∀ (d : Draw), f d ≤ f✝ d;  h2 : ∀ (d : Draw), f d ≤ b;  h3 : μ ≤ Ex f
  --> ⊢ Est A (fun d => f✝ d + g d) (μ + ν) (b + c)
  obtain ⟨g, v, k1, k2, k3⟩ := hg
  --> v : Uses A g;  k1 : ∀ (d : Draw), g d ≤ g✝ d;  k2 : ∀ (d : Draw), g d ≤ c;  k3 : ν ≤ Ex g
  --> ⊢ Est A (fun d => f✝ d + g✝ d) (μ + ν) (b + c)
  exact ((HasMean.mk u rfl).add ⟨v, rfl⟩).est (fun d => add_le_add (h1 d) (k1 d)) (add_le_add h3 k3)
    fun d => add_le_add (h2 d) (k2 d)

theorem const_add (hf : Est A f μ b) (c : ℝ) : Est A (fun d => c + f d) (c + μ) (c + b) := (pure A c).add hf

theorem add_const (hf : Est A f μ b) (c : ℝ) : Est A (fun d => f d + c) (μ + c) (b + c) := hf.add (pure A c)

theorem sub_const (hf : Est A f μ b) (c : ℝ) : Est A (fun d => f d - c) (μ - c) (b - c) := hf.add_const (-c)

theorem const_mul (hf : Est A f μ b) (hc : 0 ≤ c) : Est A (fun d => c * f d) (c * μ) (c * b) :=
  hf.affine 0 c (by simp) (by simp) (by simp)

theorem mul_const (hf : Est A f μ b) (hc : 0 ≤ c) : Est A (fun d => f d * c) (μ * c) (b * c) := by
  simpa only [mul_comm c] using hf.const_mul hc

theorem div_const (hf : Est A f μ b) (hc : 0 ≤ c) : Est A (fun d => f d / c) (μ / c) (b / c) :=
  hf.mul_const (inv_nonneg.2 hc)

theorem sum {s : Finset ι} {f : ι → Draw → ℝ} {m b : ι → ℝ} (h : ∀ i ∈ s, Est A (f i) (m i) (b i)) :
    Est A (fun d => ∑ i ∈ s, f i d) (∑ i ∈ s, m i) (∑ i ∈ s, b i) := by
  induction s using Finset.cons_induction with
  --> h : ∀ i ∈ ∅, Est A (f i) (m i) (b i)  ⊢ Est A (fun d => ∑ i ∈ ∅, f i d) (∑ i ∈ ∅, m i) (∑ i ∈ ∅, b i)
  | empty => exact pure A 0
  --> i : ι;  h✝ : i ∉ s
  --> ih : (∀ i ∈ s, Est A (f i) (m i) (b i)) → Est A (fun d => ∑ i ∈ s, f i d) (∑ i ∈ s, m i) (∑ i ∈ s, b i)
  --> h : ∀ i_1 ∈ cons i s h✝, Est A (f i_1) (m i_1) (b i_1)
  --> ⊢ Est A (fun d => ∑ i ∈ cons i s h✝, f i d) (∑ i ∈ cons i s h✝, m i) (∑ i ∈ cons i s h✝, b i)
  | cons i s _ ih => simpa only [sum_cons] using (h i (by simp)).add (ih fun i hi => h i (by simp [hi]))

theorem ite {p : Prop} [Decidable p] (hf : p → Est A f μ b) (hg : ¬p → Est A g μ b) :
    Est A (fun d => if p then f d else g d) μ b := by
  split_ifs with h
  --> h : p  ⊢ Est A (fun d => f d) μ b
  exacts [hf h, hg h]

theorem part (hf : Est B f μ b) (hi : i ∈ A := by slot_tac) : Est A (fun d => f (part d i)) μ b := by
  obtain ⟨f, u, h1, h2, h3⟩ := hf
  --> u : Uses B f;  h1 : ∀ (d : Draw), f d ≤ f✝ d;  h2 : ∀ (d : Draw), f d ≤ b;  h3 : μ ≤ Ex f
  --> ⊢ Est A (fun d => f✝ (Chance.part d i)) μ b
  exact ((HasMean.mk u rfl).part hi).est (fun _ => h1 _) h3 fun _ => h2 _

/-- Condition on the first `randint d j n` in `f`. `m r` is what is estimated given that it is `r`. -/
theorem randint (m : ℕ → ℝ) (h : ∀ r < n, Est (A \ {j}) (F r) (m r) b) (hμ : μ ≤ avg n m)
    (hf : Reads f j n F := by find_randint) (hn : 0 < n := by pos_tac) (hj : j ∈ A := by slot_tac) :
    Est A f μ b := by
  choose! G u h1 h2 h3 using h
  --> G : ℕ → Draw → ℝ;  u : ∀ r < n, Uses (A \ {j}) (G r);  h1 : ∀ r < n, ∀ (d : Draw), G r d ≤ F r d
  --> h2 : ∀ r < n, ∀ (d : Draw), G r d ≤ b;  h3 : ∀ r < n, m r ≤ Ex (G r)
  rw [hf]
  --> ⊢ Est A (fun d => F (Chance.randint d j n) d) μ b
  have : HasMean A (fun d => G (Chance.randint d j n) d) (avg n fun r => Ex (G r)) :=
    .randint _ (fun r hr => ⟨u r hr, rfl⟩) rfl
  exact this.est (fun d => h1 _ (randint_lt d j hn) d) (hμ.trans (avg_mono h3)) fun d => h2 _ (randint_lt d j hn) d

/-- Condition on the result `x d` of any subroutine. -/
theorem bind {x : Draw → α} (hx : Uses B x) (F : α → Draw → ℝ) (m : α → ℝ)
    (h : ∀ e, Est C (F (x e)) (m (x e)) b) (hm : Est B (fun d => m (x d)) μ c)
    (hd : Disjoint B C := by slot_tac) (hB : B ⊆ A := by slot_tac) (hC : C ⊆ A := by slot_tac) :
    Est A (fun d => F (x d) d) μ b := by
  replace h : ∀ a ∈ Set.range x, Est C (F a) (m a) b := Set.forall_mem_range.2 h
  choose! G u h1 h2 h3 using h
  --> G : α → Draw → ℝ;  u : ∀ a ∈ Set.range x, Uses C (G a)
  --> h1 : ∀ a ∈ Set.range x, ∀ (d : Draw), G a d ≤ F a d;  h2 : ∀ a ∈ Set.range x, ∀ (d : Draw), G a d ≤ b
  --> h3 : ∀ a ∈ Set.range x, m a ≤ Ex (G a)
  rw [Set.forall_mem_range] at u h1 h2 h3
  --> u : ∀ (i : Draw), Uses C (G (x i));  h1 : ∀ (i d : Draw), G (x i) d ≤ F (x i) d
  --> h2 : ∀ (i d : Draw), G (x i) d ≤ b;  h3 : ∀ (i : Draw), m (x i) ≤ Ex (G (x i))
  obtain ⟨g, v, k1, -, k3⟩ := hm
  --> g : Draw → ℝ;  v : Uses B g;  k1 : ∀ (d : Draw), g d ≤ (fun d => m (x d)) d;  k3 : μ ≤ Ex g
  have w := hx.map fun a => Ex (G a)
  --> w : Uses B fun d => Ex (G (x d))
  exact (HasMean.bind hx G (fun a => Ex (G a)) (fun e => ⟨u e, rfl⟩) ⟨w, rfl⟩ hd hB hC).est (fun d => h1 d d)
    (k3.trans (Ex_mono v w fun d => (k1 d).trans (h3 d))) fun d => h2 d d

/-- A simulation held in a table `X` that uses itself, with one `randint` for each step. `V t` is a submartingale. -/
theorem chain (X : ℕ → Draw → α) (step : ℕ → α → ℕ → α) (n : ℕ → α → ℕ) (Inv : ℕ → α → Prop) (V : ℕ → α → ℝ)
    (s₀ : α) (j T : ℕ) (h0 : ∀ d, X 0 d = s₀)
    (hs : ∀ t < T, ∀ d, X (t + 1) d = step t (X t d) (Chance.randint d (j + t) (n t (X t d)))) (i0 : Inv 0 s₀)
    (hV : ∀ t < T, ∀ s, Inv t s → 0 < n t s ∧ (∀ r < n t s, Inv (t + 1) (step t s r)) ∧
      V t s ≤ avg (n t s) fun r => V (t + 1) (step t s r))
    (hb : ∀ s, Inv T s → V T s ≤ b) :
    (∀ d, Inv T (X T d)) ∧ Est (.Ico j (j + T)) (fun d => V T (X T d)) (V 0 s₀) b := by
  suffices h : (∀ d, Inv T (X T d)) ∧ Uses (.Ico j (j + T)) (X T) ∧ V 0 s₀ ≤ Ex fun d => V T (X T d) from
    ⟨h.1, _, h.2.1.map (V T), fun _ => le_rfl, fun d => hb _ (h.1 d), h.2.2⟩
  --> ⊢ (∀ (d : Draw), Inv T (X T d)) ∧ Uses (Set.Ico j (j + T)) (X T) ∧ V 0 s₀ ≤ Ex fun d => V T (X T d)
  clear hb
  induction T with
  --> hs : ∀ t < 0, ∀ (d : Draw), X (t + 1) d = step t (X t d) (Chance.randint d (j + t) (n t (X t d)))
  --> hV : ∀ t < 0, ∀ (s : α), Inv t s → 0 < n t s ∧ (∀ r < n t s, Inv (t + 1) (step t s r)) ∧ V t s ≤ avg (n t s) fun r => V (t + 1) (step t s r)
  --> ⊢ (∀ (d : Draw), Inv 0 (X 0 d)) ∧ Uses (Set.Ico j (j + 0)) (X 0) ∧ V 0 s₀ ≤ Ex fun d => V 0 (X 0 d)
  | zero => simp [funext h0, i0, Uses.const]
  | succ T ih =>
    --> ih : (∀ t < T, ∀ (d : Draw), X (t + 1) d = step t (X t d) (Chance.randint d (j + t) (n t (X t d)))) → (∀ t < T, ∀ (s : α), Inv t s → 0 < n t s ∧ (∀ r < n t s, Inv (t + 1) (step t s r)) ∧ V t s ≤ avg (n t s) fun r => V (t + 1) (step t s r)) → (∀ (d : Draw), Inv T (X T d)) ∧ Uses (Set.Ico j (j + T)) (X T) ∧ V 0 s₀ ≤ Ex fun d => V T (X T d)
    --> hs : ∀ t < T + 1, ∀ (d : Draw), X (t + 1) d = step t (X t d) (Chance.randint d (j + t) (n t (X t d)))
    --> hV : ∀ t < T + 1, …
    --> ⊢ (∀ (d : Draw), Inv (T + 1) (X (T + 1) d)) ∧ Uses (Set.Ico j (j + (T + 1))) (X (T + 1)) ∧ V 0 s₀ ≤ Ex fun d => V (T + 1) (X (T + 1) d)
    obtain ⟨i, u, e⟩ := ih (fun t _ => hs t (by omega)) fun t _ => hV t (by omega)
    --> i : ∀ (d : Draw), Inv T (X T d);  u : Uses (Set.Ico j (j + T)) (X T)
    --> e : V 0 s₀ ≤ Ex fun d => V T (X T d)
    choose pos inv le using fun d => hV T T.lt_succ_self _ (i d)
    --> pos : ∀ (d : Draw), 0 < n T (X T d)
    --> inv : ∀ (d : Draw), ∀ r < n T (X T d), Inv (T + 1) (step T (X T d) r)
    --> le : ∀ (d : Draw), V T (X T d) ≤ avg (n T (X T d)) fun r => V (T + 1) (step T (X T d) r)
    have w (s : α) := (Uses.randint (Set.mem_singleton (j + T)) (n T s)).map (step T s)
    --> w : ∀ (s : α), Uses {j + T} fun d => step T s (Chance.randint d (j + T) (n T s))
    rw [funext (hs T T.lt_succ_self)]
    --> ⊢ (∀ (d : Draw), Inv (T + 1) ((fun x => step T (X T x) (Chance.randint x (j + T) (n T (X T x)))) d)) ∧ (Uses (Set.Ico j (j + (T + 1))) fun x => step T (X T x) (Chance.randint x (j + T) (n T (X T x)))) ∧ V 0 s₀ ≤ Ex fun d => V (T + 1) ((fun x => step T (X T x) (Chance.randint x (j + T) (n T (X T x)))) d)
    refine ⟨fun d => inv d _ (randint_lt _ _ (pos d)),
      (u.mono (by slot_tac)).bind (F := fun s d => step T s (Chance.randint d (j + T) (n T s)))
        fun _ => (w _).mono (by slot_tac), e.trans ?_⟩
    --> ⊢ (Ex fun d => V T (X T d)) ≤ …
    let F (s : α) (d : Draw) := V (T + 1) (step T s (Chance.randint d (j + T) (n T s)))
    rw [Ex_bind (F := F) u (fun _ => (w _).map _) (by slot_tac)]
    --> ⊢ (Ex fun d => V T (X T d)) ≤ Ex fun d => Ex (F (X T d))
    exact Ex_mono (u.map _) (u.map fun s => Ex (F s)) fun d =>
      (le d).trans (HasMean.word (A := .univ) _ (pos d)).2.ge

/-- The product of two independent estimates that are at most 0. -/
theorem mul_neg (hf : Est B (fun d => -f d) (-μ) 0) (hg : Est C (fun d => -g d) (-ν) 0) (h0 : ∀ d, 0 ≤ g d)
    (hd : Disjoint B C) (hB : B ⊆ A) (hC : C ⊆ A) : Est A (fun d => -(f d * g d)) (-(μ * ν)) 0 := by
  obtain ⟨f', u, h1, h2, h3⟩ := hf
  --> f' : Draw → ℝ;  u : Uses B f';  h1 : ∀ (d : Draw), f' d ≤ (fun d => -f d) d
  --> h2 : ∀ (d : Draw), f' d ≤ 0;  h3 : -μ ≤ Ex f'
  obtain ⟨g', v, k1, k2, k3⟩ := hg
  --> g' : Draw → ℝ;  v : Uses C g';  k1 : ∀ (d : Draw), g' d ≤ (fun d => -g d) d
  --> k2 : ∀ (d : Draw), g' d ≤ 0;  k3 : -ν ≤ Ex g'
  have e1 := (Ex_mono u (.const A 0) h2).trans_eq (Ex_const 0)
  --> e1 : Ex f' ≤ 0
  have e2 := (Ex_mono v (.const A 0) k2).trans_eq (Ex_const 0)
  --> e2 : Ex g' ≤ 0
  refine ((HasMean.mk u rfl).mul ⟨v, rfl⟩ hd hB hC).neg.est (fun d => ?_) (by nlinarith) fun d => ?_
  --> d : Draw  ⊢ -(f' d * g' d) ≤ -(f d * g d)
  · nlinarith [h1 d, h2 d, k1 d, h0 d]
  --> d : Draw  ⊢ -(f' d * g' d) ≤ 0
  · nlinarith [h2 d, k2 d]

/-- Ignore the word. -/
theorem toW (h : Est A f μ b) (hn : 0 < n := by pos_tac) : EstW n A (fun _ => f) μ b :=
  ⟨hn, fun _ => μ, fun _ _ => h, (avg_const hn μ).ge⟩

end Est

namespace EstW

/-- Condition on the whole word. -/
theorem intro (m : ℕ → ℝ) (h : ∀ r < n, Est A (F r) (m r) b) (hμ : μ ≤ avg n m) (hn : 0 < n := by pos_tac) :
    EstW n A F μ b := ⟨hn, m, h, hμ⟩

theorem pure (m : ℕ → ℝ) (h : ∀ r < n, ∀ d, m r ≤ F r d) (hμ : μ ≤ avg n m) (hb : ∀ r < n, m r ≤ b)
    (hn : 0 < n := by pos_tac) : EstW n A F μ b := intro m (fun r hr => .const (h r hr) (hb r hr)) hμ

theorem le (h : EstW n A F μ b) : μ ≤ b := by
  obtain ⟨hn, m, h, hμ⟩ := h
  --> hn : 0 < n;  m : ℕ → ℝ;  h : ∀ r < n, Est A (F r) (m r) b;  hμ : μ ≤ avg n m
  exact hμ.trans (avg_le hn fun r hr => (h r hr).le)

/-- Make the first `randint d j n` in `f` the word. -/
theorem est (h : EstW n (A \ {j}) F μ b) (hf : Reads f j n F := by find_randint) (hj : j ∈ A := by slot_tac) :
    Est A f μ b := by
  obtain ⟨hn, m, h, hμ⟩ := h
  --> hn : 0 < n;  m : ℕ → ℝ;  h : ∀ r < n, Est (A \ {j}) (F r) (m r) b;  hμ : μ ≤ avg n m
  exact .randint m h hμ hf

theorem weaken (h : EstW n B G ν c) (a k : ℝ) (hk : 0 ≤ k)
    (hf : ∀ r < n, ∀ d, ∀ x ≤ G r d, x ≤ c → a + k * x ≤ F r d ∧ a + k * x ≤ b) (hμ : μ ≤ a + k * ν)
    (hA : B ⊆ A := by slot_tac) : EstW n A F μ b := by
  obtain ⟨hn, m, h, hν⟩ := h
  --> hn : 0 < n;  m : ℕ → ℝ;  h : ∀ r < n, Est B (G r) (m r) c;  hν : ν ≤ avg n m
  refine intro (fun r => a + k * m r) (fun r hr => (h r hr).weaken a k hk (hf r hr) le_rfl) (hμ.trans ?_)
  --> ⊢ a + k * ν ≤ avg n fun r => a + k * m r
  rw [avg_const_add hn, avg_const_mul]; /-> ⊢ a + k * ν ≤ a + k * avg n m -/ gcongr

theorem affine (h : EstW n B G ν c) (a k : ℝ) (hf : ∀ r < n, ∀ d, a + k * G r d ≤ F r d) (hμ : μ ≤ a + k * ν)
    (hb : a + k * c ≤ b) (hk : 0 ≤ k := by positivity) (hA : B ⊆ A := by slot_tac) : EstW n A F μ b :=
  h.weaken a k hk (fun r hr d x _ _ => ⟨le_trans (by gcongr) (hf r hr d), le_trans (by gcongr) hb⟩) hμ

theorem mono (h : EstW n B G ν c) (hf : ∀ r < n, ∀ d, G r d ≤ F r d) (hμ : μ ≤ ν) (hb : c ≤ b)
    (hA : B ⊆ A := by slot_tac) : EstW n A F μ b := h.affine 0 1 (by simpa) (by simpa) (by simpa)

theorem slots (h : EstW n B F μ b) (hA : B ⊆ A := by slot_tac) : EstW n A F μ b :=
  h.mono (fun _ _ _ => le_rfl) le_rfl le_rfl

theorem add (hf : EstW n A F μ b) (hg : EstW n A G ν c) : EstW n A (fun r d => F r d + G r d) (μ + ν) (b + c) := by
  obtain ⟨hn, m, h, hμ⟩ := hf
  --> hn : 0 < n;  m : ℕ → ℝ;  h : ∀ r < n, Est A (F r) (m r) b;  hμ : μ ≤ avg n m
  obtain ⟨-, m', h', hν⟩ := hg
  --> m' : ℕ → ℝ;  h' : ∀ r < n, Est A (G r) (m' r) c;  hν : ν ≤ avg n m'
  exact intro _ (fun r hr => (h r hr).add (h' r hr)) ((add_le_add hμ hν).trans (avg_add ..).ge)

theorem sum {s : Finset ι} {F : ι → ℕ → Draw → ℝ} {m b : ι → ℝ} (h : ∀ i ∈ s, EstW n A (F i) (m i) (b i))
    (hn : 0 < n := by pos_tac) : EstW n A (fun r d => ∑ i ∈ s, F i r d) (∑ i ∈ s, m i) (∑ i ∈ s, b i) := by
  choose! _ M h hμ using h
  --> h✝ : ∀ i ∈ s, 0 < n;  M : ι → ℕ → ℝ;  h : ∀ i ∈ s, ∀ r < n, Est A (F i r) (M i r) (b i)
  --> hμ : ∀ i ∈ s, m i ≤ avg n (M i)
  exact intro _ (fun r hr => .sum fun i hi => h i hi r hr) ((sum_le_sum hμ).trans (avg_sum ..).ge)

/-- Pass on `σ r` as the word, if it is uniform: `hσ` is `avg_mod`, `avg_div`, `avg_shift`, `avg_reflect`, … -/
theorem comp {k : ℕ} (h : EstW k A F μ b) (σ : ℕ → ℕ) (hσ : ∀ m, (avg n fun r => m (σ r)) = avg k m) :
    EstW n A (fun r => F (σ r)) μ b := by
  obtain ⟨hk, m, h, hμ⟩ := h
  --> hk : 0 < k;  m : ℕ → ℝ;  h : ∀ r < k, Est A (F r) (m r) b;  hμ : μ ≤ avg k m
  refine ⟨Nat.pos_of_ne_zero fun e => by simpa [e, hk] using hσ fun _ => 1, _, fun r hr => h _ ?_,
    hμ.trans (hσ m).ge⟩
  --> r : ℕ;  hr : r < n  ⊢ σ r < k
  by_contra e
  --> e : ¬σ r < k  ⊢ False
  refine (pmf_pos σ hr).ne' ?_
  --> ⊢ pmf n σ (σ r) = 0
  rw [pmf_def, hσ fun y => if y = σ r then 1 else 0, avg_congr fun y _ => if_neg (by omega), avg_zero]

/-- Condition on the low digit `x`, and keep the high digit as the word. -/
theorem low (p q : ℕ) (m : ℕ → ℝ)
    (h : ∀ x < p, ∀ R : ℕ → ℕ, (∀ y, R y % p = x) → (∀ y, R y / p = y) → EstW q A (fun y => F (R y)) (m x) b)
    (hμ : μ ≤ avg p m) (hn : n = p * q := by norm_num) (hp : 0 < p := by pos_tac) : EstW n A F μ b := by
  choose! hq M h hm using fun x (hx : x < p) => h x hx (x + p * ·) (by simp [Nat.mod_eq_of_lt hx])
    (by simp [Nat.add_mul_div_left _ _ hp, hx])
  --> hq : ∀ x < p, 0 < q;  M : ℕ → ℕ → ℝ
  --> h : ∀ x < p, ∀ r < q, Est A ((fun y => F (x + p * y)) r) (M x r) b;  hm : ∀ x < p, m x ≤ avg q (M x)
  refine intro (fun r => M (r % p) (r / p)) (fun r hr => ?_) (hμ.trans ?_) (hn ▸ Nat.mul_pos hp (hq 0 hp))
  --> r : ℕ;  hr : r < n  ⊢ Est A (F r) (M (r % p) (r / p)) b
  · have := h _ (r.mod_lt hp) _ (Nat.div_lt_of_lt_mul (hn ▸ hr))
    --> this : Est A ((fun y => F (r % p + p * y)) (r / p)) (M (r % p) (r / p)) b
    beta_reduce at this
    --> this : Est A (F (r % p + p * (r / p))) (M (r % p) (r / p)) b
    rwa [Nat.mod_add_div] at this
  --> ⊢ avg p m ≤ avg n fun r => M (r % p) (r / p)
  · rw [avg_split hn]; /-> ⊢ avg p m ≤ avg p fun x => avg q fun y => M x y -/ exact avg_mono hm

/-- Blocks of lengths `w i` that start at `C i`. The position within the block is the new word. -/
theorem blocks (k : ℕ) (C w : ℕ → ℕ) (m : ℕ → ℝ) (h0 : C 0 = 0) (hs : ∀ i < k, C (i + 1) = C i + w i)
    (hk : C k = n) (h : ∀ i < k, 0 < w i → EstW (w i) A (fun r => F (C i + r)) (m i) b)
    (hμ : n * μ ≤ ∑ i ∈ range k, w i * m i) (hn : 0 < n := by pos_tac) : EstW n A F μ b := by
  suffices ∃ M : ℕ → ℝ, (∀ r < C k, Est A (F r) (M r) b) ∧ ∑ i ∈ range k, w i * m i ≤ ∑ r ∈ range (C k), M r by
    --> this : ∃ M, (∀ r < C k, Est A (F r) (M r) b) ∧ ∑ i ∈ range k, ↑(w i) * m i ≤ ∑ r ∈ range (C k), M r
    obtain ⟨M, h, e⟩ := hk ▸ this
    --> M : ℕ → ℝ;  h : ∀ r < n, Est A (F r) (M r) b;  e : ∑ i ∈ range k, ↑(w i) * m i ≤ ∑ r ∈ range n, M r
    exact intro M h ((le_div_iff₀' (by positivity)).2 (hμ.trans e))
  clear hk hμ
  induction k with
  --> hs : ∀ i < 0, C (i + 1) = C i + w i
  --> h : ∀ i < 0, 0 < w i → EstW (w i) A (fun r => F (C i + r)) (m i) b
  --> ⊢ ∃ M, (∀ r < C 0, Est A (F r) (M r) b) ∧ ∑ i ∈ range 0, ↑(w i) * m i ≤ ∑ r ∈ range (C 0), M r
  | zero => simp [h0]
  | succ k ih =>
    --> ih : (∀ i < k, C (i + 1) = C i + w i) → (∀ i < k, 0 < w i → EstW (w i) A (fun r => F (C i + r)) (m i) b) → ∃ M, (∀ r < C k, Est A (F r) (M r) b) ∧ ∑ i ∈ range k, ↑(w i) * m i ≤ ∑ r ∈ range (C k), M r
    --> hs : ∀ i < k + 1, C (i + 1) = C i + w i
    --> h : ∀ i < k + 1, 0 < w i → EstW (w i) A (fun r => F (C i + r)) (m i) b
    --> ⊢ ∃ M, (∀ r < C (k + 1), Est A (F r) (M r) b) ∧ ∑ i ∈ range (k + 1), ↑(w i) * m i ≤ ∑ r ∈ range (C (k + 1)), M r
    obtain ⟨M, hM, e⟩ := ih (fun i _ => hs i (by omega)) fun i _ => h i (by omega)
    --> M : ℕ → ℝ;  hM : ∀ r < C k, Est A (F r) (M r) b
    --> e : ∑ i ∈ range k, ↑(w i) * m i ≤ ∑ r ∈ range (C k), M r
    rw [hs k k.lt_succ_self, sum_range_succ]
    --> ⊢ ∃ M, (∀ r < C k + w k, Est A (F r) (M r) b) ∧ ∑ x ∈ range k, ↑(w x) * m x + ↑(w k) * m k ≤ ∑ r ∈ range (C k + w k), M r
    rcases (w k).eq_zero_or_pos with z | z
    --> z : w k = 0
    · exact ⟨M, by simpa [z] using And.intro hM e⟩
    --> z : w k > 0
    obtain ⟨-, N, hN, e'⟩ := h k k.lt_succ_self z
    --> N : ℕ → ℝ;  hN : ∀ r < w k, Est A ((fun r => F (C k + r)) r) (N r) b;  e' : m k ≤ avg (w k) N
    refine ⟨fun r => if r < C k then M r else N (r - C k), fun r hr => ?_, ?_⟩
    --> r : ℕ;  hr : r < C k + w k  ⊢ Est A (F r) ((fun r => if r < C k then M r else N (r - C k)) r) b
    · have := hN (r - C k); /-> this : r - C k < w k → Est A ((fun r => F (C k + r)) (r - C k)) (N (r - C k)) b -/ grind
    --> ⊢ … ≤ ∑ r ∈ range (C k + w k), (fun r => if r < C k then M r else N (r - C k)) r
    · rw [sum_range_add, sum_ite_of_true fun _ => mem_range.1]
      --> ⊢ … ≤ ∑ x ∈ range (C k), M x + ∑ x ∈ range (w k), if C k + x < C k then M (C k + x) else N (C k + x - C k)
      exact add_le_add e (by simpa using (le_div_iff₀' (by positivity)).1 e')

/-- Branch on `r < p`. -/
theorem cut (p : ℕ) (u v : ℝ) (h1 : 0 < p → EstW p A F u b) (h2 : p < n → EstW (n - p) A (fun r => F (p + r)) v b)
    (hμ : n * μ ≤ p * u + (n - p) * v) (hp : p ≤ n := by omega) (hn : 0 < n := by pos_tac) : EstW n A F μ b := by
  refine blocks 2 (fun i => if i = 0 then 0 else if i = 1 then p else n) (fun i => if i = 0 then p else n - p)
    (fun i => if i = 0 then u else v) rfl (by grind) rfl (fun i hi => ?_) (by simpa [sum_range_succ, hp])
  --> i : ℕ;  hi : i < 2
  --> ⊢ (0 < if i = 0 then p else n - p) → EstW (if i = 0 then p else n - p) A (fun r => F ((if i = 0 then 0 else if i = 1 then p else n) + r)) (if i = 0 then u else v) b
  interval_cases i <;> simpa

/-- Roulette: go on with probability `p / n` and weight `n / p`. Otherwise return `a`, which includes the guess `z`. -/
theorem roulette {p : ℕ} (h : EstW p B G ν c) (a z : ℝ) (h1 : ∀ r < p, ∀ d, a + n / p * (G r d - z) ≤ F r d)
    (h2 : ∀ r < n, p ≤ r → ∀ d, a ≤ F r d) (hμ : μ ≤ a + (ν - z)) (hb : a + n / p * (c - z) ≤ b) (ha : a ≤ b)
    (hp : p ≤ n := by omega) (hA : B ⊆ A := by slot_tac) : EstW n A F μ b := by
  have := h.1
  --> this : 0 < p
  refine cut p (a + n / p * (ν - z)) a (fun _ => ?_) (fun _ => ?_) ?_
  --> ⊢ EstW p A F (a + ↑n / ↑p * (ν - z)) b
  · exact h.affine (a - n / p * z) (n / p) (fun r hr d => by linarith [h1 r hr d]) (by linarith) (by linarith)
  --> x✝ : p < n  ⊢ EstW (n - p) A (fun r => F (p + r)) a b
  · exact (Est.pure A a).toW.mono (fun r _ => h2 _ (by omega) (by omega)) le_rfl ha
  --> ⊢ ↑n * μ ≤ ↑p * (a + ↑n / ↑p * (ν - z)) + (↑n - ↑p) * a
  · refine (mul_le_mul_of_nonneg_left hμ n.cast_nonneg).trans_eq ?_
    --> ⊢ ↑n * (a + (ν - z)) = ↑p * (a + ↑n / ↑p * (ν - z)) + (↑n - ↑p) * a
    field_simp; /-> ⊢ ↑n * (a + (ν - z)) = a * ↑p + ↑n * (ν - z) + a * (↑n - ↑p) -/ ring

end EstW

end Prob
end

section -- DP.Unb
/-! Unbiased samples of a dual. -/

set_option autoImplicit false

noncomputable section

namespace DP
open Alg Finset Prob Chance

theorem lt_child (j a : ℕ) : j < child j a := by have := Nat.left_le_pair j a; unfold child; /-> this : j ≤ Nat.pair j a  ⊢ j < if a < 128 then 256 * j + (2 * a + 2) else 2 * Nat.pair j a + 1 -/ split <;> omega

theorem child_inj {j k a b : ℕ} (h : child j a = child k b) : j = k ∧ a = b := by
  have := @Nat.pair_eq_pair j a k b
  --> this : Nat.pair j a = Nat.pair k b ↔ j = k ∧ a = b
  unfold child at h; /-> h : (if a < 128 then 256 * j + (2 * a + 2) else 2 * Nat.pair j a + 1) = if b < 128 then 256 * k + (2 * b + 2) else 2 * Nat.pair k b + 1 -/ split_ifs at h <;> omega

/-- The descendants of the children `A` of slot `j`. -/
inductive Below (j : ℕ) (A : Set ℕ) : ℕ → Prop
  | base {a} : a ∈ A → Below j A (child j a)
  | step {k} (a) : Below j A k → Below j A (child k a)

def Mean (A : Set ℕ) (g : Rand → D) (x : D) : Prop :=
  ∀ j, HasMean {k | Below j A k} (fun d => (g ⟨d, j⟩).a) x.a ∧ HasMean {k | Below j A k} (fun d => (g ⟨d, j⟩).b) x.b

def Unb (A : Set ℕ) (W : Rand → ℤ) (x : D) (t ρ : ℤ) (n : ℝ) : Prop := ∃ g, Mean A g x ∧ ∀ d, Rep (W d) (g d) t ρ n

variable {A B C : Set ℕ} {W W' : Rand → ℤ} {x y : D} {s t T ρ σ w : ℤ} {n m : ℝ} {i j k N : ℕ} {g g' : Rand → D}

theorem Below.lt (h : Below j A k) : j < k := by induction h <;> grind [lt_child]

theorem below_le (h : ∀ a ∈ B, Below j A (child i a)) : {k | Below i B k} ⊆ {k | Below j A k} := fun _ k => by
  --> ⊢ x✝ ∈ {k | Below j A k}
  induction k with
  --> m : a✝ ∈ B  ⊢ child i a✝ ∈ {k | Below j A k}
  | base m => exact h _ m
  --> a✝ : Below i B k✝;  ih : k✝ ∈ {k | Below j A k}  ⊢ child k✝ a✝¹ ∈ {k | Below j A k}
  | step _ _ ih => exact Below.step _ ih

theorem below_mono (h : B ⊆ A) : {k | Below j B k} ⊆ {k | Below j A k} := below_le fun _ m => .base (h m)

theorem Below.ne (h : Below j A i) (p : Below j B k) (d : Disjoint A B) : i ≠ k := by
  induction h generalizing k with
  --> m : a✝ ∈ A  ⊢ child j a✝ ≠ k
  | base m => cases p with
    --> m : a✝¹ ∈ A;  p : a✝ ∈ B  ⊢ child j a✝¹ ≠ child j a✝
    | base p => exact fun e => d.ne_of_mem m p (child_inj e).2
    --> m : a✝¹ ∈ A;  p : Below j B k✝  ⊢ child j a✝¹ ≠ child k✝ a✝
    | step _ p => exact fun e => p.lt.ne (child_inj e).1
  --> h : Below j A k✝;  ih : ∀ {k : ℕ}, Below j B k → k✝ ≠ k  ⊢ child k✝ a✝ ≠ k
  | step _ h ih => cases p with
    --> a✝ : a✝¹ ∈ B  ⊢ child k✝ a✝² ≠ child j a✝¹
    | base => exact fun e => h.lt.ne' (child_inj e).1
    --> h : Below j A k✝¹;  ih : ∀ {k : ℕ}, Below j B k → k✝¹ ≠ k;  p : Below j B k✝
    --> ⊢ child k✝¹ a✝¹ ≠ child k✝ a✝
    | step _ p => exact fun e => ih p (child_inj e).1

namespace Mean

theorem const : Mean A (fun _ => x) x := fun _ => ⟨.const .., .const ..⟩

theorem slots (h : Mean B g x) (e : B ⊆ A := by slot_tac) : Mean A g x := fun j => (h j).imp (·.slots (below_mono e)) (·.slots (below_mono e))

theorem affine (h : Mean A g x) (c k : D) : Mean A (fun d => c + k * g d) (c + k * x) := fun j =>
  have ⟨a, b⟩ := h j
  ⟨(a.const_mul _).const_add _, ((b.const_mul _).add (a.const_mul _)).const_add _⟩

theorem mul (h : Mean B g x) (k : Mean C g' y) (hd : Disjoint B C := by slot_tac) : Mean (B ∪ C) (fun d => g d * g' d) (x * y) := fun j =>
  have m {f g μ ν} (a : HasMean {k | Below j B k} f μ) (b : HasMean {k | Below j C k} g ν) :=
    a.mul b (Set.disjoint_left.2 fun _ a b => Below.ne a b hd rfl) (below_mono Set.subset_union_left) (below_mono Set.subset_union_right)
  ⟨m (h j).1 (k j).1, (m (h j).1 (k j).2).add (m (h j).2 (k j).1)⟩

end Mean

theorem Rep.unb (h : Rep w x t ρ n) : Unb A (fun _ => w) x t ρ n := ⟨_, .const, fun _ => h⟩

namespace Unb

theorem le (h : Unb A W x t ρ n) : nrm ρ x ≤ ex t := by
  obtain ⟨g, m, h⟩ := h
  --> g : Rand → D;  m : Mean A g x;  h : ∀ (d : Rand), Rep (W d) (g d) t ρ n
  have ⟨a, b⟩ := m 0
  --> a : HasMean {k | Below 0 A k} (fun d => (g { d := d, j := 0 }).a) x.a
  --> b : HasMean {k | Below 0 A k} (fun d => (g { d := d, j := 0 }).b) x.b
  have s (x y : ℝ) : SignType.sign x * y ≤ |y| := by cases SignType.sign x <;> simp [le_abs_self, neg_le_abs]
  refine (((a.const_mul (SignType.sign x.a)).add ((b.const_mul (SignType.sign x.b)).div_const (ex ρ))).est (A := .univ)
    (fun _ => le_rfl) (by simp [nrm]) fun d => ?_).le
  --> d : Draw
  --> ⊢ ↑(SignType.sign x.a) * (g { d := d, j := 0 }).a + ↑(SignType.sign x.b) * (g { d := d, j := 0 }).b / ex ρ ≤ ex t
  grw [s, s]; /-> ⊢ |(g { d := d, j := 0 }).a| + |(g { d := d, j := 0 }).b| / ex ρ ≤ ex t -/ exact (h _).1

/-- Any pathwise step that is affine in the ideal value. -/
theorem map (h : Unb B W x t ρ n) (c k : D) (hW : ∀ d g, Rep (W d) g t ρ n → Rep (W' d) (c + k * g) T σ m)
    (hy : y = c + k * x := by simp) (hA : B ⊆ A := by slot_tac) : Unb A W' y T σ m :=
  have ⟨_, m, h⟩ := h
  hy ▸ ⟨_, (m.affine c k).slots, fun d => hW d _ (h d)⟩

theorem mono (h : Unb B W x t ρ n) (e : n ≤ m := by linarith) (hA : B ⊆ A := by slot_tac) : Unb A W x t ρ m :=
  h.map 0 1 fun _ _ h => by simpa using h.mono e

theorem congr (h : Unb A W' y s ρ n) (hW : ∀ d, W d = W' d) (hx : x = y) (ht : t = s := by omega) : Unb A W x t ρ n :=
  funext hW ▸ hx ▸ ht ▸ h

theorem shift (h : Unb A W x t ρ n) (s : ℤ) : Unb A W (ex (s - t) • x) s ρ n :=
  h.map 0 (Dual.const (ex (s - t))) (fun _ _ h => by rw [zero_add]; exact h.shift s) (zero_add _).symm

theorem ite {p : Prop} [Decidable p] (h : p → Unb A W x t ρ n) (k : ¬p → Unb A W' x t ρ n) :
    Unb A (fun d => if p then W d else W' d) x t ρ n := by
  split_ifs with e
  --> e : p  ⊢ Unb A (fun d => W d) x t ρ n
  exacts [h e, k e]

theorem part (h : Unb B W x t ρ n) (hj : j ∈ A := by slot_tac) : Unb A (fun d => W (d.part j)) x t ρ n :=
  have ⟨g, m, h⟩ := h
  have s (i) := below_le (B := B) fun a _ => (Below.base (j := i) hj).step a
  ⟨fun d => g (d.part j), fun i => (m (child i j)).imp (·.slots (s i)) (·.slots (s i)), fun _ => h _⟩

variable {F : ℕ → Rand → ℤ}

/-- Condition on slot `j`. -/
theorem randint (f : ℕ → D) (h : ∀ r < N, Unb (A \ {j}) (F r) (f r) t ρ n) (hx : ∑ r ∈ range N, f r = (N : ℝ) • x)
    (hW : ∀ d, W d = F (Chance.randint d.d (child d.j j) N) d := by exact fun _ => rfl) (hN : 0 < N := by pos_tac)
    (hj : j ∈ A := by slot_tac) : Unb A W x t ρ n := by
  choose! g m h using h
  --> g : ℕ → Rand → D;  m : ∀ r < N, Mean (A \ {j}) (g r) (f r)
  --> h : ∀ r < N, ∀ (d : Rand), Rep (F r d) (g r d) t ρ n
  have s (i) : {k | Below i (A \ {j}) k} ⊆ {k | Below i A k} \ {child i j} := fun _ b =>
    ⟨below_mono Set.sdiff_subset b, Below.ne b (.base (Set.mem_singleton j)) Set.disjoint_sdiff_left⟩
  have k {i} (p : D → ℝ) (h : ∀ r < N, HasMean _ (fun d => p (g r ⟨d, i⟩)) (p (f r))) (e : p x = _) :=
    HasMean.randint _ (fun r m => (h r m).slots (s i)) e rfl hN (Below.base hj)
  --> k : ∀ {i : ℕ} (p : D → ℝ), (∀ r < N, HasMean {k | Below i (A \ {j}) k} (fun d => p (g r { d := d, j := i })) (p (f r))) → (p x = avg N fun r => p (f r)) → HasMean {k | Below i A k} (fun d => (fun r d => p (g r { d := d, j := i })) (Chance.randint d (child i j) N) d) (p x)
  refine ⟨fun d => g (Chance.randint d.d (child d.j j) N) d,
    fun i => ⟨k (·.a) (fun r e => (m r e i).1) ?_, k (·.b) (fun r e => (m r e i).2) ?_⟩, fun d => hW d ▸ h _ (randint_lt _ _ hN) d⟩
  --> i : ℕ  ⊢ x.a = avg N fun r => (f r).a
  · rw [avg, ← Dual.sum_a, hx, smul_a]; /-> ⊢ x.a = ↑N * x.a / ↑N -/ field
  --> i : ℕ  ⊢ x.b = avg N fun r => (f r).b
  · rw [avg, ← Dual.sum_b, hx, smul_b]; /-> ⊢ x.b = ↑N * x.b / ↑N -/ field

end Unb

end DP

end
end

section -- DP.Prod
/-! The error of a product. -/

set_option autoImplicit false

noncomputable section

namespace DP
open Finset Chance

def Hdr.Ok (h : Hdr) : Prop := ex h.V + ex (max h.E (h.V - 768)) ≤ ex h.U

def prodErr (h : ℕ → Hdr) (n : ℕ) : ℝ := ∑ e ∈ range n, ex (∑ i ∈ range n, (h i).get (i - e))

variable {h : ℕ → Hdr} {n : ℕ}

theorem tele_succ {R : Type} [CommSemiring R] (a b c : ℕ → R) (n : ℕ) :
    let T (n : ℕ) := ∑ e ∈ range n, ∏ i ∈ range n, if (i - e : ℤ) < 0 then a i else if (i - e : ℤ) = 0 then b i else c i
    T (n + 1) = T n * c n + (∏ i ∈ range n, a i) * b n := by
  simp only [sum_range_succ, prod_range_succ, sum_mul]
  congr! 2 with i m <;> first | grind | exact prod_congr rfl (by grind)

theorem prodErr_succ : prodErr h (n + 1) = prodErr h n * ex (h n).U + ex (∑ i ∈ range n, (h i).V) * ex (h n).E := by
  simp only [prodErr, ex_sum, Hdr.get, ZC.sel, apply_ite ex]; /-> ⊢ (∑ e ∈ range (n + 1), ∏ x ∈ range (n + 1), if ↑x - ↑e < 0 then ex (h x).V else if ↑x - ↑e = 0 then ex (h x).E else ex (h x).U) = (∑ e ∈ range n, ∏ x ∈ range n, if ↑x - ↑e < 0 then ex (h x).V else if ↑x - ↑e = 0 then ex (h x).E else ex (h x).U) * ex (h n).U + (∏ i ∈ range n, ex (h i).V) * ex (h n).E -/ exact tele_succ ..

end DP

end
end

section -- Eng.Arith
/-! The parts of the engine that know nothing about zones or slots.

An *operand* is a `Dual ℤ` with unit `2 ^ 30`. Tiles, and their sums, are *raw*: their unit is `2 ^ 31`. -/

set_option autoImplicit false

noncomputable section

namespace DP.Eng
open Alg ZC Finset Chance

def lo (w : ℤ) : ℤ := w % 2 ^ 32
def hi (w : ℤ) : ℤ := w / 2 ^ 32 % 2 ^ 32
def down (k : ℕ) (a : ℤ) : ℤ := (a + 2 ^ k / 2) / 2 ^ k
def wrap (k : ℕ) (a : ℤ) : ℤ := (a + 2 ^ k) % (2 * 2 ^ k) - 2 ^ k
def both (f : ℤ → ℤ) (v : Dual ℤ) : Dual ℤ := ⟨f v.a, f v.b⟩
def wide (k : ℕ) : Dual ℤ → Dual ℤ := both (2 ^ k * ·)
def nm (v : Dual ℤ) : ℤ := |v.a| + |v.b|

/-- Two lanes with offset `s`. These words can be added. -/
def join (s : ℤ) (v : Dual ℤ) : ℤ := lo (v.a + s) + 2 ^ 32 * lo (v.b + s)
def lanes (s w : ℤ) : Dual ℤ := ⟨lo w - s, hi w - s⟩
def centre (s w : ℤ) : ℤ := join (2 ^ 31) (lanes s w)
def raw : ℤ → Dual ℤ := lanes (2 ^ 31)

def fold (mul : Dual ℤ → Dual ℤ → Dual ℤ) (u : Dual ℤ) (f : ℕ → Dual ℤ) : ℕ → Dual ℤ
  | 0 => u
  | k + 1 => mul (fold mul u f k) (f k)

/-! ### Operands -/

def op (w : ℤ) : Dual ℤ := ⟨w % 2 ^ 31 - 2 ^ 30, w / 2 ^ 33 - 2 ^ 30⟩
/-- `op`, for an `opWord`. Sums of products of these need overflow checks, which keep g++ from reordering them. -/
def op' (w : ℤ) : Dual ℤ := ⟨lo w - 2 ^ 30, w / 2 ^ 33 - 2 ^ 30⟩
def opWord (v : Dual ℤ) : ℤ := (v.a + 2 ^ 30) % 2 ^ 31 + 2 ^ 33 * ((v.b + 2 ^ 30) % 2 ^ 31)
def narrow (v : Dual ℤ) : ℤ := opWord (both (down 28) v)
def omul (u v : Dual ℤ) : Dual ℤ := both (wrap 30) (both (down 30) (u * v))

/-- The raw `v`, times `ex l`, as an operand. -/
def normal (l : ℤ) (v : Dual ℤ) : Dual ℤ := let p := lin (l - 6912); both (fun a => down 2 (a * (p / 2 ^ 30) + a * (p % 2 ^ 30) / 2 ^ 30)) v

/-! ### Statistics, in units of `2 ^ 11`: the sum of the norms in a group of four, and their sum and maximum in the zone so far -/

def own (w : ℤ) : ℤ := w % 2 ^ 21
def sofar (w : ℤ) : ℤ := w / 2 ^ 21 % 2 ^ 21
def peak (w : ℤ) : ℤ := w / 2 ^ 42

def stat (w : ℤ) (n : Fin 4 → ℤ) : ℤ :=
  let s := ((∑ i, n i) / 2 ^ 11 + 2) % 2 ^ 21
  s + 2 ^ 21 * ((sofar w + s) % 2 ^ 21) + 2 ^ 42 * max (peak w) (max (max (n 0) (n 1)) (max (n 2) (n 3)) / 2 ^ 11 + 2)

/-! ### Tiles -/

def mults (u : ℕ) : ℤ := min (lin (-u) / 2 ^ 27) (2 ^ 31 - 1)

/-- `2 ^ 31 * ex l`. -/
def mult (l : ℤ) : ℤ := mults (min (-l) 8191).toNat

def ratio (l : ℤ) : ℤ := (mult l + 1) / 2

/-- A tile's scale is `t` above that of its terms. The others multiply its three sums. -/
structure Frame where
  (t aa ab ba : ℤ)

def frame (ρk ρg ρ : ℤ) : Frame := let σ := max (max ρk ρg) ρ; ⟨σ - ρ + 256, ratio (ρ - σ), ratio (ρg - σ), ratio (ρk - σ)⟩

def dot (u v : Fin 4 → ℤ) : ℤ := wrap 31 (down 30 (∑ i, u i * v i))

def group (f : Frame) (K G : Fin 4 → Dual ℤ) : Dual ℤ :=
  ⟨down 30 (dot (K · |>.a) (G · |>.a) * f.aa), down 30 (dot (K · |>.a) (G · |>.b) * f.ab + dot (K · |>.b) (G · |>.a) * f.ba)⟩

/-- The sum of `n` groups from `g`, if `g = 0` or `n = 1`. The statistics `W` bound them. -/
def tile (W : ℤ → ℤ) (v : ℤ → Dual ℤ) (g n : ℤ) : ℤ :=
  centre (2 ^ 11 * if g = 0 then sofar (W (n - 1)) else own (W g)) (∑ i ∈ range n.toNat, join (2 ^ 11 * own (W (g + i))) (v (g + i)))

def piece (l : ℤ) : Dual ℤ → Dual ℤ := both fun a => down 31 (a * mult l)

/-! ### Loops over at most 64 zones -/

def massLog (t m : ℤ) : ℤ := if m < 2 ^ 56 then clamp (-189000) (2 ^ 18) (lg (m + m / 1024 + 1) + (t - 56 * 256)) else 2 ^ 18

def search (mass : ℤ → ℤ) : ℕ → ℤ → ℤ
  | 0, t => t
  | k + 1, t => search mass k (t - sel (mass (t - 2 ^ k * 8192) < 2 ^ 56) (2 ^ k * 8192) 0)

def retry (mass : ℤ → ℤ) : ℕ → ℤ → ℤ
  | 0, _ => let t := search mass 6 (2 ^ 18); massLog t (mass t)
  | k + 1, t => if 2 ^ 22 ≤ mass t ∧ mass t < 2 ^ 56 then massLog t (mass t) else retry mass k (t + sel (mass t < 2 ^ 56) (-8192) 8192)

/-- A log of a little more than `ex r + ∑ b < k * n, ex (l b)`, or `2 ^ 18`. It takes one pass if that is within 16 bits of `guess`. -/
def logSum (k : ℕ) (n : ℤ) (l : ℤ → ℤ) (r guess : ℤ) : ℤ :=
  let mass := share fun T : ℤ => up (r - T) + ∑ b ∈ range n.toNat, ∑ i ∈ range k, up (l (k * b + i) - T)
  retry mass 3 (guess + 4096)

def accum (f : ℤ → ℤ → ℤ) (n step : ℤ) : ℕ → (b w : ℤ) → ℤ
  | 0, _, w => w
  | k + 1, b, w => if n ≤ b then w else accum f n step k (b + step) (f b w)

def iterate (f : ℤ → ℤ) : ℕ → ℤ → ℤ
  | 0, w => w
  | k + 1, w => if w < 2 ^ 62 then iterate f k (f w) else w

def scanStep (n : ℤ) (len : ℤ → ℤ) (w : ℤ) : ℤ :=
  if n ≤ w % 64 + 1 ∨ w / 64 < len (w % 64) then w + 2 ^ 62 else 64 * (w / 64 - len (w % 64)) + (w % 64 + 1)

/-- Applies `F` to the block that `r` is in, and its place there. Block `b` has length `up (l b - t) + 8`. -/
def scan (n : ℤ) (l : ℤ → ℤ) (t r : ℤ) (F : ℤ → ℤ → ℤ) : ℤ :=
  let step := share fun pos : ℤ => scanStep n (fun b => up (l b - t) + 8) pos
  let w := iterate (share fun pos => iterate step 8 pos) 8 (64 * r)
  F (w % 64) (w / 64 % 2 ^ 56)

/-! ### Choices. Positive words below `2 ^ 30` are codes. -/

/-- A step to a point of zone `b`, in term `e`. -/
def code (b e : ℤ) : ℤ := 256 + b + 64 * (e + 1)

def valid (w : ℤ) : ℤ := if w < 2 ^ 30 then 0 else w

def item (l w : ℤ) (rest : ℤ → ℤ) (r : ℤ) : ℤ :=
  let q := lin l / 4
  if r < q then w else if r ≤ q then 0 else rest (r - q - 1)

def boost (l a : ℤ) : ℤ :=
  let j := clamp 0 44 (l / 256)
  unit (2 * scale (unit (a * pow44 j.toNat)) (l - 256 * j - 256))

/-- `v * ex l`, or FAIL if that is too large. -/
def emit (v : Dual ℤ) (l : ℤ) : ℤ := if |v.a| + |v.b| ≤ lin (-l) ∧ l ≤ 44 * 256 then valid (pack (both (boost l) v)) else 0

/-- A dual of norm at most `ex l` is `v` at scale `t`, plus a rest that `w` samples at scale `k`. -/
def split (v : Dual ℤ) (t l k w E r : ℤ) : ℤ :=
  let s := l - 2 * gain (l - k) - 1
  let u := emit v (t - s)
  if u = 0 ∨ l < lgAdd s k then 0 else item (s - E) u (item (k - E) (valid w) fun _ => wZero) r

/-- Samples at scale `l` the product of `n` and a small dual, which is within `e` ulps of `v` at scale `t`. -/
def estimate (n l t : ℤ) (v : Dual ℤ) (e r : ℤ) : ℤ :=
  let j := clamp 0 14 ((lg n + 255) / 256)
  split (dmul ⟨unit (n * pow2 (58 - j).toNat), 0⟩ v) (256 * j + t) (l - 1) (256 * j + t + lg (e + 6) - 14846) 0 l r

/-- The same for the sum of `n` duals. -/
def probe (n l t : ℤ) (f : ℤ → Dual ℤ × ℤ) (d : Rand) : ℤ :=
  let p := f (randint d.d (child d.j 1) n.toNat)
  if p.2 < 0 ∨ 2 ^ 40 ≤ p.2 ∨ t < l then 0 else estimate n l t (dclip p.1) p.2 (word d 2)

/-- `v` is an `Apx` at scale `l` within `n` ulps. -/
structure Term where
  v : Dual ℤ
  (l n : ℤ)

/-- The sum of `n` terms at scale `t`, with the `ρ` of the norm reduced by `δ`, and its error. -/
def sumTerms (n t δ : ℤ) (p : ℤ → Term) : Dual ℤ × ℤ :=
  (⟨∑ i ∈ range n.toNat, scale (p i).v.a ((p i).l - t), ∑ i ∈ range n.toNat, scale (p i).v.b ((p i).l + δ - t)⟩,
    ∑ i ∈ range n.toNat, if (p i).l + δ + 2 ≤ t then (p i).n * (up' ((p i).l + δ + 2 - t) / 2 ^ 28 + 1) / 2 ^ 28 + 7 else 2 ^ 40)

/-! ### Products of up to three factors. A factor stands for its approximant if `mode < 0`, its error if `mode = 0`, and otherwise their sum.
In the last case its error counts as at least `ex (-gap)` times the approximant. `E = U` if there is no approximant. -/

def toss (l : ℤ) (d : Draw) (j : ℕ) : ℤ := accept l (randint d j (2 ^ 56)) 1

/-- 1 if the factor needs a walk. -/
def coin (gap : ℤ) (h : Hdr) (mode : ℤ) (d : Rand) : ℤ :=
  if mode < 0 then wZero else if mode = 0 ∨ h.E = h.U then 1 else toss (h.E - max h.E (h.V - gap)) d.d d.j

def mix (u k v l : ℤ) : ℤ := unit (scale u k + scale v l)

def blend (gap : ℤ) (h : Hdr) (mode : ℤ) (hat err : Dual ℤ) : Dual ℤ :=
  let f (u v : ℤ) := seq (h, hat) <| if mode < 0 then u else if mode = 0 ∨ h.E = h.U then v else mix u (h.V - h.U) v (max h.E (h.V - gap) - h.U)
  ⟨f hat.a err.a, f hat.b err.b⟩

def combine (gap n e : ℤ) (h : ℕ → Hdr) (hat : ℕ → Dual ℤ) (u0 u1 u2 : ℤ) : ℤ :=
  let v (i : ℕ) (u : ℤ) := blend gap (h i) (i - e) (hat i) (unpack u)
  let p := dmul (v 0 u0) (v 1 u1)
  if n = 1 then pack (v 0 u0) else if n = 2 then pack p else pack (dmul p (v 2 u2))

/-- A sample of term `e` of the telescoped error, or of the whole if `e = -1`. `finish` is a call of `combine`. -/
def sampleTerm (gap n e : ℤ) (h : ℕ → Hdr) (W : ℕ → Rand → ℤ) (finish : ℤ → ℤ → ℤ → ℤ) (d : Rand) : ℤ :=
  let u (i : ℕ) := if n ≤ i then 1 else let c := coin gap (h i) (i - e) (d.part (2 * i)); if c = 1 then W i (d.part (2 * i + 1)) else c
  if n = 0 then wOne else if n = 1 ∧ (e = 0 ∨ (h 0).E = (h 0).U) then u 0 else
  if u 0 = 0 ∨ u 1 = 0 ∨ u 2 = 0 then 0 else finish (u 0) (u 1) (u 2)

def pickTerm (n : ℤ) (l code : ℕ → ℤ) (t : ℤ) (rest : ℤ → ℤ) : ℕ → ℤ → ℤ
  | 0 => rest
  | e + 1 => pickTerm n l code t (fun r => if e < n then item (l e - t) (code e) rest r else wZero) e

/-! ### Rows -/

/-- The scale of term `e` of the telescoped error of a product. `e = -1` is the whole, and `e = 3` the approximant. -/
def termLog (h : ℕ → Hdr) (e : ℤ) : ℤ := ∑ i ∈ range 3, (h i).get (i - e)

def errLog (h : ℕ → Hdr) (arity : ℤ) : ℤ :=
  if arity ≤ 1 then termLog h 0 else
  let l := lgAdd (termLog h 0) (termLog h 1)
  if arity = 2 then l else lgAdd l (termLog h 2)

/-- A sum over `Z` zones, of which `nc` are cached. Its value has scale `T`, and is the sum of the tiles below `top` with `mask b ≠ 0`.
The approximant is less than that by `slip`. The error has scale `E`, and `bound b` is the part of that from zone `b`. -/
structure Row where
  (Z nc top arity T E : ℤ)
  (mask bound hatLog scale groups excess : ℤ → ℤ)
  log : (b e : ℤ) → ℤ
  tile : (b first n : ℤ) → ℤ
  exact : (b g : ℤ) → Dual ℤ × ℤ
  slip : Dual ℤ

section
variable [Ext]

/-- The rounding errors of a row are at most `2 * ex (T - quiet)`. -/
def quiet : ℤ := clamp 0 6144 (par 107)

/-- `n` groups at scale `t` have error at most `ex (t + excess n - quiet)`. -/
def excess (n : ℤ) : ℤ := max (lg (80 * n) - 7936 + quiet) 0

end

namespace Row
variable (R : Row)

def weight (b : ℤ) : ℤ := if R.mask b = 0 then -2 ^ 20 else R.scale b + R.excess b

def total (guess : ℤ) : ℤ := if R.top = 0 then -189000 else logSum 1 R.top R.weight (-2 ^ 20) guess

def whole (b : ℤ) : Dual ℤ := raw (R.tile b 0 (R.groups b))

def value : ℤ :=
  let add := share fun b w : ℤ => join (2 ^ 31) (raw w + piece (R.scale b - R.T) (R.whole b))
  let eight := accum (fun b w => if R.mask b = 0 then w else add b w) R.top 1 8
  accum (share fun first w => eight first w) R.top 8 3 8 (eight 0 (join (2 ^ 31) 0))

def offset : ℤ := ∑ b ∈ range R.top.toNat, if R.mask b = 0 then 0 else mult (R.scale b - R.T)

/-- `value` with one call of `tile`. Inside a recursion, Lean inlines every call. -/
def loop (offset : ℤ) : ℤ :=
  let term := share fun b : ℤ => join (mult (R.scale b - R.T)) (piece (R.scale b - R.T) (R.whole b))
  seq term <| centre offset (∑ b ∈ range R.top.toNat, if R.mask b = 0 then 0 else term b)

variable [Ext]

def error : ℤ → ℤ := logSum 2 ((R.Z + 1) / 2) R.bound (R.T - quiet + 256)

def resLog (b : ℤ) : ℤ := R.scale b + R.excess b - quiet

def residual (b : ℤ) : Rand → ℤ :=
  probe (R.groups b) (R.resLog b) (R.scale b) fun g => ((R.exact b g).1 - wide 27 (raw (R.tile b g 1)), (R.exact b g).2)

def rounding : Rand → ℤ :=
  probe (R.top + 1) (R.T - quiet) R.T fun b =>
    let l := R.scale b - R.T
    (Line.choose b (b < R.top) (Line.choose b (R.mask b = 0) 0 (dscale (wide 27 (R.whole b)) l l - wide 27 (piece l (R.whole b)))) R.slip, 6)

def roundings (residual : ℤ → ℤ) (d : Rand) (r : ℤ) : ℤ :=
  if R.top = 0 then wZero else
  item (R.T - quiet - R.E) (valid (R.rounding d))
    (scan R.top (R.weight · - quiet) R.E · fun b r =>
      if R.mask b = 0 then wZero else item (R.resLog b - R.E) (valid (residual b)) (fun _ => wZero) r) r

def missed (residual b l r : ℤ) : ℤ := split (wide 27 (R.whole b)) (R.scale b) l (R.resLog b) residual R.E r

def choose (roundings : ℤ → ℤ) (missed : (b l r : ℤ) → ℤ) (r : ℤ) : ℤ :=
  let q := up (R.T - quiet + 256 - R.E) + 2 ^ 19
  if r < q then roundings r else scan R.Z R.bound R.E (r - q) fun b r => seq (R.bound b) <|
    if R.nc ≤ b then item (R.log b (-1) - R.E) (code b (-1)) (fun _ => wZero) r else seq (R.hatLog b) <|
    let q := if b < R.top ∧ R.mask b ≠ 0 then 0 else lin (R.hatLog b - R.E) / 4 + 3
    if r < q then missed b (R.hatLog b) r else pickTerm R.arity (R.log b ·) (code b ·) R.E (fun _ => wZero) 3 (r - q)

end Row

/-- A sample of the error of `row p`, or a code. -/
def chooser [Ext] {α : Type} (row : α → Row) : α → Rand → ℤ :=
  let tile := share fun p b g n => (row p).tile b g n
  let scale := share fun p b => (row p).scale b
  let R (p : α) := { row p with tile := tile p, scale := scale p }
  let residual := share fun p d b => (R p).residual b d
  let roundings := share fun p d r => (R p).roundings (residual p d) d r
  let missed := share fun p d b l r => { row p with tile := tile p }.missed (residual p d b) b l r
  share fun p d => (row p).choose (roundings p d) (missed p d) (word d 100)

/-! ### Tables -/

def pow31 (k : ℕ) : ℕ := 2 ^ k

def cache (n : ℤ) (k : ℕ) (f : ℤ → ℤ) : ℤ → ℤ := let anon := memo n.toNat fun i => f (i % 2 ^ k); fun i => anon i.toNat

def region (n : ℤ) (f rest : ℤ → ℤ) (k : ℤ) : ℤ := if k < n then f k else rest (k - n)

def byArity (n : ℤ) (f : ℕ → ℤ) : ℤ := if n = 0 then f 0 else if n = 1 then f 1 else if n = 2 then f 2 else f 3

/-- Block `k` belongs to slot `s` if `stop (s - 1) ≤ k < stop s`. -/
def owners (n : ℤ) (stop : ℤ → ℤ) (info : (s k : ℤ) → ℤ) : ℕ → ℤ := memoRec n.toNat 0 (2 ^ 64 - 1) fun t k =>
  let s := if k = 0 then 0 else (t (k - 1) % 2 ^ 14 + sel (stop (t (k - 1) % 2 ^ 14) ≤ k) 1 0) % 2 ^ 14
  s + 2 ^ 14 * info s k

def offsets (n : ℤ) (size : ℤ → ℤ) : ℕ → ℤ :=
  memoRec (n + 1).toNat 0 (2 ^ 28 - 1) fun t i => if i = 0 then 4 else (t (i - 1) + (size ((i - 1 : ℕ) % 2 ^ 14) + 15) / 16) % 2 ^ 28

structure Layout where
  (start owner : ℤ → ℤ)

/-- Slots are laid out in blocks of 16 words, after 64 spare words. -/
def layout (n : ℤ) (size shape : ℤ → ℤ) : Layout :=
  let o := offsets n size
  let w := owners (o n.toNat) (fun s => o (min (s + 1) n).toNat) fun s k => if k < 4 then 0 else (k - o s.toNat) % 2 ^ 14 + 2 ^ 14 * shape s
  ⟨fun s => 16 * o s.toNat, fun i => w (i / 16).toNat⟩

def Layout.word (L : Layout) (spare : ℤ) (f : (s base shape k : ℤ) → ℤ) (i : ℤ) : ℤ :=
  let k := 16 * bits (L.owner i) 14 14 + i % 16
  if i < 64 then spare else f (L.owner i % 2 ^ 14) (lo (i - k)) (L.owner i / 2 ^ 28) k

end DP.Eng

end
end

section -- Geo.Frame
/-! Rectangles with holes: their points, their distances, and the mass of the kernel on them. -/

set_option autoImplicit false

noncomputable section

namespace DP.Geo
open ZC Finset Line
open Fock (V)

/-- Half open. -/
structure Span where
  (lo hi : ℤ)

structure Rect where
  (x y : Span)

/-- `o` without `i`. -/
structure Frame where
  (o i : Rect)

def toWord (z : V) : ℤ := (z.1 + 2 ^ 19) % 2 ^ 20 + 2 ^ 20 * ((z.2 + 2 ^ 19) % 2 ^ 20)

def ofWord (w : ℤ) : V := (w % 2 ^ 20 - 2 ^ 19, w / 2 ^ 20 % 2 ^ 20 - 2 ^ 19)

/-- `rad r < n` is a square of side `n`. -/
def rad (r : V) : ℤ := max (2 * max r.1 r.2) (-2 * min r.1 r.2 - 1)

@[irreducible] def levStep (f : ℕ → ℤ) (n s : ℤ) : ℤ := if n < max s 1 then 0 else cap n (2 ^ 22) 22 (f (n / 2).toNat + 1)

def levRec (n : ℕ) (s : ℤ) : ℤ := levStep (fun m => if m < n then levRec m s else 0) n s

/-- The least `k` with `rad r < 2 ^ k * s`. -/
def lev (r : V) (s : ℤ) : ℤ := levStep (levRec · s) (rad r) s

/-- At least `2 ^ 36 * ex l`. -/
def weigh (l : ℤ) : ℤ := lin l / 2 ^ 22 + 1

namespace Span
variable (s t : Span)

abbrev Has (a : ℤ) : Prop := s.lo ≤ a ∧ a < s.hi

abbrev In : Prop := t.lo ≤ s.lo ∧ s.hi ≤ t.hi

def len : ℤ := max (s.hi - s.lo) 0

def around (c n : ℤ) : Span := ⟨c - n / 2, c + (n + 1) / 2⟩

def clip : Span := ⟨clamp t.lo t.hi s.lo, clamp (clamp t.lo t.hi s.lo) t.hi s.hi⟩

def sep : ℤ := max (max (s.lo - t.hi) (t.lo - s.hi) + 1) 0

def margin : ℤ := min (s.lo - t.lo) (t.hi - s.hi) + 1

def dilate : Span := ⟨s.lo - t.hi + 1, s.hi - t.lo⟩

def erode : Span := ⟨s.lo - t.lo, s.hi - t.hi + 1⟩

def mid : ℤ := (s.lo + s.hi) / 2

end Span

namespace Rect
variable (R S : Rect)

abbrev Has (z : V) : Prop := R.x.Has z.1 ∧ R.y.Has z.2

abbrev In : Prop := R.x.In S.x ∧ R.y.In S.y

def area : ℤ := R.x.len * R.y.len

def around (c : V) (n : ℤ) : Rect := ⟨.around c.1 n, .around c.2 n⟩

def zip (f : Span → Span → Span) : Rect := ⟨f R.x S.x, f R.y S.y⟩

def clip : Rect := R.zip S .clip

def gap : ℤ := R.x.sep S.x ^ 2 + R.y.sep S.y ^ 2

def margin : ℤ := min (R.x.margin S.x) (R.y.margin S.y)

abbrev Tall : Prop := R.x.len < R.y.len

def thickness : ℤ := min R.x.len R.y.len

def turn (p : V) : V := (sel R.Tall p.1 p.2, sel R.Tall p.2 p.1)

def corner : V := (R.x.lo, R.y.lo)

def nth (i : ℤ) : V := R.corner + R.turn (i % R.thickness, i / R.thickness)

def index (z : V) : ℤ := let p := R.turn (z - R.corner); p.1 + R.thickness * p.2

/-- Contains the points `i` to `k`. -/
def slice (i k : ℤ) : Rect :=
  let p := R.corner + R.turn (0, i / R.thickness)
  let q := R.corner + R.turn (R.thickness, k / R.thickness + 1)
  clip ⟨⟨p.1, q.1⟩, ⟨p.2, q.2⟩⟩ R

def cells (u : ℤ) : ℤ := (R.area + u - 1) / u

def left : Rect := ⟨⟨R.x.lo, sel R.Tall R.x.hi R.x.mid⟩, ⟨R.y.lo, sel R.Tall R.y.mid R.y.hi⟩⟩

def right : Rect := ⟨⟨sel R.Tall R.x.lo R.x.mid, R.x.hi⟩, ⟨sel R.Tall R.y.mid R.y.lo, R.y.hi⟩⟩

def nthWord (i : ℤ) : ℤ := if i < R.area then (if R.Tall then toWord (R.nth i) else toWord (R.corner + (i / R.thickness, i % R.thickness))) else 2 ^ 40

end Rect

/-- Each rectangle is cut into cells of `u` points. This finds cell `i`. The last rectangle has no end. -/
def locate (k : Rect → ℤ → ℤ) (u i : ℤ) (R : Rect) : List Rect → ℤ
  | [] => k R i
  | S :: l => if i < R.cells u then k R i else locate k u (i - R.cells u) S l

def indexIn (z : V) : List Rect → ℤ
  | [] => 0
  | R :: l => if R.Has z then R.index z else R.area + indexIn z l

namespace Frame
variable (F G : Frame)

abbrev Has (z : V) : Prop := F.o.Has z ∧ ¬F.i.Has z

def hole : Rect := F.i.clip F.o

def east : Rect := ⟨⟨F.hole.x.hi, F.o.x.hi⟩, ⟨F.hole.y.lo, F.o.y.hi⟩⟩

def others : List Rect := [⟨⟨F.o.x.lo, F.hole.x.hi⟩, ⟨F.hole.y.hi, F.o.y.hi⟩⟩,
  ⟨⟨F.o.x.lo, F.hole.x.lo⟩, ⟨F.o.y.lo, F.hole.y.hi⟩⟩, ⟨⟨F.hole.x.lo, F.o.x.hi⟩, ⟨F.o.y.lo, F.hole.y.lo⟩⟩]

def sides : List Rect := F.east :: F.others

def cells (u : ℤ) : ℤ := (F.sides.map (·.cells u)).sum

def ptWord (i : ℤ) : ℤ := seq F.hole <| locate Rect.nthWord 1 i F.east F.others

/-- Point `e` of cell `i`. -/
def slotWord (u i e : ℤ) : ℤ := if e < u then seq F.hole <| locate (fun R i => R.nthWord (u * i + e)) u i F.east F.others else 2 ^ 40

def idx (z : V) : ℤ := seq F.hole <| indexIn z F.sides

/-- At most the squared distance. -/
def gap : ℤ := max (F.o.gap G.o) (max (max (F.o.margin G.i) (G.o.margin F.i)) 0 ^ 2)

/-- Contains the `z - y` with `z` in `F`, `y` in `Y` and `rad (z - y) < n`. -/
def offsets (Y : Rect) (n : ℤ) : Frame := ⟨(F.o.zip Y .dilate).clip (.around 0 n), F.i.zip Y .erode⟩

end Frame

/-! ### Masses. The class `p` has the power, 1 or 2, and a lower bound on `ρ`. -/

def nearClass (m ρ : ℤ) : ℤ := 2 * clamp 0 7 (ρ / 512 - 2) + clamp 0 1 (m - 1)

def ofByte (i : ℤ) : V := (i / 256 % 256 - 128, i % 256 - 128)

variable [Ext]

def nearLog (p : ℤ) (r : V) : ℤ := (p % 2 + 1) * klog r (1024 + 512 * (p / 2 % 8))

def weights (i : ℕ) : ℤ := weigh (nearLog (i / 2 ^ 16) (ofByte i))

def rowSums (i : ℕ) : ℤ := ∑ k ∈ range (i % 257 : ℤ).toNat, weights (256 * (i / 257) + k : ℤ).toNat

def areaSums (i : ℕ) : ℤ :=
  ∑ k ∈ range (i / 2 / 257 % 257 : ℤ).toNat, rowSums (257 * (256 * (2 * (i / 2 / 257 / 257 % 8) + i % 2) + k) + i / 2 % 257 : ℤ).toNat

def Rect.mass (R : Rect) (p : ℤ) : ℤ :=
  let t (i j : ℤ) := areaSums (2 * (257 * (257 * (p / 2) + i + 128) + j + 128) + p % 2).toNat
  t R.x.hi R.y.hi - t R.x.hi R.y.lo - (t R.x.lo R.y.hi - t R.x.lo R.y.lo)

def Frame.mass (F : Frame) (p : ℤ) : ℤ := max (F.o.mass p - F.hole.mass p) 0

@[irreducible] def supStep (f : ℕ → Rect → ℤ → ℤ) (depth : ℕ) (F : Frame) (p n : ℤ) (Y : Rect) (best : ℤ) : ℤ :=
  if Y.area = 0 then best else
  let m := (F.offsets Y n).mass p
  if depth = 0 ∨ Y.area = 1 then max m best else
  if m ≤ best + 2 ^ 24 * par (150 + p % 2) then max m best else f (depth - 1) Y.right (f (depth - 1) Y.left best)

/-- At least `best`, and the mass of `F` as seen from any point of `Y`. -/
def sup (depth : ℕ) (F : Frame) (p n : ℤ) (Y : Rect) (best : ℤ) : ℤ :=
  supStep (fun k Y best => if k < depth then sup k F p n Y best else 0) depth F p n Y best

def Frame.sup (F A : Frame) (p n effort : ℤ) : ℤ :=
  if effort ≤ 0 then (F.offsets A.o n).mass p else A.sides.foldr (Geo.sup (effort - 1).toNat F p n) 0

@[irreducible] def descendStep (f : ℕ → Rect → ℤ → ℤ) (gas : ℕ) (p : ℤ) (I R : Rect) (q : ℤ) : ℤ :=
  if gas = 0 ∨ R.area ≤ 1 then 2 ^ 16 * q + (256 * (R.x.lo + 128) + (R.y.lo + 128)) else
  let m := Frame.mass ⟨R.left, I⟩ p
  if q < m then f (gas - 1) R.left q else f (gas - 1) R.right (q - m)

/-- Lays the weights of the points of `⟨R, I⟩` end to end, and finds the point at `q`, and the place in it. -/
def descend (gas : ℕ) (p : ℤ) (I R : Rect) (q : ℤ) : ℤ :=
  descendStep (fun k R q => if k < gas then descend k p I R q else 0) gas p I R q

end DP.Geo

end
end

section -- Geo.Spec
/-! Bounds and sampling, for any layout of zones that passes `Checks`. The theorems are in Geo/Api. -/

set_option autoImplicit false

noncomputable section

namespace DP
open Alg ZC Finset Line Chance
open Fock (V)

/-- The zones `b < last` tile the square of side `4 * H`, and zone `last` is the exterior. `diam2` and `dist b` are only hints. -/
structure Geo where
  x : Fin 5 → V
  centre : V
  (j H last effort diam2 : ℤ)
  (row owner : ℕ → ℤ)
  dist : ℤ → ℤ

namespace Geo

/-- A sum over `z` in zone `b` of the line `c` from `y`, which is in zone `a`, times the mono `M`, whose header there is `hdr`,
times something of order `o`. The result has order `o'`. `info` is `monoInfo M`. -/
structure Hop where
  (c M info hdr o o' a b : ℤ)
  y : V

/-- `F` has the offsets of the near points. Relative to the bound on a far point, `u` is the log of their unit, `l` of their sum, and `T` of the total. -/
structure Split where
  F : Frame
  (n p mass u l T : ℤ)

def spanOf (w : ℤ) : Span := ⟨(ofWord w).1, (ofWord w).2⟩

def frameOf (f : ℤ → ℤ) : Frame := ⟨⟨spanOf (f 0), spanOf (f 1)⟩, ⟨spanOf (f 2), spanOf (f 3)⟩⟩

def nthOf (w0 w1 w2 w3 i : ℤ) : ℤ := Frame.ptWord ⟨⟨spanOf w0, spanOf w1⟩, ⟨spanOf w2, spanOf w3⟩⟩ i

def lgCount (n : ℤ) : ℤ := if n ≤ 0 then -2048 else if n = 1 then 0 else lg n + 1

/-! ### Pair words -/

def soft (i : ℕ) : ℤ := lgAdd (4 * i - 2048) 0

def kappa (w : ℤ) : ℤ := w % 2 ^ 14 - 15000

def alpha (m w : ℤ) : ℤ := 512 * (w / 2 ^ 60) + m * kappa w

/-- The discount of the far points, and the mass of the near ones. -/
def splitOf (m w : ℤ) : ℤ := if m ≤ 0 then 0 else (if m = 1 then w / 2 ^ 14 else w / 2 ^ 37) % 2 ^ 23

def saving (s N : ℤ) : ℤ := max (4 * (s % 2048) - soft (s / 2048 - N / 4).toNat) 0

def blk (m w N : ℤ) : ℤ := alpha m w + N - saving (splitOf m w) N

/-! ### Cells. A cell word has a digit for each fixed point, and one for its shortfall in points. -/

def digitAt (i : Fin 5) : ℕ := 12 * i - 4 * (i / 3)

def digits (j : ℤ) (f : Fin 5 → ℤ) : ℤ := ∑ i, 2 ^ digitAt i * if i < j then clamp 0 195 (f i) else 0

def dot (info w : ℤ) : ℤ := (w % 2 ^ 32 * (info % 2 ^ 29) + w / 2 ^ 32 * (2 ^ 12 * (info / 2 ^ 29 % 2 ^ 17))) / 2 ^ 24 % 4096

def fade (i : ℕ) : ℤ := weigh (-8 * i)

def cellWeight (info w : ℤ) : ℤ := fade (dot info w + w / 2 ^ 56).toNat

/-- For the cells from `i` to `min n (i + size)`: their weight and least `dot`, and the cell at weight `q` with the place in it. -/
structure Tree where
  size : ℤ
  scan (info i n : ℤ) : ℤ
  find (info i n q : ℤ) : ℤ

def join (a b : ℤ) : ℤ := 4096 * (a / 4096 + b / 4096) + min (a % 4096) (b % 4096)

def Tree.append (s t : Tree) : Tree where
  size := s.size + t.size
  scan info i n := if n ≤ i + s.size then s.scan info i n else join (s.scan info i n) (t.scan info (i + s.size) n)
  find info i n q :=
    let a := if n ≤ i + s.size then 0 else s.scan info i n / 4096
    if n ≤ i + s.size ∨ q < a then s.find info i n q else t.find info (i + s.size) n (q - a)

def Tree.copies (t : Tree) : ℕ → Tree
  | 0 => t
  | k + 1 => t.append (t.copies k)

def Tree.shared (t : Tree) : Tree := ⟨t.size, share fun info i n => t.scan info i n, share fun info i n q => t.find info i n q⟩

def scanGroup (w : ℕ → ℤ) (info i : ℤ) : ℤ :=
  4096 * ∑ k ∈ range 8, cellWeight info (w (i + k).toNat) + (List.range 8).foldr (fun k : ℕ => min (dot info (w (i + k).toNat))) 4095

def cellTree (w : ℕ → ℤ) : Tree :=
  let cell : Tree := ⟨1, fun info i _ => 4096 * cellWeight info (w i.toNat), fun _ i _ q => 2 ^ 16 * q + i⟩
  let three := share fun info i => scanGroup w (info % 2 ^ 29) i
  let five := share fun info i => scanGroup w info i
  let group : Tree := ⟨8, fun info i _ => if info / 2 ^ 29 % 2 ^ 17 = 0 then three info i else five info i,
    share fun info i n q => (cell.copies 7).find info i (i + 8) q⟩
  ((group.copies 3).shared.copies 3).shared.copies 7

/-! ### Sampling. The result is FAIL, `wZero`, or a point and the log of its probability. -/

def codeLog (s : ℤ) : ℤ := -(s / 2 ^ 40 % 2 ^ 22)

def emit (n : ℤ) (y z : V) (l : ℤ) : ℤ :=
  if rad (z - y) < n then wZero else
  let s := 2 ^ 62 + 2 ^ 40 * (-l % 2 ^ 22) + toWord z
  if (ofWord s).1 = z.1 ∧ (ofWord s).2 = z.2 ∧ codeLog s = l then s else 0

def room (l : ℤ) : ℤ := lin l / 4 + 1

/-- Each unit of weight has probability `ex l`. -/
def region (l r : ℤ) (find : ℤ → ℤ) (k : ℤ → ℤ → ℤ) : ℤ :=
  let q := r / room l
  if q < 2 ^ 47 then k (find q % 2 ^ 16) (find q / 2 ^ 16 * room l + r % room l) else wZero

/-- Each of up to `ex L` slots has probability `ex l`. -/
def piece (l L r : ℤ) (d : Rand) (slot : ℤ → ℤ) : ℤ :=
  let r' := if L ≤ 0 then 0 else word d 18
  accept (l + L) r (accept (-L) (r' % room (-L)) (slot (r' / room (-L))))

/-- The exterior, as seen from `y`. -/
structure View where
  (c y : V)
  (H level n base : ℤ)

/-- Shell `s` about the centre has tag `2 * s`. Its hole is used for shell `s` about `y`, with tag `2 * s + 1`. -/
def View.tag (v : View) (z : V) : ℤ :=
  if lev (z - v.y) (4 * v.H) < v.level then 2 * lev (z - v.y) (4 * v.H) + 1 else 2 * lev (z - v.c) (8 * v.H)

def View.log (v : View) (s : ℤ) : ℤ := v.base - 1024 * s - 512 * max (s - v.level) 0

def View.slot (v : View) (s n w : ℤ) : ℤ :=
  let e := sel (rad (ofWord w) < n / 2) 1 0
  let z := ofWord w + (sel (e = 1) v.y.1 v.c.1, sel (e = 1) v.y.2 v.c.2)
  if w < 2 ^ 40 ∧ 4 * v.H ≤ rad (z - v.c) ∧ v.tag z = 2 * s + e then emit v.n v.y z (v.log s) else wZero

@[irreducible] def shellsStep (f : ℕ → ℤ → ℤ) (gas : ℕ) (v : View) (r : ℤ) (d : Rand) : ℤ :=
  let s : ℤ := 16 - gas
  let n := pow44 s.toNat % 2 ^ 17 * (8 * v.H)
  let L := lg (64 * v.H ^ 2) + 1 + 512 * s
  if gas = 0 ∨ 2 ^ 19 < n then accept (v.log s + L + 107) r 0 else
  if r < room (v.log s + L) then piece (v.log s) L r d fun e => v.slot s n ((Rect.around 0 n).nthWord e) else
  f (gas - 1) (r - room (v.log s + L))

def shells (gas : ℕ) (v : View) (r : ℤ) (d : Rand) : ℤ := shellsStep (fun k r => if k < gas then shells k v r d else 0) gas v r d

def resume (step : ℤ → ℤ → ℤ) (W : V → Rand → ℤ) (s : ℤ) (d : Rand) : ℤ := if s = 0 ∨ s = wZero then s else step s (W (ofWord s) d)

variable [Ext]

/-- What `mono` needs to know about `M`. -/
def monoInfo (M : ℤ) : ℤ :=
  let c := monoColour M
  ∑ i : Fin 5, 2 ^ (24 + 53 * (i / 3) - 12 * i : ℕ) * (if c i ≤ 20 then c i else width (c i)) +
    2 ^ 46 * ((∑ i, if c i ≤ 20 then 0 else cst (c i)) % 2 ^ 16)

def Rect.envelope (R : Rect) (z : V) (ρ : ℤ) : ℤ := withJ (kbar (R.gap (.around z 1))) ρ

def splitWord (F A : Frame) (p n effort κ θ : ℤ) : ℤ :=
  let T := F.sup A p n effort
  let D := clamp 0 2047 ((p % 2 + 1) * (κ - θ) / 4)
  let E := max ((lg T - (p % 2 + 1) * κ) / 4 - 2303) 0 + D + 512
  if T ≤ 2 ^ 46 ∧ E < 4096 then D + 2048 * E else 0

variable (g : Geo) (a b : ℤ)

/-! ### Zones -/

def field (k : ℤ) : ℤ := g.row (8 * b + k).toNat

def frame : Frame := frameOf (g.field b)

def size : ℤ := g.field b 4 % 2 ^ 38

def start : ℤ := g.field b 5 % 2 ^ 38

def cellSize : ℤ := g.field b 6 % 2 ^ 36 + 1

def first : ℤ := 8 * bits (g.field b 7) 0 13

def stop : ℤ := g.first b + 8 * bits (g.field b 7) 13 8

def grain : ℤ := bits (g.field b 7) 21 14

def rhoClass : ℤ := bits (g.field b 7) 35 4

def rho : ℤ := 1024 + 512 * g.rhoClass b

/-- `z` in zone `b` is near `y` if `rad (z - y) < side b`. -/
def side : ℤ := min (bits (g.field b 7) 39 8) (2 * g.H)

def ptWord : ℤ → ℤ := nthOf (g.field b 0) (g.field b 1) (g.field b 2) (g.field b 3)

def pointWord : ℤ → ℤ → ℤ := share fun b index => g.ptWord b index

def pt (i : ℤ) : V := ofWord (g.pointWord b i)

def idx : ℤ → V → ℤ := share fun b z => (g.frame b).idx z % 2 ^ 38

def level (z : V) : ℤ := lev (z - g.centre) (8 * g.H)

def far (z : V) : ℤ := 512 * g.level z

/-! ### Pairs -/

def gaps : ℕ → ℤ := memo ((g.last + 1) ^ 2).toNat fun i =>
  let a : ℤ := i / (g.last + 1) % 64
  let b : ℤ := i % (g.last + 1)
  if a < b then 0 else let n := (g.frame a).gap (g.frame b); 2 * kbar n + min n 1

def gapWord : ℤ := g.gaps ((g.last + 1) * max a b + min a b).toNat

def kmax : ℤ := g.gapWord a b / 2

def penalty : ℤ := sel (min a b = g.last) 512 0

def pairWord : ℤ :=
  let ρ := max (g.rho a) (g.rho b)
  let κ := clamp (-15000) 0 (withJ (g.kmax a b) ρ)
  let f (m : ℤ) := splitWord (g.frame b) (g.frame a) (nearClass m ρ) (g.side b) g.effort κ (withJ (kbar (((g.side b + 1) / 2) ^ 2)) ρ)
  κ + g.penalty a b + 15000 + 2 ^ 14 * (if g.kmax a b + g.field b 7 / 2 ^ 47 ≤ 0 then 0 else f 1 + 2 ^ 23 * f 2) +
    2 ^ 60 * max (g.rhoClass b - g.rhoClass a) 0

/-- Eng reads past the end. -/
def pairs : ℕ → ℤ := memo ((g.last + 1) ^ 2 + 7).toNat fun i => g.pairWord (min (i / (g.last + 1)) g.last) (i % (g.last + 1))

def pair : ℤ := g.pairs ((g.last + 1) * a + b).toNat

/-! ### Monos -/

def tops : ℕ → ℤ := memo (g.last + 1).toNat fun b =>
  let b : ℤ := b % 64
  seq (g.frame b, g.rho b) <| digits g.j fun i => -withJ (kbar ((g.frame b).gap ⟨.around (g.x i) 1, .around 0 0⟩)) (g.rho b) / 64

def below (j top : ℤ) (k : V → ℤ) : ℤ := digits j fun i => -k (g.x i) / 8 - 8 * bits top (digitAt i) 8

def pointCell (top ρ w : ℤ) : ℤ :=
  if w < 2 ^ 40 then g.below (max g.j 3) top fun x => logs (place 1 (x - ofWord w) ρ).toNat else 2 ^ 56 * 255 + digits 5 fun _ => 195

def sliceCell (top ρ u grain : ℤ) (R : Rect) (i : ℤ) : ℤ :=
  let S := R.slice (u * i) (u * i + u - 1)
  if R.area ≤ u * i then 2 ^ 56 * 255 + digits 5 fun _ => 195 else
  2 ^ 56 * clamp 0 255 ((grain - lgCount (min u (R.area - u * i))) / 8) + seq S (g.below g.j top (S.envelope · ρ))

def cell (i : ℤ) : ℤ :=
  if g.cellSize b = 1 then seq (g.tops b.toNat, g.rho b) <| g.pointCell (g.tops b.toNat) (g.rho b) (g.ptWord b i) else
  let f := share fun top ρ u grain R i => g.sliceCell top ρ u grain R i
  seq ((g.frame b).hole, g.tops b.toNat, g.rho b, g.grain b) <|
    locate (f (g.tops b.toNat) (g.rho b) (g.cellSize b) (g.grain b)) (g.cellSize b) i (g.frame b).east (g.frame b).others

def cells : ℕ → ℤ := memo (g.first g.last).toNat fun i => let b := g.owner (i / 8); g.cell b (max (i % 2 ^ 16 - g.first b) 0)

def top (info : ℤ) : ℤ := info / 2 ^ 46 - 64 * dot info (g.tops b.toNat)

/-- The header `2 ^ 16 * V + N`: the sup is at most `ex V`, and the sum `ex (V + N)`. -/
def mono : (info b : ℤ) → ℤ := share fun info b =>
  2 ^ 16 * g.top b info + if b = g.last then lg (64 * g.H ^ 2) + 109 else
  let s := (cellTree g.cells).scan info (g.first b) (g.stop b)
  max (lg (s / 4096) - 9215 + g.grain b + 8 * (s % 4096)) 0 - 2 ^ 19 * (s % 4096)

/-! ### Checks -/

def square : Rect := .around g.centre (4 * g.H)

abbrev ZoneChecks : Prop :=
  let F := g.frame b
  F.o.In g.square ∧ ∑ i, sel (F.Has (g.x i)) 1 0 = 0 ∧ (All b fun a => g.gapWord a b % 2 = 1) ∧
    g.size b = F.cells 1 ∧ 0 < g.size b ∧ g.start (b + 1) = g.start b + (g.size b + 3) / 4 * 4 ∧
    g.rho b ≤ g.rho (b + 1) ∧ lgCount (g.cellSize b) ≤ g.grain b ∧
    g.first b + F.cells (g.cellSize b) ≤ g.stop b ∧ g.first b < g.stop b ∧ g.stop b ≤ min (g.first b + 1024) (2 ^ 16) ∧
    All ((g.stop b - g.first b) / 8) fun k => g.owner (g.first b / 8 + k).toNat = b

abbrev Checks : Prop :=
  let F := g.frame g.last
  let same (R S : Rect) := R.In S ∧ S.In R
  All g.last g.ZoneChecks ∧ same F.i g.square ∧ same F.o (.around g.centre (8 * g.H)) ∧ g.start 0 = 0 ∧
    ∑ i, sel (g.square.Has (g.x i)) 0 1 = 0 ∧ ∑ b ∈ range g.last.toNat, g.size b + g.j = 16 * g.H ^ 2

/-! ### The point step -/

def bound (h : Hop) : ℤ := quickCst h.c + h.hdr / 2 ^ 16 + blk (quickWidth h.c) (g.pair h.a h.b) (h.hdr % 2 ^ 16) - h.o' * g.far h.y

def proj (z : V) : V :=
  (clamp (g.centre.1 - 3 * g.H) (g.centre.1 + 3 * g.H) z.1, clamp (g.centre.2 - 3 * g.H) (g.centre.2 + 3 * g.H) z.2)

def sampleNear (F : Frame) (p : ℤ) (y : V) (base r : ℤ) : ℤ :=
  region (base - 9216) r (descend 512 p F.i F.o) fun i r =>
    if F.i.Has (ofByte i) then wZero else
    let l := base + nearLog p (ofByte i)
    accept l r (emit 0 y (y + ofByte i) l)

def sampleCells (h : Hop) (n T r : ℤ) (d : Rand) : ℤ :=
  let info := h.info
  let base := g.top h.b info - h.hdr / 2 ^ 16 - T
  region (base + g.grain h.b - 9216) r ((cellTree g.cells).find info (g.first h.b) (g.stop h.b)) fun i r =>
    let w := g.cells i.toNat
    let l := base - 8 * dot info w
    let L := g.grain h.b - 8 * (w / 2 ^ 56)
    let k := max (i - g.first h.b) 0
    let out (s : ℤ) := if s < 2 ^ 40 then emit n h.y (ofWord s) l else wZero
    if L = 0 ∧ g.cellSize h.b = 1 then accept l r (out (g.pointWord h.b k)) else piece l L r d fun e => out ((g.frame h.b).slotWord (g.cellSize h.b) k e)

def split (m N : ℤ) (y : V) : Split :=
  let w := g.pair a b
  let s := splitOf m w
  let n := if saving s N = 0 then 0 else g.side b
  let p := nearClass m (max (g.rho a) (g.rho b))
  let F := (g.frame b).offsets (.around (g.proj y) 1) n
  let mass := if n = 0 then 0 else F.mass p
  let u := 4 * (s % 2048) - (p % 2 + 1) * (kappa w - g.penalty a b)
  let l := if mass = 0 then 0 else min (lg mass - 9216 + u) (4 * (s / 2048) - 2049)
  ⟨F, n, p, mass, u, l, seq l <| if mass = 0 then N else min (lgAdd N (l + 1)) (N - saving s N + 4 * (s % 2048))⟩

def view (y : V) (n base : ℤ) : View := ⟨g.centre, y, g.H, g.level y, n, base⟩

def sample (h : Hop) (d : Rand) : ℤ :=
  let S := g.split h.a h.b (quickWidth h.c) (h.hdr % 2 ^ 16) h.y
  let A := if S.mass = 0 then 0 else room (S.l - S.T) + S.mass
  let r := word d 17
  if r < A then sampleNear S.F S.p h.y (S.u - S.T) r else
  if h.b = g.last then shells 16 (g.view h.y S.n (-S.T)) (r - A) d else g.sampleCells h S.n S.T (r - A) d

def stepAt (h : Hop) (z : V) (log w : ℤ) : ℤ :=
  let ρy := g.rho h.a + g.far h.y
  let ρz := g.rho h.b + g.far z
  let ρ := max ρy ρz
  let t := (if g.far z = 0 then 0 else h.o * g.far z) + (g.bound h + log)
  let f (fast : Bool) :=
    let l := logFrom fast 0 h.c h.y z ρ + quickMonoLog fast g.x h.M z ρz - t
    let v := monoWith (times fast dmul) g.x h.M z ρz (signed h.M z (unpack w))
    pack (dscale (times fast dmul 0 h.c h.y z ρ (choose v (ρy ≤ ρz) v (dscale v 0 (ρz - ρ)))) l (l + ρ - ρy))
  if w = 0 then 0 else if tableLog h.c h.y z ρ ≠ 2 ^ 18 ∧ Tabled g.x h.M z ρz then f true else f false

def step (h : Hop) (s w : ℤ) : ℤ := g.stepAt h (ofWord s) (codeLog s) w

def point (h : Hop) (W : V → Rand → ℤ) (d : Rand) : ℤ := resume (g.step h) W (g.sample h d) d

/-- Builds the tables and inner functions that `k` uses. -/
def run (k : Geo → ℤ) : ℤ :=
  seq (g.centre, g.j, g.H, g.last, g.effort, g.diam2, (List.finRange 5).map g.x) <|
    seq (Function.const ℤ (g.gaps, g.pairs, g.tops, g.cells, cellTree g.cells, g.pointWord, g.idx, g.mono)) (k g)

end Geo

end DP

end
end

section -- Eng.Words
/-! The formats of words, and the atlas of kernels. -/

set_option autoImplicit false

noncomputable section

namespace DP.Eng
open Alg ZC Finset Chance
open Fock (V)

/-! ### Headers. `E = U` if there is no approximant. Bit 18 marks an overflow. -/

def toHdr (w : ℤ) : Hdr := ⟨bits w 46 18 - 3 * 2 ^ 16, bits w 23 18 - 3 * 2 ^ 16, w % 2 ^ 18 - 3 * 2 ^ 16⟩

def ofHdr (h : Hdr) : ℤ :=
  let w := (h.U + 3 * 2 ^ 16) % 2 ^ 18 + 2 ^ 23 * ((h.E + 3 * 2 ^ 16) % 2 ^ 18) + 2 ^ 46 * ((h.V + 3 * 2 ^ 16) % 2 ^ 18)
  if (toHdr w).V = h.V ∧ (toHdr w).E = h.E ∧ (toHdr w).U = h.U then w else 2 ^ 18

/-- For a missing kid. -/
def unitHdr : ℤ := ofHdr ⟨0, -2 ^ 14, 0⟩

/-- A mono whose sup is at most `ex V`, and sum `ex (V + N)`, is stored at scale `V + headroom N`. Its header has that as `V`, and `N` as `E`. -/
def headroom (N : ℤ) : ℤ := max 1 (N - 243)

def supLog (hdr : ℤ) : ℤ := (toHdr hdr).V - headroom (toHdr hdr).E

/-- The headers of a node's factors in one zone, or their entries at one point. -/
structure Factors where
  (arity mono : ℤ)
  kid : ℕ → ℤ

def errLog' (arity u v w : ℤ) : ℤ := errLog (fun i => toHdr (if i = 0 then u else if i = 1 then v else w)) arity

namespace Factors
variable (F : Factors)

def log : ℤ → ℤ := termLog fun i => toHdr (F.kid i)

def err (b cached : ℤ) : ℤ := if b < cached then errLog' F.arity (F.kid 0) (F.kid 1) (F.kid 2) else F.log (-1)

def scale : ℤ := (toHdr F.mono).V + F.log 3

def prod : ℕ → Dual ℤ := fold omul (op F.mono) fun i => op (F.kid i)

end Factors

/-! ### Columns: the sup is at most `ex V`, and the sum `ex (V + N)` -/

def column (V N extra : ℤ) : ℤ := (2 ^ 14 - N / 4) % 2 ^ 16 + 2 ^ 16 * ((extra + 2 ^ 20) % 2 ^ 21) + 2 ^ 42 * ((V + N + 2 ^ 20) % 2 ^ 22)

def sumLog (w : ℤ) : ℤ := w / 2 ^ 42 - 2 ^ 20

def extra (w : ℤ) : ℤ := bits w 16 21 - 2 ^ 20

def soft (i : ℕ) : ℤ := Geo.soft (min (i - 2 ^ 14 : ℤ) 4095).toNat

/-- `V + Geo.blk m pair N`, for `1 ≤ m`. -/
def colLog (m pair w : ℤ) : ℤ :=
  let s := if m = 1 then pair / 2 ^ 14 else pair / 2 ^ 37
  sumLog w + (Geo.alpha m pair - 4 * (s % 2048)) + min (4 * (s % 2048)) (soft (bits s 11 12 + w % 2 ^ 16).toNat)

/-! ### Rows: the mask or `E`, then `top` and `T` -/

def rowWord (low top T : ℤ) : ℤ := lo low + 2 ^ 32 * (top % 32) + 2 ^ 37 * ((T + 2 ^ 18) % 2 ^ 25)

def rowTop (w : ℤ) : ℤ := bits w 32 5

def rowScale (w : ℤ) : ℤ := w / 2 ^ 37 - 2 ^ 18

def bit (w b : ℤ) : ℤ := lo w * pow31 (31 - b).toNat / 2 ^ 31 % 2

/-! ### Leaves: `value` is raw, and `head` has its shift, `V`, `E` and `U` -/

def leafHead (row value spare : ℤ) : ℤ :=
  let k := clamp 0 30 ((35 * 256 - lg (nm (raw value) + 1) - spare % 4096) / 256)
  let h := Hdr.mk' (rowScale row + 1024 - 256 * k) (lo row - 2 ^ 19)
  if 2 ^ 17 ≤ h.E then 2 ^ 54 else k + 2 ^ 5 * ((h.V + 2 ^ 19) % 2 ^ 20) + 2 ^ 25 * (row % 2 ^ 20) + 2 ^ 45 * ((h.U - max h.V h.E) % 512)

def leafHdr (head : ℤ) : Hdr :=
  let V := bits head 5 20 - 2 ^ 19
  let E := bits head 25 20 - 2 ^ 19
  ⟨V, E, max V E + bits head 45 9⟩

def leafVal (value head : ℤ) : Dual ℤ := wide 23 (both (fun a => wrap 35 (a * pow31 (head % 32).toNat)) (raw value))

/-! ### Kernels. Class `q` is for offsets with `klin r ≤ classK q`. -/

def key (y : V) : ℤ := y.1 + 248 * y.2

def slotOf (c : ℤ) : ℤ := (c - sel (c ≤ 20) 0 10) % 32

def colourOf (s : ℤ) : ℤ := s + sel (s ≤ 10) 0 10

def page (c : ℤ) (y : V) : ℤ := 2 ^ 21 * slotOf c + 2 ^ 16 * ((y.1 + y.2) % 2)

/-- What a tile needs to know about a pair of zones. -/
structure Link where
  f : Frame
  (corner groups first q dist log : ℤ)

def Link.word (l : Link) (k : ℤ) : ℤ :=
  if k < 2 then if k = 0 then l.f.aa + 2 ^ 33 * l.f.ab else l.f.ba + 2 ^ 32 * l.corner + 2 ^ 48 * (l.f.t % 2 ^ 16) else
  l.dist + 2 ^ 8 * l.q + 2 ^ 14 * l.groups + 2 ^ 28 * l.first + 2 ^ 48 * ((l.log + 2 ^ 15) % 2 ^ 16)

def Link.of (w : ℤ → ℤ) : Link :=
  ⟨⟨w 1 / 2 ^ 48, w 0 % 2 ^ 31, w 0 / 2 ^ 33, w 1 % 2 ^ 31⟩, bits (w 1) 32 16, bits (w 2) 14 14, bits (w 2) 28 14, bits (w 2) 8 6, w 2 % 256, w 2 / 2 ^ 48 - 2 ^ 15⟩

variable [Ext]

def classStep : ℤ := par 100 % 512 + 1

def classOf (k : ℤ) : ℤ := min (max (-260 - k) 0 / classStep) 63

def classK (q : ℤ) : ℤ := clamp (-17000) 0 (-260 - classStep * q)

def classRho (q : ℕ) : ℤ := 512 * clamp 2 40 ((par 101 - classK q) / 512)

def classLog (q : ℕ) : ℤ := Line.withJ (classK q) (classRho q)

def widths (c : ℕ) : ℤ := width c

def csts (c : ℕ) : ℤ := Line.cst c

def reach (c : ℕ) : ℤ := if colourOf (slotOf c) = c then clamp 0 124 (par 102 / width c) else 0

def kernelLog (c l : ℤ) : ℤ := csts c.toNat + widths c.toNat * l + 1

def kernel (c : ℤ) (y z : V) (q : ℕ) : ℤ :=
  let l := widths c.toNat * (Line.klog (y - z) (classRho q) - classLog q) - 1
  narrow (dscale (Line.line c y z (classRho q)) l l)

def atlas (i : ℕ) : ℤ :=
  let c := colourOf (i / 2 ^ 21)
  let y : V := (bits i 16 1, 0)
  let r : V := (i % 2 ^ 16 % 248 - 123, i % 2 ^ 16 / 248 - 123)
  if Line.hi r < reach c.toNat then kernel c y (y - r) (bits i 17 4).toNat else 0

/-- For the points of `Y`, whose norm is `ρ`, and `n` groups in `B`, whose norm is `ρg`. -/
def link (k ρ ρg n first : ℤ) (Y B : Geo.Rect) : Link :=
  let q := classOf k
  ⟨frame (classRho q.toNat) ρg ρ, key (124 - B.x.hi, 124 - B.y.hi) % 2 ^ 16, n, first, q,
    clamp (sel (q < 16) 1 255) 255 (max (max (Y.x.hi - B.x.lo) (B.x.hi - Y.x.lo)) (max (Y.y.hi - B.y.lo) (B.y.hi - Y.y.lo))), classLog q.toNat⟩

def linkWord (k ρ ρg n first : ℤ) (Y B : Geo.Rect) (e : ℤ) : ℤ := (link k ρ ρg n first Y B).word e

/-- `G g` has the four operands of group `g`, their keys and their statistics. -/
def convTile (c : ℤ) (y : V) (l : Link) (pt : ℤ → V) (G : ℤ → ℤ → ℤ) (g n : ℤ) : ℤ :=
  let sum (K : ℤ → Fin 4 → ℤ) :=
    tile (fun g => G (l.first + g) 5) (fun g => group l.f (fun i => op' (K (l.first + g) i)) fun i => op' (G (l.first + g) i)) g n
  if l.dist ≤ reach c.toNat then
    sum fun g i => atlas (page c y + 2 ^ 17 * (l.q % 16) + (key y + l.corner) % 2 ^ 16 + bits (G g 4) (16 * i) 16).toNat
  else sum fun g i => kernel c y (pt (4 * g + i)) l.q.toNat

/-! ### Products in 58 bits -/

def Term.shared (p : ℤ → Term) : ℤ → Term :=
  let v := share fun i k : ℤ => sel (k = 0) (p i).v.a (p i).v.b
  let l := share fun i : ℤ => (p i).l
  fun i => ⟨⟨v i 0, v i 1⟩, l i, (p i).n⟩

/-- The scale at which a kid's error is sampled, if it is added to the approximant. -/
def stretch (V E : ℤ) : ℤ := max E (V - par 103)

end DP.Eng

end
end

section -- Eng.Spec
/-! The tables and walks of one job. A node word is as in Circ, with slots for ids. The engine ignores its bits from 58 up. -/

set_option autoImplicit false

noncomputable section

namespace DP.Eng
open Alg ZC Finset Chance
open Fock (V)
open Circ (arity kid nodeMono)

/-- Nothing is assumed about these. -/
structure Choices where
  /-- The most zones that any slot caches. It counts as 0 if they have `2 ^ 16` points. -/
  zones : ℤ
  (monoZones zonesG zonesF : ℤ → ℤ)
  /-- Which of `n` tiles row `a` of slot `s` sums, given their bounds: 32 bits, and then how many of the bits count. -/
  mask : (s a n : ℤ) → (ℤ → ℤ) → ℤ
  /-- How many of `n` tiles the leaf `w` sums. -/
  leafZones : (w n : ℤ) → (ℤ → ℤ) → ℤ
  /-- Logs below 4096, which inflate the bound on a missed tile, and `V`. -/
  hatHint : (s b : ℤ) → Factors → ℤ := fun _ _ _ => 0
  spare : (s : ℤ) → ℤ := fun _ => 0

structure Env extends Choices where
  g : Geo
  (monos convs : ℤ)
  (mono node colour ord : ℤ → ℤ)

/-- The regions of a conv slot. It caches `nG` zones of its node, which have `gG` groups of four points, and `nF` zones of the result. -/
structure Slot where
  (base pitch nG nF gG gF : ℤ)

namespace Slot
variable (S : Slot)

def prod (g k : ℤ) : ℤ := S.base + 6 * g + k
def hat (b : ℤ) : ℤ := S.prod S.gG b
def col (b : ℤ) : ℤ := S.hat S.nG + b
def row (a k : ℤ) : ℤ := S.col S.pitch + 2 * a + k
def raw (g k : ℤ) : ℤ := S.row S.nF 0 + 5 * g + k
def vec (k : ℤ) : ℤ := S.raw S.gF k
def stop : ℤ := S.vec (S.pitch + 4 * S.gF)

def of (base pitch w : ℤ) : Slot := ⟨base, pitch, bits w 14 5, bits w 19 5, w / 2 ^ 24, w % 2 ^ 14⟩

end Slot

namespace Env
variable [Ext] (E : Env) (t : ℤ → ℤ)

/-! ### Zones and points -/

def pitch : ℤ := max (E.g.last / 2 * 2 + 2) 4

def Zc : ℤ := let n := clamp 0 31 (min E.zones E.g.last); if E.g.start n < 2 ^ 16 then n else 0

def first : ℤ → ℤ := cache (E.Zc + 1) 5 fun b => E.g.start b / 4 % 2 ^ 14

def groups : ℤ → ℤ := cache E.Zc 5 fun b => (E.g.size b + 3) / 4 % 2 ^ 14

def excess : ℤ → ℤ := cache E.Zc 5 fun b => Eng.excess (E.groups b)

/-- The point, its zone, whether it is the first, and whether it is padding. -/
def points : ℤ → ℤ :=
  let zone := owners (E.first E.Zc) (fun b => E.first (b + 1)) 0
  cache (4 * E.first E.Zc) 16 fun p =>
    let b := zone (p / 4).toNat % 32
    let i := (p - 4 * E.first b) % 2 ^ 16
    E.g.ptWord b (clamp 0 i (E.g.size b - 1)) % 2 ^ 40 + 2 ^ 40 * (b + sel (i = 0) 0 32 + sel (i < E.g.size b) 0 64)

def pt (p : ℤ) : V := Geo.ofWord (E.points p)

def zone (p : ℤ) : ℤ := bits (E.points p) 40 5

def keys : ℤ → ℤ := cache (E.first E.Zc) 14 fun g =>
  let B := (E.g.frame (E.zone (4 * g))).o
  ∑ i : Fin 4, 2 ^ (16 * i.1) * (key ((B.x.hi - 1, B.y.hi - 1) - E.pt (4 * g + i)) % 2 ^ 16)

def linkTo : (a far : ℤ) → Geo.Rect → (b k : ℤ) → ℤ := share fun a far Y b k =>
  linkWord (E.g.kmax a b - far) (E.g.rho a + far) (E.g.rho b) (E.groups b) (E.first b) Y (E.g.frame b).o k

def links : ℤ → ℤ := cache (3 * E.Zc * E.Zc) 12 fun i =>
  let a := i / 3 / E.Zc % 32
  E.linkTo a 0 (E.g.frame a).o (i / 3 % E.Zc % 32) (i % 3)

def nearLink (a b k : ℤ) : ℤ := E.links (3 * E.Zc * a + 3 * b + k)

def anyLink : (a : ℤ) → V → (b k : ℤ) → ℤ := fun a y b k =>
  if a < E.Zc then E.nearLink a b k else E.linkTo a (E.g.far y) (.around y 1) b k

/-! ### Vectors: `pitch` headers, and then the entries. A *place* is 32 times the address, plus the number of cached zones. -/

def lift (b : ℤ) : ℤ := Geo.alpha 0 (E.g.pair 0 b)

def nM : ℤ → ℤ := cache E.monos 14 fun m => clamp 0 E.Zc (E.monoZones m)

def monoLayout : Layout := layout E.monos (fun m => E.pitch + 5 * E.first (E.nM m)) fun m => E.first (E.nM m)

def monoPlace : ℤ → ℤ := cache E.monos 14 fun m => 32 * E.monoLayout.start m + E.nM m

def monoWord : ℤ → ℤ := cache E.monos 14 E.mono

def monoInfo : ℤ → ℤ := cache E.monos 14 fun m => Geo.monoInfo (E.monoWord m)

def monoHdr (m b : ℤ) : ℤ :=
  if E.g.last < b then 0 else
  let h := E.g.mono (E.monoInfo m) b
  ofHdr ⟨h / 2 ^ 16 + headroom (h % 2 ^ 16), h % 2 ^ 16, h / 2 ^ 16 + h % 2 ^ 16 + E.lift b + 4⟩

def monoEntry (m base p : ℤ) : ℤ :=
  if 2 ^ 46 ≤ E.points p then opWord 0 else
  let ρ := E.g.rho (E.zone p)
  let f (fast : Bool) := opWord (Line.roughMono fast E.g.x (E.monoWord m) (E.pt p) ρ (toHdr (t (base + E.zone p))).V)
  if Line.Tabled E.g.x (E.monoWord m) (E.pt p) ρ then f true else f false

/-- `f g k` has the statistics of the four words in `f g`. -/
def statWord (v : ℤ → Dual ℤ) (f : ℤ → ℤ → ℤ) (k g : ℤ) : ℤ :=
  stat (if bits (E.points (4 * g)) 45 1 = 0 then 0 else f (g - 1) k) fun i => nm (v (f g i))

def monoGroup (m base g k : ℤ) : ℤ :=
  if k < 4 then E.monoEntry t m base (4 * g + k) else E.statWord op (fun g k => t (base + (E.pitch + (5 * g + k)))) 4 g

def table (L : Layout) (n : ℤ) (f : (ℤ → ℤ) → (s base shape k : ℤ) → ℤ) : ℤ → ℤ :=
  let anon := memoRec (L.start n).toNat 0 (2 ^ 64 - 1) fun t i => L.word unitHdr (f (t ·.toNat)) (lo i)
  fun i => anon i.toNat

def monoCell (m base n : ℤ) : ℤ → ℤ := region E.pitch (E.monoHdr m) (region (5 * n) (fun k => E.monoGroup t m base (k / 5) (k % 5)) 0)

def monoHeap : ℤ → ℤ := table E.monoLayout E.monos E.monoCell

def nodeWord : ℤ → ℤ := cache E.convs 14 E.node

def lineWord : ℤ → ℤ := cache E.convs 14 fun s => E.colour s + 2 ^ 11 * E.ord s

def nF : ℤ → ℤ := cache E.convs 14 fun s => clamp 0 E.Zc (E.zonesF s)

def avail (f : ℕ → ℤ) (w : ℤ) : ℤ := min (E.monoPlace (nodeMono w) % 32) (min (f 0) (min (f 1) (f 2)))

def shape : ℤ → ℤ := cache E.convs 14 fun s =>
  let w := E.nodeWord s
  let n := clamp 0 (E.avail (fun i => if i < arity w then E.nF (kid w i) else 31) w) (E.zonesG s)
  E.first (E.nF s) + 2 ^ 14 * n + 2 ^ 19 * E.nF s + 2 ^ 24 * E.first n

def convLayout : Layout := layout E.convs (fun s => (Slot.of 0 E.pitch (E.shape s)).stop) fun s => if E.shape s < 2 ^ 36 then E.shape s else 0

def slot (s : ℤ) : Slot := .of (E.convLayout.start s) E.pitch (E.shape s)

def place : ℤ → ℤ := cache E.convs 14 fun s => 32 * (E.slot s).vec 0 + (E.slot s).nF

def kidPlace (w : ℤ) (i : ℕ) : ℤ := if i < arity w then E.place (kid w i) else 31

def read (w m k : ℤ) : Factors := ⟨arity w, E.monoHeap (E.monoPlace (nodeMono w) / 32 + m), fun i => t (E.kidPlace w i / 32 + k)⟩

def hdrs (w b : ℤ) : Factors := E.read t w b b

def entries (w g k : ℤ) : Factors := E.read t w (E.pitch + (5 * g + k)) (E.pitch + (4 * g + k))

/-! ### Convs -/

def term (w c : ℤ) (y : V) (b σ g k : ℤ) : Term :=
  let M := E.monoWord (nodeMono w)
  let p := 4 * g + k
  let z := E.pt p
  let l := Line.monoLog E.g.x M z (E.g.rho b)
  let u := fold dmul (Line.slowMono E.g.x M z (E.g.rho b) l) fun i => wide 28 (op ((E.entries t w g k).kid i))
  let part (f : Dual ℤ → ℤ) := sel (2 ^ 46 ≤ E.points p) 0 (byArity (arity w) (f <| u ·))
  ⟨dmul (Line.line c y z σ) (dscale ⟨part (·.a), part (·.b)⟩ 0 (E.g.rho b - σ)), Line.keyLog c y z σ + (l + (E.hdrs t w b).log 3),
    2 ^ 14 * (widths c.toNat + ∑ i, widths (monoColour M i).toNat) + 61⟩

def exactPart : (w c : ℤ) → V → (ρ b g T k : ℤ) → ℤ := share fun w c y ρ b g T k =>
  let σ := max ρ (E.g.rho b)
  let p := Term.shared fun i => E.term t w c y b σ (E.first b + g) i
  let s := sumTerms (dyn 4) T (σ - ρ) p
  if k = 0 then s.1.a else if k = 1 then s.1.b else s.2

def exact (w c : ℤ) (y : V) (ρ b g T : ℤ) : Dual ℤ × ℤ := let f := E.exactPart t w c y ρ b g T; (⟨f 0, f 1⟩, f 2)

/-- `r` is the row word, and `link b` has the words of a `Link`. -/
def convRow (s a : ℤ) (y : V) (far r : ℤ) (link : ℤ → ℤ → ℤ) (S := E.slot s) : Row :=
  let w := E.nodeWord s
  let c := E.lineWord s % 2 ^ 11
  let shift := E.lineWord s / 2 ^ 11 * far
  let weigh (b col : ℤ) := colLog (widths c.toNat) (E.g.pair a b) col - shift
  let scale (b : ℤ) := kernelLog c (Link.of (link b)).log + extra (t (S.hat b)) + (Link.of (link b)).f.t
  let h := toHdr (t (S.vec a))
  { Z := E.g.last + 1, nc := S.nG, top := rowTop r, arity := arity w, T := rowScale r - shift, E := h.E - shift
    mask := bit r
    bound b :=
      let l := weigh b (t (S.col b))
      if b < S.nG ∧ ¬(b < rowTop r ∧ bit r b ≠ 0) then lgAdd (weigh b (t (S.hat b))) l else l
    hatLog b := weigh b (t (S.hat b))
    scale
    groups b := (Link.of (link b)).groups
    excess := E.excess
    log b e := weigh b (t (S.col b)) - (E.hdrs t w b).err b S.nG + (E.hdrs t w b).log e
    tile b := convTile c y (.of (link b)) E.pt fun g k => t (S.prod g k)
    exact b g := E.exact t w c y (E.g.rho a + far) b g (scale b)
    slip :=
      let p := 4 * E.first a + E.g.idx a y
      wide 27 (raw (t (S.raw (p / 4) (p % 4)))) - dscale (wide 28 (op (t (S.vec (S.pitch + p))))) (h.V - rowScale r) (h.V - rowScale r) }

def nearRow (s a : ℤ) (y : V) (r : ℤ) (S := E.slot s) : Row := E.convRow t s a y 0 r (E.nearLink a) S

def rowOf (s a : ℤ) (S := E.slot s) : ℤ := if a < S.nF then t (S.row a 0) else 0

def prodCell (s g k : ℤ) (S := E.slot s) : ℤ :=
  if k < 4 then byArity (arity (E.nodeWord s)) fun n => opWord ((E.entries t (E.nodeWord s) g k).prod n) else
  if k = 4 then E.keys g else E.statWord op (fun g k => t (S.prod g k)) 5 g

/-- Keeps the bound on a tile well above its rounding error. -/
def margin (s b k : ℤ) : ℤ := (widths (E.lineWord s % 2 ^ 11).toNat % 16 + 1) ^ 3 * (E.groups b + par 106 % 4096) * (par k % 2 ^ 16) % 2 ^ 48

def hatCell (s b : ℤ) (S := E.slot s) : ℤ :=
  let F := E.hdrs t (E.nodeWord s) b
  let w := t (S.prod (E.first (b + 1) - 1) 5)
  let v := lg (2 ^ 11 * min (peak w) (2 ^ 22) + E.margin s b 104)
  column (csts (E.lineWord s % 2 ^ 11).toNat + (F.scale + v - 7675 + E.hatHint s b F % 2 ^ 12))
    (max (lg (2 ^ 11 * sofar w + E.margin s b 105) - v) 0) F.scale

def colCell (s b : ℤ) (S := E.slot s) : ℤ :=
  if E.g.last < b then 0 else
  let F := E.hdrs t (E.nodeWord s) b
  column (csts (E.lineWord s % 2 ^ 11).toNat + supLog F.mono + F.err b S.nG) (toHdr F.mono).E 0

def rowCell (s a k : ℤ) (S := E.slot s) : ℤ :=
  let R := (E.nearRow t s a 0 · S)
  if k = 1 then (R (t (S.row a 0))).offset else
  let mask := E.mask s a (R 0).nc (R 0).hatLog
  let word := rowWord mask (clamp 0 (R 0).nc (mask / 2 ^ 32))
  word ((R (word 0)).total ((R 0).scale (clamp 0 a (S.nG - 1))))

def rawEntry (s p : ℤ) (S := E.slot s) : ℤ :=
  if 2 ^ 46 ≤ E.points p then centre 0 0 else
  seq (page (E.lineWord s % 2 ^ 11) (E.pt p), key (E.pt p)) <|
    let row (k : ℤ) := t (S.row (E.zone p) k)
    (E.nearRow t s (E.zone p) (E.pt p) (row 0) S).loop (lo (row 1))

def rawCell (s g k : ℤ) (S := E.slot s) : ℤ := if k < 4 then E.rawEntry t s (4 * g + k) S else E.statWord raw (fun g k => t (S.raw g k)) 4 g

def hdrCell (s a : ℤ) (S := E.slot s) : ℤ :=
  if E.g.last < a then 0 else
  let R := E.nearRow t s a 0 (E.rowOf t s a S) S
  let e := R.error (if a = 0 then sumLog (t (S.col 0)) else (toHdr (t (S.vec (max (a - 2) 0)))).E)
  let top := if a < S.nF then peak (t (S.raw (E.first (a + 1) - 1) 4)) else 0
  let V := if a < S.nF then R.T + min (lg top + max (E.spare s) 0 - 5120) 0 else e
  if 2 ^ 20 < top then 2 ^ 18 else ofHdr ⟨V, e, if a < S.nF then lgAdd V (stretch V e) else e⟩

def entryCell (s p : ℤ) (S := E.slot s) : ℤ :=
  opWord (normal (rowScale (t (S.row (E.zone p) 0)) - (toHdr (t (S.vec (E.zone p)))).V) (raw (t (S.raw (p / 4) (p % 4)))))

def cell (s base short : ℤ) : ℤ → ℤ :=
  let shape := if short = 0 then E.shape s else short
  let S := Slot.of base E.pitch shape
  let apart (f : ℤ → ℤ → Slot → ℤ) (b : ℤ) := let f := share fun s base shape b => f s b (.of base E.pitch shape); f s base shape b
  region (6 * S.gG) (fun k => E.prodCell t s (k / 6) (k % 6) S) <| region S.nG (apart (@hatCell _ E t)) <| region S.pitch (apart (@colCell _ E t)) <|
  region (2 * S.nF) (apart fun s k S => E.rowCell t s (k / 2) (k % 2) S) <| region (5 * S.gF) (fun k => E.rawCell t s (k / 5) (k % 5) S) <|
  region S.pitch (apart (@hdrCell _ E t)) <| region (4 * S.gF) (E.entryCell t s · S) 0

def heap : ℤ → ℤ := table E.convLayout E.convs E.cell

def overflows (n : ℤ) (place : ℤ → ℤ) : ℤ := ∑ s ∈ range n.toNat, ∑ b ∈ range (E.g.last + 1).toNat, bits (t (place s / 32 + b)) 18 1

def bad : ℤ := E.overflows E.monoHeap E.monos E.monoPlace + E.overflows E.heap E.convs E.place

/-! ### Leaves -/

def leafTile (w b g n : ℤ) : ℤ :=
  let F (g : ℤ) := E.entries E.heap w (E.first b + g)
  byArity (arity w) fun k => tile (fun g => (F g 4).mono) (fun g => group ⟨E.lift b + 256, ratio (-E.lift b), 2 ^ 30, 2 ^ 30⟩
    (fun i => if k = 0 then ⟨2 ^ 30, 0⟩ else op' ((F g i).kid (k - 1))) fun i => (F g i).prod (k - 1)) g n

def leafSum : (w b g n : ℤ) → ℤ := share fun w b g n => E.leafTile w b g n

def leafScale (w b : ℤ) : ℤ := (E.hdrs E.heap w b).scale + (E.lift b + 256)

def origin : V := E.g.pt 0 0

def leafRow (w r : ℤ) : Row :=
  let F := E.hdrs E.heap w
  let U (b : ℤ) := (toHdr (F b).mono).U
  { Z := E.g.last + 1, nc := E.avail (E.kidPlace w · % 32) w, top := rowTop r, arity := arity w, T := rowScale r, E := lo r - 2 ^ 19
    mask _ := 1
    bound b := U b + (F b).err b (rowTop r)
    hatLog b := U b + (F b).log 3
    scale := E.leafScale w
    groups := E.groups
    excess := E.excess
    log b e := U b - 4 + (F b).log e
    tile := E.leafSum w
    exact b g := E.exact E.heap w 0 E.origin (E.g.rho 0) b g (E.leafScale w b)
    slip := 0 }

/-- The row word of a leaf. -/
def bound (w : ℤ) : ℤ :=
  let R := E.leafRow w 0
  let top := clamp 0 R.nc (E.leafZones w R.nc R.hatLog)
  let guess := [1, 2, 3].foldr (max <| R.log · (-1)) (R.log 0 (-1))
  let T := (E.leafRow w (rowWord 0 top 0)).total guess
  rowWord ((E.leafRow w (rowWord 0 top T)).error guess + 2 ^ 19) top T

def value (w r : ℤ) : ℤ := (E.leafRow w r).value

/-! ### Walks -/

def order : ℤ → ℤ := share fun w => ∑ i ∈ range (arity w).toNat, E.lineWord (kid w i) / 2 ^ 11

def header (w b : ℤ) : ℤ := let h := (E.hdrs E.heap w b).mono; 2 ^ 16 * supLog h + (toHdr h).E % 2 ^ 16

def hop (w line a b : ℤ) (y : V) : Geo.Hop :=
  ⟨line % 2 ^ 11, E.monoWord (nodeMono w), E.monoInfo (nodeMono w), E.header w b, E.order w, line / 2 ^ 11, a, b, y⟩

def draw : (w line a b : ℤ) → V → Rand → ℤ := share fun w line a b y d => E.g.sample (E.hop w line a b y) d

def step : (w line a b : ℤ) → V → (u0 u1 : ℤ) → ℤ := share fun w line a b y u0 u1 => E.g.step (E.hop w line a b y) u0 u1

def hat (w b : ℤ) (y : V) (i : ℕ) : Dual ℤ :=
  wide 28 <| op <| if b < E.kidPlace w i % 32 then (E.entries E.heap w (E.first b) (E.g.idx b y)).kid i else opWord 0

def kidHdr (w b : ℤ) (i : ℕ) : Hdr := toHdr ((E.hdrs E.heap w b).kid i)

def finish : (w b e : ℤ) → V → (u0 u1 u2 : ℤ) → ℤ := share fun w b e y u0 u1 u2 =>
  seq (E.g.idx b y) <| combine (par 103) (arity w) e (E.kidHdr w b) (E.hat w b y) u0 u1 u2

def product (W : (s a : ℤ) → V → Rand → ℤ) (w b e : ℤ) (z : V) : Rand → ℤ :=
  sampleTerm (par 103) (arity w) e (E.kidHdr w b) (fun i => W (kid w i) b z) (E.finish w b e z)

def act (W : (s a : ℤ) → V → Rand → ℤ) (w line a : ℤ) (y : V) (code : ℤ) (d : Rand) : ℤ :=
  let b := code % 64
  if code = 0 ∨ 2 ^ 30 ≤ code then code else Geo.resume (E.step w line a b y) (E.product W w b (bits code 6 2 - 1)) (E.draw w line a b y d) d

def convChoice : ℤ × ℤ × V → Rand → ℤ := chooser fun (s, a, y) => E.convRow E.heap s a y (E.g.far y) (E.rowOf E.heap s a) (E.anyLink a y)

def convWalk : ℕ → (s a : ℤ) → V → Rand → ℤ
  | 0 => 0
  | depth + 1 => let W := convWalk depth; share fun s a y d => E.act W (E.nodeWord s) (E.lineWord s) a y (E.convChoice (s, a, y) d) d

def walk : (w r : ℤ) → Rand → ℤ :=
  let W := E.convWalk 3
  let choice := chooser fun (w, r) => E.leafRow w r
  share fun w r d => E.act W w 0 0 E.origin (choice (w, r) d) d

/-- Builds the tables and inner functions that `k` uses. -/
def run (k : Env → ℤ) : ℤ :=
  seq (E.pitch, E.Zc, E.origin) <| seq
    (E.first, E.groups, E.excess, E.points, E.keys, E.linkTo, E.links, E.nM, E.monoLayout, E.monoPlace,
      E.monoWord, E.monoInfo, E.monoHeap, E.nodeWord, E.lineWord, E.nF, E.shape, E.convLayout, E.place, E.heap, E.exactPart E.heap,
      E.leafSum, E.order, E.draw, E.step, E.finish, E.convChoice, E.walk) (k E)

end Env

end DP.Eng

end
end

section -- Geo.Build
/-! The layout of the zones. Nothing is proved about it.

A *cluster* is the set of fixed points in a box. It is cut in two at its widest gap, and rings grow from the two halves out to the box. -/

set_option autoImplicit false

noncomputable section

namespace DP.Geo
open ZC Finset Line
open Fock (V)

def Span.word (s : Span) : ℤ := toWord (s.lo, s.hi)

def Span.ball (hull box : Span) (D : ℤ) : Span := ⟨max (hull.lo - D) box.lo, min (hull.hi + D) box.hi⟩

def insertSorted (a : ℤ) : List ℤ → List ℤ
  | [] => [a]
  | b :: l => min a b :: insertSorted (max a b) l

/-- Along axis `e`: the widest gap, its middle, and the greatest and least coordinates. -/
def profile (xs : List V) (B : Rect) (e : ℤ) : ℤ :=
  let get (z : V) (other : ℤ) := if B.Has z then ((if e = 0 then z.1 else z.2) + 2 ^ 15) % 2 ^ 16 else other
  let some := xs.foldr get 0
  let l := (xs.map (get · some)).foldr insertSorted []
  seq some <| 2 ^ 32 * ((List.zipWith (fun a b => 2 ^ 16 * (b - a) + (a + b) / 2) l l.tail).foldr max 0 % 2 ^ 32) + 2 ^ 16 * l.getD 4 0 + l.getD 0 0

def hullOf (w : ℤ) : Span := ⟨bits w 0 16 - 2 ^ 15, bits w 16 16 + 1 - 2 ^ 15⟩

/-- A cluster is its box without its hull. -/
def ballArea (C : Frame) (D : ℤ) : ℤ := (C.i.zip C.o (·.ball · D)).area

@[irreducible] def growStep (f : ℕ → ℤ → ℤ) (gas : ℕ) (C : Frame) (area D : ℤ) : ℤ :=
  let E := min (D + 1 + D / 12) (2 ^ 19)
  if gas = 0 ∨ area ≤ ballArea C E then E else f (gas - 1) E

def grow (gas : ℕ) (C : Frame) (area D : ℤ) : ℤ := growStep (fun k D => if k < gas then grow k C area D else 0) gas C area D

/-- `knob k` is the log of: 0 the least size of a ring; 1 how far the halves of a cluster reach beyond its hull, in 256ths of the gap;
2 the groups of 8 cells in a coarse zone; 3 the points that are their own cells; 4 (near radius)² / size; 5 ρ / distance²;
6 the least discount for which a pair is split; 7 256 H / (diameter + 3); 8 256 (area ratio - 1) of rings near the centre;
9 further out, add (this * radius / (diameter + 3))² / 256; 10 the leaves of `sup`; 11 a further reach, in 256ths; 12 the least ρ / diameter². -/
def amount (knob : ℤ → ℤ) (k : ℤ) : ℤ := lin (knob k - 20 * 256) / 2 ^ 38

/-- The ring of `C` that starts at `D` ends here, or fills the box if this is `2 ^ 19`. -/
def ringEnd (C : Frame) (D least ratio : ℤ) : ℤ :=
  let E := grow 200 C (min C.o.area (max (ballArea C D * (256 + ratio) / 256) (ballArea C D + least))) D
  if 512 * C.o.area ≤ ballArea C E * (512 + ratio) then 2 ^ 19 else E

def firstRadius (reach : V) (u v : ℤ) : ℤ := (max u v / 2 ^ 48 * (reach.1 % 1024) + reach.2 % 1024) / 256

/-- Six words for each cluster: its parent, its box, its profiles, and how many clusters so far are cut. -/
def clusters (j : ℤ) (x : Fin 5 → V) (c : V) (H : ℤ) (reach : V) : ℕ → ℤ := memoRec (12 * j - 6).toNat 0 (2 ^ 64 - 1) fun t i =>
  let n : ℤ := i / 6 % 16
  let k : ℤ := i % 6
  let e := (k + 1) % 2
  let get (n k : ℤ) := t (6 * n + k).toNat
  let p := get n 0 % 16
  if k = 0 then ∑ m ∈ range (n - 1).toNat, sel (2 * (get m 5 % 16) < n) 1 0 else
  if k = 5 then (if n = 0 then 0 else get n (-1) % 16) + min (max (get n 3) (get n 4) / 2 ^ 48) 1 else
  if 3 ≤ k then profile ((List.finRange 5).map x) ⟨spanOf (get n 1), spanOf (get n 2)⟩ e else
  if n = 0 then (Span.around (if e = 0 then c.1 else c.2) (4 * H)).word else
  let s := (hullOf (get p (3 + e))).ball (spanOf (get p (1 + e))) (firstRadius reach (get p (3 + e)) (get p (4 - e)))
  let cut := bits (get p (3 + e)) 32 16 + 1 - 2 ^ 15
  let keep := if get p (3 + e) / 2 ^ 48 < get p (4 - e) / 2 ^ 48 + e then 2 else n % 2
  seq s <| toWord (if keep = 0 then cut else s.lo, if keep = 1 then cut else s.hi)

/-- Each word has a flag for empty rings, the inner and outer radii, and the cluster. -/
def rings (j least : ℤ) (reach : V) (C : ℕ → ℤ) (ratio : ℤ → ℤ) : ℕ → ℤ := memoRec 61 0 (2 ^ 46 - 1) fun t i =>
  let w := if i = 0 then 2 ^ 23 + 15 else t (i - 1)
  let n := (w + bits w 23 1) % 16
  if 2 * j - 1 ≤ n then 2 ^ 45 + 14 else
  let get (k : ℤ) := C (6 * n + k).toNat
  let F : Frame := ⟨⟨spanOf (get 1), spanOf (get 2)⟩, ⟨hullOf (get 3), hullOf (get 4)⟩⟩
  let D := if bits w 23 1 = 0 then bits w 4 19 else firstRadius reach (get 3) (get 4)
  sel (ballArea F D < F.o.area) 0 (2 ^ 44) + 2 ^ 24 * D + 16 * (if 52 ≤ i then 2 ^ 19 else ringEnd F D least (ratio D)) + n

def chooseCells (F : Frame) (size start : ℤ) (knob : ℤ → ℤ) : ℤ :=
  let n := 8 * clamp 1 128 (amount knob 2)
  if size ≤ 1024 ∧ start + size / 2 ≤ amount knob 3 then 0 else
  if F.cells (size / (n - 1) + 1) ≤ n then size / (n - 1) else size / (n - 3)

variable [Ext]

def rows (last : ℤ) (C ring : ℕ → ℤ) (c : V) (H diam2 : ℤ) (knob : ℤ → ℤ) (dist : ℤ → ℤ) : ℕ → ℤ :=
  memoRec (seq (ring, amount knob 2, amount knob 3, knob 4, knob 5, amount knob 6, lg (diam2 + 2) + knob 12) <| 8 * last + 8).toNat 0 (2 ^ 62 - 1) fun t i =>
    let b : ℤ := i / 8 % 64
    let k : ℤ := i % 8
    let get (k : ℤ) := t (8 * b + k).toNat
    let size := get 4 % 2 ^ 38
    if k < 4 then
      if b = last then (Span.around (if k % 2 = 0 then c.1 else c.2) ((8 - k / 2 * 4) * H)).word else
      let w := ring b.toNat
      let box := spanOf (C (6 * (w % 16) + 1 + k % 2).toNat)
      let s := (hullOf (C (6 * (w % 16) + 3 + k % 2).toNat)).ball box ((if k < 2 then w / 16 else w / 2 ^ 24) % 2 ^ 20)
      toWord (if 2 ≤ k ∧ s.lo = box.lo then -2 ^ 19 else s.lo, if 2 ≤ k ∧ s.hi = box.hi then 2 ^ 19 - 1 else s.hi)
    else if k = 5 then if b = 0 then 0 else (get (-3) + (get (-4) + 3) / 4 * 4) % 2 ^ 38
    else seq (frameOf get) <| if k = 4 then (frameOf get).cells 1 else seq size <|
      if k = 6 then chooseCells (frameOf get) size (get 5 % 2 ^ 38) knob else
      let w := if b = 0 then 0 else get (-1)
      let u := get 6 % 2 ^ 36 + 1
      let s := clamp 1 127 ((lin ((lg size + knob 4) / 2 - 57 * 256) + 1) / 2)
      ((bits w 0 13 + bits w 13 8) % 2 ^ 13 + 2 ^ 13 * (((frameOf get).cells u + 7) / 8 % 256) + 2 ^ 21 * (lgCount u % 2 ^ 14) +
        2 ^ 35 * clamp (bits w 35 4) 15 ((max (lg (diam2 + 2) + knob 12) (lg (dist b ^ 2) + knob 5) - 768) / 512) + 2 ^ 39 * (2 * s + 1) +
        2 ^ 47 * ((-kbar (min (s + 1) H ^ 2) - amount knob 6) % 2 ^ 14))

@[irreducible] def layout (j : ℤ) (x : Fin 5 → V) (knob : ℤ → ℤ) : Geo :=
  let j := clamp 2 5 j
  let hull (e : ℤ) := hullOf (profile ((List.finRange 5).map x) (.around 0 (2 ^ 16)) e)
  let c := ((hull 0).mid, (hull 1).mid)
  let diam2 := ((hull 0).len - 1) ^ 2 + ((hull 1).len - 1) ^ 2
  let reach := (max (hull 0).len (hull 1).len + 2) * amount knob 7
  let H := clamp 8 (2 ^ 16) (min (reach / 256) (max 1024 (max (hull 0).len (hull 1).len)))
  let C := clusters j x c H (amount knob 1, amount knob 11)
  let R := rings j (amount knob 0) (amount knob 1, amount knob 11) C fun D => min (amount knob 8 + (min (D * amount knob 9 / (max (hull 0).len (hull 1).len + 2)) (2 ^ 12)) ^ 2 / 256) (2 ^ 16)
  let counts := seq (C, R, amount knob 0, amount knob 1, amount knob 8, amount knob 9, amount knob 11) <| ∑ i ∈ range (dyn 61), (sel (R i < 2 ^ 44) 1 0 + sel (R i < 2 ^ 45) 64 0)
  let last := clamp 1 61 (counts % 64)
  let n := (counts / 64).toNat
  let rank := memo n fun i => ∑ k ∈ range n, sel (R k < R i) 1 0
  let ring := memo (seq rank last).toNat fun b => (∑ i ∈ range n, if rank i = b then R i else 0) % 2 ^ 44
  let dist (b : ℤ) := if b < last then ring b.toNat / 2 ^ 24 + 1 else 2 * H
  ⟨x, c, j, H, last, clamp 0 12 (knob 10 / 256), diam2, rows last C ring c H diam2 knob dist,
    let first (b : ℤ) := bits (rows last C ring c H diam2 knob dist (8 * b + 7).toNat) 0 13
    memoRec (first last).toNat 0 63 fun t i => if i = 0 then 0 else (t (i - 1) + sel (first (t (i - 1) + 1) ≤ i) 1 0) % 64, dist⟩

/-- `k g` if the layout passes its checks, which it always does. -/
def withGeo (j : ℤ) (x : Fin 5 → V) (knob : ℤ → ℤ) (k : Geo → ℤ) (otherwise : ℤ) : ℤ :=
  (layout j x knob).run fun g => if g.Checks then k g else otherwise

end DP.Geo

end
end

section -- Line.Bound
/-! The bounds on the kernels. -/

set_option autoImplicit false

noncomputable section

namespace DP.Line
open Finset
open Fock (V)
open Kern (hq nsq Fix)

variable {a b c k l m n f ρ σ : ℤ} {r : V} {q : ℕ}

theorem All.at {P : ℤ → Prop} [DecidablePred P] (h : All n P) (i : ℤ) (hi : 0 ≤ i ∧ i < n := by omega) : P i := by
  lift i to ℕ using hi.1
  --> i : ℕ;  hi : 0 ≤ ↑i ∧ ↑i < n  ⊢ P ↑i
  simpa using (sum_eq_zero_iff_of_nonneg fun _ _ => by unfold ZC.sel; positivity).1 h i (by simp [hi])

theorem max_le_lgAdd (a b : ℤ) : max a b ≤ lgAdd a b := by rw [lgAdd, gain]; /-> ⊢ max a b ≤ max a b + ↑(addGain (min (|a - b| / 4) 640).toNat) -/ omega

theorem le_withJ (k ρ : ℤ) : ex k + ex (-ρ) ≤ ex (withJ k ρ) := le_trans (by gcongr <;> omega) (le_lgAdd ..)

theorem max_le_withJ (k ρ : ℤ) : max k (-ρ) ≤ withJ k ρ := le_trans (by omega) (max_le_lgAdd ..)

theorem withJ_le (h : k ≤ l - f ∧ σ + f ≤ ρ ∧ f % 4 = 0) : withJ k ρ ≤ withJ l σ - f := by
  have s : ∀ i < 640, addGain (i + 1) ≤ addGain i ∧ addGain i ≤ addGain (i + 1) + 4 := all_below (by decide +kernel)
  have g (i j : ℕ) (h : i ≤ j) : j ≤ 640 → addGain j ≤ addGain i ∧ addGain i + 4 * i ≤ addGain j + 4 * j := by
    induction j, h using Nat.le_induction with
    --> h : k ≤ l - f ∧ σ + f ≤ ρ ∧ f % 4 = 0
    --> ⊢ i ≤ 640 → addGain i ≤ addGain i ∧ addGain i + 4 * i ≤ addGain i + 4 * i
    | base => omega
    --> h : k ≤ l - f ∧ σ + f ≤ ρ ∧ f % 4 = 0
    --> a✝ : j ≤ 640 → addGain j ≤ addGain i ∧ addGain i + 4 * i ≤ addGain j + 4 * j
    --> ⊢ j + 1 ≤ 640 → addGain (j + 1) ≤ addGain i ∧ addGain i + 4 * i ≤ addGain (j + 1) + 4 * (j + 1)
    | succ j => have := s j; /-> this : j < 640 → addGain (j + 1) ≤ addGain j ∧ addGain j ≤ addGain (j + 1) + 4 -/ omega
  have e (a b : ℤ) : lgAdd (4 * a) (4 * b) = 4 * max a b + addGain (min (a - b).natAbs 640) := by
    rw [lgAdd, gain, Int.abs_eq_natAbs, show Int.toNat _ = min (a - b).natAbs 640 by omega]; /-> ⊢ max (4 * a) (4 * b) + ↑(addGain (min (a - b).natAbs 640)) = 4 * max a b + ↑(addGain (min (a - b).natAbs 640)) -/ omega
  obtain ⟨u, v⟩ : (k + 3) / 4 ≤ (l + 3) / 4 - f / 4 ∧ -(ρ / 4) ≤ -(σ / 4) - f / 4 := by omega
  simp only [withJ, e]
  --> ⊢ 4 * max ((k + 3) / 4) (-(ρ / 4)) + ↑(addGain (min ((k + 3) / 4 - -(ρ / 4)).natAbs 640)) ≤ 4 * max ((l + 3) / 4) (-(σ / 4)) + ↑(addGain (min ((l + 3) / 4 - -(σ / 4)).natAbs 640)) - f
  replace h := h.2.2
  --> h : f % 4 = 0
  generalize (k + 3) / 4 = a, (l + 3) / 4 = c, -(ρ / 4) = b, -(σ / 4) = d at *
  --> a c b d : ℤ;  u : a ≤ c - f / 4;  v : b ≤ d - f / 4
  --> ⊢ 4 * max a b + ↑(addGain (min (a - b).natAbs 640)) ≤ 4 * max c d + ↑(addGain (min (c - d).natAbs 640)) - f
  have := g (min (a - b).natAbs 640) (min (c - d).natAbs 640)
  --> this : min (a - b).natAbs 640 ≤ min (c - d).natAbs 640 → min (c - d).natAbs 640 ≤ 640 → addGain (min (c - d).natAbs 640) ≤ addGain (min (a - b).natAbs 640) ∧ addGain (min (a - b).natAbs 640) + 4 * min (a - b).natAbs 640 ≤ addGain (min (c - d).natAbs 640) + 4 * min (c - d).natAbs 640
  have := g (min (c - d).natAbs 640) (min (a - b).natAbs 640)
  --> this : min (c - d).natAbs 640 ≤ min (a - b).natAbs 640 → min (a - b).natAbs 640 ≤ 640 → addGain (min (a - b).natAbs 640) ≤ addGain (min (c - d).natAbs 640) ∧ … ≤ addGain (min (a - b).natAbs 640) + 4 * min (a - b).natAbs 640
  omega

theorem lo_le_hi (r : V) : 0 ≤ lo r ∧ lo r ≤ hi r := by simp [lo, hi]

@[simp] theorem oct_idem (r : V) : hi (hi r, lo r) = hi r ∧ lo (hi r, lo r) = lo r := by
  have := lo_le_hi r
  --> this : 0 ≤ lo r ∧ lo r ≤ hi r
  change max |hi r| |lo r| = _ ∧ min |hi r| |lo r| = _
  --> ⊢ max |hi r| |lo r| = hi r ∧ min |hi r| |lo r| = lo r
  rw [abs_of_nonneg, abs_of_nonneg] <;> omega

theorem n2_eq (r : V) : n2 r = r.1 ^ 2 + r.2 ^ 2 := by
  obtain h | h := le_total |r.1| |r.2| <;> simp [n2, hi, lo, h, sq, add_comm]

theorem n2_oct (r : V) : n2 (hi r, lo r) = n2 r := by simp [n2]

theorem nsq_eq (r : V) : nsq r = n2 r := by simp [n2_eq, nsq]

theorem n2_large (h : ¬hi r < 128) : 2 ^ 14 ≤ n2 r := by unfold n2; /-> ⊢ 2 ^ 14 ≤ hi r * hi r + lo r * lo r -/ nlinarith [mul_self_nonneg (lo r)]

theorem lin_le (l : ℤ) : lin l ≤ 2 ^ 58 * ex l := by
  obtain h | h := le_total l 0
  --> h : l ≤ 0
  · exact (lin_spec h).1
  --> h : 0 ≤ l
  · grw [lin_le_unit, ← h]; /-> ⊢ ↑(2 ^ 58) ≤ 2 ^ 58 * ex 0 -/ norm_num

theorem le_of_div_lt (hn : 0 < n) (hm : 0 < m) (h : a / n < lin l / m) : m * a ≤ 2 ^ 58 * ex l * n := by
  grw [← lin_le]
  --> ⊢ ↑m * ↑a ≤ ↑(lin l) * ↑n
  norm_cast
  --> ⊢ m * a ≤ lin l * n
  grw [((Int.ediv_lt_iff_lt_mul hn).1 h).le, ← mul_assoc, Int.mul_ediv_self_le hm.ne']

variable [Ext]

structure Ok : Prop where
  near : Kern.NearOK Ext.near
  faults : faults = 0

theorem drop_eq (h : 0 ≤ n) : drop n.toNat = dropStep drop n := by
  rw [drop, Int.toNat_of_nonneg h]
  --> ⊢ dropStep (fun m => if m < n.toNat then drop m else 0) n = dropStep drop n
  by_cases k : (n / 4).toNat < n.toNat <;> simp only [dropStep, k, if_true]
  --> k : ¬(n / 4).toNat < n.toNat
  --> ⊢ (if n < 2 ^ 14 then datum n else cap n (2 ^ 44) (2 ^ 14) ((if False then drop (n / 4).toNat else 0) + 512)) = if n < 2 ^ 14 then datum n else cap n (2 ^ 44) (2 ^ 14) (drop (n / 4).toNat + 512)
  omega

theorem kbar_neg (n : ℤ) : kbar n ≤ -260 := by
  induction n using Int.strongRec (m := 2 ^ 14) with
  --> h : n < 2 ^ 14
  | lt n h => rw [kbar, dropStep, datum]; /-> ⊢ (-260 - if n < 2 ^ 14 then ↑(Ext.geo n.toNat) % 2 ^ 13 else cap n (2 ^ 44) (2 ^ 14) (drop (n / 4).toNat + 512)) ≤ -260 -/ omega
  --> h : n ≥ 2 ^ 14;  ih : ∀ k < n, kbar k ≤ -260
  | ge n h ih => have := ih (n / 4); unfold kbar at *; /-> ih : ∀ k < n, -260 - dropStep drop k ≤ -260;  this : n / 4 < n → -260 - dropStep drop (n / 4) ≤ -260  ⊢ -260 - dropStep drop n ≤ -260 -/ rw [dropStep, cap, drop_eq] <;> omega

theorem kbar_large (h : 2 ^ 14 ≤ n) : kbar n = kbar (n / 4) - 512 := by
  have l (k : ℕ) (n : ℤ) : n < 2 ^ 14 * 4 ^ k → dropStep drop n ≤ 2 ^ 13 + 512 * k := by
    induction k generalizing n <;> rw [dropStep, datum]
    --> ⊢ n < 2 ^ 14 * 4 ^ 0 → (if n < 2 ^ 14 then ↑(Ext.geo n.toNat) % 2 ^ 13 else cap n (2 ^ 44) (2 ^ 14) (drop (n / 4).toNat + 512)) ≤ 2 ^ 13 + 512 * ↑0
    · omega
    --> h : 2 ^ 14 ≤ n✝¹;  a✝ : ∀ n < 2 ^ 14 * 4 ^ n✝, dropStep drop n ≤ 2 ^ 13 + 512 * ↑n✝
    --> ⊢ n < 2 ^ 14 * 4 ^ (n✝ + 1) → (if n < 2 ^ 14 then ↑(Ext.geo n.toNat) % 2 ^ 13 else cap n (2 ^ 44) (2 ^ 14) (drop (n / 4).toNat + 512)) ≤ 2 ^ 13 + 512 * ↑(n✝ + 1)
    · rename_i ih; have := ih (n / 4); have := drop_eq (n := n / 4); rw [cap]; /-> ih : ∀ n < 2 ^ 14 * 4 ^ n✝, dropStep drop n ≤ 2 ^ 13 + 512 * ↑n✝;  this✝ : n / 4 < 2 ^ 14 * 4 ^ n✝ → dropStep drop (n / 4) ≤ 2 ^ 13 + 512 * ↑n✝;  this : 0 ≤ n / 4 → drop (n / 4).toNat = dropStep drop (n / 4)  ⊢ n < 2 ^ 14 * 4 ^ (n✝ + 1) → (if n < 2 ^ 14 then ↑(Ext.geo n.toNat) % 2 ^ 13 else if n < 2 ^ 44 then min (drop (n / 4).toNat + 512) (2 ^ 14) else drop (n / 4).toNat + 512) ≤ 2 ^ 13 + 512 * ↑(n✝ + 1) -/ omega
  have := l 15 (n / 4)
  --> this : n / 4 < 2 ^ 14 * 4 ^ 15 → dropStep drop (n / 4) ≤ 2 ^ 13 + 512 * ↑15
  rw [kbar, kbar, dropStep, cap, drop_eq] <;> omega

theorem klin_neg (r : V) : klin r ≤ -260 := by have := kbar_neg (n2 r); rw [klin, datum]; /-> this : kbar (n2 r) ≤ -260  ⊢ (if hi r < 128 then -260 - ↑(Ext.geo (2 ^ 14 + 136 * hi r + lo r).toNat) % 2 ^ 13 else kbar (n2 r)) ≤ -260 -/ omega

theorem klin_le_klog (r : V) (ρ : ℤ) : klin r ≤ klog r ρ ∧ klog r ρ ≤ withJ (klin r) ρ := by
  have := max_le_withJ (klin r) ρ
  --> this : max (klin r) (-ρ) ≤ withJ (klin r) ρ
  rw [klog, ZC.sel]; /-> ⊢ (klin r ≤ if (r.1 + r.2) % 2 = 0 then withJ (klin r) ρ else klin r) ∧ (if (r.1 + r.2) % 2 = 0 then withJ (klin r) ρ else klin r) ≤ withJ (klin r) ρ -/ omega

theorem klog_le (f : ℤ) (h : klin r ≤ l - f ∧ σ + f ≤ ρ ∧ f % 4 = 0) : klog r ρ ≤ withJ l σ - f := (klin_le_klog ..).2.trans (withJ_le h)

omit [Ext] in
theorem withJ_neg (h : k ≤ -260) (hρ : 260 ≤ ρ) : withJ k ρ ≤ 0 := (@withJ_le k (-260) 0 ρ 260 (by omega)).trans (by decide +kernel)

theorem expo_nonneg (c : ℤ) (e : ℕ) : 0 ≤ expo c e := bits_nonneg ..

theorem width_nonneg (c : ℤ) : 0 ≤ width c := sum_nonneg fun _ _ => expo_nonneg ..

theorem cst_le (c : ℤ) : 0 ≤ cst c ∧ cst c ≤ 1664 * width c := by
  rw [mul_comm, width, sum_mul]
  --> ⊢ 0 ≤ cst c ∧ cst c ≤ ∑ i ∈ range 7, expo c i * 1664
  refine ⟨sum_nonneg fun e _ => mul_nonneg (expo_nonneg ..) ?_, sum_le_sum fun e _ => mul_le_mul_of_nonneg_left ?_ (expo_nonneg ..)⟩ <;>
    unfold ringLog <;> omega

theorem pure (h : 0 ≤ c ∧ c ≤ 20) : width c = c ∧ cst c = 0 := by
  simp [width, cst, expo, colourWord, h, bits, sum_range_succ, ringLog]; /-> ⊢ c % 32 + c / 32 % 32 + c / 1024 % 32 + c / 32768 % 32 + c / 1048576 % 32 + c / 33554432 % 32 + c / 1073741824 % 32 = c ∧ c / 1024 % 32 * 896 + c / 32768 % 32 * 1152 + c / 1048576 % 32 * 1408 + c / 33554432 % 32 * 1664 = 0 -/ omega

@[simp] theorem width_zero : width 0 = 0 := (pure (by simp)).1

@[simp] theorem cst_zero : cst 0 = 0 := (pure (by simp)).2

@[simp] theorem quickWidth_eq : quickWidth c = width c := ite_eq_right_iff.2 fun h => (pure h).1.symm

@[simp] theorem quickCst_eq : quickCst c = cst c := ite_eq_right_iff.2 fun h => (pure h).2.symm

theorem lineLog_eq : lineLog c r ρ = cst c + width c * klog r ρ := by simp [lineLog]

theorem lineLog_mono (h : klog r ρ ≤ k) : lineLog c r ρ ≤ cst c + width c * k := by have := width_nonneg c; /-> this : 0 ≤ width c -/ grw [lineLog_eq, h]

namespace Ok
variable (ok : Ok)
include ok

theorem good : All (2 ^ 14) fun n => GoodRadius n ∧ GoodOffset (n / 128, n % 128) :=
  of_not_not fun h => one_ne_zero ((if_neg h).symm.trans ok.faults)

theorem offset (h : hi r < 128) : klin r ≤ kbar (n2 r) ∧ 2 ^ 53 / max 1 (n2 r) < lin (klin r) ∧
    All 5 fun q => (|rel (q + 1) (hi r, lo r)| + 32) / max 1 (n2 r) < lin (klin r + ringLog (q + 1)) / 4 := by
  have := lo_le_hi r
  --> this : 0 ≤ lo r ∧ lo r ≤ hi r
  have g := (ok.good.at (128 * hi r + lo r)).2
  --> g : GoodOffset ((128 * hi r + lo r) / 128, (128 * hi r + lo r) % 128)
  rwa [show (_, _) = (hi r, lo r) by congr 1 <;> omega, GoodOffset, show klin (_, _) = klin r by simp [klin, n2_oct], n2_oct] at g

theorem kbar_anti : Antitone kbar := antitone_int_of_succ_le fun n => by
  --> ⊢ kbar (n + 1) ≤ kbar n
  induction n using Int.strongRec (m := 2 ^ 14) with
  | lt n h =>
    --> h : n < 2 ^ 14
    by_cases 0 ≤ n
    --> h✝ : 0 ≤ n
    · exact (ok.good.at n).1.1
    --> h✝ : ¬0 ≤ n
    · simp only [kbar, dropStep, datum, show (n + 1).toNat = n.toNat by omega]; /-> ⊢ (-260 - if n + 1 < 2 ^ 14 then ↑(Ext.geo n.toNat) % 2 ^ 13 else cap (n + 1) (2 ^ 44) (2 ^ 14) (drop ((n + 1) / 4).toNat + 512)) ≤ -260 - if n < 2 ^ 14 then ↑(Ext.geo n.toNat) % 2 ^ 13 else cap n (2 ^ 44) (2 ^ 14) (drop (n / 4).toNat + 512) -/ omega
  | ge n h ih =>
    --> h : n ≥ 2 ^ 14;  ih : ∀ k < n, kbar (k + 1) ≤ kbar k
    rw [kbar_large h, kbar_large (by omega)]
    --> ⊢ kbar ((n + 1) / 4) - 512 ≤ kbar (n / 4) - 512
    obtain e | e : (n + 1) / 4 = n / 4 ∨ (n + 1) / 4 = n / 4 + 1 := by omega
    · rw [e]
    · grw [e, ih _ (by omega)]

theorem kbar_far (L : ℕ) (hn : 64 ≤ n) : kbar (4 ^ L * n) ≤ kbar n - 512 * L := by
  induction L generalizing n with
  --> ⊢ kbar (4 ^ 0 * n) ≤ kbar n - 512 * ↑0
  | zero => simp
  | succ L ih =>
    --> ih : ∀ {n : ℤ}, 64 ≤ n → kbar (4 ^ L * n) ≤ kbar n - 512 * ↑L
    --> ⊢ kbar (4 ^ (L + 1) * n) ≤ kbar n - 512 * ↑(L + 1)
    have := fun h => (ok.good.at n h).1.2.1
    --> this : 0 ≤ n ∧ n < 2 ^ 14 → n < 64 ∨ kbar (4 * n) ≤ kbar n - 512
    have := kbar_large (n := 4 * n)
    --> this : 2 ^ 14 ≤ 4 * n → kbar (4 * n) = kbar (4 * n / 4) - 512
    rw [Int.mul_ediv_cancel_left _ (by simp)] at this
    --> this : 2 ^ 14 ≤ 4 * n → kbar (4 * n) = kbar n - 512
    grw [pow_succ, mul_assoc, ih] <;> omega

theorem kbar_floor (hn : 4096 ≤ n) : 0.6369 ≤ ex (kbar n) * n := by
  induction n using Int.strongRec (m := 2 ^ 14) with
  | lt n h =>
    --> h : n < 2 ^ 14
    have := le_of_div_lt (by omega) one_pos (((ok.good.at n).1.2.2.resolve_left (by omega)).trans_eq (Int.ediv_one _).symm)
    --> this : ↑1 * ↑(637 * 2 ^ 58 / 1000) ≤ 2 ^ 58 * ex (kbar n) * ↑n
    norm_num at this; /-> this : 183602749608640380 ≤ 288230376151711744 * ex (kbar n) * ↑n -/ linarith
  | ge n h ih =>
    --> h : n ≥ 2 ^ 14;  ih : ∀ k < n, 4096 ≤ k → 0.6369 ≤ ex (kbar k) * ↑k
    grw [ih (n / 4) (by omega) (by omega), kbar_large h, ex_sub, ← (Int.cast_le (R := ℝ)).2 (Int.ediv_mul_le n four_ne_zero)]
    --> ⊢ ex (kbar (n / 4)) * ↑(n / 4) ≤ ex (kbar (n / 4)) / ex 512 * ↑(n / 4 * 4)
    norm_num [show ex 512 = 4 by norm_num [ex]]; /-> ⊢ ex (kbar (n / 4)) * ↑(n / 4) ≤ ex (kbar (n / 4)) / 4 * (↑(n / 4) * 4) -/ linarith

theorem klin_le (h : n ≤ n2 r) : klin r ≤ kbar n := by
  refine le_trans ?_ (ok.kbar_anti h)
  --> ⊢ klin r ≤ kbar (n2 r)
  by_cases h : hi r < 128
  --> h : hi r < 128
  exacts [(ok.offset h).1, (if_neg h).le]

theorem klin_floor (r : V) : (if hi r < 128 then 1 / 32 else 0.6369) ≤ ex (klin r) * max 1 (n2 r) := by
  split_ifs with h
  --> h : hi r < 128  ⊢ 1 / 32 ≤ ex (klin r) * ↑(max 1 (n2 r))
  · have := le_of_div_lt (by omega) one_pos ((ok.offset h).2.1.trans_eq (Int.ediv_one _).symm)
    --> this : ↑1 * ↑(2 ^ 53) ≤ 2 ^ 58 * ex (klin r) * ↑(max 1 (n2 r))
    push_cast at *; /-> this : 1 * 9007199254740992 ≤ 2 ^ 58 * ex (klin r) * max 1 ↑(n2 r)  ⊢ 1 / 32 ≤ ex (klin r) * max 1 ↑(n2 r) -/ linarith
  --> h : ¬hi r < 128  ⊢ 0.6369 ≤ ex (klin r) * ↑(max 1 (n2 r))
  · have := n2_large h
    --> this : 2 ^ 14 ≤ n2 r
    rw [klin, if_neg h, max_eq_right (by omega)]
    --> ⊢ 0.6369 ≤ ex (kbar (n2 r)) * ↑(n2 r)
    exact ok.kbar_floor (by omega)

theorem fix_rel (h : 1 ≤ q ∧ q ≤ 5) (r : V) : Fix (rel q r) (2 ^ 56 * (max 1 (n2 r) * hq q r)) (if hi r < 128 then 32 else 1000) := by
  refine (Kern.fix_hRel' ok.near h.1 h.2 r ?_).mono (by simp [nsq_eq]) le_rfl
  --> ⊢ (if hi r < 128 then 32 else 1000) = 1000 ∨ (if hi r < 128 then 32 else 1000) = 32 ∧ Kern.rmax r < 320
  split_ifs with k
  --> k : hi r < 128  ⊢ 32 = 1000 ∨ 32 = 32 ∧ Kern.rmax r < 320
  · simp only [hi, Int.abs_eq_natAbs] at k; /-> k : max ↑r.1.natAbs ↑r.2.natAbs < 128 -/ exact .inr ⟨rfl, by unfold Kern.rmax; /-> ⊢ max r.1.natAbs r.2.natAbs < 320 -/ omega⟩
  --> k : ¬hi r < 128  ⊢ 1000 = 1000 ∨ 1000 = 32 ∧ Kern.rmax r < 320
  · simp

theorem abs_hq_le (h : 1 ≤ q ∧ q ≤ 5) (r : V) : |hq q r| ≤ ex (klin r + ringLog q) := by
  have p : 0 < max 1 (n2 r) := by omega
  refine le_of_mul_le_mul_right ?_ (Int.cast_pos.2 p)
  --> ⊢ |hq q r| * ↑(max 1 (n2 r)) ≤ ex (klin r + ringLog ↑q) * ↑(max 1 (n2 r))
  by_cases k : hi r < 128
  --> k : hi r < 128
  · have a := le_of_div_lt p four_pos ((ok.offset k).2.2.at (q - 1))
    --> a : ↑4 * ↑(|rel (↑q - 1 + 1) (hi r, lo r)| + 32) ≤ 2 ^ 58 * ex (klin r + ringLog (↑q - 1 + 1)) * ↑(max 1 (n2 r))
    have b := (abs_le.1 ((abs_abs_sub_abs_le ..).trans (ok.fix_rel h (hi r, lo r)))).1
    --> b : (-if hi (hi r, lo r) < 128 then 32 else 1000) ≤ |↑(rel ↑q (hi r, lo r))| - |2 ^ 56 * (↑(max 1 (n2 (hi r, lo r))) * hq q (hi r, lo r))|
    rw [show |hq q r| = |hq q (hi r, lo r)| by rw [Kern.hq_oct]; /-> ⊢ |(if Kern.Same (↑q) r.1 r.2 then 1 else -1) * hq q (↑(Kern.rmax r), ↑(Kern.rmin r))| = |hq q (hi r, lo r)| -/ split <;> simp [Kern.rmax, Kern.rmin, hi, lo]]
    --> ⊢ |hq q (hi r, lo r)| * ↑(max 1 (n2 r)) ≤ ex (klin r + ringLog ↑q) * ↑(max 1 (n2 r))
    simp [k, n2_oct, abs_of_pos] at a b
    --> a : 4 * (|↑(rel ↑q (hi r, lo r))| + 32) ≤ 2 ^ 58 * ex (klin r + ringLog ↑q) * max 1 ↑(n2 r)
    --> b : 2 ^ 56 * (max 1 ↑(n2 r) * |hq q (hi r, lo r)|) ≤ |↑(rel ↑q (hi r, lo r))| + 32
    push_cast
    --> ⊢ |hq q (hi r, lo r)| * max 1 ↑(n2 r) ≤ ex (klin r + ringLog ↑q) * max 1 ↑(n2 r)
    linarith
  --> k : ¬hi r < 128
  have f := ok.klin_floor r
  --> f : (if hi r < 128 then 1 / 32 else 0.6369) ≤ ex (klin r) * ↑(max 1 (n2 r))
  have n := n2_large k
  --> n : 2 ^ 14 ≤ n2 r
  rw [if_neg k] at f
  --> f : 0.6369 ≤ ex (klin r) * ↑(max 1 (n2 r))
  grw [ex_add, mul_right_comm, ← f, max_eq_right (by omega), ← nsq_eq]
  --> ⊢ |hq q r| * nsq r ≤ 0.6369 * ex (ringLog ↑q)
  obtain rfl | _ := h.1.eq_or_lt
  --> h : 1 ≤ 1 ∧ 1 ≤ 5  ⊢ |hq 1 r| * nsq r ≤ 0.6369 * ex (ringLog ↑1)
  · rify [← nsq_eq] at n
    --> n : 2 ^ 14 ≤ nsq r
    grw [Kern.hq_one, sub_le_iff_le_add.1 ((abs_sub_abs_le_abs_sub ..).trans (Kern.kern_asymp1 r)), abs_div, abs_mul, Kern.abs_num_le]
    --> ⊢ (1.76 / nsq r ^ 2 + |2 / Real.pi| * nsq r / |nsq r ^ 2|) * nsq r ≤ 0.6369 * ex (ringLog ↑1)
    calc _ = 1.76 / nsq r + 2 / Real.pi := by rw [abs_sq, abs_of_pos (by positivity)]; /-> ⊢ (1.76 / nsq r ^ 2 + 2 / Real.pi * nsq r / nsq r ^ 2) * nsq r = 1.76 / nsq r + 2 / Real.pi -/ field
      _ ≤ _ := by grw [← n, ← Real.pi_gt_d4.le]; /-> ⊢ 1.76 / 2 ^ 14 + 2 / 3.1415 ≤ 0.6369 * ex (ringLog ↑1) -/ norm_num [ringLog]
  --> h✝ : 1 < q
  · have e := Kern.nsq_mul_hq_le h.2 r
    --> e : nsq r * |hq q r| ≤ ↑(Kern.decayC q)
    grw [← show 256 * (q : ℤ) ≤ ringLog q by unfold ringLog; omega, ex_bits, mul_comm, e]
    --> ⊢ ↑(Kern.decayC q) ≤ 0.6369 * 2 ^ q
    have := h.2
    --> this : q ≤ 5
    interval_cases q <;> norm_num [Kern.decayC]

end Ok

end DP.Line

end
end

section -- Geo.Rects
/-! Frames as lists of points, and their distances. -/

set_option autoImplicit false

noncomputable section

namespace DP.Geo
open Finset Line
open Fock (V)

variable {a i k n : ℤ} {c r y z : V} {s t : Span} {R S : Rect} {F G : Frame} {u : ℕ}

theorem rad_lt : rad r < n ↔ (-n ≤ 2 * r.1 ∧ 2 * r.1 < n) ∧ -n ≤ 2 * r.2 ∧ 2 * r.2 < n := by unfold rad; /-> ⊢ max (2 * max r.1 r.2) (-2 * min r.1 r.2 - 1) < n ↔ (-n ≤ 2 * r.1 ∧ 2 * r.1 < n) ∧ -n ≤ 2 * r.2 ∧ 2 * r.2 < n -/ omega

theorem rad_nonneg (r : V) : 0 ≤ rad r := by unfold rad; /-> ⊢ 0 ≤ max (2 * max r.1 r.2) (-2 * min r.1 r.2 - 1) -/ omega

@[simp] theorem Span.clip_has : (s.clip t).Has a ↔ s.Has a ∧ t.Has a := by simp only [clip, Has, clamp]; /-> ⊢ max t.lo (min t.hi s.lo) ≤ a ∧ a < max (max t.lo (min t.hi s.lo)) (min t.hi s.hi) ↔ (s.lo ≤ a ∧ a < s.hi) ∧ t.lo ≤ a ∧ a < t.hi -/ omega

theorem Span.clip_le (s t : Span) : t.lo ≤ (s.clip t).lo ∧ (s.clip t).lo ≤ (s.clip t).hi ∧ (s.clip t).hi ≤ max t.lo t.hi := by
  simp only [clip, clamp]; /-> ⊢ t.lo ≤ max t.lo (min t.hi s.lo) ∧ max t.lo (min t.hi s.lo) ≤ max (max t.lo (min t.hi s.lo)) (min t.hi s.hi) ∧ max (max t.lo (min t.hi s.lo)) (min t.hi s.hi) ≤ max t.lo t.hi -/ omega

@[simp] theorem Rect.clip_has : (R.clip S).Has z ↔ R.Has z ∧ S.Has z := (Span.clip_has.and Span.clip_has).trans and_and_and_comm

@[simp] theorem Rect.around_has : (around c n).Has z ↔ rad (z - c) < n := by simp [around, Has, Span.Has, Span.around, rad_lt]; /-> ⊢ (c.1 ≤ z.1 + n / 2 ∧ z.1 < c.1 + (n + 1) / 2) ∧ c.2 ≤ z.2 + n / 2 ∧ z.2 < c.2 + (n + 1) / 2 ↔ (-n ≤ 2 * (z.1 - c.1) ∧ 2 * (z.1 - c.1) < n) ∧ -n ≤ 2 * (z.2 - c.2) ∧ 2 * (z.2 - c.2) < n -/ omega

/-- Linear arithmetic on coordinates. -/
macro "coords" loc:(Lean.Parser.Tactic.location)? : tactic => `(tactic| (simp only [Frame.Has, Rect.Has, Span.Has, Rect.In, Span.In, rad_lt,
  Rect.around, Span.around, Prod.fst_sub, Prod.snd_sub, Prod.fst_add, Prod.snd_add, Prod.fst_zero, Prod.snd_zero, Prod.ext_iff] $(loc)?; omega))

theorem toWord_lt (z : V) : 0 ≤ toWord z ∧ toWord z < 2 ^ 40 := by unfold toWord; /-> ⊢ 0 ≤ (z.1 + 2 ^ 19) % 2 ^ 20 + 2 ^ 20 * ((z.2 + 2 ^ 19) % 2 ^ 20) ∧ (z.1 + 2 ^ 19) % 2 ^ 20 + 2 ^ 20 * ((z.2 + 2 ^ 19) % 2 ^ 20) < 2 ^ 40 -/ omega

theorem ofWord_toWord (h : rad z < 2 ^ 20) : ofWord (toWord z) = z := by unfold ofWord toWord; /-> ⊢ (((z.1 + 2 ^ 19) % 2 ^ 20 + 2 ^ 20 * ((z.2 + 2 ^ 19) % 2 ^ 20)) % 2 ^ 20 - 2 ^ 19, ((z.1 + 2 ^ 19) % 2 ^ 20 + 2 ^ 20 * ((z.2 + 2 ^ 19) % 2 ^ 20)) / 2 ^ 20 % 2 ^ 20 - 2 ^ 19) = z -/ coords at *

theorem lev_spec (r : V) (h : 0 < n) : ∃ l : ℕ, lev r n = l ∧ ∀ k, l ≤ k ↔ rad r < 2 ^ k * n := by
  rw [lev]
  --> ⊢ ∃ l, levStep (fun x => levRec x n) (rad r) n = ↑l ∧ ∀ (k : ℕ), l ≤ k ↔ rad r < 2 ^ k * n
  induction rad r using Int.strongRec (m := n) with
  --> a : ℤ;  l : a < n  ⊢ ∃ l, levStep (fun x => levRec x n) a n = ↑l ∧ ∀ (k : ℕ), l ≤ k ↔ a < 2 ^ k * n
  | lt a l => exact ⟨0, by simp [levStep, l], fun k => by simpa using l.trans_le (le_mul_of_one_le_left h.le (one_le_pow₀ one_le_two))⟩
  | ge a l ih =>
    --> a : ℤ;  l : a ≥ n
    --> ih : ∀ k < a, ∃ l, levStep (fun x => levRec x n) k n = ↑l ∧ ∀ (k_1 : ℕ), l ≤ k_1 ↔ k < 2 ^ k_1 * n
    --> ⊢ ∃ l, levStep (fun x => levRec x n) a n = ↑l ∧ ∀ (k : ℕ), l ≤ k ↔ a < 2 ^ k * n
    obtain ⟨m, e, p⟩ := ih (a / 2) (by omega)
    --> m : ℕ;  e : levStep (fun x => levRec x n) (a / 2) n = ↑m;  p : ∀ (k : ℕ), m ≤ k ↔ a / 2 < 2 ^ k * n
    refine ⟨m + 1, ?_, fun | 0 => by simpa | k + 1 => by rw [pow_succ', mul_assoc]; have := p k; /-> k : ℕ;  this : m ≤ k ↔ a / 2 < 2 ^ k * n  ⊢ m + 1 ≤ k + 1 ↔ a < 2 * (2 ^ k * n) -/ omega⟩
    --> ⊢ levStep (fun x => levRec x n) a n = ↑(m + 1)
    have : levRec (a / 2).toNat n = m := by
      rw [levRec, ← e, Int.toNat_of_nonneg (by omega)]
      --> ⊢ levStep (fun m => if m < (a / 2).toNat then levRec m n else 0) (a / 2) n = levStep (fun x => levRec x n) (a / 2) n
      by_cases k : (a / 2 / 2).toNat < (a / 2).toNat <;> simp only [levStep, k, if_true]
      --> k : ¬(a / 2 / 2).toNat < (a / 2).toNat
      --> ⊢ (if a / 2 < max n 1 then 0 else cap (a / 2) (2 ^ 22) 22 ((if False then levRec (a / 2 / 2).toNat n else 0) + 1)) = if a / 2 < max n 1 then 0 else cap (a / 2) (2 ^ 22) 22 (levRec (a / 2 / 2).toNat n + 1)
      omega
    have := p 21
    --> this : m ≤ 21 ↔ a / 2 < 2 ^ 21 * n
    rw [levStep, cap]; /-> ⊢ (if a < max n 1 then 0 else if a < 2 ^ 22 then min (levRec (a / 2).toNat n + 1) 22 else levRec (a / 2).toNat n + 1) = ↑(m + 1) -/ omega

def wordAt (l : List V) (e : ℕ) : ℤ := (l[e]?.map toWord).getD (2 ^ 40)

@[simp] theorem wordAt_nil (e : ℕ) : wordAt [] e = 2 ^ 40 := by rfl

theorem sq_le_n2 (h : 0 ≤ n ∧ 2 * n - 1 ≤ rad r) : n ^ 2 ≤ n2 r := by
  have : n ≤ hi r := by simp only [rad, hi, Int.abs_eq_natAbs] at *; /-> h : 0 ≤ n ∧ 2 * n - 1 ≤ max (2 * max r.1 r.2) (-2 * min r.1 r.2 - 1)  ⊢ n ≤ max ↑r.1.natAbs ↑r.2.natAbs -/ omega
  unfold n2; /-> ⊢ n ^ 2 ≤ hi r * hi r + lo r * lo r -/ nlinarith [mul_self_nonneg (lo r)]

namespace Rect

def pts (R : Rect) : Finset V := Ico R.x.lo R.x.hi ×ˢ Ico R.y.lo R.y.hi

def list (R : Rect) : List V := (List.range #R.pts).map (R.nth ∘ (↑))

def chunk (u : ℕ) (p : Rect × ℕ) : List V := (p.1.list.drop (u * p.2)).take u

@[simp] theorem mem_pts : z ∈ R.pts ↔ R.Has z := by simp [pts, Has, Span.Has]

theorem area_eq (R : Rect) : R.area = #R.pts := by simp [pts, area, Span.len]

theorem card_around (h : 0 ≤ n) : #(around c n).pts = n ^ 2 := by rw [← area_eq, area, sq]; /-> ⊢ (around c n).x.len * (around c n).y.len = n * n -/ apply congrArg₂ <;> unfold Span.len <;> coords

@[simp] theorem length_list : R.list.length = #R.pts := by simp [list]

theorem nthWord_eq (R : Rect) (e : ℕ) : R.nthWord e = wordAt R.list e := by
  rw [nthWord, ite_eq_left_iff.2 fun h : ¬R.Tall => by simp only [nth, turn, ZC.sel, if_neg h]]
  --> ⊢ (if ↑e < R.area then toWord (R.nth ↑e) else 2 ^ 40) = wordAt R.list e
  by_cases h : e < #R.pts <;> simp [wordAt, list, area_eq, h]

theorem index_spec (h : R.Has z) : ∃ e : ℕ, R.index z = e ∧ R.list[e]? = some z := by
  suffices 0 ≤ R.index z ∧ R.index z < R.area ∧ R.nth (R.index z) = z by
    --> this : 0 ≤ R.index z ∧ R.index z < R.area ∧ R.nth (R.index z) = z
    obtain ⟨e, h⟩ := Int.eq_ofNat_of_zero_le this.1
    --> e : ℕ;  h : R.index z = ↑e
    exact ⟨e, h, by simp_all [list, area_eq]⟩
  have k (a b s t : ℤ) (h : 0 ≤ a ∧ a < s ∧ 0 ≤ b ∧ b < t) : 0 ≤ a + s * b ∧ a + s * b < s * t ∧ (a + s * b) / s = b ∧ (a + s * b) % s = a := by
    obtain ⟨_, _, _, _⟩ := h
    --> h : R.Has z;  left✝² : 0 ≤ a;  left✝¹ : a < s;  left✝ : 0 ≤ b;  right✝ : b < t
    exact ⟨by nlinarith, by nlinarith, (Int.ediv_emod_unique (by omega)).2 (by omega)⟩
  have a := k (z.1 - R.x.lo) (z.2 - R.y.lo) R.x.len R.y.len (by unfold Span.len; /-> ⊢ 0 ≤ z.1 - R.x.lo ∧ z.1 - R.x.lo < max (R.x.hi - R.x.lo) 0 ∧ 0 ≤ z.2 - R.y.lo ∧ z.2 - R.y.lo < max (R.y.hi - R.y.lo) 0 -/ coords at h)
  --> a : 0 ≤ z.1 - R.x.lo + R.x.len * (z.2 - R.y.lo) ∧ z.1 - R.x.lo + R.x.len * (z.2 - R.y.lo) < R.x.len * R.y.len ∧ (z.1 - R.x.lo + R.x.len * (z.2 - R.y.lo)) / R.x.len = z.2 - R.y.lo ∧ (z.1 - R.x.lo + R.x.len * (z.2 - R.y.lo)) % R.x.len = z.1 - R.x.lo
  have b := k (z.2 - R.y.lo) (z.1 - R.x.lo) R.y.len R.x.len (by clear a; unfold Span.len; /-> ⊢ 0 ≤ z.2 - R.y.lo ∧ z.2 - R.y.lo < max (R.y.hi - R.y.lo) 0 ∧ 0 ≤ z.1 - R.x.lo ∧ z.1 - R.x.lo < max (R.x.hi - R.x.lo) 0 -/ coords at h)
  --> b : 0 ≤ z.2 - R.y.lo + R.y.len * (z.1 - R.x.lo) ∧ z.2 - R.y.lo + R.y.len * (z.1 - R.x.lo) < R.y.len * R.x.len ∧ (z.2 - R.y.lo + R.y.len * (z.1 - R.x.lo)) / R.y.len = z.1 - R.x.lo ∧ (z.2 - R.y.lo + R.y.len * (z.1 - R.x.lo)) % R.y.len = z.2 - R.y.lo
  rw [mul_comm _ R.x.len] at b
  --> b : … ∧ … < R.x.len * R.y.len ∧ …
  by_cases t : R.Tall <;> simp only [nth, index, turn, ZC.sel, t, if_true, if_false, corner, Prod.fst_sub, Prod.snd_sub, area, thickness]
  --> t : R.Tall
  --> ⊢ 0 ≤ z.1 - R.x.lo + min R.x.len R.y.len * (z.2 - R.y.lo) ∧ z.1 - R.x.lo + min R.x.len R.y.len * (z.2 - R.y.lo) < R.x.len * R.y.len ∧ (R.x.lo, R.y.lo) + ((z.1 - R.x.lo + min R.x.len R.y.len * (z.2 - R.y.lo)) % min R.x.len R.y.len, (z.1 - R.x.lo + min R.x.len R.y.len * (z.2 - R.y.lo)) / min R.x.len R.y.len) = z
  · simp only [min_eq_left t.le, a]; /-> ⊢ True ∧ True ∧ (R.x.lo, R.y.lo) + (z.1 - R.x.lo, z.2 - R.y.lo) = z -/ simp
  --> t : ¬R.Tall
  --> ⊢ 0 ≤ z.2 - R.y.lo + min R.x.len R.y.len * (z.1 - R.x.lo) ∧ z.2 - R.y.lo + min R.x.len R.y.len * (z.1 - R.x.lo) < R.x.len * R.y.len ∧ (R.x.lo, R.y.lo) + ((z.2 - R.y.lo + min R.x.len R.y.len * (z.1 - R.x.lo)) / min R.x.len R.y.len, (z.2 - R.y.lo + min R.x.len R.y.len * (z.1 - R.x.lo)) % min R.x.len R.y.len) = z
  · simp only [min_eq_right (not_lt.1 t), b]; simp

theorem val_pts (R : Rect) : R.pts.1 = R.list := Multiset.eq_of_le_of_card_le
  (val_le_iff_val_subset.2 fun _ h => List.mem_of_getElem? (index_spec (mem_pts.1 h)).choose_spec.2) (by simp)

@[simp] theorem mem_list : z ∈ R.list ↔ R.Has z := by rw [← mem_pts, ← mem_val, val_pts, Multiset.mem_coe]

theorem slice_has {i : ℕ} (h : z ∈ chunk u (R, i)) : (R.slice (u * i) (u * i + u - 1)).Has z := by
  have m : R.Has z := mem_list.1 (List.mem_of_mem_drop (List.mem_of_mem_take h))
  have p : 0 < R.thickness := by unfold thickness Span.len; /-> ⊢ 0 < min (max (R.x.hi - R.x.lo) 0) (max (R.y.hi - R.y.lo) 0) -/ coords at m
  refine clip_has.2 ⟨?_, m⟩
  --> ⊢ { x := { lo := (R.corner + R.turn (0, ↑u * ↑i / R.thickness)).1, hi := (R.corner + R.turn (R.thickness, (↑u * ↑i + ↑u - 1) / R.thickness + 1)).1 }, y := { lo := (R.corner + R.turn (0, ↑u * ↑i / R.thickness)).2, hi := (R.corner + R.turn (R.thickness, (↑u * ↑i + ↑u - 1) / R.thickness + 1)).2 } }.Has z
  obtain ⟨e, l, rfl⟩ := List.mem_take_iff_getElem.1 h
  --> e : ℕ;  l : e < min u (List.drop (u * (R, i).2) (R, i).1.list).length
  --> h : (List.drop (u * (R, i).2) (R, i).1.list)[e] ∈ chunk u (R, i)
  --> m : R.Has (List.drop (u * (R, i).2) (R, i).1.list)[e]
  --> ⊢ … (List.drop (u * (R, i).2) (R, i).1.list)[e]
  have a := Int.ediv_le_ediv p (show u * i ≤ (u * i + e : ℤ) by omega)
  --> a : ↑u * ↑i / R.thickness ≤ (↑u * ↑i + ↑e) / R.thickness
  have b := Int.ediv_le_ediv p (show u * i + e ≤ (u * i + u - 1 : ℤ) by omega)
  --> b : (↑u * ↑i + ↑e) / R.thickness ≤ (↑u * ↑i + ↑u - 1) / R.thickness
  by_cases t : R.Tall <;> simp [list, nth, turn, t, Has, Span.Has, a, b, Int.emod_lt_of_pos _ p, Int.emod_nonneg _ p.ne']

theorem cells_spec (R : Rect) (h : 0 < u) : ∃ n : ℕ, R.cells u = n ∧ #R.pts ≤ u * n := by
  have := Int.lt_mul_ediv_self_add (x := #R.pts + u - 1) (Nat.cast_pos.2 h)
  --> this : ↑(#R.pts) + ↑u - 1 < ↑u * ((↑(#R.pts) + ↑u - 1) / ↑u) + ↑u
  obtain ⟨n, e⟩ := Int.eq_ofNat_of_zero_le (Int.ediv_nonneg (a := #R.pts + u - 1) (b := u) (by omega) (by omega))
  --> n : ℕ;  e : (↑(#R.pts) + ↑u - 1) / ↑u = ↑n
  exact ⟨n, by rw [cells, area_eq, e], by rw [e] at this; zify; /-> this : ↑(#R.pts) + ↑u - 1 < ↑u * ↑n + ↑u  ⊢ ↑(#R.pts) ≤ ↑u * ↑n -/ omega⟩

theorem chunks {n : ℕ} (h : #R.pts ≤ u * n) : (List.range n).flatMap (fun i => chunk u (R, i)) = R.list := by
  rw [← List.take_of_length_le (length_list.trans_le h)]
  --> ⊢ List.flatMap (fun i => chunk u (R, i)) (List.range n) = List.take (u * n) R.list
  clear h
  induction n <;> simp_all [List.range_succ, mul_add, List.take_add, chunk]

theorem gap_le (hy : R.Has y) (hz : S.Has z) : R.gap S ≤ n2 (y - z) := by
  have {s t : Span} {a b} (h : s.Has a) (k : t.Has b) : s.sep t ^ 2 ≤ (a - b) ^ 2 := Int.natAbs_le_iff_sq_le.1 (by unfold Span.sep; /-> s t : Span;  a b : ℤ;  h : s.Has a;  k : t.Has b  ⊢ (max (max (s.lo - t.hi) (t.lo - s.hi) + 1) 0).natAbs ≤ (a - b).natAbs -/ omega)
  exact n2_eq _ ▸ add_le_add (this hy.1 hz.1) (this hy.2 hz.2)

theorem margin_le (hy : R.Has y) (hz : ¬S.Has z) : R.margin S ≤ hi (y - z) := by
  simp only [margin, Span.margin, hi, Int.abs_eq_natAbs]; /-> ⊢ min (min (R.x.lo - S.x.lo) (S.x.hi - R.x.hi) + 1) (min (R.y.lo - S.y.lo) (S.y.hi - R.y.hi) + 1) ≤ max ↑(y - z).1.natAbs ↑(y - z).2.natAbs -/ coords at *

theorem halves (R : Rect) (z : V) : (R.Has z ↔ R.left.Has z ∨ R.right.Has z) ∧ (R.left.Has z → ¬R.right.Has z) := by
  simp only [left, right, ZC.sel, Span.mid]; split <;> coords

theorem In.has (h : R.In S) (k : R.Has z) : S.Has z := by omega

theorem eq_of_in : ∀ {R S : Rect}, R.In S ∧ S.In R → R = S
  | ⟨⟨_, _⟩, _, _⟩, ⟨⟨_, _⟩, _, _⟩, h => by simp; /-> ⊢ (lo✝³ = lo✝¹ ∧ hi✝³ = hi✝¹) ∧ lo✝² = lo✝ ∧ hi✝² = hi✝ -/ coords at h

end Rect

def cellOf (u i : ℕ) (R : Rect) : List Rect → Rect × ℕ
  | [] => (R, i)
  | S :: l => if i < (R.cells u).toNat then (R, i) else cellOf u (i - (R.cells u).toNat) S l

theorem locate_eq (h : 0 < u) (f : Rect → ℤ → ℤ) (i : ℕ) (l : List Rect) : locate f u i R l = f (cellOf u i R l).1 (cellOf u i R l).2 := by
  induction l generalizing R i with
  --> ⊢ locate f (↑u) (↑i) R [] = f (cellOf u i R []).1 ↑(cellOf u i R []).2
  | nil => rfl
  | cons S l ih =>
    --> S : Rect
    --> ih : ∀ {R : Rect} (i : ℕ), locate f (↑u) (↑i) R l = f (cellOf u i R l).1 ↑(cellOf u i R l).2
    --> ⊢ locate f (↑u) (↑i) R (S :: l) = f (cellOf u i R (S :: l)).1 ↑(cellOf u i R (S :: l)).2
    obtain ⟨n, e, -⟩ := R.cells_spec h
    --> n : ℕ;  e : R.cells ↑u = ↑n
    by_cases k : i < n <;> simp [locate, cellOf, e, k, ← ih]
    --> k : ¬i < n  ⊢ locate f (↑u) (↑i - ↑n) S l = locate f (↑u) (↑(i - n)) S l
    congr 1; /-> ⊢ ↑i - ↑n = ↑(i - n) -/ omega

namespace Frame

def pts (F : Frame) : Finset V := F.o.pts \ F.i.pts

def list (F : Frame) : List V := F.sides.flatMap Rect.list

def cell (F : Frame) (u i : ℕ) : List V := Rect.chunk u (cellOf u i F.east F.others)

@[simp] theorem mem_pts : z ∈ F.pts ↔ F.Has z := by simp only [pts, mem_sdiff, Rect.mem_pts]

theorem val_pts (F : Frame) : F.pts.1 = F.list := by
  ext z
  --> z : V  ⊢ Multiset.count z F.pts.val = Multiset.count z ↑F.list
  have e : F.Has z ↔ F.o.Has z ∧ ¬F.hole.Has z := by rw [hole, Rect.clip_has]; /-> ⊢ F.Has z ↔ F.o.Has z ∧ ¬(F.i.Has z ∧ F.o.Has z) -/ exact and_congr_right fun h => (and_iff_left h).symm.not
  have a := F.i.x.clip_le F.o.x
  --> a : F.o.x.lo ≤ (F.i.x.clip F.o.x).lo ∧ (F.i.x.clip F.o.x).lo ≤ (F.i.x.clip F.o.x).hi ∧ (F.i.x.clip F.o.x).hi ≤ max F.o.x.lo F.o.x.hi
  have b := F.i.y.clip_le F.o.y
  --> b : F.o.y.lo ≤ (F.i.y.clip F.o.y).lo ∧ (F.i.y.clip F.o.y).lo ≤ (F.i.y.clip F.o.y).hi ∧ (F.i.y.clip F.o.y).hi ≤ max F.o.y.lo F.o.y.hi
  simp only [list, sides, others, east, List.flatMap_cons, ← Multiset.coe_add, ← Rect.val_pts, Multiset.count_add, List.flatMap_nil, List.append_nil,
    Multiset.count_eq_of_nodup (nodup _), mem_val, mem_pts, Rect.mem_pts, e, hole, Rect.clip, Rect.zip]
  clear e
  generalize F.i.x.clip _ = s, F.i.y.clip _ = t at *
  --> s t : Span;  a : F.o.x.lo ≤ s.lo ∧ s.lo ≤ s.hi ∧ s.hi ≤ max F.o.x.lo F.o.x.hi
  --> b : F.o.y.lo ≤ t.lo ∧ t.lo ≤ t.hi ∧ t.hi ≤ max F.o.y.lo F.o.y.hi  ⊢ (long)
  grind (splits := 40)

@[simp] theorem mem_list : z ∈ F.list ↔ F.Has z := by rw [← mem_pts, ← mem_val, val_pts, Multiset.mem_coe]

theorem sum_pts {M : Type} [AddCommMonoid M] (F : Frame) (f : V → M) : ∑ r ∈ F.pts, f r = ∑ r ∈ F.o.pts, if F.i.Has r then 0 else f r := by
  simp only [pts, sdiff_eq_filter, sum_filter, Rect.mem_pts, ite_not]

theorem cells_one (F : Frame) : F.cells 1 = F.list.length := by simp [cells, list, Rect.cells, Rect.area_eq, Function.comp_def]

theorem ptWord_eq (F : Frame) (e : ℕ) : F.ptWord e = wordAt F.list e := by
  rw [ptWord, list, sides, ZC.seq]
  --> ⊢ locate Rect.nthWord 1 (↑e) F.east F.others = wordAt (List.flatMap Rect.list (F.east :: F.others)) e
  generalize F.east = R
  --> R : Rect  ⊢ locate Rect.nthWord 1 (↑e) R F.others = wordAt (List.flatMap Rect.list (R :: F.others)) e
  induction F.others generalizing R e with
  --> ⊢ locate Rect.nthWord 1 (↑e) R [] = wordAt (List.flatMap Rect.list [R]) e
  | nil => simp [locate, R.nthWord_eq]
  | cons S l ih =>
    --> S : Rect;  l : List Rect
    --> ih : ∀ (e : ℕ) (R : Rect), locate Rect.nthWord 1 (↑e) R l = wordAt (List.flatMap Rect.list (R :: l)) e
    --> ⊢ locate Rect.nthWord 1 (↑e) R (S :: l) = wordAt (List.flatMap Rect.list (R :: S :: l)) e
    rw [List.flatMap_cons, wordAt, List.getElem?_append]
    --> ⊢ … = (Option.map toWord (if e < R.list.length then R.list[e]? else (List.flatMap Rect.list (S :: l))[e - R.list.length]?)).getD (2 ^ 40)
    simp only [locate, Rect.cells, R.area_eq, R.length_list, R.nthWord_eq, add_sub_cancel_right, Int.ediv_one, Nat.cast_lt]
    --> ⊢ (if e < #R.pts then wordAt R.list e else locate Rect.nthWord 1 (↑e - ↑(#R.pts)) S l) = (Option.map toWord (if e < #R.pts then R.list[e]? else (List.flatMap Rect.list (S :: l))[e - #R.pts]?)).getD (2 ^ 40)
    split
    --> h✝ : e < #R.pts  ⊢ wordAt R.list e = (Option.map toWord R.list[e]?).getD (2 ^ 40)
    · rfl
    --> h✝ : ¬e < #R.pts  ⊢ … = (Option.map toWord …).getD (2 ^ 40)
    · rw [← Nat.cast_sub (by omega), ih, wordAt]

theorem idx_spec (h : F.Has z) : ∃ e : ℕ, F.idx z = e ∧ F.list[e]? = some z := by
  rw [← mem_list] at h
  --> h : z ∈ F.list
  unfold idx list ZC.seq at *
  --> h : z ∈ List.flatMap Rect.list F.sides
  --> ⊢ ∃ e, indexIn z F.sides = ↑e ∧ (List.flatMap Rect.list F.sides)[e]? = some z
  revert h
  --> ⊢ z ∈ List.flatMap Rect.list F.sides → …
  induction F.sides with
  --> ⊢ z ∈ List.flatMap Rect.list [] → ∃ e, indexIn z [] = ↑e ∧ (List.flatMap Rect.list [])[e]? = some z
  | nil => simp
  | cons R l ih =>
    --> R : Rect;  l : List Rect
    --> ih : z ∈ List.flatMap Rect.list l → ∃ e, indexIn z l = ↑e ∧ (List.flatMap Rect.list l)[e]? = some z
    --> ⊢ z ∈ List.flatMap Rect.list (R :: l) → ∃ e, indexIn z (R :: l) = ↑e ∧ (List.flatMap Rect.list (R :: l))[e]? = some z
    rw [indexIn, List.flatMap_cons, List.mem_append, R.mem_list]
    --> ⊢ R.Has z ∨ z ∈ List.flatMap Rect.list l → ∃ e, (if R.Has z then R.index z else R.area + indexIn z l) = ↑e ∧ (R.list ++ List.flatMap Rect.list l)[e]? = some z
    split_ifs with k <;> intro h
    --> k : R.Has z;  h : R.Has z ∨ z ∈ List.flatMap Rect.list l
    --> ⊢ ∃ e, R.index z = ↑e ∧ (R.list ++ List.flatMap Rect.list l)[e]? = some z
    · obtain ⟨e, a, b⟩ := R.index_spec k
      --> e : ℕ;  a : R.index z = ↑e;  b : R.list[e]? = some z
      exact ⟨e, a, by rwa [List.getElem?_append_left (List.getElem?_eq_some_iff.1 b).1]⟩
    --> k : ¬R.Has z;  h : R.Has z ∨ z ∈ List.flatMap Rect.list l
    --> ⊢ ∃ e, R.area + indexIn z l = ↑e ∧ (R.list ++ List.flatMap Rect.list l)[e]? = some z
    · obtain ⟨e, a, b⟩ := ih (h.resolve_left k)
      --> e : ℕ;  a : indexIn z l = ↑e;  b : (List.flatMap Rect.list l)[e]? = some z
      exact ⟨#R.pts + e, by simp [a, R.area_eq], by simpa [List.getElem?_append]⟩

theorem slotWord_eq (F : Frame) (h : 0 < u) (i e : ℕ) : F.slotWord u i e = wordAt (F.cell u i) e := by
  simp only [slotWord, ZC.seq, locate_eq h, ← Nat.cast_mul, ← Nat.cast_add, Rect.nthWord_eq]
  --> ⊢ (if ↑e < ↑u then wordAt (cellOf u i F.east F.others).1.list (u * (cellOf u i F.east F.others).2 + e) else 2 ^ 40) = wordAt (F.cell u i) e
  by_cases k : e < u <;> simp [wordAt, cell, Rect.chunk, k]

theorem flatMap_cell (h : 0 < u) {n : ℕ} (hn : F.cells u ≤ n) : (List.range n).flatMap (F.cell u) = F.list := by
  unfold cells cell list sides at *
  --> hn : (List.map (fun x => x.cells ↑u) (F.east :: F.others)).sum ≤ ↑n
  --> ⊢ List.flatMap (fun i => Rect.chunk u (cellOf u i F.east F.others)) (List.range n) = List.flatMap Rect.list (F.east :: F.others)
  revert hn
  --> ⊢ (List.map (fun x => x.cells ↑u) (F.east :: F.others)).sum ≤ ↑n → …
  generalize F.east = R
  --> R : Rect
  --> ⊢ (List.map (fun x => x.cells ↑u) (R :: F.others)).sum ≤ ↑n → List.flatMap (fun i => Rect.chunk u (cellOf u i R F.others)) (List.range n) = List.flatMap Rect.list (R :: F.others)
  induction F.others generalizing R n <;> obtain ⟨m, e, k⟩ := R.cells_spec h <;> rw [List.map_cons, List.sum_cons, e] <;> intro hn
  --> m : ℕ;  e : R.cells ↑u = ↑m;  k : #R.pts ≤ u * m
  --> hn : ↑m + (List.map (fun x => x.cells ↑u) []).sum ≤ ↑n
  --> ⊢ List.flatMap (fun i => Rect.chunk u (cellOf u i R [])) (List.range n) = List.flatMap Rect.list [R]
  · simpa [cellOf] using R.chunks (k.trans (by gcongr; /-> ⊢ m ≤ n -/ simpa using hn))
  --> tail✝ : List Rect
  --> tail_ih✝ : ∀ {n : ℕ} (R : Rect), (List.map (fun x => x.cells ↑u) (R :: tail✝)).sum ≤ ↑n → List.flatMap (fun i => Rect.chunk u (cellOf u i R tail✝)) (List.range n) = List.flatMap Rect.list (R :: tail✝)
  --> m : ℕ;  e : R.cells ↑u = ↑m;  k : #R.pts ≤ u * m
  --> hn : ↑m + (List.map (fun x => x.cells ↑u) (head✝ :: tail✝)).sum ≤ ↑n
  --> ⊢ List.flatMap (fun i => Rect.chunk u (cellOf u i R (head✝ :: tail✝))) (List.range n) = List.flatMap Rect.list (R :: head✝ :: tail✝)
  rename_i S l ih
  --> S : Rect;  l : List Rect
  --> ih : ∀ {n : ℕ} (R : Rect), (List.map (fun x => x.cells ↑u) (R :: l)).sum ≤ ↑n → List.flatMap (fun i => Rect.chunk u (cellOf u i R l)) (List.range n) = List.flatMap Rect.list (R :: l)
  --> hn : ↑m + (List.map (fun x => x.cells ↑u) (S :: l)).sum ≤ ↑n
  --> ⊢ List.flatMap (fun i => Rect.chunk u (cellOf u i R (S :: l))) (List.range n) = List.flatMap Rect.list (R :: S :: l)
  have : 0 ≤ ((S :: l).map (·.cells u)).sum := List.sum_nonneg (List.forall_mem_map.2 fun R _ => by have := R.cells_spec h; /-> e : R✝.cells ↑u = ↑m;  k : #R✝.pts ≤ u * m;  x✝ : R ∈ S :: l;  this : ∃ n, R.cells ↑u = ↑n ∧ #R.pts ≤ u * n  ⊢ 0 ≤ R.cells ↑u -/ omega)
  obtain ⟨n, rfl⟩ := Nat.exists_eq_add_of_le (show m ≤ n by omega)
  --> hn : ↑m + (List.map (fun x => x.cells ↑u) (S :: l)).sum ≤ ↑(m + n)
  --> ⊢ List.flatMap … (List.range (m + n)) = …
  rw [List.range_add, List.flatMap_append, List.flatMap_cons, ← R.chunks k, ← @ih n S (by omega), List.flatMap_map]
  --> ⊢ List.flatMap … (List.range m) ++ List.flatMap (fun a => Rect.chunk u (cellOf u (m + a) R (S :: l))) (List.range n) = List.flatMap (fun i => Rect.chunk u (R, i)) (List.range m) ++ List.flatMap (fun i => Rect.chunk u (cellOf u i S l)) (List.range n)
  congr 1 <;> exact List.flatMap_congr (by simp +contextual [cellOf, e])

theorem has_of_cell (h : 0 < u) {i : ℕ} (k : z ∈ F.cell u i) : F.Has z := by
  rw [← mem_list, ← flatMap_cell h (n := (F.cells u).toNat + i + 1) (by omega)]
  --> ⊢ z ∈ List.flatMap (F.cell u) (List.range ((F.cells ↑u).toNat + i + 1))
  exact List.mem_flatMap_of_mem (by simp) k

theorem sum_cells {M : Type} [AddCommMonoid M] (h : 0 < u) {n : ℕ} (hn : F.cells u ≤ n) (f : V → M) :
    ∑ i ∈ range n, ((F.cell u i).map f).sum = ∑ z ∈ F.pts, f z := by
  rw [F.pts.sum_eq_multiset_sum, val_pts, ← flatMap_cell h hn]
  --> ⊢ ∑ i ∈ range n, (List.map f (F.cell u i)).sum = (Multiset.map f ↑(List.flatMap (F.cell u) (List.range n))).sum
  clear hn
  induction n <;> simp_all [List.range_succ, sum_range_succ]

theorem gap_le (hy : F.Has y) (hz : G.Has z) : F.gap G ≤ n2 (y - z) := by
  refine max_le (Rect.gap_le hy.1 hz.1) ?_
  --> ⊢ max (max (F.o.margin G.i) (G.o.margin F.i)) 0 ^ 2 ≤ n2 (y - z)
  grw [Rect.margin_le hy.1 hz.2, Rect.margin_le hz.1 hy.2, n2, ← mul_self_nonneg (lo _)]
  --> ⊢ max (max (hi (y - z)) (hi (z - y))) 0 ^ 2 ≤ hi (y - z) * hi (y - z) + 0
  simp [hi, abs_sub_comm, sq]

theorem gap_nonneg (F G : Frame) : 0 ≤ F.gap G := by unfold gap; /-> ⊢ 0 ≤ max (F.o.gap G.o) (max (max (F.o.margin G.i) (G.o.margin F.i)) 0 ^ 2) -/ positivity

theorem gap_comm (F G : Frame) : F.gap G = G.gap F := by simp only [gap, Rect.gap, Span.sep, max_comm]

theorem offsets_point : (F.offsets (.around y 1) n).Has r ↔ rad r < n ∧ F.Has (y + r) := by
  simp only [offsets, Has, Rect.clip_has, Rect.around_has, sub_zero]
  --> ⊢ ((F.o.zip (Rect.around y 1) Span.dilate).Has r ∧ rad r < n) ∧ ¬(F.i.zip (Rect.around y 1) Span.erode).Has r ↔ rad r < n ∧ F.o.Has (y + r) ∧ ¬F.i.Has (y + r)
  generalize rad r = k
  --> k : ℤ  ⊢ (… ∧ k < n) ∧ … ↔ k < n ∧ F.o.Has (y + r) ∧ ¬F.i.Has (y + r)
  unfold Rect.zip Span.dilate Span.erode; /-> ⊢ ({ x := { lo := F.o.x.lo - (Rect.around y 1).x.hi + 1, hi := F.o.x.hi - (Rect.around y 1).x.lo }, y := { lo := F.o.y.lo - (Rect.around y 1).y.hi + 1, hi := F.o.y.hi - (Rect.around y 1).y.lo } }.Has r ∧ k < n) ∧ ¬{ x := { lo := F.i.x.lo - (Rect.around y 1).x.lo, hi := F.i.x.hi - (Rect.around y 1).x.hi + 1 }, y := { lo := F.i.y.lo - (Rect.around y 1).y.lo, hi := F.i.y.hi - (Rect.around y 1).y.hi + 1 } }.Has r ↔ … -/ coords

theorem offsets_subset (h : R.Has y) : (F.offsets (.around y 1) n).pts ⊆ (F.offsets R n).pts := by
  intro r
  --> r : V  ⊢ r ∈ (F.offsets (Rect.around y 1) n).pts → r ∈ (F.offsets R n).pts
  simp only [mem_pts, offsets, Has, Rect.clip_has, Rect.around_has]
  --> ⊢ ((F.o.zip (Rect.around y 1) Span.dilate).Has r ∧ rad (r - 0) < n) ∧ ¬(F.i.zip (Rect.around y 1) Span.erode).Has r → ((F.o.zip R Span.dilate).Has r ∧ rad (r - 0) < n) ∧ ¬(F.i.zip R Span.erode).Has r
  generalize rad _ = k
  --> k : ℤ  ⊢ (… ∧ k < n) ∧ … → ((F.o.zip R Span.dilate).Has r ∧ k < n) ∧ ¬(F.i.zip R Span.erode).Has r
  unfold Rect.zip Span.dilate Span.erode; coords at *

end Frame

end DP.Geo

end
end

section -- Geo.Lay
/-! Laying the terms of a sum along the range of a random word. -/

set_option autoImplicit false

noncomputable section

namespace DP.Geo
open Finset Line Chance
open Fock (V)

/-- `K` turns a sampler's result into a word. The other fields are those of its `Unb`. -/
structure Cont where
  K : ℤ → Rand → ℤ
  A : Set ℕ
  (T ρ : ℤ)
  n : ℝ
  stop {s d} : s = 0 ∨ s = wZero → K s d = s
  big : 2 ^ 27 ≤ n

def Out (C : Cont) (G : Rand → ℤ) (x : D) (l : ℤ) : Prop := Unb C.A (fun d => C.K (G d) d) x (C.T + l) C.ρ C.n

def Code (C : Cont) (s : ℤ) (x : D) (l : ℤ) : Prop := Unb (C.A \ {18}) (C.K s) x (C.T + l) C.ρ C.n

/-- If each `r` has probability `2 ^ -56`, then `G r` contributes `x` to the mean, all of it from `r < n`. -/
structure Lay (C : Cont) (G : ℤ → Rand → ℤ) (n : ℝ) (x : D) : Prop where
  nonneg : 0 ≤ n
  sum : n ≤ 2 ^ 56 → ∃ φ : ℕ → D, HasSum φ ((2 ^ 56 : ℝ) • x) ∧ ∀ r : ℕ, Out C (G r) (φ r) 0 ∧ (n ≤ r → φ r = 0)

def Fits (n L : ℤ) : Prop := n ≤ 0 ∨ n ≤ 1 ∧ L = 0 ∨ n ≤ 2 ^ 40 ∧ n ≤ ex (L - 1)

variable {C : Cont} {G G' G'' : ℤ → Rand → ℤ} {W : Rand → ℤ} {n m : ℝ} {x y : D} {a b l L U : ℤ}

theorem fits_lgCount (h : a ≤ b ∧ b ≤ 2 ^ 40 ∧ lgCount b ≤ L) : Fits a L := by
  refine or_iff_not_imp_left.2 fun _ => or_iff_not_imp_left.2 fun _ => ⟨by omega, ?_⟩
  --> x✝¹ : ¬a ≤ 0;  x✝ : ¬(a ≤ 1 ∧ L = 0)  ⊢ ↑a ≤ ex (L - 1)
  rw [lgCount] at h
  --> h : a ≤ b ∧ b ≤ 2 ^ 40 ∧ (if b ≤ 0 then -2048 else if b = 1 then 0 else lg b + 1) ≤ L
  by_cases b = 1
  --> h✝ : b = 1
  · grw [show a ≤ 1 by omega, ← show 0 ≤ L - 1 by omega]; /-> ⊢ ↑1 ≤ ex 0 -/ simp
  --> h✝ : ¬b = 1
  · grw [h.1, le_lg (by omega)]; gcongr; /-> ⊢ lg b ≤ L - 1 -/ omega

theorem Fits.le (h : Fits a L) : a ≤ ex L := by obtain h | ⟨h, rfl⟩ | ⟨-, h⟩ := h <;> grw [h] <;> simp

@[simp] theorem accept_zero (w : ℤ) : accept 0 0 w = w := if_pos (by decide +kernel)

theorem room_pos (l : ℤ) : 0 < room l := by have := lin_nonneg l; unfold room; /-> this : 0 ≤ lin l  ⊢ 0 < lin l / 4 + 1 -/ omega

theorem room_le (l : ℤ) : room l ≤ 2 ^ 56 * ex l + 1 := by
  have : 4 * room l ≤ lin l + 4 := by unfold room; /-> ⊢ 4 * (lin l / 4 + 1) ≤ lin l + 4 -/ omega
  rify at this; /-> this : 4 * ↑(room l) ≤ ↑(lin l) + 4 -/ linarith [lin_le l]

theorem le_room (h : l ≤ 0) : 2 ^ 56 * ex l ≤ room l := by
  have : lin l + 1 ≤ 4 * room l := by unfold room; /-> ⊢ lin l + 1 ≤ 4 * (lin l / 4 + 1) -/ omega
  rify at this; /-> this : ↑(lin l) + 1 ≤ 4 * ↑(room l) -/ linarith [(lin_spec h).2]

theorem ex_pred (l : ℤ) : ex (l - 1) ≤ 0.9973 * ex l := by
  grw [sub_eq_neg_add, ex_add, ex_le (l := -1) (q := 0.9973) (by decide +kernel)]; /-> ⊢ ↑0.9973 * ex l ≤ 0.9973 * ex l -/ norm_num

theorem Out.zero (h : ∀ d, W d = 0 ∨ W d = wZero) : Out C W 0 l := by
  refine ⟨fun _ => 0, .const, fun d => ?_⟩
  --> d : Rand  ⊢ Rep ((fun d => C.K (W d) d) d) ((fun x => 0) d) (C.T + l) C.ρ C.n
  simp only [C.stop (h d)]
  --> ⊢ Rep (W d) 0 (C.T + l) C.ρ C.n
  obtain e | e := h d <;> rw [e]
  --> e : W d = 0  ⊢ Rep 0 0 (C.T + l) C.ρ C.n
  exacts [.fail (by simp), .zero C.big]

theorem Code.zero : Code C wZero 0 l := (Rep.zero C.big).unb.congr (fun _ => C.stop (.inr rfl)) rfl rfl

theorem Code.fail (h : nrm C.ρ x ≤ ex (C.T + l)) : Code C 0 x l := (Rep.fail h).unb.congr (fun _ => C.stop (.inl rfl)) rfl

theorem Code.out (h : Code C a x l) : Out C (fun _ => a) x l := Unb.mono h le_rfl Set.sdiff_subset

theorem Code.emit {y z : V} {W : V → ℤ → Rand → ℤ} (h : Unb (C.A \ {18}) (W z l) x (C.T + l) C.ρ C.n)
    (e : ∀ s d, ¬(s = 0 ∨ s = wZero) → C.K s d = W (ofWord s) (codeLog s) d) : Code C (emit a y z l) (if rad (z - y) < a then 0 else x) l := by
  simp only [Geo.emit]; split_ifs with _ k
  --> _ : rad (z - y) < a  ⊢ Code C wZero 0 l
  exacts [.zero, h.congr (fun d => by rw [e _ _ (by have := toWord_lt z; rw [wZero]; omega), Prod.ext k.1 k.2.1, k.2.2]) rfl rfl, .fail h.le]

namespace Lay

theorem mono (h : Lay C G n x) (e : n ≤ m) : Lay C G m x :=
  ⟨h.1.trans e, fun k => (h.2 (e.trans k)).imp fun _ p => ⟨p.1, fun r => ⟨(p.2 r).1, (p.2 r).2 ∘ e.trans⟩⟩⟩

theorem assume (h0 : 0 ≤ n) (h : n ≤ 2 ^ 56 → Lay C G n x) : Lay C G n x := ⟨h0, fun k => (h k).2 k⟩

theorem congr (h : Lay C G n x) (e : ∀ r : ℕ, G' r = G r ∨ n ≤ r ∧ ∀ d, G' r d = wZero) : Lay C G' n x := by
  refine ⟨h.1, fun k => (h.2 k).imp fun _ p => ⟨p.1, fun r => ⟨?_, (p.2 r).2⟩⟩⟩
  --> k : n ≤ 2 ^ 56;  x✝ : ℕ → D
  --> p : HasSum x✝ (2 ^ 56 • x) ∧ ∀ (r : ℕ), Out C (G ↑r) (x✝ r) 0 ∧ (n ≤ ↑r → x✝ r = 0);  r : ℕ
  --> ⊢ Out C (G' ↑r) (x✝ r) 0
  obtain e | e := e r
  --> e : G' ↑r = G ↑r
  exacts [e ▸ (p.2 r).1, (p.2 r).2 e.1 ▸ .zero fun d => .inr (e.2 d)]

theorem zero (h : ∀ (r : ℕ) d, G r d = 0 ∨ G r d = wZero) : Lay C G 0 0 :=
  ⟨le_rfl, fun _ => ⟨fun _ => 0, by simp, fun r => ⟨.zero (h r), fun _ => rfl⟩⟩⟩

theorem append (h : Lay C G a x) (k : Lay C G' n y) (e : ∀ (r : ℕ) d, G'' r d = if r < a then G r d else G' (r - a) d) :
    Lay C G'' (a + n) (x + y) := by
  refine ⟨add_nonneg h.1 k.1, fun l => ?_⟩
  --> l : ↑a + n ≤ 2 ^ 56
  --> ⊢ ∃ φ, HasSum φ (2 ^ 56 • (x + y)) ∧ ∀ (r : ℕ), Out C (G'' ↑r) (φ r) 0 ∧ (↑a + n ≤ ↑r → φ r = 0)
  obtain ⟨φ, s, p⟩ := h.2 (by linarith [k.1])
  --> φ : ℕ → D;  s : HasSum φ (2 ^ 56 • x);  p : ∀ (r : ℕ), Out C (G ↑r) (φ r) 0 ∧ (↑a ≤ ↑r → φ r = 0)
  obtain ⟨ψ, t, q⟩ := k.2 (by linarith [h.1])
  --> ψ : ℕ → D;  t : HasSum ψ (2 ^ 56 • y);  q : ∀ (r : ℕ), Out C (G' ↑r) (ψ r) 0 ∧ (n ≤ ↑r → ψ r = 0)
  lift a to ℕ using mod_cast h.1
  --> a : ℕ;  h : Lay C G (↑↑a) x
  --> e : ∀ (r : ℕ) (d : Rand), G'' (↑r) d = if ↑r < ↑a then G (↑r) d else G' (↑r - ↑a) d
  --> l : ↑↑a + n ≤ 2 ^ 56;  p : ∀ (r : ℕ), Out C (G ↑r) (φ r) 0 ∧ (↑↑a ≤ ↑r → φ r = 0)
  --> ⊢ ∃ φ, HasSum φ (2 ^ 56 • (x + y)) ∧ ∀ (r : ℕ), Out C (G'' ↑r) (φ r) 0 ∧ (↑↑a + n ≤ ↑r → φ r = 0)
  refine ⟨fun r => if r < a then φ r else ψ (r - a), (hasSum_nat_add_iff' a).1 ?_, fun r => ?_⟩
  --> ⊢ HasSum (fun n => if n + a < a then φ (n + a) else ψ (n + a - a)) (2 ^ 56 • (x + y) - ∑ i ∈ range a, if i < a then φ i else ψ (i - a))
  · rw [sum_ite_of_true (by simp), ← s.unique (hasSum_sum_of_ne_finset_zero fun r m => (p r).2 (by simpa using m))]
    --> ⊢ HasSum (fun n => if n + a < a then φ (n + a) else ψ (n + a - a)) (2 ^ 56 • (x + y) - 2 ^ 56 • x)
    simpa using t
  --> r : ℕ
  --> ⊢ Out C (G'' ↑r) ((fun r => if r < a then φ r else ψ (r - a)) r) 0 ∧ (↑↑a + n ≤ ↑r → (fun r => if r < a then φ r else ψ (r - a)) r = 0)
  rw [funext (e r)]
  --> ⊢ Out C (fun x => if ↑r < ↑a then G (↑r) x else G' (↑r - ↑a) x) … 0 ∧ …
  obtain c | c := lt_or_ge r a
  --> c : r < a
  · simpa [c] using ⟨(p r).1, fun _ => (p r).2 (by push_cast; /-> x✝ : ↑a + n ≤ ↑r  ⊢ ↑a ≤ ↑r -/ linarith [k.1])⟩
  --> c : a ≤ r
  · simpa [c, c.not_gt, le_sub_iff_add_le'] using q (r - a)

theorem accept (h : Out C W x l) : Lay C (fun r d => accept l r (W d)) (2 ^ 56 * ex l) x := by
  refine ⟨by positivity, fun k => ?_⟩
  --> k : 2 ^ 56 * ex l ≤ 2 ^ 56
  --> ⊢ ∃ φ, HasSum φ (2 ^ 56 • x) ∧ ∀ (r : ℕ), Out C (fun d => DP.accept l (↑r) (W d)) (φ r) 0 ∧ (2 ^ 56 * ex l ≤ ↑r → φ r = 0)
  have a := le_room (l := l) (by simpa using k)
  --> a : 2 ^ 56 * ex l ≤ ↑(room l)
  have b := room_le l
  --> b : ↑(room l) ≤ 2 ^ 56 * ex l + 1
  have u : Out C W _ 0 := h.shift _
  --> u : Out C W (ex (C.T + 0 - (C.T + l)) • x) 0
  generalize e : 2 ^ 56 * ex l = p at *
  --> p : ℝ;  e : 2 ^ 56 * ex l = p;  k : p ≤ 2 ^ 56;  a : p ≤ ↑(room l);  b : ↑(room l) ≤ p + 1
  --> ⊢ ∃ φ, HasSum φ (2 ^ 56 • x) ∧ ∀ (r : ℕ), Out C (fun d => DP.accept l (↑r) (W d)) (φ r) 0 ∧ (p ≤ ↑r → φ r = 0)
  have z (r : ℕ) (h : p ≤ r) : (min p (r + 1 : ℕ) - min p r) • ex (C.T + 0 - (C.T + l)) • x = 0 := by
    rw [min_eq_left h, min_eq_left (by push_cast; linarith), sub_self, zero_smul]
  refine ⟨_, ?_, fun r => ⟨?_, z r⟩⟩
  --> ⊢ HasSum (fun r => (min p ↑(r + 1) - min p ↑r) • ex (C.T + 0 - (C.T + l)) • x) (2 ^ 56 • x)
  · convert hasSum_sum_of_ne_finset_zero (s := range ⌈p⌉₊) (L := .unconditional _) fun r m => z r (by simpa using m)
    --> ⊢ 2 ^ 56 • x = ∑ b ∈ range ⌈p⌉₊, (min p ↑(b + 1) - min p ↑b) • ex (C.T + 0 - (C.T + l)) • x
    rw [← sum_smul, sum_range_sub fun r : ℕ => min p r, min_eq_left (Nat.le_ceil p), ← e]
    --> ⊢ 2 ^ 56 • x = (2 ^ 56 * ex l - min (2 ^ 56 * ex l) ↑0) • ex (C.T + 0 - (C.T + l)) • x
    simp [smul_smul, ex_neg]
  --> r : ℕ
  --> ⊢ Out C (fun d => DP.accept l (↑r) (W d)) ((min p ↑(r + 1) - min p ↑r) • ex (C.T + 0 - (C.T + l)) • x) 0
  simp only [room, DP.accept, ← Int.add_one_le_iff, ← Int.cast_le (R := ℝ), push_cast] at a b ⊢
  --> a : p ≤ ↑(lin l / 4) + 1;  b : ↑(lin l / 4) + 1 ≤ p + 1
  --> ⊢ Out C (fun d => if ↑r + 1 ≤ ↑(lin l / 4) then W d else if ↑(lin l / 4) + 1 ≤ ↑r then wZero else 0) ((min p (↑r + 1) - min p ↑r) • ex (C.T + 0 - (C.T + l)) • x) 0
  generalize ((lin l / 4 : ℤ) : ℝ) = q at a b
  --> q : ℝ;  a : p ≤ q + 1;  b : q + 1 ≤ p + 1
  --> ⊢ Out C (fun d => if ↑r + 1 ≤ q then W d else if q + 1 ≤ ↑r then wZero else 0) … 0
  clear z e k
  split_ifs
  --> h✝ : ↑r + 1 ≤ q
  --> ⊢ Out C (fun d => W d) ((min p (↑r + 1) - min p ↑r) • ex (C.T + 0 - (C.T + l)) • x) 0
  · rwa [show min p _ - _ = 1 by grind, one_smul]
  --> h✝¹ : ¬↑r + 1 ≤ q;  h✝ : q + 1 ≤ ↑r
  --> ⊢ Out C (fun d => wZero) ((min p (↑r + 1) - min p ↑r) • ex (C.T + 0 - (C.T + l)) • x) 0
  · rw [show min p _ - _ = 0 by grind, zero_smul]; /-> ⊢ Out C (fun d => wZero) 0 0 -/ exact Code.zero.out
  --> h✝¹ : ¬↑r + 1 ≤ q;  h✝ : ¬q + 1 ≤ ↑r
  --> ⊢ Out C (fun d => 0) ((min p (↑r + 1) - min p ↑r) • ex (C.T + 0 - (C.T + l)) • x) 0
  · exact (Code.fail (by rw [nrm_smul]; exact (mul_le_of_le_one_left (by simp) (by grind)).trans u.le)).out

theorem unb {A : Set ℕ} {j : ℕ} (h : Lay C G (2 ^ 56) x) (hA : C.A = A \ {j}) (hj : j ∈ A) :
    Unb A (fun d => C.K (G (word d j) d) d) x C.T C.ρ C.n := by
  obtain ⟨φ, s, p⟩ := h.2 le_rfl
  --> φ : ℕ → D;  s : HasSum φ (2 ^ 56 • x);  p : ∀ (r : ℕ), Out C (G ↑r) (φ r) 0 ∧ (2 ^ 56 ≤ ↑r → φ r = 0)
  exact .randint (N := 2 ^ 56) (j := j) (F := fun r d => C.K (G r d) d) φ (fun r _ => by simpa [Out, hA] using (p r).1)
    ((hasSum_sum_of_ne_finset_zero fun r m => (p r).2 (mod_cast not_lt.1 (mt mem_range.2 m))).unique (by rwa [Nat.cast_pow, Nat.cast_ofNat]))

variable {f : V → D} {slot w : ℤ → ℤ} {zs : List V}

theorem list (h : ∀ z ∈ zs, Out C (fun _ => slot (toWord z)) (f z) l) (h0 : slot (2 ^ 40) = wZero) (hl : l ≤ 0) :
    Lay C (fun r _ => DP.accept l (r % room l) (slot (wordAt zs (r / room l).toNat))) (room l * zs.length) (zs.map f).sum := by
  have p := room_pos l
  --> p : 0 < room l
  induction zs with
  --> h : ∀ z ∈ [], Out C (fun x => slot (toWord z)) (f z) l
  --> ⊢ Lay C (fun r x => DP.accept l (r % room l) (slot (wordAt [] (r / room l).toNat))) (↑(room l) * ↑[].length) (List.map f []).sum
  | nil => exact (zero fun r _ => by rw [wordAt_nil, h0, DP.accept]; omega).mono (by simp)
  | cons z zs ih =>
    --> z : V
    --> ih : (∀ z ∈ zs, Out C (fun x => slot (toWord z)) (f z) l) → Lay C (fun r x => DP.accept l (r % room l) (slot (wordAt zs (r / room l).toNat))) (↑(room l) * ↑zs.length) (List.map f zs).sum
    --> h : ∀ z_1 ∈ z :: zs, Out C (fun x => slot (toWord z_1)) (f z_1) l
    --> ⊢ Lay C (fun r x => DP.accept l (r % room l) (slot (wordAt (z :: zs) (r / room l).toNat))) (↑(room l) * ↑(z :: zs).length) (List.map f (z :: zs)).sum
    rw [List.forall_mem_cons] at h
    --> h : Out C (fun x => slot (toWord z)) (f z) l ∧ ∀ x ∈ zs, Out C (fun x_1 => slot (toWord x)) (f x) l
    refine (((accept h.1).mono (le_room hl)).append (ih h.2) fun r _ => ?_).mono (by simp; /-> ⊢ ↑(room l) + ↑(room l) * ↑zs.length ≤ ↑(room l) * (↑zs.length + 1) -/ linarith)
    --> r : ℕ;  x✝ : Rand
    --> ⊢ DP.accept l (↑r % room l) (slot (wordAt (z :: zs) (↑r / room l).toNat)) = if ↑r < room l then DP.accept l (↑r) (slot (toWord z)) else DP.accept l ((↑r - room l) % room l) (slot (wordAt zs ((↑r - room l) / room l).toNat))
    split_ifs with k
    --> k : ↑r < room l
    --> ⊢ DP.accept l (↑r % room l) (slot (wordAt (z :: zs) (↑r / room l).toNat)) = DP.accept l (↑r) (slot (toWord z))
    · simp [Int.emod_eq_of_lt, Int.ediv_eq_zero_of_lt, k, wordAt]
    --> k : ¬↑r < room l
    --> ⊢ DP.accept l (↑r % room l) (slot (wordAt (z :: zs) (↑r / room l).toNat)) = DP.accept l ((↑r - room l) % room l) (slot (wordAt zs ((↑r - room l) / room l).toNat))
    · have := Int.ediv_nonneg (sub_nonneg.2 (not_lt.1 k)) p.le
      --> this : 0 ≤ (↑r - room l) / room l
      have := Int.sub_mul_ediv_right r 1 p.ne'
      --> this : (↑r - 1 * room l) / room l = ↑r / room l - 1
      rw [one_mul] at this
      --> this : (↑r - room l) / room l = ↑r / room l - 1
      rw [show (r / room l).toNat = ((r - room l) / room l).toNat + 1 by omega, Int.sub_emod_right, wordAt, List.getElem?_cons_succ, wordAt]

theorem piece (hA : 18 ∈ C.A) (hw : ∀ e : ℕ, w e = wordAt zs e) (hL : Fits zs.length L) (h0 : slot (2 ^ 40) = wZero)
    (h : ∀ z ∈ zs, Code C (slot (toWord z)) (f z) l) :
    Lay C (fun r d => piece l L r d fun e => slot (w e)) (2 ^ 56 * ex (l + L)) (zs.map f).sum := by
  have e (d) (r : ℤ) (h : r = if L ≤ 0 then 0 else word d 18) : w (r / room (-L)) = wordAt zs (r / room (-L)).toNat := by
    rw [← hw, Int.toNat_of_nonneg (Int.ediv_nonneg (by rw [h, word]; omega) (room_pos _).le)]
  apply accept
  --> ⊢ Out C (fun d => DP.accept (-L) ((if L ≤ 0 then 0 else word d 18) % room (-L)) ((fun e => slot (w e)) ((if L ≤ 0 then 0 else word d 18) / room (-L)))) (List.map f zs).sum (l + L)
  simp only [e _ _ rfl]
  --> ⊢ Out C (fun d => DP.accept (-L) … (slot (wordAt zs ….toNat))) (List.map f zs).sum (l + L)
  obtain _ | ⟨z, t⟩ := zs
  --> hw : ∀ (e : ℕ), w ↑e = wordAt [] e;  hL : Fits (↑[].length) L
  --> h : ∀ z ∈ [], Code C (slot (toWord z)) (f z) l
  --> e : ∀ (d : Rand) (r : ℤ), … → w (r / room (-L)) = wordAt [] (r / room (-L)).toNat
  --> ⊢ Out C (fun d => DP.accept (-L) … (slot (wordAt [] …))) (List.map f []).sum (l + L)
  · exact .zero fun _ => by rw [wordAt_nil, h0, DP.accept]; /-> x✝ : Rand  ⊢ (if (if L ≤ 0 then 0 else word x✝ 18) % room (-L) < lin (-L) / 4 then wZero else if lin (-L) / 4 < (if L ≤ 0 then 0 else word x✝ 18) % room (-L) then wZero else 0) = 0 ∨ (if (if L ≤ 0 then 0 else word x✝ 18) % room (-L) < lin (-L) / 4 then wZero else if lin (-L) / 4 < (if L ≤ 0 then 0 else word x✝ 18) % room (-L) then wZero else 0) = wZero -/ omega
  --> z : V;  t : List V;  hw : ∀ (e : ℕ), w ↑e = wordAt (z :: t) e;  hL : Fits (↑(z :: t).length) L
  --> h : ∀ z_1 ∈ z :: t, Code C (slot (toWord z_1)) (f z_1) l
  --> e : ∀ (d : Rand) (r : ℤ), … → w (r / room (-L)) = wordAt (z :: t) (r / room (-L)).toNat
  --> ⊢ Out C (fun d => DP.accept (-L) … (slot (wordAt (z :: t) …))) (List.map f (z :: t)).sum (l + L)
  replace hL := hL.resolve_left (by simp)
  --> hL : ↑(z :: t).length ≤ 1 ∧ L = 0 ∨ ↑(z :: t).length ≤ 2 ^ 40 ∧ ↑↑(z :: t).length ≤ ex (L - 1)
  obtain ⟨a, rfl⟩ | ⟨a, b⟩ := hL
  --> a : ↑(z :: t).length ≤ 1
  --> e : ∀ (d : Rand) (r : ℤ), (r = if 0 ≤ 0 then 0 else word d 18) → w (r / room (-0)) = wordAt (z :: t) (r / room (-0)).toNat
  --> ⊢ Out C (fun d => DP.accept (-0) ((if 0 ≤ 0 then 0 else word d 18) % room (-0)) (slot (wordAt (z :: t) ((if 0 ≤ 0 then 0 else word d 18) / room (-0)).toNat))) (List.map f (z :: t)).sum (l + 0)
  · obtain rfl : t = [] := by simpa using a
    --> ⊢ Out C (fun d => DP.accept (-0) … (slot (wordAt [z] …))) (List.map f [z]).sum (l + 0)
    simpa [wordAt] using (h z (by simp)).out
  --> a : ↑(z :: t).length ≤ 2 ^ 40;  b : ↑↑(z :: t).length ≤ ex (L - 1)
  have : 0 ≤ L - 1 := one_le_ex.1 (le_trans (by simp) b)
  simp only [show ¬L ≤ 0 by omega, if_false]
  --> ⊢ Out C (fun d => DP.accept (-L) (word d 18 % room (-L)) (slot (wordAt (z :: t) (word d 18 / room (-L)).toNat))) (List.map f (z :: t)).sum (l + L)
  refine ((list (C := { C with A := C.A \ {18}, T := C.T + (l + L) }) (l := -L)
    (fun z m => (h z m).congr (fun _ => rfl) rfl (by ring)) h0 (by omega)).mono ?_).unb rfl hA
  --> ⊢ ↑(room (-L)) * ↑(z :: t).length ≤ 2 ^ 56
  generalize (z :: t).length = n at a b
  --> n : ℕ;  a : ↑n ≤ 2 ^ 40;  b : ↑↑n ≤ ex (L - 1)  ⊢ ↑(room (-L)) * ↑n ≤ 2 ^ 56
  rify at a
  grw [ex_pred, Int.cast_natCast] at b
  --> b : ↑n ≤ 0.9973 * ex L
  grw [room_le, add_mul, one_mul, mul_le_mul_of_nonneg_left b (by positivity), a, ex_neg]
  --> ⊢ 2 ^ 56 * (ex L)⁻¹ * (0.9973 * ex L) + 2 ^ 40 ≤ 2 ^ 56
  field_simp; /-> ⊢ 2 ^ 16 * 0.9973 + 1 ≤ 2 ^ 16 -/ norm_num

end Lay

theorem _root_.DP.Unb.accept {A : Set ℕ} {j : ℕ} {ρ : ℤ} (h : Unb (A \ {j}) W x a ρ n) (e : a ≤ b) (hn : 2 ^ 27 ≤ n) (hj : j ∈ A := by slot_tac) :
    Unb A (fun d => accept (a - b) (word d j) (W d)) x b ρ n :=
  ((Lay.accept (C := ⟨fun s _ => s, _, b, ρ, n, fun _ => rfl, hn⟩) (l := a - b) (h.congr (fun _ => rfl) rfl (by simp))).mono (by simpa)).unb rfl hj

variable {ι : Type} {dec : ℤ → ι} {find find' : ℤ → ℤ} {S S' : Finset ι} {w : ι → ℤ}

/-- `find` lays the weights of `S` end to end. -/
def Deals (dec : ℤ → ι) (find : ℤ → ℤ) (S : Finset ι) (w : ι → ℤ) : Prop :=
  ∀ ⦃U⦄, 0 < U → ∀ {C} {G : ι → ℤ → Rand → ℤ} {f : ι → D}, (∀ i ∈ S, Lay C (G i) (U * w i : ℤ) (f i)) →
    Lay C (fun r => G (dec (find (r / U) % 2 ^ 16)) (find (r / U) / 2 ^ 16 * U + r % U)) (U * ∑ i ∈ S, w i : ℤ) (∑ i ∈ S, f i)

theorem Deals.single (h : 0 ≤ a ∧ a < 2 ^ 16) (e : ∀ i, i ∈ S ↔ i = dec a) : Deals dec (2 ^ 16 * · + a) S w := by
  obtain rfl : S = {dec a} := by ext; /-> a✝ : ι  ⊢ a✝ ∈ S ↔ a✝ ∈ {dec a} -/ simp [e]
  --> ⊢ Deals dec (fun x => 2 ^ 16 * x + a) {dec a} w
  have (q : ℤ) : (2 ^ 16 * q + a) % 2 ^ 16 = a ∧ (2 ^ 16 * q + a) / 2 ^ 16 = q := by omega
  intro U _ C G f k
  --> U : ℤ;  a✝ : 0 < U;  C : Cont;  G : ι → ℤ → Rand → ℤ;  f : ι → D
  --> k : ∀ i ∈ {dec a}, Lay C (G i) (↑(U * w i)) (f i)
  --> ⊢ Lay C (fun r => G (dec ((fun x => 2 ^ 16 * x + a) (r / U) % 2 ^ 16)) ((fun x => 2 ^ 16 * x + a) (r / U) / 2 ^ 16 * U + r % U)) (↑(U * ∑ i ∈ {dec a}, w i)) (∑ i ∈ {dec a}, f i)
  simpa only [this, Int.ediv_mul_add_emod, sum_singleton] using k _ (mem_singleton_self _)

theorem Deals.append {T : Finset ι} (h : Deals dec find S w) (k : Deals dec find' S' w) (ha : a = ∑ i ∈ S, w i)
    (e : ∀ i, (i ∈ T ↔ i ∈ S ∨ i ∈ S') ∧ (i ∈ S → i ∉ S')) : Deals dec (fun q => if q < a then find q else find' (q - a)) T w := by
  have d := disjoint_left.2 fun i => (e i).2
  --> d : Disjoint S S'
  obtain rfl : T = S.disjUnion S' d := by ext; /-> a✝ : ι  ⊢ a✝ ∈ T ↔ a✝ ∈ S.disjUnion S' d -/ rw [(e _).1, mem_disjUnion]
  --> ⊢ Deals dec (fun q => if q < a then find q else find' (q - a)) (S.disjUnion S' d) w
  intro U p C G f l
  --> U : ℤ;  p : 0 < U;  C : Cont;  G : ι → ℤ → Rand → ℤ;  f : ι → D
  --> l : ∀ i ∈ S.disjUnion S' d, Lay C (G i) (↑(U * w i)) (f i)
  --> ⊢ Lay C (fun r => G (dec (… (r / U) % 2 ^ 16)) ((fun q => if q < a then find q else find' (q - a)) (r / U) / 2 ^ 16 * U + r % U)) (↑(U * ∑ i ∈ S.disjUnion S' d, w i)) (∑ i ∈ S.disjUnion S' d, f i)
  rw [sum_disjUnion, sum_disjUnion, mul_add, Int.cast_add]
  --> ⊢ Lay C … (↑(U * ∑ x ∈ S, w x) + ↑(U * ∑ x ∈ S', w x)) (∑ x ∈ S, f x + ∑ x ∈ S', f x)
  refine (h p fun i m => l i (by simp [m])).append (k p fun i m => l i (by simp [m])) fun r d => ?_
  --> e : ∀ (i : ι), (i ∈ S.disjUnion S' d✝ ↔ i ∈ S ∨ i ∈ S') ∧ (i ∈ S → i ∉ S')
  --> l : ∀ i ∈ S.disjUnion S' d✝, Lay C (G i) (↑(U * w i)) (f i);  r : ℕ;  d : Rand
  --> ⊢ G (dec (… (↑r / U) % 2 ^ 16)) (… (↑r / U) / 2 ^ 16 * U + ↑r % U) d = if ↑r < U * ∑ i ∈ S, w i then G (dec (find (↑r / U) % 2 ^ 16)) (find (↑r / U) / 2 ^ 16 * U + ↑r % U) d else G (dec (find' ((↑r - U * ∑ i ∈ S, w i) / U) % 2 ^ 16)) (find' ((↑r - U * ∑ i ∈ S, w i) / U) / 2 ^ 16 * U + (↑r - U * ∑ i ∈ S, w i) % U) d
  simp only [← ha, Int.ediv_lt_iff_lt_mul p, mul_comm U, Int.sub_mul_ediv_right _ _ p.ne', Int.sub_mul_emod_self_right]
  --> ⊢ G (dec ((if ↑r < a * U then find (↑r / U) else find' (↑r / U - a)) % 2 ^ 16)) ((if ↑r < a * U then find (↑r / U) else find' (↑r / U - a)) / 2 ^ 16 * U + ↑r % U) d = if ↑r < a * U then … else G (dec (find' (↑r / U - a) % 2 ^ 16)) (find' (↑r / U - a) / 2 ^ 16 * U + ↑r % U) d
  split <;> rfl

theorem Deals.region {G : ι → ℤ → Rand → ℤ} {f : ι → D} (h : Deals dec find S w) (ha : a = ∑ i ∈ S, w i) (p : 1 ≤ a ∧ a ≤ 2 ^ 47)
    (b : a ≤ ex (L - l)) (k : ∀ i ∈ S, Lay C (G i) (2 ^ 56 * ex l * w i) (f i)) :
    Lay C (fun r d => region l r find fun i r => G (dec i) r d) (2 ^ 56 * ex L + a) (∑ i ∈ S, f i) := by
  have c : (1 : ℝ) ≤ a := mod_cast p.1
  refine .assume (by positivity) fun e => ?_
  --> e : 2 ^ 56 * ex L + ↑a ≤ 2 ^ 56
  have := one_le_ex.1 (c.trans b)
  --> this : 0 ≤ L - l
  have : L ≤ 0 := ex_le_one.1 (by linarith)
  have q := h (room_pos l) fun i m => (k i m).mono (by
    --> i : ι;  m : i ∈ S  ⊢ 2 ^ 56 * ex l * ↑(w i) ≤ ↑(room l * w i)
    have := nonneg_of_mul_nonneg_right (k i m).1 (by positivity)
    --> this : 0 ≤ ↑(w i)
    grw [le_room (by omega), Int.cast_mul])
  --> q : Lay C (fun r => G (dec (find (r / room l) % 2 ^ 16)) (find (r / room l) / 2 ^ 16 * room l + r % room l)) (↑(room l * ∑ i ∈ S, w i)) (∑ i ∈ S, f i)
  rw [← ha] at q
  --> q : Lay C … (↑(room l * a)) (∑ i ∈ S, f i)
  refine (q.congr fun r => ?_).mono (by grw [Int.cast_mul, room_le, ← sub_add_cancel L l, ex_add, ← b]; /-> ⊢ (2 ^ 56 * ex l + 1) * ↑a ≤ 2 ^ 56 * (↑a * ex l) + ↑a -/ linarith)
  --> r : ℕ
  --> ⊢ (fun d => Geo.region l (↑r) find fun i r => G (dec i) r d) = G (dec (find (↑r / room l) % 2 ^ 16)) (find (↑r / room l) / 2 ^ 16 * room l + ↑r % room l) ∨ ↑(room l * a) ≤ ↑r ∧ ∀ (d : Rand), (Geo.region l (↑r) find fun i r => G (dec i) r d) = wZero
  by_cases s : r / room l < 2 ^ 47
  --> s : ↑r / room l < 2 ^ 47
  · exact .inl (funext fun _ => if_pos s)
  --> s : ¬↑r / room l < 2 ^ 47
  refine .inr ⟨?_, fun _ => if_neg s⟩
  --> ⊢ ↑(room l * a) ≤ ↑r
  have := room_pos l
  --> this : 0 < room l
  grw [p.2, not_lt.1 s, Int.mul_ediv_self_le this.ne']; /-> ⊢ ↑↑r ≤ ↑r -/ simp

end DP.Geo

end
end

section -- Geo.Mass
/-! The mass of the kernel on a frame: its value, its sup, and sampling from it. -/

set_option autoImplicit false

noncomputable section

namespace DP.Geo
open Finset Line
open Fock (V)

abbrev Span.Near (s : Span) : Prop := -128 ≤ s.lo ∧ s.lo ≤ s.hi ∧ s.hi ≤ 128

abbrev Rect.Near (R : Rect) : Prop := R.x.Near ∧ R.y.Near

variable {b i j l n p L : ℤ} {y : V} {R S : Rect} {F A : Frame}

theorem Rect.Near.clip (h : S.Near) : (R.clip S).Near :=
  have k {s t : Span} (h : t.Near) : (s.clip t).Near := by have := s.clip_le t; /-> this : t.lo ≤ (s.clip t).lo ∧ (s.clip t).lo ≤ (s.clip t).hi ∧ (s.clip t).hi ≤ max t.lo t.hi -/ omega
  ⟨k h.1, k h.2⟩

theorem near_offsets (h : 0 ≤ n ∧ n ≤ 256) : (F.offsets R n).o.Near := Rect.Near.clip (by unfold Rect.Near Span.Near; /-> ⊢ (-128 ≤ (Rect.around 0 n).x.lo ∧ (Rect.around 0 n).x.lo ≤ (Rect.around 0 n).x.hi ∧ (Rect.around 0 n).x.hi ≤ 128) ∧ -128 ≤ (Rect.around 0 n).y.lo ∧ (Rect.around 0 n).y.lo ≤ (Rect.around 0 n).y.hi ∧ (Rect.around 0 n).y.hi ≤ 128 -/ coords)

theorem weigh_le (l : ℤ) : 1 ≤ weigh l ∧ weigh l ≤ 2 ^ 36 + 1 := by have := lin_nonneg l; have := lin_le_unit l; unfold weigh; /-> this✝ : 0 ≤ lin l;  this : lin l ≤ 2 ^ 58  ⊢ 1 ≤ lin l / 2 ^ 22 + 1 ∧ lin l / 2 ^ 22 + 1 ≤ 2 ^ 36 + 1 -/ omega

theorem weigh_nonneg (l : ℤ) : 0 ≤ weigh l := zero_le_one.trans (weigh_le l).1

theorem le_weigh (h : l ≤ 0) : ex (b + l) ≤ ex (b - 9216) * weigh l := by
  have : lin l + 1 ≤ 2 ^ 22 * weigh l := by unfold weigh; /-> ⊢ lin l + 1 ≤ 2 ^ 22 * (lin l / 2 ^ 22 + 1) -/ omega
  rify at this
  --> this : ↑(lin l) + 1 ≤ 2 ^ 22 * ↑(weigh l)
  rw [ex_add, ex_sub, show ex 9216 = 2 ^ 36 by norm_num [ex]]
  --> ⊢ ex b * ex l ≤ ex b / 2 ^ 36 * ↑(weigh l)
  nlinarith [(lin_spec h).2, ex_pos b]

variable [Ext]

theorem klog_neg (r : V) (h : 260 ≤ l) : klog r l ≤ 0 := (klin_le_klog ..).2.trans (withJ_neg (klin_neg r) h)

theorem nearLog_neg (p : ℤ) (r : V) : nearLog p r ≤ 0 := by
  rw [nearLog]; /-> ⊢ (p % 2 + 1) * klog r (1024 + 512 * (p / 2 % 8)) ≤ 0 -/ exact mul_nonpos_of_nonneg_of_nonpos (by omega) (klog_neg r (by omega))

variable (hp : 0 ≤ p ∧ p < 16)
include hp

theorem areaSums_eq (h : -128 ≤ i ∧ i ≤ 128 ∧ -128 ≤ j ∧ j ≤ 128) :
    areaSums (2 * (257 * (257 * (p / 2) + i + 128) + j + 128) + p % 2).toNat = ∑ a ∈ Ico (-128) i, ∑ b ∈ Ico (-128) j, weigh (nearLog p (a, b)) := by
  have w (n : ℕ) {a b} (h : n / 2 ^ 16 = p ∧ n / 256 % 256 - (128 : ℤ) = a ∧ n % 256 - (128 : ℤ) = b) : weights n = weigh (nearLog p (a, b)) := by
    simp only [weights, ofByte, h]
  generalize e : Int.toNat _ = n
  --> n : ℕ;  e : (2 * (257 * (257 * (p / 2) + i + 128) + j + 128) + p % 2).toNat = n
  --> ⊢ areaSums n = ∑ a ∈ Ico (-128) i, ∑ b ∈ Ico (-128) j, weigh (nearLog p (a, b))
  replace e : 2 * (n / 2 / 257 / 257 % 8) + n % 2 = p ∧ n / 2 / 257 % 257 = i - -128 ∧ n / 2 % 257 = j - -128 := by omega
  simp only [Int.Ico_eq_finset_map, sum_map, areaSums, rowSums, e]
  --> ⊢ ∑ k ∈ range (i - -128).toNat, ∑ x ∈ range (↑(257 * (256 * p + ↑k) + (j - -128)).toNat % 257).toNat, weights (256 * (↑(257 * (256 * p + ↑k) + (j - -128)).toNat / 257) + ↑x).toNat = ∑ x ∈ range (i - -128).toNat, ∑ x_1 ∈ range (j - -128).toNat, weigh (nearLog p ((Nat.castEmbedding.trans (addLeftEmbedding (-128))) x, (Nat.castEmbedding.trans (addLeftEmbedding (-128))) x_1))
  clear e
  refine sum_congr rfl fun a ha => sum_congr (congrArg range (by omega)) fun b hb => w _ ?_
  --> a : ℕ;  ha : a ∈ range (i - -128).toNat;  b : ℕ;  hb : b ∈ range (j - -128).toNat
  --> ⊢ ↑(256 * (↑(257 * (256 * p + ↑a) + (j - -128)).toNat / 257) + ↑b).toNat / 2 ^ 16 = p ∧ ↑(256 * (↑(257 * (256 * p + ↑a) + (j - -128)).toNat / 257) + ↑b).toNat / 256 % 256 - 128 = … a ∧ ↑(256 * (↑(257 * (256 * p + ↑a) + (j - -128)).toNat / 257) + ↑b).toNat % 256 - 128 = … b
  simp at ha hb ⊢; /-> ha : ↑a < i + 128;  hb : ↑b < j + 128  ⊢ max (256 * (max (257 * (256 * p + ↑a) + (j + 128)) 0 / 257) + ↑b) 0 / 65536 = p ∧ max (256 * (max (257 * (256 * p + ↑a) + (j + 128)) 0 / 257) + ↑b) 0 / 256 % 256 - 128 = -128 + ↑a ∧ max (256 * (max (257 * (256 * p + ↑a) + (j + 128)) 0 / 257) + ↑b) 0 % 256 - 128 = -128 + ↑b -/ omega

theorem Rect.mass_eq (h : R.Near) : R.mass p = ∑ r ∈ R.pts, weigh (nearLog p r) := by
  have {s : Span} (h : s.Near) (f : ℤ → ℤ) : ∑ a ∈ Ico (-128) s.hi, f a - ∑ a ∈ Ico (-128) s.lo, f a = ∑ a ∈ Ico s.lo s.hi, f a := by
    rw [← Ico_union_Ico_eq_Ico h.1 h.2.1, sum_union (Ico_disjoint_Ico_consecutive ..), add_sub_cancel_left]
  simp (disch := omega) only [mass, areaSums_eq hp, ← sum_sub_distrib, this h.1, this h.2, pts, sum_product]

theorem Frame.mass_eq (h : F.o.Near) : F.mass p = ∑ r ∈ F.pts, weigh (nearLog p r) := by
  have : (F.i.clip F.o).pts = F.i.pts ∩ F.o.pts := by ext; /-> a✝ : V  ⊢ a✝ ∈ (F.i.clip F.o).pts ↔ a✝ ∈ F.i.pts ∩ F.o.pts -/ simp only [mem_inter, Rect.mem_pts, Rect.clip_has]
  rw [mass, hole, Rect.mass_eq hp h, Rect.mass_eq hp h.clip, this, ← sum_sdiff_eq_sub inter_subset_right, sdiff_inter_self_right]
  --> ⊢ max (∑ x ∈ F.o.pts \ F.i.pts, weigh (nearLog p x)) 0 = ∑ r ∈ F.pts, weigh (nearLog p r)
  exact max_eq_left (sum_nonneg fun _ _ => weigh_nonneg _)

variable (hn : 0 ≤ n ∧ n ≤ 256)
include hn

theorem mass_mono (h : R.Has y) : (F.offsets (.around y 1) n).mass p ≤ (F.offsets R n).mass p := by
  simp only [Frame.mass_eq hp (near_offsets hn)]
  --> ⊢ ∑ r ∈ (F.offsets (Rect.around y 1) n).pts, weigh (nearLog p r) ≤ ∑ r ∈ (F.offsets R n).pts, weigh (nearLog p r)
  exact sum_le_sum_of_subset_of_nonneg (F.offsets_subset h) fun _ _ _ => weigh_nonneg _

theorem mass_le_sup (h : A.Has y) : (F.offsets (.around y 1) n).mass p ≤ F.sup A p n i := by
  have k (R) := mass_mono hp hn (F := F) (R := R) (y := y)
  --> k : ∀ (R : Rect), R.Has y → (F.offsets (Rect.around y 1) n).mass p ≤ (F.offsets R n).mass p
  generalize (F.offsets (.around y 1) n).mass p = m at *
  --> m : ℤ;  k : ∀ (R : Rect), R.Has y → m ≤ (F.offsets R n).mass p  ⊢ m ≤ F.sup A p n i
  have s (d R b) (h : m ≤ b ∨ Rect.Has R y) : m ≤ sup d F p n R b := by
    induction d using Nat.strongRec generalizing R b with | ind d ih
    --> ih : ∀ m_1 < d, ∀ (R : Rect) (b : ℤ), m ≤ b ∨ R.Has y → m ≤ sup m_1 F p n R b
    have e := le_max_iff.2 (h.symm.imp_left (k R))
    --> e : m ≤ max ((F.offsets R n).mass p) b
    rw [sup, supStep]
    --> ⊢ m ≤ if R.area = 0 then b else have m := (F.offsets R n).mass p; if d = 0 ∨ R.area = 1 then max m b else if m ≤ b + 2 ^ 24 * par (150 + p % 2) then max m b else if d - 1 < d then sup (d - 1) F p n R.right (if d - 1 < d then sup (d - 1) F p n R.left b else 0) else 0
    dsimp only
    --> ⊢ m ≤ if R.area = 0 then b else if d = 0 ∨ R.area = 1 then max ((F.offsets R n).mass p) b else if (F.offsets R n).mass p ≤ b + 2 ^ 24 * par (150 + p % 2) then max ((F.offsets R n).mass p) b else …
    split_ifs with z
    --> z : R.area = 0  ⊢ m ≤ b
    · exact h.resolve_right fun h => card_ne_zero_of_mem (Rect.mem_pts.2 h) (mod_cast R.area_eq.symm.trans z)
    --> z : ¬R.area = 0;  h✝ : d = 0 ∨ R.area = 1  ⊢ m ≤ max ((F.offsets R n).mass p) b
    exacts [e, e, ih _ ‹_› _ _ ((or_assoc.2 (h.imp_right (R.halves y).1.1)).imp_left (ih _ ‹_› _ _)), by omega]
  rw [Frame.sup]; split
  --> h✝ : i ≤ 0  ⊢ m ≤ (F.offsets A.o n).mass p
  · exact k _ h.1
  --> h✝ : ¬i ≤ 0  ⊢ m ≤ List.foldr (sup (i - 1).toNat F p n) 0 A.sides
  rw [← A.mem_list, Frame.list] at h
  --> h : y ∈ List.flatMap Rect.list A.sides
  revert h
  --> ⊢ y ∈ List.flatMap Rect.list A.sides → m ≤ List.foldr (sup (i - 1).toNat F p n) 0 A.sides
  induction A.sides with
  --> ⊢ y ∈ List.flatMap Rect.list [] → m ≤ List.foldr (sup (i - 1).toNat F p n) 0 []
  | nil => simp
  --> R : Rect;  l : List Rect
  --> ih : y ∈ List.flatMap Rect.list l → m ≤ List.foldr (sup (i - 1).toNat F p n) 0 l
  --> ⊢ y ∈ List.flatMap Rect.list (R :: l) → m ≤ List.foldr (sup (i - 1).toNat F p n) 0 (R :: l)
  | cons R l ih => exact fun h => s _ _ _ ((List.mem_append.1 h).symm.imp ih R.mem_list.1)

omit hn

theorem deals_descend (gas : ℕ) (h : R.Near ∧ 1 ≤ R.x.len ∧ 1 ≤ R.y.len ∧ R.x.len + R.y.len ≤ gas) :
    Deals ofByte (descend gas p S R) R.pts fun r => if S.Has r then 0 else weigh (nearLog p r) := by
  induction gas generalizing R with
  --> h : R.Near ∧ 1 ≤ R.x.len ∧ 1 ≤ R.y.len ∧ R.x.len + R.y.len ≤ ↑0
  --> ⊢ Deals ofByte (descend 0 p S R) R.pts fun r => if S.Has r then 0 else weigh (nearLog p r)
  | zero => omega
  | succ gas ih =>
    --> ih : ∀ {R : Rect}, R.Near ∧ 1 ≤ R.x.len ∧ 1 ≤ R.y.len ∧ R.x.len + R.y.len ≤ ↑gas → Deals ofByte (descend gas p S R) R.pts fun r => if S.Has r then 0 else weigh (nearLog p r)
    --> h : R.Near ∧ 1 ≤ R.x.len ∧ 1 ≤ R.y.len ∧ R.x.len + R.y.len ≤ ↑(gas + 1)
    --> ⊢ Deals ofByte (descend (gas + 1) p S R) R.pts fun r => if S.Has r then 0 else weigh (nearLog p r)
    have : R.area ≤ 1 ↔ R.x.len + R.y.len ≤ 2 := by unfold Rect.area; /-> ⊢ R.x.len * R.y.len ≤ 1 ↔ R.x.len + R.y.len ≤ 2 -/ constructor <;> intro <;> nlinarith [h.2.1, h.2.2.1]
    rw [funext (descend.eq_1 _ _ _ _)]
    --> ⊢ Deals ofByte (descendStep (fun k R q => if k < gas + 1 then descend k p S R q else 0) (gas + 1) p S R) R.pts …
    unfold descendStep
    --> ⊢ Deals ofByte (fun q => if gas + 1 = 0 ∨ R.area ≤ 1 then 2 ^ 16 * q + (256 * (R.x.lo + 128) + (R.y.lo + 128)) else have m := { o := R.left, i := S }.mass p; if q < m then … (gas + 1 - 1) R.left q else (fun k R q => if k < gas + 1 then descend k p S R q else 0) (gas + 1 - 1) R.right (q - m)) R.pts …
    by_cases k : R.x.len + R.y.len ≤ 2 <;> simp only [this, k, Nat.add_sub_cancel, Nat.add_one_ne_zero, false_or, if_true, if_false, lt_add_one] <;>
      clear this <;> unfold Span.len at *
    --> ih : ∀ {R : Rect}, R.Near ∧ 1 ≤ max (R.x.hi - R.x.lo) 0 ∧ 1 ≤ max (R.y.hi - R.y.lo) 0 ∧ max (R.x.hi - R.x.lo) 0 + max (R.y.hi - R.y.lo) 0 ≤ ↑gas → …
    --> h : R.Near ∧ 1 ≤ max (R.x.hi - R.x.lo) 0 ∧ 1 ≤ max (R.y.hi - R.y.lo) 0 ∧ max (R.x.hi - R.x.lo) 0 + max (R.y.hi - R.y.lo) 0 ≤ ↑(gas + 1)
    --> k : max (R.x.hi - R.x.lo) 0 + max (R.y.hi - R.y.lo) 0 ≤ 2  ⊢ Deals ofByte (fun q => …) R.pts …
    · exact .single (by omega) fun r => by rw [Rect.mem_pts, ofByte]; /-> r : V  ⊢ R.Has r ↔ r = (… / 256 % 256 - 128, (256 * (R.x.lo + 128) + (R.y.lo + 128)) % 256 - 128) -/ coords
    --> ih : ∀ {R : Rect}, R.Near ∧ 1 ≤ max (R.x.hi - R.x.lo) 0 ∧ 1 ≤ max (R.y.hi - R.y.lo) 0 ∧ max (R.x.hi - R.x.lo) 0 + max (R.y.hi - R.y.lo) 0 ≤ ↑gas → …
    --> h : R.Near ∧ 1 ≤ max (R.x.hi - R.x.lo) 0 ∧ 1 ≤ max (R.y.hi - R.y.lo) 0 ∧ max (R.x.hi - R.x.lo) 0 + max (R.y.hi - R.y.lo) 0 ≤ ↑(gas + 1)
    --> k : ¬max (R.x.hi - R.x.lo) 0 + max (R.y.hi - R.y.lo) 0 ≤ 2
    --> ⊢ Deals ofByte (fun q => if q < { o := R.left, i := S }.mass p then descend gas p S R.left q else descend gas p S R.right (q - { o := R.left, i := S }.mass p)) R.pts …
    refine (ih ⟨?l, ?_⟩).append (ih ?_) ((Frame.mass_eq hp ?l).trans (Frame.sum_pts ..)) (by simpa only [Rect.mem_pts] using R.halves)
    --> ⊢ R.left.Near
    all_goals simp only [Rect.Near, Span.Near, Rect.left, Rect.right, ZC.sel, Span.mid]; split <;> unfold Rect.Tall Span.len at * <;> omega

theorem Lay.near {C : Cont} {f : V → D} (hF : F.o.Near) (hm : 1 ≤ F.mass p ∧ F.mass p ≤ 2 ^ 47) (hL : F.mass p ≤ ex (L - (b - 9216)))
    (h : ∀ r, F.Has r → Code C (emit 0 y (y + r) (b + nearLog p r)) (f r) (b + nearLog p r)) :
    Lay C (fun r _ => sampleNear F p y b r) (2 ^ 56 * ex L + F.mass p) (∑ r ∈ F.pts, f r) := by
  have e := (F.mass_eq hp hF).trans (F.sum_pts _)
  --> e : F.mass p = ∑ r ∈ F.o.pts, if F.i.Has r then 0 else weigh (nearLog p r)
  have m := Rect.mem_pts.1 (nonempty_of_sum_ne_zero (e.symm.trans_ne (by omega))).choose_spec
  --> m : F.o.Has (Exists.choose ⋯)
  rw [F.sum_pts]
  --> ⊢ Lay C (fun r x => sampleNear F p y b r) (2 ^ 56 * ex L + ↑(F.mass p)) (∑ r ∈ F.o.pts, if F.i.Has r then 0 else f r)
  refine Deals.region (deals_descend hp 512 (by unfold Span.len; /-> ⊢ F.o.Near ∧ 1 ≤ max (F.o.x.hi - F.o.x.lo) 0 ∧ 1 ≤ max (F.o.y.hi - F.o.y.lo) 0 ∧ max (F.o.x.hi - F.o.x.lo) 0 + max (F.o.y.hi - F.o.y.lo) 0 ≤ ↑512 -/ omega))
    (G := fun z r _ => if F.i.Has z then wZero else DP.accept (b + nearLog p z) r (emit 0 y (y + z) (b + nearLog p z))) e hm hL fun r m => ?_
  --> r : V;  m : r ∈ F.o.pts
  --> ⊢ Lay C (fun r_1 x => if F.i.Has r then wZero else DP.accept (b + nearLog p r) r_1 (emit 0 y (y + r) (b + nearLog p r))) (2 ^ 56 * ex (b - 9216) * ↑(if F.i.Has r then 0 else weigh (nearLog p r))) (if F.i.Has r then 0 else f r)
  split_ifs with k
  --> k : F.i.Has r  ⊢ Lay C (fun r x => wZero) (2 ^ 56 * ex (b - 9216) * ↑0) 0
  · exact (zero fun _ _ => .inr rfl).mono (by simp)
  --> k : ¬F.i.Has r  ⊢ Lay C (fun r_1 x => …) (2 ^ 56 * ex (b - 9216) * ↑(weigh (nearLog p r))) (f r)
  · exact (accept (h r ⟨Rect.mem_pts.1 m, k⟩).out).mono (by grw [le_weigh (nearLog_neg ..), mul_assoc])

end DP.Geo

end
end

section -- Geo.Zones
/-! The zones partition the plane without the fixed points, and the kernel decays from shell to shell. -/

set_option autoImplicit false

noncomputable section

namespace DP.Geo
open Finset Line
open Fock (V)

variable {g : Geo} {a b i m n : ℤ} {r y z : V} {G : Frame}

theorem index_eq (h : 0 ≤ a ∧ 0 ≤ b ∧ b < n) : (n * a + b).toNat / n = a ∧ (n * a + b).toNat % n = b :=
  (Int.ediv_emod_unique (by omega)).2 (by have := @Int.mul_nonneg n a; /-> this : 0 ≤ n → 0 ≤ a → 0 ≤ n * a  ⊢ b + n * a = ↑(n * a + b).toNat ∧ 0 ≤ b ∧ b < n -/ omega)

theorem proj_spec (y : V) (h : rad r < 2 * g.H) :
    (Rect.around g.centre (8 * g.H)).Has (g.proj y + r) ∧ (g.square.Has (g.proj y + r) ∨ g.square.Has (y + r) → g.proj y = y) := by
  unfold square proj clamp; coords at *

theorem lev_nonneg (r : V) (s : ℤ) : 0 ≤ lev r s := by
  have k {f n} (h : ∀ m, 0 ≤ f m) : 0 ≤ levStep f n s := by have := h (n / 2).toNat; rw [levStep, cap]; /-> this : 0 ≤ f (n / 2).toNat  ⊢ 0 ≤ if n < max s 1 then 0 else if n < 2 ^ 22 then min (f (n / 2).toNat + 1) 22 else f (n / 2).toNat + 1 -/ omega
  refine k fun m => m.strongRec fun m ih => ?_
  --> m✝ m : ℕ;  ih : ∀ m_1 < m, 0 ≤ levRec m_1 s  ⊢ 0 ≤ levRec m s
  rw [levRec]; /-> ⊢ 0 ≤ levStep (fun m_1 => if m_1 < m then levRec m_1 s else 0) (↑m) s -/ exact k fun _ => by split <;> simp [*]

theorem far_nonneg (g : Geo) (z : V) : 0 ≤ g.far z := mul_nonneg (by simp) (lev_nonneg ..)

theorem le_rho (g : Geo) (b : ℤ) : 1024 ≤ g.rho b := by unfold rho rhoClass bits; /-> ⊢ 1024 ≤ 1024 + 512 * (g.field b 7 / 2 ^ 35 % 2 ^ 4) -/ omega

variable [Ext]

structure Ok (g : Geo) : Prop where
  line : Line.Ok
  fixed : Fixed g.j g.x
  last : 1 ≤ g.last ∧ g.last ≤ 61
  small : 8 ≤ g.H ∧ g.H ≤ 2 ^ 16 ∧ rad g.centre ≤ 2 ^ 16
  checks : g.Checks

def zone (g : Geo) (b : ℤ) : Set V := {z | (0 ≤ b ∧ b ≤ g.last) ∧ (g.frame b).Has (g.proj z)}

theorem klin_comm (y z : V) : klin (y - z) = klin (z - y) := by simp [klin, n2, hi, lo, abs_sub_comm]

theorem klog_comm (y z : V) : klog (y - z) n = klog (z - y) n := by
  simp only [klog, klin_comm y, ZC.sel, Prod.fst_sub, Prod.snd_sub]; /-> ⊢ (if (y.1 - z.1 + (y.2 - z.2)) % 2 = 0 then withJ (klin (z - y)) n else klin (z - y)) = if (z.1 - y.1 + (z.2 - y.2)) % 2 = 0 then withJ (klin (z - y)) n else klin (z - y) -/ omega

omit [Ext] in
theorem ptWord_eq : g.ptWord b = (g.frame b).ptWord := rfl

namespace Ok
variable (ok : g.Ok)
include ok

theorem check (hb : 0 ≤ b ∧ b < g.last) : g.ZoneChecks b := ok.checks.1.at b

theorem frame_last : g.frame g.last = ⟨.around g.centre (8 * g.H), g.square⟩ := by
  rw [← Rect.eq_of_in ok.checks.2.1, ← Rect.eq_of_in ok.checks.2.2.1]

theorem x_mem : ∀ i, g.square.Has (g.x i) := by simpa [sum_ite, -not_and] using ok.checks.2.2.2.2.1

theorem x_not (hb : 0 ≤ b ∧ b < g.last) : ∀ i, ¬(g.frame b).Has (g.x i) := by simpa using (ok.check hb).2.1

theorem gapWord_eq (ha : 0 ≤ a ∧ a ≤ g.last) (hb : 0 ≤ b ∧ b ≤ g.last) :
    g.kmax a b = kbar ((g.frame a).gap (g.frame b)) ∧ g.gapWord a b % 2 ≤ (g.frame a).gap (g.frame b) := by
  have := ok.last
  --> this : 1 ≤ g.last ∧ g.last ≤ 61
  have := (g.frame b).gap_nonneg (g.frame a)
  --> this : 0 ≤ (g.frame b).gap (g.frame a)
  simp only [kmax, gapWord, gaps, ZC.memo, @index_eq (max a b) (min a b) (g.last + 1) (by omega), show max a b % 64 = max a b by omega]
  --> ⊢ (if max a b < min a b then 0 else 2 * kbar ((g.frame (max a b)).gap (g.frame (min a b))) + min ((g.frame (max a b)).gap (g.frame (min a b))) 1) / 2 = kbar ((g.frame a).gap (g.frame b)) ∧ (if max a b < min a b then 0 else 2 * kbar ((g.frame (max a b)).gap (g.frame (min a b))) + min ((g.frame (max a b)).gap (g.frame (min a b))) 1) % 2 ≤ (g.frame a).gap (g.frame b)
  obtain h | h := le_total a b <;> simp [h, (g.frame a).gap_comm] <;> omega

theorem has_proj (hb : 0 ≤ b ∧ b ≤ g.last) (h : rad r < 2 * g.H) :
    (g.frame b).Has (g.proj y + r) ↔ if b < g.last then (g.frame b).Has (y + r) else ¬g.square.Has (y + r) := by
  obtain ⟨p, q⟩ := proj_spec y h
  --> p : (Rect.around g.centre (8 * g.H)).Has (g.proj y + r)
  --> q : g.square.Has (g.proj y + r) ∨ g.square.Has (y + r) → g.proj y = y
  split_ifs with k
  --> k : b < g.last  ⊢ (g.frame b).Has (g.proj y + r) ↔ (g.frame b).Has (y + r)
  · have s (z) := (ok.check ⟨hb.1, k⟩).1.has (z := z)
    --> s : ∀ (z : V), (g.frame b).o.Has z → g.square.Has z
    exact ⟨fun h => by rwa [q (.inl (s _ h.1))] at h, fun h => by rwa [q (.inr (s _ h.1))]⟩
  --> k : ¬b < g.last  ⊢ (g.frame b).Has (g.proj y + r) ↔ ¬g.square.Has (y + r)
  rw [show b = g.last by omega, ok.frame_last]
  --> ⊢ { o := Rect.around g.centre (8 * g.H), i := g.square }.Has (g.proj y + r) ↔ ¬g.square.Has (y + r)
  exact (and_iff_right p).trans (.not ⟨fun h => by rwa [q (.inl h)] at h, fun h => by rwa [q (.inr h)]⟩)

theorem zone_iff (hb : 0 ≤ b ∧ b ≤ g.last) : z ∈ g.zone b ↔ if b < g.last then (g.frame b).Has z else ¬g.square.Has z :=
  (and_iff_right hb).trans (by simpa only [add_zero] using ok.has_proj (y := z) (r := 0) hb (by have := ok.small; /-> this : 8 ≤ g.H ∧ g.H ≤ 2 ^ 16 ∧ rad g.centre ≤ 2 ^ 16  ⊢ rad 0 < 2 * g.H -/ coords))

theorem mem_zone (hb : 0 ≤ b ∧ b < g.last) : z ∈ g.zone b ↔ (g.frame b).Has z := by rw [ok.zone_iff (by omega), if_pos hb.2]

theorem mem_last : z ∈ g.zone g.last ↔ ¬g.square.Has z := by have := ok.last; /-> this : 1 ≤ g.last ∧ g.last ≤ 61 -/ rw [ok.zone_iff (by omega), if_neg (lt_irrefl _)]

theorem square_iff (hz : z ∈ g.zone b) : g.square.Has z ↔ b < g.last :=
  ⟨fun h => hz.1.2.lt_of_ne fun e => ok.mem_last.1 (e ▸ hz) h, fun h => (ok.check ⟨hz.1.1, h⟩).1.has ((ok.mem_zone ⟨hz.1.1, h⟩).1 hz).1⟩

theorem zone_unique (ha : z ∈ g.zone a) (hb : z ∈ g.zone b) : a = b := by
  have k {a b} (ha : z ∈ g.zone a) (hb : z ∈ g.zone b) : ¬a < b := fun h => by
    --> ha✝ : z ∈ g.zone a✝;  hb✝ : z ∈ g.zone b✝;  h : a < b  ⊢ False
    have l := (ok.square_iff hb).1 ((ok.square_iff ha).2 (h.trans_le hb.1.2))
    --> l : b < g.last
    simpa [(ok.check ⟨hb.1.1, l⟩).2.2.1.at a ⟨ha.1.1, h⟩, n2_eq] using (ok.gapWord_eq ha.1 hb.1).2.trans (Frame.gap_le ha.2 hb.2)
  exact eq_of_le_of_not_lt (not_lt.1 (k hb ha)) (k ha hb)

theorem size_eq (hb : 0 ≤ b ∧ b < g.last) : g.size b = (g.frame b).list.length := (ok.check hb).2.2.2.1.trans (Frame.cells_one _)

theorem exists_zone : (∃ b, z ∈ g.zone b) ↔ ∀ i, g.x i ≠ z := by
  have x (b i) : g.x i ∉ g.zone b := fun h =>
    have k := And.intro h.1.1 ((ok.square_iff h).1 (ok.x_mem i))
    ok.x_not k i ((ok.mem_zone k).1 h)
  refine ⟨fun ⟨b, h⟩ i e => x b i (e ▸ h), fun h => (em' (g.square.Has z)).elim (⟨_, ok.mem_last.2 ·⟩) fun s => ?_⟩
  --> h : ∀ (i : Fin 5), g.x i ≠ z;  s : g.square.Has z  ⊢ ∃ b, z ∈ g.zone b
  have m {b z} (h : b ∈ range g.last.toNat) (k : z ∈ (g.frame b).pts) : z ∈ g.zone b := (ok.mem_zone (by simpa using h)).2 (Frame.mem_pts.1 k)
  obtain ⟨T, a, b⟩ : ∃ T : Finset V, (∀ z ∈ T, ∃ b < g.last, z ∈ g.zone b) ∧ #T + g.j = 16 * g.H ^ 2 := by
    refine ⟨(range g.last.toNat).biUnion fun b => (g.frame b).pts, fun z h => ?_, ?_⟩
    --> h✝ : ∀ (i : Fin 5), g.x i ≠ z✝;  s : g.square.Has z✝
    --> h : z ∈ (range g.last.toNat).biUnion fun b => (g.frame ↑b).pts  ⊢ ∃ b < g.last, z ∈ g.zone b
    · obtain ⟨b, h, k⟩ := mem_biUnion.1 h
      --> b : ℕ;  h : b ∈ range g.last.toNat;  k : z ∈ (g.frame ↑b).pts
      exact ⟨b, by simpa using h, m h k⟩
    --> ⊢ ↑(#((range g.last.toNat).biUnion fun b => (g.frame ↑b).pts)) + g.j = 16 * g.H ^ 2
    rw [← ok.checks.2.2.2.2.2, card_biUnion fun a h b k e => disjoint_left.2 fun z p q => e (mod_cast ok.zone_unique (m h p) (m k q)),
      Nat.cast_sum, add_left_inj]
    --> ⊢ ∑ x ∈ range g.last.toNat, ↑(#(g.frame ↑x).pts) = ∑ b ∈ range g.last.toNat, g.size ↑b
    exact sum_congr rfl fun b h => by rw [ok.size_eq (by simpa using h), card, Frame.val_pts, Multiset.coe_card]
  have c : #(image g.x {i : Fin 5 | i < g.j}) = g.j := by
    rw [card_image_of_injOn fun a h b k => ok.fixed.inj a b (mem_filter.1 h).2 (mem_filter.1 k).2]
    --> ⊢ ↑(#{a | ↑↑a < g.j}) = g.j
    obtain ⟨_, _⟩ := ok.fixed.card
    --> left✝ : 2 ≤ g.j;  right✝ : g.j ≤ 5
    interval_cases g.j <;> rfl
  have : image g.x {i : Fin 5 | i < g.j} ∪ T = g.square.pts := by
    refine eq_of_subset_of_card_le (union_subset (image_subset_iff.2 fun i _ => Rect.mem_pts.2 (ok.x_mem i))
      fun z h => (a z h).elim fun _ h => Rect.mem_pts.2 ((ok.square_iff h.2).2 h.1)) ?_
    --> ⊢ #g.square.pts ≤ #(image g.x {i | ↑↑i < g.j} ∪ T)
    rw [card_union_of_disjoint (disjoint_left.2 (forall_mem_image.2 fun i _ h => (a _ h).elim fun b h => x b i h.2))]
    --> ⊢ #g.square.pts ≤ #(image g.x {i | ↑↑i < g.j}) + #T
    zify
    --> ⊢ ↑(#g.square.pts) ≤ ↑(#(image g.x {i | ↑↑i < g.j})) + ↑(#T)
    rw [c, square, Rect.card_around (by linarith [ok.small])]; /-> ⊢ (4 * g.H) ^ 2 ≤ g.j + ↑(#T) -/ linarith
  rw [← Rect.mem_pts, ← this, mem_union] at s
  --> s : z ∈ image g.x {i | ↑↑i < g.j} ∨ z ∈ T
  exact (a z (s.resolve_left (by simp [h]))).imp fun _ => And.right

theorem hasSum {f : V → D} {s : ℕ → D} (h0 : ∀ i, f (g.x i) = 0) (h : ∀ b : ℕ, b ≤ g.last → HasSum ((g.zone b).indicator f) (s b)) :
    HasSum f (∑ b ∈ range (g.last + 1).toNat, s b) := by
  refine (hasSum_sum fun b m => h b (by rw [mem_range] at m; omega)).congr_fun fun z => ?_
  --> z : V  ⊢ f z = ∑ i ∈ range (g.last + 1).toNat, (g.zone ↑i).indicator f z
  by_cases e : f z = 0
  --> e : f z = 0
  · exact e.trans (sum_eq_zero (by simp [e])).symm
  --> e : ¬f z = 0
  obtain ⟨b, m⟩ := (ok.exists_zone (z := z)).2 fun i k => e (k ▸ h0 i)
  --> b : ℤ;  m : z ∈ g.zone b
  have l := m.1
  --> l : 0 ≤ b ∧ b ≤ g.last
  lift b to ℕ using l.1
  --> b : ℕ;  m : z ∈ g.zone ↑b;  l : 0 ≤ ↑b ∧ ↑b ≤ g.last
  rw [sum_eq_single_of_mem b (mem_range.2 (by omega)) fun a _ e => Set.indicator_of_notMem (fun k => e (mod_cast ok.zone_unique k m)) _,
    Set.indicator_of_mem m]

theorem rho_mono (h : 0 ≤ a ∧ a ≤ b ∧ b ≤ g.last) : g.rho a ≤ g.rho b := by
  obtain ⟨_, h, k⟩ := h
  --> left✝ : 0 ≤ a;  h : a ≤ b;  k : b ≤ g.last
  induction b, h using Int.leInduction with
  --> k : a ≤ g.last  ⊢ g.rho a ≤ g.rho a
  | base => rfl
  --> ih : b ≤ g.last → g.rho a ≤ g.rho b;  k : b + 1 ≤ g.last  ⊢ g.rho a ≤ g.rho (b + 1)
  | succ b _ ih => exact (ih (by omega)).trans (ok.check (by omega)).2.2.2.2.2.2.1

theorem start_zero : g.start 0 = 0 := ok.checks.2.2.2.1

theorem start_succ (hb : 0 ≤ b ∧ b < g.last) : 0 < g.size b ∧ g.start (b + 1) = g.start b + (g.size b + 3) / 4 * 4 :=
  (ok.check hb).2.2.2.2.imp_right And.left

theorem inside (hz : z ∈ g.zone b) (hb : b < g.last) : g.far z = 0 ∧ (g.frame b).o.Has z := by
  refine ⟨?_, ((ok.mem_zone ⟨hz.1.1, hb⟩).1 hz).1⟩
  --> ⊢ g.far z = 0
  have := Rect.around_has.1 ((ok.square_iff hz).2 hb)
  --> this : rad (z - g.centre) < 4 * g.H
  rw [far, level, lev, levStep]; /-> ⊢ (512 * if rad (z - g.centre) < max (8 * g.H) 1 then 0 else cap (rad (z - g.centre)) (2 ^ 22) 22 (levRec (rad (z - g.centre) / 2).toNat (8 * g.H) + 1)) = 0 -/ omega

theorem ofWord_eq (hb : 0 ≤ b ∧ b < g.last) (h : (g.frame b).Has z) : ofWord (toWord z) = z := by
  have s := ok.small
  --> s : 8 ≤ g.H ∧ g.H ≤ 2 ^ 16 ∧ rad g.centre ≤ 2 ^ 16
  replace h := (ok.check hb).1.has h.1
  --> h : g.square.Has z
  exact ofWord_toWord (by rw [← Int.lt_add_one_iff (a := rad _)] at s; unfold square at h; /-> s : 8 ≤ g.H ∧ g.H ≤ 2 ^ 16 ∧ rad g.centre < 2 ^ 16 + 1;  h : (Rect.around g.centre (4 * g.H)).Has z  ⊢ rad z < 2 ^ 20 -/ coords at *)

theorem pt_eq (hb : 0 ≤ b ∧ b < g.last) {e : ℕ} (h : (g.frame b).list[e]? = some z) :
    e < g.size b ∧ g.pt b e = z ∧ z ∈ g.zone b ∧ g.idx b z = e := by
  have m := Frame.mem_list.1 (List.mem_of_getElem? h)
  --> m : (g.frame b).Has z
  have l := (List.getElem?_eq_some_iff.1 h).1
  --> l : e < (g.frame b).list.length
  have s := ok.size_eq hb
  --> s : g.size b = ↑(g.frame b).list.length
  obtain ⟨i, p, q⟩ := Frame.idx_spec m
  --> i : ℕ;  p : (g.frame b).idx z = ↑i;  q : (g.frame b).list[i]? = some z
  have := (List.getElem?_inj l (Multiset.coe_nodup.1 (Frame.val_pts _ ▸ nodup _))).1 (h.trans q.symm)
  --> this : e = i
  refine ⟨by omega, by simpa [pt, pointWord, ptWord_eq, Frame.ptWord_eq, wordAt, h] using ok.ofWord_eq hb m, (ok.mem_zone hb).2 m, ?_⟩
  --> ⊢ g.idx b z = ↑e
  simp only [idx, size, ZC.share] at s ⊢; /-> s : g.field b 4 % 2 ^ 38 = ↑(g.frame b).list.length  ⊢ (g.frame b).idx z % 2 ^ 38 = ↑e -/ omega

theorem pt_mem (hb : 0 ≤ b ∧ b < g.last) (hi : 0 ≤ i ∧ i < g.size b) : g.pt b i ∈ g.zone b ∧ g.idx b (g.pt b i) = i := by
  lift i to ℕ using hi.1
  --> i : ℕ;  hi : 0 ≤ ↑i ∧ ↑i < g.size b  ⊢ g.pt b ↑i ∈ g.zone b ∧ g.idx b (g.pt b ↑i) = ↑i
  simp only [ok.pt_eq hb (List.getElem?_eq_getElem (i := i) (by have := ok.size_eq hb; omega)), and_self]

theorem pt_idx (hz : z ∈ g.zone b) (hb : b < g.last) : (0 ≤ g.idx b z ∧ g.idx b z < g.size b) ∧ g.pt b (g.idx b z) = z := by
  obtain ⟨e, -, h⟩ := Frame.idx_spec ((ok.mem_zone ⟨hz.1.1, hb⟩).1 hz)
  --> e : ℕ;  h : (g.frame b).list[e]? = some z
  simp [ok.pt_eq ⟨hz.1.1, hb⟩ h]

theorem sum_pt {M : Type} [AddCommMonoid M] (hb : 0 ≤ b ∧ b < g.last) (f : V → M) :
    ∑ i ∈ range (g.size b).toNat, f (g.pt b i) = ∑ z ∈ (g.frame b).pts, f z := by
  have p (i : ℕ) (h) := ok.pt_mem hb ⟨i.cast_nonneg, h⟩
  --> p : ∀ (i : ℕ), ↑i < g.size b → g.pt b ↑i ∈ g.zone b ∧ g.idx b (g.pt b ↑i) = ↑i
  have q (z h) := ok.pt_idx (z := z) h hb.2
  --> q : ∀ z ∈ g.zone b, (0 ≤ g.idx b z ∧ g.idx b z < g.size b) ∧ g.pt b (g.idx b z) = z
  have m (z) := Frame.mem_pts.trans (ok.mem_zone (z := z) hb).symm
  --> m : ∀ (z : V), z ∈ (g.frame b).pts ↔ z ∈ g.zone b
  apply sum_nbij' (fun i : ℕ => g.pt b i) fun z => (g.idx b z).toNat <;> simp +contextual [p, q, m, -Frame.mem_pts]

theorem hasSum_pts (hb : 0 ≤ b ∧ b < g.last) (f : V → D) : HasSum ((g.zone b).indicator f) (∑ z ∈ (g.frame b).pts, f z) := by
  rw [show g.zone b = (g.frame b).pts from Set.ext fun _ => (ok.mem_zone hb).trans Frame.mem_pts.symm]
  --> ⊢ HasSum ((↑(g.frame b).pts).indicator f) (∑ z ∈ (g.frame b).pts, f z)
  exact hasSum_subtype_iff_indicator.1 (Finset.hasSum ..)

theorem hasSum_zone (hb : 0 ≤ b ∧ b < g.last) (f : V → D) :
    HasSum ((g.zone b).indicator f) (∑ i ∈ range (g.size b).toNat, f (g.pt b i)) := ok.sum_pt hb f ▸ ok.hasSum_pts hb f

/-! ### Decay -/

theorem klin_scale (L : ℕ) (hn : n ≤ m ^ 2) (hm : g.H ≤ m) (h : 4 * (2 ^ L * m) - 1 ≤ rad r) : klin r ≤ kbar n - 512 * (L + 1 : ℕ) := by
  replace hm := ok.small.1.trans hm
  --> hm : 8 ≤ m
  grw [← ok.line.kbar_anti hn, ← ok.line.kbar_far _ (by nlinarith)]
  --> ⊢ klin r ≤ kbar (4 ^ (L + 1) * m ^ 2)
  refine ok.line.klin_le ((sq_le_n2 (n := 2 ^ (L + 1) * m) ⟨by positivity, by rw [pow_succ]; linarith⟩).trans_eq' ?_)
  --> ⊢ (2 ^ (L + 1) * m) ^ 2 = 4 ^ (L + 1) * m ^ 2
  rw [mul_pow, pow_right_comm]; /-> ⊢ (2 ^ 2) ^ (L + 1) * m ^ 2 = 4 ^ (L + 1) * m ^ 2 -/ norm_num

theorem klin_lev (hn : n ≤ g.H ^ 2) (h : n ≤ n2 r) : klin r ≤ kbar n - 512 * lev r (4 * g.H) := by
  obtain ⟨_ | L, e, k⟩ := lev_spec r (n := 4 * g.H) (by linarith [ok.small]) <;> rw [e]
  --> e : lev r (4 * g.H) = ↑0;  k : ∀ (k : ℕ), 0 ≤ k ↔ rad r < 2 ^ k * (4 * g.H)
  --> ⊢ klin r ≤ kbar n - 512 * ↑0
  · simpa using ok.line.klin_le h
  --> L : ℕ;  e : lev r (4 * g.H) = ↑(L + 1);  k : ∀ (k : ℕ), L + 1 ≤ k ↔ rad r < 2 ^ k * (4 * g.H)
  --> ⊢ klin r ≤ kbar n - 512 * ↑(L + 1)
  · exact ok.klin_scale L hn le_rfl (by linarith [(k L).not.1 (by simp)])

theorem klin_far (hy : y ∈ g.zone a) (hz : g.square.Has z) (h : G.Has z) : klin (y - z) ≤ kbar ((g.frame a).gap G) - g.far y := by
  have H := ok.small.1
  --> H : 8 ≤ g.H
  obtain ⟨_ | L, e, k⟩ := lev_spec (y - g.centre) (n := 8 * g.H) (by omega) <;> unfold square at hz
  --> hz : (Rect.around g.centre (4 * g.H)).Has z;  e : lev (y - g.centre) (8 * g.H) = ↑0
  --> k : ∀ (k : ℕ), 0 ≤ k ↔ rad (y - g.centre) < 2 ^ k * (8 * g.H)
  · rw [far, level, e]
    --> ⊢ klin (y - z) ≤ kbar ((g.frame a).gap G) - 512 * ↑0
    refine (ok.line.klin_le ((Frame.gap_le hy.2 h).trans ?_)).trans (by simp)
    --> ⊢ n2 (g.proj y - z) ≤ n2 (y - z)
    rw [n2_eq, n2_eq, proj, clamp, clamp]
    --> ⊢ ((max (g.centre.1 - 3 * g.H) (min (g.centre.1 + 3 * g.H) y.1), max (g.centre.2 - 3 * g.H) (min (g.centre.2 + 3 * g.H) y.2)) - z).1 ^ 2 + ((max (g.centre.1 - 3 * g.H) (min (g.centre.1 + 3 * g.H) y.1), max (g.centre.2 - 3 * g.H) (min (g.centre.2 + 3 * g.H) y.2)) - z).2 ^ 2 ≤ (y - z).1 ^ 2 + (y - z).2 ^ 2
    apply add_le_add <;> apply Int.natAbs_le_iff_sq_le.1 <;> coords at hz ⊢
  --> hz : (Rect.around g.centre (4 * g.H)).Has z;  L : ℕ;  e : lev (y - g.centre) (8 * g.H) = ↑(L + 1)
  --> k : ∀ (k : ℕ), L + 1 ≤ k ↔ rad (y - g.centre) < 2 ^ k * (8 * g.H)
  obtain rfl := hy.1.2.eq_of_not_lt fun h => by have := (ok.inside hy h).1; rw [far, level] at this; /-> h : a < g.last;  this : 512 * lev (y - g.centre) (8 * g.H) = 0  ⊢ False -/ omega
  --> hy : y ∈ g.zone g.last  ⊢ klin (y - z) ≤ kbar ((g.frame g.last).gap G) - g.far y
  replace k := (k L).not.1 (by simp)
  --> k : ¬rad (y - g.centre) < 2 ^ L * (8 * g.H)
  have o : (Rect.around g.centre (8 * g.H)).Has z := by coords at hz ⊢
  rw [far, level, e, ok.frame_last]
  --> ⊢ klin (y - z) ≤ kbar ({ o := Rect.around g.centre (8 * g.H), i := g.square }.gap G) - 512 * ↑(L + 1)
  refine ok.klin_scale L ?_ (le_max_right (G.o.margin g.square) _) ?_
  --> ⊢ { o := Rect.around g.centre (8 * g.H), i := g.square }.gap G ≤ max (G.o.margin g.square) g.H ^ 2
  · grw [Frame.gap, Rect.gap_le o h.1, Rect.margin_le o h.2]
    --> ⊢ max (n2 (z - z)) (max (max (hi (z - z)) (G.o.margin ….i)) 0 ^ 2) ≤ max (G.o.margin g.square) g.H ^ 2
    simp [n2, hi, lo]; gcongr ?_ ^ 2; /-> ⊢ max 0 (G.o.margin g.square) ≤ max (G.o.margin g.square) g.H -/ omega
  --> ⊢ 4 * (2 ^ L * max (G.o.margin g.square) g.H) - 1 ≤ rad (y - z)
  have p := h.1
  --> p : G.o.Has z
  have q := le_refl (G.o.margin g.square)
  --> q : G.o.margin g.square ≤ G.o.margin g.square
  conv_rhs at q => simp only [Rect.margin, Span.margin, square, ← min_add_add_right]
  --> q : G.o.margin g.square ≤ min (min (G.o.x.lo - (Rect.around g.centre (4 * g.H)).x.lo + 1) ((Rect.around g.centre (4 * g.H)).x.hi - G.o.x.hi + 1)) (min (G.o.y.lo - (Rect.around g.centre (4 * g.H)).y.lo + 1) ((Rect.around g.centre (4 * g.H)).y.hi - G.o.y.hi + 1))
  generalize G.o.margin _ = m at q
  --> m : ℤ
  --> q : m ≤ min (min (G.o.x.lo - (Rect.around g.centre (4 * g.H)).x.lo + 1) ((Rect.around g.centre (4 * g.H)).x.hi - G.o.x.hi + 1)) (min (G.o.y.lo - (Rect.around g.centre (4 * g.H)).y.lo + 1) ((Rect.around g.centre (4 * g.H)).y.hi - G.o.y.hi + 1))
  --> ⊢ 4 * (2 ^ L * max m g.H) - 1 ≤ rad (y - z)
  simp only [le_min_iff, mul_left_comm _ (8 : ℤ)] at q k
  --> q : (m ≤ … + 1 ∧ m ≤ … + 1) ∧ m ≤ … + 1 ∧ m ≤ … + 1;  k : ¬rad (y - g.centre) < 8 * (2 ^ L * g.H)
  clear e h o
  have : max m g.H ≤ 2 * g.H := by clear k; coords at *
  have : 2 ^ L * max m g.H - max m g.H ≤ 2 * (2 ^ L * g.H - g.H) := by nlinarith only [this, one_le_pow₀ (n := L) (one_le_two (α := ℤ))]
  rw [← not_lt]; /-> ⊢ ¬rad (y - z) < 4 * (2 ^ L * max m g.H) - 1 -/ coords at *

theorem klin_le (hy : y ∈ g.zone a) (hz : z ∈ g.zone b) (hb : b < g.last) : klin (y - z) ≤ g.kmax a b - g.far y :=
  (ok.gapWord_eq hy.1 hz.1).1 ▸ ok.klin_far hy ((ok.square_iff hz).2 hb) ((ok.mem_zone ⟨hz.1.1, hb⟩).1 hz)

theorem levels (y z : V) : ∃ l s v : ℕ, (g.level y = l ∧ g.level z = s ∧ lev (z - y) (4 * g.H) = v) ∧
    s ≤ max l (v - 1) + 1 ∧ l ≤ max s (v - 1) + 1 ∧ (g.square.Has y → l ≤ 0 ∧ s ≤ v) ∧ (g.square.Has z → s ≤ 0 ∧ l ≤ v) := by
  have H := ok.small.1
  --> H : 8 ≤ g.H
  obtain ⟨l, a, p⟩ := lev_spec (y - g.centre) (n := 8 * g.H) (by omega)
  --> l : ℕ;  a : lev (y - g.centre) (8 * g.H) = ↑l
  --> p : ∀ (k : ℕ), l ≤ k ↔ rad (y - g.centre) < 2 ^ k * (8 * g.H)
  obtain ⟨s, b, q⟩ := lev_spec (z - g.centre) (n := 8 * g.H) (by omega)
  --> s : ℕ;  b : lev (z - g.centre) (8 * g.H) = ↑s
  --> q : ∀ (k : ℕ), s ≤ k ↔ rad (z - g.centre) < 2 ^ k * (8 * g.H)
  obtain ⟨v, c, r⟩ := lev_spec (z - y) (n := 4 * g.H) (by omega)
  --> v : ℕ;  c : lev (z - y) (4 * g.H) = ↑v;  r : ∀ (k : ℕ), v ≤ k ↔ rad (z - y) < 2 ^ k * (4 * g.H)
  simp only [mul_left_comm (2 ^ _ : ℤ)] at p q r
  --> p : ∀ (k : ℕ), l ≤ k ↔ rad (y - g.centre) < 8 * (2 ^ k * g.H)
  --> q : ∀ (k : ℕ), s ≤ k ↔ rad (z - g.centre) < 8 * (2 ^ k * g.H)
  --> r : ∀ (k : ℕ), v ≤ k ↔ rad (z - y) < 4 * (2 ^ k * g.H)
  have (k : ℕ) : v ≤ k + 1 → (l ≤ k → s ≤ k + 1) ∧ (s ≤ k → l ≤ k + 1) := by simp only [p, q, r, pow_succ', mul_assoc]; /-> ⊢ rad (z - y) < 4 * (2 * (2 ^ k * g.H)) → (rad (y - g.centre) < 8 * (2 ^ k * g.H) → rad (z - g.centre) < 8 * (2 * (2 ^ k * g.H))) ∧ (rad (z - g.centre) < 8 * (2 ^ k * g.H) → rad (y - g.centre) < 8 * (2 * (2 ^ k * g.H))) -/ coords
  refine ⟨l, s, v, ⟨a, b, c⟩, (this _ (by omega)).1 le_sup_left, (this _ (by omega)).2 le_sup_left, ?_⟩
  --> ⊢ (g.square.Has y → l ≤ 0 ∧ s ≤ v) ∧ (g.square.Has z → s ≤ 0 ∧ l ≤ v)
  have := (r v).1 le_rfl
  --> this : rad (z - y) < 4 * (2 ^ v * g.H)
  have _ : g.H ≤ 2 ^ v * g.H := le_mul_of_one_le_left (by omega) (one_le_pow₀ one_le_two)
  simp only [p, q, square, pow_zero]; /-> ⊢ ((Rect.around g.centre (4 * g.H)).Has y → rad (y - g.centre) < 8 * (1 * g.H) ∧ rad (z - g.centre) < 8 * (2 ^ v * g.H)) ∧ ((Rect.around g.centre (4 * g.H)).Has z → rad (z - g.centre) < 8 * (1 * g.H) ∧ rad (y - g.centre) < 8 * (2 ^ v * g.H)) -/ coords at this ⊢

end Ok

end DP.Geo

end
end

section -- Line.Value
/-! Lines in fixed point. -/

set_option autoImplicit false

noncomputable section

namespace DP.Line
open Finset Alg
open Fock (V)
open Kern (hq kq Fix)

variable {a c k ρ s t : ℤ} {r y z y' z' : V} {q e : ℕ} {u v : Dual ℤ} {X Y : D} {n m : ℝ}

@[simp] theorem choose_eq {α : Type} (f : α) (p : Prop) [Decidable p] : choose f p u v = if p then u else v := by
  unfold choose; /-> ⊢ { a := ZC.seq f (if p then u.a else v.a), b := ZC.seq f (if p then u.b else v.b) } = if p then u else v -/ split <;> rfl

theorem mulPow_eq (i : ℕ) : mulPow (i + 1) k u v = comp k ((dmul u)^[i + 1] v) := by
  induction i generalizing v <;> rw [mulPow] <;> simp [mulPowStep, *]

theorem apx_of_fix (h : nrm ρ X ≤ ex t) (a : Fix v.a (2 ^ 58 * (X.a / ex t)) n) (b : Fix v.b (2 ^ 58 * (X.b / (ex t * ex ρ))) m) :
    Apx v X t ρ (n + m) := ⟨h, by unfold Kern.Fix at a b; /-> a : |↑v.a - 2 ^ 58 * (X.a / ex t)| ≤ n;  b : |↑v.b - 2 ^ 58 * (X.b / (ex t * ex ρ))| ≤ m  ⊢ nrm ρ ((val t ρ) v - X) ≤ eps (n + m) * ex t -/ grw [val_sub, a, b, le_eps]⟩

theorem fix_lin (h : k ≤ 0) : Fix (lin k) (2 ^ 58 * ex k) 1 := abs_le.2 ⟨by linarith [(lin_spec h).2], by linarith [(lin_spec h).1]⟩

def smooth (v : Dual ℤ) : Dual ℤ := ⟨2 ^ 28 * v.a, 2 ^ 28 * v.b⟩

theorem apx_roughen (h : Apx u X s ρ n) : Apx (smooth (roughen u)) X s ρ (n + 2 ^ 28) := by
  have r (a) : |2 ^ 28 * rough a - unit a| ≤ 2 ^ 27 := by rw [abs_le, rough]; /-> ⊢ -2 ^ 27 ≤ 2 ^ 28 * ((unit a + 2 ^ 27) / 2 ^ 28) - unit a ∧ 2 ^ 28 * ((unit a + 2 ^ 27) / 2 ^ 28) - unit a ≤ 2 ^ 27 -/ omega
  simp only [smooth, roughen]
  --> ⊢ Apx { a := 2 ^ 28 * rough u.a, b := 2 ^ 28 * rough u.b } X s ρ (n + 2 ^ 28)
  exact (h.clip.near (u := ⟨_, _⟩) (add_le_add (r _) (r _))).mono (by norm_num)

theorem apx_rmul (h : Apx u X s ρ n) (k : Apx (smooth v) Y t ρ m) : Apx (smooth (rmul u v)) (X * Y) (s + t) ρ (n + m + 2 ^ 29) := by
  have r (a : ℤ) : |((2 ^ 28 * ((a + 2 ^ 29) / 2 ^ 30) : ℤ) - a / 4 : ℝ)| ≤ 2 ^ 27 := by
    obtain ⟨q, e, a, b⟩ : ∃ q, (a + 2 ^ 29) / 2 ^ 30 = q ∧ 2 ^ 30 * q ≤ a + 2 ^ 29 ∧ a ≤ 2 ^ 30 * q + 2 ^ 29 := ⟨_, rfl, by omega⟩
    --> ⊢ |↑(2 ^ 28 * ((a✝ + 2 ^ 29) / 2 ^ 30)) - ↑a✝ / 4| ≤ 2 ^ 27
    rify at a b; rw [abs_le, e]; push_cast; /-> a : 2 ^ 30 * ↑q ≤ ↑a✝ + 2 ^ 29;  b : ↑a✝ ≤ 2 ^ 30 * ↑q + 2 ^ 29  ⊢ -2 ^ 27 ≤ 268435456 * ↑q - ↑a✝ / 4 ∧ 268435456 * ↑q - ↑a✝ / 4 ≤ 2 ^ 27 -/ constructor <;> linarith
  simp only [smooth, rmul, show ∀ a, 2 ^ 28 * clamp (-2 ^ 30) (2 ^ 30) a = unit (2 ^ 28 * a) by unfold unit clamp; /-> ⊢ ∀ (a : ℤ), 2 ^ 28 * max (-2 ^ 30) (min (2 ^ 30) a) = max (-2 ^ 58) (min (2 ^ 58) (2 ^ 28 * a)) -/ omega]
  --> ⊢ Apx { a := unit (2 ^ 28 * ((rough u.a * v.a + 2 ^ 29) / 2 ^ 30)), b := unit (2 ^ 28 * ((rough u.a * v.b + rough u.b * v.a + 2 ^ 29) / 2 ^ 30)) } (X * Y) (s + t) ρ (n + m + 2 ^ 29)
  refine ((apx_roughen h).mul_near (p := ⟨_, _⟩) k (abs_le_of_eq (r _) (congrArg _ ?_)) (abs_le_of_eq (r _) (congrArg _ ?_))).clip.mono <;>
    push_cast [smooth, roughen] <;> ring

theorem lineVal_congr' [Ext] (h : y - z = y' - z' ∨ y - z = -(y' - z')) (p : (y.1 + y.2) % 2 = (y'.1 + y'.2) % 2) :
    lineVal c y z = lineVal c y' z' := by
  have a (q) : hq q (y - z) = hq q (y' - z') := by obtain h | h := h <;> simp only [h, Kern.hq_neg]
  have b : (z.1 + z.2) % 2 = (z'.1 + z'.2) % 2 ∧ (y = z ↔ y' = z') ∧ (y.1 - z.1 + (y.2 - z.2)) % 2 = (y'.1 - z'.1 + (y'.2 - z'.2)) % 2 := by
    simp [Prod.ext_iff] at h ⊢; /-> h : y.1 - z.1 = y'.1 - z'.1 ∧ y.2 - z.2 = y'.2 - z'.2 ∨ y.1 - z.1 = z'.1 - y'.1 ∧ y.2 - z.2 = z'.2 - y'.2  ⊢ (z.1 + z.2) % 2 = (z'.1 + z'.2) % 2 ∧ (y.1 = z.1 ∧ y.2 = z.2 ↔ y'.1 = z'.1 ∧ y'.2 = z'.2) ∧ … -/ omega
  refine congrArg List.prod (List.map_congr_left fun e _ => ?_)
  --> e : Elem;  x✝ : e ∈ colour c  ⊢ Elem.eval plane y z e = Elem.eval plane y' z' e
  cases e <;> simp only [Elem.eval, plane, kq, Jline, Fock.sgn, Prod.fst_sub, Prod.snd_sub, ne_eq, a, b, p]

theorem place_lt (c : ℤ) (r : V) (ρ : ℤ) : 0 ≤ place c r ρ ∧ place c r ρ < 21136000 := by
  simp only [place, ZC.seq, Int.abs_eq_natAbs]; omega

theorem place_spec (c : ℤ) (r : V) (ρ : ℤ) : ∃ c' r' ρ', (∀ f, atPlace f (place c r ρ) = f c' r' ρ') ∧
    (c' < 63 ∧ hi r' < 128 → c = c' ∧ (c = 0 ∨ ρ = ρ' ∧ (r = r' ∨ r = -r'))) := by
  refine ⟨_, _, _, fun _ => rfl, ?_⟩
  --> ⊢ place c r ρ / 33025 % 64 < 63 ∧ hi ((place c r ρ % 33025 + 128) / 257, (place c r ρ % 33025 + 128) % 257 - 128) < 128 → c = place c r ρ / 33025 % 64 ∧ (c = 0 ∨ ρ = 1024 + 512 * (place c r ρ / 33025 / 64) ∧ (r = ((place c r ρ % 33025 + 128) / 257, (place c r ρ % 33025 + 128) % 257 - 128) ∨ r = -((place c r ρ % 33025 + 128) / 257, (place c r ρ % 33025 + 128) % 257 - 128)))
  by_cases h : c = 0
  --> h : c = 0
  · simp [h, place]
  --> h : ¬c = 0
  simp only [place, h, if_false, ZC.seq, false_or]
  split_ifs with u v <;> try exact fun h => absurd h.2 (by decide)
  --> u : ¬(c < 0 ∨ ρ < 1024 ∨ ρ % 512 ≠ 0 ∨ 2 ^ 31 < hi r)
  --> v : (r.1 + 127) % 2 ^ 32 < 255 ∧ (r.2 + 127) % 2 ^ 32 < 255 ∧ c < 63 ∧ ρ / 512 < 12  ⊢ (long)
  obtain ⟨x, y⟩ : (r.1 + 127) % 2 ^ 32 = r.1 + 127 ∧ (r.2 + 127) % 2 ^ 32 = r.2 + 127 := by simp only [hi, Int.abs_eq_natAbs] at u; /-> u : ¬(c < 0 ∨ ρ < 1024 ∨ ρ % 512 ≠ 0 ∨ 2 ^ 31 < max ↑r.1.natAbs ↑r.2.natAbs) -/ omega
  simp only [x, y, hi, max_lt_iff, abs_lt, Prod.ext_iff, Prod.neg_mk]
  generalize hp : 64 * _ + c = p, hs : |257 * (r.1 + 127 - 127) + _| = s
  --> p s : ℤ;  hp : 64 * (ρ / 512 - 2) + c = p;  hs : |257 * (r.1 + 127 - 127) + (r.2 + 127 - 127)| = s
  --> ⊢ (long)
  simp only [Int.abs_eq_natAbs] at hs
  --> hs : ↑(257 * (r.1 + 127 - 127) + (r.2 + 127 - 127)).natAbs = s  ⊢ (long)
  obtain ⟨a, b⟩ : (33025 * p + s) / 33025 = p ∧ (33025 * p + s) % 33025 = s := by clear hp; omega
  rw [a, b]; clear a b
  --> ⊢ p % 64 < 63 ∧ (-128 < (s + 128) / 257 ∧ (s + 128) / 257 < 128) ∧ -128 < (s + 128) % 257 - 128 ∧ (s + 128) % 257 - 128 < 128 → c = p % 64 ∧ ρ = 1024 + 512 * (p / 64) ∧ (r.1 = (s + 128) / 257 ∧ r.2 = (s + 128) % 257 - 128 ∨ r.1 = -((s + 128) / 257) ∧ r.2 = -((s + 128) % 257 - 128))
  intro ⟨a, b⟩
  --> a : p % 64 < 63
  --> b : (-128 < (s + 128) / 257 ∧ (s + 128) / 257 < 128) ∧ -128 < (s + 128) % 257 - 128 ∧ (s + 128) % 257 - 128 < 128
  refine and_assoc.1 ⟨by clear hs b; omega, by clear hp a; /-> ⊢ r.1 = (s + 128) / 257 ∧ r.2 = (s + 128) % 257 - 128 ∨ r.1 = -((s + 128) / 257) ∧ r.2 = -((s + 128) % 257 - 128) -/ omega⟩

variable [Ext]

theorem colour_induction (c : ℤ) (y z : V) (ρ : ℤ) (P : Dual ℤ → D → ℤ → ℤ → Prop) (one : P ⟨2 ^ 58, 0⟩ 1 0 0)
    (mul : ∀ e < 7, ∀ v X s m, P v X s m → P (dmul (elem e y z ρ) v) ((elemOf e).eval plane y z * X) (ringLog e + s) (m + 1)) :
    P ⟨slowPart 0 c y z ρ, slowPart 1 c y z ρ⟩ (lineVal c y z) (cst c) (width c) := by
  suffices ∀ l : List ℕ, (∀ e ∈ l, e < 7) → P (l.foldr (mulElem c y z ρ) ⟨2 ^ 58, 0⟩)
      (Alg.Line.eval plane (l.flatMap fun k => .replicate (expo c k).toNat (elemOf k)) y z)
      (l.map fun k => expo c k * ringLog k).sum (l.map (expo c)).sum from this (.range 7) (by simp)
  intro l h
  --> l : List ℕ;  h : ∀ e ∈ l, e < 7
  induction l with
  --> h : ∀ e ∈ [], e < 7
  --> ⊢ P (List.foldr (mulElem c y z ρ) { a := 2 ^ 58, b := 0 } []) (Line.eval plane (List.flatMap … []) y z) (List.map (fun k => expo c k * ringLog ↑k) []).sum (List.map (expo c) []).sum
  | nil => exact one
  | cons e l ih =>
    --> e : ℕ
    --> ih : (∀ e ∈ l, e < 7) → P (List.foldr (mulElem c y z ρ) { a := 2 ^ 58, b := 0 } l) (Line.eval plane (List.flatMap (fun k => List.replicate (expo c k).toNat (elemOf k)) l) y z) (List.map (fun k => expo c k * ringLog ↑k) l).sum (List.map (expo c) l).sum
    --> h : ∀ e_1 ∈ e :: l, e_1 < 7
    --> ⊢ P (List.foldr (mulElem c y z ρ) { a := 2 ^ 58, b := 0 } (e :: l)) (Line.eval plane (List.flatMap … (e :: l)) y z) (List.map (fun k => expo c k * ringLog ↑k) (e :: l)).sum (List.map (expo c) (e :: l)).sum
    rw [List.forall_mem_cons] at h
    --> h : e < 7 ∧ ∀ x ∈ l, x < 7
    obtain ⟨i, k⟩ := Int.eq_ofNat_of_zero_le (expo_nonneg c e)
    --> i : ℕ;  k : expo c e = ↑i
    have (v : Dual ℤ) : mulElem c y z ρ e v = (dmul (elem e y z ρ))^[i] v := by
      simp only [mulElem, k, Int.toNat_natCast]
      --> ⊢ choose (choose (klog (y - z) ρ, jay (y - z) ρ) (i = 0) 0 (elem e y z ρ), v) (i = 0) v { a := mulPow i 0 (choose (klog (y - z) ρ, jay (y - z) ρ) (i = 0) 0 (elem e y z ρ)) v, b := mulPow i 1 (choose (klog (y - z) ρ, jay (y - z) ρ) (i = 0) 0 (elem e y z ρ)) v } = (dmul (elem e y z ρ))^[i] v
      cases i <;> simp [mulPow_eq, comp]
    simp only [List.foldr_cons, List.flatMap_cons, List.map_cons, List.sum_cons, this, k]
    --> ⊢ P ((dmul (elem e y z ρ))^[i] (List.foldr (mulElem c y z ρ) { a := 2 ^ 58, b := 0 } l)) (Line.eval plane (List.replicate (↑i).toNat (elemOf e) ++ List.flatMap … l) y z) (↑i * ringLog ↑e + (List.map (fun k => expo c k * ringLog ↑k) l).sum) (↑i + (List.map (expo c) l).sum)
    clear this k
    induction i with
    --> ⊢ P ((dmul (elem e y z ρ))^[0] …) (Line.eval plane (List.replicate (↑0).toNat (elemOf e) ++ …) y z) (↑0 * ringLog ↑e + …) (↑0 + (List.map (expo c) l).sum)
    | zero => simpa using ih h.2
    --> p : P ((dmul (elem e y z ρ))^[i] (List.foldr (mulElem c y z ρ) { a := 2 ^ 58, b := 0 } l)) (Line.eval plane (List.replicate (↑i).toNat (elemOf e) ++ List.flatMap (fun k => List.replicate (expo c k).toNat (elemOf k)) l) y z) (↑i * ringLog ↑e + (List.map (fun k => expo c k * ringLog ↑k) l).sum) (↑i + (List.map (expo c) l).sum)
    --> ⊢ P ((dmul (elem e y z ρ))^[i + 1] …) (Line.eval plane (List.replicate (↑(i + 1)).toNat (elemOf e) ++ …) y z) (↑(i + 1) * ringLog ↑e + …) (↑(i + 1) + (List.map (expo c) l).sum)
    | succ i p => rw [Function.iterate_succ_apply']; /-> ⊢ P (dmul (elem e y z ρ) ((dmul (elem e y z ρ))^[i] …)) … … … -/ convert! mul e h.1 _ _ _ _ p using 1 <;> push_cast <;> ring

theorem lineLog_neg : lineLog c (-r) ρ = lineLog c r ρ := by
  simp only [lineLog, klog, ZC.sel, klin, n2, hi, lo, Prod.fst_neg, Prod.snd_neg, abs_neg, ← neg_add, Int.neg_emod_two]; rfl

theorem tabled (h : logs (place c r ρ).toNat ≠ 2 ^ 18) : logs (place c r ρ).toNat = lineLog c r ρ ∧
    ∃ r' ρ', (∀ f, atPlace f (place c r ρ) = f c r' ρ') ∧ (c = 0 ∨ ρ = ρ' ∧ (r = r' ∨ r = -r')) := by
  obtain ⟨c', r', ρ', e, K⟩ := place_spec c r ρ
  --> c' : ℤ;  r' : V;  ρ' : ℤ;  e : ∀ (f : ℤ → V → ℤ → ℤ), atPlace f (place c r ρ) = f c' r' ρ'
  --> K : c' < 63 ∧ hi r' < 128 → c = c' ∧ (c = 0 ∨ ρ = ρ' ∧ (r = r' ∨ r = -r'))
  rw [logs, Int.toNat_of_nonneg (place_lt ..).1, e] at h ⊢
  --> h : (if c' < 63 ∧ hi r' < min 128 (radius c' ρ') then lineLog c' r' ρ' else 2 ^ 18) ≠ 2 ^ 18
  --> ⊢ (if c' < 63 ∧ hi r' < min 128 (radius c' ρ') then lineLog c' r' ρ' else 2 ^ 18) = lineLog c r ρ ∧ …
  replace h := (ite_ne_right_iff.1 h).1
  --> h : c' < 63 ∧ hi r' < min 128 (radius c' ρ')
  obtain ⟨rfl, k⟩ := K (by omega)
  --> k : c = 0 ∨ ρ = ρ' ∧ (r = r' ∨ r = -r')
  --> e : ∀ (f : ℤ → V → ℤ → ℤ), atPlace f (place c r ρ) = f c r' ρ'
  --> K : c < 63 ∧ hi r' < 128 → c = c ∧ (c = 0 ∨ ρ = ρ' ∧ (r = r' ∨ r = -r'))
  --> h : c < 63 ∧ hi r' < min 128 (radius c ρ')
  --> ⊢ (if c < 63 ∧ hi r' < min 128 (radius c ρ') then lineLog c r' ρ' else 2 ^ 18) = lineLog c r ρ ∧ …
  refine ⟨(if_pos h).trans ?_, _, _, e, k⟩
  --> ⊢ lineLog c r' ρ' = lineLog c r ρ
  obtain rfl | ⟨rfl, rfl | rfl⟩ := k
  --> e : ∀ (f : ℤ → V → ℤ → ℤ), atPlace f (place 0 r ρ) = f 0 r' ρ'
  --> K : 0 < 63 ∧ hi r' < 128 → 0 = 0 ∧ (0 = 0 ∨ ρ = ρ' ∧ (r = r' ∨ r = -r'))
  --> h : 0 < 63 ∧ hi r' < min 128 (radius 0 ρ')  ⊢ lineLog 0 r' ρ' = lineLog 0 r ρ
  exacts [by simp [lineLog], rfl, lineLog_neg.symm]

@[simp] theorem keyLog_eq : keyLog c y z ρ = lineLog c (y - z) ρ := ite_eq_left_iff.2 fun h => (tabled h).1

@[simp] theorem logFrom_eq (i : Fin 5) : logFrom false i c y z ρ = lineLog c (y - z) ρ := by simp +contextual [logFrom, lineLog]

theorem fast_eq (i : Fin 5) (h : if i = 4 then c = 0 else tableLog c y z ρ ≠ 2 ^ 18) :
    logFrom true i c y z ρ = lineLog c (y - z) ρ ∧ ∀ mul, times true mul i c y z ρ = times false mul i c y z ρ := by
  split_ifs at h with k
  --> k : i = 4;  h : c = 0
  · simp [logFrom, times, lineLog, funext_iff, h, k]
  --> k : ¬i = 4;  h : tableLog c y z ρ ≠ 2 ^ 18
  · refine ⟨(if_neg k).trans (tabled h).1, fun _ => funext fun _ => ?_⟩
    --> x✝¹ : Dual ℤ → Dual ℤ → Dual ℤ;  x✝ : Dual ℤ
    --> ⊢ times true x✝¹ i c y z ρ x✝ = times false x✝¹ i c y z ρ x✝
    simp only [times, line, linePart, if_neg h]; simp +contextual [k]

@[simp] theorem lineVal_zero : lineVal 0 y z = 1 := rfl

namespace Ok
variable (ok : Ok)
include ok

theorem fix_quot (h : 1 ≤ q ∧ q ≤ 5) (hk : klin r + ringLog q ≤ k) : Fix (quot q r k) (2 ^ 58 * (hq q r / ex k)) 14000 := by
  have f := ok.klin_floor r
  --> f : (if hi r < 128 then 1 / 32 else 0.6369) ≤ ex (klin r) * ↑(max 1 (n2 r))
  have R := ok.fix_rel h r
  --> R : Kern.Fix (rel (↑q) r) (2 ^ 56 * (↑(max 1 (n2 r)) * hq q r)) (if hi r < 128 then 32 else 1000)
  have B : |max 1 (n2 r) * hq q r| ≤ 16 := by simpa [nsq_eq] using Kern.abs_rel_le h.2 r
  have p : 0 < max 1 (n2 r) := by omega
  grw [show klin r ≤ k by unfold ringLog at hk; omega] at f
  --> f : (if hi r < 128 then 1 / 32 else 0.6369) ≤ ex k * ↑(max 1 (n2 r))
  obtain ⟨e, he⟩ := Int.eq_ofNat_of_zero_le (le_max_left 0 (-(k / 256) - 6))
  --> e : ℕ;  he : max 0 (-(k / 256) - 6) = ↑e
  simp only [quot, he]
  --> ⊢ Kern.Fix (256 * clamp (-2 ^ 50) (2 ^ 50) (Kern.fmul (max 0 (scale (unit (Kern.fdiv (min (↑(pow44 (cap (max 1 (n2 r)) (2 ^ 44) 44 ↑e).toNat)) (max 1 (n2 r))) (max 1 (n2 r)))) (-k - 256 * (cap (max 1 (n2 r)) (2 ^ 44) 44 ↑e + 6)))) (rel (↑q) r))) (2 ^ 58 * (hq q r / ex k)) 14000
  generalize max 1 (n2 r) = n at *
  --> n : ℤ;  f : (if hi r < 128 then 1 / 32 else 0.6369) ≤ ex k * ↑n
  --> R : Kern.Fix (rel (↑q) r) (2 ^ 56 * (↑n * hq q r)) (if hi r < 128 then 32 else 1000)
  --> B : |↑n * hq q r| ≤ 16;  p : 0 < n
  --> ⊢ Kern.Fix (256 * clamp (-2 ^ 50) (2 ^ 50) (Kern.fmul (max 0 (scale (unit (Kern.fdiv (min (↑(pow44 (cap n (2 ^ 44) 44 ↑e).toNat)) n) n)) (-k - 256 * (cap n (2 ^ 44) 44 ↑e + 6)))) (rel (↑q) r))) (2 ^ 58 * (hq q r / ex k)) 14000
  obtain ⟨x, hx⟩ : ∃ x, (ex k * n)⁻¹ / 64 = x := ⟨_, rfl⟩
  have E : x ≤ 1 / 2 ∧ (x + 4 / 2 ^ 58) * (if hi r < 128 then 32 else 1000) ≤ 33 := by
    grw [← hx, ← f]; /-> ⊢ (if hi r < 128 then 1 / 32 else 0.6369)⁻¹ / 64 ≤ 1 / 2 ∧ (((if hi r < 128 then 1 / 32 else 0.6369)⁻¹ / 64 + 4 / 2 ^ 58) * if hi r < 128 then 32 else 1000) ≤ 33 -/ split <;> norm_num
  have X : 2 ^ e / n * ex (-k - 256 * (e + 6)) = x := by
    rw [← hx, ex_sub, ex_neg, show ex (256 * (e + 6)) = _ from ex_bits (e + 6)]; /-> ⊢ 2 ^ e / ↑n * ((ex k)⁻¹ / 2 ^ (e + 6)) = (ex k * ↑n)⁻¹ / 64 -/ field
  have l : 2 ^ e ≤ n := by
    obtain rfl | _ := e.eq_zero_or_pos
    --> he : max 0 (-(k / 256) - 6) = ↑0;  X : 2 ^ 0 / ↑n * ex (-k - 256 * (↑0 + 6)) = x  ⊢ 2 ^ 0 ≤ n
    · exact p
    --> h✝ : e > 0
    have := X.trans_le E.1
    --> this : 2 ^ e / ↑n * ex (-k - 256 * (↑e + 6)) ≤ 1 / 2
    grw [← show -256 ≤ -k - 256 * (e + 6) by omega] at this
    --> this : 2 ^ e / ↑n * ex (-256) ≤ 1 / 2
    norm_num [ex, div_le_one, p] at this
    --> this : 2 ^ e ≤ ↑n
    exact_mod_cast this
  rw [show cap n (2 ^ 44) 44 e = e from ite_eq_right_iff.2 fun h => by have := (pow_lt_pow_iff_right₀ one_lt_two).1 (l.trans_lt h); /-> h : n < 2 ^ 44;  this : e < 44  ⊢ min (↑e) 44 = ↑e -/ omega]
  --> ⊢ Kern.Fix (256 * clamp (-2 ^ 50) (2 ^ 50) (Kern.fmul (max 0 (scale (unit (Kern.fdiv (min (↑(pow44 (↑e).toNat)) n) n)) (-k - 256 * (↑e + 6)))) (rel (↑q) r))) (2 ^ 58 * (hq q r / ex k)) 14000
  simp only [Int.toNat_natCast, pow44, Nat.cast_pow, Nat.cast_ofNat, min_eq_left l]
  --> ⊢ Kern.Fix (256 * clamp (-2 ^ 50) (2 ^ 50) (Kern.fmul (max 0 (scale (unit (Kern.fdiv (2 ^ e) n)) (-k - 256 * (↑e + 6)))) (rel (↑q) r))) (2 ^ 58 * (hq q r / ex k)) 14000
  obtain ⟨a, b⟩ := Kern.fix_fdiv (by positivity) l p
  --> a : Kern.Fix (Kern.fdiv (2 ^ e) n) (2 ^ 58 * (↑(2 ^ e) / ↑n)) 1
  --> b : |↑(Kern.fdiv (2 ^ e) n)| ≤ 2 ^ 58 * 1
  have s := scale_err (Kern.fdiv (2 ^ e) n) (l := -k - 256 * (e + 6)) (by omega)
  --> s : |↑(scale (Kern.fdiv (2 ^ e) n) (-k - 256 * (↑e + 6))) - ↑(unit (Kern.fdiv (2 ^ e) n)) * ex (-k - 256 * (↑e + 6))| ≤ 3
  rw [show unit (Kern.fdiv (2 ^ e) n) = Kern.fdiv (2 ^ e) n by clear * - b; norm_cast at b; rw [abs_le] at b; push_cast at b; unfold unit clamp; omega] at s ⊢
  --> s : |↑(scale (Kern.fdiv (2 ^ e) n) (-k - 256 * (↑e + 6))) - ↑(Kern.fdiv (2 ^ e) n) * ex (-k - 256 * (↑e + 6))| ≤ 3
  --> ⊢ Kern.Fix (256 * clamp (-2 ^ 50) (2 ^ 50) (Kern.fmul (max 0 (scale (Kern.fdiv (2 ^ e) n) (-k - 256 * (↑e + 6)))) (rel (↑q) r))) (2 ^ 58 * (hq q r / ex k)) 14000
  replace s := Fix.trans s (y := 2 ^ 58 * x) (f := 1) (by
    --> ⊢ |2 ^ 58 * x - ↑(Kern.fdiv (2 ^ e) n) * ex (-k - 256 * (↑e + 6))| ≤ 1
    grw [← X, ← mul_assoc, ← sub_mul, abs_mul, abs_ex, ex_le_one.2 (by omega), abs_sub_comm]; /-> ⊢ |↑(Kern.fdiv (2 ^ e) n) - 2 ^ 58 * (2 ^ e / ↑n)| * 1 ≤ 1 -/ simpa [Kern.Fix] using a)
  --> s : Kern.Fix (scale (Kern.fdiv (2 ^ e) n) (-k - 256 * (↑e + 6))) (2 ^ 58 * x) (3 + 1)
  generalize scale _ _ = F at s
  --> F : ℤ;  s : Kern.Fix F (2 ^ 58 * x) (3 + 1)
  --> ⊢ Kern.Fix (256 * clamp (-2 ^ 50) (2 ^ 50) (Kern.fmul (max 0 F) (rel (↑q) r))) (2 ^ 58 * (hq q r / ex k)) 14000
  have x0 : 0 ≤ x := hx ▸ by positivity
  have c := (R.fmul (a := max 0 F) (x := x) (e := 4) (X := x + 4 / 2 ^ 58) (Y := 4) (by clear * - s x0; push_cast [Kern.Fix] at *; /-> s : |↑F - 2 ^ 58 * x| ≤ 3 + 1  ⊢ |max 0 ↑F - 2 ^ 58 * x| ≤ 4 ∧ |max 0 ↑F| ≤ 2 ^ 58 * (x + 4 / 2 ^ 58) -/ grind)
    (by grw [abs_mul, B]; norm_num)).mono (y := 2 ^ 50 * (hq q r / ex k)) (by rw [← hx]; field) le_rfl
  --> c : Kern.Fix (Kern.fmul (max 0 F) (rel (↑q) r)) (2 ^ 50 * (hq q r / ex k)) (2 + (((x + 4 / 2 ^ 58) * if hi r < 128 then 32 else 1000) + 4 * 4))
  rw [mul_comm]
  --> ⊢ Kern.Fix (clamp (-2 ^ 50) (2 ^ 50) (Kern.fmul (max 0 F) (rel (↑q) r)) * 256) (2 ^ 58 * (hq q r / ex k)) 14000
  exact ((c.clip (n := 2 ^ 50) (by grw [abs_mul, abs_div, ok.abs_hq_le h, hk]; norm_num)).mul 256).mono (by push_cast; ring) (by grw [E.2]; /-> ⊢ (2 + (33 + 4 * 4)) * |↑256| ≤ 14000 -/ norm_num)

theorem elem_le (h : e < 7) : (elemOf e).eval plane y z = ⟨if e = 6 then 0 else kq (max e 1) y z, if e % 6 = 0 then Jline y z else 0⟩ ∧
    |((elemOf e).eval plane y z).a| ≤ ex (klin (y - z) + ringLog e) ∧ 0 ≤ ringLog e := by
  have := fun h => ok.abs_hq_le (q := max e 1) h (y - z)
  --> this : 1 ≤ max e 1 ∧ max e 1 ≤ 5 → |hq (max e 1) (y - z)| ≤ ex (klin (y - z) + ringLog ↑(max e 1))
  interval_cases e <;> simp_all [elemOf, ringLog]

theorem elem (h : e < 7) : Apx (elem e y z ρ) ((elemOf e).eval plane y z) (klog (y - z) ρ + ringLog e) ρ (14000 + 1) := by
  obtain ⟨a, b, c⟩ := ok.elem_le (y := y) (z := z) h
  --> a : Elem.eval plane y z (elemOf e) = { a := if e = 6 then 0 else kq (max e 1) y z, b := if e % 6 = 0 then Jline y z else 0 }
  --> b : |(Elem.eval plane y z (elemOf e)).a| ≤ ex (klin (y - z) + ringLog ↑e);  c : 0 ≤ ringLog ↑e
  rw [a] at b ⊢
  --> b : |{ a := if e = 6 then 0 else kq (max e 1) y z, b := if e % 6 = 0 then Jline y z else 0 }.a| ≤ ex (klin (y - z) + ringLog ↑e)
  --> ⊢ Apx (Line.elem e y z ρ) { a := if e = 6 then 0 else kq (max e 1) y z, b := if e % 6 = 0 then Jline y z else 0 } (klog (y - z) ρ + ringLog ↑e) ρ (14000 + 1)
  have J : Jline y z = if 0 < hi (y - z) ∧ ((y - z).1 + (y - z).2) % 2 = 0 then 1 else 0 :=
    if_congr (and_congr_left' (by simp [hi, Prod.ext_iff]; omega)) rfl rfl
  refine apx_of_fix ?_ ?_ ?_ <;> dsimp only [Line.elem, nrm] at b ⊢
  --> b : |if e = 6 then 0 else kq (max e 1) y z| ≤ ex (klin (y - z) + ringLog ↑e)
  --> ⊢ |…| + |if e % 6 = 0 then Jline y z else 0| / ex ρ ≤ ex (klog (y - z) ρ + ringLog ↑e)
  · grw [b, J, ex_add, ex_add, klog, ZC.sel]
    --> ⊢ ex (klin (y - z)) * ex (ringLog ↑e) + |if e % 6 = 0 then if 0 < hi (y - z) ∧ ((y - z).1 + (y - z).2) % 2 = 0 then 1 else 0 else 0| / ex ρ ≤ ex (if ((y - z).1 + (y - z).2) % 2 = 0 then withJ (klin (y - z)) ρ else klin (y - z)) * ex (ringLog ↑e)
    split_ifs <;> first | omega | skip
    --> h✝² : e % 6 = 0;  h✝¹ : 0 < hi (y - z) ∧ ((y - z).1 + (y - z).2) % 2 = 0
    --> h✝ : ((y - z).1 + (y - z).2) % 2 = 0
    --> ⊢ ex (klin (y - z)) * ex (ringLog ↑e) + |1| / ex ρ ≤ ex (withJ (klin (y - z)) ρ) * ex (ringLog ↑e)
    · grw [← le_withJ, add_mul, ex_neg]; /-> ⊢ … ≤ ex (klin (y - z)) * ex (ringLog ↑e) + (ex ρ)⁻¹ * ex (ringLog ↑e) -/ simpa
    --> h✝² : e % 6 = 0;  h✝¹ : ¬(0 < hi (y - z) ∧ ((y - z).1 + (y - z).2) % 2 = 0)
    --> h✝ : ((y - z).1 + (y - z).2) % 2 = 0
    --> ⊢ ex (klin (y - z)) * ex (ringLog ↑e) + |0| / ex ρ ≤ ex (withJ (klin (y - z)) ρ) * ex (ringLog ↑e)
    all_goals simp [le_of_max_le_left (max_le_withJ ..)]
  --> b : |if e = 6 then 0 else kq (max e 1) y z| ≤ ex (klin (y - z) + ringLog ↑e)
  --> ⊢ Kern.Fix (if e = 6 then 0 else flip (min ((y.1 + y.2) % 2) ((z.1 + z.2) % 2)) (quot (max (↑e) 1) (y - z) (klog (y - z) ρ + ringLog ↑e))) (2 ^ 58 * ((if e = 6 then 0 else kq (max e 1) y z) / ex (klog (y - z) ρ + ringLog ↑e))) 14000
  · split
    --> h✝ : e = 6  ⊢ Kern.Fix 0 (2 ^ 58 * (0 / ex (klog (y - z) ρ + ringLog ↑e))) 14000
    · simp [Kern.Fix]
    --> h✝ : ¬e = 6
    --> ⊢ Kern.Fix (flip … …) (2 ^ 58 * (kq (max e 1) y z / ex (klog (y - z) ρ + ringLog ↑e))) 14000
    have := ok.fix_quot (q := max e 1) (r := y - z) (k := klog (y - z) ρ + ringLog e) (by omega)
      (add_le_add (klin_le_klog ..).1 (by unfold ringLog; /-> ⊢ (if ↑(max e 1) < 2 ∨ 5 < ↑(max e 1) then 0 else 256 * ↑(max e 1) + 384) ≤ if ↑e < 2 ∨ 5 < ↑e then 0 else 256 * ↑e + 384 -/ omega))
    --> this : Kern.Fix (quot (↑(max e 1)) (y - z) (klog (y - z) ρ + ringLog ↑e)) (2 ^ 58 * (hq (max e 1) (y - z) / ex (klog (y - z) ρ + ringLog ↑e))) 14000
    unfold flip kq
    --> ⊢ Kern.Fix (if min ((y.1 + y.2) % 2) ((z.1 + z.2) % 2) % 2 = 0 then quot (max (↑e) 1) (y - z) (klog (y - z) ρ + ringLog ↑e) else -quot (max (↑e) 1) (y - z) (klog (y - z) ρ + ringLog ↑e)) (2 ^ 58 * ((if (y.1 + y.2) % 2 = 1 ∧ (z.1 + z.2) % 2 = 1 then -hq (max e 1) (y - z) else hq (max e 1) (y - z)) / ex (klog (y - z) ρ + ringLog ↑e))) 14000
    split_ifs
    --> h✝¹ : min ((y.1 + y.2) % 2) ((z.1 + z.2) % 2) % 2 = 0;  h✝ : (y.1 + y.2) % 2 = 1 ∧ (z.1 + z.2) % 2 = 1
    --> ⊢ Kern.Fix (quot (max (↑e) 1) (y - z) (klog (y - z) ρ + ringLog ↑e)) (2 ^ 58 * (-hq (max e 1) (y - z) / ex (klog (y - z) ρ + ringLog ↑e))) 14000
    exacts [by omega, by simpa using this, by simpa [neg_div] using this.mul (-1), by omega]
  --> b : |if e = 6 then 0 else kq (max e 1) y z| ≤ ex (klin (y - z) + ringLog ↑e)
  --> ⊢ Kern.Fix (if e % 6 = 0 then jay (y - z) ρ else 0) (2 ^ 58 * ((if e % 6 = 0 then Jline y z else 0) / (ex (klog (y - z) ρ + ringLog ↑e) * ex ρ))) 1
  · rw [J, jay]
    --> ⊢ Kern.Fix (if e % 6 = 0 then if 0 < hi (y - z) ∧ ((y - z).1 + (y - z).2) % 2 = 0 then lin (-ρ - klog (y - z) ρ) else 0 else 0) (2 ^ 58 * ((if e % 6 = 0 then if 0 < hi (y - z) ∧ ((y - z).1 + (y - z).2) % 2 = 0 then 1 else 0 else 0) / …)) 1
    split_ifs with p q <;> try simp [Kern.Fix]; done
    --> p : e % 6 = 0;  q : 0 < hi (y - z) ∧ ((y - z).1 + (y - z).2) % 2 = 0
    --> ⊢ Kern.Fix (lin (-ρ - klog (y - z) ρ)) (2 ^ 58 * (1 / (ex (klog (y - z) ρ + ringLog ↑e) * ex ρ))) 1
    refine (fix_lin ?_).mono ?_ le_rfl
    --> ⊢ -ρ - klog (y - z) ρ ≤ 0
    · grw [klog, ZC.sel, if_pos q.2, ← max_le_withJ]; /-> ⊢ -ρ - max (klin (y - z)) (-ρ) ≤ 0 -/ omega
    --> ⊢ 2 ^ 58 * (1 / (ex (klog (y - z) ρ + ringLog ↑e) * ex ρ)) = 2 ^ 58 * ex (-ρ - klog (y - z) ρ)
    · rw [ringLog, if_pos (by omega), ex_sub, ex_neg, add_zero]; /-> ⊢ 2 ^ 58 * (1 / (ex (klog (y - z) ρ) * ex ρ)) = 2 ^ 58 * ((ex ρ)⁻¹ / ex (klog (y - z) ρ)) -/ field

theorem slowPart (c : ℤ) (y z : V) (ρ : ℤ) :
    Apx ⟨slowPart 0 c y z ρ, slowPart 1 c y z ρ⟩ (lineVal c y z) (lineLog c (y - z) ρ) ρ (2 ^ 14 * width c) :=
  lineLog_eq ▸ colour_induction c y z ρ (fun v X s m => Apx v X (s + m * klog (y - z) ρ) ρ (2 ^ 14 * m)) (by simpa using Apx.one le_rfl)
    fun e h v X s m k => by convert ((ok.elem h).mul k).mono ?_ using 1; ring; push_cast; /-> ⊢ 14000 + 1 + 2 ^ 14 * ↑m + 6 ≤ 2 ^ 14 * (↑m + 1) -/ linarith

theorem line (c : ℤ) (y z : V) (ρ : ℤ) : Apx (line c y z ρ) (lineVal c y z) (lineLog c (y - z) ρ) ρ (2 ^ 14 * width c) := by
  simp only [Line.line, linePart, tablePart]
  --> ⊢ Apx { a := if tableLog c y z ρ = 2 ^ 18 then Line.slowPart 0 c y z ρ else parts (2 * (place c (y - z) ρ + 21136000 * ((y.1 + y.2) % 2)) + 0).toNat, b := if tableLog c y z ρ = 2 ^ 18 then Line.slowPart 1 c y z ρ else parts (2 * (place c (y - z) ρ + 21136000 * ((y.1 + y.2) % 2)) + 1).toNat } (lineVal c y z) (lineLog c (y - z) ρ) ρ (2 ^ 14 * ↑(width c))
  split_ifs with h
  --> h : tableLog c y z ρ = 2 ^ 18
  --> ⊢ Apx { a := Line.slowPart 0 c y z ρ, b := Line.slowPart 1 c y z ρ } (lineVal c y z) (lineLog c (y - z) ρ) ρ (2 ^ 14 * ↑(width c))
  · exact ok.slowPart ..
  --> h : ¬tableLog c y z ρ = 2 ^ 18
  --> ⊢ Apx { a := …, b := … } (lineVal c y z) (lineLog c (y - z) ρ) ρ (2 ^ 14 * ↑(width c))
  rw [tableLog, ZC.seq] at h
  --> h : ¬logs (place c (y - z) ρ).toNat = 2 ^ 18
  obtain ⟨-, r, σ, e, k⟩ := tabled h
  --> r : V;  σ : ℤ;  e : ∀ (f : ℤ → V → ℤ → ℤ), atPlace f (place c (y - z) ρ) = f c r σ
  --> k : c = 0 ∨ ρ = σ ∧ (y - z = r ∨ y - z = -r)
  have (k : ℤ) (hk : k = 0 ∨ k = 1) (i : ℕ) (hi : i = 2 * (place c (y - z) ρ + 21136000 * ((y.1 + y.2) % 2)) + k) :
      parts i = Line.slowPart k c ((y.1 + y.2) % 2, 0) (((y.1 + y.2) % 2, 0) - r) σ := by
    have := place_lt c (y - z) ρ
    --> this : 0 ≤ place c (y - z) ρ ∧ place c (y - z) ρ < 21136000
    have : i % 2 = k ∧ i / 2 % 21136000 = place c (y - z) ρ ∧ i / 2 / 21136000 = (y.1 + y.2) % 2 := by omega
    simp only [parts, this, h, e, if_false]
  have p := (place_lt c (y - z) ρ).1
  --> p : 0 ≤ place c (y - z) ρ
  rw [this 0 (by simp) _ (by omega), this 1 (by simp) _ (by omega)]
  --> ⊢ Apx { a := Line.slowPart 0 c ((y.1 + y.2) % 2, 0) (((y.1 + y.2) % 2, 0) - r) σ, b := Line.slowPart 1 c ((y.1 + y.2) % 2, 0) (((y.1 + y.2) % 2, 0) - r) σ } (lineVal c y z) (lineLog c (y - z) ρ) ρ (2 ^ 14 * ↑(width c))
  obtain rfl | ⟨rfl, k⟩ := k
  --> h : ¬logs (place 0 (y - z) ρ).toNat = 2 ^ 18
  --> e : ∀ (f : ℤ → V → ℤ → ℤ), atPlace f (place 0 (y - z) ρ) = f 0 r σ
  --> this : ∀ (k : ℤ), k = 0 ∨ k = 1 → ∀ (i : ℕ), ↑i = 2 * (place 0 (y - z) ρ + 21136000 * ((y.1 + y.2) % 2)) + k → parts i = Line.slowPart k 0 ((y.1 + y.2) % 2, 0) (((y.1 + y.2) % 2, 0) - r) σ
  --> p : 0 ≤ place 0 (y - z) ρ
  --> ⊢ Apx { a := Line.slowPart 0 0 ((y.1 + y.2) % 2, 0) (((y.1 + y.2) % 2, 0) - r) σ, b := Line.slowPart 1 0 ((y.1 + y.2) % 2, 0) (((y.1 + y.2) % 2, 0) - r) σ } (lineVal 0 y z) (lineLog 0 (y - z) ρ) ρ (2 ^ 14 * ↑(width 0))
  · simpa [Line.slowPart, mulElem, expo, colourWord, bits, List.range_succ] using ok.slowPart 0 y z ρ
  --> k : y - z = r ∨ y - z = -r;  e : ∀ (f : ℤ → V → ℤ → ℤ), atPlace f (place c (y - z) ρ) = f c r ρ
  --> this : ∀ (k : ℤ), k = 0 ∨ k = 1 → ∀ (i : ℕ), … → parts i = Line.slowPart k c ((y.1 + y.2) % 2, 0) (((y.1 + y.2) % 2, 0) - r) ρ
  --> ⊢ Apx { a := Line.slowPart 0 c ((y.1 + y.2) % 2, 0) (((y.1 + y.2) % 2, 0) - r) ρ, b := Line.slowPart 1 c ((y.1 + y.2) % 2, 0) (((y.1 + y.2) % 2, 0) - r) ρ } (lineVal c y z) (lineLog c (y - z) ρ) ρ (2 ^ 14 * ↑(width c))
  convert ok.slowPart .. using 1
  --> ⊢ lineVal c y z = lineVal c ((y.1 + y.2) % 2, 0) (((y.1 + y.2) % 2, 0) - r)
  · exact lineVal_congr' (by simpa) (by simp)
  --> ⊢ lineLog c (y - z) ρ = lineLog c (((y.1 + y.2) % 2, 0) - (((y.1 + y.2) % 2, 0) - r)) ρ
  · obtain k | k := k <;> simp [k, lineLog_neg]

end Ok

end DP.Line

end
end

section -- Line.Api
/-! Monos, and the last facts about lines. See also `Ok.line` and `keyLog_eq` in Value, and `withJ_le` in Bound. -/

set_option autoImplicit false

noncomputable section

namespace DP.Line
open Finset Alg
open Fock (V)

variable {c k ρ M t : ℤ} {r y z y' z' : V} {x : Fin 5 → V} {v : Dual ℤ} {X : D} {n e : ℝ} {ι : Dual ℤ → Dual ℤ} [Ext]

theorem lineVal_congr (h : y - z = y' - z') (e : (y.1 + y.2) % 2 = (y'.1 + y'.2) % 2) : lineVal c y z = lineVal c y' z' :=
  lineVal_congr' (.inl h) e

theorem lineLog_le (h : klin r ≤ k) : lineLog c r ρ ≤ cst c + width c * withJ k ρ :=
  lineLog_mono ((klog_le 0 (by simpa)).trans_eq (sub_zero _))

theorem monoWidth_nonneg (M : ℤ) : 0 ≤ monoWidth M := sum_nonneg fun _ _ => width_nonneg _

@[simp] theorem quickMonoLog_eq : quickMonoLog false x M z ρ = monoLog x M z ρ := by simp [quickMonoLog, monoLog]

theorem Tabled.eq (h : Tabled x M z ρ) :
    quickMonoLog true x M z ρ = monoLog x M z ρ ∧ ∀ mul v, monoWith (times true mul) x M z ρ v = monoWith (times false mul) x M z ρ v := by
  simp only [Tabled, not_or] at h
  --> h : (¬tableLog (monoColour M 0) (x 0) z ρ = 2 ^ 18 ∧ ¬tableLog (monoColour M 1) (x 1) z ρ = 2 ^ 18 ∧ ¬tableLog (monoColour M 2) (x 2) z ρ = 2 ^ 18 ∧ ¬tableLog (monoColour M 3) (x 3) z ρ = 2 ^ 18) ∧ monoColour M 4 = 0
  have e (i) := fast_eq (c := monoColour M i) (y := x i) (z := z) (ρ := ρ) i (by fin_cases i; /-> ⊢ if (fun i => i) ⟨0, ⋯⟩ = 4 then monoColour M ((fun i => i) ⟨0, ⋯⟩) = 0 else tableLog (monoColour M ((fun i => i) ⟨0, ⋯⟩)) (x ((fun i => i) ⟨0, ⋯⟩)) z ρ ≠ 2 ^ 18 -/ exacts [h.1.1, h.1.2.1, h.1.2.2.1, h.1.2.2.2, h.2])
  --> e : ∀ (i : Fin 5), logFrom true i (monoColour M i) (x i) z ρ = lineLog (monoColour M i) (x i - z) ρ ∧ ∀ (mul : Dual ℤ → Dual ℤ → Dual ℤ), times true mul i (monoColour M i) (x i) z ρ = times false mul i (monoColour M i) (x i) z ρ
  simp [quickMonoLog, monoLog, monoWith, e]

omit [Ext] in
theorem apx_signed (M z) (h : Apx v X t ρ n) : Apx (signed M z v) (Dual.const (Fock.sgn z ^ (bits M 55 4).toNat) * X) t ρ n := by
  have : bits M 55 1 = ((bits M 55 4).toNat % 2 : ℕ) := by unfold bits; /-> ⊢ M / 2 ^ 55 % 2 ^ 1 = ↑((M / 2 ^ 55 % 2 ^ 4).toNat % 2) -/ omega
  rw [pow_eq_pow_mod (n := 2) _ (by simp)]
  --> ⊢ Apx (signed M z v) (Dual.const (Fock.sgn z ^ ((bits M 55 4).toNat % 2)) * X) t ρ n
  simp only [signed, this, Fock.sgn]
  --> ⊢ Apx { a := flip (↑((bits M 55 4).toNat % 2) * ((z.1 + z.2) % 2)) v.a, b := flip (↑((bits M 55 4).toNat % 2) * ((z.1 + z.2) % 2)) v.b } (Dual.const ((if (z.1 + z.2) % 2 = 0 then 1 else -1) ^ ((bits M 55 4).toNat % 2)) * X) t ρ n
  obtain a | a := (z.1 + z.2).emod_two_eq <;> obtain b | b := (bits M 55 4).toNat.mod_two_eq_zero_or_one <;> simp [a, b, flip, h]
  --> a : (z.1 + z.2) % 2 = 1;  b : (bits M 55 4).toNat % 2 = 1  ⊢ Apx { a := -v.a, b := -v.b } (-X) t ρ n
  exact h.neg

/-- `f` multiplies by a line, and adds `e` to the error. `ι` converts its format to 58 bits. -/
def Times (ι : Dual ℤ → Dual ℤ) (f : Fin 5 → ℤ → V → V → ℤ → Dual ℤ → Dual ℤ) (e : ℝ) : Prop := ∀ i c y z {ρ v X t n}, Apx (ι v) X t ρ n →
  Apx (ι (f i c y z ρ v)) (lineVal c y z * X) (lineLog c (y - z) ρ + t) ρ (2 ^ 14 * width c + n + e)

theorem Times.mono {f} (hf : Times ι f e) (hz : ∀ i, x i ≠ z) (h : Apx (ι v) (Dual.const (Fock.sgn z ^ (bits M 55 4).toNat) * X) t ρ n) :
    Apx (ι (monoWith f x M z ρ v)) (monoVal x M z * X) (monoLog x M z ρ + t) ρ (2 ^ 14 * monoWidth M + n + 5 * e) := by
  have p (i) := @hf i (monoColour M i) (x i) z
  --> p : ∀ (i : Fin 5) {ρ : ℤ} {v : Dual ℤ} {X : D} {t : ℤ} {n : ℝ}, Apx (ι v) X t ρ n → Apx (ι (f i (monoColour M i) (x i) z ρ v)) (lineVal (monoColour M i) (x i) z * X) (lineLog (monoColour M i) (x i - z) ρ + t) ρ (2 ^ 14 * ↑(width (monoColour M i)) + n + e)
  convert! p 0 (p 1 (p 2 (p 3 (p 4 h)))) using 1
  --> ⊢ monoVal x M z * X = lineVal (monoColour M 0) (x 0) z * (lineVal (monoColour M 1) (x 1) z * (lineVal (monoColour M 2) (x 2) z * (lineVal (monoColour M 3) (x 3) z * (lineVal (monoColour M 4) (x 4) z * (Dual.const (Fock.sgn z ^ (bits M 55 4).toNat) * X)))))
  · rw [monoVal, if_pos hz, Fin.prod_univ_five]; ring
  --> ⊢ monoLog x M z ρ + t = lineLog (monoColour M 0) (x 0 - z) ρ + (lineLog (monoColour M 1) (x 1 - z) ρ + (lineLog (monoColour M 2) (x 2 - z) ρ + (lineLog (monoColour M 3) (x 3 - z) ρ + (lineLog (monoColour M 4) (x 4 - z) ρ + t))))
  all_goals simp only [monoLog, monoWidth, Fin.sum_univ_five, keyLog_eq, Int.cast_add]; ring

omit [Ext] in
theorem apx_lin (h : k ≤ t) : Apx ⟨lin (k - t), 0⟩ 1 (t - k) ρ (1 + 0) :=
  apx_of_fix (by simpa) ((fix_lin (sub_nonpos.2 h)).mono (by simp [ex_sub]) le_rfl) (by simp [Kern.Fix])

namespace Ok
variable (ok : Ok)
include ok

theorem abs_lineVal_le (h : klin (y - z) ≤ k) :
    |(lineVal c y z).a| ≤ ex (cst c + width c * k) ∧ |(lineVal c y z).b| ≤ width c * ex (cst c + width c * k - k) := by
  refine colour_induction c y z 0 (fun _ X s m => |X.a| ≤ ex (s + m * k) ∧ |X.b| ≤ m * ex (s + m * k - k)) (by simp) ?_
  --> ⊢ ∀ e < 7, ∀ (v : Dual ℤ) (X : D) (s m : ℤ), |X.a| ≤ ex (s + m * k) ∧ |X.b| ≤ ↑m * ex (s + m * k - k) → |(Elem.eval plane y z (elemOf e) * X).a| ≤ ex (ringLog ↑e + s + (m + 1) * k) ∧ |(Elem.eval plane y z (elemOf e) * X).b| ≤ ↑(m + 1) * ex (ringLog ↑e + s + (m + 1) * k - k)
  intro e l _ X s m p
  --> e : ℕ;  l : e < 7;  v✝ : Dual ℤ;  X : D;  s m : ℤ
  --> p : |X.a| ≤ ex (s + m * k) ∧ |X.b| ≤ ↑m * ex (s + m * k - k)
  obtain ⟨q, a, r⟩ := ok.elem_le (y := y) (z := z) l
  --> q : Elem.eval plane y z (elemOf e) = { a := if e = 6 then 0 else Kern.kq (max e 1) y z, b := if e % 6 = 0 then Jline y z else 0 }
  --> a : |(Elem.eval plane y z (elemOf e)).a| ≤ ex (klin (y - z) + ringLog ↑e);  r : 0 ≤ ringLog ↑e
  have b : |((elemOf e).eval plane y z).b| ≤ ex (ringLog e) := by rw [q, Jline]; /-> ⊢ |{ a := if e = 6 then 0 else Kern.kq (max e 1) y z, b := if e % 6 = 0 then if y ≠ z ∧ ((y - z).1 + (y - z).2) % 2 = 0 then 1 else 0 else 0 }.b| ≤ ex (ringLog ↑e) -/ split_ifs <;> simp [r]
  grw [h] at a
  --> a : |(Elem.eval plane y z (elemOf e)).a| ≤ ex (k + ringLog ↑e)
  grw [Dual.mul_a, Dual.mul_b, abs_add_le, abs_mul, abs_mul, abs_mul, a, b, p.1, p.2]
  --> ⊢ ex (k + ringLog ↑e) * ex (s + m * k) ≤ ex (ringLog ↑e + s + (m + 1) * k) ∧ ex (k + ringLog ↑e) * (↑m * ex (s + m * k - k)) + ex (ringLog ↑e) * ex (s + m * k) ≤ …
  constructor <;> apply le_of_eq <;> simp only [add_mul, ex_add, ex_sub, one_mul, push_cast] <;> field

theorem times {mul} (he : 0 ≤ e) (h : ∀ {u v X Y s t ρ n m}, Apx u X s ρ n → Apx (ι v) Y t ρ m → Apx (ι (mul u v)) (X * Y) (s + t) ρ (n + m + e)) :
    Times ι (times false mul) e := by
  intro i c y z ρ v X t n k
  --> i : Fin 5;  c : ℤ;  y z : V;  ρ : ℤ;  v : Dual ℤ;  X : D;  t : ℤ;  n : ℝ;  k : Apx (ι v) X t ρ n
  --> ⊢ Apx (ι (Line.times false mul i c y z ρ v)) (lineVal c y z * X) (lineLog c (y - z) ρ + t) ρ (2 ^ 14 * ↑(width c) + n + e)
  by_cases z : c = 0
  --> z : c = 0
  --> ⊢ Apx (ι (Line.times false mul i c y z✝ ρ v)) (lineVal c y z✝ * X) (lineLog c (y - z✝) ρ + t) ρ (2 ^ 14 * ↑(width c) + n + e)
  · simpa [Line.times, z, lineLog] using k.mono (m := n + e)
  --> z : ¬c = 0
  --> ⊢ Apx (ι (Line.times false mul i c y z✝ ρ v)) (lineVal c y z✝ * X) (lineLog c (y - z✝) ρ + t) ρ (2 ^ 14 * ↑(width c) + n + e)
  · simpa [Line.times, z] using h (ok.line c ..) k

theorem monoVal_le : nrm ρ (monoVal x M z) ≤ ex (monoLog x M z ρ) := by
  rw [monoVal]; split
  --> h✝ : ∀ (i : Fin 5), x i ≠ z
  --> ⊢ nrm ρ (Dual.const (Fock.sgn z ^ (bits M 55 4).toNat) * ∏ i, lineVal (monoColour M i) (x i) z) ≤ ex (monoLog x M z ρ)
  · grw [nrm_mul_le, nrm_prod_le, prod_le_prod (by simp) fun i _ => (ok.line ..).1]
    --> ⊢ nrm ρ (Dual.const (Fock.sgn z ^ (bits M 55 4).toNat)) * ∏ i, ex (lineLog (monoColour M i) (x i - z) ρ) ≤ ex (monoLog x M z ρ)
    simp [monoLog, ex_sum, Fock.sgn, apply_ite abs]
  --> h✝ : ¬∀ (i : Fin 5), x i ≠ z  ⊢ nrm ρ 0 ≤ ex (monoLog x M z ρ)
  · simp

theorem roughMono (hz : ∀ i, x i ≠ z) (h : monoLog x M z ρ ≤ t) : Apx (smooth (roughMono false x M z ρ t)) (monoVal x M z) t ρ (23 * 2 ^ 27) := by
  have : monoWidth M ≤ _ := sum_le_sum fun _ _ => sum_le_sum fun _ _ => (bits_lt ..).le
  --> this : monoWidth M ≤ ∑ i, ∑ i ∈ range 7, 2 ^ 5
  rw [Line.roughMono, quickMonoLog_eq]
  --> ⊢ Apx (smooth (monoWith (Line.times false rmul) x M z ρ (roughen (signed M z { a := lin (monoLog x M z ρ - t), b := 0 })))) (monoVal x M z) t ρ (23 * 2 ^ 27)
  simpa using ((ok.times (by positivity) apx_rmul).mono hz (apx_roughen (apx_signed M z (apx_lin (ρ := ρ) h)))).mono
    (m := 23 * 2 ^ 27) (by grw [this]; /-> ⊢ 2 ^ 14 * ↑(∑ i, ∑ i ∈ range 7, 2 ^ 5) + (1 + 0 + 2 ^ 28) + 5 * 2 ^ 29 ≤ 23 * 2 ^ 27 -/ norm_num)

theorem slowMono (hz : ∀ i, x i ≠ z) (h : monoLog x M z ρ ≤ t) :
    Apx (slowMono x M z ρ t) (monoVal x M z) t ρ (2 ^ 14 * monoWidth M + 31) := by
  simpa only [Line.slowMono, signed, id, mul_one, add_sub_cancel] using (Times.mono (ι := id) (f := fun _ c y z ρ => dmul (Line.line c y z ρ))
    (fun _ c _ _ _ _ _ _ _ => (ok.line c ..).mul) hz (apx_signed M z (apx_lin (ρ := ρ) h))).mono (m := 2 ^ 14 * monoWidth M + 31)

end Ok

end DP.Line

end
end

section -- Geo.Cells
/-! Cell words, the headers of monos, and sampling from cells. -/

set_option autoImplicit false

noncomputable section

namespace DP.Geo
open Finset Line
open Fock (V)

variable {g : Geo} {b h info k q M ρ : ℤ} {z : V} {w : ℕ → ℤ} {s t : Tree}

def digit (j : ℤ) (f : Fin 5 → ℤ) (i : Fin 5) : ℤ := if i < j then clamp 0 195 (f i) else 0

theorem digit_le (j f i) : 0 ≤ digit j f i ∧ digit j f i ≤ 195 := by unfold digit clamp; /-> ⊢ (0 ≤ if ↑↑i < j then max 0 (min 195 (f i)) else 0) ∧ (if ↑↑i < j then max 0 (min 195 (f i)) else 0) ≤ 195 -/ omega

theorem digits_spec (e j f) : (2 ^ 56 * e + digits j f) / 2 ^ 56 = e ∧ ∀ i, bits (digits j f) (digitAt i) 8 = digit j f i := by
  have := digit_le j f
  --> this : ∀ (i : Fin 5), 0 ≤ digit j f i ∧ digit j f i ≤ 195
  simp only [digits, ← digit.eq_1]
  --> ⊢ (2 ^ 56 * e + ∑ x, 2 ^ digitAt x * digit j f x) / 2 ^ 56 = e ∧ ∀ (i : Fin 5), bits (∑ x, 2 ^ digitAt x * digit j f x) (digitAt i) 8 = digit j f i
  simp [Fin.forall_fin_succ, Fin.sum_univ_five, digitAt, bits] at this ⊢
  --> this : (0 ≤ digit j f 0 ∧ digit j f 0 ≤ 195) ∧ (0 ≤ digit j f 1 ∧ digit j f 1 ≤ 195) ∧ (0 ≤ digit j f 2 ∧ digit j f 2 ≤ 195) ∧ (0 ≤ digit j f 3 ∧ digit j f 3 ≤ 195) ∧ 0 ≤ digit j f 4 ∧ digit j f 4 ≤ 195
  --> ⊢ (long)
  and_intros <;> omega

theorem dot_sum {m d : Fin 5 → ℤ} {c e w : ℤ} (hm : ∀ i, 0 ≤ m i) (hd : ∀ i, 0 ≤ d i ∧ d i ≤ 195) (h : ∑ i, m i ≤ 21)
    (hi : info = ∑ i : Fin 5, 2 ^ (24 + 53 * (i / 3) - 12 * i : ℕ) * m i + 2 ^ 46 * c) (hw : w = 2 ^ 56 * e + ∑ i, 2 ^ digitAt i * d i) :
    info / 2 ^ 46 = c ∧ dot info w = ∑ i, m i * d i := by
  have p (i k) := And.intro (mul_nonneg (hm i) (hd k).1) (mul_le_mul_of_nonneg_left (hd k).2 (hm i))
  --> p : ∀ (i k : Fin 5), 0 ≤ m i * d k ∧ m i * d k ≤ m i * 195
  simp [Fin.forall_fin_succ, Fin.sum_univ_five, digitAt] at hm hd h hi hw
  --> hm : 0 ≤ m 0 ∧ 0 ≤ m 1 ∧ 0 ≤ m 2 ∧ 0 ≤ m 3 ∧ 0 ≤ m 4
  --> hd : (0 ≤ d 0 ∧ d 0 ≤ 195) ∧ (0 ≤ d 1 ∧ d 1 ≤ 195) ∧ (0 ≤ d 2 ∧ d 2 ≤ 195) ∧ (0 ≤ d 3 ∧ d 3 ≤ 195) ∧ 0 ≤ d 4 ∧ d 4 ≤ 195
  --> h : m 0 + m 1 + m 2 + m 3 + m 4 ≤ 21
  --> hi : info = 16777216 * m 0 + 4096 * m 1 + m 2 + 2199023255552 * m 3 + 536870912 * m 4 + 70368744177664 * c
  --> hw : w = 72057594037927936 * e + (d 0 + 4096 * d 1 + 16777216 * d 2 + 4294967296 * d 3 + 17592186044416 * d 4)
  have a : w % 2 ^ 32 = d 0 + 2 ^ 12 * d 1 + 2 ^ 24 * d 2 ∧ w / 2 ^ 32 = d 3 + 2 ^ 12 * d 4 + 2 ^ 24 * e := by omega
  have b : info % 2 ^ 29 = m 2 + 2 ^ 12 * m 1 + 2 ^ 24 * m 0 ∧ info / 2 ^ 29 = m 4 + 2 ^ 12 * m 3 + 2 ^ 17 * c := by omega
  have k {x c : ℤ} (a r) (e : x = a + 2 ^ 24 * c + 2 ^ 36 * r) (h : 0 ≤ a ∧ a < 2 ^ 24 ∧ 0 ≤ c ∧ c < 4096) : x / 2 ^ 24 % 4096 = c := by
    clear * - e h; omega
  rw [dot, a.1, a.2, b.1, b.2, Int.add_mul_emod_self_left, Fin.sum_univ_five]
  --> ⊢ info / 2 ^ 46 = c ∧ ((d 0 + 2 ^ 12 * d 1 + 2 ^ 24 * d 2) * (m 2 + 2 ^ 12 * m 1 + 2 ^ 24 * m 0) + (d 3 + 2 ^ 12 * d 4 + 2 ^ 24 * e) * (2 ^ 12 * ((m 4 + 2 ^ 12 * m 3) % 2 ^ 17))) / 2 ^ 24 % 4096 = m 0 * d 0 + m 1 * d 1 + m 2 * d 2 + m 3 * d 3 + m 4 * d 4
  clear a b
  rw [Int.emod_eq_of_lt (b := 2 ^ 17) (by omega) (by omega)]
  --> ⊢ info / 2 ^ 46 = c ∧ (… + (d 3 + 2 ^ 12 * d 4 + 2 ^ 24 * e) * (2 ^ 12 * (m 4 + 2 ^ 12 * m 3))) / 2 ^ 24 % 4096 = …
  refine ⟨by omega, k (m 2 * d 0 + 2 ^ 12 * (m 1 * d 0 + m 2 * d 1 + m 4 * d 3))
    (m 0 * d 1 + m 1 * d 2 + m 3 * d 4 + m 4 * e + 2 ^ 12 * (m 0 * d 2 + m 3 * e)) (by ring) ?_⟩
  --> ⊢ 0 ≤ m 2 * d 0 + 2 ^ 12 * (m 1 * d 0 + m 2 * d 1 + m 4 * d 3) ∧ m 2 * d 0 + 2 ^ 12 * (m 1 * d 0 + m 2 * d 1 + m 4 * d 3) < 2 ^ 24 ∧ 0 ≤ … ∧ m 0 * d 0 + m 1 * d 1 + m 2 * d 2 + m 3 * d 3 + m 4 * d 4 < 4096
  have : _ ∧ _ ∧ _ ∧ _ ∧ _ ∧ _ ∧ _ ∧ _ ∧ _ := ⟨p 2 0, p 1 0, p 2 1, p 4 3, p 0 0, p 1 1, p 2 2, p 3 3, p 4 4⟩
  --> this : (0 ≤ m 2 * d 0 ∧ m 2 * d 0 ≤ m 2 * 195) ∧ (0 ≤ m 1 * d 0 ∧ m 1 * d 0 ≤ m 1 * 195) ∧ (0 ≤ m 2 * d 1 ∧ m 2 * d 1 ≤ m 2 * 195) ∧ (0 ≤ m 4 * d 3 ∧ m 4 * d 3 ≤ m 4 * 195) ∧ (0 ≤ m 0 * d 0 ∧ m 0 * d 0 ≤ m 0 * 195) ∧ (0 ≤ m 1 * d 1 ∧ m 1 * d 1 ≤ m 1 * 195) ∧ (0 ≤ m 2 * d 2 ∧ m 2 * d 2 ≤ m 2 * 195) ∧ (0 ≤ m 3 * d 3 ∧ m 3 * d 3 ≤ m 3 * 195) ∧ 0 ≤ m 4 * d 4 ∧ m 4 * d 4 ≤ m 4 * 195
  omega

theorem dot_nonneg (info w : ℤ) : 0 ≤ dot info w := Int.emod_nonneg _ (by simp)

theorem lg_lt (n : ℤ) : 0 ≤ lg n ∧ lg n < 20000 := by
  have a (m) : lgMant m < 4096 := by rw [lgMant]; exact Nat.mod_lt _ (by simp)
  have k (s m) (h : 0 ≤ s ∧ s ≤ 50) : 0 ≤ lgSmall s m ∧ lgSmall s m < 20000 := by
    simp only [lgSmall]; generalize Int.toNat (_ % _) = i; have := a i; /-> i : ℕ;  this : lgMant i < 4096  ⊢ 0 ≤ 256 * (s + min ((↑(lgMant (m / 1024).toNat) + 255) / 256) 10) + ↑(lgMant i) ∧ 256 * (s + min ((↑(lgMant (m / 1024).toNat) + 255) / 256) 10) + ↑(lgMant i) < 20000 -/ omega
  simp only [lg, List.foldr]
  split_ifs <;> exact k _ _ (by omega)

structure Scans (w : ℕ → ℤ) (info : ℤ) (S : Finset ℤ) (s : ℤ) (find : ℤ → ℤ) : Prop where
  sum : s / 4096 = ∑ k ∈ S, cellWeight info (w k.toNat)
  le : ∀ k ∈ S, s % 4096 ≤ dot info (w k.toNat)
  deals : Deals (·) find S fun k => cellWeight info (w k.toNat)

def Tree.Ok (t : Tree) (w : ℕ → ℤ) (info q : ℤ) : Prop := 0 < t.size ∧ q ∣ t.size ∧
  ∀ i n, 0 ≤ i ∧ i < n ∧ n ≤ 2 ^ 16 → q ∣ n - i → Scans w info (Ico i (min n (i + t.size))) (t.scan info i n) (t.find info i n)

theorem Tree.Ok.append : s.Ok w info q → t.Ok w info q → (s.append t).Ok w info q := by
  intro ⟨p, a, h⟩ ⟨r, b, k⟩
  --> p : 0 < s.size;  a : q ∣ s.size
  --> h : ∀ (i n : ℤ), 0 ≤ i ∧ i < n ∧ n ≤ 2 ^ 16 → q ∣ n - i → Scans w info (Ico i (min n (i + s.size))) (s.scan info i n) (s.find info i n)
  --> r : 0 < t.size;  b : q ∣ t.size
  --> k : ∀ (i n : ℤ), 0 ≤ i ∧ i < n ∧ n ≤ 2 ^ 16 → q ∣ n - i → Scans w info (Ico i (min n (i + t.size))) (t.scan info i n) (t.find info i n)
  refine ⟨add_pos p r, a.add b, fun i n l d => ?_⟩
  --> i n : ℤ;  l : 0 ≤ i ∧ i < n ∧ n ≤ 2 ^ 16;  d : q ∣ n - i
  --> ⊢ Scans w info (Ico i (min n (i + (s.append t).size))) ((s.append t).scan info i n) ((s.append t).find info i n)
  specialize h i n l d
  --> h : Scans w info (Ico i (min n (i + s.size))) (s.scan info i n) (s.find info i n)
  by_cases e : n ≤ i + s.size <;> simp only [Tree.append, e, true_or, false_or, if_true, if_false, ← add_assoc]
  --> e : n ≤ i + s.size
  --> ⊢ Scans w info (Ico i (min n (i + s.size + t.size))) (s.scan info i n) fun q => s.find info i n q
  · convert h using 2; /-> ⊢ min n (i + s.size + t.size) = min n (i + s.size) -/ omega
  --> e : ¬n ≤ i + s.size
  --> ⊢ Scans w info (Ico i (min n (i + s.size + t.size))) (join (s.scan info i n) (t.scan info (i + s.size) n)) fun q => if q < s.scan info i n / 4096 then s.find info i n q else t.find info (i + s.size) n (q - s.scan info i n / 4096)
  specialize k (i + s.size) n (by omega) (sub_sub n .. ▸ d.sub a)
  --> k : Scans w info (Ico (i + s.size) (min n (i + s.size + t.size))) (t.scan info (i + s.size) n) (t.find info (i + s.size) n)
  rw [min_eq_right (by omega)] at h
  --> h : Scans w info (Ico i (i + s.size)) (s.scan info i n) (s.find info i n)
  refine ⟨?_, ?_, h.3.append k.3 h.1 fun _ => by simp only [mem_Ico]; omega⟩ <;>
    rw [← Ico_union_Ico_eq_Ico (b := i + s.size) (by omega) (by omega), join]
  --> ⊢ (4096 * (s.scan info i n / 4096 + t.scan info (i + s.size) n / 4096) + min (s.scan info i n % 4096) (t.scan info (i + s.size) n % 4096)) / 4096 = ∑ k ∈ Ico i (i + s.size) ∪ Ico (i + s.size) (min n (i + s.size + t.size)), cellWeight info (w k.toNat)
  · rw [sum_union (Ico_disjoint_Ico_consecutive ..), ← h.1, ← k.1]; /-> ⊢ … = s.scan info i n / 4096 + t.scan info (i + s.size) n / 4096 -/ omega
  --> ⊢ ∀ k ∈ Ico i (i + s.size) ∪ Ico (i + s.size) (min n (i + s.size + t.size)), (4096 * (s.scan info i n / 4096 + t.scan info (i + s.size) n / 4096) + min (s.scan info i n % 4096) (t.scan info (i + s.size) n % 4096)) % 4096 ≤ dot info (w k.toNat)
  · exact forall_mem_union.2 ⟨fun _ m => (h.2 _ m).trans' (by omega), fun _ m => (k.2 _ m).trans' (by omega)⟩

theorem Tree.Ok.copies (h : t.Ok w info q) (k : ℕ) : (t.copies k).Ok w info q := k.rec h fun _ => h.append

theorem scanGroup_low (h : info / 2 ^ 29 % 2 ^ 17 = 0) : scanGroup w (info % 2 ^ 29) = scanGroup w info := by
  have : dot (info % 2 ^ 29) = dot info := by unfold dot; /-> ⊢ (fun w => (w % 2 ^ 32 * (info % 2 ^ 29 % 2 ^ 29) + w / 2 ^ 32 * (2 ^ 12 * (info % 2 ^ 29 / 2 ^ 29 % 2 ^ 17))) / 2 ^ 24 % 4096) = fun w => (w % 2 ^ 32 * (info % 2 ^ 29) + w / 2 ^ 32 * (2 ^ 12 * (info / 2 ^ 29 % 2 ^ 17))) / 2 ^ 24 % 4096 -/ rw [h, Int.emod_emod, show info % 2 ^ 29 / 2 ^ 29 % 2 ^ 17 = 0 by omega]
  unfold scanGroup cellWeight; /-> ⊢ (fun i => 4096 * ∑ k ∈ range 8, fade (dot (info % 2 ^ 29) (w (i + ↑k).toNat) + w (i + ↑k).toNat / 2 ^ 56).toNat + List.foldr (fun k => min (dot (info % 2 ^ 29) (w (i + ↑k).toNat))) 4095 (List.range 8)) = fun i => 4096 * ∑ k ∈ range 8, fade (dot info (w (i + ↑k).toNat) + w (i + ↑k).toNat / 2 ^ 56).toNat + List.foldr (fun k => min (dot info (w (i + ↑k).toNat))) 4095 (List.range 8) -/ rw [this]

theorem scans_group {i : ℤ} {find} (e : Deals (·) find (Ico i (i + 8)) fun k => cellWeight info (w k.toNat)) :
    Scans w info (Ico i (i + 8)) (scanGroup w info i) find := by
  have m (l : List ℕ) : ∃ m, l.foldr (fun k : ℕ => min (dot info (w (i + k).toNat))) 4095 = m ∧ (0 ≤ m ∧ m < 4096) ∧
      ∀ k ∈ l, m ≤ dot info (w (i + k).toNat) := ⟨_, rfl, by clear * -; /-> l : List ℕ  ⊢ (0 ≤ List.foldr (fun k => min (dot info (w (i + ↑k).toNat))) 4095 l ∧ List.foldr (fun k => min (dot info (w (i + ↑k).toNat))) 4095 l < 4096) ∧ ∀ k ∈ l, List.foldr (fun k => min (dot info (w (i + ↑k).toNat))) 4095 l ≤ dot info (w (i + ↑k).toNat) -/ induction l <;> simp_all [dot_nonneg]⟩
  obtain ⟨m, a, b, k⟩ := m (.range 8)
  --> m : ℤ;  a : List.foldr (fun k => min (dot info (w (i + ↑k).toNat))) 4095 (List.range 8) = m
  --> b : 0 ≤ m ∧ m < 4096;  k : ∀ k ∈ List.range 8, m ≤ dot info (w (i + ↑k).toNat)
  rw [scanGroup, a]
  --> ⊢ Scans w info (Ico i (i + 8)) (4096 * ∑ k ∈ range 8, cellWeight info (w (i + ↑k).toNat) + m) find
  refine ⟨?_, ?_, e⟩ <;> rw [Int.Ico_eq_finset_map]
  --> ⊢ … / 4096 = ∑ k ∈ map (Nat.castEmbedding.trans (addLeftEmbedding i)) (range (i + 8 - i).toNat), cellWeight info (w k.toNat)
  · simp; /-> ⊢ … = ∑ x ∈ range 8, cellWeight info (w (i + ↑x).toNat) -/ omega
  --> ⊢ ∀ k ∈ map (Nat.castEmbedding.trans (addLeftEmbedding i)) (range (i + 8 - i).toNat), … % 4096 ≤ dot info (w k.toNat)
  · simpa [Int.emod_eq_of_lt b.1 b.2] using k

theorem cellTree_ok (w info) : (cellTree w).Ok w info 8 := by
  unfold cellTree
  extract_lets cell
  --> cell : Tree;  three✝ five✝ : ℤ → ℤ → ℤ;  group✝ : Tree
  --> ⊢ (((group✝.copies 3).shared.copies 3).shared.copies 7).Ok w info 8
  have c : cell.Ok w info 1 := ⟨one_pos, one_dvd _, fun i n l _ => by
    --> i n : ℤ;  l : 0 ≤ i ∧ i < n ∧ n ≤ 2 ^ 16;  x✝ : 1 ∣ n - i
    --> ⊢ Scans w info (Ico i (min n (i + cell.size))) (cell.scan info i n) (cell.find info i n)
    rw [show Ico _ _ = {i} by ext; simp [cell]; /-> ⊢ i ≤ a✝ ∧ a✝ < n ∧ a✝ ≤ i ↔ a✝ = i -/ omega]
    --> ⊢ Scans w info {i} (cell.scan info i n) (cell.find info i n)
    exact ⟨by simp [cell], by simp [cell, dot_nonneg], .single (by omega) fun _ => mem_singleton⟩⟩
  have s {t : Tree} (k) (h : t.Ok w info 8) := Tree.Ok.copies (t := t.shared) h k
  --> s : ∀ {t : Tree} (k : ℕ), t.Ok w info 8 → (t.shared.copies k).Ok w info 8
  have g {t : Tree} {scan} (h : t.Ok w info 1) (e : t.size = 8) (k : ∀ i n, scan info i n = scanGroup w info i) :
      Tree.Ok ⟨8, scan, ZC.share fun info i n q => t.find info i (i + 8) q⟩ w info 8 := ⟨by simp, dvd_rfl, fun i n l d => by
    --> t : Tree;  scan : ℤ → ℤ → ℤ → ℤ;  h : t.Ok w info 1;  e : t.size = 8
    --> k : ∀ (i n : ℤ), scan info i n = scanGroup w info i;  i n : ℤ;  l : 0 ≤ i ∧ i < n ∧ n ≤ 2 ^ 16
    --> d : 8 ∣ n - i
    --> ⊢ Scans w info (Ico i (min n (i + { size := 8, scan := scan, find := ZC.share fun info i n q => t.find info i (i + 8) q }.size))) ({ size := 8, scan := scan, find := ZC.share fun info i n q => t.find info i (i + 8) q }.scan info i n) ({ size := 8, scan := scan, find := ZC.share fun info i n q => t.find info i (i + 8) q }.find info i n)
    dsimp only
    --> ⊢ Scans w info (Ico i (min n (i + 8))) (scan info i n) (ZC.share (fun info i n q => t.find info i (i + 8) q) info i n)
    rw [k, min_eq_right (by omega)]
    --> ⊢ Scans w info (Ico i (i + 8)) (scanGroup w info i) …
    exact scans_group (by simpa [e] using (h.2.2 i (i + 8) (by omega) (one_dvd _)).deals)⟩
  have (f : ℤ → ℤ → ℤ) (p : Prop) [Decidable p] (h : p → f (info % 2 ^ 29) = f info) (i) :
      (if p then ZC.share (fun info i => f (info % 2 ^ 29) i) info i else ZC.share (fun info i => f info i) info i) = f info i :=
    ite_eq_right_iff.2 fun k => congrFun (h k) i
  exact s 7 (s 3 ((g (c.copies 7) rfl fun i _ => this _ _ scanGroup_low i).copies 3))

def members (g : Geo) (b k : ℤ) : List V := (g.frame b).cell (g.cellSize b).toNat (k - g.first b).toNat

theorem cellSize_eq (g : Geo) (b : ℤ) : ∃ u : ℕ, g.cellSize b = u ∧ 0 < u ∧ u ≤ (2 ^ 36 : ℤ) := ⟨(g.cellSize b).toNat, by unfold cellSize; /-> ⊢ g.field b 6 % 2 ^ 36 + 1 = ↑(g.field b 6 % 2 ^ 36 + 1).toNat ∧ 0 < (g.field b 6 % 2 ^ 36 + 1).toNat ∧ ↑(g.field b 6 % 2 ^ 36 + 1).toNat ≤ 2 ^ 36 -/ omega⟩

theorem first_spec (g : Geo) (b : ℤ) : 0 ≤ g.first b ∧ 8 ∣ g.stop b - g.first b := by unfold stop first bits; /-> ⊢ 0 ≤ 8 * (g.field b 7 / 2 ^ 0 % 2 ^ 13) ∧ 8 ∣ 8 * (g.field b 7 / 2 ^ 0 % 2 ^ 13) + 8 * (g.field b 7 / 2 ^ 13 % 2 ^ 8) - 8 * (g.field b 7 / 2 ^ 0 % 2 ^ 13) -/ omega

variable [Ext]

theorem dot_eq (hM : monoWidth M ≤ 21) (e j f) : monoInfo M / 2 ^ 46 = ∑ i, cst (monoColour M i) ∧
    dot (monoInfo M) (2 ^ 56 * e + digits j f) = ∑ i, width (monoColour M i) * digit j f i := by
  refine dot_sum (fun _ => width_nonneg _) (digit_le j f) hM ?_ rfl
  --> ⊢ monoInfo M = ∑ i, 2 ^ (24 + 53 * (↑i / 3) - 12 * ↑i) * width (monoColour M i) + 2 ^ 46 * ∑ i, cst (monoColour M i)
  have p (i) (h) := Line.pure (c := monoColour M i) ⟨bits_nonneg .., h⟩
  --> p : ∀ (i : Fin 5), monoColour M i ≤ 20 → width (monoColour M i) = monoColour M i ∧ cst (monoColour M i) = 0
  simp only [monoInfo, fun i => ite_eq_right_iff.2 fun h => (p i h).1.symm, fun i => ite_eq_right_iff.2 fun h => (p i h).2.symm]
  --> ⊢ ∑ x, 2 ^ (24 + 53 * (↑x / 3) - 12 * ↑x) * width (monoColour M x) + 2 ^ 46 * ((∑ x, cst (monoColour M x)) % 2 ^ 16) = ∑ x, 2 ^ (24 + 53 * (↑x / 3) - 12 * ↑x) * width (monoColour M x) + 2 ^ 46 * ∑ x, cst (monoColour M x)
  rw [Int.emod_eq_of_lt (sum_nonneg fun _ _ => (cst_le _).1)]
  --> ⊢ ∑ i, cst (monoColour M i) < 2 ^ 16
  grw [sum_le_sum fun _ _ => (cst_le _).2, ← mul_sum, ← monoWidth, hM]; /-> ⊢ 1664 * 21 < 2 ^ 16 -/ simp

theorem monoLog_le_top (hM : monoWidth M ≤ 21) (d : Fin 5 → ℤ) (h : ∀ i, klog (g.x i - z) ρ ≤ -64 * bits (g.tops b.toNat) (digitAt i) 8 - d i) :
    monoLog g.x M z ρ ≤ g.top b (monoInfo M) - ∑ i, width (monoColour M i) * d i := by
  obtain ⟨f, e⟩ : ∃ f, g.tops b.toNat = digits g.j f := ⟨_, by rw [tops, ZC.memo, ZC.seq]⟩
  have := dot_eq hM 0 g.j f
  --> this : monoInfo M / 2 ^ 46 = ∑ i, cst (monoColour M i) ∧ dot (monoInfo M) (2 ^ 56 * 0 + digits g.j f) = ∑ i, width (monoColour M i) * digit g.j f i
  rw [mul_zero, zero_add] at this
  --> this : … ∧ dot (monoInfo M) (digits g.j f) = …
  simp only [top, e, this, mul_sum, ← sum_sub_distrib, monoLog]
  --> ⊢ ∑ i, keyLog (monoColour M i) (g.x i) z ρ ≤ ∑ x, (cst (monoColour M x) - 64 * (width (monoColour M x) * digit g.j f x) - width (monoColour M x) * d x)
  exact sum_le_sum fun i _ => by grw [keyLog_eq, lineLog_mono (h i), e, (digits_spec 0 ..).2]; /-> i : Fin 5;  x✝ : i ∈ univ  ⊢ cst (monoColour M i) + width (monoColour M i) * (-64 * digit g.j f i - d i) ≤ cst (monoColour M i) - 64 * (width (monoColour M i) * digit g.j f i) - width (monoColour M i) * d i -/ linarith

def Covers (g : Geo) (b w : ℤ) (zs : List V) : Prop := ∃ e j f, w = 2 ^ 56 * e + digits j f ∧ 0 ≤ e ∧ Fits zs.length (g.grain b - 8 * e) ∧
  ∀ z ∈ zs, ∀ i, f i ≤ -klog (g.x i - z) (g.rho b) / 8 - 8 * bits (g.tops b.toNat) (digitAt i) 8

theorem covers_below {zs : List V} {j e : ℤ} {k : V → ℤ} (he : 0 ≤ e) (h : Fits zs.length (g.grain b - 8 * e))
    (l : ∀ z ∈ zs, ∀ x, klog (x - z) (g.rho b) ≤ k x) : g.Covers b (2 ^ 56 * e + g.below j (g.tops b.toNat) k) zs :=
  ⟨e, j, _, rfl, he, h, fun z m i => by have := l z m (g.x i); /-> this : klog (g.x i - z) (g.rho b) ≤ k (g.x i)  ⊢ -k (g.x i) / 8 - 8 * bits (g.tops b.toNat) (digitAt i) 8 ≤ -klog (g.x i - z) (g.rho b) / 8 - 8 * bits (g.tops b.toNat) (digitAt i) 8 -/ omega⟩

namespace Ok
variable (ok : g.Ok)
include ok

theorem klog_le_top (hz : z ∈ g.zone b) (i) : klog (g.x i - z) (g.rho b + g.far z) ≤ -64 * bits (g.tops b.toNat) (digitAt i) 8 - g.far z := by
  simp only [tops, ZC.memo, ZC.seq, show b.toNat % 64 = b by have := hz.1; have := ok.last; omega, digits_spec 0, digit, clamp]
  --> ⊢ … ≤ (-64 * if ↑↑i < g.j then max 0 (min 195 (-withJ (kbar ((g.frame b).gap { o := Rect.around (g.x i) 1, i := Rect.around 0 0 })) (g.rho b) / 64)) else 0) - g.far z
  have k := ok.klin_far hz (ok.x_mem i) (G := ⟨.around (g.x i) 1, .around 0 0⟩) (by coords)
  --> k : klin (z - g.x i) ≤ kbar ((g.frame b).gap { o := Rect.around (g.x i) 1, i := Rect.around 0 0 }) - g.far z
  generalize Frame.gap _ _ = n at k
  --> n : ℤ;  k : klin (z - g.x i) ≤ kbar n - g.far z
  --> ⊢ … ≤ (-64 * if ↑↑i < g.j then max 0 (min 195 (-withJ (kbar n) (g.rho b) / 64)) else 0) - g.far z
  have := withJ_neg (kbar_neg n) (le_trans (by simp) (g.le_rho b))
  --> this : withJ (kbar n) (g.rho b) ≤ 0
  grw [klog_comm, klog_le _ ⟨k, le_rfl, by unfold far; omega⟩]; /-> ⊢ withJ (kbar n) (g.rho b) - g.far z ≤ … -/ omega

theorem covers (hb : 0 ≤ b ∧ b < g.last) (i : ℕ) : g.Covers b (g.cell b i) ((g.frame b).cell (g.cellSize b).toNat i) := by
  have l := (ok.check hb).2.2.2.2.2.2.2.1
  --> l : lgCount (g.cellSize b) ≤ g.grain b
  obtain ⟨u, e, p, q⟩ := g.cellSize_eq b
  --> u : ℕ;  e : g.cellSize b = ↑u;  p : 0 < u;  q : ↑u ≤ 2 ^ 36
  have nil : g.Covers b (2 ^ 56 * 255 + digits 5 fun _ => 195) [] := ⟨_, _, _, rfl, by simp [Fits]⟩
  --> nil : g.Covers b (2 ^ 56 * 255 + digits 5 fun x => 195) []
  simp only [cell, e, ZC.seq, ZC.share, locate_eq p, Int.toNat_natCast, pointCell, sliceCell]
  split
  --> h✝ : ↑u = 1
  --> ⊢ g.Covers b (if g.ptWord b ↑i < 2 ^ 40 then g.below (max g.j 3) (g.tops b.toNat) fun x => logs (place 1 (x - ofWord (g.ptWord b ↑i)) (g.rho b)).toNat else 2 ^ 56 * 255 + digits 5 fun x => 195) ((g.frame b).cell u i)
  · obtain rfl : u = 1 := by omega
    --> ⊢ g.Covers b … ((g.frame b).cell 1 i)
    rw [show g.ptWord b i = wordAt ((g.frame b).cell 1 i) 0 by simp [← Frame.slotWord_eq, ptWord_eq, Frame.slotWord, Frame.ptWord]]
    --> ⊢ g.Covers b (if wordAt ((g.frame b).cell 1 i) 0 < 2 ^ 40 then g.below (max g.j 3) (g.tops b.toNat) fun x => logs (place 1 (x - ofWord (wordAt ((g.frame b).cell 1 i) 0)) (g.rho b)).toNat else …) ((g.frame b).cell 1 i)
    obtain h | h := Nat.le_one_iff_eq_zero_or_eq_one.1 (show ((g.frame b).cell 1 i).length ≤ 1 from List.length_take_le ..)
    --> h : ((g.frame b).cell 1 i).length = 0
    · rwa [List.eq_nil_of_length_eq_zero h, if_neg (by simp)]
    --> h : ((g.frame b).cell 1 i).length = 1
    obtain ⟨z, h⟩ := List.length_eq_one_iff.1 h
    --> z : V;  h : (g.frame b).cell 1 i = [z]
    rw [h, show wordAt [z] 0 = toWord z from rfl, if_pos (toWord_lt z).2, ok.ofWord_eq hb (Frame.has_of_cell p (i := i) (by simp [h])),
      ← zero_add (below ..)]
    --> ⊢ g.Covers b (0 + g.below (max g.j 3) (g.tops b.toNat) fun x => logs (place 1 (x - z) (g.rho b)).toNat) [z]
    refine covers_below le_rfl (fits_lgCount (b := 1) (by simpa [e] using l)) (List.forall_mem_singleton.2 fun x => ?_)
    --> x : V  ⊢ klog (x - z) (g.rho b) ≤ logs (place 1 (x - z) (g.rho b)).toNat
    by_cases k : logs (place 1 (x - z) (g.rho b)).toNat = 2 ^ 18
    --> k : logs (place 1 (x - z) (g.rho b)).toNat = 2 ^ 18
    · linarith [klog_neg (x - z) (le_trans (by simp) (g.le_rho b))]
    --> k : ¬logs (place 1 (x - z) (g.rho b)).toNat = 2 ^ 18
    · simp [(tabled k).1, lineLog, Line.pure]
  --> h✝ : ¬↑u = 1  ⊢ (long)
  rw [Frame.cell]
  rcases cellOf .. with ⟨R, i⟩
  --> R : Rect
  --> ⊢ g.Covers b (if (R, i).1.area ≤ ↑u * ↑(R, i).2 then 2 ^ 56 * 255 + digits 5 fun x => 195 else 2 ^ 56 * clamp 0 255 ((g.grain b - lgCount (min (↑u) ((R, i).1.area - ↑u * ↑(R, i).2))) / 8) + g.below g.j (g.tops b.toNat) fun x => ((R, i).1.slice (↑u * ↑(R, i).2) (↑u * ↑(R, i).2 + ↑u - 1)).envelope x (g.rho b)) (Rect.chunk u (R, i))
  have n : (Rect.chunk u (R, i)).length = min u (#R.pts - u * i) := by simp [Rect.chunk]
  have := Nat.cast_mul (α := ℤ) u i
  --> this : ↑(u * i) = ↑u * ↑i
  simp only [R.area_eq]; split
  --> h✝ : ↑(#R.pts) ≤ ↑u * ↑i  ⊢ g.Covers b (2 ^ 56 * 255 + digits 5 fun x => 195) (Rect.chunk u (R, i))
  · rwa [List.eq_nil_of_length_eq_zero (n.trans (by omega))]
  --> h✝ : ¬↑(#R.pts) ≤ ↑u * ↑i
  --> ⊢ g.Covers b (2 ^ 56 * clamp 0 255 ((g.grain b - lgCount (min (↑u) (↑(#R.pts) - ↑u * ↑i))) / 8) + g.below g.j (g.tops b.toNat) fun x => (R.slice (↑u * ↑i) (↑u * ↑i + ↑u - 1)).envelope x (g.rho b)) (Rect.chunk u (R, i))
  rw [show min (u : ℤ) _ = (Rect.chunk u (R, i)).length by omega, clamp]
  --> ⊢ g.Covers b (2 ^ 56 * max 0 (min 255 ((g.grain b - lgCount ↑(Rect.chunk u (R, i)).length) / 8)) + …) (Rect.chunk u (R, i))
  refine covers_below le_sup_left ?_ fun z m x => ?_
  --> ⊢ Fits (↑(Rect.chunk u (R, i)).length) (g.grain b - 8 * …)
  · by_cases lgCount (Rect.chunk u (R, i)).length ≤ g.grain b
    --> h✝ : lgCount ↑(Rect.chunk u (R, i)).length ≤ g.grain b
    exacts [fits_lgCount ⟨le_rfl, by omega⟩, fits_lgCount (b := g.cellSize b) (by omega)]
  --> z : V;  m : z ∈ Rect.chunk u (R, i);  x : V
  --> ⊢ klog (x - z) (g.rho b) ≤ (R.slice (↑u * ↑i) (↑u * ↑i + ↑u - 1)).envelope x (g.rho b)
  · have := ok.line.klin_le (Rect.gap_le (Rect.slice_has m) (show (Rect.around x 1).Has x by coords))
    --> this : klin (z - x) ≤ kbar ((R.slice (↑u * ↑i) (↑u * ↑i + ↑u - 1)).gap (Rect.around x 1))
    exact (klog_le 0 (by simpa [klin_comm x])).trans_eq (sub_zero _)

theorem cell_spec (hM : monoWidth M ≤ 21) (hb : 0 ≤ b ∧ b < g.last) (hk : k ∈ Ico (g.first b) (g.stop b)) {w : ℤ} (hw : g.cells k.toNat = w) :
    (∀ t, ex (t - 8 * dot (monoInfo M) w + (g.grain b - 8 * (w / 2 ^ 56))) ≤ ex (t + g.grain b - 9216) * cellWeight (monoInfo M) w) ∧
    Fits (g.members b k).length (g.grain b - 8 * (w / 2 ^ 56)) ∧
    ∀ z ∈ g.members b k, z ∈ g.zone b ∧ monoLog g.x M z (g.rho b) ≤ g.top b (monoInfo M) - 8 * dot (monoInfo M) w := by
  obtain ⟨e, j, f, hw, p, l, s⟩ : g.Covers b w (g.members b k) := by
    obtain ⟨_, o⟩ := (ok.check hb).2.2.2.2.2.2.2.2.2.2
    --> left✝ : g.stop b ≤ min (g.first b + 1024) (2 ^ 16)
    --> o : All ((g.stop b - g.first b) / 8) fun k => g.owner (g.first b / 8 + k).toNat = b
    have := g.first_spec b
    --> this : 0 ≤ g.first b ∧ 8 ∣ g.stop b - g.first b
    rw [mem_Ico] at hk
    --> hk : g.first b ≤ k ∧ k < g.stop b
    have o := o.at ((k - g.first b) / 8)
    --> o : g.owner (g.first b / 8 + (k - g.first b) / 8).toNat = b
    rw [show Int.toNat _ = k.toNat / 8 by unfold first; omega] at o
    --> o : g.owner (k.toNat / 8) = b
    simp only [← hw, cells, ZC.memo, o, show k.toNat % 2 ^ 16 = k by omega, ← Int.toNat_eq_max]
    --> ⊢ g.Covers b (g.cell b ↑(k - g.first b).toNat) (g.members b k)
    exact ok.covers hb _
  have d := dot_nonneg (monoInfo M) w
  --> d : 0 ≤ dot (monoInfo M) w
  rw [cellWeight, show w / 2 ^ 56 = e from hw ▸ (digits_spec ..).1, fade]
  --> ⊢ (∀ (t : ℤ), ex (t - 8 * dot (monoInfo M) w + (g.grain b - 8 * e)) ≤ ex (t + g.grain b - 9216) * ↑(weigh (-8 * ↑(dot (monoInfo M) w + e).toNat))) ∧ Fits (↑(g.members b k).length) (g.grain b - 8 * e) ∧ …
  refine ⟨fun t => (ex_mono (by omega)).trans (le_weigh (by omega)), l, fun z m => ?_⟩
  --> z : V;  m : z ∈ g.members b k
  have hz := (ok.mem_zone hb).2 (Frame.has_of_cell (by unfold cellSize; omega) m)
  --> hz : z ∈ g.zone b
  refine ⟨hz, (monoLog_le_top (b := b) hM (8 * digit j f ·) fun i => ?_).trans_eq (by simp only [hw, dot_eq hM e j f, mul_sum, mul_left_comm])⟩
  --> i : Fin 5  ⊢ klog (g.x i - z) (g.rho b) ≤ -64 * bits (g.tops b.toNat) (digitAt i) 8 - 8 * digit j f i
  have t := ok.klog_le_top hz i
  --> t : klog (g.x i - z) (g.rho b + g.far z) ≤ -64 * bits (g.tops b.toNat) (digitAt i) 8 - g.far z
  have := s z m i
  --> this : f i ≤ -klog (g.x i - z) (g.rho b) / 8 - 8 * bits (g.tops b.toNat) (digitAt i) 8
  rw [(ok.inside hz hb.2).1, add_zero] at t
  --> t : klog (g.x i - z) (g.rho b) ≤ -64 * bits (g.tops b.toNat) (digitAt i) 8 - 0
  rw [digit, clamp]; /-> ⊢ klog (g.x i - z) (g.rho b) ≤ … - 8 * if ↑↑i < j then max 0 (min 195 (f i)) else 0 -/ omega

theorem sum_members {M : Type} [AddCommMonoid M] (hb : 0 ≤ b ∧ b < g.last) (f : V → M) :
    ∑ k ∈ Ico (g.first b) (g.stop b), ((g.members b k).map f).sum = ∑ z ∈ (g.frame b).pts, f z := by
  have := (ok.check hb).2.2.2.2.2.2.2.2.1
  --> this : g.first b + (g.frame b).cells (g.cellSize b) ≤ g.stop b
  obtain ⟨u, e, p, -⟩ := g.cellSize_eq b
  --> u : ℕ;  e : g.cellSize b = ↑u;  p : 0 < u
  simpa [Int.Ico_eq_finset_map, members, e] using Frame.sum_cells p (by rw [← e]; omega) f

theorem header (hb : 0 ≤ b ∧ b < g.last) (e : h = g.mono info b) :
    ∃ s, Scans g.cells info (Ico (g.first b) (g.stop b)) s ((cellTree g.cells).find info (g.first b) (g.stop b)) ∧
      h / 2 ^ 16 = g.top b info - 8 * (s % 4096) ∧ (1 ≤ s / 4096 ∧ s / 4096 ≤ 2 ^ 46 + 1024) ∧
      (s / 4096 : ℤ) ≤ ex (h % 2 ^ 16 - 8 * (s % 4096) - g.grain b + 9215) := by
  obtain ⟨_, _, -⟩ := (ok.check hb).2.2.2.2.2.2.2.2.2
  --> left✝¹ : g.first b < g.stop b;  left✝ : g.stop b ≤ min (g.first b + 1024) (2 ^ 16)
  have := g.first_spec b
  --> this : 0 ≤ g.first b ∧ 8 ∣ g.stop b - g.first b
  have k := (cellTree_ok g.cells info).2.2 _ _ (by omega) this.2
  --> k : Scans g.cells info (Ico (g.first b) (min (g.stop b) (g.first b + (cellTree g.cells).size))) ((cellTree g.cells).scan info (g.first b) (g.stop b)) ((cellTree g.cells).find info (g.first b) (g.stop b))
  rw [show (cellTree _).size = 1024 from rfl, min_eq_left (by omega)] at k
  --> k : Scans g.cells info (Ico (g.first b) (g.stop b)) … …
  simp only [mono, ZC.share, hb.2.ne, if_false] at e
  --> e : h = 2 ^ 16 * g.top b info + (max (lg ((cellTree g.cells).scan info (g.first b) (g.stop b) / 4096) - 9215 + g.grain b + 8 * ((cellTree g.cells).scan info (g.first b) (g.stop b) % 4096)) 0 - 2 ^ 19 * ((cellTree g.cells).scan info (g.first b) (g.stop b) % 4096))
  generalize Tree.scan _ _ _ _ = s at k e
  --> s : ℤ
  --> k : Scans g.cells info (Ico (g.first b) (g.stop b)) s ((cellTree g.cells).find info (g.first b) (g.stop b))
  --> e : h = 2 ^ 16 * g.top b info + (max (lg (s / 4096) - 9215 + g.grain b + 8 * (s % 4096)) 0 - 2 ^ 19 * (s % 4096))
  have p := k.sum.trans_ge (card_nsmul_le_sum _ _ _ fun _ _ => (weigh_le _).1)
  --> p : #(Ico (g.first b) (g.stop b)) • 1 ≤ s / 4096
  have q := k.sum.trans_le (sum_le_card_nsmul _ _ _ fun _ _ => (weigh_le _).2)
  --> q : s / 4096 ≤ #(Ico (g.first b) (g.stop b)) • (2 ^ 36 + 1)
  rw [Int.card_Ico, nsmul_eq_mul] at p q
  --> p : ↑(g.stop b - g.first b).toNat * 1 ≤ s / 4096
  --> q : s / 4096 ≤ ↑(g.stop b - g.first b).toNat * (2 ^ 36 + 1)
  have := lg_lt (s / 4096)
  --> this : 0 ≤ lg (s / 4096) ∧ lg (s / 4096) < 20000
  have : g.grain b < 2 ^ 14 := bits_lt ..
  generalize n : max _ (0 : ℤ) = N at e
  --> N : ℤ;  n : max (lg (s / 4096) - 9215 + g.grain b + 8 * (s % 4096)) 0 = N
  --> e : h = 2 ^ 16 * g.top b info + (N - 2 ^ 19 * (s % 4096))
  have : 0 ≤ N ∧ N < 2 ^ 16 := by omega
  have : h / 2 ^ 16 = g.top b info - 8 * (s % 4096) := by clear * - e this; omega
  exact ⟨s, k, this, by omega, (le_lg (by omega)).trans (ex_mono (by omega))⟩

theorem monoLog_le (hM : monoWidth M ≤ 21) (hz : z ∈ g.zone b) :
    monoLog g.x M z (g.rho b + g.far z) ≤ g.mono (monoInfo M) b / 2 ^ 16 - monoWidth M * g.far z := by
  obtain rfl | l := hz.1.2.eq_or_lt
  --> hz : z ∈ g.zone g.last
  --> ⊢ monoLog g.x M z (g.rho g.last + g.far z) ≤ g.mono (monoInfo M) g.last / 2 ^ 16 - monoWidth M * g.far z
  · have := lg_lt (64 * g.H ^ 2)
    --> this : 0 ≤ lg (64 * g.H ^ 2) ∧ lg (64 * g.H ^ 2) < 20000
    grw [monoLog_le_top hM _ (ok.klog_le_top hz), ← sum_mul, ← monoWidth]
    --> ⊢ g.top g.last (monoInfo M) - monoWidth M * g.far z ≤ …
    simp only [mono, ZC.share, if_true]; /-> ⊢ … ≤ (2 ^ 16 * g.top g.last (monoInfo M) + (lg (64 * g.H ^ 2) + 109)) / 2 ^ 16 - monoWidth M * g.far z -/ omega
  --> l : b < g.last
  have hb := And.intro hz.1.1 l
  --> hb : 0 ≤ b ∧ b < g.last
  obtain ⟨s, k, e, -⟩ := ok.header (info := monoInfo M) hb rfl
  --> s : ℤ
  --> k : Scans g.cells (monoInfo M) (Ico (g.first b) (g.stop b)) s ((cellTree g.cells).find (monoInfo M) (g.first b) (g.stop b))
  --> e : g.mono (monoInfo M) b / 2 ^ 16 = g.top b (monoInfo M) - 8 * (s % 4096)
  rw [(ok.inside hz l).1, add_zero, mul_zero, sub_zero, ← sub_nonpos, ← Int.toNat_eq_zero, e]
  --> ⊢ (monoLog g.x M z (g.rho b) - (g.top b (monoInfo M) - 8 * (s % 4096))).toNat = 0
  rw [ok.mem_zone hb, ← Frame.mem_pts] at hz
  --> hz : z ∈ (g.frame b).pts
  revert z
  --> ⊢ ∀ {z : V}, z ∈ (g.frame b).pts → …
  rw [← sum_eq_zero_iff, ← ok.sum_members hb]
  --> ⊢ ∑ k ∈ Ico (g.first b) (g.stop b), (List.map (fun i => (monoLog g.x M i (g.rho b) - …).toNat) (g.members b k)).sum = 0
  exact sum_eq_zero fun i m => List.sum_eq_zero (List.forall_mem_map.2 fun z h => Int.toNat_eq_zero.2
    (by linarith [k.le i m, (ok.cell_spec hM hb m rfl).2.2 z h]))

theorem sum_monoLog_le (hM : monoWidth M ≤ 21) (hb : 0 ≤ b ∧ b < g.last) :
    ∑ i ∈ range (g.size b).toNat, ex (monoLog g.x M (g.pt b i) (g.rho b)) ≤
      ex (g.mono (monoInfo M) b / 2 ^ 16 + g.mono (monoInfo M) b % 2 ^ 16) := by
  obtain ⟨s, k, e, -, l⟩ := ok.header (info := monoInfo M) hb rfl
  --> s : ℤ
  --> k : Scans g.cells (monoInfo M) (Ico (g.first b) (g.stop b)) s ((cellTree g.cells).find (monoInfo M) (g.first b) (g.stop b))
  --> e : g.mono (monoInfo M) b / 2 ^ 16 = g.top b (monoInfo M) - 8 * (s % 4096)
  --> l : ↑(s / 4096) ≤ ex (g.mono (monoInfo M) b % 2 ^ 16 - 8 * (s % 4096) - g.grain b + 9215)
  trans ex (g.top b (monoInfo M) + g.grain b - 9216) * (s / 4096 : ℤ); swap
  --> ⊢ ex (g.top b (monoInfo M) + g.grain b - 9216) * ↑(s / 4096) ≤ …
  · grw [l, ← ex_add]; /-> ⊢ ex (g.top b (monoInfo M) + g.grain b - 9216 + (g.mono (monoInfo M) b % 2 ^ 16 - 8 * (s % 4096) - g.grain b + 9215)) ≤ … -/ exact ex_mono (by omega)
  --> ⊢ … ≤ ex (g.top b (monoInfo M) + g.grain b - 9216) * ↑(s / 4096)
  rw [ok.sum_pt hb fun z => ex (monoLog g.x M z _), ← ok.sum_members hb, k.sum, Int.cast_sum, mul_sum]
  --> ⊢ ∑ k ∈ Ico (g.first b) (g.stop b), (List.map (fun z => ex (monoLog g.x M z (g.rho b))) (g.members b k)).sum ≤ ∑ i ∈ Ico (g.first b) (g.stop b), … * ↑(cellWeight (monoInfo M) (g.cells i.toNat))
  gcongr with i m
  --> i : ℤ;  m : i ∈ Ico (g.first b) (g.stop b)  ⊢ (List.map … (g.members b i)).sum ≤ …
  obtain ⟨p, q, r⟩ := ok.cell_spec hM hb m rfl
  --> p : ∀ (t : ℤ), ex (t - 8 * dot (monoInfo M) (g.cells i.toNat) + (g.grain b - 8 * (g.cells i.toNat / 2 ^ 56))) ≤ ex (t + g.grain b - 9216) * ↑(cellWeight (monoInfo M) (g.cells i.toNat))
  --> q : Fits (↑(g.members b i).length) (g.grain b - 8 * (g.cells i.toNat / 2 ^ 56))
  --> r : ∀ z ∈ g.members b i, z ∈ g.zone b ∧ monoLog g.x M z (g.rho b) ≤ g.top b (monoInfo M) - 8 * dot (monoInfo M) (g.cells i.toNat)
  grw [← p, ex_add, ← q.le, List.sum_le_card_nsmul _ _ (List.forall_mem_map.2 fun z h => ex_mono (r z h).2)]
  --> ⊢ ….length • ex (g.top b (monoInfo M) - 8 * dot (monoInfo M) (g.cells i.toNat)) ≤ ex (g.top b (monoInfo M) - 8 * dot (monoInfo M) (g.cells i.toNat)) * ↑↑(g.members b i).length
  simp [mul_comm]

theorem sampleCells {C : Cont} {h : Hop} {f : V → D} {n T : ℤ} (hA : 18 ∈ C.A) (hM : monoWidth h.M ≤ 21) (hb : 0 ≤ h.b ∧ h.b < g.last)
    (hi : h.info = monoInfo h.M) (hdr : h.hdr = g.mono (monoInfo h.M) h.b)
    (c : ∀ z ∈ g.zone h.b, ∀ l, monoLog g.x h.M z (g.rho h.b) - h.hdr / 2 ^ 16 - T ≤ l → Code C (emit n h.y z l) (f z) l) :
    Lay C (g.sampleCells h n T) (2 ^ 56 * ex (h.hdr % 2 ^ 16 - T - 1) + (2 ^ 46 + 1024)) (∑ z ∈ (g.frame h.b).pts, f z) := by
  obtain ⟨s, k, e, p, l⟩ := ok.header hb hdr
  --> s : ℤ
  --> k : Scans g.cells (monoInfo h.M) (Ico (g.first h.b) (g.stop h.b)) s ((cellTree g.cells).find (monoInfo h.M) (g.first h.b) (g.stop h.b))
  --> e : h.hdr / 2 ^ 16 = g.top h.b (monoInfo h.M) - 8 * (s % 4096)
  --> p : 1 ≤ s / 4096 ∧ s / 4096 ≤ 2 ^ 46 + 1024
  --> l : ↑(s / 4096) ≤ ex (h.hdr % 2 ^ 16 - 8 * (s % 4096) - g.grain h.b + 9215)
  rw [← ok.sum_members hb]
  --> ⊢ Lay C (g.sampleCells h n T) … (∑ k ∈ Ico (g.first h.b) (g.stop h.b), (List.map f (g.members h.b k)).sum)
  have same (l L r d k) (out : ℤ → ℤ) : let x := piece l L r d fun e => out ((g.frame h.b).slotWord (g.cellSize h.b) k e)
      (if L = 0 ∧ g.cellSize h.b = 1 then accept l r (out (g.pointWord h.b k)) else x) = x :=
    ite_eq_right_iff.2 fun e => by simp [e, piece, pointWord, ptWord_eq, Frame.slotWord, Frame.ptWord]
  unfold Geo.sampleCells
  simp only [hi, fun l L r d k => same l L r d k fun s => if s < 2 ^ 40 then emit n h.y (ofWord s) l else wZero]
  refine (k.deals.region k.sum (by omega) (l.trans (ex_mono (by omega))) fun i m => ?_).mono (add_le_add le_rfl (mod_cast p.2))
  --> i : ℤ;  m : i ∈ Ico (g.first h.b) (g.stop h.b)  ⊢ (long)
  obtain ⟨p, q, r⟩ := ok.cell_spec hM hb m rfl
  --> p : ∀ (t : ℤ), ex (t - 8 * dot (monoInfo h.M) (g.cells i.toNat) + (g.grain h.b - 8 * (g.cells i.toNat / 2 ^ 56))) ≤ ex (t + g.grain h.b - 9216) * ↑(cellWeight (monoInfo h.M) (g.cells i.toNat))
  --> q : Fits (↑(g.members h.b i).length) (g.grain h.b - 8 * (g.cells i.toNat / 2 ^ 56))
  --> r : ∀ z ∈ g.members h.b i, z ∈ g.zone h.b ∧ monoLog g.x h.M z (g.rho h.b) ≤ g.top h.b (monoInfo h.M) - 8 * dot (monoInfo h.M) (g.cells i.toNat)
  --> ⊢ (long)
  generalize ht : g.top _ _ - _ - T = t, g.cells _ = w at p q r ⊢
  --> t w : ℤ;  ht : g.top h.b (monoInfo h.M) - h.hdr / 2 ^ 16 - T = t
  --> p : ∀ (t : ℤ), ex (t - 8 * dot (monoInfo h.M) w + (g.grain h.b - 8 * (w / 2 ^ 56))) ≤ ex (t + g.grain h.b - 9216) * ↑(cellWeight (monoInfo h.M) w)
  --> q : Fits (↑(g.members h.b i).length) (g.grain h.b - 8 * (w / 2 ^ 56))
  --> r : ∀ z ∈ g.members h.b i, z ∈ g.zone h.b ∧ monoLog g.x h.M z (g.rho h.b) ≤ g.top h.b (monoInfo h.M) - 8 * dot (monoInfo h.M) w
  --> ⊢ (long)
  refine (Lay.piece (slot := fun s => if s < 2 ^ 40 then emit n h.y (ofWord s) (t - 8 * dot (monoInfo h.M) w) else wZero)
    hA (fun j => ?_) q (if_neg (lt_irrefl _)) fun z m => ?_).mono (by grw [p, mul_assoc])
  --> j : ℕ
  --> ⊢ (g.frame h.b).slotWord (g.cellSize h.b) (max (i - g.first h.b) 0) ↑j = wordAt (g.members h.b i) j
  · obtain ⟨u, e, p, -⟩ := g.cellSize_eq h.b
    --> u : ℕ;  e : g.cellSize h.b = ↑u;  p : 0 < u
    rw [members, e, ← Int.toNat_eq_max, Frame.slotWord_eq _ p, Int.toNat_natCast]
  --> z : V;  m : z ∈ g.members h.b i
  --> ⊢ Code C (if toWord z < 2 ^ 40 then emit n h.y (ofWord (toWord z)) (t - 8 * dot (monoInfo h.M) w) else wZero) (f z) (t - 8 * dot (monoInfo h.M) w)
  obtain ⟨a, b⟩ := r z m
  --> a : z ∈ g.zone h.b
  --> b : monoLog g.x h.M z (g.rho h.b) ≤ g.top h.b (monoInfo h.M) - 8 * dot (monoInfo h.M) w
  rw [if_pos (toWord_lt z).2, ok.ofWord_eq hb ((ok.mem_zone hb).1 a)]
  --> ⊢ Code C (emit n h.y z (t - 8 * dot (monoInfo h.M) w)) (f z) (t - 8 * dot (monoInfo h.M) w)
  exact c z a _ (by omega)

end Ok

end DP.Geo

end
end

section -- Geo.Pairs
/-! Pair words bound the line from a point of one zone to the points of another. -/

set_option autoImplicit false

noncomputable section

namespace DP.Geo
open Finset Line
open Fock (V)

variable {g : Geo} {a b c l m n o p s t N W X ρ κ θ : ℤ} {y z : V} {S : Split}

theorem soft_spec (i : ℤ) : max (4 * i - 2048) 0 ≤ soft i.toNat ∧ ex (4 * i - 2048) + ex 0 ≤ ex (soft i.toNat) := by
  grw [soft, ← le_lgAdd, ← max_le_lgAdd, ← i.self_le_toNat]; /-> ⊢ max (4 * i - 2048) 0 ≤ max (4 * i - 2048) 0 ∧ ex (4 * i - 2048) + ex 0 ≤ ex (4 * i - 2048) + ex 0 -/ simp

theorem saving_le (s N : ℤ) : 0 ≤ saving s N ∧ saving s N ≤ 4 * (s % 2048) := by have := (soft_spec (s / 2048 - N / 4)).1; rw [saving]; /-> this : max (4 * (s / 2048 - N / 4) - 2048) 0 ≤ soft (s / 2048 - N / 4).toNat  ⊢ 0 ≤ max (4 * (s % 2048) - soft (s / 2048 - N / 4).toNat) 0 ∧ max (4 * (s % 2048) - soft (s / 2048 - N / 4).toNat) 0 ≤ 4 * (s % 2048) -/ omega

theorem saving_spec (h : saving s N ≠ 0) : ex N + ex (4 * (s / 2048) - 2049 + 1) ≤ ex (N - saving s N + 4 * (s % 2048)) := by
  grw [show N - _ + _ = N + soft (s / 2048 - N / 4).toNat by rw [saving] at *; omega, ex_add N, ← (soft_spec _).2, mul_add, ← ex_add, ← ex_add,
    add_comm]
  --> ⊢ ex (4 * (s / 2048) - 2049 + 1) + ex N ≤ ex (N + (4 * (s / 2048 - N / 4) - 2048)) + ex (N + 0)
  gcongr ex ?_ + ex ?_ <;> omega

/-- The orders of the line, of what it is summed against, and of the result. -/
abbrev Orders (m W o : ℤ) : Prop := 0 ≤ m ∧ 0 ≤ W ∧ o ≤ m ∧ o ≤ W ∧ 4 ≤ m + W

theorem Orders.le : Orders m W o → 0 ≤ X ∧ 0 ≤ l ∧ X ≤ 4 * t ∧ X ≤ 4 * s ∧ X ≤ 2 * (t + s - l) → X + o * l ≤ m * t + W * s := by
  wlog h : m ≤ W
  --> this : ∀ {l m o s t W X : ℤ}, m ≤ W → Orders m W o → 0 ≤ X ∧ 0 ≤ l ∧ X ≤ 4 * t ∧ X ≤ 4 * s ∧ X ≤ 2 * (t + s - l) → X + o * l ≤ m * t + W * s
  --> h : ¬m ≤ W
  · have := @this l W o t s m X; /-> this : W ≤ m → Orders W m o → 0 ≤ X ∧ 0 ≤ l ∧ X ≤ 4 * s ∧ X ≤ 4 * t ∧ X ≤ 2 * (s + t - l) → X + o * l ≤ W * s + m * t -/ omega
  --> h : m ≤ W
  intro ⟨a, _, b, _, c⟩ ⟨x, l, _, p, q⟩
  --> a : 0 ≤ m;  left✝² : 0 ≤ W;  b : o ≤ m;  left✝¹ : o ≤ W;  c : 4 ≤ m + W;  x : 0 ≤ X;  l : 0 ≤ l✝
  --> left✝ : X ≤ 4 * t;  p : X ≤ 4 * s;  q : X ≤ 2 * (t + s - l✝)  ⊢ X + o * l✝ ≤ m * t + W * s
  linarith [mul_le_mul_of_nonneg_left q a, mul_le_mul_of_nonneg_left p (sub_nonneg.2 h), mul_le_mul_of_nonneg_left b l, mul_le_mul_of_nonneg_left c x]

theorem fields (h : s = κ + 2 ^ 14 * (a + 2 ^ 23 * b) + 2 ^ 60 * c) (_ : 0 ≤ κ ∧ κ < 2 ^ 14) (_ : 0 ≤ a ∧ a < 2 ^ 23) (_ : 0 ≤ b ∧ b < 2 ^ 23) :
    s % 2 ^ 14 = κ ∧ s / 2 ^ 14 % 2 ^ 23 = a ∧ s / 2 ^ 37 % 2 ^ 23 = b ∧ s / 2 ^ 60 = c := by
  rw [show s / 2 ^ 14 = a + 2 ^ 23 * b + 2 ^ 46 * c by omega, show s / 2 ^ 37 = b + 2 ^ 23 * c by omega]; /-> ⊢ s % 2 ^ 14 = κ ∧ (a + 2 ^ 23 * b + 2 ^ 46 * c) % 2 ^ 23 = a ∧ (b + 2 ^ 23 * c) % 2 ^ 23 = b ∧ s / 2 ^ 60 = c -/ omega

theorem side_le (g : Geo) (b : ℤ) (h : 8 ≤ g.H) : 0 ≤ g.side b ∧ g.side b ≤ 256 ∧ g.side b ≤ 2 * g.H := by unfold side bits; /-> ⊢ 0 ≤ min (g.field b 7 / 2 ^ 39 % 2 ^ 8) (2 * g.H) ∧ min (g.field b 7 / 2 ^ 39 % 2 ^ 8) (2 * g.H) ≤ 256 ∧ min (g.field b 7 / 2 ^ 39 % 2 ^ 8) (2 * g.H) ≤ 2 * g.H -/ omega

/-- How much less than the header a point of the exterior counts. -/
def loss (g : Geo) (y z : V) : ℤ := -(g.view y 0 0).log ((g.view y 0 0).tag z / 2)

theorem log_view : (g.view y n t).log ((g.view y n t).tag z / 2) = t - g.loss y z := by unfold loss View.log View.tag view; dsimp only; omega

theorem loss_nonneg (g : Geo) (y z : V) : 0 ≤ g.loss y z := by
  have : 0 ≤ (g.view y 0 0).tag z := by rw [View.tag]; /-> ⊢ 0 ≤ if lev (z - (g.view y 0 0).y) (4 * (g.view y 0 0).H) < (g.view y 0 0).level then 2 * lev (z - (g.view y 0 0).y) (4 * (g.view y 0 0).H) + 1 else 2 * lev (z - (g.view y 0 0).c) (8 * (g.view y 0 0).H) -/ split <;> grw [← lev_nonneg] <;> simp
  rw [loss, View.log, show (g.view y 0 0).base = 0 from rfl]; /-> ⊢ 0 ≤ -(0 - 1024 * ((g.view y 0 0).tag z / 2) - 512 * max ((g.view y 0 0).tag z / 2 - (g.view y 0 0).level) 0) -/ omega

variable [Ext]

theorem splitWord_spec {F A : Frame} (h : s = splitWord F A p n t κ θ) : s = 0 ∨ s < 2 ^ 23 ∧ s % 2048 + 512 ≤ s / 2048 ∧
    4 * (s % 2048) ≤ max ((p % 2 + 1) * (κ - θ)) 0 ∧ F.sup A p n t ≤ 2 ^ 46 ∧
    lg (F.sup A p n t) ≤ 4 * (s / 2048 - s % 2048) + 7167 + (p % 2 + 1) * κ := by
  unfold splitWord clamp at h
  --> h : s = have T := F.sup A p n t; have D := max 0 (min 2047 ((p % 2 + 1) * (κ - θ) / 4)); have E := max ((lg T - (p % 2 + 1) * κ) / 4 - 2303) 0 + D + 512; if T ≤ 2 ^ 46 ∧ E < 4096 then D + 2048 * E else 0
  extract_lets T D E at h
  --> T D E : ℤ;  h : s = if T ≤ 2 ^ 46 ∧ E < 4096 then D + 2048 * E else 0
  split_ifs at h
  --> h✝ : T ≤ 2 ^ 46 ∧ E < 4096;  h : s = D + 2048 * E
  · obtain ⟨a, b⟩ : s % 2048 = D ∧ s / 2048 = E := by omega
    rw [a, b, show F.sup A p n t = T from rfl]; /-> ⊢ s = 0 ∨ s < 2 ^ 23 ∧ D + 512 ≤ E ∧ 4 * D ≤ max ((p % 2 + 1) * (κ - θ)) 0 ∧ T ≤ 2 ^ 46 ∧ lg T ≤ 4 * (E - D) + 7167 + (p % 2 + 1) * κ -/ omega
  --> h✝ : ¬(T ≤ 2 ^ 46 ∧ E < 4096);  h : s = 0
  · exact .inl h

theorem pairWord_spec (m : ℤ) {w : ℤ} (h : w = g.pairWord a b) : ∃ κ ρ, ρ = max (g.rho a) (g.rho b) ∧ min 0 (withJ (g.kmax a b) ρ) ≤ κ ∧
    kappa w = κ + g.penalty a b ∧ 512 * (w / 2 ^ 60) = max (g.rho b - g.rho a) 0 ∧ (splitOf m w ≠ 0 → 1 ≤ m ∧ splitOf m w =
      splitWord (g.frame b) (g.frame a) (nearClass m ρ) (g.side b) g.effort κ (withJ (kbar (((g.side b + 1) / 2) ^ 2)) ρ)) := by
  unfold pairWord at h
  --> h : w = have ρ := max (g.rho a) (g.rho b); have κ := clamp (-15000) 0 (withJ (g.kmax a b) ρ); have f := fun m => splitWord (g.frame b) (g.frame a) (nearClass m ρ) (g.side b) g.effort κ (withJ (kbar (((g.side b + 1) / 2) ^ 2)) ρ); (κ + g.penalty a b + 15000 + 2 ^ 14 * if g.kmax a b + g.field b 7 / 2 ^ 47 ≤ 0 then 0 else f 1 + 2 ^ 23 * f 2) + 2 ^ 60 * max (g.rhoClass b - g.rhoClass a) 0
  extract_lets ρ κ f at h
  --> ρ κ : ℤ;  f : ℤ → ℤ
  --> h : w = (κ + g.penalty a b + 15000 + 2 ^ 14 * if g.kmax a b + g.field b 7 / 2 ^ 47 ≤ 0 then 0 else f 1 + 2 ^ 23 * f 2) + 2 ^ 60 * max (g.rhoClass b - g.rhoClass a) 0
  have p (m) : 0 ≤ f m ∧ f m < 2 ^ 23 := by obtain _ | ⟨_, _, -⟩ := splitWord_spec (s := f m) rfl <;> omega
  have q (h : 2 ≤ m) : f m = f 2 := by simp only [f, show nearClass m ρ = nearClass 2 ρ by unfold nearClass clamp; /-> ⊢ 2 * max 0 (min 7 (ρ / 512 - 2)) + max 0 (min 1 (m - 1)) = 2 * max 0 (min 7 (ρ / 512 - 2)) + max 0 (min 1 (2 - 1)) -/ omega]
  have k : 0 ≤ κ + g.penalty a b + 15000 ∧ κ + g.penalty a b + 15000 < 2 ^ 14 := by unfold κ penalty ZC.sel clamp; /-> ⊢ 0 ≤ (max (-15000) (min 0 (withJ (g.kmax a b) ρ)) + if min a b = g.last then 512 else 0) + 15000 ∧ (max (-15000) (min 0 (withJ (g.kmax a b) ρ)) + if min a b = g.last then 512 else 0) + 15000 < 2 ^ 14 -/ omega
  refine ⟨κ, ρ, rfl, le_sup_right, show _ ∧ _ ∧ (_ → _ ∧ _ = f m) from ?_⟩
  --> ⊢ kappa w = κ + g.penalty a b ∧ … ∧ (splitOf m w ≠ 0 → 1 ≤ m ∧ splitOf m w = f m)
  clear_value f κ
  obtain ⟨u, e⟩ : ∃ u : ℤ → ℤ, ∀ m, u m = if g.kmax a b + g.field b 7 / 2 ^ 47 ≤ 0 then 0 else f m := ⟨_, fun _ => rfl⟩
  have l (m) : 0 ≤ u m ∧ u m < 2 ^ 23 := by rw [e]; split; simp; /-> h✝ : ¬g.kmax a b + g.field b 7 / 2 ^ 47 ≤ 0  ⊢ 0 ≤ f m ∧ f m < 2 ^ 23 -/ exact p m
  rw [show ite _ _ _ = u 1 + 2 ^ 23 * u 2 by simp only [e]; split <;> rfl] at h
  --> h : w = κ + g.penalty a b + 15000 + 2 ^ 14 * (u 1 + 2 ^ 23 * u 2) + 2 ^ 60 * max (g.rhoClass b - g.rhoClass a) 0
  simp only [kappa, splitOf, rho, apply_ite (· % (2 ^ 23 : ℤ)), fields h k (l 1) (l 2), e]
  clear * - q
  have := @congrArg _ _ m 1 f
  --> this : m = 1 → f m = f 1  ⊢ (long)
  omega

theorem alpha_le_blk (h : 0 ≤ N) : alpha m (g.pair a b) ≤ blk m (g.pair a b) N := by
  obtain ⟨_, _, -, -, -, -, k⟩ := pairWord_spec m (w := g.pair a b) rfl
  --> k : splitOf m (g.pair a b) ≠ 0 → 1 ≤ m ∧ splitOf m (g.pair a b) = splitWord (g.frame (↑((g.last + 1) * a + b).toNat % (g.last + 1))) (g.frame (min (↑((g.last + 1) * a + b).toNat / (g.last + 1)) g.last)) (nearClass m w✝) (g.side (↑((g.last + 1) * a + b).toNat % (g.last + 1))) g.effort w✝¹ (withJ (kbar (((g.side (↑((g.last + 1) * a + b).toNat % (g.last + 1)) + 1) / 2) ^ 2)) w✝)
  rw [blk, saving]
  --> ⊢ alpha m (g.pair a b) ≤ alpha m (g.pair a b) + N - max (4 * (splitOf m (g.pair a b) % 2048) - soft (splitOf m (g.pair a b) / 2048 - N / 4).toNat) 0
  generalize splitOf m _ = s at *
  --> s : ℤ;  k : s ≠ 0 → 1 ≤ m ∧ s = …
  --> ⊢ alpha m (g.pair a b) ≤ alpha m (g.pair a b) + N - max (4 * (s % 2048) - soft (s / 2048 - N / 4).toNat) 0
  have := (soft_spec (s / 2048 - N / 4)).1
  --> this : max (4 * (s / 2048 - N / 4) - 2048) 0 ≤ soft (s / 2048 - N / 4).toNat
  have := fun h => ((splitWord_spec (k h).2).resolve_left h).2.1
  --> this : s ≠ 0 → s % 2048 + 512 ≤ s / 2048
  omega

def cost (g : Geo) (a b m W o : ℤ) (y z : V) : ℤ :=
  let ρ := max (g.rho a + g.far y) (g.rho b + g.far z)
  m * klog (y - z) ρ + ρ - (g.rho a + g.far y) - W * g.far z + o * g.far y

namespace Ok
variable (ok : g.Ok)
include ok

theorem pair_eq (ha : 0 ≤ a ∧ a ≤ g.last) (hb : 0 ≤ b ∧ b ≤ g.last) :
    g.pair a b = g.pairWord a b ∧ withJ (g.kmax a b) (max (g.rho a) (g.rho b)) ≤ 0 :=
  ⟨by simp only [pair, pairs, ZC.memo, @index_eq a b (g.last + 1) (by omega), min_eq_left ha.2],
    withJ_neg ((ok.gapWord_eq ha hb).1.trans_le (kbar_neg _)) (by have := g.le_rho a; /-> this : 1024 ≤ g.rho a  ⊢ 260 ≤ max (g.rho a) (g.rho b) -/ omega)⟩

theorem alpha_zero (ha : 0 ≤ a ∧ a ≤ g.last) (hb : 0 ≤ b ∧ b ≤ g.last) :
    alpha 0 (g.pair a b) = max (g.rho b - g.rho a) 0 ∧ ∀ N, blk 0 (g.pair a b) N = alpha 0 (g.pair a b) + N := by
  obtain ⟨-, -, -, -, -, h, -⟩ := pairWord_spec 0 (ok.pair_eq ha hb).1
  --> h : 512 * (g.pair a b / 2 ^ 60) = max (g.rho b - g.rho a) 0
  exact ⟨by simpa [alpha] using h, fun N => by have := saving_le 0 N; rw [blk, splitOf, if_pos le_rfl]; /-> N : ℤ;  this : 0 ≤ saving 0 N ∧ saving 0 N ≤ 4 * (0 % 2048)  ⊢ alpha 0 (g.pair a b) + N - saving 0 N = alpha 0 (g.pair a b) + N -/ omega⟩

theorem kappa_le (ha : 0 ≤ a ∧ a ≤ g.last) (hb : 0 ≤ b ∧ b ≤ g.last) :
    withJ (g.kmax a b) (max (g.rho a) (g.rho b)) ≤ kappa (g.pair a b) := by
  obtain ⟨e, _⟩ := ok.pair_eq ha hb
  --> e : g.pair a b = g.pairWord a b;  right✝ : withJ (g.kmax a b) (max (g.rho a) (g.rho b)) ≤ 0
  obtain ⟨_, _, rfl, _, h, -⟩ := pairWord_spec 0 e
  --> left✝ : min 0 (withJ (g.kmax a b) (max (g.rho a) (g.rho b))) ≤ w✝
  --> h : kappa (g.pair a b) = w✝ + g.penalty a b
  rw [h, penalty, ZC.sel]; /-> ⊢ withJ (g.kmax a b) (max (g.rho a) (g.rho b)) ≤ w✝ + if min a b = g.last then 512 else 0 -/ omega

theorem decay (hy : y ∈ g.zone a) (hz : z ∈ g.zone b) (h : Orders m W o) : ∃ f, (f % 4 = 0 ∧
    max (g.rho a) (g.rho b) + f ≤ max (g.rho a + g.far y) (g.rho b + g.far z) ∧ klin (y - z) ≤ g.kmax a b - f) ∧
    (if rad (z - y) < g.side b then f = 0 else klin (y - z) ≤ kbar (((g.side b + 1) / 2) ^ 2) - f) ∧
    max (g.far z - g.far y) 0 + g.loss y z + o * g.far y ≤ m * (f + g.penalty a b) + W * g.far z := by
  obtain ⟨l, s, v, e, k⟩ := ok.levels y z
  --> l s v : ℕ;  e : g.level y = ↑l ∧ g.level z = ↑s ∧ lev (z - y) (4 * g.H) = ↑v
  --> k : s ≤ max l (v - 1) + 1 ∧ l ≤ max s (v - 1) + 1 ∧ (g.square.Has y → l ≤ 0 ∧ s ≤ v) ∧ (g.square.Has z → s ≤ 0 ∧ l ≤ v)
  rw [ok.square_iff hy, ok.square_iff hz] at k
  --> k : s ≤ max l (v - 1) + 1 ∧ l ≤ max s (v - 1) + 1 ∧ (a < g.last → l ≤ 0 ∧ s ≤ v) ∧ (b < g.last → s ≤ 0 ∧ l ≤ v)
  have ha := hy.1
  --> ha : 0 ≤ a ∧ a ≤ g.last
  have hb := hz.1
  --> hb : 0 ≤ b ∧ b ≤ g.last
  refine ⟨512 * min v (max l s), ⟨by simp; omega, ?_, ?_⟩, ?_, h.le ⟨add_nonneg le_sup_right (loss_nonneg ..), far_nonneg .., ?_⟩⟩
  --> ⊢ max (g.rho a) (g.rho b) + 512 * ↑(min v (max l s)) ≤ max (g.rho a + g.far y) (g.rho b + g.far z)
  · have := ok.rho_mono (a := a) (b := b)
    --> this : 0 ≤ a ∧ a ≤ b ∧ b ≤ g.last → g.rho a ≤ g.rho b
    have := ok.rho_mono (a := b) (b := a)
    --> this : 0 ≤ b ∧ b ≤ a ∧ a ≤ g.last → g.rho b ≤ g.rho a
    unfold far; /-> ⊢ … ≤ max (g.rho a + 512 * g.level y) (g.rho b + 512 * g.level z) -/ omega
  --> ⊢ klin (y - z) ≤ g.kmax a b - 512 * ↑(min v (max l s))
  · have p := ok.klin_le hy hz
    --> p : b < g.last → klin (y - z) ≤ g.kmax a b - g.far y
    have q := ok.klin_le hz hy
    --> q : a < g.last → klin (z - y) ≤ g.kmax b a - g.far z
    simp only [ok.gapWord_eq ha hb, ok.gapWord_eq hb ha, (g.frame b).gap_comm, klin_comm y, far] at p q ⊢
    --> p : b < g.last → klin (z - y) ≤ kbar ((g.frame a).gap (g.frame b)) - 512 * g.level y
    --> q : a < g.last → klin (z - y) ≤ kbar ((g.frame a).gap (g.frame b)) - 512 * g.level z
    --> ⊢ klin (z - y) ≤ kbar ((g.frame a).gap (g.frame b)) - 512 * ↑(min v (max l s))
    by_cases c : a = b
    --> c : a = b
    · have n : (g.frame a).gap (g.frame b) ≤ 0 := by simpa [n2_eq, c] using Frame.gap_le hy.2 hy.2
      grw [ok.klin_lev (n.trans (sq_nonneg _)) (n.trans (by rw [n2_eq]; positivity))]; /-> ⊢ kbar ((g.frame a).gap (g.frame b)) - 512 * lev (z - y) (4 * g.H) ≤ … -/ omega
    --> c : ¬a = b
    · omega
  --> ⊢ if rad (z - y) < g.side b then 512 * ↑(min v (max l s)) = 0 else klin (y - z) ≤ kbar (((g.side b + 1) / 2) ^ 2) - 512 * ↑(min v (max l s))
  · have H := ok.small.1
    --> H : 8 ≤ g.H
    have := g.side_le b H
    --> this : 0 ≤ g.side b ∧ g.side b ≤ 256 ∧ g.side b ≤ 2 * g.H
    clear k
    split
    --> h✝ : rad (z - y) < g.side b  ⊢ 512 * ↑(min v (max l s)) = 0
    · rw [lev, levStep] at e; /-> e : g.level y = ↑l ∧ g.level z = ↑s ∧ (if rad (z - y) < max (4 * g.H) 1 then 0 else cap (rad (z - y)) (2 ^ 22) 22 (levRec (rad (z - y) / 2).toNat (4 * g.H) + 1)) = ↑v -/ omega
    --> h✝ : ¬rad (z - y) < g.side b
    --> ⊢ klin (y - z) ≤ kbar (((g.side b + 1) / 2) ^ 2) - 512 * ↑(min v (max l s))
    · grw [klin_comm, ok.klin_lev (n := ((g.side b + 1) / 2) ^ 2) (by gcongr <;> omega) (sq_le_n2 (by omega))]; /-> ⊢ kbar (((g.side b + 1) / 2) ^ 2) - 512 * lev (z - y) (4 * g.H) ≤ … -/ omega
  --> ⊢ … ≤ 4 * (512 * ↑(min v (max l s)) + g.penalty a b) ∧ max (g.far z - g.far y) 0 + g.loss y z ≤ 4 * g.far z ∧ max (g.far z - g.far y) 0 + g.loss y z ≤ 2 * (512 * ↑(min v (max l s)) + g.penalty a b + g.far z - g.far y)
  · unfold loss View.log View.tag view far penalty level at *
    --> e : lev (y - g.centre) (8 * g.H) = ↑l ∧ lev (z - g.centre) (8 * g.H) = ↑s ∧ lev (z - y) (4 * g.H) = ↑v
    --> ⊢ (long)
    simp only [e, ZC.sel]; omega

theorem cost_le (hy : y ∈ g.zone a) (hz : z ∈ g.zone b) (h : Orders m W o) (hS : S = g.split a b m N y) :
    g.cost a b m W o y z ≤ alpha m (g.pair a b) - g.loss y z ∧
    g.cost a b m W o y z ≤ blk m (g.pair a b) N - S.T + if rad (z - y) < S.n then S.u + nearLog S.p (z - y) else -g.loss y z := by
  obtain ⟨f, d, far, x⟩ := ok.decay hy hz h
  --> f : ℤ
  --> d : f % 4 = 0 ∧ max (g.rho a) (g.rho b) + f ≤ max (g.rho a + g.far y) (g.rho b + g.far z) ∧ klin (y - z) ≤ g.kmax a b - f
  --> far : if rad (z - y) < g.side b then f = 0 else klin (y - z) ≤ kbar (((g.side b + 1) / 2) ^ 2) - f
  --> x : max (g.far z - g.far y) 0 + g.loss y z + o * g.far y ≤ m * (f + g.penalty a b) + W * g.far z
  obtain ⟨e, n⟩ := ok.pair_eq hy.1 hz.1
  --> e : g.pair a b = g.pairWord a b;  n : withJ (g.kmax a b) (max (g.rho a) (g.rho b)) ≤ 0
  obtain ⟨κ, _, rfl, l, k, r, w⟩ := pairWord_spec m e
  --> κ : ℤ;  l : min 0 (withJ (g.kmax a b) (max (g.rho a) (g.rho b))) ≤ κ
  --> k : kappa (g.pair a b) = κ + g.penalty a b
  --> r : 512 * (g.pair a b / 2 ^ 60) = max (g.rho b - g.rho a) 0
  --> w : splitOf m (g.pair a b) ≠ 0 → 1 ≤ m ∧ splitOf m (g.pair a b) = splitWord (g.frame b) (g.frame a) (nearClass m (max (g.rho a) (g.rho b))) (g.side b) g.effort κ (withJ (kbar (((g.side b + 1) / 2) ^ 2)) (max (g.rho a) (g.rho b)))
  rw [min_eq_right n] at l
  --> l : withJ (g.kmax a b) (max (g.rho a) (g.rho b)) ≤ κ
  obtain ⟨K, e⟩ : ∃ K, klog (y - z) (max (g.rho a + g.far y) (g.rho b + g.far z)) = K := ⟨_, rfl⟩
  have c (i) (hi : i ≤ m) : g.cost a b m W o y z ≤ alpha m (g.pair a b) - g.loss y z + i * (K + f - κ) := by
    have : K + f - κ ≤ 0 := by grw [← e, klog_le f ⟨d.2.2, d.2.1, d.1⟩]; /-> ⊢ withJ (g.kmax a b) (max (g.rho a) (g.rho b)) - f + f - κ ≤ 0 -/ linarith
    have q (a b c d : ℤ) : max (a + c) (b + d) - (a + c) ≤ max (b - a) 0 + max (d - c) 0 := by clear * -; omega
    simp only [cost, alpha, e, r, k]
    --> ⊢ m * K + max (g.rho a + g.far y) (g.rho b + g.far z) - (g.rho a + g.far y) - W * g.far z + o * g.far y ≤ max (g.rho b - g.rho a) 0 + m * (κ + g.penalty a b) - g.loss y z + i * (K + f - κ)
    linarith [mul_le_mul_of_nonpos_right hi this, q (g.rho a) (g.rho b) (g.far y) (g.far z)]
  have c0 := c 0 h.1
  --> c0 : g.cost a b m W o y z ≤ alpha m (g.pair a b) - g.loss y z + 0 * (K + f - κ)
  have s := saving_le (splitOf m (g.pair a b)) N
  --> s : 0 ≤ saving (splitOf m (g.pair a b)) N ∧ saving (splitOf m (g.pair a b)) N ≤ 4 * (splitOf m (g.pair a b) % 2048)
  refine ⟨by linarith, ?_⟩
  --> ⊢ g.cost a b m W o y z ≤ blk m (g.pair a b) N - S.T + if rad (z - y) < S.n then S.u + nearLog S.p (z - y) else -g.loss y z
  by_cases v : saving (splitOf m (g.pair a b)) N = 0
  --> v : saving (splitOf m (g.pair a b)) N = 0
  · simpa [hS, split, v, blk, (rad_nonneg _).not_gt, ← sub_eq_add_neg] using c0
  --> v : ¬saving (splitOf m (g.pair a b)) N = 0
  have T : S.T ≤ N - saving (splitOf m (g.pair a b)) N + 4 * (splitOf m (g.pair a b) % 2048) := by
    simp only [hS, split, ZC.seq]; exact (ite_le_sup ..).trans (max_le (by linarith) inf_le_right)
  grw [T, blk]
  --> ⊢ g.cost a b m W o y z ≤ alpha m (g.pair a b) + N - saving (splitOf m (g.pair a b)) N - (N - saving (splitOf m (g.pair a b)) N + 4 * (splitOf m (g.pair a b) % 2048)) + …
  simp only [hS, split, v, if_false, k, add_sub_cancel_right, nearLog]
  --> ⊢ g.cost a b m W o y z ≤ … + if rad (z - y) < g.side b then 4 * (splitOf m (g.pair a b) % 2048) - (nearClass m (max (g.rho a) (g.rho b)) % 2 + 1) * κ + (nearClass m (max (g.rho a) (g.rho b)) % 2 + 1) * klog (z - y) (1024 + 512 * (nearClass m (max (g.rho a) (g.rho b)) / 2 % 8)) else -g.loss y z
  clear x r l n k T c0
  obtain ⟨_, w⟩ := w (by omega)
  --> left✝ : 1 ≤ m
  --> w : splitOf m (g.pair a b) = splitWord (g.frame b) (g.frame a) (nearClass m (max (g.rho a) (g.rho b))) (g.side b) g.effort κ (withJ (kbar (((g.side b + 1) / 2) ^ 2)) (max (g.rho a) (g.rho b)))
  grw [c (nearClass m (max (g.rho a) (g.rho b)) % 2 + 1) (by clear s v d; unfold nearClass clamp; omega), ← e]
  have p : 0 ≤ nearClass m (max (g.rho a) (g.rho b)) % 2 + 1 := by omega
  split_ifs at far ⊢
  --> h✝ : rad (z - y) < g.side b;  far : f = 0
  --> ⊢ alpha m (g.pair a b) - g.loss y z + … * (klog (y - z) (max (g.rho a + g.far y) (g.rho b + g.far z)) + f - κ) ≤ alpha m (g.pair a b) + N - saving (splitOf m (g.pair a b)) N - (N - saving (splitOf m (g.pair a b)) N + 4 * (splitOf m (g.pair a b) % 2048)) + (4 * (splitOf m (g.pair a b) % 2048) - … * κ + (… % 2 + 1) * klog (z - y) (1024 + 512 * (nearClass m (max (g.rho a) (g.rho b)) / 2 % 8)))
  · have anti (i j) (h : i ≤ j) : klog (y - z) j ≤ klog (z - y) i := by
      have := @withJ_le (klin (z - y)) (klin (z - y)) 0 j i (by simpa)
      --> this : withJ (klin (z - y)) j ≤ withJ (klin (z - y)) i - 0
      rw [klog_comm, klog, klog, ZC.sel, ZC.sel]; /-> ⊢ (if ((z - y).1 + (z - y).2) % 2 = 0 then withJ (klin (z - y)) j else klin (z - y)) ≤ if ((z - y).1 + (z - y).2) % 2 = 0 then withJ (klin (z - y)) i else klin (z - y) -/ split <;> linarith only [this]
    grw [← anti (1024 + _) _ (d.2.1.trans' (by have := g.le_rho a; clear s v d p; unfold nearClass clamp; omega)), far]
    --> ⊢ alpha m (g.pair a b) - g.loss y z + … * (… + 0 - κ) ≤ … + (… + … * klog (y - z) (max (g.rho a + g.far y) (g.rho b + g.far z)))
    linarith [g.loss_nonneg y z]
  --> h✝ : ¬rad (z - y) < g.side b;  far : klin (y - z) ≤ kbar (((g.side b + 1) / 2) ^ 2) - f
  --> ⊢ alpha m (g.pair a b) - g.loss y z + … * (klog (y - z) (max (g.rho a + g.far y) (g.rho b + g.far z)) + f - κ) ≤ alpha m (g.pair a b) + N - saving (splitOf m (g.pair a b)) N - (N - saving (splitOf m (g.pair a b)) N + 4 * (splitOf m (g.pair a b) % 2048)) + -g.loss y z
  · grw [klog_le f ⟨far, d.2.1, d.1⟩]
    --> ⊢ alpha m (g.pair a b) - g.loss y z + … * (withJ (kbar (((g.side b + 1) / 2) ^ 2)) (max (g.rho a) (g.rho b)) - f + f - κ) ≤ …
    linarith [(le_max_iff.1 ((splitWord_spec w).resolve_left (by omega)).2.2.1).resolve_right (by omega)]

theorem split_spec (hy : y ∈ g.zone a) (hb : 0 ≤ b ∧ b ≤ g.last) (hS : S = g.split a b m N y) :
    (0 ≤ S.p ∧ S.p < 16) ∧ S.F.o.Near ∧ (∀ r, S.F.Has r ↔ rad r < S.n ∧ y + r ∈ g.zone b) ∧ (S.mass = 0 ∧ S.F.pts = ∅ ∧ S.T = N ∨
      S.mass = S.F.mass S.p ∧ (1 ≤ S.mass ∧ S.mass ≤ 2 ^ 46) ∧ S.mass ≤ ex (S.l - (S.u - 9216)) ∧ ex N + ex (S.l + 1) ≤ ex S.T) := by
  unfold split ZC.seq at hS
  extract_lets w s n p F mass u l at hS
  --> w s n p : ℤ;  F : Frame;  mass u l : ℤ
  --> hS : S = { F := F, n := n, p := p, mass := mass, u := u, l := l, T := if mass = 0 then N else min (lgAdd N (l + 1)) (N - saving s N + 4 * (s % 2048)) }
  clear_value (hl : l = _) (hu : u = _) (hm : mass = _) (hn : n = _)
  --> hl : l = if mass = 0 then 0 else min (lg mass - 9216 + u) (4 * (s / 2048) - 2049)
  --> hu : u = 4 * (s % 2048) - (p % 2 + 1) * (kappa w - g.penalty a b)
  --> hm : mass = if n = 0 then 0 else F.mass p;  hn : n = if saving s N = 0 then 0 else g.side b
  subst hS
  dsimp only
  --> ⊢ (0 ≤ p ∧ p < 16) ∧ F.o.Near ∧ (∀ (r : V), F.Has r ↔ rad r < n ∧ y + r ∈ g.zone b) ∧ (mass = 0 ∧ F.pts = ∅ ∧ (if mass = 0 then N else min (lgAdd N (l + 1)) (N - saving s N + 4 * (s % 2048))) = N ∨ mass = F.mass p ∧ (1 ≤ mass ∧ mass ≤ 2 ^ 46) ∧ ↑mass ≤ ex (l - (u - 9216)) ∧ ex N + ex (l + 1) ≤ ex (if mass = 0 then N else min (lgAdd N (l + 1)) (N - saving s N + 4 * (s % 2048))))
  have hp : 0 ≤ p ∧ p < 16 := by clear * -; unfold p nearClass clamp; /-> ⊢ 0 ≤ 2 * max 0 (min 7 (max (g.rho a) (g.rho b) / 512 - 2)) + max 0 (min 1 (m - 1)) ∧ 2 * max 0 (min 7 (max (g.rho a) (g.rho b) / 512 - 2)) + max 0 (min 1 (m - 1)) < 16 -/ omega
  have H : (0 ≤ n ∧ n ≤ 256) ∧ n ≤ 2 * g.H := by have := g.side_le b ok.small.1; clear hl hm; /-> this : 0 ≤ g.side b ∧ g.side b ≤ 256 ∧ g.side b ≤ 2 * g.H -/ omega
  have has (r) : F.Has r ↔ rad r < n ∧ y + r ∈ g.zone b :=
    Frame.offsets_point.trans (and_congr_right fun h => (ok.has_proj hb (h.trans_le H.2)).trans (ok.zone_iff hb).symm)
  refine ⟨hp, near_offsets H.1, has, ?_⟩
  --> ⊢ mass = 0 ∧ F.pts = ∅ ∧ (if mass = 0 then N else min (lgAdd N (l + 1)) (N - saving s N + 4 * (s % 2048))) = N ∨ mass = F.mass p ∧ (1 ≤ mass ∧ mass ≤ 2 ^ 46) ∧ ↑mass ≤ ex (l - (u - 9216)) ∧ ex N + ex (l + 1) ≤ ex (if mass = 0 then N else min (lgAdd N (l + 1)) (N - saving s N + 4 * (s % 2048)))
  have c : #F.pts ≤ mass := by
    rw [hm]; split_ifs with h
    --> h : n = 0  ⊢ ↑(#F.pts) ≤ 0
    · simpa [eq_empty_iff_forall_notMem, -Frame.mem_pts, -Prod.forall] using
        fun r m => (rad_nonneg r).not_gt (h ▸ ((has r).1 (F.mem_pts.1 m)).1)
    --> h : ¬n = 0  ⊢ ↑(#F.pts) ≤ F.mass p
    · grw [F.mass_eq hp (near_offsets H.1), ← card_nsmul_le_sum _ _ _ fun _ _ => (weigh_le _).1]; /-> ⊢ ↑(#F.pts) ≤ #F.pts • 1 -/ simp
  by_cases z : mass = 0
  --> z : mass = 0
  · exact .inl (by simpa [z] using c)
  --> z : ¬mass = 0
  obtain ⟨v, e, rfl⟩ : saving s N ≠ 0 ∧ mass = F.mass p ∧ n = g.side b := by omega
  clear hm hn has
  obtain ⟨κ, _, rfl, -, k, -, w⟩ := pairWord_spec m (ok.pair_eq hy.1 hb).1
  --> hu : u = 4 * (s % 2048) - (p % 2 + 1) * (kappa w✝ - g.penalty a b);  κ : ℤ
  --> k : kappa (g.pair a b) = κ + g.penalty a b
  --> w : splitOf m (g.pair a b) ≠ 0 → 1 ≤ m ∧ splitOf m (g.pair a b) = splitWord (g.frame b) (g.frame a) (nearClass m (max (g.rho a) (g.rho b))) (g.side b) g.effort κ (withJ (kbar (((g.side b + 1) / 2) ^ 2)) (max (g.rho a) (g.rho b)))
  have : s ≠ 0 := by have := saving_le s N; /-> this : 0 ≤ saving s N ∧ saving s N ≤ 4 * (s % 2048) -/ omega
  have q := ((splitWord_spec (s := s) (p := p) (w this).2).resolve_left this).2.2.2
  --> q : (g.frame b).sup (g.frame a) p (g.side b) g.effort ≤ 2 ^ 46 ∧ lg ((g.frame b).sup (g.frame a) p (g.side b) g.effort) ≤ 4 * (s / 2048 - s % 2048) + 7167 + (p % 2 + 1) * κ
  have r := e.trans_le (mass_le_sup (i := g.effort) hp H.1 hy.2)
  --> r : mass ≤ (g.frame b).sup (g.frame a) p (g.side b) g.effort
  rw [k, add_sub_cancel_right] at hu
  --> hu : u = 4 * (s % 2048) - (p % 2 + 1) * κ
  rw [if_neg z] at hl ⊢
  --> hl : l = min (lg mass - 9216 + u) (4 * (s / 2048) - 2049)
  --> ⊢ mass = 0 ∧ F.pts = ∅ ∧ … = N ∨ mass = F.mass p ∧ (1 ≤ mass ∧ mass ≤ 2 ^ 46) ∧ ↑mass ≤ ex (l - (u - 9216)) ∧ ex N + ex (l + 1) ≤ ex (min (lgAdd N (l + 1)) (N - saving s N + 4 * (s % 2048)))
  clear w
  --> w : ℤ
  refine .inr ⟨e, by omega, ?_, ?_⟩
  --> ⊢ ↑mass ≤ ex (l - (u - 9216))
  · obtain h | h := hl ▸ min_choice _ _
    --> h : l = lg mass - 9216 + u
    · exact (le_lg (by omega)).trans (ex_mono (by omega))
    --> h : l = 4 * (s / 2048) - 2049
    · grw [r]; /-> ⊢ ↑((g.frame b).sup (g.frame a) p (g.side b) g.effort) ≤ ex (l - (u - 9216)) -/ exact (le_lg (by omega)).trans (ex_mono (by omega))
  --> ⊢ ex N + ex (l + 1) ≤ ex (min (lgAdd N (l + 1)) (N - saving s N + 4 * (s % 2048)))
  · rw [Monotone.map_min @ex_mono]
    --> ⊢ ex N + ex (l + 1) ≤ min (ex (lgAdd N (l + 1))) (ex (N - saving s N + 4 * (s % 2048)))
    exact le_min (le_lgAdd ..) (by grw [← saving_spec v, hl, min_le_right])

theorem nrm_le_cost (hz : z ∈ g.zone b) (hb : b < g.last) (h : g.cost a b (width c) W (width c) y z ≤ l) (u : D) :
    nrm (g.rho a + g.far y) (lineVal c y z * u) ≤ ex (cst c + l - width c * g.far y) * nrm (g.rho b) u := by
  simp only [cost, ok.inside hz hb, add_zero] at h
  --> h : width c * klog (y - z) (max (g.rho a + g.far y) (g.rho b)) + max (g.rho a + g.far y) (g.rho b) - (g.rho a + g.far y) - W * 0 + width c * g.far y ≤ l
  generalize e : max _ (g.rho b) = ρ at h
  --> ρ : ℤ;  e : max (g.rho a + g.far y) (g.rho b) = ρ
  --> h : width c * klog (y - z) ρ + ρ - (g.rho a + g.far y) - W * 0 + width c * g.far y ≤ l
  grw [nrm_le_mul (ρ := ρ) (k := ρ - (g.rho a + g.far y)) _ (by omega) (by omega), nrm_mul_le, (ok.line.line ..).1,
    nrm_anti u (show g.rho b ≤ ρ by omega), ← mul_assoc, ← ex_add, lineLog_eq]
  --> ⊢ ex (ρ - (g.rho a + g.far y) + (cst c + width c * klog (y - z) ρ)) * nrm (g.rho b) u ≤ …
  gcongr; /-> ⊢ ρ - (g.rho a + g.far y) + (cst c + width c * klog (y - z) ρ) ≤ cst c + l - width c * g.far y -/ linarith

theorem le_alpha (hy : y ∈ g.zone a) (hz : z ∈ g.zone b) (hb : b < g.last) (u : D) :
    nrm (g.rho a + g.far y) (lineVal c y z * u) ≤
      ex (cst c + alpha (width c) (g.pair a b) - width c * g.far y) * nrm (g.rho b) u :=
  have h := (ok.cost_le (N := 0) hy hz (show Orders (width c) (width c + 4) (width c) by have := width_nonneg c; omega) rfl).1
  ok.nrm_le_cost hz hb (h.trans (sub_le_self _ (loss_nonneg ..))) u

theorem le_blk (hy : y ∈ g.zone a) (hb : 0 ≤ b ∧ b < g.last) {G : ℕ → D} (hV : ∀ i < (g.size b).toNat, nrm (g.rho b) (G i) ≤ ex t)
    (hS : ∑ i ∈ range (g.size b).toNat, nrm (g.rho b) (G i) ≤ ex (t + N)) :
    ∑ i ∈ range (g.size b).toNat, nrm (g.rho a + g.far y) (lineVal c y (g.pt b i) * G i) ≤
      ex (cst c + t + blk (width c) (g.pair a b) N - width c * g.far y) := by
  obtain ⟨S, e⟩ : ∃ S, S = g.split a b (width c) N y := ⟨_, rfl⟩
  obtain ⟨p, n, has, k⟩ := ok.split_spec hy (by omega) e
  --> p : 0 ≤ S.p ∧ S.p < 16;  n : S.F.o.Near;  has : ∀ (r : V), S.F.Has r ↔ rad r < S.n ∧ y + r ∈ g.zone b
  --> k : S.mass = 0 ∧ S.F.pts = ∅ ∧ S.T = N ∨ S.mass = S.F.mass S.p ∧ (1 ≤ S.mass ∧ S.mass ≤ 2 ^ 46) ∧ ↑S.mass ≤ ex (S.l - (S.u - 9216)) ∧ ex N + ex (S.l + 1) ≤ ex S.T
  let w (z : V) : ℤ := if z - y ∈ S.F.pts then weigh (nearLog S.p (z - y)) else 0
  have s : ex N + ex (S.u - 9216) * (∑ i ∈ range (g.size b).toNat, w (g.pt b i) : ℤ) ≤ ex S.T := by
    obtain ⟨-, a, b⟩ | ⟨a, -, b, c⟩ := k
    --> hy : y ∈ g.zone a✝;  hb : 0 ≤ b✝ ∧ b✝ < g.last
    --> hV : ∀ i < (g.size b✝).toNat, nrm (g.rho b✝) (G i) ≤ ex t
    --> hS : ∑ i ∈ range (g.size b✝).toNat, nrm (g.rho b✝) (G i) ≤ ex (t + N)
    --> e : S = g.split a✝ b✝ (width c) N y;  has : ∀ (r : V), S.F.Has r ↔ rad r < S.n ∧ y + r ∈ g.zone b✝
    --> a : S.F.pts = ∅;  b : S.T = N
    --> ⊢ ex N + ex (S.u - 9216) * ↑(∑ i ∈ range (g.size b✝).toNat, w (g.pt b✝ ↑i)) ≤ ex S.T
    · simp [w, a, b]
    --> hy : y ∈ g.zone a✝;  hb : 0 ≤ b✝ ∧ b✝ < g.last
    --> hV : ∀ i < (g.size b✝).toNat, nrm (g.rho b✝) (G i) ≤ ex t
    --> hS : ∑ i ∈ range (g.size b✝).toNat, nrm (g.rho b✝) (G i) ≤ ex (t + N)
    --> e : S = g.split a✝ b✝ (width c✝) N y;  has : ∀ (r : V), S.F.Has r ↔ rad r < S.n ∧ y + r ∈ g.zone b✝
    --> a : S.mass = S.F.mass S.p;  b : ↑S.mass ≤ ex (S.l - (S.u - 9216));  c : ex N + ex (S.l + 1) ≤ ex S.T
    --> ⊢ ex N + ex (S.u - 9216) * ↑(∑ i ∈ range (g.size b✝).toNat, w (g.pt b✝ ↑i)) ≤ ex S.T
    grw [← c, ← show S.u - 9216 + (S.l - (S.u - 9216)) ≤ S.l + 1 by omega, ex_add, ← b, a, S.F.mass_eq p n, ok.sum_pt hb, ← sum_filter]
    --> ⊢ ex N + ex (S.u - 9216) * ↑(∑ a ∈ (g.frame b✝).pts with a - y ∈ S.F.pts, weigh (nearLog S.p (a - y))) ≤ ex N + ex (S.u - 9216) * ↑(∑ r ∈ S.F.pts, weigh (nearLog S.p r))
    gcongr _ + _ * Int.cast ?_
    --> ⊢ ∑ a ∈ (g.frame b✝).pts with a - y ∈ S.F.pts, weigh (nearLog S.p (a - y)) ≤ ∑ r ∈ S.F.pts, weigh (nearLog S.p r)
    exact (sum_le_sum_of_subset_of_nonneg (t := S.F.pts.map (Equiv.addRight y).toEmbedding) (fun _ m => mem_map_equiv.2 (mem_filter.1 m).2)
      fun _ _ _ => weigh_nonneg _).trans (by simp)
  calc _ ≤ ∑ i ∈ range (g.size b).toNat, ex (cst c + blk (width c) (g.pair a b) N - S.T - width c * g.far y) *
        (nrm (g.rho b) (G i) + ex t * (ex (S.u - 9216) * w (g.pt b i))) := sum_le_sum fun i m => ?_
    _ ≤ _ := by
      simp only [← mul_sum, sum_add_distrib, ← Int.cast_sum]
      --> ⊢ … * (∑ x ∈ range (g.size b).toNat, nrm (g.rho b) (G x) + ex t * (ex (S.u - 9216) * ↑(∑ x ∈ range (g.size b).toNat, w (g.pt b ↑x)))) ≤ …
      grw [hS, ex_add t, ← mul_add, s, ← ex_add, ← ex_add]; /-> ⊢ ex (… - width c * g.far y + (t + S.T)) ≤ … -/ exact ex_mono (by linarith)
  --> i : ℕ;  m : i ∈ range (g.size b).toNat
  --> ⊢ … ≤ ex (cst c + blk (width c) (g.pair a b) N - S.T - width c * g.far y) * (nrm (g.rho b) (G i) + ex t * (ex (S.u - 9216) * ↑(w (g.pt b ↑i))))
  have hz := (ok.pt_mem (i := i) hb (by simpa using m)).1
  --> hz : g.pt b ↑i ∈ g.zone b
  grw [ok.nrm_le_cost hz hb.2 (ok.cost_le (W := width c + 4) hy hz (by have := width_nonneg c; omega) e).2]
  --> ⊢ ex (cst c + (blk (width c) (g.pair a b) N - S.T + if rad (g.pt b ↑i - y) < S.n then S.u + nearLog S.p (g.pt b ↑i - y) else -g.loss y (g.pt b ↑i)) - width c * g.far y) * nrm (g.rho b) (G i) ≤ …
  simp only [w, Frame.mem_pts.trans (has _), add_sub_cancel, hz, and_true]
  --> ⊢ … ≤ … * (nrm (g.rho b) (G i) + ex t * (ex (S.u - 9216) * ↑(if rad (g.pt b ↑i - y) < S.n then weigh (nearLog S.p (g.pt b ↑i - y)) else 0)))
  split
  --> h✝ : rad (g.pt b ↑i - y) < S.n
  --> ⊢ ex (cst c + (blk (width c) (g.pair a b) N - S.T + (S.u + nearLog S.p (g.pt b ↑i - y))) - width c * g.far y) * nrm (g.rho b) (G i) ≤ … * (nrm (g.rho b) (G i) + ex t * (ex (S.u - 9216) * ↑(weigh (nearLog S.p (g.pt b ↑i - y)))))
  · grw [← le_weigh (nearLog_neg ..), ← le_add_of_nonneg_left (nrm_nonneg _), hV i (mem_range.1 m)]
    --> ⊢ … * ex t ≤ … * (ex t * ex (S.u + nearLog S.p (g.pt b ↑i - y)))
    simp only [← ex_add, ex_le_ex]; /-> ⊢ … - width c * g.far y + t ≤ … - width c * g.far y + (t + (S.u + nearLog S.p (g.pt b ↑i - y))) -/ linarith
  --> h✝ : ¬rad (g.pt b ↑i - y) < S.n
  --> ⊢ ex (cst c + (blk (width c) (g.pair a b) N - S.T + -g.loss y (g.pt b ↑i)) - width c * g.far y) * nrm (g.rho b) (G i) ≤ … * (nrm (g.rho b) (G i) + ex t * (ex (S.u - 9216) * ↑0))
  · grw [← loss_nonneg]; /-> ⊢ ex (cst c + (blk (width c) (g.pair a b) N - S.T + -0) - width c * g.far y) * nrm (g.rho b) (G i) ≤ … -/ simp [add_sub_assoc]

end Ok

end DP.Geo

end
end

section -- Geo.Shells
/-! Sampling from the exterior. -/

set_option autoImplicit false

noncomputable section

namespace DP.Geo
open Finset Line
open Fock (V)

variable {v : View} {C : Cont} {f : V → D} {x : D}

theorem exists_tails {f : ℕ × V → D} {B : ℕ → Finset V} {ρ : ℤ} (u : ℕ → ℤ) (h0 : ∀ k, ∀ r ∉ B k, f (k, r) = 0)
    (h : ∀ k, ∑ r ∈ B k, nrm ρ (f (k, r)) + ex (u (k + 1)) ≤ ex (u k)) :
    ∃ X : ℕ → D, HasSum f (X 0) ∧ ∀ k, nrm ρ (X k) ≤ ex (u k) ∧ X k = ∑ r ∈ B k, f (k, r) + X (k + 1) := by
  have t (k) (s : Finset ℕ) : ∑ i ∈ s, ∑ r ∈ B (i + k), nrm ρ (f (i + k, r)) ≤ ex (u k) := by
    obtain ⟨n, e⟩ := s.exists_nat_subset_range
    --> n : ℕ;  e : s ⊆ range n
    grw [sum_le_sum_of_subset_of_nonneg e fun _ _ _ => by positivity, sum_le_sum fun _ _ => le_sub_iff_add_le.2 (h _)]
    --> ⊢ ∑ i ∈ range n, (ex (u (i + k)) - ex (u (i + k + 1))) ≤ ex (u k)
    simp only [add_right_comm _ k, sum_range_sub' fun i => ex (u (i + k))]; /-> ⊢ ex (u (0 + k)) - ex (u (n + k)) ≤ ex (u k) -/ simp
  obtain ⟨x, s⟩ : Summable f := summable_of_nrm fun s => (t 0 (s.image Prod.fst)).trans' <| by
    --> s : Finset (ℕ × V)
    --> ⊢ ∑ i ∈ s, nrm ?m.185 (f i) ≤ ∑ i ∈ image Prod.fst s, ∑ r ∈ B (i + 0), nrm ρ (f (i + 0, r))
    grw [sum_le_sum_of_subset_of_nonneg s.subset_product fun _ _ _ => @nrm_nonneg ρ _, sum_product]
    --> ⊢ ∑ x ∈ image Prod.fst s, ∑ y ∈ image Prod.snd s, nrm ρ (f (x, y)) ≤ …
    exact sum_le_sum fun k _ => sum_le_hasSum (L := .unconditional _) _ (by simp) (hasSum_sum_of_ne_finset_zero fun r m => by simp [h0 k r m])
  refine ⟨fun k => x - ∑ i ∈ range k, ∑ r ∈ B i, f (i, r), by simpa, fun k => ⟨?_, by simp only [sum_range_succ]; /-> k : ℕ  ⊢ x - ∑ i ∈ range k, ∑ r ∈ B i, f (i, r) = ∑ r ∈ B k, f (k, r) + (x - (∑ i ∈ range k, ∑ r ∈ B i, f (i, r) + ∑ r ∈ B k, f (k, r))) -/ ring⟩⟩
  --> k : ℕ  ⊢ nrm ρ ((fun k => x - ∑ i ∈ range k, ∑ r ∈ B i, f (i, r)) k) ≤ ex (u k)
  exact nrm_hasSum_le ((hasSum_nat_add_iff' k).2 (s.prod_fiberwise fun k => hasSum_sum_of_ne_finset_zero (h0 k)))
    fun s => (sum_le_sum fun _ _ => nrm_sum_le ..).trans (t k s)

namespace View

def bit (v : View) (p : ℕ × V) : ℤ := if rad p.2 < 2 ^ p.1 * (8 * v.H) / 2 then 1 else 0

def origin (v : View) (e : ℤ) : V := (if e = 1 then v.y.1 else v.c.1, if e = 1 then v.y.2 else v.c.2)

def term (v : View) (f : V → D) (p : ℕ × V) : D :=
  if v.tag (p.2 + v.origin (v.bit p)) = 2 * p.1 + v.bit p then f (p.2 + v.origin (v.bit p)) else 0

def box (v : View) (k : ℕ) : Rect := .around 0 (2 ^ k * (8 * v.H))

def count (v : View) (k : ℕ) : ℤ := lg (64 * v.H ^ 2) + 1 + 512 * k

theorem bit_le (v : View) (p) : 0 ≤ v.bit p ∧ v.bit p ≤ 1 := by unfold bit; /-> ⊢ (0 ≤ if rad p.2 < 2 ^ p.1 * (8 * v.H) / 2 then 1 else 0) ∧ (if rad p.2 < 2 ^ p.1 * (8 * v.H) / 2 then 1 else 0) ≤ 1 -/ omega

theorem geometric (v : View) (k : ℕ) : ex (v.log k + v.count k) + ex (v.log ↑(k + 1) + v.count (k + 1) + 107) ≤ ex (v.log k + v.count k + 107) := by
  grw [show v.log ↑(k + 1) + v.count (k + 1) + 107 ≤ v.log k + v.count k + -405 by unfold log count; omega, ex_add _ 107, ex_add _ (-405),
    ex_le (l := -405) (q := 0.335) (by decide +kernel), ← le_ex (l := 107) (q := 1.335) (by decide +kernel)]
  --> ⊢ ex (v.log ↑k + v.count k) + ex (v.log ↑k + v.count k) * ↑0.335 ≤ ex (v.log ↑k + v.count k) * ↑1.335
  norm_num; /-> ⊢ ex (v.log ↑k + v.count k) + ex (v.log ↑k + v.count k) * (67 / 200) ≤ ex (v.log ↑k + v.count k) * (267 / 200) -/ linarith

variable (hH : 8 ≤ v.H ∧ v.H ≤ 2 ^ 16)
include hH

theorem card_box (k : ℕ) : #(v.box k).pts = (2 ^ k * (8 * v.H)) ^ 2 ∧ #(v.box k).pts ≤ ex (v.count k - 1) := by
  refine (and_iff_left_of_imp fun e => ?_).2 (Rect.card_around (by grw [← hH.1]; /-> ⊢ 0 ≤ 2 ^ k * (8 * 8) -/ positivity))
  --> e : ↑(#(v.box k).pts) = (2 ^ k * (8 * v.H)) ^ 2  ⊢ ↑(#(v.box k).pts) ≤ ex (v.count k - 1)
  grw [← Int.cast_natCast, e, show v.count k - 1 = lg (64 * v.H ^ 2) + 256 * (k * 2 : ℕ) by unfold count; omega, ex_add, ex_bits,
    ← le_lg (by nlinarith [hH.1, hH.2])]
  --> ⊢ ↑((2 ^ k * (8 * v.H)) ^ 2) ≤ ↑(64 * v.H ^ 2) * 2 ^ (k * 2)
  push_cast; rw [pow_mul]; /-> ⊢ (2 ^ k * (8 * ↑v.H)) ^ 2 ≤ 64 * ↑v.H ^ 2 * (2 ^ k) ^ 2 -/ linarith

theorem tag_spec (z : V) : ∃ (k : ℕ) (e : ℤ), (v.tag z = 2 * k + e ∧ 0 ≤ e ∧ e ≤ 1) ∧ z - v.origin e ∈ (v.box k).pts ∧
    (¬rad (z - v.c) < 4 * v.H → v.bit (k, z - v.origin e) = e) := by
  obtain ⟨k, a, p⟩ := lev_spec (z - v.y) (n := 4 * v.H) (by omega)
  --> k : ℕ;  a : lev (z - v.y) (4 * v.H) = ↑k
  --> p : ∀ (k_1 : ℕ), k ≤ k_1 ↔ rad (z - v.y) < 2 ^ k_1 * (4 * v.H)
  obtain ⟨s, b, q⟩ := lev_spec (z - v.c) (n := 8 * v.H) (by omega)
  --> s : ℕ;  b : lev (z - v.c) (8 * v.H) = ↑s;  q : ∀ (k : ℕ), s ≤ k ↔ rad (z - v.c) < 2 ^ k * (8 * v.H)
  simp only [tag, Rect.mem_pts, box, Rect.around_has, bit, a, b, sub_zero, mul_left_comm (2 ^ _ : ℤ)] at p q ⊢
  --> p : ∀ (k_1 : ℕ), k ≤ k_1 ↔ rad (z - v.y) < 4 * (2 ^ k_1 * v.H)
  --> q : ∀ (k : ℕ), s ≤ k ↔ rad (z - v.c) < 8 * (2 ^ k * v.H)
  --> ⊢ ∃ k_1 e, ((if ↑k < v.level then 2 * ↑k + 1 else 2 * ↑s) = 2 * ↑k_1 + e ∧ 0 ≤ e ∧ e ≤ 1) ∧ rad (z - v.origin e) < 8 * (2 ^ k_1 * v.H) ∧ (¬rad (z - v.c) < 4 * v.H → (if rad (z - v.origin e) < 8 * (2 ^ k_1 * v.H) / 2 then 1 else 0) = e)
  split
  --> h✝ : ↑k < v.level  ⊢ ∃ k_1 e, (2 * ↑k + 1 = 2 * ↑k_1 + e ∧ 0 ≤ e ∧ e ≤ 1) ∧ …
  · have := (p k).1 le_rfl
    --> this : rad (z - v.y) < 4 * (2 ^ k * v.H)
    have := rad_nonneg (z - v.y)
    --> this : 0 ≤ rad (z - v.y)
    exact ⟨k, 1, by simp [origin]; /-> ⊢ rad (z - v.y) < 8 * (2 ^ k * v.H) ∧ (4 * v.H ≤ rad (z - v.c) → rad (z - v.y) < 8 * (2 ^ k * v.H) / 2) -/ omega⟩
  --> h✝ : ¬↑k < v.level
  --> ⊢ ∃ k e, (2 * ↑s = 2 * ↑k + e ∧ 0 ≤ e ∧ e ≤ 1) ∧ rad (z - v.origin e) < 8 * (2 ^ k * v.H) ∧ (¬rad (z - v.c) < 4 * v.H → (if rad (z - v.origin e) < 8 * (2 ^ k * v.H) / 2 then 1 else 0) = e)
  · have := (q s).1 le_rfl
    --> this : rad (z - v.c) < 8 * (2 ^ s * v.H)
    have := q (s - 1)
    --> this : s ≤ s - 1 ↔ rad (z - v.c) < 8 * (2 ^ (s - 1) * v.H)
    refine ⟨s, 0, ?_⟩
    --> ⊢ (2 * ↑s = 2 * ↑s + 0 ∧ 0 ≤ 0 ∧ 0 ≤ 1) ∧ rad (z - v.origin 0) < 8 * (2 ^ s * v.H) ∧ (¬rad (z - v.c) < 4 * v.H → (if rad (z - v.origin 0) < 8 * (2 ^ s * v.H) / 2 then 1 else 0) = 0)
    clear p q b
    cases s <;> simp [origin, pow_succ', mul_assoc] at * <;> omega

theorem term_out (k r) (h : r ∉ (v.box k).pts) : v.term f (k, r) = 0 := if_neg fun e => by
  --> ⊢ False
  obtain ⟨s, b, _, m, -⟩ := tag_spec hH (r + v.origin (v.bit (k, r)))
  --> s : ℕ;  b : ℤ;  left✝ : v.tag (r + v.origin (v.bit (k, r))) = 2 * ↑s + b ∧ 0 ≤ b ∧ b ≤ 1
  --> m : r + v.origin (v.bit (k, r)) - v.origin b ∈ (v.box s).pts
  obtain ⟨rfl, rfl⟩ : s = k ∧ b = v.bit (k, r) := by have := v.bit_le (k, r); dsimp only at e; /-> e : v.tag (r + v.origin (v.bit (k, r))) = 2 * ↑k + v.bit (k, r);  this : 0 ≤ v.bit (k, r) ∧ v.bit (k, r) ≤ 1 -/ omega
  exact h (add_sub_cancel_right r _ ▸ m)

theorem hasSum_term (h0 : ∀ z, rad (z - v.c) < 4 * v.H → f z = 0) : HasSum f x ↔ HasSum (v.term f) x := by
  refine hasSum_iff_hasSum_of_ne_zero_bij (fun p => p.1.2 + v.origin (v.bit p)) (fun ⟨p, a⟩ ⟨q, b⟩ e => ?_) (fun z h => ?_)
    fun p => (if_pos (ite_ne_right_iff.1 p.2).1).symm
  --> x✝¹ x✝ : ↑(Function.support (v.term f));  p : ℕ × V;  a : p ∈ Function.support (v.term f);  q : ℕ × V
  --> b : q ∈ Function.support (v.term f)
  --> e : (fun p => (↑p).2 + v.origin (v.bit ↑p)) ⟨p, a⟩ = (fun p => (↑p).2 + v.origin (v.bit ↑p)) ⟨q, b⟩
  --> ⊢ ⟨p, a⟩ = ⟨q, b⟩
  · dsimp only at e
    --> e : p.2 + v.origin (v.bit p) = q.2 + v.origin (v.bit q)
    have := (e ▸ (ite_ne_right_iff.1 a).1).symm.trans (ite_ne_right_iff.1 b).1
    --> this : 2 * ↑p.1 + v.bit p = 2 * ↑q.1 + v.bit q
    have : p.1 = q.1 ∧ v.bit p = v.bit q := by have := v.bit_le p; have := v.bit_le q; /-> this✝ : 0 ≤ v.bit p ∧ v.bit p ≤ 1;  this : 0 ≤ v.bit q ∧ v.bit q ≤ 1 -/ omega
    exact Subtype.ext (Prod.ext this.1 (by simpa [this] using e))
  --> z : V;  h : z ∈ Function.support f  ⊢ z ∈ Set.range fun p => (↑p).2 + v.origin (v.bit ↑p)
  · obtain ⟨k, e, a, -, b⟩ := tag_spec hH z
    --> k : ℕ;  e : ℤ;  a : v.tag z = 2 * ↑k + e ∧ 0 ≤ e ∧ e ≤ 1
    --> b : ¬rad (z - v.c) < 4 * v.H → v.bit (k, z - v.origin e) = e
    replace b := b (mt (h0 z) h)
    --> b : v.bit (k, z - v.origin e) = e
    exact ⟨⟨(k, z - v.origin e), by simpa [term, a, b] using h⟩, by simp [b]⟩

end View

theorem Lay.shells (hA : 18 ∈ C.A) (hH : 8 ≤ v.H ∧ v.H ≤ 2 ^ 16) (h0 : ∀ z, rad (z - v.c) < 4 * v.H → f z = 0)
    (h : ∀ z, 4 * v.H ≤ rad (z - v.c) → Code C (emit v.n v.y z (v.log (v.tag z / 2))) (f z) (v.log (v.tag z / 2))) :
    ∃ x, HasSum f x ∧ Lay C (shells 16 v) (2 ^ 56 * ex (v.base + lg (64 * v.H ^ 2) + 108) + 16) x := by
  have c (k r) : let z := r + v.origin (v.bit (k, r))
      Code C (if 4 * v.H ≤ rad (z - v.c) ∧ v.tag z = 2 * k + v.bit (k, r) then emit v.n v.y z (v.log k) else wZero) (v.term f (k, r)) (v.log k) := by
    intro z
    --> z : V
    --> ⊢ Code C (if 4 * v.H ≤ rad (z - v.c) ∧ v.tag z = 2 * ↑k + v.bit (k, r) then emit v.n v.y z (v.log ↑k) else wZero) (v.term f (k, r)) (v.log ↑k)
    split_ifs with e
    --> e : 4 * v.H ≤ rad (z - v.c) ∧ v.tag z = 2 * ↑k + v.bit (k, r)
    --> ⊢ Code C (emit v.n v.y z (v.log ↑k)) (v.term f (k, r)) (v.log ↑k)
    · rw [View.term, if_pos e.2, show k = v.tag z / 2 by have := v.bit_le (k, r); omega]; /-> ⊢ Code C (emit v.n v.y z (v.log (v.tag z / 2))) (f ((k, r).2 + v.origin (v.bit (k, r)))) (v.log (v.tag z / 2)) -/ exact h z e.1
    --> e : ¬(4 * v.H ≤ rad (z - v.c) ∧ v.tag z = 2 * ↑k + v.bit (k, r))
    --> ⊢ Code C wZero (v.term f (k, r)) (v.log ↑k)
    · rw [View.term, ite_eq_right_iff.2 fun p => h0 z (not_le.1 fun q => e ⟨q, p⟩)]; /-> ⊢ Code C wZero 0 (v.log ↑k) -/ exact .zero
  obtain ⟨X, s, t⟩ := exists_tails (ρ := C.ρ) (fun k => C.T + (v.log k + v.count k + 107)) (v.term_out (f := f) hH) fun k => by
    --> k : ℕ
    --> ⊢ ∑ r ∈ (v.box k).pts, nrm C.ρ (v.term f (k, r)) + ex (C.T + (v.log ↑(k + 1) + v.count (k + 1) + 107)) ≤ ex (C.T + (v.log ↑k + v.count k + 107))
    grw [sum_le_card_nsmul _ _ _ fun r _ => Unb.le (c k r), nsmul_eq_mul, (v.card_box hH k).2, sub_le_self _ zero_le_one]
    --> ⊢ ex (v.count k) * ex (C.T + v.log ↑k) + … ≤ …
    simp only [ex_add C.T]
    --> ⊢ ex (v.count k) * (ex C.T * ex (v.log ↑k)) + ex C.T * ex … ≤ ex C.T * ex (v.log ↑k + v.count k + 107)
    grw [← v.geometric k, ex_add (v.log k)]; /-> ⊢ … ≤ ex C.T * (ex (v.log ↑k) * ex (v.count k) + ex (v.log ↑(k + 1) + v.count (k + 1) + 107)) -/ linarith
  --> X : ℕ → D;  s : HasSum (v.term f) (X 0)
  --> t : ∀ (k : ℕ), nrm C.ρ (X k) ≤ ex (C.T + (v.log ↑k + v.count k + 107)) ∧ X k = ∑ r ∈ (v.box k).pts, v.term f (k, r) + X (k + 1)
  suffices ∀ gas k : ℕ, gas + k = 16 → Lay C (Geo.shells gas v) (2 ^ 56 * ex (v.log k + v.count k + 107) + gas) (X k) from
    ⟨_, (v.hasSum_term hH h0).2 s, (this 16 0 rfl).mono (by simp [View.log, View.count]; /-> this : ∀ (gas k : ℕ), gas + k = 16 → Lay C (Geo.shells gas v) (2 ^ 56 * ex (v.log ↑k + v.count k + 107) + ↑gas) (X k)  ⊢ v.base - 512 * max (-v.level) 0 + (lg (64 * v.H ^ 2) + 1) + 107 ≤ v.base + lg (64 * v.H ^ 2) + 108 -/ omega)⟩
  --> ⊢ ∀ (gas k : ℕ), gas + k = 16 → Lay C (Geo.shells gas v) (2 ^ 56 * ex (v.log ↑k + v.count k + 107) + ↑gas) (X k)
  intro gas
  --> gas : ℕ
  --> ⊢ ∀ (k : ℕ), gas + k = 16 → Lay C (Geo.shells gas v) (2 ^ 56 * ex (v.log ↑k + v.count k + 107) + ↑gas) (X k)
  induction gas using Nat.strongRec with | ind gas ih
  --> ih : ∀ m < gas, ∀ (k : ℕ), m + k = 16 → Lay C (Geo.shells m v) (2 ^ 56 * ex (v.log ↑k + v.count k + 107) + ↑m) (X k)
  intro k e
  --> k : ℕ;  e : gas + k = 16
  have p : (pow44 k % 2 ^ 17 : ℤ) = 2 ^ k := Int.emod_eq_of_lt (by positivity) (pow_lt_pow_right₀ (a := (2 : ℤ)) one_lt_two (by omega))
  rw [funext₂ (Geo.shells.eq_1 _ _)]
  --> ⊢ Lay C (fun a b => shellsStep (fun k r => if k < gas then Geo.shells k v r b else 0) gas v a b) … (X k)
  simp only [shellsStep, show 16 - (gas : ℤ) = k by omega, Int.toNat_natCast, p, ← View.count.eq_1, ← View.box.eq_1]
  --> ⊢ Lay C (fun a b => if gas = 0 ∨ 2 ^ 19 < 2 ^ k * (8 * v.H) then DP.accept (v.log ↑k + v.count k + 107) a 0 else if a < room (v.log ↑k + v.count k) then Geo.piece (v.log ↑k) (v.count k) a b fun e => v.slot (↑k) (2 ^ k * (8 * v.H)) ((v.box k).nthWord e) else if gas - 1 < gas then Geo.shells (gas - 1) v (a - room (v.log ↑k + v.count k)) b else 0) … (X k)
  clear p
  by_cases z : gas = 0 ∨ 2 ^ 19 < 2 ^ k * (8 * v.H) <;> simp only [z, if_true, if_false]
  --> z : gas = 0 ∨ 2 ^ 19 < 2 ^ k * (8 * v.H)  ⊢ Lay C (fun a b => …) … (X k)
  · exact (accept (Code.fail (t k).1).out).mono (by simp)
  --> z : ¬(gas = 0 ∨ 2 ^ 19 < 2 ^ k * (8 * v.H))  ⊢ Lay C (fun a b => …) … (X k)
  refine assume (by positivity) fun l => ?_
  --> l : 2 ^ 56 * ex (v.log ↑k + v.count k + 107) + ↑gas ≤ 2 ^ 56
  replace l : v.log k + v.count k + 107 ≤ 0 := ex_le_one.1 (by linarith [gas.cast_nonneg (α := ℝ)])
  have n := v.card_box hH k
  --> n : ↑(#(v.box k).pts) = (2 ^ k * (8 * v.H)) ^ 2 ∧ ↑(#(v.box k).pts) ≤ ex (v.count k - 1)
  have q := piece (slot := v.slot k (2 ^ k * (8 * v.H))) (f := fun r => v.term f (k, r)) (l := v.log k) (L := v.count k) hA (v.box k).nthWord_eq
    (.inr (.inr ⟨?_, by simpa using n.2⟩)) (by simp [View.slot]) fun r m => ?_
  --> q : Lay C (fun r d => Geo.piece (v.log ↑k) (v.count k) r d fun e => v.slot (↑k) (2 ^ k * (8 * v.H)) ((v.box k).nthWord e)) (2 ^ 56 * ex (v.log ↑k + v.count k)) (List.map (fun r => v.term f (k, r)) (v.box k).list).sum
  · rw [(t k).2, sum_eq_multiset_sum, Rect.val_pts]
    --> ⊢ Lay C … … ((Multiset.map (fun r => v.term f (k, r)) ↑(v.box k).list).sum + X (k + 1))
    refine ((q.mono (le_room (by omega))).append (ih (gas - 1) (by omega) (k + 1) (by omega)) fun r d => by
      --> r : ℕ;  d : Rand
      --> ⊢ (if ↑r < room (v.log ↑k + v.count k) then Geo.piece (v.log ↑k) (v.count k) (↑r) d … else if gas - 1 < gas then Geo.shells (gas - 1) v (↑r - room (v.log ↑k + v.count k)) d else 0) = if ↑r < room (v.log ↑k + v.count k) then Geo.piece (v.log ↑k) (v.count k) (↑r) d fun e => v.slot (↑k) (2 ^ k * (8 * v.H)) ((v.box k).nthWord e) else Geo.shells (gas - 1) v (↑r - room (v.log ↑k + v.count k)) d
      rw [if_pos (show gas - 1 < gas by omega)]).mono ?_
    --> ⊢ ↑(room (v.log ↑k + v.count k)) + (2 ^ 56 * ex (v.log ↑(k + 1) + v.count (k + 1) + 107) + ↑(gas - 1)) ≤ … + ↑gas
    grw [room_le, ← v.geometric k, Nat.cast_pred (by omega)]; /-> ⊢ 2 ^ 56 * ex (v.log ↑k + v.count k) + 1 + (… + (↑gas - 1)) ≤ 2 ^ 56 * (ex (v.log ↑k + v.count k) + ex (v.log ↑(k + 1) + v.count (k + 1) + 107)) + ↑gas -/ linarith
  --> ⊢ ↑(v.box k).list.length ≤ 2 ^ 40
  · grw [Rect.length_list, n.1, pow_le_pow_left₀ (by grw [← hH.1]; positivity) (not_lt.1 (not_or.1 z).2)]; /-> ⊢ (2 ^ 19) ^ 2 ≤ 2 ^ 40 -/ norm_num
  --> r : V;  m : r ∈ (v.box k).list
  --> ⊢ Code C (v.slot (↑k) (2 ^ k * (8 * v.H)) (toWord r)) (v.term f (k, r)) (v.log ↑k)
  · rw [Rect.mem_list, View.box, Rect.around_has, sub_zero] at m
    --> m : rad r < 2 ^ k * (8 * v.H)
    simp only [View.slot, ofWord_toWord (z := r) (by omega), toWord_lt, true_and]
    exact c k r

end DP.Geo

end
end

section -- Geo.Api
/-! The point step. The other facts about zones are in Zones, Cells and Pairs. -/

set_option autoImplicit false

noncomputable section

namespace DP.Geo
open Finset Line Chance
open Fock (V)

variable {g : Geo} {h : Hop} {j l t w : ℤ} {x : Fin 5 → V} {z : V}

theorem rep_lift {x y : D} {ρ σ : ℤ} {n m : ℝ} {u : Alg.Dual ℤ} (h : Rep w x t ρ n) (k : ∀ n, Apx (unpack w) x t ρ n → Apx u y l σ (n + m)) :
    Rep (if w = 0 then 0 else pack u) y l σ (n + (2 ^ 27 + m)) := by
  split
  --> h✝ : w = 0  ⊢ Rep 0 y l σ (n + (2 ^ 27 + m))
  · exact .fail (k (nrm ρ (val t ρ (unpack w) - x) / ex t * 2 ^ 58) ⟨h.1, by grw [← le_eps]; simp⟩).1
  --> h✝ : ¬w = 0  ⊢ Rep (pack u) y l σ (n + (2 ^ 27 + m))
  · exact (k _ (h.2 ‹_›)).rep.mono

variable [Ext]

theorem withGeo_eq (ok : Line.Ok) (h : Fixed j x) (knob : ℤ → ℤ) :
    (∀ k o, withGeo j x knob k o = o) ∨ ∃ g : Geo, g.Ok ∧ g.x = x ∧ ∀ k o, withGeo j x knob k o = k g := by
  by_cases c : (layout j x knob).Checks; swap
  --> c : ¬(layout j x knob).Checks
  · exact .inl fun _ _ => if_neg c
  --> c : (layout j x knob).Checks
  obtain ⟨u, v, H, l, _, _, _, _, _, e⟩ : ∃ u v H l a b c d e, layout j x knob =
      ⟨x, ((hullOf u).mid, (hullOf v).mid), clamp 2 5 j, clamp 8 (2 ^ 16) H, clamp 1 61 l, a, b, c, d, e⟩ := by
    unfold layout; exact ⟨_, _, _, _, _, _, _, _, _, rfl⟩
  refine .inr ⟨_, ⟨ok, ?_, ?_, ?_, c⟩, ?_, fun _ _ => if_pos c⟩ <;> simp only [e, clamp] <;> clear c
  --> ⊢ Fixed (max 2 (min 5 j)) x
  · simpa [h.card]
  --> ⊢ 1 ≤ max 1 (min 61 l) ∧ max 1 (min 61 l) ≤ 61
  · omega
  --> ⊢ 8 ≤ max 8 (min (2 ^ 16) H) ∧ max 8 (min (2 ^ 16) H) ≤ 2 ^ 16 ∧ rad ((hullOf u).mid, (hullOf v).mid) ≤ 2 ^ 16
  · simp only [rad, Span.mid, hullOf, bits]; /-> ⊢ 8 ≤ max 8 (min (2 ^ 16) H) ∧ max 8 (min (2 ^ 16) H) ≤ 2 ^ 16 ∧ max (2 * max ((u / 2 ^ 0 % 2 ^ 16 - 2 ^ 15 + (u / 2 ^ 16 % 2 ^ 16 + 1 - 2 ^ 15)) / 2) ((v / 2 ^ 0 % 2 ^ 16 - 2 ^ 15 + (v / 2 ^ 16 % 2 ^ 16 + 1 - 2 ^ 15)) / 2)) (-2 * min ((u / 2 ^ 0 % 2 ^ 16 - 2 ^ 15 + (u / 2 ^ 16 % 2 ^ 16 + 1 - 2 ^ 15)) / 2) ((v / 2 ^ 0 % 2 ^ 16 - 2 ^ 15 + (v / 2 ^ 16 % 2 ^ 16 + 1 - 2 ^ 15)) / 2) - 1) ≤ 2 ^ 16 -/ omega

/-- The log of the least probability that `z` may be drawn with. -/
def need (g : Geo) (h : Hop) (z : V) : ℤ :=
  g.cost h.a h.b (width h.c) (monoWidth h.M + h.o) h.o' h.y z - blk (width h.c) (g.pair h.a h.b) (h.hdr % 2 ^ 16) +
    monoLog g.x h.M z (g.rho h.b + g.far z) + monoWidth h.M * g.far z - h.hdr / 2 ^ 16

namespace Ok
variable (ok : g.Ok)
include ok

theorem stepAt {x : D} {n : ℝ} (hz : z ∈ g.zone h.b) (hM : monoWidth h.M ≤ 21) (hl : g.need h z ≤ l)
    (k : Rep w x (t - h.o * g.far z) (g.rho h.b + g.far z) n) :
    Rep (g.stepAt h z l w) (lineVal h.c h.y z * (monoVal g.x h.M z * x)) (g.bound h + t + l) (g.rho h.a + g.far h.y) (n + (2 ^ 27 + 2 ^ 22)) := by
  unfold Geo.stepAt
  extract_lets ρy ρz ρ t' f
  --> ρy ρz ρ t' : ℤ;  f : Bool → ℤ
  --> ⊢ Rep (if w = 0 then 0 else if tableLog h.c h.y z ρ ≠ 2 ^ 18 ∧ Tabled g.x h.M z ρz then f true else f false) … (g.bound h + t + l) (g.rho h.a + g.far h.y) (n + (2 ^ 27 + 2 ^ 22))
  rw [(ite_eq_right_iff (x := f true)).2 fun k => by simp only [f, k.2.eq, fast_eq 0 k.1, logFrom_eq, quickMonoLog_eq]]
  --> ⊢ Rep (if w = 0 then 0 else f false) … (g.bound h + t + l) (g.rho h.a + g.far h.y) (n + (2 ^ 27 + 2 ^ 22))
  unfold f t' ρ ρy ρz; clear f t' ρ ρy ρz
  refine rep_lift k fun n k => ?_
  --> k✝ : Rep w x (t - h.o * g.far z) (g.rho h.b + g.far z) n✝
  --> k : Apx (unpack w) x (t - h.o * g.far z) (g.rho h.b + g.far z) n  ⊢ (long)
  have m : Times (·) (times false dmul) 6 := ok.line.times (by simp) Apx.mul
  replace k := m.mono (M := h.M) (ok.exists_zone.1 ⟨_, hz⟩) (apx_signed _ _ k)
  --> k : Apx (monoWith (times false dmul) g.x h.M z (g.rho h.b + g.far z) (signed h.M z (unpack w))) (monoVal g.x h.M z * x) (monoLog g.x h.M z (g.rho h.b + g.far z) + (t - h.o * g.far z)) (g.rho h.b + g.far z) (2 ^ 14 * ↑(monoWidth h.M) + n + 5 * 6)
  --> ⊢ (long)
  have : width h.c ≤ _ := sum_le_sum fun _ _ => (bits_lt ..).le
  --> this : width h.c ≤ ∑ i ∈ range 7, 2 ^ 5  ⊢ (long)
  simp only [need, cost, bound, quickCst_eq, quickWidth_eq, show (if g.far z = 0 then 0 else h.o * g.far z) = h.o * g.far z by simp +contextual,
    logFrom_eq, quickMonoLog_eq, choose_eq, add_mul] at hl ⊢
  --> hl : width h.c * klog (h.y - z) (max (g.rho h.a + g.far h.y) (g.rho h.b + g.far z)) + max (g.rho h.a + g.far h.y) (g.rho h.b + g.far z) - (g.rho h.a + g.far h.y) - (monoWidth h.M * g.far z + h.o * g.far z) + h.o' * g.far h.y - blk (width h.c) (g.pair h.a h.b) (h.hdr % 2 ^ 16) + monoLog g.x h.M z (g.rho h.b + g.far z) + monoWidth h.M * g.far z - h.hdr / 2 ^ 16 ≤ l
  --> ⊢ (long)
  generalize g.rho h.a + _ = ρ, g.rho h.b + _ = σ at *
  --> σ : ℤ;  k✝ : Rep w x (t - h.o * g.far z) σ n✝
  --> k : Apx (monoWith (times false dmul) g.x h.M z σ (signed h.M z (unpack w))) (monoVal g.x h.M z * x) (monoLog g.x h.M z σ + (t - h.o * g.far z)) σ …
  --> hl : width h.c * klog (h.y - z) (max ρ σ) + max ρ σ - ρ - … + h.o' * g.far h.y - … + monoLog g.x h.M z σ + monoWidth h.M * g.far z - h.hdr / 2 ^ 16 ≤ l
  --> ⊢ (long)
  generalize monoWith _ _ _ _ _ _ = v at *
  --> v : Alg.Dual ℤ;  k : Apx v (monoVal g.x h.M z * x) … σ …  ⊢ (long)
  have p : Apx (if ρ ≤ σ then v else dscale v 0 (σ - max ρ σ)) (monoVal g.x h.M z * x) (monoLog g.x h.M z σ + (t - h.o * g.far z))
      (max ρ σ) (n + 400000) := by
    split
    --> h✝ : ρ ≤ σ
    --> ⊢ Apx v (monoVal g.x h.M z * x) (monoLog g.x h.M z σ + (t - h.o * g.far z)) (max ρ σ) (n + 400000)
    · rw [max_eq_right ‹ρ ≤ σ›]; /-> ⊢ Apx v (monoVal g.x h.M z * x) (monoLog g.x h.M z σ + (t - h.o * g.far z)) σ (n + 400000) -/ exact k.mono (by grw [hM]; push_cast; /-> ⊢ 2 ^ 14 * 21 + n + 5 * 6 ≤ n + 400000 -/ linarith)
    --> h✝ : ¬ρ ≤ σ  ⊢ Apx (dscale v 0 (σ - max ρ σ)) (monoVal g.x h.M z * x) … (max ρ σ) (n + 400000)
    · exact k.dscale.mono (by grw [hM]; push_cast; /-> ⊢ 2 ^ 14 * 21 + n + 5 * 6 + 6 ≤ n + 400000 -/ linarith)
  exact ((m 0 h.c h.y z p).dscale (by rw [lineLog_eq]; omega) (by rw [lineLog_eq]; omega)).mono (by grw [this]; norm_num; /-> ⊢ 3670016 + (n + 400000) + 6 + 6 ≤ n + 4194304 -/ linarith)

theorem sample {C : Cont} {f : V → D} {A : Set ℕ} (hy : h.y ∈ g.zone h.a) (hb : 0 ≤ h.b ∧ h.b ≤ g.last) (hM : monoWidth h.M ≤ 21)
    (hi : h.info = monoInfo h.M) (hdr : h.hdr = g.mono (monoInfo h.M) h.b) (ho : Orders (width h.c) (monoWidth h.M + h.o) h.o') (hC : C.A = A \ {17}) (hA : {17, 18} ⊆ A)
    (c : ∀ z ∈ g.zone h.b, ∀ n l, g.need h z ≤ l → Code C (emit n h.y z l) (if rad (z - h.y) < n then 0 else f z) l) :
    ∃ s, HasSum ((g.zone h.b).indicator f) s ∧ Unb A (fun d => C.K (g.sample h d) d) s C.T C.ρ C.n := by
  have slot : 18 ∈ C.A := hC ▸ ⟨hA (by simp), by simp⟩
  obtain ⟨S, e⟩ : ∃ S, S = g.split h.a h.b (width h.c) (h.hdr % 2 ^ 16) h.y := ⟨_, rfl⟩
  obtain ⟨p, n, has, k⟩ := ok.split_spec hy hb e
  --> p : 0 ≤ S.p ∧ S.p < 16;  n : S.F.o.Near
  --> has : ∀ (r : V), S.F.Has r ↔ rad r < S.n ∧ h.y + r ∈ g.zone h.b
  --> k : S.mass = 0 ∧ S.F.pts = ∅ ∧ S.T = h.hdr % 2 ^ 16 ∨ S.mass = S.F.mass S.p ∧ (1 ≤ S.mass ∧ S.mass ≤ 2 ^ 46) ∧ ↑S.mass ≤ ex (S.l - (S.u - 9216)) ∧ ex (h.hdr % 2 ^ 16) + ex (S.l + 1) ≤ ex S.T
  have cost {z} (hz : z ∈ _) := And.intro (ok.cost_le hy hz ho e).2 (hdr ▸ ok.monoLog_le hM hz)
  --> cost : ∀ {z : V}, z ∈ g.zone h.b → (g.cost h.a h.b (width h.c) (monoWidth h.M + h.o) h.o' h.y z ≤ blk (width h.c) (g.pair h.a h.b) (h.hdr % 2 ^ 16) - S.T + if rad (z - h.y) < S.n then S.u + nearLog S.p (z - h.y) else -g.loss h.y z) ∧ monoLog g.x h.M z (g.rho h.b + g.far z) ≤ h.hdr / 2 ^ 16 - monoWidth h.M * g.far z
  obtain ⟨F, hF⟩ : ∃ F : V → D, ∀ z, F z = if rad (z - h.y) < S.n then 0 else f z := ⟨_, fun _ => rfl⟩
  have far {z l} (hz : z ∈ g.zone h.b)
      (hl : monoLog g.x h.M z (g.rho h.b + g.far z) + monoWidth h.M * g.far z - h.hdr / 2 ^ 16 - S.T - g.loss h.y z ≤ l) :
      Code C (emit S.n h.y z l) (F z) l := by
    rw [hF]
    --> ⊢ Code C (emit S.n h.y z l) (if rad (z - h.y) < S.n then 0 else f z) l
    by_cases r : rad (z - h.y) < S.n
    --> r : rad (z - h.y) < S.n
    · rw [emit, if_pos r, if_pos r]; /-> ⊢ Code C wZero 0 l -/ exact .zero
    --> r : ¬rad (z - h.y) < S.n
    · exact c z hz _ _ (by grw [need, (cost hz).1, if_neg r]; /-> ⊢ blk (width h.c) (g.pair h.a h.b) (h.hdr % 2 ^ 16) - S.T + -g.loss h.y z - blk (width h.c) (g.pair h.a h.b) (h.hdr % 2 ^ 16) + monoLog g.x h.M z (g.rho h.b + g.far z) + monoWidth h.M * g.far z - h.hdr / 2 ^ 16 ≤ l -/ linarith)
  obtain ⟨G, hG⟩ : ∃ G : ℤ → Rand → ℤ, ∀ r d, G r d =
    if h.b = g.last then shells 16 (g.view h.y S.n (-S.T)) r d else g.sampleCells h S.n S.T r d := ⟨_, fun _ _ => rfl⟩
  obtain ⟨x, s, l⟩ : ∃ x, HasSum ((g.zone h.b).indicator F) x ∧ Lay C G (2 ^ 56 * ex (h.hdr % 2 ^ 16 - S.T - 1) + (2 ^ 46 + 1024)) x := by
    clear k
    rw [funext₂ hG]
    --> ⊢ ∃ x, HasSum ((g.zone h.b).indicator F) x ∧ Lay C (fun a b => if h.b = g.last then shells 16 (g.view h.y S.n (-S.T)) a b else g.sampleCells h S.n S.T a b) … x
    by_cases b : h.b = g.last <;> [simp only [if_pos b]; simp only [if_neg b]]
    --> b : h.b = g.last  ⊢ ∃ x, HasSum ((g.zone h.b).indicator F) x ∧ Lay C (fun a b => …) … x
    · have m (z) : z ∈ g.zone h.b ↔ 4 * g.H ≤ rad (z - g.centre) := by rw [b, ok.mem_last, square, Rect.around_has, not_lt]
      refine (Lay.shells (v := g.view h.y S.n (-S.T)) slot (and_assoc.2 ok.small).1
        (fun z k => Set.indicator_of_notMem ((m z).not.2 k.not_ge) F) fun z k => ?_).imp fun _ k => ⟨k.1, k.2.mono ?_⟩
      --> z : V;  k : 4 * (g.view h.y S.n (-S.T)).H ≤ rad (z - (g.view h.y S.n (-S.T)).c)
      --> ⊢ Code C (emit (g.view h.y S.n (-S.T)).n (g.view h.y S.n (-S.T)).y z ((g.view h.y S.n (-S.T)).log ((g.view h.y S.n (-S.T)).tag z / 2))) ((g.zone h.b).indicator F z) ((g.view h.y S.n (-S.T)).log ((g.view h.y S.n (-S.T)).tag z / 2))
      · replace k := (m z).2 k
        --> k : z ∈ g.zone h.b
        rw [log_view, Set.indicator_of_mem k]
        --> ⊢ Code C (emit (g.view h.y S.n (-S.T)).n (g.view h.y S.n (-S.T)).y z (-S.T - g.loss h.y z)) (F z) (-S.T - g.loss h.y z)
        exact far k (by linarith [(cost k).2])
      --> x✝ : D
      --> k : HasSum ((g.zone h.b).indicator F) x✝ ∧ Lay C (shells 16 (g.view h.y S.n (-S.T))) (2 ^ 56 * ex ((g.view h.y S.n (-S.T)).base + lg (64 * (g.view h.y S.n (-S.T)).H ^ 2) + 108) + 16) x✝
      --> ⊢ 2 ^ 56 * ex ((g.view h.y S.n (-S.T)).base + lg (64 * (g.view h.y S.n (-S.T)).H ^ 2) + 108) + 16 ≤ … + (2 ^ 46 + 1024)
      · have := lg_lt (64 * g.H ^ 2)
        --> this : 0 ≤ lg (64 * g.H ^ 2) ∧ lg (64 * g.H ^ 2) < 20000
        simp only [hdr, mono, ZC.share, if_pos b, view]
        --> ⊢ 2 ^ 56 * ex (-S.T + lg (64 * g.H ^ 2) + 108) + 16 ≤ 2 ^ 56 * ex ((2 ^ 16 * g.top h.b (monoInfo h.M) + (lg (64 * g.H ^ 2) + 109)) % 2 ^ 16 - S.T - 1) + (2 ^ 46 + 1024)
        gcongr _ * ex ?_ + ?_
        --> ⊢ -S.T + lg (64 * g.H ^ 2) + 108 ≤ … - 1
        exacts [by omega, by norm_num]
    --> b : ¬h.b = g.last
    --> ⊢ ∃ x, HasSum ((g.zone h.b).indicator F) x ∧ Lay C (fun a b => g.sampleCells h S.n S.T a b) … x
    · exact ⟨_, ok.hasSum_pts (by omega) F, ok.sampleCells slot hM (by omega) hi hdr fun z hz l k => far hz <| by
        --> z : V;  hz : z ∈ g.zone h.b;  l : ℤ;  k : monoLog g.x h.M z (g.rho h.b) - h.hdr / 2 ^ 16 - S.T ≤ l
        --> ⊢ monoLog g.x h.M z (g.rho h.b + g.far z) + monoWidth h.M * g.far z - h.hdr / 2 ^ 16 - S.T - g.loss h.y z ≤ l
        grw [(ok.inside hz (by omega)).1, ← loss_nonneg, ← k]; /-> ⊢ monoLog g.x h.M z (g.rho h.b + 0) + monoWidth h.M * 0 - h.hdr / 2 ^ 16 - S.T - 0 ≤ monoLog g.x h.M z (g.rho h.b) - h.hdr / 2 ^ 16 - S.T -/ simp⟩
  refine ⟨∑ r ∈ S.F.pts, f (h.y + r) + x, ?_, ?_⟩
  --> ⊢ HasSum ((g.zone h.b).indicator f) (∑ r ∈ S.F.pts, f (h.y + r) + x)
  · refine (((Equiv.subRight h.y).hasSum_iff.2 (hasSum_subtype_iff_indicator.1 (S.F.pts.hasSum _))).add s).congr_fun fun z => ?_
    --> z : V
    --> ⊢ (g.zone h.b).indicator f z = (((↑S.F.pts).indicator fun r => f (h.y + r)) ∘ ⇑(Equiv.subRight h.y)) z + (g.zone h.b).indicator F z
    rw [Function.comp, Equiv.subRight_apply]
    --> ⊢ (g.zone h.b).indicator f z = (↑S.F.pts).indicator (fun r => f (h.y + r)) (z - h.y) + (g.zone h.b).indicator F z
    have := (mem_coe.trans Frame.mem_pts).trans (has (z - h.y))
    --> this : z - h.y ∈ ↑S.F.pts ↔ rad (z - h.y) < S.n ∧ h.y + (z - h.y) ∈ g.zone h.b
    generalize (S.F.pts : Set V) = Z at this
    --> Z : Set V;  this : z - h.y ∈ Z ↔ rad (z - h.y) < S.n ∧ h.y + (z - h.y) ∈ g.zone h.b
    --> ⊢ (g.zone h.b).indicator f z = Z.indicator (fun r => f (h.y + r)) (z - h.y) + (g.zone h.b).indicator F z
    by_cases a : z ∈ g.zone h.b <;> by_cases b : rad (z - h.y) < S.n <;> simp [this, a, b, hF]
  --> ⊢ Unb A (fun d => C.K (g.sample h d) d) (∑ r ∈ S.F.pts, f (h.y + r) + x) C.T C.ρ C.n
  obtain ⟨a, ha, u, v⟩ : ∃ a, (if S.mass = 0 then 0 else room (S.l - S.T) + S.mass) = a ∧
      Lay C (fun r _ => if r < a then sampleNear S.F S.p h.y (S.u - S.T) r else wZero) a (∑ r ∈ S.F.pts, f (h.y + r)) ∧
      a ≤ 2 ^ 56 * 0.9973 * (1 - ex (h.hdr % 2 ^ 16 - S.T)) + 1 + 2 ^ 46 := by
    obtain ⟨a, b, t⟩ | ⟨a, b, m, t⟩ := k
    --> a : S.mass = 0;  b : S.F.pts = ∅;  t : S.T = h.hdr % 2 ^ 16
    · exact ⟨0, if_pos a, by simpa [b] using Lay.zero (by simp), by rw [t]; /-> ⊢ ↑0 ≤ 2 ^ 56 * 0.9973 * (1 - ex (h.hdr % 2 ^ 16 - h.hdr % 2 ^ 16)) + 1 + 2 ^ 46 -/ norm_num⟩
    --> a : S.mass = S.F.mass S.p;  b : 1 ≤ S.mass ∧ S.mass ≤ 2 ^ 46;  m : ↑S.mass ≤ ex (S.l - (S.u - 9216))
    --> t : ex (h.hdr % 2 ^ 16) + ex (S.l + 1) ≤ ex S.T
    refine ⟨_, if_neg (by omega), .congr (G := fun r _ => sampleNear S.F S.p h.y (S.u - S.T) r) ?_ fun r =>
      (lt_or_ge _ _).imp (fun k => funext fun _ => if_pos k) fun k => ⟨mod_cast k, fun _ => if_neg (not_lt.2 k)⟩, ?_⟩
    --> ⊢ Lay C (fun r x => …) (↑(room (S.l - S.T) + S.mass)) (∑ r ∈ S.F.pts, f (h.y + r))
    · rw [a] at b m ⊢
      --> b : 1 ≤ S.F.mass S.p ∧ S.F.mass S.p ≤ 2 ^ 46;  m : ↑(S.F.mass S.p) ≤ ex (S.l - (S.u - 9216))
      --> ⊢ Lay C … (↑(room (S.l - S.T) + S.F.mass S.p)) (∑ r ∈ S.F.pts, f (h.y + r))
      have := ex_le_ex.1 ((le_add_of_nonneg_left (ex_nonneg _)).trans t)
      --> this : S.l + 1 ≤ S.T
      refine (Lay.near p n (L := S.l - S.T) (by omega) (m.trans (ex_mono (by omega))) fun r k => ?_).mono (by grw [le_room (by omega), Int.cast_add])
      --> r : V;  k : S.F.Has r
      --> ⊢ Code C (emit 0 h.y (h.y + r) (S.u - S.T + nearLog S.p r)) (f (h.y + r)) (S.u - S.T + nearLog S.p r)
      rw [has] at k
      --> k : rad r < S.n ∧ h.y + r ∈ g.zone h.b
      simpa only [(rad_nonneg _).not_gt, if_false] using c _ k.2 0 (S.u - S.T + nearLog S.p r) <| by
        --> ⊢ g.need h (h.y + r) ≤ S.u - S.T + nearLog S.p r
        grw [need, (cost k.2).1, (cost k.2).2, add_sub_cancel_left, if_pos k.1]; /-> ⊢ blk (width h.c) (g.pair h.a h.b) (h.hdr % 2 ^ 16) - S.T + (S.u + nearLog S.p r) - blk (width h.c) (g.pair h.a h.b) (h.hdr % 2 ^ 16) + (h.hdr / 2 ^ 16 - monoWidth h.M * g.far (h.y + r)) + monoWidth h.M * g.far (h.y + r) - h.hdr / 2 ^ 16 ≤ S.u - S.T + nearLog S.p r -/ linarith
    --> ⊢ ↑(room (S.l - S.T) + S.mass) ≤ 2 ^ 56 * 0.9973 * (1 - ex (h.hdr % 2 ^ 16 - S.T)) + 1 + 2 ^ 46
    · grw [Int.cast_add, room_le, b.2, ← add_sub_cancel_right S.l 1, ex_sub, ex_pred, le_sub_iff_add_le'.2 t, ex_sub]
      --> ⊢ 2 ^ 56 * (0.9973 * (ex S.T - ex (h.hdr % 2 ^ 16)) / ex S.T) + 1 + ↑(2 ^ 46) ≤ 2 ^ 56 * 0.9973 * (1 - ex (h.hdr % 2 ^ 16) / ex S.T) + 1 + 2 ^ 46
      apply le_of_eq; push_cast; /-> ⊢ 2 ^ 56 * (0.9973 * (ex S.T - ex (h.hdr % 65536)) / ex S.T) + 1 + 70368744177664 = 2 ^ 56 * 0.9973 * (1 - ex (h.hdr % 65536) / ex S.T) + 1 + 2 ^ 46 -/ field
  --> a : ℤ;  ha : (if S.mass = 0 then 0 else room (S.l - S.T) + S.mass) = a
  --> u : Lay C (fun r x => if r < a then sampleNear S.F S.p h.y (S.u - S.T) r else wZero) (↑a) (∑ r ∈ S.F.pts, f (h.y + r))
  --> v : ↑a ≤ 2 ^ 56 * 0.9973 * (1 - ex (h.hdr % 2 ^ 16 - S.T)) + 1 + 2 ^ 46
  simp only [Geo.sample, quickWidth_eq, ← e, ha, ← hG]
  --> ⊢ Unb A (fun d => C.K (if word d 17 < a then sampleNear S.F S.p h.y (S.u - S.T) (word d 17) else G (word d 17 - a) d) d) (∑ r ∈ S.F.pts, f (h.y + r) + x) C.T C.ρ C.n
  exact ((u.append l (G'' := fun r d => if r < a then sampleNear S.F S.p h.y (S.u - S.T) r else G (r - a) d)
    fun _ _ => ite_congr rfl (fun k => (if_pos k).symm) fun _ => rfl).mono (by grw [v, ex_pred]; linarith)).unb hC (hA (by simp))

/-- `point` uses the slots 17 and 18, and gives the same draw to `W`. -/
theorem point {h : Hop} {W : V → Rand → ℤ} {f : V → D} {n : ℝ} {A B : Set ℕ} (hy : h.y ∈ g.zone h.a) (hb : 0 ≤ h.b ∧ h.b ≤ g.last)
    (hM : monoWidth h.M ≤ 21) (hi : h.info = monoInfo h.M) (hdr : h.hdr = g.mono (monoInfo h.M) h.b)
    (ho : 0 ≤ h.o ∧ h.o' ≤ width h.c ∧ h.o' ≤ monoWidth h.M + h.o ∧ 4 ≤ width h.c + monoWidth h.M + h.o ∧ (1 ≤ width h.c ∨ h.a < g.last))
    (hW : ∀ z ∈ g.zone h.b, Unb B (W z) (f z) (t - h.o * g.far z) (g.rho h.b + g.far z) n) (hn : 0 ≤ n)
    (hB : B ⊆ A \ {17, 18} := by slot_tac) (hA : {17, 18} ⊆ A := by slot_tac) :
    ∃ s, HasSum ((g.zone h.b).indicator fun z => lineVal h.c h.y z * (monoVal g.x h.M z * f z)) s ∧
      Unb A (g.point h W) s (g.bound h + t) (g.rho h.a + g.far h.y) (n + (2 ^ 27 + 2 ^ 22)) := by
  refine ok.sample (C := ⟨resume (g.step h) W, _, _, _, _, fun h => if_pos h, by linarith⟩) hy hb hM hi hdr
    (by have := width_nonneg h.c; have := monoWidth_nonneg h.M; omega) rfl hA fun z hz _ l k => ?_
  --> z : V;  hz : z ∈ g.zone h.b;  l : ℤ;  k : g.need h z ≤ l
  --> ⊢ Code { K := resume (g.step h) W, A := A \ {17}, T := g.bound h + t, ρ := g.rho h.a + g.far h.y, n := n + (2 ^ 27 + 2 ^ 22), stop := ⋯, big := ⋯ } (emit x✝ h.y z l) (if rad (z - h.y) < x✝ then 0 else …) l
  refine .emit (W := fun z l d => g.stepAt h z l (W z d)) ?_ fun _ _ h => if_neg h
  refine (hW z hz).map 0 (lineVal h.c h.y z * monoVal g.x h.M z) (fun _ _ r => ?_) (by ring) (by rwa [Set.sdiff_sdiff])
  --> x✝¹ : Rand;  x✝ : D;  r : Rep (W z x✝¹) x✝ (t - h.o * g.far z) (g.rho h.b + g.far z) n
  --> ⊢ Rep (g.stepAt h z l (W z x✝¹)) (0 + lineVal h.c h.y z * monoVal g.x h.M z * x✝) (….T + l) { K := resume (g.step h) W, A := A \ {17}, T := g.bound h + t, ρ := g.rho h.a + g.far h.y, n := n + (2 ^ 27 + 2 ^ 22), stop := ⋯, big := ⋯ }.ρ { K := resume (g.step h) W, A := A \ {17}, T := g.bound h + t, ρ := g.rho h.a + g.far h.y, n := n + (2 ^ 27 + 2 ^ 22), stop := ⋯, big := ⋯ }.n
  rw [zero_add, mul_assoc]
  --> ⊢ Rep (g.stepAt h z l (W z x✝¹)) (lineVal h.c h.y z * (monoVal g.x h.M z * x✝)) … … …
  exact ok.stepAt hz hM k r

end Ok

end DP.Geo

end
end

section -- Eng.Defs
/-! What the engine assumes about its slots. -/

set_option autoImplicit false

noncomputable section

namespace DP.Eng
open Finset
open Fock (V)
open Circ (arity kid nodeMono)

def nodeSize (size : ℤ → ℕ) (w : ℤ) : ℕ := 1 + ∑ i ∈ range (arity w).toNat, size (kid w i)

/-- The error of a walk through `n` vertices. -/
def walkErr (n : ℕ) : ℝ := (2 ^ 28 + 2 ^ 23) * n

namespace Env
variable [Ext] (E : Env) (val : ℤ → V → D) (size : ℤ → ℕ)

def nodeVal (w : ℤ) (z : V) : D := monoVal E.g.x (E.mono (nodeMono w)) z * ∏ i ∈ range (arity w).toNat, val (kid w i) z

def nodeOrd (w : ℤ) : ℤ := monoWidth (E.mono (nodeMono w)) + ∑ i ∈ range (arity w).toNat, E.ord (kid w i)

def Below (w n : ℤ) : Prop := nodeMono w < E.monos ∧ ∀ i < (arity w).toNat, kid w i < n

structure ConvOk (s : ℤ) : Prop where
  below : E.Below (E.node s) s
  colour : 0 ≤ E.colour s ∧ E.colour s < 2 ^ 11
  ord : 1 ≤ width (E.colour s) ∧ 4 ≤ width (E.colour s) + E.nodeOrd (E.node s) ∧ E.ord s = min (width (E.colour s)) (E.nodeOrd (E.node s))
  val : val s = convVal (E.colour s) (E.nodeVal val (E.node s))
  size : size s = nodeSize size (E.node s)

structure Ok : Prop where
  geo : E.g.Ok
  bad : E.bad = 0
  small : E.monos < 2 ^ 14 ∧ E.convs < 2 ^ 14
  mono (m : ℤ) : monoWidth (E.mono m) ≤ 21
  conv (s : ℤ) : 0 ≤ s ∧ s < E.convs → E.ConvOk val size s

end Env

end DP.Eng

end
end

section -- Eng.Op
/-! Rounding errors of operands. -/

set_option autoImplicit false

noncomputable section

namespace DP.Eng
open Alg Finset

variable {u v : Dual ℤ} {x y : D} {s t ρ σ l w : ℤ} {e f p q : ℝ} {k : ℕ}

theorem nm_eq (v : Dual ℤ) : nm v = v.a.natAbs + v.b.natAbs := by simp [nm]

theorem nm_nonneg (v : Dual ℤ) : 0 ≤ nm v := by unfold nm; /-> ⊢ 0 ≤ |v.a| + |v.b| -/ positivity

theorem ex_pred (t : ℤ) : ex (t - 1) ≤ 0.998 * ex t := by
  grw [sub_eq_neg_add, ex_add, ex_le (l := -1) (q := 0.998) (by decide +kernel)]; /-> ⊢ ↑0.998 * ex t ≤ 0.998 * ex t -/ norm_num

theorem ex_256 : ex 256 = 2 := by simp [ex]

theorem nrm_parts (c : ℝ) (hp : |p| ≤ e) (hq : |q| ≤ f) (hx : x = c • ⟨p, q * ex ρ⟩) (hc : 0 ≤ c := by positivity) :
    nrm ρ x ≤ c * (e + f) := by
  grw [hx, nrm_smul, abs_of_nonneg hc, ← hp, ← hq]; /-> ⊢ c * nrm ρ { a := p, b := q * ex ρ } ≤ c * (|p| + |q|) -/ simp [nrm]

/-- `val`, with unit `2 ^ k`. -/
@[simps!] def fix (k : ℕ) (t ρ : ℤ) : Dual ℤ →+ D :=
  .mk' (fun v => (ex t / 2 ^ k) • ⟨v.a, v.b * ex ρ⟩) (by intros; /-> ⊢ (ex t / 2 ^ k) • { a := ↑(a✝ + b✝).a, b := ↑(a✝ + b✝).b * ex ρ } = (ex t / 2 ^ k) • { a := ↑a✝.a, b := ↑a✝.b * ex ρ } + (ex t / 2 ^ k) • { a := ↑b✝.a, b := ↑b✝.b * ex ρ } -/ ext <;> simp <;> ring)

macro "dual_field" "[" s:Lean.Parser.Tactic.simpLemma,* "]" : tactic =>
  `(tactic| (ext <;> simp [wide, both, ex_add, ex_sub, ex_256, $s,*] <;> field))

theorem nrm_fix : nrm ρ (fix k t ρ v) = ex t / 2 ^ k * nm v := by simp [fix, nrm, nm, abs_div]; /-> ⊢ ex t / 2 ^ k * |↑v.a| + ex t / 2 ^ k * (|↑v.b| * ex ρ) / ex ρ = ex t / 2 ^ k * (|↑v.a| + |↑v.b|) -/ field

theorem fix_le (h : nm v ≤ 2 ^ k) : nrm ρ (fix k t ρ v) ≤ ex t := by grw [nrm_fix, h]; /-> ⊢ ex t / 2 ^ k * ↑(2 ^ k) ≤ ex t -/ simp

theorem val_raw : val t ρ (wide 27 v) = fix 31 t ρ v := by dual_field []

theorem val_op : val t ρ (wide 28 v) = fix 30 t ρ v := by dual_field []

theorem apx_op (h : nm v ≤ 2 ^ 30) : Apx (wide 28 v) (fix 30 t ρ v) t ρ 0 := ⟨fix_le h, by simp [val_op]⟩

theorem op_word (h : nm v < 2 ^ 30) : op (opWord v) = v := by ext <;> simp only [nm_eq, op, opWord] at * <;> omega

theorem op'_word : op' (opWord v) = op (opWord v) := Dual.ext (by simp only [op, op', lo, opWord]; omega) rfl

theorem wrap_eq (h : |w| < 2 ^ k) : wrap k w = w := by rw [abs_lt] at h; /-> h : -2 ^ k < w ∧ w < 2 ^ k -/ rw [wrap, Int.emod_eq_of_lt] <;> omega

theorem down_err (k : ℕ) (h : |w / 2 ^ k - p| ≤ e) : |down k w - p| ≤ 1 / 2 + e := by
  have : |2 * (2 ^ k * down k w - w)| ≤ 2 ^ k := by
    have := (Int.ediv_eq_iff_of_pos (x := w + 2 ^ k / 2) (k := 2 ^ k) (y := down k w) (by positivity)).1 rfl
    --> this : down k w * 2 ^ k ≤ w + 2 ^ k / 2 ∧ w + 2 ^ k / 2 < down k w * 2 ^ k + 2 ^ k
    rw [abs_le, mul_comm (_ ^ _)]; /-> ⊢ -2 ^ k ≤ 2 * (down k w * 2 ^ k - w) ∧ 2 * (down k w * 2 ^ k - w) ≤ 2 ^ k -/ omega
  grw [abs_sub_le, h]; gcongr
  --> ⊢ |↑(down k w) - ↑w / 2 ^ k| ≤ 1 / 2
  rify at this; rw [abs_le] at this ⊢; field_simp; /-> this : -2 ^ k ≤ 2 * (2 ^ k * ↑(down k w) - ↑w) ∧ 2 * (2 ^ k * ↑(down k w) - ↑w) ≤ 2 ^ k  ⊢ -2 ^ k ≤ 2 * (↑(down k w) * 2 ^ k - ↑w) ∧ 2 * (↑(down k w) * 2 ^ k - ↑w) ≤ 2 ^ k -/ grind

abbrev Near (k : ℕ) (v : Dual ℤ) (x : D) (t ρ : ℤ) (e : ℝ) : Prop := nrm ρ (fix k t ρ v - x) ≤ ex t / 2 ^ k * e

theorem Near.nm_le (h : Near k v x t ρ e) : nm v ≤ 2 ^ k / ex t * nrm ρ x + e := by
  have a := (nrm_trans _ _ 0).trans (add_le_add h le_rfl)
  --> a : nrm ρ ((fix k t ρ) v - 0) ≤ ex t / 2 ^ k * e + nrm ρ (x - 0)
  simp only [sub_zero, nrm_fix] at a; field_simp at a ⊢; /-> a : ex t * ↑(nm v) ≤ ex t * e + 2 ^ k * nrm ρ x  ⊢ ex t * ↑(nm v) ≤ 2 ^ k * nrm ρ x + ex t * e -/ linarith

theorem Near.nrm_le (h : Near k v x t ρ e) : nrm ρ x ≤ ex t / 2 ^ k * (nm v + e) := by
  simpa [nrm_fix, mul_add] using (nrm_sub_le (fix k t ρ v) _).trans (add_le_add le_rfl h)

structure Op (v : Dual ℤ) (x : D) (t ρ : ℤ) (e : ℝ) : Prop where
  le : nrm ρ x ≤ ex (t - 1)
  err : nrm ρ (fix 30 t ρ v - x) ≤ ex t / 2 ^ 30 * e

namespace Op

theorem lt (h : Op v x t ρ e) (he : e ≤ 15 := by linarith) : nm v < 2 ^ 30 := by
  rify; grw [Near.nm_le h.err, h.le, ex_pred, he]; field_simp; /-> ⊢ 2 ^ 30 * 0.998 + 15 < 2 ^ 30 -/ norm_num

theorem word (h : Op v x t ρ e) (he : e ≤ 15 := by linarith) : Op (op (opWord v)) x t ρ e := (op_word h.lt).symm ▸ h

theorem mono (h : Op v x t ρ e) (he : e ≤ f := by linarith) : Op v x t ρ f := ⟨h.le, by grw [h.err, he]⟩

theorem zero (h : 0 ≤ e := by positivity) : Op 0 0 t ρ e := ⟨by simp, by simpa⟩

theorem of_apx (h : Apx (wide 28 v) x t ρ (23 * 2 ^ 27)) (k : nrm ρ x ≤ ex (t - 1)) : Op v x t ρ 12 :=
  ⟨k, by grw [← val_op, h.err, eps_le (by simp) (by norm_num)]; /-> ⊢ 257 / 256 * (23 * 2 ^ 27) / 2 ^ 58 * ex t ≤ ex t / 2 ^ 30 * 12 -/ linarith [ex_pos t]⟩

theorem mul (h : Op u x s ρ e) (k : nm v ≤ 2 ^ 30) (he : e ≤ 15 := by linarith) :
    Op (omul u v) (x * fix 30 t ρ v) (s + t) ρ (e + 1) := by
  refine ⟨by grw [nrm_mul_le, h.le, fix_le k, ← ex_add, sub_add_eq_add_sub], ?_⟩
  --> ⊢ nrm ρ ((fix 30 (s + t) ρ) (omul u v) - x * (fix 30 t ρ) v) ≤ ex (s + t) / 2 ^ 30 * (e + 1)
  have c : nm (u * v) ≤ nm u * nm v := by
    simp only [nm, Dual.mul_a, Dual.mul_b]; grw [abs_add_le]; simp only [abs_mul]
    --> ⊢ |u.a| * |v.a| + (|u.a| * |v.b| + |u.b| * |v.a|) ≤ (|u.a| + |u.b|) * (|v.a| + |v.b|)
    linear_combination (by positivity : 0 ≤ |u.b| * |v.b|)
  grw [mul_le_mul (Int.le_sub_one_of_lt h.lt) k (nm_nonneg _) (by simp), nm_eq] at c
  --> c : ↑(u * v).a.natAbs + ↑(u * v).b.natAbs ≤ (2 ^ 30 - 1) * 2 ^ 30
  have d (w) := down_err (w := w) (e := 0) (p := w / 2 ^ 30) 30 (by simp)
  --> d : ∀ (w : ℤ), |↑(down 30 w) - ↑w / 2 ^ 30| ≤ 1 / 2 + 0
  grw [show omul u v = both (down 30) (u * v) by ext <;> apply wrap_eq <;> simp only [both, down, abs_lt] <;> omega,
    nrm_trans _ (fix 30 s ρ u * fix 30 t ρ v), ← sub_mul, nrm_mul_le, fix_le k, h.err,
    nrm_parts (ex (s + t) / 2 ^ 30) (d (u * v).a) (d (u * v).b) (by dual_field []), ex_add]
  --> ⊢ ex s * ex t / 2 ^ 30 * (1 / 2 + 0 + (1 / 2 + 0)) + ex s / 2 ^ 30 * e * ex t ≤ ex s * ex t / 2 ^ 30 * (e + 1)
  linarith

end Op

theorem _root_.DP.Apx.op (h : Apx v x t ρ e) (k : nrm ρ x ≤ ex (t - 1)) (he : e ≤ 2 ^ 28 * (f - 1.5) ∧ 2 ≤ f ∧ f ≤ 15) :
    Op (op (narrow v)) x t ρ f := by
  obtain ⟨a, b, c⟩ := he
  --> a : e ≤ 2 ^ 28 * (f - 1.5);  b : 2 ≤ f;  c : f ≤ 15
  refine .word ⟨k, ?_⟩
  --> ⊢ nrm ρ ((fix 30 t ρ) (both (down 28) v) - x) ≤ ex t / 2 ^ 30 * f
  have d (w) := down_err (w := w) (e := 0) (p := w / 2 ^ 28) 28 (by simp)
  --> d : ∀ (w : ℤ), |↑(down 28 w) - ↑w / 2 ^ 28| ≤ 1 / 2 + 0
  grw [nrm_trans, (h.mono a).err, eps_le (by linarith) (by linarith), nrm_parts (ex t / 2 ^ 30) (d v.a) (d v.b) (by dual_field [])]
  --> ⊢ ex t / 2 ^ 30 * (1 / 2 + 0 + (1 / 2 + 0)) + 257 / 256 * (2 ^ 28 * (f - 1.5)) / 2 ^ 58 * ex t ≤ ex t / 2 ^ 30 * f
  field_simp; /-> ⊢ (1 + 2 * 0) * (1 + 1) * 256 + 2 * 257 * (f - 1.5) ≤ 2 * 256 * f -/ linarith

theorem mult_mem (l : ℤ) : 0 ≤ mult l ∧ mult l < 2 ^ 31 := by
  rw [mult, mults]; generalize -(Nat.cast _ : ℤ) = u; have := lin_nonneg u; /-> u : ℤ;  this : 0 ≤ lin u  ⊢ 0 ≤ min (lin u / 2 ^ 27) (2 ^ 31 - 1) ∧ min (lin u / 2 ^ 27) (2 ^ 31 - 1) < 2 ^ 31 -/ omega

theorem mult_spec (h : l ≤ 0) : mult l ≤ 2 ^ 31 * ex l ∧ 2 ^ 31 * ex l ≤ mult l + 1 := by
  wlog k : -8192 < l
  --> this : ∀ {l : ℤ}, l ≤ 0 → -8192 < l → ↑(mult l) ≤ 2 ^ 31 * ex l ∧ 2 ^ 31 * ex l ≤ ↑(mult l) + 1
  --> k : ¬-8192 < l
  · rw [mult, min_eq_right (by omega), show mults (Int.toNat 8191) = 0 by decide +kernel]
    --> ⊢ ↑0 ≤ 2 ^ 31 * ex l ∧ 2 ^ 31 * ex l ≤ ↑0 + 1
    exact ⟨by simp, by grw [not_lt.1 k]; /-> ⊢ 2 ^ 31 * ex (-8192) ≤ ↑0 + 1 -/ norm_num [ex]⟩
  --> k : -8192 < l
  have a : 2 ^ 27 * mult l ≤ lin l ∧ (lin l + 1 ≤ 2 ^ 27 * (mult l + 1) ∨ mult l + 1 = 2 ^ 31) := by
    rw [mult, mults, show -(Nat.cast _) = l by omega]; /-> ⊢ 2 ^ 27 * min (lin l / 2 ^ 27) (2 ^ 31 - 1) ≤ lin l ∧ (lin l + 1 ≤ 2 ^ 27 * (min (lin l / 2 ^ 27) (2 ^ 31 - 1) + 1) ∨ min (lin l / 2 ^ 27) (2 ^ 31 - 1) + 1 = 2 ^ 31) -/ omega
  have ⟨_, _⟩ := lin_spec h
  --> left✝ : ↑(lin l) ≤ 2 ^ 58 * ex l;  right✝ : 2 ^ 58 * ex l ≤ ↑(lin l) + 1
  rify at a; /-> a : 2 ^ 27 * ↑(mult l) ≤ ↑(lin l) ∧ (↑(lin l) + 1 ≤ 2 ^ 27 * (↑(mult l) + 1) ∨ ↑(mult l) + 1 = 2 ^ 31) -/ obtain ⟨_, _ | _⟩ := a <;> constructor <;> linarith [ex_le_one.2 h]

theorem mult_err {m : ℝ} (hw : |w| ≤ 2 ^ 31) (hm : |m - 2 ^ 31 * ex l| ≤ 1) (h : |w - p| ≤ e) :
    |w * m / 2 ^ 31 - p * ex l| ≤ 1 + e * ex l := by
  rify at hw
  --> hw : |↑w| ≤ 2 ^ 31
  refine abs_le_of_eq (n := w / 2 ^ 31 * (m - 2 ^ 31 * ex l) + (w - p) * ex l) ?_ (by ring)
  --> ⊢ |↑w / 2 ^ 31 * (m - 2 ^ 31 * ex l) + (↑w - p) * ex l| ≤ 1 + e * ex l
  grw [abs_add_le, abs_mul, abs_mul, abs_div, hw, hm, h]; /-> ⊢ 2 ^ 31 / |2 ^ 31| * 1 + e * |ex l| ≤ 1 + e * ex l -/ norm_num

theorem raw_le (w : ℤ) : |(raw w).a| ≤ 2 ^ 31 ∧ |(raw w).b| ≤ 2 ^ 31 := by simp only [raw, lanes, lo, hi, abs_le]; /-> ⊢ (-2 ^ 31 ≤ w % 2 ^ 32 - 2 ^ 31 ∧ w % 2 ^ 32 - 2 ^ 31 ≤ 2 ^ 31) ∧ -2 ^ 31 ≤ w / 2 ^ 32 % 2 ^ 32 - 2 ^ 31 ∧ w / 2 ^ 32 % 2 ^ 32 - 2 ^ 31 ≤ 2 ^ 31 -/ omega

theorem piece_err (w : ℤ) (h : s ≤ t) : Near 31 (piece (s - t) (raw w)) (fix 31 s ρ (raw w)) t ρ (1.5 + 1.5) := by
  have ⟨_, _⟩ := mult_spec (sub_nonpos.2 h)
  --> left✝ : ↑(mult (s - t)) ≤ 2 ^ 31 * ex (s - t);  right✝ : 2 ^ 31 * ex (s - t) ≤ ↑(mult (s - t)) + 1
  have {a} (m : |a| ≤ 2 ^ 31) : |down 31 (a * mult (s - t)) - a * ex (s - t)| ≤ 1.5 := by
    have := mult_err (w := a) (m := mult (s - t)) (l := s - t) (e := 0) (p := a) m (abs_le.2 ⟨by linarith, by linarith⟩) (by simp)
    --> this : |↑a * ↑(mult (s - t)) / 2 ^ 31 - ↑a * ex (s - t)| ≤ 1 + 0 * ex (s - t)
    exact (down_err (e := 1) _ (by simpa)).trans (by norm_num)
  exact nrm_parts _ (this (raw_le w).1) (this (raw_le w).2) (by dual_field [piece])

theorem piece_le (l : ℤ) (h : |w| ≤ 2 ^ 31) : |down 31 (w * mult l)| ≤ mult l := by
  have : |w * mult l| ≤ 2 ^ 31 * mult l := by grw [abs_mul, h, abs_of_nonneg (mult_mem l).1]
  rw [abs_le, down] at *; /-> h : -2 ^ 31 ≤ w ∧ w ≤ 2 ^ 31;  this : -(2 ^ 31 * mult l) ≤ w * mult l ∧ w * mult l ≤ 2 ^ 31 * mult l  ⊢ -mult l ≤ (w * mult l + 2 ^ 31 / 2) / 2 ^ 31 ∧ (w * mult l + 2 ^ 31 / 2) / 2 ^ 31 ≤ mult l -/ omega

theorem normal_err (w : ℤ) (h : t ≤ s + 6912) : Near 30 (normal (t - s) (raw w)) (fix 31 t ρ (raw w)) s ρ (1 + 1) := by
  have a := (Line.fix_lin (k := t - s - 6912) (by omega)).mono (y := 2 ^ 31 * ex (t - s))
    (by rw [ex_sub _ 6912, show ex 6912 = _ from ex_bits 27]; ring) le_rfl
  --> a : Kern.Fix (lin (t - s - 6912)) (2 ^ 31 * ex (t - s)) 1
  rw [normal]
  --> ⊢ Near 30 (both (fun a => down 2 (a * (lin (t - s - 6912) / 2 ^ 30) + a * (lin (t - s - 6912) % 2 ^ 30) / 2 ^ 30)) (raw w)) ((fix 31 t ρ) (raw w)) s ρ (1 + 1)
  generalize lin _ = p at a
  --> p : ℤ;  a : Kern.Fix p (2 ^ 31 * ex (t - s)) 1
  --> ⊢ Near 30 (both (fun a => down 2 (a * (p / 2 ^ 30) + a * (p % 2 ^ 30) / 2 ^ 30)) (raw w)) ((fix 31 t ρ) (raw w)) s ρ (1 + 1)
  have {w} (m : |w| ≤ 2 ^ 31) : |down 2 (w * (p / 2 ^ 30) + w * (p % 2 ^ 30) / 2 ^ 30) - w * ex (t - s) / 2| ≤ 1 := by
    rw [show down 2 _ = down 32 (w * p) by rw [Int.emod_def, mul_sub, mul_left_comm, down, down]; /-> ⊢ (w * (p / 2 ^ 30) + (w * p - 2 ^ 30 * (w * (p / 2 ^ 30))) / 2 ^ 30 + 2 ^ 2 / 2) / 2 ^ 2 = (w * p + 2 ^ 32 / 2) / 2 ^ 32 -/ omega]
    --> ⊢ |↑(down 32 (w * p)) - ↑w * ex (t - s) / 2| ≤ 1
    have := mult_err (w := w) (e := 0) (p := w) m a (by simp)
    --> this : |↑w * ↑p / 2 ^ 31 - ↑w * ex (t - s)| ≤ 1 + 0 * ex (t - s)
    exact (down_err (e := 1 / 2) _ (by push_cast; clear * - this; grind)).trans (by norm_num)
  exact nrm_parts _ (this (raw_le w).1) (this (raw_le w).2) (by dual_field [])

theorem unit_eq (h : |w| ≤ 2 ^ 58) : unit w = w := by rw [abs_le, unit, clamp] at *; /-> h : -2 ^ 58 ≤ w ∧ w ≤ 2 ^ 58  ⊢ max (-2 ^ 58) (min (2 ^ 58) w) = w -/ omega

theorem dscale_near (h : |v.a| ≤ 2 ^ 58 ∧ |v.b| ≤ 2 ^ 58) (hs : s ≤ t) :
    nrm ρ (val t ρ (dscale v (s - t) (s - t)) - val s ρ v) ≤ 6 / 2 ^ 58 * ex t := by
  have {a} (h) := @unit_eq a h ▸ scale_err a (sub_nonpos.2 hs)
  --> this : ∀ {a : ℤ}, |a| ≤ 2 ^ 58 → |↑(scale a (s - t)) - ↑a * ex (s - t)| ≤ 3
  grw [nrm_parts (ex t / 2 ^ 58) (this h.1) (this h.2) (by dual_field [dscale])]; /-> ⊢ ex t / 2 ^ 58 * (3 + 3) ≤ 6 / 2 ^ 58 * ex t -/ linarith

theorem centre_sum {S : Finset ℕ} {s : ℕ → ℤ} {v : ℕ → Dual ℤ} (h : ∀ i ∈ S, |(v i).a| ≤ s i ∧ |(v i).b| ≤ s i) (k : ∑ i ∈ S, s i < 2 ^ 31) :
    raw (centre (∑ i ∈ S, s i) (∑ i ∈ S, join (s i) (v i))) = ∑ i ∈ S, v i := by
  have a := abs_le.1 ((abs_sum_le_sum_abs ..).trans (sum_le_sum fun i m => (h i m).1))
  --> a : -∑ i ∈ S, s i ≤ ∑ i ∈ S, (v i).a ∧ ∑ i ∈ S, (v i).a ≤ ∑ i ∈ S, s i
  have b := abs_le.1 ((abs_sum_le_sum_abs ..).trans (sum_le_sum fun i m => (h i m).2))
  --> b : -∑ i ∈ S, s i ≤ ∑ i ∈ S, (v i).b ∧ ∑ i ∈ S, (v i).b ≤ ∑ i ∈ S, s i
  have (i) (m : i ∈ S) : join (s i) (v i) = (v i).a + s i + 2 ^ 32 * ((v i).b + s i) := by
    have := single_le_sum (fun i m => (abs_nonneg _).trans (h i m).1) m
    --> this : s i ≤ ∑ x ∈ S, s x
    have := h i m
    --> this : |(v i).a| ≤ s i ∧ |(v i).b| ≤ s i
    simp only [join, lo, abs_le] at this ⊢; /-> this : (-s i ≤ (v i).a ∧ (v i).a ≤ s i) ∧ -s i ≤ (v i).b ∧ (v i).b ≤ s i  ⊢ ((v i).a + s i) % 2 ^ 32 + 2 ^ 32 * (((v i).b + s i) % 2 ^ 32) = (v i).a + s i + 2 ^ 32 * ((v i).b + s i) -/ omega
  simp only [sum_congr rfl this, sum_add_distrib, ← mul_sum]
  --> ⊢ raw (centre (∑ i ∈ S, s i) (∑ x ∈ S, (v x).a + ∑ i ∈ S, s i + 2 ^ 32 * (∑ x ∈ S, (v x).b + ∑ i ∈ S, s i))) = ∑ i ∈ S, v i
  ext <;> simp only [raw, centre, lanes, join, lo, hi, Dual.sum_a, Dual.sum_b] <;> omega

end DP.Eng

end
end

section -- Eng.Logs
/-! `logSum`, and tables. -/

set_option autoImplicit false

noncomputable section

namespace DP.Eng
open Finset

variable {n r a b g s k : ℤ} {l shape : ℤ → ℤ} {K N : ℕ}

theorem lgAdd_mem (a b : ℤ) : max a b ≤ lgAdd a b ∧ lgAdd a b < max a b + 512 := by
  have h (m) : addGain m < 512 := by unfold addGain; exact Nat.mod_lt _ (by simp)
  rw [lgAdd, gain]; /-> ⊢ max a b ≤ max a b + ↑(addGain (min (|a - b| / 4) 640).toNat) ∧ max a b + ↑(addGain (min (|a - b| / 4) 640).toNat) < max a b + 512 -/ grind

theorem sum_blocks {M : Type} [AddCommMonoid M] (f : ℤ → M) (n : ℕ) : ∑ g ∈ range n, ∑ i ∈ range K, f (K * g + i) = ∑ i ∈ range (K * n), f i := by
  induction n with
  --> ⊢ ∑ g ∈ range 0, ∑ i ∈ range K, f (↑K * ↑g + ↑i) = ∑ i ∈ range (K * 0), f ↑i
  | zero => rfl
  --> ih : ∑ g ∈ range n, ∑ i ∈ range K, f (↑K * ↑g + ↑i) = ∑ i ∈ range (K * n), f ↑i
  --> ⊢ ∑ g ∈ range (n + 1), ∑ i ∈ range K, f (↑K * ↑g + ↑i) = ∑ i ∈ range (K * (n + 1)), f ↑i
  | succ n ih => rw [sum_range_succ, ih, mul_add_one, sum_range_add]; /-> ⊢ ∑ i ∈ range (K * n), f ↑i + ∑ i ∈ range K, f (↑K * ↑n + ↑i) = ∑ x ∈ range (K * n), f ↑x + ∑ x ∈ range K, f ↑(K * n + x) -/ rfl

theorem retry_eq (k t) : ∃ s, retry l k t = massLog s (l s) := by
  induction k generalizing t with
  --> ⊢ ∃ s, retry l 0 t = massLog s (l s)
  | zero => exact ⟨_, rfl⟩
  --> ih : ∀ (t : ℤ), ∃ s, retry l k t = massLog s (l s)  ⊢ ∃ s, retry l (k + 1) t = massLog s (l s)
  | succ k ih => rw [retry]; split; /-> h✝ : 2 ^ 22 ≤ l t ∧ l t < 2 ^ 56  ⊢ ∃ s, massLog t (l t) = massLog s (l s) -/ exacts [⟨_, rfl⟩, ih _]

theorem logSum_eq (K n l r g) : ∃ t, logSum K n l r g = massLog t (up (r - t) + ∑ b ∈ range (K * n.toNat), up (l b - t)) :=
  (retry_eq 3 _).imp fun t h => h.trans (by rw [← sum_blocks fun b => up (l b - t)]; /-> ⊢ massLog t (ZC.share (fun T => up (r - T) + ∑ b ∈ range n.toNat, ∑ i ∈ range K, up (l (↑K * ↑b + ↑i) - T)) t) = massLog t (up (r - t) + ∑ g ∈ range n.toNat, ∑ i ∈ range K, up (l (↑K * ↑g + ↑i) - t)) -/ rfl)

theorem logSum_mem (K n l r g) : -189000 ≤ logSum K n l r g ∧ logSum K n l r g ≤ 2 ^ 18 := by
  obtain ⟨t, e⟩ := logSum_eq K n l r g
  --> t : ℤ;  e : logSum K n l r g = massLog t (up (r - t) + ∑ b ∈ range (K * n.toNat), up (l ↑b - t))
  rw [e, massLog, clamp]; omega

theorem logSum_spec (h : logSum K n l r g < 2 ^ 18) (hN : N ≤ K * n.toNat) :
    ex r + ∑ b ∈ range N, ex (l b) ≤ 0.9991 * ex (logSum K n l r g) := by
  grw [sum_le_sum_of_subset_of_nonneg (range_mono hN) (by simp)]
  --> ⊢ ex r + ∑ i ∈ range (K * n.toNat), ex (l ↑i) ≤ 0.9991 * ex (logSum K n l r g)
  obtain ⟨t, e⟩ := logSum_eq K n l r g
  --> t : ℤ;  e : logSum K n l r g = massLog t (up (r - t) + ∑ b ∈ range (K * n.toNat), up (l ↑b - t))
  rw [e, massLog] at h ⊢
  --> h : (if up (r - t) + ∑ b ∈ range (K * n.toNat), up (l ↑b - t) < 2 ^ 56 then clamp (-189000) (2 ^ 18) (lg (up (r - t) + ∑ b ∈ range (K * n.toNat), up (l ↑b - t) + (up (r - t) + ∑ b ∈ range (K * n.toNat), up (l ↑b - t)) / 1024 + 1) + (t - 56 * 256)) else 2 ^ 18) < 2 ^ 18
  --> ⊢ … ≤ 0.9991 * ex (if up (r - t) + ∑ b ∈ range (K * n.toNat), up (l ↑b - t) < 2 ^ 56 then clamp (-189000) (2 ^ 18) (lg (up (r - t) + ∑ b ∈ range (K * n.toNat), up (l ↑b - t) + (up (r - t) + ∑ b ∈ range (K * n.toNat), up (l ↑b - t)) / 1024 + 1) + (t - 56 * 256)) else 2 ^ 18)
  let f (b : Option ℕ) := b.elim r (l ·)
  have s := sum_insertNone (fun b => up (f b - t)) (range (K * n.toNat))
  --> s : ∑ x ∈ insertNone (range (K * n.toNat)), up (f x - t) = up (f none - t) + ∑ x ∈ range (K * n.toNat), up (f (some x) - t)
  generalize hm : up _ + _ = m at h
  --> m : ℤ;  hm : up (r - t) + ∑ b ∈ range (K * n.toNat), up (l ↑b - t) = m
  --> h : (if m < 2 ^ 56 then clamp (-189000) (2 ^ 18) (lg (m + m / 1024 + 1) + (t - 56 * 256)) else 2 ^ 18) < 2 ^ 18
  --> ⊢ … ≤ 0.9991 * ex (if m < 2 ^ 56 then clamp (-189000) (2 ^ 18) (lg (m + m / 1024 + 1) + (t - 56 * 256)) else 2 ^ 18)
  replace s := s.trans hm
  --> s : ∑ x ∈ insertNone (range (K * n.toNat)), up (f x - t) = m
  have le (b) (k) := s ▸ single_le_sum (a := b) (fun b _ => (up_pos (f b - t)).le) k
  --> le : ∀ b ∈ insertNone (range (K * n.toNat)), up (f b - t) ≤ m
  have p := (up_pos _).le.trans (le none (by simp))
  --> p : 0 ≤ m
  split_ifs at h ⊢ with c; swap; /-> c : ¬m < 2 ^ 56;  h : 2 ^ 18 < 2 ^ 18  ⊢ ex r + ∑ i ∈ range (K * n.toNat), ex (l ↑i) ≤ 0.9991 * ex (2 ^ 18) -/ omega
  --> c : m < 2 ^ 56;  h : clamp (-189000) (2 ^ 18) (lg (m + m / 1024 + 1) + (t - 56 * 256)) < 2 ^ 18
  --> ⊢ … ≤ 0.9991 * ex (clamp (-189000) (2 ^ 18) …)
  have a := sum_le_up fun b k => (sub_neg.1 (neg_of_up_lt ((le b k).trans_lt c))).le
  --> a : ∑ i ∈ insertNone (range (K * n.toNat)), ex (f i) ≤ ↑(∑ i ∈ insertNone (range (K * n.toNat)), up (f i - t)) * ex (t - 56 * 256)
  rw [s, sum_insertNone] at a
  --> a : ex (f none) + ∑ x ∈ range (K * n.toNat), ex (f (some x)) ≤ ↑m * ex (t - 56 * 256)
  refine a.trans ?_
  --> ⊢ ↑m * ex (t - 56 * 256) ≤ 0.9991 * ex (clamp (-189000) (2 ^ 18) (lg (m + m / 1024 + 1) + (t - 56 * 256)))
  rw [clamp] at h ⊢
  --> h : max (-189000) (min (2 ^ 18) (lg (m + m / 1024 + 1) + (t - 56 * 256))) < 2 ^ 18
  --> ⊢ ↑m * ex (t - 56 * 256) ≤ 0.9991 * ex (max (-189000) (min (2 ^ 18) (lg (m + m / 1024 + 1) + (t - 56 * 256))))
  grw [← le_max_right, min_eq_right (by omega), ex_add, ← le_lg (by omega), ← mul_assoc]
  --> ⊢ ↑m * ex (t - 56 * 256) ≤ 0.9991 * ↑(m + m / 1024 + 1) * ex (t - 56 * 256)
  gcongr; norm_num; field_simp; norm_cast; /-> ⊢ m * 10000 ≤ 9991 * (m + m / 1024 + 1) -/ omega

theorem cache_eq {k : ℕ} (h : 0 ≤ a ∧ a < 2 ^ k := by omega) : cache n k l a = l a := by simp [cache, h.1, Int.emod_eq_of_lt h.1 h.2]

theorem region_add {f} (h : 0 ≤ k) : region n l f (n + k) = f k := by simp [region, h]

theorem region_div {f : ℤ → ℤ → ℤ} (h : g < n ∧ 0 ≤ k ∧ k < a) : region (a * n) (fun k => f (k / a) (k % a)) l (a * g + k) = f g k := by
  have := (Int.ediv_emod_unique (by omega)).2 ⟨add_comm k (a * g), h.2⟩
  --> this : (a * g + k) / a = g ∧ (a * g + k) % a = k
  rw [region, if_pos (by nlinarith only [h.1, h.2.1, h.2.2]), this.1, this.2]

theorem byArity_eq {n : ℕ} (f) (h : n < 4) : byArity n f = f n := by interval_cases n <;> rfl

theorem owners_spec {stop : ℤ → ℤ} {f} (h0 : 0 < stop 0) (s k : ℕ) (h : ∀ r < s, stop r < stop (r + 1)) (hs : s < 2 ^ 14)
    (a : s = 0 ∨ stop (s - 1) ≤ k) (b : k < stop s) : owners n stop f k = s + 2 ^ 14 * f s k := by
  have m {s : ℕ} (h : s < 2 ^ 14) (x : ℤ) : (s + 2 ^ 14 * x) % 2 ^ 14 = s := by clear * - h; omega
  induction k generalizing s with (rw [owners, ZC.memoRec, ← owners]; refine congrArg (fun s => s + 2 ^ 14 * f s _) ?_)
  | zero =>
    --> a : s = 0 ∨ stop (↑s - 1) ≤ ↑0;  b : ↑0 < stop ↑s
    --> ⊢ (if 0 = 0 then 0 else ((fun j => if j < 0 then owners n stop f j else 0) (0 - 1) % 2 ^ 14 + ZC.sel (stop ((fun j => if j < 0 then owners n stop f j else 0) (0 - 1) % 2 ^ 14) ≤ ↑0) 1 0) % 2 ^ 14) = ↑s
    have p (r) (m : r ≤ s) : 0 < stop r := by induction r <;> grind
    cases s <;> grind
  | succ k ih =>
    --> ih : ∀ (s : ℕ), (∀ r < s, stop ↑r < stop (↑r + 1)) → s < 2 ^ 14 → s = 0 ∨ stop (↑s - 1) ≤ ↑k → ↑k < stop ↑s → owners n stop f k = ↑s + 2 ^ 14 * f ↑s ↑k
    --> a : s = 0 ∨ stop (↑s - 1) ≤ ↑(k + 1);  b : ↑(k + 1) < stop ↑s
    --> ⊢ (if k + 1 = 0 then 0 else ((fun j => if j < k + 1 then owners n stop f j else 0) (k + 1 - 1) % 2 ^ 14 + ZC.sel (stop ((fun j => if j < k + 1 then owners n stop f j else 0) (k + 1 - 1) % 2 ^ 14) ≤ ↑(k + 1)) 1 0) % 2 ^ 14) = ↑s
    simp only [k.succ_ne_zero, if_false, k.add_sub_cancel, k.lt_add_one, if_true, ZC.sel]
    --> ⊢ (owners n stop f k % 2 ^ 14 + if stop (owners n stop f k % 2 ^ 14) ≤ ↑(k + 1) then 1 else 0) % 2 ^ 14 = ↑s
    by_cases c : s = 0 ∨ stop (s - 1) ≤ k
    --> c : s = 0 ∨ stop (↑s - 1) ≤ ↑k
    · rw [ih s h hs c (by omega), m hs]; /-> ⊢ (↑s + if stop ↑s ≤ ↑(k + 1) then 1 else 0) % 2 ^ 14 = ↑s -/ omega
    --> c : ¬(s = 0 ∨ stop (↑s - 1) ≤ ↑k)
    obtain _ | s := s
    --> h : ∀ r < 0, stop ↑r < stop (↑r + 1);  hs : 0 < 2 ^ 14;  a : 0 = 0 ∨ stop (↑0 - 1) ≤ ↑(k + 1)
    --> b : ↑(k + 1) < stop ↑0;  c : ¬(0 = 0 ∨ stop (↑0 - 1) ≤ ↑k)
    --> ⊢ (owners n stop f k % 2 ^ 14 + if stop (owners n stop f k % 2 ^ 14) ≤ ↑(k + 1) then 1 else 0) % 2 ^ 14 = ↑0
    · omega
    --> h : ∀ r < s + 1, stop ↑r < stop (↑r + 1);  hs : s + 1 < 2 ^ 14
    --> a : s + 1 = 0 ∨ stop (↑(s + 1) - 1) ≤ ↑(k + 1);  b : ↑(k + 1) < stop ↑(s + 1)
    --> c : ¬(s + 1 = 0 ∨ stop (↑(s + 1) - 1) ≤ ↑k)
    --> ⊢ (owners n stop f k % 2 ^ 14 + if stop (owners n stop f k % 2 ^ 14) ≤ ↑(k + 1) then 1 else 0) % 2 ^ 14 = ↑(s + 1)
    simp only [push_cast, add_sub_cancel_right] at a c
    --> a : s + 1 = 0 ∨ stop ↑s ≤ ↑k + 1;  c : ¬(s + 1 = 0 ∨ stop ↑s ≤ ↑k)
    rw [ih s (by grind) (by omega) (by cases s <;> grind) (by omega), m (by omega)]; /-> ⊢ (↑s + if stop ↑s ≤ ↑(k + 1) then 1 else 0) % 2 ^ 14 = ↑(s + 1) -/ omega

def Agree (t T : ℤ → ℤ) (i : ℤ) : Prop := ∀ j < i, t j = T j

theorem table_spec {L : Layout} {T : ℤ → ℤ} {N} (f : (ℤ → ℤ) → (s base shape k : ℤ) → ℤ) (e : L = layout n l shape)
    (hT : ∀ i, T i = ZC.memoRec N a b (fun t i => L.word g (f (t ·.toNat)) (lo i)) i.toNat) (h : ∀ s : ℕ, s < 2 ^ 14 → 0 < l s ∧ l s < 250000) :
    (∀ i < 64, T i = g) ∧ ∀ s, 0 ≤ s ∧ s < n ∧ s < 2 ^ 14 → (64 ≤ L.start s ∧ ∀ r, 0 ≤ r ∧ r < s → L.start r + l r ≤ L.start s) ∧
      ∀ k, 0 ≤ k ∧ k < l s → ∃ t, T (L.start s + k) = f t s (L.start s) (shape s) k ∧ Agree t T (L.start s + k) := by
  obtain ⟨o, ho⟩ : ∃ o, offsets n l = o := ⟨_, rfl⟩
  have o0 : o 0 = 4 := by rw [← ho, offsets, ZC.memoRec]; /-> ⊢ (if 0 = 0 then 4 else ((fun j => if j < 0 then ZC.memoRec (n + 1).toNat 0 (2 ^ 28 - 1) (fun t i => if i = 0 then 4 else (t (i - 1) + (l (↑(i - 1) % 2 ^ 14) + 15) / 16) % 2 ^ 28) j else 0) (0 - 1) + (l (↑(0 - 1) % 2 ^ 14) + 15) / 16) % 2 ^ 28) = 4 -/ rfl
  have o1 (i : ℕ) (m : i < 2 ^ 14) : o (i + 1) = (o i + (l i + 15) / 16) % 2 ^ 28 := by
    rw [← ho, offsets, ZC.memoRec]; simp [show (i : ℤ) % 16384 = i by omega]
  have o2 (i : ℕ) (m : i ≤ 2 ^ 14) : (4 ≤ o i ∧ o i ≤ 16000 * i + 4) ∧ ∀ r < i, 16 * o r + l r ≤ 16 * o i := by
    clear e hT ho
    induction i with
    --> m : 0 ≤ 2 ^ 14  ⊢ (4 ≤ o 0 ∧ o 0 ≤ 16000 * ↑0 + 4) ∧ ∀ r < 0, 16 * o r + l ↑r ≤ 16 * o 0
    | zero => simp [o0]
    | succ i ih =>
      --> ih : i ≤ 2 ^ 14 → (4 ≤ o i ∧ o i ≤ 16000 * ↑i + 4) ∧ ∀ r < i, 16 * o r + l ↑r ≤ 16 * o i
      --> m : i + 1 ≤ 2 ^ 14
      --> ⊢ (4 ≤ o (i + 1) ∧ o (i + 1) ≤ 16000 * ↑(i + 1) + 4) ∧ ∀ r < i + 1, 16 * o r + l ↑r ≤ 16 * o (i + 1)
      have ⟨_, k⟩ := ih (by omega)
      --> left✝ : 4 ≤ o i ∧ o i ≤ 16000 * ↑i + 4;  k : ∀ r < i, 16 * o r + l ↑r ≤ 16 * o i
      have := And.intro (o1 i m) (h i m)
      --> this : o (i + 1) = (o i + (l ↑i + 15) / 16) % 2 ^ 28 ∧ 0 < l ↑i ∧ l ↑i < 250000
      exact ⟨by omega, Nat.forall_lt_succ_right.2 ⟨fun r m => (k r m).trans (by omega), by omega⟩⟩
  have st (s : ℕ) : L.start s = 16 * o s := by simp [e, layout, ho]
  have p (s) (m : s ≤ 2 ^ 14) := (o2 s m).1.1
  --> p : ∀ s ≤ 2 ^ 14, 4 ≤ o s
  have ow (s : ℕ) (i) (m : s < 2 ^ 14) (k : s < n ∧ 16 * o s ≤ i ∧ i < 16 * o (s + 1)) :
      L.owner i = s + 2 ^ 14 * ((i / 16 - o s) % 2 ^ 14 + 2 ^ 14 * shape s) := by
    simp only [e, layout, ho]
    --> ⊢ owners (o n.toNat) (fun s => o (min (s + 1) n).toNat) (fun s k => if k < 4 then 0 else (k - o s.toNat) % 2 ^ 14 + 2 ^ 14 * shape s) (i / 16).toNat = …
    clear e hT ho o1 st
    have := And.intro (p (min (0 + 1) n).toNat (by omega)) (p s m.le)
    --> this : 4 ≤ o (min (0 + 1) n).toNat ∧ 4 ≤ o s
    refine (owners_spec (by omega) s _ (fun r _ => ?_) m (.inr ?_) ?_).trans (by rw [if_neg (by omega), Int.toNat_of_nonneg (by omega), Int.toNat_natCast])
    --> r : ℕ;  x✝ : r < s  ⊢ o (min (↑r + 1) n).toNat < o (min (↑r + 1 + 1) n).toNat
    · have := And.intro ((o2 (r + 2) (by omega)).2 (r + 1) (by omega)) (h (r + 1) (by omega))
      --> this : 16 * o (r + 1) + l ↑(r + 1) ≤ 16 * o (r + 2) ∧ 0 < l ↑(r + 1) ∧ l ↑(r + 1) < 250000
      convert (by omega : o (r + 1) < o (r + 2)) using 2 <;> omega
    --> ⊢ o (min (↑s - 1 + 1) n).toNat ≤ ↑(i / 16).toNat
    · rw [show (min _ n).toNat = s by omega]; /-> ⊢ o s ≤ ↑(i / 16).toNat -/ omega
    --> ⊢ ↑(i / 16).toNat < o (min (↑s + 1) n).toNat
    · rw [show (min _ n).toNat = s + 1 by omega]; /-> ⊢ ↑(i / 16).toNat < o (s + 1) -/ omega
  refine ⟨fun i m => ?_, fun s m => ?_⟩
  --> i : ℤ;  m : i < 64  ⊢ T i = g
  · rw [hT, ZC.memoRec, Layout.word, lo, if_pos (by omega)]
  --> s : ℤ;  m : 0 ≤ s ∧ s < n ∧ s < 2 ^ 14
  lift s to ℕ using m.1
  --> s : ℕ;  m : 0 ≤ ↑s ∧ ↑s < n ∧ ↑s < 2 ^ 14
  --> ⊢ (64 ≤ L.start ↑s ∧ ∀ (r : ℤ), 0 ≤ r ∧ r < ↑s → L.start r + l r ≤ L.start ↑s) ∧ ∀ (k : ℤ), 0 ≤ k ∧ k < l ↑s → ∃ t, T (L.start ↑s + k) = f t (↑s) (L.start ↑s) (shape ↑s) k ∧ Agree t T (L.start ↑s + k)
  obtain ⟨c, d⟩ := o2 s (by omega)
  --> c : 4 ≤ o s ∧ o s ≤ 16000 * ↑s + 4;  d : ∀ r < s, 16 * o r + l ↑r ≤ 16 * o s
  refine ⟨⟨by rw [st]; omega, fun r m => ?_⟩, fun k _ => ?_⟩
  --> r : ℤ;  m : 0 ≤ r ∧ r < ↑s  ⊢ L.start r + l r ≤ L.start ↑s
  · lift r to ℕ using m.1; /-> r : ℕ;  m : 0 ≤ ↑r ∧ ↑r < ↑s  ⊢ L.start ↑r + l ↑r ≤ L.start ↑s -/ simpa only [st] using d r (by omega)
  --> k : ℤ;  x✝ : 0 ≤ k ∧ k < l ↑s
  have := And.intro ((o2 (s + 1) (by omega)).2 s (by omega)) (h s (by omega))
  --> this : 16 * o s + l ↑s ≤ 16 * o (s + 1) ∧ 0 < l ↑s ∧ l ↑s < 250000
  have := st s
  --> this : L.start ↑s = 16 * o s
  rw [hT, ZC.memoRec, Layout.word, show lo _ = L.start s + k by rw [lo]; omega, if_neg (by omega)]
  have w := ow s (L.start s + k) (by omega) (by omega)
  --> w : L.owner (L.start ↑s + k) = ↑s + 2 ^ 14 * (((L.start ↑s + k) / 16 - o s) % 2 ^ 14 + 2 ^ 14 * shape ↑s)
  --> ⊢ (long)
  generalize L.owner _ = x at w
  --> x : ℤ;  w : x = ↑s + 2 ^ 14 * (((L.start ↑s + k) / 16 - o s) % 2 ^ 14 + 2 ^ 14 * shape ↑s)
  --> ⊢ ∃ t, f (fun x => (fun j => if j < (L.start ↑s + k).toNat then ZC.memoRec N a b (fun t i => L.word g (f fun x => t x.toNat) (lo ↑i)) j else a) x.toNat) (x % 2 ^ 14) (lo (L.start ↑s + k - (16 * bits x 14 14 + (L.start ↑s + k) % 16))) (x / 2 ^ 28) (16 * bits x 14 14 + (L.start ↑s + k) % 16) = f t (↑s) (L.start ↑s) (shape ↑s) k ∧ Agree t T (L.start ↑s + k)
  replace w : x % 2 ^ 14 = s ∧ 16 * bits x 14 14 + (L.start s + k) % 16 = k ∧ x / 2 ^ 28 = shape s ∧ lo (L.start s) = L.start s := by
    rw [bits, lo]; /-> ⊢ x % 2 ^ 14 = ↑s ∧ 16 * (x / 2 ^ 14 % 2 ^ 14) + (L.start ↑s + k) % 16 = k ∧ x / 2 ^ 28 = shape ↑s ∧ L.start ↑s % 2 ^ 32 = L.start ↑s -/ and_intros <;> omega
  simp only [w, add_sub_cancel_right]
  --> ⊢ ∃ t, f (fun x => if x.toNat < (L.start ↑s + k).toNat then ZC.memoRec N a b … x.toNat else a) (↑s) (L.start ↑s) (shape ↑s) k = f t (↑s) (L.start ↑s) (shape ↑s) k ∧ Agree t T (L.start ↑s + k)
  exact ⟨_, rfl, fun j _ => (if_pos (by omega)).trans (hT j).symm⟩

end DP.Eng

end
end

section -- Eng.Tile
/-! Statistics and tiles. -/

set_option autoImplicit false

noncomputable section

namespace DP.Eng
open Alg Finset

variable {N s t κ ρ σ ρk ρg l : ℤ} {W : ℤ → ℤ} {K G : ℤ → Fin 4 → Dual ℤ} {k x y : ℤ → Fin 4 → D}

def Stats (N : ℤ) (W : ℤ → ℤ) (G : ℤ → Fin 4 → Dual ℤ) : Prop :=
  ∀ g : ℕ, g < N → W g = stat (if g = 0 then 0 else W (g - 1)) fun i => nm (G g i)

theorem stat_spec {w n} (h : s = stat w n) : own s = ((∑ i, n i) / 2 ^ 11 + 2) % 2 ^ 21 ∧ sofar s = (sofar w + own s) % 2 ^ 21 ∧
    peak w ≤ peak s ∧ ∀ i, n i + 2 ^ 11 ≤ 2 ^ 11 * peak s := by
  have {a b c} (h : s = a % 2 ^ 21 + 2 ^ 21 * (b % 2 ^ 21) + 2 ^ 42 * c) : own s = a % 2 ^ 21 ∧ sofar s = b % 2 ^ 21 ∧ peak s = c := by
    unfold own sofar peak; /-> ⊢ s % 2 ^ 21 = a % 2 ^ 21 ∧ s / 2 ^ 21 % 2 ^ 21 = b % 2 ^ 21 ∧ s / 2 ^ 42 = c -/ omega
  obtain ⟨a, b, c⟩ := this h
  --> a : own s = ((∑ i, n i) / 2 ^ 11 + 2) % 2 ^ 21
  --> b : sofar s = (sofar w + ((∑ i, n i) / 2 ^ 11 + 2) % 2 ^ 21) % 2 ^ 21
  --> c : peak s = max (peak w) (max (max (n 0) (n 1)) (max (n 2) (n 3)) / 2 ^ 11 + 2)
  refine ⟨a, a ▸ b, by simp [c], fun i => ?_⟩
  --> i : Fin 4
  grw [c, ← le_max_right (peak w)]
  --> ⊢ n i + 2 ^ 11 ≤ 2 ^ 11 * (max (max (n 0) (n 1)) (max (n 2) (n 3)) / 2 ^ 11 + 2)
  have : n i ≤ max (max (n 0) (n 1)) (max (n 2) (n 3)) := by fin_cases i <;> simp
  clear * - this; omega

theorem Stats.le_peak (h : Stats N W G) {g : ℕ} (m : g < N) (i) : nm (G g i) + 2 ^ 11 ≤ 2 ^ 11 * peak (W (N - 1)) := by
  obtain ⟨n, e⟩ := Int.eq_ofNat_of_zero_le (a := N - 1) (by omega)
  --> n : ℕ;  e : N - 1 = ↑n
  have ⟨a, b⟩ : g ≤ n ∧ n < N := by omega
  rw [e]; clear e
  --> ⊢ nm (G (↑g) i) + 2 ^ 11 ≤ 2 ^ 11 * peak (W ↑n)
  induction n, a using Nat.le_induction with
  --> b : ↑g < N  ⊢ nm (G (↑g) i) + 2 ^ 11 ≤ 2 ^ 11 * peak (W ↑g)
  | base => exact (stat_spec (h g m)).2.2.2 i
  --> ih : ↑n < N → nm (G (↑g) i) + 2 ^ 11 ≤ 2 ^ 11 * peak (W ↑n);  b : ↑(n + 1) < N
  --> ⊢ nm (G (↑g) i) + 2 ^ 11 ≤ 2 ^ 11 * peak (W ↑(n + 1))
  | succ n _ ih => grw [← (stat_spec (h _ b)).2.2.1, ih (by omega)]; /-> ⊢ 2 ^ 11 * peak (W ↑n) ≤ 2 ^ 11 * peak (if n + 1 = 0 then 0 else W (↑(n + 1) - 1)) -/ simp

structure Sizes (N : ℤ) (W : ℤ → ℤ) (x : ℤ → Fin 4 → D) (t ρ : ℤ) : Prop where
  le (g : ℕ) : g < N → 2 ^ 30 / ex t * ∑ i, nrm ρ (x g i) + 100 ≤ 2 ^ 11 * own (W g)
  sum (n : ℕ) : n < N → sofar (W n) = ∑ g ∈ range (n + 1), own (W g) ∧ sofar (W n) < 2 ^ 20

theorem sum_nm_le {g} (h : ∀ i, Op (G g i) (x g i) t ρ 15) : (∑ i, nm (G g i) : ℤ) ≤ 2 ^ 30 / ex t * ∑ i, nrm ρ (x g i) + 60 := by
  grw [Int.cast_sum, sum_le_sum fun i _ => Near.nm_le (h i).err]; /-> ⊢ ∑ i, (2 ^ 30 / ex t * nrm ρ (x g i) + 15) ≤ 2 ^ 30 / ex t * ∑ i, nrm ρ (x g i) + 60 -/ norm_num [sum_add_distrib, mul_sum]

theorem Stats.sizes (h : Stats N W G) (hN : N < 2 ^ 14) (hG : ∀ g : ℕ, g < N → ∀ i, Op (G g i) (x g i) t ρ 15)
    (hx : ∑ g ∈ range N.toNat, ∑ i, nrm ρ (x g i) ≤ ex (t + 243)) : Sizes N W x t ρ := by
  have p (g : ℕ) : 0 ≤ (∑ i, nm (G g i)) / 2 ^ 11 + 2 := by unfold nm; /-> ⊢ 0 ≤ (∑ i, (|(G (↑g) i).a| + |(G (↑g) i).b|)) / 2 ^ 11 + 2 -/ positivity
  have a : ∑ g ∈ range N.toNat, ((∑ i, nm (G g i)) / 2 ^ 11 + 2) < 2 ^ 20 := by
    have (a : ℤ) : ((a / 2 ^ 11 + 2 : ℤ) : ℝ) ≤ a / 2 ^ 11 + 2 := by field_simp; norm_cast; /-> ⊢ (a / ↑(2 ^ 11) + 2) * ↑(2 ^ 11) ≤ a + ↑(2 ^ 12) -/ omega
    grw [← Int.cast_lt (R := ℝ), Int.cast_sum, sum_le_sum fun (g : ℕ) m => (this _).trans (by grw [sum_nm_le (hG g (by simpa using m))])]
    --> ⊢ ∑ i ∈ range N.toNat, ((2 ^ 30 / ex t * ∑ i_1, nrm ρ (x (↑i) i_1) + 60) / 2 ^ 11 + 2) < ↑(2 ^ 20)
    simp only [sum_add_distrib, ← sum_div, ← mul_sum, sum_const, card_range, nsmul_eq_mul]
    --> ⊢ (2 ^ 30 / ex t * ∑ i ∈ range N.toNat, ∑ i_1, nrm ρ (x (↑i) i_1) + ↑N.toNat * 60) / 2 ^ 11 + ↑N.toNat * 2 < ↑(2 ^ 20)
    grw [hx, show N.toNat ≤ 2 ^ 14 by omega, ex_add, ex_le (l := 243) (q := 1.932) (by decide +kernel)]
    --> ⊢ (2 ^ 30 / ex t * (ex t * ↑1.932) + ↑(2 ^ 14) * 60) / 2 ^ 11 + ↑(2 ^ 14) * 2 < ↑(2 ^ 20)
    field_simp; /-> ⊢ 2 ^ 30 * ↑1.932 + ↑(2 ^ 14) * 60 + 2 ^ 12 * ↑(2 ^ 14) < 2 ^ 11 * ↑(2 ^ 20) -/ norm_num
  have o (g : ℕ) (m : g < N) : own (W g) = (∑ i, nm (G g i)) / 2 ^ 11 + 2 :=
    (stat_spec (h g m)).1.trans <| Int.emod_eq_of_lt (p g) <| by
      --> g : ℕ;  m : ↑g < N  ⊢ (∑ i, nm (G (↑g) i)) / 2 ^ 11 + 2 < 2 ^ 21
      grw [single_le_sum (fun g _ => p g) (mem_range.2 (Int.lt_toNat.2 m)), a]; /-> ⊢ 2 ^ 20 ≤ 2 ^ 21 -/ simp
  refine ⟨fun g m => ?_, fun n m => ?_⟩
  --> g : ℕ;  m : ↑g < N  ⊢ 2 ^ 30 / ex t * ∑ i, nrm ρ (x (↑g) i) + 100 ≤ 2 ^ 11 * ↑(own (W ↑g))
  · have : ∑ i, nm (G g i) + 160 ≤ 2 ^ 11 * own (W g) := by rw [o g m]; /-> ⊢ ∑ i, nm (G (↑g) i) + 160 ≤ 2 ^ 11 * ((∑ i, nm (G (↑g) i)) / 2 ^ 11 + 2) -/ omega
    grw [sum_le_sum fun i _ => Near.nrm_le (hG g m i).err, ← mul_sum, sum_add_distrib]
    --> ⊢ 2 ^ 30 / ex t * (ex t / 2 ^ 30 * (∑ x, ↑(nm (G (↑g) x)) + ∑ x, 15)) + 100 ≤ 2 ^ 11 * ↑(own (W ↑g))
    rify at this; field_simp; simp; /-> this : ∑ x, ↑(nm (G (↑g) x)) + 160 ≤ 2 ^ 11 * ↑(own (W ↑g))  ⊢ ∑ x, ↑(nm (G (↑g) x)) + 4 * 15 + 100 ≤ 2 ^ 11 * ↑(own (W ↑g)) -/ linarith
  --> n : ℕ;  m : ↑n < N  ⊢ sofar (W ↑n) = ∑ g ∈ range (n + 1), own (W ↑g) ∧ sofar (W ↑n) < 2 ^ 20
  have b (n : ℕ) (m : n < N) : ∑ g ∈ range (n + 1), own (W g) ∈ Ico 0 (2 ^ 20) := by
    rw [sum_congr rfl fun g k => o g (by simp at k; omega), mem_Ico]
    --> ⊢ 0 ≤ ∑ g ∈ range (n + 1), ((∑ i, nm (G (↑g) i)) / 2 ^ 11 + 2) ∧ ∑ g ∈ range (n + 1), ((∑ i, nm (G (↑g) i)) / 2 ^ 11 + 2) < 2 ^ 20
    exact ⟨sum_nonneg fun g _ => p g, (sum_le_sum_of_subset_of_nonneg (range_mono (by omega)) fun g _ _ => p g).trans_lt a⟩
  suffices sofar (W n) = (∑ g ∈ range (n + 1), own (W g)) % 2 ^ 21 by have := mem_Ico.1 (b n m); /-> this✝ : sofar (W ↑n) = (∑ g ∈ range (n + 1), own (W ↑g)) % 2 ^ 21;  this : 0 ≤ ∑ g ∈ range (n + 1), own (W ↑g) ∧ ∑ g ∈ range (n + 1), own (W ↑g) < 2 ^ 20 -/ omega
  induction n with rw [(stat_spec (h _ m)).2.1, sum_range_succ]
  --> m : ↑0 < N
  --> ⊢ (sofar (if 0 = 0 then 0 else W (↑0 - 1)) + own (W ↑0)) % 2 ^ 21 = (∑ x ∈ range 0, own (W ↑x) + own (W ↑0)) % 2 ^ 21
  | zero => rfl
  --> ih : ↑n < N → sofar (W ↑n) = (∑ g ∈ range (n + 1), own (W ↑g)) % 2 ^ 21;  m : ↑(n + 1) < N
  --> ⊢ (sofar (if n + 1 = 0 then 0 else W (↑(n + 1) - 1)) + own (W ↑(n + 1))) % 2 ^ 21 = (∑ x ∈ range (n + 1), own (W ↑x) + own (W ↑(n + 1))) % 2 ^ 21
  | succ n ih => simp [ih (by omega)]

theorem Sizes.mono (h : Sizes N W x t ρ) (k : ∀ g : ℕ, g < N → ∀ i, nrm ρ (y g i) ≤ nrm ρ (x g i) * ex s) : Sizes N W y (t + s) ρ :=
  ⟨fun g m => by
    --> ⊢ 2 ^ 30 / ex (t + s) * ∑ i, nrm ρ (y (↑g) i) + 100 ≤ 2 ^ 11 * ↑(own (W ↑g))
    grw [← h.le g m, sum_le_sum fun i _ => k g m i, ← sum_mul, ex_add]
    --> ⊢ 2 ^ 30 / (ex t * ex s) * ((∑ i, nrm ρ (x (↑g) i)) * ex s) + 100 ≤ 2 ^ 30 / ex t * ∑ i, nrm ρ (x (↑g) i) + 100
    apply le_of_eq; field, h.sum⟩

theorem dot_err {u v : Fin 4 → ℤ} (hu : ∀ i, |u i| ≤ 2 ^ 30) (hv : ∑ i, |v i| < 2 ^ 31) (hl : l ≤ 0) :
    |(dot u v * ratio l : ℤ) / 2 ^ 30 - (∑ i, u i * v i : ℤ) / 2 ^ 30 * ex l| ≤ 1.5 := by
  have a : |∑ i, u i * v i| ≤ 2 ^ 30 * ∑ i, |v i| := by grw [abs_sum_le_sum_abs, mul_sum]; gcongr; /-> i : Fin 4;  a✝ : i ∈ univ  ⊢ |u i * v i| ≤ 2 ^ 30 * |v i| -/ grw [abs_mul, hu]
  rw [dot]; generalize ∑ i, u i * v i = d at a
  --> d : ℤ;  a : |d| ≤ 2 ^ 30 * ∑ i, |v i|
  --> ⊢ |↑(wrap 31 (down 30 d) * ratio l) / 2 ^ 30 - ↑d / 2 ^ 30 * ex l| ≤ 1.5
  have b : |down 30 d| < 2 ^ 31 := by rw [abs_le] at a; rw [abs_lt, down]; /-> a : -(2 ^ 30 * ∑ i, |v i|) ≤ d ∧ d ≤ 2 ^ 30 * ∑ i, |v i|  ⊢ -2 ^ 31 < (d + 2 ^ 30 / 2) / 2 ^ 30 ∧ (d + 2 ^ 30 / 2) / 2 ^ 30 < 2 ^ 31 -/ omega
  have c : mult l ≤ 2 * ratio l ∧ 2 * ratio l ≤ mult l + 1 := by rw [ratio]; /-> ⊢ mult l ≤ 2 * ((mult l + 1) / 2) ∧ 2 * ((mult l + 1) / 2) ≤ mult l + 1 -/ omega
  have := mult_spec hl
  --> this : ↑(mult l) ≤ 2 ^ 31 * ex l ∧ 2 ^ 31 * ex l ≤ ↑(mult l) + 1
  rify at c
  --> c : ↑(mult l) ≤ 2 * ↑(ratio l) ∧ 2 * ↑(ratio l) ≤ ↑(mult l) + 1
  refine abs_le_of_eq ((mult_err (m := 2 * ratio l) (l := l) b.le (by clear * - c this; /-> ⊢ |2 * ↑(ratio l) - 2 ^ 31 * ex l| ≤ 1 -/ grind)
    (down_err (e := 0) (p := d / 2 ^ 30) 30 (by simp))).trans ?_) (by simp [wrap_eq b]; /-> ⊢ ↑(down 30 d) * ↑(ratio l) / 2 ^ 30 = ↑(down 30 d) * (2 * ↑(ratio l)) / 2 ^ 31 -/ ring)
  --> ⊢ 1 + (1 / 2 + 0) * ex l ≤ 1.5
  linarith [ex_le_one.2 hl]

structure Kernel (v : Dual ℤ) (x : D) (t ρ : ℤ) : Prop where
  nm : nm v ≤ 2 ^ 30
  le : nrm ρ x ≤ ex t
  err : nrm ρ (fix 30 t ρ v - x) ≤ ex t / 2 ^ 30 * 2

theorem nrm_frame (x y : D) (ρk ρg : ℤ) : nrm ρ (x * y) ≤ ex (frame ρk ρg ρ).t / 2 * (nrm ρk x * nrm ρg y) := by
  grw [nrm_le_mul (ρ := max (max ρk ρg) ρ) (k := max (max ρk ρg) ρ - ρ) _ (by omega) (by omega), nrm_mul_le,
    nrm_anti (ρ := ρk) x (by omega), nrm_anti (ρ := ρg) y (by omega)]
  --> ⊢ ex (max (max ρk ρg) ρ - ρ) * (nrm ρk x * nrm ρg y) ≤ ex (frame ρk ρg ρ).t / 2 * (nrm ρk x * nrm ρg y)
  simp [frame, ex_add, ex_256]

theorem group_err {g} (hK : ∀ i, Kernel (K g i) (k g i) κ ρk) (hG : ∀ i, Op (G g i) (x g i) s ρg 15) (h : ∑ i, nm (G g i) < 2 ^ 31) :
    Near 31 (group (frame ρk ρg ρ) (K g) (G g)) (∑ i, k g i * x g i) (κ + s + (frame ρk ρg ρ).t) ρ 80 := by
  obtain ⟨σ, e⟩ : ∃ σ, max (max ρk ρg) ρ = σ := ⟨_, rfl⟩
  have d (p q : Dual ℤ → ℤ) (l : ℤ) (hp : ∀ v, |p v| ≤ nm v ∧ |q v| ≤ nm v := by simp [nm]) (hl : l - σ ≤ 0 := by omega) :=
    dot_err (fun i => (hp _).1.trans (hK i).nm) ((sum_le_sum fun i _ => (hp _).2).trans_lt h) hl
  --> d : ∀ (p q : Dual ℤ → ℤ) (l : ℤ), autoParam (∀ (v : Dual ℤ), |p v| ≤ nm v ∧ |q v| ≤ nm v) group_err._auto_1_1 → autoParam (l - σ ≤ 0) group_err._auto_1_3 → |↑((dot (fun i => p (K g i)) fun i => q (G g i)) * ratio (l - σ)) / 2 ^ 30 - ↑(∑ i, p (K g i) * q (G g i)) / 2 ^ 30 * ex (l - σ)| ≤ 1.5
  have b := (abs_add_le ..).trans (add_le_add (d (·.a) (·.b) ρg) (d (·.b) (·.a) ρk))
  --> b : |↑((dot (fun i => (K g i).a) fun i => (G g i).b) * ratio (ρg - σ)) / 2 ^ 30 - ↑(∑ i, (K g i).a * (G g i).b) / 2 ^ 30 * ex (ρg - σ) + (↑((dot (fun i => (K g i).b) fun i => (G g i).a) * ratio (ρk - σ)) / 2 ^ 30 - ↑(∑ i, (K g i).b * (G g i).a) / 2 ^ 30 * ex (ρk - σ))| ≤ 1.5 + 1.5
  rw [← add_sub_add_comm, ← add_div, ← Int.cast_add] at b
  --> b : |↑(… * ratio (ρg - σ) + … * ratio (ρk - σ)) / 2 ^ 30 - (↑(∑ i, (K g i).a * (G g i).b) / 2 ^ 30 * ex (ρg - σ) + …)| ≤ 1.5 + 1.5
  grw [Near, nrm_trans _ (∑ i, fix 30 κ ρk (K g i) * fix 30 s ρg (G g i)), ← sum_sub_distrib, nrm_sum_le,
    sum_le_card_nsmul _ (fun _ => nrm _ _) (ex (κ + s + (frame ρk ρg ρ).t) / 2 ^ 31 * 17) fun i m => ?_,
    nrm_parts (ex (κ + s + (frame ρk ρg ρ).t) / 2 ^ 31) (down_err _ (d (·.a) (·.a) ρ)) (down_err _ b)]
  --> ⊢ ex (κ + s + (frame ρk ρg ρ).t) / 2 ^ 31 * (1 / 2 + 1.5 + (1 / 2 + (1.5 + 1.5))) + #univ • (ex (κ + s + (frame ρk ρg ρ).t) / 2 ^ 31 * 17) ≤ ex (κ + s + (frame ρk ρg ρ).t) / 2 ^ 31 * 80
  · simp; field_simp; /-> ⊢ 1 + 2 * 1.5 + (1 + 2 * 1.5 * (1 + 1)) + 2 * 4 * 17 ≤ 2 * 80 -/ norm_num
  · simp only [frame, e]; dual_field [group, Fin.sum_univ_four]
  --> i : Fin 4;  m : i ∈ univ
  --> ⊢ nrm ρ ((fix 30 κ ρk) (K g i) * (fix 30 s ρg) (G g i) - k g i * x g i) ≤ ex (κ + s + (frame ρk ρg ρ).t) / 2 ^ 31 * 17
  · grw [show ∀ a b c d : D, a * b - c * d = a * (b - d) + (a - c) * d by intros; ring, nrm_add_le, nrm_frame _ _ ρk ρg,
      nrm_frame _ _ ρk ρg, fix_le (hK i).nm, (hK i).err, (hG i).err, (hG i).le, sub_le_self s zero_le_one, ex_add, ex_add]
    --> ⊢ ex (frame ρk ρg ρ).t / 2 * (ex κ * (ex s / 2 ^ 30 * 15)) + ex (frame ρk ρg ρ).t / 2 * (ex κ / 2 ^ 30 * 2 * ex s) ≤ ex κ * ex s * ex (frame ρk ρg ρ).t / 2 ^ 31 * 17
    linarith

/-- `F g n` is the sum of `n` groups from `g`, and group `g` approximates `x g`. -/
structure Tile (F : ℤ → ℤ → ℤ) (N : ℤ) (x : ℤ → D) (t ρ : ℤ) : Prop where
  sum : raw (F 0 N) = ∑ g ∈ range N.toNat, raw (F g 1)
  err (g : ℕ) : g < N → nrm ρ (fix 31 t ρ (raw (F g 1)) - x g) ≤ ex t / 2 ^ 31 * 80

theorem Sizes.tile (h : Sizes N W x s ρg) (hN : 0 < N) (hK : ∀ g : ℕ, g < N → ∀ i, Kernel (K g i) (k g i) κ ρk)
    (hG : ∀ g : ℕ, g < N → ∀ i, Op (G g i) (x g i) s ρg 15) :
    Tile (tile W fun g => group (frame ρk ρg ρ) (K g) (G g)) N (fun g => ∑ i, k g i * x g i) (κ + s + (frame ρk ρg ρ).t) ρ := by
  have o (g : ℕ) (m : g < N) : own (W g) < 2 ^ 20 := by
    have ⟨a, b⟩ := h.sum g m
    --> a : sofar (W ↑g) = ∑ g ∈ range (g + 1), own (W ↑g);  b : sofar (W ↑g) < 2 ^ 20
    exact lt_of_le_of_lt (single_le_sum (f := fun g : ℕ => own (W g)) (fun _ _ => by unfold own; omega) (by simp)) (a ▸ b)
  have e (g : ℕ) (m : g < N) := group_err (ρ := ρ) (hK g m) (hG g m) <| Int.cast_lt (R := ℝ).1 <| by
    --> g : ℕ;  m : ↑g < N  ⊢ ↑(∑ i, nm (G (↑g) i)) < ↑(2 ^ 31)
    have := o g m
    --> this : own (W ↑g) < 2 ^ 20
    rify at this; grw [sum_nm_le (hG g m)]; push_cast; /-> this : ↑(own (W ↑g)) < 2 ^ 20  ⊢ 2 ^ 30 / ex s * ∑ i, nrm ρg (x (↑g) i) + 60 < 2147483648 -/ linarith [h.le g m]
  --> e : ∀ (g : ℕ), ↑g < N → Near 31 (group (frame ρk ρg ρ) (K ↑g) (G ↑g)) (∑ i, k (↑g) i * x (↑g) i) (κ + s + (frame ρk ρg ρ).t) ρ 80
  have b (g : ℕ) (m : g < N) : nm (group (frame ρk ρg ρ) (K g) (G g)) ≤ 2 ^ 11 * own (W g) := by
    rify
    --> ⊢ ↑(nm (group (frame ρk ρg ρ) (K ↑g) (G ↑g))) ≤ 2 ^ 11 * ↑(own (W ↑g))
    grw [(e g m).nm_le, nrm_sum_le, sum_le_sum fun i _ => (nrm_frame (k g i) (x g i) ρk ρg).trans (by grw [(hK g m i).le]),
      ← mul_sum, ← mul_sum, ex_add, ex_add]
    --> ⊢ 2 ^ 31 / (ex κ * ex s * ex (frame ρk ρg ρ).t) * (ex (frame ρk ρg ρ).t / 2 * (ex κ * ∑ i, nrm ρg (x (↑g) i))) + 80 ≤ 2 ^ 11 * ↑(own (W ↑g))
    have := h.le g m
    --> this : 2 ^ 30 / ex s * ∑ i, nrm ρg (x (↑g) i) + 100 ≤ 2 ^ 11 * ↑(own (W ↑g))
    field_simp at this ⊢; /-> this : 2 ^ 30 * ∑ i, nrm ρg (x (↑g) i) + ex s * 100 ≤ 2 ^ 11 * ex s * ↑(own (W ↑g))  ⊢ 2 ^ 30 * ∑ i, nrm ρg (x (↑g) i) + ex s * 80 ≤ 2 ^ 11 * ex s * ↑(own (W ↑g)) -/ linarith [ex_pos s]
  generalize hv : (fun g => group _ (K g) (G g)) = v
  --> v : ℤ → Dual ℤ;  hv : (fun g => group (frame ρk ρg ρ) (K g) (G g)) = v
  --> ⊢ Tile (Eng.tile W v) N (fun g => ∑ i, k g i * x g i) (κ + s + (frame ρk ρg ρ).t) ρ
  simp only [congrFun hv] at e b
  --> e : ∀ (g : ℕ), ↑g < N → Near 31 (v ↑g) (∑ i, k (↑g) i * x (↑g) i) (κ + s + (frame ρk ρg ρ).t) ρ 80
  --> b : ∀ (g : ℕ), ↑g < N → nm (v ↑g) ≤ 2 ^ 11 * own (W ↑g)
  have c (S : Finset ℕ) (m : ∀ g ∈ S, g < N) := centre_sum (S := S) (s := fun g => 2 ^ 11 * own (W g)) (v := (v ·))
    fun g k => by have := b g (m g k); simp only [nm_eq, abs_le] at this ⊢; omega
  --> c : ∀ (S : Finset ℕ), (∀ g ∈ S, ↑g < N) → ∑ i ∈ S, 2 ^ 11 * own (W ↑i) < 2 ^ 31 → raw (centre (∑ i ∈ S, 2 ^ 11 * own (W ↑i)) (∑ i ∈ S, join (2 ^ 11 * own (W ↑i)) (v ↑i))) = ∑ i ∈ S, v ↑i
  have one (g : ℕ) (m : g < N) : raw (Eng.tile W v g 1) = v g := by
    have a := c {g} (by simpa) (by have := o g m; simp; /-> this : own (W ↑g) < 2 ^ 20  ⊢ 2048 * own (W ↑g) < 2147483648 -/ omega)
    --> a : raw (centre (∑ i ∈ {g}, 2 ^ 11 * own (W ↑i)) (∑ i ∈ {g}, join (2 ^ 11 * own (W ↑i)) (v ↑i))) = ∑ i ∈ {g}, v ↑i
    have := (h.sum 0 hN).1
    --> this : sofar (W ↑0) = ∑ g ∈ range (0 + 1), own (W ↑g)
    clear * - a this
    by_cases g = 0 <;> simp_all [Eng.tile]
  refine ⟨?_, fun g m => one g m ▸ e g m⟩
  --> ⊢ raw (Eng.tile W v 0 N) = ∑ g ∈ range N.toNat, raw (Eng.tile W v (↑g) 1)
  obtain ⟨n, rfl⟩ := Int.eq_succ_of_zero_lt hN
  --> n : ℕ;  h : Sizes (↑n + 1) W x s ρg;  hN : 0 < ↑n + 1
  --> hK : ∀ (g : ℕ), ↑g < ↑n + 1 → ∀ (i : Fin 4), Kernel (K (↑g) i) (k (↑g) i) κ ρk
  --> hG : ∀ (g : ℕ), ↑g < ↑n + 1 → ∀ (i : Fin 4), Op (G (↑g) i) (x (↑g) i) s ρg 15
  --> o : ∀ (g : ℕ), ↑g < ↑n + 1 → own (W ↑g) < 2 ^ 20
  --> e : ∀ (g : ℕ), ↑g < ↑n + 1 → Near 31 (v ↑g) (∑ i, k (↑g) i * x (↑g) i) (κ + s + (frame ρk ρg ρ).t) ρ 80
  --> b : ∀ (g : ℕ), ↑g < ↑n + 1 → nm (v ↑g) ≤ 2 ^ 11 * own (W ↑g)
  --> c : ∀ (S : Finset ℕ), (∀ g ∈ S, ↑g < ↑n + 1) → …
  --> one : ∀ (g : ℕ), ↑g < ↑n + 1 → raw (Eng.tile W v (↑g) 1) = v ↑g
  --> ⊢ raw (Eng.tile W v 0 (↑n + 1)) = ∑ g ∈ range (↑n + 1).toNat, raw (Eng.tile W v (↑g) 1)
  have ⟨p, q⟩ := h.sum n (by omega)
  --> p : sofar (W ↑n) = ∑ g ∈ range (n + 1), own (W ↑g);  q : sofar (W ↑n) < 2 ^ 20
  rw [sum_congr rfl fun g m => one g (by simpa using m), ← c _ (by simp) (by simp [← mul_sum]; /-> ⊢ 2048 * ∑ i ∈ range (n + 1), own (W ↑i) < 2147483648 -/ omega)]
  --> ⊢ raw (Eng.tile W v 0 (↑n + 1)) = raw (centre (∑ i ∈ range (↑n + 1).toNat, 2 ^ 11 * own (W ↑i)) (∑ i ∈ range (↑n + 1).toNat, join (2 ^ 11 * own (W ↑i)) (v ↑i)))
  simp [Eng.tile, p, mul_sum]

end DP.Eng

end
end

section -- Eng.Codes
/-! Decoding words, and the tiles of a conv. -/

set_option autoImplicit false

noncomputable section

namespace DP.Eng
open Alg Finset
open Fock (V)

variable {c k m n p r s t v w x N ρ ρg first : ℤ} {y z : V} {Y B : Geo.Rect} {l : Link} {G H : ℤ → ℤ → ℤ} {pt : ℤ → V}

theorem toHdr_mem (w m : ℤ) : -3 * 2 ^ 16 ≤ (toHdr w).get m ∧ (toHdr w).get m < 2 ^ 16 := by
  simp only [Hdr.get, ZC.sel, toHdr, bits]; /-> ⊢ (-3 * 2 ^ 16 ≤ if m < 0 then w / 2 ^ 46 % 2 ^ 18 - 3 * 2 ^ 16 else if m = 0 then w / 2 ^ 23 % 2 ^ 18 - 3 * 2 ^ 16 else w % 2 ^ 18 - 3 * 2 ^ 16) ∧ (if m < 0 then w / 2 ^ 46 % 2 ^ 18 - 3 * 2 ^ 16 else if m = 0 then w / 2 ^ 23 % 2 ^ 18 - 3 * 2 ^ 16 else w % 2 ^ 18 - 3 * 2 ^ 16) < 2 ^ 16 -/ omega

theorem toHdr_ofHdr {h} (e : bits (ofHdr h) 18 1 = 0) : toHdr (ofHdr h) = h := by
  rw [ofHdr] at e ⊢; split_ifs at e ⊢ with k
  --> k : (toHdr ((h.U + 3 * 2 ^ 16) % 2 ^ 18 + 2 ^ 23 * ((h.E + 3 * 2 ^ 16) % 2 ^ 18) + 2 ^ 46 * ((h.V + 3 * 2 ^ 16) % 2 ^ 18))).V = h.V ∧ (toHdr ((h.U + 3 * 2 ^ 16) % 2 ^ 18 + 2 ^ 23 * ((h.E + 3 * 2 ^ 16) % 2 ^ 18) + 2 ^ 46 * ((h.V + 3 * 2 ^ 16) % 2 ^ 18))).E = h.E ∧ (toHdr ((h.U + 3 * 2 ^ 16) % 2 ^ 18 + 2 ^ 23 * ((h.E + 3 * 2 ^ 16) % 2 ^ 18) + 2 ^ 46 * ((h.V + 3 * 2 ^ 16) % 2 ^ 18))).U = h.U
  --> e : bits ((h.U + 3 * 2 ^ 16) % 2 ^ 18 + 2 ^ 23 * ((h.E + 3 * 2 ^ 16) % 2 ^ 18) + 2 ^ 46 * ((h.V + 3 * 2 ^ 16) % 2 ^ 18)) 18 1 = 0
  --> ⊢ toHdr ((h.U + 3 * 2 ^ 16) % 2 ^ 18 + 2 ^ 23 * ((h.E + 3 * 2 ^ 16) % 2 ^ 18) + 2 ^ 46 * ((h.V + 3 * 2 ^ 16) % 2 ^ 18)) = h
  exacts [(Hdr.mk.injEq ..).mpr k, absurd e (by decide)]

theorem colLog_column (hm : 0 < m) (h : (0 ≤ N ∧ N < 2 ^ 16) ∧ -2 ^ 20 ≤ v ∧ v < 2 ^ 20) : colLog m p (column v N x) = v + Geo.blk m p N := by
  have e : column v N x % 2 ^ 16 = 2 ^ 14 - N / 4 ∧ sumLog (column v N x) = v + N := by rw [sumLog, column]; /-> ⊢ ((2 ^ 14 - N / 4) % 2 ^ 16 + 2 ^ 16 * ((x + 2 ^ 20) % 2 ^ 21) + 2 ^ 42 * ((v + N + 2 ^ 20) % 2 ^ 22)) % 2 ^ 16 = 2 ^ 14 - N / 4 ∧ ((2 ^ 14 - N / 4) % 2 ^ 16 + 2 ^ 16 * ((x + 2 ^ 20) % 2 ^ 21) + 2 ^ 42 * ((v + N + 2 ^ 20) % 2 ^ 22)) / 2 ^ 42 - 2 ^ 20 = v + N -/ omega
  have k (s) : min ((bits s 11 12 + (2 ^ 14 - N / 4)).toNat - 2 ^ 14 : ℤ) 4095 = s % 2 ^ 23 / 2048 - N / 4 := by rw [bits]; /-> ⊢ min (↑(s / 2 ^ 11 % 2 ^ 12 + (2 ^ 14 - N / 4)).toNat - 2 ^ 14) 4095 = s % 2 ^ 23 / 2048 - N / 4 -/ omega
  simp only [colLog, Geo.blk, Geo.saving, Geo.splitOf, if_neg hm.not_ge, soft, e, k]
  --> ⊢ v + N + (Geo.alpha m p - 4 * ((if m = 1 then p / 2 ^ 14 else p / 2 ^ 37) % 2048)) + min (4 * ((if m = 1 then p / 2 ^ 14 else p / 2 ^ 37) % 2048)) (Geo.soft ((if m = 1 then p / 2 ^ 14 else p / 2 ^ 37) % 2 ^ 23 / 2048 - N / 4).toNat) = v + (Geo.alpha m p + N - max (4 * ((if m = 1 then p / 2 ^ 14 else p / 2 ^ 37) % 2 ^ 23 % 2048) - Geo.soft ((if m = 1 then p / 2 ^ 14 else p / 2 ^ 37) % 2 ^ 23 / 2048 - N / 4).toNat) 0)
  generalize ite (m = 1) _ (_ : ℤ) = s; /-> s : ℤ  ⊢ v + N + (Geo.alpha m p - 4 * (s % 2048)) + min (4 * (s % 2048)) (Geo.soft (s % 2 ^ 23 / 2048 - N / 4).toNat) = v + (Geo.alpha m p + N - max (4 * (s % 2 ^ 23 % 2048) - Geo.soft (s % 2 ^ 23 / 2048 - N / 4).toNat) 0) -/ omega

theorem extra_column (h : -2 ^ 20 ≤ x ∧ x < 2 ^ 20) : extra (column v N x) = x := by
  rw [extra, bits, show column v N x / 2 ^ 16 = x + 2 ^ 20 + 2 ^ 26 * ((v + N + 2 ^ 20) % 2 ^ 22) by rw [column]; omega]; /-> ⊢ (x + 2 ^ 20 + 2 ^ 26 * ((v + N + 2 ^ 20) % 2 ^ 22)) % 2 ^ 21 - 2 ^ 20 = x -/ omega

theorem rowWord_spec (x : ℤ) (hn : 0 ≤ n ∧ n < 32) (ht : -189000 ≤ t ∧ t ≤ 2 ^ 18) :
    lo (rowWord x n t) = lo x ∧ rowTop (rowWord x n t) = n ∧ rowScale (rowWord x n t) = t := by
  simp only [rowWord, lo, rowTop, rowScale, bits]; /-> ⊢ (x % 2 ^ 32 + 2 ^ 32 * (n % 32) + 2 ^ 37 * ((t + 2 ^ 18) % 2 ^ 25)) % 2 ^ 32 = x % 2 ^ 32 ∧ (x % 2 ^ 32 + 2 ^ 32 * (n % 32) + 2 ^ 37 * ((t + 2 ^ 18) % 2 ^ 25)) / 2 ^ 32 % 2 ^ 5 = n ∧ (x % 2 ^ 32 + 2 ^ 32 * (n % 32) + 2 ^ 37 * ((t + 2 ^ 18) % 2 ^ 25)) / 2 ^ 37 - 2 ^ 18 = t -/ omega

theorem Row.total_mem (R : Row) : -189000 ≤ R.total x ∧ R.total x ≤ 2 ^ 18 := by
  rw [total]; split
  --> h✝ : R.top = 0  ⊢ -189000 ≤ -189000 ∧ -189000 ≤ 2 ^ 18
  exacts [by decide, logSum_mem ..]

theorem Row.total_spec {R : Row} (h : R.top ≠ 0 → t = R.total x ∧ t < 2 ^ 18) : ∑ b ∈ range R.top.toNat, ex (R.weight b) ≤ 0.9991 * ex t := by
  by_cases e : R.top = 0
  --> e : R.top = 0
  · norm_num [e]
  --> e : ¬R.top = 0
  rw [total, if_neg e] at h
  --> h : R.top ≠ 0 → t = logSum 1 R.top R.weight (-2 ^ 20) x ∧ t < 2 ^ 18
  obtain ⟨rfl, h⟩ := h e
  --> h✝ : R.top ≠ 0 → logSum 1 R.top R.weight (-2 ^ 20) x = logSum 1 R.top R.weight (-2 ^ 20) x ∧ logSum 1 R.top R.weight (-2 ^ 20) x < 2 ^ 18
  --> h : logSum 1 R.top R.weight (-2 ^ 20) x < 2 ^ 18
  --> ⊢ ∑ b ∈ range R.top.toNat, ex (R.weight ↑b) ≤ 0.9991 * ex (logSum 1 R.top R.weight (-2 ^ 20) x)
  exact (le_add_of_nonneg_left (ex_nonneg _)).trans (logSum_spec h (by simp))

theorem Row.error_spec [Ext] {R : Row} (h : R.error x < 2 ^ 18) :
    ex (R.T - quiet + 256) + ∑ b ∈ range R.Z.toNat, ex (R.bound b) ≤ 0.9991 * ex (R.error x) := logSum_spec h (by omega)

theorem leafHead_spec (e : leafHead r v s = w) (h : w ≠ 2 ^ 54) (hr : -189000 ≤ rowScale r ∧ rowScale r ≤ 2 ^ 18) :
    lo r - 2 ^ 19 < 2 ^ 17 ∧ (leafHdr w).E = lo r - 2 ^ 19 ∧ (leafHdr w).Ok ∧
      Apx (leafVal v w) (fix 31 (rowScale r) ρ (raw v)) (leafHdr w).V ρ 0 := by
  obtain ⟨k, hk⟩ := Int.eq_ofNat_of_zero_le (a := clamp 0 30 ((35 * 256 - lg (nm (raw v) + 1) - s % 4096) / 256)) (le_max_left ..)
  --> k : ℕ;  hk : clamp 0 30 ((35 * 256 - lg (nm (raw v) + 1) - s % 4096) / 256) = ↑k
  simp only [leafHead, hk, Hdr.mk'] at e
  --> e : (if 2 ^ 17 ≤ lo r - 2 ^ 19 then 2 ^ 54 else ↑k + 2 ^ 5 * ((rowScale r + 1024 - 256 * ↑k + 2 ^ 19) % 2 ^ 20) + 2 ^ 25 * (r % 2 ^ 20) + 2 ^ 45 * ((lgAdd (rowScale r + 1024 - 256 * ↑k) (max (lo r - 2 ^ 19) (rowScale r + 1024 - 256 * ↑k - 768)) - max (rowScale r + 1024 - 256 * ↑k) (lo r - 2 ^ 19)) % 512)) = w
  rw [clamp] at hk
  --> hk : max 0 (min 30 ((35 * 256 - lg (nm (raw v) + 1) - s % 4096) / 256)) = ↑k
  have b : nm (raw v) * 2 ^ k < 2 ^ 35 := by
    have : nm (raw v) ≤ _ := add_le_add (raw_le v).1 (raw_le v).2
    --> this : nm (raw v) ≤ 2 ^ 31 + 2 ^ 31
    clear e
    obtain rfl | _ := k.eq_zero_or_pos
    --> hk : max 0 (min 30 ((35 * 256 - lg (nm (raw v) + 1) - s % 4096) / 256)) = ↑0
    --> ⊢ nm (raw v) * 2 ^ 0 < 2 ^ 35
    · omega
    --> h✝ : k > 0
    refine (mul_lt_mul_of_pos_right (lt_add_one _) (by positivity)).trans_le (Int.cast_le (R := ℝ).1 ?_)
    --> ⊢ ↑((nm (raw v) + 1) * 2 ^ k) ≤ ↑(2 ^ 35)
    grw [Int.cast_mul, le_lg (by omega), show lg (nm (raw v) + 1) ≤ 256 * (35 : ℕ) - 256 * k by omega, ex_sub, ex_bits, ex_bits]
    --> ⊢ 2 ^ 35 / 2 ^ k * ↑(2 ^ k) ≤ ↑(2 ^ 35)
    norm_num
  replace hk : k ≤ 30 := by clear e; omega
  split_ifs at e with c; /-> c : 2 ^ 17 ≤ lo r - 2 ^ 19;  e : 2 ^ 54 = w -/ omega
  --> c : ¬2 ^ 17 ≤ lo r - 2 ^ 19
  --> e : ↑k + 2 ^ 5 * ((rowScale r + 1024 - 256 * ↑k + 2 ^ 19) % 2 ^ 20) + 2 ^ 25 * (r % 2 ^ 20) + 2 ^ 45 * ((lgAdd (rowScale r + 1024 - 256 * ↑k) (max (lo r - 2 ^ 19) (rowScale r + 1024 - 256 * ↑k - 768)) - max (rowScale r + 1024 - 256 * ↑k) (lo r - 2 ^ 19)) % 512) = w
  have ⟨p, q⟩ : w % 32 = k ∧ leafHdr w = .mk' (rowScale r + 1024 - 256 * k) (lo r - 2 ^ 19) := by
    generalize hV : rowScale r + 1024 - 256 * k = V at e
    --> V : ℤ;  hV : rowScale r + 1024 - 256 * ↑k = V
    --> e : ↑k + 2 ^ 5 * ((V + 2 ^ 19) % 2 ^ 20) + 2 ^ 25 * (r % 2 ^ 20) + 2 ^ 45 * ((lgAdd V (max (lo r - 2 ^ 19) (V - 768)) - max V (lo r - 2 ^ 19)) % 512) = w
    --> ⊢ w % 32 = ↑k ∧ leafHdr w = Hdr.mk' V (lo r - 2 ^ 19)
    have := lgAdd_mem V (max (lo r - 2 ^ 19) (V - 768))
    --> this : max V (max (lo r - 2 ^ 19) (V - 768)) ≤ lgAdd V (max (lo r - 2 ^ 19) (V - 768)) ∧ lgAdd V (max (lo r - 2 ^ 19) (V - 768)) < max V (max (lo r - 2 ^ 19) (V - 768)) + 512
    rw [Hdr.mk']; generalize lgAdd _ _ = U at e this
    --> U : ℤ;  e : … + 2 ^ 45 * ((U - max V (lo r - 2 ^ 19)) % 512) = w
    --> this : max V (max (lo r - 2 ^ 19) (V - 768)) ≤ U ∧ U < max V (max (lo r - 2 ^ 19) (V - 768)) + 512
    --> ⊢ w % 32 = ↑k ∧ leafHdr w = { V := V, E := lo r - 2 ^ 19, U := U }
    obtain ⟨a, b, c, d⟩ : w % 32 = k ∧ bits w 5 20 - 2 ^ 19 = V ∧ bits w 25 20 = lo r ∧ bits w 45 9 = U - max V (lo r - 2 ^ 19) := by
      rw [Int.emod_eq_of_lt (b := 512) (by omega) (by omega), Int.emod_eq_of_lt (by omega) (by omega),
        show r % 2 ^ 20 = lo r by clear * - c; rw [lo] at *; omega] at e
      --> e : ↑k + 2 ^ 5 * (V + 2 ^ 19) + 2 ^ 25 * lo r + 2 ^ 45 * (U - max V (lo r - 2 ^ 19)) = w
      have : 0 ≤ lo r := Int.emod_nonneg _ (by simp)
      generalize hu : U - _ = u at e
      --> u : ℤ;  hu : U - max V (lo r - 2 ^ 19) = u
      --> e : ↑k + 2 ^ 5 * (V + 2 ^ 19) + 2 ^ 25 * lo r + 2 ^ 45 * u = w
      --> ⊢ w % 32 = ↑k ∧ bits w 5 20 - 2 ^ 19 = V ∧ bits w 25 20 = lo r ∧ bits w 45 9 = u
      have : w / 2 ^ 5 = V + 2 ^ 19 + 2 ^ 20 * lo r + 2 ^ 40 * u ∧ w / 2 ^ 25 = lo r + 2 ^ 20 * u ∧ w / 2 ^ 45 = u := by
        subst e; clear * - this c hV hr hk; /-> ⊢ (↑k + 2 ^ 5 * (V + 2 ^ 19) + 2 ^ 25 * lo r + 2 ^ 45 * u) / 2 ^ 5 = … ∧ (↑k + 2 ^ 5 * (V + 2 ^ 19) + 2 ^ 25 * lo r + 2 ^ 45 * u) / 2 ^ 25 = lo r + 2 ^ 20 * u ∧ (↑k + 2 ^ 5 * (V + 2 ^ 19) + 2 ^ 25 * lo r + 2 ^ 45 * u) / 2 ^ 45 = u -/ and_intros <;> omega
      simp only [bits, this]; clear this; subst e; /-> this : 0 ≤ lo r;  h : ↑k + 2 ^ 5 * (V + 2 ^ 19) + 2 ^ 25 * lo r + 2 ^ 45 * u ≠ 2 ^ 54  ⊢ (↑k + 2 ^ 5 * (V + 2 ^ 19) + 2 ^ 25 * lo r + 2 ^ 45 * u) % 32 = ↑k ∧ (V + 2 ^ 19 + 2 ^ 20 * lo r + 2 ^ 40 * u) % 2 ^ 20 - 2 ^ 19 = V ∧ (lo r + 2 ^ 20 * u) % 2 ^ 20 = lo r ∧ u % 2 ^ 9 = u -/ and_intros <;> omega
    simp only [leafHdr, a, b, c, d, add_sub_cancel, and_self]
  rw [q]
  --> ⊢ lo r - 2 ^ 19 < 2 ^ 17 ∧ (Hdr.mk' (rowScale r + 1024 - 256 * ↑k) (lo r - 2 ^ 19)).E = lo r - 2 ^ 19 ∧ (Hdr.mk' (rowScale r + 1024 - 256 * ↑k) (lo r - 2 ^ 19)).Ok ∧ Apx (leafVal v w) ((fix 31 (rowScale r) ρ) (raw v)) (Hdr.mk' (rowScale r + 1024 - 256 * ↑k) (lo r - 2 ^ 19)).V ρ 0
  refine ⟨not_le.1 c, rfl, Hdr.mk'_ok .., ?_⟩
  --> ⊢ Apx (leafVal v w) ((fix 31 (rowScale r) ρ) (raw v)) (Hdr.mk' (rowScale r + 1024 - 256 * ↑k) (lo r - 2 ^ 19)).V ρ 0
  replace b : |(raw v).a * 2 ^ k| + |(raw v).b * 2 ^ k| < 2 ^ 35 := by simpa [nm, add_mul] using b
  clear * - b p
  simp only [leafVal, p, both, pow31, Int.toNat_natCast, Nat.cast_pow, Nat.cast_ofNat]
  --> ⊢ Apx (wide 23 { a := wrap 35 ((raw v).a * 2 ^ k), b := wrap 35 ((raw v).b * 2 ^ k) }) ((fix 31 (rowScale r) ρ) (raw v)) … ρ 0
  rw [wrap_eq (by grind), wrap_eq (by grind)]
  --> ⊢ Apx (wide 23 { a := (raw v).a * 2 ^ k, b := (raw v).b * 2 ^ k }) ((fix 31 (rowScale r) ρ) (raw v)) … ρ 0
  refine Eq.subst (motive := (Apx _ · _ _ _)) ?_ (Apx.self (by simp [wide, both] at b ⊢; /-> b : |(raw v).a| * 2 ^ k + |(raw v).b| * 2 ^ k < 34359738368  ⊢ 8388608 * (|(raw v).a| * 2 ^ k) + 8388608 * (|(raw v).b| * 2 ^ k) ≤ 288230376151711744 -/ omega))
  --> ⊢ (val … ρ) (wide 23 { a := (raw v).a * 2 ^ k, b := (raw v).b * 2 ^ k }) = (fix 31 (rowScale r) ρ) (raw v)
  dual_field [Hdr.mk', ex_bits, show ex 1024 = _ from ex_bits 4]

variable [Ext]

theorem Link.of_word (h : (0 ≤ ρ ∧ ρg < 2 ^ 15) ∧ (0 ≤ n ∧ n < 2 ^ 14) ∧ 0 ≤ first ∧ first < 2 ^ 14) :
    .of (linkWord k ρ ρg n first Y B) = link k ρ ρg n first Y B := by
  have r (l) : 0 ≤ ratio l ∧ ratio l ≤ 2 ^ 30 := by have := mult_mem l; rw [ratio]; /-> this : 0 ≤ mult l ∧ mult l < 2 ^ 31  ⊢ 0 ≤ (mult l + 1) / 2 ∧ (mult l + 1) / 2 ≤ 2 ^ 30 -/ omega
  have a (q) : 0 ≤ classRho q ∧ classRho q < 2 ^ 15 ∧ -17000 ≤ classK q ∧ classK q ≤ 0 := by simp only [classRho, classK, clamp]; /-> ⊢ 0 ≤ 512 * max 2 (min 40 ((par 101 - max (-17000) (min 0 (-260 - classStep * ↑q))) / 512)) ∧ 512 * max 2 (min 40 ((par 101 - max (-17000) (min 0 (-260 - classStep * ↑q))) / 512)) < 2 ^ 15 ∧ -17000 ≤ max (-17000) (min 0 (-260 - classStep * ↑q)) ∧ max (-17000) (min 0 (-260 - classStep * ↑q)) ≤ 0 -/ omega
  obtain ⟨l, e⟩ : ∃ l, link k ρ ρg n first Y B = l := ⟨_, rfl⟩
  let In (x n : ℤ) := 0 ≤ x ∧ x ≤ n
  obtain ⟨a, b, c⟩ : (In l.f.aa (2 ^ 30) ∧ In l.f.ab (2 ^ 30)) ∧ (In l.f.ba (2 ^ 30) ∧ In l.corner 65535 ∧ In l.f.t 65535) ∧
      In l.dist 255 ∧ In l.q 63 ∧ (In l.groups 16383 ∧ In l.first 16383) ∧ In (l.log + 2 ^ 15) 65535 := by
    subst e
    specialize a (classOf k).toNat
    --> a : 0 ≤ classRho (classOf k).toNat ∧ classRho (classOf k).toNat < 2 ^ 15 ∧ -17000 ≤ classK ↑(classOf k).toNat ∧ classK ↑(classOf k).toNat ≤ 0
    --> ⊢ (long)
    refine ⟨⟨r _, r _⟩, ⟨r _, ?_⟩, ?_, ⟨le_min (Int.ediv_nonneg (by simp) (by rw [classStep]; omega)) (by simp), min_le_right ..⟩, ?_, ?_⟩ <;>
      simp only [In, link, frame, clamp, ZC.sel, classLog, Line.withJ]
    --> ⊢ (0 ≤ key (124 - B.x.hi, 124 - B.y.hi) % 2 ^ 16 ∧ key (124 - B.x.hi, 124 - B.y.hi) % 2 ^ 16 ≤ 65535) ∧ 0 ≤ max (max (classRho (classOf k).toNat) ρg) ρ - ρ + 256 ∧ max (max (classRho (classOf k).toNat) ρg) ρ - ρ + 256 ≤ 65535
    exacts [by omega, by generalize max (max _ _) (_ : ℤ) = x; omega, by omega, by generalize e : lgAdd _ _ = x; have := e ▸ lgAdd_mem _ _; /-> x : ℤ;  e : lgAdd (4 * ((classK ↑(classOf k).toNat + 3) / 4)) (4 * -(classRho (classOf k).toNat / 4)) = x;  this : max (4 * ((classK ↑(classOf k).toNat + 3) / 4)) (4 * -(classRho (classOf k).toNat / 4)) ≤ x ∧ x < max (4 * ((classK ↑(classOf k).toNat + 3) / 4)) (4 * -(classRho (classOf k).toNat / 4)) + 512  ⊢ 0 ≤ x + 2 ^ 15 ∧ x + 2 ^ 15 ≤ 65535 -/ omega]
  unfold linkWord; rw [e]
  --> ⊢ (of fun e => l.word e) = l
  obtain ⟨⟨⟩⟩ := l
  --> e : link k ρ ρg n first Y B = { f := { t := t✝, aa := aa✝, ab := ab✝, ba := ba✝ }, corner := corner✝, groups := groups✝, first := first✝, q := q✝, dist := dist✝, log := log✝ }
  --> a : In { f := { t := t✝, aa := aa✝, ab := ab✝, ba := ba✝ }, corner := corner✝, groups := groups✝, first := first✝, q := q✝, dist := dist✝, log := log✝ }.f.aa (2 ^ 30) ∧ In { f := { t := t✝, aa := aa✝, ab := ab✝, ba := ba✝ }, corner := corner✝, groups := groups✝, first := first✝, q := q✝, dist := dist✝, log := log✝ }.f.ab (2 ^ 30)
  --> ⊢ (of fun e => { f := { t := t✝, aa := aa✝, ab := ab✝, ba := ba✝ }, corner := corner✝, groups := groups✝, first := first✝, q := q✝, dist := dist✝, log := log✝ }.word e) = { f := { t := t✝, aa := aa✝, ab := ab✝, ba := ba✝ }, corner := corner✝, groups := groups✝, first := first✝, q := q✝, dist := dist✝, log := log✝ }
  dsimp only [In] at a b c
  --> a : (0 ≤ aa✝ ∧ aa✝ ≤ 2 ^ 30) ∧ 0 ≤ ab✝ ∧ ab✝ ≤ 2 ^ 30
  --> b : (0 ≤ ba✝ ∧ ba✝ ≤ 2 ^ 30) ∧ (0 ≤ corner✝ ∧ corner✝ ≤ 65535) ∧ 0 ≤ t✝ ∧ t✝ ≤ 65535
  --> c : (0 ≤ dist✝ ∧ dist✝ ≤ 255) ∧ (0 ≤ q✝ ∧ q✝ ≤ 63) ∧ ((0 ≤ groups✝ ∧ groups✝ ≤ 16383) ∧ 0 ≤ first✝ ∧ first✝ ≤ 16383) ∧ 0 ≤ log✝ + 2 ^ 15 ∧ log✝ + 2 ^ 15 ≤ 65535
  clear * - a b c
  simp [of, word, bits]; and_intros <;> omega

theorem kernel_spec (ok : Line.Ok) (hc : 0 ≤ c) {q : ℕ} (h : Line.klin (y - z) ≤ classK q) :
    Kernel (op' (kernel c y z q)) (lineVal c y z) (kernelLog c (classLog q)) (classRho q) := by
  have l : Line.cst c + _ ≤ _ + _ * classLog q := Line.lineLog_eq.ge.trans (Line.lineLog_le h)
  --> l : Line.cst c + width c * Line.klog (y - z) (classRho q) ≤ Line.cst c + width c * classLog q
  have a := ok.line c y z (classRho q)
  --> a : Apx (Line.line c y z (classRho q)) (lineVal c y z) (Line.lineLog c (y - z) (classRho q)) (classRho q) (2 ^ 14 * ↑(width c))
  have w : width c ≤ _ := sum_le_sum fun _ _ => (bits_lt ..).le
  --> w : width c ≤ ∑ i ∈ range 7, 2 ^ 5
  rw [show op' (kernel c y z q) = op (kernel c y z q) from op'_word]
  --> ⊢ Kernel (op (kernel c y z q)) (lineVal c y z) (kernelLog c (classLog q)) (classRho q)
  suffices h : Op _ _ _ _ 2 from ⟨h.lt.le, h.le.trans (by simp), h.err⟩
  --> ⊢ Op (op (kernel c y z q)) (lineVal c y z) (kernelLog c (classLog q)) (classRho q) 2
  simp only [kernel, kernelLog, widths, csts, Int.toNat_of_nonneg hc, mul_sub, Line.lineLog_eq] at a ⊢
  --> a : Apx (Line.line c y z (classRho q)) (lineVal c y z) (Line.cst c + width c * Line.klog (y - z) (classRho q)) (classRho q) (2 ^ 14 * ↑(width c))
  --> ⊢ Op (op (narrow (dscale (Line.line c y z (classRho q)) (width c * Line.klog (y - z) (classRho q) - width c * classLog q - 1) (width c * Line.klog (y - z) (classRho q) - width c * classLog q - 1)))) (lineVal c y z) (Line.cst c + width c * classLog q + 1) (classRho q) 2
  exact a.dscale.op (a.le.trans (ex_mono (by omega))) (by grw [w]; /-> ⊢ 2 ^ 14 * ↑(∑ i ∈ range 7, 2 ^ 5) + 6 ≤ 2 ^ 28 * (2 - 1.5) ∧ 2 ≤ 2 ∧ 2 ≤ 15 -/ norm_num)

theorem atlas_eq {q : ℕ} (hq : q < 16) (h : Line.hi (y - z) < reach c.toNat) (hc : 0 ≤ c) (e : p = page c y + 2 ^ 17 * q + key (y - z + (123, 123))) :
    atlas p.toNat = kernel c ((y.1 + y.2) % 2, 0) (((y.1 + y.2) % 2, 0) - (y - z)) q := by
  generalize y - z = r at h e
  --> r : V;  h : Line.hi r < reach c.toNat;  e : p = page c y + 2 ^ 17 * ↑q + key (r + (123, 123))
  --> ⊢ atlas p.toNat = kernel c ((y.1 + y.2) % 2, 0) (((y.1 + y.2) % 2, 0) - r) q
  have ⟨a, b⟩ : colourOf (slotOf c) = c ∧ Line.hi r < 124 := by
    have := Line.lo_le_hi r
    --> this : 0 ≤ Line.lo r ∧ Line.lo r ≤ Line.hi r
    rw [reach, Int.toNat_of_nonneg hc, clamp] at h; /-> h : Line.hi r < if colourOf (slotOf c) = c then max 0 (min 124 (par 102 / width c)) else 0 -/ omega
  have : 0 ≤ slotOf c := Int.emod_nonneg _ (by simp)
  simp only [Line.hi, max_lt_iff, abs_lt, page, key, Prod.fst_add, Prod.snd_add] at b e
  --> e : p = 2 ^ 21 * slotOf c + 2 ^ 16 * ((y.1 + y.2) % 2) + 2 ^ 17 * ↑q + (r.1 + 123 + 248 * (r.2 + 123))
  --> b : (-124 < r.1 ∧ r.1 < 124) ∧ -124 < r.2 ∧ r.2 < 124
  have := (y.1 + y.2).emod_two_eq
  --> this : (y.1 + y.2) % 2 = 0 ∨ (y.1 + y.2) % 2 = 1
  generalize (y.1 + y.2) % 2 = s at *
  --> s : ℤ;  e : p = 2 ^ 21 * slotOf c + 2 ^ 16 * s + 2 ^ 17 * ↑q + (r.1 + 123 + 248 * (r.2 + 123))
  --> this : s = 0 ∨ s = 1  ⊢ atlas p.toNat = kernel c (s, 0) ((s, 0) - r) q
  have : p % 2 ^ 16 = r.1 + 123 + 248 * (r.2 + 123) ∧ p / 2 ^ 16 = s + 2 * q + 32 * slotOf c ∧ p / 2 ^ 17 = q + 16 * slotOf c := by and_intros <;> omega
  have : p.toNat = p ∧ p / 2 ^ 21 = slotOf c ∧ bits p 16 1 = s ∧ bits p 17 4 = q ∧ p % 2 ^ 16 % 248 - 123 = r.1 ∧ p % 2 ^ 16 / 248 - 123 = r.2 := by
    simp only [bits, this]; clear this; /-> this : s = 0 ∨ s = 1  ⊢ ↑p.toNat = p ∧ p / 2 ^ 21 = slotOf c ∧ (s + 2 * ↑q + 32 * slotOf c) % 2 ^ 1 = s ∧ (↑q + 16 * slotOf c) % 2 ^ 4 = ↑q ∧ (r.1 + 123 + 248 * (r.2 + 123)) % 248 - 123 = r.1 ∧ (r.1 + 123 + 248 * (r.2 + 123)) / 248 - 123 = r.2 -/ and_intros <;> omega
  simp only [atlas, this, a, h, if_true, Int.toNat_natCast]

theorem convTile_spec (ok : Line.Ok) (hc : 0 ≤ c) (hy : Y.Has y) (hN : 0 < N) (e : l = link k ρ ρg N first Y B) {x}
    (hx : Sizes N (fun g => G (first + g) 5) x s ρg) (hG : ∀ g : ℕ, g < N → ∀ i : Fin 4, Op (op' (G (first + g) i)) (x g i) s ρg 15)
    (h : ∀ g : ℕ, g < N → ∀ (i : Fin 4) z, pt (4 * (first + g) + i) = z →
      B.Has z ∧ Line.klin (y - z) ≤ k ∧ bits (G (first + g) 4) (16 * i) 16 = key ((B.x.hi - 1, B.y.hi - 1) - z) % 2 ^ 16) :
    Tile (convTile c y l pt G) N (fun g => ∑ i : Fin 4, lineVal c y (pt (4 * (first + g) + i)) * x g i) (kernelLog c l.log + s + l.f.t) ρ := by
  have p : 0 < classStep := by rw [classStep]; /-> ⊢ 0 < par 100 % 512 + 1 -/ omega
  obtain ⟨q, hq⟩ := Int.eq_ofNat_of_zero_le (a := classOf k) (by rw [classOf]; /-> ⊢ 0 ≤ min (max (-260 - k) 0 / classStep) 63 -/ positivity)
  --> q : ℕ;  hq : classOf k = ↑q
  have le {r} (h : Line.klin r ≤ k) : Line.klin r ≤ classK q := by
    have : classStep * q ≤ max (-260 - k) 0 := by grw [← hq, classOf, min_le_left, Int.mul_ediv_self_le p.ne']
    have := Line.klin_neg r
    --> this : Line.klin r ≤ -260
    rw [classK, clamp]; /-> ⊢ Line.klin r ≤ max (-17000) (min 0 (-260 - classStep * ↑q)) -/ omega
  unfold convTile
  --> ⊢ Tile (fun g n => have sum := fun K => tile (fun g => G (l.first + g) 5) (fun g => group l.f (fun i => op' (K (l.first + g) i)) fun i => op' (G (l.first + g) ↑↑i)) g n; if l.dist ≤ reach c.toNat then sum fun g i => atlas (page c y + 2 ^ 17 * (l.q % 16) + (key y + l.corner) % 2 ^ 16 + bits (G g 4) (16 * ↑i) 16).toNat else sum fun g i => kernel c y (pt (4 * g + ↑↑i)) l.q.toNat) N … (kernelLog c l.log + s + l.f.t) ρ
  split_ifs with d <;> simp only [e, link, hq, Int.toNat_natCast] at d ⊢ <;> refine hx.tile hN (fun g m i => ?_) hG <;>
    generalize hz : pt _ = z <;> obtain ⟨a, b, e⟩ := h g m i z hz
  swap
  --> d : ¬clamp (ZC.sel (↑q < 16) 1 255) 255 (max (max (Y.x.hi - B.x.lo) (B.x.hi - Y.x.lo)) (max (Y.y.hi - B.y.lo) (B.y.hi - Y.y.lo))) ≤ reach c.toNat
  --> g : ℕ;  m : ↑g < N;  i : Fin 4;  z : V;  hz : pt (4 * (first + ↑g) + ↑↑i) = z;  a : B.Has z
  --> b : Line.klin (y - z) ≤ k
  --> e : bits (G (first + ↑g) 4) (16 * ↑i) 16 = key ((B.x.hi - 1, B.y.hi - 1) - z) % 2 ^ 16
  --> ⊢ Kernel (op' (kernel c y z q)) (lineVal c y z) (kernelLog c (classLog q)) (classRho q)
  · exact kernel_spec ok hc (le b)
  --> d : clamp (ZC.sel (↑q < 16) 1 255) 255 (max (max (Y.x.hi - B.x.lo) (B.x.hi - Y.x.lo)) (max (Y.y.hi - B.y.lo) (B.y.hi - Y.y.lo))) ≤ reach c.toNat
  --> g : ℕ;  m : ↑g < N;  i : Fin 4;  z : V;  hz : pt (4 * (first + ↑g) + ↑↑i) = z;  a : B.Has z
  --> b : Line.klin (y - z) ≤ k
  --> e : bits (G (first + ↑g) 4) (16 * ↑i) 16 = key ((B.x.hi - 1, B.y.hi - 1) - z) % 2 ^ 16
  --> ⊢ Kernel (op' (atlas (page c y + 2 ^ 17 * (↑q % 16) + (key y + key (124 - B.x.hi, 124 - B.y.hi) % 2 ^ 16) % 2 ^ 16 + bits (G (first + ↑g) 4) (16 * ↑i) 16).toNat)) (lineVal c y z) (kernelLog c (classLog q)) (classRho q)
  have r : reach c.toNat ≤ 124 := by clear * -; rw [reach, clamp]; /-> ⊢ (if colourOf (slotOf ↑c.toNat) = ↑c.toNat then max 0 (min 124 (par 102 / width ↑c.toNat)) else 0) ≤ 124 -/ omega
  simp only [clamp, max_le_iff, min_le_iff, show ¬255 ≤ reach c.toNat by clear * - r; omega, false_or, ZC.sel] at d
  --> d : (if ↑q < 16 then 1 else 255) ≤ reach c.toNat ∧ (Y.x.hi - B.x.lo ≤ reach c.toNat ∧ B.x.hi - Y.x.lo ≤ reach c.toNat) ∧ Y.y.hi - B.y.lo ≤ reach c.toNat ∧ B.y.hi - Y.y.lo ≤ reach c.toNat
  rw [e, atlas_eq (y := y) (z := z) (q := q) ?_ ?_ hc, Line.lineVal_congr (sub_sub_cancel ((y.1 + y.2) % 2, 0) _).symm (by simp)]
  --> ⊢ Kernel (op' (kernel c ((y.1 + y.2) % 2, 0) (((y.1 + y.2) % 2, 0) - (y - z)) q)) (lineVal c ((y.1 + y.2) % 2, 0) (((y.1 + y.2) % 2, 0) - (y - z))) (kernelLog c (classLog q)) (classRho q)
  · exact kernel_spec ok hc (le (by simpa))
  --> ⊢ … + key ((B.x.hi - 1, B.y.hi - 1) - z) % 2 ^ 16 = page c y + 2 ^ 17 * ↑q + key (y - z + (123, 123))
  all_goals clear * - d r a hy; try simp only [key, Line.hi, max_lt_iff, abs_lt, Prod.fst_add, Prod.snd_add, Prod.fst_sub, Prod.snd_sub]
  --> ⊢ page c y + 2 ^ 17 * (↑q % 16) + (y.1 + 248 * y.2 + (124 - B.x.hi + 248 * (124 - B.y.hi)) % 2 ^ 16) % 2 ^ 16 + (B.x.hi - 1 - z.1 + 248 * (B.y.hi - 1 - z.2)) % 2 ^ 16 = page c y + 2 ^ 17 * ↑q + (y.1 - z.1 + 123 + 248 * (y.2 - z.2 + 123))
  all_goals omega

theorem convTile_congr (hn : 0 < n) (h : ∀ g k, g < l.first + n ∧ k < 6 → G g k = H g k) : convTile c y l pt G 0 n = convTile c y l pt H 0 n := by
  simp +contextual (disch := omega) only [convTile, tile, if_true, sum_range, h]

end DP.Eng

end
end

section -- Eng.Points
/-! The tables of points and links. -/

set_option autoImplicit false

noncomputable section

namespace DP.Eng
open Alg Finset
open Fock (V)

/-- Not for `dsimp`: the kernel would unfold `f`. -/
theorem share_eq {α : Type} (f : α) : ZC.share f = f := id rfl

theorem exists_group {i N : ℤ} (h : 0 ≤ i ∧ i < 4 * N) : ∃ (g : ℕ) (k : Fin 4), g < N ∧ i = 4 * g + k :=
  ⟨i.toNat / 4, ⟨i.toNat % 4, by omega⟩, by dsimp only; /-> ⊢ ↑(i.toNat / 4) < N ∧ i = 4 * ↑(i.toNat / 4) + ↑(i.toNat % 4) -/ omega⟩

theorem sum_fours {M : Type} [AddCommMonoid M] (f : ℤ → M) (n : ℕ) : ∑ g ∈ range n, ∑ i : Fin 4, f (4 * g + i) = ∑ i ∈ range (4 * n), f i :=
  sum_blocks (K := 4) f n

namespace Env
variable {E : Env} {a b i k n p : ℤ} {y : V} {M : Type} [AddCommMonoid M]

theorem first_mem (E : Env) (b : ℤ) : 0 ≤ E.first b ∧ E.first b < 2 ^ 14 := by simp only [first, cache, ZC.memo]; /-> ⊢ 0 ≤ E.g.start (↑b.toNat % 2 ^ 5) / 4 % 2 ^ 14 ∧ E.g.start (↑b.toNat % 2 ^ 5) / 4 % 2 ^ 14 < 2 ^ 14 -/ omega

/-- `f` at point `i` of group `g` of zone `b`. -/
def pad (E : Env) (f : V → M) (b g : ℤ) (i : Fin 4) : M :=
  if 2 ^ 46 ≤ E.points (4 * (E.first b + g) + i) then 0 else f (E.pt (4 * (E.first b + g) + i))

theorem nrm_pad {f i} : nrm k (E.pad f b n i) = E.pad (nrm k <| f ·) b n i := by unfold pad; /-> ⊢ nrm k (if 2 ^ 46 ≤ E.points (4 * (E.first b + n) + ↑↑i) then 0 else f (E.pt (4 * (E.first b + n) + ↑↑i))) = if 2 ^ 46 ≤ E.points (4 * (E.first b + n) + ↑↑i) then 0 else (fun x => nrm k (f x)) (E.pt (4 * (E.first b + n) + ↑↑i)) -/ split <;> simp

structure Point (E : Env) (b i p : ℤ) : Prop where
  zone : E.zone p = b
  first : bits (E.points p) 45 1 = 0 ↔ i = 0
  pad : 2 ^ 46 ≤ E.points p ↔ E.g.size b ≤ i
  mem : E.pt p ∈ E.g.zone b
  pt : i < E.g.size b → E.pt p = E.g.pt b i ∧ E.g.idx b (E.pt p) = i

variable [Ext] (ok : E.g.Ok)
include ok

theorem pitch_mem : 1 ≤ E.g.last ∧ E.g.last < E.pitch ∧ E.pitch ≤ 62 := by have := ok.last; rw [pitch]; /-> this : 1 ≤ E.g.last ∧ E.g.last ≤ 61  ⊢ 1 ≤ E.g.last ∧ E.g.last < max (E.g.last / 2 * 2 + 2) 4 ∧ max (E.g.last / 2 * 2 + 2) 4 ≤ 62 -/ omega

theorem Zc_spec : (0 ≤ E.Zc ∧ E.Zc < 32 ∧ E.Zc ≤ E.g.last) ∧ E.g.start E.Zc < 2 ^ 16 := by
  have := And.intro ok.last ok.start_zero
  --> this : (1 ≤ E.g.last ∧ E.g.last ≤ 61) ∧ E.g.start 0 = 0
  rw [Zc, clamp]; split <;> omega

theorem groups_spec (h : 0 ≤ b ∧ b < n ∧ n ≤ E.Zc) :
    (0 < E.groups b ∧ E.groups b < 2 ^ 14) ∧ E.groups b = (E.g.size b + 3) / 4 ∧ E.first (b + 1) = E.first b + E.groups b ∧
      0 ≤ E.first b ∧ E.first (b + 1) ≤ E.first n ∧ n < 32 ∧ n ≤ E.g.last := by
  have z := Zc_spec ok
  --> z : (0 ≤ E.Zc ∧ E.Zc < 32 ∧ E.Zc ≤ E.g.last) ∧ E.g.start E.Zc < 2 ^ 16
  have m (a b) (h : a ≤ b) (k : 0 ≤ a ∧ b ≤ E.Zc) : E.g.start a ≤ E.g.start b := by
    induction b, h using Int.leInduction with
    --> h : 0 ≤ b✝ ∧ b✝ < n ∧ n ≤ E.Zc;  k : 0 ≤ a ∧ a ≤ E.Zc  ⊢ E.g.start a ≤ E.g.start a
    | base => rfl
    --> h : 0 ≤ b✝¹ ∧ b✝¹ < n ∧ n ≤ E.Zc;  ih : 0 ≤ a ∧ b ≤ E.Zc → E.g.start a ≤ E.g.start b
    --> k : 0 ≤ a ∧ b + 1 ≤ E.Zc  ⊢ E.g.start a ≤ E.g.start (b + 1)
    | succ b _ ih => have := ok.start_succ (b := b) (by omega); /-> this : 0 < E.g.size b ∧ E.g.start (b + 1) = E.g.start b + (E.g.size b + 3) / 4 * 4 -/ omega
  have := And.intro (m 0 b h.1 (by omega)) (m (b + 1) n h.2.1 (by omega))
  --> this : E.g.start 0 ≤ E.g.start b ∧ E.g.start (b + 1) ≤ E.g.start n
  have := And.intro (m n _ h.2.2 (by omega)) ok.start_zero
  --> this : E.g.start n ≤ E.g.start E.Zc ∧ E.g.start 0 = 0
  have := ok.start_succ (b := b) (by omega)
  --> this : 0 < E.g.size b ∧ E.g.start (b + 1) = E.g.start b + (E.g.size b + 3) / 4 * 4
  rw [groups, first, cache_eq, cache_eq, cache_eq, cache_eq]; /-> ⊢ (0 < (E.g.size b + 3) / 4 % 2 ^ 14 ∧ (E.g.size b + 3) / 4 % 2 ^ 14 < 2 ^ 14) ∧ (E.g.size b + 3) / 4 % 2 ^ 14 = (E.g.size b + 3) / 4 ∧ E.g.start (b + 1) / 4 % 2 ^ 14 = E.g.start b / 4 % 2 ^ 14 + (E.g.size b + 3) / 4 % 2 ^ 14 ∧ 0 ≤ E.g.start b / 4 % 2 ^ 14 ∧ E.g.start (b + 1) / 4 % 2 ^ 14 ≤ E.g.start n / 4 % 2 ^ 14 ∧ n < 32 ∧ n ≤ E.g.last -/ omega

theorem point (hb : 0 ≤ b ∧ b < E.Zc) (i p : ℤ) (h : 0 ≤ i ∧ i < 4 * E.groups b ∧ p = 4 * E.first b + i := by omega) : E.Point b i p := by
  have g (b) := groups_spec ok (b := b) (n := E.Zc)
  --> g : ∀ (b : ℤ), 0 ≤ b ∧ b < E.Zc ∧ E.Zc ≤ E.Zc → (0 < E.groups b ∧ E.groups b < 2 ^ 14) ∧ E.groups b = (E.g.size b + 3) / 4 ∧ E.first (b + 1) = E.first b + E.groups b ∧ 0 ≤ E.first b ∧ E.first (b + 1) ≤ E.first E.Zc ∧ E.Zc < 32 ∧ E.Zc ≤ E.g.last
  have := And.intro (g b (by omega)) (E.first_mem E.Zc)
  --> this : ((0 < E.groups b ∧ E.groups b < 2 ^ 14) ∧ E.groups b = (E.g.size b + 3) / 4 ∧ E.first (b + 1) = E.first b + E.groups b ∧ 0 ≤ E.first b ∧ E.first (b + 1) ≤ E.first E.Zc ∧ E.Zc < 32 ∧ E.Zc ≤ E.g.last) ∧ 0 ≤ E.first E.Zc ∧ E.first E.Zc < 2 ^ 14
  have e : E.points p = E.g.ptWord b (min i (E.g.size b - 1)) % 2 ^ 40 + 2 ^ 40 * (b + ite (i = 0) 0 32 + ite (i < E.g.size b) 0 64) := by
    lift b to ℕ using hb.1
    --> b : ℕ;  hb : 0 ≤ ↑b ∧ ↑b < E.Zc;  h : 0 ≤ i ∧ i < 4 * E.groups ↑b ∧ p = 4 * E.first ↑b + i
    --> this : ((0 < E.groups ↑b ∧ E.groups ↑b < 2 ^ 14) ∧ E.groups ↑b = (E.g.size ↑b + 3) / 4 ∧ E.first (↑b + 1) = E.first ↑b + E.groups ↑b ∧ 0 ≤ E.first ↑b ∧ E.first (↑b + 1) ≤ E.first E.Zc ∧ E.Zc < 32 ∧ E.Zc ≤ E.g.last) ∧ …
    --> ⊢ E.points p = E.g.ptWord (↑b) (min i (E.g.size ↑b - 1)) % 2 ^ 40 + 2 ^ 40 * ((↑b + if i = 0 then 0 else 32) + if i < E.g.size ↑b then 0 else 64)
    rw [points, cache_eq, owners_spec (by have := g 0 (by omega); omega) b _
      (fun r _ => by have := g (r + 1) (by omega); omega) (by omega) (by rw [sub_add_cancel]; omega) (by omega)]
    --> ⊢ (have b := (↑b + 2 ^ 14 * 0 ↑b ↑(p / 4).toNat) % 32; have i := (p - 4 * E.first b) % 2 ^ 16; E.g.ptWord b (clamp 0 i (E.g.size b - 1)) % 2 ^ 40 + 2 ^ 40 * (b + ZC.sel (i = 0) 0 32 + ZC.sel (i < E.g.size b) 0 64)) = …
    simp only [Pi.zero_apply, mul_zero, add_zero, show (b % 32 : ℤ) = b by omega, show (p - 4 * E.first b) % 2 ^ 16 = i by omega, ZC.sel]
    --> ⊢ E.g.ptWord (↑b) (clamp 0 i (E.g.size ↑b - 1)) % 2 ^ 40 + … = E.g.ptWord (↑b) (min i (E.g.size ↑b - 1)) % 2 ^ 40 + 2 ^ 40 * ((↑b + if i = 0 then 0 else 32) + if i < E.g.size ↑b then 0 else 64)
    rw [clamp, max_eq_right (by omega)]
  have m := ok.pt_mem (b := b) (i := min i (E.g.size b - 1)) (by omega) (by omega)
  --> m : E.g.pt b (min i (E.g.size b - 1)) ∈ E.g.zone b ∧ E.g.idx b (E.g.pt b (min i (E.g.size b - 1))) = min i (E.g.size b - 1)
  have q : E.pt p = E.g.pt b (min i (E.g.size b - 1)) := by
    simp only [pt, Geo.pt, Geo.pointWord, share_eq, Geo.ofWord, e, Prod.ext_iff]; clear * -; omega
  refine ⟨?_, ?_, ?_, q ▸ m.1, fun k => ?_⟩
  --> ⊢ E.zone p = b
  exacts [by rw [zone, bits]; omega, by rw [bits]; omega, by omega, by rw [q, m.2, min_eq_left (Int.le_sub_one_of_lt k)]; /-> k : i < E.g.size b  ⊢ E.g.pt b i = E.g.pt b i ∧ i = i -/ simp]

theorem sum_pad (hb : 0 ≤ b ∧ b < E.Zc) (f : V → M) :
    ∑ g ∈ range (E.groups b).toNat, ∑ i, E.pad f b g i = ∑ i ∈ range (E.g.size b).toNat, f (E.g.pt b i) := by
  have := groups_spec ok ⟨hb.1, hb.2, le_rfl⟩
  --> this : (0 < E.groups b ∧ E.groups b < 2 ^ 14) ∧ E.groups b = (E.g.size b + 3) / 4 ∧ E.first (b + 1) = E.first b + E.groups b ∧ 0 ≤ E.first b ∧ E.first (b + 1) ≤ E.first E.Zc ∧ E.Zc < 32 ∧ E.Zc ≤ E.g.last
  simp only [pad, mul_add, add_assoc]
  --> ⊢ (∑ x ∈ range (E.groups b).toNat, ∑ i, if 2 ^ 46 ≤ E.points (4 * E.first b + (4 * ↑x + ↑↑i)) then 0 else f (E.pt (4 * E.first b + (4 * ↑x + ↑↑i)))) = …
  rw [sum_fours fun i => if 2 ^ 46 ≤ E.points (4 * E.first b + i) then 0 else f (E.pt (4 * E.first b + i))]
  --> ⊢ (∑ i ∈ range (4 * (E.groups b).toNat), if 2 ^ 46 ≤ E.points (4 * E.first b + ↑i) then 0 else f (E.pt (4 * E.first b + ↑i))) = …
  refine (sum_subset_zero_on_sdiff (range_mono (by omega)) (fun i m => ?_) fun i m => ?_).symm <;> simp at m <;>
    have p := point ok hb i (4 * E.first b + i)
  --> i : ℕ;  m : i < 4 * (E.groups b).toNat ∧ E.g.size b ≤ ↑i;  p : E.Point b (↑i) (4 * E.first b + ↑i)
  --> ⊢ (if 2 ^ 46 ≤ E.points (4 * E.first b + ↑i) then 0 else f (E.pt (4 * E.first b + ↑i))) = 0
  exacts [if_pos (p.pad.2 m.2), by rw [if_neg (p.pad.not.2 m.not_ge), (p.pt m).1]]

theorem keys_spec (hb : 0 ≤ b ∧ b < E.Zc) {g : ℕ} (m : g < E.groups b) (i : Fin 4) : bits (E.keys (E.first b + g)) (16 * i) 16 =
    key (((E.g.frame b).o.x.hi - 1, (E.g.frame b).o.y.hi - 1) - E.pt (4 * (E.first b + g) + i)) % 2 ^ 16 := by
  have := And.intro (groups_spec ok ⟨hb.1, hb.2, le_rfl⟩) (E.first_mem E.Zc)
  --> this : ((0 < E.groups b ∧ E.groups b < 2 ^ 14) ∧ E.groups b = (E.g.size b + 3) / 4 ∧ E.first (b + 1) = E.first b + E.groups b ∧ 0 ≤ E.first b ∧ E.first (b + 1) ≤ E.first E.Zc ∧ E.Zc < 32 ∧ E.Zc ≤ E.g.last) ∧ 0 ≤ E.first E.Zc ∧ E.first E.Zc < 2 ^ 14
  rw [keys, cache_eq, (point ok hb (4 * g) _).zone]
  --> ⊢ bits (have B := (E.g.frame b).o; ∑ i, 2 ^ (16 * ↑i) * (key ((B.x.hi - 1, B.y.hi - 1) - E.pt (4 * (E.first b + ↑g) + ↑↑i)) % 2 ^ 16)) (16 * ↑i) 16 = …
  suffices ∀ f : Fin 4 → ℤ, bits (∑ i, 2 ^ (16 * i.1) * (f i % 2 ^ 16)) (16 * i) 16 = f i % 2 ^ 16 from this _
  --> ⊢ ∀ (f : Fin 4 → ℤ), bits (∑ i, 2 ^ (16 * ↑i) * (f i % 2 ^ 16)) (16 * ↑i) 16 = f i % 2 ^ 16
  clear * -; intro f; /-> f : Fin 4 → ℤ -/ fin_cases i <;> simp [Fin.sum_univ_four, bits] <;> omega

theorem stats (hb : 0 ≤ b ∧ b < E.Zc) (v f) (h : ∀ g : ℕ, g < E.groups b → f (E.first b + g) k = E.statWord v f k (E.first b + g)) :
    Stats (E.groups b) (fun g => f (E.first b + g) k) fun g i => v (f (E.first b + g) i) := fun g m => by
  --> ⊢ (fun g => f (E.first b + g) k) ↑g = stat (if g = 0 then 0 else (fun g => f (E.first b + g) k) (↑g - 1)) fun i => nm ((fun g i => v (f (E.first b + g) ↑↑i)) (↑g) i)
  simp [h g m, statWord, (point ok hb (4 * g) (4 * (E.first b + g))).first, add_sub_assoc]

theorem link_spec (hy : y ∈ E.g.zone a) (hb : 0 ≤ b ∧ b < E.Zc) : ∃ Y : Geo.Rect, Y.Has y ∧ Link.of (E.anyLink a y b) =
    link (E.g.kmax a b - E.g.far y) (E.g.rho a + E.g.far y) (E.g.rho b) (E.groups b) (E.first b) Y (E.g.frame b).o := by
  obtain ⟨Y, h, e⟩ : ∃ Y : Geo.Rect, Y.Has y ∧ ∀ k, 0 ≤ k ∧ k < 3 → E.anyLink a y b k = E.linkTo a (E.g.far y) Y b k := by
    simp only [anyLink]; split_ifs with c; swap
    --> c : ¬a < E.Zc
    --> ⊢ ∃ Y, Y.Has y ∧ ∀ (k : ℤ), 0 ≤ k ∧ k < 3 → E.linkTo a (E.g.far y) (Geo.Rect.around y 1) b k = E.linkTo a (E.g.far y) Y b k
    · exact ⟨.around y 1, by simp [Geo.rad], fun _ _ => rfl⟩
    --> c : a < E.Zc
    --> ⊢ ∃ Y, Y.Has y ∧ ∀ (k : ℤ), 0 ≤ k ∧ k < 3 → E.nearLink a b k = E.linkTo a (E.g.far y) Y b k
    have ⟨⟨_, z, _⟩, _⟩ := Zc_spec ok
    --> left✝ : 0 ≤ E.Zc;  z : E.Zc < 32;  right✝¹ : E.Zc ≤ E.g.last;  right✝ : E.g.start E.Zc < 2 ^ 16
    have ⟨p, _⟩ := hy.1
    --> p : 0 ≤ a;  right✝ : a ≤ E.g.last
    have ⟨e, h⟩ := ok.inside hy (by omega)
    --> e : E.g.far y = 0;  h : (E.g.frame a).o.Has y
    have : 0 ≤ E.Zc * a ∧ E.Zc * a ≤ 32 * 32 := ⟨by positivity, by gcongr; /-> ⊢ a ≤ 32 -/ omega⟩
    refine ⟨_, h, fun k _ => ?_⟩
    --> k : ℤ;  x✝ : 0 ≤ k ∧ k < 3  ⊢ E.nearLink a b k = E.linkTo a (E.g.far y) (E.g.frame a).o b k
    have i := Geo.index_eq ⟨p, hb⟩
    --> i : ↑(E.Zc * a + b).toNat / E.Zc = a ∧ ↑(E.Zc * a + b).toNat % E.Zc = b
    rw [nearLink, links, mul_assoc _ _ a, cache_eq, show _ / 3 = ((E.Zc * a + b).toNat : ℤ) by omega, i.1, i.2, e, show a % 32 = a by omega,
      show b % 32 = b by omega, show _ % 3 = k by omega]
  refine ⟨Y, h, .trans ?_ (Link.of_word ⟨?_, (groups_spec ok ⟨hb.1, hb.2, le_rfl⟩).1.imp_left le_of_lt, E.first_mem b⟩)⟩
  --> ⊢ Link.of (E.anyLink a y b) = Link.of (linkWord (E.g.kmax a b - E.g.far y) (E.g.rho a + E.g.far y) (E.g.rho b) (E.groups b) (E.first b) Y (E.g.frame b).o)
  · simp (disch := decide) only [Link.of, ↓e, linkTo, share_eq]
  --> ⊢ 0 ≤ E.g.rho a + E.g.far y ∧ E.g.rho b < 2 ^ 15
  · have := E.g.far_nonneg y
    --> this : 0 ≤ E.g.far y
    simp only [Geo.rho, Geo.rhoClass, bits]; /-> ⊢ 0 ≤ 1024 + 512 * (E.g.field a 7 / 2 ^ 35 % 2 ^ 4) + E.g.far y ∧ 1024 + 512 * (E.g.field b 7 / 2 ^ 35 % 2 ^ 4) < 2 ^ 15 -/ omega

end Env

end DP.Eng

end
end

section -- Eng.Mono
/-! The heap of monos. -/

set_option autoImplicit false

noncomputable section

namespace DP.Eng
open Alg Finset
open Fock (V)

namespace Env
variable {E : Env} {F : ℤ → V → D} {size : ℤ → ℕ} {b h k m n M : ℤ}

theorem overflows_nonneg (t n p) : 0 ≤ E.overflows t n p := sum_nonneg fun _ _ => sum_nonneg fun _ _ => bits_nonneg ..

theorem overflows_spec {t p} (h : E.overflows t n p = 0) (hm : 0 ≤ m ∧ m < n) (hb : 0 ≤ b ∧ b ≤ E.g.last) : bits (t (p m / 32 + b)) 18 1 = 0 := by
  lift m to ℕ using hm.1
  --> m : ℕ;  hm : 0 ≤ ↑m ∧ ↑m < n  ⊢ bits (t (p ↑m / 32 + b)) 18 1 = 0
  lift b to ℕ using hb.1
  --> b : ℕ;  hb : 0 ≤ ↑b ∧ ↑b ≤ E.g.last  ⊢ bits (t (p ↑m / 32 + ↑b)) 18 1 = 0
  rw [overflows, ← sum_product', sum_eq_zero_iff_of_nonneg fun _ _ => bits_nonneg ..] at h
  --> h : ∀ i ∈ range n.toNat ×ˢ range (E.g.last + 1).toNat, bits (t (p ↑i.1 / 32 + ↑i.2)) 18 1 = 0
  exact h (m, b) (by simp; /-> ⊢ ↑m < n ∧ ↑b ≤ E.g.last -/ omega)

variable [Ext]

structure MonoHdr (E : Env) (M b h : ℤ) : Prop where
  V : supLog h = E.g.mono (Geo.monoInfo M) b / 2 ^ 16
  N : (toHdr h).E = E.g.mono (Geo.monoInfo M) b % 2 ^ 16
  U : (toHdr h).U = supLog h + (toHdr h).E + E.lift b + 4

namespace Ok
variable (ok : E.Ok F size)
include ok

theorem clean : E.overflows E.monoHeap E.monos E.monoPlace = 0 ∧ E.overflows E.heap E.convs E.place = 0 :=
  (add_eq_zero_iff_of_nonneg (overflows_nonneg ..) (overflows_nonneg ..)).1 ok.bad

theorem nM_mem (m) : 0 ≤ E.nM m ∧ E.nM m ≤ E.Zc := by simp [nM, cache, clamp, Zc_spec ok.geo]

variable (hm : 0 ≤ m ∧ m < E.monos)
include hm

theorem monoPlace_eq : E.monoPlace m / 32 = E.monoLayout.start m ∧ E.monoPlace m % 32 = E.nM m ∧ E.monoWord m = E.mono m := by
  have := And.intro ok.small (And.intro (ok.nM_mem m) (Zc_spec ok.geo))
  --> this : (E.monos < 2 ^ 14 ∧ E.convs < 2 ^ 14) ∧ (0 ≤ E.nM m ∧ E.nM m ≤ E.Zc) ∧ (0 ≤ E.Zc ∧ E.Zc < 32 ∧ E.Zc ≤ E.g.last) ∧ E.g.start E.Zc < 2 ^ 16
  rw [monoPlace, monoWord, cache_eq, cache_eq]; /-> ⊢ (32 * E.monoLayout.start m + E.nM m) / 32 = E.monoLayout.start m ∧ (32 * E.monoLayout.start m + E.nM m) % 32 = E.nM m ∧ E.mono m = E.mono m -/ omega

theorem monoHeap_eq (h : 0 ≤ k ∧ k < E.pitch + 5 * E.first (E.nM m)) :
    ∃ t, E.monoHeap (E.monoLayout.start m + k) = E.monoCell t m (E.monoLayout.start m) (E.first (E.nM m)) k ∧
      Agree t E.monoHeap (E.monoLayout.start m + k) :=
  ((table_spec E.monoCell rfl (fun _ => rfl) fun s _ => by have := And.intro (pitch_mem ok.geo) (E.first_mem (E.nM s)); omega).2 m
    ⟨hm.1, hm.2, hm.2.trans ok.small.1⟩).2 k h

theorem mono_hdr (hb : 0 ≤ b ∧ b ≤ E.g.last) : E.MonoHdr (E.mono m) b (E.monoHeap (E.monoPlace m / 32 + b)) := by
  obtain ⟨t, e, -⟩ := ok.monoHeap_eq hm (k := b) (by have := And.intro (pitch_mem ok.geo) (E.first_mem (E.nM m)); /-> this : (1 ≤ E.g.last ∧ E.g.last < E.pitch ∧ E.pitch ≤ 62) ∧ 0 ≤ E.first (E.nM m) ∧ E.first (E.nM m) < 2 ^ 14  ⊢ 0 ≤ b ∧ b < E.pitch + 5 * E.first (E.nM m) -/ omega)
  --> t : ℤ → ℤ
  --> e : E.monoHeap (E.monoLayout.start m + b) = E.monoCell t m (E.monoLayout.start m) (E.first (E.nM m)) b
  have := ok.small
  --> this : E.monos < 2 ^ 14 ∧ E.convs < 2 ^ 14
  rw [monoCell, region, if_pos (by rw [pitch]; omega), monoHdr, if_neg (by omega), monoInfo, cache_eq] at e
  --> e : … = have h := E.g.mono (Geo.monoInfo (E.monoWord m)) b; ofHdr { V := h / 2 ^ 16 + headroom (h % 2 ^ 16), E := h % 2 ^ 16, U := h / 2 ^ 16 + h % 2 ^ 16 + E.lift b + 4 }
  have k := overflows_spec ok.clean.1 hm hb
  --> k : bits (E.monoHeap (E.monoPlace m / 32 + b)) 18 1 = 0
  simp only [ok.monoPlace_eq hm, e] at k ⊢
  --> k : bits (ofHdr { V := E.g.mono (Geo.monoInfo (E.mono m)) b / 2 ^ 16 + headroom (E.g.mono (Geo.monoInfo (E.mono m)) b % 2 ^ 16), E := E.g.mono (Geo.monoInfo (E.mono m)) b % 2 ^ 16, U := E.g.mono (Geo.monoInfo (E.mono m)) b / 2 ^ 16 + E.g.mono (Geo.monoInfo (E.mono m)) b % 2 ^ 16 + E.lift b + 4 }) 18 1 = 0
  --> ⊢ E.MonoHdr (E.mono m) b (ofHdr { V := E.g.mono (Geo.monoInfo (E.mono m)) b / 2 ^ 16 + headroom (E.g.mono (Geo.monoInfo (E.mono m)) b % 2 ^ 16), E := E.g.mono (Geo.monoInfo (E.mono m)) b % 2 ^ 16, U := E.g.mono (Geo.monoInfo (E.mono m)) b / 2 ^ 16 + E.g.mono (Geo.monoInfo (E.mono m)) b % 2 ^ 16 + E.lift b + 4 })
  constructor <;> simp only [supLog, toHdr_ofHdr k, add_sub_cancel_right]

theorem mono_entries (hb : 0 ≤ b ∧ b < E.nM m) :
    let T (g k : ℤ) := E.monoHeap (E.monoPlace m / 32 + (E.pitch + (5 * (E.first b + g) + k)))
    let x := E.pad (monoVal E.g.x (E.mono m)) b
    let t := (toHdr (E.monoHeap (E.monoPlace m / 32 + b))).V
    Sizes (E.groups b) (T · 4) x t (E.g.rho b) ∧ ∀ g : ℕ, g < E.groups b → ∀ i : Fin 4, Op (op (T g i)) (x g i) t (E.g.rho b) 12 := by
  have z := hb.imp_right (·.trans_le (ok.nM_mem m).2)
  --> z : 0 ≤ b ∧ b < E.Zc
  have := And.intro (pitch_mem ok.geo) (groups_spec ok.geo ⟨hb.1, hb.2, (ok.nM_mem m).2⟩)
  --> this : (1 ≤ E.g.last ∧ E.g.last < E.pitch ∧ E.pitch ≤ 62) ∧ (0 < E.groups b ∧ E.groups b < 2 ^ 14) ∧ E.groups b = (E.g.size b + 3) / 4 ∧ E.first (b + 1) = E.first b + E.groups b ∧ 0 ≤ E.first b ∧ E.first (b + 1) ≤ E.first (E.nM m) ∧ E.nM m < 32 ∧ E.nM m ≤ E.g.last
  obtain ⟨v, n, -⟩ := ok.mono_hdr hm (b := b) (by omega)
  --> v : supLog (E.monoHeap (E.monoPlace m / 32 + b)) = E.g.mono (Geo.monoInfo (E.mono m)) b / 2 ^ 16
  --> n : (toHdr (E.monoHeap (E.monoPlace m / 32 + b))).E = E.g.mono (Geo.monoInfo (E.mono m)) b % 2 ^ 16
  simp only [supLog, headroom, (ok.monoPlace_eq hm).1] at n v ⊢
  --> n : (toHdr (E.monoHeap (E.monoLayout.start m + b))).E = E.g.mono (Geo.monoInfo (E.mono m)) b % 2 ^ 16
  --> v : (toHdr (E.monoHeap (E.monoLayout.start m + b))).V - max 1 ((toHdr (E.monoHeap (E.monoLayout.start m + b))).E - 243) = …
  --> ⊢ (long)
  have eq (g : ℕ) (_ : g < E.groups b) (k) (_ : 0 ≤ k ∧ k < 5) :
      E.monoHeap (E.monoLayout.start m + (E.pitch + (5 * (E.first b + g) + k))) = E.monoGroup E.monoHeap m (E.monoLayout.start m) (E.first b + g) k := by
    clear v n
    obtain ⟨t, e, a⟩ := ok.monoHeap_eq hm (k := E.pitch + (5 * (E.first b + g) + k)) (by omega)
    --> t : ℤ → ℤ
    --> e : E.monoHeap (E.monoLayout.start m + (E.pitch + (5 * (E.first b + ↑g) + k))) = E.monoCell t m (E.monoLayout.start m) (E.first (E.nM m)) (E.pitch + (5 * (E.first b + ↑g) + k))
    --> a : Agree t E.monoHeap (E.monoLayout.start m + (E.pitch + (5 * (E.first b + ↑g) + k)))
    rw [e, monoCell, region_add (by omega), region_div (by omega)]
    --> ⊢ E.monoGroup t m (E.monoLayout.start m) (E.first b + ↑g) k = …
    refine ite_congr rfl (fun _ => ?_) fun _ => ?_
    --> x✝ : k < 4
    --> ⊢ E.monoEntry t m (E.monoLayout.start m) (4 * (E.first b + ↑g) + k) = E.monoEntry E.monoHeap m (E.monoLayout.start m) (4 * (E.first b + ↑g) + k)
    · simp (disch := omega) only [monoEntry, (point ok.geo z (4 * g + k) (4 * (E.first b + g) + k)).zone, a _]
    --> x✝ : ¬k < 4
    --> ⊢ E.statWord op (fun g k => t (E.monoLayout.start m + (E.pitch + (5 * g + k)))) 4 (E.first b + ↑g) = E.statWord op (fun g k => E.monoHeap (E.monoLayout.start m + (E.pitch + (5 * g + k)))) 4 (E.first b + ↑g)
    · simp (disch := omega) only [statWord, a _]
  refine (and_iff_right_of_imp fun h => ?_).2 fun g k i => ?_
  --> h : ∀ (g : ℕ), ↑g < E.groups b → ∀ (i : Fin 4), Op (op (E.monoHeap (E.monoLayout.start m + (E.pitch + (5 * (E.first b + ↑g) + ↑↑i))))) (E.pad (monoVal E.g.x (E.mono m)) b (↑g) i) (toHdr (E.monoHeap (E.monoLayout.start m + b))).V (E.g.rho b) 12
  --> ⊢ Sizes (E.groups b) (fun x => E.monoHeap (E.monoLayout.start m + (E.pitch + (5 * (E.first b + x) + 4)))) (E.pad (monoVal E.g.x (E.mono m)) b) (toHdr (E.monoHeap (E.monoLayout.start m + b))).V (E.g.rho b)
  · refine (stats ok.geo z op (fun g k => E.monoHeap (E.monoLayout.start m + (E.pitch + (5 * g + k))))
      fun g k => eq g k 4 (by simp)).sizes (by omega) (fun g k i => (h g k i).mono) ?_
    --> ⊢ ∑ g ∈ range (E.groups b).toNat, ∑ i, nrm (E.g.rho b) (E.pad (monoVal E.g.x (E.mono m)) b (↑g) i) ≤ ex (… + 243)
    simp only [nrm_pad, sum_pad ok.geo z]
    --> ⊢ ∑ i ∈ range (E.g.size b).toNat, nrm (E.g.rho b) (monoVal E.g.x (E.mono m) (E.g.pt b ↑i)) ≤ …
    grw [sum_le_sum fun _ _ => ok.geo.line.monoVal_le, ok.geo.sum_monoLog_le (ok.mono m) (by omega)]
    --> ⊢ ex (E.g.mono (Geo.monoInfo (E.mono m)) b / 2 ^ 16 + E.g.mono (Geo.monoInfo (E.mono m)) b % 2 ^ 16) ≤ …
    exact ex_mono (by omega)
  --> g : ℕ;  k : ↑g < E.groups b;  i : Fin 4
  --> ⊢ Op (op (E.monoHeap (E.monoLayout.start m + (E.pitch + (5 * (E.first b + ↑g) + ↑↑i))))) (E.pad (monoVal E.g.x (E.mono m)) b (↑g) i) (toHdr (E.monoHeap (E.monoLayout.start m + b))).V (E.g.rho b) 12
  have p := point ok.geo z (4 * g + i) (4 * (E.first b + g) + i)
  --> p : E.Point b (4 * ↑g + ↑↑i) (4 * (E.first b + ↑g) + ↑↑i)
  rw [eq g k i (by omega), monoGroup, if_pos (by omega), monoEntry, pad, p.zone, (ok.monoPlace_eq hm).2.2]; split
  --> h✝ : 2 ^ 46 ≤ E.points (4 * (E.first b + ↑g) + ↑↑i)
  --> ⊢ Op (op (opWord 0)) 0 (toHdr (E.monoHeap (E.monoLayout.start m + b))).V (E.g.rho b) 12
  · exact Op.word .zero
  --> h✝ : ¬2 ^ 46 ≤ E.points (4 * (E.first b + ↑g) + ↑↑i)
  --> ⊢ Op (op (have ρ := E.g.rho b; have f := fun fast => opWord (Line.roughMono fast E.g.x (E.mono m) (E.pt (4 * (E.first b + ↑g) + ↑↑i)) ρ …); if Line.Tabled E.g.x (E.mono m) (E.pt (4 * (E.first b + ↑g) + ↑↑i)) ρ then f true else f false)) (monoVal E.g.x (E.mono m) (E.pt (4 * (E.first b + ↑g) + ↑↑i))) (toHdr (E.monoHeap (E.monoLayout.start m + b))).V (E.g.rho b) 12
  have l := ok.geo.monoLog_le (ok.mono m) p.mem
  --> l : Line.monoLog E.g.x (E.mono m) (E.pt (4 * (E.first b + ↑g) + ↑↑i)) (E.g.rho b + E.g.far (E.pt (4 * (E.first b + ↑g) + ↑↑i))) ≤ E.g.mono (Geo.monoInfo (E.mono m)) b / 2 ^ 16 - monoWidth (E.mono m) * E.g.far (E.pt (4 * (E.first b + ↑g) + ↑↑i))
  rw [(ok.geo.inside p.mem (by omega)).1, add_zero] at l
  --> l : Line.monoLog E.g.x (E.mono m) (E.pt (4 * (E.first b + ↑g) + ↑↑i)) (E.g.rho b) ≤ … - monoWidth (E.mono m) * 0
  extract_lets ρ f
  --> ρ : ℤ;  f : Bool → ℤ  ⊢ Op (op (if … then f true else f false)) … … (E.g.rho b) 12
  rw [(ite_eq_right_iff (x := f true)).2 fun k => by simp only [f, Line.roughMono, k.eq, Line.quickMonoLog_eq]]
  --> ⊢ Op (op (f false)) … … (E.g.rho b) 12
  exact (Op.of_apx (ρ := E.g.rho b) (ok.geo.line.roughMono (ok.geo.exists_zone.1 ⟨_, p.mem⟩) (by omega)) (ok.geo.line.monoVal_le.trans (ex_mono (by omega)))).word

end Ok

end Env

end DP.Eng

end
end

section -- Eng.Factors
/-! Products of up to three kids. -/

set_option autoImplicit false

noncomputable section

namespace DP.Eng
open Alg Finset Chance

variable {b c e s gap ρ : ℤ} {k : Hdr} {n : ℕ} {v : Dual ℤ} {x y : D} {m : ℝ} {X : ℕ → D} {W : Rand → ℤ}

theorem apx_fold {f} {t : ℕ → ℤ} {e : ℕ → ℝ} (h : Apx v x s ρ m) (k : ∀ i < n, Apx (f i) (X i) (t i) ρ (e i)) :
    Apx (fold dmul v f n) (x * ∏ i ∈ range n, X i) (s + ∑ i ∈ range n, t i) ρ (m + ∑ i ∈ range n, (e i + 6)) := by
  induction n with
  --> k : ∀ i < 0, Apx (f i) (X i) (t i) ρ (e i)
  --> ⊢ Apx (fold dmul v f 0) (x * ∏ i ∈ range 0, X i) (s + ∑ i ∈ range 0, t i) ρ (m + ∑ i ∈ range 0, (e i + 6))
  | zero => simpa [fold]
  --> ih : (∀ i < n, Apx (f i) (X i) (t i) ρ (e i)) → Apx (fold dmul v f n) (x * ∏ i ∈ range n, X i) (s + ∑ i ∈ range n, t i) ρ (m + ∑ i ∈ range n, (e i + 6))
  --> k : ∀ i < n + 1, Apx (f i) (X i) (t i) ρ (e i)
  --> ⊢ Apx (fold dmul v f (n + 1)) (x * ∏ i ∈ range (n + 1), X i) (s + ∑ i ∈ range (n + 1), t i) ρ (m + ∑ i ∈ range (n + 1), (e i + 6))
  | succ n ih => simpa only [prod_range_succ, sum_range_succ, mul_assoc, add_assoc, fold] using (ih (by grind)).mul (k n (by simp))

theorem mean_prod {g : ℕ → Rand → D} (h : ∀ i < n, Mean (.Icc (2 * i) (2 * i + 1)) (g i) (X i)) :
    Mean (.Iio (2 * n)) (fun d => ∏ i ∈ range n, g i d) (∏ i ∈ range n, X i) := by
  induction n with
  --> h : ∀ i < 0, Mean (Set.Icc (2 * i) (2 * i + 1)) (g i) (X i)
  --> ⊢ Mean (Set.Iio (2 * 0)) (fun d => ∏ i ∈ range 0, g i d) (∏ i ∈ range 0, X i)
  | zero => exact .const (x := 1)
  --> ih : (∀ i < n, Mean (Set.Icc (2 * i) (2 * i + 1)) (g i) (X i)) → Mean (Set.Iio (2 * n)) (fun d => ∏ i ∈ range n, g i d) (∏ i ∈ range n, X i)
  --> h : ∀ i < n + 1, Mean (Set.Icc (2 * i) (2 * i + 1)) (g i) (X i)
  --> ⊢ Mean (Set.Iio (2 * (n + 1))) (fun d => ∏ i ∈ range (n + 1), g i d) (∏ i ∈ range (n + 1), X i)
  | succ n ih => simp only [prod_range_succ]; /-> ⊢ Mean (Set.Iio (2 * (n + 1))) (fun d => (∏ i ∈ range n, g i d) * g n d) ((∏ i ∈ range n, X i) * X n) -/ exact ((ih (by grind)).mul (h n (by simp))).slots

/-- Term `e` of the telescoped difference of two products. -/
def tele (x y : ℕ → D) (n : ℕ) (e : ℤ) : D := ∏ i ∈ range n, if i - e < 0 then y i else if i - e = 0 then x i - y i else x i

theorem tele_all (x y n) : tele x y n (-1) = ∏ i ∈ range n, x i := prod_congr rfl (by grind)

theorem sum_tele (x y n) : ∑ e ∈ range n, tele x y n e = ∏ i ∈ range n, x i - ∏ i ∈ range n, y i := by
  induction n with
  --> ⊢ ∑ e ∈ range 0, tele x y 0 ↑e = ∏ i ∈ range 0, x i - ∏ i ∈ range 0, y i
  | zero => simp
  --> ih : ∑ e ∈ range n, tele x y n ↑e = ∏ i ∈ range n, x i - ∏ i ∈ range n, y i
  --> ⊢ ∑ e ∈ range (n + 1), tele x y (n + 1) ↑e = ∏ i ∈ range (n + 1), x i - ∏ i ∈ range (n + 1), y i
  | succ n ih => exact (tele_succ ..).trans (by simp only [tele] at ih; simp only [ih, prod_range_succ]; /-> ih : (∑ e ∈ range n, ∏ i ∈ range n, if ↑i - ↑e < 0 then y i else if ↑i - ↑e = 0 then x i - y i else x i) = …  ⊢ (∏ i ∈ range n, x i - ∏ i ∈ range n, y i) * x n + (∏ i ∈ range n, y i) * (x n - y n) = (∏ i ∈ range n, x i) * x n - (∏ i ∈ range n, y i) * y n -/ ring)

theorem prodErr_add_le {h : ℕ → Hdr} (ok : ∀ i < n, ex (h i).V + ex (h i).E ≤ ex (h i).U) :
    ex (∑ i ∈ range n, (h i).V) + prodErr h n ≤ ex (∑ i ∈ range n, (h i).U) := by
  induction n with
  --> ok : ∀ i < 0, ex (h i).V + ex (h i).E ≤ ex (h i).U
  --> ⊢ ex (∑ i ∈ range 0, (h i).V) + prodErr h 0 ≤ ex (∑ i ∈ range 0, (h i).U)
  | zero => simp [prodErr]
  --> ih : (∀ i < n, ex (h i).V + ex (h i).E ≤ ex (h i).U) → ex (∑ i ∈ range n, (h i).V) + prodErr h n ≤ ex (∑ i ∈ range n, (h i).U)
  --> ok : ∀ i < n + 1, ex (h i).V + ex (h i).E ≤ ex (h i).U
  --> ⊢ ex (∑ i ∈ range (n + 1), (h i).V) + prodErr h (n + 1) ≤ ex (∑ i ∈ range (n + 1), (h i).U)
  | succ n ih => simp only [prodErr_succ, sum_range_succ, ex_add]; grw [← ih (by grind), add_mul]; /-> ⊢ ex (∑ i ∈ range n, (h i).V) * ex (h n).V + (prodErr h n * ex (h n).U + ex (∑ i ∈ range n, (h i).V) * ex (h n).E) ≤ ex (∑ i ∈ range n, (h i).V) * ex (h n).U + prodErr h n * ex (h n).U -/ nlinarith [ok n (by simp), ex_pos (∑ i ∈ range n, (h i).V)]

namespace Factors
variable (F : Factors)

theorem err_eq : F.err b c = if b < c then errLog (fun i => toHdr (F.kid i)) F.arity else F.log (-1) := by
  simp [err, errLog', errLog, termLog, sum_range_succ]

theorem log_mem (e : ℤ) : -9 * 2 ^ 16 ≤ F.log e ∧ F.log e < 3 * 2 ^ 16 := by
  have h (i : ℕ) := toHdr_mem (F.kid i) (i - e)
  --> h : ∀ (i : ℕ), -3 * 2 ^ 16 ≤ (toHdr (F.kid i)).get (↑i - e) ∧ (toHdr (F.kid i)).get (↑i - e) < 2 ^ 16
  have := And.intro (h 0) (And.intro (h 1) (h 2))
  --> this : (-3 * 2 ^ 16 ≤ (toHdr (F.kid 0)).get (↑0 - e) ∧ (toHdr (F.kid 0)).get (↑0 - e) < 2 ^ 16) ∧ (-3 * 2 ^ 16 ≤ (toHdr (F.kid 1)).get (↑1 - e) ∧ (toHdr (F.kid 1)).get (↑1 - e) < 2 ^ 16) ∧ -3 * 2 ^ 16 ≤ (toHdr (F.kid 2)).get (↑2 - e) ∧ (toHdr (F.kid 2)).get (↑2 - e) < 2 ^ 16
  simp only [log, termLog, sum_range_succ, sum_range_zero]; /-> ⊢ -9 * 2 ^ 16 ≤ 0 + (toHdr (F.kid 0)).get (↑0 - e) + (toHdr (F.kid 1)).get (↑1 - e) + (toHdr (F.kid 2)).get (↑2 - e) ∧ 0 + (toHdr (F.kid 0)).get (↑0 - e) + (toHdr (F.kid 1)).get (↑1 - e) + (toHdr (F.kid 2)).get (↑2 - e) < 3 * 2 ^ 16 -/ omega

theorem err_mem (b c : ℤ) : -9 * 2 ^ 16 ≤ F.err b c ∧ F.err b c < 2 ^ 18 := by
  have := And.intro (F.log_mem 0) (F.log_mem 1)
  --> this : (-9 * 2 ^ 16 ≤ F.log 0 ∧ F.log 0 < 3 * 2 ^ 16) ∧ -9 * 2 ^ 16 ≤ F.log 1 ∧ F.log 1 < 3 * 2 ^ 16
  have := And.intro (F.log_mem 2) (F.log_mem (-1))
  --> this : (-9 * 2 ^ 16 ≤ F.log 2 ∧ F.log 2 < 3 * 2 ^ 16) ∧ -9 * 2 ^ 16 ≤ F.log (-1) ∧ F.log (-1) < 3 * 2 ^ 16
  have := And.intro (lgAdd_mem (F.log 0) (F.log 1)) (lgAdd_mem (lgAdd (F.log 0) (F.log 1)) (F.log 2))
  --> this : (max (F.log 0) (F.log 1) ≤ lgAdd (F.log 0) (F.log 1) ∧ lgAdd (F.log 0) (F.log 1) < max (F.log 0) (F.log 1) + 512) ∧ max (lgAdd (F.log 0) (F.log 1)) (F.log 2) ≤ lgAdd (lgAdd (F.log 0) (F.log 1)) (F.log 2) ∧ lgAdd (lgAdd (F.log 0) (F.log 1)) (F.log 2) < max (lgAdd (F.log 0) (F.log 1)) (F.log 2) + 512
  simp only [err_eq, errLog, ← log.eq_1]; /-> ⊢ (-9 * 2 ^ 16 ≤ if b < c then if F.arity ≤ 1 then F.log 0 else if F.arity = 2 then lgAdd (F.log 0) (F.log 1) else lgAdd (lgAdd (F.log 0) (F.log 1)) (F.log 2) else F.log (-1)) ∧ (if b < c then if F.arity ≤ 1 then F.log 0 else if F.arity = 2 then lgAdd (F.log 0) (F.log 1) else lgAdd (lgAdd (F.log 0) (F.log 1)) (F.log 2) else F.log (-1)) < 2 ^ 18 -/ omega

theorem le_err (h : b < c) (k : F.arity = n ∧ n < 4) : ∑ e ∈ range n, ex (F.log e) ≤ ex (F.err b c) := by
  rw [err_eq, if_pos h, errLog, ← log]
  --> ⊢ ∑ e ∈ range n, ex (F.log ↑e) ≤ ex (if F.arity ≤ 1 then F.log 0 else have l := lgAdd (F.log 0) (F.log 1); if F.arity = 2 then l else lgAdd l (F.log 2))
  obtain ⟨_, _⟩ := k
  --> left✝ : F.arity = ↑n;  right✝ : n < 4
  split_ifs <;> interval_cases n <;> first | omega | simp [sum_range_succ, le_lgAdd]
  --> h✝¹ : ¬F.arity ≤ 1;  h✝ : ¬F.arity = 2;  left✝ : F.arity = ↑3;  right✝ : 3 < 4
  --> ⊢ ex (F.log 0) + ex (F.log 1) + ex (F.log 2) ≤ ex (lgAdd (lgAdd (F.log 0) (F.log 1)) (F.log 2))
  grw [le_lgAdd, le_lgAdd]

end Factors

/-- `x` has the header `h`, less `s`, and the approximant `y`. -/
structure Kid (gap : ℤ) (h : Hdr) (v : Dual ℤ) (W : Rand → ℤ) (x y : D) (s ρ : ℤ) (m : ℝ) : Prop where
  ok : if h.E = h.U then y = 0 else ex h.V + ex (max h.E (h.V - gap)) ≤ ex h.U
  big : 2 ^ 27 ≤ m
  hat : Apx v y (h.V - s) ρ 0
  walk : Unb .univ W (x - y) (h.E - s) ρ m

theorem Kid.blend (h : Kid gap k v W x y s ρ m) (e : ℤ) (i : ℕ) :
    ∃ g, Mean (.Icc (2 * i) (2 * i + 1)) g (if e < 0 then y else if e = 0 then x - y else x) ∧ ∀ d : Rand,
      let u := if coin gap k e (d.part (2 * i)) = 1 then W (d.part (2 * i + 1)) else coin gap k e (d.part (2 * i))
      nrm ρ (g d) ≤ ex (k.get e - s) ∧ (u ≠ 0 → Apx (blend gap k e v (unpack u)) (g d) (k.get e - s) ρ (m + 12)) := by
  simp only [Eng.blend, mix, coin, Hdr.get, ZC.sel, ZC.seq, show ∀ l d a, toss l (Rand.part d a).d (d.part a).j = accept l (word d a) 1 from fun _ _ _ => rfl]
  obtain ⟨ok, big, hat, walk⟩ := h
  --> ok : if k.E = k.U then y = 0 else ex k.V + ex (max k.E (k.V - gap)) ≤ ex k.U;  big : 2 ^ 27 ≤ m
  --> hat : Apx v y (k.V - s) ρ 0;  walk : Unb Set.univ W (x - y) (k.E - s) ρ m  ⊢ (long)
  by_cases a : e < 0 <;> simp only [a, if_true, if_false]
  --> a : e < 0
  --> ⊢ ∃ g, Mean (Set.Icc (2 * i) (2 * i + 1)) g y ∧ ∀ (d : Rand), nrm ρ (g d) ≤ ex (k.V - s) ∧ ((if wZero = 1 then W (d.part (2 * i + 1)) else wZero) ≠ 0 → Apx { a := v.a, b := v.b } (g d) (k.V - s) ρ (m + 12))
  · exact ⟨fun _ => y, .const, fun _ => ⟨hat.le, fun _ => hat.mono⟩⟩
  --> a : ¬e < 0  ⊢ (long)
  by_cases a : e = 0 ∨ k.E = k.U <;> simp only [a, if_true, if_false]
  --> a : e = 0 ∨ k.E = k.U
  --> ⊢ ∃ g, Mean (Set.Icc (2 * i) (2 * i + 1)) g (if e = 0 then x - y else x) ∧ ∀ (d : Rand), nrm ρ (g d) ≤ ex ((if e = 0 then k.E else k.U) - s) ∧ (W (d.part (2 * i + 1)) ≠ 0 → Apx { a := (unpack (W (d.part (2 * i + 1)))).a, b := (unpack (W (d.part (2 * i + 1)))).b } (g d) ((if e = 0 then k.E else k.U) - s) ρ (m + 12))
  · have ⟨g, b, c⟩ := (walk.mono (A := .univ) (m := m + 12)).part (j := 2 * i + 1) (A := .Icc (2 * i) (2 * i + 1))
    --> g : Rand → D;  b : Mean (Set.Icc (2 * i) (2 * i + 1)) g (x - y)
    --> c : ∀ (d : Rand), Rep ((fun d => W (d.part (2 * i + 1))) d) (g d) (k.E - s) ρ (m + 12)
    rw [ite_eq_left_iff.2 fun z => by simp_all, ite_eq_left_iff.2 fun z => (a.resolve_left z).symm]
    --> ⊢ ∃ g, Mean (Set.Icc (2 * i) (2 * i + 1)) g (x - y) ∧ ∀ (d : Rand), nrm ρ (g d) ≤ ex (k.E - s) ∧ (W (d.part (2 * i + 1)) ≠ 0 → Apx … (g d) (k.E - s) ρ (m + 12))
    exact ⟨g, b, fun d => ⟨(c d).1, (c d).2⟩⟩
  --> a : ¬(e = 0 ∨ k.E = k.U)  ⊢ (long)
  simp only [not_or.1 a, if_false] at ok ⊢
  --> ok : ex k.V + ex (max k.E (k.V - gap)) ≤ ex k.U  ⊢ (long)
  have ⟨g, a, c⟩ := Unb.accept (A := .Icc (2 * i) (2 * i + 1)) (j := 2 * i) (b := max k.E (k.V - gap) - s) (walk.part (j := 2 * i + 1)) (by simp) big
  --> g : Rand → D;  a : Mean (Set.Icc (2 * i) (2 * i + 1)) g (x - y)
  --> c : ∀ (d : Rand), Rep ((fun d => accept (k.E - s - (max k.E (k.V - gap) - s)) (word d (2 * i)) (W (d.part (2 * i + 1)))) d) (g d) (max k.E (k.V - gap) - s) ρ m
  --> ⊢ (long)
  simp only [show ∀ l r w, (if accept l r 1 = 1 then w else accept l r 1) = accept l r w by clear * -; unfold accept wZero; /-> ⊢ ∀ (l r w : ℤ), (if (if r < lin l / 4 then 1 else if lin l / 4 < r then 2 ^ 63 + 2 ^ 31 else 0) = 1 then w else if r < lin l / 4 then 1 else if lin l / 4 < r then 2 ^ 63 + 2 ^ 31 else 0) = if r < lin l / 4 then w else if lin l / 4 < r then 2 ^ 63 + 2 ^ 31 else 0 -/ omega]
  rw [sub_sub_sub_cancel_right] at c
  --> c : ∀ (d : Rand), Rep ((fun d => accept (k.E - max k.E (k.V - gap)) (word d (2 * i)) (W (d.part (2 * i + 1)))) d) (g d) (max k.E (k.V - gap) - s) ρ m
  --> ⊢ (long)
  replace ok : ex (k.V - s) + ex (max k.E (k.V - gap) - s) ≤ ex (k.U - s) := by simp only [ex_sub]; /-> ⊢ ex k.V / ex s + ex (max k.E (k.V - gap)) / ex s ≤ ex k.U / ex s -/ grw [← add_div, ok]
  refine ⟨(y + g ·), by simpa using a.affine y 1, fun d => ⟨by grw [nrm_add_le, hat.le, (c d).1, ok], fun z => ?_⟩⟩
  --> d : Rand;  z : accept (k.E - max k.E (k.V - gap)) (word d (2 * i)) (W (d.part (2 * i + 1))) ≠ 0
  --> ⊢ Apx { a := unit (scale v.a (k.V - k.U) + scale (unpack (accept (k.E - max k.E (k.V - gap)) (word d (2 * i)) (W (d.part (2 * i + 1))))).a (max k.E (k.V - gap) - k.U)), b := unit (scale v.b (k.V - k.U) + scale (unpack (accept (k.E - max k.E (k.V - gap)) (word d (2 * i)) (W (d.part (2 * i + 1))))).b (max k.E (k.V - gap) - k.U)) } ((fun x => y + g x) d) (k.U - s) ρ (m + 12)
  have := Apx.add hat.mono ((c d).2 z) ok
  --> this : Apx (dadd v (k.V - s - (k.U - s)) (unpack ((fun d => accept (k.E - max k.E (k.V - gap)) (word d (2 * i)) (W (d.part (2 * i + 1)))) d)) (max k.E (k.V - gap) - s - (k.U - s))) (y + g d) (k.U - s) ρ (m + 12)
  rwa [sub_sub_sub_cancel_right, sub_sub_sub_cancel_right] at this

theorem unb_sampleTerm {h v W Y s m : ℕ → _} (K : ∀ i < n, Kid gap (h i) (v i) (W i) (X i) (Y i) (s i) ρ (m i)) (l : n < 4) (he : e < n) :
    Unb (.Iio (2 * n)) (sampleTerm gap n e h W (combine gap n e h v)) (tele X Y n e) (∑ i ∈ range n, ((h i).get (i - e) - s i)) ρ
      (∑ i ∈ range n, (m i + 12 + 6) + 2 ^ 27) := by
  choose! g a k using fun i m => (K i m).blend (i - e) i
  --> g : ℕ → Rand → D
  --> a : ∀ i < n, Mean (Set.Icc (2 * i) (2 * i + 1)) (g i) (if ↑i - e < 0 then Y i else if ↑i - e = 0 then X i - Y i else X i)
  --> k : ∀ i < n, ∀ (d : Rand), have u := if coin gap (h i) (↑i - e) (d.part (2 * i)) = 1 then W i (d.part (2 * i + 1)) else coin gap (h i) (↑i - e) (d.part (2 * i)); nrm ρ (g i d) ≤ ex ((h i).get (↑i - e) - s i) ∧ (u ≠ 0 → Apx (blend gap (h i) (↑i - e) (v i) (unpack u)) (g i d) ((h i).get (↑i - e) - s i) ρ (m i + 12))
  refine ⟨_, mean_prod a, fun d => ⟨by grw [nrm_prod_le, ex_sum]; gcongr with i m; exact (k i (mem_range.1 m) d).1, ?_⟩⟩
  --> d : Rand
  --> ⊢ sampleTerm gap (↑n) e h W (combine gap (↑n) e h v) d ≠ 0 → Apx (unpack (sampleTerm gap (↑n) e h W (combine gap (↑n) e h v) d)) (∏ i ∈ range n, g i d) … ρ …
  unfold sampleTerm; extract_lets u
  --> u : ℕ → ℤ
  --> ⊢ (if ↑n = 0 then wOne else if ↑n = 1 ∧ (e = 0 ∨ (h 0).E = (h 0).U) then u 0 else if u 0 = 0 ∨ u 1 = 0 ∨ u 2 = 0 then 0 else combine gap (↑n) e h v (u 0) (u 1) (u 2)) ≠ 0 → Apx (unpack (if ↑n = 0 then wOne else if ↑n = 1 ∧ (e = 0 ∨ (h 0).E = (h 0).U) then u 0 else if u 0 = 0 ∨ u 1 = 0 ∨ u 2 = 0 then 0 else combine gap (↑n) e h v (u 0) (u 1) (u 2))) (∏ i ∈ range n, g i d) … ρ …
  replace k (i) (l : i < n ∧ u i ≠ 0 := by omega) : Apx (blend gap (h i) (i - e) (v i) (unpack (u i))) (g i d) ((h i).get (i - e) - s i) ρ (m i + 12) := by
    simp only [u, Nat.cast_le, l.1.not_ge, if_false] at l ⊢
    --> l : i < n ∧ (if coin gap (h i) (↑i - e) (d.part (2 * i)) = 1 then W i (d.part (2 * i + 1)) else coin gap (h i) (↑i - e) (d.part (2 * i))) ≠ 0
    --> ⊢ Apx (blend gap (h i) (↑i - e) (v i) (unpack (if coin gap (h i) (↑i - e) (d.part (2 * i)) = 1 then W i (d.part (2 * i + 1)) else coin gap (h i) (↑i - e) (d.part (2 * i))))) (g i d) ((h i).get (↑i - e) - s i) ρ (m i + 12)
    exact (k i l.1 d).2 l.2
  clear_value u; clear K a
  split_ifs with a b <;> intro z <;> interval_cases n <;> try omega
  --> z : wOne ≠ 0;  l : 0 < 4;  he : e < ↑0
  --> k : ∀ (i : ℕ), autoParam (i < 0 ∧ u i ≠ 0) unb_sampleTerm._auto_1_1 → …;  a : ↑0 = 0
  --> ⊢ Apx (unpack wOne) (∏ i ∈ range 0, g i d) (∑ i ∈ range 0, ((h i).get (↑i - e) - s i)) ρ (∑ i ∈ range 0, (m i + 12 + 6) + 2 ^ 27)
  · exact (Rep.one (by simp)).2 z
  --> z : u 0 ≠ 0;  l : 1 < 4;  he : e < ↑1
  --> k : ∀ (i : ℕ), autoParam (i < 1 ∧ u i ≠ 0) unb_sampleTerm._auto_1_1 → …;  a : ¬↑1 = 0
  --> b : ↑1 = 1 ∧ (e = 0 ∨ (h 0).E = (h 0).U)
  --> ⊢ Apx (unpack (u 0)) (∏ i ∈ range 1, g i d) (∑ i ∈ range 1, ((h i).get (↑i - e) - s i)) ρ (∑ i ∈ range 1, (m i + 12 + 6) + 2 ^ 27)
  all_goals simp only [sum_range_succ, prod_range_succ, range_zero, sum_empty, prod_empty, zero_add, one_mul]
  --> ⊢ Apx (unpack (u 0)) (g 0 d) ((h 0).get (↑0 - e) - s 0) ρ (m 0 + 12 + 6 + 2 ^ 27)
  · have := k 0
    --> this : Apx (blend gap (h 0) (↑0 - e) (v 0) (unpack (u 0))) (g 0 d) ((h 0).get (↑0 - e) - s 0) ρ (m 0 + 12)
    simp (disch := omega) only [blend, ZC.seq, if_neg, if_pos] at this
    --> this : Apx { a := (unpack (u 0)).a, b := (unpack (u 0)).b } (g 0 d) ((h 0).get (↑0 - e) - s 0) ρ (m 0 + 12)
    exact this.mono
  --> h✝ : ¬(u 0 = 0 ∨ u 1 = 0 ∨ u 2 = 0);  b : ¬(↑1 = 1 ∧ (e = 0 ∨ (h 0).E = (h 0).U))
  --> z : combine gap (↑1) e h v (u 0) (u 1) (u 2) ≠ 0
  --> ⊢ Apx (unpack (combine gap (↑1) e h v (u 0) (u 1) (u 2))) (g 0 d) ((h 0).get (↑0 - e) - s 0) ρ (m 0 + 12 + 6 + 2 ^ 27)
  exacts [(k 0).pack.mono, ((k 0).mul (k 1)).pack.mono, (((k 0).mul (k 1)).mul (k 2)).pack.mono]

end DP.Eng

end
end

section -- Eng.Slots
/-! The heap of convs: one equation for each region. -/

set_option autoImplicit false

noncomputable section

namespace DP.Eng
open Alg Finset
open Fock (V)
open Circ (arity kid nodeMono)

theorem kid_mem (w i) : 0 ≤ kid w i ∧ kid w i < 2 ^ 14 := by unfold kid ZC.sel bits; omega

theorem arity_mem (w) : ∃ n : ℕ, arity w = n ∧ n < 4 := ⟨(arity w).toNat, by unfold arity bits; /-> ⊢ w / 2 ^ 56 % 2 ^ 2 = ↑(w / 2 ^ 56 % 2 ^ 2).toNat ∧ (w / 2 ^ 56 % 2 ^ 2).toNat < 4 -/ omega⟩

theorem fold_congr {m u f g n} (h : ∀ i < n, f i = g i) : fold m u f n = fold m u g n := by induction n <;> grind [fold]

theorem Slot.stop_eq (S : Slot) : S.stop = S.base + (6 * S.gG + S.nG + 2 * S.pitch + 2 * S.nF + 9 * S.gF) := by
  simp only [stop, vec, raw, row, col, hat, prod]; /-> ⊢ S.base + 6 * S.gG + S.nG + S.pitch + 2 * S.nF + 0 + 5 * S.gF + (S.pitch + 4 * S.gF) = … -/ ring

namespace Env
variable {E : Env} {F : ℤ → V → D} {size : ℤ → ℕ} {a b i j k p r s w : ℤ} {t : ℤ → ℤ} {y : V}

/-- The zones in which all the factors of `w` are cached. -/
def nc (E : Env) (w : ℤ) : ℤ := E.avail (E.kidPlace w · % 32) w

structure SlotOk (E : Env) (s : ℤ) (S : Slot) : Prop where
  nG : 0 ≤ S.nG ∧ S.nG ≤ E.nc (E.nodeWord s) ∧ S.nG < 32
  nF : 0 ≤ S.nF ∧ S.nF ≤ E.Zc
  groups : S.gG = E.first S.nG ∧ S.gF = E.first S.nF
  place : E.place s / 32 = S.vec 0 ∧ E.place s % 32 = S.nF
  pos : 0 ≤ S.gG ∧ 0 ≤ S.gF ∧ S.pitch = E.pitch

theorem SlotOk.vec {S} (h : E.SlotOk s S) : E.place s / 32 + k = S.vec k := by simp [h.place, Slot.vec, Slot.raw]

variable [Ext]

theorem anyLink_eq (h : a < E.Zc) : E.anyLink a y = E.nearLink a := by ext; /-> ⊢ E.anyLink a y x✝¹ x✝ = E.nearLink a x✝¹ x✝ -/ exact if_pos h

theorem slot_ok (ok : E.g.Ok) (hs : 0 ≤ s ∧ s < 2 ^ 14) : E.SlotOk s (E.slot s) := by
  have ⟨z, _⟩ := Zc_spec ok
  --> z : 0 ≤ E.Zc ∧ E.Zc < 32 ∧ E.Zc ≤ E.g.last;  right✝ : E.g.start E.Zc < 2 ^ 16
  have f (s) : 0 ≤ E.nF s ∧ E.nF s ≤ E.Zc := by simp [nF, cache, clamp, z]
  have h {s} (hs : 0 ≤ s ∧ s < 2 ^ 14) : ∃ n, (0 ≤ n ∧ n ≤ max 0 (E.avail (fun i => if i < arity (E.nodeWord s) then
      E.nF (kid (E.nodeWord s) i) else 31) (E.nodeWord s)) ∧ n < 32) ∧
      E.slot s = ⟨E.convLayout.start s, E.pitch, n, E.nF s, E.first n, E.first (E.nF s)⟩ := by
    simp only [slot, shape, cache_eq hs, Slot.of, Slot.mk.injEq, true_and, bits]
    generalize e : clamp .. = n
    --> n : ℤ
    --> e : clamp 0 (E.avail (fun i => if ↑i < arity (E.nodeWord s) then E.nF (kid (E.nodeWord s) i) else 31) (E.nodeWord s)) (E.zonesG s) = n
    --> ⊢ (long)
    refine ⟨n, (and_iff_left_of_imp fun ⟨a, _, b⟩ => ?_).2 (by exact e ▸ ⟨le_max_left .., max_le_max_left _ (min_le_left ..), max_lt (by simp)
      (min_lt_of_left_lt (min_lt_of_left_lt (by omega)))⟩)⟩
    --> x✝ : 0 ≤ n ∧ n ≤ max 0 (E.avail (fun i => if ↑i < arity (E.nodeWord s) then E.nF (kid (E.nodeWord s) i) else 31) (E.nodeWord s)) ∧ n < 32
    --> a : 0 ≤ n
    --> left✝ : n ≤ max 0 (E.avail (fun i => if ↑i < arity (E.nodeWord s) then E.nF (kid (E.nodeWord s) i) else 31) (E.nodeWord s))
    --> b : n < 32
    --> ⊢ (E.first (E.nF s) + 2 ^ 14 * n + 2 ^ 19 * E.nF s + 2 ^ 24 * E.first n) / 2 ^ 14 % 2 ^ 5 = n ∧ (E.first (E.nF s) + 2 ^ 14 * n + 2 ^ 19 * E.nF s + 2 ^ 24 * E.first n) / 2 ^ 19 % 2 ^ 5 = E.nF s ∧ (E.first (E.nF s) + 2 ^ 14 * n + 2 ^ 19 * E.nF s + 2 ^ 24 * E.first n) / 2 ^ 24 = E.first n ∧ (E.first (E.nF s) + 2 ^ 14 * n + 2 ^ 19 * E.nF s + 2 ^ 24 * E.first n) % 2 ^ 14 = E.first (E.nF s)
    have := And.intro (And.intro (E.first_mem n) (E.first_mem (E.nF s))) (And.intro (f s) z)
    --> this : ((0 ≤ E.first n ∧ E.first n < 2 ^ 14) ∧ 0 ≤ E.first (E.nF s) ∧ E.first (E.nF s) < 2 ^ 14) ∧ (0 ≤ E.nF s ∧ E.nF s ≤ E.Zc) ∧ 0 ≤ E.Zc ∧ E.Zc < 32 ∧ E.Zc ≤ E.g.last
    clear * - this a b
    and_intros <;> omega
  have p {s} (hs : 0 ≤ s ∧ s < 2 ^ 14) : E.place s / 32 = (E.slot s).vec 0 ∧ E.place s % 32 = E.nF s := by
    obtain ⟨n, -, e⟩ := h hs
    --> n : ℤ
    --> e : E.slot s = { base := E.convLayout.start s, pitch := E.pitch, nG := n, nF := E.nF s, gG := E.first n, gF := E.first (E.nF s) }
    rw [place, cache_eq, show (E.slot s).nF = E.nF s by rw [e]]; have := f s; /-> this : 0 ≤ E.nF s ∧ E.nF s ≤ E.Zc  ⊢ (32 * (E.slot s).vec 0 + E.nF s) / 32 = (E.slot s).vec 0 ∧ (32 * (E.slot s).vec 0 + E.nF s) % 32 = E.nF s -/ omega
  obtain ⟨n, a, e⟩ := h hs
  --> n : ℤ
  --> a : 0 ≤ n ∧ n ≤ max 0 (E.avail (fun i => if ↑i < arity (E.nodeWord s) then E.nF (kid (E.nodeWord s) i) else 31) (E.nodeWord s)) ∧ n < 32
  --> e : E.slot s = { base := E.convLayout.start s, pitch := E.pitch, nG := n, nF := E.nF s, gG := E.first n, gF := E.first (E.nF s) }
  have := p hs
  --> this : E.place s / 32 = (E.slot s).vec 0 ∧ E.place s % 32 = E.nF s
  rw [e] at this ⊢
  --> this : E.place s / 32 = { base := E.convLayout.start s, pitch := E.pitch, nG := n, nF := E.nF s, gG := E.first n, gF := E.first (E.nF s) }.vec 0 ∧ E.place s % 32 = E.nF s
  --> ⊢ E.SlotOk s { base := E.convLayout.start s, pitch := E.pitch, nG := n, nF := E.nF s, gG := E.first n, gF := E.first (E.nF s) }
  refine ⟨⟨a.1, a.2.1.trans (max_le (by rw [nc, avail]; clear * -; omega) ?_), a.2.2⟩, f s, ⟨rfl, rfl⟩, this, (E.first_mem _).1, (E.first_mem _).1, rfl⟩
  --> ⊢ E.avail (fun i => if ↑i < arity (E.nodeWord s) then E.nF (kid (E.nodeWord s) i) else 31) (E.nodeWord s) ≤ E.nc (E.nodeWord s)
  simp [nc, kidPlace, apply_ite (· % (32 : ℤ)), p (kid_mem ..)]

theorem heap_spec (ok : E.g.Ok) : (∀ i < 64, E.heap i = unitHdr) ∧ ∀ s, 0 ≤ s ∧ s < E.convs ∧ s < 2 ^ 14 →
    (64 ≤ (E.slot s).base ∧ ∀ r, 0 ≤ r ∧ r < s → (E.slot r).stop ≤ (E.slot s).base) ∧
    ∀ k, 0 ≤ k ∧ (E.slot s).base + k < (E.slot s).stop → ∃ t,
      E.heap ((E.slot s).base + k) = E.cell t s (E.slot s).base 0 k ∧ Agree t E.heap ((E.slot s).base + k) := by
  simp only [show ∀ s, (E.slot s).stop = (E.slot s).base + (Slot.of 0 E.pitch (E.shape s)).stop by simp [Slot.stop_eq, slot, Slot.of], add_lt_add_iff_left,
    show ∀ t s a, E.cell t s a 0 = E.cell t s a (if E.shape s < 2 ^ 36 then E.shape s else 0) by intros; /-> t✝ : ℤ → ℤ;  s✝ a✝ : ℤ  ⊢ E.cell t✝ s✝ a✝ 0 = E.cell t✝ s✝ a✝ (if E.shape s✝ < 2 ^ 36 then E.shape s✝ else 0) -/ split <;> simp only [cell, ite_self, if_true]]
  --> ⊢ (∀ i < 64, E.heap i = unitHdr) ∧ ∀ (s : ℤ), 0 ≤ s ∧ s < E.convs ∧ s < 2 ^ 14 → (64 ≤ (E.slot s).base ∧ ∀ (r : ℤ), 0 ≤ r ∧ r < s → (E.slot r).base + (Slot.of 0 E.pitch (E.shape r)).stop ≤ (E.slot s).base) ∧ ∀ (k : ℤ), 0 ≤ k ∧ k < (Slot.of 0 E.pitch (E.shape s)).stop → ∃ t, E.heap ((E.slot s).base + k) = E.cell t s (E.slot s).base (if E.shape s < 2 ^ 36 then E.shape s else 0) k ∧ …
  refine table_spec (L := E.convLayout) E.cell rfl (fun _ => rfl) fun s m => ?_
  --> s : ℕ;  m : s < 2 ^ 14
  --> ⊢ 0 < (Slot.of 0 E.pitch (E.shape ↑s)).stop ∧ (Slot.of 0 E.pitch (E.shape ↑s)).stop < 250000
  obtain ⟨a, b, c, -, d⟩ := slot_ok ok (s := s) (by omega)
  --> a : 0 ≤ (E.slot ↑s).nG ∧ (E.slot ↑s).nG ≤ E.nc (E.nodeWord ↑s) ∧ (E.slot ↑s).nG < 32
  --> b : 0 ≤ (E.slot ↑s).nF ∧ (E.slot ↑s).nF ≤ E.Zc
  --> c : (E.slot ↑s).gG = E.first (E.slot ↑s).nG ∧ (E.slot ↑s).gF = E.first (E.slot ↑s).nF
  --> d : 0 ≤ (E.slot ↑s).gG ∧ 0 ≤ (E.slot ↑s).gF ∧ (E.slot ↑s).pitch = E.pitch
  have := And.intro (And.intro (pitch_mem ok) (Zc_spec ok)) (And.intro (E.first_mem (E.slot s).nG) (E.first_mem (E.slot s).nF))
  --> this : ((1 ≤ E.g.last ∧ E.g.last < E.pitch ∧ E.pitch ≤ 62) ∧ (0 ≤ E.Zc ∧ E.Zc < 32 ∧ E.Zc ≤ E.g.last) ∧ E.g.start E.Zc < 2 ^ 16) ∧ (0 ≤ E.first (E.slot ↑s).nG ∧ E.first (E.slot ↑s).nG < 2 ^ 14) ∧ 0 ≤ E.first (E.slot ↑s).nF ∧ E.first (E.slot ↑s).nF < 2 ^ 14
  simp only [Slot.stop_eq, slot, Slot.of] at *; omega

def At (E : Env) (i : ℤ) (f : (ℤ → ℤ) → ℤ) : Prop := ∃ t, E.heap i = f t ∧ Agree t E.heap i

macro "addr" : tactic => `(tactic| ((try simp only [Slot.stop, Slot.vec, Slot.raw, Slot.row, Slot.col, Slot.hat, Slot.prod]); first | done | omega))

namespace Ok
variable (ok : E.Ok F size) (hs : 0 ≤ s ∧ s < E.convs)
include ok

theorem lt_nc (h : nodeMono w < E.monos) (k : b < E.nc w) :
    (b < E.nM (nodeMono w) ∧ b < E.Zc) ∧ ∀ i : ℕ, i < arity w → b < E.place (kid w i) % 32 := by
  simp only [nc, avail, lt_min_iff, ok.monoPlace_eq (m := nodeMono w) ⟨bits_nonneg .., h⟩] at k
  --> k : b < E.nM (nodeMono w) ∧ b < E.kidPlace w 0 % 32 ∧ b < E.kidPlace w 1 % 32 ∧ b < E.kidPlace w 2 % 32
  refine ⟨⟨k.1, k.1.trans_le (ok.nM_mem _).2⟩, fun i m => ?_⟩
  --> i : ℕ;  m : ↑i < arity w
  have : i < 3 := by have := arity_mem w; /-> this : ∃ n, arity w = ↑n ∧ n < 4 -/ omega
  rw [← show E.kidPlace w i = E.place _ from if_pos m]
  --> ⊢ b < E.kidPlace w i % 32
  interval_cases i <;> simp only [k]

include hs

theorem words : E.nodeWord s = E.node s ∧ E.lineWord s % 2 ^ 11 = E.colour s ∧ E.lineWord s / 2 ^ 11 = E.ord s := by
  have := And.intro ok.small (ok.conv s hs).colour
  --> this : (E.monos < 2 ^ 14 ∧ E.convs < 2 ^ 14) ∧ 0 ≤ E.colour s ∧ E.colour s < 2 ^ 11
  rw [nodeWord, lineWord, cache_eq, cache_eq]; /-> ⊢ E.node s = E.node s ∧ (E.colour s + 2 ^ 11 * E.ord s) % 2 ^ 11 = E.colour s ∧ (E.colour s + 2 ^ 11 * E.ord s) / 2 ^ 11 = E.ord s -/ omega

theorem below : E.Below (E.nodeWord s) s := (ok.words hs).1 ▸ (ok.conv s hs).below

theorem slot : (0 ≤ (E.slot s).nG ∧ (E.slot s).nG ≤ E.Zc) ∧ (0 ≤ (E.slot s).nF ∧ (E.slot s).nF ≤ E.Zc) ∧ ((E.slot s).gG = E.first (E.slot s).nG ∧ (E.slot s).gF = E.first (E.slot s).nF) ∧
    E.g.last < E.pitch ∧ 0 ≤ (E.slot s).gG ∧ 0 ≤ (E.slot s).gF ∧ (E.slot s).pitch = E.pitch := by
  have ⟨a, b, c, _, d⟩ := slot_ok ok.geo ⟨hs.1, hs.2.trans ok.small.2⟩
  --> a : 0 ≤ (E.slot s).nG ∧ (E.slot s).nG ≤ E.nc (E.nodeWord s) ∧ (E.slot s).nG < 32
  --> b : 0 ≤ (E.slot s).nF ∧ (E.slot s).nF ≤ E.Zc
  --> c : (E.slot s).gG = E.first (E.slot s).nG ∧ (E.slot s).gF = E.first (E.slot s).nF
  --> place✝ : E.place s / 32 = (E.slot s).vec 0 ∧ E.place s % 32 = (E.slot s).nF
  --> d : 0 ≤ (E.slot s).gG ∧ 0 ≤ (E.slot s).gF ∧ (E.slot s).pitch = E.pitch
  have := (ok.lt_nc (b := (E.slot s).nG - 1) (ok.below hs).1 (by omega)).1
  --> this : (E.slot s).nG - 1 < E.nM (nodeMono (E.nodeWord s)) ∧ (E.slot s).nG - 1 < E.Zc
  exact ⟨by omega, b, c, (pitch_mem ok.geo).2.1, d⟩

theorem cells : (∀ g k, 0 ≤ g ∧ g < (E.slot s).gG ∧ 0 ≤ k ∧ k < 6 → E.At ((E.slot s).prod g k) (E.prodCell · s g k)) ∧
    (∀ b, 0 ≤ b ∧ b < (E.slot s).nG → E.At ((E.slot s).hat b) (E.hatCell · s b)) ∧
    (∀ b, 0 ≤ b ∧ b ≤ E.g.last → E.At ((E.slot s).col b) (E.colCell · s b)) ∧
    (∀ a k, 0 ≤ a ∧ a < (E.slot s).nF ∧ 0 ≤ k ∧ k < 2 → E.At ((E.slot s).row a k) (E.rowCell · s a k)) ∧
    (∀ g k, 0 ≤ g ∧ g < (E.slot s).gF ∧ 0 ≤ k ∧ k < 5 → E.At ((E.slot s).raw g k) (E.rawCell · s g k)) ∧
    (∀ a, 0 ≤ a ∧ a ≤ E.g.last → E.At ((E.slot s).vec a) (E.hdrCell · s a)) ∧
    ∀ p, 0 ≤ p ∧ p < 4 * (E.slot s).gF → E.At ((E.slot s).vec (E.pitch + p)) (E.entryCell · s p) := by
  obtain ⟨⟨a, -⟩, ⟨b, -⟩, -, c⟩ := ok.slot hs
  --> a : 0 ≤ (E.slot s).nG;  b : 0 ≤ (E.slot s).nF
  --> c : E.g.last < E.pitch ∧ 0 ≤ (E.slot s).gG ∧ 0 ≤ (E.slot s).gF ∧ (E.slot s).pitch = E.pitch
  have d := ok.geo.last.1
  --> d : 1 ≤ E.g.last
  have h {i f} (m : (E.slot s).base ≤ i ∧ i < (E.slot s).stop) (e : ∀ t, E.cell t s (E.slot s).base 0 (i - (E.slot s).base) = f t) : E.At i f := by
    simpa only [e, add_sub_cancel, At] using ((heap_spec ok.geo).2 s ⟨hs.1, hs.2, hs.2.trans ok.small.2⟩).2 (i - (E.slot s).base) (by omega)
  have e : Slot.of (E.slot s).base E.pitch (E.shape s) = E.slot s := rfl
  and_intros <;> intros <;> refine h (by addr) fun t => ?_ <;> simp (disch := addr) only [cell, region, share_eq, e, ↓if_pos, ↓if_neg] <;>
    refine congrFun (congrArg₂ _ ?_ ?_) _ <;> addr

theorem kid_lt {i : ℕ} (m : i < arity (E.nodeWord s)) : ∃ n, n = E.place (kid (E.nodeWord s) i) % 32 ∧ n ≤ E.Zc ∧
    E.kidPlace (E.nodeWord s) i / 32 + (E.pitch + 4 * E.first n) ≤ (E.slot s).base := by
  obtain ⟨-, a, b, c, d⟩ := slot_ok ok.geo (kid_mem (E.nodeWord s) i)
  --> a : 0 ≤ (E.slot (kid (E.nodeWord s) i)).nF ∧ (E.slot (kid (E.nodeWord s) i)).nF ≤ E.Zc
  --> b : (E.slot (kid (E.nodeWord s) i)).gG = E.first (E.slot (kid (E.nodeWord s) i)).nG ∧ (E.slot (kid (E.nodeWord s) i)).gF = E.first (E.slot (kid (E.nodeWord s) i)).nF
  --> c : E.place (kid (E.nodeWord s) i) / 32 = (E.slot (kid (E.nodeWord s) i)).vec 0 ∧ E.place (kid (E.nodeWord s) i) % 32 = (E.slot (kid (E.nodeWord s) i)).nF
  --> d : 0 ≤ (E.slot (kid (E.nodeWord s) i)).gG ∧ 0 ≤ (E.slot (kid (E.nodeWord s) i)).gF ∧ (E.slot (kid (E.nodeWord s) i)).pitch = E.pitch
  refine ⟨_, c.2.symm, a.2, le_trans ?_ (((heap_spec ok.geo).2 s ⟨hs.1, hs.2, hs.2.trans ok.small.2⟩).1.2 _
    ⟨(kid_mem ..).1, (ok.below hs).2 i (by omega)⟩)⟩
  --> ⊢ E.kidPlace (E.nodeWord s) i / 32 + (E.pitch + 4 * E.first (E.slot (kid (E.nodeWord s) i)).nF) ≤ (E.slot (kid (E.nodeWord s) i)).stop
  rw [kidPlace, if_pos m, c.1]; /-> ⊢ (E.slot (kid (E.nodeWord s) i)).vec 0 + … ≤ … -/ addr

theorem hdrs_eq (h : Agree t E.heap j) (hb : b ≤ E.g.last ∧ (E.slot s).base ≤ j) : E.hdrs t (E.nodeWord s) b = E.hdrs E.heap (E.nodeWord s) b := by
  refine congrArg (Factors.mk _ _) (funext fun i => h _ ?_)
  --> i : ℕ  ⊢ E.kidPlace (E.nodeWord s) i / 32 + b < j
  have := And.intro (pitch_mem ok.geo) ((heap_spec ok.geo).2 s ⟨hs.1, hs.2, hs.2.trans ok.small.2⟩).1.1
  --> this : (1 ≤ E.g.last ∧ E.g.last < E.pitch ∧ E.pitch ≤ 62) ∧ 64 ≤ (E.slot s).base
  by_cases m : i < arity (E.nodeWord s)
  --> m : ↑i < arity (E.nodeWord s)
  · obtain ⟨n, -, -, _⟩ := ok.kid_lt hs m
    --> n : ℤ;  right✝ : E.kidPlace (E.nodeWord s) i / 32 + (E.pitch + 4 * E.first n) ≤ (E.slot s).base
    have := E.first_mem n; /-> this : 0 ≤ E.first n ∧ E.first n < 2 ^ 14 -/ omega
  --> m : ¬↑i < arity (E.nodeWord s)
  · rw [kidPlace, if_neg m]; /-> ⊢ 31 / 32 + b < j -/ omega

theorem prod_eq (hb : 0 ≤ b ∧ b < (E.slot s).nG) {g : ℕ} (m : g < E.groups b) (k : ℤ) (hk : 0 ≤ k ∧ k < 6 := by omega) :
    E.heap ((E.slot s).prod (E.first b + g) k) = E.prodCell E.heap s (E.first b + g) k := by
  have z := ok.slot hs
  --> z : (0 ≤ (E.slot s).nG ∧ (E.slot s).nG ≤ E.Zc) ∧ (0 ≤ (E.slot s).nF ∧ (E.slot s).nF ≤ E.Zc) ∧ ((E.slot s).gG = E.first (E.slot s).nG ∧ (E.slot s).gF = E.first (E.slot s).nF) ∧ E.g.last < E.pitch ∧ 0 ≤ (E.slot s).gG ∧ 0 ≤ (E.slot s).gF ∧ (E.slot s).pitch = E.pitch
  have := groups_spec ok.geo ⟨hb.1, hb.2, z.1.2⟩
  --> this : (0 < E.groups b ∧ E.groups b < 2 ^ 14) ∧ E.groups b = (E.g.size b + 3) / 4 ∧ E.first (b + 1) = E.first b + E.groups b ∧ 0 ≤ E.first b ∧ E.first (b + 1) ≤ E.first (E.slot s).nG ∧ (E.slot s).nG < 32 ∧ (E.slot s).nG ≤ E.g.last
  obtain ⟨t, e, a⟩ := (ok.cells hs).1 (E.first b + g) k (by omega)
  --> t : ℤ → ℤ
  --> e : E.heap ((E.slot s).prod (E.first b + ↑g) k) = (fun x => E.prodCell x s (E.first b + ↑g) k) t
  --> a : Agree t E.heap ((E.slot s).prod (E.first b + ↑g) k)
  rw [e]; beta_reduce; rw [prodCell, prodCell]; clear e
  refine ite_congr rfl (fun _ => ?_) fun _ => ite_congr rfl (fun _ => rfl) fun _ => by simp (disch := addr) only [statWord, a _]
  --> x✝ : k < 4
  --> ⊢ (byArity (arity (E.nodeWord s)) fun n => opWord ((E.entries t (E.nodeWord s) (E.first b + ↑g) k).prod n)) = byArity (arity (E.nodeWord s)) fun n => opWord ((E.entries E.heap (E.nodeWord s) (E.first b + ↑g) k).prod n)
  obtain ⟨n, e, l⟩ := arity_mem (E.nodeWord s)
  --> n : ℕ;  e : arity (E.nodeWord s) = ↑n;  l : n < 4
  rw [e, byArity_eq _ l, byArity_eq _ l]
  --> ⊢ opWord ((E.entries t (E.nodeWord s) (E.first b + ↑g) k).prod n) = opWord ((E.entries E.heap (E.nodeWord s) (E.first b + ↑g) k).prod n)
  refine congrArg opWord (fold_congr fun i l => congrArg op (a _ ?_))
  --> i : ℕ;  l : i < n
  --> ⊢ E.kidPlace (E.nodeWord s) i / 32 + (E.pitch + (4 * (E.first b + ↑g) + k)) < (E.slot s).prod (E.first b + ↑g) k
  obtain ⟨n, e, p, _⟩ := ok.kid_lt hs (i := i) (by omega)
  --> e✝ : arity (E.nodeWord s) = ↑n✝;  l✝ : n✝ < 4;  l : i < n✝;  n : ℤ
  --> e : n = E.place (kid (E.nodeWord s) i) % 32;  p : n ≤ E.Zc
  --> right✝ : E.kidPlace (E.nodeWord s) i / 32 + (E.pitch + 4 * E.first n) ≤ (E.slot s).base
  have := groups_spec ok.geo ⟨hb.1, e ▸ (ok.lt_nc (ok.below hs).1
    (hb.2.trans_le (slot_ok ok.geo ⟨hs.1, hs.2.trans ok.small.2⟩).nG.2.1)).2 i (by omega), p⟩
  --> this : … ∧ E.groups b = (E.g.size b + 3) / 4 ∧ … ∧ 0 ≤ E.first b ∧ E.first (b + 1) ≤ E.first n ∧ n < 32 ∧ n ≤ E.g.last
  addr

theorem hat_eq (hb : 0 ≤ b ∧ b < (E.slot s).nG) : E.heap ((E.slot s).hat b) = E.hatCell E.heap s b := by
  have z := ok.slot hs
  --> z : (0 ≤ (E.slot s).nG ∧ (E.slot s).nG ≤ E.Zc) ∧ (0 ≤ (E.slot s).nF ∧ (E.slot s).nF ≤ E.Zc) ∧ ((E.slot s).gG = E.first (E.slot s).nG ∧ (E.slot s).gF = E.first (E.slot s).nF) ∧ E.g.last < E.pitch ∧ 0 ≤ (E.slot s).gG ∧ 0 ≤ (E.slot s).gF ∧ (E.slot s).pitch = E.pitch
  have := groups_spec ok.geo ⟨hb.1, hb.2, z.1.2⟩
  --> this : (0 < E.groups b ∧ E.groups b < 2 ^ 14) ∧ E.groups b = (E.g.size b + 3) / 4 ∧ E.first (b + 1) = E.first b + E.groups b ∧ 0 ≤ E.first b ∧ E.first (b + 1) ≤ E.first (E.slot s).nG ∧ (E.slot s).nG < 32 ∧ (E.slot s).nG ≤ E.g.last
  obtain ⟨t, e, a⟩ := (ok.cells hs).2.1 b hb
  --> t : ℤ → ℤ;  e : E.heap ((E.slot s).hat b) = (fun x => E.hatCell x s b) t
  --> a : Agree t E.heap ((E.slot s).hat b)
  rw [e]; beta_reduce; /-> ⊢ E.hatCell t s b = E.hatCell E.heap s b -/ rw [hatCell, hatCell, ok.hdrs_eq hs a (by addr), a _ (by addr)]

theorem col_eq (hb : 0 ≤ b ∧ b ≤ E.g.last) : E.heap ((E.slot s).col b) = E.colCell E.heap s b := by
  have := ok.slot hs
  --> this : (0 ≤ (E.slot s).nG ∧ (E.slot s).nG ≤ E.Zc) ∧ (0 ≤ (E.slot s).nF ∧ (E.slot s).nF ≤ E.Zc) ∧ ((E.slot s).gG = E.first (E.slot s).nG ∧ (E.slot s).gF = E.first (E.slot s).nF) ∧ E.g.last < E.pitch ∧ 0 ≤ (E.slot s).gG ∧ 0 ≤ (E.slot s).gF ∧ (E.slot s).pitch = E.pitch
  obtain ⟨t, e, a⟩ := (ok.cells hs).2.2.1 b hb
  --> t : ℤ → ℤ;  e : E.heap ((E.slot s).col b) = (fun x => E.colCell x s b) t
  --> a : Agree t E.heap ((E.slot s).col b)
  rw [e]; beta_reduce; /-> ⊢ E.colCell t s b = E.colCell E.heap s b -/ rw [colCell, colCell, ok.hdrs_eq hs a (by addr)]

theorem row_spec (ha : 0 ≤ a) (hr : E.rowOf E.heap s a = r) : rowTop r ≤ (E.slot s).nG ∧
    (rowScale r < 2 ^ 18 → ∑ b ∈ range (rowTop r).toNat, ex ((E.nearRow E.heap s a y r).weight b) ≤ 0.9991 * ex (rowScale r)) := by
  have := And.intro (ok.slot hs) (Zc_spec ok.geo)
  --> this : ((0 ≤ (E.slot s).nG ∧ (E.slot s).nG ≤ E.Zc) ∧ (0 ≤ (E.slot s).nF ∧ (E.slot s).nF ≤ E.Zc) ∧ ((E.slot s).gG = E.first (E.slot s).nG ∧ (E.slot s).gF = E.first (E.slot s).nF) ∧ E.g.last < E.pitch ∧ 0 ≤ (E.slot s).gG ∧ 0 ≤ (E.slot s).gF ∧ (E.slot s).pitch = E.pitch) ∧ (0 ≤ E.Zc ∧ E.Zc < 32 ∧ E.Zc ≤ E.g.last) ∧ E.g.start E.Zc < 2 ^ 16
  rw [rowOf] at hr; split_ifs at hr; swap
  --> h✝ : ¬a < (E.slot s).nF;  hr : 0 = r
  · norm_num [← hr, rowTop, bits, this]
  --> h✝ : a < (E.slot s).nF;  hr : E.heap ((E.slot s).row a 0) = r
  obtain ⟨t, e, h⟩ := (ok.cells hs).2.2.2.1 a 0 (by omega)
  --> t : ℤ → ℤ;  e : E.heap ((E.slot s).row a 0) = (fun x => E.rowCell x s a 0) t
  --> h : Agree t E.heap ((E.slot s).row a 0)
  simp only [hr, rowCell, zero_ne_one, if_false] at e
  generalize hn : clamp .. = n at e
  --> n : ℤ
  --> hn : clamp 0 (E.nearRow t s a 0 0).nc (E.mask s a (E.nearRow t s a 0 0).nc (E.nearRow t s a 0 0).hatLog / 2 ^ 32) = n
  --> e : r = rowWord (E.mask s a (E.nearRow t s a 0 0).nc (E.nearRow t s a 0 0).hatLog) n ((E.nearRow t s a 0 (rowWord (E.mask s a (E.nearRow t s a 0 0).nc (E.nearRow t s a 0 0).hatLog) n 0)).total ((E.nearRow t s a 0 0).scale (clamp 0 a ((E.slot s).nG - 1))))
  generalize E.mask _ _ _ _ = m at e hn
  --> m : ℤ;  e : r = rowWord m n ((E.nearRow t s a 0 (rowWord m n 0)).total …)
  --> hn : clamp 0 (E.nearRow t s a 0 0).nc (m / 2 ^ 32) = n
  replace hn : 0 ≤ n ∧ n ≤ (E.slot s).nG := hn ▸ ⟨le_max_left .., max_le this.1.1.1 (min_le_left ..)⟩
  have p := rowWord_spec m (n := n) (t := 0) (by omega) (by simp)
  --> p : lo (rowWord m n 0) = lo m ∧ rowTop (rowWord m n 0) = n ∧ rowScale (rowWord m n 0) = 0
  have q := e ▸ rowWord_spec m (n := n) (by omega) (Row.total_mem _)
  --> q : lo r = lo m ∧ rowTop r = n ∧ rowScale r = (E.nearRow t s a 0 (rowWord m n 0)).total ((E.nearRow t s a 0 0).scale (clamp 0 a ((E.slot s).nG - 1)))
  refine ⟨by omega, fun k => le_of_eq_of_le (sum_congr (by rw [q.2.1]; exact congrArg (range ·.toNat) p.2.1.symm) fun b l => ?_)
    (Row.total_spec fun _ => ⟨q.2.2, k⟩)⟩
  --> k : rowScale r < 2 ^ 18;  b : ℕ;  l : b ∈ range (E.nearRow t s a 0 (rowWord m n 0)).top.toNat
  --> ⊢ ex ((E.nearRow E.heap s a y r).weight ↑b) = ex ((E.nearRow t s a 0 (rowWord m n 0)).weight ↑b)
  have : b < rowTop (rowWord m n 0) := Int.lt_toNat.1 (mem_range.1 l)
  simp only [Row.weight, nearRow, convRow, bit, p.1, q.1, h ((E.slot s).hat b) (by addr)]

theorem stat_eq (ha : 0 ≤ a ∧ a < (E.slot s).nF) {g : ℕ} (m : g < E.groups a) :
    E.heap ((E.slot s).raw (E.first a + g) 4) = E.statWord raw (fun g k => E.heap ((E.slot s).raw g k)) 4 (E.first a + g) := by
  have z := ok.slot hs
  --> z : (0 ≤ (E.slot s).nG ∧ (E.slot s).nG ≤ E.Zc) ∧ (0 ≤ (E.slot s).nF ∧ (E.slot s).nF ≤ E.Zc) ∧ ((E.slot s).gG = E.first (E.slot s).nG ∧ (E.slot s).gF = E.first (E.slot s).nF) ∧ E.g.last < E.pitch ∧ 0 ≤ (E.slot s).gG ∧ 0 ≤ (E.slot s).gF ∧ (E.slot s).pitch = E.pitch
  have := groups_spec ok.geo ⟨ha.1, ha.2, z.2.1.2⟩
  --> this : (0 < E.groups a ∧ E.groups a < 2 ^ 14) ∧ E.groups a = (E.g.size a + 3) / 4 ∧ E.first (a + 1) = E.first a + E.groups a ∧ 0 ≤ E.first a ∧ E.first (a + 1) ≤ E.first (E.slot s).nF ∧ (E.slot s).nF < 32 ∧ (E.slot s).nF ≤ E.g.last
  obtain ⟨t, e, h⟩ := (ok.cells hs).2.2.2.2.1 (E.first a + g) 4 (by omega)
  --> t : ℤ → ℤ
  --> e : E.heap ((E.slot s).raw (E.first a + ↑g) 4) = (fun x => E.rawCell x s (E.first a + ↑g) 4) t
  --> h : Agree t E.heap ((E.slot s).raw (E.first a + ↑g) 4)
  simp (disch := addr) only [e, rawCell, lt_irrefl, if_false, statWord, h _]

theorem raw_eq (hy : y ∈ E.g.zone a) (ha : a < (E.slot s).nF) (hr : E.rowOf E.heap s a = r) (hp : p = 4 * E.first a + E.g.idx a y) :
    E.heap ((E.slot s).raw (p / 4) (p % 4)) = (E.nearRow E.heap s a y r).loop (E.nearRow E.heap s a y r).offset := by
  have z := ok.slot hs
  --> z : (0 ≤ (E.slot s).nG ∧ (E.slot s).nG ≤ E.Zc) ∧ (0 ≤ (E.slot s).nF ∧ (E.slot s).nF ≤ E.Zc) ∧ ((E.slot s).gG = E.first (E.slot s).nG ∧ (E.slot s).gF = E.first (E.slot s).nF) ∧ E.g.last < E.pitch ∧ 0 ≤ (E.slot s).gG ∧ 0 ≤ (E.slot s).gF ∧ (E.slot s).pitch = E.pitch
  have := And.intro (groups_spec ok.geo ⟨hy.1.1, ha, z.2.1.2⟩) (And.intro hy.1 (ok.row_spec hs (y := y) hy.1.1 hr).1)
  --> this : ((0 < E.groups a ∧ E.groups a < 2 ^ 14) ∧ E.groups a = (E.g.size a + 3) / 4 ∧ E.first (a + 1) = E.first a + E.groups a ∧ 0 ≤ E.first a ∧ E.first (a + 1) ≤ E.first (E.slot s).nF ∧ (E.slot s).nF < 32 ∧ (E.slot s).nF ≤ E.g.last) ∧ (0 ≤ a ∧ a ≤ E.g.last) ∧ rowTop r ≤ (E.slot s).nG
  obtain ⟨i, j⟩ := ok.geo.pt_idx hy (by omega)
  --> i : 0 ≤ E.g.idx a y ∧ E.g.idx a y < E.g.size a;  j : E.g.pt a (E.g.idx a y) = y
  have P := point ok.geo (b := a) (by omega) (E.g.idx a y) p
  --> P : E.Point a (E.g.idx a y) p
  obtain ⟨t, e, h⟩ := (ok.cells hs).2.2.2.2.1 (p / 4) (p % 4) (by omega)
  --> t : ℤ → ℤ;  e : E.heap ((E.slot s).raw (p / 4) (p % 4)) = (fun x => E.rawCell x s (p / 4) (p % 4)) t
  --> h : Agree t E.heap ((E.slot s).raw (p / 4) (p % 4))
  obtain ⟨u, f, k⟩ := (ok.cells hs).2.2.2.1 a 1 (by omega)
  --> u : ℤ → ℤ;  f : E.heap ((E.slot s).row a 1) = (fun x => E.rowCell x s a 1) u
  --> k : Agree u E.heap ((E.slot s).row a 1)
  rw [rowOf, if_pos ha] at hr
  --> hr : E.heap ((E.slot s).row a 0) = r
  have c (s w) : centre (lo s) w = centre s w := by clear * -; simp only [centre, join, lanes, lo]; /-> ⊢ (w % 2 ^ 32 - s % 2 ^ 32 + 2 ^ 31) % 2 ^ 32 + 2 ^ 32 * ((hi w - s % 2 ^ 32 + 2 ^ 31) % 2 ^ 32) = (w % 2 ^ 32 - s + 2 ^ 31) % 2 ^ 32 + 2 ^ 32 * ((hi w - s + 2 ^ 31) % 2 ^ 32) -/ omega
  simp (disch := addr) only [e, rawCell, ↓if_pos, Int.mul_ediv_add_emod, rawEntry, P.pad, i.2.not_ge, if_false, ZC.seq, share_eq, P.zone,
    (P.pt i.2).1, j, h _, hr, f, rowCell, k _, Row.loop, c, Row.offset]
  clear e f
  refine congrArg₂ centre ?_ ?_ <;> refine sum_congr rfl fun b m => ?_ <;> replace m : b < rowTop r := Int.lt_toNat.1 (mem_range.1 m)
  --> b : ℕ;  m : ↑b < rowTop r
  --> ⊢ (if (E.nearRow u s a 0 r).mask ↑b = 0 then 0 else mult ((E.nearRow u s a 0 r).scale ↑b - (E.nearRow u s a 0 r).T)) = if (E.nearRow E.heap s a y r).mask ↑b = 0 then 0 else mult ((E.nearRow E.heap s a y r).scale ↑b - (E.nearRow E.heap s a y r).T)
  · simp only [nearRow, convRow, k ((E.slot s).hat b) (by addr)]
  --> b : ℕ;  m : ↑b < rowTop r  ⊢ (long)
  obtain ⟨Y, -, e⟩ := link_spec ok.geo (b := b) hy (by omega)
  --> Y : Geo.Rect
  --> e : Link.of (E.anyLink a y ↑b) = link (E.g.kmax a ↑b - E.g.far y) (E.g.rho a + E.g.far y) (E.g.rho ↑b) (E.groups ↑b) (E.first ↑b) Y (E.g.frame ↑b).o
  --> ⊢ (long)
  rw [anyLink_eq (by omega)] at e
  --> e : Link.of (E.nearLink a ↑b) = …  ⊢ (long)
  simp only [Row.whole, nearRow, convRow, h ((E.slot s).hat b) (by addr), e]
  rw [convTile_congr (H := fun g k => E.heap ((E.slot s).prod g k))] <;> have := groups_spec ok.geo (b := b) (n := (E.slot s).nG) (by omega)
  --> this : (0 < E.groups ↑b ∧ E.groups ↑b < 2 ^ 14) ∧ E.groups ↑b = (E.g.size ↑b + 3) / 4 ∧ E.first (↑b + 1) = E.first ↑b + E.groups ↑b ∧ 0 ≤ E.first ↑b ∧ E.first (↑b + 1) ≤ E.first (E.slot s).nG ∧ (E.slot s).nG < 32 ∧ (E.slot s).nG ≤ E.g.last
  --> ⊢ 0 < (link (E.g.kmax a ↑b - E.g.far y) (E.g.rho a + E.g.far y) (E.g.rho ↑b) (E.groups ↑b) (E.first ↑b) Y (E.g.frame ↑b).o).groups
  exacts [this.1.1, fun g k (_ : g < E.first b + E.groups b ∧ _) => h _ (by addr)]

theorem hdr_spec (ha : 0 ≤ a ∧ a ≤ E.g.last) (hr : E.rowOf E.heap s a = r) {h} (hh : toHdr (E.heap ((E.slot s).vec a)) = h) :
    ex (rowScale r - quiet + 256) + ∑ b ∈ range (E.g.last + 1).toNat, ex ((E.nearRow E.heap s a 0 r).bound b) ≤ 0.9991 * ex h.E ∧
    if a < (E.slot s).nF then h.U = lgAdd h.V (stretch h.V h.E) ∧ (h.V ≤ rowScale r ∧ rowScale r ≤ h.V + 6912) ∧
      peak (E.heap ((E.slot s).raw (E.first (a + 1) - 1) 4)) * ex (rowScale r) ≤ 2 ^ 20 * ex h.V else h.E = h.U := by
  have z := ok.slot hs
  --> z : (0 ≤ (E.slot s).nG ∧ (E.slot s).nG ≤ E.Zc) ∧ (0 ≤ (E.slot s).nF ∧ (E.slot s).nF ≤ E.Zc) ∧ ((E.slot s).gG = E.first (E.slot s).nG ∧ (E.slot s).gF = E.first (E.slot s).nF) ∧ E.g.last < E.pitch ∧ 0 ≤ (E.slot s).gG ∧ 0 ≤ (E.slot s).gF ∧ (E.slot s).pitch = E.pitch
  have l : h.E < _ := hh ▸ (toHdr_mem _ 0).2
  --> l : h.E < 2 ^ 16
  obtain ⟨t, e, k⟩ := (ok.cells hs).2.2.2.2.2.1 a ha
  --> t : ℤ → ℤ;  e : E.heap ((E.slot s).vec a) = (fun x => E.hdrCell x s a) t
  --> k : Agree t E.heap ((E.slot s).vec a)
  have o := overflows_spec ok.clean.2 hs ha
  --> o : bits (E.heap (E.place s / 32 + a)) 18 1 = 0
  rw [(slot_ok ok.geo ⟨hs.1, hs.2.trans ok.small.2⟩).vec] at o
  --> o : bits (E.heap ((E.slot s).vec a)) 18 1 = 0
  replace hr : E.rowOf t s a = r := (ite_congr rfl (fun _ => k _ (by addr)) fun _ => rfl).trans hr
  simp only [hdrCell, hr, if_neg ha.2.not_gt] at e
  generalize hn : @ite _ _ (_) (peak _) 0 = n at e
  --> n : ℤ;  hn : (if a < (E.slot s).nF then peak (t ((E.slot s).raw (E.first (a + 1) - 1) 4)) else 0) = n
  obtain p | p := lt_or_ge (2 ^ 20) n
  --> p : 2 ^ 20 < n
  · rw [e, if_pos p] at o; /-> o : bits (2 ^ 18) 18 1 = 0 -/ exact absurd o (by decide)
  --> p : n ≤ 2 ^ 20
  rw [e, if_neg p.not_gt] at o hh
  rw [toHdr_ofHdr o] at hh
  subst hh hn; clear e o
  --> p : (if a < (E.slot s).nF then peak (t ((E.slot s).raw (E.first (a + 1) - 1) 4)) else 0) ≤ 2 ^ 20
  --> ⊢ (long)
  have T : (E.nearRow t s a 0 r).T = rowScale r := by simp [nearRow, convRow]
  refine ⟨le_of_eq_of_le ?_ (Row.error_spec (l.trans (by simp))), ?_⟩ <;> rw [T] <;> clear l
  --> ⊢ … = ex (rowScale r - quiet + 256) + ∑ b ∈ range (E.nearRow t s a 0 r).Z.toNat, ex ((E.nearRow t s a 0 r).bound ↑b)
  · refine congrArg _ (sum_congr rfl fun b m => congrArg ex ?_)
    --> b : ℕ;  m : b ∈ range (E.nearRow t s a 0 r).Z.toNat
    --> ⊢ (E.nearRow E.heap s a 0 r).bound ↑b = (E.nearRow t s a 0 r).bound ↑b
    replace m : b < E.g.last + 1 := Int.lt_toNat.1 (mem_range.1 m)
    simp +contextual (disch := addr) only [nearRow, convRow, k ((E.slot s).col b) (by addr), k ((E.slot s).hat b)]
  by_cases c : a < (E.slot s).nF <;> simp only [c, if_true, if_false, true_and] at p ⊢
  --> c : a < (E.slot s).nF;  p : peak (t ((E.slot s).raw (E.first (a + 1) - 1) 4)) ≤ 2 ^ 20
  --> ⊢ (rowScale r + min (lg (peak (t …)) + max (E.spare s) 0 - 5120) 0 ≤ rowScale r ∧ rowScale r ≤ rowScale r + min (lg (peak (t ((E.slot s).raw (E.first (a + 1) - 1) 4))) + max (E.spare s) 0 - 5120) 0 + 6912) ∧ ↑(peak (E.heap ((E.slot s).raw (E.first (a + 1) - 1) 4))) * ex (rowScale r) ≤ 2 ^ 20 * ex (rowScale r + min (lg (peak (t ((E.slot s).raw (E.first (a + 1) - 1) 4))) + max (E.spare s) 0 - 5120) 0)
  rw [k _ (by have := groups_spec ok.geo ⟨ha.1, c, z.2.1.2⟩; addr)] at p ⊢
  --> p : peak (E.heap ((E.slot s).raw (E.first (a + 1) - 1) 4)) ≤ 2 ^ 20
  --> ⊢ (rowScale r + min (lg … + max (E.spare s) 0 - 5120) 0 ≤ rowScale r ∧ rowScale r ≤ rowScale r + min (lg (peak (E.heap …)) + max (E.spare s) 0 - 5120) 0 + 6912) ∧ ↑(peak (E.heap ((E.slot s).raw (E.first (a + 1) - 1) 4))) * ex (rowScale r) ≤ 2 ^ 20 * ex (rowScale r + min (lg (peak (E.heap ((E.slot s).raw (E.first (a + 1) - 1) 4))) + max (E.spare s) 0 - 5120) 0)
  generalize peak _ = n at p
  --> p : n ≤ 2 ^ 20
  --> ⊢ (rowScale r + min (lg n + max (E.spare s) 0 - 5120) 0 ≤ rowScale r ∧ rowScale r ≤ rowScale r + min (lg n + max (E.spare s) 0 - 5120) 0 + 6912) ∧ ↑n * ex (rowScale r) ≤ 2 ^ 20 * ex (rowScale r + min (lg n + max (E.spare s) 0 - 5120) 0)
  clear * - p
  refine ⟨by have := Geo.lg_lt n; omega, ?_⟩
  --> ⊢ ↑n * ex (rowScale r) ≤ 2 ^ 20 * ex (rowScale r + min (lg n + max (E.spare s) 0 - 5120) 0)
  rw [min_def]; split
  --> h✝ : lg n + max (E.spare s) 0 - 5120 ≤ 0
  --> ⊢ ↑n * ex (rowScale r) ≤ 2 ^ 20 * ex (rowScale r + (lg n + max (E.spare s) 0 - 5120))
  · grw [le_lg (n := n) (by omega), ← le_max_right, ex_add, ex_sub, show ex 5120 = _ from ex_bits 20, add_zero]; /-> ⊢ ex (lg n) * ex (rowScale r) ≤ 2 ^ 20 * (ex (rowScale r) * (ex (lg n) / 2 ^ 20)) -/ linarith
  --> h✝ : ¬lg n + max (E.spare s) 0 - 5120 ≤ 0  ⊢ ↑n * ex (rowScale r) ≤ 2 ^ 20 * ex (rowScale r + 0)
  · grw [p]; /-> ⊢ ↑(2 ^ 20) * ex (rowScale r) ≤ 2 ^ 20 * ex (rowScale r + 0) -/ norm_num

theorem entry_eq (ha : 0 ≤ a ∧ a < (E.slot s).nF) (hp : 0 ≤ i ∧ i < 4 * E.groups a ∧ p = 4 * E.first a + i) : E.heap ((E.slot s).vec (E.pitch + p)) =
    opWord (normal (rowScale (E.rowOf E.heap s a) - (toHdr (E.heap ((E.slot s).vec a))).V) (raw (E.heap ((E.slot s).raw (p / 4) (p % 4))))) := by
  have z := ok.slot hs
  --> z : (0 ≤ (E.slot s).nG ∧ (E.slot s).nG ≤ E.Zc) ∧ (0 ≤ (E.slot s).nF ∧ (E.slot s).nF ≤ E.Zc) ∧ ((E.slot s).gG = E.first (E.slot s).nG ∧ (E.slot s).gF = E.first (E.slot s).nF) ∧ E.g.last < E.pitch ∧ 0 ≤ (E.slot s).gG ∧ 0 ≤ (E.slot s).gF ∧ (E.slot s).pitch = E.pitch
  have := groups_spec ok.geo ⟨ha.1, ha.2, z.2.1.2⟩
  --> this : (0 < E.groups a ∧ E.groups a < 2 ^ 14) ∧ E.groups a = (E.g.size a + 3) / 4 ∧ E.first (a + 1) = E.first a + E.groups a ∧ 0 ≤ E.first a ∧ E.first (a + 1) ≤ E.first (E.slot s).nF ∧ (E.slot s).nF < 32 ∧ (E.slot s).nF ≤ E.g.last
  obtain ⟨t, e, h⟩ := (ok.cells hs).2.2.2.2.2.2 p (by omega)
  --> t : ℤ → ℤ;  e : E.heap ((E.slot s).vec (E.pitch + p)) = (fun x => E.entryCell x s p) t
  --> h : Agree t E.heap ((E.slot s).vec (E.pitch + p))
  simp (disch := addr) only [e, entryCell, (point ok.geo (by omega) i p hp).zone, h _, rowOf, if_pos]

end Ok

end Env

end DP.Eng

end
end

section -- Eng.Seg
/-! Sampling a sum by the position of one random word. -/

set_option autoImplicit false

noncomputable section

namespace DP.Eng
open Alg Finset Chance
open Line (lin_le)

/-- `act` turns codes into samples. -/
structure Ctx where
  act : ℤ → Rand → ℤ
  A : Set ℕ
  (t ρ : ℤ)
  n : ℝ
  big : 2 ^ 27 + 12 ≤ n
  act_valid (w : ℤ) (d : Rand) : act (valid w) d = valid w

variable {F G : Rand → ℤ → ℤ} {w : Rand → ℤ} {x y : D} {a b n : ℝ} {k l q t ρ : ℤ} {v : Dual ℤ}

theorem _root_.DP.Rep.valid (h : Rep q x t ρ n) : Rep (valid q) x t ρ n := by
  unfold Eng.valid; split
  --> h✝ : q < 2 ^ 30  ⊢ Rep 0 x t ρ n
  exacts [.fail h.1, h]

theorem quarter_spec (h : l ≤ 0) : (lin l / 4 : ℤ) ≤ 2 ^ 56 * ex l ∧ 2 ^ 56 * ex l ≤ (lin l / 4 : ℤ) + 1 := by
  have ⟨a, b⟩ : 4 * (lin l / 4) ≤ lin l ∧ lin l ≤ 4 * (lin l / 4) + 3 := by omega
  have ⟨_, _⟩ := lin_spec h
  --> left✝ : ↑(lin l) ≤ 2 ^ 58 * ex l;  right✝ : 2 ^ 58 * ex l ≤ ↑(lin l) + 1
  rify at a b; /-> a : 4 * ↑(lin l / 4) ≤ ↑(lin l);  b : ↑(lin l) ≤ 4 * ↑(lin l / 4) + 3 -/ constructor <;> linarith

theorem boost_err (h : |q| ≤ lin (-l)) (hl : l ≤ 44 * 256) : |boost l q - q * ex l| ≤ 6 := by
  obtain ⟨j, e⟩ := Int.eq_ofNat_of_zero_le (a := clamp 0 44 (l / 256)) (le_max_left ..)
  --> j : ℕ;  e : clamp 0 44 (l / 256) = ↑j
  simp only [boost, e]
  --> ⊢ |↑(unit (2 * scale (unit (q * ↑(pow44 (↑j).toNat))) (l - 256 * ↑j - 256))) - ↑q * ex l| ≤ 6
  rw [clamp] at e
  --> e : max 0 (min 44 (l / 256)) = ↑j
  rify at h
  --> h : |↑q| ≤ ↑(lin (-l))
  have b {k} (hk : k ≤ l ∨ k = 0) : |q * ex k| ≤ 2 ^ 58 := by
    grw [abs_mul, h, abs_ex]
    --> ⊢ ↑(lin (-l)) * ex k ≤ 2 ^ 58
    obtain hk | rfl := hk
    --> hk : k ≤ l
    · grw [lin_le, hk]; /-> ⊢ 2 ^ 58 * ex (-l) * ex l ≤ 2 ^ 58 -/ simp [ex_neg]
    --> ⊢ ↑(lin (-l)) * ex 0 ≤ 2 ^ 58
    · grw [lin_le_unit]; /-> ⊢ ↑(2 ^ 58) * ex 0 ≤ 2 ^ 58 -/ norm_num
  have s := scale_err (q * pow44 j) (l := l - 256 * j - 256) (by omega)
  --> s : |↑(scale (q * ↑(pow44 j)) (l - 256 * ↑j - 256)) - ↑(unit (q * ↑(pow44 j))) * ex (l - 256 * ↑j - 256)| ≤ 3
  have u := unit_eq (w := q * pow44 j) (by have := @b (256 * j) (by omega); rw [ex_bits] at this; /-> this : |↑q * 2 ^ j| ≤ 2 ^ 58  ⊢ |q * ↑(pow44 j)| ≤ 2 ^ 58 -/ exact_mod_cast this)
  --> u : unit (q * ↑(pow44 j)) = q * ↑(pow44 j)
  rw [u, show _ * ex _ = q * ex l / 2 by simp [ex_sub, ex_bits, pow44, show ex 256 = 2 by simp [ex]]; field] at s
  --> s : |↑(scale (q * ↑(pow44 j)) (l - 256 * ↑j - 256)) - ↑q * ex l / 2| ≤ 3
  grw [unit_err _ (b (by simp)), Int.toNat_natCast, u]
  --> ⊢ |↑(2 * scale (q * ↑(pow44 j)) (l - 256 * ↑j - 256)) - ↑q * ex l| ≤ 6
  push_cast; /-> ⊢ |2 * ↑(scale (q * ↑(pow44 j)) (l - 256 * ↑j - 256)) - ↑q * ex l| ≤ 6 -/ exact abs_le.2 ⟨by linarith [neg_le_of_abs_le s], by linarith [le_of_abs_le s]⟩

theorem emit_rep (h : emit v (t - l) ≠ 0) : ∃ w, emit v (t - l) = valid w ∧ Rep w (val t ρ v) l ρ (12 + 2 ^ 27) := by
  obtain ⟨⟨a, b⟩, -⟩ := ite_ne_right_iff.1 h
  --> a : |v.a| + |v.b| ≤ lin (-(t - l));  b : t - l ≤ 44 * 256
  refine ⟨_, if_pos ⟨a, b⟩, Apx.rep ⟨?_, ?_⟩⟩
  --> ⊢ nrm ρ ((val t ρ) v) ≤ ex l
  · rify at a; grw [nrm_val, a, lin_le]; /-> a : |↑v.a| + |↑v.b| ≤ ↑(lin (-(t - l)))  ⊢ 2 ^ 58 * ex (-(t - l)) / 2 ^ 58 * ex t ≤ ex l -/ simp [ex_sub]
  --> ⊢ nrm ρ ((val l ρ) (both (boost (t - l)) v) - (val t ρ) v) ≤ eps 12 * ex l
  · grw [← le_eps, nrm_parts (ex l / 2 ^ 58) (boost_err (q := v.a) (by grind) b) (boost_err (q := v.b) (by grind) b) (by dual_field [])]
    --> ⊢ ex l / 2 ^ 58 * (6 + 6) ≤ 12 / 2 ^ 58 * ex l
    linarith

namespace Ctx
variable (c : Ctx)

def Gives (w : Rand → ℤ) (x : D) (l : ℤ) : Prop := Unb c.A (fun d => c.act (w d) d) x l c.ρ c.n

def Run (F : Rand → ℤ → ℤ) (x : D) (N : ℕ) : Prop :=
  ∃ f : ℕ → D, (∀ r < N, c.Gives (F · r) (f r) c.t) ∧ ∑ r ∈ range N, f r = (2 ^ 56 : ℝ) • x

/-- Any `len` or more positions are enough for `F` to sample `x`. -/
def Seg (F : Rand → ℤ → ℤ) (x : D) (len : ℝ) : Prop := 0 ≤ len ∧ ∀ N : ℕ, len ≤ N → N ≤ 2 ^ 56 → c.Run F x N

variable {c}

theorem gives (h : Unb c.A w x l c.ρ c.n) : c.Gives (fun d => valid (w d)) x l :=
  h.map 0 1 fun _ _ h => by simpa [act_valid] using h.valid

namespace Seg

theorem mono (h : c.Seg F x a) (e : a ≤ b := by linarith) (hx : x = y := by simp) : c.Seg F y b :=
  hx ▸ ⟨h.1.trans e, fun N k => h.2 N (e.trans k)⟩

theorem zero : c.Seg (fun _ _ => wZero) 0 0 :=
  ⟨le_rfl, fun _ _ _ => ⟨0, fun _ _ => (by decide +kernel : valid wZero = wZero) ▸ gives (Rep.zero (by linarith [c.big])).unb, by simp⟩⟩

theorem fail (h : 2 ^ 56 * nrm c.ρ x ≤ a * ex c.t) (p : 0 < a) : c.Seg (fun _ _ => 0) x a := by
  refine ⟨p.le, fun N k _ => ?_⟩
  --> N : ℕ;  k : a ≤ ↑N;  x✝ : N ≤ 2 ^ 56  ⊢ c.Run (fun x x_1 => 0) x N
  have := p.trans_le k
  --> this : 0 < ↑N
  refine ⟨fun _ => (2 ^ 56 / N : ℝ) • x, fun _ _ => gives (w := 0) (Rep.fail ?_).unb, ?_⟩
  --> x✝ : x✝¹ < N  ⊢ nrm c.ρ ((fun x_1 => (2 ^ 56 / ↑N) • x) x✝¹) ≤ ex c.t
  · rw [nrm_smul, abs_of_pos (by positivity)]; field_simp; /-> ⊢ 2 ^ 56 * nrm c.ρ x ≤ ↑N * ex c.t -/ grw [h, k]
  --> ⊢ ∑ r ∈ range N, (fun x_1 => (2 ^ 56 / ↑N) • x) r = 2 ^ 56 • x
  · rw [← sum_smul]; congr; simp; /-> ⊢ ↑N * (2 ^ 56 / ↑N) = 2 ^ 56 -/ field

theorem cons (h : q ≤ 2 ^ 56 → c.Run F x q.toNat) (k : c.Seg G y a) (hq : 0 ≤ q) :
    c.Seg (fun d r => if r < q then F d r else G d (r - q)) (x + y) (q + a) := by
  lift q to ℕ using hq
  --> q : ℕ;  h : ↑q ≤ 2 ^ 56 → c.Run F x (↑q).toNat
  --> ⊢ c.Seg (fun d r => if r < ↑q then F d r else G d (r - ↑q)) (x + y) (↑↑q + a)
  refine ⟨by have := k.1; positivity, fun N a b => ?_⟩
  --> k : c.Seg G y a✝;  N : ℕ;  a : ↑↑q + a✝ ≤ ↑N;  b : N ≤ 2 ^ 56
  --> ⊢ c.Run (fun d r => if r < ↑q then F d r else G d (r - ↑q)) (x + y) N
  obtain ⟨N, rfl⟩ := Nat.exists_eq_add_of_le (m := q) (n := N) (by rify at a ⊢; /-> a : ↑q + a✝ ≤ ↑N  ⊢ ↑q ≤ ↑N -/ linarith [k.1])
  --> a : ↑↑q + a✝ ≤ ↑(q + N);  b : q + N ≤ 2 ^ 56
  --> ⊢ c.Run (fun d r => if r < ↑q then F d r else G d (r - ↑q)) (x + y) (q + N)
  obtain ⟨f, f1, f2⟩ := h (by omega)
  --> f : ℕ → D;  f1 : ∀ r < (↑q).toNat, c.Gives (fun x => F x ↑r) (f r) c.t
  --> f2 : ∑ r ∈ range (↑q).toNat, f r = 2 ^ 56 • x
  obtain ⟨g, g1, g2⟩ := k.2 N (by simpa using a) (by omega)
  --> g : ℕ → D;  g1 : ∀ r < N, c.Gives (fun x => G x ↑r) (g r) c.t;  g2 : ∑ r ∈ range N, g r = 2 ^ 56 • y
  refine ⟨fun r => if r < q then f r else g (r - q), fun r _ => ?_, ?_⟩
  --> r : ℕ;  x✝ : r < q + N
  --> ⊢ c.Gives (fun x => … x ↑r) ((fun r => if r < q then f r else g (r - q)) r) c.t
  · simp only [Nat.cast_lt]; split_ifs with e
    --> e : r < q  ⊢ c.Gives (fun x => F x ↑r) (f r) c.t
    exacts [f1 r e, Int.natCast_sub (not_lt.1 e) ▸ g1 _ (by omega)]
  --> ⊢ ∑ r ∈ range (q + N), (fun r => if r < q then f r else g (r - q)) r = 2 ^ 56 • (x + y)
  · rw [sum_range_add, smul_add, ← f2, ← g2, sum_ite_of_true (by simp)]; /-> ⊢ (∑ x ∈ range q, f x + ∑ x ∈ range N, if q + x < q then f (q + x) else g (q + x - q)) = ∑ r ∈ range (↑q).toNat, f r + ∑ r ∈ range N, g r -/ simp

theorem append (h : c.Seg F x a) (k : c.Seg G y b) (e : a ≤ q) :
    c.Seg (fun d r => if r < q then F d r else G d (r - q)) (x + y) (q + b) :=
  cons (fun _ => h.2 _ (e.trans (by norm_cast; omega)) (by omega)) k (mod_cast h.1.trans e)

theorem wlog (e : 2 ^ 56 * ex l ≤ a) (h : l ≤ 0 → c.Seg F x a) : c.Seg F x a :=
  ⟨le_trans (by positivity) e, fun N a b => (h (ex_le_one.1 (by rify at b; linarith))).2 N a b⟩

theorem item (h : c.Gives w x l) (k : c.Seg G y a) :
    c.Seg (fun d => item (l - c.t) (w d) (G d)) (x + y) (2 ^ 56 * ex (l - c.t) + 1 + a) := by
  refine wlog (l := l - c.t) (by linarith [k.1]) fun le => ?_
  --> le : l - c.t ≤ 0
  have s := quarter_spec le
  --> s : ↑(lin (l - c.t) / 4) ≤ 2 ^ 56 * ex (l - c.t) ∧ 2 ^ 56 * ex (l - c.t) ≤ ↑(lin (l - c.t) / 4) + 1
  obtain ⟨q, e⟩ := Int.eq_ofNat_of_zero_le (Int.ediv_nonneg (lin_nonneg (l - c.t)) zero_le_four)
  --> q : ℕ;  e : lin (l - c.t) / 4 = ↑q
  rw [e, Int.cast_natCast] at s
  --> s : ↑q ≤ 2 ^ 56 * ex (l - c.t) ∧ 2 ^ 56 * ex (l - c.t) ≤ ↑q + 1
  have u := h.shift c.t
  --> u : Unb c.A (fun d => c.act (w d) d) (ex (c.t - l) • x) c.t c.ρ c.n
  have r {w x} (q : ℕ) (h : c.Gives w x c.t) (_ : (q : ℤ) ≤ 2 ^ 56) : c.Run (fun d _ => w d) ((q / 2 ^ 56 : ℝ) • x) (q : ℤ).toNat :=
    ⟨fun _ => x, fun _ _ => h, by rw [smul_smul, mul_div_cancel₀ _ (by simp), Nat.cast_smul_eq_nsmul]; /-> h✝ : c.Gives w✝ x✝¹ l;  s : ↑q✝ ≤ 2 ^ 56 * ex (l - c.t) ∧ 2 ^ 56 * ex (l - c.t) ≤ ↑q✝ + 1;  e : lin (l - c.t) / 4 = ↑q✝;  u : Unb c.A (fun d => c.act (w✝ d) d) (ex (c.t - l) • x✝¹) c.t c.ρ c.n;  h : c.Gives w x c.t;  x✝ : ↑q ≤ 2 ^ 56  ⊢ ∑ r ∈ range (↑q).toNat, (fun x_1 => x) r = q • x -/ simp⟩
  --> r : ∀ {w : Rand → ℤ} {x : D} (q : ℕ), c.Gives w x c.t → ↑q ≤ 2 ^ 56 → c.Run (fun d x => w d) ((↑q / 2 ^ 56) • x) (↑q).toNat
  have f : c.Gives (fun _ => 0) ((2 ^ 56 * ex (l - c.t) - q) • ex (c.t - l) • x) c.t := gives (w := 0) <| Rep.unb <| .fail <| by
    --> ⊢ nrm c.ρ ((2 ^ 56 * ex (l - c.t) - ↑q) • ex (c.t - l) • x) ≤ ex c.t
    grw [nrm_smul, u.le]; /-> ⊢ |2 ^ 56 * ex (l - c.t) - ↑q| * ex c.t ≤ ex c.t -/ exact mul_le_of_le_one_left (by simp) (abs_le.2 ⟨by linarith [s.1], by linarith [s.2]⟩)
  --> f : c.Gives (fun x => 0) ((2 ^ 56 * ex (l - c.t) - ↑q) • ex (c.t - l) • x) c.t
  convert (cons (r q u) (cons (r 1 f) k (by simp)) (by simp)).mono (y := x + y) (b := 2 ^ 56 * ex (l - c.t) + 1 + a)
    (by push_cast; linarith [s.1]) (by dual_field []) using 3
  --> x✝¹ : Rand
  --> ⊢ Eng.item (l - c.t) (w x✝¹) (G x✝¹) x✝ = if x✝ < ↑q then w x✝¹ else if x✝ - ↑q < ↑1 then 0 else G x✝¹ (x✝ - ↑q - ↑1)
  simp [Eng.item, e, sub_lt_iff_lt_add']

theorem split (h : Unb c.A w (x - val t c.ρ v) k c.ρ c.n) (hx : 2 ^ 56 * nrm c.ρ x ≤ a * ex c.t) (e : 2 ^ 56 * ex (l - c.t) + 2 ≤ a) :
    c.Seg (fun d r => split v t l k (w d) c.t r) x a := by
  simp only [Eng.split]
  --> ⊢ c.Seg (fun d r => if emit v (t - (l - 2 * gain (l - k) - 1)) = 0 ∨ l < lgAdd (l - 2 * gain (l - k) - 1) k then 0 else Eng.item (l - 2 * gain (l - k) - 1 - c.t) (emit v (t - (l - 2 * gain (l - k) - 1))) (Eng.item (k - c.t) (valid (w d)) fun x => wZero) r) x a
  generalize l - _ - 1 = s
  --> s : ℤ
  --> ⊢ c.Seg (fun d r => if emit v (t - s) = 0 ∨ l < lgAdd s k then 0 else Eng.item (s - c.t) (emit v (t - s)) … r) x a
  split_ifs with p
  --> p : emit v (t - s) = 0 ∨ l < lgAdd s k  ⊢ c.Seg (fun d r => 0) x a
  · exact fail hx (lt_of_lt_of_le (by positivity) e)
  --> p : ¬(emit v (t - s) = 0 ∨ l < lgAdd s k)
  --> ⊢ c.Seg (fun d r => Eng.item (s - c.t) (emit v (t - s)) (Eng.item (k - c.t) (valid (w d)) fun x => wZero) r) x a
  obtain ⟨u, a, b⟩ := emit_rep (ρ := c.ρ) (not_or.1 p).1
  --> hx : 2 ^ 56 * nrm c.ρ x ≤ a✝ * ex c.t;  e : 2 ^ 56 * ex (l - c.t) + 2 ≤ a✝;  u : ℤ
  --> a : emit v (t - s) = valid u;  b : Rep u ((val t c.ρ) v) s c.ρ (12 + 2 ^ 27)  ⊢ c.Seg … x a✝
  refine a ▸ (item (gives (b.mono (by linarith [c.big])).unb) (item (gives h) zero)).mono ?_
  --> ⊢ 2 ^ 56 * ex (s - c.t) + 1 + (2 ^ 56 * ex (k - c.t) + 1 + 0) ≤ a✝
  grw [← e, ← show lgAdd s k ≤ l by omega, ex_sub (lgAdd ..), ← le_lgAdd, ex_sub, ex_sub]; apply le_of_eq; /-> ⊢ 2 ^ 56 * (ex s / ex c.t) + 1 + (2 ^ 56 * (ex k / ex c.t) + 1 + 0) = 2 ^ 56 * ((ex s + ex k) / ex c.t) + 2 -/ ring

theorem pickTerm {l code : ℕ → ℤ} {S : ℕ → D} (hq : q ≤ 3) (h : ∀ e : ℕ, e < q → c.Gives (fun _ => code e) (S e) (l e)) :
    c.Seg (fun _ => pickTerm q l code c.t (fun _ => wZero) 3) (∑ e ∈ range q.toNat, S e) (2 ^ 56 * ((∑ e ∈ range q.toNat, ex (l e)) / ex c.t) + 3) := by
  let P (F : ℤ → ℤ) (s : Finset ℕ) := c.Seg (fun _ => F) (∑ e ∈ s, S e) (∑ e ∈ s, (2 ^ 56 * ex (l e - c.t) + 1))
  have stop {k : ℕ} (h : q ≤ k) : P (fun _ => wZero) (Ico k q.toNat) := by rw [Ico_eq_empty (by omega)]; /-> ⊢ P (fun x => wZero) ∅ -/ exact zero
  --> stop : ∀ {k : ℕ}, q ≤ ↑k → P (fun x => wZero) (Ico k q.toNat)
  have (k rest) (p : P rest (Ico k q.toNat)) : P (Eng.pickTerm q l code c.t rest k) (range q.toNat) := by
    induction k generalizing rest with
    --> p : P rest (Ico 0 q.toNat)  ⊢ P (Eng.pickTerm q l code c.t rest 0) (range q.toNat)
    | zero => rwa [range_eq_Ico]
    | succ k ih =>
      --> ih : ∀ (rest : ℤ → ℤ), P rest (Ico k q.toNat) → P (Eng.pickTerm q l code c.t rest k) (range q.toNat)
      --> p : P rest (Ico (k + 1) q.toNat)  ⊢ P (Eng.pickTerm q l code c.t rest (k + 1)) (range q.toNat)
      refine ih _ ?_
      --> ⊢ P (fun r => if ↑k < q then Eng.item (l k - c.t) (code k) rest r else wZero) (Ico k q.toNat)
      split_ifs with e
      --> e : ↑k < q  ⊢ P (fun r => Eng.item (l k - c.t) (code k) rest r) (Ico k q.toNat)
      · simp only [P, sum_eq_sum_Ico_succ_bot (Int.lt_toNat.2 e)]; /-> ⊢ c.Seg (fun x r => …) (S k + ∑ e ∈ Ico (k + 1) q.toNat, S e) (2 ^ 56 * ex (l k - c.t) + 1 + ∑ k ∈ Ico (k + 1) q.toNat, (2 ^ 56 * ex (l k - c.t) + 1)) -/ exact item (h k e) p
      --> e : ¬↑k < q  ⊢ P (fun r => wZero) (Ico k q.toNat)
      · exact stop (not_lt.1 e)
  exact mono (this 3 _ (stop hq)) (by simp [sum_add_distrib, ex_sub, ← mul_sum, ← sum_div, hq]) rfl

theorem unb {A : Set ℕ} (h : c.Seg F x a) (j : ℕ) (e : a ≤ 2 ^ 56) (hA : c.A ⊆ A \ {j}) (hj : j ∈ A := by slot_tac) :
    Unb A (fun d => c.act (F d (word d j)) d) x c.t c.ρ c.n :=
  have ⟨f, a, b⟩ := h.2 (2 ^ 56) (mod_cast e) le_rfl
  .randint (N := 2 ^ 56) (j := j) f (fun r m => Unb.mono (a r m) le_rfl hA) (by rw [b]; /-> ⊢ 2 ^ 56 • x = ↑(2 ^ 56) • x -/ norm_num)

end Seg

end Ctx

theorem iterate_eq (f : ℤ → ℤ) (k : ℕ) (w : ℤ) : iterate f k w = (fun w => if w < 2 ^ 62 then f w else w)^[k] w := by
  induction k generalizing w with
  --> ⊢ iterate f 0 w = (fun w => if w < 2 ^ 62 then f w else w)^[0] w
  | zero => rfl
  | succ k ih =>
    --> ih : ∀ (w : ℤ), iterate f k w = (fun w => if w < 2 ^ 62 then f w else w)^[k] w
    --> ⊢ iterate f (k + 1) w = (fun w => if w < 2 ^ 62 then f w else w)^[k + 1] w
    rw [iterate]; split_ifs with h
    --> h : w < 2 ^ 62  ⊢ iterate f k (f w) = (fun w => if w < 2 ^ 62 then f w else w)^[k + 1] w
    exacts [by rw [ih, Function.iterate_succ_apply, if_pos h], (Function.iterate_fixed (by exact if_neg h) _).symm]

theorem iterate_mul (f : ℤ → ℤ) (j k : ℕ) (w : ℤ) : iterate (iterate f (j + 1)) k w = iterate f ((j + 1) * k) w := by
  rw [iterate_eq, iterate_eq f _ w, Function.iterate_mul]; congr; ext w
  --> ⊢ (if w < 2 ^ 62 then iterate f (j + 1) w else w) = (fun w => if w < 2 ^ 62 then f w else w)^[j + 1] w
  rw [← iterate_eq, iterate]; /-> ⊢ (if w < 2 ^ 62 then if w < 2 ^ 62 then iterate f j (f w) else w else w) = if w < 2 ^ 62 then iterate f j (f w) else w -/ split <;> rfl

theorem Ctx.Seg.congr {c : Ctx} (h : c.Seg F x a) (e : ∀ d r, 0 ≤ r ∧ r < 2 ^ 56 → G d r = F d r) : c.Seg G x a :=
  ⟨h.1, fun N p q => (h.2 N p q).imp fun f => .imp_left fun h r m => by simpa only [e _ r (by omega)] using h r m⟩

theorem Ctx.Seg.scan {c : Ctx} {n : ℤ} {l : ℤ → ℤ} {x : ℤ → D} {F : Rand → ℤ → ℤ → ℤ} (hn : 0 < n ∧ n ≤ 64)
    (h : ∀ b : ℕ, b < n → c.Seg (F · b) (x b) (2 ^ 56 * ex (l b - c.t) + 8)) :
    c.Seg (fun d r => scan n l c.t r (F d)) (∑ b ∈ range n.toNat, x b) (4098 * 2 ^ 44 * (∑ b ∈ range n.toNat, ex (l b)) / ex c.t + 270000) := by
  obtain ⟨f, hf⟩ : ∃ f, scanStep n (fun b => up (l b - c.t) + 8) = f := ⟨_, rfl⟩
  let G (k : ℕ) (b : ℤ) (d r) := F d (iterate f k (64 * r + b) % 64) (iterate f k (64 * r + b) / 64 % 2 ^ 56)
  have step (k) (b : ℕ) (m : b < n) (d) (r : ℤ) (_ : 0 ≤ r ∧ r < 2 ^ 56) : G (k + 1) b d r =
      if n ≤ b + 1 ∨ r < up (l b - c.t) + 8 then F d b r else G k (b + 1) d (r - (up (l b - c.t) + 8)) := by
    have e := congrFun hf (64 * r + b)
    --> e : scanStep n (fun b => up (l b - c.t) + 8) (64 * r + ↑b) = f (64 * r + ↑b)
    rw [scanStep, show _ % 64 = (b : ℤ) by omega, show _ / 64 = (r : ℤ) by omega] at e
    --> e : (if n ≤ ↑b + 1 ∨ r < up (l ↑b - c.t) + 8 then 64 * r + ↑b + 2 ^ 62 else 64 * (r - (up (l ↑b - c.t) + 8)) + (↑b + 1)) = f (64 * r + ↑b)
    simp only [G]; rw [iterate, if_pos (by omega), ← e]; clear e
    split
    --> h✝ : n ≤ ↑b + 1 ∨ r < up (l ↑b - c.t) + 8
    --> ⊢ F d (iterate f k (64 * r + ↑b + 2 ^ 62) % 64) (iterate f k (64 * r + ↑b + 2 ^ 62) / 64 % 2 ^ 56) = F d (↑b) r
    · rw [iterate_eq, Function.iterate_fixed (by exact if_neg (by omega))]; /-> ⊢ F d ((64 * r + ↑b + 2 ^ 62) % 64) ((64 * r + ↑b + 2 ^ 62) / 64 % 2 ^ 56) = F d (↑b) r -/ congr 1 <;> omega
    --> h✝ : ¬(n ≤ ↑b + 1 ∨ r < up (l ↑b - c.t) + 8)
    --> ⊢ F d (iterate f k (64 * (r - (up (l ↑b - c.t) + 8)) + (↑b + 1)) % 64) (iterate f k (64 * (r - (up (l ↑b - c.t) + 8)) + (↑b + 1)) / 64 % 2 ^ 56) = F d (iterate f k (64 * (r - (up (l ↑b - c.t) + 8)) + (↑b + 1)) % 64) (iterate f k (64 * (r - (up (l ↑b - c.t) + 8)) + (↑b + 1)) / 64 % 2 ^ 56)
    · rfl
  have (k b : ℕ) (m : b < n) (e : n ≤ b + k) : c.Seg (G k b) (∑ i ∈ Ico b n.toNat, x i)
      (∑ i ∈ Ico b n.toNat, (4098 * 2 ^ 44 * ex (l i - c.t) + 4106)) := by
    induction k generalizing b with
    --> e : n ≤ ↑b + ↑0
    --> ⊢ c.Seg (G 0 ↑b) (∑ i ∈ Ico b n.toNat, x ↑i) (∑ i ∈ Ico b n.toNat, (4098 * 2 ^ 44 * ex (l ↑i - c.t) + 4106))
    | zero => omega
    | succ k ih =>
      --> ih : ∀ (b : ℕ), ↑b < n → n ≤ ↑b + ↑k → c.Seg (G k ↑b) (∑ i ∈ Ico b n.toNat, x ↑i) (∑ i ∈ Ico b n.toNat, (4098 * 2 ^ 44 * ex (l ↑i - c.t) + 4106))
      --> e : n ≤ ↑b + ↑(k + 1)  ⊢ c.Seg (G (k + 1) ↑b) (∑ i ∈ Ico b n.toNat, x ↑i) …
      refine congr ?_ (step k b m)
      --> ⊢ c.Seg (fun d r => if n ≤ ↑b + 1 ∨ r < up (l ↑b - c.t) + 8 then F d (↑b) r else G k (↑b + 1) d (r - (up (l ↑b - c.t) + 8))) (∑ i ∈ Ico b n.toNat, x ↑i) …
      by_cases z : n ≤ b + 1 <;> simp only [z, true_or, false_or, if_true, sum_eq_sum_Ico_succ_bot (Int.lt_toNat.2 m)]
      --> z : n ≤ ↑b + 1
      --> ⊢ c.Seg (fun d r => F d (↑b) r) (x ↑b + ∑ i ∈ Ico (b + 1) n.toNat, x ↑i) (4098 * 2 ^ 44 * ex (l ↑b - c.t) + 4106 + ∑ i ∈ Ico (b + 1) n.toNat, …)
      · rw [Ico_eq_empty (by omega)]; /-> ⊢ c.Seg (fun d r => F d (↑b) r) (x ↑b + ∑ i ∈ ∅, x ↑i) (… + ∑ i ∈ ∅, …) -/ exact (h b m).mono (by simp; /-> ⊢ 2 ^ 56 * ex (l ↑b - c.t) + 8 ≤ 4098 * 2 ^ 44 * ex (l ↑b - c.t) + 4106 -/ linarith [ex_pos (l b - c.t)])
      --> z : ¬n ≤ ↑b + 1
      --> ⊢ c.Seg (fun d r => if r < up (l ↑b - c.t) + 8 then F d (↑b) r else …) (x ↑b + ∑ i ∈ Ico (b + 1) n.toNat, x ↑i) (4098 * 2 ^ 44 * ex (l ↑b - c.t) + 4106 + ∑ i ∈ Ico (b + 1) n.toNat, …)
      specialize ih (b + 1) (by omega) (by omega)
      --> ih : c.Seg (G k ↑(b + 1)) (∑ i ∈ Ico (b + 1) n.toNat, x ↑i) (∑ i ∈ Ico (b + 1) n.toNat, …)
      exact wlog (l := l b - c.t) (by linarith [ih.1, ex_pos (l b - c.t)]) fun le =>
        ((h b m).append ih (by grw [le_up le]; simp)).mono (by push_cast; /-> le : l ↑b - c.t ≤ 0  ⊢ ↑(up (l ↑b - c.t)) + 8 + … ≤ 4098 * 2 ^ 44 * ex (l ↑b - c.t) + 4106 + ∑ i ∈ Ico (b + 1) n.toNat, (4098 * 2 ^ 44 * ex (l ↑i - c.t) + 4106) -/ linarith [up_le (l b - c.t)])
  refine ((this 64 0 hn.1 hn.2).congr fun d r _ => ?_).mono ?_
  --> d : Rand;  r : ℤ;  x✝ : 0 ≤ r ∧ r < 2 ^ 56  ⊢ Eng.scan n l c.t r (F d) = G 64 (↑0) d r
  · delta Eng.scan ZC.share; /-> ⊢ (have step := fun pos => scanStep n (fun b => up (l b - c.t) + 8) pos; have w := iterate (fun pos => iterate step 8 pos) 8 (64 * r); F d (w % 64) (w / 64 % 2 ^ 56)) = G 64 (↑0) d r -/ simp [G, iterate_mul, hf]
  --> ⊢ ∑ i ∈ Ico 0 n.toNat, (4098 * 2 ^ 44 * ex (l ↑i - c.t) + 4106) ≤ … + 270000
  · simp only [← range_eq_Ico, sum_add_distrib, ← mul_sum, ex_sub, ← sum_div, mul_div_assoc]; gcongr; simp; norm_cast; /-> ⊢ n.toNat * 4106 ≤ 270000 -/ omega

theorem unb_probe {N : ℤ} {f : ℤ → Dual ℤ × ℤ} (x : ℤ → D) (hN : 0 < N ∧ N < 2 ^ 14)
    (h : ∀ g : ℕ, g < N → N * nrm ρ (x g) ≤ ex l ∧ ((f g).2 < 2 ^ 40 → nrm ρ (val t ρ (f g).1 - x g) ≤ (f g).2 / 2 ^ 58 * ex t)) :
    Unb (.Iio 3) (probe N l t f) (∑ g ∈ range N.toNat, x g) l ρ (2 ^ 27 + 12) := by
  lift N to ℕ using hN.1.le
  --> N : ℕ;  hN : 0 < ↑N ∧ ↑N < 2 ^ 14;  h : ∀ (g : ℕ), ↑g < ↑N → ↑↑N * nrm ρ (x ↑g) ≤ ex l ∧ …
  --> ⊢ Unb (Set.Iio 3) (probe (↑N) l t f) (∑ g ∈ range (↑N).toNat, x ↑g) l ρ (2 ^ 27 + 12)
  obtain ⟨j, e⟩ := Int.eq_ofNat_of_zero_le (a := clamp 0 14 ((lg N + 255) / 256)) (le_max_left ..)
  --> j : ℕ;  e : clamp 0 14 ((lg ↑N + 255) / 256) = ↑j
  unfold probe estimate; simp only [e]; rw [clamp] at e
  --> e : max 0 (min 14 ((lg ↑N + 255) / 256)) = ↑j  ⊢ (long)
  obtain ⟨i, hi⟩ := Int.eq_ofNat_of_zero_le (a := 58 - j) (by omega)
  --> i : ℕ;  hi : 58 - ↑j = ↑i  ⊢ (long)
  have le : (N : ℝ) ≤ 2 ^ j := by
    obtain rfl | _ := eq_or_ne j 14
    --> e : max 0 (min 14 ((lg ↑N + 255) / 256)) = ↑14;  hi : 58 - ↑14 = ↑i  ⊢ ↑N ≤ 2 ^ 14
    · norm_cast; /-> ⊢ N ≤ 2 ^ 14 -/ omega
    --> h✝ : j ≠ 14
    · grw [← Int.cast_natCast, le_lg (by omega), ← ex_bits]; /-> ⊢ ex (lg ↑N) ≤ ex (256 * ↑j) -/ exact ex_mono (by omega)
  have p : (2 : ℝ) ^ 58 = 2 ^ j * 2 ^ i := by rw [← pow_add]; congr 1; /-> ⊢ 58 = j + i -/ omega
  have a : Apx ⟨unit (N * pow2 (58 - j : ℤ).toNat), 0⟩ (Dual.const N) (256 * j) ρ 0 :=
    ⟨by rwa [nrm_const, ex_bits, Nat.abs_cast], by
      --> ⊢ nrm ρ ((val (256 * ↑j) ρ) { a := unit (↑N * ↑(pow2 (58 - ↑j).toNat)), b := 0 } - Dual.const ↑N) ≤ eps 0 * ex (256 * ↑j)
      rw [unit_eq (by rw [← Int.cast_le (R := ℝ), Int.cast_pow]; simpa [hi, pow2, p]), sub_eq_zero.2 (by ext <;> simp [hi, pow2, p, ex_bits, -map_natCast]; field)]; /-> ⊢ nrm ρ 0 ≤ eps 0 * ex (256 * ↑j) -/ simp⟩
  generalize Dual.mk _ (0 : ℤ) = v at a
  --> v : Dual ℤ;  a : Apx v (Dual.const ↑N) (256 * ↑j) ρ 0
  --> ⊢ Unb (Set.Iio 3) (fun d => if (f ↑(randint d.d (child d.j 1) (↑N).toNat)).2 < 0 ∨ 2 ^ 40 ≤ (f ↑(randint d.d (child d.j 1) (↑N).toNat)).2 ∨ t < l then 0 else split (dmul v (dclip (f ↑(randint d.d (child d.j 1) (↑N).toNat)).1)) (256 * ↑j + t) (l - 1) (256 * ↑j + t + lg ((f ↑(randint d.d (child d.j 1) (↑N).toNat)).2 + 6) - 14846) 0 l (word d 2)) (∑ g ∈ range (↑N).toNat, x ↑g) l ρ (2 ^ 27 + 12)
  refine .randint (N := N) (j := 1) (F := fun g d => if (f g).2 < 0 ∨ 2 ^ 40 ≤ (f g).2 ∨ t < l then 0 else
    split (dmul v (dclip (f g).1)) (256 * j + t) (l - 1) (256 * j + t + lg ((f g).2 + 6) - 14846) 0 l (word d 2))
    (fun g => (N : ℝ) • x g) (fun g m => ?_) smul_sum.symm (hN := by omega)
  --> g : ℕ;  m : g < N
  --> ⊢ Unb (Set.Iio 3 \ {1}) (fun d => if (f ↑g).2 < 0 ∨ 2 ^ 40 ≤ (f ↑g).2 ∨ t < l then 0 else split (dmul v (dclip (f ↑g).1)) (256 * ↑j + t) (l - 1) (256 * ↑j + t + lg ((f ↑g).2 + 6) - 14846) 0 l (word d 2)) (↑N • x ↑g) l ρ (2 ^ 27 + 12)
  obtain ⟨b, h⟩ := h g (by omega)
  --> b : ↑↑N * nrm ρ (x ↑g) ≤ ex l
  --> h : (f ↑g).2 < 2 ^ 40 → nrm ρ ((val t ρ) (f ↑g).1 - x ↑g) ≤ ↑(f ↑g).2 / 2 ^ 58 * ex t
  replace b : nrm ρ ((N : ℝ) • x g) ≤ ex l := by simpa using b
  split_ifs with q
  --> q : (f ↑g).2 < 0 ∨ 2 ^ 40 ≤ (f ↑g).2 ∨ t < l
  --> ⊢ Unb (Set.Iio 3 \ {1}) (fun d => 0) (↑N • x ↑g) l ρ (2 ^ 27 + 12)
  · exact (Rep.fail b).unb
  --> q : ¬((f ↑g).2 < 0 ∨ 2 ^ 40 ≤ (f ↑g).2 ∨ t < l)
  --> ⊢ Unb (Set.Iio 3 \ {1}) (fun d => …) (↑N • x ↑g) l ρ (2 ^ 27 + 12)
  replace a := (a.mul (Apx.clip (v := (f g).1) (x := x g) (t := t) (n := (f g).2)
    ⟨by grw [← show l ≤ t by omega, ← b, nrm_smul, Nat.abs_cast, ← show 1 ≤ N by omega]; simp, by grw [h (by omega), le_eps]⟩)).err
  --> a : nrm ρ ((val (256 * ↑j + t) ρ) (dmul v (dclip (f ↑g).1)) - Dual.const ↑N * x ↑g) ≤ eps (0 + ↑(f ↑g).2 + 6) * ex (256 * ↑j + t)
  refine (Ctx.Seg.split (c := ⟨fun w _ => w, ∅, l, ρ, _, le_rfl, fun _ _ => rfl⟩) (Rep.fail ?_).unb (by grw [b]) ?_).unb 2 le_rfl (by simp)
  --> ⊢ nrm { act := fun w x => w, A := ∅, t := l, ρ := ρ, n := 2 ^ 27 + 12, big := ⋯, act_valid := ⋯ }.ρ (↑N • x ↑g - (val (256 * ↑j + t) { act := fun w x => w, A := ∅, t := l, ρ := ρ, n := 2 ^ 27 + 12, big := ⋯, act_valid := ⋯ }.ρ) (dmul v (dclip (f ↑g).1))) ≤ ex …
  · have ⟨q1, q2⟩ : 0 ≤ (f g).2 ∧ (f g).2 < 2 ^ 40 := by omega
    rify at q1 q2
    --> q1 : 0 ≤ ↑(f ↑g).2;  q2 : ↑(f ↑g).2 < 2 ^ 40
    grw [nrm_sub_comm, ← const_mul, a, eps_le (by linarith) (by linarith), ex_sub, ex_add _ (lg _), ← le_lg (by omega),
      ex_le (l := 14846) (q := 2 ^ 58 * 0.996) (by decide +kernel)]
    --> ⊢ 257 / 256 * (0 + ↑(f ↑g).2 + 6) / 2 ^ 58 * ex (256 * ↑j + t) ≤ ex (256 * ↑j + t) * ↑((f ↑g).2 + 6) / ↑(2 ^ 58 * 0.996)
    · push_cast; field_simp; /-> ⊢ 257 * (0 + ↑(f ↑g).2 + 6) * 0.996 ≤ 256 * (↑(f ↑g).2 + 6) -/ linarith
    --> ⊢ 0 ≤ ex (256 * ↑j + t) * ↑((f ↑g).2 + 6)
    · push_cast; /-> ⊢ 0 ≤ ex (256 * ↑j + t) * (↑(f ↑g).2 + 6) -/ positivity
  --> ⊢ 2 ^ 56 * ex (l - 1 - { act := fun w x => w, A := ∅, t := l, ρ := ρ, n := 2 ^ 27 + 12, big := ⋯, act_valid := ⋯ }.t) + 2 ≤ 2 ^ 56
  · grw [sub_right_comm, ex_pred]; /-> ⊢ 2 ^ 56 * (0.998 * ex (l - …)) + 2 ≤ 2 ^ 56 -/ norm_num

end DP.Eng

end
end

section -- Eng.Row
/-! The choice in a row is unbiased. -/

set_option autoImplicit false

noncomputable section

namespace DP.Eng
open Alg Finset Chance Ctx

/-- `X g` is the exact sum over group `g` of zone `b`, and `S e` is term `e` of the error. -/
structure Row.Cached [Ext] (R : Row) (c : Ctx) (b : ℤ) (x : D) (X S : ℤ → D) : Prop where
  groups : 0 < R.groups b ∧ R.groups b < 2 ^ 14
  excess : R.excess b = Eng.excess (R.groups b)
  sum : x = ∑ g ∈ range (R.groups b).toNat, X g + ∑ e ∈ range R.arity.toNat, S e
  hat : nrm c.ρ (∑ g ∈ range (R.groups b).toNat, X g) ≤ ex (R.hatLog b)
  bound : (if b < R.top ∧ R.mask b ≠ 0 then 0 else ex (R.hatLog b)) + ∑ e ∈ range R.arity.toNat, ex (R.log b e) ≤ ex (R.bound b)
  gives (e : ℕ) : e < R.arity → c.Gives (fun _ => code b e) (S e) (R.log b e)
  tile : Tile (R.tile b) (R.groups b) X (R.scale b) c.ρ
  exact (g : ℕ) : g < R.groups b → (R.exact b g).2 < 2 ^ 40 →
    nrm c.ρ (val (R.scale b) c.ρ (R.exact b g).1 - X g) ≤ (R.exact b g).2 / 2 ^ 58 * ex (R.scale b)

/-- The approximant is `y`. -/
def Row.Stores (R : Row) (ρ : ℤ) (y : D) : Prop :=
  let x := fix 31 R.T ρ (raw R.value) - y
  if R.top = 0 then y = 0 else nrm ρ x ≤ ex R.T / 2 ^ 29 ∧ nrm ρ (val R.T ρ R.slip - x) ≤ 6 / 2 ^ 58 * ex R.T

variable {R : Row} {c : Ctx} {b t ρ σ n : ℤ} {x y : D} {X S : ℤ → D}

theorem sumTerms_err {p : ℤ → Term} (h : ∀ i : ℕ, i < n → (0 ≤ (p i).n ∧ (p i).n ≤ 2 ^ 40) ∧ Apx (p i).v (X i) (p i).l σ (p i).n) (hρ : ρ ≤ σ)
    (k : (sumTerms n t (σ - ρ) p).2 < 2 ^ 40) :
    nrm ρ (val t ρ (sumTerms n t (σ - ρ) p).1 - ∑ i ∈ range n.toNat, X i) ≤ (sumTerms n t (σ - ρ) p).2 / 2 ^ 58 * ex t := by
  grw [show (sumTerms n t (σ - ρ) p).1 = ∑ i ∈ range n.toNat, dscale (p i).v ((p i).l - t) ((p i).l + (σ - ρ) - t) by
    ext <;> simp [sumTerms, dscale], map_sum, ← sum_sub_distrib, nrm_sum_le]
  --> ⊢ ∑ i ∈ range n.toNat, nrm ρ ((val t ρ) (dscale (p ↑i).v ((p ↑i).l - t) ((p ↑i).l + (σ - ρ) - t)) - X ↑i) ≤ …
  simp only [sumTerms, Int.cast_sum, sum_div, sum_mul, up'] at k ⊢
  --> k : (∑ i ∈ range n.toNat, if (p ↑i).l + (σ - ρ) + 2 ≤ t then (p ↑i).n * (up ((p ↑i).l + (σ - ρ) + 2 - t) / 2 ^ 28 + 1) / 2 ^ 28 + 7 else 2 ^ 40) < 2 ^ 40
  --> ⊢ … ≤ ∑ i ∈ range n.toNat, ↑(if (p ↑i).l + (σ - ρ) + 2 ≤ t then (p ↑i).n * (up ((p ↑i).l + (σ - ρ) + 2 - t) / 2 ^ 28 + 1) / 2 ^ 28 + 7 else 2 ^ 40) / 2 ^ 58 * ex t
  gcongr with i m
  --> i : ℕ;  m : i ∈ range n.toNat
  --> ⊢ nrm ρ ((val t ρ) (dscale (p ↑i).v ((p ↑i).l - t) ((p ↑i).l + (σ - ρ) - t)) - X ↑i) ≤ ↑(if (p ↑i).l + (σ - ρ) + 2 ≤ t then (p ↑i).n * (up ((p ↑i).l + (σ - ρ) + 2 - t) / 2 ^ 28 + 1) / 2 ^ 28 + 7 else 2 ^ 40) / 2 ^ 58 * ex t
  replace k := lt_of_le_of_lt (single_le_sum (fun i m => by
    --> m✝ : i✝ ∈ range n.toNat  ⊢ 0 ≤ if (p ↑i).l + (σ - ρ) + 2 ≤ t then … else 2 ^ 40
    have := (h i (by simpa using m)).1.1; have := up_pos ((p i).l + (σ - ρ) + 2 - t); positivity) m) k
  --> k : (if (p ↑i).l + (σ - ρ) + 2 ≤ t then … else 2 ^ 40) < 2 ^ 40
  obtain ⟨⟨a, b⟩, h⟩ := h i (by simpa using m)
  --> h : Apx (p ↑i).v (X ↑i) (p ↑i).l σ ↑(p ↑i).n;  a : 0 ≤ (p ↑i).n;  b : (p ↑i).n ≤ 2 ^ 40
  split_ifs at k ⊢ with e; swap; /-> e : ¬(p ↑i).l + (σ - ρ) + 2 ≤ t;  k : 2 ^ 40 < 2 ^ 40  ⊢ nrm ρ ((val t ρ) (dscale (p ↑i).v ((p ↑i).l - t) ((p ↑i).l + (σ - ρ) - t)) - X ↑i) ≤ ↑(2 ^ 40) / 2 ^ 58 * ex t -/ omega
  --> e : (p ↑i).l + (σ - ρ) + 2 ≤ t
  --> k : (p ↑i).n * (up ((p ↑i).l + (σ - ρ) + 2 - t) / 2 ^ 28 + 1) / 2 ^ 28 + 7 < 2 ^ 40
  --> ⊢ … ≤ ↑(… + 7) / 2 ^ 58 * ex t
  have u := le_up (sub_nonpos.2 e)
  --> u : 2 ^ 56 * ex ((p ↑i).l + (σ - ρ) + 2 - t) ≤ ↑(up ((p ↑i).l + (σ - ρ) + 2 - t))
  have d (a : ℤ) : a / 2 ^ 28 - 1 ≤ ((a / 2 ^ 28 : ℤ) : ℝ) := by field_simp; norm_cast; /-> ⊢ a - ↑(2 ^ 28) ≤ ↑(2 ^ 28) * (a / ↑(2 ^ 28)) -/ omega
  rify at a b ⊢
  --> a : 0 ≤ ↑(p ↑i).n;  b : ↑(p ↑i).n ≤ 2 ^ 40  ⊢ … ≤ (↑(… / 2 ^ 28) + 7) / 2 ^ 58 * ex t
  grw [(h.dscale_err (T := t) (σ := ρ) (by omega) (by omega)).2, eps_le a (by linarith), max_eq_right (by omega), ← d]
  --> ⊢ (257 / 256 * ↑(p ↑i).n / 2 ^ 58 * ex ((p ↑i).l + (σ - ρ) - t) + 6 / 2 ^ 58) * ex t ≤ (↑((p ↑i).n * …) / 2 ^ 28 - 1 + 7) / 2 ^ 58 * ex t
  simp only [push_cast]
  --> ⊢ … ≤ (↑(p ↑i).n * (↑(up ((p ↑i).l + (σ - ρ) + 2 - t) / 2 ^ 28) + 1) / 2 ^ 28 - 1 + 7) / 2 ^ 58 * ex t
  grw [← d, ← u, add_sub_right_comm _ 2, ex_add _ 2, ← le_ex (l := 2) (q := 257 / 256) (by decide +kernel)]
  --> ⊢ … ≤ (↑(p ↑i).n * (2 ^ 56 * (ex ((p ↑i).l + (σ - ρ) - t) * ↑(257 / 256)) / 2 ^ 28 - 1 + 1) / 2 ^ 28 - 1 + 7) / 2 ^ 58 * ex t
  push_cast; apply le_of_eq; /-> ⊢ … = (↑(p ↑i).n * (2 ^ 56 * (ex ((p ↑i).l + (σ - ρ) - t) * (257 / 256)) / 2 ^ 28 - 1 + 1) / 2 ^ 28 - 1 + 7) / 2 ^ 58 * ex t -/ ring

theorem accum_eq {f} (P : ℤ → ℤ) (ht : 0 ≤ t) (h : ∀ b, 0 ≤ b → b < n → f b (P (min b n)) = P (min (b + t) n)) (k : ℕ) (b) (hb : 0 ≤ b) :
    accum f n t k b (P (min b n)) = P (min (b + k * t) n) := by
  induction k generalizing b with
  --> ⊢ accum f n t 0 b (P (min b n)) = P (min (b + ↑0 * t) n)
  | zero => simp [accum]
  | succ k ih =>
    --> ih : ∀ (b : ℤ), 0 ≤ b → accum f n t k b (P (min b n)) = P (min (b + ↑k * t) n)
    --> ⊢ accum f n t (k + 1) b (P (min b n)) = P (min (b + ↑(k + 1) * t) n)
    rw [accum]; split_ifs with e
    --> e : n ≤ b  ⊢ P (min b n) = P (min (b + ↑(k + 1) * t) n)
    · rw [min_eq_right e, min_eq_right (le_add_of_le_of_nonneg e (by positivity))]
    --> e : ¬n ≤ b  ⊢ accum f n t k (b + t) (f b (P (min b n))) = P (min (b + ↑(k + 1) * t) n)
    · rw [h b hb (by omega), ih _ (by omega)]; congr 2; push_cast; /-> ⊢ b + t + ↑k * t = b + (↑k + 1) * t -/ ring

theorem join_raw (u v) : join (2 ^ 31) (raw (join (2 ^ 31) u) + v) = join (2 ^ 31) (u + v) := by
  refine congrArg₂ (· + 2 ^ 32 * ·) ?_ ?_ <;> simp only [join, raw, lanes, lo, hi, Dual.add_a, Dual.add_b] <;> omega

theorem Row.value_sum (h : R.top < 32) :
    R.value = join (2 ^ 31) (∑ b ∈ range R.top.toNat, if R.mask b = 0 then 0 else piece (R.scale b - R.T) (R.whole b)) := by
  obtain ⟨P, p⟩ : ∃ P : ℤ → ℤ, ∀ n, P n = join (2 ^ 31) (∑ b ∈ range n.toNat, if R.mask b = 0 then 0 else piece (R.scale b - R.T) (R.whole b)) :=
    ⟨_, fun _ => rfl⟩
  unfold value; extract_lets add eight
  --> add eight : ℤ → ℤ → ℤ
  --> ⊢ accum (ZC.share fun first w => eight first w) R.top 8 3 8 (eight 0 (join (2 ^ 31) 0)) = …
  have e : ∀ b, 0 ≤ b → eight b (P (min b R.top)) = P (min (b + 8) R.top) := by
    refine accum_eq P zero_le_one (fun b a l => ?_) 8
    --> b : ℤ;  a : 0 ≤ b;  l : b < R.top
    --> ⊢ (if R.mask b = 0 then P (min b R.top) else add b (P (min b R.top))) = P (min (b + 1) R.top)
    lift b to ℕ using a
    --> b : ℕ;  l : ↑b < R.top
    --> ⊢ (if R.mask ↑b = 0 then P (min (↑b) R.top) else add (↑b) (P (min (↑b) R.top))) = P (min (↑b + 1) R.top)
    rw [min_eq_left l.le, min_eq_left l]
    --> ⊢ (if R.mask ↑b = 0 then P ↑b else add (↑b) (P ↑b)) = P (↑b + 1)
    simp only [p, add, ZC.share, Int.toNat_natCast_add_one, Int.toNat_natCast, sum_range_succ, join_raw]
    split <;> simp
  rw [← p, show join (2 ^ 31) 0 = P (min 0 R.top) by rw [p, Int.toNat_eq_zero.2 (by simp)]; rfl, e 0 le_rfl]
  --> ⊢ accum (ZC.share fun first w => eight first w) R.top 8 3 8 (P (min (0 + 8) R.top)) = P R.top
  exact (accum_eq P (by simp) (fun b p _ => e b p) 3 8 (by simp)).trans (congrArg P (by omega))

theorem Row.value_zero (h : R.top = 0) : raw R.value = 0 := by rw [value_sum (by omega), h]; /-> ⊢ raw (join (2 ^ 31) (∑ b ∈ range (Int.toNat 0), if R.mask ↑b = 0 then 0 else piece (R.scale ↑b - R.T) (R.whole ↑b))) = 0 -/ rfl

theorem Row.value_eq (l : R.top < 32) (h : ∑ b ∈ range R.top.toNat, ex (R.weight b) < ex R.T) (k : ∀ b : ℕ, b < R.top → 0 ≤ R.excess b) :
    (∀ b : ℕ, b < R.top → R.mask b ≠ 0 → R.scale b ≤ R.T) ∧
    R.loop R.offset = R.value ∧ raw R.value = ∑ b ∈ range R.top.toNat, if R.mask b = 0 then 0 else piece (R.scale b - R.T) (R.whole b) := by
  have a (b : ℕ) (m : b < R.top) (e : R.mask b ≠ 0) : R.scale b ≤ R.weight b ∧ R.weight b ≤ R.T :=
    ⟨by simp [weight, e, k b m], ex_le_ex.1 ((single_le_sum (fun (b : ℕ) _ => ex_nonneg (R.weight b)) (by simpa)).trans h.le)⟩
  have j {s w v} (h : raw (centre s w) = v) (e : R.loop R.offset = centre s w) : R.loop R.offset = join (2 ^ 31) v ∧ raw (join (2 ^ 31) v) = v := by
    have := join_raw (lanes s w) 0
    --> this : join (2 ^ 31) (raw (join (2 ^ 31) (lanes s w)) + 0) = join (2 ^ 31) (lanes s w + 0)
    rw [add_zero, add_zero, ← centre, h] at this
    --> this : join (2 ^ 31) v = centre s w
    exact this ▸ ⟨e, h⟩
  rw [value_sum l]
  --> ⊢ … ∧ R.loop R.offset = join (2 ^ 31) (∑ b ∈ range R.top.toNat, …) ∧ raw (join (2 ^ 31) (∑ b ∈ range R.top.toNat, if R.mask ↑b = 0 then 0 else piece (R.scale ↑b - R.T) (R.whole ↑b))) = ∑ b ∈ range R.top.toNat, if R.mask ↑b = 0 then 0 else piece (R.scale ↑b - R.T) (R.whole ↑b)
  refine ⟨by grind, j (centre_sum (s := fun b => if R.mask b = 0 then 0 else mult (R.scale b - R.T)) (fun b _ => ?_) ?_)
    (by rw [loop, ZC.seq, ZC.share]; congr! 3; /-> x✝ : ℕ;  a✝ : x✝ ∈ range R.top.toNat  ⊢ (if R.mask ↑x✝ = 0 then 0 else join (mult (R.scale ↑x✝ - R.T)) (piece (R.scale ↑x✝ - R.T) (R.whole ↑x✝))) = join (if R.mask ↑x✝ = 0 then 0 else mult (R.scale ↑x✝ - R.T)) (if R.mask ↑x✝ = 0 then 0 else piece (R.scale ↑x✝ - R.T) (R.whole ↑x✝)) -/ split <;> rfl)⟩
  --> b : ℕ;  x✝ : b ∈ range R.top.toNat
  --> ⊢ (|(if R.mask ↑b = 0 then 0 else …).a| ≤ if R.mask ↑b = 0 then 0 else mult (R.scale ↑b - R.T)) ∧ |(if R.mask ↑b = 0 then 0 else …).b| ≤ if R.mask ↑b = 0 then 0 else mult (R.scale ↑b - R.T)
  · split
    --> h✝ : R.mask ↑b = 0  ⊢ |Dual.a 0| ≤ 0 ∧ |Dual.b 0| ≤ 0
    exacts [by simp, (raw_le _).imp (piece_le _) (piece_le _)]
  --> ⊢ (∑ i ∈ range R.top.toNat, if R.mask ↑i = 0 then 0 else mult (R.scale ↑i - R.T)) < 2 ^ 31
  grw [← Int.cast_lt (R := ℝ), Int.cast_sum, sum_le_sum (g := fun b : ℕ => 2 ^ 31 * (ex (R.weight b) / ex R.T)) fun b m => ?_]
  --> ⊢ ∑ i ∈ range R.top.toNat, 2 ^ 31 * (ex (R.weight ↑i) / ex R.T) < ↑(2 ^ 31)
  · rw [← mul_sum, ← sum_div]; /-> ⊢ 2 ^ 31 * ((∑ i ∈ range R.top.toNat, ex (R.weight ↑i)) / ex R.T) < ↑(2 ^ 31) -/ norm_num [div_lt_one, h]
  --> b : ℕ;  m : b ∈ range R.top.toNat
  --> ⊢ ↑(if R.mask ↑b = 0 then 0 else mult (R.scale ↑b - R.T)) ≤ 2 ^ 31 * (ex (R.weight ↑b) / ex R.T)
  split_ifs with e
  --> e : R.mask ↑b = 0  ⊢ ↑0 ≤ 2 ^ 31 * (ex (R.weight ↑b) / ex R.T)
  · push_cast; /-> ⊢ 0 ≤ 2 ^ 31 * (ex (R.weight ↑b) / ex R.T) -/ positivity
  --> e : ¬R.mask ↑b = 0  ⊢ ↑(mult (R.scale ↑b - R.T)) ≤ 2 ^ 31 * (ex (R.weight ↑b) / ex R.T)
  have := a b (by simpa using m) e
  --> this : R.scale ↑b ≤ R.weight ↑b ∧ R.weight ↑b ≤ R.T
  grw [(mult_spec (by omega)).1, ex_sub, this.1]

variable [Ext]

theorem lt_of_total {s} {l : ℕ → ℤ} (h : ex (n - quiet + 256) + ∑ b ∈ s, ex (l b) ≤ 0.9991 * ex t) (k : t < 2 ^ 17) : n < 2 ^ 18 := by
  have : n - quiet + 256 ≤ t := ex_le_ex.1 (by linarith [ex_pos t, show 0 ≤ ∑ b ∈ s, ex (l b) by positivity])
  rw [quiet, clamp] at this; /-> this : n - max 0 (min 6144 (par 107)) + 256 ≤ t -/ omega

namespace Row.Cached
variable (h : R.Cached c b x X S)
include h

theorem residual (hA : .Iio 3 ⊆ c.A) :
    Unb c.A (R.residual b) (∑ g ∈ range (R.groups b).toNat, X g - fix 31 (R.scale b) c.ρ (R.whole b)) (R.resLog b) c.ρ c.n := by
  rw [whole, h.tile.sum, map_sum, ← sum_sub_distrib]
  --> ⊢ Unb c.A (R.residual b) (∑ x ∈ range (R.groups b).toNat, (X ↑x - (fix 31 (R.scale b) c.ρ) (raw (R.tile b (↑x) 1)))) (R.resLog b) c.ρ c.n
  refine (unb_probe (fun g => X g - fix 31 (R.scale b) c.ρ (raw (R.tile b g 1))) h.groups fun g m => ⟨?_, fun k => ?_⟩).mono c.big hA
  --> g : ℕ;  m : ↑g < R.groups b
  --> ⊢ ↑(R.groups b) * nrm c.ρ (X ↑g - (fix 31 (R.scale b) c.ρ) (raw (R.tile b (↑g) 1))) ≤ ex (R.resLog b)
  · have ⟨_, _⟩ := h.groups
    --> left✝ : 0 < R.groups b;  right✝ : R.groups b < 2 ^ 14
    grw [nrm_sub_comm, resLog, h.excess, h.tile.err g m, Eng.excess, ← le_max_left, ← add_assoc, add_sub_cancel_right, ex_add, ex_sub,
      ← le_lg (by omega), show ex 7936 = _ from ex_bits 31]
    --> ⊢ ↑(R.groups b) * (ex (R.scale b) / 2 ^ 31 * 80) ≤ ex (R.scale b) * (↑(80 * R.groups b) / 2 ^ 31)
    push_cast; /-> ⊢ ↑(R.groups b) * (ex (R.scale b) / 2 ^ 31 * 80) ≤ ex (R.scale b) * (80 * ↑(R.groups b) / 2 ^ 31) -/ linarith
  --> g : ℕ;  m : ↑g < R.groups b
  --> k : ((R.exact b ↑g).1 - wide 27 (raw (R.tile b (↑g) 1)), (R.exact b ↑g).2).2 < 2 ^ 40
  --> ⊢ nrm c.ρ ((val (R.scale b) c.ρ) ((R.exact b ↑g).1 - wide 27 (raw (R.tile b (↑g) 1)), (R.exact b ↑g).2).1 - (X ↑g - (fix 31 (R.scale b) c.ρ) (raw (R.tile b (↑g) 1)))) ≤ ↑((R.exact b ↑g).1 - wide 27 (raw (R.tile b (↑g) 1)), (R.exact b ↑g).2).2 / 2 ^ 58 * ex (R.scale b)
  · simpa [val_raw] using h.exact g m k

end Row.Cached

theorem Row.unb_rounding (h : ∑ b ∈ range R.top.toNat, ex (R.weight b) < ex R.T) (p : ∀ b : ℕ, b < R.top → 0 ≤ R.excess b)
    (k : 0 < R.top ∧ R.top < 32) (s : R.Stores ρ y) :
    Unb (.Iio 3) R.rounding (∑ b ∈ range R.top.toNat, (if R.mask b = 0 then 0 else fix 31 (R.scale b) ρ (R.whole b)) - y)
      (R.T - quiet) ρ (2 ^ 27 + 12) := by
  have ⟨le, _, v⟩ := value_eq k.2 h p
  --> le : ∀ (b : ℕ), ↑b < R.top → R.mask ↑b ≠ 0 → R.scale ↑b ≤ R.T;  left✝ : R.loop R.offset = R.value
  --> v : raw R.value = ∑ b ∈ range R.top.toNat, if R.mask ↑b = 0 then 0 else piece (R.scale ↑b - R.T) (R.whole ↑b)
  rw [Stores, if_neg k.1.ne'] at s
  --> s : nrm ρ ((fix 31 R.T ρ) (raw R.value) - y) ≤ ex R.T / 2 ^ 29 ∧ nrm ρ ((val R.T ρ) R.slip - ((fix 31 R.T ρ) (raw R.value) - y)) ≤ 6 / 2 ^ 58 * ex R.T
  have q {x} (h : nrm ρ x ≤ ex R.T / 2 ^ 29) : (R.top + 1 : ℤ) * nrm ρ x ≤ ex (R.T - quiet) := by
    grw [show R.top + 1 ≤ 32 from k.2, h, show quiet ≤ 6144 by simp [quiet, clamp], ex_sub, show ex 6144 = _ from ex_bits 24]
    --> ⊢ ↑32 * (ex R.T / 2 ^ 29) ≤ ex R.T / 2 ^ 24
    push_cast; /-> ⊢ 32 * (ex R.T / 2 ^ 29) ≤ ex R.T / 2 ^ 24 -/ linarith
  refine (unb_probe (fun b => if b < R.top then if R.mask b = 0 then 0 else fix 31 (R.scale b) ρ (R.whole b) -
    fix 31 R.T ρ (piece (R.scale b - R.T) (R.whole b)) else fix 31 R.T ρ (raw R.value) - y) (by omega)
    fun b _ => .imp q (fun h _ => h) ?_).congr (fun _ => rfl) ?_ rfl
  --> b : ℕ;  x✝ : ↑b < R.top + 1  ⊢ (long)
  · simp only [Line.choose_eq, Int.cast_ofNat]
    split_ifs with m e
    --> m : ↑b < R.top;  e : R.mask ↑b = 0
    --> ⊢ nrm ρ 0 ≤ ex R.T / 2 ^ 29 ∧ nrm ρ ((val R.T ρ) 0 - 0) ≤ 6 / 2 ^ 58 * ex R.T
    · simp [div_nonneg]
    --> m : ↑b < R.top;  e : ¬R.mask ↑b = 0
    --> ⊢ nrm ρ (… - (fix 31 R.T ρ) (piece (R.scale ↑b - R.T) (R.whole ↑b))) ≤ ex R.T / 2 ^ 29 ∧ nrm ρ ((val R.T ρ) (dscale (wide 27 (R.whole ↑b)) (R.scale ↑b - R.T) (R.scale ↑b - R.T) - wide 27 (piece (R.scale ↑b - R.T) (R.whole ↑b))) - ((fix 31 (R.scale ↑b) ρ) (R.whole ↑b) - (fix 31 R.T ρ) (piece (R.scale ↑b - R.T) (R.whole ↑b)))) ≤ 6 / 2 ^ 58 * ex R.T
    · refine ⟨by grw [nrm_sub_comm]; exact (piece_err _ (le b m e)).trans (by linarith [ex_pos R.T]), ?_⟩
      --> ⊢ nrm ρ ((val R.T ρ) (dscale (wide 27 (R.whole ↑b)) (R.scale ↑b - R.T) (R.scale ↑b - R.T) - wide 27 (piece (R.scale ↑b - R.T) (R.whole ↑b))) - ((fix 31 (R.scale ↑b) ρ) (R.whole ↑b) - (fix 31 R.T ρ) (piece (R.scale ↑b - R.T) (R.whole ↑b)))) ≤ 6 / 2 ^ 58 * ex R.T
      rw [map_sub, val_raw, sub_sub_sub_cancel_right, ← val_raw]
      --> ⊢ nrm ρ ((val R.T ρ) (dscale (wide 27 (R.whole ↑b)) (R.scale ↑b - R.T) (R.scale ↑b - R.T)) - (val (R.scale ↑b) ρ) (wide 27 (R.whole ↑b))) ≤ 6 / 2 ^ 58 * ex R.T
      exact dscale_near (by have := raw_le (R.tile b 0 (R.groups b)); simp [whole, wide, both]; omega) (le b m e)
    --> m : ¬↑b < R.top
    --> ⊢ nrm ρ ((fix 31 R.T ρ) (raw R.value) - y) ≤ ex R.T / 2 ^ 29 ∧ nrm ρ ((val R.T ρ) R.slip - ((fix 31 R.T ρ) (raw R.value) - y)) ≤ 6 / 2 ^ 58 * ex R.T
    · exact s
  --> ⊢ … - y = ∑ g ∈ range (R.top + 1).toNat, if ↑g < R.top then if R.mask ↑g = 0 then 0 else (fix 31 (R.scale ↑g) ρ) (R.whole ↑g) - (fix 31 R.T ρ) (piece (R.scale ↑g - R.T) (R.whole ↑g)) else (fix 31 R.T ρ) (raw R.value) - y
  · rw [show (R.top + 1).toNat = R.top.toNat + 1 by omega, sum_range_succ, sum_ite_of_true (p := fun b : ℕ => b < R.top) (by simp),
      if_neg (by omega), v, map_sum, ← add_sub_assoc, ← sum_add_distrib]
    --> ⊢ … = ∑ x ∈ range R.top.toNat, ((if R.mask ↑x = 0 then 0 else (fix 31 (R.scale ↑x) ρ) (R.whole ↑x) - (fix 31 R.T ρ) (piece (R.scale ↑x - R.T) (R.whole ↑x))) + (fix 31 R.T ρ) (if R.mask ↑x = 0 then 0 else piece (R.scale ↑x - R.T) (R.whole ↑x))) - y
    congr! 2; /-> x✝ : ℕ;  a✝ : x✝ ∈ range R.top.toNat  ⊢ (if R.mask ↑x✝ = 0 then 0 else (fix 31 (R.scale ↑x✝) ρ) (R.whole ↑x✝)) = (if R.mask ↑x✝ = 0 then 0 else (fix 31 (R.scale ↑x✝) ρ) (R.whole ↑x✝) - (fix 31 R.T ρ) (piece (R.scale ↑x✝ - R.T) (R.whole ↑x✝))) + (fix 31 R.T ρ) (if R.mask ↑x✝ = 0 then 0 else piece (R.scale ↑x✝ - R.T) (R.whole ↑x✝)) -/ split <;> simp

def Row.choice (R : Row) (d : Rand) : ℤ → ℤ := R.choose (R.roundings (R.residual · d) d) fun b => R.missed (R.residual b d) b

theorem Row.unb_choose (hE : R.E = c.t) (hA : c.A = .Iio 100) (stores : R.Stores c.ρ y)
    (hn : 0 ≤ R.top ∧ R.top < 32 ∧ R.top ≤ R.nc ∧ R.nc < R.Z ∧ R.Z ≤ 64 ∧ R.arity ≤ 3)
    (total : ex (R.T - quiet + 256) + ∑ b ∈ range R.Z.toNat, ex (R.bound b) ≤ 0.9991 * ex c.t)
    (scales : ∑ b ∈ range R.top.toNat, ex (R.weight b) ≤ 0.9991 * ex R.T)
    (far : ∀ b : ℕ, R.nc ≤ b → b < R.Z → c.Gives (fun _ => code b (-1)) (X b) (R.log b (-1)) ∧ R.log b (-1) ≤ R.bound b)
    (near : ∀ b : ℕ, b < R.nc → ∃ Y S, R.Cached c b (X b) Y S) :
    Unb .univ (fun d => c.act (R.choice d (word d 100)) d) (∑ b ∈ range R.Z.toNat, X b - y) c.t c.ρ c.n := by
  choose! Y S h using near
  --> Y S : ℕ → ℤ → D;  h : ∀ (b : ℕ), ↑b < R.nc → R.Cached c (↑b) (X ↑b) (Y b) (S b)
  have A : .Iio 3 ⊆ c.A := by simp [hA]
  have r := fun k => unb_rounding (by linarith [ex_pos R.T]) (fun b m => by simp [(h b (by omega)).excess, Eng.excess]) k stores
  --> r : 0 < R.top ∧ R.top < 32 → Unb (Set.Iio 3) R.rounding ((∑ b ∈ range R.top.toNat, if R.mask ↑b = 0 then 0 else (fix 31 (R.scale ↑b) c.ρ) (R.whole ↑b)) - y) (R.T - quiet) c.ρ (2 ^ 27 + 12)
  let M (b : ℤ) := if b < R.top ∧ R.mask b ≠ 0 then ∑ g ∈ range (R.groups b).toNat, Y b.toNat g else 0
  have le : R.T - quiet + 256 - c.t ≤ 0 := sub_nonpos.2 <| ex_le_ex.1 <| by
    --> ⊢ ex (R.T - quiet + 256) ≤ ex c.t
    linarith [ex_pos c.t, show 0 ≤ ∑ b ∈ range R.Z.toNat, ex (R.bound b) by positivity]
  refine Seg.unb (F := R.choice) ?_ 100 le_rfl (by simp [hA, Set.subset_sdiff])
  --> ⊢ c.Seg R.choice (∑ b ∈ range R.Z.toNat, X ↑b - y) (2 ^ 56)
  delta choice choose roundings missed ZC.seq; rw [hE]; dsimp only
  refine (Seg.append (x := ∑ b ∈ range R.Z.toNat, M b - y) ?_
    (Seg.scan (x := fun b => X b - M b) (by omega) fun b m => ?_) le_rfl).mono ?_
  --> ⊢ c.Seg (fun d r => if R.top = 0 then wZero else item (R.T - quiet - c.t) (valid (R.rounding d)) (fun x => scan R.top (fun x => R.weight x - quiet) c.t x fun b r => if R.mask b = 0 then wZero else item (R.resLog b - c.t) (valid (R.residual b d)) (fun x => wZero) r) r) (∑ b ∈ range R.Z.toNat, M ↑b - y) ↑(up (R.T - quiet + 256 - c.t) + 2 ^ 19)
  · rw [← sum_subset (range_mono (by omega : R.top.toNat ≤ R.Z.toNat)) (by simp +contextual [M, -not_lt])]
    --> ⊢ c.Seg … (∑ x ∈ range R.top.toNat, M ↑x - y) …
    split_ifs with e
    --> e : R.top = 0
    --> ⊢ c.Seg (fun d r => wZero) (∑ x ∈ range R.top.toNat, M ↑x - y) ↑(up (R.T - quiet + 256 - c.t) + 2 ^ 19)
    · exact Seg.zero.mono (by grw [← up_pos]; simp) (by simp_all [Stores])
    --> e : ¬R.top = 0  ⊢ c.Seg (fun d r => …) (∑ x ∈ range R.top.toNat, M ↑x - y) …
    refine (Seg.item (gives ((r (by omega)).mono c.big A)) (Seg.scan
      (x := fun b => M b - if R.mask b = 0 then 0 else fix 31 (R.scale b) c.ρ (R.whole b)) (by omega) fun b m => ?_)).mono ?_
    --> b : ℕ;  m : ↑b < R.top
    --> ⊢ c.Seg (fun x r => if R.mask ↑b = 0 then wZero else item (R.resLog ↑b - c.t) (valid (R.residual (↑b) x)) (fun x => wZero) r) (M ↑b - if R.mask ↑b = 0 then 0 else (fix 31 (R.scale ↑b) c.ρ) (R.whole ↑b)) (2 ^ 56 * ex (R.weight ↑b - quiet - c.t) + 8)
    · rw [weight]
      --> ⊢ c.Seg … … (2 ^ 56 * ex ((if R.mask ↑b = 0 then -2 ^ 20 else R.scale ↑b + R.excess ↑b) - quiet - c.t) + 8)
      split_ifs with e
      --> e : R.mask ↑b = 0  ⊢ c.Seg (fun x r => wZero) (M ↑b - 0) (2 ^ 56 * ex (-2 ^ 20 - quiet - c.t) + 8)
      · exact Seg.zero.mono (by positivity) (by simp [M, e])
      --> e : ¬R.mask ↑b = 0
      --> ⊢ c.Seg (fun x r => …) (M ↑b - …) (2 ^ 56 * ex (R.scale ↑b + R.excess ↑b - quiet - c.t) + 8)
      · exact (Seg.item (gives ((h b (by omega)).residual A)) .zero).mono (by simp [resLog]) (by simp [M, e, m])
    --> ⊢ 2 ^ 56 * ex (R.T - quiet - c.t) + 1 + ((4098 * 2 ^ 44 * ∑ b ∈ range R.top.toNat, ex (R.weight ↑b - quiet)) / ex c.t + 270000) ≤ …
    · push_cast; grw [← le_up le]
      --> ⊢ … ≤ 2 ^ 56 * ex (R.T - quiet + 256 - c.t) + 524288
      simp only [ex_sub, ex_add, ex_256, ← sum_div]
      --> ⊢ 2 ^ 56 * (ex R.T / ex quiet / ex c.t) + 1 + (4098 * 2 ^ 44 * ((∑ i ∈ range R.top.toNat, ex (R.weight ↑i)) / ex quiet) / ex c.t + 270000) ≤ 2 ^ 56 * (ex R.T / ex quiet * 2 / ex c.t) + 524288
      grw [scales]
      --> ⊢ … + (4098 * 2 ^ 44 * (0.9991 * ex R.T / ex quiet) / ex c.t + 270000) ≤ …
      linear_combination (2 ^ 56 - 4098 * 2 ^ 44 * 0.9991) * (by positivity : 0 ≤ ex R.T / ex quiet / ex c.t)
  --> b : ℕ;  m : ↑b < R.Z  ⊢ (long)
  · by_cases e : R.nc ≤ b <;> simp only [e, if_true, if_false]
    --> e : R.nc ≤ ↑b
    --> ⊢ c.Seg (fun x r => item (R.log (↑b) (-1) - c.t) (code (↑b) (-1)) (fun x => wZero) r) (X ↑b - M ↑b) (2 ^ 56 * ex (R.bound ↑b - c.t) + 8)
    · exact (Seg.item (far b e m).1 .zero).mono (by grw [(far b e m).2]; linarith) (by simp [M, show ¬b < R.top by omega])
    --> e : ¬R.nc ≤ ↑b  ⊢ (long)
    have z := h b (by omega)
    --> z : R.Cached c (↑b) (X ↑b) (Y b) (S b)  ⊢ (long)
    have s := Seg.pickTerm (by omega) z.gives
    --> s : c.Seg (fun x => pickTerm R.arity (fun e => R.log ↑b ↑e) (fun e => code ↑b ↑e) c.t (fun x => wZero) 3) (∑ e ∈ range R.arity.toNat, S b ↑e) (2 ^ 56 * ((∑ e ∈ range R.arity.toNat, ex (R.log ↑b ↑e)) / ex c.t) + 3)
    --> ⊢ (long)
    have l := div_le_div_of_nonneg_right z.bound (ex_nonneg c.t)
    --> l : ((if ↑b < R.top ∧ R.mask ↑b ≠ 0 then 0 else ex (R.hatLog ↑b)) + ∑ e ∈ range R.arity.toNat, ex (R.log ↑b ↑e)) / ex c.t ≤ ex (R.bound ↑b) / ex c.t
    --> ⊢ (long)
    simp only [M, z.sum, Int.toNat_natCast]
    rw [add_div, ← ex_sub] at l
    --> l : … / ex c.t + (∑ e ∈ range R.arity.toNat, ex (R.log ↑b ↑e)) / ex c.t ≤ ex (R.bound ↑b - c.t)
    --> ⊢ (long)
    split_ifs at l ⊢
    --> h✝ : ↑b < R.top ∧ R.mask ↑b ≠ 0
    --> l : 0 / ex c.t + (∑ e ∈ range R.arity.toNat, ex (R.log ↑b ↑e)) / ex c.t ≤ ex (R.bound ↑b - c.t)
    --> ⊢ c.Seg (fun x r => if r < 0 then split (wide 27 (R.whole ↑b)) (R.scale ↑b) (R.hatLog ↑b) (R.resLog ↑b) (R.residual (↑b) x) c.t r else pickTerm R.arity (fun x => R.log ↑b ↑x) (fun x => code ↑b ↑x) c.t (fun x => wZero) 3 (r - 0)) (∑ g ∈ range (R.groups ↑b).toNat, Y b ↑g + ∑ e ∈ range R.arity.toNat, S b ↑e - ∑ g ∈ range (R.groups ↑b).toNat, Y b ↑g) (2 ^ 56 * ex (R.bound ↑b - c.t) + 8)
    · refine (Seg.cons (x := 0) (fun _ => ⟨0, by simp⟩) s le_rfl).mono (by simp at l ⊢; /-> l : (∑ e ∈ range R.arity.toNat, ex (R.log ↑b ↑e)) / ex c.t ≤ ex (R.bound ↑b - c.t)  ⊢ 2 ^ 56 * ((∑ e ∈ range R.arity.toNat, ex (R.log ↑b ↑e)) / ex c.t) + 3 ≤ 2 ^ 56 * ex (R.bound ↑b - c.t) + 8 -/ linarith)
    --> h✝ : ¬(↑b < R.top ∧ R.mask ↑b ≠ 0)
    --> l : ex (R.hatLog ↑b) / ex c.t + (∑ e ∈ range R.arity.toNat, ex (R.log ↑b ↑e)) / ex c.t ≤ ex (R.bound ↑b - c.t)
    --> ⊢ c.Seg (fun x r => if r < lin (R.hatLog ↑b - c.t) / 4 + 3 then split (wide 27 (R.whole ↑b)) (R.scale ↑b) (R.hatLog ↑b) (R.resLog ↑b) (R.residual (↑b) x) c.t r else pickTerm R.arity (fun x => R.log ↑b ↑x) (fun x => code ↑b ↑x) c.t (fun x => wZero) 3 (r - (lin (R.hatLog ↑b - c.t) / 4 + 3))) (∑ g ∈ range (R.groups ↑b).toNat, Y b ↑g + ∑ e ∈ range R.arity.toNat, S b ↑e - 0) (2 ^ 56 * ex (R.bound ↑b - c.t) + 8)
    rw [← ex_sub] at l
    --> l : ex (R.hatLog ↑b - c.t) + (∑ e ∈ range R.arity.toNat, ex (R.log ↑b ↑e)) / ex c.t ≤ ex (R.bound ↑b - c.t)
    refine Seg.wlog (l := R.hatLog b - c.t) (by linarith [s.1]) fun le => ?_
    --> le : R.hatLog ↑b - c.t ≤ 0
    obtain ⟨_, _⟩ := quarter_spec le
    --> left✝ : ↑(lin (R.hatLog ↑b - c.t) / 4) ≤ 2 ^ 56 * ex (R.hatLog ↑b - c.t)
    --> right✝ : 2 ^ 56 * ex (R.hatLog ↑b - c.t) ≤ ↑(lin (R.hatLog ↑b - c.t) / 4) + 1
    generalize lin _ / 4 = q at *
    --> q : ℤ;  left✝ : ↑q ≤ 2 ^ 56 * ex (R.hatLog ↑b - c.t)
    --> right✝ : 2 ^ 56 * ex (R.hatLog ↑b - c.t) ≤ ↑q + 1
    --> ⊢ c.Seg (fun x r => if r < q + 3 then … else pickTerm R.arity (fun x => R.log ↑b ↑x) (fun x => code ↑b ↑x) c.t (fun x => wZero) 3 (r - (q + 3))) … …
    exact ((Seg.split (val_raw ▸ z.residual A) (by grw [z.hat, add_mul, mul_assoc, ← ex_add]; simp) le_rfl).append s (by push_cast; linarith)).mono
      (by push_cast; /-> ⊢ ↑q + 3 + (2 ^ 56 * ((∑ e ∈ range R.arity.toNat, ex (R.log ↑b ↑e)) / ex c.t) + 3) ≤ 2 ^ 56 * ex (R.bound ↑b - c.t) + 8 -/ linarith)
  --> ⊢ ↑(up (R.T - quiet + 256 - c.t) + 2 ^ 19) + ((4098 * 2 ^ 44 * ∑ b ∈ range R.Z.toNat, ex (R.bound ↑b)) / ex c.t + 270000) ≤ 2 ^ 56
  · push_cast; grw [up_le, ex_sub]; field_simp; /-> ⊢ 4098 * (2 ^ 44 * ex (R.T - quiet + 256) + ex c.t) + ex c.t * 524288 + (4098 * 2 ^ 44 * … + ex c.t * 270000) ≤ 2 ^ 56 * ex c.t -/ linarith [ex_pos c.t]

end DP.Eng

end
end

section -- Eng.Node
/-! A row of a node whose kids are good. -/

set_option autoImplicit false

noncomputable section

namespace DP.Eng
open Alg Finset Chance
open Fock (V)
open Circ (arity kid nodeMono)

theorem chooser_eq [Ext] {α : Type} (row : α → Row) (p d) : chooser row p d = (row p).choice d (word d 100) := by
  simp only [chooser, share_eq, Row.choice]

namespace Env
variable [Ext] (E : Env) (F : ℤ → V → D) (size : ℤ → ℕ)

def hdr (s b : ℤ) : Hdr := toHdr (E.heap (E.place s / 32 + b))

def entry (s p : ℤ) : Dual ℤ := op (E.heap (E.place s / 32 + (E.pitch + p)))

def approx (s b : ℤ) (z : V) : D :=
  if b < E.place s % 32 then fix 30 (E.hdr s b).V (E.g.rho b) (E.entry s (4 * E.first b + E.g.idx b z)) else 0

structure Good (s : ℤ) : Prop where
  pos : 0 ≤ E.ord s ∧ 1 ≤ size s
  cached {b} : 0 ≤ b ∧ b < E.place s % 32 → ex (E.hdr s b).V + ex (stretch (E.hdr s b).V (E.hdr s b).E) ≤ ex (E.hdr s b).U ∧
    ∀ i, 0 ≤ i ∧ i < 4 * E.groups b → nm (E.entry s (4 * E.first b + i)) ≤ 2 ^ 30
  uncached {b} : E.place s % 32 ≤ b ∧ b ≤ E.g.last → (E.hdr s b).E = (E.hdr s b).U
  walk (depth) {a y} : y ∈ E.g.zone a → Unb .univ (E.convWalk depth s a y) (F s y - E.approx s a y)
    ((E.hdr s a).E - E.ord s * E.g.far y) (E.g.rho a + E.g.far y) (walkErr (size s))

structure Node (w : ℤ) (n : ℕ) : Prop where
  ok : E.Ok F size
  below : E.Below w E.convs
  arity : arity w = n ∧ n < 4
  good : ∀ i < n, E.Good F size (kid w i)

/-- The mono times the approximants of `n` kids. -/
def hatVal (w : ℤ) (n : ℕ) (b : ℤ) : ℤ → Fin 4 → D :=
  E.pad (fun z => monoVal E.g.x (E.mono (nodeMono w)) z * ∏ i ∈ range n, E.approx (kid w i) b z) b

def Bounds (x : ℤ → Fin 4 → D) (b t N : ℤ) : Prop := (∀ g : ℕ, g < E.groups b → ∀ i, nrm (E.g.rho b) (x g i) ≤ ex t) ∧
  ∑ g ∈ range (E.groups b).toNat, ∑ i, nrm (E.g.rho b) (x g i) ≤ ex (t + N)

def blk (c a b t N : ℤ) : ℤ := Line.cst c + t + Geo.blk (width c) (E.g.pair a b) N

def stepLog (w c a b e : ℤ) : ℤ := let F := E.hdrs E.heap w b; E.blk c a b (supLog F.mono) (toHdr F.mono).E + F.log e

def groupVal (c : ℤ) (y : V) (x : ℤ → Fin 4 → D) (b g : ℤ) : D := ∑ i : Fin 4, lineVal c y (E.pt (4 * (E.first b + g) + i)) * x g i

variable {E F size} {a b c e o t w N σ line : ℤ} {g k n : ℕ} {y z : V} {f : V → D}

theorem width_le (c : ℤ) : width c ≤ 224 := (sum_le_sum fun _ _ => (bits_lt _ _ 5).le).trans (by simp)

theorem sum_groupVal (ok : E.g.Ok) (hb : 0 ≤ b ∧ b < E.Zc) : ∑ g ∈ range (E.groups b).toNat, E.groupVal c y (E.pad f b) b g =
    ∑ i ∈ range (E.g.size b).toNat, lineVal c y (E.g.pt b i) * f (E.g.pt b i) := by
  simp [← sum_pad ok hb fun z => lineVal c y z * f z, groupVal, pad]

theorem Bounds.le (h : E.Bounds (E.pad f b) b t N) (ok : E.g.Ok) (hy : y ∈ E.g.zone a) (hb : 0 ≤ b ∧ b < E.Zc) :
    nrm (E.g.rho a + E.g.far y) (∑ g ∈ range (E.groups b).toNat, E.groupVal c y (E.pad f b) b g) ≤ ex (E.blk c a b t N - width c * E.g.far y) := by
  have := groups_spec ok ⟨hb.1, hb.2, le_rfl⟩
  --> this : (0 < E.groups b ∧ E.groups b < 2 ^ 14) ∧ E.groups b = (E.g.size b + 3) / 4 ∧ E.first (b + 1) = E.first b + E.groups b ∧ 0 ≤ E.first b ∧ E.first (b + 1) ≤ E.first E.Zc ∧ E.Zc < 32 ∧ E.Zc ≤ E.g.last
  grw [sum_groupVal ok hb, nrm_sum_le]
  --> ⊢ ∑ i ∈ range (E.g.size b).toNat, nrm (E.g.rho a + E.g.far y) (lineVal c y (E.g.pt b ↑i) * f (E.g.pt b ↑i)) ≤ …
  refine ok.le_blk hy (by omega) (fun i m => ?_) (by simpa only [nrm_pad, sum_pad ok hb] using h.2)
  --> i : ℕ;  m : i < (E.g.size b).toNat  ⊢ nrm (E.g.rho b) (f (E.g.pt b ↑i)) ≤ ex t
  obtain ⟨g, k, l, _⟩ := @exists_group i (E.groups b) (by omega)
  --> g : ℕ;  k : Fin 4;  l : ↑g < E.groups b;  right✝ : ↑i = 4 * ↑g + ↑↑k
  have p := point ok hb i (4 * (E.first b + g) + k)
  --> p : E.Point b (↑i) (4 * (E.first b + ↑g) + ↑↑k)
  rw [Int.lt_toNat] at m
  --> m : ↑i < E.g.size b
  simpa only [pad, p.pad, m.not_ge, (p.pt m).1, if_false] using h.1 g l k

namespace Node
variable (h : E.Node F size w n)
include h

theorem mono : 0 ≤ nodeMono w ∧ nodeMono w < E.monos := ⟨bits_nonneg .., h.below.1⟩

theorem mono_hdr (hb : 0 ≤ b ∧ b ≤ E.g.last) : E.MonoHdr (E.mono (nodeMono w)) b (E.hdrs E.heap w b).mono := h.ok.mono_hdr h.mono hb

theorem kidPlace {i} (m : i < n) : E.kidPlace w i = E.place (kid w i) := if_pos (by simpa [h.arity])

theorem lt_nc (hb : 0 ≤ b ∧ b < E.nc w) : (0 ≤ b ∧ b < E.Zc) ∧ b < E.g.last ∧ ∀ i < n, b < E.place (kid w i) % 32 := by
  have ⟨a, b⟩ := h.ok.lt_nc h.below.1 hb.2
  --> hb : 0 ≤ b✝ ∧ b✝ < E.nc w;  a : b✝ < E.nM (nodeMono w) ∧ b✝ < E.Zc
  --> b : ∀ (i : ℕ), ↑i < Circ.arity w → b✝ < E.place (kid w i) % 32
  --> ⊢ (0 ≤ b✝ ∧ b✝ < E.Zc) ∧ b✝ < E.g.last ∧ ∀ i < n, b✝ < E.place (kid w i) % 32
  exact ⟨by omega, by have := Zc_spec h.ok.geo; omega, by simpa [h.arity] using b⟩

theorem log_eq (hb : b ≤ E.g.last) (he : e < n ∨ e = 3) : (E.hdrs E.heap w b).log e = ∑ i ∈ range n, (E.hdr (kid w i) b).get (i - e) := by
  have := And.intro h.arity h.ok.geo.last
  --> this : (Circ.arity w = ↑n ∧ n < 4) ∧ 1 ≤ E.g.last ∧ E.g.last ≤ 61
  refine (sum_subset_zero_on_sdiff (range_mono (by omega)) (fun i m => ?_) fun i m => ?_).symm <;> simp only [mem_sdiff, mem_range, hdrs, read] at m ⊢
  --> i : ℕ;  m : i < 3 ∧ ¬i < n  ⊢ (toHdr (E.heap (E.kidPlace w i / 32 + b))).get (↑i - e) = 0
  · rw [Env.kidPlace, if_neg (by omega), (heap_spec h.ok.geo).1 _ (by omega), unitHdr, toHdr_ofHdr (by decide)]
    --> ⊢ { V := 0, E := -2 ^ 14, U := 0 }.get (↑i - e) = 0
    simp [Hdr.get]; /-> ⊢ e ≤ ↑i → ¬↑i - e = 0 -/ omega
  --> i : ℕ;  m : i < n
  --> ⊢ (E.hdr (kid w i) b).get (↑i - e) = (toHdr (E.heap (E.kidPlace w i / 32 + b))).get (↑i - e)
  · rw [h.kidPlace m, hdr]

theorem log_hat (hb : b ≤ E.g.last) : (E.hdrs E.heap w b).log 3 = ∑ i ∈ range n, (E.hdr (kid w i) b).V :=
  (h.log_eq hb (by simp)).trans (sum_congr rfl fun i m => if_pos (by have := h.arity; simp at m; /-> this : Circ.arity w = ↑n ∧ n < 4;  m : i < n  ⊢ ↑i - 3 < 0 -/ omega))

theorem le_whole (hb : 0 ≤ b ∧ b < E.nc w) :
    ex ((E.hdrs E.heap w b).log 3) + ∑ e ∈ range n, ex ((E.hdrs E.heap w b).log e) ≤ ex ((E.hdrs E.heap w b).log (-1)) := by
  have ⟨_, l, k⟩ := h.lt_nc hb
  --> left✝ : 0 ≤ b ∧ b < E.Zc;  l : b < E.g.last;  k : ∀ i < n, b < E.place (kid w i) % 32
  rw [h.log_hat l.le, h.log_eq l.le (by omega), sum_congr rfl fun (e : ℕ) m => congrArg ex (h.log_eq (e := e) l.le (by simp_all))]
  --> ⊢ ex (∑ i ∈ range n, (E.hdr (kid w i) b).V) + ∑ e ∈ range n, ex (∑ i ∈ range n, (E.hdr (kid w i) b).get (↑i - ↑e)) ≤ ex (∑ i ∈ range n, (E.hdr (kid w i) b).get (↑i - -1))
  refine (prodErr_add_le fun i m => ?_).trans (ex_mono (sum_le_sum fun i _ => by unfold Hdr.get ZC.sel; /-> i : ℕ;  x✝ : i ∈ range n  ⊢ (E.hdr (kid w i) b).U ≤ if ↑i - -1 < 0 then (E.hdr (kid w i) b).V else if ↑i - -1 = 0 then (E.hdr (kid w i) b).E else (E.hdr (kid w i) b).U -/ omega))
  --> i : ℕ;  m : i < n  ⊢ ex (E.hdr (kid w i) b).V + ex (E.hdr (kid w i) b).E ≤ ex (E.hdr (kid w i) b).U
  grw [← ((h.good i m).cached ⟨hb.1, k i m⟩).1, stretch, ← le_max_left]

theorem kid_entry (hb : 0 ≤ b ∧ b < E.nc w) (m : g < E.groups b) (i : Fin 4) (l : k < n) :
    let v := op ((E.entries E.heap w (E.first b + g) i).kid k)
    nm v ≤ 2 ^ 30 ∧ E.hatVal w (k + 1) b g i = E.hatVal w k b g i * fix 30 (E.hdr (kid w k) b).V (E.g.rho b) v := by
  have ⟨z, _, c⟩ := h.lt_nc hb
  --> z : 0 ≤ b ∧ b < E.Zc;  left✝ : b < E.g.last;  c : ∀ i < n, b < E.place (kid w i) % 32
  have p := point h.ok.geo z (4 * g + i) (4 * E.first b + (4 * g + i))
  --> p : E.Point b (4 * ↑g + ↑↑i) (4 * E.first b + (4 * ↑g + ↑↑i))
  simp only [entries, read, h.kidPlace l, hatVal, pad, mul_add, add_assoc]
  refine ⟨((h.good k l).cached ⟨hb.1, c k l⟩).2 _ (by omega), ?_⟩
  split_ifs with e
  --> e : 2 ^ 46 ≤ E.points (4 * E.first b + (4 * ↑g + ↑↑i))
  --> ⊢ 0 = 0 * … (op (E.heap (E.place (kid w k) / 32 + (E.pitch + (4 * E.first b + (4 * ↑g + ↑↑i))))))
  · simp
  --> e : ¬2 ^ 46 ≤ E.points (4 * E.first b + (4 * ↑g + ↑↑i))
  --> ⊢ monoVal E.g.x (E.mono (nodeMono w)) (E.pt (4 * E.first b + (4 * ↑g + ↑↑i))) * ∏ x ∈ range (k + 1), E.approx (kid w x) b (E.pt (4 * E.first b + (4 * ↑g + ↑↑i))) = (monoVal E.g.x (E.mono (nodeMono w)) (E.pt (4 * E.first b + (4 * ↑g + ↑↑i))) * ∏ x ∈ range k, E.approx (kid w x) b (E.pt (4 * E.first b + (4 * ↑g + ↑↑i)))) * … (op (E.heap (E.place (kid w k) / 32 + (E.pitch + (4 * E.first b + (4 * ↑g + ↑↑i))))))
  rw [prod_range_succ, mul_assoc, approx, if_pos (c k l), (p.pt (not_le.1 (p.pad.not.1 e))).2, entry]

theorem kid_op (hb : 0 ≤ b ∧ b < E.nc w) (m : g < E.groups b) (i : Fin 4) (l : k < n) :
    op' ((E.entries E.heap w (E.first b + g) i).kid k) = op ((E.entries E.heap w (E.first b + g) i).kid k) := by
  have S := slot_ok h.ok.geo (kid_mem w k)
  --> S : E.SlotOk (kid w k) (E.slot (kid w k))
  simp only [entries, read, h.kidPlace l, S.vec]
  --> ⊢ op' (E.heap ((E.slot (kid w k)).vec (E.pitch + (4 * (E.first b + ↑g) + ↑↑i)))) = op (E.heap ((E.slot (kid w k)).vec (E.pitch + (4 * (E.first b + ↑g) + ↑↑i))))
  rw [h.ok.entry_eq (i := 4 * g + i) ⟨(kid_mem ..).1, h.below.2 k (by simpa [h.arity])⟩ ⟨hb.1, S.place.2 ▸ (h.lt_nc hb).2.2 k l⟩ (by omega), op'_word]

theorem prod (hb : 0 ≤ b ∧ b < E.nc w) (l : k ≤ n) :
    let t := (toHdr (E.hdrs E.heap w b).mono).V + ∑ i ∈ range k, (E.hdr (kid w i) b).V
    Sizes (E.groups b) (fun g => (E.entries E.heap w (E.first b + g) 4).mono) (E.hatVal w k b) t (E.g.rho b) ∧
    ∀ g : ℕ, g < E.groups b → ∀ i : Fin 4, Op ((E.entries E.heap w (E.first b + g) i).prod k) (E.hatVal w k b g i) t (E.g.rho b) (12 + k) := by
  induction k with
  | zero =>
    --> l : 0 ≤ n
    --> ⊢ let t := (toHdr (E.hdrs E.heap w b).mono).V + ∑ i ∈ range 0, (E.hdr (kid w i) b).V; Sizes (E.groups b) … (E.hatVal w 0 b) t (E.g.rho b) ∧ ∀ (g : ℕ), ↑g < E.groups b → ∀ (i : Fin 4), Op (… 0) (E.hatVal w 0 b (↑g) i) t (E.g.rho b) (12 + ↑0)
    simp only [hatVal, range_zero, sum_empty, prod_empty, Nat.cast_zero, add_zero, mul_one]
    --> ⊢ Sizes (E.groups b) … (E.pad (fun z => monoVal E.g.x (E.mono (nodeMono w)) z) b) (toHdr (E.hdrs E.heap w b).mono).V (E.g.rho b) ∧ ∀ (g : ℕ), ↑g < E.groups b → ∀ (i : Fin 4), Op … (E.pad (fun z => monoVal E.g.x (E.mono (nodeMono w)) z) b (↑g) i) (toHdr (E.hdrs E.heap w b).mono).V (E.g.rho b) 12
    exact h.ok.mono_entries h.mono ⟨hb.1, (h.ok.lt_nc h.below.1 hb.2).1.1⟩
  | succ k ih =>
    --> ih : k ≤ n → let t := (toHdr (E.hdrs E.heap w b).mono).V + ∑ i ∈ range k, (E.hdr (kid w i) b).V; Sizes (E.groups b) (fun g => (E.entries E.heap w (E.first b + g) 4).mono) (E.hatVal w k b) t (E.g.rho b) ∧ ∀ (g : ℕ), ↑g < E.groups b → ∀ (i : Fin 4), Op ((E.entries E.heap w (E.first b + ↑g) ↑↑i).prod k) (E.hatVal w k b (↑g) i) t (E.g.rho b) (12 + ↑k)
    --> l : k + 1 ≤ n
    --> ⊢ let t := (toHdr (E.hdrs E.heap w b).mono).V + ∑ i ∈ range (k + 1), (E.hdr (kid w i) b).V; Sizes (E.groups b) … (E.hatVal w (k + 1) b) t (E.g.rho b) ∧ ∀ (g : ℕ), ↑g < E.groups b → ∀ (i : Fin 4), Op (… (k + 1)) (E.hatVal w (k + 1) b (↑g) i) t (E.g.rho b) (12 + ↑(k + 1))
    have ⟨a, c⟩ := ih (by omega)
    --> a : Sizes (E.groups b) (fun g => (E.entries E.heap w (E.first b + g) 4).mono) (E.hatVal w k b) ((toHdr (E.hdrs E.heap w b).mono).V + ∑ i ∈ range k, (E.hdr (kid w i) b).V) (E.g.rho b)
    --> c : ∀ (g : ℕ), ↑g < E.groups b → ∀ (i : Fin 4), Op ((E.entries E.heap w (E.first b + ↑g) ↑↑i).prod k) (E.hatVal w k b (↑g) i) ((toHdr (E.hdrs E.heap w b).mono).V + ∑ i ∈ range k, (E.hdr (kid w i) b).V) (E.g.rho b) (12 + ↑k)
    simp only [sum_range_succ, Nat.cast_succ, ← add_assoc]
    --> ⊢ Sizes (E.groups b) … (E.hatVal w (k + 1) b) ((toHdr (E.hdrs E.heap w b).mono).V + ∑ i ∈ range k, (E.hdr (kid w i) b).V + (E.hdr (kid w k) b).V) (E.g.rho b) ∧ ∀ (g : ℕ), ↑g < E.groups b → ∀ (i : Fin 4), Op … (E.hatVal w (k + 1) b (↑g) i) ((toHdr (E.hdrs E.heap w b).mono).V + ∑ i ∈ range k, (E.hdr (kid w i) b).V + (E.hdr (kid w k) b).V) (E.g.rho b) (12 + ↑k + 1)
    refine ⟨a.mono fun g m i => ?_, fun g m i => ?_⟩ <;> have ⟨p, e⟩ := h.kid_entry hb m i l <;> rw [e]
    --> g : ℕ;  m : ↑g < E.groups b;  i : Fin 4
    --> p : nm (op ((E.entries E.heap w (E.first b + ↑g) ↑↑i).kid k)) ≤ 2 ^ 30
    --> e : E.hatVal w (k + 1) b (↑g) i = E.hatVal w k b (↑g) i * (fix 30 (E.hdr (kid w k) b).V (E.g.rho b)) (op ((E.entries E.heap w (E.first b + ↑g) ↑↑i).kid k))
    --> ⊢ nrm (E.g.rho b) (E.hatVal w k b (↑g) i * (fix 30 (E.hdr (kid w k) b).V (E.g.rho b)) (op (….kid k))) ≤ nrm (E.g.rho b) (E.hatVal w k b (↑g) i) * ex (E.hdr (kid w k) b).V
    · grw [nrm_mul_le, fix_le p]
    --> g : ℕ;  m : ↑g < E.groups b;  i : Fin 4
    --> p : nm (op ((E.entries E.heap w (E.first b + ↑g) ↑↑i).kid k)) ≤ 2 ^ 30
    --> e : E.hatVal w (k + 1) b (↑g) i = E.hatVal w k b (↑g) i * (fix 30 (E.hdr (kid w k) b).V (E.g.rho b)) (op ((E.entries E.heap w (E.first b + ↑g) ↑↑i).kid k))
    --> ⊢ Op … (E.hatVal w k b (↑g) i * (fix 30 (E.hdr (kid w k) b).V (E.g.rho b)) (op ((E.entries E.heap w (E.first b + ↑g) ↑↑i).kid k))) … (E.g.rho b) (12 + ↑k + 1)
    · exact (c g m i).mul p (by have := h.arity; norm_cast; /-> this : Circ.arity w = ↑n ∧ n < 4  ⊢ 12 + k ≤ 15 -/ omega)

theorem hatVal_le (hb : 0 ≤ b ∧ b < E.nc w) :
    E.Bounds (E.hatVal w n b) b (supLog (E.hdrs E.heap w b).mono + (E.hdrs E.heap w b).log 3) (toHdr (E.hdrs E.heap w b).mono).E := by
  have ⟨z, l, _⟩ := h.lt_nc hb
  --> z : 0 ≤ b ∧ b < E.Zc;  l : b < E.g.last;  right✝ : ∀ i < n, b < E.place (kid w i) % 32
  have ⟨v, e, _⟩ := h.mono_hdr ⟨hb.1, l.le⟩
  --> v : supLog (E.hdrs E.heap w b).mono = E.g.mono (Geo.monoInfo (E.mono (nodeMono w))) b / 2 ^ 16
  --> e : (toHdr (E.hdrs E.heap w b).mono).E = E.g.mono (Geo.monoInfo (E.mono (nodeMono w))) b % 2 ^ 16
  --> U✝ : (toHdr (E.hdrs E.heap w b).mono).U = supLog (E.hdrs E.heap w b).mono + (toHdr (E.hdrs E.heap w b).mono).E + E.lift b + 4
  have a (k) (l : k ≤ n) (g : ℕ) (m : g < E.groups b) (i) : nrm (E.g.rho b) (E.hatVal w k b g i) ≤
      E.pad (ex <| Line.monoLog E.g.x (E.mono (nodeMono w)) · (E.g.rho b)) b g i * ex (∑ i ∈ range k, (E.hdr (kid w i) b).V) := by
    induction k with
    --> l : 0 ≤ n  ⊢ nrm (E.g.rho b) (E.hatVal w 0 b (↑g) i) ≤ … * ex (∑ i ∈ range 0, (E.hdr (kid w i) b).V)
    | zero => unfold hatVal pad; /-> ⊢ nrm (E.g.rho b) (if 2 ^ 46 ≤ E.points (4 * (E.first b + ↑g) + ↑↑i) then 0 else (fun z => monoVal E.g.x (E.mono (nodeMono w)) z * ∏ i ∈ range 0, E.approx (kid w i) b z) (E.pt (4 * (E.first b + ↑g) + ↑↑i))) ≤ (if 2 ^ 46 ≤ E.points (4 * (E.first b + ↑g) + ↑↑i) then 0 else … (E.pt (4 * (E.first b + ↑g) + ↑↑i))) * … -/ split <;> simp [h.ok.geo.line.monoVal_le]
    | succ k ih =>
      --> ih : k ≤ n → nrm (E.g.rho b) (E.hatVal w k b (↑g) i) ≤ E.pad (fun x => ex (Line.monoLog E.g.x (E.mono (nodeMono w)) x (E.g.rho b))) b (↑g) i * ex (∑ i ∈ range k, (E.hdr (kid w i) b).V)
      --> l : k + 1 ≤ n
      --> ⊢ nrm (E.g.rho b) (E.hatVal w (k + 1) b (↑g) i) ≤ … * ex (∑ i ∈ range (k + 1), (E.hdr (kid w i) b).V)
      have ⟨p, e⟩ := h.kid_entry hb m i l
      --> p : nm (op ((E.entries E.heap w (E.first b + ↑g) ↑↑i).kid k)) ≤ 2 ^ 30
      --> e : E.hatVal w (k + 1) b (↑g) i = E.hatVal w k b (↑g) i * (fix 30 (E.hdr (kid w k) b).V (E.g.rho b)) (op ((E.entries E.heap w (E.first b + ↑g) ↑↑i).kid k))
      grw [e, nrm_mul_le, fix_le p, ih (by omega), sum_range_succ, ex_add, mul_assoc]
  rw [h.log_hat l.le, v, e]
  --> ⊢ E.Bounds (E.hatVal w n b) b (E.g.mono (Geo.monoInfo (E.mono (nodeMono w))) b / 2 ^ 16 + ∑ i ∈ range n, (E.hdr (kid w i) b).V) (E.g.mono (Geo.monoInfo (E.mono (nodeMono w))) b % 2 ^ 16)
  refine ⟨fun g m i => ?_, ?_⟩
  --> g : ℕ;  m : ↑g < E.groups b;  i : Fin 4  ⊢ nrm (E.g.rho b) (E.hatVal w n b (↑g) i) ≤ ex …
  · have p := (point h.ok.geo z (4 * g + i) (4 * (E.first b + g) + i)).mem
    --> p : E.pt (4 * (E.first b + ↑g) + ↑↑i) ∈ E.g.zone b
    grw [a n le_rfl g m, ex_add, pad]; split
    --> h✝ : 2 ^ 46 ≤ E.points (4 * (E.first b + ↑g) + ↑↑i)
    --> ⊢ 0 * ex (∑ i ∈ range n, (E.hdr (kid w i) b).V) ≤ ex (… / 2 ^ 16) * ex (∑ i ∈ range n, (E.hdr (kid w i) b).V)
    · rw [zero_mul]; /-> ⊢ 0 ≤ ex (E.g.mono (Geo.monoInfo (E.mono (nodeMono w))) b / 2 ^ 16) * ex (∑ i ∈ range n, (E.hdr (kid w i) b).V) -/ positivity
    --> h✝ : ¬2 ^ 46 ≤ E.points (4 * (E.first b + ↑g) + ↑↑i)
    --> ⊢ ex (Line.monoLog E.g.x (E.mono (nodeMono w)) (E.pt (4 * (E.first b + ↑g) + ↑↑i)) (E.g.rho b)) * ex (∑ i ∈ range n, (E.hdr (kid w i) b).V) ≤ ex (… / 2 ^ 16) * ex (∑ i ∈ range n, (E.hdr (kid w i) b).V)
    · simpa [(h.ok.geo.inside p l).1] using h.ok.geo.monoLog_le (h.ok.mono _) p
  --> ⊢ ∑ g ∈ range (E.groups b).toNat, ∑ i, nrm (E.g.rho b) (E.hatVal w n b (↑g) i) ≤ ex (… + … + … % 2 ^ 16)
  grw [sum_le_sum fun g m => sum_le_sum fun i _ => a n le_rfl g (by simpa using m) i]
  --> ⊢ ∑ i ∈ range (E.groups b).toNat, ∑ i_1, E.pad (fun x => ex (Line.monoLog E.g.x (E.mono (nodeMono w)) x (E.g.rho b))) b (↑i) i_1 * ex (∑ i ∈ range n, (E.hdr (kid w i) b).V) ≤ …
  simp only [← sum_mul, sum_pad h.ok.geo z]
  --> ⊢ (∑ i ∈ range (E.g.size b).toNat, ex (Line.monoLog E.g.x (E.mono (nodeMono w)) (E.g.pt b ↑i) (E.g.rho b))) * … ≤ …
  grw [h.ok.geo.sum_monoLog_le (h.ok.mono _) ⟨hb.1, l⟩, ← ex_add, add_right_comm]

theorem term (hb : 0 ≤ b ∧ b < E.nc w) (m : g < E.groups b) (hc : 0 ≤ c) (hσ : E.g.rho b ≤ σ) (i : Fin 4) {p}
    (e : p = E.term E.heap w c y b σ (E.first b + g) i) :
    (0 ≤ p.n ∧ p.n ≤ 2 ^ 40) ∧ Apx p.v (lineVal c y (E.pt (4 * (E.first b + g) + i)) * E.hatVal w n b g i) p.l σ p.n := by
  have ⟨z, l, _⟩ := h.lt_nc hb
  --> z : 0 ≤ b ∧ b < E.Zc;  l : b < E.g.last;  right✝ : ∀ i < n, b < E.place (kid w i) % 32
  have W {c} (h : 0 ≤ c) : widths c.toNat = width c := by simp [widths, h]
  simp only [Env.term, h.arity.1, byArity_eq _ h.arity.2, h.ok.monoPlace_eq h.mono, h.log_hat l.le, Line.keyLog_eq, ZC.sel, W hc,
    fun M i => @W (monoColour M i) (bits_nonneg ..), ← monoWidth.eq_1] at e
  have a := apx_fold (t := fun i => (E.hdr (kid w i) b).V) (h.ok.geo.line.slowMono (M := E.mono (nodeMono w)) (ρ := E.g.rho b)
    (h.ok.geo.exists_zone.1 ⟨_, (point h.ok.geo z (4 * g + i) (4 * (E.first b + g) + i)).mem⟩) le_rfl) fun k l => apx_op (h.kid_entry hb m i l).1
  have x (k) (l : k ≤ n) : E.hatVal w k b g i = E.pad (monoVal E.g.x (E.mono (nodeMono w))) b g i *
      ∏ k ∈ range k, fix 30 (E.hdr (kid w k) b).V (E.g.rho b) (op ((E.entries E.heap w (E.first b + g) i).kid k)) := by
    induction k with
    --> l : 0 ≤ n  ⊢ E.hatVal w 0 b (↑g) i = … * ∏ k ∈ range 0, …
    | zero => simp [hatVal]
    --> ih : k ≤ n → E.hatVal w k b (↑g) i = E.pad (monoVal E.g.x (E.mono (nodeMono w))) b (↑g) i * ∏ k ∈ range k, (fix 30 (E.hdr (kid w k) b).V (E.g.rho b)) (op ((E.entries E.heap w (E.first b + ↑g) ↑↑i).kid k))
    --> l : k + 1 ≤ n  ⊢ E.hatVal w (k + 1) b (↑g) i = … * ∏ k ∈ range (k + 1), …
    | succ k ih => rw [(h.kid_entry hb m i l).2, ih (Nat.le_of_lt l), prod_range_succ, mul_assoc]
  have := And.intro (Line.width_nonneg c) (And.intro (Line.monoWidth_nonneg (E.mono (nodeMono w))) (h.ok.mono (nodeMono w)))
  --> this : 0 ≤ width c ∧ 0 ≤ monoWidth (E.mono (nodeMono w)) ∧ monoWidth (E.mono (nodeMono w)) ≤ 21
  rw [e, x n le_rfl, pad]; dsimp only; clear x e
  refine ⟨by have := width_le c; omega, ?_⟩
  refine ((h.ok.geo.line.line c y _ σ).mul (Apx.dscale (ρ := E.g.rho b) (n := 2 ^ 14 * monoWidth (E.mono (nodeMono w)) + 49) ?_
    ⟨(sub_self _).symm, le_rfl⟩ ⟨by ring, by omega⟩)).mono (by push_cast; /-> ⊢ 2 ^ 14 * ↑(width c) + (2 ^ 14 * ↑(monoWidth (E.mono (nodeMono w))) + 49 + 6) + 6 ≤ 16384 * (↑(width c) + ↑(monoWidth (E.mono (nodeMono w)))) + 61 -/ linarith)
  split
  --> h✝ : 2 ^ 46 ≤ E.points (4 * (E.first b + ↑g) + ↑↑i)
  --> ⊢ Apx { a := 0, b := 0 } (0 * ∏ k ∈ range n, (fix 30 (E.hdr (kid w k) b).V (E.g.rho b)) (op ((E.entries E.heap w (E.first b + ↑g) ↑↑i).kid k))) (Line.monoLog E.g.x (E.mono (nodeMono w)) (E.pt (4 * (E.first b + ↑g) + ↑↑i)) (E.g.rho b) + ∑ i ∈ range n, (E.hdr (kid w i) b).V) (E.g.rho b) (2 ^ 14 * ↑(monoWidth (E.mono (nodeMono w))) + 49)
  · rw [zero_mul]; /-> ⊢ Apx { a := 0, b := 0 } 0 … (E.g.rho b) … -/ exact Apx.zero (by norm_cast; /-> ⊢ 0 ≤ ↑(2 ^ 14) * monoWidth (E.mono (nodeMono w)) + 49 -/ omega)
  --> h✝ : ¬2 ^ 46 ≤ E.points (4 * (E.first b + ↑g) + ↑↑i)  ⊢ (long)
  · exact a.mono (by have := Nat.le_of_lt_succ h.arity.2; rify at this; simp; /-> this : ↑n ≤ 3  ⊢ 2 ^ 14 * ↑(monoWidth (E.mono (nodeMono w))) + 31 + ↑n * 6 ≤ 2 ^ 14 * ↑(monoWidth (E.mono (nodeMono w))) + 49 -/ linarith)

theorem exact (hb : 0 ≤ b ∧ b < E.nc w) (m : g < E.groups b) (hc : 0 ≤ c) {p} (e : p = E.exact E.heap w c y σ b g t) (k : p.2 < 2 ^ 40) :
    nrm σ (val t σ p.1 - E.groupVal c y (E.hatVal w n b) b g) ≤ p.2 / 2 ^ 58 * ex t := by
  have s (p) : Term.shared p = p := (rfl)
  obtain rfl : p = sumTerms 4 t (max σ (E.g.rho b) - σ) (E.term E.heap w c y b (max σ (E.g.rho b)) (E.first b + g)) := by
    simp [e, Env.exact, exactPart, s, -ZC.share, share_eq]
  --> ⊢ nrm σ ((val t σ) (sumTerms 4 t (max σ (E.g.rho b) - σ) (E.term E.heap w c y b (max σ (E.g.rho b)) (E.first b + ↑g))).1 - …) ≤ ↑(sumTerms 4 t (max σ (E.g.rho b) - σ) (E.term E.heap w c y b (max σ (E.g.rho b)) (E.first b + ↑g))).2 / 2 ^ 58 * ex t
  refine le_of_eq_of_le ?_ (sumTerms_err (X := fun i => lineVal c y (E.pt (4 * (E.first b + g) + i)) * E.hatVal w n b g (.ofNat 4 i.toNat))
    (fun i l => ?_) (le_max_left ..) k)
  --> ⊢ … = nrm σ ((val t σ) ….1 - ∑ i ∈ range (Int.toNat 4), lineVal c y (E.pt (4 * (E.first b + ↑g) + ↑i)) * E.hatVal w n b (↑g) (Fin.ofNat 4 (↑i).toNat))
  · simp [groupVal, sum_range]
  --> i : ℕ;  l : ↑i < 4  ⊢ (long)
  · have := h.term (y := y) hb m hc (le_max_right σ _) (.ofNat 4 i) rfl
    rwa [show (Fin.ofNat 4 i).1 = i from Nat.mod_eq_of_lt (mod_cast l)] at this

theorem order : E.order w = ∑ i ∈ range n, E.ord (kid w i) := by
  simp only [Env.order, share_eq, h.arity.1]
  --> ⊢ ∑ x ∈ range (↑n).toNat, E.lineWord (kid w x) / 2 ^ 11 = ∑ i ∈ range n, E.ord (kid w i)
  exact sum_congr rfl fun i m => (h.ok.words ⟨(kid_mem ..).1, h.below.2 i (by simpa [h.arity] using m)⟩).2.2

theorem ord_nonneg : 0 ≤ E.nodeOrd w :=
  add_nonneg (Line.monoWidth_nonneg _) (sum_nonneg fun i m => (h.good i (by simpa [h.arity] using m)).pos.1)

theorem product (depth) (hz : z ∈ E.g.zone b) (he : -1 ≤ e ∧ e < n) :
    Unb (.Iio (2 * n)) (E.product (E.convWalk depth) w b e z) (tele (fun i => F (kid w i) z) (fun i => E.approx (kid w i) b z) n e)
      ((E.hdrs E.heap w b).log e - E.order w * E.g.far z) (E.g.rho b + E.g.far z) (∑ i ∈ range n, (walkErr (size (kid w i)) + 12 + 6) + 2 ^ 27) := by
  have H (i) (m : i < n) : E.kidHdr w b i = E.hdr (kid w i) b := by simp only [kidHdr, hdrs, read, hdr, h.kidPlace m]
  have K (i) (m : i < n) : Kid (par 103) (E.kidHdr w b i) (E.hat w b z i) (E.convWalk depth (kid w i) b z) (F (kid w i) z)
      (E.approx (kid w i) b z) (E.ord (kid w i) * E.g.far z) (E.g.rho b + E.g.far z) (walkErr (size (kid w i))) := by
    have g := h.good i m
    --> g : E.Good F size (kid w i)
    simp only [hat, entries, read, h.kidPlace m, H i m]
    --> ⊢ Kid (par 103) (E.hdr (kid w i) b) (wide 28 (op (if b < E.place (kid w i) % 32 then E.heap (E.place (kid w i) / 32 + (E.pitch + (4 * E.first b + E.g.idx b z))) else opWord 0))) (E.convWalk depth (kid w i) b z) (F (kid w i) z) (E.approx (kid w i) b z) (E.ord (kid w i) * E.g.far z) (E.g.rho b + E.g.far z) (walkErr (size (kid w i)))
    refine ⟨?_, by grw [walkErr, ← g.pos.2]; norm_num, ?_, g.walk _ hz⟩ <;> by_cases c : b < E.place (kid w i) % 32 <;>
      simp only [approx, c, if_true, if_false]
    --> c : b < E.place (kid w i) % 32
    --> ⊢ if (E.hdr (kid w i) b).E = (E.hdr (kid w i) b).U then (fix 30 (E.hdr (kid w i) b).V (E.g.rho b)) (E.entry (kid w i) (4 * E.first b + E.g.idx b z)) = 0 else ex (E.hdr (kid w i) b).V + ex (max (E.hdr (kid w i) b).E ((E.hdr (kid w i) b).V - par 103)) ≤ ex (E.hdr (kid w i) b).U
    · have a := (g.cached ⟨hz.1.1, c⟩).1
      --> a : ex (E.hdr (kid w i) b).V + ex (stretch (E.hdr (kid w i) b).V (E.hdr (kid w i) b).E) ≤ ex (E.hdr (kid w i) b).U
      rwa [if_neg fun e => by grw [stretch, ← le_max_left, e] at a; /-> he : -1 ≤ e✝ ∧ e✝ < ↑n;  a : ex (E.hdr (kid w i) b).V + ex (E.hdr (kid w i) b).U ≤ ex (E.hdr (kid w i) b).U;  e : (E.hdr (kid w i) b).E = (E.hdr (kid w i) b).U  ⊢ False -/ exact (ex_pos _).not_ge (nonpos_of_add_le_left a)]
    --> c : ¬b < E.place (kid w i) % 32
    --> ⊢ if (E.hdr (kid w i) b).E = (E.hdr (kid w i) b).U then True else ex (E.hdr (kid w i) b).V + ex (max (E.hdr (kid w i) b).E ((E.hdr (kid w i) b).V - par 103)) ≤ ex (E.hdr (kid w i) b).U
    · simp [g.uncached ⟨not_lt.1 c, hz.1.2⟩]
    --> c : b < E.place (kid w i) % 32
    --> ⊢ Apx (wide 28 (op (E.heap …))) ((fix 30 (E.hdr (kid w i) b).V (E.g.rho b)) (E.entry (kid w i) (4 * E.first b + E.g.idx b z))) ((E.hdr (kid w i) b).V - E.ord (kid w i) * E.g.far z) (E.g.rho b + E.g.far z) 0
    · obtain ⟨-, a, -, p, -⟩ := slot_ok h.ok.geo (kid_mem w i)
      --> a : 0 ≤ (E.slot (kid w i)).nF ∧ (E.slot (kid w i)).nF ≤ E.Zc
      --> p : E.place (kid w i) / 32 = (E.slot (kid w i)).vec 0 ∧ E.place (kid w i) % 32 = (E.slot (kid w i)).nF
      have := groups_spec h.ok.geo ⟨hz.1.1, p.2 ▸ c, a.2⟩
      --> this : (0 < E.groups b ∧ E.groups b < 2 ^ 14) ∧ E.groups b = (E.g.size b + 3) / 4 ∧ E.first (b + 1) = E.first b + E.groups b ∧ 0 ≤ E.first b ∧ E.first (b + 1) ≤ E.first (E.slot (kid w i)).nF ∧ (E.slot (kid w i)).nF < 32 ∧ (E.slot (kid w i)).nF ≤ E.g.last
      have := (h.ok.geo.pt_idx hz (by omega)).1
      --> this : 0 ≤ E.g.idx b z ∧ E.g.idx b z < E.g.size b
      rw [(h.ok.geo.inside hz (by omega)).1, mul_zero, sub_zero, add_zero]
      --> ⊢ Apx … … (E.hdr (kid w i) b).V (E.g.rho b) 0
      exact apx_op ((g.cached ⟨hz.1.1, c⟩).2 _ (by omega))
    --> c : ¬b < E.place (kid w i) % 32
    --> ⊢ Apx (wide 28 (op (opWord 0))) 0 ((E.hdr (kid w i) b).V - E.ord (kid w i) * E.g.far z) (E.g.rho b + E.g.far z) 0
    · exact Apx.zero
  rw [h.log_eq hz.1.2 (.inl he.2), h.order, sum_mul, ← sum_sub_distrib]
  --> ⊢ Unb (Set.Iio (2 * n)) … … (∑ x ∈ range n, ((E.hdr (kid w x) b).get (↑x - e) - E.ord (kid w x) * E.g.far z)) (E.g.rho b + E.g.far z) …
  simp only [Env.product, finish, share_eq, ZC.seq, h.arity.1]
  --> ⊢ Unb (Set.Iio (2 * n)) (sampleTerm (par 103) (↑n) e (E.kidHdr w b) (fun i => E.convWalk depth (kid w i) b z) fun u0 u1 u2 => combine (par 103) (↑n) e (E.kidHdr w b) (E.hat w b z) u0 u1 u2) … … (E.g.rho b + E.g.far z) …
  exact (unb_sampleTerm K h.arity.2 he.2).congr (fun _ => rfl) rfl (sum_congr rfl fun i m => by rw [H i (mem_range.1 m)])

variable (hy : y ∈ E.g.zone a) (hl : line % 2 ^ 11 = c ∧ line / 2 ^ 11 = o)
  (ho : o ≤ width c ∧ o ≤ E.nodeOrd w ∧ 4 ≤ width c + E.nodeOrd w ∧ (1 ≤ width c ∨ a < E.g.last))
include hy hl ho

theorem act (depth) (hb : 0 ≤ b ∧ b ≤ E.g.last) (he : -1 ≤ e ∧ e < n) :
    ∃ s, HasSum ((E.g.zone b).indicator fun z =>
        lineVal c y z * (monoVal E.g.x (E.mono (nodeMono w)) z * tele (fun i => F (kid w i) z) (fun i => E.approx (kid w i) b z) n e)) s ∧
      Unb (.Iio 100) (E.act (E.convWalk depth) w line a y (code b e)) s (E.stepLog w c a b e - o * E.g.far y)
        (E.g.rho a + E.g.far y) (walkErr (nodeSize size w)) := by
  have ⟨v, N, _⟩ := h.mono_hdr hb
  --> v : supLog (E.hdrs E.heap w b).mono = E.g.mono (Geo.monoInfo (E.mono (nodeMono w))) b / 2 ^ 16
  --> N : (toHdr (E.hdrs E.heap w b).mono).E = E.g.mono (Geo.monoInfo (E.mono (nodeMono w))) b % 2 ^ 16
  --> U✝ : (toHdr (E.hdrs E.heap w b).mono).U = supLog (E.hdrs E.heap w b).mono + (toHdr (E.hdrs E.heap w b).mono).E + E.lift b + 4
  have ⟨p, q⟩ := h.arity
  --> p : Circ.arity w = ↑n;  q : n < 4
  have := h.ok.geo.last
  --> this : 1 ≤ E.g.last ∧ E.g.last ≤ 61
  unfold Env.act
  --> ⊢ ∃ s, … ∧ Unb (Set.Iio 100) (fun d => have b_1 := code b e % 64; if code b e = 0 ∨ 2 ^ 30 ≤ code b e then code b e else Geo.resume (E.step w line a b_1 y) (E.product (E.convWalk depth) w b_1 (bits (code b e) 6 2 - 1)) (E.draw w line a b_1 y d) d) s … (E.g.rho a + E.g.far y) (walkErr (nodeSize size w))
  simp only [show ¬(code b e = 0 ∨ 2 ^ 30 ≤ code b e) ∧ code b e % 64 = b ∧ bits (code b e) 6 2 - 1 = e by rw [code, bits]; /-> ⊢ ¬(256 + b + 64 * (e + 1) = 0 ∨ 2 ^ 30 ≤ 256 + b + 64 * (e + 1)) ∧ (256 + b + 64 * (e + 1)) % 64 = b ∧ (256 + b + 64 * (e + 1)) / 2 ^ 6 % 2 ^ 2 - 1 = e -/ omega,
    show E.monoInfo (nodeMono w) = _ from cache_eq ⟨h.mono.1, h.mono.2.trans h.ok.small.1⟩, if_false, step, draw, share_eq, hop, hl, h.ok.monoPlace_eq h.mono, stepLog, blk]
  have H : E.header w b = E.g.mono (Geo.monoInfo (E.mono (nodeMono w))) b := by simp only [header, v, N, Int.emod_emod, Int.mul_ediv_add_emod]
  refine (h.ok.geo.point (A := .Iio 100) (h := ⟨c, E.mono (nodeMono w), _, E.header w b, E.order w, o, a, b, y⟩) hy hb (h.ok.mono _) rfl H ?_ (fun z m => h.product depth m he)
    (by unfold walkErr; positivity)).imp fun s k => ⟨k.1, (k.2.mono ?_).congr (fun _ => rfl) rfl (by simp only [Geo.bound, Line.quickCst_eq, Line.quickWidth_eq, H, v, N]; ring)⟩
  · simp only [h.order, nodeOrd, p, add_assoc] at ho ⊢
    --> ho : o ≤ width c ∧ o ≤ monoWidth (E.mono (nodeMono w)) + ∑ x ∈ range (↑n).toNat, E.ord (kid w x) ∧ 4 ≤ width c + (monoWidth (E.mono (nodeMono w)) + ∑ x ∈ range (↑n).toNat, E.ord (kid w x)) ∧ (1 ≤ width c ∨ a < E.g.last)
    --> ⊢ 0 ≤ ∑ i ∈ range n, E.ord (kid w i) ∧ o ≤ width c ∧ o ≤ monoWidth (E.mono (nodeMono w)) + ∑ i ∈ range n, E.ord (kid w i) ∧ 4 ≤ width c + (monoWidth (E.mono (nodeMono w)) + ∑ i ∈ range n, E.ord (kid w i)) ∧ (1 ≤ width c ∨ a < E.g.last)
    exact ⟨sum_nonneg fun i m => (h.good i (mem_range.1 m)).pos.1, ho⟩
  --> s : D
  --> ⊢ ∑ i ∈ range n, (walkErr (size (kid w i)) + 12 + 6) + 2 ^ 27 + (2 ^ 27 + 2 ^ 22) ≤ walkErr (nodeSize size w)
  · rify at q; simp [walkErr, nodeSize, p, sum_add_distrib, ← mul_sum]; /-> q : ↑n < 4  ⊢ (2 ^ 28 + 2 ^ 23) * ∑ i ∈ range n, ↑(size (kid w i)) + ↑n * 12 + ↑n * 6 + 2 ^ 27 + (2 ^ 27 + 2 ^ 22) ≤ (2 ^ 28 + 2 ^ 23) * (1 + ∑ x ∈ range n, ↑(size (kid w x))) -/ linarith

theorem row (depth) {R : Row} {x} (stores : R.Stores (E.g.rho a + E.g.far y) x)
    (hn : 0 ≤ R.top ∧ R.top ≤ R.nc ∧ R.nc ≤ E.nc w ∧ R.Z = E.g.last + 1 ∧ R.arity = n ∧ R.excess = E.excess)
    (total : ex (R.T - quiet + 256) + ∑ b ∈ range R.Z.toNat, ex (R.bound b) ≤ 0.9991 * ex R.E)
    (scales : ∑ b ∈ range R.top.toNat, ex (R.weight b) ≤ 0.9991 * ex R.T)
    (log : ∀ b : ℕ, b ≤ E.g.last → (∀ e, R.log b e = E.stepLog w c a b e - o * E.g.far y) ∧ (R.nc ≤ b → R.log b (-1) ≤ R.bound b))
    (exact : ∀ b g, R.exact b g = E.exact E.heap w c y (E.g.rho a + E.g.far y) b g (R.scale b))
    (near : ∀ b : ℕ, b < R.nc → R.groups b = E.groups b ∧
      Tile (R.tile b) (E.groups b) (E.groupVal c y (E.hatVal w n b) b) (R.scale b) (E.g.rho a + E.g.far y) ∧
      (if b < R.top ∧ R.mask b ≠ 0 then 0 else ex (R.hatLog b)) + ∑ e ∈ range n, ex (R.log b e) ≤ ex (R.bound b) ∧
      ∃ t N, E.Bounds (E.hatVal w n b) b t N ∧ E.blk c a b t N - o * E.g.far y ≤ R.hatLog b) :
    Unb .univ (fun d => E.act (E.convWalk depth) w line a y (R.choice d (word d 100)) d) (convVal c (E.nodeVal F w) y - x) R.E
      (E.g.rho a + E.g.far y) (walkErr (nodeSize size w)) := by
  choose! S sum unb using fun (b : ℕ) m e => h.act (e := e) hy hl ho depth ⟨b.cast_nonneg, m⟩
  --> S : ℕ → ℤ → D
  --> sum : ∀ (b : ℕ), ↑b ≤ E.g.last → ∀ (e : ℤ), -1 ≤ e ∧ e < ↑n → HasSum ((E.g.zone ↑b).indicator fun z => lineVal c y z * (monoVal E.g.x (E.mono (nodeMono w)) z * tele (fun i => F (kid w i) z) (fun i => E.approx (kid w i) (↑b) z) n e)) (S b e)
  --> unb : ∀ (b : ℕ), ↑b ≤ E.g.last → ∀ (e : ℤ), -1 ≤ e ∧ e < ↑n → Unb (Set.Iio 100) (E.act (E.convWalk depth) w line a y (code (↑b) e)) (S b e) (E.stepLog w c a (↑b) e - o * E.g.far y) (E.g.rho a + E.g.far y) (walkErr (nodeSize size w))
  have all (b m) := sum b m (-1) (by omega)
  --> all : ∀ (b : ℕ), ↑b ≤ E.g.last → HasSum ((E.g.zone ↑b).indicator fun z => lineVal c y z * (monoVal E.g.x (E.mono (nodeMono w)) z * tele (fun i => F (kid w i) z) (fun i => E.approx (kid w i) (↑b) z) n (-1))) (S b (-1))
  simp only [tele_all, show ∀ z, monoVal E.g.x (E.mono (nodeMono w)) z * ∏ i ∈ range n, F (kid w i) z = E.nodeVal F w z by simp [nodeVal, h.arity]] at all
  --> all : ∀ (b : ℕ), ↑b ≤ E.g.last → HasSum ((E.g.zone ↑b).indicator fun z => lineVal c y z * E.nodeVal F w z) (S b (-1))
  rw [convVal, dsum_eq (h.ok.geo.hasSum (f := fun z => lineVal c y z * E.nodeVal F w z) (fun i => by
    --> i : Fin 5  ⊢ lineVal c y (E.g.x i) * E.nodeVal F w (E.g.x i) = 0
    rw [nodeVal, monoVal, if_neg (· i rfl)]; simp) all), ← hn.2.2.2.1]
  --> ⊢ Unb Set.univ … (∑ b ∈ range R.Z.toNat, S b (-1) - x) R.E (E.g.rho a + E.g.far y) (walkErr (nodeSize size w))
  have := And.intro (And.intro h.arity h.ok.geo.last) (And.intro (Zc_spec h.ok.geo) (h.ok.lt_nc h.below.1 (sub_one_lt _)).1.2)
  --> this : ((Circ.arity w = ↑n ∧ n < 4) ∧ 1 ≤ E.g.last ∧ E.g.last ≤ 61) ∧ ((0 ≤ E.Zc ∧ E.Zc < 32 ∧ E.Zc ≤ E.g.last) ∧ E.g.start E.Zc < 2 ^ 16) ∧ E.nc w - 1 < E.Zc
  refine Row.unb_choose (R := R) (X := fun b => S b.toNat (-1)) (c := ⟨E.act (E.convWalk depth) w line a y, .Iio 100, R.E, E.g.rho a + E.g.far y,
    walkErr (nodeSize size w), ?_, fun _ _ => if_pos ?_⟩)
    rfl rfl stores (by omega) total scales (fun b m l => ?_) fun b m => ?_
  --> ⊢ 2 ^ 27 + 12 ≤ walkErr (nodeSize size w)
  · grw [walkErr, nodeSize, ← Nat.le_add_right]; /-> ⊢ 2 ^ 27 + 12 ≤ (2 ^ 28 + 2 ^ 23) * ↑1 -/ norm_num
  --> x✝ : Rand  ⊢ valid x✝¹ = 0 ∨ 2 ^ 30 ≤ valid x✝¹
  · clear * -; rw [valid]; /-> ⊢ (if x✝ < 2 ^ 30 then 0 else x✝) = 0 ∨ 2 ^ 30 ≤ if x✝ < 2 ^ 30 then 0 else x✝ -/ omega
  --> b : ℕ;  m : R.nc ≤ ↑b;  l : ↑b < R.Z
  --> ⊢ { act := E.act (E.convWalk depth) w line a y, A := Set.Iio 100, t := R.E, ρ := E.g.rho a + E.g.far y, n := walkErr (nodeSize size w), big := ⋯, act_valid := ⋯ }.Gives (fun x => code (↑b) (-1)) (S (↑b).toNat (-1)) (R.log (↑b) (-1)) ∧ R.log (↑b) (-1) ≤ R.bound ↑b
  all_goals have l : b ≤ E.g.last := by omega
  --> l : ↑b ≤ E.g.last
  · exact ⟨(log b l).1 _ ▸ unb b l (-1) (by omega), (log b l).2 m⟩
  --> m : ↑b < R.nc;  l : ↑b ≤ E.g.last  ⊢ ∃ Y S_1, R.Cached … (↑b) (S (↑b).toNat (-1)) Y S_1
  obtain ⟨g, tile, bound, t, N, p, q⟩ := near b m
  --> g : R.groups ↑b = E.groups ↑b
  --> tile : Tile (R.tile ↑b) (E.groups ↑b) (E.groupVal c y (E.hatVal w n ↑b) ↑b) (R.scale ↑b) (E.g.rho a + E.g.far y)
  --> bound : (if ↑b < R.top ∧ R.mask ↑b ≠ 0 then 0 else ex (R.hatLog ↑b)) + ∑ e ∈ range n, ex (R.log ↑b ↑e) ≤ ex (R.bound ↑b)
  --> t N : ℤ;  p : E.Bounds (E.hatVal w n ↑b) (↑b) t N
  --> q : E.blk c a (↑b) t N - o * E.g.far y ≤ R.hatLog ↑b
  have z : (0 : ℤ) ≤ b ∧ b < E.Zc := by omega
  refine ⟨E.groupVal c y (E.hatVal w n b) b, S b, ?_⟩
  --> ⊢ R.Cached … (↑b) (S (↑b).toNat (-1)) (E.groupVal c y (E.hatVal w n ↑b) ↑b) (S b)
  constructor <;> simp only [g, hn, Int.toNat_natCast]
  --> ⊢ 0 < E.groups ↑b ∧ E.groups ↑b < 2 ^ 14
  · exact (groups_spec h.ok.geo ⟨z.1, z.2, le_rfl⟩).1
  --> ⊢ E.excess ↑b = Eng.excess (E.groups ↑b)
  · rw [excess, cache_eq]
  --> ⊢ S b (-1) = ∑ x ∈ range (E.groups ↑b).toNat, E.groupVal c y (E.hatVal w n ↑b) ↑b ↑x + ∑ x ∈ range n, S b ↑x
  · rw [hatVal, sum_groupVal h.ok.geo z]
    --> ⊢ S b (-1) = ∑ i ∈ range (E.g.size ↑b).toNat, lineVal c y (E.g.pt ↑b ↑i) * (monoVal E.g.x (E.mono (nodeMono w)) (E.g.pt ↑b ↑i) * ∏ i_1 ∈ range n, E.approx (kid w i_1) (↑b) (E.g.pt ↑b ↑i)) + ∑ x ∈ range n, S b ↑x
    refine (all b l).unique (((h.ok.geo.hasSum_zone (b := b) (by omega) fun z => lineVal c y z * (monoVal E.g.x _ z * ∏ i ∈ range n, E.approx (kid w i) b z)).add
      (hasSum_sum fun (e : ℕ) m => sum b l e (by simpa using m))).congr_fun fun z => ?_)
    --> z : V
    --> ⊢ (E.g.zone ↑b).indicator (fun z => lineVal c y z * E.nodeVal F w z) z = (E.g.zone ↑b).indicator (fun z => lineVal c y z * (monoVal E.g.x (E.mono (nodeMono w)) z * ∏ i ∈ range n, E.approx (kid w i) (↑b) z)) z + ∑ i ∈ range n, (E.g.zone ↑b).indicator (fun z => lineVal c y z * (monoVal E.g.x (E.mono (nodeMono w)) z * tele (fun i => F (kid w i) z) (fun i => E.approx (kid w i) (↑b) z) n ↑i)) z
    by_cases m : z ∈ E.g.zone b <;> simp [m, ← mul_sum, sum_tele, mul_sub, nodeVal, h.arity]
  --> ⊢ nrm (E.g.rho a + E.g.far y) (∑ x ∈ range (E.groups ↑b).toNat, E.groupVal c y (E.hatVal w n ↑b) ↑b ↑x) ≤ ex (R.hatLog ↑b)
  · grw [hatVal, p.le h.ok.geo hy z, ← q, mul_le_mul_of_nonneg_right ho.1 (E.g.far_nonneg y)]
  --> ⊢ (if ↑b < R.top ∧ R.mask ↑b ≠ 0 then 0 else ex (R.hatLog ↑b)) + ∑ x ∈ range n, ex (R.log ↑b ↑x) ≤ ex (R.bound ↑b)
  · exact bound
  --> ⊢ ∀ (e : ℕ), ↑e < ↑n → ….Gives (fun x => code ↑b ↑e) (S b ↑e) (R.log ↑b ↑e)
  · exact fun e _ => (log b l).1 _ ▸ unb b l e (by omega)
  --> ⊢ Tile (R.tile ↑b) (E.groups ↑b) (E.groupVal c y (E.hatVal w n ↑b) ↑b) (R.scale ↑b) (E.g.rho a + E.g.far y)
  · exact tile
  --> ⊢ ∀ (g : ℕ), ↑g < E.groups ↑b → (R.exact ↑b ↑g).2 < 2 ^ 40 → nrm (E.g.rho a + E.g.far y) ((val (R.scale ↑b) (E.g.rho a + E.g.far y)) (R.exact ↑b ↑g).1 - E.groupVal c y (E.hatVal w n ↑b) ↑b ↑g) ≤ ↑(R.exact ↑b ↑g).2 / 2 ^ 58 * ex (R.scale ↑b)
  · exact fun g k => h.exact (by omega) k (by omega) (exact b g)

end Node

end Env

end DP.Eng

end
end

section -- Eng.Conv
/-! Every conv is good. -/

set_option autoImplicit false

noncomputable section

namespace DP.Eng
open Alg Finset
open Fock (V)

namespace Env.Node
variable [Ext] {E : Env} {F : ℤ → V → D} {size : ℤ → ℕ} {a b i p r s : ℤ} {n : ℕ} {y : V}
  (h : E.Node F size (E.nodeWord s) n) (hs : 0 ≤ s ∧ s < E.convs)
include h hs

theorem colour : ((E.lineWord s % 2 ^ 11).toNat : ℤ) = E.colour s ∧ 0 ≤ Line.cst (E.colour s) ∧ Line.cst (E.colour s) < 2 ^ 19 := by
  have := width_le (E.colour s)
  --> this : width (E.colour s) ≤ 224
  have := And.intro (Line.cst_le (E.colour s)) (h.ok.words hs).2.1
  --> this : (0 ≤ Line.cst (E.colour s) ∧ Line.cst (E.colour s) ≤ 1664 * width (E.colour s)) ∧ E.lineWord s % 2 ^ 11 = E.colour s
  omega

theorem cached (hb : 0 ≤ b ∧ b < (E.slot s).nG) : 0 ≤ b ∧ b < E.nc (E.nodeWord s) :=
  ⟨hb.1, hb.2.trans_le (slot_ok h.ok.geo ⟨hs.1, hs.2.trans h.ok.small.2⟩).nG.2.1⟩

theorem products (hb : 0 ≤ b ∧ b < (E.slot s).nG) :
    let T (g k : ℤ) := E.heap ((E.slot s).prod (E.first b + g) k)
    let x := E.hatVal (E.nodeWord s) n b
    let t := (E.hdrs E.heap (E.nodeWord s) b).scale
    Sizes (E.groups b) (T · 5) x t (E.g.rho b) ∧ Stats (E.groups b) (T · 5) (fun g i => op (T g i)) ∧
      ∀ g : ℕ, g < E.groups b → ∀ i : Fin 4, Op (op (T g i)) (x g i) t (E.g.rho b) 15 := by
  have c := h.cached hs hb
  --> c : 0 ≤ b ∧ b < E.nc (E.nodeWord s)
  have ⟨z, l, _⟩ := h.lt_nc c
  --> z : 0 ≤ b ∧ b < E.Zc;  l : b < E.g.last
  --> right✝ : ∀ i < n, b < E.place (Circ.kid (E.nodeWord s) i) % 32
  refine (and_iff_right_of_imp fun k => k.1.sizes (groups_spec h.ok.geo ⟨z.1, z.2, le_rfl⟩).1.2 k.2 ((h.hatVal_le c).2.trans (ex_mono ?_))).2
    ⟨stats h.ok.geo z op (fun g k => E.heap ((E.slot s).prod g k)) fun g m => h.ok.prod_eq hs hb m 5, fun g m i => ?_⟩; swap
  --> k : (Stats (E.groups b) (fun x => (fun g k => E.heap ((E.slot s).prod (E.first b + g) k)) x 5) fun g i => op ((fun g k => E.heap ((E.slot s).prod (E.first b + g) k)) g ↑↑i)) ∧ ∀ (g : ℕ), ↑g < E.groups b → ∀ (i : Fin 4), Op (op ((fun g k => E.heap ((E.slot s).prod (E.first b + g) k)) ↑g ↑↑i)) (E.hatVal (E.nodeWord s) n b (↑g) i) (E.hdrs E.heap (E.nodeWord s) b).scale (E.g.rho b) 15
  --> ⊢ supLog (E.hdrs E.heap (E.nodeWord s) b).mono + (E.hdrs E.heap (E.nodeWord s) b).log 3 + (toHdr (E.hdrs E.heap (E.nodeWord s) b).mono).E ≤ … + 243
  · rw [supLog, headroom, Factors.scale]; /-> ⊢ ….V - max 1 ((toHdr (E.hdrs E.heap (E.nodeWord s) b).mono).E - 243) + (E.hdrs E.heap (E.nodeWord s) b).log 3 + (toHdr (E.hdrs E.heap (E.nodeWord s) b).mono).E ≤ (toHdr (E.hdrs E.heap (E.nodeWord s) b).mono).V + (E.hdrs E.heap (E.nodeWord s) b).log 3 + 243 -/ omega
  --> g : ℕ;  m : ↑g < E.groups b;  i : Fin 4
  --> ⊢ Op (op ((fun g k => …) ↑g ↑↑i)) (E.hatVal (E.nodeWord s) n b (↑g) i) … (E.g.rho b) 15
  beta_reduce
  --> ⊢ Op (op (E.heap ((E.slot s).prod (E.first b + ↑g) ↑↑i))) … … (E.g.rho b) 15
  rw [h.ok.prod_eq hs hb m i, prodCell, if_pos (by omega), h.arity.1, byArity_eq _ h.arity.2, Factors.scale, h.log_hat l.le]
  --> ⊢ Op (op (opWord ((E.entries E.heap (E.nodeWord s) (E.first b + ↑g) ↑↑i).prod n))) … ((toHdr (E.hdrs E.heap (E.nodeWord s) b).mono).V + ∑ i ∈ range n, (E.hdr (Circ.kid (E.nodeWord s) i) b).V) (E.g.rho b) 15
  exact (((h.prod c le_rfl).2 g m i).mono (by have := h.arity; norm_cast; omega)).word le_rfl

theorem hat (hb : 0 ≤ b ∧ b < (E.slot s).nG) : extra (E.heap ((E.slot s).hat b)) = (E.hdrs E.heap (E.nodeWord s) b).scale ∧
    ∃ t N, E.Bounds (E.hatVal (E.nodeWord s) n b) b t N ∧
      colLog (width (E.colour s)) (E.g.pair a b) (E.heap ((E.slot s).hat b)) = E.blk (E.colour s) a b t N := by
  obtain ⟨sizes, stats, ops⟩ := h.products hs hb
  --> sizes : Sizes (E.groups b) (fun x => (fun g k => E.heap ((E.slot s).prod (E.first b + g) k)) x 5) (E.hatVal (E.nodeWord s) n b) (E.hdrs E.heap (E.nodeWord s) b).scale (E.g.rho b)
  --> stats : Stats (E.groups b) (fun x => (fun g k => E.heap ((E.slot s).prod (E.first b + g) k)) x 5) fun g i => op ((fun g k => E.heap ((E.slot s).prod (E.first b + g) k)) g ↑↑i)
  --> ops : ∀ (g : ℕ), ↑g < E.groups b → ∀ (i : Fin 4), Op (op ((fun g k => E.heap ((E.slot s).prod (E.first b + g) k)) ↑g ↑↑i)) (E.hatVal (E.nodeWord s) n b (↑g) i) (E.hdrs E.heap (E.nodeWord s) b).scale (E.g.rho b) 15
  obtain ⟨⟨pos, -⟩, -, e, -⟩ := groups_spec h.ok.geo ⟨hb.1, hb.2, (h.ok.slot hs).1.2⟩
  --> pos : 0 < E.groups b;  e : E.first (b + 1) = E.first b + E.groups b
  obtain ⟨c, d⟩ := h.colour hs
  --> c : ↑(E.lineWord s % 2 ^ 11).toNat = E.colour s
  --> d : 0 ≤ Line.cst (E.colour s) ∧ Line.cst (E.colour s) < 2 ^ 19
  simp only [h.ok.hat_eq hs hb, hatCell, csts, c, e, add_sub_assoc (E.first b)]
  generalize E.hdrs .. = H, E.hatVal _ _ _ = x at *
  --> H : Factors;  x : ℤ → Fin 4 → D;  sizes : Sizes (E.groups b) … x H.scale (E.g.rho b)
  --> ops : ∀ (g : ℕ), ↑g < E.groups b → ∀ (i : Fin 4), Op … (x (↑g) i) H.scale (E.g.rho b) 15  ⊢ (long)
  have r := add_lt_add (toHdr_mem H.mono (-1)).2 (H.log_mem 3).2
  --> r : (toHdr H.mono).get (-1) + H.log 3 < 2 ^ 16 + 3 * 2 ^ 16  ⊢ (long)
  replace r : _ ≤ H.scale ∧ H.scale < _ := ⟨add_le_add (toHdr_mem _ (-1)).1 (H.log_mem 3).1, r⟩
  --> r : -3 * 2 ^ 16 + -9 * 2 ^ 16 ≤ H.scale ∧ H.scale < 2 ^ 16 + 3 * 2 ^ 16  ⊢ (long)
  have m (n k) (h : n ≤ 2 ^ 22) : ∃ v, lg (2 ^ 11 * n + E.margin s b k) = v ∧ (0 ≤ v ∧ v < 20000) ∧
      ex H.scale / 2 ^ 30 * (2 ^ 11 * n : ℤ) ≤ ex (H.scale + v - 256 * (30 : ℕ)) := by
    refine ⟨_, rfl, Geo.lg_lt _, ?_⟩
    --> ⊢ ex H.scale / 2 ^ 30 * ↑(2 ^ 11 * n) ≤ ex (H.scale + lg (2 ^ 11 * n + E.margin s b k) - 256 * ↑30)
    clear * - h
    grw [ex_sub, ex_add, ex_bits, margin, ← le_lg (by omega), div_mul_eq_mul_div]; gcongr _ * Int.cast ?_ / _; /-> ⊢ 2 ^ 11 * n ≤ 2 ^ 11 * n + (widths (E.lineWord s % 2 ^ 11).toNat % 16 + 1) ^ 3 * (E.groups b + par 106 % 4096) * (par k % 2 ^ 16) % 2 ^ 48 -/ omega
  generalize hw : E.heap _ = w
  --> w : ℤ;  hw : E.heap ((E.slot s).prod (E.first b + (E.groups b - 1)) 5) = w  ⊢ (long)
  obtain ⟨v, e, v1, v2⟩ := m (min (peak w) (2 ^ 22)) 104 (min_le_right ..)
  --> v : ℤ;  e : lg (2 ^ 11 * min (peak w) (2 ^ 22) + E.margin s b 104) = v;  v1 : 0 ≤ v ∧ v < 20000
  --> v2 : ex H.scale / 2 ^ 30 * ↑(2 ^ 11 * min (peak w) (2 ^ 22)) ≤ ex (H.scale + v - 256 * ↑30)  ⊢ (long)
  obtain ⟨u, f, u1, u2⟩ := m (sofar w) 105 (by rw [sofar]; /-> ⊢ w / 2 ^ 21 % 2 ^ 21 ≤ 2 ^ 22 -/ omega)
  --> u : ℤ;  f : lg (2 ^ 11 * sofar w + E.margin s b 105) = u;  u1 : 0 ≤ u ∧ u < 20000
  --> u2 : ex H.scale / 2 ^ 30 * ↑(2 ^ 11 * sofar w) ≤ ex (H.scale + u - 256 * ↑30)  ⊢ (long)
  rw [e, f]; clear e f m
  --> e : E.first (b + 1) = E.first b + E.groups b
  --> ⊢ extra (column (Line.cst (E.colour s) + (H.scale + v - 7675 + E.hatHint s b H % 2 ^ 12)) (max (u - v) 0) H.scale) = H.scale ∧ ∃ t N, E.Bounds x b t N ∧ colLog (width (E.colour s)) (E.g.pair a b) (column (Line.cst (E.colour s) + (H.scale + v - 7675 + E.hatHint s b H % 2 ^ 12)) (max (u - v) 0) H.scale) = E.blk (E.colour s) a b t N
  refine ⟨extra_column (by omega), _, _, ⟨fun g m i => ?_, ?_⟩, colLog_column (h.ok.conv s hs).ord.1 (by omega)⟩
  --> g : ℕ;  m : ↑g < E.groups b;  i : Fin 4
  --> ⊢ nrm (E.g.rho b) (x (↑g) i) ≤ ex (H.scale + v - 7675 + E.hatHint s b H % 2 ^ 12)
  · refine (Near.nrm_le (ops g m i).err).trans (le_trans ?_ (v2.trans (ex_mono (by omega))))
    --> ⊢ ex H.scale / 2 ^ 30 * (↑(nm (op ((fun g k => E.heap ((E.slot s).prod (E.first b + g) k)) ↑g ↑↑i))) + 15) ≤ ex H.scale / 2 ^ 30 * ↑(2 ^ 11 * min (peak w) (2 ^ 22))
    have := And.intro (stats.le_peak m i) (ops g m i).lt
    --> this : nm (op ((fun g k => E.heap ((E.slot s).prod (E.first b + g) k)) ↑g ↑↑i)) + 2 ^ 11 ≤ 2 ^ 11 * peak ((fun g k => E.heap ((E.slot s).prod (E.first b + g) k)) (E.groups b - 1) 5) ∧ nm (op ((fun g k => E.heap ((E.slot s).prod (E.first b + g) k)) ↑g ↑↑i)) < 2 ^ 30
    gcongr; norm_cast; simp only [hw] at this ⊢; /-> this : nm (op (E.heap ((E.slot s).prod (E.first b + ↑g) ↑↑i))) + 2 ^ 11 ≤ 2 ^ 11 * peak w ∧ nm (op (E.heap ((E.slot s).prod (E.first b + ↑g) ↑↑i))) < 2 ^ 30  ⊢ nm (op (E.heap ((E.slot s).prod (E.first b + ↑g) ↑↑i))) + 15 ≤ ↑(2 ^ 11) * min (peak w) ↑(2 ^ 22) -/ omega
  --> ⊢ ∑ g ∈ range (E.groups b).toNat, ∑ i, nrm (E.g.rho b) (x (↑g) i) ≤ ex (H.scale + v - 7675 + E.hatHint s b H % 2 ^ 12 + max (u - v) 0)
  refine le_trans ?_ (u2.trans (ex_mono (by omega)))
  --> ⊢ ∑ g ∈ range (E.groups b).toNat, ∑ i, nrm (E.g.rho b) (x (↑g) i) ≤ ex H.scale / 2 ^ 30 * ↑(2 ^ 11 * sofar w)
  obtain ⟨N, e⟩ := Int.eq_succ_of_zero_lt pos
  --> N : ℕ;  e : E.groups b = ↑N + 1
  rw [← hw, e, add_sub_cancel_right, (sizes.sum N (by omega)).1, mul_sum, Int.cast_sum, mul_sum]
  --> ⊢ ∑ g ∈ range (↑N + 1).toNat, ∑ i, nrm (E.g.rho b) (x (↑g) i) ≤ ∑ i ∈ range (N + 1), ex H.scale / 2 ^ 30 * ↑(2 ^ 11 * own ((fun g k => E.heap ((E.slot s).prod (E.first b + g) k)) (↑i) 5))
  refine sum_le_sum fun g m => ?_
  --> g : ℕ;  m : g ∈ range (↑N + 1).toNat
  --> ⊢ ∑ i, nrm (E.g.rho b) (x (↑g) i) ≤ ex H.scale / 2 ^ 30 * ↑(2 ^ 11 * own (… (↑g) 5))
  rify; grw [← sizes.le g (by simp at m; omega)]; field_simp; /-> ⊢ (∑ i, nrm (E.g.rho b) (x (↑g) i)) * 2 ^ 30 ≤ (∑ i, nrm (E.g.rho b) (x (↑g) i)) * 2 ^ 30 + ex H.scale * 100 -/ linarith [ex_pos H.scale]

theorem col (hb : 0 ≤ b ∧ b ≤ E.g.last) (e) : colLog (width (E.colour s)) (E.g.pair a b) (E.heap ((E.slot s).col b)) =
    E.stepLog (E.nodeWord s) (E.colour s) a b e - (E.hdrs E.heap (E.nodeWord s) b).log e + (E.hdrs E.heap (E.nodeWord s) b).err b (E.slot s).nG := by
  obtain ⟨c, _⟩ := h.colour hs
  --> c : ↑(E.lineWord s % 2 ^ 11).toNat = E.colour s
  --> right✝ : 0 ≤ Line.cst (E.colour s) ∧ Line.cst (E.colour s) < 2 ^ 19
  have N := (h.mono_hdr hb).N
  --> N : (toHdr (E.hdrs E.heap (E.nodeWord s) b).mono).E = E.g.mono (Geo.monoInfo (E.mono (Circ.nodeMono (E.nodeWord s)))) b % 2 ^ 16
  simp only [h.ok.col_eq hs hb, colCell, hb.2.not_gt, if_false, csts, c, stepLog, blk]
  generalize E.hdrs .. = H at N
  --> H : Factors
  --> N : (toHdr H.mono).E = E.g.mono (Geo.monoInfo (E.mono (Circ.nodeMono (E.nodeWord s)))) b % 2 ^ 16
  --> ⊢ colLog (width (E.colour s)) (E.g.pair a b) (column (Line.cst (E.colour s) + supLog H.mono + H.err b (E.slot s).nG) (toHdr H.mono).E 0) = Line.cst (E.colour s) + supLog H.mono + Geo.blk (width (E.colour s)) (E.g.pair a b) (toHdr H.mono).E + H.log e - H.log e + H.err b (E.slot s).nG
  have : _ ≤ (toHdr H.mono).V ∧ (toHdr H.mono).V < _ := toHdr_mem _ (-1)
  --> this : -3 * 2 ^ 16 ≤ (toHdr H.mono).V ∧ (toHdr H.mono).V < 2 ^ 16
  have := H.err_mem b (E.slot s).nG
  --> this : -9 * 2 ^ 16 ≤ H.err b (E.slot s).nG ∧ H.err b (E.slot s).nG < 2 ^ 18
  rw [colLog_column (h.ok.conv s hs).ord.1 (by rw [supLog, headroom]; omega)]; /-> ⊢ … + H.err b (E.slot s).nG + … = Line.cst (E.colour s) + supLog H.mono + Geo.blk (width (E.colour s)) (E.g.pair a b) (toHdr H.mono).E + H.log e - H.log e + H.err b (E.slot s).nG -/ ring

theorem entry (ha : 0 ≤ a ∧ a < (E.slot s).nF) (hp : 0 ≤ i ∧ i < 4 * E.groups a ∧ p = 4 * E.first a + i) (hr : E.rowOf E.heap s a = r) :
    nm (E.entry s p) < 2 ^ 30 ∧ (E.hdr s a).V ≤ rowScale r ∧
    Near 30 (E.entry s p) (fix 31 (rowScale r) (E.g.rho a) (raw (E.heap ((E.slot s).raw (p / 4) (p % 4))))) (E.hdr s a).V (E.g.rho a) (1 + 1) := by
  have S := slot_ok h.ok.geo ⟨hs.1, hs.2.trans h.ok.small.2⟩
  --> S : E.SlotOk s (E.slot s)
  obtain ⟨-, -, e, _⟩ := groups_spec h.ok.geo ⟨ha.1, ha.2, S.nF.2⟩
  --> e : E.first (a + 1) = E.first a + E.groups a
  --> right✝ : 0 ≤ E.first a ∧ E.first (a + 1) ≤ E.first (E.slot s).nF ∧ (E.slot s).nF < 32 ∧ (E.slot s).nF ≤ E.g.last
  obtain ⟨-, l, u⟩ := if_pos ha.2 ▸ (h.ok.hdr_spec hs (h := E.hdr s a) (by omega) hr (by rw [hdr, S.vec])).2
  --> l : (E.hdr s a).V ≤ rowScale r ∧ rowScale r ≤ (E.hdr s a).V + 6912
  --> u : ↑(peak (E.heap ((E.slot s).raw (E.first (a + 1) - 1) 4))) * ex (rowScale r) ≤ 2 ^ 20 * ex (E.hdr s a).V
  obtain ⟨g, k, m, _⟩ := exists_group ⟨hp.1, hp.2.1⟩
  --> g : ℕ;  k : Fin 4;  m : ↑g < E.groups a;  right✝ : i = 4 * ↑g + ↑↑k
  have v := (stats h.ok.geo ⟨ha.1, ha.2.trans_le S.nF.2⟩ raw (fun g k => E.heap ((E.slot s).raw g k)) fun _ => h.ok.stat_eq hs ha).le_peak m k
  --> v : nm (raw (E.heap ((E.slot s).raw (E.first a + ↑g) ↑↑k))) + 2 ^ 11 ≤ 2 ^ 11 * peak (E.heap ((E.slot s).raw (E.first a + (E.groups a - 1)) 4))
  rw [Env.entry, S.vec, h.ok.entry_eq hs ha hp, ← S.vec, ← hdr, hr, show p / 4 = E.first a + g by omega, show p % 4 = k by omega]
  --> ⊢ nm (op (opWord (normal (rowScale r - (E.hdr s a).V) (raw (E.heap ((E.slot s).raw (E.first a + ↑g) ↑↑k)))))) < 2 ^ 30 ∧ (E.hdr s a).V ≤ rowScale r ∧ Near 30 (op (opWord (normal (rowScale r - (E.hdr s a).V) (raw (E.heap ((E.slot s).raw (E.first a + ↑g) ↑↑k)))))) ((fix 31 (rowScale r) (E.g.rho a)) (raw (E.heap ((E.slot s).raw (E.first a + ↑g) ↑↑k)))) (E.hdr s a).V (E.g.rho a) (1 + 1)
  rw [e, add_sub_assoc] at u
  --> u : ↑(peak (E.heap ((E.slot s).raw (E.first a + (E.groups a - 1)) 4))) * ex (rowScale r) ≤ 2 ^ 20 * ex (E.hdr s a).V
  generalize peak _ = P, E.heap ((E.slot s).raw (E.first a + g) k) = w, (E.hdr s a).V = V, rowScale r = T at u v l ⊢
  --> P w V T : ℤ;  u : ↑P * ex T ≤ 2 ^ 20 * ex V;  v : nm (raw w) + 2 ^ 11 ≤ 2 ^ 11 * P
  --> l : V ≤ T ∧ T ≤ V + 6912
  --> ⊢ nm (op (opWord (normal (T - V) (raw w)))) < 2 ^ 30 ∧ V ≤ T ∧ Near 30 (op (opWord (normal (T - V) (raw w)))) ((fix 31 T (E.g.rho a)) (raw w)) V (E.g.rho a) (1 + 1)
  clear * - u v l
  have N := normal_err (ρ := E.g.rho a) w l.2
  --> N : Near 30 (normal (T - V) (raw w)) ((fix 31 T (E.g.rho a)) (raw w)) V (E.g.rho a) (1 + 1)
  suffices q : nm _ < _ by rw [op_word q]; /-> q : nm (normal (T - V) (raw w)) < 2 ^ 30  ⊢ nm (normal (T - V) (raw w)) < 2 ^ 30 ∧ V ≤ T ∧ Near 30 (normal (T - V) (raw w)) ((fix 31 T (E.g.rho a)) (raw w)) V (E.g.rho a) (1 + 1) -/ exact ⟨q, l.1, N⟩
  --> ⊢ nm (normal (T - V) (raw w)) < 2 ^ 30
  rify at v ⊢
  --> v : ↑(nm (raw w)) + 2 ^ 11 ≤ 2 ^ 11 * ↑P  ⊢ ↑(nm (normal (T - V) (raw w))) < 2 ^ 30
  grw [N.nm_le, nrm_fix]; field_simp
  --> ⊢ ex T * ↑(nm (raw w)) + 2 * ex V * (1 + 1) < 2 ^ 31 * ex V
  nlinarith [ex_mono l.1, ex_pos V]

theorem stores (hy : y ∈ E.g.zone a) : (E.convRow E.heap s a y (E.g.far y) (E.rowOf E.heap s a) (E.anyLink a y)).Stores
    (E.g.rho a + E.g.far y) (E.approx s a y) := by
  have S := slot_ok h.ok.geo ⟨hs.1, hs.2.trans h.ok.small.2⟩
  --> S : E.SlotOk s (E.slot s)
  rw [approx, S.place.2]; split_ifs with c; swap
  --> c : ¬a < (E.slot s).nF
  --> ⊢ (E.convRow E.heap s a y (E.g.far y) (E.rowOf E.heap s a) (E.anyLink a y)).Stores (E.g.rho a + E.g.far y) 0
  · rw [rowOf, if_neg c, Row.Stores, if_pos (by rfl)]
  --> c : a < (E.slot s).nF
  --> ⊢ … (E.g.rho a + E.g.far y) ((fix 30 (E.hdr s a).V (E.g.rho a)) (E.entry s (4 * E.first a + E.g.idx a y)))
  have := groups_spec h.ok.geo ⟨hy.1.1, c, S.nF.2⟩
  --> this : (0 < E.groups a ∧ E.groups a < 2 ^ 14) ∧ E.groups a = (E.g.size a + 3) / 4 ∧ E.first (a + 1) = E.first a + E.groups a ∧ 0 ≤ E.first a ∧ E.first (a + 1) ≤ E.first (E.slot s).nF ∧ (E.slot s).nF < 32 ∧ (E.slot s).nF ≤ E.g.last
  have := (h.ok.geo.pt_idx hy (by omega)).1
  --> this : 0 ≤ E.g.idx a y ∧ E.g.idx a y < E.g.size a
  generalize hr : E.rowOf .. = r
  --> r : ℤ;  hr : E.rowOf E.heap s a = r
  --> ⊢ (E.convRow E.heap s a y (E.g.far y) r (E.anyLink a y)).Stores (E.g.rho a + E.g.far y) …
  obtain ⟨p, hp⟩ : ∃ p, 0 ≤ E.g.idx a y ∧ E.g.idx a y < 4 * E.groups a ∧ p = 4 * E.first a + E.g.idx a y := ⟨_, by omega, by omega, rfl⟩
  obtain ⟨u, v, w⟩ := h.entry hs ⟨hy.1.1, c⟩ hp hr
  --> u : nm (E.entry s p) < 2 ^ 30;  v : (E.hdr s a).V ≤ rowScale r
  --> w : Near 30 (E.entry s p) ((fix 31 (rowScale r) (E.g.rho a)) (raw (E.heap ((E.slot s).raw (p / 4) (p % 4))))) (E.hdr s a).V (E.g.rho a) (1 + 1)
  have e := h.ok.raw_eq hs hy c hr hp.2.2
  --> e : E.heap ((E.slot s).raw (p / 4) (p % 4)) = (E.nearRow E.heap s a y r).loop (E.nearRow E.heap s a y r).offset
  have k := (h.ok.row_spec hs (y := y) hy.1.1 hr).2 (lt_of_total (h.ok.hdr_spec hs hy.1 hr rfl).1 ((toHdr_mem _ 0).2.trans (by simp)))
  --> k : ∑ b ∈ range (rowTop r).toNat, ex ((E.nearRow E.heap s a y r).weight ↑b) ≤ 0.9991 * ex (rowScale r)
  rw [(Row.value_eq (by exact bits_lt r 32 5) (k.trans_lt (by norm_num [nearRow, convRow])) fun _ _ => le_max_right ..).2.1] at e
  --> e : E.heap ((E.slot s).raw (p / 4) (p % 4)) = (E.nearRow E.heap s a y r).value
  rw [(h.ok.geo.inside hy (by omega)).1, anyLink_eq (c.trans_le S.nF.2), ← nearRow, Row.Stores, ← e, ← hp.2.2]
  split_ifs with z
  --> z : (E.nearRow E.heap s a y r).top = 0  ⊢ (fix 30 (E.hdr s a).V (E.g.rho a)) (E.entry s p) = 0
  · rw [Env.entry, S.vec, h.ok.entry_eq hs ⟨hy.1.1, c⟩ hp, e]
    --> ⊢ (fix 30 (E.hdr s a).V (E.g.rho a)) (op (opWord (normal (rowScale (E.rowOf E.heap s a) - (toHdr (E.heap ((E.slot s).vec a))).V) (raw (E.nearRow E.heap s a y r).value)))) = 0
    simp [Row.value_zero z, normal, both, show op (opWord ⟨down 2 0, down 2 0⟩) = 0 from rfl]
  --> z : ¬(E.nearRow E.heap s a y r).top = 0  ⊢ (long)
  simp only [nearRow, convRow, mul_zero, sub_zero, add_zero, ← hp.2.2, S.pos, ← S.vec, ← hdr.eq_1, ← Env.entry.eq_1]
  refine ⟨by rw [nrm_sub_comm]; exact w.trans (by linarith [ex_mono v]), ?_⟩
  --> ⊢ nrm (E.g.rho a) ((val (rowScale r) (E.g.rho a)) (wide 27 (raw (E.heap ((E.slot s).raw (p / 4) (p % 4)))) - dscale (wide 28 (E.entry s p)) ((E.hdr s a).V - rowScale r) ((E.hdr s a).V - rowScale r)) - ((fix 31 (rowScale r) (E.g.rho a)) (raw (E.heap ((E.slot s).raw (p / 4) (p % 4)))) - (fix 30 (E.hdr s a).V (E.g.rho a)) (E.entry s p))) ≤ 6 / 2 ^ 58 * ex (rowScale r)
  rw [map_sub, val_raw, sub_sub_sub_cancel_left, nrm_sub_comm, ← val_op]
  --> ⊢ nrm (E.g.rho a) ((val (rowScale r) (E.g.rho a)) (dscale (wide 28 (E.entry s p)) ((E.hdr s a).V - rowScale r) ((E.hdr s a).V - rowScale r)) - (val (E.hdr s a).V (E.g.rho a)) (wide 28 (E.entry s p))) ≤ 6 / 2 ^ 58 * ex (rowScale r)
  exact dscale_near (by clear * - u; simp only [nm_eq, abs_le, wide, both] at u ⊢; omega) v

theorem walk (depth) (hy : y ∈ E.g.zone a) : Unb .univ (E.convWalk (depth + 1) s a y) (F s y - E.approx s a y)
    ((E.hdr s a).E - E.ord s * E.g.far y) (E.g.rho a + E.g.far y) (walkErr (size s)) := by
  have S := slot_ok h.ok.geo ⟨hs.1, hs.2.trans h.ok.small.2⟩
  --> S : E.SlotOk s (E.slot s)
  obtain ⟨w, hl⟩ := h.ok.words hs
  --> w : E.nodeWord s = E.node s
  --> hl : E.lineWord s % 2 ^ 11 = E.colour s ∧ E.lineWord s / 2 ^ 11 = E.ord s
  obtain ⟨-, hc, o, v, z⟩ := h.ok.conv s hs
  --> hc : 0 ≤ E.colour s ∧ E.colour s < 2 ^ 11
  --> o : 1 ≤ width (E.colour s) ∧ 4 ≤ width (E.colour s) + E.nodeOrd (E.node s) ∧ E.ord s = min (width (E.colour s)) (E.nodeOrd (E.node s))
  --> v : F s = convVal (E.colour s) (E.nodeVal F (E.node s));  z : size s = nodeSize size (E.node s)
  have c := (h.colour hs).1
  --> c : ↑(E.lineWord s % 2 ^ 11).toNat = E.colour s
  rw [← w] at o v z
  --> o : 1 ≤ width (E.colour s) ∧ 4 ≤ width (E.colour s) + E.nodeOrd (E.nodeWord s) ∧ E.ord s = min (width (E.colour s)) (E.nodeOrd (E.nodeWord s))
  --> v : F s = convVal (E.colour s) (E.nodeVal F (E.nodeWord s))
  --> z : size s = nodeSize size (E.nodeWord s)
  simp only [v, z, hdr, S.vec, convWalk, convChoice, chooser_eq, share_eq]
  --> ⊢ Unb Set.univ (fun d => E.act (E.convWalk depth) (E.nodeWord s) (E.lineWord s) a y ((E.convRow E.heap s a y (E.g.far y) (E.rowOf E.heap s a) (E.anyLink a y)).choice d (word d 100)) d) (convVal (E.colour s) (E.nodeVal F (E.nodeWord s)) y - E.approx s a y) ((toHdr (E.heap ((E.slot s).vec a))).E - E.ord s * E.g.far y) (E.g.rho a + E.g.far y) (walkErr (nodeSize size (E.nodeWord s)))
  have stores := h.stores hs hy
  --> stores : (E.convRow E.heap s a y (E.g.far y) (E.rowOf E.heap s a) (E.anyLink a y)).Stores (E.g.rho a + E.g.far y) (E.approx s a y)
  generalize hr : E.rowOf .. = r at stores
  --> r : ℤ;  hr : E.rowOf E.heap s a = r
  --> stores : (E.convRow E.heap s a y (E.g.far y) r (E.anyLink a y)).Stores (E.g.rho a + E.g.far y) (E.approx s a y)
  --> ⊢ Unb Set.univ (fun d => E.act (E.convWalk depth) (E.nodeWord s) (E.lineWord s) a y ((E.convRow E.heap s a y (E.g.far y) r (E.anyLink a y)).choice d (word d 100)) d) … … (E.g.rho a + E.g.far y) …
  have total := (h.ok.hdr_spec hs hy.1 hr rfl).1
  --> total : ex (rowScale r - quiet + 256) + ∑ b ∈ range (E.g.last + 1).toNat, ex ((E.nearRow E.heap s a 0 r).bound ↑b) ≤ 0.9991 * ex (toHdr (E.heap ((E.slot s).vec a))).E
  obtain ⟨top, scales⟩ := h.ok.row_spec hs (y := y) hy.1.1 hr
  --> top : rowTop r ≤ (E.slot s).nG
  --> scales : rowScale r < 2 ^ 18 → ∑ b ∈ range (rowTop r).toNat, ex ((E.nearRow E.heap s a y r).weight ↑b) ≤ 0.9991 * ex (rowScale r)
  refine (h.row hy hl (by omega) depth stores ⟨bits_nonneg .., top, S.nG.2.1, rfl, h.arity.1, rfl⟩ ?_ ?_ (fun b m => ?_)
    (fun _ _ => hl.1 ▸ rfl) fun b (m : b < (E.slot s).nG) => ?_).congr (fun _ => rfl) rfl (hl.2 ▸ rfl)
  --> ⊢ ex (….T - quiet + 256) + ∑ b ∈ range (E.convRow E.heap s a y (E.g.far y) r (E.anyLink a y)).Z.toNat, ex ((E.convRow E.heap s a y (E.g.far y) r (E.anyLink a y)).bound ↑b) ≤ 0.9991 * ex (E.convRow E.heap s a y (E.g.far y) r (E.anyLink a y)).E
  · have (a b s : ℤ) : lgAdd (a - s) (b - s) = lgAdd a b - s := by simp only [lgAdd, sub_sub_sub_cancel_right, max_sub_sub_right]; /-> ⊢ max a b - s + gain (a - b) = max a b + gain (a - b) - s -/ ring
    simp only [nearRow, convRow, hl.2, mul_zero, sub_zero, this, ← ite_sub] at total ⊢
    rw [sub_right_comm, sub_add_eq_add_sub]
    simp only [ex_sub _ (_ * _), ← sum_div, ← add_div]
    grw [total, mul_div_assoc]
  --> ⊢ ∑ b ∈ range ….top.toNat, ex ((E.convRow E.heap s a y (E.g.far y) r (E.anyLink a y)).weight ↑b) ≤ 0.9991 * ex (E.convRow E.heap s a y (E.g.far y) r (E.anyLink a y)).T
  · by_cases l : a < (E.slot s).nF; swap
    --> l : ¬a < (E.slot s).nF
    · exact Row.total_spec (x := 0) (absurd (by rw [← hr, rowOf, if_neg l]; /-> ⊢ (E.convRow E.heap s a y (E.g.far y) 0 (E.anyLink a y)).top = 0 -/ rfl))
    --> l : a < (E.slot s).nF
    replace l := l.trans_le S.nF.2
    --> l : a < E.Zc
    rw [(h.ok.geo.inside hy (l.trans_le (Zc_spec h.ok.geo).1.2.2)).1, anyLink_eq l]
    --> ⊢ ∑ b ∈ range (E.convRow E.heap s a y 0 r (E.nearLink a)).top.toNat, ex ((E.convRow E.heap s a y 0 r (E.nearLink a)).weight ↑b) ≤ 0.9991 * ex (E.convRow E.heap s a y 0 r (E.nearLink a)).T
    exact (scales (lt_of_total total ((toHdr_mem _ 0).2.trans (by simp)))).trans_eq (by simp only [convRow, mul_zero, sub_zero])
  --> b : ℕ;  m : ↑b ≤ E.g.last
  --> ⊢ (∀ (e : ℤ), ….log (↑b) e = E.stepLog (E.nodeWord s) (E.colour s) a (↑b) e - E.ord s * E.g.far y) ∧ ((E.convRow E.heap s a y (E.g.far y) r (E.anyLink a y)).nc ≤ ↑b → (E.convRow E.heap s a y (E.g.far y) r (E.anyLink a y)).log (↑b) (-1) ≤ (E.convRow E.heap s a y (E.g.far y) r (E.anyLink a y)).bound ↑b)
  · simp only [convRow, widths, c, hl.2]
    exact ⟨fun e => by rw [h.col hs (by omega) e]; ring, fun l => by simp [Factors.err, l.not_gt]⟩
  --> b : ℕ;  m : ↑b < (E.slot s).nG  ⊢ (long)
  have hb := And.intro (Int.natCast_nonneg b) m
  --> hb : 0 ≤ ↑b ∧ ↑b < (E.slot s).nG  ⊢ (long)
  have ⟨z, l, _⟩ := h.lt_nc (h.cached hs hb)
  --> z : 0 ≤ ↑b ∧ ↑b < E.Zc;  l : ↑b < E.g.last
  --> right✝ : ∀ i < n, ↑b < E.place (Circ.kid (E.nodeWord s) i) % 32  ⊢ (long)
  obtain ⟨Y, hY, link⟩ := link_spec h.ok.geo hy z
  --> Y : Geo.Rect;  hY : Y.Has y
  --> link : Link.of (E.anyLink a y ↑b) = Eng.link (E.g.kmax a ↑b - E.g.far y) (E.g.rho a + E.g.far y) (E.g.rho ↑b) (E.groups ↑b) (E.first ↑b) Y (E.g.frame ↑b).o
  --> ⊢ (long)
  obtain ⟨x, t, N, p, q⟩ := h.hat hs (a := a) hb
  --> x : extra (E.heap ((E.slot s).hat ↑b)) = (E.hdrs E.heap (E.nodeWord s) ↑b).scale;  t N : ℤ
  --> p : E.Bounds (E.hatVal (E.nodeWord s) n ↑b) (↑b) t N
  --> q : colLog (width (E.colour s)) (E.g.pair a ↑b) (E.heap ((E.slot s).hat ↑b)) = E.blk (E.colour s) a (↑b) t N
  --> ⊢ (long)
  obtain ⟨sizes, -, ops⟩ := h.products hs hb
  --> sizes : Sizes (E.groups ↑b) (fun x => (fun g k => E.heap ((E.slot s).prod (E.first ↑b + g) k)) x 5) (E.hatVal (E.nodeWord s) n ↑b) (E.hdrs E.heap (E.nodeWord s) ↑b).scale (E.g.rho ↑b)
  --> ops : ∀ (g : ℕ), ↑g < E.groups ↑b → ∀ (i : Fin 4), Op (op ((fun g k => E.heap ((E.slot s).prod (E.first ↑b + g) k)) ↑g ↑↑i)) (E.hatVal (E.nodeWord s) n (↑b) (↑g) i) (E.hdrs E.heap (E.nodeWord s) ↑b).scale (E.g.rho ↑b) 15
  --> ⊢ (long)
  simp only [convRow, widths, ↓c, hl, x, m, true_and, ite_not]
  refine ⟨congrArg Link.groups link, convTile_spec h.ok.geo.line hc.1 hY (groups_spec h.ok.geo ⟨z.1, z.2, le_rfl⟩).1.1 link sizes (fun g m i => ?_) ?_,
    ?_, t, N, p, by rw [q]⟩
  --> g : ℕ;  m : ↑g < E.groups ↑b;  i : Fin 4
  --> ⊢ Op (op' (E.heap ((E.slot s).prod (E.first ↑b + ↑g) ↑↑i))) (E.hatVal (E.nodeWord s) n (↑b) (↑g) i) (E.hdrs E.heap (E.nodeWord s) ↑b).scale (E.g.rho ↑b) 15
  · convert ops g m i using 1
    --> ⊢ op' … = op ((fun g k => E.heap ((E.slot s).prod (E.first ↑b + g) k)) ↑g ↑↑i)
    beta_reduce
    --> ⊢ op' (E.heap ((E.slot s).prod (E.first ↑b + ↑g) ↑↑i)) = op (E.heap ((E.slot s).prod (E.first ↑b + ↑g) ↑↑i))
    rw [h.ok.prod_eq hs hb m i, prodCell, if_pos (by omega), h.arity.1, byArity_eq _ h.arity.2, op'_word]
  --> ⊢ ∀ (g : ℕ), ↑g < E.groups ↑b → ∀ (i : Fin 4) (z : V), E.pt (4 * (E.first ↑b + ↑g) + ↑↑i) = z → (E.g.frame ↑b).o.Has z ∧ Line.klin (y - z) ≤ E.g.kmax a ↑b - E.g.far y ∧ bits (E.heap ((E.slot s).prod (E.first ↑b + ↑g) 4)) (16 * ↑i) 16 = key (((E.g.frame ↑b).o.x.hi - 1, (E.g.frame ↑b).o.y.hi - 1) - z) % 2 ^ 16
  · rintro g m i _ rfl
    --> g : ℕ;  m : ↑g < E.groups ↑b;  i : Fin 4
    --> ⊢ (E.g.frame ↑b).o.Has (E.pt (4 * (E.first ↑b + ↑g) + ↑↑i)) ∧ Line.klin (y - E.pt (4 * (E.first ↑b + ↑g) + ↑↑i)) ≤ E.g.kmax a ↑b - E.g.far y ∧ … = key (… - E.pt (4 * (E.first ↑b + ↑g) + ↑↑i)) % 2 ^ 16
    have p := (point h.ok.geo z (4 * g + i) (4 * (E.first b + g) + i)).mem
    --> p : E.pt (4 * (E.first ↑b + ↑g) + ↑↑i) ∈ E.g.zone ↑b
    exact ⟨(h.ok.geo.inside p l).2, h.ok.geo.klin_le hy p l, h.ok.prod_eq hs hb m 4 ▸ keys_spec h.ok.geo z m i⟩
  simp only [ex_add _ (Factors.log ..), ← mul_sum]
  grw [Factors.le_err _ m h.arity, ← ex_add, sub_add_cancel]
  split
  --> h✝ : ↑b < rowTop r ∧ bit r ↑b ≠ 0
  --> ⊢ 0 + ex (colLog (width (E.colour s)) (E.g.pair a ↑b) (E.heap ((E.slot s).col ↑b)) - E.ord s * E.g.far y) ≤ ex (colLog (width (E.colour s)) (E.g.pair a ↑b) (E.heap ((E.slot s).col ↑b)) - E.ord s * E.g.far y)
  exacts [(zero_add _).le, le_lgAdd ..]

theorem conv : E.Good F size s := by
  have S := slot_ok h.ok.geo ⟨hs.1, hs.2.trans h.ok.small.2⟩
  --> S : E.SlotOk s (E.slot s)
  have H (b m) := (h.ok.hdr_spec hs (a := b) (h := E.hdr s b) m rfl (by rw [hdr, S.vec])).2
  --> H : ∀ (b : ℤ), 0 ≤ b ∧ b ≤ E.g.last → if b < (E.slot s).nF then (E.hdr s b).U = lgAdd (E.hdr s b).V (stretch (E.hdr s b).V (E.hdr s b).E) ∧ ((E.hdr s b).V ≤ rowScale (E.rowOf E.heap s b) ∧ rowScale (E.rowOf E.heap s b) ≤ (E.hdr s b).V + 6912) ∧ ↑(peak (E.heap ((E.slot s).raw (E.first (b + 1) - 1) 4))) * ex (rowScale (E.rowOf E.heap s b)) ≤ 2 ^ 20 * ex (E.hdr s b).V else (E.hdr s b).E = (E.hdr s b).U
  have := And.intro (And.intro S.nF S.place.2) (Zc_spec h.ok.geo)
  --> this : ((0 ≤ (E.slot s).nF ∧ (E.slot s).nF ≤ E.Zc) ∧ E.place s % 32 = (E.slot s).nF) ∧ (0 ≤ E.Zc ∧ E.Zc < 32 ∧ E.Zc ≤ E.g.last) ∧ E.g.start E.Zc < 2 ^ 16
  refine ⟨?_, fun {b} m => ⟨?_, fun i k => (h.entry hs (by omega) ⟨k.1, k.2, rfl⟩ rfl).1.le⟩, fun {b} m => ?_, fun depth _ _ hy => ?_⟩
  --> ⊢ 0 ≤ E.ord s ∧ 1 ≤ size s
  · obtain ⟨-, -, ⟨-, -, o⟩, -, z⟩ := h.ok.conv s hs
    --> z : size s = nodeSize size (E.node s);  o : E.ord s = min (width (E.colour s)) (E.nodeOrd (E.node s))
    rw [o, z, ← (h.ok.words hs).1]
    --> ⊢ 0 ≤ min (width (E.colour s)) (E.nodeOrd (E.nodeWord s)) ∧ 1 ≤ nodeSize size (E.nodeWord s)
    exact ⟨le_min (Line.width_nonneg _) h.ord_nonneg, Nat.le_add_right ..⟩
  --> b : ℤ;  m : 0 ≤ b ∧ b < E.place s % 32
  --> ⊢ ex (E.hdr s b).V + ex (stretch (E.hdr s b).V (E.hdr s b).E) ≤ ex (E.hdr s b).U
  · rw [((if_pos (by omega)).mp (H b (by omega))).1]; /-> ⊢ … ≤ ex (lgAdd (E.hdr s b).V (stretch (E.hdr s b).V (E.hdr s b).E)) -/ apply le_lgAdd
  --> b : ℤ;  m : E.place s % 32 ≤ b ∧ b ≤ E.g.last  ⊢ (E.hdr s b).E = (E.hdr s b).U
  · exact (if_neg (by omega)).mp (H b (by omega))
  --> depth : ℕ;  x✝ : V;  hy : x✝ ∈ E.g.zone x✝¹
  --> ⊢ Unb Set.univ (E.convWalk depth s x✝¹ x✝) (F s x✝ - E.approx s x✝¹ x✝) ((E.hdr s x✝¹).E - E.ord s * E.g.far x✝) (E.g.rho x✝¹ + E.g.far x✝) (walkErr (size s))
  cases depth
  --> ⊢ Unb Set.univ (E.convWalk 0 s x✝¹ x✝) (F s x✝ - E.approx s x✝¹ x✝) … (E.g.rho x✝¹ + E.g.far x✝) (walkErr (size s))
  exacts [(Rep.fail (h.walk hs 0 hy).le).unb, h.walk hs _ hy]

end Env.Node

theorem Env.Ok.node [Ext] {E : Env} {F size} (ok : E.Ok F size) {w s : ℤ} (h : E.Below w s) (hs : s ≤ E.convs) : ∃ n, E.Node F size w n :=
  (arity_mem w).imp fun n a => ⟨ok, ⟨h.1, fun i m => (h.2 i m).trans_le hs⟩, a, fun i m =>
    have := And.intro (kid_mem w i).1 (h.2 i (by omega))
    have hs := this.imp_right (·.trans_le hs)
    (ok.node (ok.below hs) hs.2.le).choose_spec.conv hs⟩
termination_by s.toNat

end DP.Eng

end
end

section -- Eng.Api
/-! The theorem about leaves. -/

set_option autoImplicit false

noncomputable section

namespace DP.Eng
open Alg Finset
open Fock (V)

variable [Ext] {E : Env} {val : ℤ → V → D} {size : ℤ → ℕ} {b r w : ℤ} {n : ℕ}

@[simp] theorem Env.run_eq (k : Env → ℤ) : E.run k = k E := rfl

theorem Env.lift_eq (ok : E.g.Ok) (hb : 0 ≤ b ∧ b ≤ E.g.last) :
    frame (E.g.rho b) (E.g.rho b) (E.g.rho 0) = ⟨E.lift b + 256, ratio (-E.lift b), 2 ^ 30, 2 ^ 30⟩ ∧ ∀ t N, E.blk 0 0 b t N = t + N + E.lift b := by
  simp [frame, lift, blk, ok.alpha_zero ⟨le_rfl, by omega⟩ hb, ok.rho_mono ⟨le_rfl, hb⟩]
  --> ⊢ ratio 0 = 1073741824 ∧ ∀ (t N : ℤ), t + (E.g.rho b - E.g.rho 0 + N) = t + N + (E.g.rho b - E.g.rho 0)
  exact ⟨by decide +kernel, by omega⟩

theorem Env.Node.leafTile (h : E.Node val size w n) (hb : 0 ≤ b ∧ b < E.nc w) :
    Tile (E.leafSum w b) (E.groups b) (E.groupVal 0 E.origin (E.hatVal w n b) b) (E.leafScale w b) (E.g.rho 0) := by
  have ⟨z, l, _⟩ := h.lt_nc hb
  --> z : 0 ≤ b ∧ b < E.Zc;  l : b < E.g.last;  right✝ : ∀ i < n, b < E.place (Circ.kid w i) % 32
  have pos := (groups_spec h.ok.geo ⟨z.1, z.2, le_rfl⟩).1.1
  --> pos : 0 < E.groups b
  have ⟨sizes, ops⟩ := h.prod hb (n.sub_le 1)
  --> sizes : Sizes (E.groups b) (fun g => (E.entries E.heap w (E.first b + g) 4).mono) (E.hatVal w (n - 1) b) ((toHdr (E.hdrs E.heap w b).mono).V + ∑ i ∈ range (n - 1), (E.hdr (Circ.kid w i) b).V) (E.g.rho b)
  --> ops : ∀ (g : ℕ), ↑g < E.groups b → ∀ (i : Fin 4), Op ((E.entries E.heap w (E.first b + ↑g) ↑↑i).prod (n - 1)) (E.hatVal w (n - 1) b (↑g) i) ((toHdr (E.hdrs E.heap w b).mono).V + ∑ i ∈ range (n - 1), (E.hdr (Circ.kid w i) b).V) (E.g.rho b) (12 + ↑(n - 1))
  replace ops := fun g m i => (ops g m i).mono (f := 15) (by have := h.arity; norm_cast; /-> g : ℕ;  m : ↑g < E.groups b;  i : Fin 4;  this : Circ.arity w = ↑n ∧ n < 4  ⊢ 12 + (n - 1) ≤ 15 -/ omega)
  --> ops : ∀ (g : ℕ), ↑g < E.groups b → ∀ (i : Fin 4), Op … (E.hatVal w (n - 1) b (↑g) i) … (E.g.rho b) 15
  unfold groupVal
  --> ⊢ Tile (E.leafSum w b) (E.groups b) (fun g => ∑ i, lineVal 0 E.origin (E.pt (4 * (E.first b + g) + ↑↑i)) * E.hatVal w n b g i) (E.leafScale w b) (E.g.rho 0)
  simp only [leafSum, leafScale, share_eq, Env.leafTile, h.arity.1, byArity_eq _ h.arity.2, Factors.scale, h.log_hat l.le, Line.lineVal_zero]
  have tile := fun K k (κ : ℤ) h => add_comm κ _ ▸ sizes.tile (K := K) (G := fun g i => (E.entries E.heap w (E.first b + g) i).prod (n - 1)) (k := k) (κ := κ)
    (ρk := E.g.rho b) (ρ := E.g.rho 0) pos h ops
  rw [(lift_eq h.ok.geo ⟨hb.1, l.le⟩).1] at tile
  obtain _ | n := n
  --> h : E.Node val size w 0;  right✝ : ∀ i < 0, b < E.place (Circ.kid w i) % 32
  --> sizes : Sizes (E.groups b) … (E.hatVal w (0 - 1) b) ((toHdr (E.hdrs E.heap w b).mono).V + ∑ i ∈ range (0 - 1), (E.hdr (Circ.kid w i) b).V) (E.g.rho b)
  --> ops : ∀ (g : ℕ), ↑g < E.groups b → ∀ (i : Fin 4), Op (… (0 - 1)) (E.hatVal w (0 - 1) b (↑g) i) ((toHdr (E.hdrs E.heap w b).mono).V + ∑ i ∈ range (0 - 1), (E.hdr (Circ.kid w i) b).V) (E.g.rho b) 15
  --> ⊢ (long)
  · simpa only [add_zero, if_true] using tile (fun _ _ => ⟨2 ^ 30, 0⟩) (fun _ _ => 1) 0 fun _ _ _ => ⟨by decide, by simp, by norm_num [nrm]⟩
  --> h : E.Node val size w (n + 1);  right✝ : ∀ i < n + 1, b < E.place (Circ.kid w i) % 32
  --> sizes : Sizes (E.groups b) … (E.hatVal w (n + 1 - 1) b) ((toHdr (E.hdrs E.heap w b).mono).V + ∑ i ∈ range (n + 1 - 1), (E.hdr (Circ.kid w i) b).V) (E.g.rho b)
  --> ops : ∀ (g : ℕ), ↑g < E.groups b → ∀ (i : Fin 4), Op (… (n + 1 - 1)) (E.hatVal w (n + 1 - 1) b (↑g) i) ((toHdr (E.hdrs E.heap w b).mono).V + ∑ i ∈ range (n + 1 - 1), (E.hdr (Circ.kid w i) b).V) (E.g.rho b) 15
  --> ⊢ (long)
  have ⟨a, c⟩ := tile (fun g i => op' ((E.entries E.heap w (E.first b + g) i).kid n))
    (fun g i => fix 30 (E.hdr (Circ.kid w n) b).V (E.g.rho b) (op ((E.entries E.heap w (E.first b + g) i).kid n))) (E.hdr (Circ.kid w n) b).V
    fun g m i => have p := (h.kid_entry hb m i n.lt_add_one).1; by rw [h.kid_op hb m i n.lt_add_one]; /-> g : ℕ;  m : ↑g < E.groups b;  i : Fin 4;  p : nm (op ((E.entries E.heap w (E.first b + ↑g) ↑↑i).kid n)) ≤ 2 ^ 30  ⊢ Kernel (op ((E.entries E.heap w (E.first b + ↑g) ↑↑i).kid n)) ((fix 30 (E.hdr (Circ.kid w n) b).V (E.g.rho b)) (op ((E.entries E.heap w (E.first b + ↑g) ↑↑i).kid n))) (E.hdr (Circ.kid w n) b).V (E.g.rho b) -/ exact ⟨p, fix_le p, by simp⟩
  refine ⟨a, fun g m => ?_⟩
  --> g : ℕ;  m : ↑g < E.groups b  ⊢ (long)
  simp only [one_mul, (h.kid_entry hb m _ n.lt_add_one).2, mul_comm (E.hatVal ..)]
  rw [sum_range_succ, ← add_assoc (Hdr.V _)]; exact c g m

theorem Env.bound_spec (ok : E.g.Ok) (hr : E.bound w = r) : (-189000 ≤ rowScale r ∧ rowScale r ≤ 2 ^ 18) ∧ rowTop r ≤ E.nc w ∧
    ∃ g, rowScale r = (E.leafRow w r).total g ∧ lo r - 2 ^ 19 = (E.leafRow w r).error g := by
  have c : 0 ≤ E.nc w ∧ E.nc w < 32 := by rw [nc, avail]; /-> ⊢ 0 ≤ min (E.monoPlace (Circ.nodeMono w) % 32) (min (E.kidPlace w 0 % 32) (min (E.kidPlace w 1 % 32) (E.kidPlace w 2 % 32))) ∧ min (E.monoPlace (Circ.nodeMono w) % 32) (min (E.kidPlace w 0 % 32) (min (E.kidPlace w 1 % 32) (E.kidPlace w 2 % 32))) < 32 -/ omega
  simp only [bound] at hr
  generalize hn : clamp .. = n at hr
  --> n : ℤ;  hn : clamp 0 (E.leafRow w 0).nc (E.leafZones w (E.leafRow w 0).nc (E.leafRow w 0).hatLog) = n
  generalize List.foldr .. = g at hr
  --> g : ℤ
  --> hr : rowWord ((E.leafRow w (rowWord 0 n ((E.leafRow w (rowWord 0 n 0)).total g))).error g + 2 ^ 19) n ((E.leafRow w (rowWord 0 n 0)).total g) = r
  generalize hT : Row.total _ g = T at hr
  --> T : ℤ;  hT : (E.leafRow w (rowWord 0 n 0)).total g = T
  --> hr : rowWord ((E.leafRow w (rowWord 0 n T)).error g + 2 ^ 19) n T = r
  generalize hE : Row.error _ g = e at hr
  --> e : ℤ;  hE : (E.leafRow w (rowWord 0 n T)).error g = e;  hr : rowWord (e + 2 ^ 19) n T = r
  replace hn : 0 ≤ n ∧ n ≤ E.nc w := hn ▸ ⟨le_max_left .., max_le c.1 (min_le_left ..)⟩
  have t := hT ▸ Row.total_mem _
  --> t : -189000 ≤ T ∧ T ≤ 2 ^ 18
  have l : -189000 ≤ e ∧ e ≤ 2 ^ 18 := by rw [← hE]; /-> ⊢ -189000 ≤ (E.leafRow w (rowWord 0 n T)).error g ∧ (E.leafRow w (rowWord 0 n T)).error g ≤ 2 ^ 18 -/ exact logSum_mem ..
  have p (x t) := @rowWord_spec n t x (by omega)
  --> p : ∀ (x t : ℤ), -189000 ≤ t ∧ t ≤ 2 ^ 18 → lo (rowWord x n t) = lo x ∧ rowTop (rowWord x n t) = n ∧ rowScale (rowWord x n t) = t
  have q := hr ▸ p _ _ t
  --> q : lo r = lo (e + 2 ^ 19) ∧ rowTop r = n ∧ rowScale r = T
  have e : lo r - 2 ^ 19 = e := by rw [q.1, lo]; /-> ⊢ (e + 2 ^ 19) % 2 ^ 32 - 2 ^ 19 = e -/ omega
  refine ⟨by omega, by omega, g, q.2.2.trans (hT.symm.trans ?_), e.trans (hE.symm.trans ?_)⟩
  --> ⊢ (E.leafRow w (rowWord 0 n 0)).total g = (E.leafRow w r).total g
  · unfold Row.total Row.weight; simp only [leafRow, q, p 0 0 (by simp)]
  --> ⊢ (E.leafRow w (rowWord 0 n T)).error g = (E.leafRow w r).error g
  · simp only [Row.error, leafRow, q, p _ _ t]

theorem Env.Ok.leaf (ok : E.Ok val size) (hw : E.Below w E.convs) (ho : 4 ≤ E.nodeOrd w) (spare : ℤ) :
    let r := E.bound w
    let v := E.value w r
    let h := leafHead r v spare
    h ≠ 2 ^ 54 → (leafHdr h).Ok ∧ ∃ hat, Apx (leafVal v h) hat (leafHdr h).V (E.g.rho 0) 0 ∧
      Unb .univ (E.walk w r) (plane.dsum (E.nodeVal val w) - hat) (leafHdr h).E (E.g.rho 0) (walkErr (nodeSize size w)) := by
  obtain ⟨n, h⟩ := ok.node hw le_rfl
  --> n : ℕ;  h : E.Node val size w n
  generalize hr : E.bound w = r
  --> r : ℤ;  hr : E.bound w = r  ⊢ let r := r; …
  obtain ⟨mem, top, g, hT, hE⟩ := bound_spec ok.geo hr
  --> mem : -189000 ≤ rowScale r ∧ rowScale r ≤ 2 ^ 18;  top : rowTop r ≤ E.nc w;  g : ℤ
  --> hT : rowScale r = (E.leafRow w r).total g;  hE : lo r - 2 ^ 19 = (E.leafRow w r).error g
  dsimp only; intro ne
  --> ne : leafHead r (E.value w r) spare ≠ 2 ^ 54
  --> ⊢ (leafHdr (leafHead r (E.value w r) spare)).Ok ∧ ∃ hat, Apx (leafVal (E.value w r) (leafHead r (E.value w r) spare)) hat (leafHdr (leafHead r (E.value w r) spare)).V (E.g.rho 0) 0 ∧ Unb Set.univ (E.walk w r) … (leafHdr (leafHead r (E.value w r) spare)).E (E.g.rho 0) (walkErr (nodeSize size w))
  obtain ⟨lt, e, p, q⟩ := leafHead_spec (ρ := E.g.rho 0) rfl ne mem
  --> lt : lo r - 2 ^ 19 < 2 ^ 17;  e : (leafHdr (leafHead r (E.value w r) spare)).E = lo r - 2 ^ 19
  --> p : (leafHdr (leafHead r (E.value w r) spare)).Ok
  --> q : Apx (leafVal (E.value w r) (leafHead r (E.value w r) spare)) ((fix 31 (rowScale r) (E.g.rho 0)) (raw (E.value w r))) (leafHdr (leafHead r (E.value w r) spare)).V (E.g.rho 0) 0
  refine ⟨p, _, q, ?_⟩
  --> ⊢ Unb Set.univ (E.walk w r) (plane.dsum (E.nodeVal val w) - (fix 31 (rowScale r) (E.g.rho 0)) (raw (E.value w r))) … (E.g.rho 0) (walkErr (nodeSize size w))
  clear p q ne
  have l := ok.geo.last.1
  --> l : 1 ≤ E.g.last
  have hy : E.origin ∈ _ := (ok.geo.pt_mem ⟨le_rfl, l⟩ ⟨le_rfl, (ok.geo.start_succ ⟨le_rfl, l⟩).1⟩).1
  --> hy : E.origin ∈ E.g.zone 0
  have far := (ok.geo.inside hy l).1
  --> far : E.g.far E.origin = 0
  have total := Row.error_spec (hE.ge.trans_lt (by omega))
  --> total : ex ((E.leafRow w r).T - quiet + 256) + ∑ b ∈ range (E.leafRow w r).Z.toNat, ex ((E.leafRow w r).bound ↑b) ≤ 0.9991 * ex ((E.leafRow w r).error g)
  rw [← hE] at total
  --> total : … ≤ 0.9991 * ex (lo r - 2 ^ 19)
  have row := h.row hy (line := 0) (c := 0) (o := 0) (by simp) (by simpa [ho, h.ord_nonneg]) 3 (R := E.leafRow w r)
    (x := fix 31 (rowScale r) (E.g.rho 0) (raw (E.value w r)))
  simp only [far, add_zero, mul_zero, sub_zero, convVal, Line.lineVal_zero, one_mul] at row
  simp only [e, walk, chooser_eq, share_eq]
  --> ⊢ Unb Set.univ (fun d => E.act (E.convWalk 3) w 0 0 E.origin ((E.leafRow w r).choice d (word d 100)) d) … (lo r - 2 ^ 19) (E.g.rho 0) (walkErr (nodeSize size w))
  refine row ?_ ⟨bits_nonneg .., top, le_rfl, rfl, h.arity.1, rfl⟩ total (Row.total_spec fun _ => ⟨hT, lt_of_total total lt⟩)
    (fun b m => ?_) (fun _ _ => rfl) fun b (m : b < E.nc w) => ?_
  --> ⊢ (E.leafRow w r).Stores (E.g.rho 0) ((fix 31 (rowScale r) (E.g.rho 0)) (raw (E.value w r)))
  · rw [Row.Stores, value]; split_ifs with z
    --> z : (E.leafRow w r).top = 0  ⊢ (fix 31 (rowScale r) (E.g.rho 0)) (raw (E.leafRow w r).value) = 0
    · simp [Row.value_zero z]
    --> z : ¬(E.leafRow w r).top = 0  ⊢ (long)
    · generalize raw _ = v; /-> v : Dual ℤ  ⊢ nrm (E.g.rho 0) ((fix 31 (E.leafRow w r).T (E.g.rho 0)) v - (fix 31 (rowScale r) (E.g.rho 0)) v) ≤ ex (E.leafRow w r).T / 2 ^ 29 ∧ nrm (E.g.rho 0) ((DP.val (E.leafRow w r).T (E.g.rho 0)) (E.leafRow w r).slip - ((fix 31 (E.leafRow w r).T (E.g.rho 0)) v - (fix 31 (rowScale r) (E.g.rho 0)) v)) ≤ 6 / 2 ^ 58 * ex (E.leafRow w r).T -/ simp [leafRow, div_nonneg]
  --> b : ℕ;  m : ↑b ≤ E.g.last
  --> ⊢ (∀ (e : ℤ), (E.leafRow w r).log (↑b) e = E.stepLog w 0 0 (↑b) e) ∧ ((E.leafRow w r).nc ≤ ↑b → (E.leafRow w r).log (↑b) (-1) ≤ (E.leafRow w r).bound ↑b)
  · have := (h.mono_hdr (b := b) (by omega)).U
    --> this : (toHdr (E.hdrs E.heap w ↑b).mono).U = supLog (E.hdrs E.heap w ↑b).mono + (toHdr (E.hdrs E.heap w ↑b).mono).E + E.lift ↑b + 4
    simp only [leafRow, stepLog, (lift_eq ok.geo (b := b) (by omega)).2, Factors.err, ← nc.eq_1]
    exact ⟨fun _ => by omega, by omega⟩
  --> b : ℕ;  m : ↑b < E.nc w  ⊢ (long)
  have hb := And.intro (Int.natCast_nonneg b) m
  --> hb : 0 ≤ ↑b ∧ ↑b < E.nc w  ⊢ (long)
  have l := And.intro hb.1 (h.lt_nc hb).2.1.le
  --> l : 0 ≤ ↑b ∧ ↑b ≤ E.g.last  ⊢ (long)
  refine ⟨rfl, h.leafTile hb, ?_, _, _, h.hatVal_le hb, ?_⟩ <;> simp only [leafRow, (lift_eq ok.geo l).2, (h.mono_hdr l).U]; swap; /-> ⊢ supLog (E.hdrs E.heap w ↑b).mono + (E.hdrs E.heap w ↑b).log 3 + (toHdr (E.hdrs E.heap w ↑b).mono).E + E.lift ↑b ≤ supLog (E.hdrs E.heap w ↑b).mono + (toHdr (E.hdrs E.heap w ↑b).mono).E + E.lift ↑b + 4 + (E.hdrs E.heap w ↑b).log 3 -/ omega
  grw [sum_le_sum fun e _ => ex_mono (add_le_add (sub_le_self _ zero_le_four) le_rfl)]
  simp only [ex_add (_ + 4), ← mul_sum, ne_eq, one_ne_zero, not_false_eq_true, and_true]
  split_ifs with c
  --> c : ↑b < rowTop r
  --> ⊢ 0 + ex (supLog (E.hdrs E.heap w ↑b).mono + (toHdr (E.hdrs E.heap w ↑b).mono).E + E.lift ↑b + 4) * ∑ i ∈ range n, ex ((E.hdrs E.heap w ↑b).log ↑i) ≤ ex (supLog (E.hdrs E.heap w ↑b).mono + (toHdr (E.hdrs E.heap w ↑b).mono).E + E.lift ↑b + 4) * ex ((E.hdrs E.heap w ↑b).err (↑b) (rowTop r))
  · grw [zero_add, Factors.le_err _ c h.arity]
  --> c : ¬↑b < rowTop r
  --> ⊢ ex (supLog (E.hdrs E.heap w ↑b).mono + (toHdr (E.hdrs E.heap w ↑b).mono).E + E.lift ↑b + 4) * ex ((E.hdrs E.heap w ↑b).log 3) + ex (supLog (E.hdrs E.heap w ↑b).mono + (toHdr (E.hdrs E.heap w ↑b).mono).E + E.lift ↑b + 4) * ∑ i ∈ range n, ex ((E.hdrs E.heap w ↑b).log ↑i) ≤ ex (supLog (E.hdrs E.heap w ↑b).mono + (toHdr (E.hdrs E.heap w ↑b).mono).E + E.lift ↑b + 4) * ex ((E.hdrs E.heap w ↑b).err (↑b) (rowTop r))
  · grw [← mul_add, h.le_whole hb, Factors.err, if_neg c]

end DP.Eng

end
end

section -- Eng.Fast
/-! Equal forms of the hottest loops. zc compiles the right-hand sides. -/

set_option autoImplicit false

noncomputable section

namespace DP
open Alg ZC Finset
open Fock (V)

/-- Computes a nonnegative `a` as it is written, into a word of its own. -/
@[simp] def pin (a : ℤ) : ℤ := touch 0 a

/-- The same with overflow checks, across which g++ moves nothing. -/
@[simp] def fence (a : ℤ) : ℤ := touch 1 a

/-- `r` is the last entry of its table that the short loops in `y` read. They then need fewer checks. -/
@[simp] def upTo (r y : ℤ) : ℤ := seq (touch 2 r) y

/-- g++ inlines loops of under 8 steps. -/
def sevens (n : ℤ) (f : ℤ → ℤ) : ℤ :=
  ∑ q ∈ range (if n < 70 then (37 * n + 222) / 256 else (n + 6) / 7).toNat, ∑ j ∈ range (min 7 (max (n - 7 * q) 0)).toNat, f (7 * q + j)

@[simp] theorem sevens_eq (n : ℤ) (f : ℤ → ℤ) : sevens n f = ∑ i ∈ range n.toNat, f i := by
  have (k : ℕ) : ∑ q ∈ range k, ∑ j ∈ range (min 7 (max (n - 7 * q) 0)).toNat, f (7 * q + j) = ∑ i ∈ range (min n (7 * k)).toNat, f i := by
    induction k with
    --> ⊢ ∑ q ∈ range 0, … = ∑ i ∈ range (min n (7 * ↑0)).toNat, f ↑i
    | zero => simp [show (min n 0).toNat = 0 by omega]
    | succ k ih =>
      --> ih : ∑ q ∈ range k, ∑ j ∈ range (min 7 (max (n - 7 * ↑q) 0)).toNat, f (7 * ↑q + ↑j) = ∑ i ∈ range (min n (7 * ↑k)).toNat, f ↑i
      --> ⊢ ∑ q ∈ range (k + 1), … = ∑ i ∈ range (min n (7 * ↑(k + 1))).toNat, f ↑i
      rw [sum_range_succ, ih, show (min n (7 * (k + 1 : ℕ))).toNat = (min n (7 * k)).toNat + (min 7 (max (n - 7 * k) 0)).toNat by omega, sum_range_add]
      --> ⊢ ∑ i ∈ range (min n (7 * ↑k)).toNat, f ↑i + ∑ j ∈ range (min 7 (max (n - 7 * ↑k) 0)).toNat, f (7 * ↑k + ↑j) = ∑ x ∈ range (min n (7 * ↑k)).toNat, f ↑x + ∑ x ∈ range (min 7 (max (n - 7 * ↑k) 0)).toNat, f ↑((min n (7 * ↑k)).toNat + x)
      exact congrArg _ (sum_congr rfl fun j hj => congrArg f (by have := mem_range.1 hj; /-> j : ℕ;  hj : j ∈ range (min 7 (max (n - 7 * ↑k) 0)).toNat;  this : j < (min 7 (max (n - 7 * ↑k) 0)).toNat  ⊢ 7 * ↑k + ↑j = ↑((min n (7 * ↑k)).toNat + j) -/ omega))
  rw [sevens, this, min_eq_left]
  --> ⊢ n ≤ 7 * ↑(if n < 70 then (37 * n + 222) / 256 else (n + 6) / 7).toNat
  split <;> omega

namespace Line

/-- g++ would merge tests that have no arithmetic between them. -/
theorem place.fast (c : ℤ) (r : V) (ρ : ℤ) : place c r ρ =
    let x := (r.1 + 127) % 2 ^ 32
    let y := (r.2 + 127) % 2 ^ 32
    let m := 64 * (ρ / 512 - 2) + c
    let k := pin (257 * x + y)
    let check (p : Prop) [Decidable p] (a : ℤ) := if p then a else 33024
    seq (ρ / 512) <| if c = 0 then 0 else if c < 0 ∨ ρ < 1024 ∨ ρ % 512 ≠ 0 ∨ 2 ^ 31 < hi r then 33024 else
    check (c < 63) <| check (x < 255) <| check (y < 255) <| check (0 < m ∧ m < 640) <| pin (33025 * m + max k (pin (65532 - k)) - 32766) := by
  simp only [place, seq, pin, touch, ← ite_and, abs_eq_max_neg]
  generalize (r.1 + 127) % 2 ^ 32 = x, (r.2 + 127) % 2 ^ 32 = y
  --> x y : ℤ  ⊢ (long)
  exact ite_congr rfl (fun _ => rfl) fun _ => ite_congr rfl (fun _ => rfl) fun _ => if_congr (by omega) (by omega) rfl

theorem rmul.fast (u v : Dual ℤ) : rmul u v =
    let x := Eng.both (fun a => fence (unit a + 2 ^ 58 + 2 ^ 27) / 2 ^ 28) u
    let y := Eng.both (pin <| · + 2 ^ 30) v
    let f (p k : ℤ) := min (2 ^ 31) (max (fence (p + 2 ^ 29) / 2 ^ 30 + k - (x.a + y.a)) 0) - 2 ^ 30
    ⟨f (x.a * y.a) (2 ^ 31), f (x.a * y.b + x.b * y.a) (3 * 2 ^ 30 - x.b - y.b)⟩ := by
  have (a : ℤ) : (unit a + 2 ^ 58 + 2 ^ 27) / 2 ^ 28 = rough a + 2 ^ 30 := by unfold rough; /-> ⊢ (unit a + 2 ^ 58 + 2 ^ 27) / 2 ^ 28 = (unit a + 2 ^ 27) / 2 ^ 28 + 2 ^ 30 -/ omega
  simp only [rmul, Eng.both, pin, fence, touch, this, add_mul, mul_add, clamp]
  congr 1 <;> omega

end Line

namespace Geo

def scanFrom (d c : ℕ → ℤ) : ℕ → (least total : ℤ) → ℤ
  | 0, least, total => 4096 * total + least
  | k + 1, least, total => let s := (pin (min (d k) least), fence (c k + total)); seq s (scanFrom d c k s.1 s.2)

theorem scanFrom_eq (d c : ℕ → ℤ) (n : ℕ) (least total : ℤ) :
    scanFrom d c n least total = 4096 * (∑ k ∈ range n, c k + total) + (List.range n).foldr (fun k => min (d k)) least := by
  induction n generalizing least total <;> simp [scanFrom, sum_range_succ, List.range_succ, add_assoc, *]

theorem scanGroup.fast (w : ℕ → ℤ) (info i : ℤ) :
    scanGroup w info i = scanFrom (fun k => dot info (w (i + k).toNat)) (fun k => cellWeight info (w (i + k).toNat)) 8 4095 0 := by
  rw [scanFrom_eq, add_zero, scanGroup]

theorem below.fast (g : Geo) (j top : ℤ) (k : V → ℤ) :
    g.below j top k = ∑ i, 2 ^ digitAt i * if i < j then min 195 (max (-k (g.x i) - 64 * bits top (digitAt i) 8) 0 / 8) else 0 := by
  have (a b : ℤ) : clamp 0 195 (a / 8 - 8 * b) = min 195 (max (a - 64 * b) 0 / 8) := by unfold clamp; /-> ⊢ max 0 (min 195 (a / 8 - 8 * b)) = min 195 (max (a - 64 * b) 0 / 8) -/ omega
  simp only [below, digits, this]

end Geo

namespace Eng
open Circ (arity nodeMono)

/-- Sums of operands and their products, before the offsets are removed. -/
structure Sums where
  (ka kb ga gb ba ab aa : ℤ)

def Sums.add (s : Sums) (k g : Dual ℤ) : Sums :=
  let u := both (· + 2 ^ 30) k
  let v := both (· + 2 ^ 30) g
  ⟨pin (s.ka + u.a), pin (s.kb + u.b), pin (s.ga + v.a), pin (s.gb + v.b), pin (s.ba + u.b * v.a), pin (s.ab + u.a * v.b), pin (s.aa + u.a * v.a)⟩

/-- The terms are in the order that g++ would sort them into. -/
theorem group.fast (f : Frame) (K G : Fin 4 → Dual ℤ) : group f K G =
    let s1 := Sums.add ⟨0, 0, 0, 0, 2 ^ 29, 2 ^ 29, 2 ^ 29⟩ (K 3) (G 3)
    let s2 := s1.add (K 0) (G 0)
    let s3 := s2.add (K 1) (G 1)
    let s := s3.add (K 2) (G 2)
    let dot (p k g : ℤ) := seq (s1, s2, s3, s) <| lo (p / 2 ^ 30 + pin (pin (17 * 2 ^ 31 - k) - g)) - 2 ^ 31
    ⟨down 30 (dot s.aa s.ka s.ga * f.aa), down 30 (dot s.ab s.ka (lo s.gb) * f.ab + dot s.ba (lo s.kb) s.ga * f.ba)⟩ := by
  simp only [group, Sums.add, both, pin, touch, seq]
  refine congrArg₂ _ (congrArg (down 30 <| · * _) ?_) (congrArg₂ (down 30 <| · * _ + · * _) ?_ ?_) <;>
    simp only [dot, Fin.sum_univ_four, wrap, down, lo, add_mul, mul_add] <;> omega

theorem omul.fast (u v : Dual ℤ) : omul u v =
    let x := both (· + 2 ^ 30) u
    let y := both (· + 2 ^ 30) v
    let a := pin (2 ^ 33 - x.a - y.a)
    let b := pin (a - x.b - y.b)
    let f (p c : ℤ) := seq (a, b) <| pin ((down 30 p + c) % 2 ^ 31) - 2 ^ 30
    ⟨seq (f (x.a * y.b + x.b * y.a) (b + 2 ^ 30)) (f (x.a * y.a) a), f (x.a * y.b + x.b * y.a) (b + 2 ^ 30)⟩ := by
  simp only [omul, both, pin, touch, seq, wrap, down, add_mul, mul_add, show u * v = ⟨u.a * v.a, u.a * v.b + u.b * v.a⟩ from rfl]
  refine congrArg₂ _ ?_ ?_ <;> omega

theorem mult.fast (l : ℤ) : mult l = mults (min 8191 (max (-l) 0)).toNat := by
  rw [mult, show (min (-l) 8191).toNat = (min 8191 (max (-l) 0)).toNat by omega]

theorem leafVal.fast (value head : ℤ) : leafVal value head = let p : ℤ := pow31 (head % 32).toNat
    wide 23 (both (fun a => ((a + 2 ^ 31) * p + 2 ^ 31 * ((48 - p % 32) % 32)) % 2 ^ 36 - 2 ^ 35) (raw value)) := by
  exact congrArg (wide 23 <| both · (raw value)) <| funext fun a => by simp only [wrap, add_mul]; /-> a : ℤ  ⊢ (a * ↑(pow31 (head % 32).toNat) + 2 ^ 35) % (2 * 2 ^ 35) - 2 ^ 35 = (a * ↑(pow31 (head % 32).toNat) + 2 ^ 31 * ↑(pow31 (head % 32).toNat) + 2 ^ 31 * ((48 - ↑(pow31 (head % 32).toNat) % 32) % 32)) % 2 ^ 36 - 2 ^ 35 -/ omega

/-- Or g++ inlines the test into the loop, and builds a closure for the rest. -/
theorem Layout.word.fast (L : Layout) (spare : ℤ) (f : (s base shape k : ℤ) → ℤ) (i : ℤ) : L.word spare f i =
    let k := 16 * bits (L.owner i) 14 14 + i % 16
    seq (L.owner i) <| if i < 64 then spare else f (L.owner i % 2 ^ 14) (lo (i - k)) (L.owner i / 2 ^ 28) k := by
  simp only [word, seq]

/-- `join (2 ^ 11 * own w) (group f K G)`, with the constants merged. -/
def joined (w : ℤ) (f : Frame) (K G : Fin 4 → Dual ℤ) : ℤ :=
  join (2 ^ 11 * lo w) ⟨(((group ⟨0, 2 ^ 30, 0, 0⟩ K G).a + 2 ^ 31) * f.aa + pin (2 ^ 62 + 2 ^ 29 - 2 ^ 31 * f.aa)) / 2 ^ 30, (group f K G).b⟩

theorem joined_eq (w : ℤ) (f : Frame) (K G : Fin 4 → Dual ℤ) : joined w f K G = join (2 ^ 11 * own w) (group f K G) := by
  have (a : ℤ) : (a * 2 ^ 30 + 2 ^ 30 / 2) / 2 ^ 30 = a := by omega
  simp only [joined, join, group, pin, touch, down, this, lo, own, add_mul]
  exact congrArg₂ (· + 2 ^ 32 * ·) (by omega) (by omega)

def shifter (k : ℕ) : ℕ := 2 ^ (31 - k)

theorem bit.fast (w b : ℤ) : bit w b = lo w * (if b < 0 then (pow31 (31 - b).toNat : ℤ) else shifter b.toNat) / 2 ^ 31 % 2 := by
  split
  --> h✝ : b < 0  ⊢ bit w b = lo w * ↑(pow31 (31 - b).toNat) / 2 ^ 31 % 2
  · rw [bit]
  --> h✝ : ¬b < 0  ⊢ bit w b = lo w * ↑(shifter b.toNat) / 2 ^ 31 % 2
  · rw [bit, pow31, shifter, show (31 - b).toNat = 31 - b.toNat by omega]

def ups (u : ℕ) : ℤ := up (-u)

def up₂ (l : ℤ) : ℤ := ups (min 11264 (max (-l) 0)).toNat

theorem up₂_eq (l : ℤ) : up₂ l = up l := by
  rw [up₂, ups, up, up, show min (44 * 256) (max (- -((min 11264 (max (-l) 0)).toNat : ℤ)) 0) = min (44 * 256) (max (-l) 0) by omega]

/-- `hint` gets the last index, in a form that keeps it inside `mass`. -/
def logSum' (hint : ℤ → ℤ → ℤ) (n : ℤ) (l : ℤ → ℤ) (r guess : ℤ) : ℤ :=
  let mass := share fun T : ℤ => upTo (ups (11264 + 0 * T).toNat) <|
    up₂ (r - T) + hint (2 * n - 1 + 0 * T) (sevens n fun b => fence (∑ i ∈ range 2, up₂ (l (2 * b + i) - T)))
  retry mass 3 (guess + 4096)

def colBound (m pair : ℤ) (missed : Prop) [Decidable missed] (hat col : ℤ) : ℤ :=
  let s := if m = 1 then pair else pair / 2 ^ 23
  let f (w : ℤ) := sumLog w + min (4 * bits s 14 11) (soft (bits s 25 12 + w % 2 ^ 16).toNat)
  (if missed then lgAdd (f hat) (f col) else f col) + (Geo.alpha m pair - 4 * bits s 14 11)

theorem colBound_eq (m pair : ℤ) (missed : Prop) [Decidable missed] (hat col : ℤ) :
    colBound m pair missed hat col = if missed then lgAdd (colLog m pair hat) (colLog m pair col) else colLog m pair col := by
  have h (a b d : ℤ) : lgAdd (a + d) (b + d) = lgAdd a b + d := by simp only [lgAdd, add_sub_add_right_eq_sub]; /-> ⊢ max (a + d) (b + d) + gain (a - b) = max a b + gain (a - b) + d -/ omega
  have : bits (if m = 1 then pair else pair / 2 ^ 23) 14 11 = (if m = 1 then pair / 2 ^ 14 else pair / 2 ^ 37) % 2048 ∧
      bits (if m = 1 then pair else pair / 2 ^ 23) 25 12 = bits (if m = 1 then pair / 2 ^ 14 else pair / 2 ^ 37) 11 12 := by
    unfold bits; /-> ⊢ … / 2 ^ 14 % 2 ^ 11 = … ∧ … / 2 ^ 25 % 2 ^ 12 = … / 2 ^ 11 % 2 ^ 12 -/ split <;> omega
  simp only [colBound, colLog, this, add_right_comm _ (_ - _), h, ite_add]

variable [Ext]

def colourInfo (c : ℕ) : ℤ := width c + 256 * (if colourOf (slotOf c) = c then clamp 0 124 (par 102 / width c) else 0) + 2 ^ 16 * Line.cst c

theorem colourInfo_eq (c : ℕ) : widths c = colourInfo c % 256 ∧ reach c = colourInfo c / 256 % 256 ∧ csts c = colourInfo c / 2 ^ 16 := by
  have : 0 ≤ width c := sum_nonneg fun _ _ => by unfold expo bits; /-> x✝ : x✝¹ ∈ range 7  ⊢ 0 ≤ colourWord ↑c / 2 ^ (5 * x✝¹) % 2 ^ 5 -/ omega
  have : width c ≤ 7 * 31 := sum_le_card_nsmul _ _ 31 fun _ _ => by unfold expo bits; /-> x✝ : x✝¹ ∈ range 7  ⊢ colourWord ↑c / 2 ^ (5 * x✝¹) % 2 ^ 5 ≤ 31 -/ omega
  have : 0 ≤ reach c ∧ reach c < 256 := by unfold reach clamp; /-> ⊢ (0 ≤ if colourOf (slotOf ↑c) = ↑c then max 0 (min 124 (par 102 / width ↑c)) else 0) ∧ (if colourOf (slotOf ↑c) = ↑c then max 0 (min 124 (par 102 / width ↑c)) else 0) < 256 -/ omega
  rw [colourInfo, ← reach, widths, csts]
  --> ⊢ width ↑c = (width ↑c + 256 * reach c + 2 ^ 16 * Line.cst ↑c) % 256 ∧ reach c = (width ↑c + 256 * reach c + 2 ^ 16 * Line.cst ↑c) / 256 % 256 ∧ Line.cst ↑c = (width ↑c + 256 * reach c + 2 ^ 16 * Line.cst ↑c) / 2 ^ 16
  omega

theorem widths.fast (c : ℕ) : widths c = colourInfo c % 256 := (colourInfo_eq c).1
theorem reach.fast (c : ℕ) : reach c = colourInfo c / 256 % 256 := (colourInfo_eq c).2.1
theorem csts.fast (c : ℕ) : csts c = colourInfo c / 2 ^ 16 := (colourInfo_eq c).2.2

def Row.error' (R : Row) (hint : ℤ → ℤ → ℤ) : ℤ → ℤ := logSum' hint ((R.Z + 1) / 2) R.bound (R.T - quiet + 256)

theorem Row.error'_eq (R : Row) : R.error' (fun _ y => y) = R.error := by
  ext; simp only [error', logSum', sevens_eq, up₂_eq, upTo, seq, fence, touch]; /-> x✝ : ℤ  ⊢ retry (share fun T => up (R.T - quiet + 256 - T) + ∑ i ∈ range ((R.Z + 1) / 2).toNat, ∑ x ∈ range 2, up (R.bound (2 * ↑i + ↑x) - T)) 3 (x✝ + 4096) = R.error x✝ -/ rfl

def convTerm (l : Link) (G : ℤ → ℤ → ℤ) (K : ℤ → Fin 4 → ℤ) (g : ℤ) : ℤ :=
  let g := l.first + g
  joined (G g 5) l.f (fun i => op' (K g i)) fun i => op' (G g i)

def nearTerm (c : ℤ) (y : V) (l : Link) (G : ℤ → ℤ → ℤ) : ℤ → ℤ :=
  convTerm l G fun g i => atlas (page c y + 2 ^ 17 * (l.q % 16) + (key y + l.corner) % 2 ^ 16 + bits (G g 4) (16 * i) 16).toNat

def nearTile (first c : ℤ) (y : V) (l : Link) (G : ℤ → ℤ → ℤ) (otherwise : ℤ) : ℤ :=
  let last := G (l.first + (l.groups - 1)) 5
  seq first <| upTo last <| seq (sofar last) <| centre (2 ^ 11 * sofar last) <|
    if l.dist ≤ reach c.toNat ∧ l.groups < 50 then upTo (atlas (2 ^ 26 + 2 ^ 16 - 1)) (sevens l.groups (nearTerm c y l G)) else otherwise

def anySum (c : ℤ) (y : V) (l : Link) (pt : ℤ → V) (G : ℤ → ℤ → ℤ) : ℤ :=
  if l.dist ≤ reach c.toNat then ∑ g ∈ range l.groups.toNat, nearTerm c y l G g
  else ∑ g ∈ range l.groups.toNat, convTerm l G (fun g i => kernel c y (pt (4 * g + i)) l.q.toNat) g

theorem nearTile_eq (first c : ℤ) (y : V) (l : Link) (pt : ℤ → V) (G : ℤ → ℤ → ℤ) :
    nearTile first c y l G (anySum c y l pt G) = convTile c y l pt G 0 l.groups := by
  by_cases h : l.dist ≤ reach c.toNat <;> simp [nearTile, anySum, nearTerm, convTerm, convTile, tile, joined_eq, h]

namespace Env
variable (E : Env) (t : ℤ → ℤ)

def longSum : (s pos base b : ℤ) → ℤ := share fun s pos base b =>
  anySum (E.lineWord s % 2 ^ 11) (E.pt pos) (.of (E.nearLink (E.zone pos) b)) E.pt fun g k => t (base + 6 * g + k)

theorem rawEntry.fast (s p : ℤ) (S : Slot) : E.rawEntry t s p S = if 2 ^ 46 ≤ E.points p then centre 0 0 else
    let c := E.lineWord s % 2 ^ 11
    let row (k : ℤ) := t (S.row (E.zone p) k)
    let R := E.nearRow t s (E.zone p) (E.pt p) (row 0) S
    seq (page c (E.pt p), key (E.pt p)) <| { R with
      tile b _ := nearTile (mult (R.scale b - R.T)) c (E.pt p) (.of (E.nearLink (E.zone p) b))
        (fun g k => t (S.prod g k)) (E.longSum t s p S.base b) }.loop (lo (row 1)) := by
  have (b : ℤ) : E.longSum t s p S.base b = anySum (E.lineWord s % 2 ^ 11) (E.pt p) (.of (E.nearLink (E.zone p) b)) E.pt fun g k => t (S.prod g k) := by
    rewrite [longSum, share]
    --> ⊢ (anySum (E.lineWord s % 2 ^ 11) (E.pt p) (Link.of (E.nearLink (E.zone p) b)) E.pt fun g k => t (S.base + 6 * g + k)) = …
    exact congrArg (anySum _ _ _ _) rfl
  simp only [Row.loop, Row.whole, this, nearTile_eq]; rfl

theorem hdrCell.fast (s a : ℤ) (S : Slot) : E.hdrCell t s a S = if E.g.last < a then 0 else
    let R := E.nearRow t s a 0 (E.rowOf t s a S) S
    let m := widths (E.lineWord s % 2 ^ 11).toNat
    let bound (b : ℤ) := seq m <| colBound m (E.g.pair a b) (b < S.nG ∧ ¬(b < R.top ∧ R.mask b ≠ 0)) (t (S.hat b)) (t (S.col b))
    let e := { R with bound }.error' (fun b y => upTo (E.g.pair a b) <| upTo (t (S.col b)) <| upTo (soft (2 ^ 16 + 4095 + 0 * b).toNat) y)
      (if a = 0 then sumLog (t (S.col 0)) else (toHdr (t (S.vec (max (a - 2) 0)))).E)
    let top := if a < S.nF then peak (t (S.raw (E.first (a + 1) - 1) 4)) else 0
    let V := if a < S.nF then R.T + min (lg top + max (E.spare s) 0 - 5120) 0 else e
    if 2 ^ 20 < top then 2 ^ 18 else ofHdr ⟨V, e, if a < S.nF then lgAdd V (stretch V e) else e⟩ := by
  simp only [upTo, seq, Row.error'_eq, colBound_eq, hdrCell, nearRow, convRow, mul_zero, sub_zero]
  try rfl

theorem bound.fast (w : ℤ) : E.bound w =
    let R := E.leafRow w 0
    let top := clamp 0 R.nc (E.leafZones w R.nc R.hatLog)
    let guess := [1, 2, 3].foldr (max <| R.log · (-1)) (R.log 0 (-1))
    let T := (E.leafRow w (rowWord 0 top 0)).total guess
    let hint (b y : ℤ) := upTo (E.hdrs E.heap w b).mono <| upTo (E.heap ((List.range 3).foldr (max <| E.kidPlace w · / 32) 0 + b)) y
    rowWord ((E.leafRow w (rowWord 0 top T)).error' hint guess + 2 ^ 19) top T := by
  simp only [upTo, seq, Row.error'_eq]; rfl

end Env

end DP.Eng

end
end

section -- Eng.Test.Spec
/-! Tests and benchmarks: see make.py. -/

set_option autoImplicit false

noncomputable section

namespace DP.Eng
open ZC Finset Chance Circ

variable [Ext]

def job (mode i : ℕ) (d : Draw) : ℕ :=
  let mode : ℤ := mode % 16
  let get (k : ℤ) : ℤ := Ext.eng (16 * (i % 2 ^ 20) + k : ℤ).toNat % 2 ^ 40
  let num (k : ℤ) := get k % 2 ^ 14
  let j := get 5 % 8
  Int.toNat <| seq (mode, j, [7, 8, 9, 10, 11, 12, 13].map num) <| Geo.withGeo j (fun k => Geo.ofWord (get k)) (fun k => [400, 1850, 300, 2500, -780, 740, 1536, 2560, 1900, 1900, 768].getD k.toNat 0) (otherwise := 2 ^ 50) fun g =>
    let zones := share fun s : ℤ => ∑ b ∈ range g.last.toNat, sel (g.start (b + 1) * (s + 10) ≤ 10 * num 9) 1 0
    Env.run (E := {
      g, monos := num 7, convs := num 8, mono := monoWord j, node := fun s => nodeWord j (convNode j s), colour := convColour j, ord := convOrd j
      zones := zones 0, monoZones := fun m => zones (m / 4), zonesG := zones, zonesF := zones
      mask := fun _ a n _ => 2 ^ 32 * (n - a / 2 + 1) - 1 - sel (a % 4 = 3) 2 0
      leafZones := fun _ n _ => min n (num 10) }) fun E =>
    let leaf := share fun w : ℤ => E.bound w
    let value := share fun w r : ℤ => E.value w r
    if mode = 0 then E.bad else if mode = 1 then E.monoLayout.start E.monos + E.monoHeap 0 % 2 else
    if mode < 5 then ∑ s ∈ range E.convs.toNat, ∑ a ∈ range (E.slot s).nF.toNat, g.size a % 2 ^ 16 *
      if mode = 2 then 1 else ∑ b ∈ range (rowTop (E.rowOf E.heap s a)).toNat, bit (E.rowOf E.heap s a) b * if mode = 3 then 1 else 4 * E.groups b else
    ∑ l ∈ range (num 11).toNat,
      let w := nodeWord j (l % num 13)
      let r := leaf w
      let h := leafHead r (value w r) 0
      let mean := share fun b : ℤ => ∑ k ∈ range (num 12).toNat,
        let u := E.walk w r ⟨part (part d l) k, 0⟩
        let x := (if b % 2 = 0 then lo u else hi u) - 2 ^ 31
        if b < 2 then x else if b < 4 then x * x / 2 ^ 31 else sel (u = 0) 1 0
      if mode = 5 then h % 2 else if mode = 6 then mean 4 else
      ∑ k ∈ range (dyn 8), trace (if k < 4 then mean k else if k = 4 then (leafHdr h).E else if k = 5 then (leafHdr h).V else
        Line.comp (k % 2) (leafVal (value w r) h)) k

end DP.Eng

end
end

section -- Fock.Orbit
/-! Sums over ports as sums over representatives of shapes, and invariant vectors from tables. -/

set_option autoImplicit false

noncomputable section

namespace Fock

open scoped RealInnerProductSpace Pointwise

/-! ### Congruence and stabilisers -/

/-- `S'` is the image of `S` under an isometry. -/
def Cong (S S' : Finset V) : Prop := ∃ g : Iso, g • S = S'

instance (S S' : Finset V) : Decidable (Cong S S') := Classical.dec _

variable {S S' S'' : Finset V}

theorem cong_iff : Cong S S' ↔ ∃ (g : D4) (x : V), port (g • S) x = S' :=
  ⟨fun ⟨g, h⟩ => ⟨g.lin, -g.tr, by rw [← h, iso_smul_finset]⟩,
    fun ⟨g, x, h⟩ => ⟨⟨g, -x⟩, by rw [← h, iso_smul_finset, neg_neg]⟩⟩

@[refl, simp] theorem Cong.refl (S : Finset V) : Cong S S := ⟨1, one_smul _ _⟩

@[symm] theorem Cong.symm : Cong S S' → Cong S' S := fun ⟨g, h⟩ => ⟨g⁻¹, by rw [← h, inv_smul_smul]⟩

theorem Cong.trans : Cong S S' → Cong S' S'' → Cong S S'' :=
  fun ⟨g, h⟩ ⟨g', h'⟩ => ⟨g' * g, by rw [mul_smul, h, h']⟩

theorem Cong.card_eq : Cong S S' → S'.card = S.card := fun ⟨g, h⟩ => by rw [← h, Finset.card_smul_finset]

theorem Cong.nonempty (h : Cong S S') (hS : S.Nonempty) : S'.Nonempty := by
  rwa [← Finset.card_pos, h.card_eq, Finset.card_pos]

theorem cong_iso (S : Finset V) (g : Iso) : Cong S (g • S) := ⟨g, rfl⟩

theorem cong_port (S : Finset V) (x : V) : Cong S (port S x) := cong_iff.2 ⟨1, x, by rw [one_smul]⟩

theorem cong_smul (S : Finset V) (g : D4) : Cong S (g • S) := cong_iff.2 ⟨g, 0, port_zero _⟩

theorem Cong.right_iff (h : Cong S' S'') : Cong S S'' ↔ Cong S S' := ⟨(·.trans h.symm), (·.trans h)⟩

@[simp] theorem cong_port_iff {x : V} : Cong S (port S' x) ↔ Cong S S' := (cong_port S' x).right_iff

@[simp] theorem cong_smul_iff {g : D4} : Cong S (g • S') ↔ Cong S S' := (cong_smul S' g).right_iff

@[simp] theorem cong_iso_iff {g : Iso} : Cong S (g • S') ↔ Cong S S' := (cong_iso S' g).right_iff

open Classical in
/-- The `g` for which `g • S` is a translate of `S'`. -/
def frames (S S' : Finset V) : Finset D4 := {g | ∃ x, port (g • S) x = S'}

theorem mem_frames {g : D4} : g ∈ frames S S' ↔ ∃ x, port (g • S) x = S' := by simp [frames]

theorem mem_frames' {g : D4} : g ∈ frames S S' ↔ ∃ h : Iso, h.lin = g ∧ h • S = S' := by
  rw [mem_frames]
  --> ⊢ (∃ x, port (g • S) x = S') ↔ ∃ h, h.lin = g ∧ h • S = S'
  exact ⟨fun ⟨x, h⟩ => ⟨⟨g, -x⟩, rfl, by rw [← h, iso_smul_finset, neg_neg]⟩,
    fun ⟨h, e, e'⟩ => ⟨-h.tr, by rw [← e, ← e', iso_smul_finset]⟩⟩

@[simp] theorem frames_port (S S' : Finset V) (x : V) : frames S (port S' x) = frames S S' := by
  ext g; rw [mem_frames, mem_frames]
  --> g : D4  ⊢ (∃ x_1, port (g • S) x_1 = port S' x) ↔ ∃ x, port (g • S) x = S'
  exact ⟨fun ⟨y, h⟩ => ⟨y + -x, by rw [← port_port, h]; simp⟩, fun ⟨y, h⟩ => ⟨y + x, by rw [← port_port, h]⟩⟩

/-- The order of the stabiliser. -/
def nstab (S : Finset V) : ℕ := (frames S S).card

/-- The number of images of `S`, up to translation. -/
def mult (S : Finset V) : ℝ := 8 / nstab S

theorem card_frames_iso (g h : Iso) : (frames (g • S) (h • S')).card = (frames S S').card := by
  have le (g h : Iso) (S S' : Finset V) : (frames S S').card ≤ (frames (g • S) (h • S')).card := by
    refine Finset.card_le_card_of_injOn (h.lin * · * g.lin⁻¹) (fun k hk => ?_) fun a _ b _ => by simp
    --> k : D4;  hk : k ∈ ↑(frames S S')  ⊢ (fun x => h.lin * x * g.lin⁻¹) k ∈ ↑(frames (g • S) (h • S'))
    obtain ⟨k, rfl, rfl⟩ := mem_frames'.1 hk
    --> k : Iso;  hk : k.lin ∈ ↑(frames S (k • S))
    --> ⊢ (fun x => h.lin * x * g.lin⁻¹) k.lin ∈ ↑(frames (g • S) (h • k • S))
    exact mem_frames'.2 ⟨h * k * g⁻¹, rfl, by simp only [mul_smul, inv_smul_smul]⟩
  exact (le g h S S').antisymm' (by simpa only [inv_smul_smul] using le g⁻¹ h⁻¹ (g • S) (h • S'))

theorem card_frames (S S' : Finset V) : (frames S S').card = if Cong S S' then nstab S else 0 := by
  split
  --> h✝ : Cong S S'  ⊢ (frames S S').card = nstab S
  next h => obtain ⟨g, rfl⟩ := h; /-> g : Iso  ⊢ (frames S (g • S)).card = nstab S -/ rw [nstab, ← card_frames_iso 1 g (S' := S), one_smul]
  --> h✝ : ¬Cong S S'  ⊢ (frames S S').card = 0
  next h =>
    --> h : ¬Cong S S'
    rw [Finset.card_eq_zero, Finset.eq_empty_iff_forall_notMem]
    --> ⊢ ∀ (x : D4), x ∉ frames S S'
    exact fun g hg => h (cong_iff.2 ⟨g, mem_frames.1 hg⟩)

theorem Cong.nstab_eq : Cong S S' → nstab S' = nstab S := fun ⟨g, h⟩ => h ▸ card_frames_iso g g

theorem Cong.mult_eq (h : Cong S S') : mult S' = mult S := by rw [mult, mult, h.nstab_eq]

theorem one_mem_frames (S : Finset V) : 1 ∈ frames S S := mem_frames'.2 ⟨1, rfl, one_smul _ _⟩

theorem nstab_pos (S : Finset V) : 0 < nstab S := Finset.card_pos.2 ⟨1, one_mem_frames S⟩

theorem nstab_dvd (S : Finset V) : nstab S ∣ 8 := by
  let H := (MulAction.stabilizer Iso S).map (MonoidHom.mk' Iso.lin Iso.mul_lin)
  have := H.card_subgroup_dvd_card
  --> this : Nat.card ↥H ∣ Nat.card D4
  rwa [Nat.subtype_card (frames S S) fun g => by simp [H, mem_frames', and_comm],
    Nat.card_eq_fintype_card] at this

theorem mult_pos (S : Finset V) : 0 < mult S := div_pos (by norm_num) (Nat.cast_pos.2 (nstab_pos S))

theorem mult_le (S : Finset V) : mult S ≤ 8 := div_le_self (by norm_num) (Nat.one_le_cast.2 (nstab_pos S))

theorem mult_eq_natCast (S : Finset V) : mult S = (8 / nstab S : ℕ) := by
  rw [Nat.cast_div_charZero (nstab_dvd S), mult, Nat.cast_ofNat]

/-! ### Sums over one class -/

/-- A function of ports that is invariant under `D4`. -/
def Invar {A : Type} (φ : Finset V → A) : Prop := ∀ (g : D4) (S : Finset V), φ (g • S) = φ S

theorem Invar.apply_port {A : Type} {φ : Finset V → A} (h : Invar φ) (g : Iso) (S : Finset V) (x : V) :
    φ (port (g • S) (g • x)) = φ (port S x) := by rw [port_iso, h]

theorem Invar.erase {A : Type} {φ : Finset V → A} (h : Invar φ) : Invar fun S => φ (S.erase 0) :=
  fun g S => by simpa only [smul_erase, smul_zero] using h g (S.erase 0)

theorem Invar.insert {A : Type} {φ : Finset V → A} (h : Invar φ) : Invar fun S => φ (insert 0 S) :=
  fun g S => by simpa only [Finset.smul_finset_insert, smul_zero] using h g (Insert.insert 0 S)

theorem Symm.invar_inner {P Q : 𝓗} (h : Symm P) (h' : Symm Q) : Invar fun S => ⟪P S, Q S⟫ :=
  fun g S => by simp only [h.apply_smul, h'.apply_smul, D4.inner_smul]

theorem Symm.invar_norm_sq {P : 𝓗} (h : Symm P) : Invar fun S => ‖P S‖ ^ 2 :=
  fun g S => by simp only [h.apply_smul, D4.norm_smul_eq]

theorem hasSum_cong' (hS : S.Nonempty) {φ : Finset V → ℝ} {a : D4 → ℝ}
    (h : ∀ g : D4, HasSum (fun x => φ (g • port S x)) (a g)) :
    HasSum (fun S' => if Cong S S' then φ S' else 0) ((∑ g, a g) / nstab S) := by
  have h1 (g : D4) : HasSum (fun S' => if g ∈ frames S S' then φ S' else 0) (a g) := by
    rw [← (port_injective (hS.smul_finset (a := g))).hasSum_iff fun S' e => if_neg (mt mem_frames.1 e),
      ← (MulAction.toPerm g).hasSum_iff]
    --> ⊢ HasSum (((fun S' => if g ∈ frames S S' then φ S' else 0) ∘ port (g • S)) ∘ ⇑(MulAction.toPerm g)) (a g)
    refine (h g).congr_fun fun x => (if_pos (mem_frames.2 ⟨_, rfl⟩)).trans ?_
    --> x : V  ⊢ φ (port (g • S) ((MulAction.toPerm g) x)) = φ (g • port S x)
    rw [MulAction.toPerm_apply, port_smul]
  refine ((hasSum_sum fun g _ => h1 g).div_const (nstab S)).congr_fun fun S' => ?_
  --> S' : Finset V
  --> ⊢ (if Cong S S' then φ S' else 0) = (∑ i, if i ∈ frames S S' then φ S' else 0) / ↑(nstab S)
  by_cases e : Cong S S' <;> simp [card_frames, e, (nstab_pos S).ne']

theorem Invar.hasSum_cong {φ : Finset V → ℝ} (hφ : Invar φ) (hS : S.Nonempty) {a : ℝ}
    (h : HasSum (fun x => φ (port S x)) a) : HasSum (fun S' => if Cong S S' then φ S' else 0) (mult S * a) := by
  simpa [mult, div_mul_eq_mul_div] using hasSum_cong' hS (a := fun _ => a) fun g => h.congr_fun fun x => hφ g _

/-! ### Invariant vectors on one class -/

/-- The amplitudes `F` have the symmetries of `S`. -/
def StabInv (S : Finset V) (F : V → E) : Prop := ∀ g : Iso, g • S = S → ∀ x, F (g • x) = g.lin • F x

theorem Symm.stabInv {P : 𝓗} (h : Symm P) (S : Finset V) : StabInv S fun x => P (port S x) :=
  fun g e x => by rw [← h.apply_port, e]

theorem iso_eq_of_lin_eq (hS : S.Nonempty) {g h : Iso} (e : g.lin = h.lin) (e' : g • S = h • S) : g = h := by
  rw [iso_smul_finset, iso_smul_finset, e] at e'
  --> e' : port (h.lin • S) (-g.tr) = port (h.lin • S) (-h.tr)
  exact Iso.ext e (neg_injective (port_injective hS.smul_finset e'))

theorem stabInv_of_nstab (hS : S.Nonempty) (h : nstab S = 1) (F : V → E) : StabInv S F := fun g e x => by
  --> ⊢ F (g • x) = g.lin • F x
  obtain rfl : g = 1 := iso_eq_of_lin_eq hS
    (Finset.card_le_one.1 h.le _ (mem_frames'.2 ⟨g, rfl, e⟩) _ (one_mem_frames S)) (by rw [e, one_smul])
  --> ⊢ F (1 • x) = Iso.lin 1 • F x
  simp

/-- The invariant vector on the class of `S` whose amplitudes on `S` are the average of `F` over the
stabiliser. -/
def spread (S : Finset V) : L2 V →L[ℝ] 𝓗 := mult S • symmetrize ∘L embed S

theorem spread_eq (S : Finset V) (F : L2 V) : spread S F = mult S • symmetrize (embed S F) := rfl

attribute [irreducible] spread

theorem symm_spread (S : Finset V) (F : L2 V) : Symm (spread S F) := by
  rw [spread_eq]; /-> ⊢ Symm (mult S • symmetrize ((embed S) F)) -/ exact (symm_symmetrize _).smul _

theorem inner_spread (S : Finset V) (F : L2 V) {Q : 𝓗} (h : Symm Q) :
    ⟪spread S F, Q⟫ = mult S * ⟪F, fiber S Q⟫ := by
  rw [spread_eq, real_inner_smul_left, inner_symmetrize, h.symmetrize_eq_self, inner_embed]

theorem K_spread (S : Finset V) (F : L2 V) : K (spread S F) = spread S (conv F) := by
  rw [spread_eq, spread_eq, map_smul, ← symmetrize_comm rot_K, K_embed]

theorem rot_embed_of_notMem {g : D4} (h : g ∉ frames S S') (F : L2 V) : rot g (embed S F) S' = 0 := by
  rw [rot_apply, embed_apply_of_ne, smul_zero]
  --> ⊢ ∀ (x : V), port S x ≠ g⁻¹ • S'
  exact fun x e => h (mem_frames.2 ⟨g • x, by rw [port_smul, e, smul_inv_smul]⟩)

theorem spread_apply_eq_sum (S S' : Finset V) (F : L2 V) :
    spread S F S' = (nstab S : ℝ)⁻¹ • ∑ g ∈ frames S S', rot g (embed S F) S' := by
  rw [Finset.sum_subset (Finset.subset_univ _) fun g _ h => rot_embed_of_notMem h F, spread_eq,
    symmetrize_eq, smul_smul, smul_apply, sum_apply, mult]
  --> ⊢ (8 / ↑(nstab S) * 8⁻¹) • ∑ i, ((rot i) ((embed S) F)) S' = (↑(nstab S))⁻¹ • ∑ x, ((rot x) ((embed S) F)) S'
  congr 1; /-> ⊢ 8 / ↑(nstab S) * 8⁻¹ = (↑(nstab S))⁻¹ -/ ring

theorem spread_apply_of_not_cong (h : ¬Cong S S') (F : L2 V) : spread S F S' = 0 := by
  simp [spread_apply_eq_sum, Finset.card_eq_zero.1 ((card_frames S S').trans (if_neg h))]

theorem spread_apply (hS : S.Nonempty) {F : L2 V} (h : StabInv S F) (x : V) : spread S F (port S x) = F x := by
  rw [spread_apply_eq_sum, Finset.sum_eq_card_nsmul (b := F x), card_frames, if_pos (cong_port S x),
    ← Nat.cast_smul_eq_nsmul ℝ, inv_smul_smul₀ (Nat.cast_ne_zero.2 (nstab_pos S).ne')]
  --> ⊢ ∀ a ∈ frames S (port S x), ((rot a) ((embed S) F)) (port S x) = F x
  intro g hg
  --> g : D4;  hg : g ∈ frames S (port S x)  ⊢ ((rot g) ((embed S) F)) (port S x) = F x
  rw [frames_port] at hg
  --> hg : g ∈ frames S S
  obtain ⟨g, rfl, e⟩ := mem_frames'.1 hg
  --> g : Iso;  e : g • S = S;  hg : g.lin ∈ frames S S  ⊢ ((rot g.lin) ((embed S) F)) (port S x) = F x
  obtain ⟨x, rfl⟩ := MulAction.surjective g x
  --> ⊢ ((rot g.lin) ((embed S) F)) (port S ((fun x => g • x) x)) = F ((fun x => g • x) x)
  rw [h g e, ← embed_apply hS, ← rot_apply_port, e]

theorem Symm.spread_fiber {P : 𝓗} (h : Symm P) (hS : S.Nonempty) :
    spread S (fiber S P) = L2.restrict (Cong S) P := by
  refine L2.ext fun S' => ?_
  --> S' : Finset V  ⊢ ((spread S) ((fiber S) P)) S' = ((L2.restrict (Cong S)) P) S'
  rw [L2.restrict_apply]
  --> ⊢ ((spread S) ((fiber S) P)) S' = if Cong S S' then P S' else 0
  split
  --> h✝ : Cong S S'  ⊢ ((spread S) ((fiber S) P)) S' = P S'
  next e =>
    --> e : Cong S S'
    obtain ⟨g, rfl⟩ := e
    --> g : Iso  ⊢ ((spread S) ((fiber S) P)) (g • S) = P (g • S)
    rw [← port_zero (g • S), ← smul_inv_smul g (0 : V), h.apply_port, (symm_spread _ _).apply_port,
      spread_apply hS, fiber_apply hS]
    --> ⊢ StabInv S ⇑((fiber S) P)
    rw [funext (fiber_apply hS P)]; /-> ⊢ StabInv S fun x => P (port S x) -/ exact h.stabInv S
  --> h✝ : ¬Cong S S'  ⊢ ((spread S) ((fiber S) P)) S' = 0
  next e => exact spread_apply_of_not_cong e _

/-! ### Tables -/

variable {ι : Type} {I : Finset ι} {sh : ι → Finset V}

/-- The shapes `sh i`, `i ∈ I`, are nonempty and pairwise incongruent. -/
structure Reps (I : Finset ι) (sh : ι → Finset V) : Prop where
  nonempty : ∀ i ∈ I, (sh i).Nonempty
  inj : ∀ i ∈ I, ∀ j ∈ I, Cong (sh i) (sh j) → i = j

/-- `S` is congruent to an entry of the table. -/
def InTab (I : Finset ι) (sh : ι → Finset V) (S : Finset V) : Prop := ∃ i ∈ I, Cong (sh i) S

instance : Decidable (InTab I sh S) := Classical.dec _

@[simp] theorem inTab_port {x : V} : InTab I sh (port S x) ↔ InTab I sh S := by simp [InTab]

@[simp] theorem inTab_smul {g : D4} : InTab I sh (g • S) ↔ InTab I sh S := by simp [InTab]

@[simp] theorem inTab_iso {g : Iso} : InTab I sh (g • S) ↔ InTab I sh S := by simp [InTab]

theorem inTab_self {i : ι} (hi : i ∈ I) : InTab I sh (sh i) := ⟨i, hi, .refl _⟩

/-- A sound, invariant lookup defines a table: the entries that find themselves. It need not be complete. -/
theorem reps_of_find (find : Finset V → Option ι) (inv : ∀ (g : Iso) S, find (g • S) = find S)
    (sound : ∀ S i, find S = some i → Cong (sh i) S) (empty : find ∅ = none)
    (hI : ∀ i, i ∈ I ↔ find (sh i) = some i) : Reps I sh ∧ ∀ S i, find S = some i ↔ i ∈ I ∧ Cong (sh i) S := by
  have key (S : Finset V) (i : ι) : find S = some i ↔ i ∈ I ∧ Cong (sh i) S := by
    refine ⟨fun h => ⟨?_, sound S i h⟩, fun ⟨h, g, e⟩ => by rwa [← e, inv, ← hI]⟩
    --> h : find S = some i  ⊢ i ∈ I
    obtain ⟨g, rfl⟩ := sound S i h
    --> g : Iso;  h : find (g • sh i) = some i
    rwa [hI, ← inv g]
  refine ⟨⟨fun i hi => Finset.nonempty_of_ne_empty fun e => ?_, fun i hi j hj e => ?_⟩, key⟩
  --> i : ι;  hi : i ∈ I;  e : sh i = ∅  ⊢ False
  · simp [hI, e, empty] at hi
  --> i : ι;  hi : i ∈ I;  j : ι;  hj : j ∈ I;  e : Cong (sh i) (sh j)  ⊢ i = j
  · exact Option.some_inj.1 (((key _ i).2 ⟨hi, e⟩).symm.trans ((hI j).1 hj))

namespace Reps

theorem mono (R : Reps I sh) {J : Finset ι} (h : J ⊆ I) : Reps J sh :=
  ⟨fun i hi => R.nonempty i (h hi), fun i hi j hj => R.inj i (h hi) j (h hj)⟩

theorem not_inTab_empty (R : Reps I sh) : ¬InTab I sh ∅ :=
  fun ⟨i, hi, e⟩ => Finset.not_nonempty_empty (e.nonempty (R.nonempty i hi))

theorem not_cong (R : Reps I sh) {i j : ι} (hi : i ∈ I) (hj : j ∈ I) (h : j ≠ i) (e : Cong (sh i) S) :
    ¬Cong (sh j) S := fun e' => h (R.inj j hj i hi (e'.trans e.symm))

theorem sum_ite (R : Reps I sh) {A : Type} [AddCommMonoid A] (S : Finset V) (a : A) :
    ∑ i ∈ I, (if Cong (sh i) S then a else 0) = if InTab I sh S then a else 0 := by
  by_cases h : InTab I sh S
  --> h : InTab I sh S
  · have ⟨i, hi, e⟩ := h
    --> i : ι;  hi : i ∈ I;  e : Cong (sh i) S
    rw [Finset.sum_eq_single_of_mem i hi fun j hj n => if_neg (R.not_cong hi hj n e), if_pos e, if_pos h]
  --> h : ¬InTab I sh S
  · rw [if_neg h, Finset.sum_eq_zero fun i hi => if_neg fun e => h ⟨i, hi, e⟩]

/-- The sum over all ports of the table's shapes. -/
theorem hasSum (R : Reps I sh) {φ : Finset V → ℝ} (hφ : Invar φ) {a : ι → ℝ}
    (h : ∀ i ∈ I, HasSum (fun x => φ (port (sh i) x)) (a i)) :
    HasSum (fun S => if InTab I sh S then φ S else 0) (∑ i ∈ I, mult (sh i) * a i) := by
  simpa only [R.sum_ite] using hasSum_sum fun i hi => hφ.hasSum_cong (R.nonempty i hi) (h i hi)

theorem hasSum_tsum (R : Reps I sh) {φ : Finset V → ℝ} (hφ : Invar φ) (h : Summable φ) :
    HasSum (fun S => if InTab I sh S then φ S else 0) (∑ i ∈ I, mult (sh i) * ∑' x, φ (port (sh i) x)) :=
  R.hasSum hφ fun i hi => (h.comp_injective (port_injective (R.nonempty i hi))).hasSum

/-- The sum over the occupied ports of the table's shapes. -/
theorem hasSum_occ (R : Reps I sh) {φ : Finset V → ℝ} (hφ : Invar φ) :
    HasSum (fun S => if InTab I sh S ∧ 0 ∈ S then φ S else 0)
      (∑ i ∈ I, mult (sh i) * ∑ x ∈ sh i, φ (port (sh i) x)) := by
  simp only [ite_and]
  --> ⊢ HasSum (fun S => if InTab I sh S then if 0 ∈ S then φ S else 0 else 0) …
  refine R.hasSum (fun g S => by simp [hφ g]) fun i _ => ?_
  --> i : ι;  x✝ : i ∈ I
  --> ⊢ HasSum (fun x => if 0 ∈ port (sh i) x then φ (port (sh i) x) else 0) (∑ x ∈ sh i, φ (port (sh i) x))
  simpa using hasSum_sum_of_ne_finset_zero (s := sh i) (L := .unconditional V)
    (f := fun x => if x ∈ sh i then φ (port (sh i) x) else 0) fun x e => if_neg e

/-- The sum over the empty ports that lead to the table's shapes. -/
theorem hasSum_emp (R : Reps I sh) {φ : Finset V → ℝ} (hφ : Invar φ) :
    HasSum (fun S => if InTab I sh (insert 0 S) ∧ 0 ∉ S then φ S else 0)
      (∑ i ∈ I, mult (sh i) * ∑ x ∈ sh i, φ (port ((sh i).erase x) x)) := by
  simp only [port_erase, sub_self]
  --> ⊢ HasSum … (∑ x ∈ I, mult (sh x) * ∑ x_1 ∈ sh x, φ ((port (sh x) x_1).erase 0))
  refine (toggle_involutive.toPerm.hasSum_iff.2 (R.hasSum_occ hφ.erase)).congr_fun fun S => ?_
  --> S : Finset V
  --> ⊢ (if InTab I sh (insert 0 S) ∧ 0 ∉ S then φ S else 0) = ((fun S => if InTab I sh S ∧ 0 ∈ S then φ (S.erase 0) else 0) ∘ ⇑(Function.Involutive.toPerm toggle toggle_involutive)) S
  by_cases h : 0 ∈ S <;> simp [toggle, h]

/-- The sum over both ports of the table's gates. -/
theorem hasSum_gate (R : Reps I sh) {φ : Finset V → ℝ} (hφ : Invar φ) :
    HasSum (fun S => if InTab I sh (insert 0 S) then φ S else 0)
      (∑ i ∈ I, mult (sh i) * ∑ x ∈ sh i, (φ (port (sh i) x) + φ (port ((sh i).erase x) x))) := by
  simp only [Finset.sum_add_distrib, mul_add]
  --> ⊢ HasSum … (∑ x ∈ I, mult (sh x) * ∑ x_1 ∈ sh x, φ (port (sh x) x_1) + ∑ x ∈ I, mult (sh x) * ∑ x_1 ∈ sh x, φ (port ((sh x).erase x_1) x_1))
  refine ((R.hasSum_occ hφ).add (R.hasSum_emp hφ)).congr_fun fun S => ?_
  --> S : Finset V
  --> ⊢ (if InTab I sh (insert 0 S) then φ S else 0) = (if InTab I sh S ∧ 0 ∈ S then φ S else 0) + if InTab I sh (insert 0 S) ∧ 0 ∉ S then φ S else 0
  by_cases h : 0 ∈ S <;> simp [h]

/-- A sum over gates from one table to another, by parents and by children. -/
theorem transport {κ : Type} {J : Finset κ} {sh' : κ → Finset V} (R : Reps I sh) (R' : Reps J sh')
    {φ : Finset V → ℝ} (hφ : Invar φ) :
    ∑ i ∈ I, mult (sh i) * ∑' x, (if InTab J sh' (insert x (sh i)) ∧ x ∉ sh i then φ (port (sh i) x) else 0) =
      ∑ j ∈ J, mult (sh' j) * ∑ x ∈ sh' j,
        if InTab I sh ((sh' j).erase x) then φ (port ((sh' j).erase x) x) else 0 := by
  have h1 := R.hasSum_tsum (fun g S => by
    --> g : D4;  S : Finset V
    --> ⊢ (if InTab J sh' (insert 0 (g • S)) ∧ 0 ∉ g • S then φ (g • S) else 0) = if InTab J sh' (insert 0 S) ∧ 0 ∉ S then φ S else 0
    simp only [← inTab_smul (g := g) (S := insert 0 S), Finset.smul_finset_insert, smul_zero, zero_mem_smul, hφ g])
    (R'.hasSum_emp hφ).summable
  --> h1 : HasSum (fun S => if InTab I sh S then if InTab J sh' (insert 0 S) ∧ 0 ∉ S then φ S else 0 else 0) (∑ i ∈ I, mult (sh i) * ∑' (x : V), if InTab J sh' (insert 0 (port (sh i) x)) ∧ 0 ∉ port (sh i) x then φ (port (sh i) x) else 0)
  have h2 := R'.hasSum_emp (φ := fun S => if InTab I sh S then φ S else 0) fun g S => by simp [hφ g]
  --> h2 : HasSum (fun S => if InTab J sh' (insert 0 S) ∧ 0 ∉ S then if InTab I sh S then φ S else 0 else 0) (∑ i ∈ J, mult (sh' i) * ∑ x ∈ sh' i, if InTab I sh (port ((sh' i).erase x) x) then φ (port ((sh' i).erase x) x) else 0)
  have e (S : Finset V) (x : V) : insert 0 (port S x) = port (insert x S) x := by rw [port_insert, sub_self]
  simpa only [e, inTab_port, mem_port, add_zero] using
    h1.unique (h2.congr_fun fun S => by split_ifs <;> rfl)

end Reps

/-- The vector with amplitude `t` on the vacuum and `F i` on `sh i`. -/
def ofTable (I : Finset ι) (sh : ι → Finset V) (t : ℝ) (F : ι → L2 V) : 𝓗 :=
  t • vac + ∑ i ∈ I, spread (sh i) (F i)

variable {t : ℝ} {F : ι → L2 V}

theorem symm_ofTable : Symm (ofTable I sh t F) := (Symm.vac.smul t).add (.sum fun _ _ => symm_spread _ _)

theorem K_ofTable : K (ofTable I sh t F) = ofTable I sh 0 fun i => conv (F i) := by simp [ofTable, K_spread]

theorem inner_ofTable {Q : 𝓗} (h : Symm Q) :
    ⟪ofTable I sh t F, Q⟫ = t * ⟪vac, Q⟫ + ∑ i ∈ I, mult (sh i) * ⟪F i, fiber (sh i) Q⟫ := by
  simp only [ofTable, inner_add_left, real_inner_smul_left, sum_inner, inner_spread _ _ h]

theorem ofTable_of_not_inTab (h : ¬InTab I sh S) : ofTable I sh t F S = t • vac S := by
  rw [ofTable, add_apply, sum_apply, smul_apply, add_eq_left]
  --> ⊢ ∑ i ∈ I, ((spread (sh i)) (F i)) S = 0
  exact Finset.sum_eq_zero fun i hi => spread_apply_of_not_cong (fun e => h ⟨i, hi, e⟩) _

theorem Reps.ofTable_empty (R : Reps I sh) : ofTable I sh t F ∅ = t • e0 := by
  rw [ofTable_of_not_inTab R.not_inTab_empty, vac, L2.single_self]

theorem Reps.ofTable_apply (R : Reps I sh) {i : ι} (hi : i ∈ I) (h : StabInv (sh i) (F i)) (x : V) :
    ofTable I sh t F (port (sh i) x) = F i x := by
  rw [ofTable, add_apply, sum_apply, Finset.sum_eq_single_of_mem i hi fun j hj n =>
    spread_apply_of_not_cong (R.not_cong hi hj n (cong_port _ x)) _, spread_apply (R.nonempty i hi) h]
  --> ⊢ (t • vac) (port (sh i) x) + (F i) x = (F i) x
  simp [vac_apply, (R.nonempty i hi).ne_empty]

end Fock

end
end

section -- Fock.Flux
/-! The remainder in terms of the unresolved flux `q = Z (e + K P) - P`, and its evaluation from a table. -/

set_option autoImplicit false

noncomputable section

namespace Fock

open scoped RealInnerProductSpace Pointwise

/-- `G = K + K M K = K (1 - Z K)⁻¹`. -/
def Green : 𝓗 →L[ℝ] 𝓗 := K + K ∘L M ∘L K

theorem Green_eq (q : 𝓗) : Green q = K q + K (M (K q)) := rfl

attribute [irreducible] Green

theorem inner_Green_eq (p q : 𝓗) : ⟪p, Green q⟫ = ⟪p, K q⟫ + ⟪K p, M (K q)⟫ := by
  rw [Green_eq, inner_add_right, inner_K]

theorem inner_Green (p q : 𝓗) : ⟪Green p, q⟫ = ⟪p, Green q⟫ := by
  simp only [Green_eq, inner_add_left, inner_add_right, inner_K, inner_M]

theorem inner_M_eq_Green (s t : 𝓗) : ⟪s, M t⟫ = ⟪s, Z t⟫ + ⟪Z s, Green (Z t)⟫ := by
  rw [inner_Green_eq, inner_M_step, add_assoc]

theorem Z_Green (q : 𝓗) : Z (Green q) = M (K q) := by rw [Green_eq, map_add, ← M_eq_left]

theorem Green_Z (s : 𝓗) : Green (Z s) = K (M s) := by rw [Green_eq, ← map_add, ← M_eq_right]

theorem rot_Green (g : D4) (q : 𝓗) : rot g (Green q) = Green (rot g q) := by simp [Green_eq, rot_K, rot_M]

protected theorem Symm.Green {q : 𝓗} (h : Symm q) : Symm (Green q) := fun g => by rw [rot_Green, h]

/-- The flux that is left when `P` is taken as the response to the flux `q`. -/
def push (q P : 𝓗) : 𝓗 := q + Z (K P) - P

theorem Green_eq_push (q P : 𝓗) : Green q = K P + Green (push q P) := by
  rw [push, map_sub, map_add, Green_Z, Green_eq P]; /-> ⊢ Green q = K P + (Green q + K (M (K P)) - (K P + K (M (K P)))) -/ abel

theorem inner_Green_eq_push (p q P Q : 𝓗) :
    ⟪p, Green q⟫ = ⟪p, K Q⟫ + ⟪K P, push q Q⟫ + ⟪push p P, Green (push q Q)⟫ := by
  rw [Green_eq_push q Q, inner_add_right, ← inner_Green, Green_eq_push p P, inner_add_left, inner_Green,
    add_assoc]

/-- `G ≤ 1 / (1 - Z)`. -/
theorem inner_Green_le (q : 𝓗) : ⟪q, Green q⟫ ≤ ((1 - w) * ‖q‖ ^ 2 + ⟪q, Z q⟫) / (1 - w - v) := by
  obtain ⟨s, rfl⟩ : ∃ s, Z s = q := ⟨_, Z_Zinv q⟩
  --> ⊢ ⟪Z s, Green (Z s)⟫ ≤ ((1 - w) * ‖Z s‖ ^ 2 + ⟪Z s, Z (Z s)⟫) / (1 - w - v)
  rw [le_div_iff₀ (by linarith [w_lt, v_eq]), Z_Z, inner_add_right, real_inner_smul_right,
    real_inner_smul_right, real_inner_self_eq_norm_sq, norm_Z_sq, inner_Z s s]
  --> ⊢ ⟪Z s, Green (Z s)⟫ * (1 - w - v) ≤ (1 - w) * (w * ⟪s, Z s⟫ + v * ‖s‖ ^ 2) + (w * (w * ⟪s, Z s⟫ + v * ‖s‖ ^ 2) + v * ⟪s, Z s⟫)
  linear_combination M_bound_aux (.inl rfl) s - (1 - w - v) * inner_M_eq_Green s s

/-- `-1 / (1 + Z) ≤ G`. -/
theorem le_inner_Green (q : 𝓗) : (⟪q, Z q⟫ - (1 + w) * ‖q‖ ^ 2) / (1 + w - v) ≤ ⟪q, Green q⟫ := by
  obtain ⟨s, rfl⟩ : ∃ s, Z s = q := ⟨_, Z_Zinv q⟩
  --> ⊢ (⟪Z s, Z (Z s)⟫ - (1 + w) * ‖Z s‖ ^ 2) / (1 + w - v) ≤ ⟪Z s, Green (Z s)⟫
  rw [div_le_iff₀ (by linarith [w_lt, v_eq]), Z_Z, inner_add_right, real_inner_smul_right,
    real_inner_smul_right, real_inner_self_eq_norm_sq, norm_Z_sq, inner_Z s s]
  --> ⊢ w * (w * ⟪s, Z s⟫ + v * ‖s‖ ^ 2) + v * ⟪s, Z s⟫ - (1 + w) * (w * ⟪s, Z s⟫ + v * ‖s‖ ^ 2) ≤ ⟪Z s, Green (Z s)⟫ * (1 + w - v)
  linear_combination M_bound_aux (.inr rfl) s + (1 + w - v) * inner_M_eq_Green s s

/-- The field of the approximation `P`. -/
def fld (P : 𝓗) : 𝓗 := vac + K P

/-- Its unresolved flux. -/
def flux (P : 𝓗) : 𝓗 := Z (fld P) - P

variable {P Q : 𝓗}

protected theorem Symm.push (h : Symm Q) (h' : Symm P) : Symm (push Q P) := (h.add h'.K.Z).sub h'
protected theorem Symm.fld (h : Symm P) : Symm (fld P) := Symm.vac.add h.K
protected theorem Symm.flux (h : Symm P) : Symm (flux P) := h.fld.Z.sub h

theorem Z_resid (P : 𝓗) : Z (resid vac P) = flux P := by rw [resid, map_sub, Z_Zinv, flux, fld]

theorem push_flux (P Q : 𝓗) : push (flux P) Q = flux (P + Q) := by
  simp only [push, flux, fld, map_add]; /-> ⊢ Z vac + Z (K P) - P + Z (K Q) - Q = Z vac + (Z (K P) + Z (K Q)) - (P + Q) -/ abel

theorem T_eq_flux (P : 𝓗) : T = ⟪vac, P⟫ + ⟪fld P, flux P⟫ + ⟪flux P, Green (flux P)⟫ := by
  rw [T_eq_resid P, inner_M_eq_Green, ← Z_resid, show fld P = resid vac P + Zinv P by simp [fld, resid],
    inner_add_left, inner_Zinv, Zinv_Z]
  --> ⊢ ⟪vac, P⟫ + ⟪P, resid vac P⟫ + (⟪resid vac P, Z (resid vac P)⟫ + ⟪Z (resid vac P), Green (Z (resid vac P))⟫) = ⟪vac, P⟫ + (⟪resid vac P, Z (resid vac P)⟫ + ⟪P, resid vac P⟫) + ⟪Z (resid vac P), Green (Z (resid vac P))⟫
  ring

theorem fld_empty (P : 𝓗) : fld P ∅ = e0 := by simp [fld, vac]

theorem fld_apply {S : Finset V} (hS : S.Nonempty) (P : 𝓗) : fld P S = K P S := by simp [fld, vac, hS.ne_empty]

theorem flux_occ {S : Finset V} {x : V} (h : x ∈ S) (P : 𝓗) :
    flux P (port S x) = sv • fld P (port (S.erase x) x) + w • fld P (port S x) - P (port S x) := by
  rw [flux, sub_apply, Z_apply_mem h]

theorem flux_emp {S : Finset V} {x : V} (h : x ∈ S) (P : 𝓗) :
    flux P (port (S.erase x) x) = sv • fld P (port S x) - P (port (S.erase x) x) := by
  rw [flux, sub_apply, Z_apply_notMem (S.notMem_erase x), Finset.insert_erase h]

theorem norm_fld_sq (P : 𝓗) : ‖fld P‖ ^ 2 = 1 + ‖P‖ ^ 2 - ‖P ∅‖ ^ 2 := by
  simp [fld, norm_add_sq_real, inner_vac, norm_K_sq, add_sub_assoc]

variable {ι : Type} {I : Finset ι} {sh : ι → Finset V}

/-- The sum over the gates of a table of `φ (occupied port) (empty port)`. -/
def gateSum (I : Finset ι) (sh : ι → Finset V) (φ : Finset V → Finset V → ℝ) : ℝ :=
  ∑ i ∈ I, mult (sh i) * ∑ x ∈ sh i, φ (port (sh i) x) (port ((sh i).erase x) x)

/-- The part of a vector on gates that lead out of the table. -/
def outer (I : Finset ι) (sh : ι → Finset V) : 𝓗 →L[ℝ] 𝓗 := L2.restrict fun S => ¬InTab I sh (insert 0 S)

theorem outer_apply (P : 𝓗) (S : Finset V) : outer I sh P S = if InTab I sh (insert 0 S) then 0 else P S := by
  simp [outer]

theorem Z_outer (P : 𝓗) : Z (outer I sh P) = outer I sh (Z P) := L2.ext fun S => by
  --> ⊢ (Z ((outer I sh) P)) S = ((outer I sh) (Z P)) S
  by_cases h : 0 ∈ S <;> simp [Z_apply, outer_apply, h]
  --> h : 0 ∈ S
  --> ⊢ ((if InTab I sh S then 0 else sv • P (S.erase 0)) + if InTab I sh S then 0 else w • P S) = if InTab I sh S then 0 else sv • P (S.erase 0) + w • P S
  split <;> simp

theorem Reps.inner_eq (R : Reps I sh) (hP : Symm P) (hQ : Symm Q) :
    ⟪P, Q⟫ = gateSum I sh (fun o e => ⟪P o, Q o⟫ + ⟪P e, Q e⟫) + ⟪outer I sh P, outer I sh Q⟫ := by
  refine (L2.hasSum_inner P Q).unique
    (((R.hasSum_gate (hP.invar_inner hQ)).add (L2.hasSum_inner _ _)).congr_fun fun S => ?_)
  --> S : Finset V
  --> ⊢ ⟪P S, Q S⟫ = (if InTab I sh (insert 0 S) then ⟪P S, Q S⟫ else 0) + ⟪((outer I sh) P) S, ((outer I sh) Q) S⟫
  split <;> simp [outer_apply, *]

/-- `P` lives on gates and on shapes of the table. -/
structure OnTab (I : Finset ι) (sh : ι → Finset V) (P : 𝓗) : Prop where
  symm : Symm P
  gate : outer I sh P = 0
  shape (S : Finset V) : S.Nonempty → ¬InTab I sh S → P S = 0

theorem OnTab.occ_outer (h : OnTab I sh P) : occ (outer I sh (fld P)) = 0 := L2.ext fun S => by
  --> ⊢ (occ ((outer I sh) (fld P))) S = 0 S
  suffices 0 ∈ S → ¬InTab I sh S → fld P S = 0 by simpa +contextual [outer_apply]
  intro e n
  --> e : 0 ∈ S;  n : ¬InTab I sh S
  rw [fld_apply ⟨0, e⟩]
  --> ⊢ (K P) S = 0
  simpa using K_apply_of_support (S := S) ⟨0, e⟩ (s := ∅)
    (fun y _ => h.shape _ (port_nonempty.2 ⟨0, e⟩) (by simpa)) 0

theorem OnTab.outer_flux (h : OnTab I sh P) : outer I sh (flux P) = sv • cre (outer I sh (fld P)) := by
  rw [flux, map_sub, h.gate, ← Z_outer, Z_eq, ← ann_occ, h.occ_outer]; /-> ⊢ sv • cre ((outer I sh) (fld P)) + w • 0 + sv • ann 0 - 0 = sv • cre ((outer I sh) (fld P)) -/ simp

/-- Everything in `T_eq_flux` and in the bounds on `Green`, as finite sums. `m` is the escaping U mass. -/
theorem Reps.flux_sums (R : Reps I sh) (h : OnTab I sh P) {m : ℝ}
    (hm : m = v * (1 - ⟪vac, P⟫ ^ 2 + gateSum I sh (fun o e => ‖P o‖ ^ 2 + ‖P e‖ ^ 2) -
      gateSum I sh fun o e => ‖fld P o‖ ^ 2 + ‖fld P e‖ ^ 2)) :
    ‖outer I sh (flux P)‖ ^ 2 = m ∧
    ⟪fld P, flux P⟫ = gateSum I sh (fun o e => ⟪fld P o, flux P o⟫ + ⟪fld P e, flux P e⟫) ∧
    ‖flux P‖ ^ 2 = gateSum I sh (fun o e => ‖flux P o‖ ^ 2 + ‖flux P e‖ ^ 2) + m ∧
    ⟪flux P, Z (flux P)⟫ = gateSum I sh (fun o e => w * ‖flux P o‖ ^ 2 + 2 * sv * ⟪flux P o, flux P e⟫) + w * m := by
  have s := h.symm
  --> s : Symm P
  have h0 := h.occ_outer
  --> h0 : occ ((outer I sh) (fld P)) = 0
  have h1 : ann (outer I sh (fld P)) = 0 := by rw [← ann_occ, h0, map_zero]
  have e1 := R.inner_eq s s
  --> e1 : ⟪P, P⟫ = (gateSum I sh fun o e => ⟪P o, P o⟫ + ⟪P e, P e⟫) + ⟪(outer I sh) P, (outer I sh) P⟫
  have e2 := R.inner_eq s.fld s.fld
  --> e2 : ⟪fld P, fld P⟫ = (gateSum I sh fun o e => ⟪(fld P) o, (fld P) o⟫ + ⟪(fld P) e, (fld P) e⟫) + ⟪(outer I sh) (fld P), (outer I sh) (fld P)⟫
  have e3 := R.inner_eq s.flux s.flux
  --> e3 : ⟪flux P, flux P⟫ = (gateSum I sh fun o e => ⟪(flux P) o, (flux P) o⟫ + ⟪(flux P) e, (flux P) e⟫) + ⟪(outer I sh) (flux P), (outer I sh) (flux P)⟫
  simp only [real_inner_self_eq_norm_sq] at e1 e2 e3
  --> e1 : ‖P‖ ^ 2 = (gateSum I sh fun o e => ‖P o‖ ^ 2 + ‖P e‖ ^ 2) + ‖(outer I sh) P‖ ^ 2
  --> e2 : ‖fld P‖ ^ 2 = (gateSum I sh fun o e => ‖(fld P) o‖ ^ 2 + ‖(fld P) e‖ ^ 2) + ‖(outer I sh) (fld P)‖ ^ 2
  --> e3 : ‖flux P‖ ^ 2 = (gateSum I sh fun o e => ‖(flux P) o‖ ^ 2 + ‖(flux P) e‖ ^ 2) + ‖(outer I sh) (flux P)‖ ^ 2
  have e0 : ‖outer I sh (flux P)‖ ^ 2 = m := by
    rw [h.gate, norm_zero] at e1
    --> e1 : ‖P‖ ^ 2 = (gateSum I sh fun o e => ‖P o‖ ^ 2 + ‖P e‖ ^ 2) + 0 ^ 2
    rw [norm_fld_sq, s.apply_empty, norm_smul, norm_e0, mul_one, Real.norm_eq_abs, sq_abs] at e2
    --> e2 : 1 + ‖P‖ ^ 2 - ⟪vac, P⟫ ^ 2 = …
    rw [h.outer_flux, ← real_inner_self_eq_norm_sq, real_inner_smul_left, real_inner_smul_right, inner_cre,
      ann_cre, h0, sub_zero, real_inner_self_eq_norm_sq, ← mul_assoc, ← sq, sv_sq]
    --> ⊢ v * ‖(outer I sh) (fld P)‖ ^ 2 = m
    linear_combination v * (e1 - e2) - hm
  refine ⟨e0, ?_, e0 ▸ e3, ?_⟩
  --> ⊢ ⟪fld P, flux P⟫ = gateSum I sh fun o e => ⟪(fld P) o, (flux P) o⟫ + ⟪(fld P) e, (flux P) e⟫
  · rw [R.inner_eq s.fld s.flux, h.outer_flux, real_inner_smul_right, ← inner_ann, h1]; /-> ⊢ (gateSum I sh …) + sv * ⟪0, (outer I sh) (fld P)⟫ = gateSum I sh fun o e => ⟪(fld P) o, (flux P) o⟫ + ⟪(fld P) e, (flux P) e⟫ -/ simp
  --> ⊢ ⟪flux P, Z (flux P)⟫ = (gateSum I sh fun o e => w * ‖(flux P) o‖ ^ 2 + 2 * sv * ⟪(flux P) o, (flux P) e⟫) + w * m
  · rw [R.inner_eq s.flux s.flux.Z]
    --> ⊢ (gateSum I sh fun o e => ⟪(flux P) o, (Z (flux P)) o⟫ + ⟪(flux P) e, (Z (flux P)) e⟫) + ⟪(outer I sh) (flux P), (outer I sh) (Z (flux P))⟫ = …
    congr 1
    --> ⊢ … = gateSum I sh …
    · refine Finset.sum_congr rfl fun i _ => congrArg _ (Finset.sum_congr rfl fun x hx => ?_)
      --> i : ι;  x✝ : i ∈ I;  x : V;  hx : x ∈ sh i
      --> ⊢ (fun o e => …) (port (sh i) x) (port ((sh i).erase x) x) = (fun o e => …) (port (sh i) x) (port ((sh i).erase x) x)
      simp only [Z_apply_mem hx, Z_apply_notMem (Finset.notMem_erase x _), Finset.insert_erase hx,
        inner_add_right, real_inner_smul_right, real_inner_self_eq_norm_sq,
        real_inner_comm (flux P (port (sh i) x))]
      --> ⊢ sv * ⟪(flux P) (port (sh i) x), (flux P) (port ((sh i).erase x) x)⟫ + w * ‖(flux P) (port (sh i) x)‖ ^ 2 + sv * ⟪(flux P) (port (sh i) x), (flux P) (port ((sh i).erase x) x)⟫ = w * ‖(flux P) (port (sh i) x)‖ ^ 2 + 2 * sv * ⟪(flux P) (port (sh i) x), (flux P) (port ((sh i).erase x) x)⟫
      ring
    --> ⊢ ⟪(outer I sh) (flux P), (outer I sh) (Z (flux P))⟫ = w * m
    · rw [← e0, ← Z_outer, ← real_inner_self_eq_norm_sq, h.outer_flux]
      --> ⊢ ⟪sv • cre ((outer I sh) (fld P)), Z (sv • cre ((outer I sh) (fld P)))⟫ = w * ⟪sv • cre ((outer I sh) (fld P)), sv • cre ((outer I sh) (fld P))⟫
      simp only [map_smul, real_inner_smul_left, real_inner_smul_right, inner_cre]
      --> ⊢ sv * (sv * ⟪(outer I sh) (fld P), ann (Z (cre ((outer I sh) (fld P))))⟫) = w * (sv * (sv * ⟪(outer I sh) (fld P), ann (cre ((outer I sh) (fld P)))⟫))
      simp [Z_eq, h0, h1, real_inner_smul_right]; /-> ⊢ sv * (sv * (w * ‖(outer I sh) (fld P)‖ ^ 2)) = w * (sv * (sv * ‖(outer I sh) (fld P)‖ ^ 2)) -/ ring

end Fock

end
end

section -- Fock.Simple
/-! The bracket from the first term alone. -/

namespace Fock

open scoped RealInnerProductSpace

theorem T_simple : -0.00823 ≤ T ∧ T ≤ 0.0135 := by
  have hZ (S : Finset V) (h : S ≠ {0}) : Z vac S = 0 := by
    by_cases e : 0 ∈ S <;> simp [Z_apply, vac_apply, e]
    --> e : 0 ∈ S  ⊢ ((if S.erase 0 = ∅ then sv • e0 else 0) + if S = ∅ then w • e0 else 0) = 0
    simp [Finset.erase_eq_empty_iff, h, Finset.ne_empty_of_mem e]
  have hK (S : Finset V) (h : 0 ∈ S) : K (Z vac) S = 0 := by
    refine (hasSum_K_zero ⟨0, h⟩ _).unique (hasSum_zero.congr_fun fun y => ?_)
    --> y : V  ⊢ (kk y) ((Z vac) (port S y)) = 0
    by_cases e : y = 0
    --> e : y = 0
    · simp [e]
    --> e : ¬y = 0
    · rw [hZ _ fun e' => by simpa [h, e] using congrArg (-y ∈ ·) e', map_zero]
  have h1 : ⟪vac, Z vac⟫ = 0 := by simp [inner_vac, hZ]
  have h2 : ⟪Z vac, K (Z vac)⟫ = ⟪(0 : 𝓗), 0⟫ := L2.inner_congr fun S => by
    --> S : Finset V  ⊢ ⟪(Z vac) S, (K (Z vac)) S⟫ = ⟪0 S, 0 S⟫
    by_cases e : S = {0} <;> simp [e, hZ, hK]
  have h3 : ⟪K (Z vac), Z (K (Z vac))⟫ = ⟪(0 : 𝓗), 0⟫ := L2.inner_congr fun S => by
    --> S : Finset V  ⊢ ⟪(K (Z vac)) S, (Z (K (Z vac))) S⟫ = ⟪0 S, 0 S⟫
    by_cases e : 0 ∈ S <;> simp [e, Z_apply, hK]
  have h4 : ‖K (Z vac)‖ ^ 2 = v := by simp [norm_K_sq, norm_Z_sq, h1, hZ]
  have lo := le_inner_M (K (Z vac))
  --> lo : (⟪K (Z vac), Z (K (Z vac))⟫ - v * ‖K (Z vac)‖ ^ 2) / (1 + w - v) ≤ ⟪K (Z vac), M (K (Z vac))⟫
  have up := inner_M_le (K (Z vac))
  --> up : ⟪K (Z vac), M (K (Z vac))⟫ ≤ (⟪K (Z vac), Z (K (Z vac))⟫ + v * ‖K (Z vac)‖ ^ 2) / (1 - w - v)
  rw [T, inner_M_step]
  --> ⊢ -823e-5 ≤ ⟪vac, Z vac⟫ + ⟪Z vac, K (Z vac)⟫ + ⟪K (Z vac), M (K (Z vac))⟫ ∧ ⟪vac, Z vac⟫ + ⟪Z vac, K (Z vac)⟫ + ⟪K (Z vac), M (K (Z vac))⟫ ≤ 135e-4
  simp only [h1, h2, h3, h4, inner_zero_left, zero_add] at lo up ⊢
  --> lo : (0 - v * v) / (1 + w - v) ≤ ⟪K (Z vac), M (K (Z vac))⟫
  --> up : ⟪K (Z vac), M (K (Z vac))⟫ ≤ v * v / (1 - w - v)
  --> ⊢ -823e-5 ≤ ⟪K (Z vac), M (K (Z vac))⟫ ∧ ⟪K (Z vac), M (K (Z vac))⟫ ≤ 135e-4
  obtain ⟨w1, w2⟩ := w_bounds
  --> w1 : 0.219223593595584862544647536006 < w;  w2 : w < 0.219223593595584862544647536007
  refine ⟨le_trans ?_ lo, up.trans ?_⟩
  --> ⊢ -823e-5 ≤ (0 - v * v) / (1 + w - v)
  · rw [v_eq, le_div_iff₀] <;> linarith [w_sq]
  --> ⊢ v * v / (1 - w - v) ≤ 135e-4
  · rw [v_eq, div_le_iff₀] <;> linarith [w_sq]

end Fock
end

section -- Job.Sort
/-! Searching and sorting. Nothing is proved about them. -/

set_option autoImplicit false

noncomputable section

namespace DP.Job
open ZC Finset

/-- How many of `f 0 ≤ … ≤ f (n - 1)` are at most `t`, for `n < 8 ^ levels`. -/
def search (levels : ℕ) (n : ℤ) (f : ℕ → ℤ) (t : ℤ) : ℤ :=
  let step := share fun lo stride : ℤ =>
    [4, 2, 1].foldl (fun lo k => let p := min (lo + k * stride) n; sel (f (p - 1).toNat ≤ t) p lo) lo
  min ((List.range levels).foldr (fun k lo => if n < 8 ^ k then 0 else step lo (8 ^ k)) 0) n

/-- The first of `x :: xs` at which the sizes add up to more than `r`, and the place of `r` in it. -/
def locate (size : ℤ → ℤ) (r x : ℤ) : List ℤ → ℤ × ℤ
  | [] => (x, r)
  | y :: ys => let s := size x; locate size (max (r - sel (s ≤ r) s 0) 0) (sel (s ≤ r) y x) ys

/-- Row `l` of this table has sorted runs of `2 ^ l` keys, each with the number taken from the left half so far. -/
def merges (rows m : ℤ) (key : ℤ → ℤ) : ℕ → ℤ :=
  memoRec (rows * m).toNat 0 (2 ^ 54 - 1) fun t i =>
    let i : ℤ := i % 2 ^ 30
    if i < m then key i % 2 ^ 29 else
    let h : ℤ := pow44 ((i / m - 1) % 32).toNat % 2 ^ 25
    let p := i % m
    let q := p % (2 * h)
    let a := min (t (i - 1).toNat / 2 ^ 29) q
    let get (k : ℤ) := t (min (i - m + k) (i - 1)).toNat % 2 ^ 29
    let x := get (a - q) + sel (a < h) 0 (2 ^ 29)
    let y := get (h - a) + sel (max (q + m) (p + 2 * h) < a + m + h) 0 (2 ^ 29)
    (min x y + 2 ^ 29 * (a + sel (x ≤ y) 1 0)) % 2 ^ 54

/-- A key is a 14-bit log and a 15-bit object. Entry `i + 1` has the `i`-th smallest key, with the logs of its object so far added up,
and then the number of objects up to it. -/
def distinct (m : ℤ) (key : ℤ → ℤ) : ℕ → ℤ :=
  let depth := min ((lg m + 255) / 256) 25
  let sorted := merges (depth + 1) m key
  memoRec (seq sorted (m + 1)).toNat 0 (2 ^ 45 - 1) fun t i =>
    if i = 0 then 2 ^ 29 - 1 else
    let k := sorted (depth * m + i % 2 ^ 25 - 1).toNat % 2 ^ 29
    let w := t (i - 1)
    (if k / 2 ^ 14 = bits w 14 15 then w - w % 2 ^ 14 + min (lgAdd (w % 2 ^ 14) (k % 2 ^ 14) - 1) (2 ^ 14 - 1) else k + 2 ^ 29 * (w / 2 ^ 29 + 1)) % 2 ^ 45

end DP.Job

end
end

section -- Job.Forecast
/-! Linear models of how much work is worth doing, trained by exp/twin. Nothing is proved. Features and scores are logs. -/

set_option autoImplicit false
set_option maxHeartbeats 60000

noncomputable section

namespace DP.Job
open ZC Finset Circ
open Fock (V)

def hinge (l knot : ℤ) : ℤ := max (l - 256 * knot) 0

def lgDist (y z : V) : ℤ := lg (Line.n2 (y - z))

variable [Ext]

/-! ### Tables. Each sector has four *pools* of ids: monos, convs, leaves and lines. Each pool has five tables: see exp/twin/pack.py. -/

def poolOf (s kind : ℤ) : ℕ := (4 * min s 4 + kind).toNat

def tableStart (pool : ℕ) (k : ℤ) : ℤ := Ext.job (5 * pool + k).toNat % 2 ^ 24

def look (pool : ℕ) (k i : ℤ) : ℤ := Ext.job (tableStart pool k + i).toNat % 2 ^ 63

def idAt (pool : ℕ) (rank : ℤ) : ℤ := look pool 1 rank % 2 ^ 20

/-- The rank of an id, or `2 ^ 20` if the data are wrong; its rarity; and for a leaf, five weights. -/
def infos (i : ℕ) : ℤ :=
  let pool := (i / 2 ^ 20 : ℤ).toNat
  if tableStart pool 1 ≤ tableStart pool 0 + i % 2 ^ 20 then 2 ^ 20 else
  let w := look pool 0 (i % 2 ^ 20)
  if idAt pool (w % 2 ^ 21) = i % 2 ^ 20 then w else 2 ^ 20

def info (pool : ℕ) (id : ℤ) : ℤ := infos (2 ^ 20 * pool + id).toNat

/-- The ids that a job is likely enough to need. An id of rarity `r` is needed by most jobs with over `2 ^ (r / 4)` requests. -/
structure Common where
  pool : ℕ
  count : ℤ

def Common.size (c : Common) : ℤ := c.count % 2 ^ 20

def Common.rank (c : Common) (id : ℤ) : ℤ := info c.pool id % 2 ^ 21

abbrev Common.Has (c : Common) (id : ℤ) : Prop := c.rank id < c.size

def common (s kind cut : ℤ) : Common := ⟨poolOf s kind, look (poolOf s kind) 2 (clamp 0 127 cut)⟩

/-- How many of its monos and convs are above each of 12 cuts; its hardness; its rate of walks. -/
def itemWord (s req : ℤ) : ℤ := look (poolOf s 3) 4 <|
  sel (reqKind req = 0) 0 (max (reqTop req - secStart (min s 4)) 0 * sel (secJ s = 2) 1 (nPerms (secJ s)) + reqPerm req + 1)

/-! ### Scores. A *row* has 32 weights: 20 for the job, 4 for the object and 8 for the zone. -/

def small (w : ℤ) (k : ℕ) : ℤ := bits w k 7 - 64

def dot (row : ℤ) (first : ℕ) (x : List ℤ) : ℤ := clamp (-2 ^ 18) (2 ^ 18) <|
  ((x.zipIdx first).map fun (f, i) => (bits (Ext.job (row + (i / 4 : ℕ)).toNat) (16 * (i % 4)) 16 - 2 ^ 15) * f).sum / 256

def parity (r : V) : ℤ := 1024 * ((r.1 + r.2) % 2)

def angle (r : V) : ℤ := Line.klin r + lgDist r 0

def shapeFeatures (x : Fin 5 → V) : List ℤ :=
  let d (a b : Fin 5) := lgDist (x a) (x b)
  let c := min (d 0 3) (d 1 3)
  let D := max (max (d 1 2) c) (max (d 2 3) (d 0 4))
  let r := x 1 - x 0
  [2048, d 0 1, D, d 0 2, c, d 2 3, parity r, hinge (d 0 1) 4, hinge D 8, hinge D 13, hinge (D - d 0 1) 4, d 1 2, angle r]

/-- `own req` is the cost of a request if nothing were cached, and `total` that of them all. -/
structure Forecast where
  (s total : ℤ)
  features : List ℤ
  (own base : ℤ → ℤ)

def root (s head : ℤ) : ℤ := tableStart (poolOf s 2) 3 + 8 * head

/-- Three cuts, and then the knobs of Geo/Build. Shapes over 512 wide are too rare to train on, unless they are pairs. -/
def Forecast.knob (f : Forecast) : ℤ → ℤ := share fun head =>
  if secJ f.s ≠ 2 ∧ 4608 ≤ f.features.getD 2 0 then
    64 * ([-4, -4, -4, 8, 29, 4, 24, -16, 4, 20, 33, 35, 36, 16, 24, 4].zipIdx.map fun (v, i) => sel (head = i) v 0).sum else
  let w : ℤ := Ext.job (root f.s (12 + head) + 6).toNat
  clamp (bits w 0 16 - 2 ^ 15) (bits w 16 16 - 2 ^ 15) (f.base (root f.s (12 + head)))

def withForecast (b : Batch) (x : Fin 5 → V) (k : Forecast → ℤ) : ℤ :=
  let own (req : ℤ) := reqBound req + 64 * small (itemWord b.sec req) 48
  let hard := dot (root b.sec 10) 0 (shapeFeatures x ++ .replicate 7 0)
  let sum := ∑ i ∈ range (b.n % 2 ^ 22 : ℤ).toNat, if reqKind (b.req i) = 0 then 0 else up (own (b.req i) - b.logW - 5120) / 2 ^ 15
  let H := clamp 0 (2 ^ 14) (lg sum + b.logW + hard - 5376)
  let features := shapeFeatures x ++ [lg (b.n % 2 ^ 22), parity (x 2 - x 0), H, hinge H 2, hinge H 8, hinge H 16,
    sel (secJ b.sec = 2) 0 (angle (x 2 - x 0) + angle (x 2 - x 1) + 512)]
  let f : Forecast := ⟨b.sec, H, features, (own · + hard), share fun row : ℤ => dot row 0 features⟩
  seq features <| seq f.knob (k f)

end DP.Job

end
end

section -- Job.Plan
/-! Which monos and convs a batch needs. Nothing is proved: Job/Spec checks what it uses.

An *object* is the rank of a mono, or `2 ^ 14` plus that of a conv. The common ones are assumed to be needed. The rest are found by
going through the requests. -/

set_option autoImplicit false

noncomputable section

namespace DP.Job
open ZC Finset Circ

variable [Ext]

/-- The objects that aren't common, with repeats: their number, and the key of the `e`-th. -/
def missed (f : Forecast) (n cut : ℤ) (req : ℕ → ℤ) : ℤ × (ℤ → ℤ) :=
  let load (w : ℤ) : ℤ := sel (cut < 6) w (w / 2 ^ 24) % 2 ^ 24 * (pow44 (20 - 4 * (cut % 6)).toNat % 2 ^ 21) / 2 ^ 20 % 16
  let blocks := (n + 6) / 7
  let counts := memoRec (seq (load (itemWord f.s (2 ^ 30 + 1))) blocks + 1).toNat 0 (2 ^ 52 - 1) fun t i =>
    if i = 0 then 0 else
    let first := 7 * ((i - 1 : ℤ) % 2 ^ 20)
    (t (i - 1) / 2 ^ 28 * 2 ^ 28 +
      ∑ k ∈ range (min 7 (n - first)).toNat,
        let r := req (first + k).toNat
        if reqKind r = 0 then 0 else (2 ^ 28 + pow44 (4 * k)) * load (itemWord f.s r)) % 2 ^ 52
  (counts blocks.toNat / 2 ^ 28, fun e =>
    let i := (search 7 blocks (fun i => counts (i + 1) / 2 ^ 28) e).toNat
    let slot (k : ℕ) := 8 * bits (counts (i + 1)) (4 * k) 4 + k
    let s := locate (· / 8) ((e - counts i / 2 ^ 28) % 128) (slot 0) ((List.range' 1 6).map slot)
    let r := req (7 * i + s.1 % 8).toNat
    let leaf (k : ℕ) := sel (k < nLeaves (reqTop r)) (leafId (reqTop r) (reqPerm r) k) 0
    let l := locate (load ∘ look (poolOf f.s 2) 4) s.2 (leaf 0) [leaf 1, leaf 2]
    let w := nodeWord (secJ f.s) l.1
    let list (part k : ℤ) := look (poolOf f.s 1) 4 (16 * part + k)
    let p := locate (load <| list · 0) l.2 (2 * nodeMono w) ((List.range 3).map (2 * kid w · + 1))
    clamp 1 (2 ^ 14 - 1) (f.own r + 4096) + 2 ^ 14 * (list p.1 (p.2 + 1) % 2 ^ 15))

/-- The slots for monos or for convs. That of a common id is its rank. The others have a `key`, and `find` goes from rank to slot. -/
structure Pool where
  common : Common
  size : ℤ
  (key find : ℤ → ℤ)

def withPlan (b : Batch) (f : Forecast) (k : Pool → Pool → ℤ) : ℤ :=
  let cut := clamp 0 11 (f.knob 0 / 384 + 1)
  let monos := common f.s 0 (6 * cut)
  let convs := common f.s 1 (6 * cut)
  let list := missed f (b.n % 2 ^ 22) cut b.req
  let m := list.1
  let B := distinct m list.2
  let rank := share fun o : ℤ => B (search 8 m (fun i => bits (B (i + 1)) 14 15) (o - 1)).toNat / 2 ^ 29
  let extra := rank (2 ^ 14)
  let all := B m.toNat / 2 ^ 29
  let keys := memo all.toNat fun s => B (search 8 m (fun i => B (i + 1) / 2 ^ 29) (s % 2 ^ 15 + 1)).toNat % 2 ^ 28
  let M := (monos.size + extra) % 2 ^ 14
  let C := (convs.size + all - extra) % 2 ^ 14
  seq (M, C) <| k ⟨monos, M, fun s => keys (s - monos.size).toNat, fun r => monos.size + rank r⟩
    ⟨convs, C, fun s => keys (s - convs.size + extra).toNat, fun r => convs.size + rank (2 ^ 14 + r) - extra⟩

end DP.Job

end
end

section -- Job.Slots
/-! From ids to slots, with checks. -/

set_option autoImplicit false

noncomputable section

namespace DP.Job
open ZC Finset Circ

variable [Ext]

def Pool.rankOf (p : Pool) (s : ℤ) : ℤ := if s < p.common.size then s else p.key s / 2 ^ 14

def Pool.idOf (p : Pool) (s : ℤ) : ℤ := idAt p.common.pool (p.rankOf s)

/-- `2 ^ 14` if there is none. -/
def Pool.slot (p : Pool) : ℤ → ℤ :=
  let find := share fun id : ℤ => let s := p.find (p.common.rank id % 2 ^ 14) % 2 ^ 14; if p.size ≤ s then 2 ^ 14 else sel (p.idOf s = id) s (2 ^ 14)
  fun id => if p.common.Has id then p.common.rank id else find id

/-- The node word `w` with slots for ids, or `2 ^ 58` if a slot isn't below its limit. -/
def describe (mono conv : ℤ → ℤ) (monos convs w : ℤ) : ℤ :=
  if mono (nodeMono w) < monos ∧ ∑ i ∈ range 3, sel (i < arity w ∧ convs ≤ conv (kid w i)) 1 0 = 0 then
    2 ^ 56 * arity w + 2 ^ 42 * (mono (nodeMono w) % 2 ^ 14) + ∑ i ∈ range 3, 2 ^ (14 * i) * (conv (kid w i) % 2 ^ 14)
  else 2 ^ 58

end DP.Job

end
end

section -- Job.PaySpec
/-! What a request pays, and the sum over a batch. The fine unit is `2 ^ -38`. -/

set_option autoImplicit false

noncomputable section

namespace DP.Job
open Alg ZC Finset Chance

/-- At least `-L * log (1 - u / L)`, after capping `u` a little below `L`. -/
def psi (u L : ℤ) : ℤ :=
  let v := clamp (-2 ^ 38) (L - 2 ^ 31) u
  if L < 4 * v then L * max (lg (2 ^ 20 * L / max (L - v) (2 ^ 31) + 1) - 5120) 0 / 369 + 1 else
  v + (|v| / 2 ^ 7 + 1) ^ 2 / max ((L - max v 0) / 2 ^ 13) (2 ^ 18) + 1

def shift (l : ℤ) : ℤ := clamp 0 22 (l / 256 + 1)

/-- The mean number of walks is `rate l * 2 ^ shift l / 512`, a little more than `ex l`. -/
def rate (l : ℤ) : ℤ := min (up' (l - 256 * shift l) / 2 ^ 47) 511 + 1

/-- At least `s * (k * w).b`, if that product is within `e / 2 ^ 31`. -/
def trial (k : Dual ℤ) (e s w : ℤ) : ℤ := (if w = 0 then s else fmul s (dmulB k (unpack w)) + s / 2 ^ 31 * e) / 2 ^ 20 + 2

def walks (T : ℤ → Draw → ℤ) (tE r : ℤ) (d : Draw) (l L : ℤ) : ℤ :=
  ∑ i ∈ range ((min (rate l * pow44 (shift l).toNat) (2 ^ 31) + 511 - r) / 512).toNat,
    let u := T (unit (512 * (lin (tE - 256 * shift l) / rate l))) (part d i)
    if L = 0 then u else psi u L

def skip (W : ℤ → ℤ → ℤ) (r l L : ℤ) : ℤ := if up l / 2 ^ 47 < r then 0 else W l L

/-- A tagged word is `2 * y` in fine units, or `2 * y + 1` in units of `2 ^ -18`. -/
def tagged (w : ℤ) : ℤ := if w % 2 = 0 then w / 2 else 2 ^ 20 * (w / 2)

def tag (hi lo : ℤ) : ℤ := max (-2 ^ 60) (if hi = 0 then 2 * lo else 2 * (hi + lo / 2 ^ 20) + 3)

def coarse (w : ℤ) : ℤ := if w % 2 = 0 then w / 2 ^ 21 + 1 else w / 2

def tadd (v w : ℤ) : ℤ := max (-2 ^ 62) (if v % 2 + w % 2 = 0 then v + w else 2 * (coarse v + coarse w) + 1)

def square (a : ℤ) : ℤ := a * a

/-- The static bound. If that is above 4, the checker overflows. -/
def giveUp (req : ℤ) : ℤ := square (if reqBound req ≤ 512 then 1482912 else 2 ^ 52)

/-- If the true value is at most `ex (-b)`, walks may go up to `ex (-gap b)`. -/
def gap (b : ℤ) : ℤ := 55000 / (8 * clamp 4 95 (b / 8) + 100)

def betScale (b : ℤ) : ℤ := min (up' (-gap b) / 2 ^ 18 + (2 ^ 31 + 1)) (7 * 2 ^ 35)

/-- Turns a bet on `u` at scale `L` into a bet on `-log (1 - u)`. -/
def convert (y L : ℤ) : ℤ := psi (min y (2 ^ 35)) (2 ^ 38) + (max (y - 2 ^ 35) 0 + 1023) / 1024 * (2 ^ 48 / L + 1)

/-- The approximant is at most `M` at scale `t`, and `W` has walks for the rest, at scale `tE`. `want` is a log of their number. -/
def settle (req M t tE want : ℤ) (W : (l L : ℤ) → ℤ) (r : ℤ) : ℤ :=
  let v := scale M (t - sel (t ≤ 5120) 5120 10240) + 3
  let l := max want (tE + 6)
  let L := betScale (-reqBound req)
  if 5632 ≤ max want (tE + sel (reqKind req = 1) 6 512) ∨ sel (reqKind req = 1) 10240 5120 < t then giveUp req else
  if reqKind req = 1 then tag (sel (t ≤ 5120) 0 v) (sel (t ≤ 5120) v 0 + skip W r l (2 ^ 38)) else
  if v ≤ 2 ^ 31 ∧ l < 0 then 2 * psi (min (v + skip W r l 0) (2 ^ 38)) (2 ^ 38) else
  2 * convert (v + W (max want (tE + gap (-reqBound req))) L) L

def chunk (one : ℕ → ℕ → ℕ → ℤ) (c r : ℕ) : ℕ → ℤ
  | 0 => one c 0 (r % 512)
  | k + 1 => tadd (chunk one c r k) (one c (k + 1) (r / 512 ^ (k + 1) % 512))

/-- Seven requests share a random word. `pay i j r` may use slot `j`. -/
def total (n : ℕ) (pay : ℕ → ℕ → ℤ → ℤ) (d : Draw) : ℤ :=
  let m := (n + 6) / 7
  let one (c k r : ℕ) := if 7 * c + k < n then pay (7 * c + k) (8 * c + k) r else 0
  let paid := memo m fun c => let r := randint d (8 * min c m + 7) (512 ^ 7); seq r (chunk one (min c m) r 6)
  2 ^ 26 * max (-2 ^ 36) (∑ c ∈ range m, if paid c % 2 = 0 then paid c / 2 ^ 41 else paid c / 2 ^ 21) +
    (∑ c ∈ range m, if paid c % 2 = 0 then paid c / 2 % 2 ^ 40 else paid c / 2 % 2 ^ 20 * 2 ^ 20) / 2 ^ 14 + 1

end DP.Job

end
end

section -- Job.Advice
/-! How much work to do for each slot, leaf and request. Nothing is proved. All numbers are logs. -/

set_option autoImplicit false

noncomputable section

namespace DP.Job
open ZC Finset Circ
open Eng (cache)

structure Advice extends Eng.Choices where
  /-- The ids that have entries in the job's tables. -/
  (leaves lines : Common)
  (leafTop leafSpare : (id req : ℤ) → ℤ)
  want : (req t tE : ℤ) → ℤ

/-- Accurate if the largest log is within 22 bits of `ref`. -/
def roughSum (n ref : ℤ) (l : ℤ → ℤ) : ℤ := lg (∑ b ∈ range n.toNat, up (l b - ref - 5632) / 128) + ref - 6912

/-- `rate` is the best number of walks per unit of error. A sampled request pays more for its variance if it has more than one. -/
def walksFor (req tE rate : ℤ) : ℤ :=
  if reqKind req = 1 ∨ max rate 6 + tE < 0 then rate + tE else
  let c := gap (-reqBound req)
  let l := max c (rate + lgAdd 0 c / 2) + tE
  sel (tE < -6 ∧ l < lgAdd 256 c) (-1) l

variable [Ext]

def zoneWord (dist diam2 points stop : ℤ) : ℤ :=
  lg (dist ^ 2 + 1) % 2 ^ 14 + 2 ^ 14 * ((lg (dist ^ 2 + diam2) - lg diam2) % 2 ^ 14) + 2 ^ 28 * (lg (points + 4) % 2 ^ 14) + 2 ^ 42 * (lg stop % 2 ^ 14)

def zoneScore (row top w : ℤ) : ℤ := dot row 24 ([0, 12, 24, 32].map (64 * bits top · 8) ++ [0, 14, 28, 42].map (bits w · 14))

/-- `own` is 0 for a common id, and otherwise 4096 more than its importance. -/
def ownScore (row total info own : ℤ) : ℤ :=
  let l := sel (own = 0) (total - 64 * bits info 21 7) (own - 4096)
  dot row 20 [l, sel (own = 0) 0 2048, sel (own = 0) 0 l, 0]

def ramp (n : ℤ) (score : ℤ → ℤ) : ℤ := (∑ b ∈ range n.toNat, clamp 0 1024 (score b + 512) + 512) / 1024 % 32

def mask (n a : ℤ) (l : ℤ → ℤ) (score : (b share : ℤ) → ℤ) : ℤ :=
  let T := roughSum n (l (min a (n - 1))) l
  let m := (∑ b ∈ range n.toNat, sel (0 < score b (clamp (-2 ^ 14) 0 (l b - T))) (Eng.pow31 b) 0) % 2 ^ 31
  m + 2 ^ 32 * ((lg (m + 1) + 255) / 256)

/-- The heads are: 0 mono, 1 F, 2 G, 3 mask, 4 hint, 5 spare, 6 leaf, 7 tile, 8 spare of a leaf, 9 walks, 10 hardness, 11 zones. -/
def withAdvice (f : Forecast) (g : Geo) (M C : Pool) (k : Advice → ℤ) : ℤ :=
  let base (head : ℤ) := f.base (root f.s head)
  let Z := count (min g.last 31) fun b => g.start (b + 1) < 2 ^ 16
  let zone := cache Z 5 fun b =>
    zoneWord (g.dist b) g.diam2 (g.size b) (g.start (b + 1)) + 2 ^ 56 * min (max (g.frame b).o.x.len (g.frame b).o.y.len) 255
  let inZone := share fun row b : ℤ => zoneScore row (g.tops b.toNat) (zone b)
  let Zc := ramp Z (base 11 + inZone (root f.s 11) ·)
  let n := sel (Zc = 0) 0 (min Z (Zc + 3))
  let price := cache (8 * n) 8 fun i => inZone (root f.s (i % 8)) (i / 8)
  -- Some ids are only used by the largest jobs, and so are badly trained.
  let zones := share fun head gain : ℤ => max (clamp 0 4 (f.total / 512 - 18)) <| ramp n fun b => gain + price (8 * b + head)
  let score := share fun row info own : ℤ => f.base row + ownScore row f.total info own
  let rowOf (P : Pool) (heads k s : ℤ) := tableStart P.common.pool 3 + 8 * (heads * P.rankOf s + k)
  let scoreOf (P : Pool) (heads k s : ℤ) :=
    score (rowOf P heads k s) (info P.common.pool (P.idOf s)) (if s < P.common.size then 0 else P.key s % 2 ^ 14)
  let conv := cache C.size 14 fun c => if n = 0 then 0 else
    zones 1 (scoreOf C 5 0 c) + 2 ^ 5 * zones 2 (scoreOf C 5 1 c) + 2 ^ 10 * clamp 0 (2 ^ 17 - 1) (scoreOf C 5 2 c + 2 ^ 15) +
      2 ^ 27 * clamp 0 (2 ^ 17 - 1) (scoreOf C 5 3 c + 2 ^ 15) + 2 ^ 44 * clamp 0 2560 (scoreOf C 5 4 c) + 2 ^ 57 * Eng.reach (convColour (secJ f.s) (C.idOf c)).toNat
  let tile (k : ℕ) := bits (Ext.job (root f.s 7 + 5).toNat) (16 * k) 16 - 2 ^ 15
  let first := if n = 0 then 0 else price 6 + 2048
  let steps := if n = 0 then 0 else clamp 0 127 ((first - price (8 * n - 2)) / 256 + 2)
  let tops := cache (steps + 1) 7 fun i => zones 6 (256 * i + 128 - first)
  let leaf := info (poolOf f.s 2)
  let leafScore (head id req : ℤ) := base head + ownScore (root f.s head) f.total (leaf id) (sel (req = 0) 0 ((reqBound req + 4096) % 2 ^ 14))
  let leaves := common f.s 2 (f.knob 1 / 64 + 4)
  let lines := common f.s 3 (f.knob 2 / 64 + 4)
  seq (steps, base 6, base 8, base 9, tile 0, itemWord f.s (2 ^ 30 + 1), leaves.size, lines.size) <| k {
    zones := Zc
    monoZones m := if n = 0 then 0 else zones 0 (scoreOf M 1 0 m)
    zonesF c := conv c % 32
    zonesG c := bits (conv c) 5 5
    mask c a n bound := if n = 0 then 0 else
      let gain := bits (conv c) 10 17 - 2 ^ 15 + inZone (rowOf C 5 2 c) (a % 32)
      mask n a bound fun b l => gain + price (8 * b + 7) + tile 0 * l / 256 +
        4 * (sel (a = b) (tile 1) 0 + sel (conv c / 2 ^ 56 < zone a / 2 ^ 56 + zone b / 2 ^ 56) (tile 2) 0)
    hatHint c b _ := clamp 0 1536 (bits (conv c) 27 17 - 2 ^ 15 + price (8 * b + 4))
    spare c := bits (conv c) 44 12
    leafZones w _ _ := w / 2 ^ 59
    leaves, lines
    leafTop id req :=
      let w (k : ℕ) := small (leaf id) (28 + 7 * k)
      tops (clamp 0 steps ((leafScore 6 id req + first + 256 * (w 0 + sel (req = 0) 0 (w 3)) +
        (w 1 * (f.features.getD 1 0 - 512) + w 2 * (f.features.getD 2 0 - 1280)) / 8) / 256))
    leafSpare id req := clamp 0 2560 (leafScore 8 id req + 128 * small (leaf id) 56)
    want req t tE :=
      let gain := clamp (-1024) (2 ^ 14) (t - tE)
      min 5376 <| walksFor req tE <| clamp (-2048) 4096 <| base 9 + 64 * small (itemWord f.s req) 55 +
        dot (root f.s 9) 20 [clamp (-2 ^ 14) (2 ^ 14) (tE - reqBound req), gain, hinge gain 4, reqBound req] }

end DP.Job

end
end

section -- Job.Spec
/-! One job. Its theorem is in Job/Api. -/

set_option autoImplicit false

noncomputable section

namespace DP.Job
open Alg ZC Finset Chance Circ
open Fock (V)
open Eng (cache leafHdr leafVal)

/-! ### The lines among the fixed points -/

def pairs : List (Fin 5 × Fin 5) := (List.finRange 5).flatMap fun b : Fin 5 => ((List.finRange 5).take b).map (·, b)

def pairColour [Ext] (j l : ℤ) (p : Fin 5 × Fin 5) : ℤ := if p.2 < j then linesAt j l p.1 p.2 else 0

def cmul (c : ℤ) (v : Dual ℤ) : Dual ℤ := ⟨fmul c v.a, fmul c v.b⟩

variable [Ext]

def timesLine (c : ℤ) (y z : V) (ρ : ℤ) (v : Dual ℤ) : Dual ℤ :=
  let u := dmul (Line.line c y z ρ) v
  ⟨if c = 0 then v.a else u.a, seq v <| if c = 0 then v.b else u.b⟩

def linesPart (k : ℕ) (j l : ℤ) (x : List V) (ρ : ℤ) : ℤ :=
  let s := Line.flip (∑ b : Fin 5, pairColour j l (b, b) * ((x.getD b 0).1 + (x.getD b 0).2)) (2 ^ 58)
  Line.comp k <| pairs.foldr (fun p => timesLine (pairColour j l p) (x.getD p.1 0) (x.getD p.2 0) ρ)
    ⟨sel (linesEps j l = 0) s 0, sel (linesEps j l = 0) 0 s⟩

def lineHead (c : ℤ) (y z : V) (ρ : ℤ) : ℤ := if c = 0 then 0 else 256 * Line.keyLog c y z ρ + Eng.widths c.toNat

/-- 256 times their scale, plus their width. -/
def linesHead (j l : ℤ) (x : List V) (ρ : ℤ) : ℤ :=
  pairs.foldr (fun p h => lineHead (pairColour j l p) (x.getD p.1 0) (x.getD p.2 0) ρ + h) (-256 * ρ * linesEps j l)

/-! ### Requests -/

/-- A `head` of `2 ^ 54` marks a leaf without slots. -/
structure Words where
  (value head word row : ℤ)

/-- `site` looks up the `word` and `row` of a stored leaf, which few requests need. -/
structure Leaf extends Words where
  site : Words → ℤ × ℤ
  walk : ℤ × ℤ → Rand → ℤ

structure Tables where
  lines : ℤ → Dual ℤ × ℤ
  leaf : (id req : ℤ) → Leaf

/-- Multiplies `v` by the leaves from `i` on. `V` and `E` bound the product of the approximants, and its error. -/
def multiply (n : ℤ) (leaf : ℕ → Leaf) (fail : ℤ) (k : ℕ → (b V E : ℤ) → ℤ) : (fuel i : ℕ) → Dual ℤ → (V E : ℤ) → ℤ
  | 0, i, v, V, E => k i v.b V E
  | fuel + 1, i, v, V, E => seq (v.b, V, E) <| if n ≤ i then k i v.b V E else
    let l := leaf i
    let h := leafHdr l.head
    seq l.toWords <| if l.head = 2 ^ 54 then fail else
    multiply n leaf fail k fuel (i + 1) (dmul v (leafVal l.value l.head)) (V + h.V) (if i = 0 then h.E else lgAdd (E + h.U) (V + h.E))

def sample (n : ℤ) (leaf : ℕ → Leaf) (t : ℤ) (d : Rand) : ℤ :=
  let h (i : ℕ) := leafHdr (leaf i).head
  let hat (i : ℕ) := leafVal (leaf i).value (leaf i).head
  let site (i : ℕ) := let p := (leaf i).site (leaf i).toWords; (if i < n then p.1 else 0, if i < n then p.2 else 0)
  let l (e : ℕ) := ∑ i ∈ range 3, sel (i < n) ((h i).get (i - e)) 0
  let code := if n = 1 then 1 else Eng.pickTerm n l (· + 1) t (fun _ => wZero) 3 (word d 100)
  seq (d, [0, 1, 2].map fun i => (site i, lin (l i - t) / 4)) <| if code = 0 ∨ 3 < code then code else
    Eng.sampleTerm 768 n (code - 1) h (fun i => (leaf i).walk (site i)) (Eng.combine 768 n (code - 1) h hat) d

def Tables.live (T : Tables) (ρ : ℤ) (want : (req t tE : ℤ) → ℤ) (d : ℕ → Draw) : (req : ℤ) → (slot : ℕ) → (r : ℤ) → ℤ :=
  let lines (req : ℤ) := T.lines (linesId (reqTop req) (reqPerm req))
  let leaf (req : ℤ) (i : ℕ) := T.leaf (leafId (reqTop req) (reqPerm req) i) req
  let walks := share fun (req E tE r l L : ℤ) (slot : ℕ) (w₀ w₁ w₂ : Words) =>
    let leaf (i : ℕ) := { leaf req i with toWords := [w₀, w₁].getD i w₂ }
    let k := cmul (coefMant (reqTop req)) (lines req).1
    walks (fun s d => seq k <| trial k 18 s (sample (nLeaves (reqTop req)) leaf E ⟨d, 0⟩)) tE r (d slot) l L
  let finish := share fun (req h r : ℤ) (slot : ℕ) (w₀ w₁ w₂ : Words) (b V E : ℤ) =>
    let t := reqTop req
    let log := reqWeight req + coefLog t + h / 256 + ρ
    let E := E + sel (nLeaves t = 1) 0 1
    let tE := log + E
    settle req (unit (fmul (coefMant t) b + 16448 * (h % 256) + 16600)) (log + V) tE (want req (log + V) tE) (walks req E tE r · · slot w₀ w₁ w₂) r
  share fun (req : ℤ) (slot : ℕ) (r : ℤ) => seq (lines req) <|
    let w (i n : ℕ) : Words := if i < n then (leaf req i).toWords else ⟨0, 0, 0, 0⟩
    multiply (nLeaves (reqTop req)) (leaf req) (giveUp req) (fun n => finish req (lines req).2 r slot (w 0 n) (w 1 n) (w 2 n)) 3 0 (lines req).1 0 (-2 ^ 19)

def Tables.pay (T : Tables) (ρ : ℤ) (want : (req t tE : ℤ) → ℤ) (d : ℕ → Draw) (req : ℤ) (slot : ℕ) (r : ℤ) : ℤ :=
  if reqKind req = 0 then 0 else T.live ρ want d req slot r

/-! ### Jobs -/

/-- `word` gives the description of a node. -/
def withTables (j : ℤ) (E : Eng.Env) (A : Advice) (word : ℤ → ℤ) (k : Tables → ℤ) : ℤ :=
  let x := (List.finRange 5).map E.g.x
  let stored (f : ℤ → ℤ) := let T := cache A.lines.size 20 (f ∘ idAt A.lines.pool); fun l => if A.lines.Has l then T (A.lines.rank l) else f l
  let a := stored (linesPart 0 j · x (E.g.rho 0))
  let b := stored (linesPart 1 j · x (E.g.rho 0))
  let h := stored (linesHead j · x (E.g.rho 0))
  let word := share fun id req : ℤ => word id + 2 ^ 59 * A.leafTop id req
  let row := share fun w : ℤ => if bits w 58 1 = 0 then E.bound w else 0
  let value := share fun w row : ℤ => if bits w 58 1 = 0 then E.value w row else 0
  let head := share fun id req w row v : ℤ => if bits w 58 1 = 0 then Eng.leafHead row v (A.leafSpare id req) else 2 ^ 54
  let words := cache A.leaves.size 20 fun i => word (idAt A.leaves.pool i) 0
  let rows := cache A.leaves.size 20 fun i => row (words i)
  let values := cache A.leaves.size 20 fun i => value (words i) (rows i)
  let heads := cache A.leaves.size 20 fun i => head (idAt A.leaves.pool i) 0 (words i) (rows i) (values i)
  seq (E.g.rho 0) <| k ⟨fun l => (⟨a l, b l⟩, h l), fun id req =>
    let i := A.leaves.rank id
    let get (stored fresh : ℤ) := if A.leaves.Has id then stored else fresh
    let w := get 0 (word id req)
    let r := get 0 (row w)
    let v := seq (w, r) <| get (values i) (value w r)
    ⟨⟨v, get (heads i) (head id req w r v), w, r⟩, fun l => (get (words i) l.word, get (rows i) l.row), E.walk.uncurry⟩⟩

def slots (j : ℤ) (g : Geo) (M C : Pool) (node : ℤ → ℤ) (choices : Eng.Choices) : Eng.Env :=
  { choices with
    g, node, monos := M.size, convs := C.size, mono := monoWord j ∘ M.idOf, colour := convColour j ∘ C.idOf, ord := convOrd j ∘ C.idOf }

def forfeit (b : Batch) : ℤ := ∑ i ∈ range b.n, if reqKind (b.req i) = 0 then 0 else giveUp (b.req i) / 2 ^ 15

/-- Reads what the next 56 requests will need, so that the cache misses overlap. -/
def preview (b : Batch) (A : Advice) (i : ℤ) : ℤ := if i % 7 ≠ 0 ∨ i / 7 % 8 ≠ 0 then 0 else
  ∑ k ∈ range (min 56 (b.n - i)).toNat,
    let r := b.req (i + k).toNat
    if reqKind r = 0 then 0 else itemWord b.sec r % 256 + ∑ a ∈ range 3, A.leaves.rank (leafId (reqTop r) (reqPerm r) a)

def job (b : Batch) (d : Draw) : ℤ :=
  let j := secJ b.sec
  let x (a : Fin 5) := (b.x a).map (clamp (-2 ^ 15) (2 ^ 15 - 1)) (clamp (-2 ^ 15) (2 ^ 15 - 1))
  seq (j, d) <| withForecast b x fun f => withPlan b f fun M C =>
    let mono := M.slot
    let conv := C.slot
    let word := share fun id limit : ℤ => describe mono conv M.size limit (nodeWord j id)
    let node := cache C.size 14 fun s => word (convNode j (C.idOf s)) s
    if ¬All C.size (fun s => bits (node s) 58 1 = 0) then forfeit b else
    Geo.withGeo j x (f.knob <| · + 3) (otherwise := forfeit b) fun g => withAdvice f g M C fun A =>
      (slots j g M C node A.toChoices).run fun E => if E.bad ≠ 0 then forfeit b else
        withTables j E A (word · C.size) fun T =>
          seq (T.live (E.g.rho 0) A.want (part d)) <|
            total b.n (fun i slot r => touch (preview b A i) (T.pay (E.g.rho 0) A.want (part d) (b.req i) slot r)) d

end DP.Job

end
end

section -- Job.Lines
/-! The lines among the fixed points. -/

set_option autoImplicit false

noncomputable section

namespace DP.Job
open Alg Finset Circ
open Fock (V sgn)

theorem _root_.DP.Apx.cmul {v : Dual ℤ} {x y : D} {c s t ρ : ℤ} {n m : ℝ} (h : Apx ⟨c, 0⟩ x s ρ n) (k : Apx v y t ρ m) :
    Apx (cmul c v) (x * y) (s + t) ρ (n + m + 6) := by
  convert h.mul k
  --> ⊢ Job.cmul c v = dmul { a := c, b := 0 } v
  simp [Job.cmul, dmul, dmulB, fmul, Kern.fmul, unit, clamp]

theorem prod_sgn {ι : Type} (s : Finset ι) (k : ι → ℤ) (x : ι → V) (h : ∀ i, 0 ≤ k i) :
    ∏ i ∈ s, sgn (x i) ^ (k i).toNat = if (∑ i ∈ s, k i * ((x i).1 + (x i).2)) % 2 = 0 then 1 else -1 := by
  simp only [sgn, ← Int.even_iff, ← neg_one_zpow_eq_ite, ← zpow_natCast, Int.toNat_of_nonneg (h _), ← zpow_mul']
  --> ⊢ ∏ x_1 ∈ s, (-1) ^ (k x_1 * ((x x_1).1 + (x x_1).2)) = (-1) ^ ∑ i ∈ s, k i * ((x i).1 + (x i).2)
  induction s using Finset.cons_induction <;> simp [zpow_add₀, *]

theorem prod_pairs (f : Fin 5 × Fin 5 → D) : (pairs.map f).prod = ∏ b, ∏ a with a < b, f (a, b) := by
  rw [← List.prod_toFinset _ (by decide)]
  --> ⊢ pairs.toFinset.prod f = ∏ b, ∏ a with a < b, f (a, b)
  exact prod_finset_product_right _ _ _ (by decide)

/-- `l.2` is as in `linesHead`, for `n` lines. -/
def LinesOk (l : Dual ℤ × ℤ) (y : D) (ρ : ℤ) (n : ℕ) : Prop :=
  l.2 % 256 ≤ 21 * n ∧ Apx l.1 y (l.2 / 256) ρ (2 ^ 14 * (l.2 % 256 : ℤ) + 6 * n)

variable [Ext] (hl : Line.Ok) (hc : Circ.Ok)
include hl hc

theorem LinesOk.step {v : Dual ℤ} {u : D} {c h ρ : ℤ} {n : ℕ} (ok : LinesOk (v, h) u ρ n) (m : 0 ≤ c ∧ c < 2 ^ 11) (y z : V) (hn : n < 10) :
    LinesOk (timesLine c y z ρ v, lineHead c y z ρ + h) (lineVal c y z * u) ρ (n + 1) := by
  have := hc.width_le m
  --> this : width c ≤ 21
  have := Line.width_nonneg c
  --> this : 0 ≤ width c
  obtain ⟨a, b⟩ := ok
  --> a : (v, h).2 % 256 ≤ 21 * ↑n
  --> b : Apx (v, h).1 u ((v, h).2 / 256) ρ (2 ^ 14 * ↑((v, h).2 % 256) + 6 * ↑n)
  dsimp only at a b
  --> a : h % 256 ≤ 21 * ↑n;  b : Apx v u (h / 256) ρ (2 ^ 14 * ↑(h % 256) + 6 * ↑n)
  by_cases e : c = 0 <;> simp only [LinesOk, timesLine, lineHead, e, if_true, if_false, Line.lineVal_zero, one_mul, zero_add,
    Line.keyLog_eq, Eng.widths, Int.toNat_of_nonneg m.1] <;> refine ⟨by omega, ?_⟩
  --> e : c = 0  ⊢ Apx { a := v.a, b := ZC.seq v v.b } u (h / 256) ρ (2 ^ 14 * ↑(h % 256) + 6 * ↑(n + 1))
  · exact b.mono (by simp)
  --> e : ¬c = 0
  --> ⊢ Apx { a := (dmul (Line.line c y z ρ) v).a, b := ZC.seq v (dmul (Line.line c y z ρ) v).b } (lineVal c y z * u) ((256 * Line.lineLog c (y - z) ρ + width c + h) / 256) ρ (2 ^ 14 * ↑((256 * Line.lineLog c (y - z) ρ + width c + h) % 256) + 6 * ↑(n + 1))
  rw [show (_ + h) / 256 = Line.lineLog c (y - z) ρ + h / 256 by omega, show (_ + h) % 256 = width c + h % 256 by omega]
  --> ⊢ Apx … (lineVal c y z * u) (Line.lineLog c (y - z) ρ + h / 256) ρ (2 ^ 14 * ↑(width c + h % 256) + 6 * ↑(n + 1))
  exact ((hl.line c y z ρ).mul b).mono (by push_cast; /-> ⊢ 2 ^ 14 * ↑(width c) + (2 ^ 14 * ↑(h % 256) + 6 * ↑n) + 6 ≤ 2 ^ 14 * (↑(width c) + ↑(h % 256)) + 6 * (↑n + 1) -/ linarith)

theorem linesOk (j l ρ : ℤ) (x : Fin 5 → V) : let xs := (List.finRange 5).map x
    LinesOk (⟨linesPart 0 j l xs ρ, linesPart 1 j l xs ρ⟩, linesHead j l xs ρ) (linesVal j x l) ρ 10 := by
  have m (p) : 0 ≤ pairColour j l p ∧ pairColour j l p < 2 ^ 11 := by unfold pairColour linesAt; /-> ⊢ (0 ≤ if ↑↑p.2 < j then linesField j l (1 + ↑↑p.2 * (↑↑p.2 + 1) / 2 + ↑↑p.1) % 2 ^ 11 else 0) ∧ (if ↑↑p.2 < j then linesField j l (1 + ↑↑p.2 * (↑↑p.2 + 1) / 2 + ↑↑p.1) % 2 ^ 11 else 0) < 2 ^ 11 -/ omega
  have e : linesVal j x l = (pairs.map fun p => lineVal (pairColour j l p) (x p.1) (x p.2)).prod *
      (⟨0, 1⟩ ^ (linesEps j l).toNat * Dual.const (∏ b, sgn (x b) ^ (pairColour j l (b, b)).toNat)) := by
    rw [prod_pairs, map_prod, mul_left_comm, ← prod_mul_distrib, linesVal, linesIn, prod_filter]
    --> ⊢ (… * ∏ a, if ↑↑a < j then Dual.const (plane.sig (x a) ^ (linesAt j l ↑↑a ↑↑a).toNat) * ∏ a_1 with a_1 < a, Line.eval plane (colour (linesAt j l ↑↑a_1 ↑↑a)) (x a_1) (x a) else 1) = { a := 0, b := 1 } ^ (linesEps j l).toNat * ∏ x_1, (∏ a with a < x_1, lineVal (pairColour j l (a, x_1)) (x (a, x_1).1) (x (a, x_1).2)) * Dual.const (sgn (x x_1) ^ (pairColour j l (x_1, x_1)).toNat)
    congr! 2 with b
    --> b : Fin 5;  a✝ : b ∈ univ
    --> ⊢ (if ↑↑b < j then Dual.const (plane.sig (x b) ^ (linesAt j l ↑↑b ↑↑b).toNat) * ∏ a with a < b, Line.eval plane (colour (linesAt j l ↑↑a ↑↑b)) (x a) (x b) else 1) = (∏ a with a < b, lineVal (pairColour j l (a, b)) (x (a, b).1) (x (a, b).2)) * Dual.const (sgn (x b) ^ (pairColour j l (b, b)).toNat)
    by_cases h : (b : ℤ) < j <;> simp only [pairColour, h, if_true, if_false]
    --> h : ↑↑b < j
    --> ⊢ … = (∏ x_1 with x_1 < b, lineVal (linesAt j l ↑↑x_1 ↑↑b) (x x_1) (x b)) * Dual.const (sgn (x b) ^ (linesAt j l ↑↑b ↑↑b).toNat)
    exacts [mul_comm .., by simp]
  simp only [e, linesPart, linesHead, Line.comp, Nat.cast_eq_zero, one_ne_zero, if_true, if_false, prod_sgn _ _ _ fun _ => (m _).1,
    show ∀ a : Fin 5, ((List.finRange 5).map x).getD a 0 = x a by simp, show 10 = pairs.length from rfl]
  have hn : pairs.length ≤ 10 := by decide
  generalize pairs = ps at hn
  --> ps : List (Fin 5 × Fin 5);  hn : ps.length ≤ 10  ⊢ (long)
  induction ps with
  --> p : Fin 5 × Fin 5;  hn : (p :: tail✝).length ≤ 10  ⊢ (long)
  | cons p _ ih => rw [List.map_cons, List.prod_cons, mul_assoc (lineVal ..)]; exact (ih (Nat.le_of_lt hn)).step hl hc (m p) _ _ hn
  | nil =>
    --> hn : [].length ≤ 10  ⊢ (long)
    generalize ∑ b, pairColour j l (b, b) * _ = s
    --> s : ℤ  ⊢ (long)
    obtain h | h : linesEps j l = 0 ∨ linesEps j l = 1 := Int.emod_two_eq _
    all_goals
      simp only [h, mul_one, List.foldr_nil, LinesOk, show -256 * ρ % 256 = 0 by omega, show -256 * ρ / 256 = -ρ by omega, Line.flip]
      refine ⟨by simp, ?_, ?_⟩ <;> split <;> norm_num [nrm, ex_neg]

end DP.Job

end
end

section -- Prob.Psi
/-! The price of betting on a sample that is `δ` above its centre, at scale `L`. -/

namespace Prob
open Real

/-- `δ + pen L δ = -L log (1 - δ / L)`. It is about `δ² / (2 L)`. -/
noncomputable def pen (L δ : ℝ) : ℝ := -L * log (1 - δ / L) - δ

variable {L δ β : ℝ}

@[simp] theorem pen_zero (L : ℝ) : pen L 0 = 0 := by simp [pen]

theorem one_sub_div_pos (hL : 0 < L) (h : δ < L) : 0 < 1 - δ / L := sub_pos.2 ((div_lt_one hL).2 h)

theorem pen_nonneg (hL : 0 < L) (h : δ < L) : 0 ≤ pen L δ := by
  have := mul_le_mul_of_nonneg_left (log_le_sub_one_of_pos (one_sub_div_pos hL h)) hL.le
  --> this : L * log (1 - δ / L) ≤ L * (1 - δ / L - 1)
  have e : L * (1 - δ / L - 1) = -δ := by field_simp; /-> ⊢ L - δ - L = -δ -/ ring
  unfold pen; /-> ⊢ 0 ≤ -L * log (1 - δ / L) - δ -/ linarith

theorem exp_pen (hL : 0 < L) (h : δ < L) : exp (-(δ + pen L δ) / L) = 1 - δ / L := by
  rw [← exp_log (one_sub_div_pos hL h), pen]
  --> ⊢ rexp (-(δ + (-L * log (1 - δ / L) - δ)) / L) = rexp (log (1 - δ / L))
  generalize log (1 - δ / L) = x
  --> x : ℝ  ⊢ rexp (-(δ + (-L * x - δ)) / L) = rexp x
  congr 1; field_simp; /-> ⊢ -(δ + (-(L * x) - δ)) = L * x -/ ring

theorem pen_scale {k : ℝ} (hk : k ≠ 0) (L δ : ℝ) : pen (k * L) (k * δ) = k * pen L δ := by
  rw [pen, pen, mul_div_mul_left _ _ hk]; /-> ⊢ -(k * L) * log (1 - δ / L) - k * δ = k * (-L * log (1 - δ / L) - δ) -/ ring

theorem sub_mul_pos (hL : 0 < L) (h : δ < L) {t : ℝ} (ht : t ∈ Set.Icc 0 1) : 0 < L - t * δ := by
  rcases le_total δ 0 with e | e <;> nlinarith [ht.1, ht.2]

theorem hasDerivAt_pen (hL : 0 < L) (h : δ < L) {t : ℝ} (ht : t ∈ Set.Icc 0 1) :
    HasDerivAt (fun t => pen L (t * δ)) (δ ^ 2 * (t / (L - t * δ))) t := by
  have p := sub_mul_pos hL h ht
  --> p : 0 < L - t * δ
  have d := hasDerivAt_mul_const (x := t) δ
  --> d : HasDerivAt (fun x => x * δ) δ t
  refine (((((d.div_const L).const_sub 1).log (one_sub_div_pos hL (by linarith)).ne').const_mul (-L)).sub
    d).congr_deriv ?_
  --> ⊢ -L * (-(δ / L) / (1 - t * δ / L)) - δ = δ ^ 2 * (t / (L - t * δ))
  rw [mul_comm] at p
  --> p : 0 < L - δ * t
  field_simp; /-> ⊢ δ * (L - (L - δ * t)) = δ ^ 2 * t -/ ring

theorem le_of_deriv_le {f g f' g' : ℝ → ℝ} (hf : ∀ {t}, t ∈ Set.Icc 0 1 → HasDerivAt f (f' t) t)
    (hg : ∀ {t}, t ∈ Set.Icc 0 1 → HasDerivAt g (g' t) t) (h0 : f 0 ≤ g 0)
    (h : ∀ t ∈ Set.Icc 0 1, f' t ≤ g' t) : f 1 ≤ g 1 :=
  image_le_of_deriv_right_le_deriv_boundary (a := 0) (b := 1) (fun _ ht => (hf ht).continuousAt.continuousWithinAt)
    (fun _ ht => (hf (Set.Ico_subset_Icc_self ht)).hasDerivWithinAt) h0
    (fun _ ht => (hg ht).continuousAt.continuousWithinAt)
    (fun _ ht => (hg (Set.Ico_subset_Icc_self ht)).hasDerivWithinAt) (fun t ht => h t (Set.Ico_subset_Icc_self ht))
    (by simp)

/-- The simple bound. Take `β = max δ 0`, or a constant. -/
theorem pen_le (h0 : 0 ≤ β) (h : δ ≤ β) (hβ : β < L) : pen L δ ≤ δ ^ 2 / (2 * (L - β)) := by
  have p := sub_pos.2 hβ
  --> p : 0 < L - β
  have := le_of_deriv_le (hasDerivAt_pen (h0.trans_lt hβ) (h.trans_lt hβ))
    (fun {t} _ => ((hasDerivAt_pow 2 t).div_const (2 * (L - β))).const_mul (δ ^ 2)) (by simp) fun t ⟨t0, t1⟩ => by
      --> t : ℝ;  x✝ : t ∈ Set.Icc 0 1;  t0 : 0 ≤ t;  t1 : t ≤ 1
      --> ⊢ δ ^ 2 * (t / (L - t * δ)) ≤ δ ^ 2 * (↑2 * t ^ (2 - 1) / (2 * (L - β)))
      simp only [Nat.cast_ofNat, Nat.reduceSub, pow_one, mul_div_mul_left _ _ (two_ne_zero' ℝ)]
      --> ⊢ δ ^ 2 * (t / (L - t * δ)) ≤ δ ^ 2 * (t / (L - β))
      gcongr
      --> ⊢ t * δ ≤ β
      nlinarith
  --> this : pen L (1 * δ) ≤ δ ^ 2 * (1 ^ 2 / (2 * (L - β)))
  simpa only [one_mul, one_pow, mul_one_div] using this

/-- `pen L δ / δ²` increases with `δ`. -/
theorem pen_le_sq (h0 : 0 < β) (h : δ ≤ β) (hβ : β < L) : pen L δ ≤ δ ^ 2 * (pen L β / β ^ 2) := by
  have hL := h0.trans hβ
  --> hL : 0 < L
  have := le_of_deriv_le (hasDerivAt_pen hL (h.trans_lt hβ))
    (fun ht => ((hasDerivAt_pen hL hβ ht).div_const (β ^ 2)).const_mul (δ ^ 2)) (by simp) fun t ht => by
      --> t : ℝ;  ht : t ∈ Set.Icc 0 1
      --> ⊢ δ ^ 2 * (t / (L - t * δ)) ≤ δ ^ 2 * (β ^ 2 * (t / (L - t * β)) / β ^ 2)
      have := sub_mul_pos hL hβ ht
      --> this : 0 < L - t * β
      have := ht.1
      --> this : 0 ≤ t
      rw [mul_div_cancel_left₀ _ (by positivity)]
      --> ⊢ δ ^ 2 * (t / (L - t * δ)) ≤ δ ^ 2 * (t / (L - t * β))
      gcongr
  --> this : pen L (1 * δ) ≤ δ ^ 2 * (pen L (1 * β) / β ^ 2)
  simpa only [one_mul] using this

/-- For a numerical `θ`, such as `63 / 64` with `κ = 3.28`. -/
theorem pen_le_of_log {θ κ : ℝ} (hL : 0 < L) (h0 : 0 < θ) (h1 : θ < 1) (hκ : -log (1 - θ) ≤ θ + κ * θ ^ 2)
    (h : δ ≤ θ * L) : pen L δ ≤ κ * δ ^ 2 / L := by
  refine (pen_le_sq (by positivity) h (by nlinarith)).trans ?_
  --> ⊢ δ ^ 2 * (pen L (θ * L) / (θ * L) ^ 2) ≤ κ * δ ^ 2 / L
  rw [pen, mul_div_cancel_right₀ _ hL.ne', neg_mul, ← mul_neg]
  --> ⊢ δ ^ 2 * ((L * -log (1 - θ) - θ * L) / (θ * L) ^ 2) ≤ κ * δ ^ 2 / L
  grw [hκ]
  --> ⊢ δ ^ 2 * ((L * (θ + κ * θ ^ 2) - θ * L) / (θ * L) ^ 2) ≤ κ * δ ^ 2 / L
  apply le_of_eq; field_simp; /-> ⊢ δ ^ 2 * (1 + θ * κ - 1) = δ ^ 2 * θ * κ -/ ring

/-- With `θ = 1 - 2⁻ᵏ`. -/
theorem pen_le_of_pow (k : ℕ) {κ : ℝ} (hL : 0 < L) (hk : k ≠ 0)
    (hκ : k * 0.6931471808 ≤ (1 - 1 / 2 ^ k) + κ * (1 - 1 / 2 ^ k) ^ 2) (h : δ ≤ (1 - 1 / 2 ^ k) * L) :
    pen L δ ≤ κ * δ ^ 2 / L := by
  refine pen_le_of_log hL (one_sub_div_pos (by positivity) (one_lt_pow₀ one_lt_two hk)) (by simp)
    (le_trans ?_ hκ) h
  --> ⊢ -log (1 - (1 - 1 / 2 ^ k)) ≤ ↑k * 0.6931471808
  rw [sub_sub_cancel, one_div, log_inv, neg_neg, log_pow]
  --> ⊢ ↑k * log 2 ≤ ↑k * 0.6931471808
  grw [log_two_lt_d9]

/-- Below the centre, the price never exceeds `|δ|`. -/
theorem pen_le_of_nonpos (hL : 0 < L) (h : δ ≤ 0) : pen L δ ≤ δ ^ 2 / (2 * L - δ) := by
  obtain ⟨a, rfl⟩ := neg_surjective δ
  --> a : ℝ;  h : -a ≤ 0  ⊢ pen L (-a) ≤ (-a) ^ 2 / (2 * L - -a)
  have : 0 ≤ a := by linarith
  rw [pen, neg_div, sub_neg_eq_add, sub_neg_eq_add, sub_neg_eq_add, neg_mul]
  --> ⊢ -(L * log (1 + a / L)) + a ≤ (-a) ^ 2 / (2 * L + a)
  grw [← le_log_one_add_of_nonneg (by positivity)]
  --> ⊢ -(L * (2 * (a / L) / (a / L + 2))) + a ≤ (-a) ^ 2 / (2 * L + a)
  apply le_of_eq; field_simp; /-> ⊢ a * (-(L * 2) + (a + L * 2)) * (L * 2 + a) = a ^ 2 * (a + L * 2) -/ ring

theorem div_le_natDiv_succ (a b : ℕ) : (a / b : ℝ) ≤ (a / b + 1 : ℕ) := by
  simpa [Nat.floor_div_eq_div] using (Nat.lt_floor_add_one (a / b : ℝ)).le

/-- In `Nat` arithmetic: `a * S ≥ |x - c|`, and `D * S²` is at most `2 * (L - (x - c))`. -/
theorem pen_le_nat {L x c a S D : ℕ} (ha : x - c + (c - x) ≤ a * S) (hS : 0 < S) (h0 : 0 < D)
    (hD : D * S ^ 2 ≤ 2 * (L - (x - c))) : pen L (x - c) ≤ (a * a / D + 1 : ℕ) := by
  have p : 0 < D * S ^ 2 := by positivity
  have h : x - c < L := by omega
  have h1 : (x - c : ℤ) ≤ (x - c : ℕ) := by omega
  have h2 : |(x - c : ℤ)| ≤ (a * S : ℕ) := by rw [abs_le]; /-> ⊢ -↑(a * S) ≤ ↑x - ↑c ∧ ↑x - ↑c ≤ ↑(a * S) -/ omega
  replace h2 : |(x - c : ℝ)| ≤ a * S := by exact_mod_cast h2
  replace hD : (D * S ^ 2 : ℝ) ≤ 2 * (L - (x - c : ℕ)) := by rw [← Nat.cast_sub h.le]; /-> ⊢ ↑D * ↑S ^ 2 ≤ 2 * ↑(L - (x - c)) -/ exact_mod_cast hD
  refine (pen_le (x - c).cast_nonneg (by exact_mod_cast h1) (by exact_mod_cast h)).trans
    (le_trans ?_ (div_le_natDiv_succ _ _))
  --> ⊢ (↑x - ↑c) ^ 2 / (2 * (↑L - ↑(x - c))) ≤ ↑(a * a) / ↑D
  grw [← sq_abs, ← hD, h2]
  --> ⊢ (↑a * ↑S) ^ 2 / (↑D * ↑S ^ 2) ≤ ↑(a * a) / ↑D
  apply le_of_eq; push_cast; /-> ⊢ (↑a * ↑S) ^ 2 / (↑D * ↑S ^ 2) = ↑a * ↑a / ↑D -/ field_simp

end Prob
end

section -- Prob.Bet
/-! One-sided betting bounds. -/

namespace Prob
open Chance Finset Real

/-- `E exp ((V - Y) / L) ≤ 1`, using only the slots in `A`. Then `V < Y + 20.7233 * L`, but for a chance of `10⁻⁹`. -/
structure Bet (A : Set ℕ) (L : ℝ) (Y : Draw → ℝ) (V : ℝ) : Prop where
  pos : 0 < L
  est : Est A (fun d => -exp (-Y d / L)) (-exp (-V / L)) 0

/-- `Bet` for a function that also gets a word `r`, uniform below `n`. -/
structure BetW (n : ℕ) (A : Set ℕ) (L : ℝ) (Y : ℕ → Draw → ℝ) (V : ℝ) : Prop where
  pos : 0 < L
  est : EstW n A (fun r d => -exp (-Y r d / L)) (-exp (-V / L)) 0

variable {α ι : Type*} {A B C : Set ℕ} {f Y Z : Draw → ℝ} {F G : ℕ → Draw → ℝ} {L V W μ b c : ℝ} {i j n : ℕ}

theorem bet_tangent (c μ L : ℝ) : -exp (-μ / L) ≤ -exp (-c / L) * (1 + c / L) + exp (-c / L) / L * μ := by
  rw [show -μ / L = -c / L + (c - μ) / L by ring, exp_add]
  --> ⊢ -(rexp (-c / L) * rexp ((c - μ) / L)) ≤ -rexp (-c / L) * (1 + c / L) + rexp (-c / L) / L * μ
  grw [← add_one_le_exp ((c - μ) / L)]
  --> ⊢ -(rexp (-c / L) * ((c - μ) / L + 1)) ≤ -rexp (-c / L) * (1 + c / L) + rexp (-c / L) / L * μ
  apply le_of_eq; /-> ⊢ -(rexp (-c / L) * ((c - μ) / L + 1)) = -rexp (-c / L) * (1 + c / L) + rexp (-c / L) / L * μ -/ ring

theorem bet_pointwise {x z y : ℝ} (hL : 0 < L) (hx : x ≤ z) (hz : z < c + L) (hy : z + pen L (z - c) ≤ y) :
    -exp (-c / L) * (1 + c / L) + exp (-c / L) / L * x ≤ -exp (-y / L) ∧
    -exp (-c / L) * (1 + c / L) + exp (-c / L) / L * x ≤ 0 := by
  refine (and_iff_left_of_imp fun h => h.trans (neg_nonpos.2 (exp_nonneg _))).2 ?_
  --> ⊢ -rexp (-c / L) * (1 + c / L) + rexp (-c / L) / L * x ≤ -rexp (-y / L)
  grw [hx, ← hy]
  --> ⊢ -rexp (-c / L) * (1 + c / L) + rexp (-c / L) / L * z ≤ -rexp (-(z + pen L (z - c)) / L)
  rw [show -(z + pen L (z - c)) / L = -c / L + -(z - c + pen L (z - c)) / L by ring, exp_add,
    exp_pen hL (by linarith)]
  --> ⊢ -rexp (-c / L) * (1 + c / L) + rexp (-c / L) / L * z ≤ -(rexp (-c / L) * (1 - (z - c) / L))
  apply le_of_eq; /-> ⊢ -rexp (-c / L) * (1 + c / L) + rexp (-c / L) / L * z = -(rexp (-c / L) * (1 - (z - c) / L)) -/ ring

/-- An estimate whose range is less than `L` above a centre `c`, plus its price, is a bet. -/
theorem Est.bet (h : Est B f μ b) (c : ℝ) (hY : ∀ d, f d < c + L ∧ f d + pen L (f d - c) ≤ Y d)
    (hL : 0 < L := by pos_tac) (hA : B ⊆ A := by slot_tac) : Bet A L Y μ :=
  ⟨hL, h.weaken _ _ (by positivity) (fun d _ hx _ => bet_pointwise hL hx (hY d).1 (hY d).2) (bet_tangent c μ L)⟩

theorem EstW.bet (h : EstW n B G μ b) (c : ℝ) (hY : ∀ r < n, ∀ d, G r d < c + L ∧ G r d + pen L (G r d - c) ≤ F r d)
    (hL : 0 < L := by pos_tac) (hA : B ⊆ A := by slot_tac) : BetW n A L F μ :=
  ⟨hL, h.weaken _ _ (by positivity) (fun r hr d _ hx _ => bet_pointwise hL hx (hY r hr d).1 (hY r hr d).2)
    (bet_tangent c μ L)⟩

theorem bet_shift {y z : ℝ} (hL : 0 < L) (h : z - W ≤ y - V) :
    0 + exp ((W - V) / L) * -exp (-z / L) ≤ -exp (-y / L) := by
  rw [zero_add, mul_neg, ← exp_add, ← add_div]
  --> ⊢ -rexp ((W - V + -z) / L) ≤ -rexp (-y / L)
  gcongr; /-> ⊢ -y ≤ W - V + -z -/ linarith

theorem bet_shift' (V W L : ℝ) : -exp (-V / L) ≤ 0 + exp ((W - V) / L) * -exp (-W / L) := by
  rw [zero_add, mul_neg, ← exp_add]
  --> ⊢ -rexp (-V / L) ≤ -rexp ((W - V) / L + -W / L)
  apply le_of_eq; congr 2; /-> ⊢ -V / L = (W - V) / L + -W / L -/ ring

namespace Bet

theorem const (h : ∀ d, V ≤ Y d) (hL : 0 < L := by pos_tac) : Bet A L Y V :=
  ⟨hL, .const (fun d => by grw [h d]) (neg_nonpos.2 (exp_nonneg _))⟩

theorem mono (h : Bet B L Z W) (hY : ∀ d, Z d - W ≤ Y d - V) (hA : B ⊆ A := by slot_tac) : Bet A L Y V :=
  ⟨h.1, h.2.affine 0 _ (fun d => bet_shift h.1 (hY d)) (bet_shift' V W L) (by simp)⟩

theorem slots (h : Bet B L Y V) (hA : B ⊆ A := by slot_tac) : Bet A L Y V := ⟨h.1, h.2.slots⟩

/-- A change of units. -/
theorem const_mul (h : Bet A L Y V) (hc : 0 < c) : Bet A (c * L) (fun d => c * Y d) (c * V) :=
  ⟨mul_pos hc h.1, by simpa only [← mul_neg, mul_div_mul_left _ _ hc.ne'] using h.2⟩

/-- Independent bets add, at the same scale. -/
theorem add (hY : Bet B L Y V) (hZ : Bet C L Z W) (hd : Disjoint B C := by slot_tac) (hB : B ⊆ A := by slot_tac)
    (hC : C ⊆ A := by slot_tac) : Bet A L (fun d => Y d + Z d) (V + W) :=
  ⟨hY.1, by simpa only [neg_add, add_div, exp_add] using hY.2.mul_neg hZ.2 (fun _ => exp_nonneg _) hd hB hC⟩

/-- Without independence, the scales add. -/
theorem add_dep {M : ℝ} (hY : Bet A L Y V) (hZ : Bet A M Z W) : Bet A (L + M) (fun d => Y d + Z d) (V + W) := by
  obtain ⟨hL, h⟩ : Bet A L (fun d => Y d - V) 0 := hY.mono (by simp)
  obtain ⟨hM, k⟩ : Bet A M (fun d => Z d - W) 0 := hZ.mono (by simp)
  refine mono (B := A) (Z := fun d => Y d + Z d - (V + W)) (W := 0) ⟨add_pos hL hM, ?_⟩ (by simp)
  --> ⊢ Est A (fun d => -rexp (-(Y d + Z d - (V + W)) / (L + M))) (-rexp (-0 / (L + M))) 0
  have p : 0 ≤ L / (L + M) := by positivity
  have q : 0 ≤ M / (L + M) := by positivity
  have e : L / (L + M) + M / (L + M) = 1 := by field_simp
  refine ((h.const_mul p).add (k.const_mul q)).mono (fun d => ?_) (by simp; linarith) (by simp)
  --> d : Draw  ⊢ L / (L + M) * -rexp (-(Y d - V) / L) + M / (L + M) * -rexp (-(Z d - W) / M) ≤ …
  have := convexOn_exp.2 (x := -(Y d - V) / L) trivial (y := -(Z d - W) / M) trivial p q e
  --> this : rexp ((L / (L + M)) • (-(Y d - V) / L) + (M / (L + M)) • (-(Z d - W) / M)) ≤ (L / (L + M)) • rexp (-(Y d - V) / L) + (M / (L + M)) • rexp (-(Z d - W) / M)
  rw [show -(Y d + Z d - (V + W)) / (L + M) = L / (L + M) * (-(Y d - V) / L) + M / (L + M) * (-(Z d - W) / M) by
    field_simp; /-> ⊢ -(Y d + Z d - (V + W)) = -(Y d - V) + -(Z d - W) -/ ring]
  --> ⊢ … ≤ -rexp (L / (L + M) * (-(Y d - V) / L) + M / (L + M) * (-(Z d - W) / M))
  simp only [smul_eq_mul] at this
  --> this : rexp (L / (L + M) * (-(Y d - V) / L) + M / (L + M) * (-(Z d - W) / M)) ≤ L / (L + M) * rexp (-(Y d - V) / L) + M / (L + M) * rexp (-(Z d - W) / M)
  linarith

theorem mono_scale {M : ℝ} (h : Bet A M Y V) (hM : M ≤ L) : Bet A L Y V := by
  rcases hM.eq_or_lt with rfl | hM
  --> hM : M ≤ M  ⊢ Bet A M Y V
  · exact h
  --> hM : M < L
  · simpa using h.add_dep (const (Y := fun _ => 0) (fun _ => le_rfl) (sub_pos.2 hM))

theorem part (h : Bet B L Y V) (hi : i ∈ A := by slot_tac) : Bet A L (fun d => Y (part d i)) V := ⟨h.1, h.2.part⟩

theorem ite {p : Prop} [Decidable p] (hf : p → Bet A L Y V) (hg : ¬p → Bet A L Z V) :
    Bet A L (fun d => if p then Y d else Z d) V := by
  split_ifs with h
  --> h : p  ⊢ Bet A L (fun d => Y d) V
  exacts [hf h, hg h]

theorem sum {s : Finset ι} {Y : ι → Draw → ℝ} {V : ι → ℝ} (B : ι → Set ℕ) (h : ∀ i ∈ s, Bet (B i) L (Y i) (V i))
    (hd : (s : Set ι).PairwiseDisjoint B) (hA : ∀ i ∈ s, B i ⊆ A) (hL : 0 < L := by pos_tac) :
    Bet A L (fun d => ∑ i ∈ s, Y i d) (∑ i ∈ s, V i) := by
  induction s using Finset.cons_induction generalizing A with
  --> h : ∀ i ∈ ∅, Bet (B i) L (Y i) (V i);  hd : (↑∅).PairwiseDisjoint B;  hA : ∀ i ∈ ∅, B i ⊆ A
  --> ⊢ Bet A L (fun d => ∑ i ∈ ∅, Y i d) (∑ i ∈ ∅, V i)
  | empty => exact const fun _ => le_rfl
  | cons i s hi ih =>
    --> i : ι;  hi : i ∉ s
    --> ih : ∀ {A : Set ℕ}, (∀ i ∈ s, Bet (B i) L (Y i) (V i)) → (↑s).PairwiseDisjoint B → (∀ i ∈ s, B i ⊆ A) → Bet A L (fun d => ∑ i ∈ s, Y i d) (∑ i ∈ s, V i)
    --> h : ∀ i_1 ∈ cons i s hi, Bet (B i_1) L (Y i_1) (V i_1);  hd : (↑(cons i s hi)).PairwiseDisjoint B
    --> hA : ∀ i_1 ∈ cons i s hi, B i_1 ⊆ A
    --> ⊢ Bet A L (fun d => ∑ i ∈ cons i s hi, Y i d) (∑ i ∈ cons i s hi, V i)
    simp only [sum_cons]
    --> ⊢ Bet A L (fun d => Y i d + ∑ i ∈ s, Y i d) (V i + ∑ i ∈ s, V i)
    refine (h i (by simp)).add (ih (A := A \ B i) (fun i hi => h i (by simp [hi])) (hd.subset (by simp))
      fun k hk => Set.subset_sdiff.2 ⟨hA k (by simp [hk]), hd (by simp [hk]) (by simp) (by grind)⟩)
      Set.disjoint_sdiff_right (hA i (by simp)) Set.sdiff_subset

/-- Sample `i` uses `part d (σ i)`. -/
theorem sum_part' {Y : ℕ → Draw → ℝ} {V : ℕ → ℝ} {σ : ℕ → ℕ} (h : ∀ i < n, Bet .univ L (Y i) (V i))
    (inj : ∀ i < n, ∀ j < n, σ i = σ j → i = j := by omega) (hA : ∀ i < n, σ i ∈ A := by slot_tac)
    (hL : 0 < L := by pos_tac) : Bet A L (fun d => ∑ i ∈ range n, Y i (Chance.part d (σ i))) (∑ i ∈ range n, V i) :=
  sum (fun i => {σ i}) (fun i hi => (h i (mem_range.1 hi)).part rfl)
    (fun i hi j hj e => Set.disjoint_singleton.2 (mt (inj i (mem_range.1 hi) j (mem_range.1 hj)) e)) (by simpa)

/-- Sample `i` uses `part d i`. -/
theorem sum_part {Y : ℕ → Draw → ℝ} {V : ℕ → ℝ} (h : ∀ i < n, Bet .univ L (Y i) (V i)) (hL : 0 < L := by pos_tac) :
    Bet (.Iio n) L (fun d => ∑ i ∈ range n, Y i (Chance.part d i)) (∑ i ∈ range n, V i) := sum_part' h

/-- Sample `i` uses the `K` slots from `j + K * i`. -/
theorem sum_block {Y : ℕ → Draw → ℝ} {V : ℕ → ℝ} (j K : ℕ)
    (h : ∀ i < n, Bet (.Ico (j + K * i) (j + K * i + K)) L (Y i) (V i)) (hL : 0 < L := by pos_tac) :
    Bet (.Ico j (j + K * n)) L (fun d => ∑ i ∈ range n, Y i d) (∑ i ∈ range n, V i) := by
  induction n with
  --> h : ∀ i < 0, Bet (Set.Ico (j + K * i) (j + K * i + K)) L (Y i) (V i)
  --> ⊢ Bet (Set.Ico j (j + K * 0)) L (fun d => ∑ i ∈ range 0, Y i d) (∑ i ∈ range 0, V i)
  | zero => exact const fun _ => le_rfl
  | succ n ih =>
    --> ih : (∀ i < n, Bet (Set.Ico (j + K * i) (j + K * i + K)) L (Y i) (V i)) → Bet (Set.Ico j (j + K * n)) L (fun d => ∑ i ∈ range n, Y i d) (∑ i ∈ range n, V i)
    --> h : ∀ i < n + 1, Bet (Set.Ico (j + K * i) (j + K * i + K)) L (Y i) (V i)
    --> ⊢ Bet (Set.Ico j (j + K * (n + 1))) L (fun d => ∑ i ∈ range (n + 1), Y i d) (∑ i ∈ range (n + 1), V i)
    simp only [sum_range_succ, Nat.mul_succ]
    --> ⊢ Bet (Set.Ico j (j + (K * n + K))) L (fun d => ∑ i ∈ range n, Y i d + Y n d) (∑ i ∈ range n, V i + V n)
    exact (ih fun i _ => h i (by omega)).add (h n n.lt_succ_self)

/-- Condition on the first `randint d j n` in `Y`, when the target doesn't depend on it. -/
theorem randint (h : ∀ r < n, Bet (A \ {j}) L (F r) V) (hf : Reads Y j n F := by find_randint)
    (hn : 0 < n := by pos_tac) (hj : j ∈ A := by slot_tac) : Bet A L Y V :=
  ⟨(h 0 hn).1, by rw [hf]; /-> ⊢ Est A (fun d => -rexp (-(fun d => F (Chance.randint d j n) d) d / L)) (-rexp (-V / L)) 0 -/ exact .randint _ (fun r hr => (h r hr).2) (avg_const hn _).ge rfl⟩

/-- An adaptive second stage, whose scale is `L` but whose samples and target may depend on the first stage `x`. -/
theorem bind {x : Draw → α} (hx : Uses B x) (F : α → Draw → ℝ) (m : α → ℝ)
    (h : ∀ e, Bet C L (F (x e)) (m (x e))) (hm : Bet B L (fun d => m (x d)) V)
    (hd : Disjoint B C := by slot_tac) (hB : B ⊆ A := by slot_tac) (hC : C ⊆ A := by slot_tac) :
    Bet A L (fun d => F (x d) d) V :=
  ⟨hm.1, .bind hx (fun a d => -exp (-F a d / L)) (fun a => -exp (-m a / L)) (fun e => (h e).2) hm.2⟩

theorem toW (h : Bet A L Y V) (hn : 0 < n := by pos_tac) : BetW n A L (fun _ => Y) V := ⟨h.1, h.2.toW⟩

theorem evalue (h : Bet A L Y V) : ∃ g, Uses A g ∧ (∀ d, exp ((V - Y d) / L) ≤ g d) ∧ Ex g ≤ 1 := by
  obtain ⟨-, g, u, h1, -, h2⟩ : Bet A L (fun d => Y d - V) 0 := h.mono (by simp)
  exact ⟨fun d => -g d, u.map _, fun d => by simpa [le_neg] using h1 d, by simpa [Ex_neg, neg_le] using h2⟩

theorem tail (h : Bet A L Y V) (t : ℝ) {P : Draw → Prop} (hP : ∀ d, P d → Y d + t * L ≤ V) :
    law.real {d | P d} ≤ 1 / exp t := by
  obtain ⟨g, u, h1, h2⟩ := h.evalue
  --> g : Draw → ℝ;  u : Uses A g;  h1 : ∀ (d : Draw), rexp ((V - Y d) / L) ≤ g d;  h2 : Ex g ≤ 1
  grw [← h2]
  --> ⊢ law.real {d | P d} ≤ Ex g / rexp t
  exact markov u (fun d => (exp_nonneg _).trans (h1 d)) (exp_pos t) fun d hd =>
    le_trans (exp_le_exp.2 ((le_div_iff₀ h.1).2 (by linarith [hP d hd]))) (h1 d)

/-- Ville's inequality: the test may stop after any number `k ≤ K` of stages, at no cost. -/
theorem ville {Y : ℕ → Draw → ℝ} {V : ℕ → ℝ} {K : ℕ} (h : ∀ i < K, Bet .univ L (Y i) (V i)) (hL : 0 < L) (t : ℝ)
    {P : Draw → Prop} (hP : ∀ d, P d → ∃ k ≤ K, t * L ≤ ∑ i ∈ range k, (V i - Y i (Chance.part d i))) :
    law.real {d | P d} ≤ 1 / exp t := by
  let S (k : ℕ) (d : Draw) := exp ((∑ i ∈ range k, (V i - Y i (Chance.part d i))) / L)
  suffices ∃ g, Uses (.Iio K) g ∧ Ex g ≤ 1 ∧ ∀ d, 0 ≤ g d ∧ (exp t ≤ g d ∨ S K d ≤ g d ∧ ∀ k < K, S k d < exp t) by
    --> this : ∃ g, Uses (Set.Iio K) g ∧ Ex g ≤ 1 ∧ ∀ (d : Draw), 0 ≤ g d ∧ (rexp t ≤ g d ∨ S K d ≤ g d ∧ ∀ k < K, S k d < rexp t)
    obtain ⟨g, u, h2, h1⟩ := this
    --> g : Draw → ℝ;  u : Uses (Set.Iio K) g;  h2 : Ex g ≤ 1
    --> h1 : ∀ (d : Draw), 0 ≤ g d ∧ (rexp t ≤ g d ∨ S K d ≤ g d ∧ ∀ k < K, S k d < rexp t)
    grw [← h2]
    --> ⊢ law.real {d | P d} ≤ Ex g / rexp t
    refine markov u (fun d => (h1 d).1) (exp_pos t) fun d hd => ?_
    --> d : Draw;  hd : P d  ⊢ rexp t ≤ g d
    obtain ⟨k, hk, e⟩ := hP d hd
    --> k : ℕ;  hk : k ≤ K;  e : t * L ≤ ∑ i ∈ range k, (V i - Y i (Chance.part d i))
    have : exp t ≤ S k d := exp_le_exp.2 ((le_div_iff₀ hL).2 e)
    have h := h1 d
    --> h : 0 ≤ g d ∧ (rexp t ≤ g d ∨ S K d ≤ g d ∧ ∀ k < K, S k d < rexp t)
    clear * - this h hk
    clear_value S
    grind
  clear hP
  induction K with
  --> h : ∀ i < 0, Bet Set.univ L (Y i) (V i)
  --> ⊢ ∃ g, Uses (Set.Iio 0) g ∧ Ex g ≤ 1 ∧ ∀ (d : Draw), 0 ≤ g d ∧ (rexp t ≤ g d ∨ S 0 d ≤ g d ∧ ∀ k < 0, S k d < rexp t)
  | zero => exact ⟨_, .const _ 1, by simp, by simp [S]⟩
  | succ K ih =>
    --> ih : (∀ i < K, Bet Set.univ L (Y i) (V i)) → ∃ g, Uses (Set.Iio K) g ∧ Ex g ≤ 1 ∧ ∀ (d : Draw), 0 ≤ g d ∧ (rexp t ≤ g d ∨ S K d ≤ g d ∧ ∀ k < K, S k d < rexp t)
    --> h : ∀ i < K + 1, Bet Set.univ L (Y i) (V i)
    --> ⊢ ∃ g, Uses (Set.Iio (K + 1)) g ∧ Ex g ≤ 1 ∧ ∀ (d : Draw), 0 ≤ g d ∧ (rexp t ≤ g d ∨ S (K + 1) d ≤ g d ∧ ∀ k < K + 1, S k d < rexp t)
    obtain ⟨g, u, h2, h1⟩ := ih fun i _ => h i (by omega)
    --> g : Draw → ℝ;  u : Uses (Set.Iio K) g;  h2 : Ex g ≤ 1
    --> h1 : ∀ (d : Draw), 0 ≤ g d ∧ (rexp t ≤ g d ∨ S K d ≤ g d ∧ ∀ k < K, S k d < rexp t)
    obtain ⟨f, v, k1, k2⟩ := (h K K.lt_succ_self).evalue
    --> f : Draw → ℝ;  v : Uses Set.univ f;  k1 : ∀ (d : Draw), rexp ((V K - Y K d) / L) ≤ f d;  k2 : Ex f ≤ 1
    let F (a : ℝ) (d : Draw) := if exp t ≤ a then a else a * f (Chance.part d K)
    have w (a : ℝ) : Uses {K} (F a) := (v.part (A := {K}) rfl).map fun y => if exp t ≤ a then a else a * y
    refine ⟨fun d => F (g d) d, (u.mono (by slot_tac)).bind fun _ => (w _).mono (by slot_tac), ?_, fun d => ?_⟩
    --> ⊢ (Ex fun d => F (g d) d) ≤ 1
    · rw [Ex_bind u (fun _ => w _) (by slot_tac)]
      --> ⊢ (Ex fun d => Ex (F (g d))) ≤ 1
      refine le_trans (Ex_mono (u.map fun a => Ex (F a)) u fun d => ?_) h2
      --> d : Draw  ⊢ Ex (F (g d)) ≤ g d
      simp only [F]
      --> ⊢ (Ex fun d_1 => if rexp t ≤ g d then g d else g d * f (Chance.part d_1 K)) ≤ g d
      split_ifs
      --> h✝ : rexp t ≤ g d  ⊢ (Ex fun d_1 => g d) ≤ g d
      · simp
      --> h✝ : ¬rexp t ≤ g d  ⊢ (Ex fun d_1 => g d * f (Chance.part d_1 K)) ≤ g d
      · rw [Ex_const_mul, Ex_part v]; /-> ⊢ g d * Ex f ≤ g d -/ exact mul_le_of_le_one_right (h1 d).1 k2
    --> d : Draw
    --> ⊢ 0 ≤ (fun d => F (g d) d) d ∧ (rexp t ≤ (fun d => F (g d) d) d ∨ S (K + 1) d ≤ (fun d => F (g d) d) d ∧ ∀ k < K + 1, S k d < rexp t)
    · obtain ⟨p, q⟩ := h1 d
      --> p : 0 ≤ g d;  q : rexp t ≤ g d ∨ S K d ≤ g d ∧ ∀ k < K, S k d < rexp t
      simp only [F]
      --> ⊢ (0 ≤ if rexp t ≤ g d then g d else g d * f (Chance.part d K)) ∧ ((rexp t ≤ if rexp t ≤ g d then g d else g d * f (Chance.part d K)) ∨ (S (K + 1) d ≤ if rexp t ≤ g d then g d else g d * f (Chance.part d K)) ∧ ∀ k < K + 1, S k d < rexp t)
      split_ifs with e
      --> e : rexp t ≤ g d  ⊢ 0 ≤ g d ∧ (rexp t ≤ g d ∨ S (K + 1) d ≤ g d ∧ ∀ k < K + 1, S k d < rexp t)
      · exact ⟨p, .inl e⟩
      --> e : ¬rexp t ≤ g d
      --> ⊢ 0 ≤ g d * f (Chance.part d K) ∧ (rexp t ≤ g d * f (Chance.part d K) ∨ S (K + 1) d ≤ g d * f (Chance.part d K) ∧ ∀ k < K + 1, S k d < rexp t)
      obtain ⟨q, r⟩ := q.resolve_left e
      --> q : S K d ≤ g d;  r : ∀ k < K, S k d < rexp t
      refine ⟨mul_nonneg p ((exp_nonneg _).trans (k1 _)), .inr ⟨?_, Nat.forall_lt_succ_right.2 ⟨r, by linarith⟩⟩⟩
      --> ⊢ S (K + 1) d ≤ g d * f (Chance.part d K)
      simp only [S, sum_range_succ, add_div, exp_add]
      --> ⊢ rexp ((∑ x ∈ range K, (V x - Y x (Chance.part d x))) / L) * rexp ((V K - Y K (Chance.part d K)) / L) ≤ g d * f (Chance.part d K)
      exact mul_le_mul q (k1 _) (exp_nonneg _) p

end Bet

theorem one_div_exp_le : 1 / exp 20.7233 ≤ (1 : ℝ) / 10 ^ 9 := by
  gcongr
  --> ⊢ 10 ^ 9 ≤ rexp 20.7233
  rw [← log_le_iff_le_exp (by norm_num), log_pow, show (10 : ℝ) = 2 * 5 by norm_num,
    log_mul (by norm_num) (by norm_num)]
  --> ⊢ ↑9 * (log 2 + log 5) ≤ 20.7233
  grw [log_two_lt_d9, log_five_lt_d9]
  --> ⊢ ↑9 * (0.6931471808 + 1.6094379126) ≤ 20.7233
  norm_num

/-- The end of the proof. `hP` is the clause of `Facts`, and `P` is `Passes`. -/
theorem Bet.final {P : Draw → Prop} {U : ℝ} (h : Bet A L Y V) (hP : (1 : ℝ) / 10 ^ 9 < law.real {d | P d})
    (hU : ∀ d, P d → Y d + 20.7233 * L ≤ U) : V < U := by
  by_contra! e
  --> e : U ≤ V  ⊢ False
  exact hP.not_ge ((h.tail _ fun d hd => (hU d hd).trans e).trans one_div_exp_le)

/-- The same with optional stopping. Stage `i` estimates `w i * V`. -/
theorem Bet.final_stages {P : Draw → Prop} {U : ℝ} {Y : ℕ → Draw → ℝ} {w : ℕ → ℝ} {K : ℕ}
    (h : ∀ i < K, Bet .univ L (Y i) (w i * V)) (hw : ∀ i < K, 0 ≤ w i) (hP : (1 : ℝ) / 10 ^ 9 < law.real {d | P d})
    (hU : ∀ d, P d → ∃ k ≤ K, 20.7233 * L ≤ ∑ i ∈ range k, (w i * U - Y i (Chance.part d i)))
    (hL : 0 < L := by pos_tac) : V < U := by
  by_contra! e
  --> e : U ≤ V  ⊢ False
  exact hP.not_ge ((Bet.ville (fun i hi => (h i hi).mono fun d => by have := hw i hi; gcongr) hL _ hU).trans
    one_div_exp_le)

namespace BetW

/-- Make the first `randint d j n` in `Y` the word. -/
theorem bet (h : BetW n (A \ {j}) L F V) (hf : Reads Y j n F := by find_randint) (hj : j ∈ A := by slot_tac) :
    Bet A L Y V := ⟨h.1, by rw [hf]; /-> ⊢ Est A (fun d => -rexp (-(fun d => F (randint d j n) d) d / L)) (-rexp (-V / L)) 0 -/ exact h.2.est rfl⟩

theorem mono (h : BetW n B L G W) (hY : ∀ r < n, ∀ d, G r d - W ≤ F r d - V) (hA : B ⊆ A := by slot_tac) :
    BetW n A L F V :=
  ⟨h.1, h.2.affine 0 _ (fun r hr d => bet_shift h.1 (hY r hr d)) (bet_shift' V W L) (by simp)⟩

theorem slots (h : BetW n B L F V) (hA : B ⊆ A := by slot_tac) : BetW n A L F V := ⟨h.1, h.2.slots⟩

theorem comp {k : ℕ} (h : BetW k A L F V) (σ : ℕ → ℕ) (hσ : ∀ m, (avg n fun r => m (σ r)) = avg k m) :
    BetW n A L (fun r => F (σ r)) V := ⟨h.1, h.2.comp σ hσ⟩

/-- Bets on the two digits of a word, and on disjoint slots. -/
theorem add {p q : ℕ} (hF : BetW p B L F V) (hG : BetW q C L G W) (hn : n = p * q := by norm_num)
    (hd : Disjoint B C := by slot_tac) (hB : B ⊆ A := by slot_tac) (hC : C ⊆ A := by slot_tac) :
    BetW n A L (fun r d => F (r % p) d + G (r / p) d) (V + W) := by
  obtain ⟨hL, hp, m, h, e⟩ := hF
  --> hL : 0 < L;  hp : 0 < p;  m : ℕ → ℝ;  h : ∀ r < p, Est B ((fun r d => -rexp (-F r d / L)) r) (m r) 0
  --> e : -rexp (-V / L) ≤ avg p m
  obtain ⟨-, hq, m', h', e'⟩ := hG
  --> hq : 0 < q;  m' : ℕ → ℝ;  h' : ∀ r < q, Est C ((fun r d => -rexp (-G r d / L)) r) (m' r) 0
  --> e' : -rexp (-W / L) ≤ avg q m'
  refine ⟨hL, ?_⟩
  --> ⊢ EstW n A (fun r d => -rexp (-(F (r % p) d + G (r / p) d) / L)) (-rexp (-(V + W) / L)) 0
  simp only [neg_add, add_div, exp_add]
  --> ⊢ EstW n A (fun r d => -(rexp (-F (r % p) d / L) * rexp (-G (r / p) d / L))) (-(rexp (-V / L) * rexp (-W / L))) 0
  refine .intro (fun r => -(-m (r % p) * -m' (r / p))) (fun r hr => .mul_neg ?_ ?_ (fun _ => exp_nonneg _) hd hB hC)
    ?_ (hn ▸ Nat.mul_pos hp hq)
  --> r : ℕ;  hr : r < n  ⊢ Est B (fun d => -rexp (-F (r % p) d / L)) (- -m (r % p)) 0
  · rw [neg_neg]; /-> ⊢ Est B (fun d => -rexp (-F (r % p) d / L)) (m (r % p)) 0 -/ exact h _ (r.mod_lt hp)
  --> r : ℕ;  hr : r < n  ⊢ Est C (fun d => -rexp (-G (r / p) d / L)) (- -m' (r / p)) 0
  · rw [neg_neg]; /-> ⊢ Est C (fun d => -rexp (-G (r / p) d / L)) (m' (r / p)) 0 -/ exact h' _ (Nat.div_lt_of_lt_mul (hn ▸ hr))
  --> ⊢ -(rexp (-V / L) * rexp (-W / L)) ≤ avg n fun r => -(-m (r % p) * -m' (r / p))
  · rw [avg_split hn fun x y => -(-m x * -m' y)]
    --> ⊢ -(rexp (-V / L) * rexp (-W / L)) ≤ avg p fun x => avg q fun y => -(-m x * -m' y)
    simp only [avg_neg, avg_const_mul, avg_mul_const]
    --> ⊢ -(rexp (-V / L) * rexp (-W / L)) ≤ -(-avg p m * -avg q m')
    exact neg_le_neg (mul_le_mul (neg_le.1 e) (neg_le.1 e') (neg_nonneg.2 (avg_le hq fun r hr => (h' r hr).le))
      (exp_nonneg _))

/-- Sample `i` uses the `i`-th digit in base `p`, and the `K` slots from `j + K * i`. -/
theorem sum_digits {p k : ℕ} {Y : ℕ → ℕ → Draw → ℝ} {V : ℕ → ℝ} (j K : ℕ)
    (h : ∀ i < k, BetW p (.Ico (j + K * i) (j + K * i + K)) L (Y i) (V i)) (hL : 0 < L := by pos_tac) :
    BetW (p ^ k) (.Ico j (j + K * k)) L (fun r d => ∑ i ∈ range k, Y i (r / p ^ i % p) d) (∑ i ∈ range k, V i) := by
  induction k with
  --> h : ∀ i < 0, BetW p (Set.Ico (j + K * i) (j + K * i + K)) L (Y i) (V i)
  --> ⊢ BetW (p ^ 0) (Set.Ico j (j + K * 0)) L (fun r d => ∑ i ∈ range 0, Y i (r / p ^ i % p) d) (∑ i ∈ range 0, V i)
  | zero => exact (Bet.const (Y := fun _ => 0) fun _ => le_rfl).toW
  | succ k ih =>
    --> ih : (∀ i < k, BetW p (Set.Ico (j + K * i) (j + K * i + K)) L (Y i) (V i)) → BetW (p ^ k) (Set.Ico j (j + K * k)) L (fun r d => ∑ i ∈ range k, Y i (r / p ^ i % p) d) (∑ i ∈ range k, V i)
    --> h : ∀ i < k + 1, BetW p (Set.Ico (j + K * i) (j + K * i + K)) L (Y i) (V i)
    --> ⊢ BetW (p ^ (k + 1)) (Set.Ico j (j + K * (k + 1))) L (fun r d => ∑ i ∈ range (k + 1), Y i (r / p ^ i % p) d) (∑ i ∈ range (k + 1), V i)
    simp only [sum_range_succ, Nat.mul_succ]
    --> ⊢ BetW (p ^ (k + 1)) (Set.Ico j (j + (K * k + K))) L (fun r d => ∑ i ∈ range k, Y i (r / p ^ i % p) d + Y k (r / p ^ k % p) d) (∑ i ∈ range k, V i + V k)
    refine ((ih fun i _ => h i (by omega)).add (A := .Ico j (j + (K * k + K))) (h k k.lt_succ_self)
      (pow_succ p k)).mono fun r hr d => le_of_eq ?_
    --> r : ℕ;  hr : r < p ^ (k + 1);  d : Draw
    --> ⊢ ∑ i ∈ range k, Y i (r % p ^ k / p ^ i % p) d + Y k (r / p ^ k) d - (∑ i ∈ range k, V i + V k) = … - (∑ i ∈ range k, V i + V k)
    rw [Nat.mod_eq_of_lt (Nat.div_lt_of_lt_mul hr : r / p ^ k < p)]
    --> ⊢ … = … + Y k (r / p ^ k) d - (∑ i ∈ range k, V i + V k)
    congr 2
    --> ⊢ ∑ i ∈ range k, Y i (r % p ^ k / p ^ i % p) d = ∑ i ∈ range k, Y i (r / p ^ i % p) d
    refine sum_congr rfl fun i hi => ?_
    --> i : ℕ;  hi : i ∈ range k  ⊢ Y i (r % p ^ k / p ^ i % p) d = Y i (r / p ^ i % p) d
    rw [← Nat.mod_mul_right_div_self, ← Nat.mod_mul_right_div_self, ← pow_succ,
      Nat.mod_mod_of_dvd _ (pow_dvd_pow p (mem_range.1 hi))]

end BetW

end Prob
end

section -- Job.Pay
/-! The payments are bets. -/

set_option autoImplicit false

noncomputable section

namespace DP.Job
open Alg Finset Chance Prob Real

theorem div_le_succ (a : ℤ) {b : ℤ} (h : 0 ≤ b) : (a / b : ℝ) ≤ (a / b + 1 : ℤ) := by
  simpa using neg_le_of_abs_le (Kern.fix_div a h)

theorem psi_spec {u L : ℤ} {x : ℝ} (hL : 2 ^ 31 ≤ L) (hU : L ≤ 2 ^ 38) (h : x ≤ u / 2 ^ 38) (k : x ≤ L / 2 ^ 38 - 1 / 128) :
    -1 + 2 ^ 38 / L * x ≤ -exp (-(psi u L / 2 ^ 38) / (L / 2 ^ 38)) ∧ -1 + 2 ^ 38 / L * x ≤ 0 := by
  obtain ⟨v, e⟩ : ∃ v, max (-2 ^ 38) (min (L - 2 ^ 31) u) = v := ⟨_, rfl⟩
  have p : (0 : ℝ) < L := by positivity
  have l : ((max v 0 : ℤ) : ℝ) < L := by norm_cast; /-> ⊢ max v 0 < L -/ omega
  have b : pen L v ≤ psi u L - v := by
    simp only [psi, clamp, e]
    --> ⊢ pen ↑L ↑v ≤ ↑(if L < 4 * v then L * max (lg (2 ^ 20 * L / max (L - v) (2 ^ 31) + 1) - 5120) 0 / 369 + 1 else v + (|v| / 2 ^ 7 + 1) ^ 2 / max ((L - max v 0) / 2 ^ 13) (2 ^ 18) + 1) - ↑v
    split
    --> h✝ : L < 4 * v
    --> ⊢ pen ↑L ↑v ≤ ↑(L * max (lg (2 ^ 20 * L / max (L - v) (2 ^ 31) + 1) - 5120) 0 / 369 + 1) - ↑v
    · have q : 2 ^ 31 ≤ L - v := by omega
      have a := le_lg (n := 2 ^ 20 * L / (L - v) + 1) (by grw [Int.ediv_le_self _ (by omega)]; /-> ⊢ 2 ^ 20 * L + 1 ≤ 2 ^ 70 -/ omega)
      --> a : ↑(2 ^ 20 * L / (L - v) + 1) ≤ ex (lg (2 ^ 20 * L / (L - v) + 1))
      rw [max_eq_left q]
      --> ⊢ pen ↑L ↑v ≤ ↑(L * max (lg (2 ^ 20 * L / (L - v) + 1) - 5120) 0 / 369 + 1) - ↑v
      generalize lg _ = g at a
      --> g : ℤ;  a : ↑(2 ^ 20 * L / (L - v) + 1) ≤ ex g  ⊢ pen ↑L ↑v ≤ ↑(L * max (g - 5120) 0 / 369 + 1) - ↑v
      grw [← div_le_succ _ (by omega)] at a ⊢
      --> a : ↑(2 ^ 20 * L) / ↑(L - v) ≤ ex g  ⊢ pen ↑L ↑v ≤ ↑(L * max (g - 5120) 0) / ↑369 - ↑v
      rify at q a ⊢
      --> q : 2 ^ 31 ≤ ↑L - ↑v;  a : 2 ^ 20 * ↑L / (↑L - ↑v) ≤ ex g
      --> ⊢ pen ↑L ↑v ≤ ↑L * max (↑g - 5120) 0 / 369 - ↑v
      have : log (1 - v / L)⁻¹ ≤ log (ex (max (g - 5120) 0)) := by
        rw [one_sub_div p.ne', inv_div]; gcongr
        --> ⊢ ↑L / (↑L - ↑v) ≤ ex (max (g - 5120) 0)
        grw [← le_max_left, ex_sub, ← a, show ex 5120 = _ from ex_bits 20]; apply le_of_eq; /-> ⊢ ↑L / (↑L - ↑v) = 2 ^ 20 * ↑L / (↑L - ↑v) / 2 ^ 20 -/ ring
      grw [log_inv, ex, log_rpow two_pos, log_two_lt_d9.le] at this
      --> this : -log (1 - ↑v / ↑L) ≤ ↑(max (g - 5120) 0) / 256 * 0.6931471808
      push_cast at this
      --> this : -log (1 - ↑v / ↑L) ≤ max (↑g - 5120) 0 / 256 * 0.6931471808
      rw [pen]; /-> ⊢ -↑L * log (1 - ↑v / ↑L) - ↑v ≤ ↑L * max (↑g - 5120) 0 / 369 - ↑v -/ nlinarith only [this, p, le_max_right (g - 5120 : ℝ) 0]
    --> h✝ : ¬L < 4 * v
    --> ⊢ pen ↑L ↑v ≤ ↑(v + (|v| / 2 ^ 7 + 1) ^ 2 / max ((L - max v 0) / 2 ^ 13) (2 ^ 18) + 1) - ↑v
    have := sub_pos.2 l
    --> this : 0 < ↑L - ↑(max v 0)
    obtain ⟨a, ha⟩ : ∃ a, |v| / 2 ^ 7 + 1 = a := ⟨_, rfl⟩
    obtain ⟨b, hb⟩ : ∃ b, max ((L - max v 0) / 2 ^ 13) (2 ^ 18) = b := ⟨_, rfl⟩
    have ⟨h0, h1, h2⟩ : 0 < b ∧ |v| ≤ 2 ^ 7 * a ∧ 2 ^ 13 * b ≤ L - max v 0 := by omega
    have := neg_le_of_abs_le (Kern.fix_div (a ^ 2) h0.le)
    --> this : -1 ≤ ↑(a ^ 2 / b) - ↑(a ^ 2) / ↑b
    rify at h1 h2 this
    --> h1 : |↑v| ≤ 2 ^ 7 * ↑a;  h2 : 2 ^ 13 * ↑b ≤ ↑L - max (↑v) 0;  this : -1 ≤ ↑(a ^ 2 / b) - ↑a ^ 2 / ↑b
    grw [ha, hb, pen_le (by simp) (by simp) l, ← sq_abs, h1]
    --> ⊢ (2 ^ 7 * ↑a) ^ 2 / (2 * (↑L - ↑(max v 0))) ≤ ↑(v + a ^ 2 / b + 1) - ↑v
    push_cast
    --> ⊢ (2 ^ 7 * ↑a) ^ 2 / (2 * (↑L - max (↑v) 0)) ≤ ↑v + ↑(a ^ 2 / b) + 1 - ↑v
    grw [← h2]
    --> ⊢ (2 ^ 7 * ↑a) ^ 2 / (2 * (2 ^ 13 * ↑b)) ≤ ↑v + ↑(a ^ 2 / b) + 1 - ↑v
    linear_combination this
  convert bet_pointwise (c := 0) (x := 2 ^ 38 * x) (z := v) (y := psi u L) p
    (by simp only [← e, push_cast]; /-> ⊢ 2 ^ 38 * x ≤ max (-2 ^ 38) (min (↑L - 2 ^ 31) ↑u) -/ exact le_max_of_le_right (le_min (by linarith) (by linarith)))
    (lt_of_le_of_lt (by simp) (l.trans_eq (zero_add _).symm)) (by rw [sub_zero]; linarith) using 2 <;> simp <;> field_simp

theorem rate_spec {l : ℤ} (h : l < 5632) : 0 < rate l ∧ rate l ≤ 512 ∧ 512 * ex (l - 256 * shift l) ≤ rate l := by
  have n : l - 256 * shift l ≤ 0 := by unfold shift clamp; /-> ⊢ l - 256 * max 0 (min 22 (l / 256 + 1)) ≤ 0 -/ omega
  have := up_pos (l - 256 * shift l)
  --> this : 0 < up (l - 256 * shift l)
  rw [rate, up', ← min_add_add_right, Int.cast_min]
  --> ⊢ 0 < min (up (l - 256 * shift l) / 2 ^ 47 + 1) (511 + 1) ∧ min (up (l - 256 * shift l) / 2 ^ 47 + 1) (511 + 1) ≤ 512 ∧ 512 * ex (l - 256 * shift l) ≤ min ↑(up (l - 256 * shift l) / 2 ^ 47 + 1) ↑(511 + 1)
  refine ⟨by omega, by omega, le_min ?_ (by simpa using n)⟩
  --> ⊢ 512 * ex (l - 256 * shift l) ≤ ↑(up (l - 256 * shift l) / 2 ^ 47 + 1)
  grw [← div_le_succ _ (by omega), ← le_up n]; push_cast; /-> ⊢ 512 * ex (l - 256 * shift l) ≤ 2 ^ 56 * ex (l - 256 * shift l) / 140737488355328 -/ linarith

/-- `T s` estimates `s` times `μ`. -/
def Sampler (T : ℤ → Draw → ℤ) (μ : ℝ) : Prop :=
  ∀ (s : ℤ) (S : ℝ), |s - 2 ^ 58 * S| ≤ 1024 → 0 ≤ S → S ≤ 1 → Est .univ (T s · / 2 ^ 38) (S * μ) S

theorem trial_sampler {A : Set ℕ} {W : Rand → ℤ} {k : Dual ℤ} {x y : D} {t u ρ e : ℤ} {n m : ℝ} (h : Unb A W x t ρ n)
    (a : Apx k y u ρ m) (he : eps (m + n + 6) ≤ e / 2 ^ 31) (h0 : 0 ≤ e ∧ e ≤ 2 ^ 10) :
    Sampler (fun s d => trial k e s (W ⟨d, 0⟩)) ((y * x).b / ex (u + t + ρ)) := fun s S hs p q => by
  --> ⊢ Est Set.univ (fun x => ↑((fun s d => trial k e s (W { d := d, j := 0 })) s x) / 2 ^ 38) (S * ((y * x).b / ex (u + t + ρ))) S
  obtain ⟨g, M, h⟩ := h
  --> g : Rand → D;  M : Mean A g x;  h : ∀ (d : Rand), Rep (W d) (g d) t ρ n
  have l (d : Draw) : |(y * g ⟨d, 0⟩).b / ex (u + t + ρ)| ≤ 1 := by grw [abs_div, abs_b_le, nrm_mul_le, a.1, (h _).1]; /-> ⊢ ex u * ex t * ex ρ / |ex (u + t + ρ)| ≤ 1 -/ simp [ex_add]
  have M : HasMean _ (fun d => (y * g ⟨d, 0⟩).b) (y * x).b := ((M 0).2.const_mul _).add ((M 0).1.const_mul _)
  --> M : HasMean {k | Below 0 A k} (fun d => (y * g { d := d, j := 0 }).b) (y * x).b
  have r (d : Draw) := mul_le_of_le_one_right p (le_of_abs_le (l d))
  --> r : ∀ (d : Draw), S * ((y * g { d := d, j := 0 }).b / ex (u + t + ρ)) ≤ S
  refine ((M.div_const _).const_mul S).est (fun d => ?_) le_rfl r
  --> d : Draw  ⊢ S * ((y * g { d := d, j := 0 }).b / ex (u + t + ρ)) ≤ ↑(… s d) / 2 ^ 38
  have f (z : ℤ) (c : ℝ) (h : 2 ^ 58 * c ≤ z + 2 ^ 20) : c ≤ (z / 2 ^ 20 + 2 : ℤ) / 2 ^ 38 := by
    have : z ≤ 2 ^ 20 * (z / 2 ^ 20 + 1) := by omega
    rify at this ⊢; /-> this : ↑z ≤ 2 ^ 20 * (↑(z / 2 ^ 20) + 1)  ⊢ c ≤ (↑(z / 2 ^ 20) + 2) / 2 ^ 38 -/ linarith
  apply f
  --> ⊢ 2 ^ 58 * (S * …) ≤ ↑(if W { d := d, j := 0 } = 0 then s else fmul s (dmulB k (unpack (W { d := d, j := 0 }))) + s / 2 ^ 31 * e) + 2 ^ 20
  have ⟨s1, s2⟩ := abs_le.1 hs
  --> s1 : -1024 ≤ ↑s - 2 ^ 58 * S;  s2 : ↑s - 2 ^ 58 * S ≤ 1024
  split
  --> h✝ : W { d := d, j := 0 } = 0
  --> ⊢ 2 ^ 58 * (S * ((y * g { d := d, j := 0 }).b / ex (u + t + ρ))) ≤ ↑s + 2 ^ 20
  · linarith [r d]
  --> h✝ : ¬W { d := d, j := 0 } = 0  ⊢ … ≤ ↑(… + s / 2 ^ 31 * e) + 2 ^ 20
  have b := (abs_b_le _).trans (mul_le_mul_of_nonneg_right (a.mul ((h _).2 ‹_›)).2 (ex_nonneg ρ))
  --> b : |((val (u + t) ρ) (dmul k (unpack (W { d := d, j := 0 }))) - y * g { d := d, j := 0 }).b| ≤ eps (m + n + 6) * ex (u + t) * ex ρ
  have c := fmul_err s (dmulB k (unpack (W ⟨d, 0⟩)))
  --> c : |↑(fmul s (dmulB k (unpack (W { d := d, j := 0 })))) - ↑(unit s) * ↑(unit (dmulB k (unpack (W { d := d, j := 0 })))) / 2 ^ 58| ≤ 2
  have o := abs_unit_le (dmulB k (unpack (W ⟨d, 0⟩)))
  --> o : |↑(unit (dmulB k (unpack (W { d := d, j := 0 }))))| ≤ 2 ^ 58
  rw [show unit (dmulB k _) = dmulB k (unpack (W ⟨d, 0⟩)) by simp only [dmulB, unit, clamp]; omega] at c o
  --> c : |… - ↑(unit s) * ↑… / 2 ^ 58| ≤ 2;  o : |↑(dmulB k (unpack (W { d := d, j := 0 })))| ≤ 2 ^ 58
  simp only [dmul, Dual.sub_b, val_apply_b] at b
  --> b : |↑(dmulB k (unpack (W { d := d, j := 0 }))) / 2 ^ 58 * (ex (u + t) * ex ρ) - (y * g { d := d, j := 0 }).b| ≤ eps (m + n + 6) * ex (u + t) * ex ρ
  generalize dmulB .. = z at b c o
  --> z : ℤ
  --> b : |↑z / 2 ^ 58 * (ex (u + t) * ex ρ) - (y * g { d := d, j := 0 }).b| ≤ eps (m + n + 6) * ex (u + t) * ex ρ
  --> c : |↑(fmul s z) - ↑(unit s) * ↑z / 2 ^ 58| ≤ 2;  o : |↑z| ≤ 2 ^ 58
  --> ⊢ 2 ^ 58 * (S * ((y * g { d := d, j := 0 }).b / ex (u + t + ρ))) ≤ ↑(fmul s z + s / 2 ^ 31 * e) + 2 ^ 20
  have w : (y * g ⟨d, 0⟩).b / ex (u + t + ρ) ≤ z / 2 ^ 58 + e / 2 ^ 31 := by
    grw [← he, div_le_iff₀ (ex_pos _), ex_add _ ρ]; /-> ⊢ (y * g { d := d, j := 0 }).b ≤ (↑z / 2 ^ 58 + eps (m + n + 6)) * (ex (u + t) * ex ρ) -/ linarith [neg_le_of_abs_le b]
  have v := (abs_mul ..).trans_le (mul_le_mul ((unit_err s (by grind)).trans hs) o (by simp) (by simp))
  --> v : |(↑(unit s) - 2 ^ 58 * S) * ↑z| ≤ 1024 * 2 ^ 58
  have i : s ≤ 2 ^ 31 * (s / 2 ^ 31 + 1) := by omega
  rify at i h0 ⊢
  --> i : ↑s ≤ 2 ^ 31 * (↑(s / 2 ^ 31) + 1);  h0 : 0 ≤ ↑e ∧ ↑e ≤ 2 ^ 10
  --> ⊢ 2 ^ 58 * (S * ((y * g { d := d, j := 0 }).b / ex (u + t + ρ))) ≤ ↑(fmul s z) + ↑(s / 2 ^ 31) * ↑e + 2 ^ 20
  grw [w]
  --> ⊢ 2 ^ 58 * (S * (↑z / 2 ^ 58 + ↑e / 2 ^ 31)) ≤ ↑(fmul s z) + ↑(s / 2 ^ 31) * ↑e + 2 ^ 20
  nlinarith only [neg_le_of_abs_le v, neg_le_of_abs_le c, i, s1, h0.1, h0.2]

variable {T : ℤ → Draw → ℤ} {μ : ℝ} {tE l L : ℤ}

theorem Sampler.walks (h : Sampler T (μ / ex tE)) (hl : tE ≤ l ∧ l < 5632) : ∃ (R : ℕ) (g : Draw → ℤ), 0 < R ∧ (l < 0 → R ≤ 512) ∧
    Est .univ (g · / 2 ^ 38) (512 * μ / R) (ex (tE - l)) ∧ ∀ (r : ℕ) d L,
      walks T tE r d l L = ∑ i ∈ range ((R + 511 - r) / 512), if L = 0 then g (part d i) else psi (g (part d i)) L := by
  obtain ⟨a, b, c⟩ := rate_spec hl.2
  --> a : 0 < rate l;  b : rate l ≤ 512;  c : 512 * ex (l - 256 * shift l) ≤ ↑(rate l)
  obtain ⟨e, he, e1, e2, e3⟩ : ∃ e : ℕ, shift l = e ∧ e ≤ 22 ∧ tE - 256 * e ≤ 0 ∧ (l < 0 → e = 0) :=
    ⟨(shift l).toNat, by unfold shift clamp; /-> ⊢ max 0 (min 22 (l / 256 + 1)) = ↑(max 0 (min 22 (l / 256 + 1))).toNat ∧ (max 0 (min 22 (l / 256 + 1))).toNat ≤ 22 ∧ tE - 256 * ↑(max 0 (min 22 (l / 256 + 1))).toNat ≤ 0 ∧ (l < 0 → (max 0 (min 22 (l / 256 + 1))).toNat = 0) -/ omega⟩
  obtain ⟨m, hm⟩ := Int.eq_ofNat_of_zero_le a.le
  --> m : ℕ;  hm : rate l = ↑m
  simp only [Job.walks, he, hm, pow44, Int.toNat_natCast, Int.cast_natCast, Nat.cast_pos] at a b c ⊢
  --> a : 0 < m;  b : ↑m ≤ 512;  c : 512 * ex (l - 256 * ↑e) ≤ ↑m
  --> ⊢ ∃ R g, 0 < R ∧ (l < 0 → R ≤ 512) ∧ … ∧ ∀ (r : ℕ) (d : Draw) (L : ℤ), (∑ x ∈ range ((min (↑m * ↑(2 ^ e)) (2 ^ 31) + 511 - ↑r) / 512).toNat, if L = 0 then T (unit (512 * (lin (tE - 256 * ↑e) / ↑m))) (part d x) else psi (T (unit (512 * (lin (tE - 256 * ↑e) / ↑m))) (part d x)) L) = …
  rw [min_eq_left (by grw [b, e1] <;> omega)]
  --> ⊢ ∃ R g, 0 < R ∧ (l < 0 → R ≤ 512) ∧ … ∧ ∀ (r : ℕ) (d : Draw) (L : ℤ), (∑ x ∈ range ((↑m * ↑(2 ^ e) + 511 - ↑r) / 512).toNat, …) = …
  have S : 512 * ex (tE - 256 * e) / m ≤ ex (tE - l) := by grw [← c]; simp only [ex_sub]; apply le_of_eq; /-> ⊢ 512 * (ex tE / ex (256 * ↑e)) / (512 * (ex l / ex (256 * ↑e))) = ex tE / ex l -/ field
  have S1 := S.trans (ex_le_one.2 (by omega))
  --> S1 : 512 * ex (tE - 256 * ↑e) / ↑m ≤ 1
  refine ⟨m * 2 ^ e, T _, by positivity, fun h => by simpa [e3 h] using b, ?_, fun _ _ _ => sum_congr (congrArg range ?_) fun _ _ => rfl⟩
  --> ⊢ Est Set.univ (fun x => ↑(T … x) / 2 ^ 38) (512 * μ / ↑(m * 2 ^ e)) (ex (tE - l))
  · refine (h _ _ ?_ (by positivity) S1).mono (fun _ => le_rfl) (le_of_eq (by simp [ex_sub, ex_bits]; field)) S
    --> ⊢ |↑(unit (512 * (lin (tE - 256 * ↑e) / ↑m))) - 2 ^ 58 * (512 * ex (tE - 256 * ↑e) / ↑m)| ≤ 1024
    have ⟨p, q⟩ := lin_spec e2
    --> p : ↑(lin (tE - 256 * ↑e)) ≤ 2 ^ 58 * ex (tE - 256 * ↑e)
    --> q : 2 ^ 58 * ex (tE - 256 * ↑e) ≤ ↑(lin (tE - 256 * ↑e)) + 1
    have : |(lin (tE - 256 * e) - 2 ^ 58 * ex (tE - 256 * e)) / m| ≤ 1 := by
      grw [abs_div, Nat.abs_cast, div_le_self (abs_nonneg _) (mod_cast a)]; /-> ⊢ |↑(lin (tE - 256 * ↑e)) - 2 ^ 58 * ex (tE - 256 * ↑e)| ≤ 1 -/ grind
    grw [unit_err _ (by rw [abs_of_pos (by positivity)]; /-> ⊢ 2 ^ 58 * (512 * ex (tE - 256 * ↑e) / ↑m) ≤ 2 ^ 58 -/ linarith)]
    --> ⊢ |↑(512 * (lin (tE - 256 * ↑e) / ↑m)) - 2 ^ 58 * (512 * ex (tE - 256 * ↑e) / ↑m)| ≤ 1024
    have := (abs_add_le ..).trans (add_le_add (Kern.fix_div (lin (tE - 256 * e)) m.cast_nonneg) this)
    --> this : |↑(lin (tE - 256 * ↑e) / ↑m) - ↑(lin (tE - 256 * ↑e)) / ↑↑m + …| ≤ 1 + 1
    exact abs_le.2 ⟨by push_cast at *; linear_combination 512 * neg_le_of_abs_le this, by push_cast at *; /-> this : |↑(lin (tE - 256 * ↑e) / ↑m) - ↑(lin (tE - 256 * ↑e)) / ↑m + …| ≤ 1 + 1  ⊢ 512 * ↑(lin (tE - 256 * ↑e) / ↑m) - 2 ^ 58 * (512 * ex (tE - 256 * ↑e) / ↑m) ≤ 1024 -/ linear_combination 512 * le_of_abs_le this⟩
  --> x✝¹ : Draw  ⊢ ((↑m * ↑(2 ^ e) + 511 - ↑x✝²) / 512).toNat = (m * 2 ^ e + 511 - x✝²) / 512
  · rw [← Nat.cast_mul]; /-> ⊢ ((↑(m * 2 ^ e) + 511 - ↑x✝²) / 512).toNat = (m * 2 ^ e + 511 - x✝²) / 512 -/ omega

theorem skip_eq (r : ℤ) (d : Draw) : skip (walks T tE r d) r l L = walks T tE r d l L ∨ 512 ≤ r := by
  rw [skip]; split; swap
  --> h✝ : ¬up l / 2 ^ 47 < r  ⊢ walks T tE r d l L = walks T tE r d l L ∨ 512 ≤ r
  · simp
  --> h✝ : up l / 2 ^ 47 < r  ⊢ 0 = walks T tE r d l L ∨ 512 ≤ r
  refine (lt_or_ge r 512).imp_left fun _ => ?_
  --> x✝ : r < 512  ⊢ 0 = walks T tE r d l L
  have := @neg_of_up_lt l
  --> this : up l < 2 ^ 56 → l < 0
  simp only [walks, rate, up', show shift l = 0 by unfold shift clamp; /-> ⊢ max 0 (min 22 (l / 256 + 1)) = 0 -/ omega]
  --> ⊢ 0 = ∑ x ∈ range ((min ((min (up (l - 256 * 0) / 2 ^ 47) 511 + 1) * ↑(pow44 (Int.toNat 0))) (2 ^ 31) + 511 - r) / 512).toNat, if L = 0 then T (unit (512 * (lin (tE - 256 * 0) / (min (up (l - 256 * 0) / 2 ^ 47) 511 + 1)))) (part d x) else psi (T (unit (512 * (lin (tE - 256 * 0) / (min (up (l - 256 * 0) / 2 ^ 47) 511 + 1)))) (part d x)) L
  rw [Int.toNat_of_nonpos (z := _ / _) (by simp [pow44]; omega), sum_range_zero]

theorem coin {g : Draw → ℝ} {R : ℕ} {a c : ℝ} (h : Est .univ g (a + 512 * μ / R) c) (hR : 0 < R ∧ R ≤ 512) (ha : a ≤ c) :
    EstW 512 .univ (fun r d => if r < R then g (part d 0) else a) (a + μ) c := by
  have := hR.1
  --> this : 0 < R
  refine .cut R _ a (fun _ => (h.part (A := .univ) (i := 0)).toW.mono (by simp +contextual) le_rfl le_rfl)
    (fun _ => (Est.pure .univ a).toW.mono (by simp) le_rfl ha) (le_of_eq (by field))

theorem Sampler.once (h : Sampler T (μ / ex tE)) (hl : tE ≤ l ∧ l < 0) :
    EstW 512 .univ (fun r d => Job.walks T tE r d l 0 / 2 ^ 38) μ (ex (tE - l)) := by
  obtain ⟨R, g, p, q, e, w⟩ := h.walks (l := l) (by omega)
  --> R : ℕ;  g : Draw → ℤ;  p : 0 < R;  q : l < 0 → R ≤ 512
  --> e : Est Set.univ (fun x => ↑(g x) / 2 ^ 38) (512 * μ / ↑R) (ex (tE - l))
  --> w : ∀ (r : ℕ) (d : Draw) (L : ℤ), Job.walks T tE (↑r) d l L = ∑ i ∈ range ((R + 511 - r) / 512), if L = 0 then g (part d i) else psi (g (part d i)) L
  refine (coin (a := 0) (e.mono_mean (zero_add _).le) (by omega) (ex_nonneg _)).mono (fun r _ d => ?_) (by simp) le_rfl
  --> r : ℕ;  x✝ : r < 512;  d : Draw
  --> ⊢ (if r < R then ↑(g (part d 0)) / 2 ^ 38 else 0) ≤ ↑(Job.walks T tE (↑r) d l 0) / 2 ^ 38
  rw [w, show (R + 511 - r) / 512 = if r < R then 1 else 0 by split <;> omega]
  --> ⊢ … ≤ ↑(∑ i ∈ range (if r < R then 1 else 0), if 0 = 0 then g (part d i) else psi (g (part d i)) 0) / 2 ^ 38
  split <;> simp

theorem Sampler.bet (h : Sampler T (μ / ex tE)) (hl : tE ≤ l ∧ l < 5632) (hL : 2 ^ 31 ≤ L ∧ L ≤ 2 ^ 38)
    (hb : ex (tE - l) ≤ L / 2 ^ 38 - 1 / 128) : BetW 512 .univ (L / 2 ^ 38) (fun r d => Job.walks T tE r d l L / 2 ^ 38) μ := by
  obtain ⟨R, g, p, -, e, w⟩ := h.walks hl
  --> R : ℕ;  g : Draw → ℤ;  p : 0 < R
  --> e : Est Set.univ (fun x => ↑(g x) / 2 ^ 38) (512 * μ / ↑R) (ex (tE - l))
  --> w : ∀ (r : ℕ) (d : Draw) (L : ℤ), Job.walks T tE (↑r) d l L = ∑ i ∈ range ((R + 511 - r) / 512), if L = 0 then g (part d i) else psi (g (part d i)) L
  have L0 : 0 < L := by omega
  obtain ⟨m, rfl⟩ : ∃ m, μ = R * m / 512 := ⟨512 * μ / R, by field⟩
  --> ⊢ BetW 512 Set.univ (↑L / 2 ^ 38) (fun r d => ↑(Job.walks T tE (↑r) d l L) / 2 ^ 38) (↑R * m / 512)
  replace e := (e.mono_range hb).weaken (A := .univ) (μ := -(1 - m / (L / 2 ^ 38))) _ _ (by positivity)
    (fun _ _ => psi_spec hL.1 hL.2) (le_of_eq (by field))
  --> e : Est Set.univ (fun x => -rexp (-(↑(psi (g x) L) / 2 ^ 38) / (↑L / 2 ^ 38))) (-(1 - m / (↑L / 2 ^ 38))) 0
  simp only [w, L0.ne', if_false, Int.cast_sum, sum_div]
  --> ⊢ BetW 512 Set.univ (↑L / 2 ^ 38) (fun r d => ∑ i ∈ range ((R + 511 - r) / 512), ↑(psi (g (part d i)) L) / 2 ^ 38) (↑R * m / 512)
  have K0 : (0 : ℝ) < L / 2 ^ 38 := by positivity
  generalize (L / 2 ^ 38 : ℝ) = K at e K0
  --> K : ℝ;  e : Est Set.univ (fun x => -rexp (-(↑(psi (g x) L) / 2 ^ 38) / K)) (-(1 - m / K)) 0
  --> K0 : 0 < K  ⊢ BetW 512 Set.univ K … (↑R * m / 512)
  have s := (Bet.sum_part (n := R / 512) (V := fun _ => m) fun _ _ =>
    ⟨K0, e.mono_mean (by grw [← add_one_le_exp]; apply le_of_eq; ring)⟩).2
  --> s : Est (Set.Iio (R / 512)) (fun d => -rexp ((-∑ i ∈ range (R / 512), ↑(psi (g (part d i)) L) / 2 ^ 38) / K)) (-rexp ((-∑ i ∈ range (R / 512), m) / K)) 0
  refine ⟨K0, .cut (R % 512) _ _
    (fun _ => (s.mul_neg (e.part (A := {R / 512}) rfl) (fun _ => exp_nonneg _) (by simp) (Set.subset_univ _) (by simp)).toW.mono
      (fun r _ d => ?_) le_rfl le_rfl) (fun _ => s.toW.mono (fun r _ d => ?_) le_rfl le_rfl) ?_⟩
  --> x✝¹ : 0 < R % 512;  r : ℕ;  x✝ : r < R % 512;  d : Draw
  --> ⊢ -(rexp ((-∑ i ∈ range (R / 512), ↑(psi (g (part d i)) L) / 2 ^ 38) / K) * rexp (-(↑(psi (g (part d (R / 512))) L) / 2 ^ 38) / K)) ≤ -rexp ((-…) / K)
  · rw [show (R + 511 - r) / 512 = R / 512 + 1 by omega, sum_range_succ, neg_add, add_div, exp_add]
  --> x✝¹ : R % 512 < 512;  r : ℕ;  x✝ : r < 512 - R % 512;  d : Draw
  --> ⊢ -rexp ((-∑ i ∈ range (R / 512), ↑(psi (g (part d i)) L) / 2 ^ 38) / K) ≤ -rexp ((-∑ i ∈ range ((R + 511 - (R % 512 + r)) / 512), ↑(psi (g (part d i)) L) / 2 ^ 38) / K)
  · rw [show (R + 511 - _) / 512 = R / 512 by omega]
  --> ⊢ ↑512 * -rexp (-(↑R * m / 512) / K) ≤ ↑(R % 512) * -(rexp ((-∑ i ∈ range (R / 512), m) / K) * (1 - m / K)) + (↑512 - ↑(R % 512)) * -rexp ((-∑ i ∈ range (R / 512), m) / K)
  nth_rw 1 [← R.div_add_mod 512]
  --> ⊢ ↑512 * -rexp (-(↑(512 * (R / 512) + R % 512) * m / 512) / K) ≤ …
  generalize R / 512 = n, R % 512 = p
  --> n p : ℕ
  --> ⊢ ↑512 * -rexp (-(↑(512 * n + p) * m / 512) / K) ≤ ↑p * -(rexp ((-∑ i ∈ range n, m) / K) * (1 - m / K)) + (↑512 - ↑p) * -rexp ((-∑ i ∈ range n, m) / K)
  grw [show -((512 * n + p : ℕ) * m / 512) / K = -(n * m) / K + -(p * m / 512 / K) by push_cast; ring, exp_add, ← add_one_le_exp (-_)]
  --> ⊢ ↑512 * -(rexp (-(↑n * m) / K) * (-(↑p * m / 512 / K) + 1)) ≤ …
  apply le_of_eq; simp; /-> ⊢ -(512 * …) = -(↑p * (rexp (-(↑n * m) / K) * (1 - m / K))) + -((512 - ↑p) * rexp (-(↑n * m) / K)) -/ ring

theorem tangent {K U u : ℝ} (h0 : 0 < K) (h1 : K ≤ 7 / 8) (hu : u ≤ U) (h : 7 / 8 ≤ (1 - U) * exp ((U - 1 / 8) / K)) :
    ∃ k, 0 ≤ k ∧ k ≤ 1 - u ∧ ∀ m ≤ 1 / 8, 1 - m ≤ 1 - u - k + k * exp ((u - m) / K) := by
  obtain c | c := le_total u (1 / 8)
  --> c : u ≤ 1 / 8
  · exact ⟨K, h0.le, by linarith, fun m _ => by grw [← add_one_le_exp]; apply le_of_eq; /-> m : ℝ;  x✝ : m ≤ 1 / 8  ⊢ 1 - m = 1 - u - K + K * ((u - m) / K + 1) -/ field⟩
  --> c : 1 / 8 ≤ u
  have : 7 / 8 * exp ((1 / 8 - u) / K) ≤ 1 - u := by
    obtain ⟨a, b, p, q, e, rfl⟩ := Icc_subset_segment (𝕜 := ℝ) ⟨c, hu⟩
    --> a b : ℝ;  p : 0 ≤ a;  q : 0 ≤ b;  e : a + b = 1;  hu : a • (1 / 8) + b • U ≤ U
    --> c : 1 / 8 ≤ a • (1 / 8) + b • U
    --> ⊢ 7 / 8 * rexp ((1 / 8 - (a • (1 / 8) + b • U)) / K) ≤ 1 - (a • (1 / 8) + b • U)
    have := convexOn_exp.2 (x := 0) trivial (y := -((U - 1 / 8) / K)) trivial p q e
    --> this : rexp (a • 0 + b • -((U - 1 / 8) / K)) ≤ a • rexp 0 + b • rexp (-((U - 1 / 8) / K))
    obtain rfl := eq_sub_of_add_eq e
    --> p : 0 ≤ 1 - b;  e : 1 - b + b = 1;  hu : (1 - b) • (1 / 8) + b • U ≤ U
    --> c : 1 / 8 ≤ (1 - b) • (1 / 8) + b • U
    --> this : rexp ((1 - b) • 0 + b • -((U - 1 / 8) / K)) ≤ (1 - b) • rexp 0 + b • rexp (-((U - 1 / 8) / K))
    --> ⊢ 7 / 8 * rexp ((1 / 8 - ((1 - b) • (1 / 8) + b • U)) / K) ≤ 1 - ((1 - b) • (1 / 8) + b • U)
    rw [← mul_inv_le_iff₀ (exp_pos _), ← exp_neg] at h
    --> h : 7 / 8 * rexp (-((U - 1 / 8) / K)) ≤ 1 - U
    grw [show (1 / 8 - _) / K = (1 - b) • 0 + b • -((U - 1 / 8) / K) by simp; ring, this]
    --> ⊢ 7 / 8 * ((1 - b) • rexp 0 + b • rexp (-((U - 1 / 8) / K))) ≤ 1 - ((1 - b) • (1 / 8) + b • U)
    simp only [smul_eq_mul, exp_zero]; /-> ⊢ 7 / 8 * ((1 - b) * 1 + b * rexp (-((U - 1 / 8) / K))) ≤ 1 - ((1 - b) * (1 / 8) + b * U) -/ nlinarith only [h, q]
  refine ⟨1 - u, le_trans (by positivity) this, le_rfl, fun m l => ?_⟩
  --> m : ℝ;  l : m ≤ 1 / 8  ⊢ 1 - m ≤ 1 - u - (1 - u) + (1 - u) * rexp ((u - m) / K)
  grw [sub_self, ← this, mul_assoc, ← exp_add, ← add_one_le_exp, ← add_div, h1] <;> linarith

theorem betScale_spec {b : ℤ} (h : 32 ≤ b) : let K : ℝ := betScale b / 2 ^ 38
    (0 ≤ gap b ∧ gap b ≤ 512 ∧ 2 ^ 31 ≤ betScale b) ∧ ex (-gap b) ≤ K - 1 / 128 ∧
      ∃ U, ex (-b) ≤ U ∧ 7 / 8 ≤ (1 - U) * exp ((U - 1 / 8) / K) := by
  have : ∀ n : ℕ, n < 96 → 4 ≤ n → let b : ℤ := 8 * n; let U : ℚ := up (-b) / 2 ^ 56
      (0 ≤ gap b ∧ gap b ≤ 512 ∧ 2 ^ 31 ≤ betScale b) ∧ up (-gap b) ≤ 2 ^ 18 * betScale b - 2 ^ 49 ∧ 0 ≤ U - 1 / 8 ∧ 0 ≤ 1 - U ∧
      7 / 8 ≤ (1 - U) * ∑ i ∈ range 8, ((U - 1 / 8) / (betScale b / 2 ^ 38)) ^ i / i.factorial := all_below (by decide +kernel)
  obtain ⟨n, hn⟩ := Int.eq_ofNat_of_zero_le (a := min (b / 8) 95) (by omega)
  --> n : ℕ;  hn : min (b / 8) 95 = ↑n
  have e : gap b = gap (8 * n) := by unfold gap clamp; congr 2; /-> ⊢ 8 * max 4 (min 95 (b / 8)) = 8 * max 4 (min 95 (8 * ↑n / 8)) -/ omega
  obtain ⟨a, c⟩ := this n (by omega) (by omega)
  --> a : 0 ≤ gap (8 * ↑n) ∧ gap (8 * ↑n) ≤ 512 ∧ 2 ^ 31 ≤ betScale (8 * ↑n)
  --> c : up (-gap (8 * ↑n)) ≤ 2 ^ 18 * betScale (8 * ↑n) - 2 ^ 49 ∧ 0 ≤ ↑(up (-(8 * ↑n))) / 2 ^ 56 - 1 / 8 ∧ 0 ≤ 1 - ↑(up (-(8 * ↑n))) / 2 ^ 56 ∧ 7 / 8 ≤ (1 - ↑(up (-(8 * ↑n))) / 2 ^ 56) * ∑ i ∈ range 8, ((↑(up (-(8 * ↑n))) / 2 ^ 56 - 1 / 8) / (↑(betScale (8 * ↑n)) / 2 ^ 38)) ^ i / ↑i.factorial
  rw [betScale, e, ← betScale]
  --> ⊢ let K := ↑(betScale (8 * ↑n)) / 2 ^ 38; (0 ≤ gap (8 * ↑n) ∧ gap (8 * ↑n) ≤ 512 ∧ 2 ^ 31 ≤ betScale (8 * ↑n)) ∧ ex (-gap (8 * ↑n)) ≤ K - 1 / 128 ∧ …
  rify at c
  --> c : ↑(up (-gap (8 * ↑n))) ≤ 2 ^ 18 * ↑(betScale (8 * ↑n)) - 2 ^ 49 ∧ … ∧ 0 ≤ 1 - ↑(up (-(8 * ↑n))) / 2 ^ 56 ∧ 7 / 8 ≤ (1 - ↑(up (-(8 * ↑n))) / 2 ^ 56) * ∑ x ∈ range 8, … ^ x / ↑x.factorial
  obtain ⟨c, p, q, r⟩ := c
  --> c : ↑(up (-gap (8 * ↑n))) ≤ 2 ^ 18 * ↑(betScale (8 * ↑n)) - 2 ^ 49
  --> p : 0 ≤ ↑(up (-(8 * ↑n))) / 2 ^ 56 - 1 / 8;  q : 0 ≤ 1 - ↑(up (-(8 * ↑n))) / 2 ^ 56
  --> r : 7 / 8 ≤ (1 - ↑(up (-(8 * ↑n))) / 2 ^ 56) * ∑ x ∈ range 8, ((↑(up (-(8 * ↑n))) / 2 ^ 56 - 1 / 8) / (↑(betScale (8 * ↑n)) / 2 ^ 38)) ^ x / ↑x.factorial
  have := a.2.2
  --> this : 2 ^ 31 ≤ betScale (8 * ↑n)
  refine ⟨a, by linarith only [c, le_up (neg_nonpos.2 a.1)], up (-(8 * n)) / 2 ^ 56, ?_, ?_⟩
  --> ⊢ ex (-b) ≤ ↑(up (-(8 * ↑n))) / 2 ^ 56
  · grw [← le_up (by omega)]; simp; /-> ⊢ 8 * ↑n ≤ b -/ omega
  --> ⊢ 7 / 8 ≤ (1 - ↑(up (-(8 * ↑n))) / 2 ^ 56) * rexp ((↑(up (-(8 * ↑n))) / 2 ^ 56 - 1 / 8) / (↑(betScale (8 * ↑n)) / 2 ^ 38))
  · grw [← sum_le_exp_of_nonneg (by positivity) 8]; /-> ⊢ 7 / 8 ≤ (1 - ↑(up (-(8 * ↑n))) / 2 ^ 56) * ∑ i ∈ range 8, … ^ i / ↑i.factorial -/ exact r

theorem convert_bet {Y : ℕ → Draw → ℤ} {u U : ℝ} (p : BetW 512 .univ (L / 2 ^ 38) (Y · · / 2 ^ 38 - u) 0) (h0 : 0 < L) (h1 : L ≤ 7 * 2 ^ 35)
    (hu : u ≤ U) (u1 : u < 1) (h : 7 / 8 ≤ (1 - U) * exp ((U - 1 / 8) / (L / 2 ^ 38))) :
    BetW 512 .univ 1 (fun r d => convert (Y r d) L / 2 ^ 38) (-log (1 - u)) := by
  obtain ⟨k, k0, k1, t⟩ := tangent p.1 (by grw [h1]; norm_num) hu h
  --> k : ℝ;  k0 : 0 ≤ k;  k1 : k ≤ 1 - u
  --> t : ∀ m ≤ 1 / 8, 1 - m ≤ 1 - u - k + k * rexp ((u - m) / (↑L / 2 ^ 38))
  refine ⟨one_pos, p.2.weaken (u + k - 1) k k0 (fun r _ d x a b => ⟨?_, by nlinarith only [b, k0, k1]⟩) (by simp [exp_log, u1]; /-> ⊢ u - 1 + k ≤ u + k - 1 -/ linarith)⟩
  --> r : ℕ;  x✝ : r < 512;  d : Draw;  x : ℝ;  a : x ≤ -rexp (-(↑(Y r d) / 2 ^ 38 - u) / (↑L / 2 ^ 38))
  --> b : x ≤ 0  ⊢ u + k - 1 + k * x ≤ -rexp (-(↑(convert (Y r d) L) / 2 ^ 38) / 1)
  generalize Y r d = y at a
  --> y : ℤ;  a : x ≤ -rexp (-(↑y / 2 ^ 38 - u) / (↑L / 2 ^ 38))
  --> ⊢ u + k - 1 + k * x ≤ -rexp (-(↑(convert y L) / 2 ^ 38) / 1)
  obtain ⟨m, hm⟩ : ∃ m, min y (2 ^ 35) = m := ⟨_, rfl⟩
  obtain ⟨z, hz⟩ : ∃ z, (max (y - 2 ^ 35) 0 + 1023) / 1024 = z := ⟨_, rfl⟩
  have ⟨m1, z0, y1⟩ : m ≤ 2 ^ 35 ∧ 0 ≤ z ∧ y ≤ m + 1024 * z := by omega
  rify at m1 y1
  --> m1 : ↑m ≤ 2 ^ 35;  y1 : ↑y ≤ ↑m + 1024 * ↑z
  have s := (psi_spec (L := 2 ^ 38) (u := m) (by omega) le_rfl le_rfl (by push_cast; linarith)).1
  --> s : -1 + 2 ^ 38 / ↑(2 ^ 38) * (↑m / 2 ^ 38) ≤ -rexp (-(↑(psi m (2 ^ 38)) / 2 ^ 38) / (↑(2 ^ 38) / 2 ^ 38))
  have s : exp (-(psi m (2 ^ 38) / 2 ^ 38)) ≤ 1 - m / 2 ^ 38 := by norm_num at s ⊢; /-> s : ↑m / 274877906944 + rexp (-(↑(psi m 274877906944) / 274877906944)) ≤ 1  ⊢ rexp (-(↑(psi m 274877906944) / 274877906944)) ≤ 1 - ↑m / 274877906944 -/ linarith only [s]
  have e : exp (-(2 ^ 10 * z / L)) ≤ 1 := by simp; /-> ⊢ 0 ≤ 2 ^ 10 * ↑z / ↑L -/ positivity
  grw [a, y1, convert, hm, hz, Int.cast_add, Int.cast_mul, ← div_le_succ _ h0.le]
  --> ⊢ u + k - 1 + k * -rexp (-((↑m + 1024 * ↑z) / 2 ^ 38 - u) / (↑L / 2 ^ 38)) ≤ -rexp (-((↑(psi m (2 ^ 38)) + ↑z * (↑(2 ^ 48) / ↑L)) / 2 ^ 38) / 1)
  rw [show _ / 1 = -(psi m (2 ^ 38) / 2 ^ 38 : ℝ) + -(2 ^ 10 * z / L) by push_cast; /-> ⊢ -((↑(psi m 274877906944) + ↑z * (281474976710656 / ↑L)) / 2 ^ 38) / 1 = -(↑(psi m 274877906944) / 2 ^ 38) + -(2 ^ 10 * ↑z / ↑L) -/ ring,
    show _ / (L / 2 ^ 38 : ℝ) = (u - m / 2 ^ 38) / (L / 2 ^ 38) + -(2 ^ 10 * z / L) by field]
  --> ⊢ u + k - 1 + k * -rexp ((u - ↑m / 2 ^ 38) / (↑L / 2 ^ 38) + -(2 ^ 10 * ↑z / ↑L)) ≤ -rexp (-(↑(psi m (2 ^ 38)) / 2 ^ 38) + -(2 ^ 10 * ↑z / ↑L))
  grw [exp_add, exp_add, s, t _ (by linarith)]
  --> ⊢ u + k - 1 + k * -(rexp ((u - ↑m / 2 ^ 38) / (↑L / 2 ^ 38)) * rexp (-(2 ^ 10 * ↑z / ↑L))) ≤ -((1 - u - k + k * rexp ((u - ↑m / 2 ^ 38) / (↑L / 2 ^ 38))) * rexp (-(2 ^ 10 * ↑z / ↑L)))
  nlinarith only [e, k1]

theorem le_tadd (v w : ℤ) : tagged v + tagged w ≤ tagged (tadd v w) := by unfold tagged tadd coarse; omega

theorem le_tag (a b : ℤ) : 2 ^ 20 * a + b ≤ tagged (tag a b) := by unfold tagged tag; /-> ⊢ 2 ^ 20 * a + b ≤ if max (-2 ^ 60) (if a = 0 then 2 * b else 2 * (a + b / 2 ^ 20) + 3) % 2 = 0 then max (-2 ^ 60) (if a = 0 then 2 * b else 2 * (a + b / 2 ^ 20) + 3) / 2 else 2 ^ 20 * (max (-2 ^ 60) (if a = 0 then 2 * b else 2 * (a + b / 2 ^ 20) + 3) / 2) -/ omega

theorem scale_ge {M t k : ℤ} (h : μ ≤ unit M / 2 ^ 58 * ex t) (e : t ≤ k) : 2 ^ 58 * μ / ex k ≤ (scale M (t - k) + 3 : ℤ) := by
  have := neg_le_of_abs_le (scale_err M (sub_nonpos.2 e))
  --> this : -3 ≤ ↑(scale M (t - k)) - ↑(unit M) * ex (t - k)
  rw [ex_sub] at this
  --> this : -3 ≤ ↑(scale M (t - k)) - ↑(unit M) * (ex t / ex k)
  grw [h]; push_cast; /-> ⊢ 2 ^ 58 * (↑(unit M) / 2 ^ 58 * ex t) / ex k ≤ ↑(scale M (t - k)) + 3 -/ linear_combination this

structure ReqOk (req : ℤ) (u : ℝ) : Prop where
  kind : reqKind req ≠ 0
  le : u ≤ ex (reqBound req)
  half : reqKind req ≠ 1 → reqBound req ≤ -32

variable {req : ℤ} {u : ℝ}

theorem ReqOk.le_half (h : ReqOk req u) (k : reqKind req ≠ 1) : u ≤ 15 / 16 := by
  grw [h.le, h.half k, ex_le (q := 15 / 16) (by decide +kernel)]; /-> ⊢ ↑(15 / 16) ≤ 15 / 16 -/ norm_num

theorem ReqOk.le_giveUp (h : ReqOk req u) : stake req u ≤ (giveUp req / 2 ^ 15 : ℤ) / 2 ^ 24 := by
  have : stake req u ≤ ex (max (reqBound req) 512) := by
    rw [stake, if_neg h.kind]; split
    --> h✝ : reqKind req = 1  ⊢ u ≤ ex (max (reqBound req) 512)
    · grw [h.le, ← le_max_left]
    --> h✝ : ¬reqKind req = 1  ⊢ -log (1 - u) ≤ ex (max (reqBound req) 512)
    · grw [← le_max_right, h.le_half ‹_›, show (1 - 15 / 16 : ℝ) = 2⁻¹ ^ 4 by norm_num, log_pow, ← one_sub_inv_le_log_of_pos] <;>
        norm_num [ex]
  grw [this, Job.giveUp]
  --> ⊢ ex (max (reqBound req) 512) ≤ ↑(square (if reqBound req ≤ 512 then 1482912 else 2 ^ 52) / 2 ^ 15) / 2 ^ 24
  split
  --> h✝ : reqBound req ≤ 512  ⊢ ex (max (reqBound req) 512) ≤ ↑(square 1482912 / 2 ^ 15) / 2 ^ 24
  · norm_num [max_eq_right ‹_›, square, ex]
  --> h✝ : ¬reqBound req ≤ 512  ⊢ ex (max (reqBound req) 512) ≤ ↑(square (2 ^ 52) / 2 ^ 15) / 2 ^ 24
  · grw [reqBound, bits_lt]; /-> ⊢ ex (max (2 ^ 15 - 2 ^ 14) 512) ≤ ↑(square (2 ^ 52) / 2 ^ 15) / 2 ^ 24 -/ norm_num [ex, square]

theorem ReqOk.giveUp {A : Set ℕ} (h : ReqOk req u) : BetW 512 A 1 (fun _ _ => tagged (giveUp req) / 2 ^ 38) (stake req u) :=
  (Bet.const fun _ => h.le_giveUp.trans (by unfold Job.giveUp; split <;> norm_num [tagged, square])).toW

theorem ReqOk.settle {M t want : ℤ} (h : ReqOk req u) (hT : Sampler T ((u - μ) / ex tE)) (hM : μ ≤ unit M / 2 ^ 58 * ex t) :
    BetW 512 .univ 1 (fun r d => tagged (settle req M t tE want (walks T tE r d) r) / 2 ^ 38) (stake req u) := by
  have e1 {l : ℤ} (h : l ≤ -6) : ex l ≤ 0.984 := by grw [h, ex_le (q := 0.984) (by decide +kernel)]; /-> ⊢ ↑0.984 ≤ 0.984 -/ norm_num
  have f := scale_ge (k := 5120) hM
  --> f : t ≤ 5120 → 2 ^ 58 * μ / ex 5120 ≤ ↑(scale M (t - 5120) + 3)
  have g := scale_ge (k := 10240) hM
  --> g : t ≤ 10240 → 2 ^ 58 * μ / ex 10240 ≤ ↑(scale M (t - 10240) + 3)
  rw [show ex 5120 = _ from ex_bits 20] at f
  --> f : t ≤ 5120 → 2 ^ 58 * μ / 2 ^ 20 ≤ ↑(scale M (t - 5120) + 3)
  rw [show ex 10240 = _ from ex_bits 40] at g
  --> g : t ≤ 10240 → 2 ^ 58 * μ / 2 ^ 40 ≤ ↑(scale M (t - 10240) + 3)
  have s {r : ℕ} (h : r < 512) (d l L) := (@skip_eq T tE l L r d).resolve_right (by omega)
  --> s : ∀ {r : ℕ}, r < 512 → ∀ (d : Draw) (l L : ℤ), skip (walks T tE (↑r) d) (↑r) l L = walks T tE (↑r) d l L
  unfold Job.settle
  extract_lets +onlyGivenNames v l
  --> v l : ℤ  ⊢ (long)
  split
  --> h✝ : 5632 ≤ max want (tE + ZC.sel (reqKind req = 1) 6 512) ∨ ZC.sel (reqKind req = 1) 10240 5120 < t
  --> ⊢ BetW 512 Set.univ 1 (fun r d => ↑(tagged (have L := betScale (-reqBound req); Job.giveUp req)) / 2 ^ 38) (stake req u)
  · exact h.giveUp
  --> h✝ : ¬(5632 ≤ max want (tE + ZC.sel (reqKind req = 1) 6 512) ∨ ZC.sel (reqKind req = 1) 10240 5120 < t)
  --> ⊢ BetW 512 Set.univ 1 (fun r d => ↑(tagged (have L := betScale (-reqBound req); if reqKind req = 1 then tag (ZC.sel (t ≤ 5120) 0 v) (ZC.sel (t ≤ 5120) v 0 + skip (walks T tE (↑r) d) (↑r) l (2 ^ 38)) else if v ≤ 2 ^ 31 ∧ l < 0 then 2 * psi (min (v + skip (walks T tE (↑r) d) (↑r) l 0) (2 ^ 38)) (2 ^ 38) else 2 * convert (v + walks T tE (↑r) d (max want (tE + gap (-reqBound req))) L) L)) / 2 ^ 38) (stake req u)
  rename_i n
  --> n : ¬(5632 ≤ max want (tE + ZC.sel (reqKind req = 1) 6 512) ∨ ZC.sel (reqKind req = 1) 10240 5120 < t)
  clear_value (hl : l = _) (hv : v = _)
  --> hl : l = max want (tE + 6);  hv : v = scale M (t - ZC.sel (t ≤ 5120) 5120 10240) + 3
  simp only [ZC.sel, stake, h.kind, if_false] at hv n ⊢
  --> n : ¬(5632 ≤ max want (tE + if reqKind req = 1 then 6 else 512) ∨ (if reqKind req = 1 then 10240 else 5120) < t)
  --> hv : v = scale M (t - if t ≤ 5120 then 5120 else 10240) + 3
  --> ⊢ BetW 512 Set.univ 1 (fun r d => ↑(tagged (if reqKind req = 1 then tag (if t ≤ 5120 then 0 else v) ((if t ≤ 5120 then v else 0) + …) else if v ≤ 2 ^ 31 ∧ l < 0 then … else 2 * convert (v + walks T tE (↑r) d … (betScale (-reqBound req))) (betScale (-reqBound req)))) / 2 ^ 38) (if reqKind req = 1 then u else -log (1 - u))
  by_cases k : reqKind req = 1 <;> simp only [k, if_true, if_false] at n ⊢
  --> k : reqKind req = 1;  n : ¬(5632 ≤ max want (tE + 6) ∨ 10240 < t)
  --> ⊢ BetW 512 Set.univ 1 (fun r d => ↑(tagged (tag (if t ≤ 5120 then 0 else v) …)) / 2 ^ 38) u
  · have := hT.bet (l := l) (L := 2 ^ 38) (by omega) (by omega) (by grw [e1 (by omega)]; /-> ⊢ 0.984 ≤ ↑(2 ^ 38) / 2 ^ 38 - 1 / 128 -/ norm_num)
    --> this : BetW 512 Set.univ (↑(2 ^ 38) / 2 ^ 38) (fun r d => ↑(walks T tE (↑r) d l (2 ^ 38)) / 2 ^ 38) (u - μ)
    rw [show (_ / _ : ℝ) = 1 by norm_num] at this
    --> this : BetW 512 Set.univ 1 (fun r d => ↑(walks T tE (↑r) d l (2 ^ 38)) / 2 ^ 38) (u - μ)
    refine this.mono fun r m d => ?_
    --> r : ℕ;  m : r < 512;  d : Draw  ⊢ ↑(walks T tE (↑r) d l (2 ^ 38)) / 2 ^ 38 - (u - μ) ≤ … - u
    grw [← le_tag, s m]
    --> ⊢ … ≤ ↑((2 ^ 20 * if t ≤ 5120 then 0 else v) + ((if t ≤ 5120 then v else 0) + walks T tE (↑r) d l (2 ^ 38))) / 2 ^ 38 - u
    split_ifs at hv ⊢ <;> simp only [hv, push_cast] at f g ⊢
    --> h✝ : t ≤ 5120;  hv : v = scale M (t - 5120) + 3
    --> f : t ≤ 5120 → 2 ^ 58 * μ / 2 ^ 20 ≤ ↑(scale M (t - 5120)) + 3
    --> g : t ≤ 10240 → 2 ^ 58 * μ / 2 ^ 40 ≤ ↑(scale M (t - 10240)) + 3
    --> ⊢ … ≤ (2 ^ 20 * 0 + (↑(scale M (t - 5120)) + 3 + ↑(walks T tE (↑r) d l (2 ^ 38)))) / 2 ^ 38 - u
    · linarith [f ‹_›]
    --> h✝ : ¬t ≤ 5120;  hv : v = scale M (t - 10240) + 3
    --> f : t ≤ 5120 → 2 ^ 58 * μ / 2 ^ 20 ≤ ↑(scale M (t - 5120)) + 3
    --> g : t ≤ 10240 → 2 ^ 58 * μ / 2 ^ 40 ≤ ↑(scale M (t - 10240)) + 3
    --> ⊢ … ≤ (2 ^ 20 * (↑(scale M (t - 10240)) + 3) + (0 + ↑(walks T tE (↑r) d l (2 ^ 38)))) / 2 ^ 38 - u
    · linarith [g (by omega)]
  --> k : ¬reqKind req = 1;  n : ¬(5632 ≤ max want (tE + 512) ∨ 5120 < t)
  --> ⊢ BetW 512 Set.univ 1 (fun r d => ↑(tagged (if v ≤ 2 ^ 31 ∧ l < 0 then … else …)) / 2 ^ 38) (-log (1 - u))
  rw [if_pos (by omega)] at hv
  --> hv : v = scale M (t - 5120) + 3
  replace f := hv ▸ f (by omega)
  --> f : 2 ^ 58 * μ / 2 ^ 20 ≤ ↑v
  have u1 := h.le_half k
  --> u1 : u ≤ 15 / 16
  split_ifs with c <;> simp only [show ∀ a, tagged (2 * a) = a by simp [tagged]]
  --> c : v ≤ 2 ^ 31 ∧ l < 0  ⊢ BetW 512 Set.univ 1 (fun r d => ↑(psi … (2 ^ 38)) / 2 ^ 38) (-log (1 - u))
  · refine ⟨one_pos, (hT.once (l := l) (by omega)).weaken (v / 2 ^ 38 - 1) 1 zero_le_one (fun r m d x a b => ?_) ?_⟩
    --> r : ℕ;  m : r < 512;  d : Draw;  x : ℝ;  a : x ≤ ↑(walks T tE (↑r) d l 0) / 2 ^ 38
    --> b : x ≤ ex (tE - l)
    --> ⊢ ↑v / 2 ^ 38 - 1 + 1 * x ≤ -rexp (-(… / 2 ^ 38) / 1) ∧ ↑v / 2 ^ 38 - 1 + 1 * x ≤ 0
    · grw [e1 (by omega)] at b
      --> b : x ≤ 0.984
      rify at c
      --> c : ↑v ≤ 2 ^ 31 ∧ ↑l < 0
      convert psi_spec (L := 2 ^ 38) (u := min (v + walks T tE r d l 0) (2 ^ 38)) (x := v / 2 ^ 38 + x) (by omega) le_rfl
        (by push_cast; clear * - a b c; grind) (by push_cast; linarith [c.1]) using 2 <;> norm_num [s m] <;> ring
    --> ⊢ -rexp (- -log (1 - u) / 1) ≤ ↑v / 2 ^ 38 - 1 + 1 * (u - μ)
    · rw [neg_neg, div_one, exp_log] <;> linarith
  --> c : ¬(v ≤ 2 ^ 31 ∧ l < 0)
  --> ⊢ BetW 512 Set.univ 1 (fun r d => ↑(convert … (betScale (-reqBound req))) / 2 ^ 38) (-log (1 - u))
  obtain ⟨a, b, U, p, q⟩ := betScale_spec (le_neg.1 (h.half k))
  --> a : 0 ≤ gap (-reqBound req) ∧ gap (-reqBound req) ≤ 512 ∧ 2 ^ 31 ≤ betScale (-reqBound req)
  --> b : ex (-gap (-reqBound req)) ≤ ↑(betScale (-reqBound req)) / 2 ^ 38 - 1 / 128;  U : ℝ
  --> p : ex (- -reqBound req) ≤ U
  --> q : 7 / 8 ≤ (1 - U) * rexp ((U - 1 / 8) / (↑(betScale (-reqBound req)) / 2 ^ 38))
  have : betScale (-reqBound req) ≤ _ := min_le_right ..
  --> this : betScale (-reqBound req) ≤ 7 * 2 ^ 35
  refine convert_bet ((hT.bet (l := max want (tE + gap (-reqBound req))) (by omega) (by omega) ((ex_mono (by omega)).trans b)).mono
    fun _ _ _ => ?_) (by omega) this (h.le.trans (by simpa using p)) (by linarith) q
  --> x✝² : ℕ;  x✝¹ : x✝² < 512;  x✝ : Draw
  --> ⊢ ↑(walks T tE (↑x✝²) x✝ … (betScale (-reqBound req))) / 2 ^ 38 - (u - μ) ≤ ↑(v + walks T tE (↑x✝²) x✝ (max want (tE + gap (-reqBound req))) (betScale (-reqBound req))) / 2 ^ 38 - u - 0
  push_cast; /-> ⊢ … ≤ (↑v + ↑(walks T tE (↑x✝²) x✝ … (betScale (-reqBound req)))) / 2 ^ 38 - u - 0 -/ linarith

theorem le_chunk (one : ℕ → ℕ → ℕ → ℤ) (c r n : ℕ) : ∑ k ∈ range (n + 1), tagged (one c k (r / 512 ^ k % 512)) ≤ tagged (chunk one c r n) := by
  induction n with
  --> ⊢ ∑ k ∈ range (0 + 1), tagged (one c k (r / 512 ^ k % 512)) ≤ tagged (chunk one c r 0)
  | zero => simp [chunk]
  --> ih : ∑ k ∈ range (n + 1), tagged (one c k (r / 512 ^ k % 512)) ≤ tagged (chunk one c r n)
  --> ⊢ ∑ k ∈ range (n + 1 + 1), tagged (one c k (r / 512 ^ k % 512)) ≤ tagged (chunk one c r (n + 1))
  | succ n ih => grw [sum_range_succ, ih, le_tadd, chunk]

theorem _root_.Prob.BetW.part {n j : ℕ} {F : ℕ → Draw → ℝ} (h : BetW n .univ 1 F u) : BetW n {j} 1 (fun r d => F r (part d j)) u :=
  have ⟨a, b, m, p, q⟩ := h
  ⟨a, b, m, fun r e => (p r e).part rfl, q⟩

theorem total_bet {n : ℕ} {pay : Draw → ℕ → ℕ → ℤ → ℤ} {V : ℕ → ℝ}
    (h : ∀ i < n, ∀ j, BetW 512 {j} 1 (fun r d => tagged (pay d i j r) / 2 ^ 38) (V i)) :
    Bet .univ 1 (fun d => total n (pay d) d / 2 ^ 24) (∑ i ∈ range n, V i) := by
  have (c : ℕ) : Bet (.Ico (0 + 8 * c) (0 + 8 * c + 8)) 1
      (fun d => tagged (chunk (fun c k r => if 7 * c + k < n then pay d (7 * c + k) (8 * c + k) r else 0)
        c (randint d (8 * c + 7) (512 ^ 7)) 6) / 2 ^ 38)
      (∑ k ∈ range 7, if 7 * c + k < n then V (7 * c + k) else 0) := by
    refine BetW.bet ?_
    --> ⊢ BetW (512 ^ 7) (Set.Ico (0 + 8 * c) (0 + 8 * c + 8) \ {8 * c + 7}) 1 (fun r d => ↑(tagged (chunk … c r 6)) / 2 ^ 38) …
    refine (BetW.sum_digits (8 * c) 1
      (Y := fun k r d => tagged (if 7 * c + k < n then pay d (7 * c + k) (8 * c + k) r else 0) / 2 ^ 38)
      fun k _ => ?_).mono fun r _ d => sub_le_sub_right ?_ _
    --> k : ℕ;  x✝ : k < 7
    --> ⊢ BetW 512 (Set.Ico (8 * c + 1 * k) (8 * c + 1 * k + 1)) 1 (fun r d => ↑(tagged (if 7 * c + k < n then pay d (7 * c + k) (8 * c + k) ↑r else 0)) / 2 ^ 38) (if 7 * c + k < n then V (7 * c + k) else 0)
    · split
      --> h✝ : 7 * c + k < n
      --> ⊢ BetW 512 … 1 (fun r d => ↑(tagged (pay d (7 * c + k) (8 * c + k) ↑r)) / 2 ^ 38) (V (7 * c + k))
      · exact (h _ ‹_ < n› (8 * c + k)).slots
      --> h✝ : ¬7 * c + k < n
      --> ⊢ BetW 512 (Set.Ico (8 * c + 1 * k) (8 * c + 1 * k + 1)) 1 (fun r d => ↑(tagged 0) / 2 ^ 38) 0
      · exact (Bet.const (by simp [tagged])).toW
    --> r : ℕ;  x✝ : r < 512 ^ 7;  d : Draw
    --> ⊢ ∑ i ∈ range 7, ↑(tagged (if 7 * c + i < n then pay d (7 * c + i) (8 * c + i) ↑(r / 512 ^ i % 512) else 0)) / 2 ^ 38 ≤ …
    · grw [← le_chunk, ← sum_div, Int.cast_sum]
  refine (Bet.sum_block (n := (n + 6) / 7) 0 8 fun c _ => this c).mono fun d => sub_le_sub ?_ (le_of_eq ?_)
  --> d : Draw
  --> ⊢ ∑ i ∈ range ((n + 6) / 7), ↑(tagged (chunk (fun c k r => if 7 * c + k < n then pay d (7 * c + k) (8 * c + k) ↑r else 0) i (randint d (8 * i + 7) (512 ^ 7)) 6)) / 2 ^ 38 ≤ ↑(total n (pay d) d) / 2 ^ 24
  · have (s : Finset ℕ) (p : ℕ → ℤ) : ∑ c ∈ s, tagged (p c) = 2 ^ 40 * (∑ c ∈ s, if p c % 2 = 0 then p c / 2 ^ 41 else p c / 2 ^ 21) +
        ∑ c ∈ s, if p c % 2 = 0 then p c / 2 % 2 ^ 40 else p c / 2 % 2 ^ 20 * 2 ^ 20 := by
      rw [mul_sum, ← sum_add_distrib]; /-> ⊢ ∑ c ∈ s, tagged (p c) = ∑ x ∈ s, ((2 ^ 40 * if p x % 2 = 0 then p x / 2 ^ 41 else p x / 2 ^ 21) + if p x % 2 = 0 then p x / 2 % 2 ^ 40 else p x / 2 % 2 ^ 20 * 2 ^ 20) -/ exact sum_congr rfl fun _ _ => by unfold tagged; /-> x✝ : x✝¹ ∈ s  ⊢ (if p x✝¹ % 2 = 0 then p x✝¹ / 2 else 2 ^ 20 * (p x✝¹ / 2)) = (2 ^ 40 * if p x✝¹ % 2 = 0 then p x✝¹ / 2 ^ 41 else p x✝¹ / 2 ^ 21) + if p x✝¹ % 2 = 0 then p x✝¹ / 2 % 2 ^ 40 else p x✝¹ / 2 % 2 ^ 20 * 2 ^ 20 -/ omega
    have l (a b : ℤ) : ((2 ^ 40 * a + b : ℤ) : ℝ) / 2 ^ 38 ≤ (2 ^ 26 * max (-2 ^ 36) a + b / 2 ^ 14 + 1 : ℤ) / 2 ^ 24 := by
      field_simp; norm_cast; /-> ⊢ ↑(2 ^ 40) * a + b ≤ ↑(2 ^ 14) * (↑(2 ^ 26) * max (-↑(2 ^ 36)) a + b / ↑(2 ^ 14) + 1) -/ omega
    grw [← sum_div, ← Int.cast_sum, this, l]
    simp +contextual only [total, ZC.memo, ZC.seq, show ∀ m, ∀ c ∈ range m, min c m = c by grind, le_rfl]
  --> d : Draw
  --> ⊢ ∑ i ∈ range n, V i = ∑ i ∈ range ((n + 6) / 7), ∑ k ∈ range 7, if 7 * i + k < n then V (7 * i + k) else 0
  · simp only [add_comm (7 * _), ← sum_range_mul 7 _ fun i => if i < n then V i else 0]
    --> ⊢ ∑ i ∈ range n, V i = ∑ r ∈ range (7 * ((n + 6) / 7)), if r < n then V r else 0
    rw [← sum_filter]; congr 1; /-> ⊢ range n = {a ∈ range (7 * ((n + 6) / 7)) | a < n} -/ grind

end DP.Job

end
end

section -- Shape.Tape
/-! The requests of one shape. The items are laid along a tape, which is shared by similar shapes, and each request looks at one slot.
A slot has `2 ^ 22` ticks of `2 ^ 34` positions. Heavy items come first, with a slot each. The length of a light item is a bound on its probability. -/

set_option autoImplicit false

noncomputable section

namespace DP.Shape
open Circ Strand Finset ZC Chance

def climb (f : ℤ → ℤ) (t hi stride lo : ℤ) : ℤ := min (lo + stride * ∑ k ∈ range 7, sel (f (min (lo + (k + 1) * stride) hi) ≤ t) 1 0) hi

/-- The last `i` from `lo` to `hi` with `f i ≤ t`. -/
def seek (f : ℤ → ℤ) (t lo hi : ℤ) : ℤ :=
  let step := share fun stride pos : ℤ => climb f t hi stride pos
  (List.range 8).foldr (fun k pos => if hi - lo < 8 ^ k then lo else step (8 ^ k) pos) lo

/-- At least the sum, without adding up the offsets of the terms. -/
def bigSum (n : ℤ) (f : ℕ → ℤ) : ℤ :=
  let T := memo n.toNat fun i => f (min i n.toNat)
  let total := 2 ^ 26 * max (-2 ^ 36) (∑ i ∈ range n.toNat, T i / 2 ^ 26) + ∑ i ∈ range n.toNat, T i % 2 ^ 26
  total

/-! ### An *offer* is `2 ^ 12` times the log of a probability, plus the amount by which that exceeds the log of a bound. -/

def offer (boost w : ℤ) : ℤ :=
  let imp := clamp 32 4000 (2 * (w % 2 ^ 12) - 2 ^ 12 + boost)
  2 ^ 12 * (w / 2 ^ 12 + imp) + imp

/-- The weight of the shape is added later. -/
def request (id kind weight bound : ℤ) : ℤ := id + 2 ^ 30 * kind + 2 ^ 32 * (weight % 2 ^ 14) + 2 ^ 48 * ((bound + 2 ^ 14) % 2 ^ 15)

def weighted (scale r : ℤ) : ℤ := r + 2 ^ 32 * ((scale + 2 ^ 12) % 2 ^ 16)

/-- The low bits of the bound carry `imp`, for `heft`. -/
def certain (id w : ℤ) : ℤ :=
  request id 1 0 (min (32 * ((max (w / 2 ^ 12) 0 - w % 2 ^ 12) / 32 + 1) + (w % 2 ^ 12 + 64) / 128 % 32) (2 ^ 14 - 1))

def sampled (id w r : ℤ) : ℤ := if r < lin (w / 2 ^ 12) / 4 then request id 2 (-(w / 2 ^ 12)) (-(w % 2 ^ 12)) else 0

def rootTwo (h : ℕ) : ℕ := 2 ^ (h / 2) * (12 + 5 * (h % 2)) / 10

def heft (r : ℤ) : ℤ := sel (reqKind r = 1) (max (rootTwo (clamp 0 116 (reqBound r / 128 + reqBound r % 32)).toNat) 1) (reqKind r / 2)

def visit (n : ℤ) (read : ℤ → ℤ → ℤ) (job : ℤ → (ℕ → ℤ) → Draw → ℤ) (d : Draw) : ℤ :=
  let req := memo n.toNat fun i => if i < n then read i (randint d (i + 1) (2 ^ 56) % 2 ^ 56) else 0
  let W := ∑ i ∈ range n.toNat, heft (req i)
  if W = 0 then 0 else job (lg (min W (2 ^ 63))) req (part d 0)

/-! ### A *mark* has the number of heavy items so far, and the ticks of the light ones. -/

def extent (w : ℤ) : ℤ := sel (-8 < w / 2 ^ 12) (2 ^ 43) (up (w / 2 ^ 12) / 2 ^ 34 + 1)

def marks (N : ℤ) (offers : ℤ → ℤ) : ℕ → ℤ := memoRec (N + 1).toNat 0 (2 ^ 64 - 1) fun t m =>
  if m = 0 then 0 else min (t (m - 1)) (2 ^ 64 - 2 ^ 44) + extent (offers (m % 2 ^ 21 - 1))

structure Tape where
  (N nHeavy slots : ℤ)
  (offers start heavyId find : ℤ → ℤ)

/-- The guide has an entry for every `G` ticks. -/
def tape (N G : ℤ) (offers id : ℤ → ℤ) : Tape :=
  let mark := marks N offers
  let search := share fun tick lo hi : ℤ => seek (mark ·.toNat % 2 ^ 43) tick lo hi
  let H := mark N.toNat / 2 ^ 43
  let light := (mark N.toNat % 2 ^ 43 + (2 ^ 22 - 1)) / 2 ^ 22
  let ids := memo H.toNat fun g => id (seek (mark ·.toNat / 2 ^ 43) (g % 2 ^ 21) 0 N)
  let guide := memo (2 ^ 22 * light / G + 2).toNat fun k => search (G * min (k : ℤ) (2 ^ 36)) 0 N
  ⟨N, H, H + light, offers, (mark ·.toNat % 2 ^ 43), (ids ·.toNat), fun tick => search tick (guide (tick / G).toNat) (guide (tick / G + 1).toNat)⟩

def coin (id w r : ℤ) : ℤ := if up (w / 2 ^ 12) ≤ r then 0 else sampled id w r

def heavy (id w r : ℤ) : ℤ := if w < 0 then coin id w r else certain id w

variable [Ext]

/-- No item exceeds `2 ^ 128`. In distant cells the records are used too, since only they are sure to decay. -/
def bounds (E : Env) (style row : ℤ) : ℤ → ℤ :=
  let bound := Atom.bound E (bits style 0 24) (Atom.cacheSize style row)
  fun id => min (bound id) (if bits style 24 1 = 0 then 2 ^ 27 else item E id 0)

def Tape.read (T : Tape) (offers : ℤ → ℤ) (s g r : ℤ) : ℤ :=
  if g < T.nHeavy then heavy (T.heavyId g) (offers (T.heavyId g)) r else
  let tick := 2 ^ 22 * max (g - T.nHeavy) 0 + r / 2 ^ 34
  let m := T.find tick
  if T.N ≤ m then 0 else
  coin (idOf s m) (min (T.offers m) (offers (idOf s m))) (2 ^ 34 * ((tick - T.start m) % 2 ^ 24) + r % 2 ^ 34)

end DP.Shape

end
end

section -- Shape.Spec
/-! Going through the shapes. Points are in Prim's order, and *link* `i` is the squared distance from point `i + 1` to the nearest
earlier one. A *cell* has a shell for each link, and a *code* has the parent of each point and the offset from it. -/

set_option autoImplicit false

noncomputable section

namespace DP.Shape
open Circ Strand Finset ZC Chance
open Fock (V)

set_option synthInstance.maxSize 1000

def rest (radix : ℕ → ℤ) (code : ℤ) : ℕ → ℤ
  | 0 => code
  | i + 1 => rest radix code i / radix i

def digit (radix : ℕ → ℤ) (code : ℤ) (i : ℕ) : ℤ := rest radix code i % radix i

def volume (radix : ℕ → ℤ) : ℕ → ℤ
  | 0 => 1
  | i + 1 => volume radix i * radix i

def best (op : ℤ → ℤ → ℤ) (f : ℕ → ℤ) : ℕ → ℤ
  | 0 => f 0
  | n + 1 => op (best op f n) (f (n + 1))

def nth (f : ℕ → ℤ) (a : ℤ) : ℕ → ℤ
  | 0 => f 0
  | n + 1 => seq (f (n + 1), nth f a n) <| if a = n + 1 then f (n + 1) else nth f a n

def pointAt (x : ℕ → V) (a : ℤ) (n : ℕ) : V := (nth (x · |>.1) a n, nth (x · |>.2) a n)

/-! ### Canonical forms -/

/-- Four times the squared distance from point `b` to the points up to `i`, plus the nearest of them. -/
def reach (x : ℕ → V) (b i : ℕ) : ℤ := best min (fun a => 4 * sqd (x a) (x b) + a) i

def link (x : ℕ → V) (i : ℕ) : ℤ := reach x (i + 1) i / 4

def parent (x : ℕ → V) (i : ℕ) : ℤ := reach x (i + 1) i % 4

/-- A shape is represented by its image with the least key. -/
def key (x : ℕ → V) (k : ℕ) : ℤ :=
  if k < 4 then link x k else if k = 4 then sqd (x 0) (x 2) else
  if k % 2 = 1 then (x 0 - x ((k - 3) / 2)).1 else (x 0 - x ((k - 3) / 2)).2

def duel (x y : ℕ → V) (lose : ℤ) (ks : List ℕ) (tie : ℤ) : ℤ :=
  ks.foldr (fun k r => if key y k = key x k then r else if key y k < key x k then lose else 0) tie

def relabel (j p : ℤ) (x : ℕ → V) (a : ℕ) : V := pointAt x (permAt p (if a < j then a else 0)) 4

def reflect (g : ℤ) (r : V) : V :=
  let u := if g < 4 then r.1 else r.2
  let v := if g < 4 then r.2 else r.1
  (if g % 4 < 2 then u else -u, if g % 2 = 0 then v else -v)

/-- The order of the stabiliser if `x` has the least key, and otherwise more than 8. -/
def tally (j : ℤ) (x : ℕ → V) : ℤ := sumTo (nPerms j) fun p =>
  duel x (relabel j p x) 128 (.range 5) <| sumTo 8 fun g => duel x (reflect g ∘ relabel j p x) 16 (.range' 5 8) 1

def tallyOf (j : ℤ) (x : List V) : ℤ := tally j ((0 :: x).getD · 0)

def symmetry (j : ℤ) (x : ℕ → V) : ℤ := tallyOf j [x 1, x 2, x 3, x 4]

def points (parent : ℕ → ℤ) (vec : ℕ → V) : ℕ → ℕ → V
  | 0, _ => 0
  | i + 1, a => if a = i + 1 then pointAt (points parent vec i) (parent i) i + vec i else points parent vec i a

def exactEnv (j scale : ℤ) (x : ℕ → V) : Env := .of j scale fun a b => rowOf (x a - x b)

/-- Roughly the log of the total probability, if that is between 20 bits below `ref` and `ref`. -/
def mass (n ref : ℤ) (offers : ℤ → ℤ) : ℤ := lg (n + sumTo n fun i => up (offers i / 2 ^ 12 - ref) / 2 ^ 14) + ref - 42 * 256

variable [Ext]

/-! ### Shells. The last is infinite. The offsets in the others come from a list, or from a square. -/

def firstShell (j i : ℤ) : ℤ := 2 ^ 11 * (j - 2) + 2 ^ 9 * i
def nShells (j i : ℤ) : ℤ := shellData (firstShell j i + 511) 0 % 2 ^ 9 + 1
def shellOf (j cell : ℤ) (i : ℕ) : ℤ := firstShell j i + digit (nShells j ·) cell i

def low (h : ℤ) : ℤ := shellData h 0 % 2 ^ 32
def radius (h : ℤ) : ℤ := shellData h 1 % 2 ^ 16 + 1
def nNear (h : ℤ) : ℤ := shellData h 2 % 2 ^ 16
def nearStart (h : ℤ) : ℤ := shellData h 3 % 2 ^ 20

abbrev InShell (h n : ℤ) : Prop := low h ≤ min n (2 ^ 28) ∧ min n (2 ^ 28) < low (h + 1)

def nOffsets (h : ℤ) : ℤ := if nNear h = 0 then (2 * radius h) ^ 2 else nNear h

def offsetWord (h q : ℤ) : ℤ :=
  if nNear h = 0 then q % (2 * radius h) + 2 ^ 18 * (q / (2 * radius h) % 2 ^ 17) + (2 ^ 18 + 1) * (2 ^ 17 - radius h)
  else nearData (nearStart h + q) % 2 ^ 36

def offset (h q : ℤ) : V := (bits (offsetWord h q) 0 18 - 2 ^ 17, bits (offsetWord h q) 18 18 - 2 ^ 17)

/-! ### Digits 0–3 of a code are the offsets, and 4–7 the parents. -/

def nParents (j : ℤ) (i : ℕ) : ℤ := if i < 2 then 1 else if j ≤ i + 1 then 1 else i + 1

def radix (j cell : ℤ) (k : ℕ) : ℤ := if k < 4 then nOffsets (shellOf j cell k) else nParents j (k - 4)

def nCodes (j cell : ℤ) : ℤ := min (volume (radix j cell) 8) (2 ^ 61)
def logSize (j cell : ℤ) : ℤ := ∑ k ∈ range 8, lg (radix j cell k)

def parentOf (j cell code : ℤ) (i : ℕ) : ℤ := digit (radix j cell) code (i + 4)

def decode (j cell code : ℤ) : ℕ → V := points (parentOf j cell code) (fun i => offset (shellOf j cell i) (digit (radix j cell) code i)) 4

abbrev Linked (j : ℤ) (x : ℕ → V) (i : ℕ) (h a : ℤ) : Prop :=
  parent x i = a ∧ InShell h (link x i) ∧ (j ≤ i + 1 ∨ best max (fun k => link x k - reach x (i + 1) k / 4) (i - 1) ≤ 0)

def Tape.shape (T : Tape) (job : Batch → Draw → ℤ) (s style scale boost : ℤ) (x : ℕ → V) (d : Draw) : ℤ :=
  let early := if T.slots < par 210 then 1 else symmetry (secJ s) x
  if 8 < early then 0 else
  let E := exactEnv (secJ s) (scale - lg early) x
  seq (E, d) <|
  let bound := bounds E style (lg T.slots / 256)
  let offers := share fun item => offer boost (bound item)
  visit T.slots (T.read offers s) (fun logW req d =>
    let m := if T.slots < par 210 then symmetry (secJ s) x else early
    if 8 < m then 0 else seq (weighted (scale - lg m) 0) <| job ⟨s, logW, (x ·), T.slots.toNat, weighted (scale - lg m) ∘ req⟩ d) d

def withCode (j cell code : ℤ) (k : (ℕ → V) → ℤ) : ℤ :=
  let x := decode j cell code
  if nCodes j cell ≤ code then 0 else
  (List.range 4).foldr (fun i r => if Linked j x i (shellOf j cell i) (parentOf j cell code i) then r else 0) (k x)

/-- One code out of every `2 ^ z`. The extra term pays for rounding the probabilities. -/
def drawCodes (n z : ℤ) (f : ℤ → Draw → ℤ) (d : Draw) : ℤ :=
  let N := pow2 z.toNat
  let draws := (n + N - 1) / N
  seq (N, d) <| bigSum draws (fun k => f (min (N * k + if N = 1 then 0 else (randint d (2 * k) N : ℤ)) (2 ^ 63)) (part d (2 * k + 1))) + (draws / 2048 + 1)

/-! ### Cells -/

abbrev Live (j cell : ℤ) : Prop := ∑ i ∈ range 4, fault (j ≤ i + 1 ∨ low (shellOf j cell 0) < low (shellOf j cell i + 1)) = 0

abbrev Small (j cell : ℤ) : Prop := ∑ i ∈ range 4, radius (shellOf j cell i) ≤ 2 ^ 15 ∧ logSize j cell ≤ 61 * 256

/-- 0: it has no canonical shapes. 1: its bound is paid. 2: it is sampled. -/
def status (j cell : ℤ) : ℤ := if Live j cell then if Small j cell then 2 else 1 else 0

def cellEnv (j scale cell : ℤ) : Env := .of j scale fun a b => best max (fun i => level (low (shellOf j cell (a + i)))) (b - a - 1)

/-- A bound on the whole cell, in units of `2 ^ -40`. -/
def debt (s cell : ℤ) : ℤ :=
  sumTo (nItems s % 2 ^ 21) fun i => up' (item (cellEnv (secJ s) (topScale s + logSize (secJ s) cell) cell) (idOf s i) 0 / 2 ^ 12) / 2 ^ 16 + 1

/-- Requests are cheaper in large jobs, so their probabilities are higher. -/
@[irreducible] def boostOf (s style : ℤ) : ℤ := 64 * bits style 49 4 + par (220 + s) % 2 ^ 12

def runCell (job : Batch → Draw → ℤ) (s cell : ℤ) (d : Draw) : ℤ :=
  let j := secJ s
  let N := nItems s % 2 ^ 21
  let style := Atom.style s cell
  seq (style, cellEnv j (topScale s) cell) <|
  let bound := bounds (cellEnv j (topScale s) cell) style 31
  let items := memo N.toNat fun i => bound (idOf s (i % 2 ^ 21))
  let boost := boostOf s style
  let offers (i : ℤ) := offer boost (items i.toNat)
  let guess := topScale s - 1024 * bits style 53 5
  let shift := if 1024 < guess then 0 else clamp 0 61 (min (logSize j cell + 255) (-mass N (guess + 2048) offers - N / 8192 - 16) / 256)
  seq (shift, boost, par 210, (List.range 4).map fun i => (low (shellOf j cell i), low (shellOf j cell i + 1), radix j cell i, nParents j i)) <|
  let T := tape N (clamp (2 ^ 12) (2 ^ 24) (2 ^ 22 * par 215 / (nCodes j cell / pow2 shift.toNat))) (offers · + 2 ^ 20 * shift) (idOf s)
  let z := if T.nHeavy = 0 ∧ T.slots ≤ 1 then shift else 0
  drawCodes (nCodes j cell) z (fun code d => withCode j cell code (T.shape job s style (topScale s + 256 * z) boost · d)) d

def payCell (job : Batch → Draw → ℤ) (s cell : ℤ) (d : Draw) : ℤ :=
  if status (secJ s) cell = 0 then 0 else if status (secJ s) cell = 1 then debt s cell / 2 ^ 16 + 1 else runCell job s cell d

/-- The payment for a sector. The cells run in parallel, the heaviest first. -/
def run (job : Batch → Draw → ℤ) (s : ℤ) (d : Draw) : ℤ :=
  bigSum (volume (nShells (secJ s) ·) 4) fun cell => payCell job s cell (part d cell)

/-! ### Checks -/

abbrev Allowed (i h : ℤ) (r : V) : Prop := InShell h (sqd r 0) ∧ (i ≠ 0 ∨ 0 ≤ r.2 ∧ r.2 ≤ r.1)

@[irreducible] def rank (i h : ℤ) (r : V) : ℤ := (nearData (2 ^ 16 * (1 + min i 1) + r.1 % 256 + 256 * (r.2 % 256)) % 2 ^ 20 - nearStart h) % 2 ^ 20

abbrev Listed (i h : ℤ) (r : V) : Prop :=
  When (Allowed i h r) (rank i h r < nNear h ∧ (offset h (rank i h r)).1 = r.1 ∧ (offset h (rank i h r)).2 = r.2)

abbrev ShellOk (j i h : ℤ) : Prop := (low h < low (h + 1) ∧ (i + 1 < j ∧ 1 ≤ low h ∨ j ≤ i + 1 ∧ low (h + 1) ≤ 1)) ∧
  (low (h + 1) ≤ min (radius h ^ 2) (2 ^ 28) ∨ 40000 ≤ radius h ∧ nNear h = 0) ∧
  When (nNear h ≠ 0) ((All (nNear h) fun q => rank i h (offset h q) = q) ∧
    All (2 * radius h) fun a => All (2 * radius h) fun b => Listed i h (a - radius h, b - radius h))

abbrev ShellsOk (j i : ℤ) : Prop := (low (firstShell j i) ≤ sel (i + 1 < j) 1 0 ∧ sel (i + 1 < j) (2 ^ 28) 0 < low (firstShell j i + nShells j i)) ∧
  All (nShells j i) fun d => ShellOk j i (firstShell j i + d)

abbrev CellOk (s cell : ℤ) : Prop := When (status (secJ s) cell = 1) (debt s cell < 2 ^ 40) ∧ Atom.Suits (secJ s) (bits (Atom.style s cell) 0 24)

noncomputable def sectorFaults (s : ℤ) : ℤ := fault <| SectorOk s (secJ s) ∧ All 4 (ShellsOk (secJ s)) ∧
  All (volume (nShells (secJ s) ·) 4) (CellOk s)

def faults (_ : ℕ) : ℕ :=
  if typeFaults nRules = 0 ∧ All nFacts (factFaults · = 0) ∧ Atom.tableFaults Atom.nKinds = 0 ∧
    All Atom.nBooks (fun i => Atom.bookFaults (Atom.bookAt i) = 0) ∧ All 5 fun a => All 2 fun b => sectorFaults (2 * a + b) = 0 then 0 else 1

end DP.Shape

end
end

section -- Shape.Defs
/-! What is assumed about the job. -/

set_option autoImplicit false

noncomputable section

namespace DP.Shape
open Circ Finset Chance Prob
open Fock (V)

variable [Ext]

structure Ok : Prop where
  near : Kern.NearOK Ext.near
  out : faults 0 = 0

variable [Known]

def reqVal (s : ℤ) (x : Fin 5 → V) (r : ℤ) : ℝ := ex (reqWeight r) * itemVal s (reqTop r) (reqPerm r) x

structure Valid (s : ℤ) (x : Fin 5 → V) (r : ℤ) : Prop where
  top : InSec s (reqTop r)
  perm : reqPerm r < nPerms (secJ s)
  le : |reqVal s x r| ≤ ex (reqBound r)
  half : reqKind r ≠ 1 → reqBound r ≤ -32

def JobOk (job : Batch → Draw → ℤ) (s : ℤ) : Prop :=
  ∀ logW x n req, Fixed (secJ s) x → (∀ i < n, reqKind (req i) ≠ 0 → Valid s x (req i)) →
    Bet .univ 1 (job ⟨s, logW, x, n, req⟩ · / 2 ^ 24) (∑ i ∈ range n, stake (req i) (reqVal s x (req i)))

end DP.Shape

end
end

section -- Job.Request
/-! One request is a bet. -/

set_option autoImplicit false

noncomputable section

namespace DP.Job
open Alg Finset Circ Chance Prob
open Fock (V)
open Eng (leafHdr leafVal walkErr)

/-- Not `rfl`: the kernel would check that by unfolding `f`. -/
theorem share_eq {α : Type} (f : α) : ZC.share f = f := (rfl)

theorem seq_eq {α : Type} (x : α) (y : ℤ) : ZC.seq x y = y := (rfl)

/-- The leaf has value `x`, approximant `y`, and `n` vertices. -/
def Leaf.Ok (l : Leaf) (x y : D) (ρ : ℤ) (n : ℕ) : Prop :=
  (leafHdr l.head).Ok ∧ Apx (leafVal l.value l.head) y (leafHdr l.head).V ρ 0 ∧
    Unb .univ (l.walk (l.site l.toWords)) (x - y) (leafHdr l.head).E ρ (walkErr n)

variable {leaf : ℕ → Leaf} {x y : ℕ → D} {size : ℕ → ℕ} {ρ : ℤ} {n : ℕ}

theorem _root_.DP.Apx.b_le {v : Dual ℤ} {x : D} {t : ℤ} {n : ℝ} (h : Apx v x t ρ n) (k : ℤ) (h0 : 0 ≤ n) (h1 : n ≤ 2 ^ 50)
    (hk : 257 / 256 * n ≤ k) : x.b ≤ unit (v.b + k) / 2 ^ 58 * ex (t + ρ) := by
  have a : x.b ≤ 2 ^ 58 / 2 ^ 58 * ex (t + ρ) := by grw [le_abs_self x.b, abs_b_le, h.1, ex_add]; /-> ⊢ ex t * ex ρ ≤ 2 ^ 58 / 2 ^ 58 * (ex t * ex ρ) -/ simp
  have b := neg_le_of_abs_le (@abs_b_le ρ (val t ρ v - x))
  --> b : -(nrm ρ ((val t ρ) v - x) * ex ρ) ≤ ((val t ρ) v - x).b
  grw [h.2, eps_le h0 h1, hk, Dual.sub_b, val_apply_b] at b
  --> b : -(↑k / 2 ^ 58 * ex t * ex ρ) ≤ ↑v.b / 2 ^ 58 * (ex t * ex ρ) - x.b
  grw [unit, clamp, ← le_max_right, min_def]
  --> ⊢ x.b ≤ ↑(if 2 ^ 58 ≤ v.b + k then 2 ^ 58 else v.b + k) / 2 ^ 58 * ex (t + ρ)
  split
  --> h✝ : 2 ^ 58 ≤ v.b + k  ⊢ x.b ≤ ↑(2 ^ 58) / 2 ^ 58 * ex (t + ρ)
  · rwa [Int.cast_pow, Int.cast_ofNat]
  --> h✝ : ¬2 ^ 58 ≤ v.b + k  ⊢ x.b ≤ ↑(v.b + k) / 2 ^ 58 * ex (t + ρ)
  · rw [ex_add, Int.cast_add]; /-> ⊢ x.b ≤ (↑v.b + ↑k) / 2 ^ 58 * (ex t * ex ρ) -/ linarith

theorem multiply_eq (ok : ∀ i < n, (leaf i).head ≠ 2 ^ 54 → (leaf i).Ok (x i) (y i) ρ (size i)) {c : D} {t : ℤ} {m : ℝ}
    (fuel i : ℕ) (h : i ≤ n ∧ n ≤ i + fuel) (v : Dual ℤ) (V E : ℤ) :
    let P (i v V E) := V = ∑ k ∈ range i, (leafHdr (leaf k).head).V ∧ (∀ k < i, (leaf k).head ≠ 2 ^ 54) ∧
      Apx v (c * ∏ k ∈ range i, y k) (t + V) ρ (m + 6 * i) ∧ prodErr (leafHdr <| leaf · |>.head) i ≤ ex E ∧ (i = 1 → E = (leafHdr (leaf 0).head).E)
    P i v V E → (∀ f k, multiply n leaf f k fuel i v V E = f) ∨
      ∃ v' V' E', P n v' V' E' ∧ ∀ f k, multiply n leaf f k fuel i v V E = k n v'.b V' E' := by
  intro P p
  --> P : ℕ → Dual ℤ → ℤ → ℤ → Prop;  p : P i v V E
  induction fuel generalizing i v V E with
  --> h : i ≤ n ∧ n ≤ i + 0
  --> ⊢ (∀ (f : ℤ) (k : ℕ → ℤ → ℤ → ℤ → ℤ), multiply (↑n) leaf f k 0 i v V E = f) ∨ ∃ v' V' E', P n v' V' E' ∧ ∀ (f : ℤ) (k : ℕ → ℤ → ℤ → ℤ → ℤ), multiply (↑n) leaf f k 0 i v V E = k n v'.b V' E'
  | zero => exact .inr ⟨v, V, E, (by omega : i = n) ▸ p, fun _ k => congrArg (k · _ _ _) (by omega)⟩
  | succ fuel ih =>
    --> ih : ∀ (i : ℕ), i ≤ n ∧ n ≤ i + fuel → ∀ (v : Dual ℤ) (V E : ℤ), P i v V E → (∀ (f : ℤ) (k : ℕ → ℤ → ℤ → ℤ → ℤ), multiply (↑n) leaf f k fuel i v V E = f) ∨ ∃ v' V' E', P n v' V' E' ∧ ∀ (f : ℤ) (k : ℕ → ℤ → ℤ → ℤ → ℤ), multiply (↑n) leaf f k fuel i v V E = k n v'.b V' E'
    --> h : i ≤ n ∧ n ≤ i + (fuel + 1)
    --> ⊢ (∀ (f : ℤ) (k : ℕ → ℤ → ℤ → ℤ → ℤ), multiply (↑n) leaf f k (fuel + 1) i v V E = f) ∨ ∃ v' V' E', P n v' V' E' ∧ ∀ (f : ℤ) (k : ℕ → ℤ → ℤ → ℤ → ℤ), multiply (↑n) leaf f k (fuel + 1) i v V E = k n v'.b V' E'
    simp only [multiply, ZC.seq]
    obtain rfl | l := h.1.eq_or_lt
    --> ok : ∀ i_1 < i, (leaf i_1).head ≠ 2 ^ 54 → (leaf i_1).Ok (x i_1) (y i_1) ρ (size i_1)
    --> ih : ∀ (i_1 : ℕ), i_1 ≤ i ∧ i ≤ i_1 + fuel → ∀ (v : Dual ℤ) (V E : ℤ), P i_1 v V E → (∀ (f : ℤ) (k : ℕ → ℤ → ℤ → ℤ → ℤ), multiply (↑i) leaf f k fuel i_1 v V E = f) ∨ ∃ v' V' E', P i v' V' E' ∧ ∀ (f : ℤ) (k : ℕ → ℤ → ℤ → ℤ → ℤ), multiply (↑i) leaf f k fuel i_1 v V E = k i v'.b V' E'
    --> h : i ≤ i ∧ i ≤ i + (fuel + 1)  ⊢ (long)
    · exact .inr ⟨v, V, E, p, by simp⟩
    --> l : i < n  ⊢ (long)
    by_cases e : (leaf i).head = 2 ^ 54
    --> e : (leaf i).head = 2 ^ 54  ⊢ (long)
    · simp [e, l.not_ge]
    --> e : ¬(leaf i).head = 2 ^ 54  ⊢ (long)
    simp only [Nat.cast_le, l.not_ge, e, if_false]
    obtain ⟨rfl, a, b, c, -⟩ := p
    --> a : ∀ k < i, (leaf k).head ≠ 2 ^ 54
    --> b : Apx v (c✝ * ∏ k ∈ range i, y k) (t + ∑ k ∈ range i, (leafHdr (leaf k).head).V) ρ (m + 6 * ↑i)
    --> c : prodErr (fun x => leafHdr (leaf x).head) i ≤ ex E  ⊢ (long)
    refine ih _ (by omega) _ _ _ ⟨(sum_range_succ ..).symm, Nat.forall_lt_succ_right.2 ⟨a, e⟩, ?_, ?_, by simp +contextual⟩
    --> ⊢ Apx (dmul v (leafVal (leaf i).value (leaf i).head)) (c✝ * ∏ k ∈ range (i + 1), y k) (t + (∑ k ∈ range i, (leafHdr (leaf k).head).V + (leafHdr (leaf i).head).V)) ρ (m + 6 * ↑(i + 1))
    · rw [prod_range_succ, ← mul_assoc, ← add_assoc]; /-> ⊢ Apx … ((c✝ * ∏ x ∈ range i, y x) * y i) (t + … + (leafHdr (leaf i).head).V) ρ (m + 6 * ↑(i + 1)) -/ exact (b.mul (ok i l e).2.1).mono (by push_cast; /-> ⊢ m + 6 * ↑i + 0 + 6 ≤ m + 6 * (↑i + 1) -/ linarith)
    --> ⊢ prodErr (fun x => leafHdr (leaf x).head) (i + 1) ≤ ex (if i = 0 then (leafHdr (leaf i).head).E else lgAdd (E + (leafHdr (leaf i).head).U) (∑ k ∈ range i, (leafHdr (leaf k).head).V + (leafHdr (leaf i).head).E))
    rw [prodErr_succ]; split
    --> h✝ : i = 0
    --> ⊢ prodErr (fun x => leafHdr (leaf x).head) i * ex (leafHdr (leaf i).head).U + ex (∑ i ∈ range i, (leafHdr (leaf i).head).V) * ex (leafHdr (leaf i).head).E ≤ ex (leafHdr (leaf i).head).E
    · subst i; simp [prodErr]
    --> h✝ : ¬i = 0
    --> ⊢ prodErr (fun x => leafHdr (leaf x).head) i * ex (leafHdr (leaf i).head).U + ex (∑ i ∈ range i, (leafHdr (leaf i).head).V) * ex (leafHdr (leaf i).head).E ≤ ex (lgAdd (E + (leafHdr (leaf i).head).U) (∑ i ∈ range i, (leafHdr (leaf i).head).V + (leafHdr (leaf i).head).E))
    · grw [← le_lgAdd, c, ex_add, ex_add]

theorem sample_unb {E t : ℤ} (ok : ∀ i < n, (leaf i).Ok (x i) (y i) ρ (size i)) (hn : n ≤ 3) (hs : ∑ i ∈ range n, size i ≤ 8)
    (h1 : ∀ i, 1 ≤ size i) (h : prodErr (leafHdr <| leaf · |>.head) n ≤ ex E)
    (one : n = 1 → E = (leafHdr (leaf 0).head).E) (ht : t = E + ZC.sel ((n : ℤ) = 1) 0 1) :
    Unb .univ (sample n leaf t) (∏ i ∈ range n, x i - ∏ i ∈ range n, y i) t ρ (17.6 * 2 ^ 27) := by
  unfold sample
  extract_lets H hat site l
  --> H : ℕ → Hdr;  hat : ℕ → Dual ℤ;  site : ℕ → ℤ × ℤ;  l : ℕ → ℤ
  --> ⊢ Unb Set.univ (fun d => have code := if ↑n = 1 then 1 else Eng.pickTerm (↑n) l (fun x => ↑x + 1) t (fun x => wZero) 3 (word d 100); ZC.seq (d, List.map (fun i => (site i, lin (l i - t) / 4)) [0, 1, 2]) (if code = 0 ∨ 3 < code then code else Eng.sampleTerm 768 (↑n) (code - 1) H (fun i => (leaf i).walk (site i)) (Eng.combine 768 (↑n) (code - 1) H hat) d)) … t ρ (17.6 * 2 ^ 27)
  let W (e : ℤ) := Eng.sampleTerm 768 n e H (fun i => (leaf i).walk (site i)) (Eng.combine 768 n e H hat)
  have el (e : ℕ) : l e = ∑ i ∈ range n, (H i).get (i - e) := by simp only [l, ZC.sel, ← sum_filter]; congr 1; clear * - hn; /-> ⊢ {a ∈ range 3 | ↑a < ↑n} = range n -/ grind
  have K (i) (m : i < n) : Eng.Kid 768 (H i) (hat i) ((leaf i).walk (site i)) (x i) (y i) 0 ρ (walkErr (size i)) := by
    have ⟨a, b, c⟩ := ok i m
    --> a : (leafHdr (leaf i).head).Ok
    --> b : Apx (leafVal (leaf i).value (leaf i).head) (y i) (leafHdr (leaf i).head).V ρ 0
    --> c : Unb Set.univ ((leaf i).walk ((leaf i).site (leaf i).toWords)) (x i - y i) (leafHdr (leaf i).head).E ρ (walkErr (size i))
    refine ⟨?_, by grw [walkErr, ← h1 i]; norm_num, by rwa [sub_zero], by simpa [site, m] using c⟩
    --> ⊢ if (H i).E = (H i).U then y i = 0 else ex (H i).V + ex (max (H i).E ((H i).V - 768)) ≤ ex (H i).U
    rwa [if_neg fun e => by grw [Hdr.Ok, ← le_max_left, e] at a; /-> a : ex (leafHdr (leaf i).head).V + ex (H i).U ≤ ex (leafHdr (leaf i).head).U;  e : (H i).E = (H i).U  ⊢ False -/ exact (ex_pos _).not_ge (nonpos_of_add_le_left a)]
  have u (e : ℕ) (m : e < (n : ℤ)) : Unb (.Iio 100) (W e) (Eng.tele x y n e) (l e) ρ (17.6 * 2 ^ 27) := by
    refine ((Eng.unb_sampleTerm K (by omega) m).mono (A := .Iio 100) ?_).congr (fun _ => rfl) rfl (by simp [el])
    --> ⊢ ∑ i ∈ range n, (walkErr (size i) + 12 + 6) + 2 ^ 27 ≤ 17.6 * 2 ^ 27
    simp only [walkErr, sum_add_distrib, ← mul_sum, ← Nat.cast_sum, sum_const, card_range]
    --> ⊢ (2 ^ 28 + 2 ^ 23) * ↑(∑ x ∈ range n, size x) + n • 12 + n • 6 + 2 ^ 27 ≤ 17.6 * 2 ^ 27
    grw [hs, hn]; /-> ⊢ (2 ^ 28 + 2 ^ 23) * ↑8 + 3 • 12 + 3 • 6 + 2 ^ 27 ≤ 17.6 * 2 ^ 27 -/ norm_num
  rw [← Eng.sum_tele]
  --> ⊢ Unb Set.univ … (∑ e ∈ range n, Eng.tele x y n ↑e) t ρ (17.6 * 2 ^ 27)
  by_cases z : (n : ℤ) = 1
  --> z : ↑n = 1
  · obtain rfl : n = 1 := by omega
    --> ⊢ Unb Set.univ (fun d => have code := if ↑1 = 1 then 1 else Eng.pickTerm (↑1) l (fun x => ↑x + 1) t (fun x => wZero) 3 (word d 100); ZC.seq … (if code = 0 ∨ 3 < code then code else Eng.sampleTerm 768 (↑1) (code - 1) H (fun i => (leaf i).walk (site i)) (Eng.combine 768 (↑1) (code - 1) H hat) d)) (∑ e ∈ range 1, Eng.tele x y 1 ↑e) t ρ (17.6 * 2 ^ 27)
    exact (u 0 one_pos).mono.congr (fun _ => by simp [W]) (by simp) (by simp [ht, el, one, H, Hdr.get])
  --> z : ¬↑n = 1
  simp only [if_neg z, seq_eq, ZC.sel] at ht ⊢
  --> ht : t = E + 1  ⊢ (long)
  refine (Eng.Ctx.Seg.pickTerm (c := ⟨fun w d => if w = 0 ∨ 3 < w then w else W (w - 1) d, .Iio 100, t, ρ, 17.6 * 2 ^ 27, by norm_num,
    fun _ _ => if_pos (by rw [Eng.valid]; omega)⟩) (code := (· + 1)) (by omega)
      fun e m => (u e m).congr (fun _ => (if_neg (by beta_reduce; omega)).trans (by simp [W])) rfl rfl).unb 100 ?_ (by simp [Set.subset_sdiff])
  --> ⊢ 2 ^ 56 * ((∑ e ∈ range (↑n).toNat, ex (l e)) / ex { act := fun w d => if w = 0 ∨ 3 < w then w else W (w - 1) d, A := Set.Iio 100, t := t, ρ := ρ, n := 17.6 * 2 ^ 27, big := ⋯, act_valid := ⋯ }.t) + 3 ≤ 2 ^ 56
  simp only [el, Int.toNat_natCast]
  --> ⊢ 2 ^ 56 * ((∑ x ∈ range n, ex (∑ i ∈ range n, (H i).get (↑i - ↑x))) / ex t) + 3 ≤ 2 ^ 56
  grw [← prodErr, h, show E = t - 1 by omega, Eng.ex_pred]; /-> ⊢ 2 ^ 56 * (0.998 * ex t / ex t) + 3 ≤ 2 ^ 56 -/ norm_num

variable [Ext] {T : Tables} {s req : ℤ} {x : Fin 5 → V}

structure Tables.Ok (T : Tables) (j ρ : ℤ) (x : Fin 5 → V) : Prop where
  lines (l : ℤ) : 0 ≤ l ∧ l < 2 ^ 20 → LinesOk (T.lines l) (linesVal j x l) ρ 10
  leaf (id req : ℤ) : 0 ≤ id ∧ id < 2 ^ 20 → 4 ≤ nodeOrd j id → (T.leaf id req).head ≠ 2 ^ 54 →
    ∃ y, (T.leaf id req).Ok (plane.dsum (nodeVal j x id)) y ρ (tree 5 j id).size

variable [Known] (hc : Circ.Ok) (hk : CoefOk)
include hc hk

theorem apx_coef {t : ℤ} (h : InSec s t) (w ρ : ℤ) : Apx ⟨coefMant t, 0⟩ (Dual.const (ex w * coef s t)) (w + coefLog t) ρ (2 ^ 14) := by
  have ⟨a, b⟩ := hk.coef hc h
  --> a : |coef s t| ≤ ex (coefLog t);  b : |↑(coefMant t) - 2 ^ 58 * (coef s t / ex (coefLog t))| ≤ 2 ^ 14
  refine ⟨by grw [nrm_const, abs_mul, a, abs_ex, ex_add], ?_⟩
  --> ⊢ nrm ρ ((val (w + coefLog t) ρ) { a := coefMant t, b := 0 } - Dual.const (ex w * coef s t)) ≤ eps (2 ^ 14) * ex (w + coefLog t)
  grw [val_sub, ← le_eps, ← b]
  --> ⊢ (|↑{ a := coefMant t, b := 0 }.a - 2 ^ 58 * ((Dual.const (ex w * coef s t)).a / ex (w + coefLog t))| + |↑{ a := coefMant t, b := 0 }.b - 2 ^ 58 * ((Dual.const (ex w * coef s t)).b / (ex (w + coefLog t) * ex ρ))|) / 2 ^ 58 * ex (w + coefLog t) ≤ |↑(coefMant t) - 2 ^ 58 * (coef s t / ex (coefLog t))| / 2 ^ 58 * ex (w + coefLog t)
  simp [ex_add, mul_div_mul_left]

omit hc hk in
theorem _root_.DP.Shape.Valid.reqOk (h : Shape.Valid s x req) (k : reqKind req ≠ 0) : ReqOk req (Shape.reqVal s x req) :=
  ⟨k, le_of_abs_le h.le, fun k => (h.half k).trans (by omega)⟩

theorem Tables.Ok.pay (ok : T.Ok (secJ s) ρ x) (h : reqKind req ≠ 0 → Shape.Valid s x req) (want : ℤ → ℤ → ℤ → ℤ) (j : ℕ) :
    BetW 512 {j} 1 (fun r d => tagged (T.pay ρ want (part d) req j r) / 2 ^ 38) (stake req (Shape.reqVal s x req)) := by
  by_cases k : reqKind req = 0 <;> simp only [Tables.pay, Tables.live, k, if_true, if_false, seq_eq, share_eq]
  --> k : reqKind req = 0
  --> ⊢ BetW 512 {j} 1 (fun r d => ↑(tagged 0) / 2 ^ 38) (stake req (Shape.reqVal s x req))
  · exact (Bet.const (by simp [stake, k, tagged])).toW
  --> k : ¬reqKind req = 0  ⊢ (long)
  replace h := h k
  --> h : Shape.Valid s x req  ⊢ (long)
  have id (r p) : 0 ≤ act r p ∧ act r p < 2 ^ 20 := by unfold act; /-> ⊢ 0 ≤ (r + cell (2 ^ 19 + 128 * bits r 20 12 + p % 128) % 2 ^ 20) % 2 ^ 20 ∧ (r + cell (2 ^ 19 + 128 * bits r 20 12 + p % 128) % 2 ^ 20) % 2 ^ 20 < 2 ^ 20 -/ omega
  obtain ⟨n, hn⟩ : ∃ n : ℕ, nLeaves (reqTop req) = n := Int.eq_ofNat_of_zero_le (bits_nonneg ..)
  have : n ≤ 3 := by unfold nLeaves bits at hn; /-> hn : topWord (reqTop req) 0 / 2 ^ 61 % 2 ^ 2 = ↑n -/ omega
  have sizes := hc.leaf_sizes h.top ⟨bits_nonneg .., h.perm⟩
  --> sizes : secJ s + ↑(∑ i ∈ range (nLeaves (reqTop req)).toNat, (tree 5 (secJ s) (leafId (reqTop req) (bits req 23 7) i)).size) ≤ 10
  --> ⊢ (long)
  choose! y hy using fun i (m : i < n) => ok.leaf (leafId (reqTop req) (reqPerm req) i) req (id ..)
    (hc.leaf_ord h.top ⟨bits_nonneg .., h.perm⟩ (by omega))
  --> y : ℕ → D
  --> hy : ∀ i < n, (T.leaf (leafId (reqTop req) (reqPerm req) i) req).head ≠ 2 ^ 54 → (T.leaf (leafId (reqTop req) (reqPerm req) i) req).Ok (plane.dsum (nodeVal (secJ s) x (leafId (reqTop req) (reqPerm req) i))) (y i) ρ (tree 5 (secJ s) (leafId (reqTop req) (reqPerm req) i)).size
  --> ⊢ (long)
  obtain ⟨w1, l⟩ := ok.lines (linesId (reqTop req) (reqPerm req)) (id ..)
  --> w1 : (T.lines (linesId (reqTop req) (reqPerm req))).2 % 256 ≤ 21 * ↑10
  --> l : Apx (T.lines (linesId (reqTop req) (reqPerm req))).1 (linesVal (secJ s) x (linesId (reqTop req) (reqPerm req))) ((T.lines (linesId (reqTop req) (reqPerm req))).2 / 256) ρ (2 ^ 14 * ↑((T.lines (linesId (reqTop req) (reqPerm req))).2 % 256) + 6 * ↑10)
  --> ⊢ (long)
  simp only [hn, Int.toNat_natCast] at sizes ⊢
  --> sizes : secJ s + ↑(∑ x ∈ range n, (tree 5 (secJ s) (leafId (reqTop req) (bits req 23 7) x)).size) ≤ 10
  --> ⊢ (long)
  generalize T.lines _ = L at w1 l
  --> L : Dual ℤ × ℤ;  w1 : L.2 % 256 ≤ 21 * ↑10
  --> l : Apx L.1 … (L.2 / 256) ρ (2 ^ 14 * ↑(L.2 % 256) + 6 * ↑10)  ⊢ (long)
  obtain e | ⟨v, V, E, ⟨-, good, a, b, one⟩, e⟩ := multiply_eq hy 3 0 (by omega) L.1 0 (-2 ^ 19)
    ⟨rfl, by simp, by rw [prod_range_zero, mul_one, add_zero, Nat.cast_zero, mul_zero, add_zero]; exact l, by simp [prodErr]⟩ <;> simp only [e]
  --> e : ∀ (f : ℤ) (k : ℕ → ℤ → ℤ → ℤ → ℤ), multiply (↑n) (fun i => T.leaf (leafId (reqTop req) (reqPerm req) i) req) f k 3 0 L.1 0 (-2 ^ 19) = f
  --> ⊢ BetW 512 {j} 1 (fun r d => ↑(tagged (giveUp req)) / 2 ^ 38) (stake req (Shape.reqVal s x req))
  · exact (h.reqOk k).giveUp
  --> v : Dual ℤ;  V E : ℤ
  --> e : ∀ (f : ℤ) (k : ℕ → ℤ → ℤ → ℤ → ℤ), multiply (↑n) (fun i => T.leaf (leafId (reqTop req) (reqPerm req) i) req) f k 3 0 L.1 0 (-2 ^ 19) = k n v.b V E
  --> good : ∀ k < n, (T.leaf (leafId (reqTop req) (reqPerm req) k) req).head ≠ 2 ^ 54
  --> a : Apx v (linesVal (secJ s) x (linesId (reqTop req) (reqPerm req)) * ∏ k ∈ range n, y k) (L.2 / 256 + V) ρ (2 ^ 14 * ↑(L.2 % 256) + 6 * ↑10 + 6 * ↑n)
  --> b : prodErr (fun x => leafHdr (T.leaf (leafId (reqTop req) (reqPerm req) x) req).head) n ≤ ex E
  --> one : n = 1 → E = (leafHdr (T.leaf (leafId (reqTop req) (reqPerm req) 0) req).head).E  ⊢ (long)
  have c := apx_coef hc hk h.top (reqWeight req) ρ
  --> c : Apx { a := coefMant (reqTop req), b := 0 } (Dual.const (ex (reqWeight req) * coef s (reqTop req))) (reqWeight req + coefLog (reqTop req)) ρ (2 ^ 14)
  --> ⊢ (long)
  have u (leaf : ℕ → Leaf) (e : ∀ i < n, leaf i = T.leaf (leafId (reqTop req) (reqPerm req) i) req) :=
    sample_unb (leaf := leaf) (E := E) (fun i m => (congrArg (Leaf.Ok · _ _ _ _) (e i m)).mpr (hy i m (good i m))) this
      (by have := secJ_mem s; unfold reqPerm; omega) (fun _ => by rw [hc.size_eq]; /-> leaf : ℕ → Leaf;  e : ∀ i < n, leaf i = T.leaf (leafId (reqTop req) (reqPerm req) i) req  ⊢ 1 ≤ 1 + ∑ i ∈ range (nKids (secJ s) (leafId (reqTop req) (reqPerm req) x✝)), (tree 5 (secJ s) (convNode (secJ s) (kidOf (secJ s) (leafId (reqTop req) (reqPerm req) x✝) i))).size -/ omega)
      (by simpa +contextual only [prodErr, fun i m => e i (mem_range.1 m)] using b) (fun k => by rw [e 0 (by omega), one k]) rfl
  --> u : ∀ (leaf : ℕ → Leaf), (∀ i < n, leaf i = T.leaf (leafId (reqTop req) (reqPerm req) i) req) → Unb Set.univ (sample (↑n) leaf (E + ZC.sel (↑n = 1) 0 1)) (∏ i ∈ range n, plane.dsum (nodeVal (secJ s) x (leafId (reqTop req) (reqPerm req) i)) - ∏ i ∈ range n, y i) (E + ZC.sel (↑n = 1) 0 1) ρ (17.6 * 2 ^ 27)
  --> ⊢ (long)
  have w0 : 0 ≤ L.2 % 256 := by omega
  generalize L.2 % 256 = w at w0 w1 l a
  --> w : ℤ;  w0 : 0 ≤ w;  w1 : w ≤ 21 * ↑10
  --> l : Apx L.1 (linesVal (secJ s) x (linesId (reqTop req) (reqPerm req))) (L.2 / 256) ρ (2 ^ 14 * ↑w + 6 * ↑10)
  --> a : Apx v … (L.2 / 256 + V) ρ (2 ^ 14 * ↑w + 6 * ↑10 + 6 * ↑n)  ⊢ (long)
  rify at w0 w1 this
  --> w0 : 0 ≤ ↑w;  w1 : ↑w ≤ 21 * 10;  this : ↑n ≤ 3  ⊢ (long)
  refine .part <| (h.reqOk k).settle ?_
    (((c.cmul a).b_le (16448 * w + 16600) (by positivity) (by push_cast; linarith) (by push_cast; linarith)).trans_eq ?_)
  · convert trial_sampler (e := 18) (u _ fun i m => ?_) (c.cmul l) (by grw [eps_le (by positivity) (by push_cast; linarith)]; push_cast; linarith) (by omega) using 3
    --> ⊢ Shape.reqVal s x req - (Dual.const (ex (reqWeight req) * coef s (reqTop req)) * (linesVal (secJ s) x (linesId (reqTop req) (reqPerm req)) * ∏ k ∈ range n, y k)).b = (Dual.const (ex (reqWeight req) * coef s (reqTop req)) * linesVal (secJ s) x (linesId (reqTop req) (reqPerm req)) * (∏ i ∈ range n, plane.dsum (nodeVal (secJ s) x (leafId (reqTop req) (reqPerm req) i)) - ∏ i ∈ range n, y i)).b
    · simp [Shape.reqVal, itemVal, itemIn, hn]; ring
    --> ⊢ reqWeight req + coefLog (reqTop req) + L.2 / 256 + ρ + (E + ZC.sel (↑n = 1) 0 1) = reqWeight req + coefLog (reqTop req) + L.2 / 256 + (E + ZC.sel (↑n = 1) 0 1) + ρ
    · omega
    --> i : ℕ;  m : i < n  ⊢ (long)
    · obtain rfl | rfl | rfl : i = 0 ∨ i = 1 ∨ i = 2 := by norm_cast at this; /-> this : n ≤ 3 -/ omega
      all_goals simp [m]
  --> ⊢ ↑(unit ((cmul (coefMant (reqTop req)) v).b + (16448 * w + 16600))) / 2 ^ 58 * ex (reqWeight req + coefLog (reqTop req) + (L.2 / 256 + V) + ρ) = ↑(unit (unit (fmul (coefMant (reqTop req)) v.b + 16448 * w + 16600))) / 2 ^ 58 * ex (reqWeight req + coefLog (reqTop req) + L.2 / 256 + ρ + V)
  · rw [show ∀ a, unit (unit a) = unit a by simp only [unit, clamp]; omega, add_assoc (fmul ..)]
    --> ⊢ … = ↑(unit (fmul (coefMant (reqTop req)) v.b + (16448 * w + 16600))) / 2 ^ 58 * …
    exact congrArg _ (congrArg ex (by ring))

end DP.Job

end
end

section -- Job.Api
/-! A job is a bet. -/

set_option autoImplicit false

noncomputable section

namespace DP.Job
open Alg Finset Circ Chance Prob
open Fock (V)
open Eng (cache)

theorem cache_at {n i : ℤ} {k : ℕ} {f : ℤ → ℤ} (h : 0 ≤ i ∧ i < 2 ^ k) : cache n k f i = f i := by
  simp [cache, h.1, Int.emod_eq_of_lt h.1 h.2]

variable [Ext]

theorem Common.Has.spec {c : Common} {id : ℤ} (h : c.Has id) (m : 0 ≤ id ∧ id < 2 ^ 20) :
    (0 ≤ c.rank id ∧ c.rank id < 2 ^ 20) ∧ idAt c.pool (c.rank id) = id := by
  have : c.rank id < 2 ^ 20 := h.trans (Int.emod_lt_of_pos _ (by omega))
  refine ⟨⟨Int.emod_nonneg _ (by omega), this⟩, ?_⟩
  --> ⊢ idAt c.pool (c.rank id) = id
  have ⟨a, b⟩ : (((2 ^ 20 * c.pool + id).toNat : ℤ) / 2 ^ 20).toNat = c.pool ∧ ((2 ^ 20 * c.pool + id).toNat : ℤ) % 2 ^ 20 = id := by omega
  simp only [rank, info, infos, a, b] at this ⊢
  --> this : (if tableStart c.pool 1 ≤ tableStart c.pool 0 + id then 2 ^ 20 else if idAt c.pool (look c.pool 0 id % 2 ^ 21) = id then look c.pool 0 id else 2 ^ 20) % 2 ^ 21 < 2 ^ 20
  --> ⊢ idAt c.pool ((if tableStart c.pool 1 ≤ tableStart c.pool 0 + id then 2 ^ 20 else if idAt c.pool (look c.pool 0 id % 2 ^ 21) = id then look c.pool 0 id else 2 ^ 20) % 2 ^ 21) = id
  split_ifs at this ⊢ <;> omega

theorem Pool.slot_spec {p : Pool} {id : ℤ} (m : 0 ≤ id ∧ id < 2 ^ 20) (h : p.slot id < 2 ^ 14) : 0 ≤ p.slot id ∧ p.idOf (p.slot id) = id := by
  simp only [slot, ZC.share, ZC.sel] at h ⊢
  --> h : (if p.common.Has id then p.common.rank id else if p.size ≤ p.find (p.common.rank id % 2 ^ 14) % 2 ^ 14 then 2 ^ 14 else if p.idOf (p.find (p.common.rank id % 2 ^ 14) % 2 ^ 14) = id then p.find (p.common.rank id % 2 ^ 14) % 2 ^ 14 else 2 ^ 14) < 2 ^ 14
  --> ⊢ (long)
  split_ifs at h ⊢ with c <;> first | omega | exact ⟨(c.spec m).1.1, by rw [idOf, rankOf, if_pos c, (c.spec m).2]⟩

variable {M C : Pool} {j w W id limit : ℤ}

theorem describe_spec (hM : M.size < 2 ^ 14) (hC : limit < 2 ^ 14) (e : w % 2 ^ 59 = describe M.slot C.slot M.size limit W % 2 ^ 59)
    (h : bits w 58 1 = 0) : arity w = arity W ∧ nodeMono w < M.size ∧ M.idOf (nodeMono w) = nodeMono W ∧
      ∀ i < (arity W).toNat, kid w i < limit ∧ C.idOf (kid w i) = kid W i := by
  unfold describe at e
  --> e : w % 2 ^ 59 = (if M.slot (nodeMono W) < M.size ∧ ∑ i ∈ range 3, ZC.sel (↑i < arity W ∧ limit ≤ C.slot (kid W i)) 1 0 = 0 then 2 ^ 56 * arity W + 2 ^ 42 * (M.slot (nodeMono W) % 2 ^ 14) + ∑ i ∈ range 3, 2 ^ (14 * i) * (C.slot (kid W i) % 2 ^ 14) else 2 ^ 58) % 2 ^ 59
  split_ifs at e with c; swap
  --> c : ¬(M.slot (nodeMono W) < M.size ∧ ∑ i ∈ range 3, ZC.sel (↑i < arity W ∧ limit ≤ C.slot (kid W i)) 1 0 = 0)
  --> e : w % 2 ^ 59 = 2 ^ 58 % 2 ^ 59
  · unfold bits at h; /-> h : w / 2 ^ 58 % 2 ^ 1 = 0 -/ omega
  --> c : M.slot (nodeMono W) < M.size ∧ ∑ i ∈ range 3, ZC.sel (↑i < arity W ∧ limit ≤ C.slot (kid W i)) 1 0 = 0
  --> e : w % 2 ^ 59 = (… + …) % 2 ^ 59
  have r : 0 ≤ arity W ∧ arity W < 4 := ⟨bits_nonneg .., bits_lt ..⟩
  have m := M.slot_spec (id := nodeMono W) (by unfold nodeMono bits; omega) (by omega)
  --> m : 0 ≤ M.slot (nodeMono W) ∧ M.idOf (M.slot (nodeMono W)) = nodeMono W
  obtain ⟨a, b, k⟩ : arity w = arity W ∧ nodeMono w = M.slot (nodeMono W) % 2 ^ 14 ∧ ∀ i < 3, kid w i = C.slot (kid W i) % 2 ^ 14 := by
    clear c m h
    generalize arity W = a, nodeMono W = m, kid W = k at *
    --> a m : ℤ;  k : ℕ → ℤ
    --> e : w % 2 ^ 59 = (2 ^ 56 * a + 2 ^ 42 * (M.slot m % 2 ^ 14) + ∑ i ∈ range 3, 2 ^ (14 * i) * (C.slot (k i) % 2 ^ 14)) % 2 ^ 59
    --> r : 0 ≤ a ∧ a < 4
    --> ⊢ arity w = a ∧ nodeMono w = M.slot m % 2 ^ 14 ∧ ∀ i < 3, kid w i = C.slot (k i) % 2 ^ 14
    simp [sum_range_succ] at e
    --> e : w % 576460752303423488 = (72057594037927936 * a + 4398046511104 * (M.slot m % 16384) + (C.slot (k 0) % 16384 + 16384 * (C.slot (k 1) % 16384) + 268435456 * (C.slot (k 2) % 16384))) % 576460752303423488
    simp [Nat.forall_lt_succ_right, -Order.lt_two_iff, arity, nodeMono, kid, bits]; /-> ⊢ w / 72057594037927936 % 4 = a ∧ w / 4398046511104 % 16384 = M.slot m % 16384 ∧ (w % 16384 = C.slot (k 0) % 16384 ∧ w / 16384 % 16384 = C.slot (k 1) % 16384) ∧ w / 268435456 % 16384 = C.slot (k 2) % 16384 -/ omega
  rw [b, Int.emod_eq_of_lt m.1 (by omega)]
  --> ⊢ arity w = arity W ∧ M.slot (nodeMono W) < M.size ∧ M.idOf (M.slot (nodeMono W)) = nodeMono W ∧ …
  refine ⟨a, c.1, m.2, fun i l => ?_⟩
  --> i : ℕ;  l : i < (arity W).toNat
  have p := (sum_eq_zero_iff_of_nonneg fun _ _ => by unfold ZC.sel; positivity).1 c.2 i (mem_range.2 (by omega))
  --> p : ZC.sel (↑i < arity W ∧ limit ≤ C.slot (kid W i)) 1 0 = 0
  clear e c b
  unfold ZC.sel at p
  --> p : (if ↑i < arity W ∧ limit ≤ C.slot (kid W i) then 1 else 0) = 0
  have q := C.slot_spec (id := kid W i) (by unfold kid ZC.sel bits; omega) (by omega)
  --> q : 0 ≤ C.slot (kid W i) ∧ C.idOf (C.slot (kid W i)) = kid W i
  rw [k i (by omega), Int.emod_eq_of_lt] <;> omega

variable {g : Geo} {node : ℤ → ℤ} {ch : Eng.Choices}

def slotVal (j : ℤ) (x : Fin 5 → V) (C : Pool) (s : ℤ) : V → D := convVal (convColour j (C.idOf s)) (nodeVal j x (convNode j (C.idOf s)))

def slotSize (j : ℤ) (C : Pool) (s : ℤ) : ℕ := (tree 5 j (convNode j (C.idOf s))).size

/-- The word `w` describes node `id`. -/
structure Means (E : Eng.Env) (C : Pool) (j w id limit : ℤ) : Prop where
  below : E.Below w limit
  val : E.nodeVal (slotVal j E.g.x C) w = nodeVal j E.g.x id
  ord : E.nodeOrd w = nodeOrd j id
  size : Eng.nodeSize (slotSize j C) w = (tree 5 j id).size

variable (hl : Line.Ok) (hc : Circ.Ok)
include hc

theorem means (hM : M.size < 2 ^ 14) (hC : limit < 2 ^ 14) (e : w % 2 ^ 59 = describe M.slot C.slot M.size limit (nodeWord j id) % 2 ^ 59)
    (h : bits w 58 1 = 0) : Means (slots j g M C node ch) C j w id limit := by
  obtain ⟨a, b, c, d⟩ := describe_spec hM hC e h
  --> a : arity w = arity (nodeWord j id);  b : nodeMono w < M.size
  --> c : M.idOf (nodeMono w) = nodeMono (nodeWord j id)
  --> d : ∀ i < (arity (nodeWord j id)).toNat, kid w i < limit ∧ C.idOf (kid w i) = kid (nodeWord j id) i
  refine ⟨⟨b, fun i m => (d i (a ▸ m)).1⟩, funext fun _ => .trans ?_ (hc.nodeVal_eq ..).symm, ?_, .trans ?_ (hc.size_eq ..).symm⟩ <;>
    simp +contextual only [Eng.Env.nodeVal, Eng.Env.nodeOrd, Eng.nodeSize, slots, slotVal, slotSize, nodeOrd, monoOf, nKids, kidOf,
      Function.comp, a, c, fun i m => (d i (mem_range.1 m)).2]

theorem withTables_eq {E : Eng.Env} (ok : E.Ok (slotVal j E.g.x C) (slotSize j C)) (A : Advice) (word : ℤ → ℤ)
    (h : ∀ id top, bits (word id + 2 ^ 59 * top) 58 1 = 0 → Means E C j (word id + 2 ^ 59 * top) id E.convs) :
    ∃ T : Tables, (∀ k, withTables j E A word k = k T) ∧ T.Ok j (E.g.rho 0) E.g.x := by
  simp only [withTables, seq_eq, share_eq]
  refine ⟨_, fun _ => rfl, fun l m => ?_, fun id req m o => ?_⟩
  --> l : ℤ;  m : 0 ≤ l ∧ l < 2 ^ 20  ⊢ (long)
  · by_cases c : A.lines.Has l <;> simp only [c, if_true, if_false]
    --> c : A.lines.Has l  ⊢ (long)
    on_goal 1 => simp only [cache_at (c.spec m).1, Function.comp, (c.spec m).2]
    --> ⊢ LinesOk ({ a := linesPart 0 j l (List.map E.g.x (List.finRange 5)) (E.g.rho 0), b := linesPart 1 j l (List.map E.g.x (List.finRange 5)) (E.g.rho 0) }, linesHead j l (List.map E.g.x (List.finRange 5)) (E.g.rho 0)) (linesVal j E.g.x l) (E.g.rho 0) 10
    all_goals exact linesOk ok.geo.line hc ..
  --> id req : ℤ;  m : 0 ≤ id ∧ id < 2 ^ 20;  o : 4 ≤ nodeOrd j id  ⊢ (long)
  by_cases c : A.leaves.Has id <;> simp only [c, if_true, if_false]
  --> c : A.leaves.Has id  ⊢ (long)
  on_goal 1 => simp only [cache_at (c.spec m).1, (c.spec m).2]
  all_goals
    split_ifs with z <;> intro; swap
    · contradiction
    have h := h _ _ z
    obtain ⟨a, y, b⟩ := ok.leaf h.below (h.ord ▸ o) _ ‹_›
    exact ⟨y, a, h.val ▸ h.size ▸ b⟩

include hl in
theorem job_ok [Known] (hk : CoefOk) (s : ℤ) : Shape.JobOk job s := fun level x n req hx h => by
  --> ⊢ Bet Set.univ 1 (fun x_1 => ↑(job { sec := s, logW := level, x := x, n := n, req := req } x_1) / 2 ^ 24) (∑ i ∈ range n, stake (req i) (Shape.reqVal s x (req i)))
  have lost : Bet .univ 1 (fun _ => forfeit ⟨s, level, x, n, req⟩ / 2 ^ 24) (∑ i ∈ range n, stake (req i) (Shape.reqVal s x (req i))) := by
    refine .const fun _ => ?_
    --> x✝ : Draw
    --> ⊢ ∑ i ∈ range n, … ≤ ↑(forfeit { sec := s, logW := level, x := x, n := n, req := req }) / 2 ^ 24
    rw [forfeit, Int.cast_sum, sum_div]
    --> ⊢ … ≤ ∑ i ∈ range ….n, ↑(if reqKind ({ sec := s, logW := level, x := x, n := n, req := req }.req i) = 0 then 0 else giveUp ({ sec := s, logW := level, x := x, n := n, req := req }.req i) / 2 ^ 15) / 2 ^ 24
    refine sum_le_sum fun i m => ?_
    --> i : ℕ;  m : i ∈ range n
    --> ⊢ stake (req i) (Shape.reqVal s x (req i)) ≤ ↑(if reqKind ({ sec := s, logW := level, x := x, n := n, req := req }.req i) = 0 then 0 else giveUp ({ sec := s, logW := level, x := x, n := n, req := req }.req i) / 2 ^ 15) / 2 ^ 24
    split_ifs with k
    --> k : reqKind ({ sec := s, logW := level, x := x, n := n, req := req }.req i) = 0
    --> ⊢ stake (req i) (Shape.reqVal s x (req i)) ≤ ↑0 / 2 ^ 24
    exacts [(if_pos k).le.trans (by simp), ((h i (mem_range.1 m) k).reqOk k).le_giveUp]
  --> lost : Bet Set.univ 1 (fun x_1 => ↑(forfeit { sec := s, logW := level, x := x, n := n, req := req }) / 2 ^ 24) (∑ i ∈ range n, stake (req i) (Shape.reqVal s x (req i)))
  obtain ⟨f, hf⟩ : ∃ f, ∀ k, withForecast ⟨s, level, x, n, req⟩ x k = k f := ⟨_, fun _ => rfl⟩
  obtain ⟨M, C, e, hM, hC⟩ : ∃ M C : Pool, (∀ k, withPlan ⟨s, level, x, n, req⟩ f k = k M C) ∧ M.size < 2 ^ 14 ∧ C.size < 2 ^ 14 :=
    ⟨_, _, fun _ => rfl, Int.emod_lt_of_pos _ (by omega), Int.emod_lt_of_pos _ (by omega)⟩
  have same (a) : (x a).map (clamp (-2 ^ 15) (2 ^ 15 - 1)) (clamp (-2 ^ 15) (2 ^ 15 - 1)) = x a := by
    have := hx.small a
    --> this : |(x a).1| < 2 ^ 15 ∧ |(x a).2| < 2 ^ 15
    simp only [abs_lt, Prod.ext_iff, Prod.map, clamp] at this ⊢; /-> this : (-2 ^ 15 < (x a).1 ∧ (x a).1 < 2 ^ 15) ∧ -2 ^ 15 < (x a).2 ∧ (x a).2 < 2 ^ 15  ⊢ max (-2 ^ 15) (min (2 ^ 15 - 1) (x a).1) = (x a).1 ∧ max (-2 ^ 15) (min (2 ^ 15 - 1) (x a).2) = (x a).2 -/ omega
  simp +instances only [job, hf, e, seq_eq, share_eq, same, Eng.Env.run_eq]
  split_ifs with nodes; swap
  --> nodes : ¬All C.size fun s_1 => bits (cache C.size 14 (fun s_2 => describe M.slot C.slot M.size s_2 (nodeWord (secJ s) (convNode (secJ s) (C.idOf s_2)))) s_1) 58 1 = 0
  --> ⊢ Bet Set.univ 1 (fun x_1 => ↑(forfeit …) / 2 ^ 24) …
  · exact lost
  --> nodes : All C.size fun s_1 => bits (cache C.size 14 (fun s_2 => describe M.slot C.slot M.size s_2 (nodeWord (secJ s) (convNode (secJ s) (C.idOf s_2)))) s_1) 58 1 = 0
  --> ⊢ (long)
  obtain e | ⟨g, hg, rfl, e⟩ := Geo.withGeo_eq hl hx (f.knob <| · + 3) <;> simp only [e]
  --> e : ∀ (k : Geo → ℤ) (o : ℤ), Geo.withGeo (secJ s) x (fun x => f.knob (x + 3)) k o = o
  --> ⊢ Bet Set.univ 1 (fun x_1 => ↑(forfeit …) / 2 ^ 24) …
  · exact lost
  --> g : Geo;  hg : g.Ok;  hx : Fixed (secJ s) g.x
  --> h : ∀ i < n, reqKind (req i) ≠ 0 → Shape.Valid s g.x (req i)
  --> lost : Bet Set.univ 1 (fun x => ↑(forfeit { sec := s, logW := level, x := g.x, n := n, req := req }) / 2 ^ 24) (∑ i ∈ range n, stake (req i) (Shape.reqVal s g.x (req i)))
  --> hf : ∀ (k : Forecast → ℤ), withForecast { sec := s, logW := level, x := g.x, n := n, req := req } g.x k = k f
  --> e✝ : ∀ (k : Pool → Pool → ℤ), withPlan { sec := s, logW := level, x := g.x, n := n, req := req } f k = k M C
  --> same : ∀ (a : Fin 5), Prod.map (clamp (-2 ^ 15) (2 ^ 15 - 1)) (clamp (-2 ^ 15) (2 ^ 15 - 1)) (g.x a) = g.x a
  --> e : ∀ (k : Geo → ℤ) (o : ℤ), Geo.withGeo (secJ s) g.x (fun x => f.knob (x + 3)) k o = k g  ⊢ (long)
  obtain ⟨A, e⟩ : ∃ A, ∀ k, withAdvice f g M C k = k A := ⟨_, fun _ => rfl⟩
  simp only [e]
  split_ifs with bad
  --> bad : (slots (secJ s) g M C (cache C.size 14 fun s_1 => describe M.slot C.slot M.size s_1 (nodeWord (secJ s) (convNode (secJ s) (C.idOf s_1)))) A.toChoices).bad ≠ 0
  --> ⊢ Bet Set.univ 1 (fun x => ↑(forfeit { sec := s, logW := level, x := g.x, n := n, req := req }) / 2 ^ 24) (∑ i ∈ range n, stake (req i) (Shape.reqVal s g.x (req i)))
  · exact lost
  --> bad : ¬(slots (secJ s) g M C (cache C.size 14 fun s_1 => describe M.slot C.slot M.size s_1 (nodeWord (secJ s) (convNode (secJ s) (C.idOf s_1)))) A.toChoices).bad ≠ 0
  --> ⊢ (long)
  generalize hE : slots .. = E at bad
  --> E : Eng.Env
  --> hE : slots (secJ s) g M C (cache C.size 14 fun s_1 => describe M.slot C.slot M.size s_1 (nodeWord (secJ s) (convNode (secJ s) (C.idOf s_1)))) A.toChoices = E
  --> bad : ¬E.bad ≠ 0
  --> ⊢ Bet Set.univ 1 (fun x => ↑(withTables (secJ s) E A (fun x => describe M.slot C.slot M.size C.size (nodeWord (secJ s) x)) fun T => total n (fun i slot r => ZC.touch (preview { sec := s, logW := level, x := g.x, n := n, req := req } A ↑i) (T.pay (E.g.rho 0) A.want (part x) (req i) slot r)) x) / 2 ^ 24) (∑ i ∈ range n, stake (req i) (Shape.reqVal s g.x (req i)))
  obtain ⟨T, e, ok⟩ := withTables_eq hc (E := E) (C := C) (j := secJ s) (by
    --> ⊢ E.Ok (slotVal (secJ s) E.g.x C) (slotSize (secJ s) C)
    subst hE
    --> bad : ¬(slots (secJ s) g M C (cache C.size 14 fun s_1 => describe M.slot C.slot M.size s_1 (nodeWord (secJ s) (convNode (secJ s) (C.idOf s_1)))) A.toChoices).bad ≠ 0
    --> ⊢ (slots (secJ s) g M C (cache C.size 14 fun s_1 => describe M.slot C.slot M.size s_1 (nodeWord (secJ s) (convNode (secJ s) (C.idOf s_1)))) A.toChoices).Ok (slotVal (secJ s) (slots (secJ s) g M C (cache C.size 14 fun s_1 => describe M.slot C.slot M.size s_1 (nodeWord (secJ s) (convNode (secJ s) (C.idOf s_1)))) A.toChoices).g.x C) (slotSize (secJ s) C)
    refine ⟨hg, not_not.1 bad, ⟨hM, hC⟩, fun _ => hc.monoWidth_le .., fun c (m : _ ∧ c < C.size) => ?_⟩
    --> c : ℤ;  m : 0 ≤ c ∧ c < C.size  ⊢ ….ConvOk … (slotSize (secJ s) C) c
    have v := hc.conv (secJ s) (C.idOf c)
    --> v : 1 ≤ width (convColour (secJ s) (C.idOf c)) ∧ 4 ≤ width (convColour (secJ s) (C.idOf c)) + nodeOrd (secJ s) (convNode (secJ s) (C.idOf c)) ∧ convOrd (secJ s) (C.idOf c) = min (width (convColour (secJ s) (C.idOf c))) (nodeOrd (secJ s) (convNode (secJ s) (C.idOf c)))
    suffices h : Means _ C _ _ _ c from ⟨h.below, ⟨bits_nonneg .., bits_lt ..⟩, h.ord ▸ v, congrArg _ h.val.symm, h.size.symm⟩
    --> ⊢ Means … C (secJ s) (….node c) (convNode (secJ s) (C.idOf c)) c
    exact means hc hM (by omega) (by simp only [slots, cache_at (i := c) (k := 14) (by omega)]) (nodes.at c)) A
    (fun id => describe M.slot C.slot M.size C.size (nodeWord (secJ s) id)) (hE ▸ fun _ _ => means hc hM hC (Int.add_mul_emod_self_left ..))
  --> T : Tables
  --> e : ∀ (k : Tables → ℤ), withTables (secJ s) E A (fun id => describe M.slot C.slot M.size C.size (nodeWord (secJ s) id)) k = k T
  --> ok : T.Ok (secJ s) (E.g.rho 0) E.g.x
  simp only [e, ZC.touch]
  --> ⊢ Bet Set.univ 1 (fun x => ↑(total n (fun i slot r => T.pay (E.g.rho 0) A.want (part x) (req i) slot r) x) / 2 ^ 24) …
  subst hE
  --> bad : ¬(slots (secJ s) g M C (cache C.size 14 fun s_1 => describe M.slot C.slot M.size s_1 (nodeWord (secJ s) (convNode (secJ s) (C.idOf s_1)))) A.toChoices).bad ≠ 0
  --> e : ∀ (k : Tables → ℤ), withTables (secJ s) (slots (secJ s) g M C (cache C.size 14 fun s_1 => describe M.slot C.slot M.size s_1 (nodeWord (secJ s) (convNode (secJ s) (C.idOf s_1)))) A.toChoices) A … k = k T
  --> ok : T.Ok (secJ s) ((slots (secJ s) g M C (cache C.size 14 fun s_1 => describe M.slot C.slot M.size s_1 (nodeWord (secJ s) (convNode (secJ s) (C.idOf s_1)))) A.toChoices).g.rho 0) (slots (secJ s) g M C (cache C.size 14 fun s_1 => describe M.slot C.slot M.size s_1 (nodeWord (secJ s) (convNode (secJ s) (C.idOf s_1)))) A.toChoices).g.x
  --> ⊢ Bet Set.univ 1 (fun x => ↑(total n (fun i slot r => T.pay ((slots (secJ s) g M C (cache C.size 14 fun s_1 => describe M.slot C.slot M.size s_1 (nodeWord (secJ s) (convNode (secJ s) (C.idOf s_1)))) A.toChoices).g.rho 0) A.want (part x) (req i) slot r) x) / 2 ^ 24) …
  exact total_bet fun i m => ok.pay hc hk (h i m) A.want

end DP.Job

end
end

section -- Kern.Glue
theorem kern_near_ok : Kern.NearOK Numerics.kern_near :=
  Kern.nearOK_of_eqs Numerics.kern_a.eq_1 Numerics.kern_b.eq_1 Numerics.kern_x.eq_1 Numerics.kern_q.eq_1
    Numerics.kern_floor.eq_1 Numerics.kern_near.eq_1
end

section -- Kern.Test.Spec
namespace KernTest

class Ext where
  kern_near : ℕ → ℕ

variable [Ext]

def line (q i j : ℤ) : ℤ := Kern.hRel Ext.kern_near q i j

def probe (k m : ℕ) : ℕ :=
  let R : ℤ := (m : ℤ) % 2 ^ 20
  let n : ℤ := (k : ℤ) % 2 ^ 30
  let i := Kern.clip (2 ^ 20) (n * 2654435761 / 1024 % (2 * R + 1) - R)
  let j := Kern.clip (2 ^ 20) (n * 1654435769 / 1024 % (2 * R + 1) - R)
  (Kern.hScale (line (n % 5 + 1) i j) i j (|i| * |j|) + 2 ^ 61).toNat

end KernTest
end

section -- Rem.Iid
/-! Independent bits, each true with probability `1 / 3`. -/

set_option autoImplicit false

noncomputable section

namespace Rem
open Prob Chance Finset

def bav (f : Bool → ℝ) : ℝ := (f true + 2 * f false) / 3

variable {ι κ : Type} {η : Draw → ι → Bool}

def Iid (η : Draw → ι → Bool) : Prop :=
  ∀ (U : Finset ι) (f : ι → Bool → ℝ), HasMean .univ (fun d => ∏ x ∈ U, f x (η d x)) (∏ x ∈ U, bav (f x))

theorem Iid.comp (h : Iid η) (σ : κ → ι) (hσ : σ.Injective) : Iid fun d x => η d (σ x) := fun U f => by
  --> ⊢ HasMean Set.univ (fun d => ∏ x ∈ U, f x ((fun d x => η d (σ x)) d x)) (∏ x ∈ U, bav (f x))
  simpa [hσ.extend_apply] using h (U.map ⟨σ, hσ⟩) (σ.extend f 0)

theorem avg_digits (K : ℕ) (f : Fin K → Bool → ℝ) :
    avg (3 ^ K) (fun r => ∏ k, f k (r / 3 ^ k.1 % 3 = 0)) = ∏ k, bav (f k) := by
  induction K with
  --> f : Fin 0 → Bool → ℝ
  --> ⊢ (avg (3 ^ 0) fun r => ∏ k, f k (decide (r / 3 ^ ↑k % 3 = 0))) = ∏ k, bav (f k)
  | zero => simp
  | succ K ih =>
    --> ih : ∀ (f : Fin K → Bool → ℝ), (avg (3 ^ K) fun r => ∏ k, f k (decide (r / 3 ^ ↑k % 3 = 0))) = ∏ k, bav (f k)
    --> f : Fin (K + 1) → Bool → ℝ
    --> ⊢ (avg (3 ^ (K + 1)) fun r => ∏ k, f k (decide (r / 3 ^ ↑k % 3 = 0))) = ∏ k, bav (f k)
    have := avg_split (pow_succ' 3 K) fun x y => f 0 (x = 0) * ∏ k : Fin K, f k.succ (y / 3 ^ k.1 % 3 = 0)
    --> this : (avg (3 ^ (K + 1)) fun r => f 0 (decide (r % 3 = 0)) * ∏ k, f k.succ (decide (r / 3 / 3 ^ ↑k % 3 = 0))) = avg 3 fun x => avg (3 ^ K) fun y => f 0 (decide (x = 0)) * ∏ k, f k.succ (decide (y / 3 ^ ↑k % 3 = 0))
    have e : (avg 3 fun x => f 0 (x = 0)) = bav (f 0) := by simp [avg, bav, sum_range_succ]; /-> ⊢ f 0 true + f 0 false + f 0 false = f 0 true + 2 * f 0 false -/ ring
    simp only [avg_const_mul, avg_mul_const, ih, e] at this
    --> this : … = bav (f 0) * ∏ k, bav (f k.succ)
    simpa [Fin.prod_univ_succ, pow_succ', Nat.div_div_eq_div_mul] using this

/-- Bit `x` is digit `k x` of word `j x`. -/
theorem iid_digits (K : ℕ) (j k : ι → ℕ) (hk : ∀ x, k x < K) (inj : ∀ x y, j x = j y → k x = k y → x = y) :
    Iid fun d x => randint d (j x) (3 ^ K) / 3 ^ k x % 3 = 0 := by
  refine Iid.comp (η := fun d (p : ℕ × Fin K) => randint d p.1 (3 ^ K) / 3 ^ p.2.1 % 3 = 0) (fun U f => ?_)
    (fun x => (j x, ⟨k x, hk x⟩)) fun x y => by simpa using inj x y
  --> U : Finset (ℕ × Fin K);  f : ℕ × Fin K → Bool → ℝ
  --> ⊢ HasMean Set.univ (fun d => ∏ x ∈ U, f x ((fun d p => decide (randint d p.1 (3 ^ K) / 3 ^ ↑p.2 % 3 = 0)) d x)) (∏ x ∈ U, bav (f x))
  have key (N : ℕ) (g : ℕ → ℕ → ℝ) :
      HasMean (.Iio N) (fun d => ∏ j ∈ range N, g j (randint d j (3 ^ K))) (∏ j ∈ range N, avg (3 ^ K) (g j)) := by
    induction N with
    --> ⊢ HasMean (Set.Iio 0) (fun d => ∏ j ∈ range 0, g j (randint d j (3 ^ K))) (∏ j ∈ range 0, avg (3 ^ K) (g j))
    | zero => exact .const _ 1
    --> ih : HasMean (Set.Iio N) (fun d => ∏ j ∈ range N, g j (randint d j (3 ^ K))) (∏ j ∈ range N, avg (3 ^ K) (g j))
    --> ⊢ HasMean (Set.Iio (N + 1)) (fun d => ∏ j ∈ range (N + 1), g j (randint d j (3 ^ K))) (∏ j ∈ range (N + 1), avg (3 ^ K) (g j))
    | succ N ih => simp only [prod_range_succ]; /-> ⊢ HasMean (Set.Iio (N + 1)) (fun d => (∏ j ∈ range N, g j (randint d j (3 ^ K))) * g N (randint d N (3 ^ K))) ((∏ j ∈ range N, avg (3 ^ K) (g j)) * avg (3 ^ K) (g N)) -/ exact ih.mul (.word (A := {N}) (g N))
  obtain ⟨N, hN⟩ := (U.image Prod.fst).exists_nat_subset_range
  --> N : ℕ;  hN : image Prod.fst U ⊆ range N
  have e (g : ℕ × Fin K → ℝ) : ∏ p ∈ U, g p = ∏ j ∈ range N, ∏ k, if (j, k) ∈ U then g (j, k) else 1 := by
    rw [← prod_product _ _ fun p => if p ∈ U then g p else 1, prod_ite_mem, inter_eq_right.2]
    --> ⊢ U ⊆ range N ×ˢ univ
    exact subset_product.trans (product_subset_product hN (subset_univ _))
  refine (key N fun j r => ∏ k, if (j, k) ∈ U then f (j, k) (r / 3 ^ k.1 % 3 = 0) else 1).congr (fun _ => e _) ?_
  --> ⊢ ∏ x ∈ U, bav (f x) = ∏ j ∈ range N, avg (3 ^ K) fun r => ∏ k, if (j, k) ∈ U then f (j, k) (decide (r / 3 ^ ↑k % 3 = 0)) else 1
  refine (e _).trans (prod_congr rfl fun j _ => ?_)
  --> inj : ∀ (x y : ι), j✝ x = j✝ y → k x = k y → x = y;  j : ℕ;  x✝ : j ∈ range N
  --> ⊢ (∏ k, if (j, k) ∈ U then bav (f (j, k)) else 1) = …
  rw [avg_digits K fun k b => if (j, k) ∈ U then f (j, k) b else 1]
  --> ⊢ (∏ k, if (j, k) ∈ U then bav (f (j, k)) else 1) = ∏ k, bav fun b => if (j, k) ∈ U then f (j, k) b else 1
  congr! 1; /-> x✝ : Fin K;  a✝ : x✝ ∈ univ  ⊢ (if (j, x✝) ∈ U then bav (f (j, x✝)) else 1) = bav fun b => if (j, x✝) ∈ U then f (j, x✝) b else 1 -/ split <;> norm_num [bav]

variable [Fintype ι] [DecidableEq ι] [Fintype κ] [DecidableEq κ]

def bmean (G : (ι → Bool) → ℝ) : ℝ := ∑ a, G a * ∏ x, bav fun b => if b = a x then 1 else 0

theorem Iid.hasMean (h : Iid η) (G : (ι → Bool) → ℝ) : HasMean .univ (fun d => G (η d)) (bmean G) :=
  (HasMean.sum fun a _ => (h univ fun x b => if b = a x then 1 else 0).const_mul (G a)).congr (μ := bmean G)
    (by simp [Fintype.prod_boole, ← funext_iff]) rfl

omit [DecidableEq ι] in
theorem exists_iid : ∃ η : Draw → ι → Bool, Iid η :=
  ⟨_, iid_digits 1 (Fintype.equivFin ι ·) (fun _ => 0) (by simp) (by simp [Fin.val_inj])⟩

theorem bmean_const (c : ℝ) : (bmean fun _ : ι → Bool => c) = c :=
  (exists_iid.choose_spec.hasMean _).2.symm.trans (Ex_const c)

theorem bmean_comp {σ : κ → ι} (h : σ.Injective) (G : (κ → Bool) → ℝ) : (bmean fun a => G (a ∘ σ)) = bmean G :=
  have ⟨_, i⟩ := exists_iid (ι := ι)
  (i.hasMean _).2.symm.trans ((i.comp σ h).hasMean G).2

theorem bmean_mono {F G : (ι → Bool) → ℝ} (h : ∀ a, F a ≤ G a) : bmean F ≤ bmean G := by
  unfold bmean bav; gcongr; /-> a : ι → Bool;  a✝ : a ∈ univ  ⊢ F a ≤ G a -/ exact h _

theorem bmean_add (F G : (ι → Bool) → ℝ) : (bmean fun a => F a + G a) = bmean F + bmean G := by
  simp only [bmean, add_mul, sum_add_distrib]

theorem bmean_mul (c : ℝ) (G : (ι → Bool) → ℝ) : (bmean fun a => c * G a) = c * bmean G := by
  simp only [bmean, mul_sum, mul_assoc]

theorem bmean_sum (s : Finset ℕ) (G : ℕ → (ι → Bool) → ℝ) : (bmean fun a => ∑ i ∈ s, G i a) = ∑ i ∈ s, bmean (G i) := by
  simp only [bmean, sum_mul, sum_comm (s := s)]

theorem bmean_avg (n : ℕ) (G : ℕ → (ι → Bool) → ℝ) : (bmean fun a => avg n (G · a)) = avg n fun i => bmean (G i) := by
  simp only [avg, div_eq_inv_mul, bmean_mul, bmean_sum]

theorem bmean_prod (G : κ → (ι → Bool) → ℝ) :
    (bmean fun a : κ × ι → Bool => ∏ i, G i fun x => a (i, x)) = ∏ i, bmean (G i) := by
  simp only [bmean, Fintype.prod_sum, Fintype.prod_prod_type, prod_mul_distrib]
  --> ⊢ (∑ x, (∏ i, G i fun x_1 => x (i, x_1)) * ∏ x_1, ∏ y, bav fun b => if b = x (x_1, y) then 1 else 0) = ∑ x, (∏ x_1, G x_1 (x x_1)) * ∏ x_1, ∏ x_2, bav fun b => if b = x x_1 x_2 then 1 else 0
  exact Fintype.sum_equiv (Equiv.curry ..) _ _ fun _ => rfl

theorem Iid.pair {η : Draw → Fin 2 × ι → Bool} (i : Iid η) {g : Fin 2 → (ι → Bool) → Draw → ℝ}
    {m : Fin 2 → (ι → Bool) → ℝ} (hg : ∀ h a, HasMean .univ (g h a) (m h a)) :
    HasMean .univ (fun d => ∏ h, g h (fun x => η (part d 2) (h, x)) (part d h)) (∏ h, bmean (m h)) := by
  refine (HasMean.sum (s := univ) fun (a : Fin 2 × ι → Bool) _ =>
    HasMean.mul (A := .univ) (B := {0, 1}) (C := {2}) (.mul (B := {0}) (C := {1})
      ((hg 0 fun x => a (0, x)).part rfl) ((hg 1 fun x => a (1, x)).part rfl))
      ((i univ fun x b => if b = a x then 1 else 0).part rfl)).congr (by simp [Fintype.prod_boole, ← funext_iff, -Prod.forall]) ?_
  --> ⊢ ∏ h, bmean (m h) = ∑ i, ((m 0 fun x => i (0, x)) * m 1 fun x => i (1, x)) * ∏ x, bav fun b => if b = i x then 1 else 0
  rw [← bmean_prod]; /-> ⊢ (bmean fun a => ∏ i, m i fun x => a (i, x)) = … -/ simp only [bmean, Fin.prod_univ_two]

theorem Iid.bet {η : Draw → Fin 2 × ι → Bool} (i : Iid η) {g : Fin 2 → (ι → Bool) → Draw → ℝ}
    {m : Fin 2 → (ι → Bool) → ℝ} {u : Fin 2 → Draw → ℝ} {c : ℝ} (hg : ∀ h a, HasMean .univ (g h a) (m h a))
    (hc : ∀ h a e, g h a e ≤ 1 + c) (hu : ∀ h d, g h (fun x => η (part d 2) (h, x)) (part d h) ≤ u h d ∧ u h d < 1 + c) :
    Bet .univ 1 (fun d => ∑ h, (c - .log (1 + c - u h d))) (∑ h, bmean (m h)) := by
  have p {x} (h : x ≤ 1 + c) : 0 ≤ Real.exp (-c) * (1 + c + -1 * x) := mul_nonneg (by positivity) (by linarith)
  refine ⟨one_pos, (i.pair fun h a => (((hg h a).const_mul (-1)).const_add (1 + c)).const_mul (.exp (-c))).neg.est
    (fun d => neg_le_neg ?_) (neg_le_neg ?_) fun d => neg_nonpos.2 (prod_nonneg fun _ _ => p (hc ..))⟩ <;>
    rw [div_one, ← sum_neg_distrib, Real.exp_sum] <;> refine prod_le_prod (fun h _ => ?_) fun h _ => ?_
  --> d : Draw;  h : Fin 2;  x✝ : h ∈ univ  ⊢ 0 ≤ Real.exp (-(c - Real.log (1 + c - u h d)))
  · positivity
  --> d : Draw;  h : Fin 2;  x✝ : h ∈ univ
  --> ⊢ Real.exp (-(c - Real.log (1 + c - u h d))) ≤ Real.exp (-c) * (1 + c + -1 * g h (fun x => η (part d 2) (h, x)) (part d ↑h))
  · rw [neg_sub, sub_eq_neg_add, Real.exp_add, Real.exp_log (sub_pos.2 (hu h d).2)]
    --> ⊢ Real.exp (-c) * (1 + c - u h d) ≤ …
    gcongr; /-> ⊢ 1 + c - u h d ≤ 1 + c + -1 * g h (fun x => η (part d 2) (h, x)) (part d ↑h) -/ linarith [hu h d]
  --> h : Fin 2;  x✝ : h ∈ univ  ⊢ 0 ≤ bmean fun a => Real.exp (-c) * (1 + c + -1 * m h a)
  · exact (bmean_const 0).ge.trans (bmean_mono fun a => p ((hg h a).est (A := .univ) (fun _ => le_rfl) le_rfl (hc h a)).le)
  --> h : Fin 2;  x✝ : h ∈ univ
  --> ⊢ (bmean fun a => Real.exp (-c) * (1 + c + -1 * m h a)) ≤ Real.exp (-bmean (m h))
  · rw [bmean_mul, bmean_add, bmean_const, bmean_mul]
    --> ⊢ Real.exp (-c) * (1 + c + -1 * bmean (m h)) ≤ Real.exp (-bmean (m h))
    have := bet_tangent c (bmean (m h)) 1
    --> this : -Real.exp (-bmean (m h) / 1) ≤ -Real.exp (-c / 1) * (1 + c / 1) + Real.exp (-c / 1) / 1 * bmean (m h)
    simp only [div_one] at this
    --> this : -Real.exp (-bmean (m h)) ≤ -Real.exp (-c) * (1 + c) + Real.exp (-c) * bmean (m h)
    linarith

end Rem

end
end

section -- Rem.Ladder
/-! Level `k` bounds the part of `J k` between `cap k` and `cap (k + 1)`, and `J k` is below an average of translates of `J (k + 1)`.
A sample counts only if all its ancestors exceed their upper caps. -/

set_option autoImplicit false

noncomputable section

namespace Rem
open Prob Chance Finset

abbrev Medium (n : ℕ) := ZMod (n + 1) × Fin 4 → Bool

variable {n : ℕ}

def move (t : ZMod (n + 1)) (a : Medium n) : Medium n := fun x => a (x.1 + t, x.2)

theorem move_move (s t) (a : Medium n) : move s (move t a) = move (t + s) a := by
  unfold move; /-> ⊢ (fun x => a ((x.1 + s, x.2).1 + t, (x.1 + s, x.2).2)) = fun x => a (x.1 + (t + s), x.2) -/ simp [add_assoc, add_comm s]

theorem move_zero (a : Medium n) : move 0 a = a := by unfold move; /-> ⊢ (fun x => a (x.1 + 0, x.2)) = a -/ simp

def lane (d : Draw) (h : ℕ) : Medium n := fun x => randint d x.1.val (3 ^ 8) / 3 ^ (4 * h + x.2) % 3 = 0

def half (w x : ℕ) : ℕ := if x % 2 = 0 then w % 4294967296 else w / 4294967296

theorem le_marks (c x : ℝ) {δ : ℝ} (h : 0 ≤ δ) (N : ℕ) :
    max (x - c) 0 ≤ δ * (∑ i ∈ range N, if c + i * δ < x then 1 else 0 : ℕ) + max (x - (c + N * δ)) 0 := by
  induction N with
  --> ⊢ max (x - c) 0 ≤ δ * ↑(∑ i ∈ range 0, if c + ↑i * δ < x then 1 else 0) + max (x - (c + ↑0 * δ)) 0
  | zero => simp
  | succ N ih =>
    --> ih : max (x - c) 0 ≤ δ * ↑(∑ i ∈ range N, if c + ↑i * δ < x then 1 else 0) + max (x - (c + ↑N * δ)) 0
    --> ⊢ max (x - c) 0 ≤ δ * ↑(∑ i ∈ range (N + 1), if c + ↑i * δ < x then 1 else 0) + max (x - (c + ↑(N + 1) * δ)) 0
    grw [ih, sum_range_succ, Nat.cast_add, mul_add, add_assoc, add_le_add_iff_left]
    --> ⊢ max (x - (c + ↑N * δ)) 0 ≤ δ * ↑(if c + ↑N * δ < x then 1 else 0) + max (x - (c + ↑(N + 1) * δ)) 0
    push_cast; rw [add_one_mul, mul_ite]; clear ih; /-> ⊢ max (x - (c + ↑N * δ)) 0 ≤ (if c + ↑N * δ < x then δ * 1 else δ * 0) + max (x - (c + (↑N * δ + δ))) 0 -/ grind

structure Ladder where
  (n last : ℕ)
  stake : ℝ
  (cap mid : ℕ → ℝ)
  (calls tests reps : ℕ → ℕ)
  jump : ℕ → ℕ → ℕ
  call : ℕ → Draw → ℕ → ℕ → ℕ → ℕ
  doubt : ℕ → Draw → Draw → ℕ → ℕ → ℕ

namespace Ladder
variable (P : Ladder) (J : ℕ → Medium P.n → ℝ)

def marks (k : ℕ) : ℕ := 2 * P.calls k * P.tests k

def step (k : ℕ) : ℝ := (P.cap (k + 1) - P.cap k) / P.marks k

def count (k i : ℕ) (u : ℝ) : ℕ :=
  ∑ t ∈ range (P.tests k), if P.cap k + (i + 2 * P.calls k * t : ℕ) * P.step k < u then 1 else 0

def sample (k : ℕ) (d : Draw) (j : ℕ) : ℝ :=
  let w := P.call k (part d 2) 0 2 (2 * j)
  ∑ h ∈ range 2, (P.mid k - .log (1 + P.mid k - P.stake * P.step k *
    (min (if half w h = 0 then 0 else half w h * P.doubt k (part d 2) (part d h) h 0) (P.tests k) : ℕ)))

def Doubts : Prop := ∀ k d e h p, P.doubt k d e h p =
  let q := p + P.n * P.jump (k - 1) (randint e (k - 1) (P.reps (k - 1)))
  if k = 0 then 1 else if half (P.call (k - 1) d q (1 - h) (P.marks (k - 1) - h)) h = 0 then 0 else P.doubt (k - 1) d e h q

def Calls : Prop := ∀ k < P.last + 1, ∀ d (p skip i : ℕ), ∀ h < 2, skip ≠ h →
  P.count k (h + i) (J k (move p (lane d h))) ≤ half (P.call k d p skip i) h

def Ok : Prop := 0 ≤ P.stake ∧ ∀ k < P.last + 1, 0 < P.marks k ∧ 0 < P.reps k ∧ 0 ≤ P.step k ∧
  P.stake * P.step k * P.tests k < 1 + P.mid k ∧ P.tests k < 4294967296 ∧ P.cap 0 ≤ P.cap k

def fails : ℕ → Medium P.n → Draw → ℕ
  | 0, _, _ => 1
  | k + 1, a, e => (fun b => if P.cap (k + 1) < J k b then fails k b e else 0) (move (-P.jump k (randint e k (P.reps k))) a)

def risk : ℕ → Medium P.n → ℝ
  | 0, _ => 1
  | k + 1, a => avg (P.reps k) fun r => (fun b => if P.cap (k + 1) < J k b then risk k b else 0) (move (-P.jump k r) a)

theorem count_le (k i u) : P.count k i u ≤ P.tests k := by simpa [count] using card_filter_le (range _) _

theorem fails_le (k a e) : P.fails J k a e ≤ 1 := by induction k generalizing a <;> grind [fails]

theorem risk_nonneg (k a) : 0 ≤ P.risk J k a := by
  induction k generalizing a with
  --> ⊢ 0 ≤ P.risk J 0 a
  | zero => exact zero_le_one
  --> ih : ∀ (a : Medium P.n), 0 ≤ P.risk J k a  ⊢ 0 ≤ P.risk J (k + 1) a
  | succ k ih => exact avg_nonneg fun _ _ => ite_nonneg (ih _) le_rfl

variable {P J} {k : ℕ}

theorem Ok.hasMean (ok : P.Ok) (hk : k < P.last + 1) (a) : HasMean (.Iio k) (P.fails J k a ·) (P.risk J k a) := by
  induction k generalizing a with simp only [fails, risk]
  --> hk : 0 < P.last + 1  ⊢ HasMean (Set.Iio 0) (fun x => ↑1) 1
  | zero => simpa using .const _ 1
  | succ k ih =>
    --> ih : k < P.last + 1 → ∀ (a : Medium P.n), HasMean (Set.Iio k) (fun x => ↑(P.fails J k a x)) (P.risk J k a)
    --> hk : k + 1 < P.last + 1
    --> ⊢ HasMean (Set.Iio (k + 1)) (fun x => ↑(if P.cap (k + 1) < J k (move (-↑(P.jump k (randint x k (P.reps k)))) a) then P.fails J k (move (-↑(P.jump k (randint x k (P.reps k)))) a) x else 0)) (avg (P.reps k) fun r => if P.cap (k + 1) < J k (move (-↑(P.jump k r)) a) then P.risk J k (move (-↑(P.jump k r)) a) else 0)
    have := (ok.2 k (by omega)).2.1
    --> this : 0 < P.reps k
    refine .randint _ (fun r _ => ?_) rfl
    --> r : ℕ;  x✝ : r < P.reps k
    --> ⊢ HasMean (Set.Iio (k + 1) \ {k}) (fun d => ↑(if … then P.fails J k (move (-↑(P.jump k r)) a) d else 0)) (if P.cap (k + 1) < J k (move (-↑(P.jump k r)) a) then … else 0)
    split_ifs
    --> h✝ : P.cap (k + 1) < J k (move (-↑(P.jump k r)) a)
    --> ⊢ HasMean (Set.Iio (k + 1) \ {k}) (fun d => ↑(P.fails J k (move (-↑(P.jump k r)) a) d)) (P.risk J k (move (-↑(P.jump k r)) a))
    exacts [(ih (by omega) _).slots, by simpa using .const _ 0]

theorem Ok.top (ok : P.Ok) (hk : k < P.last + 1) : P.cap k + P.marks k * P.step k = P.cap (k + 1) := by
  have := (ok.2 k hk).1
  --> this : 0 < P.marks k
  rw [step]; /-> ⊢ P.cap k + ↑(P.marks k) * ((P.cap (k + 1) - P.cap k) / ↑(P.marks k)) = P.cap (k + 1) -/ field

theorem Ok.le_doubt (ok : P.Ok) (hd : P.Doubts) (hc : P.Calls J) (hk : k < P.last + 1) {h} (hh : h < 2) (d e) (p : ℕ) :
    P.fails J k (move p (lane d h)) e ≤ P.doubt k d e h p := by
  induction k generalizing p with rw [hd]
  --> hk : 0 < P.last + 1
  --> ⊢ P.fails J 0 (move (↑p) (lane d h)) e ≤ have q := p + P.n * P.jump (0 - 1) (randint e (0 - 1) (P.reps (0 - 1))); if 0 = 0 then 1 else if half (P.call (0 - 1) d q (1 - h) (P.marks (0 - 1) - h)) h = 0 then 0 else P.doubt (0 - 1) d e h q
  | zero => rfl
  | succ k ih =>
    --> ih : k < P.last + 1 → ∀ (p : ℕ), P.fails J k (move (↑p) (lane d h)) e ≤ P.doubt k d e h p
    --> hk : k + 1 < P.last + 1
    --> ⊢ P.fails J (k + 1) (move (↑p) (lane d h)) e ≤ have q := p + P.n * P.jump (k + 1 - 1) (randint e (k + 1 - 1) (P.reps (k + 1 - 1))); if k + 1 = 0 then 1 else if half (P.call (k + 1 - 1) d q (1 - h) (P.marks (k + 1 - 1) - h)) h = 0 then 0 else P.doubt (k + 1 - 1) d e h q
    replace hk : k < P.last + 1 := by omega
    have m := (ok.2 k hk).1
    --> m : 0 < P.marks k
    have q (j : ℕ) : (p + -j : ZMod (P.n + 1)) = (p + P.n * j : ℕ) := by
      push_cast; /-> ⊢ ↑p + -↑j = ↑p + ↑P.n * ↑j -/ linear_combination -j * ZMod.natCast_self' P.n
    simp only [fails, move_move, q, Nat.add_sub_cancel, k.succ_ne_zero, if_false]
    --> ⊢ (if P.cap (k + 1) < J k (move (↑(p + P.n * P.jump k (randint e k (P.reps k)))) (lane d h)) then P.fails J k (move (↑(p + P.n * P.jump k (randint e k (P.reps k)))) (lane d h)) e else 0) ≤ if half (P.call k d (p + P.n * P.jump k (randint e k (P.reps k))) (1 - h) (P.marks k - h)) h = 0 then 0 else P.doubt k d e h (p + P.n * P.jump k (randint e k (P.reps k)))
    split_ifs with a b <;> try omega
    --> a : P.cap (k + 1) < J k (move (↑(p + P.n * P.jump k (randint e k (P.reps k)))) (lane d h))
    --> b : half (P.call k d (p + P.n * P.jump k (randint e k (P.reps k))) (1 - h) (P.marks k - h)) h = 0
    --> ⊢ P.fails J k (move (↑(p + P.n * P.jump k (randint e k (P.reps k)))) (lane d h)) e ≤ 0
    · have := sum_eq_zero_iff.1 (Nat.le_zero.1 ((hc k hk _ _ _ _ h hh (by omega)).trans_eq b)) 0
        (mem_range.2 (Nat.pos_of_mul_pos_left m))
      --> this : (if P.cap k + ↑(h + (P.marks k - h) + 2 * P.calls k * 0) * P.step k < J k (move (↑(p + P.n * P.jump k (randint e k (P.reps k)))) (lane d h)) then 1 else 0) = 0
      rw [mul_zero, add_zero, Nat.add_sub_cancel' (by omega), ok.top hk, if_pos a] at this
      --> this : 1 = 0
      omega
    --> a : P.cap (k + 1) < J k (move (↑(p + P.n * P.jump k (randint e k (P.reps k)))) (lane d h))
    --> b : ¬half (P.call k d (p + P.n * P.jump k (randint e k (P.reps k))) (1 - h) (P.marks k - h)) h = 0
    --> ⊢ P.fails J k (move (↑(p + P.n * P.jump k (randint e k (P.reps k)))) (lane d h)) e ≤ P.doubt k d e h (p + P.n * P.jump k (randint e k (P.reps k)))
    · exact ih hk _

theorem Ok.bet_sample (ok : P.Ok) (hd : P.Doubts) (hc : P.Calls J) (hk : k < P.last + 1) (j : ℕ) : Bet .univ 1 (P.sample k · j)
    (∑ h ∈ range 2, bmean fun a => P.stake * P.step k * (P.count k (h + 2 * j) (J k a) * P.risk J k a)) := by
  obtain ⟨-, -, s, m, -⟩ := ok.2 k hk
  --> s : 0 ≤ P.step k;  m : P.stake * P.step k * ↑(P.tests k) < 1 + P.mid k
  have := ok.1
  --> this : 0 ≤ P.stake
  have le (i u a e) : P.count k i u * P.fails J k a e ≤ P.tests k := by grw [count_le, fails_le, mul_one]
  have i : Iid fun d (x : Fin 2 × _) => lane (n := P.n) d x.1 x.2 := iid_digits 8 _ _ (by omega) fun x y e _ =>
    Prod.ext (by omega) (Prod.ext (ZMod.val_injective _ e) (by omega))
  --> i : Iid fun d x => lane d (↑x.1) x.2
  simp only [sample, sum_range]
  --> ⊢ Bet Set.univ 1 (fun x => ∑ i, (P.mid k - Real.log (1 + P.mid k - P.stake * P.step k * ↑(min (if half (P.call k (part x 2) 0 2 (2 * j)) ↑i = 0 then 0 else half (P.call k (part x 2) 0 2 (2 * j)) ↑i * P.doubt k (part x 2) (part x ↑i) (↑i) 0) (P.tests k))))) (∑ i, bmean fun a => P.stake * P.step k * (↑(P.count k (↑i + 2 * j) (J k a)) * P.risk J k a))
  refine i.bet (fun h a => ((ok.hasMean hk a).slots.const_mul _).const_mul _) (fun h a e => ?_) fun h d => ⟨?_, ?_⟩
  --> h : Fin 2;  a : ZMod (P.n + 1) × Fin 4 → Bool;  e : Draw
  --> ⊢ P.stake * P.step k * (↑(P.count k (↑h + 2 * j) (J k a)) * ↑(P.fails J k a e)) ≤ 1 + P.mid k
  · grw [← Nat.cast_mul, le, m]
  --> h : Fin 2;  d : Draw
  --> ⊢ P.stake * P.step k * (↑(P.count k (↑h + 2 * j) (J k fun x => lane (part d 2) ↑(h, x).1 (h, x).2)) * ↑(P.fails J k (fun x => lane (part d 2) ↑(h, x).1 (h, x).2) (part d ↑h))) ≤ P.stake * P.step k * ↑(min (if half (P.call k (part d 2) 0 2 (2 * j)) ↑h = 0 then 0 else half (P.call k (part d 2) 0 2 (2 * j)) ↑h * P.doubt k (part d 2) (part d ↑h) (↑h) 0) (P.tests k))
  · rw [← Nat.cast_mul]
    --> ⊢ P.stake * P.step k * ↑(P.count k (↑h + 2 * j) … * P.fails J k … (part d ↑h)) ≤ …
    gcongr
    --> ⊢ … * … ≤ min … (P.tests k)
    refine le_min ?_ (le ..)
    --> ⊢ … ≤ if … then 0 else …
    have := Nat.mul_le_mul (hc k hk (part d 2) 0 2 (2 * j) h h.2 (by omega)) (ok.le_doubt hd hc hk h.2 (part d 2) (part d h) 0)
    --> this : P.count k (↑h + 2 * j) (J k (move (↑0) (lane (part d 2) ↑h))) * P.fails J k (move (↑0) (lane (part d 2) ↑h)) (part d ↑h) ≤ half (P.call k (part d 2) 0 2 (2 * j)) ↑h * P.doubt k (part d 2) (part d ↑h) (↑h) 0
    split_ifs with e <;> simpa only [Nat.cast_zero, move_zero, e, zero_mul] using this
  --> h : Fin 2;  d : Draw
  --> ⊢ P.stake * P.step k * ↑(min (if half (P.call k (part d 2) 0 2 (2 * j)) ↑h = 0 then 0 else half (P.call k (part d 2) 0 2 (2 * j)) ↑h * P.doubt k (part d 2) (part d ↑h) (↑h) 0) (P.tests k)) < 1 + P.mid k
  · grw [min_le_right]; /-> ⊢ P.stake * P.step k * ↑(P.tests k) < 1 + P.mid k -/ exact m

theorem Ok.bet (ok : P.Ok) (hd : P.Doubts) (hc : P.Calls J) (h0 : ∀ a, J P.last a ≤ P.cap (P.last + 1))
    (mix : ∀ k < P.last, ∀ a, J k a ≤ avg (P.reps k) fun r => J (k + 1) (move (P.jump k r) a)) :
    Bet .univ 1 (fun d => ∑ k ∈ range (P.last + 1), ∑ j ∈ range (P.calls k), P.sample k (part (part d k) j) j)
      (P.stake * (bmean (J 0) - P.cap 0)) := by
  refine (Bet.sum_part fun k hk => (Bet.sum_part fun j _ => ok.bet_sample hd hc hk j).slots).mono fun d =>
    sub_le_sub_left ?_ _
  --> d : Draw
  --> ⊢ P.stake * (bmean (J 0) - P.cap 0) ≤ ∑ i ∈ range (P.last + 1), ∑ i_1 ∈ range (P.calls i), ∑ h ∈ range 2, bmean fun a => P.stake * P.step i * (↑(P.count i (h + 2 * i_1) (J i a)) * P.risk J i a)
  let R (k i : ℕ) := bmean fun a => P.risk J k a * max (J k a - P.cap i) 0
  have s := ok.1
  --> s : 0 ≤ P.stake
  have r := P.risk_nonneg J
  --> r : ∀ (k : ℕ) (a : Medium P.n), 0 ≤ P.risk J k a
  have up (k) (hk : k ∈ range P.last) : R k (k + 1) ≤ R (k + 1) (k + 1) := by
    have e (t) (G) : (bmean fun a => G (move (n := P.n) t a)) = bmean G := bmean_comp (fun _ _ => by simp [Prod.ext_iff]) G
    simp only [R, risk, ← avg_mul_const, bmean_avg]
    --> ⊢ (bmean fun a => P.risk J k a * max (J k a - P.cap (k + 1)) 0) ≤ avg (P.reps k) fun i => bmean fun a => (if P.cap (k + 1) < J k (move (-↑(P.jump k i)) a) then P.risk J k (move (-↑(P.jump k i)) a) else 0) * max (J (k + 1) a - P.cap (k + 1)) 0
    rw [avg_congr fun r _ => (e (P.jump k r) _).symm, ← bmean_avg]
    --> ⊢ … ≤ bmean fun a => avg (P.reps k) fun x => (if P.cap (k + 1) < J k (move (-↑(P.jump k x)) (move (↑(P.jump k x)) a)) then P.risk J k (move (-↑(P.jump k x)) (move (↑(P.jump k x)) a)) else 0) * max (J (k + 1) (move (↑(P.jump k x)) a) - P.cap (k + 1)) 0
    refine bmean_mono fun a => ?_
    --> a : ZMod (P.n + 1) × Fin 4 → Bool
    --> ⊢ P.risk J k a * max (J k a - P.cap (k + 1)) 0 ≤ avg (P.reps k) fun x => (if P.cap (k + 1) < J k (move (-↑(P.jump k x)) (move (↑(P.jump k x)) a)) then P.risk J k (move (-↑(P.jump k x)) (move (↑(P.jump k x)) a)) else 0) * max (J (k + 1) (move (↑(P.jump k x)) a) - P.cap (k + 1)) 0
    simp only [move_move, add_neg_cancel, move_zero, avg_const_mul]
    --> ⊢ … ≤ (if P.cap (k + 1) < J k a then P.risk J k a else 0) * avg (P.reps k) fun r => max (J (k + 1) (move (↑(P.jump k r)) a) - P.cap (k + 1)) 0
    split_ifs with c
    --> c : P.cap (k + 1) < J k a  ⊢ … ≤ P.risk J k a * …
    · have := r k a
      --> this : 0 ≤ P.risk J k a
      rw [mem_range] at hk
      --> hk : k < P.last
      grw [max_eq_left (sub_nonneg.2 c.le), mix k hk, ← avg_mono fun _ _ => le_max_left _ _, avg_sub,
        avg_const (ok.2 k (by omega)).2.1]
    --> c : ¬P.cap (k + 1) < J k a
    --> ⊢ P.risk J k a * max (J k a - P.cap (k + 1)) 0 ≤ 0 * avg (P.reps k) fun r => max (J (k + 1) (move (↑(P.jump k r)) a) - P.cap (k + 1)) 0
    · simp [not_lt.1 c]
  have first : bmean (J 0) - P.cap 0 ≤ R 0 0 := by
    rw [sub_le_iff_le_add, ← bmean_const (ι := ZMod (P.n + 1) × Fin 4) (P.cap 0), ← bmean_add]
    --> ⊢ bmean (J 0) ≤ bmean fun a => P.risk J 0 a * max (J 0 a - P.cap 0) 0 + P.cap 0
    exact bmean_mono fun a => by simp [risk, ← sub_le_iff_le_add]
  trans ∑ k ∈ range (P.last + 1), P.stake * (R k k - R k (k + 1))
  --> ⊢ P.stake * (bmean (J 0) - P.cap 0) ≤ ∑ k ∈ range (P.last + 1), P.stake * (R k k - R k (k + 1))
  · grw [← mul_sum, sum_sub_distrib, sum_range_succ', sum_range_succ, sum_le_sum up, first]
    --> ⊢ P.stake * R 0 0 ≤ P.stake * (∑ k ∈ range P.last, R (k + 1) (k + 1) + R 0 0 - (∑ i ∈ range P.last, R (i + 1) (i + 1) + R P.last (P.last + 1)))
    simp [R, h0, bmean_const]
  --> ⊢ ∑ k ∈ range (P.last + 1), P.stake * (R k k - R k (k + 1)) ≤ …
  refine sum_le_sum fun k hk => ?_
  --> k : ℕ;  hk : k ∈ range (P.last + 1)
  --> ⊢ P.stake * (R k k - R k (k + 1)) ≤ ∑ i ∈ range (P.calls k), ∑ h ∈ range 2, bmean fun a => P.stake * P.step k * (↑(P.count k (h + 2 * i) (J k a)) * P.risk J k a)
  rw [mem_range] at hk
  --> hk : k < P.last + 1
  simp only [R, mul_sub, sub_le_iff_le_add, ← bmean_sum, ← bmean_mul, ← bmean_add]
  --> ⊢ (bmean fun a => P.stake * (P.risk J k a * max (J k a - P.cap k) 0)) ≤ bmean fun a => ∑ i ∈ range (P.calls k), ∑ i_1 ∈ range 2, P.stake * P.step k * (↑(P.count k (i_1 + 2 * i) (J k a)) * P.risk J k a) + P.stake * (P.risk J k a * max (J k a - P.cap (k + 1)) 0)
  refine bmean_mono fun a => ?_
  --> a : ZMod (P.n + 1) × Fin 4 → Bool
  --> ⊢ P.stake * (P.risk J k a * max (J k a - P.cap k) 0) ≤ ∑ i ∈ range (P.calls k), ∑ i_1 ∈ range 2, P.stake * P.step k * (↑(P.count k (i_1 + 2 * i) (J k a)) * P.risk J k a) + P.stake * (P.risk J k a * max (J k a - P.cap (k + 1)) 0)
  have := r k a
  --> this : 0 ≤ P.risk J k a
  grw [le_marks _ _ (ok.2 k hk).2.2.1 (P.marks k), ok.top hk, marks, sum_range_mul, sum_comm, sum_range_mul]
  --> ⊢ P.stake * (P.risk J k a * (P.step k * ↑(∑ y ∈ range (P.calls k), ∑ x ∈ range 2, ∑ x_1 ∈ range (P.tests k), if P.cap k + ↑(x + 2 * y + 2 * P.calls k * x_1) * P.step k < J k a then 1 else 0) + max (J k a - P.cap (k + 1)) 0)) ≤ …
  simp only [← mul_sum, ← sum_mul, ← Nat.cast_sum, count]
  --> ⊢ … ≤ P.stake * P.step k * (↑(∑ y ∈ range (P.calls k), ∑ x ∈ range 2, ∑ x_1 ∈ range (P.tests k), if P.cap k + ↑(x + 2 * y + 2 * P.calls k * x_1) * P.step k < J k a then 1 else 0) * P.risk J k a) + …
  linarith

end Ladder

end Rem

end
end

section -- Rem.Sol
/-! Solutions of the local equations, and summation by parts. -/

set_option autoImplicit false

noncomputable section

namespace Rem
open Fock Finset

def spin (b : Bool) : ℝ := if b then 1 else -1

@[simp] theorem spin_true : spin true = 1 := rfl
@[simp] theorem spin_false : spin false = -1 := rfl

/-- `div (F + G)` on the unit square at an even `x`, and `curl (F - G)` at an odd one. -/
def faceEq {H : Type} [AddCommGroup H] [Module ℝ H] (F G : V → H) (x : V) : H :=
  F ((1, 1) + x) - F x + sgn x • (F ((1, 0) + x) - F ((0, 1) + x) + (G ((1, 1) + x) - G x)) +
    (G ((1, 0) + x) - G ((0, 1) + x))

/-- A medium, and fields that locally look like `ψ (j + 1) = K s ψ j`. -/
structure Sol where
  η : V → Bool
  ψ : ℕ → V → ℝ
  zero (x : V) : ψ 0 x = 1
  eq (j : ℕ) (x : V) : faceEq (ψ (j + 1)) (fun x => spin (η x) * ψ j x) x = 0

instance nonempty_sol : Nonempty Sol := ⟨⟨fun _ => true, fun _ _ => 1, fun _ => rfl, by simp [faceEq]⟩⟩

def Sol.shift (z : Sol) (t : V) (ht : (t.1 + t.2) % 2 = 0) : Sol where
  η x := z.η (x + t)
  ψ j x := z.ψ j (x + t)
  zero _ := z.zero _
  eq j x := by
    --> ⊢ faceEq (fun x => z.ψ (j + 1) (x + t)) (fun x => spin (z.η (x + t)) * z.ψ j (x + t)) x = 0
    have : sgn (x + t) = sgn x := sgn_congr (i := x.1 + t.1) (j := x.2 + t.2) (k := x.1) (l := x.2) (by omega)
    simpa only [faceEq, this, add_assoc _ x t] using z.eq j (x + t)

def Covariant (ℓ : Sol → V → ℝ) : Prop := ∀ (z : Sol) t ht x, ℓ (z.shift t ht) x = ℓ z (x + t)

/-- Site `(x, y)` touches the faces `(x, y), …, (x + 1, y + 1)`. This is `grad U + curl A`. -/
def dPlus (Φ : ℕ → ℕ → ℝ) (x y : ℕ) : ℝ := Φ x y - Φ (x + 1) (y + 1) + sgn (x, y) * (Φ (x + 1) y - Φ x (y + 1))

/-- `grad U - curl A`. -/
def dMinus (Φ : ℕ → ℕ → ℝ) (x y : ℕ) : ℝ := sgn (x, y) * (Φ x y - Φ (x + 1) (y + 1)) - (Φ (x + 1) y - Φ x (y + 1))

def Framed (nx ny : ℕ) (Φ : ℕ → ℕ → ℝ) : Prop := ∀ x ≤ nx, ∀ y ≤ ny, x = 0 ∨ x = nx ∨ y = 0 ∨ y = ny → Φ x y = 0

theorem Sol.by_parts (z : Sol) (j : ℕ) {nx ny : ℕ} {Φ : ℕ → ℕ → ℝ} (h : Framed nx ny Φ) :
    ∑ y ∈ range ny, ∑ x ∈ range nx,
      (dPlus Φ x y * z.ψ (j + 1) (x, y) + dMinus Φ x y * (spin (z.η (x, y)) * z.ψ j (x, y))) = 0 := by
  let G (x : V) := spin (z.η x) * z.ψ j x
  let A (x y : ℕ) := z.ψ (j + 1) (x, y) + sgn (x, y) * G (x, y)
  let f (x y : ℕ) := Φ x (y + 1) * (sgn (x, y) * z.ψ (j + 1) (x, y) - G (x, y)) - Φ x y * A x y
  let g (x y : ℕ) := -Φ (x + 1) y * (A (x + 1) y + sgn (x, y) * z.ψ (j + 1) (x, y) - G (x, y))
  have h1 : ∑ y ∈ range ny, ∑ x ∈ range nx, (f (x + 1) y - f x y) = 0 := sum_eq_zero fun y hy => by
    --> y : ℕ;  hy : y ∈ range ny  ⊢ ∑ x ∈ range nx, (f (x + 1) y - f x y) = 0
    rw [mem_range] at hy
    --> hy : y < ny
    rw [sum_range_sub (f · y)]; /-> ⊢ f nx y - f 0 y = 0 -/ simp (disch := omega) [f, h _]
  have h2 : ∑ x ∈ range nx, ∑ y ∈ range ny, (g x (y + 1) - g x y) = 0 := sum_eq_zero fun x hx => by
    --> x : ℕ;  hx : x ∈ range nx  ⊢ ∑ y ∈ range ny, (g x (y + 1) - g x y) = 0
    rw [mem_range] at hx
    --> hx : x < nx
    rw [sum_range_sub]; /-> ⊢ g x ny - g x 0 = 0 -/ simp (disch := omega) [g, h _]
  rw [← add_zero 0]
  --> ⊢ ∑ y ∈ range ny, ∑ x ∈ range nx, (dPlus Φ x y * z.ψ (j + 1) (↑x, ↑y) + dMinus Φ x y * (spin (z.η (↑x, ↑y)) * z.ψ j (↑x, ↑y))) = 0 + 0
  nth_rw 1 [← h1, ← h2, sum_comm (s := range nx)]
  --> ⊢ … = ∑ y ∈ range ny, ∑ x ∈ range nx, (f (x + 1) y - f x y) + ∑ y ∈ range ny, ∑ x ∈ range nx, (g x (y + 1) - g x y)
  simp only [← sum_add_distrib]
  --> ⊢ … = ∑ x ∈ range ny, ∑ x_1 ∈ range nx, (f (x_1 + 1) x - f x_1 x + (g x_1 (x + 1) - g x_1 x))
  refine sum_congr rfl fun y _ => sum_congr rfl fun x _ => ?_
  --> y : ℕ;  x✝¹ : y ∈ range ny;  x : ℕ;  x✝ : x ∈ range nx
  --> ⊢ dPlus Φ x y * z.ψ (j + 1) (↑x, ↑y) + … = f (x + 1) y - f x y + (g x (y + 1) - g x y)
  have e := z.eq j (x, y)
  --> e : faceEq (z.ψ (j + 1)) (fun x => spin (z.η x) * z.ψ j x) (↑x, ↑y) = 0
  simp only [faceEq, Prod.mk_add_mk, zero_add, add_comm (1 : ℤ), smul_eq_mul] at e
  --> e : z.ψ (j + 1) (↑x + 1, ↑y + 1) - z.ψ (j + 1) (↑x, ↑y) + sgn (↑x, ↑y) * (z.ψ (j + 1) (↑x + 1, ↑y) - z.ψ (j + 1) (↑x, ↑y + 1) + (spin (z.η (↑x + 1, ↑y + 1)) * z.ψ j (↑x + 1, ↑y + 1) - spin (z.η (↑x, ↑y)) * z.ψ j (↑x, ↑y))) + (spin (z.η (↑x + 1, ↑y)) * z.ψ j (↑x + 1, ↑y) - spin (z.η (↑x, ↑y + 1)) * z.ψ j (↑x, ↑y + 1)) = 0
  rcases Int.emod_two_eq (x + y) with p | p <;>
  · simp (disch := omega) only [f, g, A, G, dPlus, dMinus, Nat.cast_succ, sgn_even, sgn_odd] at e ⊢
    linear_combination (Φ (x + 1) (y + 1)) * e

end Rem

end
end

section -- Rem.Field
/-! The vectors `psi j`, as a random solution of the local equations. -/

set_option autoImplicit false

noncomputable section

namespace Rem
open Fock Fock.Torus Prob Chance MeasureTheory
open scoped RealInnerProductSpace Pointwise

def med (d : Draw) (x : V) : Bool := randint d (Encodable.encode x) (3 ^ 1) / 3 ^ 0 % 3 = 0

theorem iid_med : Iid med := iid_digits 1 Encodable.encode (fun _ => 0) (by simp) fun _ _ h _ => Encodable.encode_inj.1 h

attribute [irreducible] med

theorem memLp_of_uses {f : Draw → ℝ} (h : Uses .univ f) (p : ENNReal) : MemLp f p law :=
  SimpleFunc.memLp_of_isFiniteMeasure ⟨f, fun a => slots_le _ _ (h.2 a), h.1⟩ _ _

def zeta (b : Bool) : ℝ := w * (3 * spin b + 1) / 2

theorem memLp_med (f : Bool → ℝ) (x : V) : MemLp (fun d => f (med d x)) ⊤ law :=
  memLp_of_uses (by simpa using (iid_med {x} fun _ => f).1) _

def chiL (x : V) (S : Finset V) : Lp ℝ 2 law :=
  (memLp_of_uses (iid_med.comp (x - ·) sub_right_injective S fun _ b => zeta b / sv).1 2).toLp _

theorem chiL_ae (x : V) (S : Finset V) : chiL x S =ᵐ[law] fun d => ∏ y ∈ S, zeta (med d (x - y)) / sv :=
  MemLp.coeFn_toLp _

theorem chiL_vadd (t x : V) (S : Finset V) : chiL (t + x) (t +ᵥ S) = chiL x S := by
  refine MemLp.toLp_congr _ _ (.of_forall fun d => ?_)
  --> d : Draw
  --> ⊢ (fun d => ∏ x_1 ∈ t +ᵥ S, zeta ((fun d x_2 => med d (t + x - x_2)) d x_1) / sv) d = (fun d => ∏ x_1 ∈ S, zeta ((fun d x_2 => med d (x - x_2)) d x_1) / sv) d
  simp only [Finset.vadd_finset_def, Finset.prod_image (AddAction.injective t).injOn]
  --> ⊢ ∏ x_1 ∈ S, zeta (med d (t + x - (t +ᵥ x_1))) / sv = ∏ x_1 ∈ S, zeta (med d (x - x_1)) / sv
  simp only [vadd_eq_add, add_sub_add_left_eq_sub]

attribute [irreducible] chiL

theorem orthonormal_chiL (x : V) : Orthonormal ℝ (chiL x) := by
  refine orthonormal_iff_ite.2 fun S S' => ?_
  --> S S' : Finset V  ⊢ ⟪chiL x S, chiL x S'⟫ = if S = S' then 1 else 0
  have := (iid_med.comp (x - ·) sub_right_injective (S ∪ S') fun y b =>
    (if y ∈ S' then zeta b / sv else 1) * if y ∈ S then zeta b / sv else 1).2
  --> this : (Ex fun d => ∏ x_1 ∈ S ∪ S', (if x_1 ∈ S' then zeta ((fun d x_2 => med d (x - x_2)) d x_1) / sv else 1) * if x_1 ∈ S then zeta ((fun d x_2 => med d (x - x_2)) d x_1) / sv else 1) = ∏ x ∈ S ∪ S', bav fun b => (if x ∈ S' then zeta b / sv else 1) * if x ∈ S then zeta b / sv else 1
  unfold Ex at this
  --> this : ∫ (d : Draw), (fun d => …) d ∂law = …
  refine (integral_congr_ae ?_).trans (this.trans ?_)
  --> ⊢ (fun a => ⟪↑↑(chiL x S) a, ↑↑(chiL x S') a⟫) =ᵐ[law] fun d => ∏ x_1 ∈ S ∪ S', (if x_1 ∈ S' then zeta ((fun d x_2 => med d (x - x_2)) d x_1) / sv else 1) * if x_1 ∈ S then zeta ((fun d x_2 => med d (x - x_2)) d x_1) / sv else 1
  · filter_upwards [chiL_ae x S, chiL_ae x S'] with d h h'
    --> d : Draw;  h : ↑↑(chiL x S) d = ∏ y ∈ S, zeta (med d (x - y)) / sv
    --> h' : ↑↑(chiL x S') d = ∏ y ∈ S', zeta (med d (x - y)) / sv
    --> ⊢ ⟪↑↑(chiL x S) d, ↑↑(chiL x S') d⟫ = ∏ x_1 ∈ S ∪ S', (if x_1 ∈ S' then zeta (med d (x - x_1)) / sv else 1) * if x_1 ∈ S then zeta (med d (x - x_1)) / sv else 1
    rw [Finset.prod_mul_distrib]; /-> ⊢ ⟪↑↑(chiL x S) d, ↑↑(chiL x S') d⟫ = (∏ x_1 ∈ S ∪ S', if x_1 ∈ S' then zeta (med d (x - x_1)) / sv else 1) * ∏ x_1 ∈ S ∪ S', … -/ simp [h, h']
  --> ⊢ (∏ x ∈ S ∪ S', bav fun b => (if x ∈ S' then zeta b / sv else 1) * if x ∈ S then zeta b / sv else 1) = if S = S' then 1 else 0
  rw [Finset.prod_congr (g := fun y => if (y ∈ S ↔ y ∈ S') then 1 else 0) rfl, Finset.prod_boole]
  --> ⊢ (if ∀ i ∈ S ∪ S', i ∈ S ↔ i ∈ S' then 1 else 0) = if S = S' then 1 else 0
  · grind
  --> ⊢ ∀ x ∈ S ∪ S', (bav …) = if x ∈ S ↔ x ∈ S' then 1 else 0
  · intro y _
    --> y : V;  a✝ : y ∈ S ∪ S'
    --> ⊢ (bav fun b => (if y ∈ S' then zeta b / sv else 1) * if y ∈ S then zeta b / sv else 1) = if y ∈ S ↔ y ∈ S' then 1 else 0
    have hs := sv_pos.ne'
    --> hs : sv ≠ 0
    by_cases h : y ∈ S <;> by_cases h' : y ∈ S' <;> simp [h, h', bav, zeta]
    --> h : y ∈ S;  h' : y ∈ S'
    --> ⊢ (w * (3 + 1) / 2 / sv * (w * (3 + 1) / 2 / sv) + 2 * (w * (-3 + 1) / 2 / sv * (w * (-3 + 1) / 2 / sv))) / 3 = 1
    · field_simp; rw [sv_sq, v]; /-> ⊢ w ^ 2 * ((3 + 1) ^ 2 + 2 * (-3 + 1) ^ 2) = 3 * 2 ^ 2 * (2 * w ^ 2) -/ ring
    --> h : y ∈ S;  h' : y ∉ S'  ⊢ w * (3 + 1) / 2 / sv + 2 * (w * (-3 + 1) / 2 / sv) = 0
    all_goals ring

/-- The field on the bond `x`, when the applied field is `(1, 1)`. -/
def cpt (x : V) (p : E) : ℝ := p 0 + p 2 + sgn x * (p 1 + p 3)

theorem sum_cpt (x : V) (p q : E) : ∑ g : D4, cpt x (g • p) * cpt x (g • q) = 8 * ⟪p, q⟫ := by
  unfold cpt sgn
  --> ⊢ ∑ g, ((g • p).ofLp 0 + (g • p).ofLp 2 + (if (x.1 + x.2) % 2 = 0 then 1 else -1) * ((g • p).ofLp 1 + (g • p).ofLp 3)) * ((g • q).ofLp 0 + (g • q).ofLp 2 + (if (x.1 + x.2) % 2 = 0 then 1 else -1) * ((g • q).ofLp 1 + (g • q).ofLp 3)) = 8 * ⟪p, q⟫
  split <;> simp [D4.sum_eq, D4.α, D4.β, E.inner_eq] <;> ring

def fieldL (P : 𝓗) (x : V) : Lp ℝ 2 law := ∑' S, cpt x (P S) • chiL x S

theorem hasSum_fieldL (P : 𝓗) (x : V) : HasSum (fun S => cpt x (P S) • chiL x S) (fieldL P x) := by
  refine Summable.hasSum <| ((orthonormal_chiL x).orthogonalFamily.summable_iff_norm_sq_summable
    fun S => cpt x (P S)).2 <| ((L2.summable_norm_sq P).mul_left 8).of_nonneg_of_le (fun _ => sq_nonneg _) fun S => ?_
  --> S : Finset V  ⊢ ‖cpt x (P S)‖ ^ 2 ≤ 8 * ‖P S‖ ^ 2
  simpa [sum_cpt, sq] using
    Finset.single_le_sum (fun (g : D4) _ => mul_self_nonneg (cpt x (g • P S))) (Finset.mem_univ 1)

attribute [irreducible] fieldL

theorem inner_fieldL {P Q : 𝓗} (hP : Symm P) (hQ : Symm Q) (x : V) : ⟪fieldL P x, fieldL Q x⟫ = ⟪P, Q⟫ := by
  have h1 (S : Finset V) : ⟪fieldL P x, chiL x S⟫ = cpt x (P S) := by
    rw [real_inner_comm]
    --> ⊢ ⟪chiL x S, fieldL P x⟫ = cpt x (P S)
    simpa [orthonormal_iff_ite.1 (orthonormal_chiL x)] using
      ((hasSum_fieldL P x).mapL (innerSL ℝ (chiL x S))).tsum_eq.symm
  have h2 (g : D4) : HasSum (fun S => cpt x (g • P S) * cpt x (g • Q S)) ⟪fieldL P x, fieldL Q x⟫ := by
    simpa [Function.comp_def, h1, hP.apply_smul, hQ.apply_smul, mul_comm] using
      (MulAction.toPerm g).hasSum_iff.2 ((hasSum_fieldL Q x).mapL (innerSL ℝ (fieldL P x)))
  have := hasSum_sum (s := .univ) fun g _ => h2 g
  --> this : HasSum (fun b => ∑ i, cpt x (i • P b) * cpt x (i • Q b)) (∑ i, ⟪fieldL P x, fieldL Q x⟫)
  simp only [sum_cpt] at this
  --> this : HasSum (fun b => 8 * ⟪P b, Q b⟫) (∑ i, ⟪fieldL P x, fieldL Q x⟫)
  simpa using this.unique ((L2.hasSum_inner P Q).mul_left 8)

theorem faceEq_fieldL (P : 𝓗) (x : V) : faceEq (fieldL (K P)) (fieldL P) x = 0 := by
  have h (P : 𝓗) (t : V) : HasSum (fun S => cpt (t + x) (P (t +ᵥ S)) • chiL x S) (fieldL P (t + x)) := by
    simpa only [Function.comp_def, AddAction.toPerm_apply, chiL_vadd] using
      (AddAction.toPerm t).hasSum_iff.2 (hasSum_fieldL P (t + x))
  have a (P : 𝓗) := (h P (1, 1)).sub (hasSum_fieldL P x)
  --> a : ∀ (P : 𝓗), HasSum (fun b => cpt ((1, 1) + x) (P ((1, 1) +ᵥ b)) • chiL x b - cpt x (P b) • chiL x b) (fieldL P ((1, 1) + x) - fieldL P x)
  have b (P : 𝓗) := (h P (1, 0)).sub (h P (0, 1))
  --> b : ∀ (P : 𝓗), HasSum (fun b => cpt ((1, 0) + x) (P ((1, 0) +ᵥ b)) • chiL x b - cpt ((0, 1) + x) (P ((0, 1) +ᵥ b)) • chiL x b) (fieldL P ((1, 0) + x) - fieldL P ((0, 1) + x))
  refine (((a (K P)).add (((b (K P)).add (a P)).const_smul (sgn x))).add (b P)).unique
    (hasSum_zero.congr_fun fun S => ?_)
  --> S : Finset V
  --> ⊢ cpt ((1, 1) + x) ((K P) ((1, 1) +ᵥ S)) • chiL x S - cpt x ((K P) S) • chiL x S + sgn x • (cpt ((1, 0) + x) ((K P) ((1, 0) +ᵥ S)) • chiL x S - cpt ((0, 1) + x) ((K P) ((0, 1) +ᵥ S)) • chiL x S + (cpt ((1, 1) + x) (P ((1, 1) +ᵥ S)) • chiL x S - cpt x (P S) • chiL x S)) + (cpt ((1, 0) + x) (P ((1, 0) +ᵥ S)) • chiL x S - cpt ((0, 1) + x) (P ((0, 1) +ᵥ S)) • chiL x S) = 0
  have e : dirac (K P) = -L2.map gA (dirac P) := by unfold K; /-> ⊢ dirac (beurling P) = -(L2.map gA) (dirac P) -/ exact dirac_beurling P
  replace e := congrArg (fun P : 𝓗 => cpt x (P S)) e
  --> e : cpt x ((dirac (K P)) S) = cpt x ((-(L2.map gA) (dirac P)) S)
  simp only [Fock.dirac_apply, neg_apply, L2.map_apply] at e
  --> e : cpt x (gA ((K P) ((1, 1) +ᵥ S) - (K P) S) + gB ((K P) ((1, 0) +ᵥ S) - (K P) ((0, 1) +ᵥ S))) = cpt x (-gA (gA (P ((1, 1) +ᵥ S) - P S) + gB (P ((1, 0) +ᵥ S) - P ((0, 1) +ᵥ S))))
  obtain ⟨i, j⟩ := x
  --> i j : ℤ
  --> h : ∀ (P : 𝓗) (t : V), HasSum (fun S => cpt (t + (i, j)) (P (t +ᵥ S)) • chiL (i, j) S) (fieldL P (t + (i, j)))
  --> a : ∀ (P : 𝓗), HasSum (fun b => cpt ((1, 1) + (i, j)) (P ((1, 1) +ᵥ b)) • chiL (i, j) b - cpt (i, j) (P b) • chiL (i, j) b) (fieldL P ((1, 1) + (i, j)) - fieldL P (i, j))
  --> b : ∀ (P : 𝓗), HasSum (fun b => cpt ((1, 0) + (i, j)) (P ((1, 0) +ᵥ b)) • chiL (i, j) b - cpt ((0, 1) + (i, j)) (P ((0, 1) +ᵥ b)) • chiL (i, j) b) (fieldL P ((1, 0) + (i, j)) - fieldL P ((0, 1) + (i, j)))
  --> e : cpt (i, j) … = cpt (i, j) …  ⊢ (long)
  match_scalars
  --> ⊢ cpt ((1, 1) + (i, j)) ((K P) ((1, 1) +ᵥ S)) * 1 - cpt (i, j) ((K P) S) * 1 + sgn (i, j) * (cpt ((1, 0) + (i, j)) ((K P) ((1, 0) +ᵥ S)) * 1 - cpt ((0, 1) + (i, j)) ((K P) ((0, 1) +ᵥ S)) * 1 + (cpt ((1, 1) + (i, j)) (P ((1, 1) +ᵥ S)) * 1 - cpt (i, j) (P S) * 1)) + (cpt ((1, 0) + (i, j)) (P ((1, 0) +ᵥ S)) * 1 - cpt ((0, 1) + (i, j)) (P ((0, 1) +ᵥ S)) * 1) = 0
  rcases Int.emod_two_eq (i + j) with p | p <;>
  · simp (disch := omega) [cpt, sgn_even, sgn_odd] at e ⊢
    linarith

theorem fieldL_vac (x : V) : ∀ᵐ d ∂law, fieldL vac x d = 1 := by
  rw [(hasSum_fieldL vac x).unique (hasSum_single ∅ fun S h => by simp [vac, h, cpt])]
  --> ⊢ ∀ᵐ (d : Draw) ∂law, ↑↑(cpt x (vac ∅) • chiL x ∅) d = 1
  simpa [vac, cpt, Filter.EventuallyEq] using chiL_ae x ∅

theorem fieldL_add (P Q : 𝓗) (x : V) : fieldL (P + Q) x = fieldL P x + fieldL Q x :=
  (hasSum_fieldL _ x).unique <| ((hasSum_fieldL P x).add (hasSum_fieldL Q x)).congr_fun fun S => by
    --> ⊢ cpt x ((P + Q) S) • chiL x S = cpt x (P S) • chiL x S + cpt x (Q S) • chiL x S
    simp [cpt]; /-> ⊢ ((P S).ofLp 0 + (Q S).ofLp 0 + ((P S).ofLp 2 + (Q S).ofLp 2) + sgn x * ((P S).ofLp 1 + (Q S).ofLp 1 + ((P S).ofLp 3 + (Q S).ofLp 3))) • chiL x S = ((P S).ofLp 0 + (P S).ofLp 2 + sgn x * ((P S).ofLp 1 + (P S).ofLp 3)) • chiL x S + ((Q S).ofLp 0 + (Q S).ofLp 2 + sgn x * ((Q S).ofLp 1 + (Q S).ofLp 3)) • chiL x S -/ module

theorem fieldL_smul (a : ℝ) (P : 𝓗) (x : V) : fieldL (a • P) x = a • fieldL P x :=
  (hasSum_fieldL _ x).unique <| ((hasSum_fieldL P x).const_smul a).congr_fun fun S => by simp [cpt]; /-> ⊢ (a * (P S).ofLp 0 + a * (P S).ofLp 2 + sgn x * (a * (P S).ofLp 1 + a * (P S).ofLp 3)) • chiL x S = a • ((P S).ofLp 0 + (P S).ofLp 2 + sgn x * ((P S).ofLp 1 + (P S).ofLp 3)) • chiL x S -/ module

theorem fieldL_Z (P : 𝓗) (x : V) : ∀ᵐ d ∂law, fieldL (Z P) x d = zeta (med d x) * fieldL P x d := by
  obtain ⟨m, hm⟩ : ∃ m : Lp ℝ 2 law →L[ℝ] Lp ℝ 2 law, ∀ g, ∀ᵐ d ∂law, m g d = zeta (med d x) * g d :=
    ⟨(ContinuousLinearMap.mul ℝ ℝ).holderL law ⊤ 2 2 ((memLp_med zeta x).toLp _), fun g =>
      (ContinuousLinearMap.coeFn_holder ..).trans ((memLp_med zeta x).coeFn_toLp.mul .rfl)⟩
  have e (S : Finset V) : m (chiL x S) = sv • chiL x (toggle S) + (if 0 ∈ S then w else 0) • chiL x S := by
    ext1
    --> ⊢ ↑↑(m (chiL x S)) =ᵐ[law] ↑↑(sv • chiL x (toggle S) + (if 0 ∈ S then w else 0) • chiL x S)
    grw [Lp.coeFn_add, Lp.coeFn_smul, Lp.coeFn_smul, chiL_ae]
    --> ⊢ ↑↑(m (chiL x S)) =ᵐ[law] (sv • fun d => ∏ y ∈ toggle S, zeta (med d (x - y)) / sv) + (if 0 ∈ S then w else 0) • ↑↑(chiL x S)
    filter_upwards [hm (chiL x S), chiL_ae x S] with d h1 h2
    --> d : Draw;  h1 : ↑↑(m (chiL x S)) d = zeta (med d x) * ↑↑(chiL x S) d
    --> h2 : ↑↑(chiL x S) d = ∏ y ∈ S, zeta (med d (x - y)) / sv  ⊢ ↑↑(m (chiL x S)) d = (… + …) d
    have hs := sv_pos.ne'
    --> hs : sv ≠ 0
    simp only [h1, h2, Pi.add_apply, Pi.smul_apply, smul_eq_mul, toggle]
    --> ⊢ zeta (med d x) * ∏ y ∈ S, zeta (med d (x - y)) / sv = sv * ∏ y ∈ if 0 ∈ S then S.erase 0 else insert 0 S, zeta (med d (x - y)) / sv + (if 0 ∈ S then w else 0) * ∏ y ∈ S, zeta (med d (x - y)) / sv
    split_ifs with h
    --> h : 0 ∈ S
    --> ⊢ … = sv * ∏ y ∈ S.erase 0, zeta (med d (x - y)) / sv + w * ∏ y ∈ S, zeta (med d (x - y)) / sv
    · rw [← Finset.mul_prod_erase _ _ h, sub_zero]
      --> ⊢ zeta (med d x) * (zeta (med d x) / sv * ∏ x_1 ∈ S.erase 0, zeta (med d (x - x_1)) / sv) = … + w * (zeta (med d x) / sv * ∏ x_1 ∈ S.erase 0, zeta (med d (x - x_1)) / sv)
      field_simp
      --> ⊢ zeta (med d x) ^ 2 * … = (∏ x_1 ∈ S.erase 0, zeta (med d (x - x_1)) / sv) * (sv ^ 2 + zeta (med d x) * w)
      cases med d x <;> simp [zeta, sv_sq, v] <;> ring
    --> h : 0 ∉ S
    --> ⊢ … = sv * ∏ y ∈ insert 0 S, zeta (med d (x - y)) / sv + 0 * ∏ y ∈ S, zeta (med d (x - y)) / sv
    · rw [Finset.prod_insert h, sub_zero]; /-> ⊢ … = sv * (zeta (med d x) / sv * ∏ x_1 ∈ S, zeta (med d (x - x_1)) / sv) + … -/ field
  have t := toggle_involutive.toPerm.hasSum_iff.2 (hasSum_fieldL (cre P + ann P) x)
  --> t : HasSum ((fun S => cpt x ((cre P + ann P) S) • chiL x S) ∘ ⇑(Function.Involutive.toPerm toggle toggle_involutive)) (fieldL (cre P + ann P) x)
  rw [Z_eq, add_right_comm, ← smul_add, fieldL_add, fieldL_smul, fieldL_smul, ((t.const_smul sv).add
    ((hasSum_fieldL _ x).const_smul w)).unique (((hasSum_fieldL P x).mapL m).congr_fun fun S => ?_)]
  --> ⊢ ∀ᵐ (d : Draw) ∂law, ↑↑(m (fieldL P x)) d = zeta (med d x) * ↑↑(fieldL P x) d
  · exact hm _
  --> S : Finset V
  --> ⊢ sv • ((fun S => cpt x ((cre P + ann P) S) • chiL x S) ∘ ⇑(Function.Involutive.toPerm toggle toggle_involutive)) S + w • cpt x ((occ P) S) • chiL x S = m (cpt x (P S) • chiL x S)
  · by_cases h : 0 ∈ S <;> simp [e, toggle, h, cpt] <;> module

theorem fieldL_Sg (P : 𝓗) (x : V) : ∀ᵐ d ∂law, fieldL (Sg P) x d = spin (med d x) * fieldL P x d := by
  change _ =ᵐ[law] _
  --> ⊢ ↑↑(fieldL (Sg P) x) =ᵐ[law] fun x_1 => spin (med x_1 x) * ↑↑(fieldL P x) x_1
  grw [Sg_eq, sub_eq_add_neg, ← neg_smul, fieldL_add, fieldL_smul, fieldL_smul, Lp.coeFn_add, Lp.coeFn_smul,
    Lp.coeFn_smul]
  --> ⊢ (2 / 3 * (5 - 2 * w)) • ↑↑(fieldL (Z P) x) + -(1 / 3) • ↑↑(fieldL P x) =ᵐ[law] …
  filter_upwards [fieldL_Z P x] with d h
  --> d : Draw;  h : ↑↑(fieldL (Z P) x) d = zeta (med d x) * ↑↑(fieldL P x) d
  --> ⊢ ((2 / 3 * (5 - 2 * w)) • ↑↑(fieldL (Z P) x) + -(1 / 3) • ↑↑(fieldL P x)) d = spin (med d x) * ↑↑(fieldL P x) d
  have := w_sq
  --> this : 2 * w ^ 2 = 5 * w - 1
  simp [h, zeta]; /-> ⊢ 2 / 3 * (5 - 2 * w) * (w * (3 * spin (med d x) + 1) / 2 * ↑↑(fieldL P x) d) + -(3⁻¹ * ↑↑(fieldL P x) d) = spin (med d x) * ↑↑(fieldL P x) d -/ grind

def sol (d : Draw) : Sol := Classical.epsilon fun z => z.η = med d ∧ ∀ j x, z.ψ j x = fieldL (psi j) x d

theorem sol_ae : ∀ᵐ d ∂law, (sol d).η = med d ∧ ∀ j x, (sol d).ψ j x = fieldL (psi j) x d := by
  have e (F G : V → Lp ℝ 2 law) (x : V) (h : faceEq F G x = 0) : faceEq (fun x => ⇑(F x)) (fun x => ⇑(G x)) x =ᵐ[law] 0 := by
    rw [Lp.eq_zero_iff_ae_eq_zero, faceEq] at h
    --> h : ↑↑(F ((1, 1) + x) - F x + sgn x • (F ((1, 0) + x) - F ((0, 1) + x) + (G ((1, 1) + x) - G x)) + (G ((1, 0) + x) - G ((0, 1) + x))) =ᵐ[law] 0
    grw [Lp.coeFn_add, Lp.coeFn_add, Lp.coeFn_smul, Lp.coeFn_add, Lp.coeFn_sub, Lp.coeFn_sub, Lp.coeFn_sub,
      Lp.coeFn_sub] at h
    --> h : ↑↑(F ((1, 1) + x)) - ↑↑(F x) + sgn x • (↑↑(F ((1, 0) + x)) - ↑↑(F ((0, 1) + x)) + (↑↑(G ((1, 1) + x)) - ↑↑(G x))) + (↑↑(G ((1, 0) + x)) - ↑↑(G ((0, 1) + x))) =ᵐ[law] 0
    exact h
  filter_upwards [ae_all_iff.2 fieldL_vac, ae_all_iff.2 fun j => ae_all_iff.2 (fieldL_Sg (psi j)),
    ae_all_iff.2 fun j => ae_all_iff.2 fun x => e _ _ x (faceEq_fieldL (Sg (psi j)) x)] with d h0 h1 h2
  --> d : Draw;  h0 : ∀ (i : V), ↑↑(fieldL vac i) d = 1
  --> h1 : ∀ (i : ℕ) (i_1 : V), ↑↑(fieldL (Sg (psi i)) i_1) d = spin (med d i_1) * ↑↑(fieldL (psi i) i_1) d
  --> h2 : ∀ (i : ℕ) (i_1 : V), faceEq (fun x => ↑↑(fieldL (K (Sg (psi i))) x)) (fun x => ↑↑(fieldL (Sg (psi i)) x)) i_1 d = 0 d
  refine Classical.epsilon_spec (p := fun z : Sol => z.η = med d ∧ ∀ j x, z.ψ j x = fieldL (psi j) x d)
    ⟨⟨med d, fun j x => fieldL (psi j) x d, h0, fun j x => ?_⟩, rfl, fun _ _ => rfl⟩
  --> j : ℕ;  x : V
  --> ⊢ faceEq (fun x => ↑↑(fieldL (psi (j + 1)) x) d) (fun x => spin (med d x) * ↑↑(fieldL (psi j) x) d) x = 0
  simp only [← h1]
  --> ⊢ faceEq (fun x => ↑↑(fieldL (psi (j + 1)) x) d) (fun x => ↑↑(fieldL (Sg (psi j)) x) d) x = 0
  exact h2 j x

attribute [irreducible] sol

/-- For the true solution, `X` has mean `μ`. -/
structure Avg (X : Sol → ℝ) (μ : ℝ) : Prop where
  int : Integrable (fun d => X (sol d)) law
  eq : ∫ d, X (sol d) ∂law = μ

namespace Avg
variable {X Y : Sol → ℝ} {μ ν : ℝ}

theorem const (c : ℝ) : Avg (fun _ => c) c := ⟨integrable_const c, by simp⟩

theorem add (h : Avg X μ) (k : Avg Y ν) : Avg (fun z => X z + Y z) (μ + ν) :=
  ⟨h.1.add k.1, by rw [integral_add h.1 k.1, h.2, k.2]⟩

theorem const_mul (h : Avg X μ) (c : ℝ) : Avg (fun z => c * X z) (c * μ) :=
  ⟨h.1.const_mul c, by rw [integral_const_mul, h.2]⟩

theorem div_const (h : Avg X μ) (c : ℝ) : Avg (fun z => X z / c) (μ / c) :=
  ⟨h.1.div_const c, by rw [integral_div, h.2]⟩

theorem sum {ι : Type} {s : Finset ι} {X : ι → Sol → ℝ} {m : ι → ℝ} (h : ∀ i, Avg (X i) (m i)) :
    Avg (fun z => ∑ i ∈ s, X i z) (∑ i ∈ s, m i) :=
  ⟨integrable_finsetSum s fun i _ => (h i).1, by simp only [integral_finsetSum s fun i _ => (h i).1, (h _).2]⟩

theorem congr (h : Avg Y ν) (hX : ∀ z, X z = Y z) (hμ : μ = ν) : Avg X μ := funext hX ▸ hμ ▸ h

theorem of_ae {P Q : 𝓗} (hP : Symm P) (hQ : Symm Q) (x : V)
    (h : ∀ᵐ d ∂law, ⟪fieldL P x d, fieldL Q x d⟫ = X (sol d)) : Avg X ⟪P, Q⟫ :=
  ⟨(MeasureTheory.L2.integrable_inner _ _).congr h, (integral_congr_ae h).symm.trans (inner_fieldL hP hQ x)⟩

theorem psi_psi (i j : ℕ) (x : V) : Avg (fun z => z.ψ i x * z.ψ j x) ⟪psi i, psi j⟫ :=
  of_ae (symm_psi i) (symm_psi j) x (sol_ae.mono fun d h => by simp [h, mul_comm])

theorem psi_spin_psi (i j : ℕ) (x : V) : Avg (fun z => z.ψ i x * (spin (z.η x) * z.ψ j x)) (mom (i + j + 1)) := by
  rw [← inner_psi_Sg]
  --> ⊢ Avg (fun z => z.ψ i x * (spin (z.η x) * z.ψ j x)) ⟪psi i, Sg (psi j)⟫
  refine of_ae (symm_psi i) (symm_Sg (symm_psi j)) x ?_
  --> ⊢ ∀ᵐ (d : Draw) ∂law, ⟪↑↑(fieldL (psi i) x) d, ↑↑(fieldL (Sg (psi j)) x) d⟫ = (sol d).ψ i x * (spin ((sol d).η x) * (sol d).ψ j x)
  filter_upwards [sol_ae, fieldL_Sg (psi j) x] with d h k
  --> d : Draw;  h : (sol d).η = med d ∧ ∀ (j : ℕ) (x : V), (sol d).ψ j x = ↑↑(fieldL (psi j) x) d
  --> k : ↑↑(fieldL (Sg (psi j)) x) d = spin (med d x) * ↑↑(fieldL (psi j) x) d
  simp [h, k, mul_comm]

end Avg

end Rem

end
end

section -- Rem.Window
/-! Product windows. Each is an average of translates of the next. -/

set_option autoImplicit false

noncomputable section

namespace Rem
open Fock Prob Finset

structure Win where
  n : ℕ
  w : ℕ → ℕ

namespace Win
variable {a b : Win}

def mass (a : Win) : ℕ := ∑ x ∈ range a.n, a.w x

def mean (a : Win) (f : ℕ → ℝ) : ℝ := (∑ x ∈ range a.n, a.w x * f x) / a.mass

def Step (a b : Win) (r : ℕ) (h : ℕ → ℕ) : Prop := 0 < r ∧ (∀ i < r, h i + a.n ≤ b.n) ∧
  ∀ x < b.n, b.w x = ∑ i ∈ range r, if h i ≤ x ∧ x < h i + a.n then a.w (x - h i) else 0

variable {r : ℕ} {h : ℕ → ℕ}

theorem Step.sum (s : Step a b r h) (f : ℕ → ℝ) :
    ∑ x ∈ range b.n, b.w x * f x = ∑ i ∈ range r, ∑ x ∈ range a.n, a.w x * f (x + h i) := by
  rw [sum_congr rfl fun x hx => by rw [s.2.2 x (mem_range.1 hx), Nat.cast_sum, sum_mul], sum_comm]
  --> ⊢ ∑ y ∈ range r, ∑ x ∈ range b.n, ↑(if h y ≤ x ∧ x < h y + a.n then a.w (x - h y) else 0) * f x = …
  refine sum_congr rfl fun i hi => .symm ?_
  --> i : ℕ;  hi : i ∈ range r
  --> ⊢ … = ∑ x ∈ range b.n, ↑(if h i ≤ x ∧ x < h i + a.n then a.w (x - h i) else 0) * f x
  have := s.2.1 i (mem_range.1 hi)
  --> this : h i + a.n ≤ b.n
  refine sum_of_injOn (· + h i) (add_left_injective _).injOn (fun x => by grind) (fun x _ e => ?_) (by grind)
  --> x : ℕ;  x✝ : x ∈ range b.n;  e : x ∉ (fun x => x + h i) '' ↑(range a.n)
  --> ⊢ ↑(if h i ≤ x ∧ x < h i + a.n then a.w (x - h i) else 0) * f x = 0
  rw [if_neg fun _ => e ⟨x - h i, by grind⟩]; /-> ⊢ ↑0 * f x = 0 -/ simp

theorem Step.mass (s : Step a b r h) : b.mass = r * a.mass :=
  Nat.cast_injective (R := ℝ) (by simpa [Win.mass] using s.sum 1)

theorem Step.mean (s : Step a b r h) (f : ℕ → ℝ) : b.mean f = avg r fun i => a.mean fun x => f (x + h i) := by
  simp only [Win.mean, avg, s.sum, s.mass, ← sum_div, Nat.cast_mul]; /-> ⊢ (∑ i ∈ range r, ∑ x ∈ range a.n, ↑(a.w x) * f (x + h i)) / (↑r * ↑a.mass) = (∑ i ∈ range r, ∑ x ∈ range a.n, ↑(a.w x) * f (x + h i)) / ↑a.mass / ↑r -/ ring

theorem mean_avg (f : ℕ → ℕ → ℝ) : (a.mean fun x => avg r (f x)) = avg r fun i => a.mean (f · i) := by
  simp only [mean, avg_div_const, avg_sum, avg_const_mul]

theorem avg_mean (ha : 0 < a.mass) {X : Sol → ℕ → ℝ} {μ : ℝ} (h : ∀ x, Avg (X · x) μ) :
    Avg (fun z => a.mean (X z)) μ :=
  ((Avg.sum fun x => (h x).const_mul _).div_const _).congr (fun _ => rfl) <| by
    --> ⊢ μ = (∑ i ∈ range a.n, ↑(a.w i) * μ) / ↑a.mass
    rw [← sum_mul, ← Nat.cast_sum, ← mass]; /-> ⊢ μ = ↑a.mass * μ / ↑a.mass -/ field

end Win

def obs (ℓ : Sol → V → ℝ) (a b : Win) (z : Sol) : ℝ := b.mean fun y => a.mean fun x => ℓ z (x, y)

variable {n : ℕ} {ℓ : Sol → V → ℝ} {a b a' b' : Win} {J : Medium n → ℝ}

def Fits (a b : Win) (m : Medium n) (z : Sol) : Prop :=
  ∀ x < a.n, ∀ y < b.n, z.η (x, y) = m ((x / 4 + 4096 * y : ℕ), ⟨x % 4, by omega⟩)

theorem Fits.mix {m : Medium n} {z : Sol} (f : Fits a' b' m z) (hℓ : Covariant ℓ) {r r' : ℕ} {h h' : ℕ → ℕ}
    (s : a.Step a' r (4 * h ·)) (s' : b.Step b' r' (2 * h' ·)) (hJ : ∀ m z, Fits a b m z → obs ℓ a b z ≤ J m) :
    obs ℓ a' b' z ≤ avg (r * r') fun i => J (move (h (i % r) + 8192 * h' (i / r) : ℕ) m) := by
  rw [avg_split rfl fun i j => J (move (h i + 8192 * h' j : ℕ) m)]
  --> ⊢ obs ℓ a' b' z ≤ avg r fun x => avg r' fun y => J (move (↑(h x + 8192 * h' y)) m)
  simp only [obs, s.mean, Win.mean_avg]
  --> ⊢ (avg r fun i => b'.mean fun x => a.mean fun x_1 => ℓ z (↑(x_1 + 4 * h i), ↑x)) ≤ …
  simp only [s'.mean]
  --> ⊢ (avg r fun i => avg r' fun i_1 => b.mean fun x => a.mean fun x_1 => ℓ z (↑(x_1 + 4 * h i), ↑(x + 2 * h' i_1))) ≤ …
  gcongr with i hi j hj
  --> i : ℕ;  hi : i < r;  j : ℕ;  hj : j < r'
  --> ⊢ (b.mean fun x => a.mean fun x_1 => ℓ z (↑(x_1 + 4 * h i), ↑(x + 2 * h' j))) ≤ J (move (↑(h i + 8192 * h' j)) m)
  refine (hJ _ (z.shift (4 * h i, 2 * h' j) (by simp only; omega)) fun x _ y _ => ?_).trans' (by simp [obs, hℓ _])
  --> x : ℕ;  x✝¹ : x < a.n;  y : ℕ;  x✝ : y < b.n
  --> ⊢ (z.shift (4 * ↑(h i), 2 * ↑(h' j)) ⋯).η (↑x, ↑y) = move (↑(h i + 8192 * h' j)) m (↑(x / 4 + 4096 * y), ⟨x % 4, ⋯⟩)
  have : 4 * _ + _ ≤ _ := s.2.1 i hi
  --> this : 4 * h i + a.n ≤ a'.n
  have : 2 * _ + _ ≤ _ := s'.2.1 j hj
  --> this : 2 * h' j + b.n ≤ b'.n
  refine (f (x + 4 * h i) (by omega) (y + 2 * h' j) (by omega)).trans (congrArg m (Prod.ext ?_ (by simp)))
  --> ⊢ (↑((x + 4 * h i) / 4 + 4096 * (y + 2 * h' j)), ⟨(x + 4 * h i) % 4, ⋯⟩).1 = ((↑(x / 4 + 4096 * y), ⟨x % 4, ⋯⟩).1 + ↑(h i + 8192 * h' j), (↑(x / 4 + 4096 * y), ⟨x % 4, ⋯⟩).2).1
  exact (congrArg Nat.cast (by omega)).trans (Nat.cast_add ..)

theorem Avg.le {F : Sol → ℝ} {μ : ℝ} (h : Avg F μ) (hn : a.n ≤ 16384 ∧ 4096 * b.n ≤ n)
    (hJ : ∀ m z, Fits a b m z → F z ≤ J m) : μ ≤ bmean J := by
  have ⟨u, e⟩ := (iid_med.comp (fun x : ZMod (n + 1) × Fin 4 => ((4 * (x.1.val % 4096) + x.2 : ℕ), (x.1.val / 4096 : ℕ)))
    fun x y e => by rw [Prod.mk_inj] at e; exact Prod.ext (ZMod.val_injective _ (by omega)) (by omega)).hasMean J
  --> u : Uses Set.univ fun d => J fun x => med d (↑(4 * (x.1.val % 4096) + ↑x.2), ↑(x.1.val / 4096))
  --> e : (Ex fun d => J fun x => med d (↑(4 * (x.1.val % 4096) + ↑x.2), ↑(x.1.val / 4096))) = bmean J
  rw [← h.2, ← e]; unfold Ex
  --> ⊢ ∫ (d : Chance.Draw), F (sol d) ∂Chance.law ≤ ∫ (d : Chance.Draw), (fun d => J fun x => med d (↑(4 * (x.1.val % 4096) + ↑x.2), ↑(x.1.val / 4096))) d ∂Chance.law
  refine MeasureTheory.integral_mono_ae h.1 u.integrable (sol_ae.mono fun d e => hJ _ _ fun x _ y _ => ?_)
  --> d : Chance.Draw;  e : (sol d).η = med d ∧ ∀ (j : ℕ) (x : V), (sol d).ψ j x = ↑↑(fieldL (psi j) x) d
  --> x : ℕ;  x✝¹ : x < a.n;  y : ℕ;  x✝ : y < b.n
  --> ⊢ (sol d).η (↑x, ↑y) = med d (↑(4 * ((↑(x / 4 + 4096 * y), ⟨x % 4, ⋯⟩).1.val % 4096) + ↑(↑(x / 4 + 4096 * y), ⟨x % 4, ⋯⟩).2), ↑((↑(x / 4 + 4096 * y), ⟨x % 4, ⋯⟩).1.val / 4096))
  simp (disch := omega) only [e.1, ZMod.val_cast_of_lt]
  --> ⊢ med d (↑x, ↑y) = med d (↑(4 * ((x / 4 + 4096 * y) % 4096) + x % 4), ↑((x / 4 + 4096 * y) / 4096))
  congr 2 <;> omega

end Rem

end
end

section -- Rem.Form
/-! Diagonal quadratic observables: their ceiling, and weak duality. -/

set_option autoImplicit false

noncomputable section

namespace Rem
open Fock Finset

structure Form where
  m : ℕ
  c : ℕ → ℕ → ℝ

namespace Form
variable (F : Form)

def lin (j : ℕ) (s : ℝ) : ℝ := F.c 0 j + F.c 1 j * s

def quad (j : ℕ) (s : ℝ) : ℝ := F.c 2 j - F.c 3 j * s

def ell (z : Sol) (x : V) : ℝ :=
  ∑ j ∈ range (F.m + 1), (2 * F.lin j (spin (z.η x)) * z.ψ j x - F.quad j (spin (z.η x)) * z.ψ j x ^ 2)

theorem covariant : Covariant F.ell := fun _ _ _ _ => rfl

def Concave : Prop := ∀ j < F.m, |F.c 3 (j + 1)| < F.c 2 (j + 1)

def ceil (s : ℝ) : ℝ := 2 * F.lin 0 s - F.quad 0 s + ∑ j ∈ range F.m, F.lin (j + 1) s ^ 2 / F.quad (j + 1) s

theorem quad_pos (h : F.Concave) {j : ℕ} (hj : j < F.m) (b : Bool) : 0 < F.quad (j + 1) (spin b) := by
  have := h j hj
  --> this : |F.c 3 (j + 1)| < F.c 2 (j + 1)
  cases b <;> simp [quad] <;> grind

theorem young {q : ℝ} (hq : 0 < q) (r x : ℝ) : 2 * r * x - q * x ^ 2 ≤ r ^ 2 / q := by
  rw [le_div_iff₀ hq]; linear_combination sq_nonneg (r - q * x)

theorem ell_le (h : F.Concave) (z : Sol) (x : V) : F.ell z x ≤ F.ceil (spin (z.η x)) := by
  rw [ell, ceil, sum_range_succ', add_comm]
  --> ⊢ 2 * F.lin 0 (spin (z.η x)) * z.ψ 0 x - F.quad 0 (spin (z.η x)) * z.ψ 0 x ^ 2 + ∑ k ∈ range F.m, (2 * F.lin (k + 1) (spin (z.η x)) * z.ψ (k + 1) x - F.quad (k + 1) (spin (z.η x)) * z.ψ (k + 1) x ^ 2) ≤ 2 * F.lin 0 (spin (z.η x)) - F.quad 0 (spin (z.η x)) + ∑ j ∈ range F.m, F.lin (j + 1) (spin (z.η x)) ^ 2 / F.quad (j + 1) (spin (z.η x))
  exact add_le_add (by simp [z.zero]) (sum_le_sum fun j hj => young (F.quad_pos h (mem_range.1 hj) _) ..)

theorem obs_le (h : F.Concave) {c : ℝ} (h1 : F.ceil 1 ≤ c) (h2 : F.ceil (-1) ≤ c) {a b : Win} (ha : 0 < a.mass)
    (hb : 0 < b.mass) (z : Sol) : obs F.ell a b z ≤ c := by
  have le {a : Win} (ha : 0 < a.mass) {f : ℕ → ℝ} (h : ∀ x, f x ≤ c) : a.mean f ≤ c := by
    rw [Win.mean, div_le_iff₀' (by positivity), Win.mass, Nat.cast_sum, sum_mul]
    --> ⊢ ∑ x ∈ range a.n, ↑(a.w x) * f x ≤ ∑ i ∈ range a.n, ↑(a.w i) * c
    gcongr; /-> ha✝ : 0 < a✝¹.mass;  x : ℕ;  a✝ : x ∈ range a.n  ⊢ f x ≤ c -/ exact h _
  exact le hb fun y => le ha fun x => (F.ell_le h ..).trans (by cases z.η _ <;> assumption)

def give (j : ℕ) (s : ℝ) : ℝ := if j = 0 then 0 else 1 / F.quad j s

def tilt (j : ℕ) (s : ℝ) : ℝ := if j = 0 then 1 else F.lin j s * F.give j s

/-- By how much the ceiling of `w * ell` rises if `2 * r * ψ j` is added. -/
def excess (j : ℕ) (s w r : ℝ) : ℝ := 2 * F.tilt j s * r + F.give j s * r ^ 2 / w

theorem ell_le_dual (h : F.Concave) (z : Sol) (x : V) {w : ℝ} (hw : 0 < w) {m : ℕ} (hm : m ≤ F.m) {r : ℕ → ℝ}
    (hr : ∀ j ≥ m + 1, r j = 0) : w * F.ell z x + 2 * ∑ j ∈ range (m + 1), r j * z.ψ j x ≤
      w * F.ceil (spin (z.η x)) + ∑ j ∈ range (m + 1), F.excess j (spin (z.η x)) w (r j) := by
  iterate 2 rw [← eventually_constant_sum (by simp +contextual [hr, excess]) (Nat.add_le_add_right hm 1)]
  --> ⊢ w * F.ell z x + 2 * ∑ k ∈ range (F.m + 1), r k * z.ψ k x ≤ w * F.ceil (spin (z.η x)) + ∑ k ∈ range (F.m + 1), F.excess k (spin (z.η x)) w (r k)
  simp only [ell, ceil, mul_add w, mul_sum, add_assoc, ← sum_add_distrib]
  --> ⊢ ∑ x_1 ∈ range (F.m + 1), (w * (2 * F.lin x_1 (spin (z.η x)) * z.ψ x_1 x - F.quad x_1 (spin (z.η x)) * z.ψ x_1 x ^ 2) + 2 * (r x_1 * z.ψ x_1 x)) ≤ w * (2 * F.lin 0 (spin (z.η x)) - F.quad 0 (spin (z.η x))) + (∑ i ∈ range F.m, w * (F.lin (i + 1) (spin (z.η x)) ^ 2 / F.quad (i + 1) (spin (z.η x))) + …)
  rw [sum_range_succ', sum_range_succ', ← add_assoc (w * (_ - F.quad _ _)),
    add_comm (w * _) (∑ _ ∈ _, _), add_add_add_comm, ← sum_add_distrib]
  refine add_le_add (sum_le_sum fun j hj => ?_) (by simp [z.zero, excess, tilt, give])
  --> j : ℕ;  hj : j ∈ range F.m
  --> ⊢ w * (2 * F.lin (j + 1) (spin (z.η x)) * z.ψ (j + 1) x - F.quad (j + 1) (spin (z.η x)) * z.ψ (j + 1) x ^ 2) + 2 * (r (j + 1) * z.ψ (j + 1) x) ≤ w * (F.lin (j + 1) (spin (z.η x)) ^ 2 / F.quad (j + 1) (spin (z.η x))) + F.excess (j + 1) (spin (z.η x)) w (r (j + 1))
  have q := F.quad_pos h (mem_range.1 hj) (z.η x)
  --> q : 0 < F.quad (j + 1) (spin (z.η x))
  convert! young (mul_pos hw q) (w * F.lin (j + 1) (spin (z.η x)) + r (j + 1)) (z.ψ (j + 1) x) using 1
  --> ⊢ … = 2 * (w * F.lin (j + 1) (spin (z.η x)) + r (j + 1)) * z.ψ (j + 1) x - w * F.quad (j + 1) (spin (z.η x)) * z.ψ (j + 1) x ^ 2
  · ring
  --> ⊢ … = (w * F.lin (j + 1) (spin (z.η x)) + r (j + 1)) ^ 2 / (w * F.quad (j + 1) (spin (z.η x)))
  · simp [excess, tilt, give]; /-> ⊢ … + (2 * (F.lin (j + 1) (spin (z.η x)) * (F.quad (j + 1) (spin (z.η x)))⁻¹) * r (j + 1) + (F.quad (j + 1) (spin (z.η x)))⁻¹ * r (j + 1) ^ 2 / w) = … -/ field

def res (Φ : ℕ → ℕ → ℕ → ℝ) (x y : ℕ) (s : ℝ) (j : ℕ) : ℝ := dPlus (Φ j) x y + s * dMinus (Φ (j + 1)) x y

theorem obs_le_dual (hF : F.Concave) {a b : Win} (ha : ∀ x < a.n, 0 < a.w x) (hb : ∀ y < b.n, 0 < b.w y) {m : ℕ}
    (hm : m ≤ F.m) (Φ : ℕ → ℕ → ℕ → ℝ) (h : ∀ j, Framed a.n b.n (Φ j)) (h0 : ∀ j x y, j = 0 ∨ m < j → Φ j x y = 0)
    (z : Sol) : obs F.ell a b z ≤ (∑ y ∈ range b.n, ∑ x ∈ range a.n, (a.w x * b.w y * F.ceil (spin (z.η (x, y))) +
      ∑ j ∈ range (m + 1), F.excess j (spin (z.η (x, y))) (a.w x * b.w y) (res Φ x y (spin (z.η (x, y))) j))) /
      (a.mass * b.mass) := by
  have e := sum_eq_zero (s := range m) fun j _ => z.by_parts j (h (j + 1))
  --> e : ∑ x ∈ range m, ∑ y ∈ range b.n, ∑ x_1 ∈ range a.n, (dPlus (Φ (x + 1)) x_1 y * z.ψ (x + 1) (↑x_1, ↑y) + dMinus (Φ (x + 1)) x_1 y * (spin (z.η (↑x_1, ↑y)) * z.ψ x (↑x_1, ↑y))) = 0
  simp only [obs, Win.mean, ← mul_div_assoc, ← sum_div, div_div]
  --> ⊢ (∑ i ∈ range b.n, ↑(b.w i) * ∑ x ∈ range a.n, ↑(a.w x) * F.ell z (↑x, ↑i)) / (↑a.mass * ↑b.mass) ≤ …
  gcongr ?_ / _
  --> ⊢ ∑ i ∈ range b.n, … ≤ ∑ y ∈ range b.n, …
  rw [← add_zero (∑ _ ∈ _, _), ← mul_zero (2 : ℝ), ← e]
  --> ⊢ ∑ x ∈ range b.n, ↑(b.w x) * ∑ x_1 ∈ range a.n, ↑(a.w x_1) * F.ell z (↑x_1, ↑x) + 2 * ∑ x ∈ range m, ∑ y ∈ range b.n, ∑ x_1 ∈ range a.n, (dPlus (Φ (x + 1)) x_1 y * z.ψ (x + 1) (↑x_1, ↑y) + dMinus (Φ (x + 1)) x_1 y * (spin (z.η (↑x_1, ↑y)) * z.ψ x (↑x_1, ↑y))) ≤ …
  simp only [sum_comm (s := range m), mul_sum (range a.n), mul_sum (range b.n), ← sum_add_distrib]
  --> ⊢ ∑ x ∈ range b.n, ∑ x_1 ∈ range a.n, (↑(b.w x) * (↑(a.w x_1) * F.ell z (↑x_1, ↑x)) + 2 * ∑ x_2 ∈ range m, (dPlus (Φ (x_2 + 1)) x_1 x * z.ψ (x_2 + 1) (↑x_1, ↑x) + dMinus (Φ (x_2 + 1)) x_1 x * (spin (z.η (↑x_1, ↑x)) * z.ψ x_2 (↑x_1, ↑x)))) ≤ …
  refine sum_le_sum fun y hy => sum_le_sum fun x hx => le_trans (le_of_eq (congrArg₂ _ (by ring) ?_))
    (F.ell_le_dual hF z _ (mod_cast mul_pos (ha x (mem_range.1 hx)) (hb y (mem_range.1 hy))) hm fun j _ => by
      --> y : ℕ;  hy : y ∈ range b.n;  x : ℕ;  hx : x ∈ range a.n;  j : ℕ;  x✝ : j ≥ m + 1
      --> ⊢ res Φ x y (spin (z.η (↑x, ↑y))) j = 0
      simp (disch := omega) [res, dPlus, dMinus, h0])
  --> y : ℕ;  hy : y ∈ range b.n;  x : ℕ;  hx : x ∈ range a.n
  --> ⊢ 2 * ∑ x_1 ∈ range m, (dPlus (Φ (x_1 + 1)) x y * z.ψ (x_1 + 1) (↑x, ↑y) + dMinus (Φ (x_1 + 1)) x y * (spin (z.η (↑x, ↑y)) * z.ψ x_1 (↑x, ↑y))) = 2 * ∑ j ∈ range (m + 1), res Φ x y (spin (z.η (↑x, ↑y))) j * z.ψ j (↑x, ↑y)
  simp only [res, add_mul, sum_add_distrib]
  --> ⊢ 2 * (∑ x_1 ∈ range m, … + ∑ x_1 ∈ range m, …) = 2 * (∑ x_1 ∈ range (m + 1), dPlus (Φ x_1) x y * z.ψ x_1 (↑x, ↑y) + ∑ x_1 ∈ range (m + 1), spin (z.η (↑x, ↑y)) * dMinus (Φ (x_1 + 1)) x y * z.ψ x_1 (↑x, ↑y))
  rw [sum_range_succ', sum_range_succ]
  --> ⊢ … = 2 * (∑ k ∈ range m, dPlus (Φ (k + 1)) x y * z.ψ (k + 1) (↑x, ↑y) + dPlus (Φ 0) x y * z.ψ 0 (↑x, ↑y) + (∑ x_1 ∈ range m, … + spin (z.η (↑x, ↑y)) * dMinus (Φ (m + 1)) x y * z.ψ m (↑x, ↑y)))
  simp [dPlus, dMinus, h0, mul_assoc, mul_left_comm (spin _)]

end Form

end Rem

end
end

section -- Rem.Mean
/-! A lower bound, affine in the moments, for the mean of a majorant of a form. The constants `c 4 j` are added to the chain, and `c 5 j` is a guess at the mean of `s ψ j`. -/

set_option autoImplicit false

noncomputable section

namespace Rem
open Fock Finset
open scoped RealInnerProductSpace

def blend (a f : ℕ → ℝ) (j : ℕ) : ℝ := ∑ i ∈ range (j + 1), a i * f (j - i)

theorem blend_succ (a f : ℕ → ℝ) (j : ℕ) : blend a f (j + 1) = blend a (fun k => f (k + 1)) j + a (j + 1) * f 0 := by
  rw [blend, sum_range_succ, Nat.sub_self]
  --> ⊢ ∑ x ∈ range (j + 1), a x * f (j + 1 - x) + a (j + 1) * f 0 = blend a (fun k => f (k + 1)) j + a (j + 1) * f 0
  exact congrArg (· + _) (sum_congr rfl (by grind))

theorem mul_blend (a f : ℕ → ℝ) (j : ℕ) (c : ℝ) : blend a (fun k => c * f k) j = c * blend a f j := by
  simp only [blend, mul_sum, mul_left_comm]

theorem blend_mul (a f : ℕ → ℝ) (j : ℕ) (c : ℝ) : blend a (fun k => f k * c) j = blend a f j * c := by
  simp only [blend, sum_mul, mul_assoc]

theorem blend_sub (a f g : ℕ → ℝ) (j : ℕ) : blend a (fun k => f k - g k) j = blend a f j - blend a g j := by
  simp [blend, mul_sub]

theorem blend_zero (a : ℕ → ℝ) (j : ℕ) : blend a (fun _ => 0) j = 0 := by simp [blend]

def Sol.mix (z : Sol) {a : ℕ → ℝ} (h : a 0 = 1) : Sol where
  η := z.η
  ψ j x := blend a (z.ψ · x) j
  zero x := by simp [blend, h, z.zero]
  eq j x := by
    --> ⊢ faceEq (fun x => blend a (fun x_1 => z.ψ x_1 x) (j + 1)) (fun x => spin (z.η x) * blend a (fun x_1 => z.ψ x_1 x) j) x = 0
    refine .trans ?_ (sum_eq_zero (s := range (j + 1)) fun i _ => mul_eq_zero_of_right (a i) (z.eq (j - i) x))
    --> ⊢ … = ∑ x_1 ∈ range (j + 1), a x_1 * faceEq (z.ψ (j - x_1 + 1)) (fun x => spin (z.η x) * z.ψ (j - x_1) x) x
    simp only [blend_succ, z.zero, faceEq, add_sub_add_right_eq_sub]
    simp only [blend, smul_eq_mul, mul_sum, ← sum_sub_distrib, ← sum_add_distrib]
    exact sum_congr rfl fun i _ => by ring

theorem Avg.blend {X : ℕ → Sol → ℝ} {μ : ℕ → ℝ} (a : ℕ → ℝ) (j : ℕ) (h : ∀ i, Avg (X i) (μ i)) :
    Avg (fun z => blend a (X · z) j) (blend a μ j) := .sum fun _ => (h _).const_mul _

def spike (n k : ℕ) : ℝ := if k = n then 1 else 0

structure Aff (f : (ℕ → ℝ) → ℝ) : Prop where
  eq : f mom = f (spike 0) + ∑ k ∈ range 24, (f (spike (2 * k + 1)) - f (spike 0)) * mom (2 * k + 1)

namespace Aff
variable {f g : (ℕ → ℝ) → ℝ} {c : ℝ} {n : ℕ}

theorem const : Aff fun _ => c := ⟨by simp⟩

theorem add (h : Aff f) (k : Aff g) : Aff fun t => f t + g t :=
  ⟨by simp only [h.1, k.1, add_sub_add_comm, add_mul, sum_add_distrib]; /-> ⊢ f (spike 0) + ∑ k ∈ range 24, (f (spike (2 * k + 1)) - f (spike 0)) * mom (2 * k + 1) + (g (spike 0) + ∑ k ∈ range 24, (g (spike (2 * k + 1)) - g (spike 0)) * mom (2 * k + 1)) = f (spike 0) + g (spike 0) + (∑ x ∈ range 24, (f (spike (2 * x + 1)) - f (spike 0)) * mom (2 * x + 1) + ∑ x ∈ range 24, (g (spike (2 * x + 1)) - g (spike 0)) * mom (2 * x + 1)) -/ ring⟩

theorem mul (h : Aff f) : Aff fun t => c * f t := ⟨by simp only [h.1, mul_add, mul_sum, ← mul_sub, mul_assoc]⟩

theorem sum {f : ℕ → (ℕ → ℝ) → ℝ} (h : ∀ i < n, Aff (f i)) : Aff fun t => ∑ i ∈ range n, f i t := by
  induction n with
  --> h : ∀ i < 0, Aff (f i)  ⊢ Aff fun t => ∑ i ∈ range 0, f i t
  | zero => exact const (c := 0)
  --> ih : (∀ i < n, Aff (f i)) → Aff fun t => ∑ i ∈ range n, f i t;  h : ∀ i < n + 1, Aff (f i)
  --> ⊢ Aff fun t => ∑ i ∈ range (n + 1), f i t
  | succ n ih => simpa only [sum_range_succ] using (ih fun i _ => h i (by omega)).add (h n (by omega))

theorem eval (h : n < 48) : Aff fun t => t (n + 1) := ⟨by
  --> ⊢ mom (n + 1) = spike 0 (n + 1) + ∑ k ∈ range 24, (spike (2 * k + 1) (n + 1) - spike 0 (n + 1)) * mom (2 * k + 1)
  obtain ⟨k, rfl | rfl⟩ := n.even_or_odd'
  --> k : ℕ;  h : 2 * k < 48
  --> ⊢ mom (2 * k + 1) = spike 0 (2 * k + 1) + ∑ k_1 ∈ range 24, (spike (2 * k_1 + 1) (2 * k + 1) - spike 0 (2 * k + 1)) * mom (2 * k_1 + 1)
  · simp [spike, show k < 24 by omega]
  --> k : ℕ;  h : 2 * k + 1 < 48
  --> ⊢ mom (2 * k + 1 + 1) = spike 0 (2 * k + 1 + 1) + ∑ k_1 ∈ range 24, (spike (2 * k_1 + 1) (2 * k + 1 + 1) - spike 0 (2 * k + 1 + 1)) * mom (2 * k_1 + 1)
  · simpa (disch := omega) [spike, if_neg] using! mom_even (k + 1)⟩

end Aff

namespace Form
variable (F : Form)

def flux (t : ℕ → ℝ) (j k : ℕ) : ℝ := blend (F.c 4) (fun i => t (k + i + 1)) j

def low (t : ℕ → ℝ) : ℝ := ∑ j ∈ range (F.m + 1), (2 * F.c 0 j * F.c 4 j + 2 * F.c 1 j * F.flux t j 0 +
  F.c 3 j * blend (F.c 4) (F.flux t j) j +
  -F.c 2 j * (1 + ∑ i ∈ range j, (F.c 4 (i + 1) ^ 2 + F.c 5 i ^ 2 + -2 * F.c 5 i * F.flux t i 0)))

theorem aff_low (h : F.m < 24) : Aff F.low := by
  have f {j k} (h : j + k < 48) : Aff (F.flux · j k) := .sum fun i _ => .mul (.eval (by omega))
  exact .sum fun j _ => .add (.add (.add .const (f (by omega)).mul) (.mul (.sum fun i _ => (f (by omega)).mul)))
    (.mul (.add .const (.sum fun i _ => .add .const (f (by omega)).mul)))

theorem low_le (h : F.Concave) (h1 : F.c 4 0 = 1) {a b : Win} (ha : 0 < a.mass) (hb : 0 < b.mass) {n : ℕ}
    {J : Medium n → ℝ} (hn : a.n ≤ 16384 ∧ 4096 * b.n ≤ n) (hJ : ∀ m z, Fits a b m z → obs F.ell a b z ≤ J m) :
    F.low mom ≤ bmean J := by
  have A {X μ} := @Avg.blend X μ (F.c 4)
  --> A : ∀ {X : ℕ → Sol → ℝ} {μ : ℕ → ℝ} (j : ℕ), (∀ (i : ℕ), Avg (X i) (μ i)) → Avg (fun z => blend (F.c 4) (fun x => X x z) j) (blend (F.c 4) μ j)
  have e (x : V) := Avg.sum (s := range (F.m + 1)) fun j =>
    ((((A j (Avg.psi_psi 0 · x)).const_mul (2 * F.c 0 j)).add ((A j (Avg.psi_spin_psi 0 · x)).const_mul (2 * F.c 1 j))).add
    ((A j fun k => A j (Avg.psi_spin_psi k · x)).const_mul (F.c 3 j))).add
    ((A j fun k => A j (Avg.psi_psi k · x)).const_mul (-F.c 2 j))
  replace e (x) := (e x).congr (X := fun z => F.ell (z.mix h1) x)
    (fun z => sum_congr rfl fun j _ => by simp only [Sol.mix, z.zero, lin, quad, mul_blend, blend_mul]; ring) rfl
  --> e : ∀ (x : V), Avg (fun z => F.ell (z.mix h1) x) (∑ i ∈ range (F.m + 1), (2 * F.c 0 i * blend (F.c 4) (fun x => ⟪psi 0, psi x⟫) i + 2 * F.c 1 i * blend (F.c 4) (fun x => mom (0 + x + 1)) i + F.c 3 i * blend (F.c 4) (fun k => blend (F.c 4) (fun x => mom (k + x + 1)) i) i + -F.c 2 i * blend (F.c 4) (fun k => blend (F.c 4) (fun x => ⟪psi k, psi x⟫) i) i))
  have sq (j) : blend (F.c 4) (fun k => blend (F.c 4) (⟪psi k, psi ·⟫) j) j ≤
      1 + ∑ i ∈ range j, (F.c 4 (i + 1) ^ 2 + F.c 5 i ^ 2 + -2 * F.c 5 i * F.flux mom i 0) := by
    induction j with
    --> ⊢ blend (F.c 4) (fun k => blend (F.c 4) (fun x => ⟪psi k, psi x⟫) 0) 0 ≤ 1 + ∑ i ∈ range 0, …
    | zero => simp [blend, h1, psi]
    | succ j ih =>
      --> ih : blend (F.c 4) (fun k => blend (F.c 4) (fun x => ⟪psi k, psi x⟫) j) j ≤ 1 + ∑ i ∈ range j, (F.c 4 (i + 1) ^ 2 + F.c 5 i ^ 2 + -2 * F.c 5 i * F.flux mom i 0)
      --> ⊢ blend (F.c 4) (fun k => blend (F.c 4) (fun x => ⟪psi k, psi x⟫) (j + 1)) (j + 1) ≤ 1 + ∑ i ∈ range (j + 1), …
      have := sq_nonneg (F.c 5 j - F.flux mom j 0)
      --> this : 0 ≤ (F.c 5 j - F.flux mom j 0) ^ 2
      simp [blend_succ, inner_psi_succ, psi.eq_1, real_inner_comm vac, inner_vac_psi, blend_sub, blend_zero, mul_blend,
        blend_mul, sum_range_succ, flux] at this ih ⊢
      --> this : 0 ≤ (F.c 5 j - blend (F.c 4) (fun i => mom (i + 1)) j) ^ 2
      --> ih : … ≤ 1 + ∑ x ∈ range j, (F.c 4 (x + 1) ^ 2 + F.c 5 x ^ 2 + -(2 * F.c 5 x * blend (F.c 4) (fun i => mom (i + 1)) x))
      --> ⊢ blend (F.c 4) (fun k => blend (F.c 4) (fun k_1 => ⟪psi k, psi k_1⟫) j) j - blend (F.c 4) (fun k => mom (k + 1)) j * blend (F.c 4) (fun k => mom (k + 1)) j + F.c 4 (j + 1) * F.c 4 (j + 1) ≤ 1 + (∑ x ∈ range j, (F.c 4 (x + 1) ^ 2 + F.c 5 x ^ 2 + -(2 * F.c 5 x * blend (F.c 4) (fun k => mom (k + 1)) x)) + (F.c 4 (j + 1) ^ 2 + F.c 5 j ^ 2 + -(2 * F.c 5 j * blend (F.c 4) (fun k => mom (k + 1)) j)))
      linarith
  refine le_trans (sum_le_sum fun j hj => ?_) <|
    (Win.avg_mean hb fun y => Win.avg_mean ha fun x => e (x, y)).le hn fun m z => hJ m (z.mix h1)
  --> j : ℕ;  hj : j ∈ range (F.m + 1)  ⊢ (long)
  rcases j with _ | j
  --> hj : 0 ∈ range (F.m + 1)  ⊢ (long)
  · simp [blend, flux, h1, psi]
  --> hj : j + 1 ∈ range (F.m + 1)  ⊢ (long)
  have := h j (by simpa using hj)
  --> this : |F.c 3 (j + 1)| < F.c 2 (j + 1)  ⊢ (long)
  refine add_le_add (add_le_add (add_le_add ?_ le_rfl) le_rfl) (mul_le_mul_of_nonpos_left (sq _) (by clear * - this; /-> ⊢ -F.c 2 (j + 1) ≤ 0 -/ grind))
  --> ⊢ 2 * F.c 0 (j + 1) * F.c 4 (j + 1) ≤ 2 * F.c 0 (j + 1) * blend (F.c 4) (fun x => ⟪psi 0, psi x⟫) (j + 1)
  simp [blend_succ, psi.eq_1, inner_vac_psi, blend_zero]

end Form

end Rem

end
end

section -- Rem.Plan
/-! The whole bet. The definitions mirror plan.txt, so that they match its translation by `rfl`. -/

set_option autoImplicit false

noncomputable section

namespace Rem
open Fock Prob Chance Finset

theorem tail_le : |T2 - ∑ k ∈ range 24, mom (2 * k + 1) / 3 ^ (2 * k + 1)| ≤ 1e-23 := by
  have e (N) : ∑ k ∈ range N, mom (2 * k + 1) / 3 ^ (2 * k + 1) = ∑ n ∈ range (2 * N + 1), mom n / 3 ^ n := by
    induction N with
    --> ⊢ ∑ k ∈ range 0, mom (2 * k + 1) / 3 ^ (2 * k + 1) = ∑ n ∈ range (2 * 0 + 1), mom n / 3 ^ n
    | zero => simp [mom]
    --> ih : ∑ k ∈ range N, mom (2 * k + 1) / 3 ^ (2 * k + 1) = ∑ n ∈ range (2 * N + 1), mom n / 3 ^ n
    --> ⊢ ∑ k ∈ range (N + 1), mom (2 * k + 1) / 3 ^ (2 * k + 1) = ∑ n ∈ range (2 * (N + 1) + 1), mom n / 3 ^ n
    | succ N ih => rw [sum_range_succ, ih, ← sum_range_succ, sum_range_succ _ (2 * (N + 1)), mom_even]; /-> ⊢ ∑ x ∈ range (2 * N + 1 + 1), mom x / 3 ^ x = ∑ x ∈ range (2 * (N + 1)), mom x / 3 ^ x + 0 / 3 ^ (2 * (N + 1)) -/ simp [mul_add]
  grw [e, abs_T2_sub_le]; /-> ⊢ (1 / 3) ^ (2 * 24) / 2 ≤ 1e-23 -/ norm_num

theorem half_pack {a : ℕ} (h : a < 4294967296) (b x : ℕ) : half (a + 4294967296 * b) x = if x % 2 = 0 then a else b :=
  congrArg₂ (ite _) (by omega) (by omega)

theorem exists_sup {X : Sol → ℝ} {c : ℝ} (h : ∀ z, X z ≤ c) (b : ℝ) (S : Set Sol) :
    ∃ J, ∀ u, J ≤ u ↔ b ≤ u ∧ ∀ z ∈ S, X z ≤ u :=
  ⟨sSup (insert b (X '' S)), fun u => (csSup_le_iff (.insert _ ⟨c, by simp [upperBounds, h]⟩) (by simp)).trans (by simp)⟩

/-- A form and its levels `k`, with a window in each direction `e`. -/
structure Tower where
  F : Form
  (n last : ℕ)
  (cap mid : ℕ → ℝ)
  (calls tests first pieces : ℕ → ℕ)
  win : ℕ → ℕ → Win
  reps : ℕ → ℕ → ℕ
  jump : ℕ → ℕ → ℕ → ℕ
  call : ℕ → Draw → ℕ → ℕ → ℕ → ℕ
  doubt : ℕ → Draw → Draw → ℕ → ℕ → ℕ

namespace Tower
variable (T : Tower) (c : ℝ)

abbrev ladder : Ladder := { T with
  stake := c
  reps k := T.reps k 0 * T.reps k 1
  jump k i := T.jump k 0 (i % T.reps k 0) + 8192 * T.jump k 1 (i / T.reps k 0) }

def Ok : Prop := (T.ladder c).Ok ∧ T.F.c 4 0 = 1 ∧ T.F.ceil 1 ≤ T.cap (T.last + 1) ∧ T.F.ceil (-1) ≤ T.cap (T.last + 1) ∧
  T.cap 0 ≤ T.cap (T.last + 1) ∧ T.F.Concave ∧ ((T.win 0 0).n ≤ 16384 ∧ 4096 * (T.win 0 1).n ≤ T.n) ∧
  (∀ k < T.last + 1, 0 < (T.win k 0).mass ∧ 0 < (T.win k 1).mass) ∧
  ∀ k < T.last, ∀ e < 2, (T.win (k + 1) e).Step (T.win k e) (T.reps k e) ((4 - 2 * e) * T.jump k e ·)

def Verified : Prop := ∀ k < T.last + 1, ∀ d (p skip i : ℕ), ∃ u : ℕ → ℝ,
  (∀ h < 2, ∀ z, Fits (T.win k 0) (T.win k 1) (move (n := T.n) p (lane d h)) z →
    min (obs T.F.ell (T.win k 0) (T.win k 1) z) (T.cap (T.last + 1)) ≤ u h) ∧
  T.call k d p skip i = (if skip = 0 then 0 else (T.ladder c).count k (0 + i) (u 0)) +
    4294967296 * if skip = 1 then 0 else (T.ladder c).count k (1 + i) (u 1)

variable {T c}

theorem Ok.bet (h : T.Ok c) (hd : (T.ladder c).Doubts) (hv : T.Verified c) : Bet .univ 1
    (fun d => ∑ k ∈ range (T.last + 1), ∑ j ∈ range (T.calls k), (T.ladder c).sample k (part (part d k) j) j)
    (c * (T.F.low mom - T.cap 0)) := by
  obtain ⟨ok, h1, c1, c2, c0, hF, hn, m, s⟩ := h
  --> ok : (T.ladder c).Ok;  h1 : T.F.c 4 0 = 1;  c1 : T.F.ceil 1 ≤ T.cap (T.last + 1)
  --> c2 : T.F.ceil (-1) ≤ T.cap (T.last + 1);  c0 : T.cap 0 ≤ T.cap (T.last + 1);  hF : T.F.Concave
  --> hn : (T.win 0 0).n ≤ 16384 ∧ 4096 * (T.win 0 1).n ≤ T.n
  --> m : ∀ k < T.last + 1, 0 < (T.win k 0).mass ∧ 0 < (T.win k 1).mass
  --> s : ∀ k < T.last, ∀ e < 2, (T.win (k + 1) e).Step (T.win k e) (T.reps k e) fun x => (4 - 2 * e) * T.jump k e x
  have le (k hk) := T.F.obs_le hF c1 c2 (m k hk).1 (m k hk).2
  --> le : ∀ k < T.last + 1, ∀ (z : Sol), obs T.F.ell (T.win k 0) (T.win k 1) z ≤ T.cap (T.last + 1)
  choose! J hJ using fun k hk (a : Medium T.n) => exists_sup (le k hk) (T.cap 0) {z | Fits (T.win k 0) (T.win k 1) a z}
  --> J : ℕ → Medium T.n → ℝ
  --> hJ : ∀ k < T.last + 1, ∀ (a : Medium T.n) (u : ℝ), J k a ≤ u ↔ T.cap 0 ≤ u ∧ ∀ z ∈ {z | Fits (T.win k 0) (T.win k 1) a z}, obs T.F.ell (T.win k 0) (T.win k 1) z ≤ u
  choose floor ge using fun k hk a => (hJ k hk a _).1 le_rfl
  --> floor : ∀ k < T.last + 1, ∀ (a : Medium T.n), T.cap 0 ≤ J k a
  --> ge : ∀ k < T.last + 1, ∀ (a : Medium T.n), ∀ z ∈ {z | Fits (T.win k 0) (T.win k 1) a z}, obs T.F.ell (T.win k 0) (T.win k 1) z ≤ J k a
  have low := T.F.low_le (n := (T.ladder c).n) hF h1 (m 0 (by omega)).1 (m 0 (by omega)).2 hn (ge 0 (by omega))
  --> low : T.F.low mom ≤ bmean (J 0)
  refine (ok.bet (J := J) hd (fun k hk d p skip i h hh e => ?_) (fun a => ?_) fun k (hk : k < T.last) a => ?_).mono
    fun d => by have := ok.1; /-> d : Draw;  this : 0 ≤ (T.ladder c).stake  ⊢ ∑ k ∈ range ((T.ladder c).last + 1), ∑ j ∈ range ((T.ladder c).calls k), … - (T.ladder c).stake * (bmean (J 0) - (T.ladder c).cap 0) ≤ ∑ k ∈ range (T.last + 1), ∑ j ∈ range (T.calls k), (T.ladder c).sample k (part (part d k) j) j - c * (T.F.low mom - T.cap 0) -/ grw [low]
  --> k : ℕ;  hk : k < (T.ladder c).last + 1;  d : Draw;  p skip i h : ℕ;  hh : h < 2;  e : skip ≠ h
  --> ⊢ (T.ladder c).count k (h + i) (J k (move (↑p) (lane d h))) ≤ half ((T.ladder c).call k d p skip i) h
  · obtain ⟨u, hu, w⟩ := hv k hk d p skip i
    --> u : ℕ → ℝ
    --> hu : ∀ h < 2, ∀ (z : Sol), Fits (T.win k 0) (T.win k 1) (move (↑p) (lane d h)) z → min (obs T.F.ell (T.win k 0) (T.win k 1) z) (T.cap (T.last + 1)) ≤ u h
    --> w : T.call k d p skip i = (if skip = 0 then 0 else (T.ladder c).count k (0 + i) (u 0)) + 4294967296 * if skip = 1 then 0 else (T.ladder c).count k (1 + i) (u 1)
    obtain ⟨-, -, s, -, t, f⟩ := ok.2 k hk
    --> s : 0 ≤ (T.ladder c).step k;  t : (T.ladder c).tests k < 4294967296
    --> f : (T.ladder c).cap 0 ≤ (T.ladder c).cap k
    trans (T.ladder c).count k (h + i) (u h)
    --> ⊢ (T.ladder c).count k (h + i) (J k (move (↑p) (lane d h))) ≤ (T.ladder c).count k (h + i) (u h)
    · simp only [Ladder.count, sum_boole]
      --> ⊢ ↑(#({x ∈ range (T.tests k) | T.cap k + ↑(h + i + 2 * T.calls k * x) * (T.ladder c).step k < J k (move (↑p) (lane d h))})) ≤ ↑(#({x ∈ range (T.tests k) | T.cap k + ↑(h + i + 2 * T.calls k * x) * (T.ladder c).step k < u h}))
      refine card_le_card (monotone_filter_right _ fun _ _ => lt_imp_lt_of_le_imp_le fun l => (hJ k hk ..).2 ?_)
      --> x✝ : x✝¹ ∈ range (T.tests k)
      --> l : u h ≤ T.cap k + ↑(h + i + 2 * T.calls k * x✝¹) * (T.ladder c).step k
      --> ⊢ T.cap 0 ≤ T.cap k + ↑(h + i + 2 * T.calls k * x✝¹) * (T.ladder c).step k ∧ ∀ z ∈ {z | Fits (T.win k 0) (T.win k 1) (move (↑p) (lane d h)) z}, obs T.F.ell (T.win k 0) (T.win k 1) z ≤ T.cap k + ↑(h + i + 2 * T.calls k * x✝¹) * (T.ladder c).step k
      exact ⟨le_add_of_le_of_nonneg f (by positivity), fun z e => (le_min le_rfl (le k hk z)).trans ((hu h hh z e).trans l)⟩
    --> ⊢ (T.ladder c).count k (h + i) (u h) ≤ half ((T.ladder c).call k d p skip i) h
    rw [show (T.ladder c).call = T.call from rfl, w, half_pack (t.trans_le' (by split; /-> h✝ : skip = 0  ⊢ 0 ≤ (T.ladder c).tests k -/ exacts [zero_le, Ladder.count_le ..]))]
    --> ⊢ (T.ladder c).count k (h + i) (u h) ≤ if h % 2 = 0 then if skip = 0 then 0 else (T.ladder c).count k (0 + i) (u 0) else if skip = 1 then 0 else (T.ladder c).count k (1 + i) (u 1)
    interval_cases h <;> simp [e]
  --> a : Medium (T.ladder c).n  ⊢ J (T.ladder c).last a ≤ (T.ladder c).cap ((T.ladder c).last + 1)
  · exact (hJ _ (lt_add_one _) ..).2 ⟨c0, fun z _ => le _ (lt_add_one _) z⟩
  --> k : ℕ;  hk : k < T.last;  a : Medium (T.ladder c).n
  --> ⊢ J k a ≤ avg ((T.ladder c).reps k) fun r => J (k + 1) (move (↑((T.ladder c).jump k r)) a)
  have k1 := Nat.add_lt_add_right hk 1
  --> k1 : k + 1 < T.last + 1
  exact (hJ k (by omega) ..).2 ⟨le_avg (ok.2 k (Nat.lt_succ_of_lt hk)).2.1 fun _ _ => floor _ k1 _,
    fun z f => f.mix T.F.covariant (s k hk 0 two_pos) (s k hk 1 one_lt_two) (ge _ k1)⟩

end Tower

structure Plan where
  (stake side : ℝ)
  (K forms batches : ℕ)
  (known wt : ℕ → ℝ)
  tower : ℕ → Tower

namespace Plan
variable (P : Plan)

def Ok : Prop := 0 < P.stake ∧ |P.side| ≤ 1 ∧ P.K < 24 ∧ ∀ p < P.forms, let T := P.tower p
  T.Ok (P.stake * P.wt p) ∧ T.F.m < 24 ∧ ∀ k < T.last + 1, 0 < T.pieces k ∧ T.first k + T.pieces k ≤ P.batches

def slack (k : ℕ) : ℝ :=
  P.side / 3 ^ (2 * k + 1) - (if k ≤ P.K then P.known k else 0) -
    ∑ p ∈ range P.forms, P.wt p * ((P.tower p).F.low (spike (2 * k + 1)) - (P.tower p).F.low (spike 0))

def batch (d : Draw) (b : ℕ) : ℝ := ∑ p ∈ range P.forms, let T := P.tower p
  ∑ k ∈ range (T.last + 1), if T.first k ≤ b ∧ b < T.first k + T.pieces k then ∑ j ∈ range (T.calls k),
    if T.first k + j % T.pieces k = b then (T.ladder (P.stake * P.wt p)).sample k (part (part (part d p) k) j) j else 0 else 0

def total (d : Draw) : ℝ := ∑ b ∈ range P.batches, P.batch d b +
  P.stake * (0.00000000000000000000001 + ∑ k ∈ range 24, |P.slack k| +
    ∑ p ∈ range P.forms, P.wt p * ((P.tower p).cap 0 - (P.tower p).F.low (spike 0)))

def target : ℝ := P.side * T2 - ∑ k ∈ range (P.K + 1), P.known k * mom (2 * k + 1)

variable {P}

theorem Ok.target_le (h : P.Ok) :
    P.target ≤ 1e-23 + ∑ k ∈ range 24, |P.slack k| +
      ∑ p ∈ range P.forms, P.wt p * ((P.tower p).F.low mom - (P.tower p).F.low (spike 0)) := by
  obtain ⟨-, hσ, hK, hp⟩ := h
  --> hσ : |P.side| ≤ 1;  hK : P.K < 24
  --> hp : ∀ p < P.forms, have T := P.tower p; T.Ok (P.stake * P.wt p) ∧ T.F.m < 24 ∧ ∀ k < T.last + 1, 0 < T.pieces k ∧ T.first k + T.pieces k ≤ P.batches
  have le (x : ℝ) {y : ℝ} (h : |y| ≤ 1) : x * y ≤ |x| := by grw [le_abs_self (x * _), abs_mul, h, mul_one]
  grw [← tail_le, ← le _ hσ, ← sum_le_sum fun k _ => le (P.slack k) (abs_mom_le (2 * k + 1))]
  --> ⊢ P.target ≤ (T2 - ∑ k ∈ range 24, mom (2 * k + 1) / 3 ^ (2 * k + 1)) * P.side + ∑ i ∈ range 24, P.slack i * mom (2 * i + 1) + …
  rw [sum_congr (s₁ := range P.forms) rfl fun p h => by
    --> p : ℕ;  h : p ∈ range P.forms
    --> ⊢ P.wt p * ((P.tower p).F.low mom - (P.tower p).F.low (spike 0)) = ?m.355 p
    rw [(Form.aff_low _ (hp p (mem_range.1 h)).2.1).1, add_sub_cancel_left, mul_sum], sum_comm, target,
    show range (P.K + 1) = (range 24).filter (· ≤ P.K) by ext; simp; omega, sum_filter]
  --> ⊢ (P.side * T2 - ∑ a ∈ range 24, if a ≤ P.K then P.known a * mom (2 * a + 1) else 0) ≤ … + ∑ y ∈ range 24, ∑ x ∈ range P.forms, P.wt x * (((P.tower x).F.low (spike (2 * y + 1)) - (P.tower x).F.low (spike 0)) * mom (2 * y + 1))
  simp only [slack, sub_mul, sum_mul, sum_sub_distrib, mul_assoc, ite_mul, zero_mul, div_mul_comm P.side]
  linarith

theorem Ok.bet (h : P.Ok) (hd : ∀ p, ((P.tower p).ladder (P.stake * P.wt p)).Doubts)
    (hv : ∀ p < P.forms, (P.tower p).Verified (P.stake * P.wt p)) : Bet .univ 1 P.total (P.stake * P.target) := by
  have ⟨hL, _, _, hp⟩ := h
  --> hL : 0 < P.stake;  left✝¹ : |P.side| ≤ 1;  left✝ : P.K < 24
  --> hp : ∀ p < P.forms, have T := P.tower p; T.Ok (P.stake * P.wt p) ∧ T.F.m < 24 ∧ ∀ k < T.last + 1, 0 < T.pieces k ∧ T.first k + T.pieces k ≤ P.batches
  refine (Bet.sum_part fun p e => (hp p e).1.bet (hd p) (hv p e)).mono fun d => ?_
  --> d : Draw
  --> ⊢ ∑ i ∈ range P.forms, ∑ k ∈ range ((P.tower i).last + 1), ∑ j ∈ range ((P.tower i).calls k), ((P.tower i).ladder (P.stake * P.wt i)).sample k (part (part (part d i) k) j) j - ∑ i ∈ range P.forms, P.stake * P.wt i * ((P.tower i).F.low mom - (P.tower i).cap 0) ≤ P.total d - P.stake * P.target
  grw [h.target_le, total, add_sub_assoc, sub_eq_add_neg]
  --> ⊢ … + -… ≤ ∑ b ∈ range P.batches, P.batch d b + (P.stake * (1e-23 + ∑ k ∈ range 24, |P.slack k| + ∑ p ∈ range P.forms, P.wt p * ((P.tower p).cap 0 - (P.tower p).F.low (spike 0))) - P.stake * (1e-23 + ∑ k ∈ range 24, |P.slack k| + ∑ p ∈ range P.forms, P.wt p * ((P.tower p).F.low mom - (P.tower p).F.low (spike 0))))
  refine le_of_eq (congrArg₂ _ (.trans (sum_congr rfl fun p e => .trans (sum_congr rfl fun k hk => ?_) sum_comm) sum_comm) ?_)
  --> p : ℕ;  e : p ∈ range P.forms;  k : ℕ;  hk : k ∈ range ((P.tower p).last + 1)
  --> ⊢ ∑ j ∈ range ((P.tower p).calls k), ((P.tower p).ladder (P.stake * P.wt p)).sample k (part (part (part d p) k) j) j = ∑ y ∈ range P.batches, if (P.tower p).first k ≤ y ∧ y < (P.tower p).first k + (P.tower p).pieces k then ∑ j ∈ range ((P.tower p).calls k), if (P.tower p).first k + j % (P.tower p).pieces k = y then ((P.tower p).ladder (P.stake * P.wt p)).sample k (part (part (part d p) k) j) j else 0 else 0
  · obtain ⟨a, b⟩ := (hp p (mem_range.1 e)).2.2 k (mem_range.1 hk)
    --> a : 0 < (P.tower p).pieces k;  b : (P.tower p).first k + (P.tower p).pieces k ≤ P.batches
    rw [← sum_filter, sum_comm]
    --> ⊢ … = ∑ y ∈ range ((P.tower p).calls k), ∑ x ∈ range P.batches with (P.tower p).first k ≤ x ∧ x < …, if (P.tower p).first k + y % (P.tower p).pieces k = x then … k (part (part (part d p) k) y) y else 0
    refine sum_congr rfl fun j _ => ?_
    --> j : ℕ;  x✝ : j ∈ range ((P.tower p).calls k)
    --> ⊢ … = ∑ x ∈ range P.batches with …, if (P.tower p).first k + j % (P.tower p).pieces k = x then … k (part (part (part d p) k) j) j else 0
    have := j.mod_lt a
    --> this : j % (P.tower p).pieces k < (P.tower p).pieces k
    rw [sum_ite_eq, if_pos (by simp; /-> ⊢ (P.tower p).first k + j % (P.tower p).pieces k < P.batches ∧ j % (P.tower p).pieces k < (P.tower p).pieces k -/ omega)]
  --> ⊢ -∑ i ∈ range P.forms, P.stake * P.wt i * ((P.tower i).F.low mom - (P.tower i).cap 0) = P.stake * (1e-23 + ∑ k ∈ range 24, |P.slack k| + ∑ p ∈ range P.forms, P.wt p * ((P.tower p).cap 0 - (P.tower p).F.low (spike 0))) - P.stake * (1e-23 + ∑ k ∈ range 24, |P.slack k| + ∑ p ∈ range P.forms, P.wt p * ((P.tower p).F.low mom - (P.tower p).F.low (spike 0)))
  · rw [← mul_sub, add_sub_add_left_eq_sub, ← sum_sub_distrib, mul_sum, ← sum_neg_distrib]
    --> ⊢ ∑ x ∈ range P.forms, -(P.stake * P.wt x * ((P.tower x).F.low mom - (P.tower x).cap 0)) = ∑ i ∈ range P.forms, P.stake * (P.wt i * ((P.tower i).cap 0 - (P.tower i).F.low (spike 0)) - P.wt i * ((P.tower i).F.low mom - (P.tower i).F.low (spike 0)))
    exact sum_congr rfl fun p _ => by ring

end Plan

end Rem

end
end

section -- Rem.Verify
/-! The verifier of sampler.txt. `B` is what the solver stored, and `S` holds the medium, four sites to a word and twice over. -/

set_option autoImplicit false

noncomputable section

namespace Rem
open Fock Prob Chance Finset

def bitSpin (s : ℕ) : ℝ := 2 * s - 1

theorem bitSpin_toNat (b : Bool) : bitSpin b.toNat = spin b := by cases b <;> norm_num [bitSpin]

def mag (p : ℕ × ℕ) : ℕ := max p.1 p.2 + max p.1 p.2 - (p.1 + p.2)

def price (p : ℕ × ℕ) (i k : ℕ) : ℕ := mag p * ((mag p * i / 16384 + 1) * (k % 4294967296) / 16777216 +
  if p.1 < p.2 then 536870912 - k / 34359738368 else k / 34359738368)

theorem le_cast_div (a b : ℕ) : (a / b - 1 : ℝ) ≤ (a / b : ℕ) :=
  Nat.floor_div_eq_div (K := ℝ) a b ▸ (Nat.sub_one_lt_floor _).le

theorem le_cast_sub (a b : ℕ) : (a - b : ℝ) ≤ (a - b : ℕ) := sub_le_iff_le_add.2 (mod_cast le_tsub_add)

theorem le_price (p : ℕ × ℕ) (i : ℕ) {k : ℕ} {β : ℝ} (h : |(k / 34359738368 : ℕ) - 268435456 - β| ≤ 2) :
    i * (k % 4294967296 : ℕ) * (p.1 - p.2) ^ 2 / 2 ^ 38 + β * (p.1 - p.2) ≤ price p i k - mag p * 268435453 := by
  grw [price, Nat.cast_mul, Nat.cast_add, ← le_cast_div, Nat.cast_mul, Nat.cast_add, ← le_cast_div]
  --> ⊢ … ≤ ↑(mag p) * ((↑(mag p * i) / ↑16384 - 1 + ↑1) * ↑(k % 4294967296) / ↑16777216 - 1 + ↑(if p.1 < p.2 then 536870912 - k / 34359738368 else k / 34359738368)) - ↑(mag p) * 268435453
  rw [abs_le] at h
  --> h : -2 ≤ ↑(k / 34359738368) - 268435456 - β ∧ ↑(k / 34359738368) - 268435456 - β ≤ 2
  split_ifs
  --> h✝ : p.1 < p.2  ⊢ … ≤ ↑(mag p) * (… + ↑(536870912 - k / 34359738368)) - ↑(mag p) * 268435453
  · grw [← le_cast_sub, show p.2 = p.1 + mag p by unfold mag; /-> ⊢ p.2 = p.1 + (max p.1 p.2 + max p.1 p.2 - (p.1 + p.2)) -/ omega]
    --> ⊢ ↑i * ↑(k % 4294967296) * (↑p.1 - ↑(p.1 + mag p)) ^ 2 / 2 ^ 38 + β * (↑p.1 - ↑(p.1 + mag p)) ≤ ↑(mag p) * (… + (↑536870912 - ↑(k / 34359738368))) - ↑(mag p) * 268435453
    push_cast; /-> ⊢ ↑i * ↑(k % 4294967296) * (↑p.1 - (↑p.1 + ↑(mag p))) ^ 2 / 2 ^ 38 + β * (↑p.1 - (↑p.1 + ↑(mag p))) ≤ ↑(mag p) * ((↑(mag p) * ↑i / 16384 - 1 + 1) * ↑(k % 4294967296) / 16777216 - 1 + (536870912 - ↑(k / 34359738368))) - ↑(mag p) * 268435453 -/ linear_combination (mag p : ℝ) * h.2
  --> h✝ : ¬p.1 < p.2  ⊢ … ≤ ↑(mag p) * (… + ↑(k / 34359738368)) - ↑(mag p) * 268435453
  · rw [show p.1 = p.2 + mag p by unfold mag; /-> ⊢ p.1 = p.2 + (max p.1 p.2 + max p.1 p.2 - (p.1 + p.2)) -/ omega]
    --> ⊢ ↑i * ↑(k % 4294967296) * (↑(p.2 + mag p) - ↑p.2) ^ 2 / 2 ^ 38 + β * (↑(p.2 + mag p) - ↑p.2) ≤ …
    push_cast; /-> ⊢ ↑i * ↑(k % 4294967296) * (↑p.2 + ↑(mag p) - ↑p.2) ^ 2 / 2 ^ 38 + β * (↑p.2 + ↑(mag p) - ↑p.2) ≤ ↑(mag p) * ((↑(mag p) * ↑i / 16384 - 1 + 1) * ↑(k % 4294967296) / 16777216 - 1 + ↑(k / 34359738368)) - ↑(mag p) * 268435453 -/ linear_combination (mag p : ℝ) * h.1

theorem sum_fours (f : ℕ → ℝ) (N : ℕ) : ∑ x ∈ range (4 * N), f x = ∑ n ∈ range N, ∑ k ∈ range 4, f (4 * n + k) := by
  induction N with
  --> ⊢ ∑ x ∈ range (4 * 0), f x = ∑ n ∈ range 0, ∑ k ∈ range 4, f (4 * n + k)
  | zero => rfl
  --> ih : ∑ x ∈ range (4 * N), f x = ∑ n ∈ range N, ∑ k ∈ range 4, f (4 * n + k)
  --> ⊢ ∑ x ∈ range (4 * (N + 1)), f x = ∑ n ∈ range (N + 1), ∑ k ∈ range 4, f (4 * n + k)
  | succ N ih => rw [sum_range_succ _ N, ← ih, ← sum_range_add]; /-> ⊢ ∑ x ∈ range (4 * (N + 1)), f x = ∑ x ∈ range (4 * N + 4), f x -/ rfl

def Form.rounds (F : Form) (j : ℕ) (s : ℝ) (c : ℕ) : ℕ :=
  if c / 4294967296 ≤ 536870912 ∧ 4194304 * F.give j s ≤ (c % 4294967296 : ℕ) ∧
    |(c / 4294967296 : ℕ) - 268435456 - 16777216 * F.tilt j s| ≤ 1 then 1 else 0

structure Job where
  F : Form
  (a b : Win)
  (maxX maxY cols lines coef m size : ℕ)
  D : ℕ → ℕ

namespace Job
variable (J : Job) (B S : ℕ → ℕ)

def nb : ℕ := J.a.n / 4

/-- The multipliers vanish on `gap (y + 1)` words of sites at each end of row `y`. -/
def gap (y : ℕ) : ℕ := J.D (J.lines + 2 * y)

def ptr (y : ℕ) : ℕ := J.D (J.lines + 2 * y + 1)

def Ok : Prop := J.a.n % 4 = 0 ∧ J.m ≤ J.F.m ∧ (∀ y < J.b.n + 1, 3 ≤ J.ptr y) ∧
  (∀ y < J.b.n + 2, 0 < y ∧ y ≤ J.b.n ∨ J.nb ≤ 2 * J.gap y) ∧
  (∀ x < J.a.n, 0 < J.a.w x ∧ 524288 * J.maxX ≤ J.D (J.cols + x - 4) * J.a.w x) ∧
  (∀ y < J.b.n, 0 < J.b.w y ∧ J.b.w y ≤ J.maxY) ∧
  ∀ j < J.m + 1, ∀ s < 2, J.F.rounds j (bitSpin s) (J.D (J.coef + 2 * j + s)) = 1

def addr (j p : ℕ) : ℕ := if 0 < j ∧ j ≤ J.m then (J.m - j) * J.size + p else 3

def sides (j y n k : ℕ) : ℕ × ℕ :=
  let f (j y₀ y₁ x : ℕ) := half (B (J.addr j (if y % 2 = 0 then J.ptr y₀ else J.ptr y₁) + 2 * n - (3 - x / 2))) x
  let v (j y y' : ℕ) := f j y y' k + f j y y' (k + 1)
  let h (j x : ℕ) := f j y (y + 1) x + f j (y + 1) y x
  let pair (p p' q q' : ℕ) := let t := if S (J.nb * y + n) / 2 ^ k % 2 = 1 then q else q'; (p + t + t, p' + q + q')
  let a := j + y % 2
  let b := j + 1 - y % 2
  if k % 2 = 0 then pair (v a y (y + 1)) (v a (y + 1) y) (h b k) (h b (k + 1))
  else pair (h a k) (h a (k + 1)) (v b (y + 1) y) (v b y (y + 1))

def word (j y s : ℕ) : ℕ :=
  let c := J.D (J.coef + 2 * j + s)
  let e := (c / 4294967296 * J.b.w y + 268435456 * (J.maxY - J.b.w y)) / J.maxY
  c % 4294967296 + (if s < y % 2 then 536870912 - e else e) * 34359738368

def site (j y n k : ℕ) : ℕ := price (J.sides B S j y n k) (J.D (J.cols + 4 * n - (4 - k)))
  (if S (J.nb * y + n) / 2 ^ (k + 4) % 2 = 1 then J.word j y 1 else J.word j y 0)

def four (j y n : ℕ) : ℕ :=
  let t := J.site B S j y n
  let m (k : ℕ) := mag (J.sides B S j y n k)
  4503599627370496 + t 0 + t 1 + t 2 + t 3 - (m 0 + m 1 + m 2 + m 3) * 268435453

def row (j y : ℕ) : ℕ :=
  let g := J.gap (y + 1)
  if 2 * g < J.nb then (∑ k ∈ range (J.nb - 2 * g), J.four B S j y (g + k) + 15) / 16 else 0

def ones (s x : ℕ) : ℕ :=
  s % 2 * J.a.w x + s / 2 % 2 * J.a.w (x + 1) + s / 4 % 2 * J.a.w (x + 2) + s / 8 % 2 * J.a.w (x + 3)

def scale : ℝ := J.maxX * J.maxY * J.maxY / 549755813888

def line (y : ℕ) : ℝ :=
  (J.F.ceil (bitSpin 1) - J.F.ceil (bitSpin 0)) * J.b.w y * (∑ n ∈ range J.nb, J.ones (S (J.nb * y + n)) (4 * n) : ℕ) +
    ((∑ j ∈ range (J.m + 1), J.row B S j y : ℕ) - ((J.m + 1) * (J.nb - 2 * J.gap (y + 1)) * 281474976710656 : ℕ)) *
      J.scale / J.b.w y

def edge (p lo hi : ℕ) : ℕ := ∑ x ∈ range (2 * (hi - lo) + 1),
  if B (p - 3 + (2 * lo + x)) = 1152921504875282432 ∧ B (p - 3 + (2 * J.nb - (2 * lo + x))) = 1152921504875282432
  then 0 else 1

def faults : ℕ := J.edge B 3 0 J.nb + ∑ y ∈ range (J.b.n + 1),
  if 2 * min (J.gap y) (J.gap (y + 1)) < J.nb then ∑ j ∈ range J.m,
    J.edge B (J.addr (j + 1) (J.ptr y)) (min (J.gap y) (J.gap (y + 1))) (max (J.gap y) (J.gap (y + 1))) else 0

def bound (cap : ℝ) : ℝ :=
  if J.faults B = 0 then J.F.ceil (bitSpin 0) + (∑ y ∈ range J.b.n, J.line B S y) / (J.a.mass * J.b.mass) else cap

def pot (j x y : ℕ) : ℝ :=
  if 0 < j ∧ j ≤ J.m ∧ 4 * max (J.gap y) (J.gap (y + 1)) < min x (4 * J.nb - x) then
    (half (B (J.addr j (J.ptr y) + x / 2 - 3)) x - 268435456) * (J.maxX * J.maxY / 2 ^ 20) else 0

variable {J B S} {j y n k : ℕ} {s : Bool}

theorem edge_eq {p lo hi : ℕ} (h : J.edge B p lo hi = 0) (hp : 3 ≤ p)
    (hn : 2 * lo ≤ n ∧ n + 2 * lo ≤ 2 * J.nb ∧ (n ≤ 2 * hi ∨ 2 * J.nb ≤ n + 2 * hi)) :
    half (B (p + n - 3)) k = 268435456 := by
  suffices B (p + n - 3) = 1152921504875282432 by simp [this, half]
  simp [edge] at h
  --> h : ∀ i ≤ 2 * (hi - lo), B (p - 3 + (2 * lo + i)) = 1152921504875282432 ∧ B (p - 3 + (2 * J.nb - (2 * lo + i))) = 1152921504875282432
  rcases hn.2.2 with _ | _
  --> h✝ : n ≤ 2 * hi
  exacts [(congrArg B (by omega)).trans (h (n - 2 * lo) (by omega)).1,
    (congrArg B (by omega)).trans (h (2 * J.nb - n - 2 * lo) (by omega)).2]

theorem Ok.pot_eq (h : J.Ok) (hf : J.faults B = 0)
    (hn : y ≤ J.b.n ∧ k ≤ 4 ∧ min (J.gap y) (J.gap (y + 1)) < min (n + 1) (J.nb - n)) : J.pot B j (4 * n + k) y =
      (half (B (J.addr j (J.ptr y) + 2 * n - (3 - k / 2))) k - 268435456) * (J.maxX * J.maxY / 2 ^ 20) := by
  have e (p) : half (B (p + 2 * n - (3 - k / 2))) k = half (B (p + (4 * n + k) / 2 - 3)) (4 * n + k) := by
    rw [show p + 2 * n - _ = p + (4 * n + k) / 2 - 3 by omega]
    --> ⊢ half (B (p + (4 * n + k) / 2 - 3)) k = half (B (p + (4 * n + k) / 2 - 3)) (4 * n + k)
    exact if_congr (by omega) rfl rfl
  rw [e, pot, ite_eq_left_iff]
  --> ⊢ ¬(0 < j ∧ j ≤ J.m ∧ 4 * max (J.gap y) (J.gap (y + 1)) < min (4 * n + k) (4 * J.nb - (4 * n + k))) → 0 = (↑(half (B (J.addr j (J.ptr y) + (4 * n + k) / 2 - 3)) (4 * n + k)) - 268435456) * (↑J.maxX * ↑J.maxY / 2 ^ 20)
  rw [faults, add_eq_zero, sum_eq_zero_iff] at hf
  --> hf : J.edge B 3 0 J.nb = 0 ∧ ∀ i ∈ range (J.b.n + 1), (if 2 * min (J.gap i) (J.gap (i + 1)) < J.nb then ∑ j ∈ range J.m, J.edge B (J.addr (j + 1) (J.ptr i)) (min (J.gap i) (J.gap (i + 1))) (max (J.gap i) (J.gap (i + 1))) else 0) = 0
  refine fun c => (mul_eq_zero_of_left (sub_eq_zero.2 ((congrArg _ (?_ : _ = 268435456)).trans Nat.cast_ofNat)) _).symm
  --> c : ¬(0 < j ∧ j ≤ J.m ∧ 4 * max (J.gap y) (J.gap (y + 1)) < min (4 * n + k) (4 * J.nb - (4 * n + k)))
  --> ⊢ half (B (J.addr j (J.ptr y) + (4 * n + k) / 2 - 3)) (4 * n + k) = 268435456
  rw [addr]
  --> ⊢ half (B ((if 0 < j ∧ j ≤ J.m then (J.m - j) * J.size + J.ptr y else 3) + (4 * n + k) / 2 - 3)) (4 * n + k) = 268435456
  split_ifs
  --> h✝ : 0 < j ∧ j ≤ J.m
  --> ⊢ half (B ((J.m - j) * J.size + J.ptr y + (4 * n + k) / 2 - 3)) (4 * n + k) = 268435456
  · have p := h.2.2.1 y (by omega)
    --> p : 3 ≤ J.ptr y
    have := sum_eq_zero_iff.1 (ite_eq_right_iff.1 (hf.2 y (by simp [hn])) (by omega)) (j - 1) (by simp; /-> ⊢ j - 1 < J.m -/ omega)
    --> this : J.edge B (J.addr (j - 1 + 1) (J.ptr y)) (min (J.gap y) (J.gap (y + 1))) (max (J.gap y) (J.gap (y + 1))) = 0
    rw [Nat.sub_add_cancel (by omega), addr, if_pos ‹_›] at this
    --> this : J.edge B ((J.m - j) * J.size + J.ptr y) (min (J.gap y) (J.gap (y + 1))) (max (J.gap y) (J.gap (y + 1))) = 0
    exact edge_eq this (by omega) (by omega)
  --> h✝ : ¬(0 < j ∧ j ≤ J.m)  ⊢ half (B (3 + (4 * n + k) / 2 - 3)) (4 * n + k) = 268435456
  · exact edge_eq hf.1 le_rfl (by omega)

theorem Ok.res_eq (h : J.Ok) (hf : J.faults B = 0) (hn : y < J.b.n ∧ k < 4 ∧ J.gap (y + 1) < min (n + 1) (J.nb - n))
    (hs : S (J.nb * y + n) / 2 ^ k % 2 = s.toNat) : Form.res (J.pot B) (4 * n + k) y (spin s) j =
      (if s.toNat < y % 2 then -1 else 1) * (J.maxX * J.maxY / 2 ^ 20) *
        ((J.sides B S j y n k).1 - (J.sides B S j y n k).2) := by
  have e : sgn ((4 * n + k : ℕ), y) = if k % 2 = y % 2 then 1 else -1 := if_congr (by simp only; omega) rfl rfl
  simp (disch := omega) only [Form.res, dPlus, dMinus, add_assoc (4 * n), h.pot_eq hf, e, sides, hs]
  rcases k.mod_two_eq_zero_or_one with a | a <;> rcases y.mod_two_eq_zero_or_one with b | b <;> cases s <;>
    simp [a, b] <;> ring

theorem Ok.word_eq (h : J.Ok) (hj : j < J.m + 1) (hy : y < J.b.n) (s : Bool) :
    4194304 * J.F.give j (spin s) ≤ (J.word j y s.toNat % 4294967296 : ℕ) ∧
    |(J.word j y s.toNat / 34359738368 : ℕ) - 268435456 -
      (if s.toNat < y % 2 then -1 else 1) * (16777216 * J.F.tilt j (spin s) * (J.b.w y / J.maxY))| ≤ 2 := by
  obtain ⟨-, -, -, -, -, hw, hc⟩ := h
  --> hw : ∀ y < J.b.n, 0 < J.b.w y ∧ J.b.w y ≤ J.maxY
  --> hc : ∀ j < J.m + 1, ∀ s < 2, J.F.rounds j (bitSpin s) (J.D (J.coef + 2 * j + s)) = 1
  obtain ⟨w0, w1⟩ := hw y hy
  --> w0 : 0 < J.b.w y;  w1 : J.b.w y ≤ J.maxY
  specialize hc j hj _ s.toNat_lt
  --> hc : J.F.rounds j (bitSpin s.toNat) (J.D (J.coef + 2 * j + s.toNat)) = 1
  rw [Form.rounds, one_ne_zero.ite_eq_left_iff, bitSpin_toNat] at hc
  --> hc : J.D (J.coef + 2 * j + s.toNat) / 4294967296 ≤ 536870912 ∧ 4194304 * J.F.give j (spin s) ≤ ↑(J.D (J.coef + 2 * j + s.toNat) % 4294967296) ∧ |↑(J.D (J.coef + 2 * j + s.toNat) / 4294967296) - 268435456 - 16777216 * J.F.tilt j (spin s)| ≤ 1
  have pack (c e : ℕ) : (c % 4294967296 + e * 34359738368) % 4294967296 = c % 4294967296 ∧
      (c % 4294967296 + e * 34359738368) / 34359738368 = e := by omega
  simp only [word, pack]
  --> ⊢ 4194304 * J.F.give j (spin s) ≤ ↑(J.D (J.coef + 2 * j + s.toNat) % 4294967296) ∧ |↑(if s.toNat < y % 2 then 536870912 - (J.D (J.coef + 2 * j + s.toNat) / 4294967296 * J.b.w y + 268435456 * (J.maxY - J.b.w y)) / J.maxY else (J.D (J.coef + 2 * j + s.toNat) / 4294967296 * J.b.w y + 268435456 * (J.maxY - J.b.w y)) / J.maxY) - 268435456 - …| ≤ 2
  refine ⟨hc.2.1, ?_⟩
  --> ⊢ |↑(if s.toNat < y % 2 then 536870912 - (J.D (J.coef + 2 * j + s.toNat) / 4294967296 * J.b.w y + 268435456 * (J.maxY - J.b.w y)) / J.maxY else (J.D (J.coef + 2 * j + s.toNat) / 4294967296 * J.b.w y + 268435456 * (J.maxY - J.b.w y)) / J.maxY) - 268435456 - (if s.toNat < y % 2 then -1 else 1) * (16777216 * J.F.tilt j (spin s) * (↑(J.b.w y) / ↑J.maxY))| ≤ 2
  generalize J.D _ / _ = c, J.b.w y = w, 16777216 * J.F.tilt j (spin s) = t at hc w0 w1 ⊢
  --> c w : ℕ;  t : ℝ;  hc : c ≤ 536870912 ∧ … ∧ |↑c - 268435456 - t| ≤ 1;  w0 : 0 < w;  w1 : w ≤ J.maxY
  --> ⊢ |↑(if s.toNat < y % 2 then 536870912 - (c * w + 268435456 * (J.maxY - w)) / J.maxY else (c * w + 268435456 * (J.maxY - w)) / J.maxY) - 268435456 - (if s.toNat < y % 2 then -1 else 1) * (t * (↑w / ↑J.maxY))| ≤ 2
  have M := w0.trans_le w1
  --> M : 0 < J.maxY
  have le : (c * w + 268435456 * (J.maxY - w)) / J.maxY ≤ 536870912 := Nat.div_le_of_le_mul (by grw [hc.1]; /-> ⊢ 536870912 * w + 268435456 * (J.maxY - w) ≤ J.maxY * 536870912 -/ omega)
  have key : |((c * w + 268435456 * (J.maxY - w)) / J.maxY : ℕ) - 268435456 - t * (w / J.maxY)| ≤ 2 := by
    have e : |(c * w + 268435456 * (J.maxY - w) : ℕ) / J.maxY - 268435456 - t * (w / J.maxY)| ≤ 1 := by
      trans |(c - 268435456 - t) * (w / J.maxY)|
      --> ⊢ … ≤ |(↑c - 268435456 - t) * (↑w / ↑J.maxY)|
      · exact (congrArg abs (by push_cast [w1]; field)).le
      --> ⊢ |(↑c - 268435456 - t) * (↑w / ↑J.maxY)| ≤ 1
      · grw [abs_mul, hc.2.2, abs_of_pos (by positivity), w1, div_self_le_one, one_mul]
    generalize c * w + _ = a at e
    --> a : ℕ;  e : |↑a / ↑J.maxY - 268435456 - t * (↑w / ↑J.maxY)| ≤ 1
    --> ⊢ |↑(a / J.maxY) - 268435456 - t * (↑w / ↑J.maxY)| ≤ 2
    rw [abs_le] at e ⊢
    --> e : -1 ≤ ↑a / ↑J.maxY - 268435456 - t * (↑w / ↑J.maxY) ∧ ↑a / ↑J.maxY - 268435456 - t * (↑w / ↑J.maxY) ≤ 1
    --> ⊢ -2 ≤ ↑(a / J.maxY) - 268435456 - t * (↑w / ↑J.maxY) ∧ ↑(a / J.maxY) - 268435456 - t * (↑w / ↑J.maxY) ≤ 2
    constructor <;> linarith [le_cast_div a J.maxY, Nat.cast_div_le (α := ℝ) (m := a) (n := J.maxY)]
  split_ifs
  --> h✝ : s.toNat < y % 2
  --> ⊢ |↑(536870912 - (c * w + 268435456 * (J.maxY - w)) / J.maxY) - 268435456 - -1 * (t * (↑w / ↑J.maxY))| ≤ 2
  · rw [Nat.cast_sub le, ← abs_neg]; convert! key using 2; push_cast; /-> ⊢ -(536870912 - ↑((c * w + 268435456 * (J.maxY - w)) / J.maxY) - 268435456 - -1 * (t * (↑w / ↑J.maxY))) = ↑((c * w + 268435456 * (J.maxY - w)) / J.maxY) - 268435456 - t * (↑w / ↑J.maxY) -/ ring
  --> h✝ : ¬s.toNat < y % 2
  --> ⊢ |↑((c * w + 268435456 * (J.maxY - w)) / J.maxY) - 268435456 - 1 * (t * (↑w / ↑J.maxY))| ≤ 2
  · rwa [one_mul]

theorem Ok.le_site (h : J.Ok) (hf : J.faults B = 0) (hj : j < J.m + 1)
    (hn : y < J.b.n ∧ k < 4 ∧ J.gap (y + 1) < min (n + 1) (J.nb - n))
    (hs : S (J.nb * y + n) / 2 ^ k % 2 = s.toNat ∧ S (J.nb * y + n) / 2 ^ (k + 4) % 2 = s.toNat) :
    J.F.excess j (spin s) (J.a.w (4 * n + k) * J.b.w y) (Form.res (J.pot B) (4 * n + k) y (spin s) j) ≤
      (J.site B S j y n k - mag (J.sides B S j y n k) * 268435453) / 16 * (J.scale / J.b.w y) := by
  obtain ⟨q, t⟩ := h.word_eq hj hn.1 s
  --> q : 4194304 * J.F.give j (spin s) ≤ ↑(J.word j y s.toNat % 4294967296)
  --> t : |↑(J.word j y s.toNat / 34359738368) - 268435456 - (if s.toNat < y % 2 then -1 else 1) * (16777216 * J.F.tilt j (spin s) * (↑(J.b.w y) / ↑J.maxY))| ≤ 2
  obtain ⟨x0, x1⟩ := h.2.2.2.2.1 (4 * n + k) (by unfold nb at hn; /-> hn : y < J.b.n ∧ k < 4 ∧ J.gap (y + 1) < min (n + 1) (J.a.n / 4 - n)  ⊢ 4 * n + k < J.a.n -/ omega)
  --> x0 : 0 < J.a.w (4 * n + k);  x1 : 524288 * J.maxX ≤ J.D (J.cols + (4 * n + k) - 4) * J.a.w (4 * n + k)
  obtain ⟨y0, y1⟩ := h.2.2.2.2.2.1 y hn.1
  --> y0 : 0 < J.b.w y;  y1 : J.b.w y ≤ J.maxY
  have := y0.trans_le y1
  --> this : 0 < J.maxY
  have i : (524288 * J.maxX / J.a.w (4 * n + k) : ℝ) ≤ J.D (J.cols + 4 * n - (4 - k)) := by
    rw [div_le_iff₀ (by positivity), show _ - (4 - k) = J.cols + (4 * n + k) - 4 by omega]; /-> ⊢ 524288 * ↑J.maxX ≤ ↑(J.D (J.cols + (4 * n + k) - 4)) * ↑(J.a.w (4 * n + k)) -/ exact mod_cast x1
  rw [h.res_eq hf hn hs.1, site, hs.2, show ite (s.toNat = 1) _ _ = J.word j y s.toNat by cases s <;> rfl, scale]
  --> ⊢ J.F.excess j (spin s) (↑(J.a.w (4 * n + k)) * ↑(J.b.w y)) ((if s.toNat < y % 2 then -1 else 1) * (↑J.maxX * ↑J.maxY / 2 ^ 20) * (↑(J.sides B S j y n k).1 - ↑(J.sides B S j y n k).2)) ≤ (↑(price (J.sides B S j y n k) (J.D (J.cols + 4 * n - (4 - k))) (J.word j y s.toNat)) - …) / 16 * (↑J.maxX * ↑J.maxY * ↑J.maxY / 549755813888 / ↑(J.b.w y))
  grw [← le_price _ _ t, ← i, ← q, Form.excess]
  apply le_of_eq
  split_ifs <;> field

variable (J S) in
def Holds (η : ℕ → ℕ → Bool) : Prop := ∀ y < J.b.n, ∀ n < J.nb, ∀ k < 4,
  S (J.nb * y + n) / 2 ^ k % 2 = (η (4 * n + k) y).toNat ∧ S (J.nb * y + n) / 2 ^ (k + 4) % 2 = (η (4 * n + k) y).toNat

variable {η : ℕ → ℕ → Bool}

theorem Ok.width (h : J.Ok) : J.a.n = 4 * J.nb := by have := h.1; unfold nb; /-> this : J.a.n % 4 = 0  ⊢ J.a.n = 4 * (J.a.n / 4) -/ omega

theorem Ok.le_row (h : J.Ok) (hf : J.faults B = 0) (hs : J.Holds S η) (hy : y < J.b.n) (hj : j < J.m + 1) :
    ∑ x ∈ range J.a.n, J.F.excess j (spin (η x y)) (J.a.w x * J.b.w y) (Form.res (J.pot B) x y (spin (η x y)) j) ≤
      (J.row B S j y - (J.nb - 2 * J.gap (y + 1) : ℕ) * 281474976710656) * (J.scale / J.b.w y) := by
  have : 0 ≤ J.scale := by unfold scale; /-> ⊢ 0 ≤ ↑J.maxX * ↑J.maxY * ↑J.maxY / 549755813888 -/ positivity
  trans ∑ n ∈ range (J.nb - 2 * J.gap (y + 1)),
    (J.four B S j y (J.gap (y + 1) + n) / 16 - 281474976710656) * (J.scale / J.b.w y)
  --> ⊢ … ≤ ∑ n ∈ range (J.nb - 2 * J.gap (y + 1)), (↑(J.four B S j y (J.gap (y + 1) + n)) / 16 - 281474976710656) * (J.scale / ↑(J.b.w y))
  · rw [h.width, sum_fours, ← sum_subset (s₁ := Ico (J.gap (y + 1)) (J.nb - J.gap (y + 1))) (fun _ => by simp; /-> ⊢ J.gap (y + 1) ≤ x✝ → x✝ < J.nb - J.gap (y + 1) → x✝ < J.nb -/ omega),
      sum_Ico_eq_sum_range, Nat.sub_sub, ← two_mul]
    --> ⊢ ∑ k ∈ range (J.nb - 2 * J.gap (y + 1)), ∑ k_1 ∈ range 4, J.F.excess j (spin (η (4 * (J.gap (y + 1) + k) + k_1) y)) (↑(J.a.w (4 * (J.gap (y + 1) + k) + k_1)) * ↑(J.b.w y)) (Form.res (J.pot B) (4 * (J.gap (y + 1) + k) + k_1) y (spin (η (4 * (J.gap (y + 1) + k) + k_1) y)) j) ≤ …
    · gcongr with n hn
      --> n : ℕ;  hn : n ∈ range (J.nb - 2 * J.gap (y + 1))
      --> ⊢ ∑ k ∈ range 4, J.F.excess j (spin (η (4 * (J.gap (y + 1) + n) + k) y)) (↑(J.a.w (4 * (J.gap (y + 1) + n) + k)) * ↑(J.b.w y)) (Form.res (J.pot B) (4 * (J.gap (y + 1) + n) + k) y (spin (η (4 * (J.gap (y + 1) + n) + k) y)) j) ≤ …
      rw [mem_range] at hn
      --> hn : n < J.nb - 2 * J.gap (y + 1)
      refine (sum_le_sum fun k hk => have hk := mem_range.1 hk; h.le_site hf hj (by omega) (hs y hy _ (by omega) k hk)).trans ?_
      --> ⊢ ∑ i ∈ range 4, (↑(J.site B S j y (J.gap (y + 1) + n) i) - ↑(mag (J.sides B S j y (J.gap (y + 1) + n) i)) * 268435453) / 16 * (J.scale / ↑(J.b.w y)) ≤ …
      grw [four, ← le_cast_sub]
      simp only [sum_range_succ, sum_range_zero]
      push_cast; linarith
    --> ⊢ ∀ x ∈ range J.nb, x ∉ Ico (J.gap (y + 1)) (J.nb - J.gap (y + 1)) → ∑ k ∈ range 4, J.F.excess j (spin (η (4 * x + k) y)) (↑(J.a.w (4 * x + k)) * ↑(J.b.w y)) (Form.res (J.pot B) (4 * x + k) y (spin (η (4 * x + k) y)) j) = 0
    · refine fun n _ hn => sum_eq_zero fun k hk => ?_
      --> n : ℕ;  x✝ : n ∈ range J.nb;  hn : n ∉ Ico (J.gap (y + 1)) (J.nb - J.gap (y + 1));  k : ℕ
      --> hk : k ∈ range 4
      --> ⊢ J.F.excess j (spin (η (4 * n + k) y)) (↑(J.a.w (4 * n + k)) * ↑(J.b.w y)) (Form.res (J.pot B) (4 * n + k) y (spin (η (4 * n + k) y)) j) = 0
      simp at hn hk
      --> hn : J.gap (y + 1) ≤ n → J.nb ≤ n + J.gap (y + 1);  hk : k < 4
      simp (disch := omega) only [Form.res, dPlus, dMinus, pot, if_neg]
      --> ⊢ J.F.excess j (spin (η (4 * n + k) y)) (↑(J.a.w (4 * n + k)) * ↑(J.b.w y)) (0 - 0 + sgn (↑(4 * n + k), ↑y) * (0 - 0) + spin (η (4 * n + k) y) * (sgn (↑(4 * n + k), ↑y) * (0 - 0) - (0 - 0))) = 0
      simp [Form.excess]
  --> ⊢ ∑ n ∈ range (J.nb - 2 * J.gap (y + 1)), (↑(J.four B S j y (J.gap (y + 1) + n)) / 16 - 281474976710656) * (J.scale / ↑(J.b.w y)) ≤ …
  · rw [← sum_mul, sum_sub_distrib, ← sum_div, ← Nat.cast_sum, sum_const, card_range, nsmul_eq_mul, row]
    --> ⊢ (↑(∑ x ∈ range (J.nb - 2 * J.gap (y + 1)), J.four B S j y (J.gap (y + 1) + x)) / 16 - …) * (J.scale / ↑(J.b.w y)) ≤ (↑(if 2 * J.gap (y + 1) < J.nb then (∑ k ∈ range (J.nb - 2 * J.gap (y + 1)), J.four B S j y (J.gap (y + 1) + k) + 15) / 16 else 0) - ↑(J.nb - 2 * J.gap (y + 1)) * 281474976710656) * (J.scale / ↑(J.b.w y))
    gcongr
    --> ⊢ ↑(∑ x ∈ range (J.nb - 2 * J.gap (y + 1)), J.four B S j y (J.gap (y + 1) + x)) / 16 ≤ ↑(if 2 * J.gap (y + 1) < J.nb then (∑ k ∈ range (J.nb - 2 * J.gap (y + 1)), J.four B S j y (J.gap (y + 1) + k) + 15) / 16 else 0)
    split_ifs with c
    --> c : 2 * J.gap (y + 1) < J.nb
    --> ⊢ … ≤ ↑((∑ x ∈ range (J.nb - 2 * J.gap (y + 1)), J.four B S j y (J.gap (y + 1) + x) + 15) / 16)
    · rw [div_le_iff₀ (by norm_num)]; norm_cast; /-> ⊢ … ≤ (∑ x ∈ range (J.nb - 2 * J.gap (y + 1)), J.four B S j y (J.gap (y + 1) + x) + 15) / 16 * 16 -/ omega
    --> c : ¬2 * J.gap (y + 1) < J.nb
    --> ⊢ ↑(∑ x ∈ range (J.nb - 2 * J.gap (y + 1)), J.four B S j y (J.gap (y + 1) + x)) / 16 ≤ ↑0
    · simp [Nat.sub_eq_zero_of_le (not_lt.1 c)]

theorem Ok.le_line (h : J.Ok) (hf : J.faults B = 0) (hs : J.Holds S η) (hy : y < J.b.n) :
    ∑ x ∈ range J.a.n, (J.a.w x * J.b.w y * J.F.ceil (spin (η x y)) + ∑ j ∈ range (J.m + 1),
      J.F.excess j (spin (η x y)) (J.a.w x * J.b.w y) (Form.res (J.pot B) x y (spin (η x y)) j)) ≤
      J.F.ceil (bitSpin 0) * (J.a.mass * J.b.w y) + J.line B S y := by
  grw [sum_add_distrib, sum_comm, sum_le_sum fun j hj => h.le_row hf hs hy (mem_range.1 hj), line, ← add_assoc]
  --> ⊢ ∑ x ∈ range J.a.n, … + ∑ i ∈ range (J.m + 1), (↑(J.row B S i y) - ↑(J.nb - 2 * J.gap (y + 1)) * 281474976710656) * (J.scale / ↑(J.b.w y)) ≤ … + (J.F.ceil (bitSpin 1) - J.F.ceil (bitSpin 0)) * ↑(J.b.w y) * ↑(∑ n ∈ range J.nb, J.ones (S (J.nb * y + n)) (4 * n)) + (↑(∑ j ∈ range (J.m + 1), J.row B S j y) - ↑((J.m + 1) * (J.nb - 2 * J.gap (y + 1)) * 281474976710656)) * J.scale / ↑(J.b.w y)
  refine le_of_eq (congrArg₂ _ ?_ (by simp [← sum_mul]; /-> ⊢ (∑ x ∈ range (J.m + 1), ↑(J.row B S x y) - (↑J.m + 1) * (↑(J.nb - 2 * J.gap (y + 1)) * 281474976710656)) * (J.scale / ↑(J.b.w y)) = (∑ x ∈ range (J.m + 1), ↑(J.row B S x y) - (↑J.m + 1) * ↑(J.nb - 2 * J.gap (y + 1)) * 281474976710656) * J.scale / ↑(J.b.w y) -/ ring))
  --> ⊢ ∑ x ∈ range J.a.n, ↑(J.a.w x) * ↑(J.b.w y) * J.F.ceil (spin (η x y)) = J.F.ceil (bitSpin 0) * (↑J.a.mass * ↑(J.b.w y)) + (J.F.ceil (bitSpin 1) - J.F.ceil (bitSpin 0)) * ↑(J.b.w y) * ↑(∑ n ∈ range J.nb, J.ones (S (J.nb * y + n)) (4 * n))
  have e (s : Bool) : J.F.ceil (spin s) = J.F.ceil (bitSpin 0) + (J.F.ceil (bitSpin 1) - J.F.ceil (bitSpin 0)) * s.toNat := by
    rw [← bitSpin_toNat]; /-> ⊢ J.F.ceil (bitSpin s.toNat) = J.F.ceil (bitSpin 0) + (J.F.ceil (bitSpin 1) - J.F.ceil (bitSpin 0)) * ↑s.toNat -/ cases s <;> simp
  simp only [Win.mass, Nat.cast_sum, h.width, sum_fours, sum_mul, mul_sum, ← sum_add_distrib]
  --> ⊢ ∑ n ∈ range J.nb, ∑ k ∈ range 4, ↑(J.a.w (4 * n + k)) * ↑(J.b.w y) * J.F.ceil (spin (η (4 * n + k) y)) = ∑ x ∈ range J.nb, (∑ i ∈ range 4, J.F.ceil (bitSpin 0) * (↑(J.a.w (4 * x + i)) * ↑(J.b.w y)) + … * ↑(J.ones (S (J.nb * y + x)) (4 * x)))
  refine sum_congr rfl fun n hn => ?_
  --> n : ℕ;  hn : n ∈ range J.nb
  --> ⊢ … = ∑ i ∈ range 4, J.F.ceil (bitSpin 0) * (↑(J.a.w (4 * n + i)) * ↑(J.b.w y)) + … * ↑(J.ones (S (J.nb * y + n)) (4 * n))
  rw [sum_congr rfl fun k hk => by rw [e, ← (hs y hy n (mem_range.1 hn) k (mem_range.1 hk)).1]]
  --> ⊢ ∑ k ∈ range 4, ↑(J.a.w (4 * n + k)) * ↑(J.b.w y) * (J.F.ceil (bitSpin 0) + … * ↑(S (J.nb * y + n) / 2 ^ k % 2)) = ∑ i ∈ range 4, J.F.ceil (bitSpin 0) * (↑(J.a.w (4 * n + i)) * ↑(J.b.w y)) + (J.F.ceil (bitSpin 1) - J.F.ceil (bitSpin 0)) * ↑(J.b.w y) * …
  simp [sum_range_succ, ones]; ring

theorem Ok.le_bound (h : J.Ok) (hF : J.F.Concave) (ha : 0 < J.a.mass) (hb : 0 < J.b.mass) (z : Sol)
    (hs : J.Holds S fun x y => z.η (x, y)) (cap : ℝ) : min (obs J.F.ell J.a J.b z) cap ≤ J.bound B S cap := by
  have ⟨_, hm, _, hg, hx, hy, _⟩ := h
  --> left✝¹ : J.a.n % 4 = 0;  hm : J.m ≤ J.F.m;  left✝ : ∀ y < J.b.n + 1, 3 ≤ J.ptr y
  --> hg : ∀ y < J.b.n + 2, 0 < y ∧ y ≤ J.b.n ∨ J.nb ≤ 2 * J.gap y
  --> hx : ∀ x < J.a.n, 0 < J.a.w x ∧ 524288 * J.maxX ≤ J.D (J.cols + x - 4) * J.a.w x
  --> hy : ∀ y < J.b.n, 0 < J.b.w y ∧ J.b.w y ≤ J.maxY
  --> right✝ : ∀ j < J.m + 1, ∀ s < 2, J.F.rounds j (bitSpin s) (J.D (J.coef + 2 * j + s)) = 1
  unfold bound
  --> ⊢ min (obs J.F.ell J.a J.b z) cap ≤ if J.faults B = 0 then J.F.ceil (bitSpin 0) + (∑ y ∈ range J.b.n, J.line B S y) / (↑J.a.mass * ↑J.b.mass) else cap
  split_ifs with hf
  swap; /-> hf : ¬J.faults B = 0  ⊢ min (obs J.F.ell J.a J.b z) cap ≤ cap -/ exact min_le_right ..
  --> hf : J.faults B = 0  ⊢ min (obs J.F.ell J.a J.b z) cap ≤ …
  refine min_le_of_left_le ((J.F.obs_le_dual hF (fun x e => (hx x e).1) (fun y e => (hy y e).1) hm (J.pot B)
    (fun j x _ y _ _ => if_neg ?_) (fun _ _ _ _ => if_neg (by omega)) z).trans ?_)
  --> j x : ℕ;  x✝² : x ≤ J.a.n;  y : ℕ;  x✝¹ : y ≤ J.b.n;  x✝ : x = 0 ∨ x = J.a.n ∨ y = 0 ∨ y = J.b.n
  --> ⊢ ¬(0 < j ∧ j ≤ J.m ∧ 4 * max (J.gap y) (J.gap (y + 1)) < min x (4 * J.nb - x))
  · have := hg y; have := hg (y + 1); have := h.width; /-> this✝¹ : y < J.b.n + 2 → 0 < y ∧ y ≤ J.b.n ∨ J.nb ≤ 2 * J.gap y;  this✝ : y + 1 < J.b.n + 2 → 0 < y + 1 ∧ y + 1 ≤ J.b.n ∨ J.nb ≤ 2 * J.gap (y + 1);  this : J.a.n = 4 * J.nb -/ omega
  --> ⊢ (∑ y ∈ range J.b.n, ∑ x ∈ range J.a.n, (↑(J.a.w x) * ↑(J.b.w y) * J.F.ceil (spin (z.η (↑x, ↑y))) + ∑ j ∈ range (J.m + 1), J.F.excess j (spin (z.η (↑x, ↑y))) (↑(J.a.w x) * ↑(J.b.w y)) (Form.res (J.pot B) x y (spin (z.η (↑x, ↑y))) j))) / (↑J.a.mass * ↑J.b.mass) ≤ …
  grw [sum_le_sum fun y hy => h.le_line hf hs (mem_range.1 hy)]
  --> ⊢ (∑ i ∈ range J.b.n, (J.F.ceil (bitSpin 0) * (↑J.a.mass * ↑(J.b.w i)) + J.line B S i)) / (↑J.a.mass * ↑J.b.mass) ≤ …
  rw [sum_add_distrib, ← mul_sum, ← mul_sum, ← Nat.cast_sum, ← Win.mass, add_div, mul_div_cancel_right₀ _ (by positivity)]

end Job

def Bits (f : ℕ → ℕ) : Prop := ∀ r < 81, f r < 256 ∧ ∀ k < 8, f r / 2 ^ k % 2 = (decide (r / 3 ^ (k % 4) % 3 = 0)).toNat

def medium (f : ℕ → ℕ) (d : Draw) (h i : ℕ) : ℕ :=
  let both := f (randint d i 6561 % 81) + 256 * f (randint d i 6561 / 81)
  if h = 0 then both else both / 256

theorem Bits.medium {f : ℕ → ℕ} (hf : Bits f) (d : Draw) {h k : ℕ} (hh : h < 2) (hk : k < 8) (i : ℕ) :
    medium f d h i / 2 ^ k % 2 = (decide (randint d i 6561 / 3 ^ (4 * h + k % 4) % 3 = 0)).toNat := by
  have hr := randint_lt d i (n := 6561) (by omega)
  --> hr : randint d i 6561 < 6561
  simp only [Rem.medium]
  --> ⊢ (if h = 0 then f (randint d i 6561 % 81) + 256 * f (randint d i 6561 / 81) else (f (randint d i 6561 % 81) + 256 * f (randint d i 6561 / 81)) / 256) / 2 ^ k % 2 = …
  generalize randint d i 6561 = r at hr
  --> r : ℕ;  hr : r < 6561
  --> ⊢ (if h = 0 then f (r % 81) + 256 * f (r / 81) else (f (r % 81) + 256 * f (r / 81)) / 256) / 2 ^ k % 2 = (decide (r / 3 ^ (4 * h + k % 4) % 3 = 0)).toNat
  obtain ⟨lt, lo⟩ := hf (r % 81) (by omega)
  --> lt : f (r % 81) < 256
  --> lo : ∀ k < 8, f (r % 81) / 2 ^ k % 2 = (decide (r % 81 / 3 ^ (k % 4) % 3 = 0)).toNat
  interval_cases h
  --> hh : 0 < 2
  --> ⊢ (if 0 = 0 then f (r % 81) + 256 * f (r / 81) else …) / 2 ^ k % 2 = (decide (r / 3 ^ (4 * 0 + k % 4) % 3 = 0)).toNat
  · convert! lo k hk using 1
    --> ⊢ … = f (r % 81) / 2 ^ k % 2
    · interval_cases k <;> simp <;> omega
    --> ⊢ (decide (r / 3 ^ (4 * 0 + k % 4) % 3 = 0)).toNat = (decide (r % 81 / 3 ^ (k % 4) % 3 = 0)).toNat
    · congr 3; /-> ⊢ r / 3 ^ (4 * 0 + k % 4) % 3 = r % 81 / 3 ^ (k % 4) % 3 -/ interval_cases k <;> simp <;> omega
  --> hh : 1 < 2
  --> ⊢ (if 1 = 0 then f (r % 81) + 256 * f (r / 81) else …) / 2 ^ k % 2 = (decide (r / 3 ^ (4 * 1 + k % 4) % 3 = 0)).toNat
  · rw [if_neg one_ne_zero, show _ / 256 = f (r / 81) by omega, (hf _ (by omega)).2 k hk]
    --> ⊢ (decide (r / 81 / 3 ^ (k % 4) % 3 = 0)).toNat = (decide (r / 3 ^ (4 * 1 + k % 4) % 3 = 0)).toNat
    simp [pow_add, Nat.div_div_eq_div_mul]

namespace Tower
variable (T : Tower) (c : ℝ) (k : ℕ) (v D : ℕ → ℕ)

def job : Job := ⟨T.F, T.win k 0, T.win k 1, v 0, v 1, v 2, v 3, v 4, v 5, v 18, D⟩

def result (f B : ℕ → ℕ) (d : Draw) (p skip i h : ℕ) : ℕ :=
  let J := T.job k v D
  if skip = h then 0 else (T.ladder c).count k (h + i)
    (J.bound B (fun n => medium f d h ((n % J.nb + 4096 * (n / J.nb) + p) % (T.n + 1))) (T.cap (T.last + 1)))

variable {T c D}

theorem Ok.verified (ok : T.Ok c) {v : ℕ → ℕ → ℕ} {f : ℕ → ℕ} (hJ : ∀ k < T.last + 1, (T.job k (v k) D).Ok) (hf : Bits f)
    (hc : ∀ k d p skip i, ∃ B B', T.call k d p skip i =
      T.result c k (v k) D f B d p skip i 0 + 4294967296 * T.result c k (v k) D f B' d p skip i 1) : T.Verified c := by
  intro k hk d p skip i
  --> k : ℕ;  hk : k < T.last + 1;  d : Draw;  p skip i : ℕ
  --> ⊢ ∃ u, (∀ h < 2, ∀ (z : Sol), Fits (T.win k 0) (T.win k 1) (move (↑p) (lane d h)) z → min (obs T.F.ell (T.win k 0) (T.win k 1) z) (T.cap (T.last + 1)) ≤ u h) ∧ T.call k d p skip i = (if skip = 0 then 0 else (T.ladder c).count k (0 + i) (u 0)) + 4294967296 * if skip = 1 then 0 else (T.ladder c).count k (1 + i) (u 1)
  obtain ⟨B, B', e⟩ := hc k d p skip i
  --> B B' : ℕ → ℕ
  --> e : T.call k d p skip i = T.result c k (v k) D f B d p skip i 0 + 4294967296 * T.result c k (v k) D f B' d p skip i 1
  obtain ⟨-, -, -, -, -, hF, -, m, -⟩ := ok
  --> hF : T.F.Concave;  m : ∀ k < T.last + 1, 0 < (T.win k 0).mass ∧ 0 < (T.win k 1).mass
  let J := T.job k (v k) D
  refine ⟨fun h => J.bound (h.casesOn B fun _ => B') (fun n => medium f d h ((n % J.nb + 4096 * (n / J.nb) + p) % (T.n + 1)))
    (T.cap (T.last + 1)), fun h hh z hz => (hJ k hk).le_bound hF (m k hk).1 (m k hk).2 z (fun y hy n hn r hr => ?_) _, e⟩
  --> h : ℕ;  hh : h < 2;  z : Sol;  hz : Fits (T.win k 0) (T.win k 1) (move (↑p) (lane d h)) z;  y : ℕ
  --> hy : y < (T.job k (v k) D).b.n;  n : ℕ;  hn : n < (T.job k (v k) D).nb;  r : ℕ;  hr : r < 4
  --> ⊢ medium f d h ((((T.job k (v k) D).nb * y + n) % J.nb + 4096 * (((T.job k (v k) D).nb * y + n) / J.nb) + p) % (T.n + 1)) / 2 ^ r % 2 = ((fun x y => z.η (↑x, ↑y)) (4 * n + r) y).toNat ∧ medium f d h ((((T.job k (v k) D).nb * y + n) % J.nb + 4096 * (((T.job k (v k) D).nb * y + n) / J.nb) + p) % (T.n + 1)) / 2 ^ (r + 4) % 2 = ((fun x y => z.η (↑x, ↑y)) (4 * n + r) y).toNat
  beta_reduce
  --> ⊢ … = (z.η (↑(4 * n + r), ↑y)).toNat ∧ … = (z.η (↑(4 * n + r), ↑y)).toNat
  rw [hz _ (by change n < (T.win k 0).n / 4 at hn; omega) y hy, hf.medium d hh (by omega), hf.medium d hh (by omega)]
  --> ⊢ (decide (randint d … 6561 / 3 ^ (4 * h + r % 4) % 3 = 0)).toNat = (move (↑p) (lane d h) (↑((4 * n + r) / 4 + 4096 * y), ⟨(4 * n + r) % 4, ⋯⟩)).toNat ∧ (decide (randint d … 6561 / 3 ^ (4 * h + (r + 4) % 4) % 3 = 0)).toNat = (move (↑p) (lane d h) (↑((4 * n + r) / 4 + 4096 * y), ⟨(4 * n + r) % 4, ⋯⟩)).toNat
  simp (disch := omega) only [move, lane, ← Nat.cast_add, ZMod.val_natCast, J, Nat.mul_add_div, Nat.mul_add_mod,
    Nat.div_eq_of_lt hr, Nat.div_eq_of_lt hn, Nat.mod_eq_of_lt hn, add_zero, Nat.add_mod_right, Nat.reducePow, and_self]

end Tower

end Rem

end
end

section -- Rem.Stages
/-! Optional stopping after a first bet that can't be repeated. -/

set_option autoImplicit false

noncomputable section

namespace Rem
open Prob Chance Finset Real

theorem stops {run : ℕ → ℝ → ℕ} {x : ℕ → ℝ} {S : ℕ} {c : ℝ}
    (h : ∀ n c, run n c = if 0 < c then 1 else if n = 0 then 0 else run (n - 1) (c + x (S - n))) (e : run S c = 1) :
    ∃ k ≤ S, 0 < c + ∑ s ∈ range k, x s := by
  by_contra! no
  --> no : ∀ k ≤ S, c + ∑ s ∈ range k, x s ≤ 0  ⊢ False
  have key (n k) (hk : n + k = S) : run n (c + ∑ s ∈ range k, x s) = 0 := by
    induction n generalizing k with rw [h, if_neg (no k (by omega)).not_gt]
    --> hk : 0 + k = S  ⊢ (if 0 = 0 then 0 else run (0 - 1) (c + ∑ s ∈ range k, x s + x (S - 0))) = 0
    | zero => rfl
    --> ih : ∀ (k : ℕ), n + k = S → run n (c + ∑ s ∈ range k, x s) = 0;  hk : n + 1 + k = S
    --> ⊢ (if n + 1 = 0 then 0 else run (n + 1 - 1) (c + ∑ s ∈ range k, x s + x (S - (n + 1)))) = 0
    | succ n ih => simpa [show S - (n + 1) = k by omega, sum_range_succ, add_assoc] using ih (k + 1) (by omega)
  simpa [e] using key S 0 rfl

/-- Betting everything on such coins until the capital is enough makes Markov's inequality sharp. -/
def coin (d : Draw) : ℝ := if randint d 0 50 < 1 then -100 else 0.02

theorem bet_coin : Bet .univ 1 (-coin ·) 0 := by
  refine ⟨one_pos, (HasMean.word (A := .univ) (j := 0) (n := 50) fun r => if r < 1 then -exp (-100) else -exp 0.02).est
    (fun _ => by unfold coin; split <;> simp) ?_ fun _ => by split <;> simp [exp_nonneg]⟩
  --> ⊢ -rexp (-0 / 1) ≤ avg 50 fun r => if r < 1 then -rexp (-100) else -rexp 2e-2
  have a := exp_bound' (x := 0.02) (n := 3) (by norm_num) (by norm_num) (by norm_num)
  --> a : rexp 2e-2 ≤ ∑ m ∈ range 3, 2e-2 ^ m / ↑m.factorial + 2e-2 ^ 3 * (↑3 + 1) / (↑(Nat.factorial 3) * ↑3)
  have b : exp (-100) ≤ 1 / 10 ^ 9 := by grw [← one_div_exp_le, one_div, ← exp_neg]; /-> ⊢ rexp (-100) ≤ rexp (-20.7233) -/ norm_num
  rw [avg_coin (by omega)]
  --> ⊢ -rexp (-0 / 1) ≤ (↑1 * -rexp (-100) + (↑50 - ↑1) * -rexp 2e-2) / ↑50
  norm_num [sum_range_succ, Nat.factorial] at a ⊢
  --> a : rexp (1 / 50) ≤ 1147727 / 1125000  ⊢ -1 ≤ (-rexp (-100) + -(49 * rexp (1 / 50))) / 50
  linarith

theorem exp_mul_le {s t : ℝ} (h0 : 0 ≤ s) (h : s ≤ t) (h1 : t ≤ 1) (x : ℝ) : exp (t * x) ≤ (1 - s) * exp (-s) + exp x := by
  have c := convexOn_exp.2 (x := -t) trivial (y := x - (t - 1)) trivial (sub_nonneg.2 h1) (h0.trans h) (by ring)
  --> c : rexp ((1 - t) • -t + t • (x - (t - 1))) ≤ (1 - t) • rexp (-t) + t • rexp (x - (t - 1))
  refine (congrArg exp (by simp; ring)).trans_le (c.trans ?_)
  --> ⊢ (1 - t) • rexp (-t) + t • rexp (x - (t - 1)) ≤ (1 - s) * rexp (-s) + rexp x
  simp only [smul_eq_mul]
  --> ⊢ (1 - t) * rexp (-t) + t * rexp (x - (t - 1)) ≤ (1 - s) * rexp (-s) + rexp x
  refine add_le_add (by gcongr; linarith) ?_
  --> ⊢ t * rexp (x - (t - 1)) ≤ rexp x
  grw [exp_sub, ← mul_div_assoc, div_le_iff₀' (exp_pos _), ← add_one_le_exp (t - 1), sub_add_cancel]

theorem final_stages {Y : Draw → ℝ} {Z : ℕ → Draw → ℝ} {θ : ℕ → ℝ} {L D T u : ℝ} {S N : ℕ} {P : Draw → Prop}
    (hY : Bet .univ L Y D) (hZ : ∀ s < S, 0 < θ s / L ∧ Bet .univ 1 (Z s) (θ s / L * (T - D)))
    (hS : 0 < S) (hθ : ∑ s ∈ range S, θ s ≤ 1) (hP : (1 : ℝ) / 10 ^ 9 < law.real {d | P d})
    (h : ∀ d, P d → ∃ k ≤ N, 0 < -20.7233 - log ((1 - θ 0) * exp (-θ 0) + 1) + ∑ s ∈ range k,
      if s < S then θ s / L * (u - Y (part d 0)) - Z s (part d (s + 1)) else coin (part d (s + 1))) : T < u := by
  by_contra! e
  --> e : u ≤ T  ⊢ False
  have hL := hY.1
  --> hL : 0 < L
  have p (s) (hs : s < S) : 0 ≤ θ s := ((div_pos_iff_of_pos_right hL).1 (hZ s hs).1).le
  have hi (k) : ∑ s ∈ range k with s < S, θ s ≤ 1 :=
    (sum_le_sum_of_subset_of_nonneg (fun _ => by simp) fun s hs _ => p s (mem_range.1 hs)).trans hθ
  have lo (k) : θ 0 ≤ ∑ s ∈ range (k + 1) with s < S, θ s := single_le_sum (by simp +contextual [p]) (by simpa)
  have key (k) := exp_mul_le (p 0 hS) (lo k) (hi _)
  --> key : ∀ (k : ℕ) (x : ℝ), rexp ((∑ s ∈ range (k + 1) with s < S, θ s) * x) ≤ (1 - θ 0) * rexp (-θ 0) + rexp x
  have κ0 := mul_nonneg (sub_nonneg.2 ((lo 0).trans (hi _))) (exp_nonneg (-θ 0))
  --> κ0 : 0 ≤ (1 - θ 0) * rexp (-θ 0)
  generalize (1 - θ 0) * exp (-θ 0) = κ at h key κ0
  --> κ : ℝ;  h : ∀ (d : Draw), P d → ∃ k ≤ N, 0 < -20.7233 - log (κ + 1) + …
  --> key : ∀ (k : ℕ) (x : ℝ), rexp ((∑ s ∈ range (k + 1) with s < S, θ s) * x) ≤ κ + rexp x;  κ0 : 0 ≤ κ
  let W (i : ℕ) (d : Draw) : ℝ := i.casesOn (log (κ + 1) - log (κ + exp (-(Y d - D) / L)))
    fun s => if s < S then Z s d - θ s / L * (T - D) else -coin d
  refine hP.not_ge ((Bet.ville (Y := W) (V := fun _ => 0) (K := N + 1) ?_ one_pos _ fun d hd => ?_).trans one_div_exp_le)
  --> ⊢ ∀ i < N + 1, Bet Set.univ 1 (W i) 0
  · rintro (_ | s) -
    --> ⊢ Bet Set.univ 1 (W 0) 0
    · have b : Bet .univ L (fun d => Y d - D) 0 := hY.mono (by simp)
      refine ⟨one_pos, ((b.2.sub_const κ).const_mul (c := (κ + 1)⁻¹) (by positivity)).mono
        (fun d => le_of_eq ?_) (le_of_eq ?_) (mul_nonpos_of_nonneg_of_nonpos (by positivity) (by linarith))⟩
      --> d : Draw  ⊢ (κ + 1)⁻¹ * (-rexp (-(Y d - D) / L) - κ) = -rexp (-W 0 d / 1)
      · simp (disch := positivity) only [W, Nat.rec_zero, neg_sub, div_one, exp_sub, exp_log]; /-> ⊢ (κ + 1)⁻¹ * (-rexp ((D - Y d) / L) - κ) = -((κ + rexp ((D - Y d) / L)) / (κ + 1)) -/ ring
      --> ⊢ -rexp (-0 / 1) = (κ + 1)⁻¹ * (-rexp (-0 / L) - κ)
      · simp; /-> ⊢ -1 = (κ + 1)⁻¹ * (-1 - κ) -/ field
    --> s : ℕ  ⊢ Bet Set.univ 1 (W (s + 1)) 0
    · exact .ite (fun hs => (hZ s hs).2.mono (by simp)) fun _ => bet_coin
  --> d : Draw;  hd : P d  ⊢ ∃ k ≤ N + 1, 20.7233 * 1 ≤ ∑ i ∈ range k, (0 - W i (part d i))
  obtain ⟨_ | k, hk, c⟩ := h d hd
  --> hk : 0 ≤ N
  --> c : 0 < -20.7233 - log (κ + 1) + ∑ s ∈ range 0, if s < S then θ s / L * (u - Y (part d 0)) - Z s (part d (s + 1)) else coin (part d (s + 1))
  · rw [sum_range_zero] at c; /-> c : 0 < -20.7233 - log (κ + 1) + 0 -/ linarith [log_nonneg (le_add_of_nonneg_left κ0)]
  --> k : ℕ;  hk : k + 1 ≤ N
  --> c : 0 < -20.7233 - log (κ + 1) + ∑ s ∈ range (k + 1), if s < S then θ s / L * (u - Y (part d 0)) - Z s (part d (s + 1)) else coin (part d (s + 1))
  refine ⟨k + 2, by omega, ?_⟩
  --> ⊢ 20.7233 * 1 ≤ ∑ i ∈ range (k + 2), (0 - W i (part d i))
  grw [sum_range_succ', show W 0 _ = _ - _ from rfl, ← (le_log_iff_exp_le (by positivity)).2 (key k _)]
  --> ⊢ 20.7233 * 1 ≤ ∑ k ∈ range (k + 1), (0 - W (k + 1) (part d (k + 1))) + (0 - (log (κ + 1) - (∑ s ∈ range (k + 1) with s < S, θ s) * (-(Y (part d 0) - D) / L)))
  grw [sum_le_sum (g := fun s => 0 - W (s + 1) (part d (s + 1)) + (if s < S then θ s else 0) * (-(Y (part d 0) - D) / L)),
    sum_add_distrib, ← sum_mul, ← sum_filter] at c
  --> c : 0 < -20.7233 - log (κ + 1) + (∑ x ∈ range (k + 1), (0 - W (x + 1) (part d (x + 1))) + (∑ a ∈ range (k + 1) with a < S, θ a) * (-(Y (part d 0) - D) / L))
  · linarith
  --> ⊢ ∀ i ∈ range (k + 1), (if i < S then θ i / L * (u - Y (part d 0)) - Z i (part d (i + 1)) else coin (part d (i + 1))) ≤ 0 - W (i + 1) (part d (i + 1)) + (if i < S then θ i else 0) * (-(Y (part d 0) - D) / L)
  intro s _
  --> s : ℕ;  a✝ : s ∈ range (k + 1)
  --> ⊢ (if s < S then θ s / L * (u - Y (part d 0)) - Z s (part d (s + 1)) else coin (part d (s + 1))) ≤ 0 - W (s + 1) (part d (s + 1)) + (if s < S then θ s else 0) * (-(Y (part d 0) - D) / L)
  simp only [W]
  --> ⊢ … ≤ (0 - if s < S then Z s (part d (s + 1)) - θ s / L * (T - D) else -coin (part d (s + 1))) + …
  split_ifs with hs
  --> hs : s < S  ⊢ … ≤ 0 - (Z s (part d (s + 1)) - θ s / L * (T - D)) + θ s * (-(Y (part d 0) - D) / L)
  · linear_combination mul_le_mul_of_nonneg_left e (hZ s hs).1.le
  --> hs : ¬s < S  ⊢ coin (part d (s + 1)) ≤ 0 - -coin (part d (s + 1)) + 0 * (-(Y (part d 0) - D) / L)
  · simp

end Rem

end
end

section -- Rem.Round
/-! A round is a bet Y that can't be split, then stages that each use a share of it, then coins, with optional stopping.
If it fails, a second round goes on from the capital that it had before the coins. -/

set_option autoImplicit false

noncomputable section

namespace Rem
open Prob Chance Finset Real

structure Round where
  L : ℝ
  S : ℕ
  θ : ℕ → ℝ
  Z : ℕ → Draw → ℝ

namespace Round
variable (r : Round) (d : Draw) (v c : ℝ)

def Shares : Prop := 0 < r.S ∧ r.S < 500 ∧ ∑ s ∈ range r.S, r.θ s ≤ 1

def Ok (R : ℝ) : Prop := r.Shares ∧ ∀ s < r.S, 0 < r.θ s / r.L ∧ Bet .univ 1 (r.Z s) (r.θ s / r.L * R)

def gain (s : ℕ) : ℝ := if s < r.S then r.θ s / r.L * v - r.Z s (part d (s + 2)) else coin (part d (s + 2))

def start : ℝ := c - log ((1 - r.θ 0) * exp (-r.θ 0) + 1)

def capital (k : ℕ) : ℝ := r.start c + ∑ s ∈ range k, r.gain d v s

def Wins : Prop := ∃ k ≤ 500, 0 < r.capital d v c k

def Plays (f : Draw → ℝ → ℝ → ℝ) : Prop := ∀ d v c, r.Wins d v c ∨ f d v c = r.capital d v c r.S ∧ f d v c ≤ 0

variable {r} {Y : Draw → ℝ} {D T u : ℝ}

theorem plays {run : ℕ → Draw → ℝ → ℝ → ℝ → ℝ} (hS : r.S < 500) (h : ∀ n d v c b, run n d v c b = if 0 < c then 1 else
    if n = 0 then b else run (n - 1) d v (c + r.gain d v (500 - n)) (if 500 - n = r.S then c else b)) :
    r.Plays fun d v c => run 500 d v (r.start c) 0 := by
  refine fun d v c => or_iff_not_imp_left.2 fun no => ?_
  --> d : Draw;  v c : ℝ;  no : ¬r.Wins d v c
  --> ⊢ (fun d v c => run 500 d v (r.start c) 0) d v c = r.capital d v c r.S ∧ (fun d v c => run 500 d v (r.start c) 0) d v c ≤ 0
  have key (n k b) (hk : n + k = 500) : run n d v (r.capital d v c k) b = if r.S < k then b else r.capital d v c r.S := by
    induction n generalizing k b with rw [h, if_neg fun e => no ⟨k, by omega, e⟩]
    --> hk : 0 + k = 500
    --> ⊢ (if 0 = 0 then b else run (0 - 1) d v (r.capital d v c k + r.gain d v (500 - 0)) (if 500 - 0 = r.S then r.capital d v c k else b)) = …
    | zero => rw [if_pos rfl, if_pos (by omega)]
    | succ n ih =>
      --> ih : ∀ (k : ℕ) (b : ℝ), n + k = 500 → run n d v (r.capital d v c k) b = if r.S < k then b else r.capital d v c r.S
      --> hk : n + 1 + k = 500
      --> ⊢ (if n + 1 = 0 then b else run (n + 1 - 1) d v (r.capital d v c k + r.gain d v (500 - (n + 1))) (if 500 - (n + 1) = r.S then r.capital d v c k else b)) = …
      rw [show 500 - (n + 1) = k by omega, capital, add_assoc, ← sum_range_succ, ← capital, ← capital, if_neg n.succ_ne_zero]
      --> ⊢ run (n + 1 - 1) d v (r.capital d v c (k + 1)) (if k = r.S then r.capital d v c k else b) = …
      refine (ih _ _ (by omega)).trans ?_
      --> ⊢ (if r.S < k + 1 then if k = r.S then r.capital d v c k else b else r.capital d v c r.S) = …
      split_ifs <;> first | omega | subst_vars; rfl
  have := key 500 0 0 rfl
  --> this : run 500 d v (r.capital d v c 0) 0 = if r.S < 0 then 0 else r.capital d v c r.S
  rw [capital, sum_range_zero, add_zero] at this
  --> this : run 500 d v (r.start c) 0 = if r.S < 0 then 0 else r.capital d v c r.S
  exact ⟨this, this.trans_le (not_lt.1 fun e => no ⟨_, hS.le, e⟩)⟩

theorem Ok.split (h : r.Ok (T - D)) (hY : Bet .univ r.L Y D) (e : u ≤ T) : ∃ W : ℕ → Draw → ℝ, (∀ i, Bet .univ 1 (W i) 0) ∧
    ∀ k, ∃ j ≤ k + 1, ∀ d c, r.capital d (u - Y (part d 1)) c k ≤ c - ∑ i ∈ range j, W i (part d (i + 1)) := by
  obtain ⟨L, S, θ, Z⟩ := r
  --> L : ℝ;  S : ℕ;  θ : ℕ → ℝ;  Z : ℕ → Draw → ℝ;  h : { L := L, S := S, θ := θ, Z := Z }.Ok (T - D)
  --> hY : Bet Set.univ { L := L, S := S, θ := θ, Z := Z }.L Y D
  --> ⊢ ∃ W, (∀ (i : ℕ), Bet Set.univ 1 (W i) 0) ∧ ∀ (k : ℕ), ∃ j ≤ k + 1, ∀ (d : Draw) (c : ℝ), { L := L, S := S, θ := θ, Z := Z }.capital d (u - Y (part d 1)) c k ≤ …
  dsimp only [Ok, capital, start, gain] at h hY ⊢
  --> h : { L := L, S := S, θ := θ, Z := Z }.Shares ∧ ∀ s < S, 0 < θ s / L ∧ Bet Set.univ 1 (Z s) (θ s / L * (T - D))
  --> hY : Bet Set.univ L Y D
  --> ⊢ ∃ W, (∀ (i : ℕ), Bet Set.univ 1 (W i) 0) ∧ ∀ (k : ℕ), ∃ j ≤ k + 1, ∀ (d : Draw) (c : ℝ), (c - log ((1 - θ 0) * rexp (-θ 0) + 1) + ∑ s ∈ range k, if s < S then θ s / L * (u - Y (part d 1)) - Z s (part d (s + 2)) else coin (part d (s + 2))) ≤ …
  obtain ⟨⟨hS, -, hθ⟩, hZ⟩ := h
  --> hZ : ∀ s < S, 0 < θ s / L ∧ Bet Set.univ 1 (Z s) (θ s / L * (T - D))
  --> hS : 0 < { L := L, S := S, θ := θ, Z := Z }.S
  --> hθ : ∑ s ∈ range { L := L, S := S, θ := θ, Z := Z }.S, { L := L, S := S, θ := θ, Z := Z }.θ s ≤ 1
  have hL := hY.1
  --> hL : 0 < L
  have p (s) (hs : s < S) : 0 ≤ θ s := ((div_pos_iff_of_pos_right hL).1 (hZ s hs).1).le
  have hi (k) : ∑ s ∈ range k with s < S, θ s ≤ 1 :=
    (sum_le_sum_of_subset_of_nonneg (fun _ => by simp) fun s hs _ => p s (mem_range.1 hs)).trans hθ
  have lo (k) : θ 0 ≤ ∑ s ∈ range (k + 1) with s < S, θ s := single_le_sum (by simp +contextual [p]) (by simpa)
  have key (k) := exp_mul_le (p 0 hS) (lo k) (hi _)
  --> key : ∀ (k : ℕ) (x : ℝ), rexp ((∑ s ∈ range (k + 1) with s < S, θ s) * x) ≤ (1 - θ 0) * rexp (-θ 0) + rexp x
  have κ0 := mul_nonneg (sub_nonneg.2 ((lo 0).trans (hi _))) (exp_nonneg (-θ 0))
  --> κ0 : 0 ≤ (1 - θ 0) * rexp (-θ 0)
  generalize (1 - θ 0) * exp (-θ 0) = κ at key κ0 ⊢
  --> κ : ℝ;  key : ∀ (k : ℕ) (x : ℝ), rexp ((∑ s ∈ range (k + 1) with s < S, θ s) * x) ≤ κ + rexp x
  --> κ0 : 0 ≤ κ
  --> ⊢ ∃ W, (∀ (i : ℕ), Bet Set.univ 1 (W i) 0) ∧ ∀ (k : ℕ), ∃ j ≤ k + 1, ∀ (d : Draw) (c : ℝ), (c - log (κ + 1) + …) ≤ …
  let W (i : ℕ) (d : Draw) : ℝ := i.casesOn (log (κ + 1) - log (κ + exp (-(Y d - D) / L)))
    fun s => if s < S then Z s d - θ s / L * (T - D) else -coin d
  refine ⟨W, ?_, ?_⟩
  --> ⊢ ∀ (i : ℕ), Bet Set.univ 1 (W i) 0
  · rintro (_ | s)
    --> ⊢ Bet Set.univ 1 (W 0) 0
    · have b : Bet .univ L (fun d => Y d - D) 0 := hY.mono (by simp)
      refine ⟨one_pos, ((b.2.sub_const κ).const_mul (c := (κ + 1)⁻¹) (by positivity)).mono
        (fun d => le_of_eq ?_) (le_of_eq ?_) (mul_nonpos_of_nonneg_of_nonpos (by positivity) (by linarith))⟩
      --> d : Draw  ⊢ (κ + 1)⁻¹ * (-rexp (-(Y d - D) / L) - κ) = -rexp (-W 0 d / 1)
      · simp (disch := positivity) only [W, Nat.rec_zero, neg_sub, div_one, exp_sub, exp_log]; ring
      --> ⊢ -rexp (-0 / 1) = (κ + 1)⁻¹ * (-rexp (-0 / L) - κ)
      · simp; field
    --> s : ℕ  ⊢ Bet Set.univ 1 (W (s + 1)) 0
    · exact .ite (fun hs => (hZ s hs).2.mono (by simp)) fun _ => bet_coin
  --> ⊢ ∀ (k : ℕ), ∃ j ≤ k + 1, ∀ (d : Draw) (c : ℝ), (c - log (κ + 1) + ∑ s ∈ range k, if s < S then θ s / L * (u - Y (part d 1)) - Z s (part d (s + 2)) else coin (part d (s + 2))) ≤ c - ∑ i ∈ range j, W i (part d (i + 1))
  rintro (_ | k)
  --> ⊢ ∃ j ≤ 0 + 1, ∀ (d : Draw) (c : ℝ), (c - log (κ + 1) + ∑ s ∈ range 0, …) ≤ …
  · exact ⟨0, by omega, by simp [log_nonneg (le_add_of_nonneg_left κ0)]⟩
  --> k : ℕ  ⊢ ∃ j ≤ k + 1 + 1, ∀ (d : Draw) (c : ℝ), (c - log (κ + 1) + ∑ s ∈ range (k + 1), …) ≤ …
  refine ⟨_, le_rfl, fun d c => ?_⟩
  --> d : Draw;  c : ℝ  ⊢ … ≤ c - ∑ i ∈ range (k + 1 + 1), W i (part d (i + 1))
  grw [sum_range_succ' _ (k + 1), show W 0 _ = _ - _ from rfl, ← (le_log_iff_exp_le (by positivity)).2 (key k _)]
  --> ⊢ … ≤ c - (∑ k ∈ range (k + 1), W (k + 1) (part d (k + 1 + 1)) + (log (κ + 1) - (∑ s ∈ range (k + 1) with s < S, θ s) * (-(Y (part d (0 + 1)) - D) / L)))
  grw [sum_le_sum (g := fun s => 0 - W (s + 1) (part d (s + 1 + 1)) + (if s < S then θ s else 0) * (-(Y (part d 1) - D) / L)),
    sum_add_distrib, ← sum_mul, ← sum_filter]
  --> ⊢ c - log (κ + 1) + (∑ x ∈ range (k + 1), (0 - W (x + 1) (part d (x + 1 + 1))) + (∑ a ∈ range (k + 1) with a < S, θ a) * (-(Y (part d 1) - D) / L)) ≤ …
  · simp only [zero_sub, sum_neg_distrib]; /-> ⊢ c - log (κ + 1) + (-∑ x ∈ range (k + 1), W (x + 1) (part d (x + 1 + 1)) + …) ≤ c - (∑ x ∈ range (k + 1), W (x + 1) (part d (x + 1 + 1)) + (log (κ + 1) - (∑ a ∈ range (k + 1) with a < S, θ a) * (-(Y (part d (0 + 1)) - D) / L))) -/ linarith
  --> ⊢ ∀ i ∈ range (k + 1), (if i < S then θ i / L * (u - Y (part d 1)) - Z i (part d (i + 2)) else coin (part d (i + 2))) ≤ 0 - W (i + 1) (part d (i + 1 + 1)) + (if i < S then θ i else 0) * (-(Y (part d 1) - D) / L)
  intro s _
  --> s : ℕ;  a✝ : s ∈ range (k + 1)
  --> ⊢ (if s < S then θ s / L * (u - Y (part d 1)) - Z s (part d (s + 2)) else coin (part d (s + 2))) ≤ 0 - W (s + 1) (part d (s + 1 + 1)) + (if s < S then θ s else 0) * (-(Y (part d 1) - D) / L)
  simp only [W]
  --> ⊢ … ≤ (0 - if s < S then Z s (part d (s + 1 + 1)) - θ s / L * (T - D) else -coin (part d (s + 1 + 1))) + …
  split_ifs with hs
  --> hs : s < S
  --> ⊢ … ≤ 0 - (Z s (part d (s + 1 + 1)) - θ s / L * (T - D)) + θ s * (-(Y (part d 1) - D) / L)
  · linear_combination mul_le_mul_of_nonneg_left e (hZ s hs).1.le
  --> hs : ¬s < S  ⊢ coin (part d (s + 2)) ≤ 0 - -coin (part d (s + 1 + 1)) + 0 * (-(Y (part d 1) - D) / L)
  · simp

theorem Ok.wins (h : r.Ok (T - D)) (hY : Bet .univ r.L Y D) (e : u ≤ T) {c : Draw → ℝ} {a : ℝ} (hc : Bet .univ 1 (-c ·) a) :
    law.real {d | r.Wins d (u - Y (part d 1)) (c (part d 0))} ≤ 1 / exp a := by
  obtain ⟨W, hW, le⟩ := h.split hY e
  --> W : ℕ → Draw → ℝ;  hW : ∀ (i : ℕ), Bet Set.univ 1 (W i) 0
  --> le : ∀ (k : ℕ), ∃ j ≤ k + 1, ∀ (d : Draw) (c : ℝ), r.capital d (u - Y (part d 1)) c k ≤ c - ∑ i ∈ range j, W i (part d (i + 1))
  refine Bet.ville (Y := fun i => i.casesOn (-c · - a) W) (V := fun _ => 0) (K := 502) ?_ one_pos _ fun d ⟨k, _, p⟩ => ?_
  --> ⊢ ∀ i < 502, Bet Set.univ 1 (Nat.casesOn (motive := fun x => Draw → ℝ) i (fun x => -c x - a) W) 0
  · rintro (_ | i) -
    --> ⊢ Bet Set.univ 1 (Nat.casesOn (motive := fun x => Draw → ℝ) 0 (fun x => -c x - a) W) 0
    exacts [hc.mono (by simp), hW i]
  --> d : Draw;  x✝ : r.Wins d (u - Y (part d 1)) (c (part d 0));  k : ℕ;  left✝ : k ≤ 500
  --> p : 0 < r.capital d (u - Y (part d 1)) (c (part d 0)) k
  --> ⊢ ∃ k ≤ 502, a * 1 ≤ ∑ i ∈ range k, (0 - Nat.casesOn (motive := fun x => Draw → ℝ) i (fun x => -c x - a) W (part d i))
  obtain ⟨j, _, le⟩ := le k
  --> j : ℕ;  left✝ : j ≤ k + 1
  --> le : ∀ (d : Draw) (c : ℝ), r.capital d (u - Y (part d 1)) c k ≤ c - ∑ i ∈ range j, W i (part d (i + 1))
  grw [le] at p
  --> p : 0 < c (part d 0) - ∑ i ∈ range j, W i (part d (i + 1))
  exact ⟨j + 1, by omega, by simp [sum_range_succ']; /-> ⊢ ∑ x ∈ range j, W x (part d (x + 1)) ≤ c (part d 0) -/ linarith⟩

theorem Ok.final {s : Round} {f g : Draw → ℝ → ℝ → ℝ} {P : Draw → Prop} (hr : r.Ok (T - D)) (hs : s.Ok (T - D))
    (hf : r.Plays f) (hg : s.Plays g) (hY : Bet .univ r.L Y D) (hY' : Bet .univ s.L Y D) (hP : 1 / 10 ^ 9 < law.real {d | P d})
    (h : ∀ d, P d → have c := f (part d 0) (u - Y (part (part d 0) 1)) (-20.7753)
      0 < if 0 < c then c else g d (u - Y (part d 1)) (c - 2.948)) : T < u := by
  by_contra! e
  --> e : u ≤ T  ⊢ False
  have a := hr.wins hY e (c := fun _ => -20.7753) (a := 20.7233 + 0.052) (.const (by norm_num))
  --> a : law.real {d | r.Wins d (u - Y (part d 1)) (-20.7753)} ≤ 1 / rexp (20.7233 + 52e-3)
  obtain ⟨W, hW, le⟩ := hr.split hY e
  --> W : ℕ → Draw → ℝ;  hW : ∀ (i : ℕ), Bet Set.univ 1 (W i) 0
  --> le : ∀ (k : ℕ), ∃ j ≤ k + 1, ∀ (d : Draw) (c : ℝ), r.capital d (u - Y (part d 1)) c k ≤ c - ∑ i ∈ range j, W i (part d (i + 1))
  obtain ⟨j, -, le⟩ := le r.S
  --> j : ℕ
  --> le : ∀ (d : Draw) (c : ℝ), r.capital d (u - Y (part d 1)) c r.S ≤ c - ∑ i ∈ range j, W i (part d (i + 1))
  have b := hs.wins hY' e (c := fun d => r.capital d (u - Y (part d 1)) (-20.7753) r.S - 2.948) (a := 20.7233 + 3)
    ((Bet.sum_part' (A := .univ) (n := j) (σ := (· + 1)) fun i _ => hW i).mono fun d => by grw [le, sum_const_zero]; /-> d : Draw  ⊢ ∑ i ∈ range j, W i (part d (i + 1)) - 0 ≤ -(-20.7753 - ∑ i ∈ range j, W i (part d (i + 1)) - 2.948) - (20.7233 + 3) -/ linarith)
  --> b : law.real {d | s.Wins d (u - Y (part d 1)) (r.capital (part d 0) (u - Y (part (part d 0) 1)) (-20.7753) r.S - 2.948)} ≤ 1 / rexp (20.7233 + 3)
  have m (A) : law.real ((part · 0) ⁻¹' A) ≤ law.real A :=
    ENNReal.toReal_mono (by simp) ((law_part 0).measure_preimage_le A)
  refine hP.not_ge ((MeasureTheory.measureReal_mono fun d hd => ?_).trans <|
    (MeasureTheory.measureReal_union_le _ _).trans <| (add_le_add ((m _).trans a) b).trans ?_)
  --> d : Draw;  hd : d ∈ {d | P d}
  --> ⊢ d ∈ (fun x => part x 0) ⁻¹' {d | r.Wins d (u - Y (part d 1)) (-20.7753)} ∪ {d | s.Wins d (u - Y (part d 1)) (r.capital (part d 0) (u - Y (part (part d 0) 1)) (-20.7753) r.S - 2.948)}
  · refine (hf ..).imp_right fun p => (hg ..).resolve_right fun q => (h d hd).not_ge ?_
    --> p : f ((fun x => part x 0) d) (u - Y (part ((fun x => part x 0) d) 1)) (-20.7753) = r.capital ((fun x => part x 0) d) (u - Y (part ((fun x => part x 0) d) 1)) (-20.7753) r.S ∧ f ((fun x => part x 0) d) (u - Y (part ((fun x => part x 0) d) 1)) (-20.7753) ≤ 0
    --> q : g d (u - Y (part d 1)) (r.capital (part d 0) (u - Y (part (part d 0) 1)) (-20.7753) r.S - 2.948) = s.capital d (u - Y (part d 1)) (r.capital (part d 0) (u - Y (part (part d 0) 1)) (-20.7753) r.S - 2.948) s.S ∧ g d (u - Y (part d 1)) (r.capital (part d 0) (u - Y (part (part d 0) 1)) (-20.7753) r.S - 2.948) ≤ 0
    --> ⊢ (if 0 < f (part d 0) (u - Y (part (part d 0) 1)) (-20.7753) then f (part d 0) (u - Y (part (part d 0) 1)) (-20.7753) else g d (u - Y (part d 1)) (f (part d 0) (u - Y (part (part d 0) 1)) (-20.7753) - 2.948)) ≤ 0
    rw [if_neg p.2.not_gt, p.1]; /-> ⊢ g d (u - Y (part d 1)) (r.capital ((fun x => part x 0) d) (u - Y (part ((fun x => part x 0) d) 1)) (-20.7753) r.S - 2.948) ≤ 0 -/ exact q.2
  --> ⊢ 1 / rexp (20.7233 + 52e-3) + 1 / rexp (20.7233 + 3) ≤ 1 / 10 ^ 9
  · grw [exp_add, exp_add, ← div_div, ← div_div, one_div_exp_le, ← sum_le_exp_of_nonneg (x := 3) (by norm_num) 9,
      ← quadratic_le_exp_of_nonneg (by norm_num)]
    --> ⊢ 1 / 10 ^ 9 / (1 + 52e-3 + 52e-3 ^ 2 / 2) + 1 / 10 ^ 9 / ∑ i ∈ range 9, 3 ^ i / ↑i.factorial ≤ 1 / 10 ^ 9
    norm_num [sum_range_succ, Nat.factorial]

end Rem.Round

end
end

section -- Main.Copied
theorem kern_near_ok : Kern.NearOK Numerics.kern_near := …  -- left out, as it's much like another proof

/-! The translation of plan.txt. To use it in another program, change the last import. -/

set_option autoImplicit false

noncomputable section

namespace Rem
open Numerics Prob Chance Finset

def theTower (s p : ℕ) : Tower := ⟨⟨rM p, rC p⟩, 67108863, rLast p, rCap s p, rMid s p, rCalls s p, rTests s p, rFirst p,
  rPieces p, fun k e => ⟨rLen p k e, rWeight p k e⟩, rReps p, rJump p, rCall s p, (rDoubt · s p)⟩

def thePlan (s : ℕ) : Plan := ⟨rShare s / rL, rSide, rK, rForms, rBatches, rKnown, rWt, theTower s⟩

def theRound (a n : ℕ) : Round := ⟨rL, n, fun s => rShare (a + s), fun s => rTotal (a + s)⟩

/-- The assertion of plan.txt. -/
def Checked : Prop := 0 < rL ∧ (theRound 0 rStages).Shares ∧ (theRound rStages rMore).Shares ∧
  (∀ s < rStages + rMore, (thePlan s).Ok) ∧
  ∀ p < rForms, ∀ k < rLast p + 1, ((theTower 0 p).job k (rJob (128 * p + k)) rD).Ok

theorem bits_rBits : Bits rBits := by unfold Bits; /-> ⊢ ∀ r < 81, rBits r < 256 ∧ ∀ k < 8, rBits r / 2 ^ k % 2 = (decide (r / 3 ^ (k % 4) % 3 = 0)).toNat -/ decide +kernel

set_option maxRecDepth 10000 in
theorem rCall_eq (s p : ℕ) (c : ℝ) (k d q skip i) : ∃ B B', rCall s p k d q skip i =
    (theTower s p).result c k (rJob (128 * p + k)) rD rBits B d q skip i 0 +
    4294967296 * (theTower s p).result c k (rJob (128 * p + k)) rD rBits B' d q skip i 1 := by
  constructor; constructor
  --> ⊢ rCall s p k d q skip i = (theTower s p).result c k (rJob (128 * p + k)) rD rBits ?w✝ d q skip i 0 + 4294967296 * (theTower s p).result c k (rJob (128 * p + k)) rD rBits ?h.w d q skip i 1
  delta rCall
  refine congrArg₂ _ ?_ (congrArg _ ?_) <;>
  · refine congrArg (ite _ _) (congrArg (rCount s p k _) ?_)
    simp only [Job.bound, Job.faults, Job.edge, Job.line, Job.scale, Job.ones, Job.row, Job.four, Job.site, Job.word,
      Job.sides, Job.addr, Job.ptr, Job.gap, Job.nb, price, mag, half, bitSpin, medium, Tower.job, theTower, Win.mass,
      Form.ceil, Form.lin, Form.quad, rCeils, rCeil, rMass, rWeight, rMax, ↓reduceIte, false_and,
      zero_mul, add_zero, Nat.div_one, Nat.reduceEqDiff, Nat.reduceAdd, Nat.reduceSub, Nat.reduceDiv, Nat.reduceMod,
      Nat.reducePow]
    rfl

theorem twice (h : Checked) {Y : Draw → ℝ} {u : ℝ} {P : Draw → Prop}
    (hY : Bet .univ rL Y (∑ k ∈ range (rK + 1), rKnown k * mom (2 * k + 1))) (hP : (1 : ℝ) / 10 ^ 9 < law.real {d | P d})
    (pass : ∀ d, P d → have c := rRound 0 rStages (part d 0) (u - Y (part (part d 0) 1)) (-20.7753)
      0 < if 0 < c then c else rRound rStages rMore d (u - Y (part d 1)) (c - 2.948)) : rSide * T2 < u := by
  have ⟨_, h1, h2, ok, jobs⟩ := h
  --> left✝ : 0 < rL;  h1 : (theRound 0 rStages).Shares;  h2 : (theRound rStages rMore).Shares
  --> ok : ∀ s < rStages + rMore, (thePlan s).Ok
  --> jobs : ∀ p < rForms, ∀ k < rLast p + 1, ((theTower 0 p).job k (rJob (128 * p + k)) rD).Ok
  have bet (a n) (h : (theRound a n).Shares) (le : a + n ≤ rStages + rMore) :
      (theRound a n).Ok (rSide * T2 - ∑ k ∈ range (rK + 1), rKnown k * mom (2 * k + 1)) := ⟨h, fun s (_ : s < n) =>
    have ok := ok (a + s) (by omega)
    ⟨ok.1, ok.bet (fun _ _ _ _ _ _ => rDoubt.eq_def ..) fun p hp => (ok.2.2.2 p hp).1.verified (jobs p hp) bits_rBits (rCall_eq _ p _)⟩⟩
  have plays (a n) (h : (theRound a n).Shares) : (theRound a n).Plays (rRound a n) :=
    Round.plays (run := (rPlay · a n)) h.2.1 fun _ _ _ _ _ => rPlay.eq_def ..
  exact (bet _ _ h1 (by omega)).final (bet _ _ h2 le_rfl) (plays _ _ h1) (plays _ _ h2) hY hY hP pass

end Rem

end
end

section -- Main.Fast
/-! Equal forms that give faster code. zc compiles the right-hand sides. -/

set_option autoImplicit false

namespace DP
open Alg ZC Circ

theorem lin.fast (l : ℤ) : lin l = let u := min (59 * 256) (max (-l) 0); min (mant (u % 256).toNat / pow2 (u / 256).toNat : ℤ) (2 ^ 58) := by
  rw [lin, show clamp 0 (59 * 256) (-l) = min (59 * 256) (max (-l) 0) by unfold clamp; /-> ⊢ max 0 (min (59 * 256) (-l)) = min (59 * 256) (max (-l) 0) -/ omega]

theorem lgSmall.fast (s m : ℤ) : lgSmall s m = let k : ℤ := min ((lgMant (m / 1024).toNat + 255) / 256) 10
    256 * (s + k) + lgMant (m * (fall k.toNat / 2 ^ 34) / 1024 % 1024).toNat := by
  have (k : ℤ) (h : 0 ≤ k) (h' : k ≤ 10) : (fall k.toNat / 2 ^ 34 : ℤ) = pow44 (10 - k).toNat := by interval_cases k <;> rfl
  simp only [lgSmall]
  --> ⊢ 256 * (s + …) + ↑(lgMant (m * ↑(pow44 (10 - min ((↑(lgMant (m / 1024).toNat) + 255) / 256) 10).toNat) / 1024 % 1024).toNat) = 256 * (s + min ((↑(lgMant (m / 1024).toNat) + 255) / 256) 10) + ↑(lgMant (m * (↑(fall (min ((↑(lgMant (m / 1024).toNat) + 255) / 256) 10).toNat) / 2 ^ 34) / 1024 % 1024).toNat)
  rw [this _ (by positivity) (min_le_right _ _)]

theorem lgAdd.fast (a b : ℤ) : lgAdd a b = max a b + addGain (min ((max (a - b) 0 + max (b - a) 0) / 4) 640).toNat := by
  rw [lgAdd, gain, ← neg_sub a b, max_zero_add_max_neg_zero_eq_abs_self]

def saturate (z : ℤ) : ℤ := min (max (z + 2 ^ 58) 0) (2 ^ 59) - 2 ^ 58

def mulWords (a b : ℤ) : ℤ := Kern.fmul (a + 2 ^ 58) (b + 2 ^ 58) - a - b - 2 ^ 58

theorem saturate_eq (z : ℤ) : saturate z = unit z := by unfold saturate unit clamp; /-> ⊢ min (max (z + 2 ^ 58) 0) (2 ^ 59) - 2 ^ 58 = max (-2 ^ 58) (min (2 ^ 58) z) -/ omega

theorem mulWords_eq (a b : ℤ) : mulWords a b = Kern.fmul a b := by
  have (a : ℤ) : (a + 2 ^ 58) / 2 ^ 29 = a / 2 ^ 29 + 2 ^ 29 ∧ (a + 2 ^ 58) % 2 ^ 29 = a % 2 ^ 29 := by omega
  simp only [mulWords, Kern.fmul, this, add_mul, mul_add]
  --> ⊢ a / 2 ^ 29 * (b / 2 ^ 29) + 2 ^ 29 * (b / 2 ^ 29) + (a / 2 ^ 29 * 2 ^ 29 + 2 ^ 29 * 2 ^ 29) + (a / 2 ^ 29 * (b % 2 ^ 29) + 2 ^ 29 * (b % 2 ^ 29) + (a % 2 ^ 29 * (b / 2 ^ 29) + a % 2 ^ 29 * 2 ^ 29)) / 2 ^ 29 - a - b - 2 ^ 58 = a / 2 ^ 29 * (b / 2 ^ 29) + (a / 2 ^ 29 * (b % 2 ^ 29) + a % 2 ^ 29 * (b / 2 ^ 29)) / 2 ^ 29
  omega

theorem fmul.fast (a b : ℤ) : fmul a b = saturate (mulWords (unit a) (unit b)) := by simp only [fmul, saturate_eq, mulWords_eq]

theorem dmulB.fast (u v : Dual ℤ) : dmulB u v = saturate (mulWords (unit u.a) (unit v.b) + mulWords (unit u.b) (unit v.a)) := by
  simp only [dmulB, saturate_eq, mulWords_eq]

theorem Atom.raise.fast (l : ℤ) : raise l = fade (min 11264 (max (-l) 0)).toNat := congrArg fade (by omega)

def Strand.spread (j i : ℤ) : ℤ :=
  let f (n : ℤ) := i / n + 2 ^ 23 * (i % n)
  if j < 3 then f 1 else if j = 3 then f 6 else if j = 4 then f 24 else f 120

variable [Ext]

theorem Strand.idOf.fast (s i : ℤ) : idOf s i = (secStart s + spread (secJ s) i) % 2 ^ 30 := by
  simp only [idOf, spread, nTurns, nPerms, add_assoc]
  split_ifs <;> rfl

theorem Shape.withCode.fast (j cell code : ℤ) (k : (ℕ → Fock.V) → ℤ) : withCode j cell code k = let x := decode j cell code
    if When (code < nCodes j cell) ((List.range 4).foldr (fun i r => if Linked j x i (shellOf j cell i) (parentOf j cell code i) then r else 0) 1 = (0 : ℤ))
    then 0 else seq (x 1, x 2, x 3, x 4) (k x) := by
  have (P : ℕ → Prop) [DecidablePred P] (z : ℤ) (l : List ℕ) :
      l.foldr (fun i r => if P i then r else 0) z = if l.foldr (fun i r => if P i then r else 0) 1 = (0 : ℤ) then 0 else z := by
    induction l <;> grind
  simp only [withCode, seq]
  --> ⊢ (if nCodes j cell ≤ code then 0 else List.foldr (fun i r => if Linked j (decode j cell code) i (shellOf j cell i) (parentOf j cell code i) then r else 0) (k (decode j cell code)) (List.range 4)) = if When (code < nCodes j cell) (List.foldr (fun i r => if Linked j (decode j cell code) i (shellOf j cell i) (parentOf j cell code i) then r else 0) 1 (List.range 4) = 0) then 0 else k (decode j cell code)
  rw [this]
  --> ⊢ (if nCodes j cell ≤ code then 0 else if … = 0 then 0 else k (decode j cell code)) = if When (code < nCodes j cell) (List.foldr (fun i r => if Linked j (decode j cell code) i (shellOf j cell i) (parentOf j cell code i) then r else 0) 1 (List.range 4) = 0) then 0 else k (decode j cell code)
  generalize List.foldr _ (1 : ℤ) _ = z
  --> z : ℤ
  --> ⊢ (if nCodes j cell ≤ code then 0 else if z = 0 then 0 else k (decode j cell code)) = if When (code < nCodes j cell) (z = 0) then 0 else k (decode j cell code)
  grind

end DP
end

section -- Main.Spec
/-! The whole DP. -/

set_option autoImplicit false

noncomputable section

namespace DP

variable [Ext]

def cells (s : ℕ) : ℕ := (Shape.volume (Shape.nShells (Circ.secJ (s % 10)) ·) 4).toNat

def payment (s c : ℕ) (d : Chance.Draw) : ℕ := (Shape.payCell Job.job (s % 10) (min c (cells s) : ℕ) d + 2 ^ 62).toNat

end DP

end
end

section -- Shape.Links
/-! Links, parents and keys. -/

set_option autoImplicit false

noncomputable section

namespace DP.Shape
open Circ Strand
open Fock (V D4)

variable {j : ℤ} {a b i n : ℕ} {x y v w : ℕ → V} {f p q : ℕ → ℤ}

theorem best_mem {op : ℤ → ℤ → ℤ} (h : ∀ a b, op a b = a ∨ op a b = b) (f : ℕ → ℤ) : ∀ n, ∃ i ≤ n, best op f n = f i
  | 0 => ⟨0, le_rfl, rfl⟩
  | n + 1 => have ⟨i, l, e⟩ := best_mem h f n; (h (best op f n) _).elim (⟨i, l.step, ·.trans e⟩) (⟨_, le_rfl, ·⟩)

theorem best_le (f : ℕ → ℤ) (h : a ≤ n) : best min f n ≤ f a := by
  induction h with
  --> ⊢ best min f a ≤ f a
  | refl => cases a <;> simp [best]
  --> a✝ : a.le m✝;  ih : best min f m✝ ≤ f a  ⊢ best min f m✝.succ ≤ f a
  | step _ ih => exact min_le_of_left_le ih

theorem pointAt_eq (h : a ≤ n) : pointAt x a n = x a := by
  have (f : ℕ → ℤ) : nth f a n = f a := by induction n <;> grind [nth, ZC.seq]
  simp [pointAt, this]

theorem reach_le (x : ℕ → V) (b : ℕ) (h : a ≤ i) : reach x b i ≤ 4 * sqd (x a) (x b) + a := best_le _ h

theorem reach_eq (x : ℕ → V) (b i : ℕ) : ∃ a ≤ i, reach x b i = 4 * sqd (x a) (x b) + a := best_mem min_choice ..

theorem link_le (x : ℕ → V) (a : ℕ) (h : a ≤ i ∧ i < 4 := by omega) : link x i ≤ sqd (x a) (x (i + 1)) := by
  have := reach_le x (i + 1) h.1; unfold link; /-> this : reach x (i + 1) i ≤ 4 * sqd (x a) (x (i + 1)) + ↑a  ⊢ reach x (i + 1) i / 4 ≤ sqd (x a) (x (i + 1)) -/ omega

theorem link_eq (x : ℕ → V) (h : i < 4) : ∃ a ≤ i, parent x i = a ∧ link x i = sqd (x a) (x (i + 1)) :=
  (reach_eq x (i + 1) i).imp (by unfold parent link; /-> ⊢ ∀ (a : ℕ), a ≤ i ∧ reach x (i + 1) i = 4 * sqd (x a) (x (i + 1)) + ↑a → a ≤ i ∧ reach x (i + 1) i % 4 = ↑a ∧ reach x (i + 1) i / 4 = sqd (x a) (x (i + 1)) -/ omega)

theorem link_zero : link x 0 = sqd (x 0) (x 1) := by simp [link, reach, best]

def step (x : ℕ → V) (i : ℕ) : V := x (i + 1) - x (parent x i).toNat

theorem sqd_step (h : i < 4) : sqd (step x i) 0 = link x i := by have ⟨a, e⟩ := link_eq x h; /-> a : ℕ;  e : a ≤ i ∧ parent x i = ↑a ∧ link x i = sqd (x a) (x (i + 1)) -/ simp [step, e, sqd_comm (x a)]

theorem link_nonneg (x : ℕ → V) (h : i < 4) : 0 ≤ link x i := sqd_step h ▸ sqd_nonneg ..

theorem key_link (h : i < 4) : key x i = link x i := if_pos h

theorem key_point (h : a ≠ 0) : x 0 - x a = (key x (2 * a + 3), key x (2 * a + 4)) := by
  simp [key, h, Prod.ext_iff, show ¬2 * a + 3 < 4 ∧ 2 * a ≠ 1 ∧ (2 * a + 1) / 2 = a by omega]

theorem key_smul (g : D4) (h : i < 5) : key (g • x) i = key x i := by
  have (a b : V) : sqd (g • a) (g • b) = sqd a b := by rw [← sqd_sub, ← smul_sub, sqd_smul, sqd_sub]
  obtain h | h := Nat.lt_succ_iff_lt_or_eq.1 h <;> simp [key, link, reach, this, h]

theorem key_sub (c : V) : key (x · - c) = key x := by ext; /-> x✝ : ℕ  ⊢ key (fun x_1 => x x_1 - c) x✝ = key x x✝ -/ simp [key, link, reach, sqd]

/-- `j` distinct points, starting at the origin and padded with it. -/
structure Std (j : ℤ) (x : ℕ → V) : Prop where
  card : 2 ≤ j ∧ j ≤ 5
  zero (a : ℕ) : a = 0 ∨ j ≤ a → x a = 0
  ne (a b : ℕ) : a < b ∧ b < j → x a ≠ x b

abbrev five (x : ℕ → V) (a : Fin 5) : V := x a

structure Grown (x : ℕ → V) (p : ℕ → ℤ) (v : ℕ → V) : Prop where
  zero (a : ℕ) : a = 0 ∨ 4 < a → x a = 0
  succ : ∀ i < 4, (p i).toNat ≤ i ∧ x (i + 1) = x (p i).toNat + v i

theorem Grown.unique (h : Grown x p v) (k : Grown y q w) (e : ∀ i < 4, v i = w i ∧ p i = q i) : x = y := funext fun a => by
  --> ⊢ x a = y a
  induction a using Nat.strong_induction_on with | _ a ih
  --> ih : ∀ m < a, x m = y m
  by_cases z : a = 0 ∨ 4 < a
  --> z : a = 0 ∨ 4 < a
  · rw [h.1 a z, k.1 a z]
  --> z : ¬(a = 0 ∨ 4 < a)
  obtain ⟨i, l, rfl⟩ : ∃ i < 4, a = i + 1 := ⟨a - 1, by omega⟩
  --> ⊢ x (i + 1) = y (i + 1)
  have ⟨a, b⟩ := h.2 i l
  --> a : (p i).toNat ≤ i;  b : x (i + 1) = x (p i).toNat + v i
  rw [b, ih _ (by omega), (k.2 i l).2, (e i l).1, (e i l).2]

theorem Grown.points (h : ∀ i, 0 ≤ p i ∧ p i ≤ i) : Grown (points p v 4) p v := by
  refine ⟨fun a => ?_, fun i => ?_⟩ <;> generalize 4 = n
  --> a n : ℕ  ⊢ a = 0 ∨ n < a → Shape.points p v n a = 0
  · induction n; /-> ⊢ a = 0 ∨ 0 < a → Shape.points p v 0 a = 0 -/ exacts [fun _ => rfl, by grind [Shape.points]]
  --> i n : ℕ
  --> ⊢ i < n → (p i).toNat ≤ i ∧ Shape.points p v n (i + 1) = Shape.points p v n (p i).toNat + v i
  obtain ⟨a, e⟩ := Int.eq_ofNat_of_zero_le (h i).1
  --> a : ℕ;  e : p i = ↑a
  have l : a ≤ i := by simpa [e] using h i
  intro m
  --> m : i < n
  induction n, m using Nat.le_induction <;> simp (disch := omega) [Shape.points, pointAt_eq l, if_neg, *]

namespace Std
variable (h : Std j x)
include h

theorem inj (l : a < j ∧ b < j) (e : x a = x b) : a = b := by have := h.ne a b; have := h.ne b a; /-> this✝ : a < b ∧ ↑b < j → x a ≠ x b;  this : b < a ∧ ↑a < j → x b ≠ x a -/ grind

theorem padded : Padded j (five x) := ⟨fun _ _ a b e => Fin.ext (h.inj ⟨a, b⟩ e), fun _ l => (h.zero _ (.inr l)).trans (h.zero _ (.inl rfl)).symm⟩

theorem grown : Grown x (parent x) (step x) :=
  ⟨fun a _ => h.zero a (by have := h.1; omega), fun i l => by have ⟨a, e⟩ := link_eq x l; /-> a : ℕ;  e : a ≤ i ∧ parent x i = ↑a ∧ link x i = sqd (x a) (x (i + 1))  ⊢ (parent x i).toNat ≤ i ∧ x (i + 1) = x (parent x i).toNat + step x i -/ simp [step, e]⟩

theorem link_pos (l : i < 4) : 0 < link x i ↔ i + 1 < j := by
  constructor <;> intro k
  --> k : 0 < link x i  ⊢ ↑i + 1 < j
  · contrapose! k; /-> k : j ≤ ↑i + 1  ⊢ link x i ≤ 0 -/ grw [link_le x 0, h.zero, h.zero, sqd_self] <;> omega
  --> k : ↑i + 1 < j  ⊢ 0 < link x i
  · have ⟨a, _, _, e⟩ := link_eq x l
    --> a : ℕ;  left✝¹ : a ≤ i;  left✝ : parent x i = ↑a;  e : link x i = sqd (x a) (x (i + 1))
    rw [e, sqd_pos]; /-> ⊢ x a ≠ x (i + 1) -/ exact h.ne _ _ (by omega)

theorem symmetry : symmetry j x = tally j x := congrArg (tally j) <| funext fun
  | 1 | 2 | 3 | 4 => rfl
  | 0 | _ + 5 => (h.grown.1 _ (by omega)).symm

end Std

end DP.Shape

end
end

section -- Shape.Orbit
/-! Each orbit has one canonical shape, and `tally` finds it. -/

set_option autoImplicit false

noncomputable section

namespace DP.Shape
open Alg Circ Strand Finset Equiv
open Fock (V D4 Iso)
open scoped NNReal

variable {M : Type} [AddCommMonoid M] {k : ℕ} {j : ℤ} {x z : ℕ → V}

def score (u v : List ℤ) (lose tie : ℤ) : ℤ := if v = u then tie else if v < u then lose else 0

theorem duel_eq (ks : List ℕ) {lose tie : ℤ} : duel x z lose ks tie = score (ks.map (key x)) (ks.map (key z)) lose tie := by
  unfold duel score
  --> ⊢ List.foldr (fun k r => if key z k = key x k then r else if key z k < key x k then lose else 0) tie ks = if List.map (key z) ks = List.map (key x) ks then tie else if List.map (key z) ks < List.map (key x) ks then lose else 0
  induction ks with
  --> ⊢ List.foldr … tie [] = if List.map (key z) [] = List.map (key x) [] then tie else if List.map (key z) [] < List.map (key x) [] then lose else 0
  | nil => rfl
  --> k : ℕ
  --> ih : List.foldr (fun k r => if key z k = key x k then r else if key z k < key x k then lose else 0) tie ks = if List.map (key z) ks = List.map (key x) ks then tie else if List.map (key z) ks < List.map (key x) ks then lose else 0
  --> ⊢ List.foldr … tie (k :: ks) = if List.map (key z) (k :: ks) = List.map (key x) (k :: ks) then tie else if List.map (key z) (k :: ks) < List.map (key x) (k :: ks) then lose else 0
  | cons k ks ih => rw [List.foldr, ih]; /-> ⊢ (if key z k = key x k then if List.map (key z) ks = List.map (key x) ks then tie else if List.map (key z) ks < List.map (key x) ks then lose else 0 else …) = … -/ by_cases e : key z k = key x k <;> simp [e, List.cons_lt_cons_iff]

theorem duel_sum : duel x z 128 (.range 5) (sumTo 8 fun g => duel x (reflect g ∘ z) 16 (.range' 5 8) 1) = ∑ g : D4, duel x (g • z) 16 (.range 13) 1 := by
  have a (f : (ℕ → V) → ℤ) : (sumTo 8 fun g => f (reflect g ∘ z)) = ∑ g : D4, f (g • z) := by
    simp only [sumTo, ZC.dyn, Int.reduceToNat, sum_range_succ_comm, D4.sum_eq, Fintype.sum_bool, add_assoc, sum_range_zero, add_zero]; rfl
  have b (z : ℕ → V) : duel x z 16 (.range 13) 1 = duel x z 16 (.range 5) (duel x z 16 (.range' 5 8) 1) := rfl
  rw [a (duel x · 16 _ 1)]
  --> ⊢ duel x z 128 (List.range 5) (∑ g, duel x (g • z) 16 (List.range' 5 8) 1) = …
  simp only [b, duel_eq (.range 5), fun g => List.map_congr_left fun _ m => key_smul (x := z) g (List.mem_range.1 m)]
  --> ⊢ score (List.map (key x) (List.range 5)) (List.map (key z) (List.range 5)) 128 … = ∑ x_1, score (List.map (key x) (List.range 5)) (List.map (fun x => key z x) (List.range 5)) 16 (duel x (x_1 • z) 16 (List.range' 5 8) 1)
  unfold score; /-> ⊢ (if List.map (key z) (List.range 5) = List.map (key x) (List.range 5) then ∑ g, … else if List.map (key z) (List.range 5) < List.map (key x) (List.range 5) then 128 else 0) = ∑ x_1, if List.map (fun x => key z x) (List.range 5) = List.map (key x) (List.range 5) then duel x (x_1 • z) 16 (List.range' 5 8) 1 else if List.map (fun x => key z x) (List.range 5) < List.map (key x) (List.range 5) then 16 else 0 -/ split_ifs <;> simp

theorem sum_perms (hk : 2 ≤ k ∧ k ≤ 5) {f : ℕ → M} {g : Perm (Fin k) → M} (h : ∀ (p : ℕ) π, (∀ a, (perm p a).1 = (π⁻¹ : Perm (Fin k)) a) → f p = g π) :
    ∑ p ∈ range (nPerms k).toNat, f p = ∑ π, g π := by
  have ⟨e, H⟩ := exists_perm hk.2
  --> e : Fin k.factorial ≃ Perm (Fin k);  H : ∀ (p : Fin k.factorial), perm ↑↑p = Fin.castLE ⋯ ∘ ⇑(e p)
  rw [nPerms_eq (by omega)]
  --> ⊢ ∑ p ∈ range (↑(↑k).toNat.factorial).toNat, f p = ∑ π, g π
  exact (sum_range f).trans (Fintype.sum_equiv (e.trans (.inv _)) _ _ fun p => h _ _ fun _ => by rw [H p]; /-> p : Fin k.factorial;  x✝ : Fin k  ⊢ ↑((Fin.castLE ⋯ ∘ ⇑(e p)) x✝) = ↑(((e.trans (Equiv.inv (Perm (Fin k)))) p)⁻¹ x✝) -/ rfl)

structure Canon (j : ℤ) (x : ℕ → V) : Prop extends Std j x where
  le : tally j x ≤ 8

abbrev Pin (k : ℕ) := {y : Fin k → V // Pinned y}

abbrev Move (k : ℕ) := Perm (Fin k) × D4

section
variable [NeZero k] {y : Pin k}

scoped instance : SMul (Move k) (Pin k) := ⟨fun h y => ⟨fun a => h.2 • y.1 (h.1⁻¹ a) - h.2 • y.1 (h.1⁻¹ 0), pinned_iff.2 (sub_self _)⟩⟩

theorem move_apply (h : Move k) (a : Fin k) : (h • y).1 a = h.2 • y.1 (h.1⁻¹ a) - h.2 • y.1 (h.1⁻¹ 0) := rfl

scoped instance : MulAction (Move k) (Pin k) where
  one_smul y := by ext : 2; /-> x✝ : Fin k  ⊢ ↑(1 • y) x✝ = ↑y x✝ -/ simp [move_apply, pinned_iff.1 y.2]
  mul_smul _ _ _ := by ext : 2; /-> x✝ : Fin k  ⊢ ↑((x✝³ * x✝²) • x✝¹) x✝ = ↑(x✝³ • x✝² • x✝¹) x✝ -/ simp [move_apply, mul_smul, smul_sub]

def pad (y : Pin k) (a : ℕ) : V := y.1 (if h : a < k then ⟨a, h⟩ else 0)

@[simp] theorem pad_val (a : Fin k) : pad y a = y.1 a := by simp [pad]

theorem pad_zero (a : ℕ) (h : a = 0 ∨ k ≤ a) : pad y a = 0 := by obtain h | h := h <;> simp [pad, h, not_lt_of_ge, pinned_iff.1 y.2]

def keys (y : Pin k) : List ℤ := (List.range 13).map (key (pad y))

theorem keys_inj {z : Pin k} (hk : k ≤ 5) : keys y = keys z ↔ y = z := by
  refine ⟨fun e => Subtype.ext (funext fun a => ?_), congrArg _⟩
  --> e : keys y = keys z;  a : Fin k  ⊢ ↑y a = ↑z a
  simp only [keys, List.map_inj_left, List.mem_range] at e
  --> e : ∀ a < 13, key (pad y) a = key (pad z) a
  suffices pad y 0 - pad y a = pad z 0 - pad z a by simpa [pad_zero]
  by_cases h : a.1 = 0
  --> h : ↑a = 0
  · simp only [h, sub_self]
  --> h : ¬↑a = 0
  · rw [key_point h, key_point h, e, e] <;> omega

theorem keys_move {π : Perm (Fin k)} (x : ℕ → V) (e : ∀ a b, (if a < k then a else 0) = Fin.val b → x a = pad y (π⁻¹ b)) (g : D4) :
    keys ((π, g) • y) = (List.range 13).map (key (g • x)) := by
  rw [← key_sub (g • y.1 (π⁻¹ 0)), keys]
  --> ⊢ List.map (key (pad ((π, g) • y))) (List.range 13) = List.map (key fun x_1 => (g • x) x_1 - g • ↑y (π⁻¹ 0)) (List.range 13)
  congr 2; funext a
  --> a : ℕ  ⊢ pad ((π, g) • y) a = (g • x) a - g • ↑y (π⁻¹ 0)
  rw [Pi.smul_apply, e a (if h : a < k then ⟨a, h⟩ else 0) (by split <;> rfl), pad_val]; /-> ⊢ pad ((π, g) • y) a = g • ↑y (π⁻¹ (if h : a < k then ⟨a, h⟩ else 0)) - g • ↑y (π⁻¹ 0) -/ rfl

theorem tally_eq (hk : 2 ≤ k ∧ k ≤ 5) : tally k (pad y) = ∑ h : Move k, score (keys y) (keys (h • y)) 16 1 := by
  simp only [Fintype.sum_prod_type, tally, duel_sum]
  --> ⊢ (sumTo (nPerms ↑k) fun p => ∑ g, duel (pad y) (g • relabel (↑k) p (pad y)) 16 (List.range 13) 1) = ∑ x, ∑ y_1, score (keys y) (keys ((x, y_1) • y)) 16 1
  refine sum_perms hk fun p π e => sum_congr rfl fun g _ => ?_
  --> p : ℕ;  π : Perm (Fin k);  e : ∀ (a : Fin k), ↑(perm (↑p) a) = ↑(π⁻¹ a);  g : D4;  x✝ : g ∈ univ
  --> ⊢ duel (pad y) (g • relabel (↑k) (↑p) (pad y)) 16 (List.range 13) 1 = score (keys y) (keys ((π, g) • y)) 16 1
  rw [duel_eq, keys_move (relabel k p (pad y)) fun a b l => ?_, keys]
  --> a : ℕ;  b : Fin k;  l : (if a < k then a else 0) = ↑b  ⊢ relabel (↑k) (↑p) (pad y) a = pad y ↑(π⁻¹ b)
  rw [← e, ← pointAt_eq (x := pad y) (Fin.is_le _), perm_val, ← l]; /-> ⊢ relabel (↑k) (↑p) (pad y) a = pointAt (pad y) (permAt ↑p ↑(if a < k then a else 0)) 4 -/ simp [relabel]

def Least (y : Pin k) : Prop := ∀ h : Move k, keys y ≤ keys (h • y)

def fixers (y : Pin k) : ℕ := #{h : Move k | h • y = y}

theorem fixers_eq (inj : y.1.Injective) : ∃ n ≤ 3, fixers y = 2 ^ n := by
  rw [← Nat.dvd_prime_pow Nat.prime_two]
  --> ⊢ fixers y ∣ 2 ^ 3
  suffices _ by simpa [Fintype.card_subtype, fixers] using Subgroup.card_dvd_of_injective ((MonoidHom.snd ..).comp (MulAction.stabilizer (Move k) y).subtype) this
  --> ⊢ Function.Injective ⇑((MonoidHom.snd (Perm (Fin k)) D4).comp (MulAction.stabilizer (Move k) y).subtype)
  rw [injective_iff_map_eq_one]
  --> ⊢ ∀ (a : ↥(MulAction.stabilizer (Move k) y)), … a = 1 → a = 1
  rintro ⟨⟨π, g⟩, e⟩ (rfl : g = 1)
  --> π : Perm (Fin k);  e : (π, 1) ∈ MulAction.stabilizer (Move k) y  ⊢ ⟨(π, 1), e⟩ = 1
  have e (a : Fin k) : y.1 (π⁻¹ a) = y.1 a + y.1 (π⁻¹ 0) := eq_add_of_sub_eq congr(Subtype.val $e a)
  --> ⊢ ⟨(π, 1), e✝⟩ = 1
  have := Equiv.sum_comp π⁻¹ y.1
  --> this : ∑ i, ↑y (π⁻¹ i) = ∑ i, ↑y i
  generalize y.1 (π⁻¹ 0) = c at e
  --> c : V;  e : ∀ (a : Fin k), ↑y (π⁻¹ a) = ↑y a + c
  simp only [e, sum_add_distrib] at this
  --> this : ∑ x, ↑y x + ∑ x, c = ∑ x, ↑y x
  obtain rfl : c = 0 := by simpa [NeZero.ne, -nsmul_eq_mul] using this
  simpa using inv_eq_one.1 (Equiv.ext fun a => inj ((e a).trans (add_zero _)))

theorem Least.tally (l : Least y) (hk : 2 ≤ k ∧ k ≤ 5) : tally k (pad y) = fixers y := by
  simp [tally_eq hk, score, keys_inj hk.2, not_lt_of_ge (l _), fixers]

theorem canon_pad (hk : 2 ≤ k ∧ k ≤ 5) : Canon k (pad y) ↔ y.1.Injective ∧ Least y := by
  refine ⟨fun c => ⟨fun a b e => Fin.ext (c.inj (by omega) (by simpa)), fun h => not_lt.1 fun l => ?_⟩, fun ⟨i, l⟩ =>
    ⟨⟨by omega, fun a _ => pad_zero a (by omega), fun a b _ => by simp [pad, i.eq_iff, show a < k ∧ b < k ∧ a ≠ b by omega]⟩, ?_⟩⟩
  --> c : Canon (↑k) (pad y);  h : Move k;  l : keys (h • y) < keys y  ⊢ False
  · have := c.le
    --> this : tally (↑k) (pad y) ≤ 8
    grw [tally_eq hk, ← single_le_sum (fun _ _ => by unfold score; omega) (mem_univ h), score, if_neg (ne_of_lt l), if_pos l] at this
    --> this : 16 ≤ 8
    omega
  --> x✝ : Function.Injective ↑y ∧ Least y;  i : Function.Injective ↑y;  l : Least y
  --> ⊢ tally (↑k) (pad y) ≤ 8
  · have ⟨n, a, b⟩ := fixers_eq i
    --> n : ℕ;  a : n ≤ 3;  b : fixers y = 2 ^ n
    grw [l.tally hk, b, a] <;> simp

theorem Std.exists (h : Std k x) : ∃ y : Pin k, pad y = x :=
  ⟨⟨(x ·), fun _ => h.zero 0 (.inl rfl)⟩, funext fun a => by unfold pad; split; rfl; /-> h✝ : ¬a < k  ⊢ ↑⟨fun x_1 => x ↑x_1, ⋯⟩ 0 = x a -/ simp [h.zero a (by omega), h.zero 0]⟩

open Classical in
def portion (y : Pin k) : ℝ≥0 := if Least y then (fixers y : ℝ≥0)⁻¹ else 0

theorem sum_portion (hk : k ≤ 5) (y : Pin k) : ∑ h : Move k, portion (h • y) = 1 := by
  classical
  wlog l : Least y generalizing y
  --> this : ∀ (y : Pin k), Least y → ∑ h, portion (h • y) = 1;  l : ¬Least y
  · have ⟨g, e⟩ := Finite.exists_min fun h : Move k => keys (h • y)
    --> g : Move k;  e : ∀ (x : Move k), keys (g • y) ≤ keys (x • y)
    rw [← this (g • y) fun h => mul_smul h g y ▸ e _, ← Equiv.sum_comp (.mulRight g)]; /-> ⊢ ∑ i, portion ((Equiv.mulRight g) i • y) = ∑ h, portion (h • g • y) -/ simp [mul_smul]
  --> l : Least y
  rw [← sum_filter_of_ne (p := (· • y = y)) fun h _ n => (keys_inj hk).1 (le_antisymm (by simpa using (ite_ne_right_iff.1 n).1 h⁻¹) (l h)),
    sum_eq_card_nsmul fun h m => congrArg portion (mem_filter.1 m).2, portion, if_pos l, nsmul_eq_mul]
  --> ⊢ ↑(#{h | h • y = y}) * (↑(fixers y))⁻¹ = 1
  exact mul_inv_cancel₀ (Nat.cast_ne_zero.2 (card_ne_zero_of_mem (a := 1) (by simp)))

end

theorem lg_pow : ∀ n : ℕ, n ≤ 3 → lg (2 ^ n : ℕ) = 256 * n := by decide +kernel

theorem Canon.cases (h : Canon j x) : ∃ (k : ℕ) (_ : NeZero k) (y : Pin k), j = k ∧ x = pad y ∧ (2 ≤ k ∧ k ≤ 5) ∧ y.1.Injective ∧ Least y := by
  have := h.card
  --> this : 2 ≤ j ∧ j ≤ 5
  lift j to ℕ using by omega
  --> j : ℕ;  h : Canon (↑j) x;  this : 2 ≤ ↑j ∧ ↑j ≤ 5
  --> ⊢ ∃ k, ∃ (x_1 : NeZero k), ∃ y, ↑j = ↑k ∧ x = pad y ∧ (2 ≤ k ∧ k ≤ 5) ∧ Function.Injective ↑y ∧ Least y
  have : NeZero j := ⟨by omega⟩
  obtain ⟨y, rfl⟩ := h.exists
  --> y : Pin j;  h : Canon (↑j) (pad y)
  --> ⊢ ∃ k, ∃ (x : NeZero k), ∃ y_1, ↑j = ↑k ∧ pad y = pad y_1 ∧ (2 ≤ k ∧ k ≤ 5) ∧ Function.Injective ↑y_1 ∧ Least y_1
  exact ⟨j, this, y, rfl, rfl, by omega, (canon_pad (by omega)).1 h⟩

theorem Canon.lg_mem (h : Canon j x) : 0 ≤ lg (tally j x) ∧ lg (tally j x) ≤ 768 := by
  obtain ⟨k, _, y, rfl, rfl, hk, i, l⟩ := h.cases
  --> k : ℕ;  w✝ : NeZero k;  y : Pin k;  h : Canon (↑k) (pad y);  hk : 2 ≤ k ∧ k ≤ 5
  --> i : Function.Injective ↑y;  l : Least y
  --> ⊢ 0 ≤ lg (tally (↑k) (pad y)) ∧ lg (tally (↑k) (pad y)) ≤ 768
  have ⟨n, a, b⟩ := fixers_eq i
  --> n : ℕ;  a : n ≤ 3;  b : fixers y = 2 ^ n
  rw [l.tally hk, b, lg_pow n a]; /-> ⊢ 0 ≤ 256 * ↑n ∧ 256 * ↑n ≤ 768 -/ omega

def reorder (j : ℤ) (σ : Perm ℕ) (x : ℕ → V) (a : ℕ) : V := x (σ (if a < j then a else 0))

theorem Canon.least (h : Canon j x) (σ : Perm ℕ) (g : D4) (hσ : ∀ a : ℕ, a < j → σ a < j) (n : ℕ) (hn : n < 13)
    (le : ∀ i < n, key (g • reorder j σ x) i ≤ key x i) : key x n ≤ key (g • reorder j σ x) n := by
  obtain ⟨k, _, y, rfl, rfl, -, -, l⟩ := h.cases
  --> k : ℕ;  w✝ : NeZero k;  y : Pin k;  hσ : ∀ (a : ℕ), ↑a < ↑k → ↑(σ a) < ↑k;  h : Canon (↑k) (pad y)
  --> le : ∀ i < n, key (g • reorder (↑k) σ (pad y)) i ≤ key (pad y) i;  l : Least y
  --> ⊢ key (pad y) n ≤ key (g • reorder (↑k) σ (pad y)) n
  let π : Perm (Fin k) := ofBijective (fun a => ⟨σ a, by simpa using hσ a⟩) (Finite.injective_iff_bijective.1 fun _ _ => by simp [Fin.ext_iff])
  replace l := not_lt_of_ge (l (π⁻¹, g))
  --> l : ¬keys ((π⁻¹, g) • y) < keys y
  rw [keys_move (reorder k σ (pad y)) fun a b e => by simp only [reorder, Nat.cast_lt, e]; rfl, keys] at l
  --> l : ¬List.map (key (g • reorder (↑k) σ (pad y))) (List.range 13) < List.map (key (pad y)) (List.range 13)
  refine not_lt.1 fun lt => l ?_
  --> lt : key (g • reorder (↑k) σ (pad y)) n < key (pad y) n
  --> ⊢ List.map (key (g • reorder (↑k) σ (pad y))) (List.range 13) < List.map (key (pad y)) (List.range 13)
  clear l
  generalize key (pad y) = u, key (g • _) = v, 13 = m at hn le lt
  --> u v : ℕ → ℤ;  m : ℕ;  hn : n < m;  le : ∀ i < n, v i ≤ u i;  lt : v n < u n
  --> ⊢ List.map v (List.range m) < List.map u (List.range m)
  induction m generalizing n u v with
  --> hn : n < 0  ⊢ List.map v (List.range 0) < List.map u (List.range 0)
  | zero => omega
  | succ m ih =>
    --> ih : ∀ (n : ℕ) (u v : ℕ → ℤ), n < m → (∀ i < n, v i ≤ u i) → v n < u n → List.map v (List.range m) < List.map u (List.range m)
    --> hn : n < m + 1  ⊢ List.map v (List.range (m + 1)) < List.map u (List.range (m + 1))
    simp only [List.range_succ_eq_map, List.map_cons, List.map_map, List.cons_lt_cons_iff]
    --> ⊢ v 0 < u 0 ∨ v 0 = u 0 ∧ List.map (v ∘ Nat.succ) (List.range m) < List.map (u ∘ Nat.succ) (List.range m)
    rcases n with _ | n
    --> hn : 0 < m + 1;  le : ∀ i < 0, v i ≤ u i;  lt : v 0 < u 0
    exacts [.inl lt, (le 0 n.succ_pos).lt_or_eq.imp_right (⟨·, by apply ih n <;> grind⟩)]

open Classical in
def weight (j : ℤ) (x : ℕ → V) : ℝ≥0 := if Canon j x then (ex ((if j < 3 then 1024 else 768) - lg (tally j x))).toNNReal else 0

variable {F : (Fin k → V) → M} (hk : 2 ≤ k ∧ k ≤ 5) (inv : ∀ (g : Iso) y, F (g • y) = F y)
include hk inv

theorem sum_moves [NeZero k] (y : Pin k) : ∑ h : Move k, F (h • y).1 = (if k < 3 then 16 else 8) • ∑ p ∈ range (nTurns k).toNat, F (five (pad y) ∘ perm p) := by
  trans 8 • ∑ p ∈ range (nPerms k).toNat, F (five (pad y) ∘ perm p)
  --> ⊢ ∑ h, F ↑(h • y) = 8 • ∑ p ∈ range (nPerms ↑k).toNat, F (five (pad y) ∘ perm ↑p)
  · rw [Fintype.sum_prod_type, smul_sum]
    --> ⊢ ∑ x, ∑ y_1, F ↑((x, y_1) • y) = ∑ x ∈ range (nPerms ↑k).toNat, 8 • F (five (pad y) ∘ perm ↑x)
    refine (sum_perms hk fun p π e => Eq.symm (sum_eq_card_nsmul (s := (univ : Finset D4)) fun g _ => .trans ?_ (inv ⟨g, -(g • y.1 (π⁻¹ 0))⟩ _))).symm
    --> p : ℕ;  π : Perm (Fin k);  e : ∀ (a : Fin k), ↑(perm (↑p) a) = ↑(π⁻¹ a);  g : D4;  x✝ : g ∈ univ
    --> ⊢ F ↑((π, g) • y) = F ({ lin := g, tr := -(g • ↑y (π⁻¹ 0)) } • five (pad y) ∘ perm ↑p)
    congr 1; funext a; /-> a : Fin k  ⊢ ↑((π, g) • y) a = ({ lin := g, tr := -(g • ↑y (π⁻¹ 0)) } • five (pad y) ∘ perm ↑p) a -/ simp [move_apply, Iso.smul_def, five, e, sub_eq_add_neg]
  --> ⊢ 8 • ∑ p ∈ range (nPerms ↑k).toNat, F (five (pad y) ∘ perm ↑p) = …
  by_cases e : k < 3 <;> simp only [nTurns, Nat.cast_lt_ofNat, e, if_false]
  --> e : k < 3
  --> ⊢ … = (if True then 16 else 8) • ∑ p ∈ range (if True then 1 else nPerms ↑k).toNat, F (five (pad y) ∘ perm ↑p)
  obtain rfl : k = 2 := by omega
  --> ⊢ 8 • ∑ p ∈ range (nPerms ↑2).toNat, F (five (pad y) ∘ perm ↑p) = (if True then 16 else 8) • ∑ p ∈ range (if True then 1 else nPerms ↑2).toNat, F (five (pad y) ∘ perm ↑p)
  have (x : Fin 5 → V) : F (x ∘ perm 1) = F (x ∘ perm 0) := by
    refine .trans (congrArg F (funext ?_)) (inv ⟨⟨false, true, true⟩, x 0 + x 1⟩ _)
    --> ⊢ ∀ (x_1 : Fin 2), (x ∘ perm 1) x_1 = ({ lin := { sw := false, nx := true, ny := true }, tr := x 0 + x 1 } • x ∘ perm 0) x_1
    simp [Iso.smul_def, ← neg_eq_smul, show perm 0 = ![0, 1] ∧ perm 1 = ![1, 0] by decide +kernel]
  simp [nPerms, sum_range_succ, this, ← add_smul]

theorem hasSum_weight [Module ℝ≥0 M] [TopologicalSpace M] [ContinuousAdd M] [T2Space M] (e : j = k) (z : ∀ y, ¬y.Injective → F y = 0)
    (s : ∀ w : Pin k → ℝ≥0, (∀ y, w y ≤ 1) → Summable fun y => w y • F y) :
    HasSum (fun x => weight j x • ∑ p ∈ range (nTurns j).toNat, F (five x ∘ perm p)) (∑' y : Pin k, F y) := by
  classical
  subst e
  --> ⊢ HasSum (fun x => weight (↑k) x • ∑ p ∈ range (nTurns ↑k).toNat, F (five x ∘ perm ↑p)) (∑' (y : Pin k), F ↑y)
  have : NeZero k := ⟨by omega⟩
  have s (h : Move k) (m : h ∈ univ) := s (portion <| h • ·) fun y => sum_portion hk.2 y ▸ single_le_sum (f := (portion <| · • y)) (by simp) m
  --> s : ∀ h ∈ univ, Summable fun y => portion (h • y) • F ↑y
  have H := hasSum_sum fun h m => (MulAction.toPerm h⁻¹).hasSum_iff.2 (s h m).hasSum
  --> H : HasSum (fun b => ∑ i, ((fun y => portion (i • y) • F ↑y) ∘ ⇑(MulAction.toPerm i⁻¹)) b) (∑ i, ∑' (b : Pin k), portion (i • b) • F ↑b)
  rw [← Summable.tsum_finsetSum s] at H
  --> H : HasSum … (∑' (b : Pin k), ∑ i, portion (i • b) • F ↑b)
  simp only [← sum_smul, sum_portion hk.2, one_smul, Function.comp, MulAction.toPerm_apply, smul_inv_smul, ← smul_sum] at H
  --> H : HasSum (fun b => portion b • ∑ x, F ↑(x⁻¹ • b)) (∑' (b : Pin k), F ↑b)
  refine (Function.Injective.hasSum_iff (g := pad) (fun y z e => by ext : 2; simp [← pad_val, e]) fun x n => ?_).1 (H.congr_fun fun y => ?_)
  --> x : ℕ → V;  n : x ∉ Set.range pad
  --> ⊢ weight (↑k) x • ∑ p ∈ range (nTurns ↑k).toNat, F (five x ∘ perm ↑p) = 0
  · rw [weight, if_neg (n ·.exists), zero_smul]
  --> y : Pin k  ⊢ (… ∘ pad) y = portion y • ∑ x, F ↑(x⁻¹ • y)
  rw [← Equiv.sum_comp (.inv (Move k))]
  --> ⊢ … = portion y • ∑ i, F ↑(((Equiv.inv (Move k)) i)⁻¹ • y)
  simp only [Function.comp_apply, inv_apply, inv_inv, weight, canon_pad hk, portion]
  --> ⊢ (if Function.Injective ↑y ∧ Least y then (ex ((if ↑k < 3 then 1024 else 768) - lg (tally (↑k) (pad y)))).toNNReal else 0) • ∑ p ∈ range (nTurns ↑k).toNat, F (five (pad y) ∘ perm ↑p) = (if Least y then (↑(fixers y))⁻¹ else 0) • ∑ x, F ↑(x • y)
  by_cases i : y.1.Injective
  --> i : Function.Injective ↑y
  · by_cases l : Least y <;> simp only [i, l, true_and, if_true, if_false, zero_smul]
    --> l : Least y  ⊢ … • … = (↑(fixers y))⁻¹ • ∑ x, F ↑(x • y)
    have ⟨n, a, b⟩ := fixers_eq i
    --> n : ℕ;  a : n ≤ 3;  b : fixers y = 2 ^ n
    rw [sum_moves hk inv, l.tally hk, b, lg_pow n a, ex_sub, ex_bits, ← Nat.cast_smul_eq_nsmul ℝ≥0, smul_smul]
    --> ⊢ (ex (if ↑k < 3 then 1024 else 768) / 2 ^ n).toNNReal • … = ((↑(2 ^ n))⁻¹ * ↑(if k < 3 then 16 else 8)) • ∑ p ∈ range (nTurns ↑k).toNat, F (five (pad y) ∘ perm ↑p)
    congr 1; ext
    --> ⊢ ↑(ex (if ↑k < 3 then 1024 else 768) / 2 ^ n).toNNReal = ↑((↑(2 ^ n))⁻¹ * ↑(if k < 3 then 16 else 8))
    by_cases e : k < 3 <;> norm_num [e, ex, div_nonneg, inv_mul_eq_div]
  --> i : ¬Function.Injective ↑y
  · rw [Fintype.sum_eq_zero _ fun h : Move k => z (h • y).1 fun n => i fun a b e => h.1.injective (n (by simp [move_apply, e]))]
    --> ⊢ (if Function.Injective ↑y ∧ Least y then (ex ((if ↑k < 3 then 1024 else 768) - lg (tally (↑k) (pad y)))).toNNReal else 0) • ∑ p ∈ range (nTurns ↑k).toNat, F (five (pad y) ∘ perm ↑p) = (if Least y then (↑(fixers y))⁻¹ else 0) • 0
    simp [i]

end DP.Shape

end
end

section -- Shape.Prim
/-! A canonical shape is in Prim's order. -/

set_option autoImplicit false

noncomputable section

namespace DP.Shape
open Strand Equiv
open Fock (V)

variable {j : ℤ} {a b i : ℕ} {x : ℕ → V}

theorem link_swap (l : i < 4) (h : i + 1 < a ∧ i + 1 < b ∨ a ≤ i ∧ b ≤ i) : link (reorder j (swap a b) x) i ≤ link x i := by
  have ⟨c, _, _, e⟩ := link_eq x l
  --> c : ℕ;  left✝¹ : c ≤ i;  left✝ : parent x i = ↑c;  e : link x i = sqd (x c) (x (i + 1))
  by_cases k : i + 1 < j
  --> k : ↑i + 1 < j
  · have : swap a b c ≤ i := by grind
    grw [link_le _ (swap a b c), e, reorder, reorder, if_pos, if_pos, swap_apply_self, swap_apply_of_ne_of_ne] <;> omega
  --> k : ¬↑i + 1 < j
  · grw [link_le _ 0]; /-> ⊢ sqd (reorder j (swap a b) x 0) (reorder j (swap a b) x (i + 1)) ≤ link x i -/ simp [reorder, k, link_nonneg x l]

namespace Canon
variable (h : Canon j x)
include h

theorem key_le (σ : Perm ℕ) (hσ : ∀ a : ℕ, a < j → σ a < j) (n : ℕ) (hn : n < 5) (le : ∀ i < n, link (reorder j σ x) i ≤ link x i) :
    key x n ≤ key (reorder j σ x) n := by
  simpa using h.least σ 1 hσ n (by omega) fun i l => by simpa [key_link (show i < 4 by omega)] using le i l

theorem greedy (l : a ≤ i ∧ i < b ∧ b < j) : link x i ≤ sqd (x a) (x b) := by
  have := h.card
  --> this : 2 ≤ j ∧ j ≤ 5
  grw [← key_link, h.key_le (swap (i + 1) b) (by grind) i _ fun k _ => link_swap _ _, key_link, link_le _ a, reorder, reorder, if_pos, if_pos,
    swap_apply_left, swap_apply_of_ne_of_ne] <;> omega

theorem first (l : i + 1 < j) : link x 0 ≤ link x i := by
  have := h.card
  --> this : 2 ≤ j ∧ j ≤ 5
  have ⟨a, _, _, e⟩ := link_eq x (i := i) (by omega)
  --> a : ℕ;  left✝¹ : a ≤ i;  left✝ : parent x i = ↑a;  e : link x i = sqd (x a) (x (i + 1))
  grw [← key_link, h.key_le (swap 1 (i + 1) * swap 0 (swap 1 (i + 1) a)) (by simp; grind) 0 _ nofun, key_link, link_zero, e, reorder, reorder, if_pos, if_pos,
    Perm.mul_apply, swap_apply_left, swap_apply_self, Perm.mul_apply, swap_apply_of_ne_of_ne one_ne_zero (by grind), swap_apply_left] <;> omega

theorem parent_mem (l : i < 4) : 0 ≤ parent x i ∧ parent x i < nParents j i := by
  have ⟨a, _, e⟩ := reach_eq x (i + 1) i
  --> a : ℕ;  left✝ : a ≤ i;  e : reach x (i + 1) i = 4 * sqd (x a) (x (i + 1)) + ↑a
  have := reach_le x (i + 1) i.zero_le
  --> this : reach x (i + 1) i ≤ 4 * sqd (x 0) (x (i + 1)) + ↑0
  suffices j ≤ i + 1 ∨ i = 1 ∧ a = 1 ∧ 2 < j → sqd (x 0) (x (i + 1)) ≤ sqd (x a) (x (i + 1)) by unfold parent nParents; /-> this : j ≤ ↑i + 1 ∨ i = 1 ∧ a = 1 ∧ 2 < j → sqd (x 0) (x (i + 1)) ≤ sqd (x a) (x (i + 1))  ⊢ 0 ≤ reach x (i + 1) i % 4 ∧ reach x (i + 1) i % 4 < if i < 2 then 1 else if j ≤ ↑i + 1 then 1 else ↑i + 1 -/ omega
  rintro (k | ⟨rfl, rfl, k⟩)
  --> k : j ≤ ↑i + 1
  · simp [h.zero 0, h.zero (i + 1) (.inr k), sqd_nonneg]
  --> l : 1 < 4;  this : reach x (1 + 1) 1 ≤ 4 * sqd (x 0) (x (1 + 1)) + ↑0;  k : 2 < j;  left✝ : 1 ≤ 1
  --> e : reach x (1 + 1) 1 = 4 * sqd (x 1) (x (1 + 1)) + ↑1
  --> ⊢ sqd (x 0) (x (1 + 1)) ≤ sqd (x 1) (x (1 + 1))
  simpa [key, reorder, k, swap_apply_def] using h.key_le (swap 0 1) (by grind) 4 (by simp) fun
    | 0, _ => by simp [link_zero, reorder, one_lt_two.trans k, sqd_comm]
    | _ + 1, l => link_swap l (by simp)

theorem octant : 0 ≤ (step x 0).2 ∧ (step x 0).2 ≤ (step x 0).1 := by
  have ⟨g, e⟩ := exists_octant (x 1)
  --> g : Fock.D4;  e : g • x 1 = (sup (x 1), min |(x 1).1| |(x 1).2|)
  have l := h.least 1 g fun _ => id
  --> l : ∀ n < 13, (∀ i < n, key (g • reorder j 1 x) i ≤ key x i) → key x n ≤ key (g • reorder j 1 x) n
  rw [show reorder j 1 x = x from funext fun a => by unfold reorder; split; rfl; simp [h.zero a (by omega), h.zero 0]] at l
  --> l : ∀ n < 13, (∀ i < n, key (g • x) i ≤ key x i) → key x n ≤ key (g • x) n
  have a (i : ℕ) (k : i < 5) := (key_smul (x := x) g k).le
  --> a : ∀ i < 5, key (g • x) i ≤ key x i
  have b := l 5 (by simp) a
  --> b : key x 5 ≤ key (g • x) 5
  have c := fun k => l 6 (by simp) (Nat.forall_lt_succ_right.2 ⟨a, k⟩)
  --> c : key (g • x) 5 ≤ key x 5 → key x 6 ≤ key (g • x) 6
  simp [key, e, h.zero 0, step, parent, reach, best, sup] at b c ⊢
  --> b : |(x 1).1| ≤ (x 1).1 ∧ |(x 1).2| ≤ (x 1).1
  --> c : (x 1).1 ≤ |(x 1).1| ∨ (x 1).1 ≤ |(x 1).2| → |(x 1).1| ≤ (x 1).2 ∨ |(x 1).2| ≤ (x 1).2
  --> ⊢ 0 ≤ (x 1).2 ∧ (x 1).2 ≤ (x 1).1
  clear a l e; grind

end Canon

end DP.Shape

end
end

section -- Shape.Codes
/-! Each canonical shape has one cell, and in a small cell it has one code. -/

set_option autoImplicit false

noncomputable section

namespace DP.Shape
open Circ Strand Finset
open Fock (V)

variable {j cell h q q' : ℤ} {c i n : ℕ} {r d : ℕ → ℤ} {x : ℕ → V} {v : V}

theorem volume_eq : volume r n = ∏ i ∈ range n, r i := by induction n <;> simp [volume, prod_range_succ, *]

theorem digit_mem (hr : 0 < r i) (c : ℤ) : 0 ≤ digit r c i ∧ digit r c i < r i := ⟨Int.emod_nonneg _ hr.ne', Int.emod_lt_of_pos _ hr⟩

theorem exists_code (hr : ∀ i, 0 < r i) (hd : ∀ i < n, 0 ≤ d i ∧ d i < r i) : ∃! c : ℕ, c < volume r n ∧ ∀ i < n, digit r c i = d i := by
  have pos (n : ℕ) : 0 < volume r n := volume_eq ▸ prod_pos fun i _ => hr i
  have e (c : ℤ) (n : ℕ) : rest r c n = c / volume r n := by induction n <;> simp [rest, volume, Int.ediv_ediv_of_nonneg (pos _).le, *]
  suffices ∀ t ≥ 0, ∃! c : ℕ, rest r c n = t ∧ ∀ i < n, digit r c i = d i by simpa [e, Int.ediv_eq_iff_of_pos (pos n)] using this 0 le_rfl
  intro t l
  --> t : ℤ;  l : t ≥ 0
  induction n generalizing t with
  --> hd : ∀ i < 0, 0 ≤ d i ∧ d i < r i  ⊢ ∃! c, rest r (↑c) 0 = t ∧ ∀ i < 0, digit r (↑c) i = d i
  | zero => lift t to ℕ using l; /-> t : ℕ  ⊢ ∃! c, rest r (↑c) 0 = ↑t ∧ ∀ i < 0, digit r (↑c) i = d i -/ simp [rest]
  | succ n ih =>
    --> ih : (∀ i < n, 0 ≤ d i ∧ d i < r i) → ∀ t ≥ 0, ∃! c, rest r (↑c) n = t ∧ ∀ i < n, digit r (↑c) i = d i
    --> hd : ∀ i < n + 1, 0 ≤ d i ∧ d i < r i
    --> ⊢ ∃! c, rest r (↑c) (n + 1) = t ∧ ∀ i < n + 1, digit r (↑c) i = d i
    simp only [Nat.forall_lt_succ_right] at hd ⊢
    --> hd : (∀ m < n, 0 ≤ d m ∧ d m < r m) ∧ 0 ≤ d n ∧ d n < r n
    --> ⊢ ∃! c, rest r (↑c) (n + 1) = t ∧ (∀ m < n, digit r (↑c) m = d m) ∧ digit r (↑c) n = d n
    refine (existsUnique_congr fun c => ?_).1 (ih hd.1 _ (add_nonneg hd.2.1 (mul_nonneg (hr n).le l)))
    --> c : ℕ  ⊢ (rest r (↑c) n = d n + r n * t ∧ ∀ i < n, digit r (↑c) i = d i) ↔ …
    rw [eq_comm, ← (Int.ediv_emod_unique (hr n)).trans (and_iff_left hd.2), and_right_comm, and_assoc]; /-> ⊢ rest r (↑c) n / r n = t ∧ (∀ i < n, digit r (↑c) i = d i) ∧ rest r (↑c) n % r n = d n ↔ … -/ rfl

theorem exists_between {f : ℤ → ℤ} (hq : 0 ≤ q) (k : ∀ d, 0 ≤ d ∧ d < q → f d < f (d + 1)) (l : f 0 ≤ h) : ∃ d ≤ q, ∀ e, 0 ≤ e ∧ e ≤ q → (f e ≤ h ↔ e ≤ d) := by
  induction q, hq using Int.leInduction with
  --> k : ∀ (d : ℤ), 0 ≤ d ∧ d < 0 → f d < f (d + 1)
  --> ⊢ ∃ d ≤ 0, ∀ (e : ℤ), 0 ≤ e ∧ e ≤ 0 → (f e ≤ h ↔ e ≤ d)
  | base => exact ⟨0, by grind⟩
  | succ q hq ih =>
    --> ih : (∀ (d : ℤ), 0 ≤ d ∧ d < q → f d < f (d + 1)) → ∃ d ≤ q, ∀ (e : ℤ), 0 ≤ e ∧ e ≤ q → (f e ≤ h ↔ e ≤ d)
    --> k : ∀ (d : ℤ), 0 ≤ d ∧ d < q + 1 → f d < f (d + 1)
    --> ⊢ ∃ d ≤ q + 1, ∀ (e : ℤ), 0 ≤ e ∧ e ≤ q + 1 → (f e ≤ h ↔ e ≤ d)
    have ⟨d, _, e⟩ := ih fun d _ => k d (by omega)
    --> d : ℤ;  left✝ : d ≤ q;  e : ∀ (e : ℤ), 0 ≤ e ∧ e ≤ q → (f e ≤ h ↔ e ≤ d)
    have := k q (by omega); have := e q (by omega)
    --> this✝ : f q < f (q + 1);  this : f q ≤ h ↔ q ≤ d
    clear ih k
    exact ⟨if f (q + 1) ≤ h then q + 1 else d, by grind⟩

variable [Ext]

theorem nShells_pos (i : ℕ) : 0 < nShells j i := by unfold nShells; /-> ⊢ 0 < shellData (firstShell j ↑i + 511) 0 % 2 ^ 9 + 1 -/ omega

theorem radius_mem (h : ℤ) : 0 < radius h ∧ radius h ≤ 2 ^ 16 := by unfold radius; /-> ⊢ 0 < shellData h 1 % 2 ^ 16 + 1 ∧ shellData h 1 % 2 ^ 16 + 1 ≤ 2 ^ 16 -/ omega

theorem radix_mem (j cell : ℤ) (i : ℕ) : 0 < radix j cell i ∧ (i < 8 → radix j cell i ≤ 2 ^ 70) := by
  have ⟨a, b⟩ := radius_mem (shellOf j cell i)
  --> a : 0 < radius (shellOf j cell i);  b : radius (shellOf j cell i) ≤ 2 ^ 16
  unfold radix nOffsets; split_ifs
  --> h✝¹ : i < 4;  h✝ : nNear (shellOf j cell i) = 0
  --> ⊢ 0 < (2 * radius (shellOf j cell i)) ^ 2 ∧ (i < 8 → (2 * radius (shellOf j cell i)) ^ 2 ≤ 2 ^ 70)
  exacts [⟨by positivity, by grw [b]; simp⟩, by unfold nNear at *; omega, by unfold nParents; /-> h✝ : ¬i < 4  ⊢ (0 < if i - 4 < 2 then 1 else if j ≤ ↑(i - 4) + 1 then 1 else ↑(i - 4) + 1) ∧ (i < 8 → (if i - 4 < 2 then 1 else if j ≤ ↑(i - 4) + 1 then 1 else ↑(i - 4) + 1) ≤ 2 ^ 70) -/ omega]

theorem offset_square (e : nNear h = 0) (hq : 0 ≤ q ∧ q < nOffsets h) : offset h q = (q % (2 * radius h) - radius h, q / (2 * radius h) - radius h) := by
  have := radius_mem h
  --> this : 0 < radius h ∧ radius h ≤ 2 ^ 16
  have p : 0 < 2 * radius h := by omega
  rw [nOffsets, if_pos e, sq] at hq
  --> hq : 0 ≤ q ∧ q < 2 * radius h * (2 * radius h)
  have := q.emod_nonneg p.ne'; have := q.emod_lt_of_pos p; have := Int.ediv_nonneg hq.1 p.le; have := Int.ediv_lt_of_lt_mul p hq.2
  --> this✝² : 0 ≤ q % (2 * radius h);  this✝¹ : q % (2 * radius h) < 2 * radius h
  --> this✝ : 0 ≤ q / (2 * radius h);  this : q / (2 * radius h) < 2 * radius h
  have key {a b w : ℤ} (_ : w = a + 2 ^ 17 + 2 ^ 18 * (b + 2 ^ 17) ∧ -2 ^ 17 ≤ a ∧ a < 2 ^ 17 ∧ -2 ^ 17 ≤ b ∧ b < 2 ^ 17) :
      (bits w 0 18 - 2 ^ 17, bits w 18 18 - 2 ^ 17) = (a, b) := by unfold bits; /-> ⊢ (w / 2 ^ 0 % 2 ^ 18 - 2 ^ 17, w / 2 ^ 18 % 2 ^ 18 - 2 ^ 17) = (a, b) -/ congr 1 <;> omega
  exact key (by rw [offsetWord, if_pos e, Int.emod_eq_of_lt (b := 2 ^ 17)] <;> omega)

namespace ShellOk
variable (ok : ShellOk j i h)
include ok

theorem offset_inj (hq : 0 ≤ q ∧ q < nOffsets h) (hq' : 0 ≤ q' ∧ q' < nOffsets h) (k : offset h q = offset h q') : q = q' := by
  by_cases e : nNear h = 0
  --> e : nNear h = 0
  · simp [offset_square e hq, offset_square e hq'] at k
    --> k : q % (2 * radius h) = q' % (2 * radius h) ∧ q / (2 * radius h) = q' / (2 * radius h)
    exact Int.ext_ediv_emod k.2 k.1
  --> e : ¬nNear h = 0
  · have := (when_iff.1 ok.2.2 e).1
    --> this : All (nNear h) fun q => rank (↑i) h (offset h q) = q
    rw [nOffsets, if_neg e] at hq hq'
    --> hq : 0 ≤ q ∧ q < nNear h;  hq' : 0 ≤ q' ∧ q' < nNear h
    rw [← this.at q hq, k, this.at q' hq']

theorem exists_offset (a : Allowed i h v) (l : sup v < radius h) : ∃ q, (0 ≤ q ∧ q < nOffsets h) ∧ offset h q = v := by
  obtain ⟨s, t⟩ : (0 ≤ v.1 + radius h ∧ v.1 + radius h < 2 * radius h) ∧ 0 ≤ v.2 + radius h ∧ v.2 + radius h < 2 * radius h := by
    clear ok a; rw [sup_eq] at l; /-> l : ↑(max v.1.natAbs v.2.natAbs) < radius h -/ omega
  by_cases e : nNear h = 0
  --> e : nNear h = 0
  · have ⟨a, b⟩ := (Int.ediv_emod_unique (q := v.2 + radius h) (s.1.trans_lt s.2)).2 ⟨rfl, s⟩
    --> a : (v.1 + radius h + 2 * radius h * (v.2 + radius h)) / (2 * radius h) = v.2 + radius h
    --> b : (v.1 + radius h + 2 * radius h * (v.2 + radius h)) % (2 * radius h) = v.1 + radius h
    refine ⟨_, (and_iff_left_of_imp fun k => by rw [offset_square e k, a, b]; simp).2 (?_ : 0 ≤ v.1 + radius h + 2 * radius h * (v.2 + radius h) ∧ _)⟩
    --> ⊢ 0 ≤ v.1 + radius h + 2 * radius h * (v.2 + radius h) ∧ v.1 + radius h + 2 * radius h * (v.2 + radius h) < nOffsets h
    rw [nOffsets, if_pos e]; /-> ⊢ … ∧ … < (2 * radius h) ^ 2 -/ constructor <;> nlinarith only [s, t]
  --> e : ¬nNear h = 0
  · have := when_iff.1 (((when_iff.1 ok.2.2 e).2.at _ s).at _ t)
    simp only [add_sub_cancel_right] at this
    --> this : Allowed (↑i) h (v.1, v.2) → rank (↑i) h (v.1, v.2) < nNear h ∧ (offset h (rank (↑i) h (v.1, v.2))).1 = v.1 ∧ (offset h (rank (↑i) h (v.1, v.2))).2 = v.2
    exact ⟨rank i h v, ⟨by unfold rank; omega, by simpa [nOffsets, e] using (this a).1⟩, Prod.ext_iff.2 (this a).2⟩

theorem pos (k : InShell h q) : (0 < q ↔ i + 1 < j) ∧ (i + 1 < j → 0 < low h) := by replace ok := ok.1; /-> ok : low h < low (h + 1) ∧ (↑i + 1 < j ∧ 1 ≤ low h ∨ j ≤ ↑i + 1 ∧ low (h + 1) ≤ 1) -/ omega

theorem finite (l : ¬(40000 ≤ radius h ∧ nNear h = 0)) (k : InShell h (sqd v 0)) : sup v < radius h := by
  replace ok := ok.2.1.resolve_right l
  --> ok : low (h + 1) ≤ min (radius h ^ 2) (2 ^ 28)
  exact lt_of_pow_lt_pow_left₀ 2 (radius_mem h).1.le ((sup_sq v).1.trans_lt (by omega))

end ShellOk

theorem volume_le : volume (radix j cell) 8 ≤ ex (logSize j cell) := by
  rw [volume_eq, logSize, ex_sum, Int.cast_prod]
  --> ⊢ ∏ i ∈ range 8, ↑(radix j cell i) ≤ ∏ i ∈ range 8, ex (lg (radix j cell i))
  exact prod_le_prod (fun _ _ => Int.cast_nonneg (radix_mem ..).1.le) fun _ m => le_lg ((radix_mem ..).2 (mem_range.1 m))

theorem Small.nCodes (s : Small j cell) : nCodes j cell = volume (radix j cell) 8 := min_eq_left <| by
  --> ⊢ volume (radix j cell) 8 ≤ 2 ^ 61
  rify; grw [volume_le, s.2]; /-> ⊢ ex (61 * 256) ≤ 2 ^ 61 -/ norm_num [ex]

def InCell (j cell : ℤ) (x : ℕ → V) : Prop := ∀ i < 4, InShell (shellOf j cell i) (link x i)

def shapes (j cell : ℤ) : Set (ℕ → V) := {x | Canon j x ∧ InCell j cell x}

theorem allowed (m : x ∈ shapes j cell) (l : i < 4) : Allowed i (shellOf j cell i) (step x i) :=
  ⟨sqd_step l ▸ m.2 i l, by cases i; /-> l : 0 < 4  ⊢ ↑0 ≠ 0 ∨ 0 ≤ (step x 0).2 ∧ (step x 0).2 ≤ (step x 0).1 -/ exacts [.inr m.1.octant, .inl (by omega)]⟩

theorem live (m : x ∈ shapes j cell) : Live j cell := sum_eq_zero fun i l => fault_eq.2 <| by
  --> ⊢ j ≤ ↑i + 1 ∨ low (shellOf j cell 0) < low (shellOf j cell i + 1)
  have := m.2 i (mem_range.1 l); have := m.2 0 (by simp); have := m.1.first (i := i); /-> this✝¹ : InShell (shellOf j cell i) (link x i);  this✝ : InShell (shellOf j cell 0) (link x 0);  this : ↑i + 1 < j → link x 0 ≤ link x i -/ omega

abbrev Passes (j cell c : ℤ) : Prop := c < nCodes j cell ∧ ∀ i < 4, Linked j (decode j cell c) i (shellOf j cell i) (parentOf j cell c i)

instance : Decidable (Passes j cell q) := Classical.dec _

theorem withCode_eq (k : (ℕ → V) → ℤ) : withCode j cell q k = if Passes j cell q then k (decode j cell q) else 0 := by
  have {P : ℕ → Prop} {_ : DecidablePred P} (v : ℤ) (l : List ℕ) : l.foldr (fun i r => if P i then r else 0) v = if ∀ i ∈ l, P i then v else 0 := by
    induction l <;> simp [ite_and, *]
  rw [withCode, this, ← ite_not, ← @ite_and _ _ _ _ _ _ (_)]
  --> ⊢ (if ¬nCodes j cell ≤ q ∧ ∀ i ∈ List.range 4, Linked j (decode j cell q) i (shellOf j cell i) (parentOf j cell q i) then k (decode j cell q) else 0) = …
  congr 1; /-> ⊢ (¬nCodes j cell ≤ q ∧ …) = Passes j cell q -/ simp only [not_le, List.mem_range]

theorem parentOf_mem (j cell c : ℤ) (i : ℕ) : 0 ≤ parentOf j cell c i ∧ parentOf j cell c i ≤ i ∧ (j ≤ i + 1 → parentOf j cell c i = 0) := by
  have : 0 ≤ parentOf j cell c i ∧ parentOf j cell c i < nParents j i := digit_mem (radix_mem j cell (i + 4)).1 c
  unfold nParents at this; /-> this : 0 ≤ parentOf j cell c i ∧ parentOf j cell c i < if i < 2 then 1 else if j ≤ ↑i + 1 then 1 else ↑i + 1 -/ omega

theorem grown (j cell c : ℤ) : Grown (decode j cell c) (parentOf j cell c) fun i => offset (shellOf j cell i) (digit (radix j cell) c i) :=
  .points fun _ => (parentOf_mem ..).imp_right And.left

theorem Passes.step (p : Passes j cell q) (l : i < 4) : step (decode j cell q) i = offset (shellOf j cell i) (digit (radix j cell) q i) := by
  rw [Shape.step, (p.2 i l).1, ((grown ..).2 i l).2, add_sub_cancel_left]

theorem Passes.inCell (p : Passes j cell q) : InCell j cell (decode j cell q) := (p.2 · · |>.2.1)

structure Shells (j : ℤ) : Prop where
  card : 2 ≤ j ∧ j ≤ 5
  out : All 4 (ShellsOk j)

namespace Shells
variable (ok : Shells j)
include ok

theorem shell (cell : ℤ) (l : i < 4) : ShellOk j i (shellOf j cell i) := (ok.2.at i).2.at _ (digit_mem (r := (nShells j ·)) (nShells_pos i) _)

theorem exists_cell (s : Std j x) : ∃! cell : ℕ, cell < volume (nShells j ·) 4 ∧ InCell j cell x := by
  have (i : ℕ) (l : i < 4) : ∃ d, (0 ≤ d ∧ d < nShells j i) ∧ ∀ e, 0 ≤ e ∧ e < nShells j i → (InShell (firstShell j i + e) (link x i) ↔ e = d) := by
    have ⟨a, b⟩ := ok.2.at i
    --> a : low (firstShell j ↑i) ≤ ZC.sel (↑i + 1 < j) 1 0 ∧ ZC.sel (↑i + 1 < j) (2 ^ 28) 0 < low (firstShell j ↑i + nShells j ↑i)
    --> b : All (nShells j ↑i) fun d => ShellOk j (↑i) (firstShell j ↑i + d)
    have p := nShells_pos (j := j) i
    --> p : 0 < nShells j ↑i
    replace a : low (firstShell j i + 0) ≤ min (link x i) (2 ^ 28) ∧ ¬low (firstShell j i + nShells j i) ≤ min (link x i) (2 ^ 28) := by
      have := s.link_pos l; have := link_nonneg x l; unfold ZC.sel at a; rw [add_zero]; /-> a : (low (firstShell j ↑i) ≤ if ↑i + 1 < j then 1 else 0) ∧ (if ↑i + 1 < j then 2 ^ 28 else 0) < …;  this✝ : 0 < link x i ↔ ↑i + 1 < j;  this : 0 ≤ link x i  ⊢ low (firstShell j ↑i) ≤ min (link x i) (2 ^ 28) ∧ … -/ omega
    have ⟨d, _, e⟩ := exists_between (f := (low <| firstShell j i + ·)) p.le (fun d m => add_assoc _ d 1 ▸ (b.at d m).1.1) a.1
    --> d : ℤ;  left✝ : d ≤ nShells j ↑i
    --> e : ∀ (e : ℤ), 0 ≤ e ∧ e ≤ nShells j ↑i → (low (firstShell j ↑i + e) ≤ min (link x i) (2 ^ 28) ↔ e ≤ d)
    rw [e _ (by omega), e _ (by omega)] at a
    --> a : 0 ≤ d ∧ ¬nShells j ↑i ≤ d
    exact ⟨d, by omega, fun _ _ => by rw [InShell, ← not_le, add_assoc, e, e] <;> omega⟩
  choose! d m e using this
  --> d : ℕ → ℤ;  m : ∀ i < 4, 0 ≤ d i ∧ d i < nShells j ↑i
  --> e : ∀ i < 4, ∀ (e : ℤ), 0 ≤ e ∧ e < nShells j ↑i → (InShell (firstShell j ↑i + e) (link x i) ↔ e = d i)
  exact (existsUnique_congr fun c => and_congr_right' (forall₂_congr fun i l => e i l _ (digit_mem (r := (nShells j ·)) (nShells_pos i) _))).2
    (exists_code nShells_pos m)

theorem tsum_cells {M : Type} [AddCommMonoid M] [TopologicalSpace M] [ContinuousAdd M] [T2Space M] {U : (ℕ → V) → M} (z : ∀ x, ¬Canon j x → U x = 0)
    (s : ∀ S, Summable (Set.indicator S U)) : ∑' x, U x = ∑ cell ∈ range (volume (nShells j ·) 4).toNat, ∑' x : shapes j cell, U x := by
  simp only [_root_.tsum_subtype]
  --> ⊢ ∑' (x : ℕ → V), U x = ∑ x ∈ …, ∑' (x_1 : ℕ → V), (shapes j ↑x).indicator U x_1
  rw [← Summable.tsum_finsetSum fun _ _ => s _]
  --> ⊢ ∑' (x : ℕ → V), U x = ∑' (b : ℕ → V), ∑ i ∈ …, (shapes j ↑i).indicator U b
  refine tsum_congr fun x => ?_
  --> x : ℕ → V  ⊢ U x = ∑ i ∈ range (volume (fun x => nShells j ↑x) 4).toNat, (shapes j ↑i).indicator U x
  by_cases k : Canon j x
  --> k : Canon j x
  · have ⟨c, ⟨l, m⟩, u⟩ := ok.exists_cell k.1
    --> c : ℕ;  l : ↑c < volume (fun x => nShells j ↑x) 4;  m : InCell j (↑c) x
    --> u : ∀ (y : ℕ), (fun cell => ↑cell < volume (fun x => nShells j ↑x) 4 ∧ InCell j (↑cell) x) y → y = c
    rw [sum_eq_single_of_mem c (by simpa) fun b l n => Set.indicator_of_notMem (fun m => n (u b ⟨by simpa using l, m.2⟩)) _]
    --> ⊢ U x = (shapes j ↑c).indicator U x
    exact (if_pos ⟨k, m⟩).symm
  --> k : ¬Canon j x
  · simp [Set.indicator, z x k]

variable (s : Small j cell)
include s

theorem sup_step (m : InCell j cell x) (l : i < 4) : sup (step x i) < radius (shellOf j cell i) :=
  (ok.shell cell l).finite (by have := single_le_sum (fun i _ => (radius_mem (shellOf j cell i)).1.le) (mem_range.2 l); omega) (sqd_step l ▸ m i l)

omit s in
theorem std (p : Passes j cell q) : Std j (decode j cell q) := by
  have e (i : ℕ) (l : i < 4) := ((ok.shell cell l).pos (p.inCell i l)).1
  --> e : ∀ i < 4, 0 < link (decode j cell q) i ↔ ↑i + 1 < j
  have z := (grown j cell q).1
  --> z : ∀ (a : ℕ), a = 0 ∨ 4 < a → decode j cell q a = 0
  have := ok.1
  --> this : 2 ≤ j ∧ j ≤ 5
  replace p := fun i l => (p.2 i l).1 ▸ (parentOf_mem j cell q i).2.2
  --> p : ∀ i < 4, j ≤ ↑i + 1 → parent (decode j cell q) i = 0
  generalize decode j cell q = x at e z p
  --> x : ℕ → V;  e : ∀ i < 4, 0 < link x i ↔ ↑i + 1 < j;  z : ∀ (a : ℕ), a = 0 ∨ 4 < a → x a = 0
  --> p : ∀ i < 4, j ≤ ↑i + 1 → parent x i = 0  ⊢ Std j x
  refine ⟨this, fun a k => (em _).elim (z a) fun _ => ?_, fun a b k => (sqd_pos ..).1 ?_⟩
  --> a : ℕ;  k : a = 0 ∨ j ≤ ↑a;  x✝ : ¬(a = 0 ∨ 4 < a)  ⊢ x a = 0
  · obtain ⟨i, l, rfl⟩ : ∃ i < 4, a = i + 1 := ⟨a - 1, by omega⟩
    --> ⊢ x (i + 1) = 0
    have ⟨a, _⟩ := link_eq x l
    --> h✝ : a ≤ i ∧ parent x i = ↑a ∧ link x i = sqd (x a) (x (i + 1))
    obtain rfl : a = 0 := by have := p i l; /-> this : j ≤ ↑i + 1 → parent x i = 0 -/ omega
    exact z 0 (.inl rfl) ▸ by_contra fun n => by have := (sqd_pos ..).2 (Ne.symm n); have := e i l; /-> n : ¬x (i + 1) = x 0;  this✝ : 0 < sqd (x 0) (x (i + 1));  this : 0 < link x i ↔ ↑i + 1 < j  ⊢ False -/ omega
  --> a b : ℕ;  k : a < b ∧ ↑b < j  ⊢ 0 < sqd (x a) (x b)
  · obtain ⟨i, l, rfl⟩ : ∃ i < 4, b = i + 1 := ⟨b - 1, by omega⟩
    --> ⊢ 0 < sqd (x a) (x (i + 1))
    exact ((e i l).2 k.2).trans_le (link_le x a)

theorem fixed (m : x ∈ shapes j cell) : Fixed j (five x) := by
  refine ⟨ok.1, m.1.padded.1, m.1.padded.2, fun a => max_lt_iff.1 ?_⟩
  --> a : Fin 5  ⊢ max |(five x a).1| |(five x a).2| < 2 ^ 15
  suffices ∀ n : ℕ, n ≤ 4 → ∀ a ≤ n, sup (x a) + n ≤ ∑ i ∈ range n, radius (shellOf j cell i) from
    show sup (x a) < _ by have := this 4 le_rfl a a.is_le; /-> this : Strand.sup (x ↑a) + ↑4 ≤ ∑ i ∈ range 4, radius (shellOf j cell i) -/ omega
  --> ⊢ ∀ n ≤ 4, ∀ a ≤ n, Strand.sup (x a) + ↑n ≤ ∑ i ∈ range n, radius (shellOf j cell i)
  intro n l a k
  --> n : ℕ;  l : n ≤ 4;  a : ℕ;  k : a ≤ n
  induction n generalizing a with
  --> l : 0 ≤ 4;  k : a ≤ 0  ⊢ Strand.sup (x a) + ↑0 ≤ ∑ i ∈ range 0, radius (shellOf j cell i)
  | zero => simp [m.1.zero a (by omega), sup_eq]
  | succ n ih =>
    --> ih : n ≤ 4 → ∀ a ≤ n, Strand.sup (x a) + ↑n ≤ ∑ i ∈ range n, radius (shellOf j cell i);  l : n + 1 ≤ 4
    --> k : a ≤ n + 1  ⊢ Strand.sup (x a) + ↑(n + 1) ≤ ∑ i ∈ range (n + 1), radius (shellOf j cell i)
    have u := ok.sup_step s m.2 l
    --> u : Strand.sup (step x n) < radius (shellOf j cell n)
    rw [sum_range_succ]
    --> ⊢ Strand.sup (x a) + ↑(n + 1) ≤ ∑ x ∈ range n, radius (shellOf j cell x) + radius (shellOf j cell n)
    obtain k | rfl := Nat.le_add_one_iff.1 k
    --> k : a ≤ n
    · have := ih (by omega) a k; have := sup_nonneg (step x n); /-> this✝ : Strand.sup (x a) + ↑n ≤ ∑ i ∈ range n, radius (shellOf j cell i);  this : 0 ≤ Strand.sup (step x n) -/ omega
    --> a : Fin 5;  k : n + 1 ≤ n + 1
    --> ⊢ Strand.sup (x (n + 1)) + ↑(n + 1) ≤ ∑ x ∈ range n, radius (shellOf j cell x) + radius (shellOf j cell n)
    have := ih (by omega) _ (m.1.grown.2 n l).1
    --> this : Strand.sup (x (parent x n).toNat) + ↑n ≤ ∑ i ∈ range n, radius (shellOf j cell i)
    have : _ ≤ sup (step x n) + _ := sup_le_add ..
    --> this : Strand.sup (x (n + 1)) ≤ Strand.sup (step x n) + Strand.sup (x (parent x n).toNat)
    omega

theorem decode_inj (p : Passes j cell c) (q : Passes j cell n) (e : decode j cell c = decode j cell n) : c = n := by
  have pos (i : ℕ) := (radix_mem j cell i).1
  --> pos : ∀ (i : ℕ), 0 < radix j cell i
  refine (exists_code pos fun i _ => digit_mem (pos i) n).unique ⟨s.nCodes ▸ p.1, fun i _ => ?_⟩ ⟨s.nCodes ▸ q.1, fun _ _ => rfl⟩
  --> i : ℕ;  x✝ : i < 8  ⊢ digit (radix j cell) (↑c) i = digit (radix j cell) (↑n) i
  by_cases l : i < 4
  --> l : i < 4
  · have := digit_mem (pos i)
    --> this : ∀ (c : ℤ), 0 ≤ digit (radix j cell) c i ∧ digit (radix j cell) c i < radix j cell i
    rw [radix, if_pos l] at this
    --> this : ∀ (c : ℤ), 0 ≤ digit (radix j cell) c i ∧ digit (radix j cell) c i < nOffsets (shellOf j cell i)
    exact (ok.shell cell l).offset_inj (this c) (this n) (by rw [← p.step l, e, q.step l])
  --> l : ¬i < 4
  · obtain ⟨i, k, rfl⟩ : ∃ k < 4, i = k + 4 := ⟨i - 4, by omega⟩
    --> ⊢ digit (radix j cell) (↑c) (i + 4) = digit (radix j cell) (↑n) (i + 4)
    exact (p.2 i k).1.symm.trans (e ▸ (q.2 i k).1)

theorem exists_decode (m : x ∈ shapes j cell) : ∃ c : ℕ, Passes j cell c ∧ decode j cell c = x := by
  choose! q a b using fun i l => (ok.shell cell l).exists_offset (allowed m l) (ok.sup_step (i := i) s m.2 l)
  --> q : ℕ → ℤ;  a : ∀ i < 4, 0 ≤ q i ∧ q i < nOffsets (shellOf j cell i)
  --> b : ∀ i < 4, offset (shellOf j cell i) (q i) = step x i
  have ⟨c, ⟨l, d⟩, _⟩ := exists_code (n := 8) (d := fun i => if i < 4 then q i else parent x (i - 4)) (radix_mem j cell · |>.1) fun i _ => by
    --> i : ℕ;  x✝ : i < 8
    --> ⊢ (0 ≤ if i < 4 then q i else parent x (i - 4)) ∧ (if i < 4 then q i else parent x (i - 4)) < radix j cell i
    unfold radix; split; /-> h✝ : i < 4  ⊢ 0 ≤ q i ∧ q i < nOffsets (shellOf j cell i) -/ exacts [a i ‹_›, m.1.parent_mem (by omega)]
  --> c : ℕ;  l : ↑c < volume (radix j cell) 8
  --> d : ∀ i < 8, digit (radix j cell) (↑c) i = if i < 4 then q i else parent x (i - 4)
  --> right✝ : ∀ (y : ℕ), (fun c => ↑c < volume (radix j cell) 8 ∧ ∀ i < 8, digit (radix j cell) (↑c) i = if i < 4 then q i else parent x (i - 4)) y → y = c
  have p (i : ℕ) (l : i < 4) : parentOf j cell c i = parent x i := d (i + 4) (by omega)
  have e := (grown j cell c).unique m.1.grown fun i l => ⟨by simp [d i (by omega), l, b], p i l⟩
  --> e : decode j cell ↑c = x
  refine ⟨c, ⟨s.nCodes ▸ l, fun i l => e ▸ ⟨(p i l).symm, m.2 i l, (le_or_gt ..).imp_right fun _ => ?_⟩⟩, e⟩
  --> i : ℕ;  l : i < 4;  x✝ : ↑i + 1 < j
  --> ⊢ best max (fun k => link x k - reach x (i + 1) k / 4) (i - 1) ≤ 0
  have ⟨k, _, e⟩ := best_mem max_choice (fun k => link x k - reach x (i + 1) k / 4) (i - 1)
  --> k : ℕ;  left✝ : k ≤ i - 1
  --> e : best max (fun k => link x k - reach x (i + 1) k / 4) (i - 1) = link x k - reach x (i + 1) k / 4
  have ⟨a, _⟩ := reach_eq x (i + 1) k
  --> a : ℕ;  h✝ : a ≤ k ∧ reach x (i + 1) k = 4 * sqd (x a) (x (i + 1)) + ↑a
  have := m.1.greedy (a := a) (i := k) (b := i + 1) (by omega)
  --> this : link x k ≤ sqd (x a) (x (i + 1))
  omega

theorem tsum_codes {U : (ℕ → V) → ℝ} (z : ∀ x, ¬Canon j x → U x = 0) :
    ∑' x : shapes j cell, U x = ∑' c : ℕ, if Passes j cell c then U (decode j cell c) else 0 := by
  have z {x} := not_imp_comm.1 (z x)
  --> z : ∀ {x : ℕ → V}, ¬U x = 0 → Canon j x
  have p {c : ℕ} := (@ite_ne_right_iff _ (Passes j cell c) _ (U (decode j cell c)) 0).1
  --> p : ∀ {c : ℕ}, (if Passes j cell ↑c then U (decode j cell ↑c) else 0) ≠ 0 → Passes j cell ↑c ∧ U (decode j cell ↑c) ≠ 0
  refine tsum_eq_tsum_of_ne_zero_bij (fun c => ⟨_, z (p c.2).2, (p c.2).1.inCell⟩)
    (fun c n e => Subtype.ext (ok.decode_inj s (p c.2).1 (p n.2).1 (congrArg Subtype.val e))) (fun x n => ?_) fun c => (if_pos (p c.2).1).symm
  --> x : ↑(shapes j cell);  n : x ∈ Function.support fun x => U ↑x
  --> ⊢ x ∈ Set.range fun c => ⟨decode j cell ↑↑c, ⋯⟩
  have ⟨c, p, e⟩ := ok.exists_decode s x.2
  --> c : ℕ;  p : Passes j cell ↑c;  e : decode j cell ↑c = ↑x
  exact ⟨⟨c, ite_ne_right_iff.2 ⟨p, e ▸ n⟩⟩, Subtype.ext e⟩

end Shells

end DP.Shape

end
end

section -- Shape.Debt
/-! Bounds on whole cells. -/

set_option autoImplicit false

noncomputable section

namespace DP.Shape
open Circ Strand Finset
open Fock (V)

variable {j cell h n scale : ℤ} {i : ℕ} {x : ℕ → V}

def excess (n : ℤ) : ℕ := Nat.log 2 (n / 2 ^ 28).toNat

theorem excess_le (n : ℤ) : excess n = 0 ∨ 2 ^ excess n * 2 ^ 28 ≤ n := by
  refine (eq_or_ne (n / 2 ^ 28).toNat 0).imp (congrArg (Nat.log 2)) fun h => ?_
  --> h : (n / 2 ^ 28).toNat ≠ 0  ⊢ 2 ^ excess n * 2 ^ 28 ≤ n
  have : 2 ^ excess n ≤ _ := Nat.pow_log_le_self 2 h
  --> this : 2 ^ excess n ≤ (n / 2 ^ 28).toNat
  zify at this; /-> this : 2 ^ excess n ≤ ↑(n / 2 ^ 28).toNat -/ omega

theorem excess_decay (h : 0 < n) : ex (-512 * excess n) ≤ 2 ^ 58 * (1 / n) ^ 2 := by
  have : _ < 2 ^ excess n * 2 := Nat.lt_pow_succ_log_self one_lt_two (n / 2 ^ 28).toNat
  --> this : (n / 2 ^ 28).toNat < 2 ^ excess n * 2
  grw [Int.cast_mono (R := ℝ) (show n ≤ 2 ^ excess n * 2 ^ 29 by zify at this; omega), show (-512 : ℤ) * excess n = -(256 * (excess n * 2 : ℕ)) by omega, ex_neg, ex_bits]
  --> ⊢ (2 ^ (excess n * 2))⁻¹ ≤ 2 ^ 58 * (1 / ↑(2 ^ excess n * 2 ^ 29)) ^ 2
  apply le_of_eq; push_cast; /-> ⊢ (2 ^ (excess n * 2))⁻¹ = 2 ^ 58 * (1 / (2 ^ excess n * 536870912)) ^ 2 -/ field

theorem level_mem : 0 ≤ level n ∧ level n < 8497 := by unfold level clamp; /-> ⊢ 0 ≤ 8256 + max 0 (min 240 (-invLog n / 32)) ∧ 8256 + max 0 (min 240 (-invLog n / 32)) < 8497 -/ omega

theorem Std.sub_ne (s : Std j x) {a b : Fin 5} (l : a < b) (k : b.1 < j) : five x a - five x b ≠ 0 := sub_ne_zero.2 (s.ne _ _ ⟨l, k⟩)

theorem Std.sees (s : Std j x) : Sees j (exactEnv j scale x) 0 (five x) :=
  .of (by simp) (by simp) (fun _ _ => rowOf_mem _) fun _ _ l k => by convert RowOk.exact (s.sub_ne l k); /-> ⊢ (Ico ↑x✝¹ ↑x✝).sup 0 = 0 -/ exact sup_bot _

variable [Ext]

theorem Std.sees_worst (s : Std (secJ n) x) : Sees (secJ n) (worst n) 0 (five x) :=
  .of (by simp) (by simp) (by simp) fun _ _ l k => ⟨s.sub_ne l k, .inr ⟨1, one_pos, by decide +kernel, (sqd_pos ..).2 (s.sub_ne l k), .inl (sup_bot _)⟩⟩

theorem Shells.sees (ok : Shells j) (m : x ∈ shapes j cell) : Sees j (cellEnv j scale cell) (excess <| link x ·) (five x) := by
  have := ok.1
  --> this : 2 ≤ j ∧ j ≤ 5
  refine .of (fun i l => ?_) (fun i l => Nat.log_mono_right (by have := m.1.first l; /-> i : ℕ;  l : ↑i + 1 < j;  this : link x 0 ≤ link x i  ⊢ (link x 0 / 2 ^ 28).toNat ≤ (link x i / 2 ^ 28).toNat -/ omega))
    (fun a b => by rw [(best_mem max_choice _ _).choose_spec.2]; exact level_mem) fun a b l k => ⟨m.1.sub_ne l k, .inr ?_⟩
  --> i : ℕ;  l : j ≤ ↑i + 1  ⊢ excess (link x i) = 0
  · have := reach_le x (i + 1) i.zero_le
    --> this : reach x (i + 1) i ≤ 4 * sqd (x 0) (x (i + 1)) + ↑0
    rw [m.1.zero 0 (.inl rfl), m.1.zero _ (.inr l), sqd_self] at this
    --> this : reach x (i + 1) i ≤ 4 * 0 + ↑0
    rw [excess, Nat.log_of_lt]; unfold link; /-> ⊢ (reach x (i + 1) i / 4 / 2 ^ 28).toNat < 2 -/ omega
  --> a b : Fin 5;  l : a < b;  k : ↑↑b < j
  --> ⊢ ∃ n > 0, best max (fun i => level (low (shellOf j cell (↑a + i)))) (↑b - ↑a - 1) = level n ∧ n ≤ sqd (five x a - five x b) 0 ∧ (((Ico ↑a ↑b).sup fun x_1 => excess (link x x_1)) = 0 ∨ n ≤ 2 ^ 28 ∧ (2 ^ (Ico ↑a ↑b).sup fun x_1 => excess (link x x_1)) * 2 ^ 28 ≤ sqd (five x a - five x b) 0)
  have le (i : ℕ) (l : a ≤ i ∧ i < b) : link x i ≤ sqd (five x a - five x b) 0 := (m.1.greedy ⟨l.1, l.2, k⟩).trans (sqd_sub _ _).ge
  have ⟨i, _, e⟩ := best_mem max_choice (fun i => level (low (shellOf j cell (a + i)))) (b - a - 1)
  --> i : ℕ;  left✝ : i ≤ ↑b - ↑a - 1
  --> e : best max (fun i => level (low (shellOf j cell (↑a + i)))) (↑b - ↑a - 1) = level (low (shellOf j cell (↑a + i)))
  have ⟨n, r, f⟩ := exists_mem_eq_sup _ (nonempty_Ico.2 (Fin.lt_def.1 l)) (excess <| link x ·)
  --> n : ℕ;  r : n ∈ Ico ↑a ↑b;  f : ((Ico ↑a ↑b).sup fun x_1 => excess (link x x_1)) = excess (link x n)
  have s := m.2 (a + i) (by omega)
  --> s : InShell (shellOf j cell (↑a + i)) (link x (↑a + i))
  have := le (a + i) (by omega)
  --> this : link x (↑a + i) ≤ sqd (five x a - five x b) 0
  exact ⟨_, ((ok.shell cell (by omega)).pos s).2 (by omega), e, by omega, f ▸ (excess_le _).imp_right fun h => ⟨by omega, h.trans (le n (mem_Ico.1 r))⟩⟩

theorem ShellOk.sum_le (ok : ShellOk j i h) {S : Finset V} (a : ∀ v ∈ S, Allowed i h v) : ∑ v ∈ S, ex (-512 * excess (sqd v 0)) ≤ nOffsets h := by
  have card {S : Finset V} (T : Finset V) (l : S ⊆ T) : ∑ v ∈ S, ex (-512 * excess (sqd v 0)) ≤ #T := by
    grw [sum_le_card_nsmul _ _ 1 (by simp), l]; /-> ⊢ #T • 1 ≤ ↑(#T) -/ simp
  by_cases e : 40000 ≤ radius h ∧ nNear h = 0
  --> e : 40000 ≤ radius h ∧ nNear h = 0
  · have near (R : ℤ) := card (S := {v ∈ S | ¬R < sup v}) (Icc (-R) R ×ˢ Icc (-R) R) fun v m => by
      --> R : ℤ;  v : V;  m : v ∈ {v ∈ S | ¬R < Strand.sup v}  ⊢ v ∈ Icc (-R) R ×ˢ Icc (-R) R
      simpa only [mem_product, mem_Icc, Strand.sup, not_lt, max_le_iff, abs_le] using (mem_filter.1 m).2
    --> near : ∀ (R : ℤ), ∑ v ∈ S with ¬R < Strand.sup v, ex (-512 * ↑(excess (sqd v 0))) ≤ ↑(#(Icc (-R) R ×ˢ Icc (-R) R))
    have far (v) (m : v ∈ {v ∈ S | 16384 < sup v}) := excess_decay (lt_of_lt_of_le (by simp) (le_sqd 16384 (mem_filter.1 m).2.le))
    --> far : ∀ v ∈ {v ∈ S | 16384 < Strand.sup v}, ex (-512 * ↑(excess (sqd v 0))) ≤ 2 ^ 58 * (1 / ↑(sqd v 0)) ^ 2
    simp only [card_product, Int.card_Icc] at near
    --> near : ∀ (R : ℤ), … ≤ ↑((R + 1 - -R).toNat * (R + 1 - -R).toNat)
    grw [← sum_filter_not_add_sum_filter S (16384 < sup ·), near, sum_le_sum far, ← mul_sum,
      tail_le 16384 (by simp) (by simp), nOffsets, if_pos e.2, ← e.1]
    --> ⊢ ↑((16384 + 1 - -16384).toNat * (16384 + 1 - -16384).toNat) + 2 ^ 58 * (4 / (↑16384 * (↑16384 + 1))) ≤ ↑((2 * 40000) ^ 2)
    norm_num [Int.toNat]
  --> e : ¬(40000 ≤ radius h ∧ nNear h = 0)
  · grw [card ((Ico 0 (nOffsets h)).image (offset h)) fun v m => by simpa using ok.exists_offset (a v m) (ok.finite e (a v m).1), card_image_le]
    --> ⊢ ↑(#(Ico 0 (nOffsets h))) ≤ ↑(nOffsets h)
    norm_cast; /-> ⊢ ↑(#(Ico 0 (nOffsets h))) ≤ nOffsets h -/ simp [nOffsets, nNear, ite_nonneg, sq_nonneg, Int.emod_nonneg]

theorem Shells.sum_le (ok : Shells j) (S : Finset (shapes j cell)) (l : ℤ) :
    ∑ x ∈ S, ex (l - 512 * ∑ i ∈ range 4, excess (link x i)) ≤ ex (l + logSize j cell) := by
  let f (x : shapes j cell) (i : Fin 4) := (step x i, parent x i)
  let g (p : V × ℤ) := ex (-512 * excess (sqd p.1 0))
  trans ex l * ∑ p ∈ S.image f, ∏ i, g (p i)
  --> ⊢ ∑ x ∈ S, ex (l - 512 * ↑(∑ i ∈ range 4, excess (link (↑x) i))) ≤ ex l * ∑ p ∈ image f S, ∏ i, g (p i)
  · rw [sum_image fun x _ y _ e => Subtype.ext (x.2.1.grown.unique y.2.1.grown fun i l => Prod.ext_iff.1 (congrFun e ⟨i, l⟩))]
    --> ⊢ ∑ x ∈ S, ex (l - 512 * ↑(∑ i ∈ range 4, excess (link (↑x) i))) ≤ ex l * ∑ x ∈ S, ∏ i, g (f x i)
    simp [f, g, sqd_step, ← ex_sum, mul_sum, ← ex_add, sum_range, sub_eq_add_neg]
  --> ⊢ ex l * ∑ p ∈ image f S, ∏ i, g (p i) ≤ ex (l + logSize j cell)
  grw [ex_add, ← volume_le, sum_le_sum_of_subset_of_nonneg (t := Fintype.piFinset fun i : Fin 4 => S.image (step ·.1 i) ×ˢ Ico 0 (nParents j i))
    (image_subset_iff.2 fun x m => Fintype.mem_piFinset.2 fun i => mk_mem_product (mem_image_of_mem _ m) (mem_Ico.2 (x.2.1.parent_mem i.2)))
    (by simp [g, prod_nonneg]), ← prod_univ_sum _ fun _ => g, volume_eq, prod_range_add _ 4 4, ← prod_mul_distrib, prod_range, Int.cast_prod]
  --> ⊢ ex l * ∏ i, ∑ j ∈ image (fun x => step ↑x ↑i) S ×ˢ Ico 0 (nParents j ↑i), g j ≤ ex l * ∏ i, ↑(radix j cell ↑i * radix j cell (4 + ↑i))
  gcongr with i
  --> i : Fin 4;  a✝ : i ∈ univ
  --> ⊢ ∑ j ∈ image (fun x => step ↑x ↑i) S ×ˢ Ico 0 (nParents j ↑i), g j ≤ ↑(radix j cell ↑i * radix j cell (4 + ↑i))
  have : 0 ≤ nParents j i := by unfold nParents; /-> ⊢ 0 ≤ if ↑i < 2 then 1 else if j ≤ ↑↑i + 1 then 1 else ↑↑i + 1 -/ omega
  grw [radix, if_pos i.2, radix, if_neg (by omega), Nat.add_sub_cancel_left, Int.cast_mul,
    ← (ok.shell cell i.2).sum_le (S := S.image (step ·.1 i)) (forall_mem_image.2 fun x _ => allowed x.2 i.2)]
  --> ⊢ … ≤ (∑ v ∈ image (fun x => step ↑x ↑i) S, ex (-512 * ↑(excess (sqd v 0)))) * ↑(nParents j ↑i)
  lift nParents j i to ℕ using this with n
  --> n : ℕ  ⊢ ∑ x ∈ image (fun x => step ↑x ↑i) S ×ˢ Ico 0 ↑n, g x ≤ … * ↑↑n
  simp [sum_product_right, g, mul_comm]

end DP.Shape

end
end

section -- Shape.Bets
/-! The probability theory: random requests, and random codes. -/

set_option autoImplicit false

noncomputable section

namespace DP.Shape
open Circ Finset Chance Prob Real

variable {n z : ℤ} {single : Prop} {Y : Draw → ℤ} {v : ℝ}

theorem le_bigSum (f : ℕ → ℤ) : ∑ i ∈ range n.toNat, (f i / 2 ^ 24 : ℝ) ≤ bigSum n f / 2 ^ 24 := by
  rw [← sum_div, ← Int.cast_sum]
  --> ⊢ ↑(∑ x ∈ range n.toNat, f x) / 2 ^ 24 ≤ ↑(bigSum n f) / 2 ^ 24
  gcongr
  --> ⊢ ∑ x ∈ range n.toNat, f x ≤ bigSum n f
  grw [bigSum, ← le_max_right, mul_sum, ← sum_add_distrib]
  --> ⊢ ∑ x ∈ range n.toNat, f x ≤ ∑ x ∈ range n.toNat, (2 ^ 26 * (ZC.memo n.toNat (fun i => f (min i n.toNat)) x / 2 ^ 26) + ZC.memo n.toNat (fun i => f (min i n.toNat)) x % 2 ^ 26)
  exact sum_le_sum fun i m => by rw [Int.mul_ediv_add_emod, ZC.memo, min_eq_left (mem_range_le m)]

/-- A bet on `v`. If `single`, then even `E exp (-Y) ≤ 1 - v`, which can be averaged. -/
def Pays (single : Prop) (Y : Draw → ℤ) (v : ℝ) : Prop := ∃ V, Bet .univ 1 (Y · / 2 ^ 24) V ∧ v ≤ V ∧ (single → exp (-V) ≤ 1 - v)

theorem Pays.zero : Pays single (fun _ => 0) 0 := ⟨0, .const (by simp), by simp⟩

theorem Pays.mono {p : Prop} {w : ℝ} (h : Pays p Y w) (k : single → p) (l : v ≤ w) : Pays single Y v :=
  h.imp fun _ ⟨a, b, c⟩ => ⟨a, l.trans b, fun s => by grw [c (k s), l]⟩

theorem bet_read {A : Set ℕ} {F : ℕ → Draw → ℝ} {V : ℕ → ℝ} {j n : ℕ} (hn : 0 < n) (hj : j ∈ A) (h : ∀ r < n, Bet (A \ {j}) 1 (F r) (V r))
    (e : avg n (fun r => exp (-V r)) ≤ exp (-v)) : Bet A 1 (fun d => F (randint d j n) d) v :=
  BetW.bet ⟨one_pos, hn, _, (h · · |>.2), by simpa [avg_neg]⟩ rfl

theorem one_le_heft (r : ℤ) : 0 ≤ heft r ∧ (heft r = 0 → reqKind r = 0) := by unfold heft ZC.sel reqKind bits; /-> ⊢ (0 ≤ if r / 2 ^ 30 % 2 ^ 2 = 1 then max (↑(rootTwo (clamp 0 116 (reqBound r / 128 + reqBound r % 32)).toNat)) 1 else r / 2 ^ 30 % 2 ^ 2 / 2) ∧ ((if r / 2 ^ 30 % 2 ^ 2 = 1 then max (↑(rootTwo (clamp 0 116 (reqBound r / 128 + reqBound r % 32)).toNat)) 1 else r / 2 ^ 30 % 2 ^ 2 / 2) = 0 → r / 2 ^ 30 % 2 ^ 2 = 0) -/ omega

theorem visit_pays {n : ℕ} {read : ℤ → ℤ → ℤ} {job : ℤ → (ℕ → ℤ) → Draw → ℤ} {u : ℤ → ℝ} {m : ℕ → ℝ} (hu : ∀ r, reqKind r = 0 → u r = 0)
    (hj : ∀ logW req, (∀ i < n, ∃ r : ℕ, r < 2 ^ 56 ∧ req i = read i r) → Bet .univ 1 (job logW req · / 2 ^ 24) (∑ i ∈ range n, u (req i)))
    (h : ∀ i < n, let e := avg (2 ^ 56) fun r => exp (-u (read i r)); e ≤ exp (-m i) ∧ (single → e ≤ 1 - m i)) :
    Pays (single ∧ n ≤ 1) (visit n read job) (∑ i ∈ range n, m i) := by
  have pos := Nat.two_pow_pos 56
  --> pos : 0 < 2 ^ 56
  have (i : ℕ) : ∃ V, exp (-V) = avg (2 ^ 56) fun r => exp (-u (read i r)) := by
    generalize 2 ^ 56 = N at pos
    --> N : ℕ;  pos : 0 < N  ⊢ ∃ V, rexp (-V) = avg N fun r => rexp (-u (read ↑i ↑r))
    exact ⟨-log _, by rw [neg_neg, exp_log]; /-> ⊢ 0 < avg N fun r => rexp (-u (read ↑i ↑r)) -/ exact div_pos (sum_pos (by simp [exp_pos]) (by simp [pos.ne'])) (by simpa)⟩
  choose V e using this
  --> V : ℕ → ℝ;  e : ∀ (i : ℕ), rexp (-V i) = avg (2 ^ 56) fun r => rexp (-u (read ↑i ↑r))
  simp only [← e, exp_le_exp, neg_le_neg_iff] at h
  --> h : ∀ i < n, m i ≤ V i ∧ (single → rexp (-V i) ≤ 1 - m i)
  refine ⟨∑ i ∈ range n, V i, ?_, sum_le_sum fun i l => (h i (mem_range.1 l)).1, fun ⟨s, _⟩ => by interval_cases n <;> simp [(h _ _).2 s]⟩
  --> ⊢ Bet Set.univ 1 (fun x => ↑(visit (↑n) read job x) / 2 ^ 24) (∑ i ∈ range n, V i)
  have lt (d i) := randint_lt d i pos
  --> lt : ∀ (d : Draw) (i : ℕ), randint d i (2 ^ 56) < 2 ^ 56
  let req (d : Draw) (i : ℕ) := if i < n then read i (randint d (i + 1) (2 ^ 56)) else 0
  have : Uses (.Ioi 0) req := (Uses.sum (s := range n) fun i _ => (Uses.randint (A := .Ioi 0) i.succ_pos (2 ^ 56)).map
    fun r => Pi.single (M := fun _ => ℤ) i (read i r)).congr fun d => by ext; /-> d : Draw  ⊢ req d x✝ = (∑ i ∈ range n, Pi.single i (read ↑i ↑(randint d i.succ (2 ^ 56)))) x✝ -/ simp [req]
  refine (Bet.bind (C := {0}) (A := .univ) this
    (fun q d => if ∑ i ∈ range n, heft (q i) = 0 then 0 else job (lg (min (∑ i ∈ range n, heft (q i)) (2 ^ 63))) q (part d 0) / 2 ^ 24)
    (fun q => ∑ i ∈ range n, u (q i)) (fun d => .ite (fun z => .const fun _ => ?_) fun _ => (hj _ _ fun i l => ⟨_, lt .., if_pos l⟩).part)
    (.sum (fun i => {i + 1}) (V := V) (fun i l => ?_) (fun _ => by simp) (by simp))).mono fun d => ?_
  --> d : Draw;  z : ∑ i ∈ range n, heft (req d i) = 0;  x✝ : Draw  ⊢ ∑ i ∈ range n, u (req d i) ≤ 0
  · exact (sum_eq_zero fun i l => hu _ ((one_le_heft _).2 ((sum_eq_zero_iff_of_nonneg fun _ _ => (one_le_heft _).1).1 z i l))).le
  --> i : ℕ;  l : i ∈ range n  ⊢ Bet {i + 1} 1 (fun d => u (req d i)) (V i)
  · simp only [req, mem_range.1 l, if_true]
    --> ⊢ Bet {i + 1} 1 (fun d => u (read ↑i ↑(randint d (i + 1) (2 ^ 56)))) (V i)
    exact bet_read (F := fun r _ => u (read i r)) pos rfl (fun _ _ => .const fun _ => le_rfl) (e i).ge
  --> d : Draw
  --> ⊢ (if ∑ i ∈ range n, heft (req d i) = 0 then 0 else ↑(job (lg (min (∑ i ∈ range n, heft (req d i)) (2 ^ 63))) (req d) (part d 0)) / 2 ^ 24) - ∑ i ∈ range n, V i ≤ ↑(visit (↑n) read job d) / 2 ^ 24 - ∑ i ∈ range n, V i
  · have (i : ℕ) : (randint d i (2 ^ 56) : ℤ) % 2 ^ 56 = randint d i (2 ^ 56) := by have := lt d i; /-> this : randint d i (2 ^ 56) < 2 ^ 56 -/ omega
    simp only [visit, this]; simp [req, ite_div]

theorem drawCodes_bet {f : ℤ → Draw → ℤ} {T : ℕ → ℝ} (hn : 0 ≤ n ∧ n ≤ 2 ^ 61) (hz : 0 ≤ z ∧ z ≤ 61) (h0 : ∀ c : ℕ, n ≤ c → T c = 0)
    (h : ∀ c : ℕ, Pays (z ≠ 0) (f c) (ex (256 * z) * T c - 1 / 2 ^ 35)) : Bet .univ 1 (drawCodes n z f · / 2 ^ 24) (∑' c, T c) := by
  lift z to ℕ using hz.1
  --> z : ℕ;  hz : 0 ≤ ↑z ∧ ↑z ≤ 61;  h : ∀ (c : ℕ), Pays (↑z ≠ 0) (f ↑c) (ex (256 * ↑z) * T c - 1 / 2 ^ 35)
  --> ⊢ Bet Set.univ 1 (fun x => ↑(drawCodes n (↑z) f x) / 2 ^ 24) (∑' (c : ℕ), T c)
  obtain ⟨N, e, pos, le, one⟩ : ∃ N, 2 ^ z = N ∧ 0 < N ∧ N ≤ 2 ^ 61 ∧ (N = 1 ↔ z = 0) := ⟨_, rfl, by simp, by gcongr <;> omega, by simp⟩
  obtain ⟨M, eM⟩ := Int.eq_ofNat_of_zero_le (Int.ediv_nonneg (a := n + N - 1) (b := N) (by omega) (by omega))
  --> M : ℕ;  eM : (n + ↑N - 1) / ↑N = ↑M
  have := Int.mul_ediv_self_le (x := n + N - 1) (k := N) (by omega)
  --> this : ↑N * ((n + ↑N - 1) / ↑N) ≤ n + ↑N - 1
  have := Int.lt_mul_ediv_self_add (x := n + N - 1) (k := N) (by omega)
  --> this : n + ↑N - 1 < ↑N * ((n + ↑N - 1) / ↑N) + ↑N
  simp only [drawCodes, ZC.seq, pow2, Int.toNat_natCast, e, eM, ex_bits, show (2 : ℝ) ^ z = N from mod_cast e] at *
  --> h : ∀ (c : ℕ), Pays (↑z ≠ 0) (f ↑c) (↑N * T c - 1 / 2 ^ 35);  e eM : True
  --> this✝ : ↑N * ↑M ≤ n + ↑N - 1;  this : n + ↑N - 1 < ↑N * ↑M + ↑N
  --> ⊢ Bet Set.univ 1 (fun x => ↑((bigSum ↑M fun k => f (min (↑N * ↑k + if N = 1 then 0 else ↑(randint x (2 * k) N)) (2 ^ 63)) (part x (2 * k + 1))) + (↑M / 2048 + 1)) / 2 ^ 24) (∑' (c : ℕ), T c)
  choose V b l s using h
  --> V : ℕ → ℝ;  b : ∀ (c : ℕ), Bet Set.univ 1 (fun x => ↑(f (↑c) x) / 2 ^ 24) (V c)
  --> l : ∀ (c : ℕ), ↑N * T c - 1 / 2 ^ 35 ≤ V c
  --> s : ∀ (c : ℕ), ↑z ≠ 0 → rexp (-V c) ≤ 1 - (↑N * T c - 1 / 2 ^ 35)
  have (k : ℕ) (hk : k < M) : Bet (.Ico (0 + 2 * k) (0 + 2 * k + 2)) 1
      (fun d => f (min (N * k + if (N : ℤ) = 1 then 0 else (randint d (2 * k) N : ℤ)) (2 ^ 63)) (part d (2 * k + 1)) / 2 ^ 24)
      (∑ r ∈ range N, T (r + N * k) - 1 / 2 ^ 35) := by
    refine (bet_read (A := .Ico (2 * k) (2 * k + 2)) (j := 2 * k) (v := ∑ r ∈ range N, T (r + N * k) - 1 / 2 ^ 35) pos (by simp)
      (fun r _ => (b (r + N * k)).part (i := 2 * k + 1)) ?_).mono fun d => le_of_eq ?_
    --> ⊢ (avg N fun r => rexp (-V (r + N * k))) ≤ rexp (-(∑ r ∈ range N, T (r + N * k) - 1 / 2 ^ 35))
    · obtain rfl | _ := eq_or_ne N 1
      --> pos : 0 < 1;  le : 1 ≤ 2 ^ 61;  one : 1 = 1 ↔ z = 0;  this✝ : ↑1 * ↑M ≤ n + ↑1 - 1
      --> this : n + ↑1 - 1 < ↑1 * ↑M + ↑1;  l : ∀ (c : ℕ), ↑1 * T c - 1 / 2 ^ 35 ≤ V c
      --> s : ∀ (c : ℕ), ↑z ≠ 0 → rexp (-V c) ≤ 1 - (↑1 * T c - 1 / 2 ^ 35)
      --> ⊢ (avg 1 fun r => rexp (-V (r + 1 * k))) ≤ rexp (-(∑ r ∈ range 1, T (r + 1 * k) - 1 / 2 ^ 35))
      · simpa [add_comm] using l k
      --> h✝ : N ≠ 1
      grw [s _ (by omega), ← add_one_le_exp, sum_eq_mul_avg]
      --> ⊢ (avg N fun r => 1 - (↑N * T (r + N * k) - 1 / 2 ^ 35)) ≤ -((↑N * avg N fun r => T (r + N * k)) - 1 / 2 ^ 35) + 1
      simp [avg_sub, avg_const_mul, pos]; /-> ⊢ 1 ≤ ((2 ^ 35)⁻¹ - ↑N * avg N fun r => T (r + N * k)) + 1 + ((↑N * avg N fun r => T (r + N * k)) - (2 ^ 35)⁻¹) -/ linarith
    --> d : Draw
    --> ⊢ ↑(f (↑(randint d (2 * k) N + N * k)) (part d (2 * k + 1))) / 2 ^ 24 - … = ↑(f (min (↑N * ↑k + if ↑N = 1 then 0 else ↑(randint d (2 * k) N)) (2 ^ 63)) (part d (2 * k + 1))) / 2 ^ 24 - (∑ r ∈ range N, T (r + N * k) - 1 / 2 ^ 35)
    · have := randint_lt d (2 * k) pos; have := Nat.mul_le_mul_left N hk.le
      --> this✝ : randint d (2 * k) N < N;  this : N * k ≤ N * M
      congr 4; zify at this; push_cast; /-> this : ↑N * ↑k ≤ ↑N * ↑M  ⊢ ↑(randint d (2 * k) N) + ↑N * ↑k = min … 9223372036854775808 -/ omega
  refine (Bet.sum_block 0 2 this).mono fun d => ?_
  --> d : Draw
  --> ⊢ ∑ i ∈ range M, ↑(f (min (↑N * ↑i + if ↑N = 1 then 0 else ↑(randint d (2 * i) N)) (2 ^ 63)) (part d (2 * i + 1))) / 2 ^ 24 - ∑ i ∈ range M, (∑ r ∈ range N, T (r + N * i) - 1 / 2 ^ 35) ≤ ↑((bigSum ↑M fun k => f (min (↑N * ↑k + if N = 1 then 0 else ↑(randint d (2 * k) N)) (2 ^ 63)) (part d (2 * k + 1))) + (↑M / 2048 + 1)) / 2 ^ 24 - ∑' (c : ℕ), T c
  grw [Int.cast_add, add_div, ← le_bigSum, sum_sub_distrib, ← sum_range_mul, tsum_eq_sum (s := range (N * M)) fun c m => h0 c (by grind)]
  --> ⊢ … - (∑ r ∈ range (N * M), T r - ∑ x ∈ range M, 1 / 2 ^ 35) ≤ ∑ i ∈ range (↑M).toNat, ↑(f (min (↑N * ↑i + if N = 1 then 0 else ↑(randint d (2 * i) N)) (2 ^ 63)) (part d (2 * i + 1))) / 2 ^ 24 + ↑(↑M / 2048 + 1) / 2 ^ 24 - ∑ b ∈ range (N * M), T b
  have : (M : ℝ) ≤ 2048 * (M / 2048 + 1 : ℤ) := by norm_cast; /-> ⊢ M ≤ 2048 * (M / 2048 + 1) -/ omega
  simp only [Int.toNat_natCast, sum_const, card_range, nsmul_eq_mul, Nat.cast_eq_one]; /-> ⊢ ∑ x ∈ range M, ↑(f (min (↑N * ↑x + if N = 1 then 0 else ↑(randint d (2 * x) N)) (2 ^ 63)) (part d (2 * x + 1))) / 2 ^ 24 - (∑ r ∈ range (N * M), T r - ↑M * (1 / 2 ^ 35)) ≤ ∑ x ∈ range M, ↑(f (min (↑N * ↑x + if N = 1 then 0 else ↑(randint d (2 * x) N)) (2 ^ 63)) (part d (2 * x + 1))) / 2 ^ 24 + ↑(↑M / 2048 + 1) / 2 ^ 24 - ∑ r ∈ range (N * M), T r -/ linarith

end DP.Shape

end
end

section -- Shape.Search
/-! What the tables of a tape hold. -/

set_option autoImplicit false

noncomputable section

namespace DP.Shape
open Finset

variable {f offers id : ℤ → ℤ} {len : ℕ → ℕ} {N m t : ℕ} {lo hi G : ℤ}

theorem seek_eq {t m : ℤ} (h : ∀ i, lo ≤ i → i ≤ hi → (f i ≤ t ↔ i ≤ m)) (hm : lo ≤ m ∧ m ≤ hi ∧ hi - lo < 8 ^ 8) : seek f t lo hi = m := by
  let I (s p : ℤ) := lo ≤ p ∧ p ≤ m ∧ m < p + s
  have step {s p} (k : I (s * 8) p) : I s (climb f t hi s p) := by
    have pos : 0 < s := by omega
    have (i : ℕ) := h (min (p + (i + 1) * s) hi) (le_min (le_add_of_le_of_nonneg k.1 (by positivity)) (by omega)) (min_le_right ..)
    --> this : ∀ (i : ℕ), f (min (p + (↑i + 1) * s) hi) ≤ t ↔ min (p + (↑i + 1) * s) hi ≤ m
    simp only [climb, ZC.sel, this, min_le_iff, ← le_sub_iff_add_le' (c := m), ← Int.le_ediv_iff_mul_le pos]
    --> ⊢ I s (min (p + s * ∑ k ∈ range 7, if ↑k + 1 ≤ (m - p) / s ∨ hi ≤ m then 1 else 0) hi)
    by_cases e : hi ≤ m; simp [e, I]; /-> e : hi ≤ m  ⊢ (lo ≤ p + s * 7 ∧ lo ≤ hi) ∧ m < min (p + s * 7) hi + s -/ omega
    --> e : ¬hi ≤ m
    have a := @Int.mul_ediv_self_le (m - p) s pos.ne'; have b := @Int.lt_mul_ediv_self_add (m - p) s pos
    --> a : s * ((m - p) / s) ≤ m - p;  b : m - p < s * ((m - p) / s) + s
    have c : (m - p) / s < 8 := Int.ediv_lt_of_lt_mul pos (by omega)
    lift (m - p) / s to ℕ using Int.ediv_nonneg (by omega) pos.le with q
    --> q : ℕ;  a : s * ↑q ≤ m - p;  b : m - p < s * ↑q + s;  c : ↑q < 8
    --> ⊢ I s (min (p + s * ∑ x ∈ range 7, if ↑x + 1 ≤ ↑q ∨ hi ≤ m then 1 else 0) hi)
    have : 0 ≤ s * q := by positivity
    rw [sum_boole, show Finset.filter _ _ = range q by ext; simp only [mem_filter, mem_range]; omega, card_range]; /-> ⊢ I s (min (p + s * ↑q) hi) -/ omega
  have (n k) (e : k + n = 8) : I (8 ^ k) ((List.range' k n).foldr
      (fun k p => if hi - lo < 8 ^ k then lo else climb f t hi (8 ^ k) p) lo) := by
    induction n generalizing k with
    --> e : k + 0 = 8  ⊢ I (8 ^ k) (List.foldr … lo (List.range' k 0))
    | zero => cases e; simp [I]; /-> ⊢ lo ≤ m ∧ m < lo + 16777216 -/ omega
    | succ n ih =>
      --> ih : ∀ (k : ℕ), k + n = 8 → I (8 ^ k) (List.foldr (fun k p => if hi - lo < 8 ^ k then lo else climb f t hi (8 ^ k) p) lo (List.range' k n))
      --> e : k + (n + 1) = 8  ⊢ I (8 ^ k) (List.foldr … lo (List.range' k (n + 1)))
      simp only [List.range'_succ, List.foldr]; split
      --> h✝ : hi - lo < 8 ^ k  ⊢ I (8 ^ k) lo
      exacts [by omega, step (ih (k + 1) (by omega))]
  exact le_antisymm (this 8 0 rfl).2.1 (Int.le_of_lt_add_one (this 8 0 rfl).2.2)

def before (len : ℕ → ℕ) (m : ℕ) : ℕ := ∑ i ∈ range m, len i

/-- The block that contains `t`, or `N`. -/
def place (len : ℕ → ℕ) (N t : ℕ) : ℕ := N.findGreatest (before len · ≤ t)

theorem before_succ : before len (m + 1) = before len m + len m := sum_range_succ ..

theorem before_mono : Monotone (before len) := fun _ _ h => sum_le_sum_of_subset (range_mono h)

theorem before_le (h : ∀ i, len i ≤ t) (m : ℕ) : before len m ≤ m * t := by grw [before, h]; /-> ⊢ ∑ i ∈ range m, t ≤ m * t -/ simp

theorem place_le : place len N t ≤ N := Nat.findGreatest_le _

theorem le_place : m ≤ place len N t ↔ m ≤ N ∧ before len m ≤ t :=
  ⟨fun h => ⟨h.trans place_le, (before_mono h).trans (Nat.findGreatest_spec (P := (before len · ≤ t)) N.zero_le t.zero_le)⟩,
    fun h => Nat.le_findGreatest h.1 h.2⟩

theorem place_mono : Monotone (place len N) := fun _ _ h => le_place.2 ((le_place.1 le_rfl).imp_right h.trans')

theorem place_spec (h : place len N t < N) : before len (place len N t) ≤ t ∧ t < before len (place len N t) + len (place len N t) := by
  have := @le_place len N (place len N t + 1) t
  --> this : place len N t + 1 ≤ place len N t ↔ place len N t + 1 ≤ N ∧ before len (place len N t + 1) ≤ t
  exact ⟨(le_place.1 le_rfl).2, by rw [← before_succ]; /-> ⊢ t < before len (place len N t + 1) -/ omega⟩

theorem sum_place (F : ℕ → ℕ → ℝ) (h : before len N ≤ m) :
    ∑ t ∈ range m, (if N ≤ place len N t then 0 else F (place len N t) (t - before len (place len N t))) = ∑ i ∈ range N, ∑ r ∈ range (len i), F i r := by
  rw [← sum_subset (range_mono h) (by simp +contextual [le_place]), Prob.sum_range_cum (C := before len) rfl fun _ _ => before_succ]
  --> ⊢ (∑ i ∈ range N, ∑ r ∈ range (len i), if N ≤ place len N (before len i + r) then 0 else F (place len N (before len i + r)) (before len i + r - before len (place len N (before len i + r)))) = …
  refine sum_congr rfl fun i a => sum_congr rfl fun r b => ?_
  --> i : ℕ;  a : i ∈ range N;  r : ℕ;  b : r ∈ range (len i)
  --> ⊢ (if N ≤ place len N (before len i + r) then 0 else …) = F i r
  rw [mem_range] at a b
  --> a : i < N;  b : r < len i
  have : place len N (before len i + r) = i := Nat.eq_of_le_of_lt_succ (by simp [le_place, a.le]) (not_le.1 (by simp [le_place, before_succ, b, -Order.add_one_le_iff]))
  simp [this, a.not_ge]

theorem seek_place (h : ∀ m ≤ N, f m = before len m) (hN : N < 2 ^ 21) (k : 0 ≤ lo ∧ lo ≤ place len N t ∧ place len N t ≤ hi ∧ hi ≤ N) :
    seek f t lo hi = place len N t := seek_eq (fun i _ _ => by
  --> ⊢ f i ≤ ↑t ↔ i ≤ ↑(place len N t)
  lift i to ℕ using by omega
  --> i : ℕ;  x✝¹ : lo ≤ ↑i;  x✝ : ↑i ≤ hi  ⊢ f ↑i ≤ ↑t ↔ ↑i ≤ ↑(place len N t)
  rw [h i (by omega), Nat.cast_le, Nat.cast_le, le_place]; omega) (by omega)

def isHeavy (offers : ℤ → ℤ) (i : ℕ) : ℕ := if -8 < offers i / 2 ^ 12 then 1 else 0

def ticks (offers : ℤ → ℤ) (i : ℕ) : ℕ := if -8 < offers i / 2 ^ 12 then 0 else (up (offers i / 2 ^ 12) / 2 ^ 34 + 1).toNat

theorem ticks_le (offers : ℤ → ℤ) (i : ℕ) : ticks offers i ≤ 2 ^ 22 := by
  unfold ticks; split_ifs with h; /-> h : -8 < offers ↑i / 2 ^ 12  ⊢ 0 ≤ 2 ^ 22 -/ simp
  --> h : ¬-8 < offers ↑i / 2 ^ 12  ⊢ (up (offers ↑i / 2 ^ 12) / 2 ^ 34 + 1).toNat ≤ 2 ^ 22
  suffices up (offers i / 2 ^ 12) < 2 ^ 56 by omega
  rify; grw [up_le, not_lt.1 h, ex_le (q := 0.99) (by decide +kernel)]; /-> ⊢ 4098 * 2 ^ 44 * ↑0.99 + 4098 < 2 ^ 56 -/ norm_num

theorem isHeavy_le (offers : ℤ → ℤ) (i : ℕ) : isHeavy offers i ≤ 1 := by unfold isHeavy; /-> ⊢ (if -8 < offers ↑i / 2 ^ 12 then 1 else 0) ≤ 1 -/ split <;> simp

theorem marks_eq (h : m < 2 ^ 21 - 1) : marks N offers m = 2 ^ 43 * before (isHeavy offers) m + before (ticks offers) m := by
  refine ZC.memoRec_induction (fun m w => m < 2 ^ 21 - 1 → w = 2 ^ 43 * before (isHeavy offers) m + before (ticks offers) m) ?_ m h
  --> ⊢ ∀ (i : ℕ) (t : ℕ → ℤ), (∀ j < i, j < 2 ^ 21 - 1 → t j = 2 ^ 43 * ↑(before (isHeavy offers) j) + ↑(before (ticks offers) j)) → i < 2 ^ 21 - 1 → (if i = 0 then 0 else min (t (i - 1)) (2 ^ 64 - 2 ^ 44) + extent (offers (↑i % 2 ^ 21 - 1))) = 2 ^ 43 * ↑(before (isHeavy offers) i) + ↑(before (ticks offers) i)
  rintro (_ | m) t ih h; /-> t : ℕ → ℤ;  ih : ∀ j < 0, j < 2 ^ 21 - 1 → t j = 2 ^ 43 * ↑(before (isHeavy offers) j) + ↑(before (ticks offers) j);  h : 0 < 2 ^ 21 - 1  ⊢ (if 0 = 0 then 0 else min (t (0 - 1)) (2 ^ 64 - 2 ^ 44) + extent (offers (↑0 % 2 ^ 21 - 1))) = 2 ^ 43 * ↑(before (isHeavy offers) 0) + ↑(before (ticks offers) 0) -/ rfl
  --> h✝ : m✝ < 2 ^ 21 - 1;  t : ℕ → ℤ
  --> ih : ∀ j < m + 1, j < 2 ^ 21 - 1 → t j = 2 ^ 43 * ↑(before (isHeavy offers) j) + ↑(before (ticks offers) j)
  --> h : m + 1 < 2 ^ 21 - 1
  --> ⊢ (if m + 1 = 0 then 0 else min (t (m + 1 - 1)) (2 ^ 64 - 2 ^ 44) + extent (offers (↑(m + 1) % 2 ^ 21 - 1))) = 2 ^ 43 * ↑(before (isHeavy offers) (m + 1)) + ↑(before (ticks offers) (m + 1))
  have := before_le (ticks_le offers) m; have := before_le (isHeavy_le offers) m; have := up_pos (offers m / 2 ^ 12)
  --> this✝¹ : before (ticks offers) m ≤ m * 2 ^ 22;  this✝ : before (isHeavy offers) m ≤ m * 1
  --> this : 0 < up (offers ↑m / 2 ^ 12)
  rw [if_neg (by simp), Nat.add_sub_cancel, ih m (by omega) (by omega), show ((m + 1 : ℕ) % 2 ^ 21 - 1 : ℤ) = m by omega, min_eq_left (by omega),
    before_succ, before_succ, extent, ZC.sel, isHeavy, ticks]
  --> ⊢ (2 ^ 43 * ↑(before (isHeavy offers) m) + ↑(before (ticks offers) m) + if -8 < offers ↑m / 2 ^ 12 then 2 ^ 43 else up (offers ↑m / 2 ^ 12) / 2 ^ 34 + 1) = 2 ^ 43 * ↑(before (isHeavy offers) m + if -8 < offers ↑m / 2 ^ 12 then 1 else 0) + ↑(before (ticks offers) m + if -8 < offers ↑m / 2 ^ 12 then 0 else (up (offers ↑m / 2 ^ 12) / 2 ^ 34 + 1).toNat)
  split <;> omega

structure Tape.Ok (T : Tape) (N : ℕ) (id : ℤ → ℤ) : Prop where
  size : T.N = N ∧ N < 2 ^ 21
  nHeavy : T.nHeavy = before (isHeavy T.offers) N
  slots : ∃ L : ℕ, T.slots = (before (isHeavy T.offers) N + L : ℕ) ∧ before (ticks T.offers) N ≤ 2 ^ 22 * L ∧ L ≤ 2 ^ 21
  start : ∀ m ≤ N, T.start m = before (ticks T.offers) m
  heavyId : ∀ g < before (isHeavy T.offers) N, T.heavyId g = id (place (isHeavy T.offers) N g)
  find (t : ℕ) : t < 2 ^ 43 → T.find t = place (ticks T.offers) N t

theorem tape_ok (hN : N < 2 ^ 21 - 1) (hG : 2 ^ 12 ≤ G) : (tape N G offers id).Ok N id := by
  lift G to ℕ using by omega
  --> G : ℕ;  hG : 2 ^ 12 ≤ ↑G  ⊢ (tape (↑N) (↑G) offers id).Ok N id
  have e (m) (h : m ≤ N) : marks N offers m / 2 ^ 43 = before (isHeavy offers) m ∧ marks N offers m % 2 ^ 43 = before (ticks offers) m := by
    have := before_le (ticks_le offers) m; rw [marks_eq (by omega)]; /-> this : before (ticks offers) m ≤ m * 2 ^ 22  ⊢ (2 ^ 43 * ↑(before (isHeavy offers) m) + ↑(before (ticks offers) m)) / 2 ^ 43 = ↑(before (isHeavy offers) m) ∧ (2 ^ 43 * ↑(before (isHeavy offers) m) + ↑(before (ticks offers) m)) % 2 ^ 43 = ↑(before (ticks offers) m) -/ omega
  have := before_le (ticks_le offers) N; have := before_le (isHeavy_le offers) N
  --> this✝ : before (ticks offers) N ≤ N * 2 ^ 22;  this : before (isHeavy offers) N ≤ N * 1
  constructor <;> simp only [tape, ZC.memo, ZC.share, Int.toNat_natCast, e N le_rfl, true_and]
  --> ⊢ N < 2 ^ 21
  · omega
  --> ⊢ ∃ L, ↑(before (isHeavy offers) N) + (↑(before (ticks offers) N) + (2 ^ 22 - 1)) / 2 ^ 22 = ↑(before (isHeavy offers) N + L) ∧ before (ticks offers) N ≤ 2 ^ 22 * L ∧ L ≤ 2 ^ 21
  · exact ⟨(before (ticks offers) N + (2 ^ 22 - 1)) / 2 ^ 22, by omega⟩
  --> ⊢ ∀ m ≤ N, marks (↑N) offers m % 2 ^ 43 = ↑(before (ticks offers) m)
  · exact (e · · |>.2)
  --> ⊢ ∀ g < before (isHeavy offers) N, id (seek (fun x => marks (↑N) offers x.toNat / 2 ^ 43) (↑g % 2 ^ 21) 0 ↑N) = id ↑(place (isHeavy offers) N g)
  · intro g _
    --> g : ℕ;  a✝ : g < before (isHeavy offers) N
    rw [Int.emod_eq_of_lt (by omega) (by omega), seek_place (e · · |>.1) (by omega) (by simp [place_le])]
  --> ⊢ ∀ t < 2 ^ 43, seek (fun x => marks (↑N) offers x.toNat % 2 ^ 43) (↑t) (seek (fun x => marks (↑N) offers x.toNat % 2 ^ 43) (↑G * min (↑(↑t / ↑G).toNat) (2 ^ 36)) 0 ↑N) (seek (fun x => marks (↑N) offers x.toNat % 2 ^ 43) (↑G * min (↑(↑t / ↑G + 1).toNat) (2 ^ 36)) 0 ↑N) = ↑(place (ticks offers) N t)
  intro t h
  --> t : ℕ;  h : t < 2 ^ 43
  have : t / G ≤ 2 ^ 43 / 2 ^ 12 := by gcongr; /-> ⊢ 2 ^ 12 ≤ G -/ omega
  have s {t lo hi} := @seek_place (marks N offers ·.toNat % 2 ^ 43) _ N t lo hi (e · · |>.2) (by omega)
  --> s : ∀ {t : ℕ} {lo hi : ℤ}, 0 ≤ lo ∧ lo ≤ ↑(place (ticks offers) N t) ∧ ↑(place (ticks offers) N t) ≤ hi ∧ hi ≤ ↑N → seek (fun x => marks (↑N) offers x.toNat % 2 ^ 43) (↑t) lo hi = ↑(place (ticks offers) N t)
  rw [← Int.natCast_div, ← Nat.cast_succ, Int.toNat_natCast, Int.toNat_natCast, min_eq_left (by omega), min_eq_left (by omega),
    ← Nat.cast_mul, ← Nat.cast_mul, @s _ 0 _ (by simp [place_le]), @s _ 0 _ (by simp [place_le])]
  --> ⊢ seek … ↑t ↑(place (ticks offers) N (G * (t / G))) ↑(place (ticks offers) N (G * (t / G).succ)) = ↑(place (ticks offers) N t)
  exact s (by simp [place_le, place_mono (t.mul_div_le G), place_mono (t.lt_mul_div_succ (b := G) (by omega)).le])

end DP.Shape

end
end

section -- Shape.Slots
/-! The requests read from a tape are valid, and their mean is the value of the shape. -/

set_option autoImplicit false

noncomputable section

namespace DP.Shape
open Circ Strand Finset Chance Prob Real
open Fock (V)

variable {w w' s scale id boost r : ℤ} {v : ℝ} {x : Fin 5 → V} {offers : ℤ → ℤ} {T : Tape} {N n : ℕ}

structure Offers (v : ℝ) (w : ℤ) : Prop where
  imp : 32 ≤ w % 2 ^ 12
  le : |v| ≤ ex (w / 2 ^ 12 - w % 2 ^ 12)

theorem Offers.min (h : Offers v w) (k : Offers v w') : Offers v (min w w') := min_rec' _ h k

theorem Offers.of_le (z : ℤ) (h : |v| ≤ ex (w / 2 ^ 12 + 256 * z)) : Offers v (offer boost w + 2 ^ 20 * z) := by
  unfold offer
  --> ⊢ Offers v ((have imp := clamp 32 4000 (2 * (w % 2 ^ 12) - 2 ^ 12 + boost); 2 ^ 12 * (w / 2 ^ 12 + imp) + imp) + 2 ^ 20 * z)
  extract_lets imp
  --> imp : ℤ  ⊢ Offers v (2 ^ 12 * (w / 2 ^ 12 + imp) + imp + 2 ^ 20 * z)
  have : 32 ≤ imp ∧ imp ≤ 4000 := by simp [imp, clamp]
  clear_value imp
  have ⟨a, b⟩ := (Int.ediv_emod_unique (a := 2 ^ 12 * (w / 2 ^ 12 + imp) + imp + 2 ^ 20 * z) (b := 2 ^ 12) (r := imp)
    (q := w / 2 ^ 12 + 256 * z + imp) (by simp)).2 (by omega)
  --> a : (2 ^ 12 * (w / 2 ^ 12 + imp) + imp + 2 ^ 20 * z) / 2 ^ 12 = w / 2 ^ 12 + 256 * z + imp
  --> b : (2 ^ 12 * (w / 2 ^ 12 + imp) + imp + 2 ^ 20 * z) % 2 ^ 12 = imp
  exact ⟨b.symm ▸ this.1, by rwa [a, b, add_sub_cancel_right]⟩

attribute [local gcongr] Int.ediv_le_ediv

theorem lin_le_up (h : w ≤ w') (k : w' < 0) : lin (w / 2 ^ 12) / 4 ≤ up (w' / 2 ^ 12) := by
  suffices lin (w / 2 ^ 12) ≤ 4 * up (w' / 2 ^ 12) by omega
  rify; grw [(lin_spec (by omega)).1, ← le_up (by omega), h]; /-> ⊢ 2 ^ 58 * ex (w' / 2 ^ 12) ≤ 4 * (2 ^ 56 * ex (w' / 2 ^ 12)) -/ linarith

@[simp] theorem reqKind_weighted : reqKind (weighted scale r) = reqKind r := by unfold reqKind weighted bits; /-> ⊢ (r + 2 ^ 32 * ((scale + 2 ^ 12) % 2 ^ 16)) / 2 ^ 30 % 2 ^ 2 = r / 2 ^ 30 % 2 ^ 2 -/ omega

theorem request_fields {k b : ℤ} (e : r = weighted scale (request id k w b)) (hi : 0 ≤ id ∧ id < 2 ^ 30) (hs : -4096 ≤ scale ∧ scale < 40000)
    (h : 0 ≤ k ∧ k < 4 ∧ 0 ≤ w ∧ w < 2 ^ 14 ∧ -2 ^ 14 ≤ b ∧ b < 2 ^ 14) :
    reqTop r = reqTop id ∧ reqPerm r = reqPerm id ∧ reqKind r = k ∧ reqWeight r = w + scale ∧ reqBound r = b := by
  rw [weighted, request, Int.emod_eq_of_lt, Int.emod_eq_of_lt, Int.emod_eq_of_lt] at e
  --> e : r = id + 2 ^ 30 * k + 2 ^ 32 * w + 2 ^ 48 * (b + 2 ^ 14) + 2 ^ 32 * (scale + 2 ^ 12)
  unfold reqTop reqPerm reqKind reqWeight reqBound bits
  --> ⊢ r / 2 ^ 0 % 2 ^ 23 = id / 2 ^ 0 % 2 ^ 23 ∧ r / 2 ^ 23 % 2 ^ 7 = id / 2 ^ 23 % 2 ^ 7 ∧ r / 2 ^ 30 % 2 ^ 2 = k ∧ r / 2 ^ 32 % 2 ^ 16 - 2 ^ 12 = w + scale ∧ r / 2 ^ 48 % 2 ^ 15 - 2 ^ 14 = b
  all_goals omega

variable [Ext] [Known]

def idVal (s : ℤ) (x : Fin 5 → V) (scale id : ℤ) : ℝ := ex scale * itemVal s (reqTop id) (reqPerm id) x

def worth (s : ℤ) (x : Fin 5 → V) (scale r : ℤ) : ℝ := if r = 0 then 0 else reqVal s x (weighted scale r)

def staked (s : ℤ) (x : Fin 5 → V) (scale r : ℤ) : ℝ := stake (weighted scale r) (reqVal s x (weighted scale r))

def Light (s : ℤ) (x : Fin 5 → V) (scale r : ℤ) : Prop := r = 0 ∨ reqKind r = 2 ∧ Valid s x (weighted scale r)

structure Slot (s : ℤ) (x : Fin 5 → V) (scale : ℤ) (f : ℤ → ℤ) (e : ℝ) : Prop where
  valid (r : ℕ) : r < 2 ^ 56 → reqKind (f r) ≠ 0 → Valid s x (weighted scale (f r))
  mean : avg (2 ^ 56) (fun r => exp (-staked s x scale (f r))) ≤ e

theorem Slot.light {f : ℤ → ℤ} (h : ∀ r : ℕ, r < 2 ^ 56 → Light s x scale (f r)) : Slot s x scale f (1 - avg (2 ^ 56) fun r => worth s x scale (f r)) := by
  refine ⟨fun r l k => ((h r l).resolve_left fun e => k (congrArg reqKind e)).2, ?_⟩
  --> ⊢ (avg (2 ^ 56) fun r => rexp (-staked s x scale (f ↑r))) ≤ 1 - avg (2 ^ 56) fun r => worth s x scale (f ↑r)
  rw [← avg_const (Nat.two_pow_pos 56) 1, ← avg_sub]
  --> ⊢ (avg (2 ^ 56) fun r => rexp (-staked s x scale (f ↑r))) ≤ avg (2 ^ 56) fun r => 1 - worth s x scale (f ↑r)
  refine (avg_congr fun r l => ?_).le
  --> r : ℕ;  l : r < 2 ^ 56  ⊢ rexp (-staked s x scale (f ↑r)) = 1 - worth s x scale (f ↑r)
  obtain e | ⟨e, v⟩ := h r l
  --> e : f ↑r = 0
  · simp [e, staked, stake, worth, show reqKind 0 = 0 from rfl]
  --> e : reqKind (f ↑r) = 2;  v : Valid s x (weighted scale (f ↑r))
  have : reqVal s x (weighted scale (f r)) < 1 := by
    grw [le_of_abs_le v.le, v.half (by simp [e]), ex_le (q := 0.99) (by decide +kernel)]; /-> ⊢ ↑0.99 < 1 -/ norm_num
  simp [e, staked, stake, worth, exp_log, this, show f r ≠ 0 by intro k; /-> k : f ↑r = 0  ⊢ False -/ simp [k, reqKind, bits] at e]

structure Seen (s : ℤ) (x : Fin 5 → V) (scale : ℤ) (id : ℤ) : Prop extends IsItem s id where
  range : -4096 ≤ scale ∧ scale < 40000
  small : scale ≤ topScale s → |idVal s x scale id| ≤ ex (2 ^ 14 - 1)

namespace Seen
variable (h : Seen s x scale id)
include h

theorem request {k b : ℤ} (hr : 0 < k ∧ k < 4 ∧ 0 ≤ w ∧ w < 2 ^ 14 ∧ -2 ^ 14 ≤ b ∧ b < 2 ^ 14 ∧ (k ≠ 1 → b ≤ -32)) (le : |idVal s x scale id| ≤ ex (b - w)) :
    (reqKind (request id k w b) = k ∧ Valid s x (weighted scale (request id k w b))) ∧
      reqVal s x (weighted scale (request id k w b)) = ex w * idVal s x scale id := by
  obtain ⟨t, p, c, d, e⟩ := request_fields (w := w) (k := k) (b := b) rfl h.mem h.range (by omega)
  --> t : reqTop (weighted scale (Shape.request id k w b)) = reqTop id
  --> p : reqPerm (weighted scale (Shape.request id k w b)) = reqPerm id
  --> c : reqKind (weighted scale (Shape.request id k w b)) = k
  --> d : reqWeight (weighted scale (Shape.request id k w b)) = w + scale
  --> e : reqBound (weighted scale (Shape.request id k w b)) = b
  have : reqVal s x (weighted scale (Shape.request id k w b)) = ex w * idVal s x scale id := by rw [reqVal, t, p, d, ex_add, mul_assoc, idVal]
  refine ⟨⟨by simpa using c, t ▸ h.top, p ▸ h.perm.2, ?_, by omega⟩, this⟩
  --> ⊢ |…| ≤ ex (reqBound (weighted scale (Shape.request id k w b)))
  grw [this, e, abs_mul, le, abs_ex, ← ex_add, add_sub_cancel]

theorem sampled (k : Offers (idVal s x scale id) w) (hw : w < 0) (hn : lin (w / 2 ^ 12) / 4 ≤ n) :
    (∀ r : ℕ, Light s x scale (sampled id w r)) ∧ 2 ^ 56 * idVal s x scale id - 1 ≤ ∑ r ∈ .range n, worth s x scale (sampled id w r) := by
  have ⟨a, b⟩ := lin_spec (l := w / 2 ^ 12) (by omega)
  --> a : ↑(lin (w / 2 ^ 12)) ≤ 2 ^ 58 * ex (w / 2 ^ 12)
  --> b : 2 ^ 58 * ex (w / 2 ^ 12) ≤ ↑(lin (w / 2 ^ 12)) + 1
  obtain ⟨L, e⟩ := Int.eq_ofNat_of_zero_le (Int.ediv_nonneg (lin_nonneg (w / 2 ^ 12)) zero_le_four)
  --> L : ℕ;  e : lin (w / 2 ^ 12) / 4 = ↑L
  have ⟨c, d⟩ : (4 * L : ℝ) ≤ lin (w / 2 ^ 12) ∧ lin (w / 2 ^ 12) ≤ (4 * L + 3 : ℝ) := by generalize lin _ = l at e; norm_cast; /-> l : ℤ;  e : l / 4 = ↑L  ⊢ ↑(4 * L) ≤ l ∧ l ≤ ↑(4 * L + 3) -/ omega
  have R (r : ℕ) (l : r < L) := h.request (k := 2) (w := -(w / 2 ^ 12)) (b := -(w % 2 ^ 12)) (by
    --> r : ℕ;  l : r < L
    --> ⊢ 0 < 2 ∧ 2 < 4 ∧ 0 ≤ -(w / 2 ^ 12) ∧ -(w / 2 ^ 12) < 2 ^ 14 ∧ -2 ^ 14 ≤ -(w % 2 ^ 12) ∧ -(w % 2 ^ 12) < 2 ^ 14 ∧ (2 ≠ 1 → -(w % 2 ^ 12) ≤ -32)
    have := k.1; have : ex (-14336) ≤ ex (w / 2 ^ 12) := by linarith [show ex (-14336) = 1 / 2 ^ 56 by norm_num [ex], (Nat.one_le_cast (α := ℝ)).2 l.pos]
    rw [ex_le_ex] at this; omega) (by rw [neg_sub_neg]; /-> r : ℕ;  l : r < L  ⊢ |idVal s x scale id| ≤ ex (w / 2 ^ 12 - w % 2 ^ 12) -/ exact k.2)
  --> R : ∀ r < L, (reqKind (Shape.request id 2 (-(w / 2 ^ 12)) (-(w % 2 ^ 12))) = 2 ∧ Valid s x (weighted scale (Shape.request id 2 (-(w / 2 ^ 12)) (-(w % 2 ^ 12))))) ∧ reqVal s x (weighted scale (Shape.request id 2 (-(w / 2 ^ 12)) (-(w % 2 ^ 12)))) = ex (-(w / 2 ^ 12)) * idVal s x scale id
  simp only [Shape.sampled, e, Nat.cast_lt]
  --> ⊢ (∀ (r : ℕ), Light s x scale (if r < L then Shape.request id 2 (-(w / 2 ^ 12)) (-(w % 2 ^ 12)) else 0)) ∧ 2 ^ 56 * idVal s x scale id - 1 ≤ ∑ x_1 ∈ Finset.range n, worth s x scale (if x_1 < L then Shape.request id 2 (-(w / 2 ^ 12)) (-(w % 2 ^ 12)) else 0)
  refine ⟨fun r => by split; exacts [.inr (R r ‹_›).1, .inl rfl], ?_⟩
  --> ⊢ 2 ^ 56 * idVal s x scale id - 1 ≤ ∑ x_1 ∈ Finset.range n, worth s x scale (if x_1 < L then Shape.request id 2 (-(w / 2 ^ 12)) (-(w % 2 ^ 12)) else 0)
  rw [← sum_subset (range_mono (show L ≤ n by omega)) fun r _ l => by rw [if_neg (by simpa using l), worth, if_pos rfl],
    sum_eq_card_nsmul (b := ex (-(w / 2 ^ 12)) * idVal s x scale id) fun r l => by rw [mem_range] at l; /-> r : ℕ;  l : r < L  ⊢ worth s x scale (if r < L then … else 0) = ex (-(w / 2 ^ 12)) * idVal s x scale id -/ rw [if_pos l, worth, if_neg fun e => absurd (e ▸ (R r l).1.1) (by decide), (R r l).2]]
  --> ⊢ 2 ^ 56 * idVal s x scale id - 1 ≤ #(Finset.range L) • (ex (-(w / 2 ^ 12)) * idVal s x scale id)
  have u : |ex (-(w / 2 ^ 12)) * idVal s x scale id| ≤ 1 := by grw [abs_mul, k.2, abs_ex, ← ex_add, ex_le_one]; /-> ⊢ -(w / 2 ^ 12) + (w / 2 ^ 12 - w % 2 ^ 12) ≤ 0 -/ omega
  have v : |2 ^ 56 * ex (w / 2 ^ 12) - L| ≤ 1 := abs_le.2 ⟨by linarith, by linarith⟩
  have := le_of_abs_le (norm_mul_le_of_le (α := ℝ) v u)
  --> this : (2 ^ 56 * ex (w / 2 ^ 12) - ↑L) * (ex (-(w / 2 ^ 12)) * idVal s x scale id) ≤ 1 * 1
  rw [sub_mul, mul_assoc, ← mul_assoc (ex _), ← ex_add, add_neg_cancel, ex_zero] at this
  --> this : 2 ^ 56 * (1 * idVal s x scale id) - ↑L * (ex (-(w / 2 ^ 12)) * idVal s x scale id) ≤ 1 * 1
  rw [card_range, nsmul_eq_mul]; /-> ⊢ 2 ^ 56 * idVal s x scale id - 1 ≤ ↑L * (ex (-(w / 2 ^ 12)) * idVal s x scale id) -/ linarith

theorem coin (k : Offers (idVal s x scale id) w) (hw : w ≤ w' ∧ w' < 0) (hn : min (up (w' / 2 ^ 12)) (2 ^ 56) ≤ n) :
    (∀ r : ℕ, Light s x scale (coin id w r)) ∧ 2 ^ 56 * idVal s x scale id - 1 ≤ ∑ r ∈ .range n, worth s x scale (coin id w r) := by
  have := lin_le_up hw.1 hw.2; have := @lin_le_up w w le_rfl (by omega); have := lin_le_unit (w / 2 ^ 12)
  --> this✝¹ : lin (w / 2 ^ 12) / 4 ≤ up (w' / 2 ^ 12);  this✝ : lin (w / 2 ^ 12) / 4 ≤ up (w / 2 ^ 12)
  --> this : lin (w / 2 ^ 12) ≤ 2 ^ 58
  rw [show Shape.coin id w = Shape.sampled id w from funext fun r => ite_eq_right_iff.2 fun _ => (if_neg (by omega)).symm]
  --> ⊢ (∀ (r : ℕ), Light s x scale (Shape.sampled id w ↑r)) ∧ 2 ^ 56 * idVal s x scale id - 1 ≤ ∑ r ∈ Finset.range n, worth s x scale (Shape.sampled id w ↑r)
  exact h.sampled k (by omega) (by omega)

theorem heavy (k : Offers (idVal s x scale id) w) (hs : scale ≤ topScale s) : Slot s x scale (heavy id w) (exp (-(idVal s x scale id - 1 / 2 ^ 56))) := by
  have light {f : ℤ → ℤ} (k : (∀ r : ℕ, Light s x scale (f r)) ∧ 2 ^ 56 * idVal s x scale id - 1 ≤ ∑ r ∈ .range (2 ^ 56), worth s x scale (f r)) :
      Slot s x scale f (exp (-(idVal s x scale id - 1 / 2 ^ 56))) :=
    have l := Slot.light fun r _ => k.1 r
    ⟨l.1, by grw [l.2, ← add_one_le_exp, avg, ← k.2]; push_cast; /-> f : ℤ → ℤ;  k : (∀ (r : ℕ), Light s x scale (f ↑r)) ∧ 2 ^ 56 * idVal s x scale id - 1 ≤ ∑ r ∈ Finset.range (2 ^ 56), worth s x scale (f ↑r);  l : Slot s x scale f (1 - avg (2 ^ 56) fun r => worth s x scale (f ↑r))  ⊢ 1 - (2 ^ 56 * idVal s x scale id - 1) / 72057594037927936 ≤ -(idVal s x scale id - 1 / 2 ^ 56) + 1 -/ linarith⟩
  unfold Shape.heavy
  --> ⊢ Slot s x scale (fun r => if w < 0 then Shape.coin id w r else certain id w) …
  split_ifs with a
  --> a : w < 0  ⊢ Slot s x scale (fun r => Shape.coin id w r) (rexp (-(idVal s x scale id - 1 / 2 ^ 56)))
  · exact light (h.coin k ⟨le_rfl, a⟩ (by omega))
  --> a : ¬w < 0  ⊢ Slot s x scale (fun r => certain id w) (rexp (-(idVal s x scale id - 1 / 2 ^ 56)))
  unfold certain
  --> ⊢ Slot s x scale (fun r => Shape.request id 1 0 (min (32 * ((max (w / 2 ^ 12) 0 - w % 2 ^ 12) / 32 + 1) + (w % 2 ^ 12 + 64) / 128 % 32) (2 ^ 14 - 1))) …
  generalize e : min _ (2 ^ 14 - 1 : ℤ) = B
  --> B : ℤ
  --> e : min (32 * ((max (w / 2 ^ 12) 0 - w % 2 ^ 12) / 32 + 1) + (w % 2 ^ 12 + 64) / 128 % 32) (2 ^ 14 - 1) = B
  --> ⊢ Slot s x scale (fun r => Shape.request id 1 0 B) (rexp (-(idVal s x scale id - 1 / 2 ^ 56)))
  have ⟨⟨c, v⟩, e⟩ := h.request (k := 1) (w := 0) (b := B) (by omega) <| by
    --> ⊢ |idVal s x scale id| ≤ ex (B - 0)
    rw [sub_zero, ← e, Monotone.map_min @ex_mono]; /-> ⊢ |idVal s x scale id| ≤ min (ex (32 * ((max (w / 2 ^ 12) 0 - w % 2 ^ 12) / 32 + 1) + (w % 2 ^ 12 + 64) / 128 % 32)) (ex (2 ^ 14 - 1)) -/ exact le_min (k.2.trans (ex_mono (by omega))) (h.small hs)
  --> c : reqKind (Shape.request id 1 0 B) = 1;  v : Valid s x (weighted scale (Shape.request id 1 0 B))
  --> e : reqVal s x (weighted scale (Shape.request id 1 0 B)) = ex 0 * idVal s x scale id
  exact ⟨fun _ _ _ => v, by simp [staked, stake, c, e]⟩

end Seen

namespace Tape.Ok
variable (ok : T.Ok N (idOf s)) (h : ∀ i < N, Seen s x scale (idOf s i) ∧ Offers (idVal s x scale (idOf s i)) (T.offers i) ∧ Offers (idVal s x scale (idOf s i)) (offers (idOf s i)))
include ok h

theorem light (hn : before (ticks T.offers) N ≤ 2 ^ 22 * n ∧ n ≤ 2 ^ 21) :
    (∀ g < n, ∀ r : ℕ, r < 2 ^ 56 → Light s x scale (T.read offers s (T.nHeavy + g) r)) ∧
    ∑ i ∈ range N, (1 - isHeavy T.offers i) * (idVal s x scale (idOf s i) - 1 / 2 ^ 56) ≤
      ∑ g ∈ range n, avg (2 ^ 56) fun r => worth s x scale (T.read offers s (T.nHeavy + g) r) := by
  let f (i : ℕ) := coin (idOf s i) (min (T.offers i) (offers (idOf s i)))
  have kinds (i : ℕ) : ticks T.offers i = 0 ∧ isHeavy T.offers i = 1 ∨
      ticks T.offers i ≠ 0 ∧ isHeavy T.offers i = 0 ∧ T.offers i < 0 ∧ up (T.offers i / 2 ^ 12) ≤ 2 ^ 34 * ticks T.offers i := by
    have := up_pos (T.offers i / 2 ^ 12); unfold ticks isHeavy; /-> this : 0 < up (T.offers ↑i / 2 ^ 12)  ⊢ (long) -/ split <;> omega
  have block (i) (l : i < N) (k : ticks T.offers i ≠ 0) := (h i l).1.coin (n := 2 ^ 34 * ticks T.offers i)
    ((h i l).2.elim .min) ⟨min_le_left .., by have := kinds i; omega⟩ (by have := kinds i; /-> i : ℕ;  l : i < N;  k : ticks T.offers i ≠ 0;  this : ticks T.offers i = 0 ∧ isHeavy T.offers i = 1 ∨ ticks T.offers i ≠ 0 ∧ isHeavy T.offers i = 0 ∧ T.offers ↑i < 0 ∧ up (T.offers ↑i / 2 ^ 12) ≤ 2 ^ 34 * ↑(ticks T.offers i)  ⊢ min (up (T.offers ↑i / 2 ^ 12)) (2 ^ 56) ≤ ↑(2 ^ 34 * ticks T.offers i) -/ omega)
  --> block : ∀ i < N, ticks T.offers i ≠ 0 → (∀ (r : ℕ), Light s x scale (coin (idOf s ↑i) (min (T.offers ↑i) (offers (idOf s ↑i))) ↑r)) ∧ 2 ^ 56 * idVal s x scale (idOf s ↑i) - 1 ≤ ∑ r ∈ range (2 ^ 34 * ticks T.offers i), worth s x scale (coin (idOf s ↑i) (min (T.offers ↑i) (offers (idOf s ↑i))) ↑r)
  let F (t lo : ℕ) := if N ≤ place (ticks T.offers) N t then 0 else
    f (place (ticks T.offers) N t) (lo + 2 ^ 34 * (t - before (ticks T.offers) (place (ticks T.offers) N t)) : ℕ)
  have e (g) (hg : g < n) (r : ℕ) (hr : r < 2 ^ 56) : T.read offers s (T.nHeavy + g) r = F (r / 2 ^ 34 + 2 ^ 22 * g) (r % 2 ^ 34) := by
    generalize e : r / 2 ^ 34 + 2 ^ 22 * g = t
    --> t : ℕ;  e : r / 2 ^ 34 + 2 ^ 22 * g = t  ⊢ T.read offers s (T.nHeavy + ↑g) ↑r = F t (r % 2 ^ 34)
    rw [Tape.read, if_neg (by omega), show 2 ^ 22 * max (T.nHeavy + g - T.nHeavy) 0 + r / 2 ^ 34 = t by omega]
    --> ⊢ (have tick := ↑t; have m := T.find tick; if T.N ≤ m then 0 else coin (idOf s m) (min (T.offers m) (offers (idOf s m))) (2 ^ 34 * ((tick - T.start m) % 2 ^ 24) + ↑r % 2 ^ 34)) = F t (r % 2 ^ 34)
    simp only [ok.find t (by omega), ok.size]
    --> ⊢ (if ↑N ≤ ↑(place (ticks T.offers) N t) then 0 else coin (idOf s ↑(place (ticks T.offers) N t)) (min (T.offers ↑(place (ticks T.offers) N t)) (offers (idOf s ↑(place (ticks T.offers) N t)))) (2 ^ 34 * ((↑t - T.start ↑(place (ticks T.offers) N t)) % 2 ^ 24) + ↑r % 2 ^ 34)) = F t (r % 2 ^ 34)
    refine if_ctx_congr Nat.cast_le (fun _ => rfl) fun l => congrArg _ ?_
    --> l : ¬N ≤ place (ticks T.offers) N t
    --> ⊢ … + ↑r % 2 ^ 34 = ↑(r % 2 ^ 34 + 2 ^ 34 * (t - before (ticks T.offers) (place (ticks T.offers) N t)))
    have := place_spec (not_le.1 l); have := ticks_le T.offers (place (ticks T.offers) N t)
    --> this✝ : before (ticks T.offers) (place (ticks T.offers) N t) ≤ t ∧ t < before (ticks T.offers) (place (ticks T.offers) N t) + ticks T.offers (place (ticks T.offers) N t)
    --> this : ticks T.offers (place (ticks T.offers) N t) ≤ 2 ^ 22
    rw [ok.start _ place_le]; /-> ⊢ 2 ^ 34 * ((↑t - ↑(before (ticks T.offers) (place (ticks T.offers) N t))) % 2 ^ 24) + ↑r % 2 ^ 34 = … -/ omega
  refine ⟨fun g hg r hr => ?_, ?_⟩
  --> g : ℕ;  hg : g < n;  r : ℕ;  hr : r < 2 ^ 56  ⊢ Light s x scale (T.read offers s (T.nHeavy + ↑g) ↑r)
  · simp only [e g hg r hr, F]; split_ifs with l
    --> l : N ≤ place (ticks T.offers) N (r / 2 ^ 34 + 2 ^ 22 * g)  ⊢ Light s x scale 0
    exacts [.inl rfl, (block _ (not_le.1 l) (by have := place_spec (not_le.1 l); omega)).1 _]
  --> ⊢ ∑ i ∈ range N, (1 - ↑(isHeavy T.offers i)) * (idVal s x scale (idOf s ↑i) - 1 / 2 ^ 56) ≤ ∑ g ∈ range n, avg (2 ^ 56) fun r => worth s x scale (T.read offers s (T.nHeavy + ↑g) ↑r)
  have split (a b : ℕ) (F : ℕ → ℕ → ℝ) : ∑ g ∈ range n, avg (a * b) (fun r => F (r / a + b * g) (r % a)) =
      (∑ t ∈ range (b * n), ∑ lo ∈ range a, F t lo) / (a * b) := by
    simp only [fun g => (avg_split rfl fun lo t => F (t + b * g) lo).trans (avg_comm a b _)]
    --> ⊢ (∑ x ∈ range n, avg b fun y => avg a fun x_1 => F (y + b * x) x_1) = …
    simp only [avg, ← sum_div, div_div, sum_range_mul]
  rw [sum_congr rfl fun g m => avg_congr fun r l => congrArg _ (e g (mem_range.1 m) r l), Nat.pow_add 2 34 22, split _ _ (worth s x scale <| F · ·)]
  --> ⊢ … ≤ (∑ t ∈ range (2 ^ 22 * n), ∑ lo ∈ range (2 ^ 34), worth s x scale (F t lo)) / (↑(2 ^ 34) * ↑(2 ^ 22))
  simp only [F, apply_ite (worth s x scale), sum_ite_irrel, show worth s x scale 0 = 0 from if_pos rfl, sum_const_zero]
  --> ⊢ … ≤ (∑ x_1 ∈ range (2 ^ 22 * n), if N ≤ place (ticks T.offers) N x_1 then 0 else ∑ x_2 ∈ range (2 ^ 34), worth s x scale (f (place (ticks T.offers) N x_1) ↑(x_2 + 2 ^ 34 * (x_1 - before (ticks T.offers) (place (ticks T.offers) N x_1))))) / (↑(2 ^ 34) * ↑(2 ^ 22))
  rw [sum_place (fun i t => ∑ lo ∈ range (2 ^ 34), worth s x scale (f i (lo + 2 ^ 34 * t : ℕ))) hn.1, sum_div]
  --> ⊢ … ≤ ∑ i ∈ range N, (∑ r ∈ range (ticks T.offers i), ∑ lo ∈ range (2 ^ 34), worth s x scale (f i ↑(lo + 2 ^ 34 * r))) / (↑(2 ^ 34) * ↑(2 ^ 22))
  gcongr with i m
  --> i : ℕ;  m : i ∈ range N
  --> ⊢ (1 - ↑(isHeavy T.offers i)) * (idVal s x scale (idOf s ↑i) - 1 / 2 ^ 56) ≤ (∑ r ∈ range (ticks T.offers i), ∑ lo ∈ range (2 ^ 34), worth s x scale (f i ↑(lo + 2 ^ 34 * r))) / (↑(2 ^ 34) * ↑(2 ^ 22))
  obtain e | e := kinds i
  --> e : ticks T.offers i = 0 ∧ isHeavy T.offers i = 1
  · simp [e]
  --> e : ticks T.offers i ≠ 0 ∧ isHeavy T.offers i = 0 ∧ T.offers ↑i < 0 ∧ up (T.offers ↑i / 2 ^ 12) ≤ 2 ^ 34 * ↑(ticks T.offers i)
  grw [← sum_range_mul _ _ fun r : ℕ => worth s x scale (f i r), ← (block i (mem_range.1 m) e.1).2, e.2.1]
  --> ⊢ (1 - ↑0) * … ≤ (2 ^ 56 * idVal s x scale (idOf s ↑i) - 1) / (↑(2 ^ 34) * ↑(2 ^ 22))
  push_cast; /-> ⊢ (1 - 0) * … ≤ … / (17179869184 * 4194304) -/ linarith

theorem pays {job : Batch → Draw → ℤ} (hj : JobOk job s) (hx : Fixed (secJ s) x) (hs : T.nHeavy ≠ 0 → scale ≤ topScale s) :
    Pays (T.nHeavy = 0 ∧ T.slots ≤ 1) (visit T.slots (T.read offers s) fun logW req => job ⟨s, logW, x, T.slots.toNat, weighted scale ∘ req⟩)
      (∑ i ∈ range N, idVal s x scale (idOf s i) - 1 / 2 ^ 35) := by
  obtain ⟨n, e, hn⟩ := ok.slots
  --> n : ℕ;  e : T.slots = ↑(before (isHeavy T.offers) N + n)
  --> hn : before (ticks T.offers) N ≤ 2 ^ 22 * n ∧ n ≤ 2 ^ 21
  have ⟨a, b⟩ := ok.light h hn
  --> a : ∀ g < n, ∀ r < 2 ^ 56, Light s x scale (T.read offers s (T.nHeavy + ↑g) ↑r)
  --> b : ∑ i ∈ range N, (1 - ↑(isHeavy T.offers i)) * (idVal s x scale (idOf s ↑i) - 1 / 2 ^ 56) ≤ ∑ g ∈ range n, avg (2 ^ 56) fun r => worth s x scale (T.read offers s (T.nHeavy + ↑g) ↑r)
  simp only [e, ok.nHeavy, ← Nat.cast_add] at a b hs ⊢
  --> a : ∀ g < n, ∀ r < 2 ^ 56, Light s x scale (T.read offers s ↑(before (isHeavy T.offers) N + g) ↑r)
  --> b : … ≤ ∑ x_1 ∈ range n, avg (2 ^ 56) fun r => worth s x scale (T.read offers s ↑(before (isHeavy T.offers) N + x_1) ↑r)
  --> hs : ↑(before (isHeavy T.offers) N) ≠ 0 → scale ≤ topScale s
  --> ⊢ Pays (↑(before (isHeavy T.offers) N) = 0 ∧ ↑(before (isHeavy T.offers) N + n) ≤ 1) (visit (↑(before (isHeavy T.offers) N + n)) (T.read offers s) fun logW req => job { sec := s, logW := logW, x := x, n := (↑(before (isHeavy T.offers) N + n)).toNat, req := weighted scale ∘ req }) …
  set H := before (isHeavy T.offers) N
  --> ⊢ Pays (↑H = 0 ∧ ↑(H + n) ≤ 1) (visit (↑(H + n)) (T.read offers s) fun logW req => job { sec := s, logW := logW, x := x, n := (↑(H + n)).toNat, req := weighted scale ∘ req }) …
  let v (i : ℕ) := idVal s x scale (idOf s i) - 1 / 2 ^ 56
  let m (g : ℕ) := if g < H then v (place (isHeavy T.offers) N g) else avg (2 ^ 56) fun r => worth s x scale (T.read offers s g r)
  have slot (g) (l : g < H + n) : Slot s x scale (T.read offers s g) (if g < H then exp (-m g) else 1 - m g) := by
    unfold m; split_ifs with k
    --> k : g < H  ⊢ Slot s x scale (T.read offers s ↑g) (rexp (-v (place (isHeavy T.offers) N g)))
    · unfold Tape.read
      --> ⊢ Slot s x scale (fun r => if ↑g < T.nHeavy then heavy (T.heavyId ↑g) (offers (T.heavyId ↑g)) r else have tick := 2 ^ 22 * max (↑g - T.nHeavy) 0 + r / 2 ^ 34; have m := T.find tick; if T.N ≤ m then 0 else coin (idOf s m) (min (T.offers m) (offers (idOf s m))) (2 ^ 34 * ((tick - T.start m) % 2 ^ 24) + r % 2 ^ 34)) …
      simp only [ok.nHeavy, Nat.cast_lt, H, k, ok.heavyId, if_true]
      --> ⊢ Slot s x scale (fun r => heavy (idOf s ↑(place (isHeavy T.offers) N g)) (offers (idOf s ↑(place (isHeavy T.offers) N g))) r) …
      have k := h (place _ N g) (not_le.1 fun l => k.not_ge (le_place.1 l).2)
      --> k : Seen s x scale (idOf s ↑(place (isHeavy T.offers) N g)) ∧ Offers (idVal s x scale (idOf s ↑(place (isHeavy T.offers) N g))) (T.offers ↑(place (isHeavy T.offers) N g)) ∧ Offers (idVal s x scale (idOf s ↑(place (isHeavy T.offers) N g))) (offers (idOf s ↑(place (isHeavy T.offers) N g)))
      exact k.1.heavy k.2.2 (hs (by omega))
    --> k : ¬g < H
    --> ⊢ Slot s x scale (T.read offers s ↑g) (1 - avg (2 ^ 56) fun r => worth s x scale (T.read offers s ↑g ↑r))
    obtain ⟨g, rfl⟩ := Nat.exists_eq_add_of_le (not_lt.1 k)
    --> l : H + g < H + n;  k : ¬H + g < H
    --> ⊢ Slot s x scale (T.read offers s ↑(H + g)) (1 - avg (2 ^ 56) fun r => worth s x scale (T.read offers s ↑(H + g) ↑r))
    exact .light (a g (by omega))
  refine (visit_pays (single := H = 0) (m := m) (u := staked s x scale) (fun _ e => if_pos (by simpa)) (fun _ req k => hj _ _ _ _ hx fun i l => ?_)
    fun i l => ⟨(slot i l).2.trans ?_, fun e => (slot i l).2.trans_eq (if_neg (by omega))⟩).mono (by omega) ?_
  --> req : ℕ → ℤ;  k : ∀ i < H + n, ∃ r < 2 ^ 56, req i = T.read offers s ↑i ↑r;  i : ℕ;  l : i < H + n
  --> ⊢ reqKind (weighted scale (req i)) ≠ 0 → Valid s x (weighted scale (req i))
  · obtain ⟨r, k, e⟩ := k i l
    --> r : ℕ;  k : r < 2 ^ 56;  e : req i = T.read offers s ↑i ↑r
    simpa [e] using (slot i l).1 r k
  --> i : ℕ;  l : i < H + n  ⊢ (if i < H then rexp (-m i) else 1 - m i) ≤ rexp (-m i)
  · split; /-> h✝ : i < H  ⊢ rexp (-m i) ≤ rexp (-m i) -/ exacts [le_rfl, one_sub_le_exp_neg _]
  --> ⊢ ∑ i ∈ range N, idVal s x scale (idOf s ↑i) - 1 / 2 ^ 35 ≤ ∑ i ∈ range (H + n), m i
  grw [sum_range_add, sum_congr (g := fun g => if N ≤ place (isHeavy T.offers) N g then 0 else v (place (isHeavy T.offers) N g)) (Eq.refl (range H))
    (f := m) fun g l => (if_pos (mem_range.1 l)).trans (if_neg (by simpa [le_place, H] using l)).symm, sum_place (fun i _ => v i) le_rfl]
  --> ⊢ … ≤ ∑ i ∈ range N, ∑ r ∈ range (isHeavy T.offers i), v i + ∑ x ∈ range n, m (H + x)
  simp only [m, (H.le_add_right _).not_gt, if_false]
  --> ⊢ … ≤ … + ∑ x_1 ∈ range n, avg (2 ^ 56) fun r => worth s x scale (T.read offers s ↑(H + x_1) ↑r)
  grw [← b, ← sum_add_distrib]
  --> ⊢ … ≤ ∑ x_1 ∈ range N, (∑ r ∈ range (isHeavy T.offers x_1), v x_1 + (1 - ↑(isHeavy T.offers x_1)) * (idVal s x scale (idOf s ↑x_1) - 1 / 2 ^ 56))
  simp only [v, sum_const, card_range, nsmul_eq_mul, ← add_mul, add_sub_cancel, one_mul]
  --> ⊢ … ≤ ∑ x_1 ∈ range N, …
  rw [sum_sub_distrib, sub_le_sub_iff_left, sum_const, card_range, nsmul_eq_mul]
  --> ⊢ ↑N * (1 / 2 ^ 56) ≤ 1 / 2 ^ 35
  grw [ok.size.2]; /-> ⊢ ↑(2 ^ 21) * (1 / 2 ^ 56) ≤ 1 / 2 ^ 35 -/ norm_num

end Tape.Ok

end DP.Shape

end
end

section -- Shape.Cells
/-! Each cell is a bet on the sum of its shapes. -/

set_option autoImplicit false

noncomputable section

namespace DP.Shape
open Alg Circ Strand Finset Chance Prob
open Fock (V)

variable [Ext] {s cell id k l scale boost z : ℤ} {x : ℕ → V} {job : Batch → Draw → ℤ}

omit [Ext] in
theorem nTurns_pos (j : ℤ) : 0 < nTurns j := by unfold nTurns nPerms; /-> ⊢ 0 < if j < 3 then 1 else if j < 3 then 2 else if j = 3 then 6 else if j = 4 then 24 else 120 -/ omega

structure Sector (s : ℤ) : Prop where
  atom : Atom.Ok
  books : All Atom.nBooks fun i => Atom.bookFaults (Atom.bookAt i) = 0
  mem : 0 ≤ s ∧ s < nSec
  items : SectorOk s (secJ s)
  shells : Shells (secJ s)
  cells : All (volume (nShells (secJ s) ·) 4) (CellOk s)

theorem Ok.sector (h : Shape.Ok) (hc : Circ.Ok) (hs : 0 ≤ s ∧ s < 10) : Sector s := by
  have ⟨a, b, t, k, c⟩ := (Ne.ite_eq_left_iff zero_ne_one).1 h.out
  --> a : typeFaults nRules = 0;  b : All nFacts fun x => factFaults x = 0
  --> t : Atom.tableFaults Atom.nKinds = 0
  --> k : All Atom.nBooks fun i => Atom.bookFaults (Atom.bookAt i) = 0
  --> c : All 5 fun a => All 2 fun b => sectorFaults (2 * a + b) = 0
  have : Shape.sectorFaults s = 0 := Int.mul_ediv_add_emod s 2 ▸ (c.at (s / 2)).at (s % 2)
  have ⟨c, d, e⟩ := (@fault_eq _ (_)).1 this
  --> c : SectorOk s (secJ s);  d : All 4 (ShellsOk (secJ s))
  --> e : All (volume (fun x => nShells (secJ s) ↑x) 4) (CellOk s)
  exact ⟨⟨⟨h.near, a, b, hc⟩, t⟩, k, hs, c, ⟨secJ_mem s, d⟩, e⟩

theorem Sector.emod (h : Sector s) : nItems s % 2 ^ 21 = (nItems s).toNat := by
  have : 0 ≤ nItems s := mul_nonneg (le_max_right ..) (nTurns_pos _).le
  have := h.items.1.2; /-> this : nItems s < 2 ^ 21 - 1 -/ omega

theorem Sector.item (h : Sector s) (hk : 0 ≤ k ∧ k < nItems s) : IsItem s (idOf s k) ∧ ItemOk s (idOf s k) := ⟨isItem h.mem hk, h.items.2.1.at k hk⟩

theorem Sector.cell_le (h : Sector s) (hk : 0 ≤ k ∧ k < nItems s) (m : x ∈ shapes (secJ s) cell) (scale : ℤ) :
    absTop s (reqTop (idOf s k)) (five x ∘ perm (reqPerm (idOf s k))) ≤
      .ofReal (ex (Strand.item (cellEnv (secJ s) scale cell) (idOf s k) 0 / 2 ^ 12 - scale - 512 * ∑ i ∈ range 4, excess (link x i))) :=
  h.1.item_le h.items (h.item hk).1 (by simp) (h.shells.sees m) (.inr ⟨rfl, (h.item hk).2⟩)

variable [Known]

open Classical in
def shapeVal (s : ℤ) (x : ℕ → V) : ℝ :=
  if Canon (secJ s) x then ∑ i ∈ range (nItems s).toNat, idVal s (five x) (topScale s - lg (tally (secJ s) x)) (idOf s i) else 0

namespace Sector
variable (h : Sector s) (hk : CoefOk)
include h hk

theorem idVal_le (hi : IsItem s id) (hx : Std (secJ s) x) (le : absTop s (reqTop id) (five x ∘ perm (reqPerm id)) ≤ .ofReal (ex l)) (e : scale + l ≤ k) :
    |idVal s (five x) scale id| ≤ ex k := by
  grw [absTop, ← (Top.dom _ _).2.enorm_le, Real.enorm_eq_ofReal_abs, ← ENNReal.ofReal_mul (ex_nonneg _), ENNReal.ofReal_le_ofReal_iff (ex_nonneg _)] at le
  --> le : ex (coefLog (reqTop id)) * |(Top.eval plane (five x ∘ perm (reqPerm id)) (topOf (secJ s) (reqTop id))).b| ≤ ex l
  grw [idVal, abs_mul, abs_ex, ← e, ex_add, itemVal, ← h.1.circ.top_eval hi.top hi.perm undirected_plane hx.padded, abs_mul, (hk.coef h.1.circ hi.top).1, le]

theorem worst_le (hi : 0 ≤ k ∧ k < nItems s) (hx : Std (secJ s) x) (e : scale - topScale s + 2 ^ 14 ≤ l + 1) : |idVal s (five x) scale (idOf s k)| ≤ ex l :=
  have ⟨it, _, _⟩ := h.item hi
  h.idVal_le hk it hx (h.1.item_le (k := 0) h.items it (by simp) hx.sees_worst (.inl rfl)) (by rw [show (worst s).scale = topScale s from rfl]; /-> ⊢ scale + (Strand.item (worst s) (idOf s k) 0 / 2 ^ 12 - topScale s - 512 * ↑(∑ i ∈ range 4, 0 i)) ≤ l -/ omega)

theorem bounds_le {E μ style} (hi : 0 ≤ k ∧ k < nItems s) (hx : Std (secJ s) x) (suits : Atom.Suits (secJ s) (bits style 0 24)) (sees : Sees (secJ s) E μ (five x))
    (hE : (-2 ^ 16 ≤ E.scale ∧ E.scale ≤ topScale s + 2 ^ 14) ∧ scale ≤ E.scale + l) :
    |idVal s (five x) scale (idOf s k)| ≤ ex (bounds E style z (idOf s k) / 2 ^ 12 + l) := by
  have ⟨it, ok⟩ := h.item hi
  --> it : IsItem s (idOf s k);  ok : ItemOk s (idOf s k)
  refine min_rec' (fun w => _ ≤ ex (w / 2 ^ 12 + l)) ?_ ?_
  --> ⊢ |idVal s (five x) scale (idOf s k)| ≤ ex (Atom.bound E (bits style 0 24) (Atom.cacheSize style z) (idOf s k) / 2 ^ 12 + l)
  · refine (lt_or_ge ..).elim (fun lt => ?_) fun (_ : 2 ^ 27 ≤ Atom.bound E (bits style 0 24) (Atom.cacheSize style z) (idOf s k)) => h.worst_le hk hi hx (by omega)
    --> lt : Atom.bound E (bits style 0 24) (Atom.cacheSize style z) (idOf s k) < 2 ^ 27
    grw [idVal, itemVal, abs_mul, abs_mul, abs_ex, (hk.coef h.1.circ it.top).1, ← sees.card, (h.1.view sees h.books suits).bound hE.1.1 rfl lt, ← ex_add, ← ex_add]
    --> ⊢ ex (scale + (coefLog (reqTop (idOf s k)) + (… - E.scale - coefLog (reqTop (idOf s k))))) ≤ ex (Atom.bound E (bits style 0 24) (Atom.cacheSize style z) (idOf s k) / 2 ^ 12 + l)
    exact ex_mono (by omega)
  --> ⊢ |idVal s (five x) scale (idOf s k)| ≤ ex ((if bits style 24 1 = 0 then 2 ^ 27 else Strand.item E (idOf s k) 0) / 2 ^ 12 + l)
  split
  --> h✝ : bits style 24 1 = 0  ⊢ |idVal s (five x) scale (idOf s k)| ≤ ex (2 ^ 27 / 2 ^ 12 + l)
  · exact h.worst_le hk hi hx (by omega)
  --> h✝ : ¬bits style 24 1 = 0
  --> ⊢ |idVal s (five x) scale (idOf s k)| ≤ ex (Strand.item E (idOf s k) 0 / 2 ^ 12 + l)
  · exact h.idVal_le hk it hx (h.1.item_le h.items it (by simp) sees (.inr ⟨rfl, ok⟩)) (by omega)

theorem debt (lt : debt s cell < 2 ^ 40) : ∑' x : shapes (secJ s) cell, shapeVal s x ≤ (debt s cell / 2 ^ 16 + 1 : ℤ) / 2 ^ 24 := by
  trans Shape.debt s cell / 2 ^ 40; swap
  --> ⊢ ↑(Shape.debt s cell) / 2 ^ 40 ≤ ↑(Shape.debt s cell / 2 ^ 16 + 1) / 2 ^ 24
  · have := Int.cast_lt (R := ℝ) |>.2 (Int.lt_ediv_add_one_mul_self (Shape.debt s cell) (b := 2 ^ 16) (by simp))
    --> this : ↑(Shape.debt s cell) < ↑((Shape.debt s cell / 2 ^ 16 + 1) * 2 ^ 16)
    push_cast at this ⊢; /-> this : ↑(Shape.debt s cell) < (↑(Shape.debt s cell / 65536) + 1) * 65536  ⊢ ↑(Shape.debt s cell) / 2 ^ 40 ≤ (↑(Shape.debt s cell / 65536) + 1) / 2 ^ 24 -/ linarith
  --> ⊢ ∑' (x : ↑(shapes (secJ s) cell)), shapeVal s ↑x ≤ ↑(Shape.debt s cell) / 2 ^ 40
  rw [Shape.debt, h.emod, sumTo, ZC.dyn, Int.toNat_natCast] at lt ⊢
  --> lt : ∑ i ∈ range (nItems s).toNat, (up' (Strand.item (cellEnv (secJ s) (topScale s + logSize (secJ s) cell) cell) (idOf s ↑i) 0 / 2 ^ 12) / 2 ^ 16 + 1) < 2 ^ 40
  --> ⊢ … ≤ ↑(∑ i ∈ range (nItems s).toNat, (up' (Strand.item (cellEnv (secJ s) (topScale s + logSize (secJ s) cell) cell) (idOf s ↑i) 0 / 2 ^ 12) / 2 ^ 16 + 1)) / 2 ^ 40
  have pos (l : ℤ) : 0 ≤ up' l / 2 ^ 16 + 1 := by have := up_pos l; unfold up'; /-> this : 0 < up l  ⊢ 0 ≤ up l / 2 ^ 16 + 1 -/ omega
  refine tsum_le_of_sum_le' (div_nonneg (Int.cast_nonneg (sum_nonneg fun _ _ => pos _)) (by simp)) fun S => ?_
  --> S : Finset ↑(shapes (secJ s) cell)  ⊢ ∑ i ∈ S, shapeVal s ↑i ≤ …
  rw [sum_congr rfl fun x _ => show shapeVal s x.1 = _ from if_pos x.2.1, sum_comm, Int.cast_sum, sum_div]
  --> ⊢ ∑ y ∈ range (nItems s).toNat, ∑ x ∈ S, idVal s (five ↑x) (topScale s - lg (tally (secJ s) ↑x)) (idOf s ↑y) ≤ ∑ i ∈ range (nItems s).toNat, ↑… / 2 ^ 40
  refine sum_le_sum fun i m => ?_
  --> i : ℕ;  m : i ∈ range (nItems s).toNat  ⊢ ∑ x ∈ S, idVal s (five ↑x) … (idOf s ↑i) ≤ …
  grw [← single_le_sum (fun _ _ => pos _) m] at lt
  --> lt : … + 1 < 2 ^ 40
  have m : 0 ≤ (i : ℤ) ∧ i < nItems s := by simpa using m
  have le (x : shapes (secJ s) cell) := h.cell_le m x.2 (topScale s + logSize (secJ s) cell)
  --> le : ∀ (x : ↑(shapes (secJ s) cell)), absTop s (reqTop (idOf s ↑i)) (five ↑x ∘ perm (reqPerm (idOf s ↑i))) ≤ ENNReal.ofReal (ex (Strand.item (cellEnv (secJ s) (topScale s + logSize (secJ s) cell) cell) (idOf s ↑i) 0 / 2 ^ 12 - (topScale s + logSize (secJ s) cell) - 512 * ↑(∑ i ∈ range 4, excess (link (↑x) i))))
  generalize Strand.item _ _ 0 / 2 ^ 12 = l at lt le ⊢
  --> l : ℤ;  lt : up' l / 2 ^ 16 + 1 < 2 ^ 40
  --> le : ∀ (x : ↑(shapes (secJ s) cell)), … ≤ ENNReal.ofReal (ex (l - … - …))
  --> ⊢ ∑ x ∈ S, idVal s (five ↑x) (topScale s - lg (tally (secJ s) ↑x)) (idOf s ↑i) ≤ ↑(up' l / 2 ^ 16 + 1) / 2 ^ 40
  unfold up' at lt ⊢
  --> lt : up l / 2 ^ 16 + 1 < 2 ^ 40
  --> ⊢ ∑ x ∈ S, idVal s (five ↑x) (topScale s - lg (tally (secJ s) ↑x)) (idOf s ↑i) ≤ ↑(up l / 2 ^ 16 + 1) / 2 ^ 40
  refine le_trans (sum_le_sum fun x _ => le_of_abs_le (h.idVal_le hk (h.item m).1 x.2.1.1 (le x) (by have := x.2.1.lg_mem; /-> x : ↑(shapes (secJ s) cell);  x✝ : x ∈ S;  this : 0 ≤ lg (tally (secJ s) ↑x) ∧ lg (tally (secJ s) ↑x) ≤ 768  ⊢ topScale s - lg (tally (secJ s) ↑x) + (l - (topScale s + logSize (secJ s) cell) - 512 * ↑(∑ i ∈ range 4, excess (link (↑x) i))) ≤ l - logSize (secJ s) cell - 512 * ↑(∑ i ∈ range 4, excess (link (↑x) i)) -/ omega)))
    ((h.shells.sum_le S (l - logSize (secJ s) cell)).trans ?_)
  --> ⊢ ex (l - logSize (secJ s) cell + logSize (secJ s) cell) ≤ ↑(up l / 2 ^ 16 + 1) / 2 ^ 40
  have := le_up (l := l) (neg_of_up_lt (by omega)).le
  --> this : 2 ^ 56 * ex l ≤ ↑(up l)
  grw [Int.lt_ediv_add_one_mul_self (up l) (b := 2 ^ 16) (by simp)] at this
  --> this : 2 ^ 56 * ex l < ↑((up l / 2 ^ 16 + 1) * 2 ^ 16)
  rw [sub_add_cancel]; push_cast at this ⊢; /-> this : 2 ^ 56 * ex l < (↑(up l / 65536) + 1) * 65536  ⊢ ex l ≤ (↑(up l / 65536) + 1) / 2 ^ 40 -/ linarith

variable (hj : JobOk job s) (hc : 0 ≤ cell ∧ cell < volume (nShells (secJ s) ·) 4)
include hj hc

theorem shape {T : Tape} (ok : T.Ok (nItems s).toNat (idOf s)) (sm : Small (secJ s) cell) (hx : Std (secJ s) x) (m : InCell (secJ s) cell x)
    (e : ∀ i, T.offers i = offer boost (bounds (cellEnv (secJ s) (topScale s) cell) (Atom.style s cell) 31 (idOf s (i.toNat % 2 ^ 21))) + 2 ^ 20 * l)
    (hl : 0 ≤ l ∧ l ≤ 61) (hz : z = if T.nHeavy = 0 ∧ T.slots ≤ 1 then l else 0) :
    Pays (z ≠ 0) (T.shape job s (Atom.style s cell) (topScale s + 256 * z) boost x) (ex (256 * z) * shapeVal s x - 1 / 2 ^ 35) := by
  unfold Tape.shape
  extract_lets early E bound offers n
  --> early : ℤ;  E : Env;  bound offers : ℤ → ℤ;  n : ℤ
  --> ⊢ Pays (z ≠ 0) (fun d => if 8 < early then 0 else ZC.seq (E, d) (visit T.slots (T.read offers s) (fun logW req d => if 8 < n then 0 else ZC.seq (weighted (topScale s + 256 * z - lg n) 0) (job { sec := s, logW := logW, x := fun x_1 => x ↑x_1, n := T.slots.toNat, req := weighted (topScale s + 256 * z - lg n) ∘ req } d)) d)) …
  have a : n = tally (secJ s) x ∧ (early = 1 ∨ early = n) := by have := hx.symmetry; unfold n early; /-> this : symmetry (secJ s) x = tally (secJ s) x  ⊢ (if T.slots < par 210 then symmetry (secJ s) x else if T.slots < par 210 then 1 else symmetry (secJ s) x) = tally (secJ s) x ∧ ((if T.slots < par 210 then 1 else symmetry (secJ s) x) = 1 ∨ (if T.slots < par 210 then 1 else symmetry (secJ s) x) = if T.slots < par 210 then symmetry (secJ s) x else if T.slots < par 210 then 1 else symmetry (secJ s) x) -/ omega
  clear_value n early
  obtain ⟨rfl, a⟩ := a
  --> a : early = 1 ∨ early = tally (secJ s) x
  --> ⊢ Pays (z ≠ 0) (fun d => if 8 < early then 0 else ZC.seq (E, d) (visit T.slots (T.read offers s) (fun logW req d => if 8 < tally (secJ s) x then 0 else ZC.seq (weighted (topScale s + 256 * z - lg (tally (secJ s) x)) 0) (job { sec := s, logW := logW, x := fun x_1 => x ↑x_1, n := T.slots.toNat, req := weighted (topScale s + 256 * z - lg (tally (secJ s) x)) ∘ req } d)) d)) …
  obtain c | c := lt_or_ge 8 (tally (secJ s) x)
  --> c : 8 < tally (secJ s) x
  · simpa [c, visit, shapeVal, mt Canon.le c.not_ge] using Pays.zero.mono (single := z ≠ 0) (v := -(2 ^ 35)⁻¹) (·) (by simp)
  --> c : tally (secJ s) x ≤ 8
  replace m : x ∈ shapes (secJ s) cell := ⟨⟨hx, c⟩, m⟩
  have b := m.1.lg_mem
  --> b : 0 ≤ lg (tally (secJ s) x) ∧ lg (tally (secJ s) x) ≤ 768
  have : E.scale = topScale s + 256 * z - lg early ∧ 768 ≤ topScale s ∧ topScale s < 20000 := ⟨rfl, by unfold topScale; /-> ⊢ (768 ≤ par (200 + s) % 2 ^ 14 + if secJ s < 3 then 1024 else 768) ∧ (par (200 + s) % 2 ^ 14 + if secJ s < 3 then 1024 else 768) < 20000 -/ omega⟩
  have := a.imp (fun e => (congrArg lg e).trans (lg_pow 0 (by simp))) (congrArg lg)
  --> this : lg early = 256 * ↑0 ∨ lg early = lg (tally (secJ s) x)
  simp only [c.not_gt, show ¬8 < early by omega, if_false]
  --> ⊢ Pays (z ≠ 0) (fun d => ZC.seq (E, d) (visit T.slots (T.read offers s) (fun logW req d => …) d)) …
  refine (ok.pays (scale := topScale s + 256 * z - lg (tally (secJ s) x)) (fun i lt => ?_) hj (h.shells.fixed sm m) (by omega)).mono (by omega) ?_; swap
  --> ⊢ ex (256 * z) * shapeVal s x - 1 / 2 ^ 35 ≤ ∑ i ∈ range (nItems s).toNat, idVal s (five x) … (idOf s ↑i) - 1 / 2 ^ 35
  · simp [shapeVal, m.1, mul_sum, idVal, ← mul_assoc, ← ex_add, add_comm (topScale s), add_sub_assoc]
  --> i : ℕ;  lt : i < (nItems s).toNat
  --> ⊢ Seen s (five x) … (idOf s ↑i) ∧ Offers (idVal s (five x) … (idOf s ↑i)) (T.offers ↑i) ∧ Offers (idVal s (five x) (topScale s + 256 * z - lg (tally (secJ s) x)) (idOf s ↑i)) (offers (idOf s ↑i))
  have hi : 0 ≤ (i : ℤ) ∧ i < nItems s := by omega
  have suits := (h.cells.at cell hc).2
  --> suits : Atom.Suits (secJ s) (bits (Atom.style s cell) 0 24)
  refine ⟨⟨(h.item hi).1, by omega, fun _ => h.worst_le hk hi hx (by omega)⟩, ?_,
    by simpa [offers] using Offers.of_le 0 (h.bounds_le hk (E := E) hi hx suits hx.sees (by omega))⟩
  --> ⊢ Offers (idVal s (five x) (topScale s + 256 * z - lg (tally (secJ s) x)) (idOf s ↑i)) (T.offers ↑i)
  rw [e, Int.toNat_natCast, Int.emod_eq_of_lt hi.1 (by have := ok.size; /-> this : T.N = ↑(nItems s).toNat ∧ (nItems s).toNat < 2 ^ 21  ⊢ ↑i < 2 ^ 21 -/ omega)]
  --> ⊢ Offers … (offer boost (bounds (cellEnv (secJ s) (topScale s) cell) (Atom.style s cell) 31 (idOf s ↑i)) + 2 ^ 20 * l)
  exact .of_le _ (h.bounds_le hk hi hx suits (h.shells.sees m) (by simp only [cellEnv, Env.of]; /-> ⊢ (-2 ^ 16 ≤ topScale s ∧ topScale s ≤ topScale s + 2 ^ 14) ∧ topScale s + 256 * z - lg (tally (secJ s) x) ≤ topScale s + 256 * l -/ omega))

theorem runCell (sm : Small (secJ s) cell) : Bet .univ 1 (runCell job s cell · / 2 ^ 24) (∑' x : shapes (secJ s) cell, shapeVal s x) := by
  rw [h.shells.tsum_codes sm (U := shapeVal s) fun _ n => if_neg n]
  --> ⊢ Bet Set.univ 1 … (∑' (c : ℕ), if Passes (secJ s) cell ↑c then shapeVal s (decode (secJ s) cell ↑c) else 0)
  unfold Shape.runCell
  rw [h.emod]
  extract_lets j N style bound items boost offers guess shift T z
  --> j N style : ℤ;  bound : ℤ → ℤ;  items : ℕ → ℤ;  boost : ℤ;  offers : ℤ → ℤ;  guess shift : ℤ
  --> T : Tape;  z : ℤ
  --> ⊢ Bet Set.univ 1 (fun x => ↑(ZC.seq (style, cellEnv j (topScale s) cell) (ZC.seq (shift, boost, par 210, List.map (fun i => (low (shellOf j cell i), low (shellOf j cell i + 1), radix j cell i, nParents j i)) (List.range 4)) (drawCodes (nCodes j cell) z (fun code d => withCode j cell code fun x => T.shape job s style (topScale s + 256 * z) boost x d) x))) / 2 ^ 24) …
  unfold ZC.seq
  --> ⊢ Bet Set.univ 1 (fun x => ↑… / 2 ^ 24) …
  have hl : 0 ≤ shift ∧ shift ≤ 61 := by unfold shift; split; simp; /-> h✝ : ¬1024 < guess  ⊢ 0 ≤ clamp 0 61 (min (logSize j cell + 255) (-mass N (guess + 2048) offers - N / 8192 - 16) / 256) ∧ clamp 0 61 (min (logSize j cell + 255) (-mass N (guess + 2048) offers - N / 8192 - 16) / 256) ≤ 61 -/ exact ⟨le_max_left .., max_le (by simp) (min_le_left ..)⟩
  refine drawCodes_bet ⟨le_min (volume_eq ▸ prod_nonneg fun _ _ => (radix_mem ..).1.le) (by simp), min_le_right ..⟩ (by unfold z; /-> ⊢ (0 ≤ if T.nHeavy = 0 ∧ T.slots ≤ 1 then shift else 0) ∧ (if T.nHeavy = 0 ∧ T.slots ≤ 1 then shift else 0) ≤ 61 -/ omega)
    (fun c l => if_neg (l.not_gt ·.1)) fun c => ?_
  --> c : ℕ  ⊢ Pays (z ≠ 0) (fun d => withCode j cell ↑c …) ((ex (256 * z) * …) - 1 / 2 ^ 35)
  simp only [withCode_eq, j]
  --> ⊢ Pays (z ≠ 0) (fun d => if Passes (secJ s) cell ↑c then T.shape job s style (topScale s + 256 * z) boost (decode (secJ s) cell ↑c) d else 0) …
  split_ifs with p
  --> p : Passes (secJ s) cell ↑c  ⊢ Pays (z ≠ 0) (fun d => …) (ex (256 * z) * … - 1 / 2 ^ 35)
  · exact h.shape hk hj hc (T := T) (tape_ok (by have := h.items.1.2; omega) (le_max_left ..)) sm (h.shells.std p) p.inCell (fun _ => rfl) hl rfl
  --> p : ¬Passes (secJ s) cell ↑c  ⊢ Pays (z ≠ 0) (fun d => 0) (ex (256 * z) * 0 - 1 / 2 ^ 35)
  · exact Pays.zero.mono (·) (by simp)

theorem payCell : Bet .univ 1 (payCell job s cell · / 2 ^ 24) (∑' x : shapes (secJ s) cell, shapeVal s x) := by
  have := when_iff.1 (h.cells.at cell hc).1
  --> this : status (secJ s) cell = 1 → Shape.debt s cell < 2 ^ 40
  unfold Shape.payCell
  --> ⊢ Bet Set.univ 1 (fun x => ↑(if status (secJ s) cell = 0 then 0 else if status (secJ s) cell = 1 then Shape.debt s cell / 2 ^ 16 + 1 else Shape.runCell job s cell x) / 2 ^ 24) …
  generalize e : status (secJ s) cell = n at this
  --> n : ℤ;  e : status (secJ s) cell = n;  this : n = 1 → Shape.debt s cell < 2 ^ 40
  --> ⊢ Bet Set.univ 1 (fun x => ↑(if n = 0 then 0 else if n = 1 then Shape.debt s cell / 2 ^ 16 + 1 else Shape.runCell job s cell x) / 2 ^ 24) …
  unfold status at e
  --> e : (if Live (secJ s) cell then if Small (secJ s) cell then 2 else 1 else 0) = n
  split_ifs at e with a b <;> subst e
  --> a : Live (secJ s) cell;  b : Small (secJ s) cell;  this : 2 = 1 → Shape.debt s cell < 2 ^ 40
  --> ⊢ Bet Set.univ 1 (fun x => ↑(if 2 = 0 then 0 else if 2 = 1 then Shape.debt s cell / 2 ^ 16 + 1 else Shape.runCell job s cell x) / 2 ^ 24) …
  · exact h.runCell hk hj hc b
  --> a : Live (secJ s) cell;  b : ¬Small (secJ s) cell;  this : 1 = 1 → Shape.debt s cell < 2 ^ 40
  --> ⊢ Bet Set.univ 1 (fun x => ↑(if 1 = 0 then 0 else if 1 = 1 then Shape.debt s cell / 2 ^ 16 + 1 else Shape.runCell job s cell x) / 2 ^ 24) …
  · exact .const fun _ => h.debt hk (this rfl)
  --> a : ¬Live (secJ s) cell;  this : 0 = 1 → Shape.debt s cell < 2 ^ 40
  --> ⊢ Bet Set.univ 1 (fun x => ↑(if 0 = 0 then 0 else if 0 = 1 then Shape.debt s cell / 2 ^ 16 + 1 else Shape.runCell job s cell x) / 2 ^ 24) …
  · have : IsEmpty (shapes (secJ s) cell) := ⟨fun x => a (live x.2)⟩
    exact .const (by simp)

end Sector

end DP.Shape

end
end

section -- Shape.Api
/-! The theorems about `run`. -/

set_option autoImplicit false

namespace DP.Shape
open Alg Circ Strand Finset Chance Prob
open Fock (V Iso)

theorem eval_abs_iso {k : ℕ} {t : Top k} (ok : t.Ok) (g : Iso) (x : Fin k → V) : t.eval absPlane (g • x) = t.eval absPlane x := by
  have G : Gauge absPlane absPlane (g • ·) (.id _) 1 1 1 := by
    refine ⟨MulAction.injective g, by simp, fun q x y => ?_, fun x y => ?_, by simp, fun _ e => ((MulAction.toPerm g).tsum_eq _).symm.trans ?_⟩
    --> q : ℕ;  x y : V
    --> ⊢ absPlane.K q (g • x) (g • y) = 1 ^ q * 1 * (1 x * 1 y) * (RingHom.id ENNReal) (absPlane.K q x y)
    · simp [Iso.smul_sub_smul, enorm_eq_iff_norm_eq, ← sq_eq_sq_iff_abs_eq_abs, -enorm_mul]
      --> ⊢ Kern.hq q (g.lin • (x - y)) ^ 2 = Kern.hq q (x - y) ^ 2
      simp [Kern.hq_smul, mul_pow, pow_right_comm _ q, Kern.ch]
    --> x y : V  ⊢ absPlane.J (g • x) (g • y) = 1 x * 1 y * (RingHom.id ENNReal) (absPlane.J x y)
    · simp only [absPlane, Jline, Iso.smul_sub_smul, Fock.D4.parity_smul]; /-> ⊢ ‖if g • x ≠ g • y ∧ ((x - y).1 + (x - y).2) % 2 = 0 then 1 else 0‖ₑ = 1 x * 1 y * (RingHom.id ENNReal) ‖if x ≠ y ∧ ((x - y).1 + (x - y).2) % 2 = 0 then 1 else 0‖ₑ -/ simp
    --> c✝ : ENNReal;  g✝ g'✝ : V → ENNReal;  x✝ : GoodDeg d✝
    --> e : ∀ (y : V), g'✝ (g • y) = c✝ * 1 y ^ d✝ * (RingHom.id ENNReal) (g✝ y)
    --> ⊢ ∑' (c : V), g'✝ ((MulAction.toPerm g) c) = c✝ * (RingHom.id ENNReal) (absPlane.sum g✝)
    · simp [e, ENNReal.tsum_mul_left]
  --> G : Gauge absPlane absPlane (fun x => g • x) (RingHom.id ENNReal) 1 1 1
  exact (G.top x ok).trans (by ext <;> simp)

theorem secJ_cast (s : ℤ) : (2 ≤ (secJ s).toNat ∧ (secJ s).toNat ≤ 5) ∧ secJ s = (secJ s).toNat := by have := secJ_mem s; /-> this : 2 ≤ secJ s ∧ secJ s ≤ 5 -/ omega

variable [Ext] {s t : ℤ}

theorem sum_items {M : Type} [AddCommMonoid M] (f : ℤ → ℤ → M) :
    ∑ i ∈ range (nItems s).toNat, f (reqTop (idOf s i)) (reqPerm (idOf s i)) = ∑ t ∈ sector s, ∑ p ∈ range (nTurns (secJ s)).toNat, f t p := by
  have n := (nTurns_pos (secJ s)).le
  --> n : 0 ≤ nTurns (secJ s)
  rw [nItems, mul_comm, Int.toNat_mul n (by simp [nTops]), sum_range_mul, sector, Int.Ico_eq_finset_map, sum_map]
  --> ⊢ ∑ y ∈ range (nTops s).toNat, ∑ x ∈ range (nTurns (secJ s)).toNat, f (reqTop (idOf s ↑(x + (nTurns (secJ s)).toNat * y))) (reqPerm (idOf s ↑(x + (nTurns (secJ s)).toNat * y))) = ∑ x ∈ range (secStart (s + 1) - secStart s).toNat, ∑ p ∈ range (nTurns (secJ s)).toNat, f ((Nat.castEmbedding.trans (addLeftEmbedding (secStart s))) x) ↑p
  refine sum_congr (congrArg _ (by unfold nTops; omega)) fun t a => sum_congr rfl fun p b => ?_
  --> t : ℕ;  a : t ∈ range (secStart (s + 1) - secStart s).toNat;  p : ℕ
  --> b : p ∈ range (nTurns (secJ s)).toNat
  --> ⊢ f (reqTop (idOf s ↑(p + (nTurns (secJ s)).toNat * t))) (reqPerm (idOf s ↑(p + (nTurns (secJ s)).toNat * t))) = f (… t) ↑p
  simp [n, idOf_eq (s := s) (t := t) (p := p) (by simp at a; simp [nTops, a]) (by simpa using b)]

theorem Sector.hasSum_abs (h : Sector s) (ht : InSec s t) :
    ∑' x, weight (secJ s) x • ∑ p ∈ range (nTurns (secJ s)).toNat, absTop s t (five x ∘ perm p) = .ofReal (ex (coefLog t)) * (topOf (secJ s) t).absValue :=
  (hasSum_weight (secJ_cast s).1 (by simp [absTop, eval_abs_iso (h.1.circ.top_ok ht)]) (secJ_cast s).2 (by simp +contextual [absTop, Top.eval])
    (by simp)).tsum_eq.trans ENNReal.tsum_mul_left

variable (h : Shape.Ok) (hc : Circ.Ok)
include h hc

theorem Ok.absValue_ne_top (ht : InSec s t) : (topOf (secJ s) t).absValue ≠ ⊤ := by
  replace h := h.sector hc ⟨ht.1, ht.2.1⟩
  --> h : Sector s
  suffices ∑ t ∈ Circ.sector s, ∑ p ∈ range (nTurns (secJ s)).toNat, ∑' x, weight (secJ s) x • absTop s t (five x ∘ perm p) ≠ ⊤ by
    --> this : ∑ t ∈ Circ.sector s, ∑ p ∈ range (nTurns (secJ s)).toNat, ∑' (x : ℕ → V), weight (secJ s) x • absTop s t (five x ∘ perm ↑p) ≠ ⊤
    simpa [← Summable.tsum_finsetSum, ← smul_sum, h.hasSum_abs ht, ENNReal.mul_eq_top] using ENNReal.sum_ne_top.1 this t (mem_Ico.2 ht.2.2)
  rw [← sum_items fun t p => ∑' x, weight (secJ s) x • absTop s t (five x ∘ perm p), ENNReal.sum_ne_top]
  --> ⊢ ∀ a ∈ range (nItems s).toNat, ∑' (x : ℕ → V), weight (secJ s) x • absTop s (reqTop (idOf s ↑a)) (five x ∘ perm (reqPerm (idOf s ↑a))) ≠ ⊤
  intro i m
  --> i : ℕ;  m : i ∈ range (nItems s).toNat
  --> ⊢ ∑' (x : ℕ → V), weight (secJ s) x • absTop s (reqTop (idOf s ↑i)) (five x ∘ perm (reqPerm (idOf s ↑i))) ≠ ⊤
  rw [h.shells.tsum_cells (by simp +contextual [weight]) (by simp), ENNReal.sum_ne_top]
  --> ⊢ ∀ a ∈ range (volume (fun x => nShells (secJ s) ↑x) 4).toNat, ∑' (x : ↑(shapes (secJ s) ↑a)), weight (secJ s) ↑x • absTop s (reqTop (idOf s ↑i)) (five ↑x ∘ perm (reqPerm (idOf s ↑i))) ≠ ⊤
  intro cell _
  --> cell : ℕ;  a✝ : cell ∈ range (volume (fun x => nShells (secJ s) ↑x) 4).toNat
  --> ⊢ ∑' (x : ↑(shapes (secJ s) ↑cell)), … ≠ ⊤
  have le (x : shapes (secJ s) cell) := h.cell_le (k := i) (by simpa using m) x.2 0
  --> le : ∀ (x : ↑(shapes (secJ s) ↑cell)), absTop s (reqTop (idOf s ↑i)) (five ↑x ∘ perm (reqPerm (idOf s ↑i))) ≤ ENNReal.ofReal (ex (item (cellEnv (secJ s) 0 ↑cell) (idOf s ↑i) 0 / 2 ^ 12 - 0 - 512 * ↑(∑ i ∈ range 4, excess (link (↑x) i))))
  generalize (_ : ℤ) - 0 = l at le
  --> l : ℤ;  le : ∀ (x : ↑(shapes (secJ s) ↑cell)), … ≤ ENNReal.ofReal (ex (l - …))
  refine ne_top_of_le_ne_top ENNReal.ofReal_ne_top (ENNReal.summable.tsum_le_of_sum_le fun S => le_trans ?_ (ENNReal.ofReal_mono (h.shells.sum_le S (1024 + l))))
  --> S : Finset ↑(shapes (secJ s) ↑cell)
  --> ⊢ ∑ i_1 ∈ S, weight (secJ s) ↑i_1 • absTop s (reqTop (idOf s ↑i)) (five ↑i_1 ∘ perm (reqPerm (idOf s ↑i))) ≤ ENNReal.ofReal (∑ x ∈ S, ex (1024 + l - 512 * ↑(∑ i ∈ range 4, excess (link (↑x) i))))
  rw [ENNReal.ofReal_sum_of_nonneg (by simp)]
  --> ⊢ … ≤ ∑ i ∈ S, ENNReal.ofReal (ex (1024 + l - 512 * ↑(∑ i_1 ∈ range 4, excess (link (↑i) i_1))))
  gcongr with x
  --> x : ↑(shapes (secJ s) ↑cell);  a✝ : x ∈ S
  --> ⊢ weight (secJ s) ↑x • absTop s (reqTop (idOf s ↑i)) (five ↑x ∘ perm (reqPerm (idOf s ↑i))) ≤ ENNReal.ofReal (ex (1024 + l - 512 * ↑(∑ i ∈ range 4, excess (link (↑x) i))))
  grw [weight, if_pos x.2.1, ENNReal.smul_def, smul_eq_mul, le, ← ENNReal.ofReal, ← ENNReal.ofReal_mul (ex_nonneg _), ← ex_add]
  --> ⊢ ENNReal.ofReal (ex ((if secJ s < 3 then 1024 else 768) - lg (tally (secJ s) ↑x) + (l - …))) ≤ ENNReal.ofReal (ex (1024 + l - 512 * ↑(∑ i ∈ range 4, excess (link (↑x) i))))
  gcongr 2; have := x.2.1.lg_mem; /-> this : 0 ≤ lg (tally (secJ s) ↑x) ∧ lg (tally (secJ s) ↑x) ≤ 768  ⊢ … + … ≤ 1024 + l - … -/ omega

theorem Ok.hasSum [Known] (hs : 0 ≤ s ∧ s < nSec) : HasSum (shapeVal s) (ex (par (200 + s)) * secValue s) := by
  have H (t) (m : t ∈ Circ.sector s) :=
    have ht : InSec s t := ⟨hs.1, hs.2, mem_Ico.1 m⟩
    hasSum_weight (F := fun y => ((topOf (secJ s) t).eval plane y).b) (secJ_cast s).1 (hc.top_ok ht).eval_iso (secJ_cast s).2 (by simp +contextual [Top.eval])
      fun w l => (Top.hasSum_value (h.absValue_ne_top hc ht)).summable.abs.of_norm_bounded fun y => by simp [NNReal.smul_def, mul_le_of_le_one_left, l]
  --> H : ∀ t ∈ Circ.sector s, HasSum (fun x => weight (secJ s) x • ∑ p ∈ range (nTurns (secJ s)).toNat, (Top.eval plane (five x ∘ perm ↑p) (topOf (secJ s) t)).b) (∑' (y : Pin (secJ s).toNat), (Top.eval plane (↑y) (topOf (secJ s) t)).b)
  refine ((hasSum_sum fun t m => (H t m).mul_left (coef s t)).mul_left _).congr_fun fun x => ?_
  --> x : ℕ → V
  --> ⊢ shapeVal s x = ex (par (200 + s)) * ∑ i ∈ Circ.sector s, coef s i * weight (secJ s) x • ∑ p ∈ range (nTurns (secJ s)).toNat, (Top.eval plane (five x ∘ perm ↑p) (topOf (secJ s) i)).b
  by_cases c : Canon (secJ s) x <;> simp only [shapeVal, weight, c, if_true]; swap; /-> c : ¬Canon (secJ s) x  ⊢ (if False then ∑ i ∈ range (nItems s).toNat, idVal s (five x) (topScale s - lg (tally (secJ s) x)) (idOf s ↑i) else 0) = ex (par (200 + s)) * ∑ x_1 ∈ Circ.sector s, coef s x_1 * (if False then (ex ((if secJ s < 3 then 1024 else 768) - lg (tally (secJ s) x))).toNNReal else 0) • ∑ p ∈ range (nTurns (secJ s)).toNat, (Top.eval plane (five x ∘ perm ↑p) (topOf (secJ s) x_1)).b -/ simp
  --> c : Canon (secJ s) x
  --> ⊢ ∑ i ∈ range (nItems s).toNat, idVal s (five x) (topScale s - lg (tally (secJ s) x)) (idOf s ↑i) = ex (par (200 + s)) * ∑ x_1 ∈ Circ.sector s, coef s x_1 * (ex ((if secJ s < 3 then 1024 else 768) - lg (tally (secJ s) x))).toNNReal • ∑ p ∈ range (nTurns (secJ s)).toNat, (Top.eval plane (five x ∘ perm ↑p) (topOf (secJ s) x_1)).b
  simp only [idVal, ← mul_sum, sum_items (itemVal s · · (five x)), topScale, (h.sector hc hs).items.1.1, add_sub_assoc, ex_add, mul_assoc]
  --> ⊢ ex (par (200 + s)) * (ex … * ∑ t ∈ Circ.sector s, ∑ p ∈ range (nTurns (secJ s)).toNat, itemVal s t (↑p) (five x)) = ex (par (200 + s)) * ∑ x_1 ∈ Circ.sector s, coef s x_1 * (ex ((if secJ s < 3 then 1024 else 768) - lg (tally (secJ s) x))).toNNReal • …
  rw [mul_sum]
  --> ⊢ ex (par (200 + s)) * ∑ i ∈ Circ.sector s, … * ∑ p ∈ range (nTurns (secJ s)).toNat, itemVal s i (↑p) (five x) = …
  refine congrArg _ (sum_congr rfl fun t m => ?_)
  --> t : ℤ;  m : t ∈ Circ.sector s
  --> ⊢ … * ∑ p ∈ range (nTurns (secJ s)).toNat, itemVal s t (↑p) (five x) = coef s t * … • ∑ p ∈ range (nTurns (secJ s)).toNat, (Top.eval plane (five x ∘ perm ↑p) (topOf (secJ s) t)).b
  rw [NNReal.smul_def, Real.coe_toNNReal _ (ex_nonneg _), smul_eq_mul, mul_left_comm, mul_sum _ _ (coef s t)]
  --> ⊢ … = ex … * ∑ i ∈ range (nTurns (secJ s)).toNat, coef s t * (Top.eval plane (five x ∘ perm ↑i) (topOf (secJ s) t)).b
  refine congrArg _ (sum_congr rfl fun p l => ?_)
  --> p : ℕ;  l : p ∈ range (nTurns (secJ s)).toNat
  --> ⊢ itemVal s t (↑p) (five x) = coef s t * (Top.eval plane (five x ∘ perm ↑p) (topOf (secJ s) t)).b
  rw [hc.top_eval ⟨hs.1, hs.2, mem_Ico.1 m⟩ (by rw [mem_range] at l; unfold nTurns nPerms at *; omega) undirected_plane c.padded, itemVal]

theorem Ok.run_bet [Known] (hk : CoefOk) {job : Batch → Draw → ℤ} (hs : 0 ≤ s ∧ s < nSec) (hj : JobOk job s) :
    Bet .univ 1 (run job s · / 2 ^ 24) (ex (par (200 + s)) * secValue s) := by
  have H := h.hasSum hc hs
  --> H : HasSum (shapeVal s) (ex (par (200 + s)) * secValue s)
  replace h := h.sector hc hs
  --> h : Sector s
  rw [← H.tsum_eq, h.shells.tsum_cells (U := shapeVal s) (fun _ n => if_neg n) H.summable.indicator]
  --> ⊢ Bet Set.univ 1 (fun x => ↑(run job s x) / 2 ^ 24) (∑ cell ∈ range (volume (fun x => nShells (secJ s) ↑x) 4).toNat, ∑' (x : ↑(shapes (secJ s) ↑cell)), shapeVal s ↑x)
  exact (Bet.sum_part (n := (volume (nShells (secJ s) ·) 4).toNat) fun cell _ => h.payCell hk hj (cell := cell) (by omega)).mono
    fun d => sub_le_sub_right (le_bigSum _) _

end DP.Shape
end

section -- Main.Final
/-! The payments for the sectors make a bet on the known moments. -/

set_option autoImplicit false

noncomputable section

namespace DP
open Finset Chance Prob Circ

theorem sum_stripes (n : ℕ) (f : ℕ → ℝ) : ∑ k ∈ range 251, ∑ i ∈ range ((n + 250 - k) / 251), f (k + 251 * i) = ∑ c ∈ range n, f c := by
  rw [sum_sigma']
  --> ⊢ ∑ x ∈ (range 251).sigma fun k => range ((n + 250 - k) / 251), f (x.fst + 251 * x.snd) = ∑ c ∈ range n, f c
  apply sum_nbij' (fun p => p.1 + 251 * p.2) fun c => ⟨c % 251, c / 251⟩ <;>
    simp only [Sigma.forall, mem_sigma, mem_range, Sigma.ext_iff, heq_eq_eq, implies_true] <;> omega

variable [Ext]

def stripe (s k : ℕ) (d : Draw) : ℝ :=
  (∑ i ∈ range ((cells s + 250 - k) / 251), ((payment s (k + 251 * i) (part d (k + 251 * i)) : ℝ) - 2 ^ 62)) / 2 ^ 24 / ex (par (200 + s))

def paid (s n : ℕ) (d : Draw) : ℝ := ∑ a ∈ range n, ∑ k ∈ range 251, stripe (s + a) k (part d a)

variable [Known] (hl : Line.Ok) (hc : Circ.Ok) (hs : Shape.Ok) (hk : CoefOk)
include hl hc hs hk

theorem paid_bet (s : ℕ) (h : s < 10 := by omega) : Bet .univ (ex (par (200 + s)))⁻¹ (∑ k ∈ range 251, stripe s k ·) (secValue s) := by
  have m : (0 : ℤ) ≤ s ∧ s < nSec := by unfold nSec; /-> ⊢ 0 ≤ ↑s ∧ ↑s < 10 -/ omega
  have e : (s : ℤ) % 10 = s := by omega
  have H := hs.hasSum hc m
  --> H : HasSum (Shape.shapeVal ↑s) (ex (par (200 + ↑s)) * secValue ↑s)
  have b := Bet.sum_part (n := cells s) fun c l => (hs.sector hc m).payCell hk (Job.job_ok hl hc hk s) (cell := c) (by rw [cells, e] at l; /-> c : ℕ;  l : c < (Shape.volume (fun x => Shape.nShells (secJ ↑s) ↑x) 4).toNat  ⊢ 0 ≤ ↑c ∧ ↑c < Shape.volume (fun x => Shape.nShells (secJ ↑s) ↑x) 4 -/ omega)
  --> b : Bet (Set.Iio (cells s)) 1 (fun d => ∑ i ∈ range (cells s), ↑(Shape.payCell Job.job (↑s) (↑i) (part d i)) / 2 ^ 24) (∑ i ∈ range (cells s), ∑' (x : ↑(Shape.shapes (secJ ↑s) ↑i)), Shape.shapeVal ↑s ↑x)
  nth_rw 3 [cells] at b
  --> b : Bet (Set.Iio (cells s)) 1 … (∑ i ∈ range (Shape.volume (fun x => Shape.nShells (secJ (↑s % 10)) ↑x) 4).toNat, …)
  rw [e, ← (hs.sector hc m).shells.tsum_cells (U := Shape.shapeVal s) (fun _ n => if_neg n) H.summable.indicator, H.tsum_eq] at b
  --> b : Bet (Set.Iio (cells s)) 1 … (ex (par (200 + ↑s)) * secValue ↑s)
  replace b := b.const_mul (inv_pos.2 (ex_pos (par (200 + s))))
  --> b : Bet (Set.Iio (cells s)) ((ex (par (200 + ↑s)))⁻¹ * 1) (fun d => (ex (par (200 + ↑s)))⁻¹ * …) ((ex (par (200 + ↑s)))⁻¹ * (ex (par (200 + ↑s)) * secValue ↑s))
  rw [mul_one, inv_mul_cancel_left₀ (ex_ne _)] at b
  --> b : Bet (Set.Iio (cells s)) (ex (par (200 + ↑s)))⁻¹ … (secValue ↑s)
  refine b.mono fun d => ?_
  --> d : Draw
  --> ⊢ (ex (par (200 + ↑s)))⁻¹ * ∑ i ∈ range (cells s), ↑(Shape.payCell Job.job (↑s) (↑i) (part d i)) / 2 ^ 24 - secValue ↑s ≤ ∑ k ∈ range 251, stripe s k d - secValue ↑s
  simp only [inv_mul_eq_div, stripe, ← sum_div, sum_stripes _ fun c => payment s c (part d c) - 2 ^ 62]
  --> ⊢ (∑ i ∈ range (cells s), …) / 2 ^ 24 / ex (par (200 + ↑s)) - secValue ↑s ≤ (∑ c ∈ range (cells s), (↑(payment s c (part d c)) - 2 ^ 62)) / 2 ^ 24 / ex (par (200 + ↑s)) - secValue ↑s
  gcongr with c l
  --> c : ℕ;  l : c ∈ range (cells s)
  --> ⊢ ↑(Shape.payCell Job.job (↑s) (↑c) (part d c)) ≤ ↑(payment s c (part d c)) - 2 ^ 62
  rw [payment, e, min_eq_left (mem_range_le l), le_sub_iff_add_le]; /-> ⊢ … + 2 ^ 62 ≤ ↑(Shape.payCell Job.job (↑s) (↑c) (part d c) + 2 ^ 62).toNat -/ exact_mod_cast Int.self_le_toNat _

theorem known_bet {K : ℕ} {wt : ℕ → ℝ} {L η : ℝ} {P : Draw → Prop} (hh : Holds K wt) (hL : ∀ s : ℕ, s < 4 → 1 ≤ L * ex (par (200 + s)))
    (hP : 1 / 10 ^ 9 < law.real {d | P d})
    (aux : ∀ d, P d → ∀ s < 6, paid (s + 4) 1 (part d (s + 1001)) + 20.7233 / ex (par (200 + (s + 4 : ℕ))) ≤ target (s + 4) + η) :
    Bet .univ L (fun d => ∑ k ∈ range (K + 1), wt k * Alg.base k + (3e-5 * η + 18 * η ^ 2 + 2e-18) + paid 0 4 d)
      (∑ k ∈ range (K + 1), wt k * Rem.mom (2 * k + 1)) := by
  simp only [paid, sum_range_one, zero_add, add_zero] at aux ⊢
  --> aux : ∀ (d : Draw), P d → ∀ s < 6, ∑ x ∈ range 251, stripe (s + 4) x (part (part d (s + 1001)) 0) + 20.7233 / ex (par (200 + ↑(s + 4))) ≤ target (s + 4) + η
  --> ⊢ Bet Set.univ L (fun d => … + ∑ x ∈ range 4, ∑ x_1 ∈ range 251, stripe x x_1 (part d x)) …
  have l (s h) := (inv_le_iff_one_le_mul₀ (ex_pos _)).2 (hL s h)
  --> l : ∀ s < 4, (ex (par (200 + ↑s)))⁻¹ ≤ L
  have := sum_mom_le hc hk hh (fun _ _ => hs.absValue_ne_top hc) (η := η) fun s a b => by
    --> s : ℕ;  a : 4 ≤ s;  b : s < 10  ⊢ secValue ↑s ≤ target s + η
    obtain ⟨s, rfl⟩ := Nat.exists_eq_add_of_le' a
    --> a : 4 ≤ s + 4;  b : s + 4 < 10  ⊢ secValue ↑(s + 4) ≤ target (s + 4) + η
    exact ((((paid_bet hl hc hs hk (s + 4)).part (A := .univ)).part (A := .univ)).final hP fun d p => aux d p s (by omega)).le
  --> this : ∑ k ∈ range (K + 1), wt k * Rem.mom (2 * k + 1) ≤ ∑ k ∈ range (K + 1), wt k * ↑(Alg.base k) + (3e-5 * η + 18 * η ^ 2 + 2e-18) + ∑ s ∈ range 4, secValue ↑s
  exact (Bet.sum_part (fun s h => (paid_bet hl hc hs hk s).mono_scale (l s h)) (lt_of_lt_of_le (by simp) (l 0 four_pos))).mono
    fun d => by linarith

end DP

end
end

section -- Main.Glue
/-! From `Facts` to the bound. release.py adds `main`. -/

namespace DP
open Numerics

attribute [local instance] ZC.ext

theorem dpScale_eq (s : ℕ) : ex (par (200 + s)) = dpScale s := by
  rw [ex, par, Real.rpow_def_of_pos two_pos, dpScale, Int.cast_sub]; /-> ⊢ Real.exp (Real.log 2 * ((↑(↑(Ext.par (200 + ↑s).toNat) % 2 ^ 20) - ↑(2 ^ 19)) / 256)) = Real.exp (Real.log 2 * ((↑(ext_par (200 + s) % 1048576) - 524288) / 256)) -/ norm_cast

theorem dpStripe_eq : stripe = dpStripe := by
  ext; rw [stripe, dpStripe, dpScale_eq, ZC.dpCells_eq, funext₃ ZC.dpPayment_eq]; /-> x✝² x✝¹ : ℕ;  x✝ : Chance.Draw  ⊢ (∑ i ∈ Finset.range ((cells x✝² + 250 - x✝¹) / 251), (↑(payment x✝² (x✝¹ + 251 * i) (Chance.part x✝ (x✝¹ + 251 * i))) - 2 ^ 62)) / 2 ^ 24 / dpScale x✝² = (∑ i ∈ Finset.range ((cells x✝² + 250 - x✝¹) / 251), (↑(payment x✝² (x✝¹ + 251 * i) (Chance.part x✝ (x✝¹ + 251 * i))) - 4611686018427387904)) / 16777216 / dpScale x✝² -/ norm_num only

theorem dpPaid_eq : paid = dpPaid := by unfold paid; rewrite [dpStripe_eq]; /-> ⊢ (fun s n d => ∑ a ∈ Finset.range n, ∑ k ∈ Finset.range 251, dpStripe (s + a) k (Chance.part d a)) = dpPaid -/ rfl

theorem final : Facts → dpSide * Rem.T2 < dpSide * ((dpBound - 2) / (dpBound + 2))
  | ⟨rem, coefs, ⟨side, hL⟩, line, circ, shape, hP, _⟩ => by
    --> ⊢ dpSide * Rem.T2 < dpSide * ((dpBound - 2) / (dpBound + 2))
    let := Circ.known rK rKnown
    have hc : Circ.Ok := ⟨(ZC.circ_faults_eq 0).symm.trans circ⟩
    have ⟨hk, hh⟩ := Circ.Checked.holds (K := rK) (wt := rKnown) coefs hc hP fun _ h => (ZC.circ_testFaults_eq ..).symm.trans h.1
    --> hk : Circ.CoefOk;  hh : Circ.Holds rK rKnown
    have := known_bet ⟨kern_near_ok, ZC.line_faults_eq.symm.trans line⟩ hc ⟨kern_near_ok, (ZC.sh_faults_eq 0).symm.trans shape⟩ hk
      (η := dpEta) hh (fun s => dpScale_eq s ▸ hL s) hP
    --> this : (∀ (d : Chance.Draw), Passes d → ∀ s < 6, paid (s + 4) 1 (Chance.part d (s + 1001)) + 20.7233 / ex (par (200 + ↑(s + 4))) ≤ Circ.target (s + 4) + dpEta) → Prob.Bet Set.univ rL (fun d => ∑ k ∈ Finset.range (rK + 1), rKnown k * ↑(Alg.base k) + (3e-5 * dpEta + 18 * dpEta ^ 2 + 2e-18) + paid 0 4 d) (∑ k ∈ Finset.range (rK + 1), rKnown k * Rem.mom (2 * k + 1))
    simp only [dpPaid_eq, dpScale_eq, Circ.base_eq, show ∀ s, Circ.target s = cTarget s from Circ.target_eq] at this
    --> this : (∀ (d : Chance.Draw), Passes d → ∀ s < 6, dpPaid (s + 4) 1 (Chance.part d (s + 1001)) + 20.7233 / dpScale (s + 4) ≤ cTarget (s + 4) + dpEta) → Prob.Bet Set.univ rL (fun d => ∑ x ∈ Finset.range (rK + 1), rKnown x * (↑(Alg.tangent (11 * x)) / 1152921504606846976 - 1) + … + dpPaid 0 4 d) …
    nth_rw 1 [← side]
    --> ⊢ rSide * Rem.T2 < dpSide * ((dpBound - 2) / (dpBound + 2))
    exact Rem.twice rem (this fun _ h => h.2.1) hP fun _ h => h.2.2.1

end DP
end

section -- Prob.Lets
/-! Tactics for translated code. Nothing here is about chance. -/

namespace Prob
open Lean Meta Elab Tactic

/-- Moves the closed `let`s of `e[xs]` into the local context, and records them. -/
partial def pullLets (e : Expr) (xs : Array Expr := #[]) :
    MonadCacheT ExprStructEq Expr (StateRefT (LocalContext × Array FVarId) MetaM) Expr := do
  let go : MonadCacheT ExprStructEq Expr (StateRefT (LocalContext × Array FVarId) MetaM) Expr := do
    match e with
    | .letE n t v b nondep =>
      let v ← pullLets v xs
      if v.hasLooseBVars then
        return .letE n t v (← pullLets ((Expr.lam n t b .default).instantiateRev xs).bindingBody!) nondep
      let id ← mkFreshFVarId
      modifyThe (LocalContext × Array FVarId) fun (lctx, ids) =>
        (lctx.mkLetDecl id n (t.instantiateRev xs) v, ids.push id)
      pullLets b (xs.push (.fvar id))
    | .app f a => return .app (← pullLets f) (← pullLets a)
    | .lam n t b i => return .lam n (← pullLets t) (← pullLets b) i
    | .forallE n t b i => return .forallE n (← pullLets t) (← pullLets b) i
    | .proj s i a => return .proj s i (← pullLets a)
    | .mdata _ a => pullLets a
    | _ => return e
  if xs.isEmpty then checkCache (e : ExprStructEq) fun _ => go
  else if e.isLet then go
  else pullLets (e.instantiateRev xs)

/-- Turns each `have x := v` of the goal that mentions no bound variable into an opaque variable `x`, named as in
the program, and a hypothesis `x_def : x = v`. An inner function or table gives `f_def : ∀ i, f i = …`. -/
elab "lets" : tactic => liftMetaTactic fun goal => do
  let (body, lctx, ids) ← (pullLets (← instantiateMVars (← goal.getType))).run.run (← getLCtx, #[])
  let (type, args) ← withLCtx' lctx do
    let mut binders : Array (Name × Expr) := #[]
    let mut vars : Array Expr := #[]
    let mut args : Array Expr := #[]
    for id in ids do
      let x ← id.getDecl
      let (type, proof) ← lambdaTelescope x.value fun ys v => do
        return (← mkForallFVars ys (← mkEq (mkAppN x.toExpr ys) v), ← mkLambdaFVars ys (← mkEqRefl v))
      binders := binders ++ #[(x.userName, x.type), (x.userName.appendAfter "_def", type)]
      vars := vars ++ #[x.toExpr, .fvar (← mkFreshFVarId)]
      args := args ++ #[x.toExpr, proof]
    return (binders.zipIdx.foldr (init := body.abstract vars) fun ((name, t), i) b =>
      .forallE name (t.abstractRange i vars) b .default, args)
  let new ← mkFreshExprSyntheticOpaqueMVar type (← goal.getTag)
  let use ← withLCtx' lctx <| withLocalDeclD `h type fun h => do
    mkLambdaFVars #[h] (← mkLetFVars (usedLetOnly := false) (ids.map .fvar) (mkAppN h args))
  goal.assign (.app (mkExpectedPropHint use (← mkArrow type (← goal.getType))) new)
  return [(← new.mvarId!.introNP args.size).2]

/-- `rfl`, left to the kernel, which is fast on long programs and unfolds everything. -/
elab "kernel_rfl" : tactic => liftMetaFinishingTactic fun goal => do
  let some (_, a, _) := (← instantiateMVars (← goal.getType)).cleanupAnnotations.eq?
    | throwError "kernel_rfl: the goal is not an equation"
  goal.assign (← mkEqRefl a)

end Prob
end

section -- Prob.Toy.Main
/-! A complete example. The bound handed in is trivial, but its proof goes through `toy`. -/

namespace Prob.Toy
open Chance Finset Numerics

/-- A simulation in an inner table. Lean passes it the variables that it mentions, here `d` and `p`. -/
theorem trial_est (q : ℕ) : Est (.Iio 50) (fun d => trial d q) (5 * (q % 10 : ℕ)) 50 := by
  unfold trial
  --> ⊢ Est (Set.Iio 50) (fun d => ↑(have p := q % 10; trial.height d p 50)) (5 * ↑(q % 10)) 50
  lets
  --> p : ℕ;  p_def : p = q % 10  ⊢ Est (Set.Iio 50) (fun d => ↑(trial.height d p 50)) (5 * ↑(q % 10)) 50
  refine (Est.chain (fun t d => trial.height d p t) (fun _ s r => s + if r < p then 1 else 0) (fun _ _ => 10)
    (fun t s => s ≤ t) (fun t s => s + (50 - t) * (p / 10)) 0 0 50 (fun d => by rw [trial.height]; /-> d : Draw  ⊢ (if 0 = 0 then 0 else trial.height d p (0 - 1) + if randint d (0 - 1) 10 < p then 1 else 0) = 0 -/ rfl)
    (fun t _ d => by rw [trial.height]; simp) le_rfl (fun t _ s hs => ⟨by omega, by grind, ?_⟩) (by simp)).2.mono
    (by simp) (by rw [← p_def]; push_cast; linarith) le_rfl
  --> t : ℕ;  x✝ : t < 50;  s : ℕ;  hs : s ≤ t
  --> ⊢ ↑s + (50 - ↑t) * (↑p / 10) ≤ avg 10 fun r => ↑(s + if r < p then 1 else 0) + (50 - ↑(t + 1)) * (↑p / 10)
  push_cast
  --> ⊢ ↑s + (50 - ↑t) * (↑p / 10) ≤ avg 10 fun r => (↑s + if r < p then 1 else 0) + (50 - (↑t + 1)) * (↑p / 10)
  simp (disch := omega) only [avg_add, avg_const, avg_coin]
  --> ⊢ ↑s + (50 - ↑t) * (↑p / 10) ≤ ↑s + (↑p * 1 + (↑10 - ↑p) * 0) / ↑10 + (50 - (↑t + 1)) * (↑p / 10)
  linarith

variable {V : ℕ → ℝ} (hb : ∀ s, V s ≤ 2000002)
  (hV : ∀ s, V s = reward s + ∑ i ∈ range 3, weight s i / 1024 * V (move s i))
include hb hV

theorem walk_est (fuel j s : ℕ) : Est (.Icc j (j + fuel)) (fun d => walk fuel d j s) (V s) 2000002 := by
  induction fuel generalizing j s with
  --> ⊢ Est (Set.Icc j (j + 0)) (fun d => ↑(walk 0 d j s)) (V s) 2000002
  | zero => exact .const (fun d => by simpa [walk] using hb s) (hb s)
  | succ fuel ih =>
    --> ih : ∀ (j s : ℕ), Est (Set.Icc j (j + fuel)) (fun d => ↑(walk fuel d j s)) (V s) 2000002
    --> ⊢ Est (Set.Icc j (j + (fuel + 1))) (fun d => ↑(walk (fuel + 1) d j s)) (V s) 2000002
    unfold walk
    lets
    --> c1 : ℕ;  c1_def : c1 = weight s 0;  c2 : ℕ;  c2_def : c2 = c1 + weight s 1;  c3 : ℕ
    --> c3_def : c3 = c2 + weight s 2;  p : ℕ;  p_def : p = min (max (survival s) (2 * c3)) 1024
    --> ⊢ Est (Set.Icc j (j + (fuel + 1))) (fun d => ↑(have r := randint d j (1024 * c3); have u := r / 1024; have i := (if c1 ≤ u then 1 else 0) + if c2 ≤ u then 1 else 0; if fuel + 1 = 0 then 2000002 else reward s + if r % 1024 < p then walk (fuel + 1 - 1) d (j + 1) (move s i) * c3 / p + 1 else 0)) (V s) 2000002
    have h3 : 0 < c3 ∧ c3 ≤ 300 := by unfold weight at *; /-> hV : ∀ (s : ℕ), V s = ↑(reward s) + ∑ i ∈ range 3, ↑((s + 7 * i) % 100 + 1) / 1024 * V (move s i);  c1_def : c1 = (s + 7 * 0) % 100 + 1;  c2_def : c2 = c1 + ((s + 7 * 1) % 100 + 1);  c3_def : c3 = c2 + ((s + 7 * 2) % 100 + 1) -/ omega
    have hp : 2 * c3 ≤ p ∧ p ≤ 1024 := by omega
    have p0 : 0 < p := by omega
    let pick (u : ℕ) := (if c1 ≤ u then 1 else 0) + if c2 ≤ u then 1 else 0
    let m (x u : ℕ) : ℝ := reward s + if x < p then c3 / p * V (move s (pick u)) else 0
    refine .randint (fun r => m (r % 1024) (r / 1024)) (fun r hr => ?_) ?_
    --> r : ℕ;  hr : r < 1024 * c3
    --> ⊢ Est (Set.Icc j (j + (fuel + 1)) \ {j}) (fun d => ↑(have u := r / 1024; …)) (m (r % 1024) (r / 1024)) 2000002
    · lets
      --> u : ℕ;  u_def : u = r / 1024;  i : ℕ;  i_def : i = (if c1 ≤ u then 1 else 0) + if c2 ≤ u then 1 else 0
      --> ⊢ Est (Set.Icc j (j + (fuel + 1)) \ {j}) (fun d => ↑(if fuel + 1 = 0 then 2000002 else …)) (m (r % 1024) (r / 1024)) 2000002
      have hw : (reward s : ℝ) ≤ 1000000 := by norm_cast; unfold reward; /-> ⊢ s * s % 1000 * 1000 ≤ 1000000 -/ omega
      by_cases h : r % 1024 < p <;> simp only [m, h, ↓reduceIte, Nat.succ_ne_zero, Nat.add_sub_cancel]
      --> h : r % 1024 < p
      --> ⊢ Est (Set.Icc j (j + (fuel + 1)) \ {j}) (fun d => ↑(reward s + (walk fuel d (j + 1) (move s i) * c3 / p + 1))) (↑(reward s) + ↑c3 / ↑p * V (move s (pick (r / 1024)))) 2000002
      · refine (ih (j + 1) (move s i)).affine (reward s) (c3 / p) (fun d => ?_) (by rw [i_def, u_def]) ?_
        --> d : Draw  ⊢ ↑(reward s) + ↑c3 / ↑p * ↑(walk fuel d (j + 1) (move s i)) ≤ …
        · grw [Nat.cast_add, ← div_le_natDiv_succ]
          --> ⊢ … ≤ ↑(reward s) + ↑(walk fuel d (j + 1) (move s i) * c3) / ↑p
          apply le_of_eq; push_cast; /-> ⊢ … = ↑(reward s) + ↑(walk fuel d (j + 1) (move s i)) * ↑c3 / ↑p -/ ring
        --> ⊢ ↑(reward s) + ↑c3 / ↑p * 2000002 ≤ 2000002
        · have : (c3 / p : ℝ) ≤ 1 / 2 := by field_simp; norm_cast; /-> ⊢ c3 * 2 ≤ p -/ omega
          linarith
      --> h : ¬r % 1024 < p
      --> ⊢ Est (Set.Icc j (j + (fuel + 1)) \ {j}) (fun d => ↑(reward s + 0)) (↑(reward s) + 0) 2000002
      · exact .const (by simp) (by linarith)
    --> ⊢ V s ≤ avg (1024 * c3) fun r => m (r % 1024) (r / 1024)
    · rw [avg_split rfl m, avg_comm]
      --> ⊢ V s ≤ avg c3 fun y => avg 1024 fun x => m x y
      simp (disch := omega) only [m, avg_const_add, avg_ite_zero, avg_const, avg_const_mul]
      --> ⊢ V s ≤ ↑(reward s) + ↑p / ↑1024 * (↑c3 / ↑p * avg c3 fun r => V (move s (pick r)))
      rw [avg_pick (k := 3) (C := fun i => ∑ t ∈ range i, weight s t) (pick := pick) rfl
        (fun _ _ => sum_range_succ ..) (by simp [sum_range_succ]; omega) (fun r hr => ?_) fun i => V (move s i), hV]
      --> ⊢ ↑(reward s) + ∑ i ∈ range 3, ↑(weight s i) / 1024 * V (move s i) ≤ ↑(reward s) + ↑p / ↑1024 * (↑c3 / ↑p * ((∑ i ∈ range 3, ↑(weight s i) * V (move s i)) / ↑c3))
      · have := h3.1
        --> this : 0 < c3
        simp only [div_mul_eq_mul_div, ← sum_div]
        --> ⊢ ↑(reward s) + … / 1024 ≤ ↑(reward s) + ↑p * (↑c3 * ((∑ i ∈ range 3, ↑(weight s i) * V (move s i)) / ↑c3) / ↑p) / ↑1024
        apply le_of_eq; push_cast; /-> ⊢ … = ↑(reward s) + … / 1024 -/ field_simp
      --> r : ℕ;  hr : r < c3
      --> ⊢ pick r < 3 ∧ ∑ t ∈ range (pick r), weight s t ≤ r ∧ r < ∑ t ∈ range (pick r + 1), weight s t
      · exact count_pick (C := fun i => ∑ t ∈ range i, weight s t) rfl (fun _ _ => sum_range_succ ..)
          (by simp [sum_range_succ]; omega) (by simp only [sum_range_succ, sum_range_zero, zero_add, pick, c1_def, c2_def])

theorem sample_bet (j s : ℕ) : Bet (.Icc j (j + 15)) 40000000 (fun d => sample d j s) (V s) := by
  refine (walk_est hb hV 15 j s).clamp.bet (centre s) fun d => ⟨by norm_cast; omega, ?_⟩
  --> d : Draw
  --> ⊢ min (↑(walk 15 d j s)) 2000002 + pen 40000000 (min (↑(walk 15 d j s)) 2000002 - ↑(centre s)) ≤ ↑(sample d j s)
  rw [sample, priced, Nat.cast_add, ← Nat.cast_ofNat (n := 2000002), ← Nat.cast_min]
  --> ⊢ ↑(min (walk 15 d j s) (OfNat.ofNat 2000002)) + pen 40000000 (↑(min (walk 15 d j s) (OfNat.ofNat 2000002)) - ↑(centre s)) ≤ ↑(min (walk 15 d j s) 2000002) + ↑((min (walk 15 d j s) 2000002 - centre s + (centre s - min (walk 15 d j s) 2000002)) * (min (walk 15 d j s) 2000002 - centre s + (centre s - min (walk 15 d j s) 2000002)) / (2 * (40000000 - (min (walk 15 d j s) 2000002 - centre s))) + 1)
  grw [← pen_le_nat (L := 40000000) (S := 1) (mul_one _).ge one_pos (by omega) (mul_one _).le]
  --> ⊢ … ≤ ↑(min (walk 15 d j s) 2000002) + pen (↑40000000) (↑(min (walk 15 d j s) 2000002) - ↑(centre s))
  rfl

theorem stage_bet : Bet .univ 40000000 stage (∑ s ∈ range (1000 * 4000), V s) := by
  rw [sum_range_mul]
  --> ⊢ Bet Set.univ 40000000 stage (∑ y ∈ range 4000, ∑ x ∈ range 1000, V (x + 1000 * y))
  refine (Bet.sum_part (Y := fun b d => block d b) fun b _ => ?_).slots
  --> b : ℕ;  x✝ : b < 4000
  --> ⊢ Bet Set.univ 40000000 (fun d => ↑(block d b)) (∑ x ∈ range 1000, V (x + 1000 * b))
  simp only [block, Nat.cast_sum, add_comm _ (1000 * b)]
  --> ⊢ Bet Set.univ 40000000 (fun d => ∑ x ∈ range 1000, ↑(sample d (16 * x) (1000 * b + x))) (∑ x ∈ range 1000, V (1000 * b + x))
  exact (Bet.sum_block 0 16 fun i _ => (sample_bet hb hV _ _).slots).slots

theorem toy (h : Facts) : ∑ s ∈ range (1000 * 4000), V s < 2169600000000 := by
  refine Bet.final_stages (K := 2) (w := fun _ => 1) (Y := fun _ => stage) (L := 40000000)
    (fun _ _ => by simpa only [one_mul] using stage_bet hb hV) (by simp) h.1 fun d ⟨hd, _⟩ => ?_
  --> d : Draw;  x✝ : Passes d;  hd : slack d ≥ 828932000;  right✝ : True
  --> ⊢ ∃ k ≤ 2, 20.7233 * 40000000 ≤ ∑ i ∈ range k, (1 * 2169600000000 - stage (part d i))
  simp only [slack] at hd
  --> hd : (if 2169600000000 - stage (part d 0) ≥ 828932000 then 2169600000000 - stage (part d 0) else 2169600000000 - stage (part d 0) + (2169600000000 - stage (part d 1))) ≥ 828932000
  split_ifs at hd
  --> h✝ hd : 2169600000000 - stage (part d 0) ≥ 828932000
  · exact ⟨1, by omega, by rw [sum_range_one]; /-> ⊢ 20.7233 * 40000000 ≤ 1 * 2169600000000 - stage (part d 0) -/ linarith⟩
  --> h✝ : ¬2169600000000 - stage (part d 0) ≥ 828932000
  --> hd : 2169600000000 - stage (part d 0) + (2169600000000 - stage (part d 1)) ≥ 828932000
  · exact ⟨2, by omega, by rw [sum_range_succ, sum_range_one]; /-> ⊢ 20.7233 * 40000000 ≤ 1 * 2169600000000 - stage (part d 0) + (1 * 2169600000000 - stage (part d 1)) -/ linarith⟩

end Prob.Toy
end

section -- Rem.Third
/-! The last moment with a closed form. -/

set_option autoImplicit false

noncomputable section

namespace Rem
open Fock
open scoped RealInnerProductSpace

theorem psi_one_apply {S : Finset V} (h : 0 ∈ S) : psi 1 S = 0 := by
  refine (hasSum_K_zero ⟨0, h⟩ _).unique (hasSum_zero.congr_fun fun y => ?_)
  --> y : V  ⊢ (kk y) ((Sg (psi 0)) (port S y)) = 0
  by_cases hy : y = 0
  --> hy : y = 0
  · simp [hy]
  --> hy : ¬y = 0
  have m : -y ∈ port S y := by simpa
  have e : (port S y).erase 0 ≠ ∅ := Finset.ne_empty_of_mem (Finset.mem_erase.2 ⟨neg_ne_zero.2 hy, m⟩)
  simp [psi, Sg_eq, Z_apply, vac_apply, e, Finset.ne_empty_of_mem m]

theorem mom_three : mom 3 = -8 / 27 := by
  have : ⟪psi 1, Z (psi 1)⟫ = 0 := (L2.hasSum_inner _ _).unique <| hasSum_zero.congr_fun fun S => by
    --> S : Finset V  ⊢ ⟪(psi 1) S, (Z (psi 1)) S⟫ = 0
    by_cases h : 0 ∈ S <;> simp [Z_apply, psi_one_apply, h]
  rw [← inner_psi_Sg 1 1]
  --> ⊢ ⟪psi 1, Sg (psi 1)⟫ = -8 / 27
  norm_num [Sg_eq, inner_sub_right, real_inner_smul_right, this, norm_psi_sq, mom_one]

end Rem

end
end

section -- ZC.Demo.Spec
/-! An example and test for tools/zc. The settings are in make.py. -/

namespace Demo
open ZC Finset
noncomputable section

class Ext where
  noise : ℕ → ℕ

variable [Ext]

abbrev V := ℤ × ℤ

def word (i : ℕ) : ℤ := min (Ext.noise i : ℤ) (2 ^ 64 - 1)

def hTab (i : ℕ) : ℤ := word (i % 4096) % 2 ^ 32 - 2 ^ 31

def hFar (r : V) : ℤ := (r.1 ^ 2 - r.2 ^ 2) * 2 ^ 20 / (r.1 ^ 2 + r.2 ^ 2) % 2 ^ 31

def h (r : V) : ℤ := if |r.1| < 32 ∧ |r.2| < 32 then hTab (64 * (r.1 + 32) + r.2 + 32).toNat else hFar r

def lane (w : ℤ) (c : Fin 4) : ℤ := w / 2 ^ (16 * c.val) % 2 ^ 16 - 2 ^ 15

def field (k : ℕ) (base : ℤ) (hs : ℕ → ℤ) : Fin 4 → ℤ := ∑ j ∈ range k, hs j • lane (word (base + j).toNat)

def mass (i : ℕ) : ℕ :=
  let base : ℤ := i % 4096
  let d := field 5 (base + 1) fun j => hTab (word base.toNat / 4096 ^ j % 4096).toNat
  ((∑ c, (d c / 2 ^ 22) ^ 2) / 2 ^ 30).toNat

def packed (i : ℕ) : ℤ := word i % 2 ^ 28 + word i / 2 ^ 36 * 2 ^ 32

def dot (i : ℕ) : ℕ := Int.toNat <| (∑ b ∈ range (dyn 32), (∑ j ∈ range (dyn 7), ∑ c ∈ range 5,
  let k : ℤ := 35 * b + 5 * j + c
  let s := packed (i % 1024 + k).toNat + packed (i % 1024 * 2 + k).toNat
  s % 2 ^ 32 * (s / 2 ^ 32 % 2 ^ 32)) / 64) / 2 ^ 32

def insert (a : ℤ) : List ℤ → List ℤ
  | [] => [a]
  | b :: l => min a b :: insert (max a b) l

def key (S : List V) : ℤ :=
  let n : ℤ := S.length
  let c := S.sum
  let a : ℤ := n * (S.map fun p => p.1 ^ 2 - p.2 ^ 2).sum - (c.1 ^ 2 - c.2 ^ 2)
  let b : ℤ := n * (S.map fun p => p.1 * p.2).sum - c.1 * c.2
  let l := (S.map fun p : V => let y := sel (b < 0) (-p.2) p.2; sel (a < 0) (128 * y + p.1) (128 * p.1 + y)).foldr insert []
  let steps := List.zipWith (· - ·) l.tail l
  min (steps.foldr (fun s r => s + 2 ^ 12 * r) 0) (steps.foldl (fun r s => s + 2 ^ 12 * r) 0)

def sites (k : ℕ) (w : ℤ) : List V := (List.range k).map fun j => (w / 2 ^ (10 * j) % 32 - 16, w / 2 ^ (10 * j + 5) % 32 - 16)

def keys (i : ℕ) : ℕ := (∑ j ∈ range 6, key ((sites 6 (word (i % 4096))).eraseIdx j) % 1000).toNat

def clamp (m z : ℤ) : ℤ := max (-m) (min m z)

def paths : ℕ → List V → V → ℤ
  | 0, _, _ => 2 ^ 20
  | k + 1, S, x => clamp (2 ^ 20) ((∑ j ∈ range (k + 1), h (x - S.getD j 0) * paths k (S.eraseIdx j) (S.getD j 0)) / 2 ^ 31)

def walk (d : Chance.Draw) (n : ℕ) (x : ℤ) : ℤ :=
  if n = 0 then x else
  let y := x + Chance.randint d n 7 - 3
  if -100 < y ∧ y < 100 then walk d (n - 1) y else y

def skip (n : ℤ) : ℤ := if 0 < n then 1 + skip (n - 1 - word (n % 4096).toNat % 8) else 0
termination_by n.toNat

def prefixSum (i : ℕ) : ℤ := if i = 0 then 0 else prefixSum (i - 1) + word (i - 1) % 4

def total : ℕ := (prefixSum 4096).toNat

def big (i : ℕ) : ℤ := hTab (i % 4096) * (word (i % 4096) / 2 ^ 32 - 2 ^ 31) / 2 ^ 40

def pop (i : ℕ) : ℤ := ∑ j ∈ range 10, (i : ℤ) / 2 ^ j % 2

def loops (k : ℕ) (w : ℤ) : ℤ :=
  let x := memo k fun j => word ((w + j) % 4096).toNat % 64 - 32
  let g := share fun (j : ℕ) (v : V) => x j ^ 2 - w % 5 + v.1 * v.2
  let t := memoRec k (-1000) 1000 fun t j => if j = 0 then x 0 else clamp 1000 (∑ l ∈ range j, t l * x j / 16 + w % 3)
  ∑ j ∈ range k, (t j + g j (t j, 1) - g (k - 1 - j) (0, j) + ∑ l ∈ range (dyn 3), if l ≠ j then x j * l else 7)

def misc (d : Chance.Draw) (i : ℕ) : ℕ :=
  let w := word (i % 4096)
  (paths 3 (sites 3 w) (40, 3) + walk (Chance.part d i) 20 0 + skip (w % 100) + big (i % total) + pop (w % 1024).toNat +
    loops (w % 8 + 1).toNat (w / 8) + touch (word ((i + 1) % 4096)) 0).natAbs

end
end Demo
end

section -- ZC.Export
/-! Dumps definitions, without their proofs and propositions, for tools/zc. Not part of a hand-in. -/

namespace ZC.Meta
open Lean Meta

def label (n : Name) : String := if n.hasMacroScopes then "" else n.toString

partial def dumpExpr (vars : Array Expr) (e : Expr) : StateRefT (List Name) MetaM Json := do
  if let .mdata _ e := e then return ← dumpExpr vars e
  if e.isSort || e.isForall || (← isProof e) || (← isPropFormerType (← inferType e)) then return .null
  match e with
  | .fvar _ => return .arr #["v", toJson (vars.idxOf e)]
  | .lit (.natVal n) => return .arr #["n", toJson n]
  | .const c _ => modify (c :: ·); return .arr #["c", c.toString]
  | .proj _ i x => return .arr #["p", toJson i, ← dumpExpr vars x]
  | .app .. =>
    let args := e.getAppArgs
    if e.isAppOf ``R.op && args[1]!.isConst then
      let c := args[1]!.constName!
      return .arr (#[Json.str "a", .arr #["o", c.toString]] ++ (← (args.drop 2).mapM (dumpExpr vars)))
    return .arr (#[Json.str "a", ← dumpExpr vars e.getAppFn] ++ (← args.mapM (dumpExpr vars)))
  | .lam n t b i => withLocalDecl n i t fun x => return .arr #["l", toJson vars.size, ← dumpExpr (vars.push x) (b.instantiate1 x), label n]
  | .letE n t v b _ =>
    withLetDecl n t v fun x => return .arr #["e", toJson vars.size, ← dumpExpr (vars.push x) (b.instantiate1 x), ← dumpExpr vars v, label n]
  | _ => return .null

def kind (t : Expr) : MetaM Json := do
  for c in [``Nat, ``Int, ``Chance.Draw] do
    if ← isDefEq t (mkConst c) then return c.toString
  return t.getAppFn.constName.toString

def dump (cfg : Config) (roots : List Name) (file : String) : MetaM Unit := do
  shadows cfg roots
  let mut todo := [``Int.ofNat, ``Int.negSucc, ``Nat.zero, ``Nat.succ] ++ roots.map (· ++ `zc)
  let mut seen : NameSet := {}
  let mut out := #[]
  while true do
    let c :: rest := todo | break
    todo := rest
    if seen.contains c then continue
    seen := seen.insert c
    let env ← getEnv
    let (j, more) ← StateRefT'.run (s := todo) <| show StateRefT (List Name) MetaM Json from do
      match ← getConstInfo c with
      | .defnInfo d =>
        if isCasesOnRecursor env c then
          let r ← getConstInfoInduct c.getPrefix
          return .arr #["cases", toJson (r.numParams + 1 + r.numIndices), toJson (← r.ctors.mapM fun c => return (← getConstInfoCtor c).numFields)]
        return .arr #["def", ours env c, ← dumpExpr #[] d.value]
      | .ctorInfo d => return .arr #["ctor", toJson d.cidx, toJson d.numParams, toJson d.numFields, toJson d.levelParams.length]
      | .recInfo d =>
        return .arr #["rec", toJson d.getFirstIndexIdx, toJson d.getMajorIdx,
          toJson (← d.rules.mapM fun r => return (r.nfields, ← dumpExpr #[] r.rhs))]
      | d => return .arr #["other", toJson d.levelParams.length]
    todo := more
    out := out.push (c.toString, j)
  let sigs ← (cfg.sealed ++ roots).mapM fun c => do
    forallTelescope (← getConstInfo c).type fun xs r => do
      let ps ← xs.mapIdxM fun i x => do
        let n ← x.fvarId!.getUserName
        return (if n.hasMacroScopes then s!"_{i}" else n.toString, ← kind (← inferType x))
      return (c.toString, toJson (ps, ← kind r))
  IO.FS.writeFile file (Json.arr #[.mkObj out.toList, .mkObj sigs]).compress

end ZC.Meta
end

section -- ZC.Omega
/-! Shrinks the proofs that `omega` makes: drops needless case splits, and refutes each case by a certificate. -/

namespace ZC.Lin
open Lean Omega

/-- A term of type `E`, and its constant and coefficients. -/
abbrev Form := Expr × IntList

structure Fact where
  kind : Name
  (a b proof : Expr)
  form : IntList

structure State where
  atoms : Array Expr := #[]
  facts : Array Fact := #[]
  seen : ExprSet := {}

abbrev M := StateT State Option

def unit (i : ℕ) : IntList := IntList.set [] i 1
def content (f : IntList) : ℕ := IntList.gcd f.tail
def num (k : ℤ) : Expr := mkApp (mkConst ``E.num) (toExpr k)
def var (i : ℕ) : Expr := mkAppN (mkConst ``E.var) (#[i / 8, i % 8].map fun k => mkConst (.str ``D s!"d{7 - k}"))

def atom (x : Expr) : M Form := modifyGet fun s =>
  let i := s.atoms.idxOf x
  ((var i, unit (i + 1)), if i < s.atoms.size then s else { s with atoms := s.atoms.push x })

def assume (f : Fact) : M Unit := modify fun s => if s.facts.any (·.proof == f.proof) then s else { s with facts := s.facts.push f }

/-- Reads `x` from omega's proof of `x = LinearCombo.eval ..`. -/
partial def reify (p : Expr) : M Form := do
  let constant (x : Expr) (k : ℤ) : Form := (if x.hasLooseBVars then num k else mkApp (mkConst ``E.num) x, [k])
  match p.getAppFnArgs with
  | (``id, #[mkApp3 _ _ x (mkApp2 _ (mkApp2 _ k _) _), _]) => return constant x (← k.int?)
  | (``Eq.symm, #[_, _, x, _]) => atom x
  | (``Eq.trans, #[_, _, mkApp2 (.const ``Coeffs.get _) xs i, _, _, _]) => atom (Expr.appArg!^[(← i.nat?) + 1] xs).appFn!.appArg!
  | (``Eq.trans, #[_, x, _, _, p, q]) =>
    let binary (op : Expr → Expr → IntList → IntList → Form) := do
      let (a, b) := (← reify p.appFn!.appArg!, ← reify p.appArg!)
      return op a.1 b.1 a.2 b.2
    let f ← match p.getAppFn.constName with
      | ``Int.neg_congr => do let a ← reify p.appArg!; pure (mkApp (mkConst ``E.neg) a.1, -a.2)
      | ``Int.add_congr => binary fun a b f g => (mkApp2 (mkConst ``E.add) a b, f + g)
      | ``Int.sub_congr => binary fun a b f g => (mkApp2 (mkConst ``E.sub) a b, f - g)
      | ``Int.mul_congr => binary fun a b f g => if a.isAppOf ``E.num then (mkApp2 (mkConst ``E.lmul) a.appArg! b, g.smul (f.get 0))
          else (mkApp2 (mkConst ``E.rmul) a b.appArg!, f.smul (g.get 0))
      | ``Int.natCast_add | ``Int.natCast_mul | ``Int.natCast_succ => reify q
      | _ => do
        let b ← reify q
        if b.1.isAppOf ``E.num && !x.hasLooseBVars then pure b else do
          let a ← atom x
          assume ⟨``Hyps.eq, a.1, b.1, p, b.2 - a.2⟩
          pure a
    return if f.2.length ≤ 1 then constant x (f.2.get 0) else f
  | _ => failure

/-- Undoes omega's moving of everything to one side. -/
def Fact.tidy (f : Fact) : Fact :=
  match f.proof.getAppFn.constName, f.a, f.b with
  | ``Int.sub_nonneg_of_le, mkApp (.const ``E.num _) _, mkApp2 (.const ``E.sub _) b a =>
    match f.proof.appArg!, a with
    | mkApp3 (.const ``Int.add_one_le_of_lt _) _ _ proof, mkApp2 _ a _ => { f with a, b, proof, kind := ``Hyps.lt }
    | proof, a => { f with a, b, proof }
  | ``Int.sub_eq_zero_of_eq, mkApp2 (.const ``E.sub _) a b, _ => { f with a, b, proof := f.proof.appArg! }
  | _, _, _ => f

partial def collect (p : Expr) : M Unit := do
  if (← get).seen.contains p then return
  modify fun s => { s with seen := s.seen.insert p }
  let (h, k) := (p.appArg!.getRevArg! 1, p.appArg!.appArg!)
  match p.getAppFn.constName with
  | ``Constraint.addInequality_sat => let b ← reify k; assume (.tidy ⟨``Hyps.le, num 0, b.1, h, b.2⟩)
  | ``Constraint.addEquality_sat => let a ← reify h.appArg!; assume (.tidy ⟨``Hyps.eq, a.1, num 0, k, -a.2⟩)
  | ``Constraint.combine_sat' | ``combo_sat' => collect (p.getRevArg! 1); collect p.appArg!
  | _ => collect p.appArg!

def context (xs : List Expr) : Expr :=
  let table (t d : Expr) (xs : List Expr) := mkAppN (mkConst ``D.rec [1]) ⟨mkLambda `x .default (mkConst ``D) t :: xs.reverse.leftpad 8 d⟩
  let row := table (mkConst ``Int) (toExpr (0 : ℤ))
  table (mkForall `x .default (mkConst ``D) (mkConst ``Int)) (row []) ((xs.toChunks 8).map row)

/-- A form that isn't negative, and the multiples of the facts that add up to it. -/
structure Row where
  (form uses : IntList)

def Row.apply (r : Row) (rule : Name) (args : Array Expr) : M Expr := do
  let s ← get
  let used := (s.facts.zip r.uses.toArray).filter (·.2 != 0)
  let hyps := used.foldr (init := mkConst ``Hyps.nil) fun (f, k) => mkApp4 (mkConst f.kind) f.a f.b <| match k with
    | .ofNat k => if f.kind == ``Hyps.eq then mkApp (mkConst ``Int.ofNat) (mkRawNatLit k) else mkRawNatLit k
    | .negSucc k => mkApp (mkConst ``Int.negSucc) (mkRawNatLit k)
  return mkAppN (mkConst rule) (args ++ #[hyps, reflBoolTrue, context s.atoms.toList] ++ used.map (·.1.proof))

def Row.reduced (r : Row) : IntList := r.form.sdiv (content r.form)

def Row.round (r : Row) : M Row := do
  let g := content r.form
  let extra := (r.form.get 0 % g).toNat
  if g == 0 || extra == 0 then return r
  let f := (r.reduced.tail.zipIdx.filter (·.1 != 0)).foldl (init := num (r.reduced.get 0)) fun f (k, i) =>
    mkApp2 (mkConst ``E.add) (mkApp2 (mkConst ``E.lmul) (toExpr k) (var i)) f
  let proof ← r.apply ``cut #[mkRawNatLit g, mkRawNatLit (g - 1 - extra), f]
  modifyGet fun s => (⟨r.reduced, unit s.facts.size⟩, { s with facts := s.facts.push ⟨``Hyps.le, num 0, f, proof, r.reduced⟩ })

/-- Fourier-Motzkin elimination, in an order that depends on the seed. -/
partial def solve (seed : ℕ) (rows : List Row) : M Expr := do
  if let some r := rows.find? fun r => content r.form == 0 && r.form.get 0 < 0 then return ← r.apply ``refute #[mkRawNatLit ((r.form.get 0).natAbs - 1)]
  guard (rows.length < 100)
  let rows ← ((rows.filter (content ·.form != 0)).mergeSort (·.reduced.get 0 ≤ ·.reduced.get 0)).eraseDupsBy (·.reduced.tail == ·.reduced.tail)
    |>.mapM (if seed == 0 then pure else Row.round)
  let pairs (i : ℕ) :=
    let all := (rows.filter (0 < ·.form.get i)).product (rows.filter (·.form.get i < 0))
    (all.find? fun (a, b) => a.reduced == -b.reduced).elim all fun (a, b) => all.filter fun (c, d) => a.form == c.form || b.form == d.form
  let cost (i : ℕ) := ((pairs i).map fun (a, b) => if a.reduced.get i == 1 || b.reduced.get i == -1 then 1 else 20).sum + (hash (seed, i)).toNat % max 1 (seed * seed)
  let i ← ((List.range' 1 (← get).atoms.size).filter fun i => rows.any (·.form.get i != 0)).argmin cost
  solve seed <| rows.filter (·.form.get i == 0) ++ (pairs i).map fun (a, b) =>
    let m : ℤ := (a.form.get i).lcm (b.form.get i)
    let combine := (IntList.combo (m / a.form.get i) · (-m / b.form.get i))
    ⟨combine a.form b.form, combine a.uses b.uses⟩

def certify (p : Expr) : M Expr := do
  collect p.appArg!
  let s ← get
  let rows := s.facts.toList.zipIdx.flatMap fun (f, i) =>
    (if f.kind == ``Hyps.eq then [1, -1] else [1]).map fun k => ⟨(f.form.smul k).rightpad (s.atoms.size + 1) 0, (unit i).smul k⟩
  (List.range 20).firstM (solve · rows)

partial def cases (f : Expr → Expr) : Expr → Expr := Expr.replace fun
  | mkApp2 split@(mkApp4 (.const ``Or.elim _) ..) p q =>
    let ps := #[p, q].map (cases f)
    (ps.find? fun p => p.isLambda && !p.bindingBody!.hasLooseBVar 0).elim (mkAppN split ps) (·.bindingBody!.lowerLooseBVars 1 1)
  | p => if p.isAppOfArity ``Constraint.not_sat'_of_isImpossible 5 then f p else none

/-- Keeps the old proof if the new one is wrong or slow. -/
def shrink (env : Environment) (d : TheoremVal) : Expr :=
  if !d.value.getUsedConstants.contains ``Constraint.not_sat'_of_isImpossible then d.value else
  let value := cases (fun p => ((certify p).run' {}).getD p) d.value
  let test := Task.spawn fun _ => env.toKernelEnv.addDecl (maxHeartbeats.set {} 300) (.thmDecl { d with name := `ZC.test, value })
  if test.get.isOk then value else d.value

end ZC.Lin
end

section -- ZC.Freeze
/-! Writes declarations as a program for the stack machine in Thaw.lean. tools/freeze.py packs the numbers. -/

namespace ZC.Freeze
open Lean

structure State where
  index : Std.HashMap Expr Nat := {}
  next := 3
  done : NameHashSet := {}
  text := ""

abbrev M := StateRefT State CoreM

def write (t : String) : M Unit := modify fun s => { s with text := s.text ++ t }

def finish (e : Expr) (t : String) : M Unit := modify fun s => { s with index := s.index.insert e s.next, next := s.next + 1, text := s.text ++ t }

partial def put (e : Expr) : M Unit := do
  if let some i := (← get).index[e]? then return ← write s!"{i},"
  let line (xs : List Expr) (t : String) := do xs.forM put; finish e s!" {t}\n"
  match e with
  | .app f a => put a; put f; finish e "0,"
  | .lam _ t b _ => put t; put b; finish e "1,"
  | .forallE _ t b _ => put t; put b; finish e "2,"
  | .mdata _ b => put b
  | .letE _ t v b nondep => line [t, v, b] (if nondep then "h " else "l ")
  | .proj n i b => line [mkConst n, b] s!"j {i}"
  | .bvar i => line [] s!"v {i}"
  | .lit (.natVal n) => line [] s!"n {n}"
  | .lit (.strVal s) => line [] s!"t {s}"
  | .const .anonymous [] => line [] "_ "
  | .const (.str n s) [] => line [mkConst n] s!". {s}"
  | .const (.num n i) [] => line [mkConst n] s!"# {i}"
  | .const n (u :: us) => line [.const n us, .sort u] "u "
  | .sort .zero => line [] "0 "
  | .sort (.succ u) => line [.sort u] "+ "
  | .sort (.max u v) => line [.sort u, .sort v] "m "
  | .sort (.imax u v) => line [.sort u, .sort v] "i "
  | .sort (.param n) => line [mkConst n] "p "
  | _ => throwError "{e} isn't closed"

/-- Skips the libraries and the modules `given`, except for what may get another name when those are joined. -/
partial def declare (ours given : Array Name) (n : Name) : M Unit := do
  if (← get).done.contains n then return
  modify fun s => { s with done := s.done.insert n }
  let c ← getConstInfo n
  let m := (← findModuleOf? n).get!
  unless ours.contains m || given.contains m && (isPrivateName n || n.isInternal && c matches .thmInfo _) do return
  let line (value : Expr) (t : String) : M Unit := do
    (c.type.app value).getUsedConstants.forM (declare ours given)
    [c.type, value, .const n (c.levelParams.map .param)].forM put
    finish (mkConst n) s!" {t}\n"
  match c with
  | .thmInfo d => line (← if ours.contains m && m != `ZC.Linear then (Lin.shrink · d) <$> getEnv else pure d.value) "theorem "
  | .opaqueInfo d => line d.value "opaque "
  | .defnInfo d => line d.value ("def " ++ match d.hints with | .regular h => s!"{h}" | .abbrev => "a" | .opaque => "o")
  | .inductInfo d => line (← d.ctors.foldlM (fun e k => return mkApp2 e (mkConst k) (← getConstInfo k).type) (.sort 0)) s!"inductive {d.numParams}"
  | .ctorInfo d => declare ours given d.induct
  | .recInfo d => declare ours given d.all.head!
  | _ => throwError "{n} is an axiom"

def dump (ours given roots : Array Name) (file : String) : CoreM Unit := do
  IO.FS.writeFile file (← (roots.forM (declare ours given)).run {}).2.text

end ZC.Freeze
end

section -- ZC.Test.Spec
/-! A larger test for tools/zc: library functions at compile time, and a subset recursion that is unrolled. -/

namespace ZCTest
open ZC Finset
noncomputable section

def word (i : ℕ) : ℤ := (i % 2 ^ 28 * 2654435761 % 4294967291) * (i % 2 ^ 28 * 1654435761 % 4294967279)

def small (i : ℕ) : ℤ := word i

abbrev E := Fin 4 → ℤ

def γ (a b : ℤ) : Matrix (Fin 4) (Fin 4) ℤ := !![0, a, b, 0; a, 0, 0, -b; b, 0, 0, a; 0, -b, a, 0]

def wrap (z : ℤ) : ℤ := (z / 2 ^ 26 + 2 ^ 31) % 2 ^ 32 - 2 ^ 31

def amp {k : ℕ} (h : Fin k → Fin k → ℤ) (e : Fin k → E) : ℕ → Finset (Fin k) → Fin k → E
  | 0, _, x => e x
  | n + 1, S, x => wrap ∘ ∑ y ∈ S, (if Even (x.val + y.val) then γ (h x y) 0 else γ 0 (h x y)).mulVec (amp h e n (S.erase y) y)

def dp (k : ℕ) (i : ℤ) : ℤ :=
  let h (x y : Fin k) := small (i + k * max x y + min x y).toNat % 2 ^ 27 - 2 ^ 26
  ∑ x, ∑ c, amp h (fun x c => (i + 4 * x + c) * 2 ^ 18) (k - 1) {x}ᶜ x c

def dp5 (i : ℕ) : ℕ := (dp 5 (i % 4096) % 1024).toNat
def dp6 (i : ℕ) : ℕ := (dp 6 (i % 4096) % 1024).toNat

structure Config where
  sign : ℤ
  bits : ℕ
  read : ℕ → ℤ

def upper : Config := ⟨1, 26, word⟩
def lower : Config := { upper with sign := -1 }

structure State where
  pos : ℤ
  total : ℤ

def hop (c : Config) (s : State) : State :=
  let w := c.read s.pos.toNat
  { pos := (w / 2 ^ 20 + s.total) % 2 ^ c.bits, total := s.total + c.sign * (w % 16) }

def chase (c : Config) (s : State) : ℤ := ∑ j : Fin 6, ((hop c)^[2] { s with pos := (s.pos + 7654321 * j) % 2 ^ c.bits }).total

def gather (i : ℕ) : ℕ := (chase upper ⟨i * 40503 % 2 ^ 26, 0⟩ - chase lower ⟨i * 50503 % 2 ^ 26, 0⟩).toNat

def slow (z : ℤ) : ℤ := ⌊(z : ℝ)⌋

theorem slow_eq (z : ℤ) : slow z = z := Int.floor_intCast z

def Near (a b : ℤ) : Prop := |a - b| ≤ 3
instance (a b : ℤ) : Decidable (Near a b) := by unfold Near; /-> ⊢ Decidable (|a - b| ≤ 3) -/ infer_instance

inductive Move | up | flat | down
  deriving DecidableEq

def library (i : ℕ) : ℕ :=
  let x (j : ℕ) : ℤ := small (i % 64 + j) % 16 - 8
  let v : E := fun c => x c
  Int.natAbs <| List.sum [
    ∑ S ∈ (range 3).powerset with S.card ≠ 1, (-1) ^ S.card * ∏ j ∈ S, x j,
    ∑ j ∈ range 5 with Nat.testBit 22 j, x j,
    v ⬝ᵥ Function.update v 2 7,
    (2 • v - Pi.single 1 (x 5) : E) 1,
    ∑ p ∈ (Icc (-1 : ℤ) 1) ×ˢ (Ico 2 4), p.1 * x p.2,
    ∑ j ∈ (range 4 \ {1}) ∪ {7}, x j,
    (List.ofFn v).reverse.zipIdx.foldl (fun s (a, j) => 2 * s + a * j) 0,
    univ.sup' univ_nonempty v,
    Id.run do
      let mut s := #[x 0, x 1]
      for j in List.range 3 do
        s := s.push (s[j]! + s[j + 1]!)
      return s.back!,
    ∑ m ∈ {Move.up, .flat, .down}, (match (m : Move) with | .up => x 1 | _ => if m = .flat then x 2 else 0),
    if Near (x 0) (x 1) then slow (x 2) else 1,
    if i = 7 then trace (x 3) 0 else 0]

end
end ZCTest
end

section -- ZC.Thaw
/-! The tactics in ./lean take too long to run in one file, so the hand-in has the declarations that they produce,
as written by ./tools/freeze.py. This stack machine rebuilds them, and the kernel checks each one as usual. -/

namespace ZC.Thaw
open Lean

structure State where
  stack : List Expr := []
  all : Array Expr := #[]
  /-- The indices of recently used terms, in three tables whose entries have codes of 1, 2 and 3 digits. -/
  cache : Array Nat := .replicate 53500 0
deriving Nonempty

/-- Each code makes up to 6 applications, makes a binder, or pushes an earlier term. -/
partial def unpack (b : ByteArray) (p : Nat) (stack : List Expr) (all : Array Expr) (cache : Array Nat) (done := 0) : State :=
  if p ≥ b.size then ⟨stack, all, cache⟩ else
  let c := b[p]!.toNat - 35
  let used (i : Nat) := cache.set! (8 + i % 40) i |>.set! (48 + i % 2400) i |>.set! (13500 + i % 40000) i
  if c < 8 then
    if let x :: y :: stack := stack then
      let e := if c < 6 then x.app y else if c == 6 then .lam `x y x .default else .forallE `x y x .default
      if done < c && c < 6 then unpack b p (e :: stack) (all.push e) cache (done + 1) else
      let cache := used all.size
      unpack b (p + 1) (e :: stack) (all.push e) cache
    else {}
  else
    let digit (n j : Nat) := n * 92 + b[p + j]!.toNat - 35
    let find (k : Nat) := if 2448 ≤ k && k < 13500 then all.size + 2447 - k else cache[k]!
    let (i, length) := if c < 48 then (cache[c]!, 1) else if c < 77 then (find (48 + digit (c - 48) 1), 2) else
      if c < 83 then (find (2716 + digit (digit (c - 77) 1) 2), 3) else (digit (digit (digit (c - 83) 1) 2) 3, 4)
    unpack b (p + length) (all[i]! :: stack) all (used i)

/-- The other kinds of term, and how many operands each takes. Names are held as constants, and levels as sorts. -/
def build (kind text : String) (x y z : Expr) : Expr × Nat :=
  match kind with
  | "l" | "h" => (.letE `x z y x (kind == "h"), 3)
  | "j" => (.proj y.constName! text.toNat! x, 2)
  | "v" => (.bvar text.toNat!, 0)
  | "n" => (mkRawNatLit text.toNat!, 0)
  | "t" => (mkStrLit text, 0)
  | "_" => (mkConst .anonymous, 0)
  | "." => (mkConst (x.constName!.str text), 1)
  | "#" => (mkConst (x.constName!.num text.toNat!), 1)
  | "u" => (.const y.constName! (x.sortLevel! :: y.constLevels!), 2)
  | "0" => (.sort 0, 0)
  | "+" => (.sort x.sortLevel!.succ, 1)
  | "m" => (.sort (.max y.sortLevel! x.sortLevel!), 2)
  | "i" => (.sort (.imax y.sortLevel! x.sortLevel!), 2)
  | _ => (.sort (.param x.constName!), 1)

def constructors : Expr → List Constructor
  | .app (.app rest (.const name _)) type => constructors rest ++ [{ name, type }]
  | _ => []

def declaration (kind text : String) (d : TheoremVal) : Declaration :=
  match kind with
  | "theorem" => .thmDecl d
  | "opaque" => .opaqueDecl { d with isUnsafe := false }
  | "def" => .defnDecl { d with safety := .safe, hints := match text with | "a" => .abbrev | "o" => .opaque | _ => .regular text.toNat!.toUInt32 }
  | _ => .inductDecl d.levelParams text.toNat! [{ d with ctors := constructors d.value }] false

def read (env : Environment) (script : String) (send : Declaration → BaseIO Unit) : BaseIO Unit := do
  let known := Std.HashMap.ofList <| env.constants.map₂.toList.map fun (n, c) => ((c.type, c.levelParams), n)
  discard <| (script.splitOn "\n").foldlM (init := ({} : State)) fun s line => do
    let code :: kind :: rest := line.splitOn " " | return s
    let ⟨stack, all, cache⟩ := unpack code.toUTF8 0 s.stack s.all s.cache
    let (text, x, y, z) := (" ".intercalate rest, stack.getD 0 default, stack.getD 1 default, stack.getD 2 default)
    if kind.length == 1 then
      let (e, n) := build kind text x y z
      return ⟨e :: stack.drop n, all.push e, cache⟩
    let (n, levelParams) := (x.constName!, x.constLevels!.map fun | .param u => u | _ => default)
    let name ← if let ("theorem", some name) := (kind, known[(z, levelParams)]?) then pure name else do
      let name := if isPrivateName n || env.containsOnBranch n then .str `ZC s!"aux{all.size}" else n
      send (declaration kind text { name, levelParams, type := z, value := y })
      pure name
    return ⟨[], all.push (mkConst name), cache⟩

def run (script : String) : CoreM Unit := do
  -- Or Lean spends seconds indexing the theorems for premise selection.
  modifyEnv (LibrarySuggestions.typePrefixDenyListExt.addEntry · .anonymous)
  let (env, queue) := (← getEnv, ← Std.Channel.Sync.new (α := Option Declaration))
  discard <| BaseIO.asTask (prio := .dedicated) do read env script (queue.send ·); queue.send none
  while let some d ← queue.recv do withOptions (Elab.async.set · false) (addDecl d)

end ZC.Thaw
end
```
